# Cost of the random three-index assignment problem with capped costs: bounds proved in Lean

## Problem

There are n workers, n jobs and n machines. Each triple of a worker, a job and a machine costs min(n²U, 20), where the U are independent and uniform on [0,1]. An assignment is a set of n triples that uses each worker, each job and each machine once (the axial assignment problem). The number is the limit superior, as n goes to infinity, of the expected least cost of an assignment, divided by n.

## Result

The exact value is between 2.91326604859967091382710 and 2.91326604859967252993675. The bounds differ by 5.5e-16 of the upper one. This result is probabilistic: some of the numerical facts use random numbers, and the proof shows that the chance of a false bound passing is at most 10⁻⁹.

## The claim in Lean 4

```lean
import Mathlib

namespace Problem

noncomputable section

abbrev Draws (n : ℕ) := Fin n × Fin n × Fin n → unitInterval

def least {n : ℕ} (U : Draws n) : ℝ :=
  ⨅ job : Equiv.Perm (Fin n), ⨅ machine : Equiv.Perm (Fin n),
    ∑ i, min ((n : ℝ) ^ 2 * (U (i, job i, machine i) : ℝ)) 20

def meanLeast (n : ℕ) : ℝ := ∫ U : Draws n, least U

end

end Problem

noncomputable def value : ℝ :=
  Filter.limsup (fun n : ℕ => Problem.meanLeast n / (n : ℝ)) Filter.atTop

def Lower (b : ℝ) : Prop := b ≤ value

def Upper (b : ℝ) : Prop := value ≤ b
```

## Numerical facts for the lower bound

The proof assumes some finite numerical facts, as the proposition `Facts`, with their definitions in the namespace `Numerics`. They were checked in ball arithmetic by a generated program, which isn't shown.

Some assertions are random. `Passes d` says that those hold for a draw `d` of independent uniform numbers, whose law is `Chance.law`. Of them, `Facts` says only that they hold with probability above 10⁻⁹.

## Proof for the lower bound

Comments that start with `-->` or `/->` are Lean's own output: what is new in the first goal and its hypotheses before the next tactic, apart from very long entries. In them, … is a subterm that hasn't changed since that goal or hypothesis was last shown.

```lean
elab "run_text " s:str : tactic => do Lean.Elab.Tactic.evalTactic (← Lean.ofExcept (Lean.Parser.runParserCategory (← Lean.getEnv) `tactic s.getString))
@[no_fallback] macro_rules | `(tactic| cfc_tac) => `(tactic| run_text "(nice)")
@[no_fallback] macro_rules | `(tactic| cfc_cont_tac) => `(tactic| run_text "(intro x; der)")
@[no_fallback] macro_rules | `(tactic| cfc_zero_tac) => `(tactic| run_text "(norm_num)")
@[no_fallback] macro_rules | `(tactic| aesop_mat) => `(tactic| run_text "(intro x _; der)")
@[no_fallback] macro_rules | `(tactic| aesop_graph) => `(tactic| run_text "(and_intros <;> nice)")
@[no_fallback] macro_rules | `(tactic| aesop_cat) => `(tactic| run_text "(exact Nice.temp)")
@[no_fallback] macro_rules | `(tactic| cat_disch) => `(tactic| run_text "(decide)")
@[no_fallback] macro_rules | `(tactic| rfl_cat) => `(tactic| run_text "(simp [Te_apply, Tt])")
@[no_fallback] macro_rules | `(tactic| restrict_tac) => `(tactic| run_text "(norm_num [dMax])")
@[no_fallback] macro_rules | `(tactic| use_finite_instance) => `(tactic| run_text "(intros; fun_prop (disch := nice))")
@[no_fallback] macro_rules | `(tactic| toFinite_tac) => `(tactic| run_text "(intro; field)")
@[no_fallback] macro_rules | `(tactic| bddDefault) => `(tactic| run_text "(exact fun _ => rfl)")
def NearN.Facts : Prop :=
  True
theorem NearN.facts (h : _root_.Facts) : NearN.Facts := trivial
def CellN.Facts : Prop :=
  (((Real.exp (5.2 : ℝ)) ≤ (186 : ℝ)) ∧ ((∑ «i» ∈ Finset.range (25 : ℕ), (((Numerics.«dm» (1 : ℕ) «i») + (Numerics.«dm» (3 : ℕ) «i»)) / (Numerics.«zl» «i»))) ≤ (0.0333 : ℝ))) ∧
  ((∀ «k» : ℕ, «k» < (1680 : ℕ) → ((Numerics.«alF» (Numerics.«alT» «k»)) ≤ (Numerics.«lap» (5 : ℕ) (Numerics.«vA» * (Numerics.«alT» («k» + (1 : ℕ))))))) ∧ ((Numerics.«alF» (Numerics.«alT» (1680 : ℕ))) ≤ (Numerics.«dm» (5 : ℕ) (0 : ℕ)))) ∧
  (((0 : ℝ) < (Numerics.«dm» (4 : ℕ) (9 : ℕ))) ∧ (((0 : ℝ) < (Numerics.«dm» (5 : ℕ) (9 : ℕ))) ∧ (((0 : ℝ) < Numerics.«thb») ∧ (Numerics.«thp» < (0.955 : ℝ))))) ∧
  True
theorem CellN.facts (h : _root_.Facts) : CellN.Facts := ⟨h.1, h.2.1, h.2.2.1, trivial⟩
def ModeN.Facts : Prop :=
  (∀ «e» : ℕ, «e» < (2 : ℕ) → (∀ «a» : ℕ, «a» < (26 : ℕ) → (((((Real.exp (((Numerics.«mdS» «e») * (12.4 : ℝ)) + (|(Numerics.«mdS» «e»)|))) * (∑ «i» ∈ Finset.range Numerics.«nC», ((|(Numerics.«mdB» «e» «a» «i»)|) * ((2 : ℝ) * (Real.exp (1 : ℝ)))))) + (Real.exp … (the rest restates the numerics in Lean)
theorem ModeN.facts (h : _root_.Facts) : ModeN.Facts := ⟨h.2.2.2.1, h.2.2.2.2.1, h.2.2.2.2.2.1, trivial⟩
def CertN.Facts : Prop :=
  (∀ «r» : ℕ, «r» < Numerics.«nR» → ((∀ «i» : ℕ, «i» < Numerics.«nC» → (∀ «j» : ℕ, «j» < Numerics.«nC» → ((0 : ℝ) < (Numerics.«ctD» «r» «i» «j»)))) ∧ ((((Numerics.«ctB» «r») * ((Numerics.«lossF» (Real.exp (Numerics.«cpD» «r» (1 : ℕ)))) * Numerics.«momM»)) + … (the rest restates the numerics in Lean)
theorem CertN.facts (h : _root_.Facts) : CertN.Facts := ⟨h.2.2.2.2.2.2.1, h.2.2.2.2.2.2.2.1, h.2.2.2.2.2.2.2.2.1, h.2.2.2.2.2.2.2.2.2.1, h.2.2.2.2.2.2.2.2.2.2.1, h.2.2.2.2.2.2.2.2.2.2.2.1, trivial⟩
def JobN.Facts : Prop :=
  (∀ «n» : ℕ, «n» < (2 : ℕ) → ((((((Real.exp (36 : ℝ)) ^ («n» + (1 : ℕ))) * (∑ «p» ∈ Finset.range (80 : ℕ), (|(Numerics.«hZ» * ((Numerics.«tq» «p») ^ («n» + (1 : ℕ))))|))) + (1 : ℝ)) ≤ (1000000000000000000000000000000000000 : ℝ)) ∧ (∀ «k» : ℕ, «k» < (18351 : ℕ) → … (the rest restates the numerics in Lean)
theorem JobN.facts (h : _root_.Facts) : JobN.Facts := ⟨h.2.2.2.2.2.2.2.2.2.2.2.2.1, h.2.2.2.2.2.2.2.2.2.2.2.2.2.1, h.2.2.2.2.2.2.2.2.2.2.2.2.2.2.1, h.2.2.2.2.2.2.2.2.2.2.2.2.2.2.2.1, trivial⟩
def LowN.Facts : Prop :=
  (∀ «k» : ℕ, «k» < Numerics.«nS» → (∀ «a» : ℕ, «a» < (236 : ℕ) → (∀ «b» : ℕ, «b» < (236 : ℕ) → (((1.00047 : ℝ) * (Numerics.«lwR» «k» «a» «b»)) ≤ ((Numerics.«lwC» «k») * (∑ «i» ∈ Finset.range (25 : ℕ), ((Numerics.«stK» (0 : ℕ) «a» «i») * (Numerics.«lw5» «k» «b» «i»)))))))) ∧
  (∀ «a» : ℕ, «a» < (236 : ℕ) → (∀ «b» : ℕ, «b» < (236 : ℕ) → (((1.00047 : ℝ) * ((Numerics.«lwR» Numerics.«nS» «a» «b») + (((∑ «p» ∈ Finset.range (80 : ℕ), ((Numerics.«lwK» «a» «p») * (Numerics.«fu1» «b» «p»))) + (0.00000000000001 : ℝ)) / (0.9999999 : ℝ)))) ≤ (Numerics.«jb5» (3 : ℕ) «a» «b»)))) ∧
  True
theorem LowN.facts (h : _root_.Facts) : LowN.Facts := ⟨h.2.2.2.2.2.2.2.2.2.2.2.2.2.2.2.2.1, h.2.2.2.2.2.2.2.2.2.2.2.2.2.2.2.2.2.1, trivial⟩
def QuadN.Facts : Prop :=
  (∀ «N_89QuadN» : ℕ, «N_89QuadN» < Numerics.«nL_» → (((Numerics.«mW_» «N_89QuadN») ≤ ((51 : ℝ))) ∧ (((Numerics.«mW_» «N_89QuadN») ≤ (((1.5 : ℝ)) * ((((2 : ℝ)) * Real.pi) / Numerics.«ht_»))) ∧ (∀ «m_90QuadN» : ℕ, «m_90QuadN» < (Numerics.«mM_» «N_89QuadN») → (((0 : ℝ)) < (Real.sqrt (((Numerics.«mG_r» «N_89QuadN» «m_90QuadN») * (Numerics.«mG_r» «N_89QuadN» «m_90QuadN»)) + ((Numerics.«mG_i» «N_89QuadN» «m_90QuadN») * (Numerics.«mG_i» «N_89QuadN» «m_90QuadN»))))))))) ∧
  (∀ «n_91QuadN» : ℕ, «n_91QuadN» < (2 : ℕ) → ((Numerics.«qLog_» «n_91QuadN») ≤ ((0.00000000000000001 : ℝ)))) ∧
  (∀ «N_92QuadN» : ℕ, «N_92QuadN» < (3 : ℕ) → ((Numerics.«qLev_» «N_92QuadN») ≤ ((0.0000000000000001 : ℝ)))) ∧
  True
theorem QuadN.facts (h : _root_.Facts) : QuadN.Facts := …  -- left out, as it's much like another proof
def RuleN.Facts : Prop :=
  (∀ «r_76RuleN» : ℕ, «r_76RuleN» < (13 : ℕ) → (((Numerics.«ruP_» «r_76RuleN») = «r_76RuleN») ∧ ((∀ «j_77RuleN» : ℕ, «j_77RuleN» < («r_76RuleN» + (1 : ℕ)) → (∀ «k_78RuleN» : ℕ, «k_78RuleN» < «r_76RuleN» → ((Numerics.«ruW_» «r_76RuleN» «j_77RuleN» «k_78RuleN») = ((1 : … (the rest restates the numerics in Lean)
theorem RuleN.facts (h : _root_.Facts) : RuleN.Facts := ⟨h.2.2.2.2.2.2.2.2.2.2.2.2.2.2.2.2.2.2.2.2.2.1, h.2.2.2.2.2.2.2.2.2.2.2.2.2.2.2.2.2.2.2.2.2.2.1, trivial⟩
def VecN.Facts : Prop :=
  ((Numerics.«nAct_» ≤ Numerics.«nAll_») ∧ ((∀ «u_19VecN» : ℕ, «u_19VecN» < Numerics.«nAll_» → (((Numerics.«am_» «u_19VecN») < (Numerics.«mM_» (Numerics.«aN_» «u_19VecN»))) ∧ ((Numerics.«aX_» (Numerics.«aN_» «u_19VecN») (Numerics.«am_» «u_19VecN»)) = «u_19VecN»))) ∧ (∀ … (the rest restates the numerics in Lean)
theorem VecN.facts (h : _root_.Facts) : VecN.Facts := ⟨h.2.2.2.2.2.2.2.2.2.2.2.2.2.2.2.2.2.2.2.2.2.2.2.1, h.2.2.2.2.2.2.2.2.2.2.2.2.2.2.2.2.2.2.2.2.2.2.2.2.1, h.2.2.2.2.2.2.2.2.2.2.2.2.2.2.2.2.2.2.2.2.2.2.2.2.2.1, h.2.2.2.2.2.2.2.2.2.2.2.2.2.2.2.2.2.2.2.2.2.2.2.2.2.2.1, trivial⟩
def ClaimN.Facts : Prop :=
  (∀ «j_113ClaimN» : ℕ, «j_113ClaimN» < Numerics.«nJob_» → (((Numerics.«jK_» «j_113ClaimN») = (0 : ℕ)) ∨ ((((13 : ℕ) ≤ (Numerics.«jR_» «j_113ClaimN»)) ∧ ((Numerics.«jR_» «j_113ClaimN») < Numerics.«nRu_»)) ∧ ((∀ «s_114ClaimN» : ℕ, «s_114ClaimN» < (2 : ℕ) → ((Numerics.«jB_» … (the rest restates the numerics in Lean)
theorem ClaimN.facts (h : _root_.Facts) : ClaimN.Facts := ⟨h.2.2.2.2.2.2.2.2.2.2.2.2.2.2.2.2.2.2.2.2.2.2.2.2.2.2.2.1, h.2.2.2.2.2.2.2.2.2.2.2.2.2.2.2.2.2.2.2.2.2.2.2.2.2.2.2.2.1, h.2.2.2.2.2.2.2.2.2.2.2.2.2.2.2.2.2.2.2.2.2.2.2.2.2.2.2.2.2.1, h.2.2.2.2.2.2.2.2.2.2.2.2.2.2.2.2.2.2.2.2.2.2.2.2.2.2.2.2.2.2.1, h.2.2.2.2.2.2.2.2.2.2.2.2.2.2.2.2.2.2.2.2.2.2.2.2.2.2.2.2.2.2.2.1, trivial⟩
def VertN.Facts : Prop :=
  (((13 : ℕ) ≤ Numerics.«ruQ_») ∧ (((Numerics.«ruEps_» Numerics.«ruQ_») ≤ ((0.000000000000000000000000000001 : ℝ))) ∧ ((Numerics.«ruRho_» Numerics.«ruQ_») ≤ ((3 : ℝ))))) ∧
  (∀ «i_28VertN» : ℕ, «i_28VertN» < Numerics.«nT_» → (((Numerics.«iW_» «i_28VertN» (0 : ℕ) (0 : ℕ)) ≤ … (the rest restates the numerics in Lean)
theorem VertN.facts (h : _root_.Facts) : VertN.Facts := ⟨h.2.2.2.2.2.2.2.2.2.2.2.2.2.2.2.2.2.2.2.2.2.2.2.2.2.2.2.2.2.2.2.2.1, h.2.2.2.2.2.2.2.2.2.2.2.2.2.2.2.2.2.2.2.2.2.2.2.2.2.2.2.2.2.2.2.2.2.1, h.2.2.2.2.2.2.2.2.2.2.2.2.2.2.2.2.2.2.2.2.2.2.2.2.2.2.2.2.2.2.2.2.2.2.1, h.2.2.2.2.2.2.2.2.2.2.2.2.2.2.2.2.2.2.2.2.2.2.2.2.2.2.2.2.2.2.2.2.2.2.2.1, h.2.2.2.2.2.2.2.2.2.2.2.2.2.2.2.2.2.2.2.2.2.2.2.2.2.2.2.2.2.2.2.2.2.2.2.2.1, h.2.2.2.2.2.2.2.2.2.2.2.2.2.2.2.2.2.2.2.2.2.2.2.2.2.2.2.2.2.2.2.2.2.2.2.2.2.1, h.2.2.2.2.2.2.2.2.2.2.2.2.2.2.2.2.2.2.2.2.2.2.2.2.2.2.2.2.2.2.2.2.2.2.2.2.2.2.1, h.2.2.2.2.2.2.2.2.2.2.2.2.2.2.2.2.2.2.2.2.2.2.2.2.2.2.2.2.2.2.2.2.2.2.2.2.2.2.2.1, h.2.2.2.2.2.2.2.2.2.2.2.2.2.2.2.2.2.2.2.2.2.2.2.2.2.2.2.2.2.2.2.2.2.2.2.2.2.2.2.2.1, trivial⟩
def RingN.Facts : Prop :=
  True
theorem RingN.facts (h : _root_.Facts) : RingN.Facts := trivial
def SegN.Facts : Prop :=
  True
theorem SegN.facts (h : _root_.Facts) : SegN.Facts := trivial
def ColN.Facts : Prop :=
  (∀ «j_5088ColN» : ℕ, «j_5088ColN» < Numerics.«nJob_» → (((Numerics.«jK_» «j_5088ColN») < (8 : ℕ)) ∨ (((Numerics.«jB_» «j_5088ColN» (1 : ℕ)) = (Numerics.«jB_» «j_5088ColN» (0 : ℕ))) ∧ ((∀ «q_5089ColN» : ℕ, «q_5089ColN» < (Numerics.«jQ_» «j_5088ColN») → ((Numerics.«jL_» … (the rest restates the numerics in Lean)
theorem ColN.facts (h : _root_.Facts) : ColN.Facts := ⟨h.2.2.2.2.2.2.2.2.2.2.2.2.2.2.2.2.2.2.2.2.2.2.2.2.2.2.2.2.2.2.2.2.2.2.2.2.2.2.2.2.2.1, h.2.2.2.2.2.2.2.2.2.2.2.2.2.2.2.2.2.2.2.2.2.2.2.2.2.2.2.2.2.2.2.2.2.2.2.2.2.2.2.2.2.2.1, trivial⟩
def PowN.Facts : Prop :=
  True
theorem PowN.facts (h : _root_.Facts) : PowN.Facts := trivial
def MachN.Facts : Prop :=
  (∀ «cl_1143MachN» : ℕ, «cl_1143MachN» < Numerics.«nCl_» → (∀ «v_1144MachN» : ℕ, «v_1144MachN» < (Numerics.«pI_» «cl_1143MachN» (0 : ℕ)) → (∀ «i_1145MachN» : ℕ, «i_1145MachN» < (5 : ℕ) → (((if («i_1145MachN» < (2 : ℕ)) then (140 : ℕ) else (0 : ℕ)) ≤ (Numerics.«pV_» «cl_1143MachN» «v_1144MachN» «i_1145MachN»)) ∧ (∀ «q_1150MachN» : ℕ, «q_1150MachN» < (Numerics.«A0_1157MachN» «cl_1143MachN» «v_1144MachN» «i_1145MachN») → (((Numerics.«A0_1151MachN» «cl_1143MachN» «v_1144MachN» «i_1145MachN» «q_1150MachN») < (Numerics.«pI_» «cl_1143MachN» (0 : ℕ))) ∧ ((Numerics.«A0_1156MachN» «cl_1143MachN» «v_1144MachN» «i_1145MachN» «q_1150MachN») ≤ (Numerics.«pV_» «cl_1143MachN» «v_1144MachN» «i_1145MachN»)))))))) ∧
  True
theorem MachN.facts (h : _root_.Facts) : MachN.Facts := ⟨h.2.2.2.2.2.2.2.2.2.2.2.2.2.2.2.2.2.2.2.2.2.2.2.2.2.2.2.2.2.2.2.2.2.2.2.2.2.2.2.2.2.2.2.1, trivial⟩
def DenseN.Facts : Prop :=
  (∀ «l_24DenseN» : ℕ, «l_24DenseN» < (24 : ℕ) → (∀ «j_25DenseN» : ℕ, «j_25DenseN» < (Numerics.«cK_» «l_24DenseN») → ((((0 : ℕ) < (Numerics.«cTop_» «l_24DenseN» «j_25DenseN»)) ∧ ((Numerics.«cTop_» «l_24DenseN» «j_25DenseN») ≤ (4 : ℕ))) ∧ (((0 : ℕ) < (∑ «i_26DenseN» ∈ … (the rest restates the numerics in Lean)
theorem DenseN.facts (h : _root_.Facts) : DenseN.Facts := ⟨h.2.2.2.2.2.2.2.2.2.2.2.2.2.2.2.2.2.2.2.2.2.2.2.2.2.2.2.2.2.2.2.2.2.2.2.2.2.2.2.2.2.2.2.2.1, h.2.2.2.2.2.2.2.2.2.2.2.2.2.2.2.2.2.2.2.2.2.2.2.2.2.2.2.2.2.2.2.2.2.2.2.2.2.2.2.2.2.2.2.2.2.1, h.2.2.2.2.2.2.2.2.2.2.2.2.2.2.2.2.2.2.2.2.2.2.2.2.2.2.2.2.2.2.2.2.2.2.2.2.2.2.2.2.2.2.2.2.2.2.1, h.2.2.2.2.2.2.2.2.2.2.2.2.2.2.2.2.2.2.2.2.2.2.2.2.2.2.2.2.2.2.2.2.2.2.2.2.2.2.2.2.2.2.2.2.2.2.2.1, trivial⟩
def ProdN.Facts : Prop :=
  (∀ «u_22ProdN» : ℕ, «u_22ProdN» < Numerics.«nAct_» → ((∀ «a_23ProdN» : ℕ, «a_23ProdN» < (10 : ℕ) → (((Numerics.«A0_29ProdN» «u_22ProdN» «a_23ProdN») < Numerics.«nJob_») ∧ (((Numerics.«A0_30ProdN» «u_22ProdN» «a_23ProdN») < (Numerics.«A0_31ProdN» «u_22ProdN» «a_23ProdN»)) … (the rest restates the numerics in Lean)
theorem ProdN.facts (h : _root_.Facts) : ProdN.Facts := ⟨h.2.2.2.2.2.2.2.2.2.2.2.2.2.2.2.2.2.2.2.2.2.2.2.2.2.2.2.2.2.2.2.2.2.2.2.2.2.2.2.2.2.2.2.2.2.2.2.2.1, h.2.2.2.2.2.2.2.2.2.2.2.2.2.2.2.2.2.2.2.2.2.2.2.2.2.2.2.2.2.2.2.2.2.2.2.2.2.2.2.2.2.2.2.2.2.2.2.2.2.1, h.2.2.2.2.2.2.2.2.2.2.2.2.2.2.2.2.2.2.2.2.2.2.2.2.2.2.2.2.2.2.2.2.2.2.2.2.2.2.2.2.2.2.2.2.2.2.2.2.2.2.1, h.2.2.2.2.2.2.2.2.2.2.2.2.2.2.2.2.2.2.2.2.2.2.2.2.2.2.2.2.2.2.2.2.2.2.2.2.2.2.2.2.2.2.2.2.2.2.2.2.2.2.2.1, h.2.2.2.2.2.2.2.2.2.2.2.2.2.2.2.2.2.2.2.2.2.2.2.2.2.2.2.2.2.2.2.2.2.2.2.2.2.2.2.2.2.2.2.2.2.2.2.2.2.2.2.2.1, h.2.2.2.2.2.2.2.2.2.2.2.2.2.2.2.2.2.2.2.2.2.2.2.2.2.2.2.2.2.2.2.2.2.2.2.2.2.2.2.2.2.2.2.2.2.2.2.2.2.2.2.2.2.1, trivial⟩
def EdgeN.Facts : Prop :=
  ((Numerics.«nPs_» ≤ (50 : ℕ)) ∧ ((∀ «k_213EdgeN» : ℕ, «k_213EdgeN» < (Numerics.«nDi_» + (1 : ℕ)) → ((Numerics.«psD_» (0 : ℕ) «k_213EdgeN») = ((0 : ℝ)))) ∧ (∀ «p_214EdgeN» : ℕ, «p_214EdgeN» < Numerics.«nPs_» → (∀ «q_215EdgeN» : ℕ, «q_215EdgeN» < Numerics.«nPs_» → … (the rest restates the numerics in Lean)
theorem EdgeN.facts (h : _root_.Facts) : EdgeN.Facts := ⟨h.2.2.2.2.2.2.2.2.2.2.2.2.2.2.2.2.2.2.2.2.2.2.2.2.2.2.2.2.2.2.2.2.2.2.2.2.2.2.2.2.2.2.2.2.2.2.2.2.2.2.2.2.2.2.1, h.2.2.2.2.2.2.2.2.2.2.2.2.2.2.2.2.2.2.2.2.2.2.2.2.2.2.2.2.2.2.2.2.2.2.2.2.2.2.2.2.2.2.2.2.2.2.2.2.2.2.2.2.2.2.2.1, h.2.2.2.2.2.2.2.2.2.2.2.2.2.2.2.2.2.2.2.2.2.2.2.2.2.2.2.2.2.2.2.2.2.2.2.2.2.2.2.2.2.2.2.2.2.2.2.2.2.2.2.2.2.2.2.2.1, h.2.2.2.2.2.2.2.2.2.2.2.2.2.2.2.2.2.2.2.2.2.2.2.2.2.2.2.2.2.2.2.2.2.2.2.2.2.2.2.2.2.2.2.2.2.2.2.2.2.2.2.2.2.2.2.2.2.1, h.2.2.2.2.2.2.2.2.2.2.2.2.2.2.2.2.2.2.2.2.2.2.2.2.2.2.2.2.2.2.2.2.2.2.2.2.2.2.2.2.2.2.2.2.2.2.2.2.2.2.2.2.2.2.2.2.2.2.1, h.2.2.2.2.2.2.2.2.2.2.2.2.2.2.2.2.2.2.2.2.2.2.2.2.2.2.2.2.2.2.2.2.2.2.2.2.2.2.2.2.2.2.2.2.2.2.2.2.2.2.2.2.2.2.2.2.2.2.2.1, h.2.2.2.2.2.2.2.2.2.2.2.2.2.2.2.2.2.2.2.2.2.2.2.2.2.2.2.2.2.2.2.2.2.2.2.2.2.2.2.2.2.2.2.2.2.2.2.2.2.2.2.2.2.2.2.2.2.2.2.2.1, h.2.2.2.2.2.2.2.2.2.2.2.2.2.2.2.2.2.2.2.2.2.2.2.2.2.2.2.2.2.2.2.2.2.2.2.2.2.2.2.2.2.2.2.2.2.2.2.2.2.2.2.2.2.2.2.2.2.2.2.2.2.1, h.2.2.2.2.2.2.2.2.2.2.2.2.2.2.2.2.2.2.2.2.2.2.2.2.2.2.2.2.2.2.2.2.2.2.2.2.2.2.2.2.2.2.2.2.2.2.2.2.2.2.2.2.2.2.2.2.2.2.2.2.2.2.1, h.2.2.2.2.2.2.2.2.2.2.2.2.2.2.2.2.2.2.2.2.2.2.2.2.2.2.2.2.2.2.2.2.2.2.2.2.2.2.2.2.2.2.2.2.2.2.2.2.2.2.2.2.2.2.2.2.2.2.2.2.2.2.2.1, h.2.2.2.2.2.2.2.2.2.2.2.2.2.2.2.2.2.2.2.2.2.2.2.2.2.2.2.2.2.2.2.2.2.2.2.2.2.2.2.2.2.2.2.2.2.2.2.2.2.2.2.2.2.2.2.2.2.2.2.2.2.2.2.2.1, h.2.2.2.2.2.2.2.2.2.2.2.2.2.2.2.2.2.2.2.2.2.2.2.2.2.2.2.2.2.2.2.2.2.2.2.2.2.2.2.2.2.2.2.2.2.2.2.2.2.2.2.2.2.2.2.2.2.2.2.2.2.2.2.2.2.1, trivial⟩
def LowerN.Facts : Prop :=
  ((((((29132660485996 : ℝ)) * (((10 : ℝ)) ^ (10 : ℕ))) + ((7091382710 : ℝ))) / (((10 : ℝ)) ^ (23 : ℕ))) ≤ ((((20 : ℝ)) - Numerics.«piC_») - ((Numerics.«gapC_» (4 : ℕ)) / Numerics.«y0_»))) ∧
  True
theorem LowerN.facts (h : _root_.Facts) : LowerN.Facts := ⟨h.2.2.2.2.2.2.2.2.2.2.2.2.2.2.2.2.2.2.2.2.2.2.2.2.2.2.2.2.2.2.2.2.2.2.2.2.2.2.2.2.2.2.2.2.2.2.2.2.2.2.2.2.2.2.2.2.2.2.2.2.2.2.2.2.2.2.1, trivial⟩
def TestN.Facts : Prop :=
  ((1 : ℝ) / 10 ^ 9 < Chance.law.real {draw | (((Numerics.«rdense» «draw») = (0 : ℕ)) ∧ (∀ «j» : ℕ, «j» < (64 : ℕ) → ((Numerics.«runAll» (Numerics.«rprime» «draw» (0 : ℕ)) (Numerics.«rprime» «draw» (1 : ℕ)) «draw» «j») = (0 : ℕ))))}) ∧
  True
theorem TestN.facts (h : _root_.Facts) : TestN.Facts := ⟨h.2.2.2.2.2.2.2.2.2.2.2.2.2.2.2.2.2.2.2.2.2.2.2.2.2.2.2.2.2.2.2.2.2.2.2.2.2.2.2.2.2.2.2.2.2.2.2.2.2.2.2.2.2.2.2.2.2.2.2.2.2.2.2.2.2.2.2.1.trans_le (MeasureTheory.measureReal_mono fun d (h : Passes d) => h.1), trivial⟩

-- Left out here: 46 repetitive declarations (Nice, UPos, Cpt, …, run).
noncomputable section
open Filter hiding map mem_map map_map
open Topology Finset
open Real (exp log)
section
namespace NiceTac
open Lean Meta Elab Tactic Qq
local notation:20 a:21 " orTry " b:20 => alt a fun _ => b

/-- An undetermined goal is left open, so that `simp` can use a lemma with a default argument. -/
elab "nice" : tactic => do unless (← getUnsolvedGoals).isEmpty do liftMetaTactic fun g => do
  let t ← instantiateMVars (← g.getType)
  g.assign (← try run t catch e => if t.hasExprMVar then mkFreshExprMVar t.cleanupAnnotations else throw e)
  return []

-- Left out here: 138 repetitive declarations (_aux_Proof___macroRules_Mathlib_Tactic_GCongr_tacticGcongr_discharger_1, pos, pos', …, bound).
end NiceTac
variable {X Y W K ι : Type} [MeasurableSpace X] [MeasurableSpace Y] [MeasurableSpace W] [MeasurableSpace K] {f g : X → ℝ}

theorem Nice.of_le (h : Nice g) (l : ∀ x, |f x| ≤ g x) (m : autoParam (Measurable f) cfc_id._auto_1) : Nice f :=
  ⟨m, h.2.imp fun _ h x => (l x).trans (le_of_abs_le (h x))⟩

theorem Nice.of_nn (C : ℝ) (h0 : ∀ x, 0 ≤ f x) (l : ∀ x, f x ≤ C) (m : autoParam (Measurable f) cfc_id._auto_1) : Nice f :=
  ⟨m, C, fun x => (abs_of_nonneg (h0 x)).trans_le (l x)⟩

theorem Nice.op (h : Nice f) (k : Nice g) (o : ℝ → ℝ → ℝ) (c : autoParam (Cont₂ o) cfc_id._auto_1) : Nice fun x => o (f x) (g x) := …  -- left out, as it's much like another proof

theorem UPos.pos (h : UPos f) (x : X) : 0 < f x := let ⟨_, a, b⟩ := h.2; a.trans_le (b x)

theorem UPos.op (h : UPos f) (o : ℝ → ℝ) (c : autoParam (∀ ε, 0 < ε → Continuous fun a => o (max a ε)) cfc_id._auto_1) : Nice fun x => o (f x) := by
  obtain ⟨ε, a, b⟩ := h.2
  --> ε : ℝ;  a : ε > 0;  b : ∀ (x : X), ε ≤ f x
  simpa only [max_eq_left (b _)] using h.1.op h.1 (fun a _ => o (max a ε)) (c ε a).fst'

-- Left out here: 19 repetitive declarations (nice, nice, nice, …, nice').

theorem UPos.mono (h : UPos f) (l : ∀ x, f x ≤ g x) (k : autoParam (Nice g) cfc_id._auto_1) : UPos g :=
  ⟨k, h.2.imp fun _ h => ⟨h.1, fun x => (h.2 x).trans (l x)⟩⟩
theorem UPos.of_exp (g : X → ℝ) (e : ∀ x, exp (g x) = f x) (h : autoParam (Nice g) cfc_id._auto_1) : UPos f := funext e ▸ Real.exp.upos h

-- Left out here: 27 repetitive declarations (upos, upos', upos, …, ind_mono).
section ind
variable {p q : Prop}
theorem ind_mul_le {a b : ℝ} (h : p → a ≤ b) (k : autoParam (0 ≤ b) cfc_id._auto_1) : ind p * a ≤ b := by by_cases p <;> simp [*]
theorem ind_forall [Fintype ι] {p : ι → Prop} : ind (∀ i, p i) = ∏ i, ind (p i) := by classical simp [ind_eq, prod_boole]
attribute [irreducible] ind
end ind

theorem NiceTac.all.meas [Countable ι] (p : X → ι → Prop) (h : ∀ i, Measurable fun x => p x i) : Measurable fun x => ∀ i, p x i :=
  .forall h
theorem NiceTac.imp.meas (p q : X → Prop) (h : Measurable p) (k : Measurable q) : Measurable fun x => p x → q x := h.imp k
theorem Exists.meas [Countable ι] {p : X → ι → Prop} (h : ∀ i, Measurable fun x => p x i) : Measurable fun x => Exists (p x) :=
  .exists h

open Lean Meta Mathlib.Meta.Positivity in
@[positivity (_ : ℝ)] def NiceTac.positivity : PositivityExt where
  eval {_ α} _ pα e := match pα with
    | none => return .none
    | some _ => do
      unless (← whnfR α).isConstOf ``Real do return .none
      try return .positive (← NiceTac.run (NiceTac.rel true e))
      catch _ => return .nonnegative (← NiceTac.run (NiceTac.rel false e))

end

section -- SM
/-! Finite signed measures, as functionals that are linear on all functions. -/
open MeasureTheory

macro "nsimp " "[" l:Lean.Parser.Tactic.simpLemma,* "]" loc:(Lean.Parser.Tactic.location)? : tactic =>
  `(tactic| simp (disch := nice) only [$l,*] $[$loc]?)
macro "fld" " [" l:Lean.Parser.Tactic.simpLemma,* "]" : tactic => `(tactic| (try apply le_of_eq) <;> simp -failIfUnchanged only [$l,*] <;> field)
macro "fld" : tactic => `(tactic| fld [])
macro "lc " e:term : tactic => `(tactic| linear_combination $e:term)
macro "lcf " e:term : tactic => `(tactic| linear_combination (norm := fld) $e:term)
macro (priority := high) "lcf " "[" l:Lean.Parser.Tactic.simpLemma,* "]" e:term : tactic => `(tactic| linear_combination (norm := fld [$l,*]) $e:term)

-- Left out here: 14 repetitive declarations (IsLin, zero, mulc, …, MClass).
variable {X Y W ι : Type} [MeasurableSpace X] [MeasurableSpace Y] [MeasurableSpace W]

theorem Nice.seq {f : ℕ → X → ℝ} (C : ℝ) (h : ∀ n x, |f n x| ≤ C) (m : autoParam (∀ n, Measurable (f n)) cfc_id._auto_1) : Nice₂ f :=
  ⟨by nice, C, fun _ => h _ _⟩

theorem sum_ind_disjoint {X : Type} {s : ℕ → Set X} (d : Pairwise (Function.onFun Disjoint s)) (x : X) :
    HasSum (fun i => ind (x ∈ s i)) (ind (x ∈ ⋃ i, s i)) := …  -- left out, as it's much like another proof

theorem Membership.mem.meas {s : Set Y} {f : X → Y} (h : MeasurableSet s) (m : Measurable f) : Measurable fun x => f x ∈ s :=
  h.mem.comp m

theorem Nice.partialSums {f : ℕ → X → ℝ} {g : X → ℝ} (h : ∀ x, HasSum (f · x) (g x)) (p : autoParam (∀ n x, 0 ≤ f n x) cfc_id._auto_1)
    (m : autoParam (∀ n, Measurable (f n)) cfc_id._auto_1) (hg : autoParam (Nice g) cfc_id._auto_1) : Nice fun p : ℕ × X => ∑ i ∈ range p.1, f i p.2 :=
  let ⟨C, b⟩ := hg.2
  .seq (f := fun n x => ∑ i ∈ range n, f i x) C fun n x =>
    (abs_of_nonneg (by nice)).trans_le ((sum_le_hasSum _ (by nice) (h x)).trans (le_of_abs_le (b x)))

-- Left out here: 16 repetitive declarations (of_sets, of_prod, of_pi, …, congr).
namespace SM
variable (μ ν : SM X) (c : ℝ) (f g : X → ℝ)

theorem lim {f : ℕ → X → ℝ} {g : X → ℝ} (h : ∀ x, (f · x) ~> g x) (n : autoParam (Nice₂ f) cfc_id._auto_1) : (fun n => μ (f n)) ~> μ g :=
  μ.lim' f g n h

instance : Add (SM X) := ⟨fun μ ν => { toFun f := μ f + ν f, lim' _ _ n h := (μ.lim h n).add (ν.lim h n) }⟩
instance : Sub (SM X) := ⟨fun μ ν => { toFun f := μ f - ν f, lim' _ _ n h := (μ.lim h n).sub (ν.lim h n) }⟩
instance : SMul ℝ (SM X) := ⟨fun c μ => { toFun f := c * μ f, lim' _ _ n h := (μ.lim h n).const_mul c }⟩
protected def sum (s : Finset ι) (μ : ι → SM X) : SM X :=
  { toFun f := ∑ i ∈ s, μ i f, lim' _ _ n h := tendsto_finsetSum _ fun _ _ => lim _ h n }
def dirac (x : X) : SM X := { toFun f := f x, lim' _ _ _ h := h x }
def map (h : X → Y) (m : autoParam (Measurable h) cfc_id._auto_1) : SM Y :=
  { toFun f := μ fun x => f (h x), lim' _ _ _ l := μ.lim fun x => l (h x) }
def dens (w : X → ℝ) (m : autoParam (Nice w) cfc_id._auto_1) : SM X :=
  ⟨fun f => μ fun x => w x * f x, fun _ _ _ l => μ.lim fun x => (l x).const_mul (w x), by simp [mul_add], by simp [mul_left_comm (w _)]⟩

@[simp] theorem add_apply : (μ + ν) f = μ f + ν f := rfl
@[simp] theorem sub_apply : (μ - ν) f = μ f - ν f := rfl
@[simp] theorem smul_apply : (c • μ) f = c * μ f := rfl
@[simp] theorem sum_apply (s : Finset ι) (μ : ι → SM X) : SM.sum s μ f = ∑ i ∈ s, μ i f := rfl
@[simp] theorem dirac_apply (x : X) : dirac x f = f x := rfl
@[simp] theorem map_apply (h : X → Y) (m) (f : Y → ℝ) : μ.map h m f = μ fun x => f (h x) := rfl
@[simp] theorem dens_apply (m) : μ.dens g m f = μ fun x => g x * f x := rfl

theorem exists_ofM (m : Measure X) [IsFiniteMeasure m] : ∃ μ : SM X, ∀ f, Integrable f m → μ f = ∫ x, f x ∂m := …  -- left out, as it's much like another proof

@[irreducible] def ofM (m : Measure X) [IsFiniteMeasure m] : SM X := (exists_ofM m).choose

variable {f g}
theorem _root_.Nice.int (h : Nice f) (m : Measure X) [IsFiniteMeasure m] : Integrable f m :=
  let ⟨C, b⟩ := h.2; .of_bound h.1.aestronglyMeasurable C (ae_of_all _ b)
theorem ofM_int {m : Measure X} [IsFiniteMeasure m] (h : Integrable f m) : ofM m f = ∫ x, f x ∂m := by
  rw [ofM]; exact (exists_ofM m).choose_spec f h
theorem ofM_apply {m : Measure X} [IsFiniteMeasure m] (h : autoParam (Nice f) cfc_id._auto_1) : ofM m f = ∫ x, f x ∂m := ofM_int (h.int m)
theorem ofM_ind (m : Measure X) [IsFiniteMeasure m] {s : Set X} (h : MeasurableSet s) : ofM m (fun x => ind (x ∈ s)) = m.real s := by
  classical rw [ofM_apply, ← integral_indicator_one h]; simp [Set.indicator, ind_eq]

theorem eqClass : MClass fun f => μ f = ν f :=
  ⟨by simp +contextual, fun _ _ n l e => tendsto_nhds_unique ((μ.lim l n).congr e) (ν.lim l n)⟩

theorem measClass (κ : Y → SM X) : MClass fun f => Measurable fun y => κ y f := …  -- left out, as it's much like another proof

namespace Eqv
variable {μ ν} {ρ : SM X}
theorem eq (h : μ ≡ ν) (n : autoParam (Nice f) cfc_id._auto_1) : μ f = ν f := h.1 f n
@[refl] theorem refl (μ : SM X) : μ ≡ μ := ⟨fun _ _ => rfl⟩
@[symm] theorem symm (h : μ ≡ ν) : ν ≡ μ := ⟨fun _ n => (h.eq n).symm⟩
@[trans] theorem trans (h : μ ≡ ν) (k : ν ≡ ρ) : μ ≡ ρ := ⟨fun _ n => (h.eq n).trans (k.eq n)⟩
theorem of_sets (h : ∀ s, MeasurableSet s → μ (fun x => ind (x ∈ s)) = ν fun x => ind (x ∈ s)) : μ ≡ ν := …  -- left out, as it's much like another proof
theorem of_cont [TopologicalSpace X] [Cpt X] (h : ∀ f, Continuous f → μ f = ν f) : μ ≡ ν := ⟨(eqClass μ ν).of_cont h⟩
end Eqv

theorem E.nn {μ : SM X} [p : Pos μ] (h : ∀ x, 0 ≤ f x) (n : autoParam (Nice f) cfc_id._auto_1) : 0 ≤ μ f := p.1 f n h

instance (m : Measure X) [IsFiniteMeasure m] : Pos (ofM m) := ⟨fun _ n h => ofM_apply (m := m) n ▸ integral_nonneg h⟩
instance (m : Measure X) [IsProbabilityMeasure m] : Prob (ofM m) := ⟨by rw [ofM_apply]; simp⟩
instance (x : X) : Prob (dirac x) := { nn := fun _ _ h => h x, one := rfl }
instance [Pos μ] [Pos ν] : Pos (μ + ν) := ⟨by simp only [add_apply]; nice⟩
instance (s : Finset ι) (μ : ι → SM X) [∀ i, Pos (μ i)] : Pos (.sum s μ) := ⟨by simp only [sum_apply]; nice⟩
instance [Pos μ] (h : X → Y) (m) : Pos (μ.map h m) := ⟨by simp only [map_apply]; nice⟩
instance [Prob μ] (h : X → Y) (m) : Prob (μ.map h m) := ⟨by simp⟩
theorem pos_smul [Pos μ] (h : autoParam (0 ≤ c) cfc_id._auto_1) : Pos (c • μ) := ⟨by simp only [smul_apply]; /-> ⊢ ∀ (f : X → ℝ), Nice f → (∀ (x : X), 0 ≤ f x) → 0 ≤ c * ↑μ f -/ nice⟩
theorem pos_dens [Pos μ] (w : X → ℝ) (h : autoParam (∀ x, 0 ≤ w x) cfc_id._auto_1) (m : autoParam (Nice w) cfc_id._auto_1) : Pos (μ.dens w) :=
  ⟨by simp only [dens_apply]; /-> ⊢ ∀ (f : X → ℝ), Nice f → (∀ (x : X), 0 ≤ f x) → 0 ≤ ↑μ fun x => w x * f x -/ nice⟩

@[gcongr] theorem mono [Pos μ] (h : ∀ x, f x ≤ g x) (n : autoParam (Nice fun x => g x - f x) cfc_id._auto_1) : μ f ≤ μ g := by
  rw [← sub_nonneg, ← e_sub]; /-> ⊢ 0 ≤ ↑μ fun x => g x - f x -/ nice

theorem abs_le [Pos μ] (h : ∀ x, |f x| ≤ g x) (m : autoParam (Measurable f) cfc_id._auto_1) (n : autoParam (Nice g) cfc_id._auto_1) : |μ f| ≤ μ g := by
  have := n.of_le h
  --> this : Nice f
  exact abs_le'.2 ⟨μ.mono fun x => le_of_abs_le (h x), μ.e_neg f ▸ μ.mono fun x => (abs_le'.1 (h x)).2⟩

theorem jordan : ∃ (a b : Measure X) (_ : IsFiniteMeasure a) (_ : IsFiniteMeasure b), μ ≡ ofM a - ofM b := …  -- left out, as it's much like another proof

theorem exists_m : ∃ (m : Measure X) (_ : IsFiniteMeasure m), Pos μ → μ ≡ ofM m := …  -- left out, as it's much like another proof

/-- The measure that a positive functional stands for. -/
def m : Measure X := μ.exists_m.choose
instance : IsFiniteMeasure μ.m := μ.exists_m.choose_spec.1
theorem eqv_m [h : Pos μ] : μ ≡ ofM μ.m := μ.exists_m.choose_spec.2 h
theorem eq_integral [Pos μ] (n : autoParam (Nice f) cfc_id._auto_1) : μ f = ∫ x, f x ∂μ.m := by rw [μ.eqv_m.eq, ofM_apply]
theorem m_real [Pos μ] {s : Set X} (h : MeasurableSet s) : μ.m.real s = μ fun x => ind (x ∈ s) := by rw [μ.eqv_m.eq, ofM_ind _ h]
instance [Prob μ] : IsProbabilityMeasure μ.m := isProbabilityMeasure_iff_real.2 (by simp [m_real])

/-- A bound on the total variation. -/
def Bnd (C : ℝ) : Prop := ∀ f B, Nice f → 0 ≤ B → (∀ x, |f x| ≤ B) → |μ f| ≤ B * C

theorem bnd [Pos μ] : μ.Bnd (μ fun _ => 1) := fun f B _ _ h => (μ.abs_le h).trans_eq (μ.e_const' B)
theorem bnd_one [Prob μ] : μ.Bnd 1 := by simpa using μ.bnd

theorem Bnd.sub {μ ν : SM X} {C D : ℝ} (h : μ.Bnd C) (k : ν.Bnd D) : (μ - ν).Bnd (C + D) := …  -- left out, as it's much like another proof

theorem exists_bnd : ∃ C, μ.Bnd C :=
  let ⟨a, b, _, _, h⟩ := μ.jordan; ⟨_, fun f B n => h.eq n ▸ (ofM a).bnd.sub (ofM b).bnd f B n⟩
end SM

/-- A measurable and bounded family. -/
def Kern (κ : X → SM Y) : Prop :=
  ∀ (W : Type) [MeasurableSpace W] (g : W → X) (k : W → Y → ℝ), Measurable g → Nice₂ k → Nice fun w => κ (g w) (k w)

theorem Kern.of {κ : X → SM Y} {C : ℝ} (b : ∀ x, (κ x).Bnd C) (m : ∀ f, Nice f → Measurable fun x => κ x f) : Kern κ := …  -- left out, as it's much like another proof

namespace SM
variable (μ : SM X) (ν : SM Y)
theorem E.nice {k : X → Y → ℝ} (h : Nice₂ k) : Nice fun x => ν (k x) := …  -- left out, as it's much like another proof

def bind (κ : X → SM Y) (m : autoParam (Kern κ) cfc_id._auto_1) : SM Y :=
  { toFun f := μ fun x => κ x f, lim' _ _ _ l := μ.lim fun x => (κ x).lim l }
protected def prod : SM (X × Y) := μ.bind fun x => ν.map (Prod.mk x)
@[simp] theorem bind_apply (κ : X → SM Y) (m f) : μ.bind κ m f = μ fun x => κ x f := rfl
@[simp] theorem prod_apply (f) : μ.prod ν f = μ fun x => ν fun y => f (x, y) := rfl
instance [Pos μ] (κ : X → SM Y) [∀ x, Pos (κ x)] (m) : Pos (μ.bind κ m) := ⟨by simp only [bind_apply]; nice⟩
instance [Prob μ] (κ : X → SM Y) [∀ x, Prob (κ x)] (m) : Prob (μ.bind κ m) := ⟨by simp⟩
instance [Pos μ] [Pos ν] : Pos (μ.prod ν) := ⟨by simp only [prod_apply]; nice⟩
instance [Prob μ] [Prob ν] : Prob (μ.prod ν) := ⟨by simp⟩

theorem swap {k : X → Y → ℝ} (n : autoParam (Nice₂ k) cfc_id._auto_1) : μ (fun x => ν (k x)) = ν fun y => μ fun x => k x y :=
  (eqClass (μ.prod ν) ((ν.prod μ).map .swap)).of_prod (by simp) _ n

-- Left out here: 21 repetitive declarations (zero, add, sub, …, orConst).
end SM
end
section
namespace PwTac
variable {X Y : Type} [MeasurableSpace X]
open Lean Meta Elab Tactic

mutual
partial def both (L x : Expr) (rule : Name → Expr) (skip : Nat) (e p : Expr) (left := skip) : MetaM Res := do
  let mkApp2 o a b := e | return none
  let ra ← pull L x rule left a
  let rb ← pull L x rule skip b
  if ra.isNone && rb.isNone then return none
  let some (f, pa) ← orConst L rule a ra | return none
  let some (g, pb) ← orConst L rule b rb | return none
  return some (mkApp2 o f g, mkApp6 p a b (← lam x f) (← lam x g) pa pb)

partial def one (L x : Expr) (rule : Name → Expr) (skip : Nat) (a p : Expr) (k : Expr → Expr) : MetaM Res := do
  let some (f, q) ← pull L x rule skip a | return none
  return some (k f, mkApp2 p (← lam x f) q)

partial def pull (L x : Expr) (rule : Name → Expr) (skip : Nat) (e : Expr) : MetaM Res := do
  let e := e.consumeMData.headBeta
  let mkApp2 o a b := e | return none
  match o.getAppFn.constName with
  | ``HAdd.hAdd => both L x rule skip e (rule ``add)
  | ``HSub.hSub => both L x rule skip e (rule ``sub)
  | `ite => both L x rule skip e (mkApp2 (rule ``ite) (o.getArg! 1) o.appArg!)
  | ``Neg.neg => one L x rule skip b ((rule ``neg).app b) (mkApp2 o a)
  | ``HDiv.hDiv => one L x rule skip a (mkApp2 (rule ``div) a b) (mkApp2 o · b)
  | ``HMul.hMul =>
    if let some r ← one L x rule skip a (mkApp2 (rule ``mulc) a b) (mkApp2 o · b) then return r
    one L x rule skip b (mkApp2 (rule ``cmul) a b) (mkApp2 o a)
  | ``SM.E | ``Finset.sum =>
    let hit ← withNewMCtxDepth (withReducibleAndInstances (isDefEq (o.app a) L))
    if hit && skip == 0 then return some (b.beta #[x], ← mkEqRefl e)
    withLocalDeclD (if b.isLambda then b.bindingName! else `y) (o.getArg! 0) fun y => do
      let some (f, p) ← pull L x rule (skip - hit.toNat) (b.beta #[y]) | return none
      let r := if o.isAppOf ``Finset.sum then mkApp2 (rule ``sum) (o.getArg! 0) a
        else mkAppN (if L.isAppOf ``SM.E then mkAppN (.const ``swap []) L.getAppArgs
          else mkApp2 (.const `PwTac.swap' []) (L.getArg! 0) L.appArg!) (o.app a).getAppArgs
      return some (mkApp2 o a (← lam y f), ← sides (mkApp3 r b (← mkLambdaFVars #[y, x] f) (← lam y p)))
  | _ => return none
end

partial def candidates (e : Expr) : List Expr :=
  match e.consumeMData.headBeta with
  | .lam _ _ b _ => candidates b
  | mkApp2 o a b => match o.getAppFn.constName with
    | ``SM.E | ``Finset.sum => o.app a :: candidates b
    | ``HDiv.hDiv => candidates a
    | ``Eq | ``LE.le | ``HAdd.hAdd | ``HSub.hSub | ``HMul.hMul | ``Neg.neg | `ite => candidates a ++ candidates b
    | _ => []
  | _ => []

def step (n : Name) (skip : Nat) (pick : Expr → TacticM Bool) : TacticM Unit := withMainContext do
  let t := NiceTac.flip (← getMainTarget).cleanupAnnotations.headBeta
  for L in (candidates t).eraseDups do
    unless ← pure !L.hasLooseBVars <&&> pick L.appArg! do continue
    let X := L.getArg! 0
    let s := L.appArg!
    let R := if t.isEq then `PwTac.eq else `PwTac.le
    let (lin, p) := if L.isAppOf ``SM.E then (mkAppN (.const ``SM.lin []) L.getAppArgs, mkAppN (.const (R ++ `e) []) L.getAppArgs)
      else (mkApp2 (.const ``Finset.isLin []) X s,
        if s.isAppOf ``Finset.range then .app (.const (R ++ `range) []) s.appArg! else mkApp2 (.const (R ++ `sum) []) X s)
    let some (T, p) ← (withLocalDeclD n X fun x => do
      let some (T, p) ← both L x (fun r => mkApp3 (.const r []) X L lin) skip t p 0 | return none
      let h := (← inferType p).bindingDomain!.bindingBody!.instantiate1 x
      return some (← mkForallFVars #[x] (if h.isForall then .forallE (n.appendBefore "h") h.bindingDomain! T .default else T), p) : MetaM Res) | continue
    let g ← mkFreshExprSyntheticOpaqueMVar T
    (← getMainGoal).assign (← sides (p.app g))
    return ← replaceMainGoal [(← g.mvarId!.introNP T.getForallArity).2]
  throwError "pw failed on {t}"

syntax pwArg := (ident (noWs "/" noWs num)?) <|> ("(" ident " : " term ")")

elab "pw" as:(ppSpace colGt pwArg)* : tactic => (as.raw.map (·[0])).forM fun a : Syntax => do
  cond a[0].isIdent (step (a[0].getId) a[1][1].toNat fun _ => pure true) <| step a[1].getId 0 fun s => do
    let st ← saveState
    let r ← (do withReducibleAndInstances (isDefEq (← withDefault (withoutRecover (elabTerm a[3] none true))) s)) <|> pure false
    st.restore
    return r

theorem swap' (s : Finset Y) {X : Type} [MeasurableSpace X] (ν : SM X) (a : X → ℝ) (k : X → Y → ℝ) (p : ∀ y, a y = s.sum (k y)) :
    ν a = ∑ x ∈ s, ν fun y => k y x := by rw [← ν.e_sum, funext p]
end PwTac

end

section -- Ineq
/-! Inequalities, series and integrals of expectations. -/
open MeasureTheory
variable {X Y ι : Type} [MeasurableSpace X] [MeasurableSpace Y]

theorem sq_le_of_quad {a b c : ℝ} (h : ∀ t, 2 * t * b ≤ t ^ 2 * a + c) : b ^ 2 ≤ a * c := …  -- left out, as it's much like another proof

theorem le_of_small {a b : ℝ} (C : ℝ) (h : ∀ ε, 0 < ε → a ≤ b + ε * C) : a ≤ b := …  -- left out, as it's much like another proof

theorem sub_le_mul_log {a b : ℝ} (p : autoParam (0 < a) cfc_id._auto_1) (q : autoParam (0 < b) cfc_id._auto_1) : a - b ≤ a * (log a - log b) := by
  have := Real.log_le_sub_one_of_pos (div_pos q p)
  --> this : log (b / a) ≤ b / a - 1
  rw [Real.log_div q.ne' p.ne', le_sub_iff_add_le, le_div_iff₀ p] at this
  --> this : (log b - log a + 1) * a ≤ b
  linear_combination this

namespace SM
variable (μ : SM X) {f g : X → ℝ}

theorem cs [Pos μ] (f g h : X → ℝ) (l : ∀ x, h x ^ 2 ≤ f x * g x) (p : autoParam (∀ x, 0 ≤ f x) cfc_id._auto_1) (q : autoParam (∀ x, 0 ≤ g x) cfc_id._auto_1)
    (_ : autoParam (Nice f) cfc_id._auto_1) (_ : autoParam (Nice g) cfc_id._auto_1) (_ : autoParam (Nice h) cfc_id._auto_1) : μ h ^ 2 ≤ μ f * μ g :=
  sq_le_of_quad fun t => by
    --> ⊢ 2 * t * ↑μ h ≤ t ^ 2 * ↑μ f + ↑μ g
    pw x
    --> x : X  ⊢ 2 * t * h x ≤ t ^ 2 * f x + g x
    rw [mul_assoc]
    --> ⊢ 2 * (t * h x) ≤ t ^ 2 * f x + g x
    exact two_mul_le_add_of_sq_le_mul (by nice) (q x) (by linear_combination t ^ 2 * l x)

theorem sq_le [Prob μ] (f : X → ℝ) (_ : autoParam (Nice f) cfc_id._auto_1) : μ f ^ 2 ≤ μ fun x => f x ^ 2 := by
  simpa using μ.cs (fun x => f x ^ 2) (fun _ => 1) f (by simp)

theorem abs_le_const [Prob μ] {B : ℝ} (h : ∀ x, |f x| ≤ B) (m : autoParam (Measurable f) cfc_id._auto_1) : |μ f| ≤ B := by simpa using μ.abs_le h

theorem E.le {μ : SM X} [Prob μ] {c : ℝ} (h : ∀ x, f x ≤ c) (_ : autoParam (Nice f) cfc_id._auto_1) : μ f ≤ c := by pw x; /-> x : X  ⊢ f x ≤ c -/ exact h x
theorem E.ge {μ : SM X} [Prob μ] {c : ℝ} (h : ∀ x, c ≤ f x) (_ : autoParam (Nice f) cfc_id._auto_1) : c ≤ μ f := by pw x; /-> x : X  ⊢ c ≤ f x -/ exact h x
theorem E.pos {μ : SM X} [Prob μ] (h : UPos f) : 0 < μ f := let ⟨_, p, l⟩ := h.2; p.trans_le (E.ge l)
theorem E.upos {κ : X → SM Y} {k : X → Y → ℝ} [∀ x, Prob (κ x)] (h : UPos fun p : X × Y => k p.1 p.2)
    (n : Nice fun x => κ x (k x)) : UPos fun x => κ x (k x) :=
  let ⟨_, p, l⟩ := h.2; ⟨n, _, p, fun x => E.ge fun y => l (x, y)⟩

/-- A nonnegative function with mean zero vanishes almost everywhere. -/
theorem ae_congr [Pos μ] {w : X → ℝ} (z : μ w = 0) (h : ∀ x, w x = 0 → f x = g x) (p : autoParam (∀ x, 0 ≤ w x) cfc_id._auto_1)
    (n : autoParam (Nice w) cfc_id._auto_1) (_ : autoParam (Nice f) cfc_id._auto_1) (_ : autoParam (Nice g) cfc_id._auto_1) : μ f = μ g := by
  nsimp [μ.eq_integral] at z ⊢
  --> z : ∫ (x : X), w x ∂μ.m = 0  ⊢ ∫ (x : X), f x ∂μ.m = ∫ (x : X), g x ∂μ.m
  exact integral_congr_ae (((integral_eq_zero_iff_of_nonneg p (n.int _)).1 z).mono h)

theorem hasSum {f : ℕ → X → ℝ} (h : ∀ x, HasSum (f · x) (g x)) (p : autoParam (∀ n x, 0 ≤ f n x) cfc_id._auto_1)
    (m : autoParam (∀ n, Nice (f n)) cfc_id._auto_1) (n : autoParam (Nice g) cfc_id._auto_1) : HasSum (fun n => μ (f n)) (μ g) := by
  have k (μ : SM X) [Pos μ] : HasSum (fun n => μ (f n)) (μ g) :=
    (hasSum_iff_tendsto_nat_of_nonneg (by nice) _).2 (by simpa using μ.lim (fun x => (h x).tendsto_sum_nat) (.partialSums h))
  obtain ⟨a, b, _, _, e⟩ := μ.jordan
  --> a b : Measure X;  w✝¹ : IsFiniteMeasure a;  w✝ : IsFiniteMeasure b;  e : μ ≡ ofM a - ofM b
  nsimp [e.eq]
  --> ⊢ HasSum (fun n => ↑(ofM a - ofM b) (f n)) (↑(ofM a - ofM b) g)
  exact (k _).sub (k _)

theorem fibers [Fintype Y] (s : X → Y) (k : Y → X → ℝ) : μ (fun x => k (s x) x) = ∑ y, μ fun x => ind (s x = y) * k y x := by
  classical pw x; simp [ind_eq]

/-- The functional with the given weights. -/
def fin [Fintype X] (w : X → ℝ) : SM X := .sum univ fun x => w x • dirac x
@[simp] theorem fin_apply [Fintype X] (w f : X → ℝ) : fin w f = ∑ x, w x * f x := rfl

/-- `ν` with probability `p`, and otherwise `μ`. -/
def mix (p : ℝ) (μ ν : SM X) : SM X := (1 - p) • μ + p • ν
@[simp] theorem mix_apply (p : ℝ) (ν : SM X) : mix p μ ν f = (1 - p) * μ f + p * ν f := rfl
theorem prob_mix (p : ℝ) (μ ν : SM X) [Prob μ] [Prob ν] (h : autoParam (0 ≤ p) cfc_id._auto_1) (k : autoParam (p ≤ 1) cfc_id._auto_1) : Prob (mix p μ ν) where
  nn := by simp only [mix_apply]; /-> ⊢ ∀ (f : X → ℝ), Nice f → (∀ (x : X), 0 ≤ f x) → 0 ≤ (1 - p) * ↑μ f + p * ↑ν f -/ nice
  one := by simp
theorem bnd_mix (p : ℝ) (μ ν : SM X) [Prob μ] [Prob ν] (h : autoParam (0 ≤ p) cfc_id._auto_1) : (mix p μ ν - μ).Bnd (2 * p) := …  -- left out, as it's much like another proof
end SM

theorem Pos.mono {μ : SM X} (_ : Pos μ) {f g : X → ℝ} (h : ∀ x, f x ≤ g x) (n : autoParam (Nice fun x => g x - f x) cfc_id._auto_1) : μ f ≤ μ g :=
  μ.mono h n

abbrev UI := unitInterval
instance : Cpt UI where
theorem Subtype.val.cont : Continuous fun x : UI => x.1 := continuous_subtype_val
theorem Subtype.val.nn (x : UI) : 0 ≤ x.1 := x.2.1
theorem Subtype.val.le (x : UI) : x.1 ≤ 1 := x.2.2

@[irreducible] def unif : SM UI := .ofM volume
instance : Prob unif := by unfold unif; infer_instance

theorem unif_eq (f : ℝ → ℝ) (n : autoParam (Nice fun u : UI => f u) cfc_id._auto_1) : unif (fun u => f u) = ∫ x in 0..1, f x := by
  rw [unif, SM.ofM_apply, integral_subtype measurableSet_Icc, integral_Icc_eq_integral_Ioc, intervalIntegral.integral_of_le zero_le_one]

theorem unif_affine (f : ℝ → ℝ) (a b : ℝ) (n : autoParam (Nice fun u : UI => f (a + (b - a) * u)) cfc_id._auto_1) :
    (b - a) * unif (fun u => f (a + (b - a) * u)) = ∫ x in a..b, f x := by
  simp [unif_eq (fun u => f (a + (b - a) * u))]

/-- `f` has the integral `v` over the positive reals. -/
structure HasInt (f : ℝ → ℝ) (v : ℝ) : Prop where
  int : IntegrableOn f (.Ioi 0)
  eq : ∫ t in .Ioi 0, f t = v

theorem ae_pos {p : ℝ → Prop} (h : ∀ t, 0 < t → p t) : ∀ᵐ t ∂volume.restrict (.Ioi 0), p t := ae_restrict_of_forall_mem measurableSet_Ioi h

namespace HasInt
variable {f g : ℝ → ℝ} {v w : ℝ}
theorem zero : HasInt (fun _ => 0) 0 := ⟨by simp, by simp⟩
theorem add (h : HasInt f v) (k : HasInt g w) : HasInt (fun t => f t + g t) (v + w) := ⟨h.1.add k.1, by rw [integral_add h.1 k.1, h.2, k.2]⟩
theorem sub (h : HasInt f v) (k : HasInt g w) : HasInt (fun t => f t - g t) (v - w) := ⟨h.1.sub k.1, by rw [integral_sub h.1 k.1, h.2, k.2]⟩
theorem cmul (h : HasInt f v) (c : ℝ) : HasInt (fun t => c * f t) (c * v) := ⟨h.1.const_mul c, by rw [integral_const_mul, h.2]⟩
theorem sum (s : Finset ι) {f : ι → ℝ → ℝ} {v : ι → ℝ} (h : ∀ i ∈ s, HasInt (f i) (v i)) : HasInt (fun t => ∑ i ∈ s, f i t) (∑ i ∈ s, v i) := …  -- left out, as it's much like another proof
theorem congr (h : HasInt f v) (e : ∀ t, 0 < t → f t = g t) (k : autoParam (v = w) List.TFAE.out._auto_1) : HasInt g w :=
  ⟨h.1.congr (ae_pos e), by rw [← integral_congr_ae (ae_pos e), h.2, k]⟩
theorem le (h : HasInt f v) (k : HasInt g w) (l : ∀ t, 0 < t → f t ≤ g t) : v ≤ w := h.2 ▸ k.2 ▸ integral_mono_ae h.1 k.1 (ae_pos l)

theorem tonelli (a : Measure X) [SFinite a] {k : X → ℝ → ℝ} {v : X → ℝ} (h : ∀ᵐ x ∂a, HasInt (k x) (v x) ∧ ∀ t, 0 < t → 0 ≤ k x t)
    (m : Meas₂ k) (i : Integrable v a) :
    HasInt (fun t => ∫ x, k x t ∂a) (∫ x, v x ∂a) := …  -- left out, as it's much like another proof
end HasInt

theorem SM.hasInt (μ : SM X) {k : X → ℝ → ℝ} {v : X → ℝ} (h : ∀ x, HasInt (k x) (v x)) (p : autoParam (∀ x t, 0 < t → 0 ≤ k x t) cfc_id._auto_1)
    (m : autoParam (Meas₂ k) cfc_id._auto_1) (n : autoParam (Nice v) cfc_id._auto_1) (b : autoParam (∀ t, 0 < t → Nice fun x => k x t) cfc_id._auto_1) :
    HasInt (fun t => μ fun x => k x t) (μ v) := by
  have j (a : Measure X) [IsFiniteMeasure a] := HasInt.tonelli a (ae_of_all _ fun x => ⟨h x, p x⟩) m (n.int a)
  --> j : ∀ (a : Measure X) [IsFiniteMeasure a], HasInt (fun t => ∫ (x : X), k x t ∂a) (∫ (x : X), v x ∂a)
  obtain ⟨a, b, _, _, e⟩ := μ.jordan
  --> a b : Measure X;  w✝¹ : IsFiniteMeasure a;  w✝ : IsFiniteMeasure b;  e : μ ≡ ofM a - ofM b
  refine ((j a).sub (j b)).congr (fun t _ => ?_) ?_ <;> rw [e.eq, sub_apply, ofM_apply, ofM_apply]

theorem hasInt_gamma (n : ℕ) (z : ℝ) (p : autoParam (0 < z) cfc_id._auto_1) : HasInt (fun t => t ^ n * exp (-(t * z))) (n.factorial / z ^ (n + 1)) := …  -- left out, as it's much like another proof

theorem hasInt_exp (z : ℝ) (p : autoParam (0 < z) cfc_id._auto_1) : HasInt (fun t => exp (-(t * z))) z⁻¹ := by simpa using hasInt_gamma 0 z

theorem hasInt_log (z : ℝ) (p : autoParam (1 ≤ z) cfc_id._auto_1) : HasInt (fun t => (exp (-t) - exp (-(t * z))) / t) (log z) := …  -- left out, as it's much like another proof

theorem SM.hasInt_log (μ : SM X) (z : X → ℝ) (p : autoParam (∀ x, 1 ≤ z x) cfc_id._auto_1) (n : autoParam (Nice z) cfc_id._auto_1) :
    HasInt (fun t => μ fun x => (exp (-t) - exp (-(t * z x))) / t) (μ fun x => log (z x)) :=
  have : UPos z := ⟨n, 1, one_pos, p⟩
  μ.hasInt (fun x => _root_.hasInt_log _ (p x)) fun x t q => div_nonneg (by simp [q, p]) q.le

end

section -- Pi
/-! Finite products. -/
open MeasureTheory Function
variable {X Y W ι J : Type} [MeasurableSpace X] [MeasurableSpace Y] [MeasurableSpace W] [Fintype ι] [Fintype J]

theorem Matrix.vecCons.meas {n : ℕ} {f : X → Y} {g : X → Fin n → Y} (h : Measurable f) (k : Measurable g) :
    Measurable fun x => vecCons (f x) (g x) := measurable_pi_lambda _ (Fin.cases h fun _ => k.eval)

@[irreducible] def pro (μ : ι → SM X) : SM (ι → X) := .ofM (.pi fun i => (μ i).m)

instance (μ : ι → SM X) : Pos (pro μ) := by unfold pro; infer_instance
instance (μ : ι → SM X) [∀ i, Prob (μ i)] : Prob (pro μ) := by unfold pro; infer_instance

section pos
variable (μ : ι → SM X) [∀ i, Pos (μ i)]

theorem pro_prod (f : ι → X → ℝ) (n : autoParam (∀ i, Nice (f i)) cfc_id._auto_1) : pro μ (fun x => ∏ i, f i (x i)) = ∏ i, μ i (f i) := by
  rw [pro, SM.ofM_apply, integral_fintype_prod_eq_prod]; /-> ⊢ ∏ i, ∫ (x : X), f i x ∂(μ i).m = ∏ i, ↑(μ i) (f i) -/ nsimp [SM.eq_integral]

theorem pro_unique (ρ : SM (ι → X)) (F : (ι → X) → ℝ)
    (h : ∀ f : ι → X → ℝ, (∀ i, Nice (f i)) → ρ (fun x => ∏ i, f i (x i)) = ∏ i, μ i (f i)) (n : autoParam (Nice F) cfc_id._auto_1) : ρ F = pro μ F :=
  (SM.eqClass _ _).of_pi (fun f n => by rw [h f n, pro_prod ..]) F n

theorem pro_dens (ν : ι → SM Y) [∀ i, Pos (ν i)] (w : ι → X → ℝ) (h : ι → X → Y) (F : (ι → Y) → ℝ)
    (e : ∀ i f, Nice f → μ i (fun x => w i x * f (h i x)) = ν i f)
    (_ : autoParam (∀ i, Nice (w i)) cfc_id._auto_1) (_ : autoParam (∀ i, Measurable (h i)) cfc_id._auto_1) (_ : autoParam (Nice F) cfc_id._auto_1) :
    pro μ (fun x => (∏ i, w i (x i)) * F fun i => h i (x i)) = pro ν F :=
  pro_unique ν (((pro μ).dens fun x => ∏ i, w i (x i)).map fun x i => h i (x i)) F fun f n => by
    --> ⊢ (↑(((pro μ).dens (fun x => ∏ i, w i (x i)) ⋯).map (fun x i => h i (x i)) ⋯) fun x => ∏ i, f i (x i)) = ∏ i, ↑(ν i) (f i)
    simpa [prod_mul_distrib, e _ _ (n _)] using pro_prod μ fun i x => w i x * f i (h i x)

theorem pro_map (ν : ι → SM Y) [∀ i, Pos (ν i)] (h : ι → X → Y) (F : (ι → Y) → ℝ) (e : ∀ i f, Nice f → μ i (fun x => f (h i x)) = ν i f)
    (_ : autoParam (∀ i, Measurable (h i)) cfc_id._auto_1) (_ : autoParam (Nice F) cfc_id._auto_1) : pro μ (fun x => F fun i => h i (x i)) = pro ν F := by
  simpa using pro_dens μ ν (fun _ _ => 1) h F (by simpa)

theorem pro_map₂ (ν : ι → SM Y) (ρ : ι → SM W) [∀ i, Pos (ν i)] [∀ i, Pos (ρ i)] (h : ι → X → Y → W) (F : (ι → W) → ℝ)
    (e : ∀ i f, Nice f → μ i (fun x => ν i fun y => f (h i x y)) = ρ i f) (_ : autoParam (∀ i, Meas₂ (h i)) cfc_id._auto_1) (_ : autoParam (Nice F) cfc_id._auto_1) :
    pro μ (fun x => pro ν fun y => F fun i => h i (x i) (y i)) = pro ρ F := …  -- left out, as it's much like another proof

theorem pro_curry (μ : ι × J → SM X) [∀ i, Pos (μ i)] (F : (ι × J → X) → ℝ) (_ : autoParam (Nice F) cfc_id._auto_1) :
    pro (fun i => pro fun j => μ (i, j)) (fun x => F fun p => x p.1 p.2) = pro μ F := …  -- left out, as it's much like another proof

theorem pro_comm (μ : SM X) [Pos μ] (F : (J → ι → X) → ℝ) (_ : autoParam (Nice F) cfc_id._auto_1) :
    pro (fun _ => pro fun _ => μ) (fun x => F fun j i => x i j) = pro (fun _ => pro fun _ => μ) F := …  -- left out, as it's much like another proof

theorem pro_dirac (a : ι → X) (F : (ι → X) → ℝ) (_ : autoParam (Nice F) cfc_id._auto_1) : pro (fun i => .dirac (a i)) F = F a :=
  (pro_unique _ (.dirac a) F (by simp)).symm

theorem pro_zero (μ : Fin 0 → SM X) (F : (Fin 0 → X) → ℝ) : pro μ F = F ![] := by
  have : ∀ i, Prob (μ i) := nofun
  pw x; congr; subsingleton

theorem pro_succ {n : ℕ} (μ : Fin (n + 1) → SM X) [∀ i, Pos (μ i)] (F : (Fin (n + 1) → X) → ℝ) (_ : autoParam (Nice F) cfc_id._auto_1) :
    pro μ F = μ 0 fun a => pro (fun i : Fin n => μ i.succ) fun x => F (Matrix.vecCons a x) := …  -- left out, as it's much like another proof

theorem pro_three (μ : Fin 3 → SM X) [∀ i, Pos (μ i)] (F : (Fin 3 → X) → ℝ) (_ : autoParam (Nice F) cfc_id._auto_1) :
    pro μ F = μ 0 fun a => μ 1 fun b => μ 2 fun c => F ![a, b, c] := by
  nsimp [pro_succ, pro_zero]; /-> ⊢ (↑(μ 0) fun a => ↑(μ (Fin.succ 0)) fun a_1 => ↑(μ (Fin.succ 0).succ) fun a_2 => F ![a, a_1, a_2]) = … -/ rfl

theorem pro_fibers [DecidableEq ι] [Fintype Y] [MeasurableSingletonClass Y] (h : X → Y) (F : (ι → Y) → ℝ) (_ : autoParam (Measurable h) cfc_id._auto_1) :
    pro μ (fun x => F fun i => h (x i)) = ∑ a : ι → Y, (∏ i, μ i fun x => ind (h x = a i)) * F a := …  -- left out, as it's much like another proof
end pos

theorem pro.nice {κ : X → ι → SM Y} [∀ x i, Prob (κ x i)] {k : X → (ι → Y) → ℝ}
    (m : ∀ i f, Nice f → Measurable fun x => κ x i f) (n : Nice₂ k) : Nice fun x => pro (κ x) (k x) := …  -- left out, as it's much like another proof

variable (μ : ι → SM X) [∀ i, Prob (μ i)]

theorem pro_bind (κ : ι → X → SM Y) (ν : ι → SM Y) [∀ i x, Prob (κ i x)] [∀ i, Pos (ν i)] (F : (ι → Y) → ℝ)
    (e : ∀ i f, Nice f → μ i (fun x => κ i x f) = ν i f) (_ : autoParam (∀ i, Kern (κ i)) cfc_id._auto_1) (_ : autoParam (Nice F) cfc_id._auto_1) :
    pro μ (fun x => pro (fun i => κ i (x i)) F) = pro ν F := …  -- left out, as it's much like another proof

theorem pro_eval (i : ι) (f : X → ℝ) (_ : autoParam (Nice f) cfc_id._auto_1) : pro μ (fun x => f (x i)) = μ i f := by
  classical
  have := pro_prod μ fun j x => if j = i then f x else 1
  --> this : (↑(pro μ) fun x => ∏ i_1, if i_1 = i then f (x i_1) else 1) = ∏ i_1, ↑(μ i_1) fun x => if i_1 = i then f x else 1
  rw [Fintype.prod_eq_single i (by simp +contextual)] at this
  --> this : (↑(pro μ) fun x => ∏ i_1, if i_1 = i then f (x i_1) else 1) = ↑(μ i) fun x => if i = i then f x else 1
  simpa

variable [DecidableEq ι]

instance (i j : ι) (ν : SM X) [Prob ν] : Prob (update μ i ν j) := by rw [update_apply]; split <;> infer_instance

theorem pro_update (i : ι) (ν : SM X) [Prob ν] (F : (ι → X) → ℝ) (_ : autoParam (Nice F) cfc_id._auto_1) :
    pro (update μ i ν) F = pro μ fun x => ν fun t => F (update x i t) := …  -- left out, as it's much like another proof

theorem pro_resample (i : ι) (F : (ι → X) → ℝ) (_ : autoParam (Nice F) cfc_id._auto_1) : pro μ F = pro μ fun x => μ i fun t => F (update x i t) := by
  rw [← pro_update .., update_eq_self]

-- Left out here: 16 repetitive declarations (hybrid, pro_bnd, pro_expand, …, Int).
end
section
open MeasureTheory
open List (ofFn)
variable {X Y W : Type} [MeasurableSpace X] [MeasurableSpace Y] [MeasurableSpace W]

theorem SM.int (μ : SM X) [Pos μ] {f : X → ℝ} (n : autoParam (Nice f) cfc_id._auto_1) : μ.Int f := ⟨n.1, n.int _, μ.eq_integral⟩

theorem SM.m_eq {μ : SM X} [Pos μ] {a : Measure X} [IsFiniteMeasure a] (h : μ ≡ ofM a) : μ.m = a := …  -- left out, as it's much like another proof

def iid (μ : SM X) (n : ℕ) : SM (List X) := (pro fun _ : Fin n => μ).map ofFn
instance (μ : SM X) (n) : Pos (iid μ n) := by unfold iid; infer_instance
instance (μ : SM X) [Prob μ] (n) : Prob (iid μ n) := by unfold iid; infer_instance

theorem hasSum_exp (x : ℝ) : HasSum (fun n => x ^ n / n.factorial) (exp x) := Real.exp_eq_exp_ℝ ▸ NormedSpace.expSeries_div_hasSum_exp x

/-- Measurable, and of at most exponential growth. -/
structure Temp (f : List X → ℝ) : Prop where
  meas : Measurable f
  bdd : ∃ A C : ℝ, ∀ l, |f l| ≤ A * C ^ l.length

theorem Nice.temp {f : List X → ℝ} (n : autoParam (Nice f) cfc_id._auto_1) : Temp f := ⟨n.1, n.2.imp fun _ h => ⟨1, by simpa⟩⟩

theorem Temp.nice {f : List X → ℝ} (h : Temp f) (n : ℕ) : Nice fun v : Fin n → X => f (ofFn v) :=
  let ⟨_, A, C, b⟩ := h; ⟨by nice, A * C ^ n, fun v => by simpa using b (ofFn v)⟩

/-- A character. -/
def chr (φ : X → ℝ) (l : List X) : ℝ := (l.map φ).prod

@[simp] theorem chr_nil {X} (φ : X → ℝ) : chr φ [] = 1 := rfl
@[simp] theorem chr_cons {X} (φ : X → ℝ) (x l) : chr φ (x :: l) = φ x * chr φ l := rfl
theorem chr_mul {X} (φ ψ : X → ℝ) (l) : chr φ l * chr ψ l = chr (fun x => φ x * ψ x) l := List.prod_map_mul.symm
@[simp] theorem chr_const {X} (c : ℝ) (l : List X) : chr (fun _ => c) l = c ^ l.length := by simp [chr]
theorem chr.nn {X} {φ : X → ℝ} {l} (h : ∀ x, 0 ≤ φ x) : 0 ≤ chr φ l := List.prod_nonneg (by simp [h])
theorem abs_chr_le {X} {φ : X → ℝ} {C : ℝ} (h : ∀ x, |φ x| ≤ C) (l) : |chr φ l| ≤ C ^ l.length := …  -- left out, as it's much like another proof
theorem chr.le {X} {φ : X → ℝ} {l} (h : ∀ x, |φ x| ≤ 1) : chr φ l ≤ 1 := by simpa using le_of_abs_le (abs_chr_le h l)
theorem abs.le {a b : ℝ} (h : 0 ≤ a) (k : a ≤ b) : |a| ≤ b := by rwa [abs_of_nonneg h]
theorem chr.nice {φ : Y → X → ℝ} {l : Y → List X} (h : ∀ y x, |φ y x| ≤ 1) (_ : Meas₂ φ) (_ : Measurable l) : Nice fun y => chr (φ y) (l y) :=
  ⟨by nice, 1, fun y => by simpa using abs_chr_le (h y) (l y)⟩

theorem Temp.chr {φ : X → ℝ} (n : autoParam (Nice φ) cfc_id._auto_1) : Temp (chr φ) :=
  let ⟨C, b⟩ := n.2; ⟨by nice, 1, C, by simpa using abs_chr_le b⟩

section
variable (μ : SM X) [Pos μ] {f g : List X → ℝ}

@[simp] theorem iid_zero : iid μ 0 f = f [] := by simp [iid, pro_zero]
theorem iid_succ (n : ℕ) (h : autoParam (Temp f) CategoryTheory.MonoOver.homMk._auto_1) : iid μ (n + 1) f = μ fun x => iid μ n fun l => f (x :: l) :=
  (pro_succ _ _ (h.nice _)).trans (by simp [iid])
theorem iid_chr (n : ℕ) {φ : X → ℝ} (_ : autoParam (Nice φ) cfc_id._auto_1) : iid μ n (chr φ) = μ φ ^ n := by
  simp [iid, chr, List.prod_ofFn, pro_prod (fun _ : Fin n => μ) fun _ => φ]
theorem iid_const (n : ℕ) (c : ℝ) : iid μ n (fun _ => c) = c * μ (fun _ => 1) ^ n := by
  rw [← iid_chr ..]; pw l; simp

def poiM (a : Measure X) : Measure (List X) :=
  .sum fun n => ENNReal.ofReal (exp (-a.real .univ) / n.factorial) • (Measure.pi fun _ : Fin n => a).map ofFn

theorem poiM_int (a : Measure X) [IsFiniteMeasure a] (h : Temp f) : Integrable f (poiM a) := …  -- left out, as it's much like another proof

instance (a : Measure X) [IsFiniteMeasure a] : IsFiniteMeasure (poiM a) :=
  (integrable_const_iff_isFiniteMeasure (one_ne_zero' ℝ)).1 (poiM_int a Nice.temp)

@[irreducible] def poi (μ : SM X) : SM (List X) := .ofM (poiM μ.m)
instance (μ : SM X) : Pos (poi μ) := by unfold poi; infer_instance

theorem poi_m (μ : SM X) : (poi μ).m = poiM μ.m := SM.m_eq (by rw [poi])

theorem Temp.int (h : Temp f) (μ : SM X) : (poi μ).Int f :=
  ⟨h.1, poi_m μ ▸ poiM_int _ h, by rw [poi_m, poi, SM.ofM_int (poiM_int _ h)]⟩

theorem poi_hasSum (h : autoParam (Temp f) CategoryTheory.MonoOver.homMk._auto_1) : HasSum (fun n => iid μ n f / n.factorial) (exp (μ fun _ => 1) * poi μ f) := …  -- left out, as it's much like another proof

theorem poi_eq {v : ℝ} {a : ℕ → ℝ} (h : HasSum a (exp (μ fun _ => 1) * v)) (e : ∀ n, iid μ n f / n.factorial = a n)
    (t : autoParam (Temp f) CategoryTheory.MonoOver.homMk._auto_1) : poi μ f = v := by
  simpa using (poi_hasSum μ t).unique (h.congr_fun e)

theorem poi_chr {φ : X → ℝ} (_ : autoParam (Nice φ) cfc_id._auto_1) : poi μ (chr φ) = exp (μ fun x => φ x - 1) := …  -- left out, as it's much like another proof

instance : Prob (poi μ) := ⟨by simpa [funext (chr_const 1)] using poi_chr μ (φ := fun _ => 1)⟩

theorem poi_shift (f : List X → ℝ) (_ : autoParam (Nice f) cfc_id._auto_1) :
    HasSum (fun n : ℕ => n * iid μ (n - 1) f / n.factorial) (exp (μ fun _ => 1) * poi μ f) := by
  rw [← hasSum_nat_add_iff' 1]
  --> ⊢ HasSum (fun n => ↑(n + 1) * ↑(iid μ (n + 1 - 1)) f / ↑(n + 1).factorial) (exp (↑μ fun x => 1) * ↑(poi μ) f - ∑ i ∈ range 1, ↑i * ↑(iid μ (i - 1)) f / ↑i.factorial)
  simpa [Nat.factorial_succ, mul_div_mul_left, Nat.cast_add_one_ne_zero] using poi_hasSum μ (f := f)

/-- The sum, over the members of a list, of a function of the member and the rest. -/
def msum (g : X → List X → ℝ) (l : List X) : ℝ := ∑ i : Fin l.length, g (l.get i) (l.eraseIdx i)

@[simp] theorem msum_nil {X} (g : X → List X → ℝ) : msum g [] = 0 := rfl
@[simp] theorem msum_cons {X} (g : X → List X → ℝ) (x l) : msum g (x :: l) = g x l + msum (fun y m => g y (x :: m)) l :=
  Fin.sum_univ_succ _

theorem msum_mono {X} {g h : X → List X → ℝ} {l} (k : ∀ x m, (x :: m).Perm l → g x m ≤ h x m) : msum g l ≤ msum h l :=
  sum_le_sum fun _ _ => k _ _ (List.getElem_cons_eraseIdx_perm _)
theorem msum_mul {X} {g h : X → List X → ℝ} {l} {c : ℝ} (k : ∀ x m, (x :: m).Perm l → c * g x m = h x m) : c * msum g l = msum h l := by
  unfold msum; pw i; exact k _ _ (List.getElem_cons_eraseIdx_perm _)

theorem msum.meas {g : X → List X → ℝ} (h : Meas₂ g) : Measurable (msum g) := …  -- left out, as it's much like another proof

theorem Temp.msum {g : X → List X → ℝ} (n : autoParam (Nice₂ g) cfc_id._auto_1) : Temp (msum g) := by
  obtain ⟨A, p, b⟩ := n.bound
  --> A : ℝ;  p : A > 0;  b : ∀ (x : X × List X), |g x.1 x.2| ≤ A
  refine ⟨by nice, A, 2, fun l => (abs_sum_le_sum_abs ..).trans ((sum_le_sum fun i _ => b (_, _)).trans ?_)⟩
  --> l : List X  ⊢ ∑ i, A ≤ A * 2 ^ l.length
  simpa [mul_comm A, p] using mod_cast l.length.lt_two_pow_self.le

theorem mecke (g : X → List X → ℝ) (h : autoParam (Nice₂ g) cfc_id._auto_1) : poi μ (msum g) = poi μ fun l => μ fun x => g x l := …  -- left out, as it's much like another proof

theorem poi_mono (μ : SM X) (h : Temp f) (k : Temp g) (l : ∀ x, f x ≤ g x) : poi μ f ≤ poi μ g := by
  rw [(h.int μ).eq, (k.int μ).eq]; exact integral_mono (h.int μ).int (k.int μ).int l
end

/-- `h` carries `μ` to `ν`. -/
structure Push (h : X → Y) (μ : SM X) (ν : SM Y) : Prop where
  out : ∀ f, Nice f → μ (fun x => f (h x)) = ν f

theorem Push.eq {h : X → Y} {μ ν} (p : Push h μ ν) (f : Y → ℝ) (n : autoParam (Nice f) cfc_id._auto_1) : ν f = μ fun x => f (h x) := (p.1 f n).symm

theorem Push.poi {h : X → Y} {μ ν} [Pos μ] [Pos ν] (p : Push h μ ν) (_ : autoParam (Measurable h) cfc_id._auto_1) : Push (List.map h) (poi μ) (poi ν) := …  -- left out, as it's much like another proof

end

section -- Weak
/-! The weak topology. -/
open MeasureTheory
variable {X Y W T ι : Type} [MeasurableSpace X] [TopologicalSpace X] [Cpt X] [MeasurableSpace Y] [TopologicalSpace Y] [Cpt Y]
  [MeasurableSpace W] [TopologicalSpace T]

theorem SM.cont_of {κ : T → SM X} {k : T → X → ℝ} {C : T → ℝ} (b : ∀ t, (κ t).Bnd (C t)) (c : Continuous C)
    (h : ∀ f, Continuous f → Continuous fun t => κ t f) (hk : Cont₂ k) : Continuous fun t => κ t (k t) := …  -- left out, as it's much like another proof

theorem SM.E.cont {μ : SM X} {k : T → X → ℝ} (h : Cont₂ k) : Continuous fun t => μ (k t) :=
  let ⟨_, b⟩ := μ.exists_bnd; cont_of (fun _ => b) (by nice) (by nice) h

def PM (X : Type) [MeasurableSpace X] := ProbabilityMeasure X
instance : TopologicalSpace (PM X) := ProbabilityMeasure.instTopologicalSpace
instance : MeasurableSpace (PM X) := borel _
instance : Cpt (PM X) := …  -- left out, as it's much like another proof

namespace PM
@[coe] def sm (P : PM W) : SM W := have := P.2; .ofM P.1
instance : CoeFun (PM W) fun _ => (W → ℝ) → ℝ := ⟨fun P => P.sm⟩
instance (P : PM W) : Prob P.sm := have := P.2; inferInstanceAs (Prob (.ofM P.1))
def of (μ : SM W) [Prob μ] : PM W := ⟨μ.m, inferInstance⟩
theorem of_apply (μ : SM W) [Prob μ] {f : W → ℝ} (n : autoParam (Nice f) cfc_id._auto_1) : of μ f = μ f := (μ.eqv_m.eq n).symm

-- Left out here: 11 repetitive declarations (ext_iff, tendsto_iff, ext_cont, …, tendsto_of_subseq).
end PM

theorem Filter.Tendsto.app {S : Type} [TopologicalSpace S] {l : Filter ι} {P : ι → T} {Q : T} (h : Tendsto P l (𝓝 Q)) (f : T → S)
    (c : autoParam (Continuous f) cfc_id._auto_1) : Tendsto (fun i => f (P i)) l (𝓝 (f Q)) := (c.tendsto Q).comp h

/-- Uniform continuity, in the form of a domination. -/
theorem exists_dom (f d : X → ℝ) (h : ∀ x, d x = 0 → f x < 0) (p : autoParam (∀ x, 0 ≤ d x) cfc_id._auto_1) (_ : autoParam (Continuous f) cfc_id._auto_1)
    (_ : autoParam (Continuous d) cfc_id._auto_1) : ∃ C, ∀ x, f x ≤ C * d x := …  -- left out, as it's much like another proof

end

section -- Survey
/-! Surveys and the distributional recursion. -/

/-- An upper bound for `20 y`. -/
@[irreducible] def Lm : ℝ := 12.4
theorem Lm.pos : 0 < Lm := by norm_num [Lm]
def Λ : ℝ := exp Lm
theorem Λ.ge : 1 ≤ Λ := Real.one_le_exp Lm.pos.le

def Pt : Type := Set.Icc 1 Λ deriving TopologicalSpace, MeasurableSpace
instance : Cpt Pt := ({} : Cpt (Set.Icc 1 Λ))

namespace Pt
def v (x : Pt) : ℝ := x.1
def of (a : ℝ) : Pt := Set.projIcc 1 Λ Λ.ge a
variable (x y : Pt)
theorem v.ge : 1 ≤ x.v := x.2.1
theorem v.le : x.v ≤ Λ := x.2.2
theorem v.pos : 0 < x.v := one_pos.trans_le (v.ge x)
theorem v.cont : Continuous v := continuous_subtype_val
theorem v.upos : UPos v := v.cont.toUPos v.pos
theorem of.cont : Continuous of := continuous_projIcc (h := Λ.ge)
theorem of.meas : Measurable of := of.cont.measurable
@[ext] theorem ext {x y : Pt} (h : x.v = y.v) : x = y := Subtype.ext h
theorem of_eq (a : ℝ) : (of a).v = max 1 (min Λ a) := rfl
theorem of_v {a : ℝ} (h : autoParam (1 ≤ a) cfc_id._auto_1) (k : autoParam (a ≤ Λ) cfc_id._auto_1) : (of a).v = a := by simp [of_eq, *]

-- Left out here: 33 repetitive declarations (v_ne, log_le, instOne, …, instMulSv).
end Pt
variable {M N : Type} [MeasurableSpace M] [TopologicalSpace M] [CommMonoid M] [Msg M] [MeasurableSpace N] [TopologicalSpace N] [CommMonoid N] [Msg N]
namespace PM
variable (F G : Sv) (l : Pt) {f : Pt → ℝ}

theorem pure_apply (_ : autoParam (Nice f) cfc_id._auto_1) : pure l f = f l := of_apply _
theorem one_apply (_ : autoParam (Nice f) cfc_id._auto_1) : (1 : Sv) f = f 1 := of_apply _
theorem mul_apply (_ : autoParam (Nice f) cfc_id._auto_1) : (F * G) f = F fun x => G fun y => f (x * y) := of_apply _

instance : CommMonoid Sv where
  mul_assoc _ _ _ := ext fun _ _ => by nsimp [mul_apply, mul_assoc]
  one_mul _ := ext fun _ _ => by nsimp [mul_apply, one_apply, one_mul]
  mul_one _ := ext fun _ _ => by nsimp [mul_apply, one_apply, mul_one]
  mul_comm _ _ := ext fun _ _ => by nsimp [mul_apply]; pw x y; rw [mul_comm]

instance : Msg Sv where
  continuous_mul := show Cont₂ mul by nice
  edge l F G := PM.edge F G l
  cont := by nice
  edge_comm _ _ _ := ext fun _ _ => by nsimp [PM.edge, of_apply, SM.map_apply, SM.prod_apply]; pw x y; rw [edge_comm]

theorem edge_apply (_ : autoParam (Nice f) cfc_id._auto_1) : edge l F G f = F.tilt fun x => G.tilt fun y => f (edge l x y) := of_apply _

-- Left out here: 26 repetitive declarations (Z_pure, Z_one, Z_mul, …, Tv).
end PM
variable (y : Par)
theorem Tv_apply (μ : SM M) [Pos μ] {f : M → ℝ} (_ : autoParam (Nice f) cfc_id._auto_1) : Tv μ f = poi μ fun l => f l.prod := PM.of_apply _

/-- The untilted recursion. -/
def TT (ν : PM M) : PM M := Tv (Te y ν.sm ν.sm)

theorem Tv_hom (μ : SM M) (μ' : SM N) [Pos μ] [Pos μ'] (K : M → SM N) [∀ p, Prob (K p)] (_ : Kern K) (one : ∀ f, Nice f → K 1 f = f 1)
    (mul : ∀ p q f, Nice f → K (p * q) f = K p fun a => K q fun b => f (a * b)) (h : ∀ f, Nice f → μ (K · f) = μ' f)
    (f : N → ℝ) (n : Nice f) : Tv μ (K · f) = Tv μ' f := …  -- left out, as it's much like another proof

theorem Tv_congr {μ μ' : SM M} [Pos μ] [Pos μ'] (h : μ ≡ μ') : Tv μ = Tv μ' :=
  PM.ext (Tv_hom μ μ' .dirac (by nice) (by simp) (by simp) h.1)

/-- A type and a posterior. -/
abbrev Ty := Sv × Sv
def tau (p : Ty) : ℝ := p.2.Z / p.1.Z
theorem tau.cont : Continuous tau := by nice
theorem tau.upos : UPos tau := by nice
theorem tau.pos (p) : 0 < tau p := by nice

/-- The tilted edge map. -/
def Tt (a b : SM Ty) : SM Ty := Te y (a.dens tau) (b.dens tau)
instance (a : SM Ty) [Pos a] (m) : Pos (a.dens tau m) := a.pos_dens _
instance (a b : SM Ty) [Pos a] [Pos b] : Pos (Tt y a b) := by unfold Tt; infer_instance
theorem Tt_apply (a b : SM Ty) (f) : Tt y a b f = y.lam fun l => a fun p => tau p * b fun q => tau q * f (edge l p q) := rfl

def TTt (π : PM Ty) : PM Ty := Tv (Tt y π.sm π.sm)

def PM.triv (ν : PM M) : PM (M × M) := .of (ν.sm.map fun F => (F, F))
def PM.full (ν : PM Sv) : PM Ty := .of (ν.sm.bind fun F => F.sm.map fun x => (F, .pure x))
theorem PM.triv_apply (ν : PM M) {f} (_ : autoParam (Nice f) cfc_id._auto_1) : ν.triv f = ν fun F => f (F, F) := of_apply _
theorem PM.full_apply (ν : PM Sv) {f} (_ : autoParam (Nice f) cfc_id._auto_1) : ν.full f = ν fun F => F fun x => f (F, .pure x) := of_apply _

/-- A random homomorphism between systems with tilts `s` and `t`. -/
structure Hom (K : M → SM N) (s : M → ℝ) (t : N → ℝ) : Prop where
  one : ∀ f, Nice f → K 1 f = f 1
  mul : ∀ p q f, Nice f → K (p * q) f = K p fun a => K q fun b => f (a * b)
  edge : ∀ l p q f, Nice f → s p * (s q * K (edge l p q) f) = K p fun a => t a * K q fun b => t b * f (edge l a b)
  kern : autoParam (Kern K) cfc_id._auto_1
  prob : autoParam (∀ p, Prob (K p)) cfc_id._auto_1

theorem Hom.Te {K : M → SM N} {s t} (h : Hom K s t) {a : SM M} {b : SM N} (e : ∀ f, Nice f → a (K · f) = b f) (f) (_ : Nice f)
    (_ : autoParam (Nice s) cfc_id._auto_1) (_ : autoParam (Nice t) cfc_id._auto_1) : Te y (a.dens s) (a.dens s) (K · f) = Te y (b.dens t) (b.dens t) f := by
  have := h.kern
  --> this : Kern K
  nsimp [Te_apply, SM.dens_apply, ← e]
  --> ⊢ (↑y.lam fun l => ↑a fun x => s x * ↑a fun x_1 => s x_1 * ↑(K (Msg.edge l x x_1)) f) = ↑y.lam fun l => ↑a fun x => ↑(K x) fun x => t x * ↑a fun x_1 => ↑(K x_1) fun x_2 => t x_2 * f (Msg.edge l x x_2)
  pw l p q
  --> l : Pt;  p q : M
  --> ⊢ s p * (s q * ↑(K (Msg.edge l p q)) f) = ↑(K p) fun x => t x * ↑(K q) fun x_1 => t x_1 * f (Msg.edge l x x_1)
  exact h.edge _ _ _ _ ‹_›

theorem Hom.TT {K : M → SM N} {s t} (h : Hom K s t) {a : SM M} {b : SM N} (e : ∀ f, Nice f → a (K · f) = b f)
    {μ : SM M} {μ' : SM N} [Pos μ] [Pos μ'] {f} (n : autoParam (Nice f) cfc_id._auto_1) (_ : autoParam (Nice s) cfc_id._auto_1) (_ : autoParam (Nice t) cfc_id._auto_1)
    (p : autoParam (∀ f, μ f = _root_.Te y (a.dens s) (a.dens s) f) CategoryTheory.StrictPseudofunctor.map_comp._autoParam)
    (q : autoParam (∀ f, μ' f = _root_.Te y (b.dens t) (b.dens t) f) CategoryTheory.StrictPseudofunctor.map_comp._autoParam) : Tv μ (K · f) = Tv μ' f :=
  have := h.prob
  Tv_hom μ μ' K h.kern h.one h.mul (fun f n => by rw [p, q, h.Te y e f n]) f n

-- Left out here: 17 repetitive declarations (hom_diag, _aux_Proof___macroRules_tacticHom_tac_1, hom_full, …, leb_aux).
end
section
open MeasureTheory

theorem leb_eq (f : ℝ → ℝ) (n : autoParam (Nice fun x : Pt => f x.v) cfc_id._auto_1) : leb (fun x => f x.v) = ∫ x in 1..Λ, f x := by
  have : Nice fun u : UI => f (Pt.of (1 + (Λ - 1) * u)).v := by nice
  rw [← unif_affine _ _ _ (by simpa [leb_aux])]
  --> ⊢ (↑leb fun x => f x.v) = (Λ - 1) * ↑unif fun u => f (1 + (Λ - 1) * ↑u)
  simp [leb, leb_aux]

theorem leb_lt (a : Pt) : leb (fun x => ind (x.v < a.v)) = a.v - 1 := …  -- left out, as it's much like another proof

theorem leb_deriv {f g : ℝ → ℝ} (a : ℝ) (d : ∀ x, 1 ≤ x → HasDerivAt f (g x) x) (c : autoParam (Continuous fun x : Pt => g x.v) cfc_id._auto_1)
    (p : autoParam (1 ≤ a) cfc_id._auto_1) (q : autoParam (a ≤ Λ) cfc_id._auto_1) : leb (fun x => ind (x.v < a) * g x.v) = f a - f 1 := by
  have s := (Set.uIcc_of_le p).subset
  --> s : Set.uIcc 1 a ⊆ Set.Icc 1 a
  rw [leb_eq fun x => ind (x < a) * g x, ← intervalIntegral.integral_eq_sub_of_hasDerivAt (fun x h => d x (s h).1)
    ((c.comp Pt.of.cont).continuousOn.congr fun x h => by simp [Pt.of_v (s h).1 ((s h).2.trans q)]).intervalIntegrable,
    ← intervalIntegral.integral_indicator ⟨p, q⟩]
  --> ⊢ ∫ (x : ℝ) in 1..Λ, ind (x < a) * g x = ∫ (x : ℝ) in 1..Λ, {x | x ≤ a}.indicator g x
  refine intervalIntegral.integral_congr_ae ((volume.ae_ne a).mono fun x n _ => ?_)
  --> x : ℝ;  n : x ≠ a;  x✝ : x ∈ Set.uIoc 1 Λ  ⊢ ind (x < a) * g x = {x | x ≤ a}.indicator g x
  simp [Set.indicator, n.le_iff_lt, ind_eq]

theorem Polynomial.eval.cont {T : Type} [TopologicalSpace T] {g : Polynomial ℝ} {f : T → ℝ} (h : Continuous f) : Continuous fun x => g.eval (f x) := g.continuous.comp h
theorem Polynomial.eval.cont' {g : Polynomial ℝ} : Continuous fun x : Pt => g.eval x.v := by nice

namespace PM
variable (F G : Sv) (x a : Pt)
def S : ℝ := F fun a => ind (x.v < a.v)
theorem S.nn : 0 ≤ F.S x := by nice
theorem S.le : F.S x ≤ 1 := by unfold S; nice
theorem S.nice : Nice₂ S := by nice
theorem leb_S : leb (fun x => F.S x) = F.Z - 1 := by unfold S Z; pw a; exact leb_lt a
theorem poly_eq (g : Polynomial ℝ) : leb (fun x => F.S x * g.derivative.eval x.v) = F (fun x => g.eval x.v) - g.eval 1 := by
  unfold S; pw (a : F.sm); /-> a : Pt  ⊢ (↑leb fun x => ind (x.v < a.v) * …) = Polynomial.eval a.v g - Polynomial.eval 1 g -/ exact leb_deriv a.v fun x _ => g.hasDerivAt x
theorem ext_poly {F G : Sv} (h : ∀ g : Polynomial ℝ, F (fun x => g.eval x.v) = G fun x => g.eval x.v) : F = G := …  -- left out, as it's much like another proof
@[simp] theorem S_pure : (pure a).S x = ind (x.v < a.v) := pure_apply _
@[simp] theorem S_one : S 1 x = 0 := (S_pure x 1).trans (ind_neg (by simp [Pt.v.ge]))
theorem S_mul : 1 - (F * G).S x = (1 - F.S x) * (1 - G.S x) := by
  nsimp [S, mul_apply]; pw a b; simp [← ind_not, ← ind_and]
end PM

variable {M : Type} [MeasurableSpace M] [TopologicalSpace M] [CommMonoid M] [Msg M]

theorem Tv_char (μ : SM M) [Pos μ] (χ : M → ℝ) (one : χ 1 = 1) (mul : ∀ a b, χ (a * b) = χ a * χ b) (_ : autoParam (Nice χ) cfc_id._auto_1) :
    Tv μ χ = exp (μ fun a => χ a - 1) := by
  rw [Tv_apply μ, ← poi_chr μ]; pw l; /-> l : List M  ⊢ χ l.prod = chr χ l -/ exact map_list_prod (⟨⟨χ, one⟩, mul⟩ : M →* ℝ) l

-- Left out here: 22 repetitive declarations (Ok, opt, le_opt, …, pick_apply).
end
section
open Function
variable {V H C ι : Type} [Fintype V] [DecidableEq V] [Fintype H] [Fintype C] [DecidableEq C] [Fintype ι]
theorem prob_pick {q : V → ℝ} (l : ∑ v, q v ≤ 1) (p : autoParam (∀ v, 0 ≤ q v) cfc_id._auto_1) : Prob (pick q) where
  nn := by simp only [pick, SM.fin_apply, Fintype.sum_option, Option.elim]; /-> ⊢ ∀ (f : Option V → ℝ), Nice f → (∀ (x : Option V), 0 ≤ f x) → 0 ≤ (1 - ∑ v, q v) * f none + ∑ x, q x * f (some x) -/ nice
  one := by simp [pick_apply]

/-- Leg `a` goes to `v` with probability `r v a`. -/
abbrev wire (r : V → ι → ℝ) : SM (ι → Option V) := pro fun a => pick (r · a)

abbrev coins (p : ι → ℝ) : SM (ι → Bool) := pro fun a => .mix (p a) (.dirac false) (.dirac true)

theorem cavity (r : V → ι → ℝ) (v : V) {δ : ℝ} (d : 0 ≤ δ) (r0 : ∀ v a, 0 ≤ r v a) (l : ∀ a, δ * (∑ v, r v a + 1) ≤ 1) :
    ∃ ρ : SM (ι → Option V), Prob ρ ∧ ∀ (p : ι → ℝ) Ψ, (∀ a, 0 ≤ p a) → (∀ a, p a ≤ 1) →
      wire (fun u a => δ * update r v p u a) Ψ = ρ fun σ => coins p fun B => Ψ (thin σ v B) := …  -- left out, as it's much like another proof

theorem wire_embed {E : Type} [Fintype E] (w : E → Pt) (r : V → E × Fin 3 → ℝ) (r0 : ∀ v a, 0 ≤ r v a) (l : ∀ a, ∑ v, r v a ≤ 1)
    (j : C → V) (inj : j.Injective) (s : V → Bool) (h : ∀ c, s (j c)) : wire (r ∘ j) (optL w) ≤ wire r fun σ => optL w fun a => (σ a).filter s := …  -- left out, as it's much like another proof

theorem swap_slots {E : Type} [Fintype E] (w : E → Pt) (n : ℕ) (p : C ⊕ H → E × Fin 3 → ℝ) (p0 : ∀ k a, 0 ≤ p k a) (p1 : ∀ k a, p k a ≤ 1)
    (P : V → C ⊕ H → ℝ) (P0 : ∀ v k, 0 ≤ P v k) (one : ∀ v, ∑ k, P v k = 1) (g₀ : V → C ⊕ H)
    (Ψ : (V → C ⊕ H) → (E × Fin 3 → Option V) → ℝ) (hΨ : ∀ g σ, (optL w fun a => (σ a).filter fun v => (g v).isLeft) ≤ Ψ g σ)
    (δ R c : ℝ) (δ0 : 0 ≤ δ) (R0 : 0 < R) (c0 : 0 ≤ c) (mean : ∀ v a, ∑ k, P v k * p k a ≤ p (g₀ v) a)
    (room : ∀ a, δ * (∑ v, p (g₀ v) a + R * ∑ k, p k a + 1) ≤ 1) (count : ∀ k, n + R ≤ ∑ v, P v (.inl k))
    (step : ∀ g v σ, g v = g₀ v → ∑ k, P v k * coins (p k) (fun B => Ψ (update g v k) (thin σ v B)) ≤ coins (p (g₀ v)) (fun B => Ψ g (thin σ v B)) + c) :
    wire (fun (v : C × Fin n) a => δ * p (.inl v.1) a) (optL w) ≤
      wire (fun v a => δ * p (g₀ v) a) (Ψ g₀) + Fintype.card V * (c + Fintype.card E * Lm / R ^ 2) := …  -- left out, as it's much like another proof

end

section -- Interp
/-! The two interpolations. -/
open Function
variable {ι K X E V : Type} [Fintype ι] [DecidableEq ι] [Fintype K] [MeasurableSpace X] [Fintype E] [DecidableEq E] [Fintype V] [DecidableEq V]

theorem coins_prod (p x : ι → ℝ) (p0 : autoParam (∀ a, 0 ≤ p a) cfc_id._auto_1) (p1 : autoParam (∀ a, p a ≤ 1) cfc_id._auto_1) :
    coins p (fun B => ∏ a, if B a then 1 - x a else 1) = ∏ a, (1 - p a * x a) := by
  have k (a) := SM.prob_mix (p a) (.dirac false) (.dirac true)
  --> k : ∀ (a : ι), Prob (SM.mix (p a) (SM.dirac false) (SM.dirac true))
  rw [pro_prod _ fun a (b : Bool) => if b then 1 - x a else 1]
  --> ⊢ (∏ i, ↑(SM.mix (p i) (SM.dirac false) (SM.dirac true)) fun b => if b = true then 1 - x i else 1) = ∏ a, (1 - p a * x a)
  congr! 1; simp; /-> x✝ : ι;  a✝ : x✝ ∈ univ  ⊢ 1 - p x✝ + p x✝ * (1 - x x✝) = 1 - p x✝ * x x✝ -/ ring

theorem exp_le_prod {δ : ℝ} (θ x : ι → ℝ) (d : δ ≤ 1) (t0 : ∀ a, 0 ≤ θ a) (t1 : ∀ a, θ a ≤ δ) (x0 : autoParam (∀ a, 0 ≤ x a) cfc_id._auto_1) (x1 : autoParam (∀ a, x a ≤ 1) cfc_id._auto_1) :
    exp (∑ a, -(θ a * x a)) ≤ ∏ a, (1 - (1 - δ) * θ a * x a) := by
  rw [Real.exp_sum]; gcongr with a
  --> a : ι;  a✝ : a ∈ univ  ⊢ exp (-(θ a * x a)) ≤ 1 - (1 - δ) * θ a * x a
  have p : 0 ≤ θ a * x a := by nice
  have l : θ a * x a ≤ δ := by grw [x1, mul_one, t1]
  linear_combination le_of_abs_le (Real.abs_exp_sub_one_sub_id_le ((abs_neg _).trans_le (abs.le p (l.trans d)))) + θ a * x a * l

theorem Maxi.bot {h : (ι → Bool) → ℝ} (m : Maxi h) (B) : h ⊥ ≤ h B := ((m B _).1 le_rfl).1

theorem Maxi.ind {h : (ι → Bool) → ℝ} (m : Maxi h) (B) {t : ℝ} (p : autoParam (0 ≤ t) cfc_id._auto_1) :
    ind (t < h B - h ⊥) = 1 - ∏ a, if B a then 1 - ind (t < h (· = a) - h ⊥) else 1 := by
  simp only [← not_le, ind_not, sub_le_iff_le_add, m B, le_add_iff_nonneg_left, p, true_and, ind_forall, sub_sub_cancel]
  --> ⊢ 1 - ∏ i, _root_.ind (B i = true → (h fun x => decide (x = i)) ≤ t + h ⊥) = 1 - ∏ x, if B x = true then _root_.ind ((h fun x_1 => decide (x_1 = x)) ≤ t + h ⊥) else 1
  congr! 2 with a; /-> a : ι;  a✝ : a ∈ univ  ⊢ _root_.ind (B a = true → (h fun x => decide (x = a)) ≤ t + h ⊥) = if B a = true then _root_.ind ((h fun x => decide (x = a)) ≤ t + h ⊥) else 1 -/ cases B a <;> simp

-- Left out here: 8 repetitive declarations (concave, ZZ, chi, …, annealed).
section
variable (ν : SM Sv) [Prob ν]
theorem annealed_mono {h k : (ι → Pt) → ℝ} (l : ∀ x, h x ≤ k x) (_ : autoParam (Nice h) cfc_id._auto_1) (_ : autoParam (Nice k) cfc_id._auto_1) : annealed ν h ≤ annealed ν k := by
  unfold annealed; gcongr; /-> F : ι → Sv;  x : ι → Pt  ⊢ h x ≤ k x -/ apply l

-- Left out here: 15 repetitive declarations (opt_paid_mono, annealed_le, annealed_single, …, mfact_map).
end
end
section
open Function
variable {K B V ι : Type} [DecidableEq K] [DecidableEq B] [Fintype V] [DecidableEq V] [Fintype ι] [DecidableEq ι]

theorem le_mfact (s : Multiset K) (x : K → ℝ) (p : autoParam (∀ k, 0 ≤ x k) cfc_id._auto_1) : (s.map x).prod ≤ mfact s * exp (∑ k ∈ s.toFinset, x k) := by
  rw [prod_multiset_map_count, Real.exp_sum, mfact, ← prod_mul_distrib]; gcongr with k
  --> k : K;  a✝ : k ∈ s.toFinset  ⊢ x k ^ Multiset.count k s ≤ ↑(Multiset.count k s).factorial * exp (x k)
  exact (div_le_iff₀' (by nice)).1 (Real.pow_div_factorial_le_exp _ (p k) _)

-- Left out here: 24 repetitive declarations (count_le, pmf_le, match_le, …, bin).
end
section
open Function MeasureTheory
variable {E V : Type} [Fintype E] [Fintype V] {n : ℕ} (y : Par)

theorem Pt.prod_le (x : E → Pt) {c : ℝ} (h : autoParam (1 ≤ c) cfc_id._auto_1) : (∏ e, x e).v ≤ c ↔ ∀ e, (x e).v ≤ c := by
  suffices ∀ s : Finset E, (∏ e ∈ s, x e).v ≤ c ↔ ∀ e ∈ s, (x e).v ≤ c by simp [this]
  intro s; /-> s : Finset E -/ induction s using cons_induction <;> simp [*]

theorem plain_eq [NeZero n] (m : ℕ) {γ : ℝ} (g0 : 0 ≤ γ) (g1 : γ ≤ 1) :
    pro (fun _ : Fin m => y.wt) (fun w => plain n (γ / n) (optL w)) = bin y n m (γ ^ 3) := …  -- left out, as it's much like another proof

theorem gain_near [NeZero n] (h : 20 ≤ (n : ℝ) ^ 2) : |y.v * gain n - bin y n (n ^ 3) (20 / n ^ 2)| ≤ 12800 * Lm := …  -- left out, as it's much like another proof

theorem bin_near [NeZero n] (m k : ℕ) {p R : ℝ} (p0 : 0 ≤ p) (p1 : p ≤ 1) (R0 : 0 < R) :
    |bin y n m p - iid (spread y n) k fun l => optL l.prod ends| ≤ Lm * (R + ((m * p - k) ^ 2 + m * p) / R) := …  -- left out, as it's much like another proof

theorem big (C ε : ℝ) (h : autoParam (0 < ε) cfc_id._auto_1) : ∀ᶠ n : ℕ in atTop, C ≤ ε * n :=
  (tendsto_natCast_atTop_atTop.const_mul_atTop h).eventually_ge_atTop C

theorem model {ε : ℝ} (e0 : 0 < ε) : ∀ᶠ γ : ℝ in 𝓝 1, γ ≤ 1 → ∀ᶠ n : ℕ in atTop,
    |pro (fun _ : Fin (20 * n) => y.wt) (fun w => plain n (γ / n) (optL w)) - y.v * gain n| ≤ ε * n := …  -- left out, as it's much like another proof

theorem mean_mem (n : ℕ) : Problem.meanLeast n / n ∈ Set.Icc 0 20 := …  -- left out, as it's much like another proof

theorem value_ge {a : ℝ} (h : ∀ᶠ n in atTop, y.v * gain n ≤ a * n) : y.v * (20 - value) ≤ a := …  -- left out, as it's much like another proof

theorem value_le {a : ℝ} (h : ∀ᶠ n : ℕ in atTop, a * n ≤ y.v * gain n) : a ≤ y.v * (20 - value) := …  -- left out, as it's much like another proof

theorem exists_small {p : ℝ → Prop} (h : ∀ᶠ δ in 𝓝 0, p δ) (a b : ℝ) (_ : autoParam (0 < a) cfc_id._auto_1) (_ : autoParam (0 < b) cfc_id._auto_1) : ∃ δ > 0, δ ≤ a ∧ δ ≤ b ∧ p δ :=
  (Eventually.and (ge_mem_nhds ‹_›) (.and (ge_mem_nhds ‹_›) h)).exists_gt

/-- The interpolation bound. -/
theorem le_Phi (μ : SM Sv) [Pos μ] : y.v * (20 - value) ≤ Phi y μ := …  -- left out, as it's much like another proof

end

section -- Cramer
/-! The lower bound of Cramér's theorem. -/
open MeasureTheory ProbabilityTheory
variable {X K : Type} [MeasurableSpace X] [Fintype K]

theorem cramer (μ : SM X) [Prob μ] (ψ G : X → ℝ) (f : K → X → ℝ) (one : μ ψ = 1) {a b t H : ℝ} (a1 : a < 1) (b1 : 1 < b)
    (ht : t < μ fun x => ψ x * G x) (hH : μ (fun x => ψ x * log (ψ x)) < H) (iG : μ.Int fun x => ψ x * G x) (jf : ∀ k, μ.Int fun x => ψ x * f k x)
    (f0 : autoParam (∀ k x, 0 ≤ f k x) cfc_id._auto_1) (u : autoParam (UPos ψ) cfc_id._auto_1) :
    ∀ᶠ n : ℕ in atTop, ∃ S : (Fin n → X) → Prop, Measurable S ∧ exp (-(n * H)) ≤ pro (fun _ => μ) (fun x => ind (S x)) ∧ ∀ x, S x →
      n * t ≤ ∑ i, G (x i) ∧ ∀ k, n * (a * μ fun x => ψ x * f k x) ≤ ∑ i, f k (x i) ∧ ∑ i, f k (x i) ≤ n * (b * μ fun x => ψ x * f k x) := …  -- left out, as it's much like another proof

end

section -- Order
/-! The convex order on typed laws. -/

section
variable {M : Type} [MeasurableSpace M] [TopologicalSpace M] [CommMonoid M] [Msg M] (μ μ' : SM M) [Pos μ] [Pos μ']

def sh (φ : M → ℝ) (m : M) : ℝ := μ fun x => φ (x * m)
def cpow (n : ℕ) : SM M := (iid μ n).map List.prod

theorem cpow_succ (n) {φ : M → ℝ} (_ : autoParam (Nice φ) cfc_id._auto_1) : cpow μ (n + 1) φ = cpow μ n (sh μ φ) := by
  simp only [cpow, SM.map_apply, sh]; rw [iid_succ ..]; /-> ⊢ (↑μ fun x => ↑(iid μ n) fun l => φ (x :: l).prod) = ↑(iid μ n) fun x => ↑μ fun x_1 => φ (x_1 * x.prod) -/ exact SM.swap ..

theorem sh_comm (μ μ' : SM M) {φ : M → ℝ} (_ : autoParam (Nice φ) cfc_id._auto_1) : sh μ (sh μ' φ) = sh μ' (sh μ φ) := by
  ext m; unfold sh; pw a b; /-> m a b : M  ⊢ φ (b * (a * m)) = φ (a * (b * m)) -/ rw [mul_left_comm]

theorem Tv_compare (C : (M → ℝ) → Prop) (c0 : ∀ φ, C φ → 0 ≤ φ 1) (c : ∀ φ, Nice φ → C φ → C (sh μ φ)) (c' : ∀ φ, Nice φ → C φ → C (sh μ' φ))
    (e : μ (fun _ => 1) = μ' fun _ => 1) (φ : M → ℝ) (n : autoParam (Nice φ) cfc_id._auto_1) :
    (C (sh (μ - μ') φ) → Tv μ' φ ≤ Tv μ φ) ∧ (C (sh (μ - μ') (sh (μ - μ') φ)) → Tv μ φ - Tv μ' φ ≤ Tv μ (sh (μ - μ') φ)) ∧ (C φ → 0 ≤ Tv μ' φ) := …  -- left out, as it's much like another proof
end

/-- A multiple of a law minus the point mass at its mean. -/
structure Gen (δ : SM Sv) (F : Sv) : Prop where
  lin : ∀ g, Nice g → δ (fun G => G g) = 0
  nn : ∀ f, Nice f → (∀ G, 0 ≤ f G) → f F = 0 → 0 ≤ δ f

/-- Convex in the posterior. -/
structure Cvx (φ : Ty → ℝ) : Prop where
  cont : Continuous φ
  nn : ∀ B δ F, Gen δ F → 0 ≤ δ fun G => φ (B, G)

def Cone (Δ : SM Ty) : Prop := ∀ φ, Cvx φ → 0 ≤ Δ φ
def CLe (a b : SM Ty) : Prop := ∀ φ, Cvx φ → a φ ≤ b φ
infix:50 " ⊑ " => CLe

variable {φ : Ty → ℝ} {Δ Δ' a b c d : SM Ty} (y : Par)

theorem CLe.cone (h : a ⊑ b) : Cone (b - a) := fun φ c => sub_nonneg.2 (h φ c)
@[refl] theorem CLe.rfl : a ⊑ a := fun _ _ => le_rfl
theorem CLe.trans (h : a ⊑ b) (k : b ⊑ c) : a ⊑ c := fun φ c => (h φ c).trans (k φ c)

theorem Cvx.of_tangent (g : Ty → Pt → ℝ) (h : ∀ B F G : Sv, φ (B, F) + G (g (B, F)) - F (g (B, F)) ≤ φ (B, G))
    (c : autoParam (Continuous φ) cfc_id._auto_1) (n : autoParam (∀ p, Nice (g p)) cfc_id._auto_1) : Cvx φ :=
  ⟨c, fun B δ F k => by
    --> ⊢ 0 ≤ ↑δ fun G => φ (B, G)
    have z (c : ℝ) : δ (fun _ => c) = 0 := by simpa using k.lin (fun _ => c) (by nice)
    --> z : ∀ (c : ℝ), (↑δ fun x => c) = 0
    simpa [z, k.lin _ (n _)] using k.nn _ (by nice) (fun G => sub_nonneg.2 (h B F G)) (by simp)⟩

theorem Cvx.lin (k : Sv → Pt → ℝ) (_ : autoParam (Cont₂ k) cfc_id._auto_1) : Cvx fun p => p.2 (k p.1) := .of_tangent (fun p => k p.1) (by simp)

theorem Cone.lin (h : Cone Δ) (k : Sv → Pt → ℝ) (n : autoParam (Nice₂ k) cfc_id._auto_1) : Δ (fun p => p.2 (k p.1)) = 0 := …  -- left out, as it's much like another proof

theorem Cone.fst (h : Cone Δ) (f : Sv → ℝ) (n : autoParam (Nice f) cfc_id._auto_1) : Δ (fun p => f p.1) = 0 := by simpa using h.lin fun B _ => f B

theorem Cvx.comp (h : Cvx φ) (w : Sv → ℝ) (m : Sv → Sv) (L : Pt → SM Pt) (e : ∀ G g, Nice g → w G * m G g = G (L · g)) (B) {δ F} (k : Gen δ F)
    (_ : autoParam (Nice w) cfc_id._auto_1) (_ : autoParam (∀ G, 0 ≤ w G) cfc_id._auto_1) (_ : autoParam (Measurable m) cfc_id._auto_1) (_ : autoParam (Kern L) cfc_id._auto_1) : 0 ≤ δ fun G => w G * φ (B, m G) :=
  h.nn B ((δ.dens w).map m) (m F) ⟨fun g n => (δ.congr (e · g n)).trans (k.lin _ (by nice)), fun f _ _ z => k.nn _ (by nice) (by nice) (by simp [z])⟩

-- Left out here: 67 repetitive declarations (mul, edge, Z_mul, …, PSD).
end
section
variable {X Y W : Type} [MeasurableSpace X] [MeasurableSpace Y] [MeasurableSpace W] (y : Par) (ν : PM Sv)

theorem PSD.part {ρ : SM (X × X)} (h : PSD ρ) {k : W × W → ℝ} (p : PD k) (o : X → Y → W) (_ : autoParam (Nice k) cfc_id._auto_1) (_ : autoParam (Meas₂ o) cfc_id._auto_1) :
    PD fun q => ρ fun p => k (o p.1 q.1, o p.2 q.2) := fun δ =>
  (h (fun p => δ fun a => δ fun b => k (o p.1 a, o p.2 b)) (by nice) fun γ =>
    (p ((γ.prod δ).map fun p => o p.1 p.2)).trans_eq (by dsimp; pw a b c d; rfl)).trans_eq (by pw p a b; /-> p : X × X;  a b : Y  ⊢ k (o p.1 a, o p.2 b) = k (o p.1 (a, b).1, o p.2 (a, b).2) -/ rfl)

-- Left out here: 28 repetitive declarations (te, Stable, Tracks, …, one_win).
end
section
variable {X A B ι : Type} {y : Par} {w : ℕ} {ν : PM Sv}
variable [MeasurableSpace X]

theorem pro_rot (μ : Fin 3 → SM X) [∀ i, Pos (μ i)] (i) (F : X → X → X → ℝ) (_ : autoParam (Nice fun p : _ × _ × _ => F p.1 p.2.1 p.2.2) cfc_id._auto_1) :
    μ i (fun a => μ (i + 1) fun b => μ (i + 2) fun c => F a b c) = pro μ fun x => F (x i) (x (i + 1)) (x (i + 2)) := by
  rw [pro_three ..]; /-> ⊢ … = ↑(μ 0) fun a => ↑(μ 1) fun b => ↑(μ 2) fun c => F (![a, b, c] i) (![a, b, c] (i + 1)) (![a, b, c] (i + 2)) -/ fin_cases i <;> dsimp <;> pw a b c <;> rfl

theorem pro_valid [Fintype ι] [Fintype A] [MeasurableSpace A] [MeasurableSingletonClass A] (μ : ι → SM (X × A)) [∀ i, Prob (μ i)] (V : (ι → A) → Prop) (t : ι → Prop)
    (u : ∀ a b, V a → V b → (∀ i, ¬t i → a i = b i) → ∀ i, a i = b i) :
    pro μ (fun x => ind (V fun i => (x i).2) / exp (∑ i, ind (t i) * log (μ i fun p => ind (p.2 = (x i).2)))) ≤ 1 := …  -- left out, as it's much like another proof

theorem kap_rot (l p q r) : kap l p q r = kap l q r p := …  -- left out, as it's much like another proof

theorem KK_pure (l a b c) : KK l (.pure a) (.pure b) (.pure c) = max (a.v * b.v * c.v) l.v := by nsimp [KK, PM.pure_apply]

theorem le_Z_edge (l) (G H : Sv) : l.v / (G.Z * H.Z) ≤ (edge l G H).Z := by
  rw [← one_mul (edge ..), Z_mul_edge]; gcongr; nice

/-- The planted intensity of edges. -/
def PE (y : Par) (π : PM Ty) (g : Pt → Ty → Ty → Ty → ℝ) : ℝ := y.lam fun l => π fun p => π fun q => π fun r => kap l p q r * g l p q r

theorem PE_leg (π : PM Ty) (g : Ty → Ty → ℝ) (_ : autoParam (Nice₂ g) cfc_id._auto_1) :
    π (fun p => Tt y π.sm π.sm fun q => tau (p * q) * g p q) = PE y π fun l p q r => g p (edge l q r) := by
  simp only [PE, Tt_apply]; pw p l q r; rw [tau_edge]; /-> p : Ty;  l : Pt;  q r : Ty  ⊢ tau q * (tau r * (kap l p q r / (tau q * tau r) * g p (edge l q r))) = kap l p q r * g p (edge l q r) -/ field_simp

theorem PE_rot (π : PM Ty) (g : Pt → Ty → Ty → Ty → ℝ) (_ : autoParam (Nice fun p : _ × _ × _ × _ => g p.1 p.2.1 p.2.2.1 p.2.2.2) cfc_id._auto_1) :
    PE y π (fun l p q r => g l q r p) = PE y π g := by
  unfold PE; pw l; rw [π.sm.swap _]; pw q; rw [π.sm.swap _]; pw r p; /-> l : Pt;  q r p : Ty  ⊢ kap l p q r * (fun l p q r => g l q r p) l p q r = kap l q r p * g l q r p -/ rw [kap_rot]

theorem PE_full (g : Pt → Ty → Ty → Ty → ℝ) (_ : autoParam (Nice fun p : _ × _ × _ × _ => g p.1 p.2.1 p.2.2.1 p.2.2.2) cfc_id._auto_1) :
    PE y ν.full g = y.lam fun l => ν fun F => ν fun G => ν fun H => F (fun a => G fun b => H fun c =>
      max (a.v * b.v * c.v) l.v * g l (F, .pure a) (G, .pure b) (H, .pure c)) / KK l F G H := …  -- left out, as it's much like another proof

theorem PE_type (g : Pt → Sv → Sv → Sv → ℝ) (_ : autoParam (Nice fun p : _ × _ × _ × _ => g p.1 p.2.1 p.2.2.1 p.2.2.2) cfc_id._auto_1) :
    PE y ν.full (fun l p q r => g l p.1 q.1 r.1) = y.lam fun l => ν fun F => ν fun G => ν fun H => g l F G H := by
  rw [PE_full _]; pw l F G H; simp only [SM.e_mulc]; /-> l : Pt;  F G H : Sv  ⊢ (↑↑F fun x => ↑↑G fun x_1 => ↑↑H fun x_2 => max (x.v * x_1.v * x_2.v) l.v) * g l F G H / KK l F G H = g l F G H -/ exact mul_div_cancel_left₀ _ (KK.pos ..).ne'

-- Left out here: 29 repetitive declarations (PE_const, PE_Wt, HL, …, push_mark).
namespace Scheme
variable (σ : Scheme y w ν (0 ≤ ·)) (L : ℕ)
variable [NeZero w]

theorem I_marks (z) (g : Ty → Ty → ℝ) (_ : autoParam (Nice₂ g) cfc_id._auto_1) :
    ν.full (fun p => Tt y ν.full.sm ν.full.sm (g p)) = σ.law z fun u => σ.I z fun d => g u.1 (mark d) := by
  rw [(σ.marg z).eq _]; pw u; /-> u : Ty × σ.A  ⊢ ↑(Tt y ↑ν.full ↑ν.full) (g u.1) = ↑(σ.I z) fun d => g u.1 (mark d) -/ exact (σ.push_mark z).eq _

-- Left out here: 25 repetitive declarations (I_const, PL_const, vert_leg, …, Phi_le).
end Scheme
end
section
open MeasureTheory
open Real (cos sin)
variable {X Y ι : Type} [MeasurableSpace X] [MeasurableSpace Y]

theorem Real.cos.cont : Continuous cos := continuous_cos
theorem Real.sin.cont : Continuous sin := continuous_sin
theorem Real.cos.nice : Nice cos := ⟨measurable_cos, 1, abs_cos_le_one⟩
theorem Real.sin.nice : Nice sin := ⟨measurable_sin, 1, abs_sin_le_one⟩
theorem Real.exp.le {a : ℝ} (h : 0 ≤ a) : exp (-a) ≤ 1 := by simpa
theorem Real.exp.ge {a : ℝ} (h : 0 ≤ a) : 1 ≤ exp a := by simpa
theorem Real.exp.nice' {f : X → ℝ} (p : ∀ x, 0 ≤ f x) (_ : Measurable f) : Nice fun x => exp (-f x) := .of_nn 1 (by nice) (by nice)
theorem HPow.hPow.le {a : ℝ} {n : ℕ} (h : a ≤ 1) (p : 0 ≤ a) : a ^ n ≤ 1 := pow_le_one₀ p h
theorem Inv.inv.nice' {f : X → ℝ} {a : ℝ} (_ : 0 < a) (p : ∀ x, 0 ≤ f x) (_ : Measurable f) : Nice fun x => (a + f x)⁻¹ :=
  .of_nn a⁻¹ (by nice) fun x => by gcongr; /-> ⊢ a ≤ a + f x -/ nice

macro "der_step" : tactic => `(tactic| with_reducible first
  | exact hasDerivAt_id' _ | exact hasDerivAt_const _ _ | apply HasDerivAt.fun_add | apply HasDerivAt.fun_sub | apply HasDerivAt.fun_neg
  | apply HasDerivAt.const_mul | apply HasDerivAt.mul_const | apply HasDerivAt.fun_mul | apply HasDerivAt.div_const | apply HasDerivAt.fun_div
  | apply HasDerivAt.fun_inv | apply HasDerivAt.fun_pow | apply HasDerivAt.exp | apply HasDerivAt.log | apply HasDerivAt.cos | apply HasDerivAt.sin
  | apply HasDerivAt.sqrt | (apply HasDerivAt.fun_sum; intro _ _) | apply_assumption -exfalso -symm)

open Lean Elab Tactic in
partial def derLoop (g : MVarId) : TacticM (List MVarId) := g.withContext do
  let t := (← instantiateMVars (← g.getType)).cleanupAnnotations
  unless ← Meta.isProp t do return []
  if t.isAppOf ``HasDerivAt then (← evalTacticAt (← `(tactic| der_step)) g).flatMapM derLoop else evalTacticAt (← `(tactic| try nice)) g

open Lean Elab Tactic in
/-- Differentiates, and leaves the equation between the two derivatives unless `field` proves it. -/
elab "der" : tactic => focus do
  evalTactic (← `(tactic| apply HasDerivAt.congr_deriv))
  let a :: b :: _ ← getGoals | failure
  let l ← derLoop a
  setGoals ((← evalTacticAt (← `(tactic| try (beta_reduce; push_cast; field; done))) b) ++ l)

/-- Twice continuously differentiable on the positive reals. -/
structure C2 (f g h : ℝ → ℝ) : Prop where
  d1 : autoParam (∀ x, 0 < x → HasDerivAt (fun x => f x) (g x) x) Matroid.eRk_map._auto_1
  d2 : autoParam (∀ x, 0 < x → HasDerivAt (fun x => g x) (h x) x) Matroid.eRk_map._auto_1

theorem mono_der {f g : ℝ → ℝ} {a b : ℝ} (l : a ≤ b) (h : ∀ x, a ≤ x → x ≤ b → HasDerivAt f (g x) x ∧ 0 ≤ g x) : f a ≤ f b := by
  obtain rfl | l := l.eq_or_lt; rfl
  obtain ⟨x, m, e⟩ := exists_hasDerivAt_eq_slope f g l (HasDerivAt.continuousOn fun x m => (h x m.1 m.2).1) fun x m => (h x m.1.le m.2.le).1
  simpa [e, le_div_iff₀, l] using (h x m.1.le m.2.le).2

theorem lerp_ge {u a b c : ℝ} (p : 0 ≤ u) (q : u ≤ 1) (h : c ≤ a) (k : c ≤ b) : c ≤ (1 - u) * a + u * b := by nlinarith

theorem C2.breg {f g h f' g' h' : ℝ → ℝ} (c : C2 f g h) (c' : C2 f' g' h') (a b a' b' k : ℝ)
    (l : ∀ u, 0 ≤ u → u ≤ 1 → k * (b' - a') ^ 2 * h' ((1 - u) * a' + u * b') ≤ (b - a) ^ 2 * h ((1 - u) * a + u * b))
    (p : autoParam (0 < min a b) cfc_id._auto_1) (p' : autoParam (0 < min a' b') cfc_id._auto_1) : k * (f' b' - f' a' - g' a' * (b' - a')) ≤ f b - f a - g a * (b - a) := by
  have d {f g : ℝ → ℝ} {a b u : ℝ} (d : ∀ x, 0 < x → HasDerivAt f (g x) x) (p : 0 < min a b) (u0 : 0 ≤ u) (u1 : u ≤ 1) :
      HasDerivAt (fun u => f ((1 - u) * a + u * b)) (g ((1 - u) * a + u * b) * (b - a)) u :=
    (d _ (p.trans_le (lerp_ge u0 u1 (min_le_left ..) (min_le_right ..)))).comp u (h := fun u => (1 - u) * a + u * b) (by der)
  have := mono_der zero_le_one fun v v0 v1 => ⟨((d c.1 p v0 v1).fun_sub ((d c'.1 p' v0 v1).const_mul k)).fun_sub
    (hasDerivAt_mul_const (g a * (b - a) - k * g' a' * (b' - a'))), by
      --> v : ℝ;  v0 : 0 ≤ v;  v1 : v ≤ 1
      --> ⊢ 0 ≤ g ((1 - v) * a + v * b) * (b - a) - k * (g' ((1 - v) * a' + v * b') * (b' - a')) - (g a * (b - a) - k * g' a' * (b' - a'))
      have := mono_der v0 fun u u0 u1 => have u1 := u1.trans v1
        ⟨((d c.2 p u0 u1).mul_const (b - a)).fun_sub ((d c'.2 p' u0 u1).mul_const (k * (b' - a'))), by linear_combination l u u0 u1⟩
      --> this : g ((1 - 0) * a + 0 * b) * (b - a) - g' ((1 - 0) * a' + 0 * b') * (k * (b' - a')) ≤ g ((1 - v) * a + v * b) * (b - a) - g' ((1 - v) * a' + v * b') * (k * (b' - a'))
      simp at this; /-> this : g a * (b - a) ≤ … + g' a' * (k * (b' - a')) -/ linear_combination this⟩
  --> this : f ((1 - 0) * a + 0 * b) - k * f' ((1 - 0) * a' + 0 * b') - 0 * (g a * (b - a) - k * g' a' * (b' - a')) ≤ f ((1 - 1) * a + 1 * b) - k * f' ((1 - 1) * a' + 1 * b') - 1 * (g a * (b - a) - k * g' a' * (b' - a'))
  simp at this; /-> this : f a ≤ f b - k * f' b' - (g a * (b - a) - k * g' a' * (b' - a')) + k * f' a' -/ linear_combination this

theorem C2.tangent {f g h : ℝ → ℝ} (c : C2 f g h) (a b m : ℝ) (l : ∀ x, m ≤ x → 0 ≤ h x) (p : autoParam (m ≤ a) cfc_id._auto_1) (q : autoParam (m ≤ b) cfc_id._auto_1)
    (_ : autoParam (0 < m) cfc_id._auto_1) : f a + g a * (b - a) ≤ f b := by
  linear_combination c.breg c a b a b 0 fun u u0 u1 => by linear_combination (b - a) ^ 2 * l _ (lerp_ge u0 u1 p q)

theorem exp_tangent (a b : ℝ) : exp a * (1 + b - a) ≤ exp b := by
  grw [← le_div_iff₀' (by nice), ← Real.exp_sub, ← Real.add_one_le_exp]; linarith

theorem pade {a b : ℝ} (p : 0 < a) (l : a ≤ b) : 2 * (b - a) ≤ (a + b) * (log b - log a) := by
  have := Real.le_log_one_add_of_nonneg (sub_nonneg.2 ((one_le_div p).2 l))
  --> this : 2 * (b / a - 1) / (b / a - 1 + 2) ≤ log (1 + (b / a - 1))
  rw [add_sub_cancel, Real.log_div (by nice) p.ne', show b / a - 1 + 2 = (a + b) / a by field] at this
  --> this : 2 * (b / a - 1) / ((a + b) / a) ≤ log b - log a
  grw [← this]; apply le_of_eq; /-> ⊢ 2 * (b - a) = (a + b) * (2 * (b / a - 1) / ((a + b) / a)) -/ field

theorem exists_cell (g : ℕ → ℝ) {x : ℝ} {n : ℕ} (a : g 0 ≤ x) (b : x < g n) : ∃ k < n, g k ≤ x ∧ x < g (k + 1) := by
  induction n <;> grind

theorem sum_divmod (n m : ℕ) (f : ℕ → ℕ → ℝ) : ∑ p ∈ range (n * m), f (p / m) (p % m) = ∑ i ∈ range n, ∑ j ∈ range m, f i j := by
  simp only [sum_range, ← Fintype.sum_prod_type']; exact finProdFinEquiv.symm.sum_comp fun p : Fin n × Fin m => f p.1 p.2

theorem SM.hasSum' [Countable ι] (μ : SM X) {f : ι → X → ℝ} {g : X → ℝ} (h : ∀ x, HasSum (f · x) (g x)) {u : ι → ℝ} (s : Summable u)
    (b : ∀ i x, |f i x| ≤ u i) (m : autoParam (∀ n, Measurable (f n)) cfc_id._auto_1) : HasSum (fun n => μ (f n)) (μ g) :=
  tendsto_of_seq_tendsto (k := atTop) fun t ht => by
    --> ⊢ (fun s => ∑ b ∈ s, (fun n => ↑μ (f n)) b) ∘ t ~> ↑μ g
    simpa [Function.comp_def] using μ.lim (f := fun n x => ∑ i ∈ t n, f i x) (fun x => (Tendsto.comp (h x) ht :))
      (.seq (f := fun n x => ∑ i ∈ t n, f i x) (∑' i, u i) fun n x => by
        --> n : ℕ;  x : X  ⊢ |∑ i ∈ t n, f i x| ≤ ∑' (i : ι), u i
        grw [abs_sum_le_sum_abs, b]; /-> ⊢ ∑ i ∈ t n, u i ≤ ∑' (i : ι), u i -/ exact s.sum_le_tsum _ fun i _ => (abs_nonneg _).trans (b i x))

theorem SM.hasSum_exp (μ : SM X) (w f : X → ℝ) (a : autoParam (Nice w) cfc_id._auto_1) (b : autoParam (Nice f) cfc_id._auto_1) :
    HasSum (fun n => μ fun x => w x * (f x ^ n / n.factorial)) (μ fun x => w x * exp (f x)) := by
  obtain ⟨A, _, a⟩ := a.bound; obtain ⟨B, b⟩ := b.2
  --> A : ℝ;  left✝ : A > 0;  a : ∀ (x : X), |w x| ≤ A;  B : ℝ;  b : ∀ (x : X), |f x| ≤ B
  exact μ.hasSum' (fun x => (_root_.hasSum_exp _).mul_left _) ((_root_.hasSum_exp B).summable.mul_left A) fun n x => by
    --> n : ℕ;  x : X  ⊢ |w x * (f x ^ n / ↑n.factorial)| ≤ A * (B ^ n / ↑n.factorial)
    grw [abs_mul, abs_div, abs_pow, a, b, Nat.abs_cast]

theorem Pos.of_cont [TopologicalSpace X] [Cpt X] {μ : SM X} (h : ∀ f, Continuous f → (∀ x, 0 ≤ f x) → 0 ≤ μ f) : Pos μ := by
  let Q (g : X → ℝ) := Nice g ∧ ∀ k, Continuous k → 0 ≤ μ fun x => |g x + k x|
  have := MClass.of_cont (P := fun f => ∀ g c, Q g → Q fun x => g x + c * f x) ⟨fun f k d a b g c q => ?_, fun f k n l a g c q => ?_⟩
    fun f _ g c q => have := q.1; ⟨by nice, fun k _ => by simp only [add_assoc]; /-> f : X → ℝ;  x✝¹ : Continuous[inst✝¹, _] f;  g : X → ℝ;  c : ℝ;  q : Q g;  this : Nice g;  k : X → ℝ;  x✝ : Continuous[inst✝¹, _] k  ⊢ 0 ≤ ↑μ fun x => |g x + (c * f x + k x)| -/ exact q.2 _ (by nice)⟩
  --> this : ∀ (f : X → ℝ), Nice f → ∀ (g : X → ℝ) (c : ℝ), Q g → Q fun x => g x + c * f x
  · exact ⟨fun f n p => by simpa [abs_of_nonneg (p _)] using (this f n (fun _ => 0) 1 ⟨by nice, fun k _ => h _ (by nice) (by nice)⟩).2 (fun _ => 0) (by nice)⟩
  --> f k : X → ℝ;  d : ℝ;  a : ∀ (g : X → ℝ) (c : ℝ), Q g → Q fun x => g x + c * f x
  --> b : ∀ (g : X → ℝ) (c : ℝ), Q g → Q fun x => g x + c * k x;  g : X → ℝ;  c : ℝ;  q : Q g
  --> ⊢ Q fun x => g x + c * (fun x => f x + d * k x) x
  · simpa only [mul_add, add_assoc, mul_assoc] using b _ (c * d) (a g c q)
  --> f : ℕ → X → ℝ;  k : X → ℝ;  n : Nice fun p => f p.1 p.2;  l : ∀ (x : X), (fun x_1 => f x_1 x) ~> k x
  --> a : ∀ (n : ℕ) (g : X → ℝ) (c : ℝ), Q g → Q fun x => g x + c * f n x;  g : X → ℝ;  c : ℝ;  q : Q g
  --> ⊢ Q fun x => g x + c * k x
  have := q.1
  --> this : Nice g
  have : Nice k := ⟨measurable_of_tendsto_metrizable (by nice) (tendsto_pi_nhds.2 l), n.2.imp fun _ b x => le_of_tendsto' (l x).abs fun n => b (n, x)⟩
  exact ⟨by nice, fun j s => ge_of_tendsto' (μ.lim (f := fun n x => |g x + c * f n x + j x|) fun x => (l x).app fun t => |g x + c * t + j x|) fun n => (a n g c q).2 j s⟩

theorem SM.twice (a b : SM X) [Pos a] [Pos b] (k : X → X → ℝ) (s : ∀ x y, k x y = k y x) (h : ∀ x, a (k x) ≤ b (k x)) (_ : autoParam (Nice₂ k) cfc_id._auto_1) :
    a (fun x => a (k x)) ≤ b fun x => b (k x) :=
  (a.mono h).trans (le_trans (le_of_eq (by pw x y; exact s ..)) (b.mono h))

def HasInt₂ (f : ℝ → ℝ → ℝ) (v : ℝ) : Prop := ∃ g, HasInt g v ∧ ∀ t, 0 < t → HasInt (f t) (g t)

namespace HasInt₂
variable {f g : ℝ → ℝ → ℝ} {v w : ℝ}
theorem zero : HasInt₂ (fun _ _ => 0) 0 := ⟨_, .zero, fun _ _ => .zero⟩
theorem add : HasInt₂ f v → HasInt₂ g w → HasInt₂ (fun t s => f t s + g t s) (v + w)
  | ⟨_, a, b⟩, ⟨_, c, d⟩ => ⟨_, a.add c, fun t p => (b t p).add (d t p)⟩
theorem sub : HasInt₂ f v → HasInt₂ g w → HasInt₂ (fun t s => f t s - g t s) (v - w)
  | ⟨_, a, b⟩, ⟨_, c, d⟩ => ⟨_, a.sub c, fun t p => (b t p).sub (d t p)⟩
theorem cmul (c : ℝ) : HasInt₂ f v → HasInt₂ (fun t s => c * f t s) (c * v)
  | ⟨_, a, b⟩ => ⟨_, a.cmul c, fun t p => (b t p).cmul c⟩
theorem sum (S : Finset ι) {f : ι → ℝ → ℝ → ℝ} {v : ι → ℝ} (h : ∀ i, HasInt₂ (f i) (v i)) : HasInt₂ (fun t s => ∑ i ∈ S, f i t s) (∑ i ∈ S, v i) := by
  choose g a b using h; /-> g : ι → ℝ → ℝ;  a : ∀ (i : ι), HasInt (g i) (v i);  b : ∀ (i : ι) (t : ℝ), 0 < t → HasInt (f i t) (g i t) -/ exact ⟨_, .sum S fun i _ => a i, fun t p => .sum S fun i _ => b i t p⟩
theorem le : HasInt₂ f v → HasInt₂ g w → (∀ t s, 0 < t → 0 < s → f t s ≤ g t s) → v ≤ w
  | ⟨_, a, b⟩, ⟨_, c, d⟩, l => a.le c fun t p => (b t p).le (d t p) fun s => l t s p
end HasInt₂

theorem HasInt.prod {f g v w} (h : HasInt f v) (k : HasInt g w) : HasInt₂ (fun t s => f t * g s) (v * w) :=
  ⟨_, by simpa only [mul_comm w] using h.cmul w, fun t _ => k.cmul (f t)⟩

theorem SM.hasInt₂ (μ : SM X) (c : X → ℝ) {f g : X → ℝ → ℝ} {v w : X → ℝ} (h : ∀ x, HasInt (f x) (v x)) (k : ∀ x, HasInt (g x) (w x))
    (_ : autoParam (∀ x t, 0 < t → 0 ≤ f x t) cfc_id._auto_1) (_ : autoParam (∀ x t, 0 < t → 0 ≤ g x t) cfc_id._auto_1) (_ : autoParam (Meas₂ f) cfc_id._auto_1) (_ : autoParam (Meas₂ g) cfc_id._auto_1)
    (_ : autoParam (Nice c) cfc_id._auto_1) (_ : autoParam (Nice v) cfc_id._auto_1) (_ : autoParam (Nice w) cfc_id._auto_1) (_ : autoParam (∀ t, 0 < t → Nice (f · t)) cfc_id._auto_1)
    (_ : autoParam (∀ t, 0 < t → Nice (g · t)) cfc_id._auto_1) : HasInt₂ (fun t s => μ fun x => c x * (f x t * g x s)) (μ fun x => c x * (v x * w x)) := by
  refine ⟨fun t => μ fun x => c x * (f x t * w x), ?_, fun t _ => ((μ.dens c).dens (f · t)).hasInt k⟩
  --> ⊢ HasInt (fun t => ↑μ fun x => c x * (f x t * w x)) (↑μ fun x => c x * (v x * w x))
  simp only [mul_comm _ (w _)]; /-> ⊢ HasInt (fun t => ↑μ fun x => c x * (w x * f x t)) (↑μ fun x => c x * (w x * v x)) -/ exact ((μ.dens c).dens w).hasInt h

/-- `v` is at most the lower integral of `g`. -/
def LeInt (v : ℝ) (g : ℝ → ℝ → ℝ) : Prop := ∀ N, (∀ f w, HasInt₂ f w → (∀ t s, 0 < t → 0 < s → f t s ≤ g t s) → w ≤ N) → v ≤ N

namespace LeInt
variable {f g : ℝ → ℝ → ℝ} {v w : ℝ}
theorem _root_.HasInt₂.leInt (h : HasInt₂ f v) : LeInt v f := fun _ k => k _ _ h (by simp)
theorem mono (h : LeInt v f) (a : w ≤ v) (l : ∀ t s, 0 < t → 0 < s → f t s ≤ g t s) : LeInt w g :=
  fun N k => a.trans (h N fun _ _ i j => k _ _ i fun t s p q => (j t s p q).trans (l t s p q))
theorem add (h : LeInt v f) (k : LeInt w g) : LeInt (v + w) fun t s => f t s + g t s := fun _ n =>
  le_sub_iff_add_le.1 <| h _ fun _ _ a b => le_sub_comm.1 <| k _ fun _ _ c d => le_sub_iff_add_le'.2 <|
    n _ _ (a.add c) fun t s p q => add_le_add (b t s p q) (d t s p q)
theorem le (h : LeInt v f) (k : HasInt₂ f w) : v ≤ w := h _ fun _ _ a => a.le k
theorem hasSum {f : ι → ℝ → ℝ → ℝ} {u : ι → ℝ} (a : HasSum u v) (h : ∀ i, LeInt (u i) (f i) ∧ ∀ t s, 0 < t → 0 < s → 0 ≤ f i t s)
    (l : ∀ t s, 0 < t → 0 < s → HasSum (f · t s) (g t s)) : LeInt v g := fun N k => hasSum_le_of_sum_le a fun S => by
  --> ⊢ ∑ i ∈ S, u i ≤ N
  refine mono ?_ le_rfl (fun t s p q => sum_le_hasSum S (fun i _ => (h i).2 t s p q) (l t s p q)) N k
  --> ⊢ LeInt (∑ i ∈ S, u i) fun t s => ∑ i ∈ S, f i t s
  induction S using Finset.cons_induction with
  --> ⊢ LeInt (∑ i ∈ ∅, u i) fun t s => ∑ i ∈ ∅, f i t s
  | empty => exact HasInt₂.zero.leInt
  --> i : ι;  h✝ : i ∉ S;  ih : LeInt (∑ i ∈ S, u i) fun t s => ∑ i ∈ S, f i t s
  --> ⊢ LeInt (∑ i ∈ cons i S h✝, u i) fun t s => ∑ i ∈ cons i S h✝, f i t s
  | cons i S _ ih => simpa only [sum_cons] using (h i).1.add ih
end LeInt

/-- Completely monotone. -/
structure CM (f : Pt → ℝ) : Prop where
  nice : Nice f
  out : ∀ ρ : SM Pt, (∀ t, 0 ≤ t → 0 ≤ ρ fun z => exp (-(t * z.v))) → 0 ≤ ρ f

namespace CM
variable {f g : Pt → ℝ}
theorem congr (h : CM f) (e : autoParam (∀ z, f z = g z) Set.ncard_pos._auto_1) : CM g := funext e ▸ h
protected theorem exp (t : ℝ) (p : autoParam (0 ≤ t) cfc_id._auto_1) : CM fun z => exp (-(t * z.v)) := ⟨by nice, fun _ h => h t p⟩
theorem const (c : ℝ) (p : autoParam (0 ≤ c) cfc_id._auto_1) : CM fun _ => c := ⟨by nice, fun ρ h => by simpa [ρ.e_const' c] using mul_nonneg p (h 0 le_rfl)⟩
theorem add (h : CM f) (k : CM g) : CM fun z => f z + g z := ⟨by nice, fun ρ p => ρ.e_add .. ▸ add_nonneg (h.2 ρ p) (k.2 ρ p)⟩
theorem mul (h : CM f) (k : CM g) : CM fun z => f z * g z := ⟨by nice, fun ρ p => k.2 (ρ.dens f) fun t _ => by
  --> ⊢ 0 ≤ ↑(ρ.dens f ⋯) fun z => exp (-(t * z.v))
  simp only [SM.dens_apply, mul_comm (f _)]
  --> ⊢ 0 ≤ ↑ρ fun x => exp (-(t * x.v)) * f x
  exact h.2 (ρ.dens fun z => exp (-(t * z.v))) fun s _ => by simpa [add_mul, Real.exp_add] using p (s + t) (by nice)⟩
theorem pow (h : CM f) (n : ℕ) : CM fun z => f z ^ n := by
  induction n with
  --> ⊢ CM fun z => f z ^ 0
  | zero => exact const 1
  --> ih : CM fun z => f z ^ n  ⊢ CM fun z => f z ^ (n + 1)
  | succ n ih => exact ih.mul h
theorem exp₁ (t : ℝ) (p : autoParam (0 ≤ t) cfc_id._auto_1) : CM fun z => exp (-(t * (z.v - 1))) :=
  ((CM.exp t).mul (const (exp t))).congr fun z => by rw [← Real.exp_add]; /-> ⊢ exp (-(t * z.v) + t) = exp (-(t * (z.v - 1))) -/ ring_nf
theorem inv (a b : ℝ) (p : autoParam (0 < a) cfc_id._auto_1) (_ : autoParam (0 ≤ b) cfc_id._auto_1) : CM fun z => (a * z.v + b)⁻¹ := ⟨by nice, fun ρ h =>
  HasInt.zero.le (ρ.hasInt fun z => hasInt_exp (a * z.v + b)) fun t _ =>
    (((CM.exp (t * a)).mul (const (exp (-(t * b))))).congr fun z => by rw [← Real.exp_add]; ring_nf).2 ρ h⟩
theorem inv₁ (b : ℝ) (_ : autoParam (0 ≤ b) cfc_id._auto_1) : CM fun z => (b + z.v)⁻¹ := (inv 1 b).congr
theorem le (h : CM f) (a b : SM Pt) (l : ∀ t, 0 ≤ t → a (fun z => exp (-(t * z.v))) ≤ b fun z => exp (-(t * z.v))) : a f ≤ b f :=
  sub_nonneg.1 (h.2 (b - a) (by simpa))
end CM

end

section -- Ana
/-! Enclosing an analytic function from its values on a grid. -/
open Real (cos sin)

/-- Holomorphic and at most `M` on the unit disc about `c`. -/
def Ana (c : ℝ) (f : ℝ → ℝ) (M : ℝ) : Prop :=
  ∃ F : ℂ → ℂ, (∀ x : ℝ, F x = f x) ∧ ∀ z : ℂ, ‖z - c‖ ≤ 1 → DifferentiableAt ℂ F z ∧ ‖F z‖ ≤ M

def osc (n : ℕ) (f : ℕ → ℝ) : ℝ := ∑ k ∈ range n, |∑ i ∈ range (k + 2), (-1) ^ (k + 1 - i) * (k + 1).choose i * f i|

namespace Ana
variable {c M N : ℝ} {f g : ℝ → ℝ}
theorem mono : Ana c f M → M ≤ N → Ana c f N
  | ⟨F, a, b⟩, l => ⟨F, a, fun z h => (b z h).imp_right (·.trans l)⟩
theorem const (a : ℝ) : Ana c (fun _ => a) |a| := ⟨fun _ => a, by simp⟩
theorem one : Ana c (fun _ => 1) 1 := ⟨fun _ => 1, by simp⟩
theorem add : Ana c f M → Ana c g N → Ana c (fun x => f x + g x) (M + N)
  | ⟨F, a, b⟩, ⟨G, d, e⟩ => ⟨F + G, by simp [a, d], fun z h => ⟨(b z h).1.add (e z h).1, norm_add_le_of_le (b z h).2 (e z h).2⟩⟩
theorem sub : Ana c f M → Ana c g N → Ana c (fun x => f x - g x) (M + N)
  | ⟨F, a, b⟩, ⟨G, d, e⟩ => ⟨F - G, by simp [a, d], fun z h => ⟨(b z h).1.sub (e z h).1, norm_sub_le_of_le (b z h).2 (e z h).2⟩⟩
theorem mul : Ana c f M → Ana c g N → Ana c (fun x => f x * g x) (M * N)
  | ⟨F, a, b⟩, ⟨G, d, e⟩ => ⟨F * G, by simp [a, d], fun z h => ⟨(b z h).1.mul (e z h).1, norm_mul_le_of_le (b z h).2 (e z h).2⟩⟩
theorem pow (h : Ana c f M) (n : ℕ) : Ana c (fun x => f x ^ n) (M ^ n) := by
  induction n with
  --> ⊢ Ana c (fun x => f x ^ 0) (M ^ 0)
  | zero => exact one
  --> ih : Ana c (fun x => f x ^ n) (M ^ n)  ⊢ Ana c (fun x => f x ^ (n + 1)) (M ^ (n + 1))
  | succ n ih => exact ih.mul h
theorem sum {ι : Type} {s : Finset ι} {f : ι → ℝ → ℝ} {M : ι → ℝ} (h : ∀ i, Ana c (f i) (M i)) : Ana c (fun x => ∑ i ∈ s, f i x) (∑ i ∈ s, M i) := by
  choose F a b using h
  --> F : ι → ℂ → ℂ;  a : ∀ (i : ι) (x : ℝ), F i ↑x = ↑(f i x)
  --> b : ∀ (i : ι) (z : ℂ), ‖z - ↑c‖ ≤ 1 → DifferentiableAt ℂ (F i) z ∧ ‖F i z‖ ≤ M i
  exact ⟨fun z => ∑ i ∈ s, F i z, by simp [a], fun z h => ⟨.fun_sum fun i _ => (b i z h).1, norm_sum_le_of_le _ fun i _ => (b i z h).2⟩⟩

theorem disc {z : ℂ} (h : ‖z - c‖ ≤ 1) : |z.re - c| ≤ 1 ∧ |z.im| ≤ 1 ∧ 0 ≤ cos z.im := by
  have : |z.im| ≤ 1 := by simpa using (Complex.abs_im_le_norm _).trans h
  exact ⟨(Complex.abs_re_le_norm _).trans h, this, (Real.cos_pos_of_le_one this).le⟩
theorem lin (b : ℝ) : Ana c (fun x => exp (b * x)) (exp (b * c + |b|)) :=
  ⟨fun z => .exp (b * z), by simp, fun z h => ⟨by fun_prop, by
    --> ⊢ ‖(fun z => Complex.exp (↑b * z)) z‖ ≤ exp (b * c + |b|)
    have := le_abs_self (b * (z.re - c))
    --> this : b * (z.re - c) ≤ |b * (z.re - c)|
    grw [abs_mul, (disc h).1] at this
    --> this : b * (z.re - c) ≤ |b| * 1
    simp [Complex.norm_exp]; /-> ⊢ b * z.re ≤ b * c + |b| -/ linarith⟩⟩
theorem exp₁ : Ana c exp (exp (c + 1)) := by simpa using lin 1
theorem wave (w p : ℝ) : Ana c (fun x => cos (w * x + p)) (exp |w|) :=
  ⟨fun z => .cos (w * z + p), by simp, fun z h => ⟨by fun_prop, by
    --> ⊢ ‖(fun z => Complex.cos (↑w * z + ↑p)) z‖ ≤ exp |w|
    have : |w * z.im| ≤ |w| := by grw [abs_mul, (disc h).2.1, mul_one]
    unfold Complex.cos; grw [norm_div, norm_add_le]
    --> ⊢ (‖Complex.exp ((↑w * z + ↑p) * Complex.I)‖ + ‖Complex.exp (-(↑w * z + ↑p) * Complex.I)‖) / ‖2‖ ≤ exp |w|
    simp [Complex.norm_exp]; grw [(abs_le'.1 this).2, (abs_le'.1 this).1]; /-> ⊢ (exp |w| + exp |w|) / 2 ≤ exp |w| -/ simp⟩⟩
theorem decay (t : ℝ) (_ : autoParam (0 ≤ t) cfc_id._auto_1) : Ana c (fun x => exp (-(t * exp x))) 1 :=
  ⟨fun z => .exp (-(t * .exp z)), by simp, fun z h => ⟨by fun_prop, by have := disc h; simp [Complex.norm_exp, Complex.exp_re]; /-> this : |z.re - c| ≤ 1 ∧ |z.im| ≤ 1 ∧ 0 ≤ cos z.im  ⊢ 0 ≤ t * (exp z.re * cos z.im) -/ nice⟩⟩
theorem logit (t : ℝ) (_ : autoParam (0 ≤ t) cfc_id._auto_1) : Ana c (fun x => (1 + t * exp x)⁻¹) 1 ∧ Ana c (fun x => (1 + exp (-x))⁻¹) 1 := by
  have k {F : ℂ → ℂ} {z} (d : DifferentiableAt ℂ F z) (p : 1 ≤ (F z).re) : DifferentiableAt ℂ F⁻¹ z ∧ ‖F⁻¹ z‖ ≤ 1 :=
    have := p.trans (Complex.re_le_norm _)
    ⟨d.inv (norm_pos_iff.1 (by nice)), by simpa using inv_le_one_of_one_le₀ this⟩
  refine ⟨⟨(fun z => 1 + t * .exp z)⁻¹, by simp, ?_⟩, (fun z => 1 + .exp (-z))⁻¹, by simp, ?_⟩ <;>
    exact fun z h => k (by fun_prop) (by have := disc h; simp [Complex.exp_re]; nice)

theorem rep (h : Ana c f M) : ∃ z G : UI → ℂ, Measurable z ∧ Measurable G ∧ (∀ u, ‖z u‖ = 1 ∧ ‖G u‖ ≤ M) ∧
    ∀ v, |v| < 1 → f (c + v) = unif fun u => (G u / (z u - v)).re := by
  obtain ⟨F, a, b⟩ := h
  --> F : ℂ → ℂ;  a : ∀ (x : ℝ), F ↑x = ↑(f x)
  --> b : ∀ (z : ℂ), ‖z - ↑c‖ ≤ 1 → DifferentiableAt ℂ F z ∧ ‖F z‖ ≤ M
  have m (t) := b (circleMap c 1 t) (by simp)
  --> m : ∀ (t : ℝ), DifferentiableAt ℂ F (circleMap (↑c) 1 t) ∧ ‖F (circleMap (↑c) 1 t)‖ ≤ M
  have k : Continuous fun t => F (circleMap c 1 t) := continuous_iff_continuousAt.2 fun t => (m t).1.continuousAt.comp (by fun_prop)
  let G t := circleMap 0 1 t * F (circleMap c 1 t)
  have k : Continuous G := (continuous_circleMap ..).mul k
  refine ⟨fun u => circleMap 0 1 (2 * Real.pi * u), fun u => G (2 * Real.pi * u), by fun_prop, k.measurable.comp (by nice), by simp [G, m], fun v l => ?_⟩
  --> v : ℝ;  l : |v| < 1
  --> ⊢ f (c + v) = ↑unif fun u => ((fun u => G (2 * Real.pi * ↑u)) u / ((fun u => circleMap 0 1 (2 * Real.pi * ↑u)) u - ↑v)).re
  have j : Continuous fun t => G t / (circleMap 0 1 t - v) := k.div (by fun_prop) fun t => sub_ne_zero.2 (circleMap_ne_mem_ball (by simpa) t)
  have e := DiffContOnCl.circleAverage_smul_div (f := F) (c := c) (R := 1) (w := (c + v : ℝ))
    (DifferentiableOn.diffContOnCl_ball (fun z h => (b z (by simpa [dist_eq_norm] using h)).1.differentiableWithinAt) subset_rfl) (by simpa)
  --> e : Real.circleAverage (fun z => ((z - ↑c) / (z - ↑(c + v))) • F z) (↑c) 1 = F ↑(c + v)
  have r : Continuous fun t => (G t / (circleMap 0 1 t - v)).re := Complex.continuous_re.comp j
  rw [unif_eq (fun u => (G (2 * Real.pi * u) / (circleMap 0 1 (2 * Real.pi * u) - v)).re) (NiceTac.last.nice (r.comp' (by nice))),
    intervalIntegral.integral_comp_mul_left (fun t => (G t / (circleMap 0 1 t - v)).re) (by nice)]
  --> ⊢ f (c + v) = (2 * Real.pi)⁻¹ • ∫ (x : ℝ) in 2 * Real.pi * 0..2 * Real.pi * 1, (G x / (circleMap 0 1 x - ↑v)).re
  erw [intervalIntegral.intervalIntegral_re (j.intervalIntegrable ..)]
  --> ⊢ f (c + v) = (2 * Real.pi)⁻¹ • RCLike.re (∫ (x : ℝ) in 2 * Real.pi * 0..2 * Real.pi * 1, G x / (circleMap 0 1 x - ↑v))
  rw [← Complex.ofReal_re (f _), ← a, ← e, Real.circleAverage, Complex.smul_re]
  --> ⊢ (2 * Real.pi)⁻¹ • (∫ (θ : ℝ) in 0..2 * Real.pi, ((circleMap (↑c) 1 θ - ↑c) / (circleMap (↑c) 1 θ - ↑(c + v))) • F (circleMap (↑c) 1 θ)).re = …
  simp [G, ← sub_sub, div_mul_eq_mul_div]

theorem newton (h : Ana c f M) {δ u : ℝ} (n : ℕ) (p : 0 < δ) (s : (n + 1) * δ ≤ 1 / 2) (u0 : 0 ≤ u) (u1 : u ≤ 1) :
    |f (c + u * δ) - f c| ≤ osc n (fun i => f (c + i * δ)) + 2 * M * (n + 1).factorial * (2 * δ) ^ (n + 1) := by
  obtain ⟨z, G, _, _, b, e⟩ := h.rep
  --> z G : ↑UI → ℂ;  left✝¹ : Measurable z;  left✝ : Measurable G;  b : ∀ (u : ↑UI), ‖z u‖ = 1 ∧ ‖G u‖ ≤ M
  --> e : ∀ (v : ℝ), |v| < 1 → f (c + v) = ↑unif fun u => (G u / (z u - ↑v)).re
  let w (t) (v : ℝ) : ℂ := (z t - v * δ) / δ
  have d : (δ : ℂ) ≠ 0 := mod_cast p.ne'
  have wb (t v) (a : 0 ≤ v) (l : v ≤ (n : ℝ) + 1) : (2 * δ)⁻¹ ≤ ‖w t v‖ := by
    grw [norm_div, ← norm_sub_norm_le, (b t).1]; simp [abs_of_pos p, abs_of_nonneg a]; grw [l, s]; apply le_of_eq; /-> ⊢ δ⁻¹ * 2⁻¹ = (1 - 1 / 2) / δ -/ ring
  have w0 (t v) (a l) : w t v ≠ 0 := norm_pos_iff.1 (lt_of_lt_of_le (by nice) (wb t v a l))
  have we (t v v') : w t v = w t v' + v' - v := by field [w]
  replace e (v) (a : 0 ≤ v) (l : v ≤ (n : ℝ) + 1) : f (c + v * δ) = unif fun t => (G t / δ / w t v).re := by
    rw [e _ (by grw [abs_of_nonneg (by nice), l, s]; norm_num)]; /-> ⊢ (↑unif fun u => (G u / (z u - ↑(v * δ))).re) = ↑unif fun t => (G t / ↑δ / w t v).re -/ simp [w, div_div_div_cancel_right₀ d]
  have wm (v) : Measurable (w · v) := by fun_prop
  clear_value w
  have A (k j : ℕ) (l : j + k ≤ n) : (fwdDiff 1)^[k] (fun i : ℕ => f (c + i * δ)) j = unif fun t => (G t / δ * k.factorial / ∏ i ∈ range (k + 1), w t (j + i : ℕ)).re := by
    induction k generalizing j with
    --> l : j + 0 ≤ n
    --> ⊢ (fwdDiff 1)^[0] (fun i => f (c + ↑i * δ)) j = ↑unif fun t => (G t / ↑δ * ↑(Nat.factorial 0) / ∏ i ∈ range (0 + 1), w t ↑(j + i)).re
    | zero => simpa using e j (by nice) (by norm_cast; /-> ⊢ j ≤ n + 1 -/ omega)
    | succ k ih =>
      --> ih : ∀ (j : ℕ), j + k ≤ n → (fwdDiff 1)^[k] (fun i => f (c + ↑i * δ)) j = ↑unif fun t => (G t / ↑δ * ↑k.factorial / ∏ i ∈ range (k + 1), w t ↑(j + i)).re
      --> l : j + (k + 1) ≤ n
      --> ⊢ (fwdDiff 1)^[k + 1] (fun i => f (c + ↑i * δ)) j = ↑unif fun t => (G t / ↑δ * ↑(k + 1).factorial / ∏ i ∈ range (k + 1 + 1), w t ↑(j + i)).re
      rw [Function.iterate_succ_apply', fwdDiff, ih _ (by omega), ih _ (by omega)]; pw t
      --> t : ↑UI
      --> ⊢ (G t / ↑δ * ↑k.factorial / ∏ i ∈ range (k + 1), w t ↑(j + 1 + i)).re - (G t / ↑δ * ↑k.factorial / ∏ i ∈ range (k + 1), w t ↑(j + i)).re = …
      have a := w0 t (j + 0 : ℕ) (by nice) (by norm_cast; /-> ⊢ j + 0 ≤ n + 1 -/ omega)
      --> a : w t ↑(j + 0) ≠ 0
      have b := w0 t (j + (k + 1) : ℕ) (by nice) (by norm_cast; /-> ⊢ j + (k + 1) ≤ n + 1 -/ omega)
      --> b : w t ↑(j + (k + 1)) ≠ 0
      simp only [add_assoc, add_comm 1, ← Complex.sub_re, (eq_div_iff a).2 (prod_range_succ' (fun i => w t (j + i : ℕ)) _).symm, (eq_div_iff b).2 (prod_range_succ (fun i => w t (j + i : ℕ)) _).symm]
      --> ⊢ (G t / ↑δ * ↑k.factorial / ((∏ x ∈ range (k + (1 + 1)), w t ↑(j + x)) / w t ↑(j + 0)) - G t / ↑δ * ↑k.factorial / ((∏ x ∈ range (k + (1 + 1)), w t ↑(j + x)) / w t ↑(j + (k + 1)))).re = (G t / ↑δ * ↑(k + 1).factorial / ∏ x ∈ range (k + (1 + 1)), w t ↑(j + x)).re
      congr 1; rw [we t (j + 0 : ℕ) (j + (k + 1) : ℕ)]; simp [Nat.factorial_succ, div_div_eq_mul_div]; /-> ⊢ G t / ↑δ * ↑k.factorial * (w t (↑j + (↑k + 1)) + (↑j + (↑k + 1)) - ↑j) / ∏ x ∈ range (k + 2), w t (↑j + ↑x) - G t / ↑δ * ↑k.factorial * w t (↑j + (↑k + 1)) / ∏ x ∈ range (k + 2), w t (↑j + ↑x) = G t / ↑δ * ((↑k + 1) * ↑k.factorial) / ∏ x ∈ range (k + 2), w t (↑j + ↑x) -/ ring
  let R (k : ℕ) := unif fun t => (G t / δ * k.factorial / w t u / ∏ i ∈ range k, w t i).re
  have B (k) (l : k ≤ n) : R k = (fwdDiff 1)^[k] (fun i : ℕ => f (c + i * δ)) 0 + (u - k) / (k + 1) * R (k + 1) := by
    rw [A k 0 (by omega)]; unfold R; pw t
    --> t : ↑UI
    --> ⊢ (G t / ↑δ * ↑k.factorial / w t u / ∏ i ∈ range k, w t ↑i).re = (G t / ↑δ * ↑k.factorial / ∏ i ∈ range (k + 1), w t ↑(0 + i)).re + (u - ↑k) / (↑k + 1) * (G t / ↑δ * ↑(k + 1).factorial / w t u / ∏ i ∈ range (k + 1), w t ↑i).re
    have a := w0 t k (by nice) (by norm_cast; /-> ⊢ k ≤ n + 1 -/ omega)
    --> a : w t ↑k ≠ 0
    have b := w0 t u u0 (by nice)
    --> b : w t u ≠ 0
    simp only [← Complex.re_ofReal_mul, ← Complex.add_re, zero_add, prod_range_succ, Nat.factorial_succ]
    --> ⊢ … = (G t / ↑δ * ↑k.factorial / ((∏ i ∈ range k, w t ↑i) * w t ↑k) + ↑((u - ↑k) / (↑k + 1)) * (G t / ↑δ * ↑((k + 1) * k.factorial) / w t u / ((∏ i ∈ range k, w t ↑i) * w t ↑k))).re
    congr 1; push_cast; field_simp; rw [we t k u]; push_cast; /-> ⊢ G t * ↑k.factorial * (w t u + ↑u - ↑k) / ∏ i ∈ range k, w t ↑i = G t * ↑k.factorial * (w t u + (↑u - ↑k)) / ∏ i ∈ range k, w t ↑i -/ ring
  have C : |R 1| ≤ osc n (fun i => f (c + i * δ)) + |R (n + 1)| := by
    rw [← sub_le_iff_le_add, ← sum_range_sub' fun k => |R (k + 1)|, osc]; pw k
    --> k : ℕ;  hk : k < n
    --> ⊢ |R (k + 1)| - |R (k + 1 + 1)| ≤ |∑ i ∈ range (k + 2), (-1) ^ (k + 1 - i) * ↑((k + 1).choose i) * f (c + ↑i * δ)|
    grw [B _ hk, abs_add_le, abs_mul, mul_le_of_le_one_left (by nice), fwdDiff_iter_eq_sum_shift]; /-> ⊢ |∑ k_1 ∈ range (k.succ + 1), ((-1) ^ (k.succ - k_1) * ↑(k.succ.choose k_1)) • f (c + ↑(0 + k_1 • 1) * δ)| + |R (k.succ + 1)| - |R (k + 1 + 1)| ≤ … -/ simp
    --> ⊢ |(u - ↑k.succ) / (↑k.succ + 1)| ≤ 1
    rw [abs_div, abs_of_nonpos (by simp; nice), abs_of_pos (by nice), div_le_one (by nice)]; /-> ⊢ -(u - ↑k.succ) ≤ ↑k.succ + 1 -/ linarith
  have : f (c + u * δ) - f c = u * R 1 := by simpa [R, e u u0 (by nice), sub_eq_iff_eq_add'] using B 0
  grw [this, abs_mul, abs_of_nonneg u0, u1, one_mul, C, add_le_add_iff_left]
  --> ⊢ |R (n + 1)| ≤ 2 * M * ↑(n + 1).factorial * (2 * δ) ^ (n + 1)
  refine unif.abs_le_const (fun t => ?_) (by fun_prop)
  --> t : ↑UI  ⊢ |(G t / ↑δ * ↑(n + 1).factorial / w t u / ∏ i ∈ range (n + 1), w t ↑i).re| ≤ …
  have : (2 * δ)⁻¹ ^ (n + 1) ≤ ∏ i ∈ range (n + 1), ‖w t i‖ := by
    rw [pow_eq_prod_const]; gcongr with i l; /-> i : ℕ;  l : i ∈ range (n + 1)  ⊢ (2 * δ)⁻¹ ≤ ‖w t ↑i‖ -/ exact wb _ _ (by nice) (mod_cast (mem_range.1 l).le)
  grw [Complex.abs_re_le_norm, norm_div, norm_div, norm_mul, norm_div, norm_prod, ← this, ← wb t u u0 (by nice), (b t).2]
  --> ⊢ M / ‖↑δ‖ * ‖↑(n + 1).factorial‖ / (2 * δ)⁻¹ / (2 * δ)⁻¹ ^ (n + 1) ≤ …
  simp [abs_of_pos p, -mul_inv_rev]; apply le_of_eq; /-> ⊢ M / δ * ↑(n + 1).factorial * (2 * δ) * (2 * δ) ^ (n + 1) = 2 * M * ↑(n + 1).factorial * (2 * δ) ^ (n + 1) -/ field

theorem grid {x₀ δ x r : ℝ} (n K : ℕ) (h : ∀ c, x₀ ≤ c → c ≤ x → Ana c f M) (a : x₀ ≤ x) (b : x < x₀ + K * δ)
    (s : autoParam (0 < δ ∧ (n + 1) * δ ≤ 1 / 2 ∧ 2 * M * (n + 1).factorial * (2 * δ) ^ (n + 1) ≤ r) cfcₙ_sum._auto_3) :
    ∃ k < K, x₀ + k * δ ≤ x ∧ |f x - f (x₀ + k * δ)| ≤ osc n (fun i => f (x₀ + (k + i : ℕ) * δ)) + r := by
  obtain ⟨k, l, a, b⟩ := exists_cell (fun k => x₀ + k * δ) (by simpa) b
  --> k : ℕ;  l : k < K;  a : x₀ + ↑k * δ ≤ x;  b : x < x₀ + ↑(k + 1) * δ
  obtain ⟨p, s, m⟩ := s
  --> p : 0 < δ;  s : (↑n + 1) * δ ≤ 1 / 2;  m : 2 * M * ↑(n + 1).factorial * (2 * δ) ^ (n + 1) ≤ r
  have := (h _ (by nice) a).newton (u := (x - (x₀ + k * δ)) / δ) n p s (by nice) ((div_le_one p).2 (by push_cast at b; /-> b : x < x₀ + (↑k + 1) * δ  ⊢ x - (x₀ + ↑k * δ) ≤ δ -/ linarith))
  --> this : |f (x₀ + ↑k * δ + (x - (x₀ + ↑k * δ)) / δ * δ) - f (x₀ + ↑k * δ)| ≤ (osc n fun i => f (x₀ + ↑k * δ + ↑i * δ)) + 2 * M * ↑(n + 1).factorial * (2 * δ) ^ (n + 1)
  grw [m, div_mul_cancel₀ _ p.ne', add_sub_cancel] at this
  --> this : |f x - f (x₀ + ↑k * δ)| ≤ (osc n fun i => f (x₀ + ↑k * δ + ↑i * δ)) + r
  exact ⟨k, l, a, by simpa only [Nat.cast_add, add_mul, add_assoc]⟩
end Ana

end

section -- Fock
/-! Gram kernels of Poisson characters. -/
variable {X P : Type} [MeasurableSpace X] [MeasurableSpace P] (τ : SM X) [Pos τ] (S : P → X → ℝ) (a b w : SM P)

theorem exp_gram (w : P → ℝ) (g : P → X → ℝ) (n : autoParam (Nice w) cfc_id._auto_1) (_ : autoParam (Nice₂ g) cfc_id._auto_1) :
    a w ^ 2 ≤ a fun p => a fun q => w p * w q * exp (τ fun x => g p x * g q x) := by
  refine le_trans (by simp [sq]) (le_hasSum ((a.prod a).hasSum_exp (fun p => w p.1 * w p.2) fun p => τ fun x => g p.1 x * g p.2 x) 0 fun k h => ?_)
  --> k : ℕ;  h : k ≠ 0
  --> ⊢ 0 ≤ ↑(a.prod a) fun x => w x.1 * w x.2 * ((↑τ fun x_1 => g x.1 x_1 * g x.2 x_1) ^ k / ↑k.factorial)
  simp only [← mul_div_assoc, SM.e_div, SM.prod_apply]; refine div_nonneg ?_ (by nice); clear h
  --> ⊢ 0 ≤ ↑a fun x => ↑a fun y => w x * w y * (↑τ fun x_1 => g x x_1 * g y x_1) ^ k
  induction k generalizing w with
  --> ⊢ 0 ≤ ↑a fun x => ↑a fun y => w x * w y * (↑τ fun x_1 => g x x_1 * g y x_1) ^ 0
  | zero => simp [mul_self_nonneg]
  | succ k ih =>
    --> ih : ∀ (w : P → ℝ), Nice w → 0 ≤ ↑a fun x => ↑a fun y => w x * w y * (↑τ fun x_1 => g x x_1 * g y x_1) ^ k
    --> ⊢ 0 ≤ ↑a fun x => ↑a fun y => w x * w y * (↑τ fun x_1 => g x x_1 * g y x_1) ^ (k + 1)
    refine (SM.E.nn (μ := τ) fun x => ih (fun p => w p * g p x) (by nice)).trans_eq ?_
    --> ⊢ (↑τ fun x => ↑a fun x_1 => ↑a fun y => w x_1 * g x_1 x * (w y * g y x) * (↑τ fun x => g x_1 x * g y x) ^ k) = …
    simp only [pow_succ]; pw x p q; /-> x : X;  p q : P  ⊢ w p * g p x * (w q * g q x) * (↑τ fun x => g p x * g q x) ^ k = w p * w q * ((↑τ fun x => g p x * g q x) ^ k * (g p x * g q x)) -/ ring

structure Feat : Prop where
  nice : Nice₂ S
  nn : ∀ p x, 0 ≤ S p x
  le : ∀ p x, S p x ≤ 1

def hat (ξ : List X) : ℝ := a fun p => chr (fun x => 1 - S p x) ξ
def lev0 : ℝ := a fun p => exp (-τ fun x => S p x)
def gram (c : ℝ) : ℝ := a fun p => a fun q => exp (τ fun x => c * S p x * S q x - S p x - S q x)
def gvar (c : ℝ) : ℝ := gram τ S a c - lev0 τ S a ^ 2
def gder : ℝ := a fun p => a fun q => exp (τ fun x => S p x * S q x - S p x - S q x) * τ fun x => S p x * S q x
def chisq : ℝ := poi τ fun ξ => hat S a ξ ^ 2 / hat S w ξ
def excess (U c : ℝ) : ℝ := gram τ S a c - exp (-(c * U)) * lev0 τ S a ^ 2
def damp (p : ℝ) : ℝ := w fun q => exp (-τ fun x => p * S q x / (p + S q x))

theorem mul_exp_le (a : ℝ) : exp a * (1 - a) ≤ 1 := by simpa using exp_tangent a 0

namespace Feat
variable {S} (h : Feat S) {c : ℝ}
include h

theorem poi_hat : poi τ (fun ξ => hat S a ξ) = lev0 τ S a := by
  unfold hat lev0; pw (p : a); rw [poi_chr τ]; /-> p : P  ⊢ exp (↑τ fun x => 1 - S p x - 1) = exp (-↑τ fun x => S p x) -/ simp

theorem poi_sq : poi τ (fun ξ => hat S a ξ ^ 2) = gram τ S a 1 := by
  simp only [hat, gram, sq]; pw (p : a) (q : a); nsimp [chr_mul, poi_chr]; congr 1; pw x; /-> p q : P;  x : X  ⊢ (1 - S p x) * (1 - S q x) - 1 = 1 * S p x * S q x - S p x - S q x -/ ring

theorem formA [Pos w] {p : ℝ} (_ : 0 < p) (e : c * (1 + p) = 1) (g : List X → ℝ) (l : ∀ ξ, hat S a ξ ^ 2 ≤ hat S w ξ * g ξ)
    (_ : autoParam (Nice g) cfc_id._auto_1) (_ : autoParam (∀ ξ, 0 ≤ g ξ) cfc_id._auto_1) : gram τ S a c ≤ damp τ S w p * poi τ g := by
  have : 0 ≤ c ∧ c ≤ 1 := by constructor <;> nlinarith
  let k (ξ) := a fun q => exp (τ fun x => (c - 1) * S q x) * chr (fun x => 1 - c * S q x) ξ
  have A : poi τ (fun ξ => k ξ * hat S a ξ) = gram τ S a c := by
    unfold gram hat k; pw (q : a) (r : a); rw [funext fun _ => mul_assoc .., SM.e_cmul]; nsimp [chr_mul, poi_chr, ← Real.exp_add]; congr 1; pw x; /-> q r : P;  x : X  ⊢ (c - 1) * S q x + ((1 - c * S q x) * (1 - S r x) - 1) = c * S q x * S r x - S q x - S r x -/ ring
  have B : poi τ (fun ξ => k ξ ^ 2 * hat S w ξ) ≤ damp τ S w p * gram τ S a c := by
    unfold damp hat; pw (f : w)
    --> f : P
    --> ⊢ (↑(poi τ) fun ξ => k ξ ^ 2 * chr (fun x => 1 - S f x) ξ) ≤ exp (-↑τ fun x => p * S f x / (p + S f x)) * gram τ S a c
    let σ := τ.dens (p + S f ·)
    have : Pos σ := τ.pos_dens _
    unfold k; grw [exp_gram σ a _ fun q x => c * S q x - S f x / (p + S f x)]
    --> ⊢ (↑(poi τ) fun ξ => (↑a fun p_1 => ↑a fun q => exp (↑τ fun x => (c - 1) * S p_1 x) * chr (fun x => 1 - c * S p_1 x) ξ * (exp (↑τ fun x => (c - 1) * S q x) * chr (fun x => 1 - c * S q x) ξ) * exp (↑σ fun x => (c * S p_1 x - S f x / (p + S f x)) * (c * S q x - S f x / (p + S f x)))) * chr (fun x => 1 - S f x) ξ) ≤ …
    apply le_of_eq; unfold gram; pw (q : a) (r : a)
    --> q r : P
    --> ⊢ (↑(poi τ) fun ξ => exp (↑τ fun x => (c - 1) * S q x) * chr (fun x => 1 - c * S q x) ξ * (exp (↑τ fun x => (c - 1) * S r x) * chr (fun x => 1 - c * S r x) ξ) * exp (↑σ fun x => (c * S q x - S f x / (p + S f x)) * (c * S r x - S f x / (p + S f x))) * chr (fun x => 1 - S f x) ξ) = … * exp (↑τ fun x => c * S q x * S r x - S q x - S r x)
    nsimp [show ∀ a b c d e f : ℝ, a * b * (c * d) * e * f = a * c * e * (b * d * f) by intros; ring, (poi τ).e_cmul, chr_mul, poi_chr, ← Real.exp_add, σ, SM.dens_apply]
    --> ⊢ exp ((((↑τ fun x => (c - 1) * S q x) + ↑τ fun x => (c - 1) * S r x) + ↑τ fun x => (p + S f x) * ((c * S q x - S f x / (p + S f x)) * (c * S r x - S f x / (p + S f x)))) + ↑τ fun x => (1 - c * S q x) * (1 - c * S r x) * (1 - S f x) - 1) = exp (… + ↑τ …)
    congr 1; pw x; rw [eq_inv_of_mul_eq_one_left e]; /-> x : X  ⊢ ((1 + p)⁻¹ - 1) * S q x + ((1 + p)⁻¹ - 1) * S r x + (p + S f x) * (((1 + p)⁻¹ * S q x - S f x / (p + S f x)) * ((1 + p)⁻¹ * S r x - S f x / (p + S f x))) + ((1 - (1 + p)⁻¹ * S q x) * (1 - (1 + p)⁻¹ * S r x) * (1 - S f x) - 1) = -(p * S f x / (p + S f x)) + ((1 + p)⁻¹ * S q x * S r x - S q x - S r x) -/ field
  have := (poi τ).cs (fun ξ => k ξ ^ 2 * hat S w ξ) g (fun ξ => k ξ * hat S a ξ) fun ξ => by linear_combination k ξ ^ 2 * l ξ
  --> this : (↑(poi τ) fun ξ => k ξ * hat S a ξ) ^ 2 ≤ (↑(poi τ) fun ξ => k ξ ^ 2 * hat S w ξ) * ↑(poi τ) g
  grw [A, B] at this
  --> this : gram τ S a c ^ 2 ≤ damp τ S w p * gram τ S a c * ↑(poi τ) g
  nlinarith [show 0 ≤ damp τ S w p * poi τ g by nice]

theorem gvar_nn (p : 0 ≤ c) : 0 ≤ gvar τ S a c := by
  have := τ.pos_smul c
  --> this : Pos (c • τ)
  refine sub_nonneg.2 ((exp_gram (c • τ) a _ S).trans_eq ?_)
  --> ⊢ (↑a fun p => ↑a fun q => exp (-↑τ fun x => S p x) * exp (-↑τ fun x => S q x) * exp (↑(c • τ) fun x => S p x * S q x)) = gram τ S a c
  unfold gram; pw p q; simp only [← Real.exp_add, SM.smul_apply]; congr 1; pw x; /-> p q : P;  x : X  ⊢ -S p x + -S q x + c * (S p x * S q x) = c * S p x * S q x - S p x - S q x -/ ring

theorem gvar_tri (p : 0 ≤ c) (α β u v : ℝ) (e : ∀ f, w f = α * a f + β * b f) (l : autoParam (0 ≤ α * β) cfc_id._auto_1) :
    u * v * gvar τ S w c ≤ (α * u + β * v) * (α * v * gvar τ S a c + β * u * gvar τ S b c) := by
  have := mul_nonneg l (h.gvar_nn τ (v • a - u • b) p)
  --> this : 0 ≤ α * β * gvar τ S (v • a - u • b) c
  simp only [gvar, gram, lev0, e, SM.sub_apply, SM.smul_apply, SM.e_add, SM.e_sub, SM.e_cmul] at this ⊢
  linear_combination this

theorem gvar_le [Pos a] (p : 0 ≤ c) (l : c ≤ 1) : gvar τ S a c ≤ c * gder τ S a := by
  simp only [gvar, gram, lev0, gder, sq]; pw p q
  --> p q : P
  --> ⊢ exp (↑τ fun x => c * S p x * S q x - S p x - S q x) - exp (-↑τ fun x => S p x) * exp (-↑τ fun x => S q x) ≤ c * (exp (↑τ fun x => S p x * S q x - S p x - S q x) * ↑τ fun x => S p x * S q x)
  simp only [sub_eq_add_neg, mul_assoc c, SM.e_add, SM.e_neg, SM.e_cmul, Real.exp_add]
  --> ⊢ exp (c * ↑τ fun x => S p x * S q x) * exp (-↑τ (S p)) * exp (-↑τ (S q)) + -(exp (-↑τ fun x => S p x) * exp (-↑τ fun x => S q x)) ≤ c * (exp (↑τ fun x => S p x * S q x) * exp (-↑τ (S p)) * exp (-↑τ (S q)) * ↑τ fun x => S p x * S q x)
  set m := τ fun x => S p x * S q x
  --> ⊢ exp (c * m) * exp (-↑τ (S p)) * exp (-↑τ (S q)) + … ≤ c * (exp m * exp (-↑τ (S p)) * exp (-↑τ (S q)) * m)
  have : exp (c * m) ≤ exp m := by gcongr; /-> ⊢ c * m ≤ m -/ nice
  linear_combination exp (-τ (S p)) * exp (-τ (S q)) * (mul_exp_le (c * m) + c * m * this)

theorem le_chisq (_ : UPos (hat S w)) : lev0 τ S a ^ 2 / lev0 τ S w ≤ chisq τ S a w := by
  simp only [← h.poi_hat τ]; /-> ⊢ ((↑(poi τ) fun ξ => hat S a ξ) ^ 2 / ↑(poi τ) fun ξ => hat S w ξ) ≤ chisq τ S a w -/ exact div_le_of_le_mul₀ (by nice) (by nice) (SM.cs _ _ _ _ fun _ => (div_mul_cancel₀ _ (by nice)).ge)

theorem excess_le [Prob w] (_ : UPos (hat S w)) (p : 0 ≤ c) {W U r : ℝ} (σ : ℝ) (hW : lev0 τ S w ≤ W) (A : ∀ a, gram τ S a c ≤ W * chisq τ S a w)
    (_ : 0 ≤ U) (_ : 0 < r) : excess τ S a U c / W ≤ chisq τ S a w ∧ (∀ D, gvar τ S w c ≤ c * D → excess τ S a U c / W ≤
      (1 + r) * chisq τ S a w + (c * U + (1 + r) * (σ ^ 2 - 2 * σ + σ ^ 2 * c * D / (r * W * lev0 τ S w))) * (lev0 τ S a ^ 2 / lev0 τ S w)) := by
  have : 0 < lev0 τ S w := by nice
  nsimp [div_le_iff₀']
  --> ⊢ excess τ S a U c ≤ W * chisq τ S a w ∧ ∀ (D : ℝ), gvar τ S w c ≤ c * D → excess τ S a U c ≤ W * ((1 + r) * chisq τ S a w + …)
  refine ⟨by grw [← A]; nice, fun D d => ?_⟩
  --> D : ℝ;  d : gvar τ S w c ≤ c * D
  let z := σ * lev0 τ S a / lev0 τ S w
  have t := h.gvar_tri τ (a - z • w) (z • w) a p 1 1 1 r (by simp)
  --> t : 1 * r * gvar τ S a c ≤ (1 * 1 + 1 * r) * (1 * r * gvar τ S (a - z • w) c + 1 * 1 * gvar τ S (z • w) c)
  have e : gvar τ S (z • w) c = z ^ 2 * gvar τ S w c := by simp [gvar, gram, lev0]; /-> ⊢ z * (z * ↑w fun x => ↑w fun q => exp ((↑τ fun x_1 => c * S x x_1 * S q x_1) - ↑τ (S x) - ↑τ (S q))) - (z * ↑w fun p => exp (-↑τ fun x => S p x)) ^ 2 = z ^ 2 * ((↑w fun x => ↑w fun q => exp ((↑τ fun x_1 => c * S x x_1 * S q x_1) - ↑τ (S x) - ↑τ (S q))) - (↑w fun p => exp (-↑τ fun x => S p x)) ^ 2) -/ ring
  have k : chisq τ S (a - z • w) w = chisq τ S a w - 2 * z * lev0 τ S a + z ^ 2 * lev0 τ S w := by
    simp only [chisq, ← h.poi_hat τ]; pw ξ; change (hat S a ξ - z * hat S w ξ) ^ 2 / _ = _; /-> ξ : List X  ⊢ (hat S a ξ - z * hat S w ξ) ^ 2 / hat S w ξ = hat S a ξ ^ 2 / hat S w ξ - 2 * z * hat S a ξ + z ^ 2 * hat S w ξ -/ field
  grw [e, d, show gvar τ S (a - z • w) c ≤ gram τ S (a - z • w) c by nice, A, k, ← le_div_iff₀' (by nice)] at t
  --> t : gvar τ S a c ≤ (1 * 1 + 1 * r) * (1 * r * (W * (chisq τ S a w - 2 * z * lev0 τ S a + z ^ 2 * lev0 τ S w)) + 1 * 1 * (z ^ 2 * (c * D))) / (1 * r)
  grw [show excess τ S a U c ≤ gvar τ S a c + c * U * lev0 τ S a ^ 2 * (W / lev0 τ S w) from ?_, t]
  --> ⊢ (1 * 1 + 1 * r) * (1 * r * (W * (chisq τ S a w - 2 * z * lev0 τ S a + z ^ 2 * lev0 τ S w)) + 1 * 1 * (z ^ 2 * (c * D))) / (1 * r) + c * U * lev0 τ S a ^ 2 * (W / lev0 τ S w) ≤ …
  · apply le_of_eq; /-> ⊢ (1 * 1 + 1 * r) * (1 * r * (W * (chisq τ S a w - 2 * z * lev0 τ S a + z ^ 2 * lev0 τ S w)) + 1 * 1 * (z ^ 2 * (c * D))) / (1 * r) + c * U * lev0 τ S a ^ 2 * (W / lev0 τ S w) = W * ((1 + r) * chisq τ S a w + (c * U + (1 + r) * (σ ^ 2 - 2 * σ + σ ^ 2 * c * D / (r * W * lev0 τ S w))) * (lev0 τ S a ^ 2 / lev0 τ S w)) -/ field [z]
  --> ⊢ excess τ S a U c ≤ gvar τ S a c + c * U * lev0 τ S a ^ 2 * (W / lev0 τ S w)
  grw [← hW, div_self (by nice)]; unfold excess gvar; /-> ⊢ gram τ S a c - exp (-(c * U)) * lev0 τ S a ^ 2 ≤ gram τ S a c - lev0 τ S a ^ 2 + c * U * lev0 τ S a ^ 2 * 1 -/ linear_combination lev0 τ S a ^ 2 * Real.add_one_le_exp (-(c * U))

theorem test_le (k : X → ℝ) (_ : autoParam (Nice k) cfc_id._auto_1) : a (fun p => exp (τ fun x => S p x * k x)) ^ 2 ≤ exp (τ fun x => (k x + 1) ^ 2) * gram τ S a 1 := by
  refine (exp_gram τ a _ fun p x => S p x - k x - 1).trans_eq ?_
  --> ⊢ (↑a fun p => ↑a fun q => exp (↑τ fun x => S p x * k x) * exp (↑τ fun x => S q x * k x) * exp (↑τ fun x => (S p x - k x - 1) * (S q x - k x - 1))) = …
  unfold gram; pw p q; simp only [← Real.exp_add]; congr 1; pw x; /-> p q : P;  x : X  ⊢ S p x * k x + S q x * k x + … = (k x + 1) ^ 2 + (1 * S p x * S q x - S p x - S q x) -/ ring
end Feat

end

section -- Vertex
/-! The complexity of a typed fixed point, in terms of characters. -/
open Numerics
variable {X : Type} [MeasurableSpace X] {y : Par} {ν : PM Sv} {π : PM Ty} {Δ : SM Ty} {t s : ℝ} {f f' g : ℝ → ℝ}

def Flat (Δ : SM Ty) : Prop := ∀ k : Sv → Pt → ℝ, Nice₂ k → Δ (fun p => p.2 (k p.1)) = 0
theorem Cone.flat (h : Cone Δ) : Flat Δ := fun k _ => h.lin k

/-- The kernel that undoes `2 - k` derivatives. -/
@[irreducible] def Pk (k : ℕ) (F : Sv) : SM Pt :=
  if k = 0 then leb.dens fun c => max (F.Z - c.v) 0 else if k = 1 then leb.dens fun c => ind (c.v < F.Z) else .dirac (.of F.Z)
theorem Pk.nice {F : X → Sv} {f : X → Pt → ℝ} (k) (_ : Measurable F) (_ : Nice₂ f) : Nice fun x => Pk k (F x) (f x) := by
  unfold Pk; /-> ⊢ Nice fun x => ↑(if k = 0 then leb.dens (fun c => max (PM.Z (F x) - c.v) 0) ⋯ else if k = 1 then leb.dens (fun c => ind (c.v < PM.Z (F x))) ⋯ else SM.dirac (Pt.of (PM.Z (F x)))) (f x) -/ split_ifs <;> nice

def Dk (k : ℕ) (f g : ℝ → ℝ) : Prop := ∀ Δ, Flat Δ → ∀ w h, Nice w → Nice h →
  Δ (fun p => w p.1 * p.2 h ^ k * f p.2.Z) = Δ fun p => w p.1 * p.2 h ^ k * Pk k p.2 fun c => g c.v

theorem Dk.zero (d : C2 f f' g) (_ : autoParam (Continuous fun c : Pt => g c.v) cfc_id._auto_1) : Dk 0 f g := fun Δ z w h _ _ => by
  --> ⊢ (↑Δ fun p => w p.1 * ↑↑p.2 h ^ 0 * f (PM.Z p.2)) = ↑Δ fun p => w p.1 * ↑↑p.2 h ^ 0 * ↑(Pk 0 p.2) fun c => g c.v
  rw [← sub_eq_zero, ← z (fun B x => w B * (f 1 + (x.v - 1) * f' 1)) (by nice)]; pw p
  --> p : Ty  ⊢ (w p.1 * ↑↑p.2 h ^ 0 * f (PM.Z p.2) - …) = ↑↑p.2 fun x => w p.1 * (f 1 + (x.v - 1) * f' 1)
  have := leb_deriv (f := fun c => f c + (p.2.Z - c) * f' c) (g := fun c => (p.2.Z - c) * g c) p.2.Z fun x _ => by
    --> x : ℝ;  x✝ : 1 ≤ x  ⊢ HasDerivAt (fun c => f c + (PM.Z p.2 - c) * f' c) ((PM.Z p.2 - x) * g x) x
    have := d.1 x (by nice); have := d.2 x (by nice); /-> this✝ : HasDerivAt (fun x => f x) (f' x) x;  this : HasDerivAt (fun x => f' x) (g x) x -/ der
  --> this : (↑leb fun x => ind (x.v < PM.Z p.2) * ((PM.Z p.2 - x.v) * g x.v)) = f (PM.Z p.2) + (PM.Z p.2 - PM.Z p.2) * f' (PM.Z p.2) - (f 1 + (PM.Z p.2 - 1) * f' 1)
  simp only [← mul_assoc, show ∀ a b : ℝ, ind (a < b) * (b - a) = max (b - a) 0 by grind [ind_eq]] at this
  --> this : (↑leb fun x => max (PM.Z p.2 - x.v) 0 * g x.v) = …
  simp [Pk, this]; /-> ⊢ w p.1 * f (PM.Z p.2) - w p.1 * (f (PM.Z p.2) - (f 1 + (PM.Z p.2 - 1) * f' 1)) = w p.1 * (f 1 + (PM.Z p.2 - 1) * f' 1) -/ ring

theorem Dk.one (d : autoParam (∀ x, 1 ≤ x → HasDerivAt f (g x) x) Matroid.eRk_map._auto_1) (_ : autoParam (Continuous fun c : Pt => g c.v) cfc_id._auto_1) : Dk 1 f g := fun Δ z w h _ _ => by
  --> ⊢ (↑Δ fun p => w p.1 * ↑↑p.2 h ^ 1 * f (PM.Z p.2)) = ↑Δ fun p => w p.1 * ↑↑p.2 h ^ 1 * ↑(Pk 1 p.2) fun c => g c.v
  rw [← sub_eq_zero, ← z (fun B x => w B * h x * f 1) (by nice)]; pw p
  --> p : Ty  ⊢ (w p.1 * ↑↑p.2 h ^ 1 * f (PM.Z p.2) - …) = ↑↑p.2 fun x => w p.1 * h x * f 1
  simp [Pk, leb_deriv p.2.Z d]; /-> ⊢ w p.1 * ↑↑p.2 h * f (PM.Z p.2) - w p.1 * ↑↑p.2 h * (f (PM.Z p.2) - f 1) = w p.1 * ↑↑p.2 h * f 1 -/ ring

theorem Dk.two {k} (e : ∀ x, 1 ≤ x → f x = g x) : Dk (k + 2) f g := fun Δ _ w h _ _ => by pw p; /-> p : Ty  ⊢ w p.1 * ↑↑p.2 h ^ (k + 2) * f (PM.Z p.2) = w p.1 * ↑↑p.2 h ^ (k + 2) * ↑(Pk (k + 2) p.2) fun c => g c.v -/ simp [Pk, Pt.of_v (a := p.2.Z), e _ (PM.Z.ge _)]

theorem Dk.exp (s : ℝ) : ∀ k, Dk k (fun z => exp (-(s * z))) fun z => (-s) ^ (2 - k) * exp (-(s * z))
  | 0 => .zero (f' := fun z => -s * Real.exp (-(s * z))) {}
  | 1 => .one
  | k + 2 => .two (by simp)

/-- The second primitive in the posterior mean. -/
def prim (Δ : SM Ty) : SM (Sv × Pt) := Δ.bind fun p => (Pk 0 p.2).map (p.1, ·)

theorem Flat.prim (h : Flat Δ) (d : Dk 0 f g) (w : Sv → ℝ) (n : autoParam (Nice w) cfc_id._auto_1) :
    prim Δ (fun x => w x.1 * g x.2.v) = Δ fun p => w p.1 * f p.2.Z := by simpa [_root_.prim] using (d Δ h w Pt.v n (by nice)).symm

theorem Cone.prim (h : Cone Δ) : Pos (prim Δ) := .of_cont fun f _ p => by
  --> ⊢ 0 ≤ ↑(_root_.prim Δ) f
  simp only [_root_.prim, Pk, if_true]
  --> ⊢ 0 ≤ ↑(Δ.bind (fun p => (leb.dens (fun c => max (PM.Z p.2 - c.v) 0) ⋯).map (fun x => (p.1, x)) ⋯) ⋯) f
  refine h (fun p => leb fun c => max (p.2.Z - c.v) 0 * f (p.1, c)) (.of_tangent (fun p x => x.v * leb fun c => ind (c.v < p.2.Z) * f (p.1, c)) fun B F G => ?_)
  --> B F G : Sv
  --> ⊢ (((↑leb fun c => max (PM.Z (B, F).2 - c.v) 0 * f ((B, F).1, c)) + ↑↑G fun x => x.v * ↑leb fun c => ind (c.v < PM.Z (B, F).2) * f ((B, F).1, c)) - ↑↑F fun x => x.v * ↑leb fun c => ind (c.v < PM.Z (B, F).2) * f ((B, F).1, c)) ≤ ↑leb fun c => max (PM.Z (B, G).2 - c.v) 0 * f ((B, G).1, c)
  simp only [SM.e_mulc, PM.e_v]; pw c
  --> c : Pt
  --> ⊢ max (PM.Z F - c.v) 0 * f (B, c) + PM.Z G * (ind (c.v < PM.Z F) * f (B, c)) - PM.Z F * (ind (c.v < PM.Z F) * f (B, c)) ≤ max (PM.Z G - c.v) 0 * f (B, c)
  have : max (F.Z - c.v) 0 + (G.Z - F.Z) * ind (c.v < F.Z) ≤ max (G.Z - c.v) 0 := by rw [ind_eq]; /-> ⊢ (max (PM.Z F - c.v) 0 + (PM.Z G - PM.Z F) * if c.v < PM.Z F then 1 else 0) ≤ max (PM.Z G - c.v) 0 -/ split <;> grind
  linear_combination f (B, c) * this

def marks (t s : ℝ) : SM (Pt × Pt) := |t| • leb.map (·, .of Λ) + |s| • leb.map (.of Λ, ·)
instance : Pos (marks t s) := ⟨by simp only [marks, SM.add_apply, SM.smul_apply]; /-> ⊢ ∀ (f : Pt × Pt → ℝ), Nice f → (∀ (x : Pt × Pt), 0 ≤ f x) → 0 ≤ |t| * ↑(leb.map (fun x => (x, Pt.of Λ)) marks._proof_1) f + |s| * ↑(leb.map (fun x => (Pt.of Λ, x)) marks._proof_2) f -/ nice⟩
def SS (p : Ty) (m : Pt × Pt) : ℝ := 1 - (1 - p.1.S m.1) * (1 - p.2.S m.2)
theorem SS.nice : Nice₂ SS := by nice
theorem SS.nn (p m) : 0 ≤ SS p m := by nice
theorem SS.le (p m) : SS p m ≤ 1 := by nice
theorem SS.feat : Feat SS := ⟨nice, nn, le⟩
@[simp] theorem PM.S_top (F : Sv) : F.S (.of Λ) = 0 := by simp [S, Pt.of_v (a := Λ), (Pt.v.le _).not_gt]
@[simp] theorem SS_fst (p x) : SS p (x, .of Λ) = p.1.S x := by simp [SS]
@[simp] theorem SS_snd (p x) : SS p (.of Λ, x) = p.2.S x := by simp [SS]
theorem marks_apply (p : 0 < t) (q : 0 < s) (f) : marks t s f = t * leb (fun x => f (x, .of Λ)) + s * leb fun x => f (.of Λ, x) := by
  simp [marks, abs_of_pos, p, q]
theorem chr_SS (p ξ) : chr (1 - SS p ·) ξ = chr (1 - p.1.S ·.1) ξ * chr (1 - p.2.S ·.2) ξ := by simp [SS, chr_mul]
theorem chr_SS_mul (p q ξ) : chr (1 - SS (p * q) ·) ξ = chr (1 - SS p ·) ξ * chr (1 - SS q ·) ξ := by simp [chr_SS, PM.S_mul, ← chr_mul]; /-> ⊢ chr (fun x => 1 - PM.S p.1 x.1) ξ * chr (fun x => 1 - PM.S q.1 x.1) ξ * (chr (fun x => 1 - PM.S p.2 x.2) ξ * chr (fun x => 1 - PM.S q.2 x.2) ξ) = chr (fun x => 1 - PM.S p.1 x.1) ξ * chr (fun x => 1 - PM.S p.2 x.2) ξ * (chr (fun x => 1 - PM.S q.1 x.1) ξ * chr (fun x => 1 - PM.S q.2 x.2) ξ) -/ ring
attribute [irreducible] marks SS

theorem lev0_marks (p : 0 < t) (q : 0 < s) (a) : exp (-(t + s)) * lev0 (marks t s) SS a = a fun p => exp (-(t * p.1.Z)) * exp (-(s * p.2.Z)) := by
  unfold lev0; pw r; simp [marks_apply p q, PM.leb_S, ← Real.exp_add]; /-> r : Ty  ⊢ -s + -t + (-(s * (PM.Z r.2 - 1)) + -(t * (PM.Z r.1 - 1))) = -(t * PM.Z r.1) + -(s * PM.Z r.2) -/ ring

theorem Flat.lev0 (h : Flat Δ) (p : 0 < t) (q : 0 < s) :
    _root_.prim Δ (fun x => exp (-(t * x.1.Z)) * exp (-(s * x.2.v))) = exp (-(t + s)) / s ^ 2 * lev0 (marks t s) SS Δ := by
  rw [div_mul_eq_mul_div, lev0_marks p q, ← h.prim (.exp s 0) fun F => exp (-(t * F.Z))]; pw x; /-> x : Sv × Pt  ⊢ … = exp (-(t * PM.Z x.1)) * ((-s) ^ (2 - 0) * exp (-(s * x.2.v))) / s ^ 2 -/ simp [field]

theorem Cone.lev0 (h : Cone Δ) (p : 0 < t) (q : 0 < s) : 0 ≤ lev0 (marks t s) SS Δ :=
  have := h.prim; nonneg_of_mul_nonneg_right (le_of_le_of_eq (by nice) (h.flat.lev0 p q)) (by nice)

/-- `g` has the integral `v` over the characters. -/
def Rho (g : List (Pt × Pt) → ℝ) (v : ℝ) : Prop := HasInt₂ (fun t s => exp (-(t + s)) / s ^ 2 * poi (marks t s) g) v

theorem HasInt₂.congr {f g v w} (h : HasInt₂ f v) (e : ∀ t s, 0 < t → 0 < s → f t s = g t s) (k : autoParam (v = w) List.TFAE.out._auto_1) : HasInt₂ g w :=
  let ⟨_, a, b⟩ := h; ⟨_, k ▸ a, fun t p => (b t p).congr fun s => e t s p⟩

theorem Rho.lin {f g h u v w} (p : Rho f u) (q : Rho g v) (a b : ℝ) (e : ∀ ξ, a * f ξ + b * g ξ = h ξ) (k : a * u + b * v = w) : Rho h w :=
  ((p.cmul a).add (q.cmul b)).congr (fun t s _ _ => by pw ξ; rw [← e]; ring) k

theorem Cone.parseval (h : Cone Δ) (a : SM Ty) : Rho (fun ξ => hat SS a ξ * hat SS Δ ξ) (lk a Δ) := by
  let Θ := (a.prod Δ).map fun p => p.2 * p.1
  have z : Flat Θ := fun k _ => by dsimp [Θ]; pw p; nsimp [PM.mul_apply]; /-> k : Sv → Pt → ℝ;  x✝ : Nice fun p => k p.1 p.2;  p : Ty  ⊢ (↑Δ fun y => ↑↑y.2 fun x => ↑↑p.2 fun y_1 => k (y.1 * p.1) (x * y_1)) = 0 -/ exact h.lin fun B x => p.2 fun z => k (B * p.1) (x * z)
  refine ((_root_.prim Θ).hasInt₂ (fun _ => 1) (fun x => hasInt_exp x.1.Z) fun x => hasInt_exp x.2.v).congr (fun t s p q => ?_) ?_ <;> simp only [one_mul]
  --> t s : ℝ;  p : 0 < t;  q : 0 < s
  --> ⊢ (↑(_root_.prim Θ) fun x => exp (-(t * PM.Z x.1)) * exp (-(s * x.2.v))) = exp (-(t + s)) / s ^ 2 * ↑(poi (marks t s)) fun ξ => hat SS a ξ * hat SS Δ ξ
  · rw [z.lev0 p q, ← SS.feat.poi_hat (marks t s)]; pw ξ; /-> ξ : List (Pt × Pt)  ⊢ exp (-(t + s)) / s ^ 2 * hat SS Θ ξ = exp (-(t + s)) / s ^ 2 * (hat SS a ξ * hat SS Δ ξ) -/ simp [hat, Θ, chr_SS_mul, mul_comm]
  --> ⊢ (↑(_root_.prim Θ) fun x => (PM.Z x.1)⁻¹ * x.2.v⁻¹) = lk a Δ
  rw [z.prim (.zero (f := fun z => z * log z) (f' := fun z => log z + 1) (g := (·⁻¹)) {}) (·.Z⁻¹), h.lk_eq]
  --> ⊢ (↑Θ fun p => (PM.Z p.1)⁻¹ * (PM.Z p.2 * log (PM.Z p.2))) = ↑a (sh Δ ent)
  change _ = Θ ent
  --> ⊢ (↑Θ fun p => (PM.Z p.1)⁻¹ * (PM.Z p.2 * log (PM.Z p.2))) = ↑Θ ent
  rw [← sub_eq_zero, ← z (fun B x => log B.Z / B.Z * x.v) (by nice)]; pw p; simp [ent, tau, Real.log_div]; /-> p : Ty  ⊢ … - PM.Z p.2 / PM.Z p.1 * (log (PM.Z p.2) - log (PM.Z p.1)) = log (PM.Z p.1) / PM.Z p.1 * PM.Z p.2 -/ ring

theorem hat_Tv (μ : SM Ty) [Pos μ] (ξ) : hat SS (Tv μ).sm ξ = exp (hat SS μ ξ - μ fun _ => 1) :=
  (Tv_char μ _ (by simp [chr_SS]) (chr_SS_mul · · ξ)).trans (by rw [SM.e_sub]; /-> ⊢ exp ((↑μ fun a => chr (fun x => 1 - SS a x) ξ) - ↑μ fun a => 1) = exp (hat SS μ ξ - ↑μ fun x => 1) -/ rfl)

theorem upos_hat (h : TTt y π = π) : UPos (hat SS π.sm) := by rw [← h, TTt, funext (hat_Tv _)]; /-> ⊢ UPos fun x => exp (hat SS (Tt y ↑π ↑π) x - ↑(Tt y ↑π ↑π) fun x => 1) -/ nice

theorem chr_exp (φ : X → ℝ) {σ : ℝ} (h : ∀ x, 0 ≤ φ x ∧ φ x ≤ σ) (k : σ ≤ 1) (l) :
    1 - σ * (l.map φ).sum ≤ chr (1 - φ ·) l * exp (l.map φ).sum ∧ chr (1 - φ ·) l * exp (l.map φ).sum ≤ 1 := by
  induction l with
  --> ⊢ 1 - σ * (List.map φ []).sum ≤ chr (fun x => 1 - φ x) [] * exp (List.map φ []).sum ∧ chr (fun x => 1 - φ x) [] * exp (List.map φ []).sum ≤ 1
  | nil => simp
  | cons x l ih =>
    --> x : X
    --> ih : 1 - σ * (List.map φ l).sum ≤ chr (fun x => 1 - φ x) l * exp (List.map φ l).sum ∧ chr (fun x => 1 - φ x) l * exp (List.map φ l).sum ≤ 1
    --> ⊢ 1 - σ * (List.map φ (x :: l)).sum ≤ chr (fun x => 1 - φ x) (x :: l) * exp (List.map φ (x :: l)).sum ∧ chr (fun x => 1 - φ x) (x :: l) * exp (List.map φ (x :: l)).sum ≤ 1
    obtain ⟨p, q⟩ := h x
    --> p : 0 ≤ φ x;  q : φ x ≤ σ
    have a := mul_exp_le (φ x)
    --> a : exp (φ x) * (1 - φ x) ≤ 1
    have b : 1 - σ * φ x ≤ exp (φ x) * (1 - φ x) := by nlinarith [Real.add_one_le_exp (φ x)]
    have : σ * φ x ≤ 1 := by nlinarith
    simp only [chr_cons, List.map_cons, List.sum_cons, Real.exp_add]
    --> ⊢ 1 - σ * (φ x + (List.map φ l).sum) ≤ (1 - φ x) * chr (fun x => 1 - φ x) l * (exp (φ x) * exp (List.map φ l).sum) ∧ (1 - φ x) * chr (fun x => 1 - φ x) l * (exp (φ x) * exp (List.map φ l).sum) ≤ 1
    have := mul_nonneg (sub_nonneg.2 a) (sub_nonneg.2 ih.2)
    --> this : 0 ≤ (1 - exp (φ x) * (1 - φ x)) * (1 - chr (fun x => 1 - φ x) l * exp (List.map φ l).sum)
    constructor <;> nlinarith [ih.1, ih.2]

theorem Tt_triv (f) (_ : autoParam (Nice f) cfc_id._auto_1) : Tt y ν.triv.sm ν.triv.sm f = Te y ν.sm ν.sm fun F => f (F, F) := by
  nsimp [Tt_apply, Te_apply, PM.triv_apply]; /-> ⊢ (↑y.lam fun l => ↑↑ν fun F => tau (F, F) * ↑↑ν fun F_1 => tau (F_1, F_1) * f (edge l (F, F) (F_1, F_1))) = ↑y.lam fun l => ↑↑ν fun p => ↑↑ν fun q => f (edge l p q, edge l p q) -/ simp [tau, edge_mk]

def PM.H (F : Sv) : ℝ := F fun x => √x.v
theorem PM.H.cont : Continuous H := by nice
theorem PM.H.ge (F : Sv) : 1 ≤ F.H := SM.E.ge (by simp [Pt.v.ge])
theorem PM.H.pos (F : Sv) : 0 < F.H := by nice

theorem Par.lam_gt (y : Par) (N : exp 5.2 ≤ 186) {c : ℝ} (p : 1 ≤ c) : y.lam (fun l => ind (c < l.v)) ≤ 600 / √c := calc
  _ ≤ 20 * unif fun u => 1 - ind (Lm * u < min (log c) Lm) := by
    rw [lam]; dsimp; pw u; rw [← ind_not, y.lift_v (by nice) (by nice), ← Real.log_lt_iff_lt_exp (by nice)]
    --> u : ↑UI  ⊢ 20 * ind (log c < y.v * (20 * ↑u)) ≤ 20 * ind ¬Lm * ↑u < min (log c) Lm
    gcongr; grw [← mul_assoc, y.le]; /-> ⊢ log c < Lm * ↑u → ¬Lm * ↑u < min (log c) Lm -/ grind
  _ ≤ _ := by
    have a := unif_lt (a := min (log c) Lm) (c := Lm)
    --> a : (Lm * ↑unif fun u => ind (Lm * ↑u < min (log c) Lm)) = min (log c) Lm
    have b := Real.add_one_le_exp (5.2 - log √c)
    --> b : 5.2 - log √c + 1 ≤ exp (5.2 - log √c)
    grw [Real.exp_sub, Real.exp_log (by nice), N, Real.log_sqrt (by nice)] at b
    --> b : 5.2 - log c / 2 + 1 ≤ 186 / √c
    have : 0 < (√c)⁻¹ := by nice
    simp only [SM.e_sub, SM.e_const, Lm, div_eq_mul_inv] at *; /-> a : (12.4 * ↑unif fun u => ind (12.4 * ↑u < min (log c) 12.4)) = min (log c) 12.4;  b : 5.2 - log c * 2⁻¹ + 1 ≤ 186 * (√c)⁻¹  ⊢ 20 * (1 - ↑unif fun x => ind (12.4 * ↑x < min (log c) 12.4)) ≤ 600 * (√c)⁻¹ -/ grind

theorem hat_Tt (N : exp 5.2 ≤ 186) (h : ν (fun F => F.H / F.Z) ≤ 0.0333) (l : ν.triv.sm ⊑ π.sm) (ξ) :
    hat SS (Tt y ν.triv.sm ν.triv.sm) ξ - 1 / 4 ≤ hat SS (Tt y π.sm π.sm) ξ := by
  let T (F : Sv) := ∑ i : Fin ξ.length, F.S ξ[i.1].2
  let w (F : Sv) := chr (1 - F.S ·.1) ξ
  have b (p : Ty) : w p.1 * exp (-T p.2) - 3 / 8 * p.2.S 1 ≤ chr (1 - SS p ·) ξ ∧ chr (1 - SS p ·) ξ ≤ w p.1 * exp (-T p.2) := by
    have k := chr_exp (fun m : Pt × Pt => p.2.S m.2) (σ := p.2.S 1) (fun m => ⟨by nice, p.2.sm.mono fun x => by gcongr; simp [Pt.v.ge]⟩) (PM.S.le p.2 1) ξ
    --> k : 1 - PM.S p.2 1 * (List.map (fun m => PM.S p.2 m.2) ξ).sum ≤ chr (fun x => 1 - PM.S p.2 x.2) ξ * exp (List.map (fun m => PM.S p.2 m.2) ξ).sum ∧ chr (fun x => 1 - PM.S p.2 x.2) ξ * exp (List.map (fun m => PM.S p.2 m.2) ξ).sum ≤ 1
    rw [← Fin.sum_univ_fun_getElem, ← div_le_iff₀ (by nice), ← le_div_iff₀ (by nice)] at k
    --> k : (1 - PM.S p.2 1 * ∑ i, PM.S p.2 ξ[↑i].2) / exp (∑ i, PM.S p.2 ξ[↑i].2) ≤ chr (fun x => 1 - PM.S p.2 x.2) ξ ∧ chr (fun x => 1 - PM.S p.2 x.2) ξ ≤ 1 / exp (∑ i, PM.S p.2 ξ[↑i].2)
    simp only [div_eq_mul_inv, ← Real.exp_neg] at k
    --> k : … * exp (-∑ i, PM.S p.2 ξ[↑i].2) ≤ chr (fun x => 1 - PM.S p.2 x.2) ξ ∧ chr (fun x => 1 - PM.S p.2 x.2) ξ ≤ 1 * exp (-∑ i, PM.S p.2 ξ[↑i].2)
    have : w p.1 * (T p.2 * exp (-T p.2)) ≤ 3 / 8 := HMul.hMul.le (by nice) (by linarith [Real.mul_exp_neg_le_exp_neg_one (T p.2), Real.exp_neg_one_lt_d9]) (by nice)
    rw [chr_SS]; /-> ⊢ … ≤ chr (fun x => 1 - PM.S p.1 x.1) ξ * chr (fun x => 1 - PM.S p.2 x.2) ξ ∧ chr (fun x => 1 - PM.S p.1 x.1) ξ * chr (fun x => 1 - PM.S p.2 x.2) ξ ≤ w p.1 * exp (-T p.2) -/ exact ⟨by linear_combination w p.1 * k.1 + p.2.S 1 * this, by linear_combination w p.1 * k.2⟩
  have e := (l.Tt y).cone.lin fun B x => w B * (exp (-T B) * (1 + -T (.pure x) - -T B)) - 3 / 8 * (PM.pure x).S 1
  --> e : (↑(Tt y ↑π ↑π - Tt y ↑ν.triv ↑ν.triv) fun p => ↑↑p.2 fun x => w p.1 * (exp (-T p.1) * (1 + -T (PM.pure x) - -T p.1)) - 3 / 8 * PM.S (PM.pure x) 1) = 0
  have m (F : Sv) (a) : F (fun x => (PM.pure x).S a) = F.S a := by simp; /-> ⊢ (↑↑F fun x => ind (a.v < x.v)) = PM.S F a -/ rfl
  simp only [SM.sub_apply, sub_eq_zero, fun F : Sv => F.sm.e_sub, SM.e_cmul, SM.e_add, SM.e_neg, SM.e_const, m, show ∀ F : Sv, F (T <| .pure ·) = T F by simp only [T, SM.e_sum, m, implies_true]] at e
  --> e : (↑(Tt y ↑π ↑π) fun p => w p.1 * (exp (-T p.1) * (1 + -T p.2 - -T p.1)) - 3 / 8 * PM.S p.2 1) = ↑(Tt y ↑ν.triv ↑ν.triv) fun p => w p.1 * (exp (-T p.1) * (1 + -T p.2 - -T p.1)) - 3 / 8 * PM.S p.2 1
  refine le_trans ?_ (e.ge.trans (SM.mono _ fun p => by grw [exp_tangent]; /-> p : Ty  ⊢ w p.1 * exp (-T p.2) - 3 / 8 * PM.S p.2 1 ≤ chr (fun x => 1 - SS p x) ξ -/ exact (b p).1))
  --> ⊢ … ≤ ↑(Tt y ↑ν.triv ↑ν.triv) fun p => w p.1 * (exp (-T p.1) * (1 + -T p.2 - -T p.1)) - 3 / 8 * PM.S p.2 1
  have : Te y ν.sm ν.sm (·.S 1) ≤ 600 * ν (fun F => F.H / F.Z) ^ 2 := by
    rw [sq]; nsimp [Te_apply, PM.S, PM.H, PM.edge_apply, PM.tilt_apply, Pt.edge_v, Pt.one_v, left_lt_sup, not_le, one_lt_div]
    --> ⊢ (↑y.lam fun l => ↑↑ν fun p => ↑↑ν fun q => (↑↑p fun x => x.v * ((↑↑q fun x_1 => x_1.v * ind (x.v * x_1.v < l.v)) / PM.Z q)) / PM.Z p) ≤ 600 * ((↑↑ν fun F => (↑↑F fun x => √x.v) / PM.Z F) * ↑↑ν fun F => (↑↑F fun x => √x.v) / PM.Z F)
    pw (F : ν.sm) (G : ν.sm) (a : F.sm) (b : G.sm)
    --> F G : Sv;  a b : Pt
    --> ⊢ (↑y.lam fun l => a.v * (b.v * ind (a.v * b.v < l.v) / PM.Z G) / PM.Z F) ≤ 600 * (√a.v / PM.Z F * (√b.v / PM.Z G))
    simp only [SM.e_div, SM.e_cmul]; grw [y.lam_gt N (by nice), Real.sqrt_mul (by nice)]; field_simp; /-> ⊢ a.v * b.v ≤ √a.v ^ 2 * √b.v ^ 2 -/ nsimp [Real.sq_sqrt, le_refl]
  grw [h] at this
  --> this : (↑(Te y ↑ν ↑ν) fun x => PM.S x 1) ≤ 600 * 333e-4 ^ 2
  unfold hat; grw [(b _).2, Tt_triv _, Tt_triv _]; simp; /-> ⊢ (↑(Te y ↑ν ↑ν) fun F => w F * exp (-T F)) ≤ ((↑(Te y ↑ν ↑ν) fun F => w F * exp (-T F)) - 3 / 8 * ↑(Te y ↑ν ↑ν) fun x => PM.S x 1) + 4⁻¹ -/ linarith

def Bg (a b : ℝ) : ℝ := Psi b - Psi a - dPsi a * (b - a)
@[simp] theorem Psi_zero : Psi 0 = 0 ∧ dPsi 0 = 0 := by simp [Psi, dPsi]
theorem Psi_c2 : C2 (fun x => Psi (x - 1)) (fun x => dPsi (x - 1)) fun x => 1 - (1 - 1 / x) ^ 2 := by
  simp only [Psi, dPsi, add_sub_cancel]; /-> ⊢ C2 (fun x => (2 * (x - 1) + 3) * log x - 3 * (x - 1)) (fun x => 2 * log x - (x - 1) / x) fun x => 1 - (1 - 1 / x) ^ 2 -/ exact {}

theorem Bg_le (a b a' b' k : ℝ) (l : k * (b' - a') ^ 2 ≤ (b - a) ^ 2) (p : autoParam (0 ≤ a) cfc_id._auto_1) (q : autoParam (0 ≤ b) cfc_id._auto_1) (_ : autoParam (a ≤ a') cfc_id._auto_1)
    (_ : autoParam (b ≤ b') cfc_id._auto_1) : k * Bg a' b' ≤ Bg a b := by
  suffices _ by simpa [Bg] using Psi_c2.breg Psi_c2 (a + 1) (b + 1) (a' + 1) (b' + 1) k this
  --> ⊢ ∀ (u : ℝ), 0 ≤ u → u ≤ 1 → k * (b' + 1 - (a' + 1)) ^ 2 * (1 - (1 - 1 / ((1 - u) * (a' + 1) + u * (b' + 1))) ^ 2) ≤ (b + 1 - (a + 1)) ^ 2 * (1 - (1 - 1 / ((1 - u) * (a + 1) + u * (b + 1))) ^ 2)
  intro u u0 u1
  --> u : ℝ;  u0 : 0 ≤ u;  u1 : u ≤ 1
  have := @lerp_ge u (a + 1) (b + 1) 1 u0 u1 (by nice) (by nice)
  --> this : 1 ≤ (1 - u) * (a + 1) + u * (b + 1)
  have := @lerp_ge u (a' + 1) (b' + 1) 1 u0 u1 (by nice) (by nice)
  --> this : 1 ≤ (1 - u) * (a' + 1) + u * (b' + 1)
  simp only [add_sub_add_right_eq_sub]; grw [l]; /-> ⊢ (b - a) ^ 2 * … ≤ (b - a) ^ 2 * … -/ gcongr

theorem Bg.nn {a b} (_ : 0 ≤ a) (_ : 0 ≤ b) : 0 ≤ Bg a b := by simpa using Bg_le a b a b 0 (by simp; /-> ⊢ 0 ≤ (b - a) ^ 2 -/ nice)

theorem Psi_le {e : ℝ} (_ : 0 ≤ e) : Psi e ≤ e ^ 2 / 2 := by
  have := C2.breg (f := (· ^ 2 / 2)) (g := (·)) (h := fun _ => 1) {} Psi_c2 1 (e + 1) 1 (e + 1) 1 fun u _ _ => by rw [one_mul]; gcongr; /-> u : ℝ;  x✝¹ : 0 ≤ u;  x✝ : u ≤ 1  ⊢ 1 - (1 - 1 / ((1 - u) * 1 + u * (e + 1))) ^ 2 ≤ 1 -/ nice
  --> this : 1 * (Psi (e + 1 - 1) - Psi (1 - 1) - dPsi (1 - 1) * (e + 1 - 1)) ≤ (e + 1) ^ 2 / 2 - 1 ^ 2 / 2 - 1 * (e + 1 - 1)
  simp at this; /-> this : Psi e ≤ (e + 1) ^ 2 / 2 - 2⁻¹ - e -/ linarith

def psi (e : ℝ) : ℝ := Psi e - 0.955 / 2 * (e ^ 2 / (1 + 0.1 * e))

theorem psi_tangent {a : ℝ} (p : 0 ≤ a) : 0 ≤ psi a ∧ ∃ d, ∀ e, -1 / 4 ≤ e → psi a + d * (e - a) ≤ psi e := by
  let d (e : ℝ) := dPsi e - 0.955 * 5 * (1 - 1 / (1 + 0.1 * e) ^ 2)
  have c : C2 (fun x => psi (x - 1)) (fun x => d (x - 1)) fun x => (2 * x - 1) / x ^ 2 - 955 / (x + 9) ^ 3 := by
    simp only [psi, d, Psi, dPsi, add_sub_cancel, show ∀ x : ℝ, 1 + 0.1 * (x - 1) = (x + 9) / 10 by intro; ring]; /-> ⊢ C2 (fun x => (2 * (x - 1) + 3) * log x - 3 * (x - 1) - 0.955 / 2 * ((x - 1) ^ 2 / ((x + 9) / 10))) (fun x => 2 * log x - (x - 1) / x - 0.955 * 5 * (1 - 1 / ((x + 9) / 10) ^ 2)) … -/ exact {}
  have T (a e) (_ : 0 ≤ a) (_ : 0 ≤ e) : psi a + d a * (e - a) ≤ psi e := by
    simpa [d] using c.tangent (a + 1) (e + 1) 1 fun x l => by
      --> x : ℝ;  l : 1 ≤ x  ⊢ 0 ≤ (2 * x - 1) / x ^ 2 - 955 / (x + 9) ^ 3
      obtain ⟨e, p, rfl⟩ := exists_nonneg_add_of_le l
      --> x✝ : 0 ≤ e✝;  p : 0 ≤ e;  l : 1 ≤ 1 + e
      --> ⊢ 0 ≤ (2 * (1 + e) - 1) / (1 + e) ^ 2 - 955 / (1 + e + 9) ^ 3
      rw [sub_nonneg]; field_simp; /-> ⊢ 955 * (1 + e) ^ 2 ≤ (1 + e + 9) ^ 3 * ((1 + e) * 2 - 1) -/ linarith [show 0 ≤ (e - 2.45) ^ 2 * (2 * e ^ 2 + 70.8 * e) + 9.915 * (e - 1.8) ^ 2 by nice]
  have z : psi 0 = 0 ∧ d 0 = 0 := by simp [psi, d]
  have A := T 0 a le_rfl p
  --> A : psi 0 + d 0 * (a - 0) ≤ psi a
  have B := T a 0 p le_rfl
  --> B : psi a + d a * (0 - a) ≤ psi 0
  simp only [z] at A B
  --> A : 0 + 0 * (a - 0) ≤ psi a;  B : psi a + d a * (0 - a) ≤ 0
  refine ⟨by simpa using A, d a, fun e l => (le_total 0 e).elim (T a e p) fun n => ?_⟩
  --> e : ℝ;  l : -1 / 4 ≤ e;  n : e ≤ 0  ⊢ psi a + d a * (e - a) ≤ psi e
  have : 0 ≤ d a := p.eq_or_lt.elim (· ▸ z.2.ge) fun _ => by nlinarith
  refine le_trans (by nlinarith) (show 0 ≤ _ from ?_)
  --> ⊢ 0 ≤ psi e
  have b := Psi_c2.breg (f' := fun x => (x - 1) ^ 2 / 2 - 4 / 27 * (x - 1) ^ 4) (g' := fun x => x - 1 - 16 / 27 * (x - 1) ^ 3)
    (h' := fun x => 1 - (x - 1) ^ 2 / (3 / 4) ^ 2) {} 1 (e + 1) 1 (e + 1) 1 (fun u u0 u1 => by
      --> u : ℝ;  u0 : 0 ≤ u;  u1 : u ≤ 1
      --> ⊢ 1 * (e + 1 - 1) ^ 2 * (1 - ((1 - u) * 1 + u * (e + 1) - 1) ^ 2 / (3 / 4) ^ 2) ≤ (e + 1 - 1) ^ 2 * (1 - (1 - 1 / ((1 - u) * 1 + u * (e + 1))) ^ 2)
      have := @lerp_ge u 1 (e + 1) (3 / 4) u0 u1 (by norm_num) (by linarith)
      --> this : 3 / 4 ≤ (1 - u) * 1 + u * (e + 1)
      rw [one_mul, one_sub_div (a := 1) (by nice), div_pow (_ - _)]; gcongr) (by grind) (by grind)
  --> b : 1 * ((e + 1 - 1) ^ 2 / 2 - 4 / 27 * (e + 1 - 1) ^ 4 - ((1 - 1) ^ 2 / 2 - 4 / 27 * (1 - 1) ^ 4) - (1 - 1 - 16 / 27 * (1 - 1) ^ 3) * (e + 1 - 1)) ≤ Psi (e + 1 - 1) - Psi (1 - 1) - dPsi (1 - 1) * (e + 1 - 1)
  have k : e ^ 2 / (1 + 0.1 * e) ≤ e ^ 2 / 0.975 := by gcongr; /-> ⊢ 0.975 ≤ 1 + 0.1 * e -/ linarith
  have : e ^ 2 ≤ 1 / 16 := by nlinarith
  simp [psi] at b ⊢; /-> b : e ^ 2 / 2 ≤ Psi e + 4 / 27 * e ^ 4  ⊢ 0.955 / 2 * (e ^ 2 / (1 + 0.1 * e)) ≤ Psi e -/ linear_combination b + 0.4775 * k + 4 / 27 * e ^ 2 * this + (53 / 108 - 191 / 390) * sq_nonneg e

def persp (f d : ℝ) : ℝ := f * Psi (d / f)

/-- `g` controls the level 0 and the variance of `Δ`. -/
def Stiff (ν : PM Sv) (π : PM Ty) (Δ : SM Ty) (g : List (Pt × Pt) → ℝ) (c : ℝ) : Prop := ∀ t s, 0 < t → 0 < s →
  let τ := marks t s
  let w := SM.mix 0.1 ν.triv.sm π.sm
  let Y := lev0 τ SS Δ ^ 2 / lev0 τ SS w
  ∃ Ξ, persp (lev0 τ SS ν.triv.sm) (lev0 τ SS Δ) ≤ Ξ ∧ 0.955 / 2 * Y ≤ Ξ ∧ 0.955 / 2 * (chisq τ SS Δ w - Y) + c * Ξ ≤ poi τ g

theorem exists_stiff (N : exp 5.2 ≤ 186) (h : ν (fun F => F.H / F.Z) ≤ 0.0333) (fix : TT y ν = ν) (fx : TTt y π = π) (l : ν.triv.sm ⊑ π.sm) :
    ∃ g, (∀ c ≤ 1, Stiff ν π (π.sm - ν.triv.sm) g c) ∧ Rho g (lk (π.sm - ν.triv.sm) (Tt y (π.sm - ν.triv.sm) ν.triv.sm) - Bethe y π) := by
  have ft := fix ▸ TTt_triv y ν
  --> ft : TTt y ν.triv = ν.triv
  have := upos_hat fx
  --> this : UPos (hat SS ↑π)
  have := upos_hat ft
  --> this : UPos (hat SS ↑ν.triv)
  have s (a b : SM Ty) (ξ) : hat SS (a - b) ξ = hat SS a ξ - hat SS b ξ := rfl
  have e (ξ) : 1 + hat SS (π.sm - ν.triv.sm) ξ / hat SS ν.triv.sm ξ = exp (hat SS (Tt y π.sm π.sm) ξ - hat SS (Tt y ν.triv.sm ν.triv.sm) ξ) := by
    rw [one_add_div (by nice), s, add_sub_cancel]
    --> ⊢ hat SS (↑π) ξ / hat SS (↑ν.triv) ξ = exp (hat SS (Tt y ↑π ↑π) ξ - hat SS (Tt y ↑ν.triv ↑ν.triv) ξ)
    conv_lhs => rw [← fx, ← ft]
    --> ⊢ hat SS (↑(TTt y π)) ξ / hat SS (↑(TTt y ν.triv)) ξ = …
    simp [TTt, hat_Tv, ← Real.exp_sub, (l.Tt y).mass]
  refine ⟨fun ξ => persp (hat SS ν.triv.sm ξ) (hat SS (π.sm - ν.triv.sm) ξ), fun c c1 t s p q => ?_, ?_⟩
  --> c : ℝ;  c1 : c ≤ 1;  t s : ℝ;  p : 0 < t;  q : 0 < s
  --> ⊢ have τ := marks t s; have w := SM.mix 0.1 ↑ν.triv ↑π; have Y := lev0 τ SS (↑π - ↑ν.triv) ^ 2 / lev0 τ SS w; ∃ Ξ, persp (lev0 τ SS ↑ν.triv) (lev0 τ SS (↑π - ↑ν.triv)) ≤ Ξ ∧ 0.955 / 2 * Y ≤ Ξ ∧ 0.955 / 2 * (chisq τ SS (↑π - ↑ν.triv) w - Y) + c * Ξ ≤ ↑(poi τ) fun ξ => persp (hat SS (↑ν.triv) ξ) (hat SS (↑π - ↑ν.triv) ξ)
  · have := l.cone.lev0 p q
    --> this : 0 ≤ lev0 (marks t s) SS (↑π - ↑ν.triv)
    intro τ w Y
    --> τ : SM (Pt × Pt);  w : SM (Sv × Sv);  Y : ℝ
    --> ⊢ ∃ Ξ, persp (lev0 τ SS ↑ν.triv) (lev0 τ SS (↑π - ↑ν.triv)) ≤ Ξ ∧ 0.955 / 2 * Y ≤ Ξ ∧ 0.955 / 2 * (chisq τ SS (↑π - ↑ν.triv) w - Y) + c * Ξ ≤ ↑(poi τ) fun ξ => persp (hat SS (↑ν.triv) ξ) (hat SS (↑π - ↑ν.triv) ξ)
    obtain ⟨a, d, b⟩ := psi_tangent (a := lev0 τ SS (π.sm - ν.triv.sm) / lev0 τ SS ν.triv.sm) (by nice)
    --> a : 0 ≤ psi (lev0 τ SS (↑π - ↑ν.triv) / lev0 τ SS ↑ν.triv);  d : ℝ
    --> b : ∀ (e : ℝ), -1 / 4 ≤ e → psi (lev0 τ SS (↑π - ↑ν.triv) / lev0 τ SS ↑ν.triv) + d * (e - lev0 τ SS (↑π - ↑ν.triv) / lev0 τ SS ↑ν.triv) ≤ psi e
    have k (a b : ℝ) (_ : 0 < a) (_ : 0 < b) : persp a (b - a) = a * psi ((b - a) / a) + 0.955 / 2 * ((b - a) ^ 2 / ((1 - 0.1) * a + 0.1 * b)) := by
      rw [persp, psi, show 1 + 0.1 * ((b - a) / a) = ((1 - 0.1) * a + 0.1 * b) / a by field]; /-> ⊢ a * Psi ((b - a) / a) = a * (Psi ((b - a) / a) - 0.955 / 2 * (((b - a) / a) ^ 2 / (((1 - 0.1) * a + 0.1 * b) / a))) + … -/ field
    have j : persp (lev0 τ SS ν.triv.sm) (lev0 τ SS (π.sm - ν.triv.sm)) = lev0 τ SS ν.triv.sm * psi (lev0 τ SS (π.sm - ν.triv.sm) / lev0 τ SS ν.triv.sm) + 0.955 / 2 * Y :=
      k _ _ (by nice) (by nice)
    have : UPos (hat SS w) := by change UPos fun ξ => _ * hat SS _ ξ + _ * hat SS _ ξ; norm_num; /-> ⊢ UPos fun ξ => 9 / 10 * hat SS (↑ν.triv) ξ + 1 / 10 * hat SS (↑π) ξ -/ nice
    have : 0 ≤ Y := by unfold Y; rw [← SS.feat.poi_hat τ w]; /-> ⊢ 0 ≤ lev0 τ SS (↑π - ↑ν.triv) ^ 2 / ↑(poi τ) fun ξ => hat SS w ξ -/ nice
    refine ⟨_, le_rfl, by rw [j]; nice, ?_⟩
    --> ⊢ … + c * persp (lev0 τ SS ↑ν.triv) (lev0 τ SS (↑π - ↑ν.triv)) ≤ …
    have x (ξ) : -1 / 4 ≤ hat SS (π.sm - ν.triv.sm) ξ / hat SS ν.triv.sm ξ := by linarith [(Real.add_one_le_exp _).trans (e ξ).ge, hat_Tt (y := y) N h l ξ]
    have := UPos.of_exp _ fun ξ => (e ξ).symm
    --> this : UPos fun ξ => 1 + hat SS (↑π - ↑ν.triv) ξ / hat SS (↑ν.triv) ξ
    have u (ξ) : _ + _ * (hat SS (π.sm - ν.triv.sm) ξ ^ 2 / hat SS w ξ) ≤ persp _ (hat SS (π.sm - ν.triv.sm) ξ) :=
      (k (hat SS ν.triv.sm ξ) (hat SS π.sm ξ) (by nice) (by nice)).ge.trans' (add_le_add_left (mul_le_mul_of_nonneg_left (b _ (x ξ)) (by nice)) _)
    --> u : ∀ (ξ : List (Pt × Pt)), hat SS (↑ν.triv) ξ * (psi (lev0 τ SS (↑π - ↑ν.triv) / lev0 τ SS ↑ν.triv) + d * (hat SS (↑π - ↑ν.triv) ξ / hat SS (↑ν.triv) ξ - lev0 τ SS (↑π - ↑ν.triv) / lev0 τ SS ↑ν.triv)) + 0.955 / 2 * (hat SS (↑π - ↑ν.triv) ξ ^ 2 / hat SS w ξ) ≤ persp (hat SS (↑ν.triv) ξ) (hat SS (↑π - ↑ν.triv) ξ)
    nsimp [mul_add, mul_left_comm _ d, mul_sub, mul_div_cancel₀] at u
    --> u : ∀ (ξ : List (Pt × Pt)), hat SS (↑ν.triv) ξ * … + (d * hat SS (↑π - ↑ν.triv) ξ - d * (hat SS (↑ν.triv) ξ * (lev0 τ SS (↑π - ↑ν.triv) / lev0 τ SS ↑ν.triv))) + … ≤ …
    grw [← (poi τ).mono u, j, mul_le_of_le_one_left (by nice) c1]
    --> ⊢ … + (lev0 τ SS ↑ν.triv * psi (lev0 τ SS (↑π - ↑ν.triv) / lev0 τ SS ↑ν.triv) + 0.955 / 2 * Y) ≤ ↑(poi τ) fun x => hat SS (↑ν.triv) x * psi (lev0 τ SS (↑π - ↑ν.triv) / lev0 τ SS ↑ν.triv) + (d * hat SS (↑π - ↑ν.triv) x - d * (hat SS (↑ν.triv) x * (lev0 τ SS (↑π - ↑ν.triv) / lev0 τ SS ↑ν.triv))) + 0.955 / 2 * (hat SS (↑π - ↑ν.triv) x ^ 2 / hat SS w x)
    simp only [SM.e_add, SM.e_sub, SM.e_cmul, SM.e_mulc, SS.feat.poi_hat τ, chisq]; apply le_of_eq; /-> ⊢ 0.955 / 2 * ((↑(poi τ) fun ξ => hat SS (↑π - ↑ν.triv) ξ ^ 2 / hat SS w ξ) - Y) + … = lev0 τ SS ↑ν.triv * … + (d * lev0 τ SS (↑π - ↑ν.triv) - d * (lev0 τ SS ↑ν.triv * …)) + 0.955 / 2 * ↑(poi τ) fun ξ => hat SS (↑π - ↑ν.triv) ξ ^ 2 / hat SS w ξ -/ field
  --> ⊢ Rho (fun ξ => persp (hat SS (↑ν.triv) ξ) (hat SS (↑π - ↑ν.triv) ξ)) …
  refine ((l.Tt y).cone.parseval ((2 : ℝ) • π.sm + ν.triv.sm)).lin (l.cone.parseval (.dirac 1)) 1 (-3) (fun ξ => ?_) ?_
  --> ξ : List (Pt × Pt)
  --> ⊢ 1 * (hat SS (2 • ↑π + ↑ν.triv) ξ * hat SS (Tt y ↑π ↑π - Tt y ↑ν.triv ↑ν.triv) ξ) + -3 * (hat SS (SM.dirac 1) ξ * hat SS (↑π - ↑ν.triv) ξ) = …
  · rw [persp, Psi, e, Real.log_exp, show hat SS (.dirac 1) ξ = 1 by simp [hat, chr_SS]]; field_simp; simp [hat]; ring
  --> ⊢ 1 * lk (2 • ↑π + ↑ν.triv) (Tt y ↑π ↑π - Tt y ↑ν.triv ↑ν.triv) + -3 * lk (SM.dirac 1) (↑π - ↑ν.triv) = … - Bethe y π
  have z : ν.triv ent = 0 ∧ lk ν.triv.sm (Tt y ν.triv.sm ν.triv.sm) = 0 := by nsimp [lk, Tt_triv, PM.triv_apply]; /-> ⊢ (↑↑ν fun F => ent (F, F)) = 0 ∧ (↑↑ν fun F => ↑(Te y ↑ν ↑ν) fun F_1 => link (F, F) (F_1, F_1)) = 0 -/ simp [link, ent, tau]
  rw [l.cone.lk_eq, Bethe, ← lk, lk_sub]
  --> ⊢ … + -3 * ↑(SM.dirac 1) (sh (↑π - ↑ν.triv) ent) = lk (↑π) (Tt y (↑π - ↑ν.triv) ↑ν.triv) - lk (↑ν.triv) (Tt y (↑π - ↑ν.triv) ↑ν.triv) - (3 * ↑↑π ent - 2 * lk (↑π) (Tt y ↑π ↑π))
  simp only [lk_comm y _ (π.sm - _), lk_sub]
  --> ⊢ … = lk (↑π) (Tt y ↑π ↑ν.triv) - lk (↑ν.triv) (Tt y ↑π ↑ν.triv) - (lk (↑π) (Tt y ↑ν.triv ↑ν.triv) - lk (↑ν.triv) (Tt y ↑ν.triv ↑ν.triv)) - …
  have a := lk_comm' y π.sm π.sm ν.triv.sm
  --> a : lk (↑π) (Tt y ↑π ↑ν.triv) = lk (↑π) (Tt y ↑ν.triv ↑π)
  have b := lk_comm y π.sm ν.triv.sm
  --> b : ∀ (c : SM Ty), lk (↑π) (Tt y (↑ν.triv) c) = lk (↑ν.triv) (Tt y (↑π) c)
  simp [lk, sh] at a b z ⊢
  --> z : ↑↑ν.triv ent = 0 ∧ (↑↑ν.triv fun p => ↑(Tt y ↑ν.triv ↑ν.triv) (link p)) = 0
  --> a : (↑↑π fun p => ↑(Tt y ↑π ↑ν.triv) (link p)) = ↑↑π fun p => ↑(Tt y ↑ν.triv ↑π) (link p)
  --> b : ∀ (c : SM Ty), (↑↑π fun p => ↑(Tt y (↑ν.triv) c) (link p)) = ↑↑ν.triv fun p => ↑(Tt y (↑π) c) (link p)
  --> ⊢ (long)
  linear_combination -a - b π.sm - b ν.triv.sm + 3 * z.1 - 2 * z.2

end

section -- Lax
/-! A Lyapunov function bounds a level of the edge term by the same level of the norm. -/
variable {X ι : Type} [MeasurableSpace X] [Fintype ι] (y : Par) (ν : PM Sv) (𝒜 : SM Ty) (v : ℝ) (j k m : ℕ)

theorem doubling {V : Type} (B : V → V → ℝ) (J W : V → V) (hJ : ∀ a b, B (J a) b = B a (J b)) (hW : ∀ a b, B (W a) b = B a (W b)) (a : V) {N C θ : ℝ}
    (_ : 0 < θ) (h : ∀ b c, 2 * c * B a b ≤ c ^ 2 * B b (W b) + N) (k : ∀ n, |B a ((J ∘ W)^[n] (J a))| ≤ C * θ ^ n) : |B a (J a)| / θ ≤ N := by
  let b (n) := (J ∘ W)^[n] (J a)
  have e (n) : ∀ m, B (b n) (W (b m)) = B a (b (m + n + 1)) := by
    have s (n) : b (n + 1) = J (W (b n)) := Function.iterate_succ_apply' ..
    induction n <;> intro m
    --> m : ℕ  ⊢ B (b 0) (W (b m)) = B a (b (m + 0 + 1))
    case zero => exact s m ▸ hJ ..
    --> a✝ : ∀ (m : ℕ), B (b n✝) (W (b m)) = B a (b (m + n✝ + 1));  m : ℕ
    --> ⊢ B (b (n✝ + 1)) (W (b m)) = B a (b (m + (n✝ + 1) + 1))
    case succ n ih => rw [s, hJ, hW, ← s, ih]; /-> ih : ∀ (m : ℕ), B (b n) (W (b m)) = B a (b (m + n + 1))  ⊢ B a (b (m + 1 + n + 1)) = B a (b (m + (n + 1) + 1)) -/ ring_nf
  let u (n) := |B a (b n)| / θ ^ (n + 1)
  have l := le_ciSup (f := u) ⟨C / θ, Set.forall_mem_range.2 fun n => by unfold u b; grw [k]; apply le_of_eq; /-> n : ℕ  ⊢ C * θ ^ n / θ ^ (n + 1) = C / θ -/ field⟩
  --> l : ∀ (c : ℕ), u c ≤ iSup u
  have : iSup u ≤ (iSup u + N) / 2 := ciSup_le fun n => by
    --> n : ℕ  ⊢ u n ≤ (iSup u + N) / 2
    grw [← l (n + n + 1)]; unfold u; grw [← le_abs_self (B a (b (_ + 1))), ← e]
    --> ⊢ |B a (b n)| / θ ^ (n + 1) ≤ (B (b n) (W (b n)) / θ ^ (n + n + 1 + 1) + N) / 2
    obtain c | c := abs_choice (B a (b n)) <;> rw [c]
    --> c : |B a (b n)| = B a (b n)
    --> ⊢ B a (b n) / θ ^ (n + 1) ≤ (B (b n) (W (b n)) / θ ^ (n + n + 1 + 1) + N) / 2
    · linear_combination h (b n) (θ ^ (n + 1))⁻¹ / 2
    --> c : |B a (b n)| = -B a (b n)
    --> ⊢ -B a (b n) / θ ^ (n + 1) ≤ (B (b n) (W (b n)) / θ ^ (n + n + 1 + 1) + N) / 2
    · linear_combination h (b n) (-(θ ^ (n + 1))⁻¹) / 2
  simpa [u, b] using show u 0 ≤ N by linarith [l 0]

theorem HSub.hSub.meas' {Y : Type} [MeasurableSpace Y] [Sub Y] [MeasurableSub₂ Y] {f g : X → Y} (h : Measurable f) (k : Measurable g) :
    Measurable fun x => f x - g x := h.sub k

def hlog (z : ℝ) : ℝ := log √z
theorem exp_hlog {z : ℝ} (_ : 0 < z) : exp (hlog z) = √z := Real.exp_log (by nice)
theorem exists_sq (z : ℝ) (p : autoParam (0 < z) cfc_id._auto_1) : ∃ s, 0 < s ∧ z = s ^ 2 := ⟨√z, by nice, (Real.sq_sqrt p.le).symm⟩
def kA (A u v : ℝ) : ℝ := exp u * exp v / (A + exp u ^ 2 + exp v ^ 2)
def shw (A u : ℝ) : ℝ := exp u / √(exp u ^ 2 + A)
def shf (A u : ℝ) : ℝ := hlog (exp u ^ 2 + A)
def ew (t u : ℝ) : ℝ := exp u ^ (j + 1) * exp (-(t * exp u ^ 2))
theorem shw.le {A u : ℝ} (_ : 0 ≤ A) : shw A u ≤ 1 := div_le_one_of_le₀ (Real.le_sqrt_of_sq_le (by nice)) (by nice)
theorem shw.nice {A u : X → ℝ} (_ : ∀ x, 0 ≤ A x) (_ : Measurable A) (_ : Measurable u) : Nice fun x => shw (A x) (u x) := .of_nn 1 (by nice) (by nice)
theorem kA.nice {A u v : X → ℝ} (p : ∀ x, 0 ≤ A x) (_ : Measurable A) (_ : Measurable u) (_ : Measurable v) : Nice fun x => kA (A x) (u x) (v x) :=
  .of_nn 1 (by nice) fun x => div_le_one_of_le₀ (by nlinarith [p x, sq_nonneg (exp (u x) - exp (v x))]) (by nice)
theorem ew.nice {t : ℝ} (p : 0 < t) : Nice (ew j t) := .of_nn (exp ((j + 1) ^ 2 / (4 * t))) (by nice) fun u => by
  --> ⊢ ew j t u ≤ exp ((↑j + 1) ^ 2 / (4 * t))
  rw [ew, ← Real.exp_nat_mul, ← Real.exp_add, Real.exp_le_exp, le_div_iff₀ (by nice)]; push_cast
  --> ⊢ ((↑j + 1) * u + -(t * exp u ^ 2)) * (4 * t) ≤ (↑j + 1) ^ 2
  linear_combination sq_nonneg (2 * t * exp u - (j + 1)) + 4 * t * (j + 1) * (lt_add_one u).le.trans (Real.add_one_le_exp u)

theorem kA_comm (A u v) : kA A u v = kA A v u := by unfold kA; /-> ⊢ exp u * exp v / (A + exp u ^ 2 + exp v ^ 2) = exp v * exp u / (A + exp v ^ 2 + exp u ^ 2) -/ ring
theorem kA_refl (c u v) : kA 0 (c - u) v = kA 0 u (c - v) := by simp only [kA, Real.exp_sub]; /-> ⊢ exp c / exp u * exp v / (0 + (exp c / exp u) ^ 2 + exp v ^ 2) = exp u * (exp c / exp v) / (0 + exp u ^ 2 + (exp c / exp v) ^ 2) -/ field
theorem kA_shf (A u v) (_ : 0 ≤ A) : kA A u v = shw A v * kA 0 u (shf A v) := by nsimp [kA, shw, shf, exp_hlog, Real.sq_sqrt]; /-> ⊢ exp u * exp v / (A + exp u ^ 2 + exp v ^ 2) = exp v / √(exp v ^ 2 + A) * (exp u * √(exp v ^ 2 + A) / (0 + exp u ^ 2 + (exp v ^ 2 + A))) -/ field
theorem kA_hlog {a b c l : ℝ} (_ : 0 < a) (_ : 0 < b) (_ : 0 < c) (_ : 0 < l) :
    kA 0 (hlog a) (hlog l - hlog c - hlog b) = √a * √b * (√c * √l) / (a * b * c + l) := by
  nsimp [kA, Real.exp_sub, exp_hlog]; field_simp; nsimp [Real.sq_sqrt]; /-> ⊢ a * b * c + l = c * b * (0 + a) + l -/ ring
theorem hasInt_kA (A u v : ℝ) (_ : autoParam (0 ≤ A) cfc_id._auto_1) : HasInt (fun t => t ^ j / j.factorial * exp (-(t * A)) * (ew j t u * ew j t v)) (kA A u v ^ (j + 1)) :=
  ((hasInt_gamma j (A + exp u ^ 2 + exp v ^ 2)).cmul ((exp u * exp v) ^ (j + 1) / j.factorial)).congr
    (fun t _ => by simp only [ew, mul_add, neg_add, Real.exp_add]; ring) (by rw [kA, div_pow]; /-> ⊢ (exp u * exp v) ^ (j + 1) / ↑j.factorial * (↑j.factorial / (A + exp u ^ 2 + exp v ^ 2) ^ (j + 1)) = (exp u * exp v) ^ (j + 1) / (A + exp u ^ 2 + exp v ^ 2) ^ (j + 1) -/ field)

def krep (x z : ι → ℝ) : ℝ := ∏ i, exp (-|x i - z i|)

theorem exp_abs_sub (u v : ℝ) : exp (-|u - v|) = min (exp u ^ 2) (exp v ^ 2) / (exp u * exp v) := by
  wlog l : u ≤ v generalizing u v; /-> this : ∀ (u v : ℝ), u ≤ v → exp (-|u - v|) = min (exp u ^ 2) (exp v ^ 2) / (exp u * exp v);  l : ¬u ≤ v -/ rw [abs_sub_comm, this _ _ (le_of_not_ge l), min_comm, mul_comm]
  --> l : u ≤ v
  rw [abs_of_nonpos (by simpa), min_eq_left (by gcongr), neg_neg, Real.exp_sub]; /-> ⊢ exp u / exp v = exp u ^ 2 / (exp u * exp v) -/ field

theorem hasInt_cell {f g : ℝ → ℝ} (a b : ℝ) (d : autoParam (∀ x, a ≤ x → HasDerivAt f (g x) x) Matroid.eRk_map._auto_1)
    (c : autoParam (∀ x, a ≤ x → ContinuousAt g x) Module.DualBases.finite._autoParam) (p : autoParam (0 ≤ a) cfc_id._auto_1) (l : autoParam (a ≤ b) cfc_id._auto_1) :
    HasInt (fun t => ind (a < t ∧ t ≤ b) * g t) (f b - f a) := by
  have s := (Set.uIcc_of_le l).subset
  --> s : Set.uIcc a b ⊆ Set.Icc a b
  have i := (continuousOn_of_forall_continuousAt fun x h => c x (s h).1).intervalIntegrable (μ := MeasureTheory.volume)
  --> i : IntervalIntegrable g MeasureTheory.volume a b
  refine .congr (f := (Set.Ioc a b).indicator g) ⟨(i.1.integrable_indicator measurableSet_Ioc).integrableOn, ?_⟩ (by simp [Set.indicator, ind_eq])
  --> ⊢ ∫ (t : ℝ) in Set.Ioi 0, (Set.Ioc a b).indicator g t = f b - f a
  rw [MeasureTheory.setIntegral_indicator measurableSet_Ioc, Set.inter_eq_right.2 (by grind), ← intervalIntegral.integral_of_le l,
    intervalIntegral.integral_eq_sub_of_hasDerivAt (fun x h => d x (s h).1) i]

theorem krep_nn (a : SM X) (r : X → ι → ℝ) (_ : autoParam (Measurable r) cfc_id._auto_1) : 0 ≤ a fun x => a fun z => krep (r x) (r z) := by
  unfold krep
  --> ⊢ 0 ≤ ↑a fun x => ↑a fun z => ∏ i, exp (-|r x i - r z i|)
  induction (univ : Finset ι) using Finset.cons_induction generalizing a with
  --> ⊢ 0 ≤ ↑a fun x => ↑a fun z => ∏ i ∈ ∅, exp (-|r x i - r z i|)
  | empty => simp [a.e_const' (a _), mul_self_nonneg]
  | cons i s _ ih =>
    --> i : ι;  s : Finset ι;  h✝ : i ∉ s
    --> ih : ∀ (a : SM X), 0 ≤ ↑a fun x => ↑a fun z => ∏ i ∈ s, exp (-|r x i - r z i|)
    --> ⊢ 0 ≤ ↑a fun x => ↑a fun z => ∏ i ∈ cons i s h✝, exp (-|r x i - r z i|)
    obtain ⟨g, _, _, n, h⟩ : ∃ g : ℝ → ℝ → ℝ, Meas₂ g ∧ (∀ t u, 0 ≤ g t u) ∧ (∀ t, 0 < t → Nice (g t)) ∧ ∀ u v, HasInt (fun t => g t u * g t v) (exp (-|u - v|)) := by
      refine ⟨fun t u => ind (t ≤ exp u ^ 2) * (exp u)⁻¹, by nice, by nice, fun t _ => .of_nn (√t)⁻¹ (by nice) fun u => ind_mul_le fun l => ?_, fun u v => ?_⟩
      --> t : ℝ;  x✝ : 0 < t;  u : ℝ;  l : t ≤ exp u ^ 2  ⊢ (exp u)⁻¹ ≤ (√t)⁻¹
      · grw [l, Real.sqrt_sq (by nice)]
      --> u v : ℝ
      --> ⊢ HasInt (fun t => (fun t u => ind (t ≤ exp u ^ 2) * (exp u)⁻¹) t u * (fun t u => ind (t ≤ exp u ^ 2) * (exp u)⁻¹) t v) (exp (-|u - v|))
      exact (hasInt_cell (f := (· / (exp u * exp v))) (g := fun _ => 1 / (exp u * exp v)) 0 (min (exp u ^ 2) (exp v ^ 2))).congr
        (fun t p => by simp [p, ind_and]; ring) (by simp [exp_abs_sub])
    refine (HasInt.zero.le (((a.prod a).dens fun p => ∏ i ∈ s, exp (-|r p.1 i - r p.2 i|)).hasInt fun p => h (r p.1 i) (r p.2 i))
      fun t _ => (ih (a.dens fun x => g t (r x i))).trans_eq ?_).trans_eq ?_ <;> simp only [prod_cons, SM.dens_apply, SM.prod_apply] <;> pw x z <;> ring

def repSide {j k} (p : Ty) (i : Fin j ⊕ Fin k) : Sv := if i.isLeft then p.1 else p.2
def replicas (p : Ty) : SM (Fin j ⊕ Fin k → ℝ) := ((pro fun i => (repSide p i).sm).dens fun x => ∏ i, √(x i).v).map fun x i => hlog (x i).v
theorem replicas.nice {p : X → Ty} {f : X → _ → ℝ} (_ : Measurable p) (_ : Nice₂ f) : Nice fun x => replicas j k (p x) (f x) := by nice
instance (p) : Pos (replicas j k p) := ⟨by simp only [replicas, SM.map_apply, SM.dens_apply]; /-> ⊢ ∀ (f : (Fin j ⊕ Fin k → ℝ) → ℝ), Nice f → (∀ (x : Fin j ⊕ Fin k → ℝ), 0 ≤ f x) → 0 ≤ ↑(pro fun i => ↑(repSide p i)) fun x => (∏ i, √(x i).v) * f fun i => hlog (x i).v -/ nice⟩
theorem replicas_prod (p) (f : Fin j ⊕ Fin k → ℝ → ℝ) (_ : autoParam (∀ i, Nice (f i)) cfc_id._auto_1) :
    replicas j k p (fun x => ∏ i, f i (x i)) = ∏ i, repSide p i fun a => √a.v * f i (hlog a.v) := by
  rw [← pro_prod ..]; /-> ⊢ … = ↑(pro fun i => ↑(repSide p i)) fun x => ∏ i, √(x i).v * f i (hlog (x i).v) -/ simp [replicas, prod_mul_distrib]
attribute [irreducible] replicas

def mm (F G : Sv) : ℝ := F fun x => G fun y => min x.v y.v
def MM (l : Pt) (F G H : Sv) : ℝ := F fun x => G fun y => H fun z => min (x.v * y.v * z.v) l.v

theorem replicas_one (H : Sv) : replicas j k (H, H) (fun _ => 1) = H.H ^ (j + k) := by
  simpa [repSide, PM.H, pow_add] using replicas_prod j k (H, H) fun _ _ => 1
theorem replicas_two (p q) : replicas j k p (fun x => replicas j k q fun z => krep x z) = mm p.1 q.1 ^ j * mm p.2 q.2 ^ k := by
  simp only [krep, fun x : _ → ℝ => replicas_prod j k q fun i v => exp (-|x i - v|)]
  --> ⊢ (↑(replicas j k p) fun x => ∏ i, ↑↑(repSide q i) fun a => √a.v * exp (-|x i - hlog a.v|)) = mm p.1 q.1 ^ j * mm p.2 q.2 ^ k
  rw [replicas_prod j k p fun i u => repSide q i fun b => √b.v * exp (-|u - hlog b.v|)]
  --> ⊢ (∏ i, ↑↑(repSide p i) fun a => √a.v * ↑↑(repSide q i) fun b => √b.v * exp (-|hlog a.v - hlog b.v|)) = mm p.1 q.1 ^ j * mm p.2 q.2 ^ k
  trans ∏ i : Fin j ⊕ Fin k, mm (repSide p i) (repSide q i)
  --> ⊢ … = ∏ i, mm (repSide p i) (repSide q i)
  · congr! 1; unfold mm; pw a b; nsimp [exp_abs_sub, exp_hlog, Real.sq_sqrt]; /-> x✝ : Fin j ⊕ Fin k;  a✝ : x✝ ∈ univ;  a b : Pt  ⊢ √a.v * (√b.v * (min a.v b.v / (√a.v * √b.v))) = min a.v b.v -/ field
  --> ⊢ ∏ i, mm (repSide p i) (repSide q i) = mm p.1 q.1 ^ j * mm p.2 q.2 ^ k
  simp [repSide]
theorem replicas_three (l : Pt) (p q r) : replicas j k p (fun x => replicas j k q fun w => replicas j k r fun z => krep x ((fun i => hlog l.v - z i) - w)) =
    (MM l p.1 q.1 r.1 / √l.v) ^ j * (MM l p.2 q.2 r.2 / √l.v) ^ k := by
  let f (i : Fin j ⊕ Fin k) (u v) := repSide r i fun c => √c.v * exp (-|u - (hlog l.v - hlog c.v - v)|)
  simp only [krep, Pi.sub_apply, fun x w : _ → ℝ => replicas_prod j k r fun i c => exp (-|x i - (hlog l.v - c - w i)|)]
  --> ⊢ (↑(replicas j k p) fun x => ↑(replicas j k q) fun w => ∏ i, ↑↑(repSide r i) fun a => √a.v * exp (-|x i - (hlog l.v - hlog a.v - w i)|)) = …
  rw [funext fun x : _ → ℝ => replicas_prod j k q fun i => f i (x i), replicas_prod j k p fun i u => repSide q i fun b => √b.v * f i u (hlog b.v)]
  --> ⊢ (∏ i, ↑↑(repSide p i) fun a => √a.v * ↑↑(repSide q i) fun b => √b.v * f i (hlog a.v) (hlog b.v)) = …
  trans ∏ i : Fin j ⊕ Fin k, MM l (repSide p i) (repSide q i) (repSide r i) / √l.v
  --> ⊢ … = ∏ i, MM l (repSide p i) (repSide q i) (repSide r i) / √l.v
  · congr! 1; unfold MM f; pw a b c
    --> x✝ : Fin j ⊕ Fin k;  a✝ : x✝ ∈ univ;  a b c : Pt
    --> ⊢ √a.v * (√b.v * (√c.v * exp (-|hlog a.v - (hlog l.v - hlog c.v - hlog b.v)|))) = min (a.v * b.v * c.v) l.v / √l.v
    nsimp [← sub_add, ← add_sub_right_comm, exp_abs_sub, Real.exp_add, exp_hlog, mul_pow, Real.sq_sqrt]; /-> ⊢ √a.v * (√b.v * (√c.v * (min (a.v * c.v * b.v) l.v / (√a.v * √c.v * √b.v * √l.v)))) = min (a.v * b.v * c.v) l.v / √l.v -/ field_simp
  --> ⊢ ∏ i, MM l (repSide p i) (repSide q i) (repSide r i) / √l.v = …
  simp [repSide, -prod_div_distrib]

abbrev State := ℝ × ℝ × (Fin j ⊕ Fin k → ℝ)

def lapA (t s : ℝ) : ℝ := 𝒜 fun A => exp (-(t * (v * A.1.Z))) * exp (-(s * (v * A.2.Z)))

def Lya (N : ℕ) (θ : ℝ) : Prop := Pos 𝒜 ∧ 0 ≤ v ∧ 0 < θ ∧ (∀ t s, 0 < lapA 𝒜 v t s) ∧ ∃ (D : ℝ → Prop) (V : ℝ → ℝ → ℝ), Measurable D ∧ Nice₂ V ∧
  (∀ (l z : Pt) (H : Sv), D (hlog l.v - hlog H.Z - hlog z.v)) ∧ (∀ (l : Pt) (H A : Sv) u, D u → D (hlog l.v - hlog H.Z - shf (v * A.Z) u)) ∧
  ∀ a b, D a → D b → 1 ≤ V a b ∧ 𝒜 (fun A => shw (v * A.1.Z) a ^ (j + 1) * shw (v * A.2.Z) b ^ (m + 1) * y.lam fun l => ν fun H =>
    (H.H / √H.Z) ^ N * V (hlog l.v - hlog H.Z - shf (v * A.1.Z) a) (hlog l.v - hlog H.Z - shf (v * A.2.Z) b)) ≤ θ * V a b

variable {y ν 𝒜 v j k m} {θ : ℝ}

theorem PM.H_le (F : Sv) : F.H ≤ √F.Z := Real.le_sqrt_of_sq_le ((F.sm.sq_le _).trans_eq (by nsimp [Real.sq_sqrt, e_v]))

theorem Lya.mono {N j' m' N'} (L : Lya y ν 𝒜 v j m N θ) (h : autoParam (j ≤ j' ∧ m ≤ m' ∧ N ≤ N') Nat.dfold._auto_1) : Lya y ν 𝒜 v j' m' N' θ := by
  obtain ⟨_, _, _, _, D, V, _, _, _, d, l⟩ := L
  --> left✝⁶ : Pos 𝒜;  left✝⁵ : 0 ≤ v;  left✝⁴ : 0 < θ;  left✝³ : ∀ (t s : ℝ), 0 < lapA 𝒜 v t s
  --> D : ℝ → Prop;  V : ℝ → ℝ → ℝ;  left✝² : Measurable D;  left✝¹ : Nice fun p => V p.1 p.2
  --> left✝ : ∀ (l z : Pt) (H : Sv), D (hlog l.v - hlog (PM.Z H) - hlog z.v)
  --> d : ∀ (l : Pt) (H A : Sv) (u : ℝ), D u → D (hlog l.v - hlog (PM.Z H) - shf (v * PM.Z A) u)
  --> l : ∀ (a b : ℝ), D a → D b → 1 ≤ V a b ∧ (↑𝒜 fun A => shw (v * PM.Z A.1) a ^ (j + 1) * shw (v * PM.Z A.2) b ^ (m + 1) * ↑y.lam fun l => ↑↑ν fun H => (PM.H H / √(PM.Z H)) ^ N * V (hlog l.v - hlog (PM.Z H) - shf (v * PM.Z A.1) a) (hlog l.v - hlog (PM.Z H) - shf (v * PM.Z A.2) b)) ≤ θ * V a b
  refine ⟨‹_›, ‹_›, ‹_›, ‹_›, D, V, ‹_›, ‹_›, ‹_›, d, fun a b p q => (l a b p q).imp_right (le_trans ?_)⟩
  --> a b : ℝ;  p : D a;  q : D b  ⊢ (long)
  pw A x H
  --> A : Ty;  x : Pt;  H : Sv
  --> ⊢ shw (v * PM.Z A.1) a ^ (j' + 1) * shw (v * PM.Z A.2) b ^ (m' + 1) * ((PM.H H / √(PM.Z H)) ^ N' * V (hlog x.v - hlog (PM.Z H) - shf (v * PM.Z A.1) a) (hlog x.v - hlog (PM.Z H) - shf (v * PM.Z A.2) b)) ≤ shw (v * PM.Z A.1) a ^ (j + 1) * shw (v * PM.Z A.2) b ^ (m + 1) * ((PM.H H / √(PM.Z H)) ^ N * V (hlog x.v - hlog (PM.Z H) - shf (v * PM.Z A.1) a) (hlog x.v - hlog (PM.Z H) - shf (v * PM.Z A.2) b))
  have := (l _ _ (d x H A.1 a p) (d x H A.2 b q)).1
  --> this : 1 ≤ V (hlog x.v - hlog (PM.Z H) - shf (v * PM.Z A.1) a) (hlog x.v - hlog (PM.Z H) - shf (v * PM.Z A.2) b)
  have := H.H_le
  --> this : PM.H H ≤ √(PM.Z H)
  gcongr ?_ * ?_ * (?_ * _) <;> exact pow_le_pow_of_le_one (by nice) (by nice) (by omega)

theorem Lya.unit {N} (h : 20 * ν (fun H => (H.H / √H.Z) ^ N) ≤ θ) (p : autoParam (0 < θ) cfc_id._auto_1) : Lya y ν (.dirac 1) 0 0 0 N θ :=
  ⟨by nice, le_rfl, p, by simp [lapA], fun _ => True, fun _ _ => 1, by nice, by nice, by simpa [shw, Real.exp_nonneg]⟩

theorem Lya.lax (L : Lya y ν 𝒜 v j m (j + k) θ) {d : ℕ} (e : m + 2 = k + 2 * d) (a : SM (Ty × Pt)) :
    let G (t s) := a fun p => a fun q => exp (-(t * p.1.1.Z)) * exp (-(t * q.1.1.Z)) * mm p.1.1 q.1.1 ^ j * mm p.1.2 q.1.2 ^ k * (exp (-(s * p.2.v)) * exp (-(s * q.2.v)))
    (∀ t s, 0 < t → 0 < s → 0 ≤ G t s) ∧ LeInt (|y.lam fun l => ν fun H => a fun p => a fun q => MM l p.1.1 q.1.1 H ^ j / (p.1.1.Z * q.1.1.Z * H.Z + l.v) ^ (j + 1) *
      MM l p.1.2 q.1.2 H ^ k * ((H.Z * l.v) ^ d / (p.2.v * q.2.v * H.Z + l.v) ^ (m + 1))| / θ) fun t s => t ^ j / j.factorial * (s ^ m / m.factorial) * G t s / lapA 𝒜 v t s := by
  obtain ⟨_, _, _, _, D, V, _, _, d0, d1, l⟩ := L
  --> left✝⁵ : Pos 𝒜;  left✝⁴ : 0 ≤ v;  left✝³ : 0 < θ;  left✝² : ∀ (t s : ℝ), 0 < lapA 𝒜 v t s
  --> D : ℝ → Prop;  V : ℝ → ℝ → ℝ;  left✝¹ : Measurable D;  left✝ : Nice fun p => V p.1 p.2
  --> d0 : ∀ (l z : Pt) (H : Sv), D (hlog l.v - hlog (PM.Z H) - hlog z.v)
  --> d1 : ∀ (l : Pt) (H A : Sv) (u : ℝ), D u → D (hlog l.v - hlog (PM.Z H) - shf (v * PM.Z A) u)
  --> l : ∀ (a b : ℝ), D a → D b → 1 ≤ V a b ∧ (↑𝒜 fun A => shw (v * PM.Z A.1) a ^ (j + 1) * shw (v * PM.Z A.2) b ^ (m + 1) * ↑y.lam fun l => ↑↑ν fun H => (PM.H H / √(PM.Z H)) ^ (j + k) * V (hlog l.v - hlog (PM.Z H) - shf (v * PM.Z A.1) a) (hlog l.v - hlog (PM.Z H) - shf (v * PM.Z A.2) b)) ≤ θ * V a b
  intro G
  --> G : ℝ → ℝ → ℝ
  --> ⊢ (∀ (t s : ℝ), 0 < t → 0 < s → 0 ≤ G t s) ∧ LeInt (|↑y.lam fun l => ↑↑ν fun H => ↑a fun p => ↑a fun q => MM l p.1.1 q.1.1 H ^ j / (PM.Z p.1.1 * PM.Z q.1.1 * PM.Z H + l.v) ^ (j + 1) * MM l p.1.2 q.1.2 H ^ k * ((PM.Z H * l.v) ^ d / (p.2.v * q.2.v * PM.Z H + l.v) ^ (m + 1))| / θ) fun t s => t ^ j / ↑j.factorial * (s ^ m / ↑m.factorial) * G t s / lapA 𝒜 v t s
  let σ : SM (State j k) := ((y.lam.prod ν.sm).dens fun p => 1 / √p.2.Z ^ (j + k)).bind fun p =>
    (replicas j k (p.2, p.2)).map fun z => (hlog p.1.v - hlog p.2.Z, hlog p.1.v - hlog p.2.Z, fun i => hlog p.1.v - z i)
  let α : SM (State j k) := (a.dens fun p => 1 / (√p.1.1.Z ^ (j + 1) * √p.2.v ^ (m + 1))).bind fun p => (replicas j k p.1).map (hlog p.1.1.Z, hlog p.2.v, ·)
  let J (b : SM (State j k)) : SM (State j k) := (b.prod σ).map fun p => p.2 - p.1
  let W (b : SM (State j k)) : SM (State j k) := ((b.prod 𝒜).dens fun p => shw (v * p.2.1.Z) p.1.1 ^ (j + 1) * shw (v * p.2.2.Z) p.1.2.1 ^ (m + 1)).map
    fun p => (shf (v * p.2.1.Z) p.1.1, shf (v * p.2.2.Z) p.1.2.1, p.1.2.2)
  let P (A B) (x z : State j k) := krep x.2.2 z.2.2 * (kA A x.1 z.1 ^ (j + 1) * kA B x.2.1 z.2.1 ^ (m + 1))
  let B (a b : SM (State j k)) := a fun x => b (P 0 0 x)
  let g (t s) (a b : SM (State j k)) := a fun x => ew j t x.1 * ew m s x.2.1 * b fun z => ew j t z.1 * ew m s z.2.1 * krep x.2.2 z.2.2
  have ks (x z : State j k) : krep x.2.2 z.2.2 = krep z.2.2 x.2.2 := by simp only [krep, abs_sub_comm]
  have g0 (t s) (_ : 0 < t) (_ : 0 < s) (a) : 0 ≤ g t s a a := krep_nn (a.dens fun x => ew j t x.1 * ew m s x.2.1) (·.2.2)
  have g1 (t s) (_ : 0 < t) (_ : 0 < s) : G t s = g t s α α := by
    dsimp [G, g, α]; pw p q; nsimp [SM.e_cmul, replicas_two, ew, exp_hlog, Real.sq_sqrt]; /-> p q : Ty × Pt  ⊢ (long) -/ field
  have I (𝒜 : SM Ty) (v) (_ : 0 ≤ v) (a b : SM (State j k)) : HasInt₂ (fun t s => t ^ j / j.factorial * (s ^ m / m.factorial) * (lapA 𝒜 v t s * g t s a b))
      (𝒜 fun A => a fun x => b (P (v * A.1.Z) (v * A.2.Z) x)) :=
    ((𝒜.prod (a.prod b)).hasInt₂ (fun p => krep p.2.1.2.2 p.2.2.2.2) (fun p => hasInt_kA j (v * p.1.1.Z) p.2.1.1 p.2.2.1)
      fun p => hasInt_kA m (v * p.1.2.Z) p.2.1.2.1 p.2.2.2.1).congr fun t s _ _ => by dsimp [lapA, g]; pw A x z; ring
  have w (a b) : B a (W b) = 𝒜 fun A => a fun x => b (P (v * A.1.Z) (v * A.2.Z) x) := by dsimp [B, W]; pw x z A; nsimp [P, kA_shf (_ * _)]; /-> x z : State j k;  A : Ty  ⊢ shw (v * PM.Z A.1) z.1 ^ (j + 1) * shw (v * PM.Z A.2) z.2.1 ^ (m + 1) * (krep x.2.2 z.2.2 * (kA 0 x.1 (shf (v * PM.Z A.1) z.1) ^ (j + 1) * kA 0 x.2.1 (shf (v * PM.Z A.2) z.2.1) ^ (m + 1))) = krep x.2.2 z.2.2 * ((shw (v * PM.Z A.1) z.1 * kA 0 x.1 (shf (v * PM.Z A.1) z.1)) ^ (j + 1) * (shw (v * PM.Z A.2) z.2.1 * kA 0 x.2.1 (shf (v * PM.Z A.2) z.2.1)) ^ (m + 1)) -/ ring
  have ps (A B x z) : P A B x z = P A B z x := by simp only [P, ks x, kA_comm]
  have bs (a b) : B a b = B b a := by unfold B; pw x z; /-> x z : State j k  ⊢ P 0 0 x z = P 0 0 z x -/ apply ps
  obtain ⟨C, _, c⟩ := Nice.bound (f := fun x => α (P 0 0 x)) (by nice)
  --> C : ℝ;  left✝ : C > 0;  c : ∀ (x : State j k), |↑α (P 0 0 x)| ≤ C
  obtain ⟨U, _, u⟩ := ‹Nice₂ V›.bound
  --> U : ℝ;  left✝ : U > 0;  u : ∀ (x : ℝ × ℝ), |V x.1 x.2| ≤ U
  obtain ⟨C', c'⟩ := (J α).exists_bnd
  --> C' : ℝ;  c' : (J α).Bnd C'
  have bd (n) : ∀ f C, Nice f → 0 ≤ C → (∀ x : State j k, D x.1 → D x.2.1 → |f x| ≤ C * V x.1 x.2.1) → |((J ∘ W)^[n] (J α)) f| ≤ C * U * C' * θ ^ n := by
    induction n <;> intro f C _a _b h
    --> left✝¹ : C✝ > 0;  c : ∀ (x : State j k), |↑α (P 0 0 x)| ≤ C✝;  f : State j k → ℝ;  _a : Nice f
    --> _b : 0 ≤ C;  h : ∀ (x : State j k), D x.1 → D x.2.1 → |f x| ≤ C * V x.1 x.2.1
    --> ⊢ |↑((J ∘ W)^[0] (J α)) f| ≤ C * U * C' * θ ^ 0
    case zero =>
      refine le_trans (le_of_eq (congrArg _ ?_)) ((c' (fun x => ind (D x.1) * ind (D x.2.1) * f x) _ (by nice) (by nice) fun x => ?_).trans (mul_one _).ge)
      --> ⊢ ↑((J ∘ W)^[0] (J α)) f = ↑(J α) fun x => ind (D x.1) * ind (D x.2.1) * f x
      · dsimp [J, α, σ]; pw p x l H z; /-> p : Ty × Pt;  x : Fin j ⊕ Fin k → ℝ;  l : Pt;  H : Sv;  z : Fin j ⊕ Fin k → ℝ  ⊢ (long) -/ simp [d0, Pt.of_v (a := p.1.1.Z) ▸ d0 l (.of p.1.1.Z) H]
      --> x : State j k  ⊢ |ind (D x.1) * ind (D x.2.1) * f x| ≤ C * U
      nsimp [abs_mul, abs_of_nonneg ind.nn, mul_assoc]
      --> ⊢ ind (D x.1) * (ind (D x.2.1) * |f x|) ≤ C * U
      exact ind_mul_le fun p => ind_mul_le fun q => by grw [h x p q, ← u (x.1, x.2.1), ← le_abs_self]
    --> left✝¹ : C✝ > 0;  c : ∀ (x : State j k), |↑α (P 0 0 x)| ≤ C✝
    --> a✝ : ∀ (f : State j k → ℝ) (C : ℝ), Nice f → 0 ≤ C → (∀ (x : State j k), D x.1 → D x.2.1 → |f x| ≤ C * V x.1 x.2.1) → |↑((J ∘ W)^[n✝] (J α)) f| ≤ C * U * C' * θ ^ n✝
    --> f : State j k → ℝ;  _a : Nice f;  _b : 0 ≤ C
    --> h : ∀ (x : State j k), D x.1 → D x.2.1 → |f x| ≤ C * V x.1 x.2.1
    --> ⊢ |↑((J ∘ W)^[n✝ + 1] (J α)) f| ≤ C * U * C' * θ ^ (n✝ + 1)
    case succ n ih =>
    --> ih : ∀ (f : State j k → ℝ) (C : ℝ), Nice f → 0 ≤ C → (∀ (x : State j k), D x.1 → D x.2.1 → |f x| ≤ C * V x.1 x.2.1) → |↑((J ∘ W)^[n] (J α)) f| ≤ C * U * C' * θ ^ n
    --> ⊢ |↑((J ∘ W)^[n + 1] (J α)) f| ≤ C * U * C' * θ ^ (n + 1)
    rw [Function.iterate_succ_apply']
    --> ⊢ |↑((J ∘ W) ((J ∘ W)^[n] (J α))) f| ≤ C * U * C' * θ ^ (n + 1)
    refine (ih (fun x => J (W (.dirac x)) f) (C * θ) (by nice) (by nice) fun x p q => ?_).trans_eq (by ring)
    --> x : State j k;  p : D x.1;  q : D x.2.1  ⊢ |↑(J (W (SM.dirac x))) f| ≤ C * θ * V x.1 x.2.1
    grw [mul_assoc, ← (l _ _ p q).2, abs_le']; dsimp [J, W, σ]; simp only [div_pow, ← replicas_one]
    constructor <;> pw A r H z <;> have := abs_le'.1 (h (_, _, (fun i => hlog r.v - z i) - x.2.2) (d1 r H A.1 _ p) (d1 r H A.2 _ q)) <;>
      [have := this.1; have := this.2] <;> linear_combination shw (v * A.1.Z) x.1 ^ (j + 1) * shw (v * A.2.Z) x.2.1 ^ (m + 1) / √H.Z ^ (j + k) * this
  refine ⟨fun t s p q => g1 t s p q ▸ g0 t s p q α, fun N h => le_trans (le_of_eq ?_) (doubling B J W (fun a b => ?_) (fun a b => ?_) α ‹0 < θ› (fun b c => ?_)
    fun n => (congrArg abs (bs ..)).trans_le <| bd n (fun x => α (P 0 0 x)) C (by nice) (by nice) fun x p q => by grw [← (l _ _ p q).1, c, mul_one])⟩
  --> N : ℝ
  --> h : ∀ (f : ℝ → ℝ → ℝ) (w : ℝ), HasInt₂ f w → (∀ (t s : ℝ), 0 < t → 0 < s → f t s ≤ (fun t s => t ^ j / ↑j.factorial * (s ^ m / ↑m.factorial) * G t s / lapA 𝒜 v t s) t s) → w ≤ N
  --> ⊢ … / θ = |B α (J α)| / θ
  · congr 2; dsimp [B, J, α, σ, P]; pw l H p q
    --> l : Pt;  H : Sv;  p q : Ty × Pt  ⊢ (long)
    have : (H.Z * l.v) ^ d = (√H.Z * √l.v) ^ (m + 2) / (√H.Z * √l.v) ^ k := by rw [e, pow_add]; nsimp [pow_mul, mul_pow, Real.sq_sqrt]; /-> ⊢ PM.Z H ^ d * l.v ^ d = √(PM.Z H) ^ k * √l.v ^ k * (PM.Z H ^ d * l.v ^ d) / (√(PM.Z H) ^ k * √l.v ^ k) -/ field
    nsimp [SM.e_cmul, SM.e_mulc, replicas_three, kA_hlog, this, div_pow]; field
  --> N : ℝ
  --> h : ∀ (f : ℝ → ℝ → ℝ) (w : ℝ), HasInt₂ f w → (∀ (t s : ℝ), 0 < t → 0 < s → f t s ≤ (fun t s => t ^ j / ↑j.factorial * (s ^ m / ↑m.factorial) * G t s / lapA 𝒜 v t s) t s) → w ≤ N
  --> a b : SM (State j k)  ⊢ B (J a) b = B a (J b)
  · dsimp [B, J]; pw x c z; /-> x c z : State j k  ⊢ P 0 0 (c - x) z = P 0 0 x (c - z) -/ simp only [P, krep, Prod.fst_sub, Prod.snd_sub, Pi.sub_apply, kA_refl, abs_sub_comm (x.2.2 _), sub_right_comm _ (x.2.2 _)]
  --> N : ℝ
  --> h : ∀ (f : ℝ → ℝ → ℝ) (w : ℝ), HasInt₂ f w → (∀ (t s : ℝ), 0 < t → 0 < s → f t s ≤ (fun t s => t ^ j / ↑j.factorial * (s ^ m / ↑m.factorial) * G t s / lapA 𝒜 v t s) t s) → w ≤ N
  --> a b : SM (State j k)  ⊢ B (W a) b = B a (W b)
  · rw [bs, w, w]; pw A x z; /-> A : Ty;  x z : State j k  ⊢ P (v * PM.Z A.1) (v * PM.Z A.2) x z = P (v * PM.Z A.1) (v * PM.Z A.2) z x -/ apply ps
  --> N : ℝ
  --> h : ∀ (f : ℝ → ℝ → ℝ) (w : ℝ), HasInt₂ f w → (∀ (t s : ℝ), 0 < t → 0 < s → f t s ≤ (fun t s => t ^ j / ↑j.factorial * (s ^ m / ↑m.factorial) * G t s / lapA 𝒜 v t s) t s) → w ≤ N
  --> b : SM (State j k);  c : ℝ  ⊢ 2 * c * B α b ≤ c ^ 2 * B b (W b) + N
  rw [← sub_le_iff_le_add', w]
  --> ⊢ (2 * c * B α b - c ^ 2 * ↑𝒜 fun A => ↑b fun x => ↑b (P (v * PM.Z A.1) (v * PM.Z A.2) x)) ≤ N
  refine le_trans (by simp [B]) (h _ _ (((I (.dirac 1) 0 le_rfl α b).cmul (2 * c)).sub ((I 𝒜 v ‹_› b b).cmul (c ^ 2))) fun t s p q => ?_)
  --> t s : ℝ;  p : 0 < t;  q : 0 < s
  --> ⊢ 2 * c * (t ^ j / ↑j.factorial * (s ^ m / ↑m.factorial) * (lapA (SM.dirac 1) 0 t s * g t s α b)) - c ^ 2 * (t ^ j / ↑j.factorial * (s ^ m / ↑m.factorial) * (lapA 𝒜 v t s * g t s b b)) ≤ (fun t s => t ^ j / ↑j.factorial * (s ^ m / ↑m.factorial) * G t s / lapA 𝒜 v t s) t s
  have u := g0 t s p q (α - (c * lapA 𝒜 v t s) • b)
  --> u : 0 ≤ g t s (α - (c * lapA 𝒜 v t s) • b) (α - (c * lapA 𝒜 v t s) • b)
  have : g t s b α = g t s α b := by unfold g; pw x z; rw [ks]; /-> x z : State j k  ⊢ ew j t x.1 * ew m s x.2.1 * (ew j t z.1 * ew m s z.2.1 * krep z.2.2 x.2.2) = ew j t z.1 * ew m s z.2.1 * (ew j t x.1 * ew m s x.2.1 * krep z.2.2 x.2.2) -/ ring
  beta_reduce; rw [g1 t s p q, le_div_iff₀ (by nice), show lapA _ 0 t s = 1 by simp [lapA]]
  --> ⊢ (2 * c * (… * (1 * g t s α b)) - …) * lapA 𝒜 v t s ≤ … * g t s α α
  simp only [g, SM.sub_apply, SM.smul_apply, mul_sub, mul_left_comm _ (c * _), SM.e_sub, SM.e_cmul] at u this ⊢
  --> this : (↑b fun x => ew j t x.1 * ew m s x.2.1 * ↑α fun z => ew j t z.1 * ew m s z.2.1 * krep x.2.2 z.2.2) = ↑α fun x => ew j t x.1 * ew m s x.2.1 * ↑b fun z => ew j t z.1 * ew m s z.2.1 * krep x.2.2 z.2.2
  --> ⊢ (2 * c * (… * (1 * ↑α fun x => ew j t x.1 * ew m s x.2.1 * ↑b fun z => ew j t z.1 * ew m s z.2.1 * krep x.2.2 z.2.2)) - c ^ 2 * (… * (lapA 𝒜 v t s * ↑b fun x => ew j t x.1 * ew m s x.2.1 * ↑b fun z => ew j t z.1 * ew m s z.2.1 * krep x.2.2 z.2.2))) * lapA 𝒜 v t s ≤ … * ↑α fun x => ew j t x.1 * ew m s x.2.1 * ↑α fun z => ew j t z.1 * ew m s z.2.1 * krep x.2.2 z.2.2
  linear_combination t ^ j / j.factorial * (s ^ m / m.factorial) * (u + c * lapA 𝒜 v t s * this.symm)

end

section -- Edge
/-! Two bounds on the edge term beyond level 0. -/
variable {X ι κ : Type} [MeasurableSpace X] {y : Par} {ν : PM Sv} {π : PM Ty} {Δ 𝒜 : SM Ty} {v θ : ℝ} {j k : ℕ}

/-- A dominated series. -/
structure DSum (f : ι → X → ℝ) (g : X → ℝ) : Prop where
  sum : ∀ x, HasSum (f · x) (g x)
  dom : ∃ u, Summable u ∧ ∀ i x, |f i x| ≤ u i
  meas : autoParam (∀ i, Measurable (f i)) cfc_id._auto_1

theorem DSum.mul [Countable ι] [Countable κ] {f : ι → X → ℝ} {f' : κ → X → ℝ} {g g'} (μ : SM X) : DSum f g → DSum f' g' →
    HasSum (fun i : ι × κ => μ fun x => f i.1 x * f' i.2 x) (μ fun x => g x * g' x)
  | ⟨a, ⟨u, s, b⟩, _⟩, ⟨a', ⟨u', s', b'⟩, _⟩ =>
    μ.hasSum' (fun x => (a x).mul (a' x) (summable_mul_of_summable_norm (a x).summable.norm (a' x).summable.norm))
      (summable_mul_of_summable_norm s.norm s'.norm) fun i x => norm_mul_le_of_le (α := ℝ) (b i.1 x) (b' i.2 x)

theorem DSum.exp (f : X → ℝ) (n : autoParam (Nice f) cfc_id._auto_1) : DSum (fun n x => f x ^ n / n.factorial) fun x => exp (f x) where
  sum _ := hasSum_exp _
  dom := let ⟨B, b⟩ := n.2; ⟨_, (hasSum_exp B).summable, fun n x => by grw [abs_div, abs_pow, b, Nat.abs_cast]⟩

def entC (k : ℕ) (K : ℝ) : ℝ := if k = 0 then K * log K else if k = 1 then -(log K + 1) else K / K ^ k / (k * (k - 1) : ℕ)

theorem DSum.edge (M K : X → ℝ) (l : ∀ x, M x ≤ K x / 2) (p : autoParam (∀ x, 0 ≤ M x) cfc_id._auto_1) (_ : autoParam (Nice M) cfc_id._auto_1) (_ : autoParam (UPos K) cfc_id._auto_1) :
    DSum (fun j x => M x ^ j / K x ^ (j + 1)) (fun x => (K x - M x)⁻¹) ∧ DSum (fun k x => M x ^ k * entC k (K x)) fun x => (K x - M x) * log (K x - M x) := by
  have h (x) : |M x / K x| < 1 := by grw [abs_of_nonneg (by nice), l]; field_simp; /-> ⊢ 1 < 2 -/ simp
  have d (x) : 0 < K x - M x := by grw [l, sub_half]; /-> ⊢ 0 < K x / 2 -/ nice
  obtain ⟨A, _, a⟩ := Nice.bound (f := fun x => (K x)⁻¹) (by nice)
  --> A : ℝ;  left✝ : A > 0;  a : ∀ (x : X), |(K x)⁻¹| ≤ A
  obtain ⟨B, _, b⟩ := Nice.bound (f := fun x => K x * (|log (K x)| + 1)) (by nice)
  --> B : ℝ;  left✝ : B > 0;  b : ∀ (x : X), |K x * (|log (K x)| + 1)| ≤ B
  refine ⟨⟨fun x => ?_, ⟨_, summable_geometric_two.mul_left A, fun j x => ?_⟩, by nice⟩, fun x => ?_, ⟨_, summable_geometric_two.mul_left B, fun k x => ?_⟩, by nice⟩
  --> x : X  ⊢ HasSum (fun x_1 => M x ^ x_1 / K x ^ (x_1 + 1)) (K x - M x)⁻¹
  · convert! (hasSum_geometric_of_abs_lt_one (h x)).div_const (K x) using 1; ext; ring; /-> ⊢ (K x - M x)⁻¹ = (1 - M x / K x)⁻¹ / K x -/ field
  --> j : ℕ;  x : X  ⊢ |M x ^ j / K x ^ (j + 1)| ≤ A * (1 / 2) ^ j
  · grw [abs_of_nonneg (by nice), l, ← a x, ← le_abs_self]; /-> ⊢ (K x / 2) ^ j / K x ^ (j + 1) ≤ (K x)⁻¹ * (1 / 2) ^ j -/ simp [div_pow, pow_succ, field]
  --> x : X  ⊢ HasSum (fun x_1 => M x ^ x_1 * entC x_1 (K x)) ((K x - M x) * log (K x - M x))
  · have s := Real.hasSum_pow_div_log_of_abs_lt_one (h x)
    --> s : HasSum (fun n => (M x / K x) ^ (n + 1) / (↑n + 1)) (-log (1 - M x / K x))
    rw [← hasSum_nat_add_iff' 2]
    --> ⊢ HasSum (fun n => M x ^ (n + 2) * entC (n + 2) (K x)) ((K x - M x) * log (K x - M x) - ∑ i ∈ range 2, M x ^ i * entC i (K x))
    convert! (s.mul_left (M x)).sub (((hasSum_nat_add_iff' 1).2 s).mul_left (K x)) using 1
    --> ⊢ … = fun b => M x * ((M x / K x) ^ (b + 1) / (↑b + 1)) - K x * ((M x / K x) ^ (b + 1 + 1) / (↑(b + 1) + 1))
    · ext k; simp [entC, div_pow, pow_add]; /-> k : ℕ  ⊢ M x ^ k * M x ^ 2 * (K x / (K x ^ k * K x ^ 2) / ((↑k + 2) * (↑k + 1))) = M x * (M x ^ k / K x ^ k * (M x / K x) / (↑k + 1)) - K x * (M x ^ k / K x ^ k * (M x / K x) * (M x / K x) / (↑k + 1 + 1)) -/ field
    --> ⊢ (K x - M x) * log (K x - M x) - … = M x * -log (1 - M x / K x) - K x * (-log (1 - M x / K x) - ∑ i ∈ range 1, (M x / K x) ^ (i + 1) / (↑i + 1))
    nsimp [one_sub_div, Real.log_div]; simp [sum_range_succ, entC]; /-> ⊢ (K x - M x) * log (K x - M x) - (K x * log (K x) + M x * (-1 + -log (K x))) = M x * (log (K x) - log (K x - M x)) - K x * (log (K x) - log (K x - M x) - M x / K x) -/ field
  --> k : ℕ;  x : X  ⊢ |M x ^ k * entC k (K x)| ≤ B * (1 / 2) ^ k
  grw [abs_mul, abs_of_nonneg (by nice), l, ← b x, ← le_abs_self (_ * _)]
  --> ⊢ (K x / 2) ^ k * |entC k (K x)| ≤ K x * (|log (K x)| + 1) * (1 / 2) ^ k
  obtain _ | _ | k := k
  --> ⊢ (K x / 2) ^ 0 * |entC 0 (K x)| ≤ K x * (|log (K x)| + 1) * (1 / 2) ^ 0
  · simp [entC, abs_of_pos (show 0 < K x by nice), mul_add]; /-> ⊢ 0 ≤ K x -/ nice
  --> ⊢ (K x / 2) ^ (0 + 1) * |entC (0 + 1) (K x)| ≤ K x * (|log (K x)| + 1) * (1 / 2) ^ (0 + 1)
  · simp only [entC, ↓reduceIte, zero_add, one_ne_zero]; grw [abs_neg, abs_add_le]; /-> ⊢ (K x / 2) ^ 1 * (|log (K x)| + |1|) ≤ K x * (|log (K x)| + 1) * (1 / 2) ^ 1 -/ simp [field]
  --> ⊢ (K x / 2) ^ (k + 1 + 1) * |entC (k + 1 + 1) (K x)| ≤ K x * (|log (K x)| + 1) * (1 / 2) ^ (k + 1 + 1)
  simp only [entC, Nat.reduceEqDiff, ↓reduceIte]
  --> ⊢ (K x / 2) ^ (k + 1 + 1) * |K x / K x ^ (k + 1 + 1) / ↑((k + 1 + 1) * (k + 1 + 1 - 1))| ≤ …
  grw [abs_of_nonneg (by nice), ← abs_nonneg, div_le_self (by nice) (Nat.one_le_cast.2 (by simp [Nat.one_le_iff_ne_zero]))]; /-> ⊢ (K x / 2) ^ (k + 1 + 1) * (K x / K x ^ (k + 1 + 1)) ≤ K x * (0 + 1) * (1 / 2) ^ (k + 1 + 1) -/ simp [div_pow, field]

theorem Dk.edge (A l : ℝ) (_ : 0 < A) (_ : 0 < l) (k) : ∃ g : ℝ → ℝ → ℝ, (Nice fun p : Sv × Pt => g p.1.Z p.2.v) ∧
    (∀ z, 0 < z → Dk k (fun w => entC k (z * w * A + l)) (g z)) ∧ ∀ w, 0 < w → Dk k (g · w) fun z =>
      (-1) ^ (2 - k) * (k.dist 2).factorial / k.factorial * ((A * l) ^ (2 - k) / (z * w * A + l) ^ (k.dist 2 + 1)) := by
  obtain _ | _ | k := k <;> simp [entC, Nat.dist, add_assoc]
  --> ⊢ ∃ g, (Nice fun p => g (PM.Z p.1) p.2.v) ∧ (∀ (z : ℝ), 0 < z → Dk 0 (fun w => (z * w * A + l) * log (z * w * A + l)) (g z)) ∧ ∀ (w : ℝ), 0 < w → Dk 0 (fun x => g x w) fun z => 2 * ((A * l) ^ 2 / (z * w * A + l) ^ 3)
  · exact ⟨fun z w => (z * A) ^ 2 / (z * w * A + l), by nice, fun z _ => .zero (f' := fun w => z * A * (log (z * w * A + l) + 1)) {},
      fun w _ => .zero (f' := fun z => A ^ 2 * z * (z * w * A + 2 * l) / (z * w * A + l) ^ 2) {}⟩
  --> ⊢ ∃ g, (Nice fun p => g (PM.Z p.1) p.2.v) ∧ (∀ (z : ℝ), 0 < z → Dk 1 (fun w => -1 + -log (z * w * A + l)) (g z)) ∧ ∀ (w : ℝ), 0 < w → Dk 1 (fun x => g x w) fun z => -(A * l / (z * w * A + l) ^ 2)
  · exact ⟨fun z w => -(z * A) / (z * w * A + l), by nice, fun z _ => .one, fun w _ => .one⟩
  --> ⊢ ∃ g, (Nice fun p => g (PM.Z p.1) p.2.v) ∧ (∀ (z : ℝ), 0 < z → Dk (k + 2) (fun w => (z * w * A + l) / (z * w * A + l) ^ (k + 2) / ((↑k + 2) * (↑k + 1))) (g z)) ∧ ∀ (w : ℝ), 0 < w → Dk (k + 2) (fun x => g x w) fun z => ↑k.factorial / ↑(k + 2).factorial * ((z * w * A + l) ^ (k + 1))⁻¹
  exact ⟨fun z w => entC (k + 2) (z * w * A + l), by nice, fun _ _ => .two (by simp [entC]), fun _ _ => .two fun _ _ => by simp [entC, Nat.factorial_succ, pow_add]; /-> x✝² : 0 < x✝³;  x✝ : 1 ≤ x✝¹  ⊢ (x✝¹ * x✝³ * A + l) / ((x✝¹ * x✝³ * A + l) ^ k * (x✝¹ * x✝³ * A + l) ^ 2) / ((↑k + 2) * (↑k + 1)) = ↑k.factorial / ((↑k + 1 + 1) * ((↑k + 1) * ↑k.factorial)) * ((x✝¹ * x✝³ * A + l)⁻¹ * ((x✝¹ * x✝³ * A + l) ^ k)⁻¹) -/ field⟩

theorem Dk.twice {f g h : ℝ → ℝ → ℝ} (a : ∀ z, 0 < z → Dk k (f z) (g z)) (b : ∀ w, 0 < w → Dk k (g · w) (h · w)) (z : Flat Δ) (w : Sv → Sv → ℝ) (m : Pt → Pt → ℝ)
    (_ : autoParam (Nice fun p : Sv × Pt => g p.1.Z p.2.v) cfc_id._auto_1) (_ : autoParam (Nice fun p : Pt × Pt => h p.1.v p.2.v) cfc_id._auto_1) (_ : autoParam (Nice₂ w) cfc_id._auto_1) (_ : autoParam (Nice₂ m) cfc_id._auto_1) :
    Δ (fun p => Δ fun q => w p.1 q.1 * p.2 (fun x => q.2 (m x)) ^ k * f p.2.Z q.2.Z) =
      Δ fun p => Pk k p.2 fun c => Δ fun q => Pk k q.2 fun d => w p.1 q.1 * p.2 (fun x => q.2 (m x)) ^ k * h c.v d.v := by
  replace a := fun p : Ty => a p.2.Z (by nice) Δ z (w p.1) (fun y => p.2 (m · y)) (by nice) (by nice)
  --> a : ∀ (p : Ty), (↑Δ fun p_1 => w p.1 p_1.1 * (↑↑p_1.2 fun y => ↑↑p.2 fun x => m x y) ^ k * f (PM.Z p.2) (PM.Z p_1.2)) = ↑Δ fun p_1 => w p.1 p_1.1 * (↑↑p_1.2 fun y => ↑↑p.2 fun x => m x y) ^ k * ↑(Pk k p_1.2) fun c => g (PM.Z p.2) c.v
  replace b := Δ.congr fun q => (Pk k q.2).congr fun d => b d.v (by nice) Δ z (w · q.1) (fun x => q.2 (m x)) (by nice) (by nice)
  --> b : (↑Δ fun q => ↑(Pk k q.2) fun d => ↑Δ fun p => w p.1 q.1 * (↑↑p.2 fun x => ↑↑q.2 (m x)) ^ k * (fun x => g x d.v) (PM.Z p.2)) = ↑Δ fun q => ↑(Pk k q.2) fun d => ↑Δ fun p => w p.1 q.1 * (↑↑p.2 fun x => ↑↑q.2 (m x)) ^ k * ↑(Pk k p.2) fun c => (fun x => h x d.v) c.v
  simp only [← SM.swap _ _ (k := m)] at a
  --> a : ∀ (p : Ty), (↑Δ fun p_1 => w p.1 p_1.1 * (↑↑p.2 fun x => ↑↑p_1.2 (m x)) ^ k * f (PM.Z p.2) (PM.Z p_1.2)) = ↑Δ fun p_1 => w p.1 p_1.1 * (↑↑p.2 fun x => ↑↑p_1.2 (m x)) ^ k * …
  simp only [a]; refine .trans ?_ (b.trans ?_)
  --> ⊢ (↑Δ fun p => ↑Δ fun p_1 => w p.1 p_1.1 * (↑↑p.2 fun x => ↑↑p_1.2 (m x)) ^ k * ↑(Pk k p_1.2) fun c => g (PM.Z p.2) c.v) = ↑Δ fun q => ↑(Pk k q.2) fun d => ↑Δ fun p => … * (fun x => g x d.v) (PM.Z p.2)
  · rw [SM.swap ..]; pw q (d : Pk ..) p; /-> q : Ty;  d : Pt;  p : Ty  ⊢ … * g (PM.Z p.2) d.v = w p.1 q.1 * (↑↑p.2 fun x => ↑↑q.2 (m x)) ^ k * (fun x => g x d.v) (PM.Z p.2) -/ rfl
  --> ⊢ (↑Δ fun q => ↑(Pk k q.2) fun d => ↑Δ fun p => … * ↑(Pk k p.2) fun c => (fun x => h x d.v) c.v) = …
  symm; simp only [← SM.e_cmul]; rw [SM.congr _ fun p => SM.swap .., SM.swap ..]; pw q (d : Pk ..) p c; /-> q : Ty;  d : Pt;  p : Ty;  c : Pt  ⊢ … = w p.1 q.1 * (↑↑p.2 fun x => ↑↑q.2 (m x)) ^ k * h c.v d.v -/ rfl

def Q0 (y : Par) (ν : PM Sv) (Δ : SM Ty) (j := 0) (k := 0) : ℝ := y.lam fun l => ν fun H => Δ fun p => Δ fun q =>
  MM l p.1 q.1 H ^ j / (p.1.Z * q.1.Z * H.Z + l.v) ^ (j + 1) * MM l p.2 q.2 H ^ k * entC k (p.2.Z * q.2.Z * H.Z + l.v)

theorem Flat.Q0_eq (z : Flat Δ) : Q0 y ν Δ j k = (-1) ^ (2 - k) * (k.dist 2).factorial / k.factorial * y.lam fun l => ν fun H => Δ fun p => Pk k p.2 fun c => Δ fun q => Pk k q.2 fun d =>
    MM l p.1 q.1 H ^ j / (p.1.Z * q.1.Z * H.Z + l.v) ^ (j + 1) * MM l p.2 q.2 H ^ k * ((H.Z * l.v) ^ (2 - k) / (c.v * d.v * H.Z + l.v) ^ (k.dist 2 + 1)) := by
  unfold Q0; pw l H
  --> l : Pt;  H : Sv
  --> ⊢ (↑Δ fun p => ↑Δ fun q => … * entC k (PM.Z p.2 * PM.Z q.2 * PM.Z H + l.v)) = (-1) ^ (2 - k) * ↑(k.dist 2).factorial / ↑k.factorial * ↑Δ fun p => ↑(Pk k p.2) fun c => ↑Δ fun q => ↑(Pk k q.2) fun d => MM l p.1 q.1 H ^ j / (PM.Z p.1 * PM.Z q.1 * PM.Z H + l.v) ^ (j + 1) * MM l p.2 q.2 H ^ k * …
  obtain ⟨g, _, a, b⟩ := Dk.edge H.Z l.v (by nice) (by nice) k
  --> g : ℝ → ℝ → ℝ;  left✝ : Nice fun p => g (PM.Z p.1) p.2.v
  --> a : ∀ (z : ℝ), 0 < z → Dk k (fun w => entC k (z * w * PM.Z H + l.v)) (g z)
  --> b : ∀ (w : ℝ), 0 < w → Dk k (fun x => g x w) fun z => (-1) ^ (2 - k) * ↑(k.dist 2).factorial / ↑k.factorial * ((PM.Z H * l.v) ^ (2 - k) / (z * w * PM.Z H + l.v) ^ (k.dist 2 + 1))
  refine (Dk.twice a b z (fun F G => MM l F G H ^ j / (F.Z * G.Z * H.Z + l.v) ^ (j + 1)) fun a b => H fun c => min (a.v * b.v * c.v) l.v).trans ?_
  pw p c q d; /-> p : Ty;  c : Pt;  q : Ty;  d : Pt  ⊢ … * (↑↑p.2 fun x => ↑↑q.2 fun b => ↑↑H fun c => min (x.v * b.v * c.v) l.v) ^ k * (… * …) = (-1) ^ (2 - k) * ↑(k.dist 2).factorial / ↑k.factorial * (MM l p.1 q.1 H ^ j / (PM.Z p.1 * PM.Z q.1 * PM.Z H + l.v) ^ (j + 1) * MM l p.2 q.2 H ^ k * ((PM.Z H * l.v) ^ (2 - k) / (c.v * d.v * PM.Z H + l.v) ^ (k.dist 2 + 1))) -/ exact mul_left_comm ..

theorem LeInt.cmul {f} (h : LeInt v f) (c : ℝ) (p : autoParam (0 < c) cfc_id._auto_1) : LeInt (c * v) fun t s => c * f t s := fun _ k =>
  (le_div_iff₀' p).1 (h _ fun _ _ a b => (le_div_iff₀' p).2 (k _ _ (a.cmul c) fun t s p q => by grw [b t s p q]))

def normLev (Δ : SM Ty) (j k : ℕ) (t s : ℝ) : ℝ := t ^ j / j.factorial * (s ^ k / k.factorial) / s ^ 2 * Δ fun p => Δ fun q =>
  exp (-(t * p.1.Z)) * exp (-(t * q.1.Z)) * mm p.1 q.1 ^ j * mm p.2 q.2 ^ k * (exp (-(s * p.2.Z)) * exp (-(s * q.2.Z)))

theorem Lya.level (L : Lya y ν 𝒜 v j (k.dist 2) (j + k) θ) (z : Flat Δ) {w : ℝ → ℝ → ℝ} (l : ∀ t s, θ / lapA 𝒜 v t s ≤ w t s) :
    LeInt (Q0 y ν Δ j k) (fun t s => w t s * normLev Δ j k t s) ∧ ∀ t s, 0 < t → 0 < s → 0 ≤ w t s * normLev Δ j k t s := by
  have d : k.dist 2 + 2 = k + 2 * (2 - k) := by unfold Nat.dist; /-> ⊢ k - 2 + (2 - k) + 2 = k + 2 * (2 - k) -/ omega
  obtain ⟨a, b⟩ := L.lax d (Δ.bind fun p => (Pk k p.2).map (p, ·))
  --> a : ∀ (t s : ℝ), 0 < t → 0 < s → 0 ≤ (fun t s => ↑(Δ.bind (fun p => (Pk k p.2).map (fun x => (p, x)) ⋯) ⋯) fun p => ↑(Δ.bind (fun p => (Pk k p.2).map (fun x => (p, x)) ⋯) ⋯) fun q => exp (-(t * PM.Z p.1.1)) * exp (-(t * PM.Z q.1.1)) * mm p.1.1 q.1.1 ^ j * mm p.1.2 q.1.2 ^ k * (exp (-(s * p.2.v)) * exp (-(s * q.2.v)))) t s
  obtain ⟨-, -, _, _, -⟩ := L
  --> left✝¹ : 0 < θ;  left✝ : ∀ (t s : ℝ), 0 < lapA 𝒜 v t s
  suffices _ from ⟨(b.cmul (θ * (k.dist 2).factorial / k.factorial)).mono ((le_abs_self _).trans_eq (by simp [z.Q0_eq, abs_div, field, -SM.e_cmul])) this,
    fun t s p q => le_trans (by nice) (this t s p q)⟩
  intro t s p q
  --> t s : ℝ;  p : 0 < t;  q : 0 < s  ⊢ (long)
  have m (c : ℝ) : Dk k (fun z => c * exp (-(s * z))) fun z => c * ((-s) ^ (2 - k) * exp (-(s * z))) := fun Δ z w h a b => by
    --> z✝ : Flat Δ✝;  l : ∀ (t s : ℝ), θ / lapA 𝒜 v t s ≤ w✝ t s
    --> a✝ : ∀ (t s : ℝ), 0 < t → 0 < s → 0 ≤ (fun t s => ↑(Δ✝.bind (fun p => (Pk k p.2).map (fun x => (p, x)) ⋯) ⋯) fun p => ↑(Δ✝.bind (fun p => (Pk k p.2).map (fun x => (p, x)) ⋯) ⋯) fun q => exp (-(t * PM.Z p.1.1)) * exp (-(t * PM.Z q.1.1)) * mm p.1.1 q.1.1 ^ j * mm p.1.2 q.1.2 ^ k * (exp (-(s * p.2.v)) * exp (-(s * q.2.v)))) t s
    --> c : ℝ;  w : Sv → ℝ;  h : Pt → ℝ;  a : Nice w;  b : Nice h
    --> ⊢ (↑Δ fun p => w p.1 * ↑↑p.2 h ^ k * (fun z => c * exp (-(s * z))) (PM.Z p.2)) = ↑Δ fun p => w p.1 * ↑↑p.2 h ^ k * ↑(Pk k p.2) fun c_1 => (fun z => c * ((-s) ^ (2 - k) * exp (-(s * z)))) c_1.v
    simp only [mul_left_comm _ c, SM.e_cmul _ c, Dk.exp s k Δ z w h a b]
  have := Dk.twice (fun z _ => m (exp (-(s * z)))) (h := fun z w => s ^ (k.dist 2 + 2) / s ^ k * (exp (-(s * z)) * exp (-(s * w))))
    (fun w _ => by convert m ((-s) ^ (2 - k) * exp (-(s * w))) using 2; ring; rw [d, pow_add, pow_mul, ← neg_sq, pow_right_comm]; field) z
    (fun F G => exp (-(t * F.Z)) * exp (-(t * G.Z)) * mm F G ^ j) (min ·.v ·.v)
  simp only [mul_left_comm _ (_ / _), SM.e_cmul _ (_ / _), ← mm.eq_1] at this
  --> this : (↑Δ fun p => ↑Δ fun q => exp (-(t * PM.Z p.1)) * exp (-(t * PM.Z q.1)) * mm p.1 q.1 ^ j * mm p.2 q.2 ^ k * (exp (-(s * PM.Z p.2)) * exp (-(s * PM.Z q.2)))) = s ^ (k.dist 2 + 2) / s ^ k * ↑Δ fun x => ↑(Pk k x.2) fun x_1 => ↑Δ fun x_2 => ↑(Pk k x_2.2) fun x_3 => exp (-(t * PM.Z x.1)) * exp (-(t * PM.Z x_2.1)) * mm x.1 x_2.1 ^ j * mm x.2 x_2.2 ^ k * (exp (-(s * x_1.v)) * exp (-(s * x_3.v)))
  --> ⊢ (long)
  specialize a t s p q
  --> a : 0 ≤ (fun t s => ↑(Δ.bind (fun p => (Pk k p.2).map (fun x => (p, x)) ⋯) ⋯) fun p => ↑(Δ.bind (fun p => (Pk k p.2).map (fun x => (p, x)) ⋯) ⋯) fun q => exp (-(t * PM.Z p.1.1)) * exp (-(t * PM.Z q.1.1)) * mm p.1.1 q.1.1 ^ j * mm p.1.2 q.1.2 ^ k * (exp (-(s * p.2.v)) * exp (-(s * q.2.v)))) t s
  --> ⊢ (long)
  dsimp at a ⊢; rw [normLev, this]; grw [← l]; apply le_of_eq; /-> a : 0 ≤ ↑Δ fun x => ↑(Pk k x.2) fun x_1 => ↑Δ fun x_2 => ↑(Pk k x_2.2) fun x_3 => exp (-(t * PM.Z x.1)) * exp (-(t * PM.Z x_2.1)) * mm x.1 x_2.1 ^ j * mm x.2 x_2.2 ^ k * (exp (-(s * x_1.v)) * exp (-(s * x_3.v)))  ⊢ (long) -/ field

theorem MM_le (l F G H) : MM l F G H ≤ (F.Z * G.Z * H.Z + l.v) / 2 := by unfold MM PM.Z; pw a b c; /-> a b c : Pt  ⊢ min (a.v * b.v * c.v) l.v ≤ (a.v * b.v * c.v + l.v) / 2 -/ grind
theorem sub_MM (l F G H) : F.Z * G.Z * H.Z + l.v - MM l F G H = KK l F G H := by unfold MM KK PM.Z; pw a b c; /-> a b c : Pt  ⊢ a.v * b.v * c.v + l.v - min (a.v * b.v * c.v) l.v = max (a.v * b.v * c.v) l.v -/ grind

theorem mm_eq (F G : Sv) : leb (fun x => F.S x * G.S x) = mm F G - 1 := by
  unfold mm PM.S; pw a b; simp only [← ind_and, ← lt_min_iff]; /-> a b : Pt  ⊢ (↑leb fun x => ind (x.v < min a.v b.v)) = min a.v b.v - 1 -/ rw [← Pt.of_v (a := min a.v b.v), leb_lt]

theorem normLev_sum {t s : ℝ} (p : 0 < t) (q : 0 < s) (c : ℝ) : HasSum (fun i : ℕ × ℕ => if i = 0 then 0 else c ^ (i.1 + i.2) * normLev Δ i.1 i.2 t s)
    (exp (-(t + s)) / s ^ 2 * excess (marks t s) SS Δ (t + s) c / exp ((1 - c) * (t + s))) := by
  have := (DSum.exp fun p : Ty × Ty => c * t * mm p.1.1 p.2.1).mul ((Δ.prod Δ).dens fun p => exp (-(t * p.1.1.Z)) * exp (-(t * p.2.1.Z)) * (exp (-(s * p.1.2.Z)) * exp (-(s * p.2.2.Z))) / s ^ 2)
    (.exp fun p => c * s * mm p.1.2 p.2.2)
  convert! hasSum_ite_sub_hasSum this 0 using 1
  --> ⊢ … = fun n => if n = 0 then 0 else ↑((Δ.prod Δ).dens (fun p => exp (-(t * PM.Z p.1.1)) * exp (-(t * PM.Z p.2.1)) * (exp (-(s * PM.Z p.1.2)) * exp (-(s * PM.Z p.2.2))) / s ^ 2) ⋯) fun x => (c * t * mm x.1.1 x.2.1) ^ n.1 / ↑n.1.factorial * ((c * s * mm x.1.2 x.2.2) ^ n.2 / ↑n.2.factorial)
  · ext i; congr 1; dsimp [normLev]; pw p q; /-> i : ℕ × ℕ;  p q : Ty  ⊢ (long) -/ ring
  simp only [excess, gram, lev0, sq (Δ _), SM.dens_apply, SM.prod_apply]; pw a b
  --> a b : Ty  ⊢ (long)
  simp [marks_apply p q, mul_assoc c, mm_eq, PM.leb_S, field]
  simp only [mul_sub (exp _), sub_mul _ _ (exp _), mul_one, ← Real.exp_add]; ring_nf

structure Bil (b : Sv → Sv → ℝ) : Prop where
  l : ∀ F G : Sv, F (fun x => b (.pure x) G) = b F G
  r : ∀ F G : Sv, G (fun x => b F (.pure x)) = b F G
  upos : UPos fun p : _ × _ => b p.1 p.2
  pos : ∀ F G, 0 < b F G

theorem KK.bil (l H) : Bil (KK l · · H) := ⟨fun _ _ => by nsimp [KK, PM.pure_apply], fun _ _ => by nsimp [KK, PM.pure_apply]; exact SM.swap .., by nice, by nice⟩

theorem Bil.drop {b} (h : Bil b) (z : Flat Δ) (f : Ty → Ty → ℝ) (u v : Ty → Sv → ℝ) (e : ∀ p q, f p q = b p.2 q.2 * (log (b p.2 q.2) - u p q.1 - v q p.1) / b p.1 q.1)
    (_ : autoParam (Nice₂ u) cfc_id._auto_1) (_ : autoParam (Nice₂ v) cfc_id._auto_1) : Δ (fun p => Δ fun q => f p q) = Δ fun p => Δ fun q => (b p.1 q.1)⁻¹ * (b p.2 q.2 * log (b p.2 q.2)) := by
  have r := Δ.congr fun p => z (fun B x => b p.2 (.pure x) * u p B / b p.1 B) (by nice)
  --> r : (↑Δ fun p => ↑Δ fun p_1 => ↑↑p_1.2 fun x => b p.2 (PM.pure x) * u p p_1.1 / b p.1 p_1.1) = ↑Δ fun p => 0
  have l := Δ.congr fun q => z (fun A x => b (.pure x) q.2 * v q A / b A q.1) (by nice)
  --> l : (↑Δ fun q => ↑Δ fun p => ↑↑p.2 fun x => b (PM.pure x) q.2 * v q p.1 / b p.1 q.1) = ↑Δ fun q => 0
  simp only [SM.e_div, SM.e_mulc, h.l, h.r, SM.e_zero] at l r
  --> l : (↑Δ fun q => ↑Δ fun p => b p.2 q.2 * v q p.1 / b p.1 q.1) = 0
  --> r : (↑Δ fun p => ↑Δ fun p_1 => b p.2 p_1.2 * u p p_1.1 / b p.1 p_1.1) = 0
  rw [SM.swap ..] at l
  --> l : (↑Δ fun y => ↑Δ fun x => b y.2 x.2 * v x y.1 / b y.1 x.1) = 0
  simp only [e, mul_sub, sub_div, SM.e_sub, l, r, sub_zero, inv_mul_eq_div]

theorem Flat.lk_eq (z : Flat Δ) : lk Δ (Tt y Δ ν.triv.sm) = y.lam fun l => ν fun H => Δ fun p => Δ fun q => (KK l p.1 q.1 H)⁻¹ * (KK l p.2 q.2 H * log (KK l p.2 q.2 H)) := by
  nsimp [lk_Tt, PM.triv_apply]; pw l (H : ν.sm)
  --> l : Pt;  H : Sv
  --> ⊢ (↑Δ fun p => ↑Δ fun q => kap l p q (H, H) * (log (kap l p q (H, H)) - log (tau p) - log (tau q) - log (tau (H, H)))) = …
  exact (KK.bil l H).drop z _ (fun p B => log (KK l p.1 B H) + log (tau p)) (fun p _ => log (tau p)) fun p q => by nsimp [kap, Real.log_div]; simp [tau]; /-> p q : Ty  ⊢ KK l p.2 q.2 H / KK l p.1 q.1 H * (log (KK l p.2 q.2 H) - log (KK l p.1 q.1 H) - log (PM.Z p.2 / PM.Z p.1) - log (PM.Z q.2 / PM.Z q.1)) = KK l p.2 q.2 H * (log (KK l p.2 q.2 H) - (log (KK l p.1 q.1 H) + log (PM.Z p.2 / PM.Z p.1)) - log (PM.Z q.2 / PM.Z q.1)) / KK l p.1 q.1 H -/ ring

theorem edge_le (z : Flat Δ) {c b : ℝ} (L₁ : Lya y ν 𝒜 v 0 1 1 (θ * c)) (L₂ : Lya y ν 𝒜 v 0 0 2 (θ * c ^ 5)) (h : 20 * ν (fun H => (H.H / √H.Z) ^ 6) ≤ b)
    (_ : 0 < θ ∧ 0 < b ∧ 0 < c ∧ c ≤ 1) : LeInt (lk Δ (Tt y Δ ν.triv.sm) - Q0 y ν Δ) fun t s => exp (-(t + s)) / s ^ 2 *
      (θ * (excess (marks t s) SS Δ (t + s) c / (exp ((1 - c) * (t + s)) * lapA 𝒜 v t s)) + b * (excess (marks t s) SS Δ (t + s) 1 / 1)) := by
  have d (f : Ty → Sv) (_ : Measurable f) := DSum.edge _ _ fun p : Pt × Sv × Ty × Ty => MM_le p.1 (f p.2.2.1) (f p.2.2.2) p.2.1
  have := (d _ measurable_fst).1.mul (y.lam.prod (ν.sm.prod (Δ.prod Δ))) (d _ measurable_snd).2
  replace : HasSum (fun i : ℕ × ℕ => Q0 y ν Δ i.1 i.2) (lk Δ (Tt y Δ ν.triv.sm)) := by simpa only [SM.prod_apply, sub_MM, z.lk_eq, Q0, ← mul_assoc] using this
  have p := L₁.2.2.2.1
  --> p : ∀ (t s : ℝ), 0 < lapA 𝒜 v t s
  refine .hasSum (f := fun i t s => if i = 0 then 0 else (θ * c ^ (i.1 + i.2) / lapA 𝒜 v t s + b) * normLev Δ i.1 i.2 t s) (hasSum_ite_sub_hasSum this 0) (fun i => ?_) fun t s p q => ?_
  --> i : ℕ × ℕ
  --> ⊢ (LeInt (if i = 0 then 0 else Q0 y ν Δ i.1 i.2) fun t s => if i = 0 then 0 else (θ * c ^ (i.1 + i.2) / lapA 𝒜 v t s + b) * normLev Δ i.1 i.2 t s) ∧ ∀ (t s : ℝ), 0 < t → 0 < s → 0 ≤ if i = 0 then 0 else (θ * c ^ (i.1 + i.2) / lapA 𝒜 v t s + b) * normLev Δ i.1 i.2 t s
  · split; /-> h✝ : i = 0  ⊢ (LeInt 0 fun t s => 0) ∧ ∀ (t s : ℝ), 0 < t → 0 < s → 0 ≤ 0 -/ exact ⟨HasInt₂.zero.leInt, by simp⟩
    --> h✝ : ¬i = 0  ⊢ (LeInt (Q0 y ν Δ i.1 i.2) fun t s => …) ∧ ∀ (t s : ℝ), 0 < t → 0 < s → 0 ≤ …
    rename_i n; simp [Prod.ext_iff] at n
    --> n : i.1 = 0 → ¬i.2 = 0
    have := Nat.dist.eq_1 i.2 2
    --> this : i.2.dist 2 = i.2 - 2 + (2 - i.2)
    obtain e | e | e : i.1 + i.2 = 1 ∨ 2 ≤ i.1 + i.2 ∧ i.1 + i.2 ≤ 5 ∨ 6 ≤ i.1 + i.2 := by omega
    · exact Lya.level L₁.mono z (by rw [e, pow_one]; /-> ⊢ ∀ (t s : ℝ), θ * c / lapA 𝒜 v t s ≤ θ * c / lapA 𝒜 v t s + b -/ nice)
    · exact Lya.level L₂.mono z fun t s => by grw [pow_le_pow_of_le_one (by nice) (by nice) e.2]; /-> t s : ℝ  ⊢ θ * c ^ (i.1 + i.2) / lapA 𝒜 v t s ≤ θ * c ^ (i.1 + i.2) / lapA 𝒜 v t s + b -/ nice
    exact Lya.level (Lya.unit h).mono z fun t s => by rw [show lapA _ 0 t s = 1 by simp [lapA], div_one]; /-> t s : ℝ  ⊢ b ≤ θ * c ^ (i.1 + i.2) / lapA 𝒜 v t s + b -/ nice
  --> t s : ℝ;  p : 0 < t;  q : 0 < s
  --> ⊢ HasSum (fun x => if x = 0 then 0 else (θ * c ^ (x.1 + x.2) / lapA 𝒜 v t s + b) * normLev Δ x.1 x.2 t s) (exp (-(t + s)) / s ^ 2 * …)
  convert! ((normLev_sum (Δ := Δ) p q c).mul_left (θ / lapA 𝒜 v t s)).add ((normLev_sum (Δ := Δ) p q 1).mul_left b) using 1
  --> ⊢ … = fun b_1 => (θ / lapA 𝒜 v t s * if b_1 = 0 then 0 else c ^ (b_1.1 + b_1.2) * normLev Δ b_1.1 b_1.2 t s) + b * if b_1 = 0 then 0 else 1 ^ (b_1.1 + b_1.2) * normLev Δ b_1.1 b_1.2 t s
  · ext; /-> x✝ : ℕ × ℕ  ⊢ (if x✝ = 0 then 0 else (θ * c ^ (x✝.1 + x✝.2) / lapA 𝒜 v t s + b) * normLev Δ x✝.1 x✝.2 t s) = (θ / lapA 𝒜 v t s * if x✝ = 0 then 0 else c ^ (x✝.1 + x✝.2) * normLev Δ x✝.1 x✝.2 t s) + b * if x✝ = 0 then 0 else 1 ^ (x✝.1 + x✝.2) * normLev Δ x✝.1 x✝.2 t s -/ split <;> ring
  --> ⊢ exp (-(t + s)) / s ^ 2 * … = θ / lapA 𝒜 v t s * (exp (-(t + s)) / s ^ 2 * excess (marks t s) SS Δ (t + s) c / exp ((1 - c) * (t + s))) + b * (exp (-(t + s)) / s ^ 2 * excess (marks t s) SS Δ (t + s) 1 / exp ((1 - 1) * (t + s)))
  simp; /-> ⊢ exp (-s + -t) / s ^ 2 * (… + b * excess (marks t s) SS Δ (t + s) 1) = θ / lapA 𝒜 v t s * (exp (-s + -t) / s ^ 2 * excess (marks t s) SS Δ (t + s) c / exp ((1 - c) * (t + s))) + b * (exp (-s + -t) / s ^ 2 * excess (marks t s) SS Δ (t + s) 1) -/ ring

theorem CLe.mart (l : ν.triv.sm ⊑ π.sm) (k : Sv → Pt → ℝ) (_ : autoParam (Nice₂ k) cfc_id._auto_1) : π (fun p => p.2 (k p.1)) = ν fun F => F (k F) :=
  (sub_eq_zero.1 (l.cone.lin k)).trans ν.triv_apply
theorem CLe.marg (l : ν.triv.sm ⊑ π.sm) (f : Sv → ℝ) (_ : autoParam (Nice f) cfc_id._auto_1) : ν f = π fun p => f p.1 := by simpa using (l.mart fun B _ => f B).symm

theorem info_le (a b z w l : ℝ) (_ : autoParam (0 < a ∧ 0 < b ∧ 0 < z ∧ 0 < w ∧ 0 < l) SimpleGraph.symm._autoParam) :
    (z * w + l) * (log (z * w + l) - log (z * b + l) - (log (a * w + l) - log (a * b + l))) ≤ (a * b + l) * log 2 - (z * w - a * b) * log (a * b / (a * b + l)) := by
  have p (x) (_ : 0 < x) := Real.log_le_sub_one_of_pos (x := (z * w + l) * x / ((z * b + l) * (a * w + l))) (by nice)
  --> p : ∀ (x : ℝ), 0 < x → log ((z * w + l) * x / ((z * b + l) * (a * w + l))) ≤ (z * w + l) * x / ((z * b + l) * (a * w + l)) - 1
  have q (x) (_ : 0 < x) := sub_le_mul_log (a := x) (b := (a * b + l) / 2)
  --> q : ∀ (x : ℝ), 0 < x → x - (a * b + l) / 2 ≤ x * (log x - log ((a * b + l) / 2))
  linear_combination (norm := skip) z * w * p (a * b) (by nice) + l * p l (by nice) + q (a * b) (by nice) + q l (by nice) +
    (by nice : 0 ≤ (z * w + l) * l * (z * b + a * w) / ((z * b + l) * (a * w + l)))
  nsimp [Real.log_div, Real.log_mul]; apply le_of_eq; field

open Numerics in
theorem ent_le {K J η : ℝ} (i : ℝ) (p : 0 < K) (l : K ≤ J) (u : J ≤ 2 * K) (_ : 0 < η) :
    K * (i + log K - log J) ≤ (1 + η) * (J * i) + η * (J * exp (-i) - J) + (J - K) * (lossF η - (1 + η) * log 2 - 1) := by
  have a := mul_le_mul_of_nonneg_left (exp_tangent (log (1 + 1 / (2 * η))) (-i)) (show 0 ≤ 2 * η by nice)
  --> a : 2 * η * (exp (log (1 + 1 / (2 * η))) * (1 + -i - log (1 + 1 / (2 * η)))) ≤ 2 * η * exp (-i)
  rw [Real.exp_log (by nice), ← mul_assoc, show 2 * η * (1 + 1 / (2 * η)) = 1 + 2 * η by field] at a
  --> a : (1 + 2 * η) * (1 + -i - log (1 + 1 / (2 * η))) ≤ 2 * η * exp (-i)
  unfold lossF
  --> ⊢ K * (i + log K - log J) ≤ … + (J - K) * ((1 + 2 * η) * log (1 + 1 / (2 * η)) - 2 / 3 + (1 + η) * log 2 - (1 + η) * log 2 - 1)
  linear_combination (J - K) * a + η * (2 * K - J) * Real.add_one_le_exp (-i) + pade p l / 3 + (2 * K - J) / 3 * Real.log_le_log p l

open Numerics in
theorem edge_le' (h : ν.triv.sm ⊑ π.sm) {η : ℝ} (η0 : 0 < η) : lk (π.sm - ν.triv.sm) (Tt y (π.sm - ν.triv.sm) ν.triv.sm) ≤ (1 + η) * Q0 y ν (π.sm - ν.triv.sm) +
    lossF η * y.lam fun l => ν fun H => ν fun F => ν fun G => MM l F G H / KK l F G H := by
  rw [h.cone.flat.lk_eq, Q0]; pw l H
  --> l : Pt;  H : Sv
  --> ⊢ (↑(↑π - ↑ν.triv) fun p => ↑(↑π - ↑ν.triv) fun q => (KK l p.1 q.1 H)⁻¹ * (KK l p.2 q.2 H * log (KK l p.2 q.2 H))) ≤ ((1 + η) * ↑(↑π - ↑ν.triv) fun p => ↑(↑π - ↑ν.triv) fun q => MM l p.1 q.1 H ^ 0 / (PM.Z p.1 * PM.Z q.1 * PM.Z H + l.v) ^ (0 + 1) * MM l p.2 q.2 H ^ 0 * entC 0 (PM.Z p.2 * PM.Z q.2 * PM.Z H + l.v)) + lossF η * …
  obtain ⟨J, e⟩ : ∃ J : Sv → Sv → ℝ, ∀ F G : Sv, F.Z * G.Z * H.Z + l.v = J F G := ⟨_, fun _ _ => rfl⟩
  have j : Bil J := by constructor <;> simp [← e] <;> nice
  obtain ⟨K, k, b, e'⟩ : ∃ K, Bil K ∧ (∀ F G, K F G ≤ J F G ∧ J F G ≤ 2 * K F G) ∧ ∀ F G, KK l F G H = K F G ∧ MM l F G H = J F G - K F G :=
    ⟨_, KK.bil l H, fun F G => by rw [← e, ← sub_MM]; exact ⟨by nice, by linarith [MM_le l F G H]⟩, by simp [← e, ← sub_MM]⟩
  simp only [e, e', entC, if_true, pow_zero, zero_add, pow_one, mul_one, one_div]
  --> ⊢ (↑(↑π - ↑ν.triv) fun p => ↑(↑π - ↑ν.triv) fun q => (K p.1 q.1)⁻¹ * (K p.2 q.2 * log (K p.2 q.2))) ≤ ((1 + η) * ↑(↑π - ↑ν.triv) fun p => ↑(↑π - ↑ν.triv) fun q => (J p.1 q.1)⁻¹ * (J p.2 q.2 * log (J p.2 q.2))) + lossF η * ↑↑ν fun F => ↑↑ν fun G => (J F G - K F G) / K F G
  let i (p q : Ty) := log (J p.2 q.2) - log (J p.2 q.1) - (log (J p.1 q.2) - log (J p.1 q.1))
  rw [← k.drop h.cone.flat (fun p q => K p.2 q.2 * (i p q + log (K p.2 q.2) - log (J p.2 q.2)) / K p.1 q.1) (fun p B => log (J p.2 B)) (fun q A => log (J A q.2) - log (J A q.1)) (by intros; unfold i; /-> p✝ q✝ : Ty  ⊢ K p✝.2 q✝.2 * (log (J p✝.2 q✝.2) - log (J p✝.2 q✝.1) - (log (J p✝.1 q✝.2) - log (J p✝.1 q✝.1)) + log (K p✝.2 q✝.2) - log (J p✝.2 q✝.2)) / K p✝.1 q✝.1 = K p✝.2 q✝.2 * (log (K p✝.2 q✝.2) - log (J p✝.2 q✝.1) - (log (J p✝.1 q✝.2) - log (J p✝.1 q✝.1))) / K p✝.1 q✝.1 -/ ring),
    ← j.drop h.cone.flat (fun p q => J p.2 q.2 * i p q / J p.1 q.1) (fun p B => log (J p.2 B)) (fun q A => log (J A q.2) - log (J A q.1)) fun _ _ => rfl]
  --> ⊢ (↑(↑π - ↑ν.triv) fun p => ↑(↑π - ↑ν.triv) fun q => K p.2 q.2 * (i p q + log (K p.2 q.2) - log (J p.2 q.2)) / K p.1 q.1) ≤ ((1 + η) * ↑(↑π - ↑ν.triv) fun p => ↑(↑π - ↑ν.triv) fun q => J p.2 q.2 * i p q / J p.1 q.1) + …
  let f (A B F G : Sv) := ((1 + η) * (J A B - K A B) / J A B * (J A B * log 2 - (J F G - J A B) * log (A.Z * B.Z * H.Z / J A B)) + η * (J F B * J A G / J A B - J F G) +
    (J F G - K F G) * (lossF η - (1 + η) * log 2 - 1) + (J F B + J A G) * K A B / J A B - (K F B + K A G - K A B) * (log (K A B) - log (J A B) + 1) - K A B) / K A B
  have m (A B F G : Sv) : F (fun x => G fun z => f A B (.pure x) (.pure z)) = f A B F G := by simp [f, j.l, j.r, k.l, k.r]
  have : π (fun p => π fun q => f p.1 q.1 p.2 q.2) ≤ lossF η * ν fun F => ν fun G => (J F G - K F G) / K F G := by
    trans π fun p => p.2 fun x => ν fun B => B fun z => f p.1 B (.pure x) (.pure z)
    --> ⊢ … ≤ ↑↑π fun p => ↑↑p.2 fun x => ↑↑ν fun B => ↑↑B fun z => f p.1 B (PM.pure x) (PM.pure z)
    · refine (π.sm.congr fun p => ?_).le; simp only [← m _ _ p.2]; pw (x : p.2.sm); /-> p : Ty;  x : Pt  ⊢ (↑↑π fun q => ↑↑q.2 fun z => f p.1 q.1 (PM.pure x) (PM.pure z)) = … -/ exact h.mart fun B z => f p.1 B (.pure x) (.pure z)
    --> ⊢ (↑↑π fun p => ↑↑p.2 fun x => ↑↑ν fun B => ↑↑B fun z => f p.1 B (PM.pure x) (PM.pure z)) ≤ …
    rw [h.mart fun A x => ν fun B => B fun z => f A B (.pure x) (.pure z)]; pw A (B : ν.sm); rw [m]
    --> A B : Sv  ⊢ f A B A B ≤ lossF η * ((J A B - K A B) / K A B)
    linear_combination (norm := (apply le_of_eq; field [f])) sub_le_mul_log (a := K A B) (b := J A B) / K A B
  grw [← this]; nsimp [SM.sub_apply, PM.triv_apply, h.marg _]; pw p q
  --> p q : Ty  ⊢ (long)
  have a := ent_le (i p q) (by nice) (b p.2 q.2).1 (b _ _).2 η0
  --> a : K p.2 q.2 * (i p q + log (K p.2 q.2) - log (J p.2 q.2)) ≤ (1 + η) * (J p.2 q.2 * i p q) + η * (J p.2 q.2 * exp (-i p q) - J p.2 q.2) + (J p.2 q.2 - K p.2 q.2) * (lossF η - (1 + η) * log 2 - 1)
  --> ⊢ (long)
  rw [show exp (-i p q) = J p.2 q.1 * J p.1 q.2 / J p.1 q.1 / J p.2 q.2 by nsimp [i, Real.exp_neg, Real.exp_sub, Real.exp_log]; field] at a
  --> a : … ≤ (1 + η) * (J p.2 q.2 * i p q) + η * (J p.2 q.2 * (J p.2 q.1 * J p.1 q.2 / J p.1 q.1 / J p.2 q.2) - J p.2 q.2) + …
  --> ⊢ (long)
  have c := info_le p.1.Z (q.1.Z * H.Z) p.2.Z (q.2.Z * H.Z) l.v
  --> c : (PM.Z p.2 * (PM.Z q.2 * PM.Z H) + l.v) * (log (PM.Z p.2 * (PM.Z q.2 * PM.Z H) + l.v) - log (PM.Z p.2 * (PM.Z q.1 * PM.Z H) + l.v) - (log (PM.Z p.1 * (PM.Z q.2 * PM.Z H) + l.v) - log (PM.Z p.1 * (PM.Z q.1 * PM.Z H) + l.v))) ≤ (PM.Z p.1 * (PM.Z q.1 * PM.Z H) + l.v) * log 2 - (PM.Z p.2 * (PM.Z q.2 * PM.Z H) - PM.Z p.1 * (PM.Z q.1 * PM.Z H)) * log (PM.Z p.1 * (PM.Z q.1 * PM.Z H) / (PM.Z p.1 * (PM.Z q.1 * PM.Z H) + l.v))
  --> ⊢ (long)
  rw [← add_sub_add_right_eq_sub (p.2.Z * _) _ l.v] at c; simp only [← mul_assoc, e] at c
  --> c : J p.2 q.2 * (log (J p.2 q.2) - log (J p.2 q.1) - (log (J p.1 q.2) - log (J p.1 q.1))) ≤ J p.1 q.1 * log 2 - (J p.2 q.2 - J p.1 q.1) * log (PM.Z p.1 * PM.Z q.1 * PM.Z H / J p.1 q.1)
  --> ⊢ (long)
  have d (F G) := sub_le_mul_log (a := K F G) (b := J F G * K p.1 q.1 / J p.1 q.1)
  --> d : ∀ (F G : Sv), K F G - J F G * K p.1 q.1 / J p.1 q.1 ≤ K F G * (log (K F G) - log (J F G * K p.1 q.1 / J p.1 q.1))
  --> ⊢ (long)
  nsimp [Real.log_div, Real.log_mul] at d
  --> d : ∀ (F G : Sv), … ≤ K F G * (log (K F G) - (log (J F G) + log (K p.1 q.1) - log (J p.1 q.1)))
  --> ⊢ (long)
  linear_combination (norm := skip) (a + (1 + η) * (J p.1 q.1 - K p.1 q.1) / J p.1 q.1 * c + d p.2 q.1 + d p.1 q.2) / K p.1 q.1
  apply le_of_eq; field [f, i]

end

section -- Near
/-! What is assumed about the fixed point. -/
open Numerics
variable {X : Type} [MeasurableSpace X] {y : Par} {ν : PM Sv} {g : ℝ → ℝ}

def BFacts : Prop := CellN.Facts ∧ ModeN.Facts ∧ CertN.Facts ∧ JobN.Facts ∧ LowN.Facts

/-- The Laplace transform of `w ν` is at most that of the lattice weights `m`. -/
def LapLe (ν : PM Sv) (w : Sv → ℝ) (m : ℕ → ℝ) : Prop := ∀ t, 0 ≤ t → ν (fun F => w F * exp (-(t * F.Z))) ≤ ∑ i ∈ range 25, m i * exp (-(t * zl i))

class Near (y : Par) (ν : PM Sv) : Prop where
  facts : BFacts
  fix : TT y ν = ν
  lo : yU - 1e-5 ≤ y.v
  hi : y.v ≤ yU
  dom : ∀ f < 3, LapLe ν (fun F => (F.H - 1) ^ f * F.Z ^ 2) fun i => dm f i * zl i ^ 2
  up : LapLe ν (fun _ => 1) (dm 3)
  low : LapLe ν (fun _ => -1) (-dm 4 ·)
  h6 : ν (fun F => (F.H / √F.Z) ^ 6) ≤ momH
  m1 : y.lam (fun l => ν fun H => ν fun F => ν fun G => MM l F G H / KK l F G H) ≤ momM
  lev : ∀ i < nC, leb (fun x => ν (fun F => exp (-(tc i * (F.Z - 1))) * F.S x) ^ 2) ≤ exp (levD i)
  box : ∀ i ≤ nC, ∀ j ≤ nC, (ν.full.sm - ν.triv.sm) (fun p => exp (-(tc i * p.1.Z)) * exp (-(tc j * p.2.Z))) ≤ tc j ^ 2 * exp (boxD i j)
  full : ∀ p < 80, ∀ q < 80, ν (fun F => exp (-(tq p * (F.Z - 1))) * F fun x => 1 - exp (-(tq q * (x.v - 1)))) ≤ fullD p q

theorem yU_mem : 0.6 ≤ yU ∧ yU ≤ 0.62 := by norm_num [yU]
theorem Numerics.zl.ge (i) : 1 ≤ zl i := by nice
theorem Numerics.zl.le {i} (h : i ∈ range 25) : zl i ≤ Λ := by
  unfold zl Λ hZ; grw [mem_range_succ_iff.1 h, yU_mem.2]; /-> ⊢ exp (↑24 * (0.62 * 20 / 24)) ≤ exp Lm -/ norm_num [Lm]
theorem tc_lt : StrictMono tc := strictMono_nat_of_lt_succ fun i => by simp [tc, sum_range_succ, Real.exp_pos]
theorem Numerics.tc.pos (i) : 0 < tc i := by rw [tc, sum_range_succ]; /-> ⊢ 0 < ∑ x ∈ range i, exp (tcD x) + exp (tcD i) -/ nice
theorem tq_add (p i) : tq (p + i) = tq p / zl i := by simp [tq, zl, ← Real.exp_sub]; /-> ⊢ (9 - (↑p + ↑i)) * hZ = (9 - ↑p) * hZ - ↑i * hZ -/ ring
theorem Numerics.lap.pos {f t} (h : 0 < dm f 9) : 0 < lap f t := sum_pos' (by nice) ⟨9, by simp, by nice⟩

theorem LapLe.le {w m} (h : LapLe ν w m) (c : CM (g ·.v)) (_ : autoParam (Nice w) cfc_id._auto_1) : ν (fun F => w F * g F.Z) ≤ ∑ i ∈ range 25, m i * g (zl i) := by
  have := c.le ((ν.sm.dens w).map (.of ·.Z)) (.sum (range 25) fun i => m i • .dirac (.of (zl i)))
  --> this : (∀ (t : ℝ), 0 ≤ t → (↑(((↑ν).dens w ⋯).map (fun x => Pt.of (PM.Z x)) ⋯) fun z => exp (-(t * z.v))) ≤ ↑(SM.sum (range 25) fun i => m i • SM.dirac (Pt.of (zl i))) fun z => exp (-(t * z.v))) → (↑(((↑ν).dens w ⋯).map (fun x => Pt.of (PM.Z x)) ⋯) fun x => g x.v) ≤ ↑(SM.sum (range 25) fun i => m i • SM.dirac (Pt.of (zl i))) fun x => g x.v
  dsimp at this; simp +contextual only [fun i h => Pt.of_v (zl.ge i) (zl.le h), Pt.of_v (PM.Z.ge _) (PM.Z.le _)] at this
  --> this : (∀ (t : ℝ), 0 ≤ t → (↑↑ν fun x => w x * exp (-(t * PM.Z x))) ≤ ∑ x ∈ range 25, m x * exp (-(t * zl x))) → (↑↑ν fun x => w x * g (PM.Z x)) ≤ ∑ x ∈ range 25, m x * g (zl x)
  exact this h

theorem CM.inv₀ : CM fun z => z.v⁻¹ := (inv 1 0).congr

namespace Near
variable (N : Near y ν) (g)
include N
theorem le_dom (f p : ℕ) (c : CM (g ·.v)) (h : autoParam (f < 3 ∧ p ≤ 2) Nat.dfold._auto_1) : ν (fun F => (F.H - 1) ^ f * F.Z ^ p * g F.Z) ≤ ∑ i ∈ range 25, dm f i * zl i ^ p * g (zl i) := by
  convert! (N.dom f h.1).le (g := fun z => z⁻¹ ^ (2 - p) * g z) ((CM.inv₀.pow _).mul c) using 2 <;> (try ext) <;> rw [inv_pow_sub₀ (by nice) h.2] <;> field
theorem le_up (c : CM (g ·.v)) : ν (g ·.Z) ≤ ∑ i ∈ range 25, dm 3 i * g (zl i) := by simpa using N.up.le c
theorem low_le (c : CM (g ·.v)) : ∑ i ∈ range 25, dm 4 i * g (zl i) ≤ ν (g ·.Z) := by simpa using N.low.le c
end Near

def zS (i : ℕ) : Sv := .pure (.of (zl i))
theorem zS_Z {i} (h : i ∈ range 25) : (zS i).Z = zl i := (PM.Z_pure _).trans (Pt.of_v (zl.ge _) (zl.le h))
def lat₂ (m : ℕ → ℕ → ℝ) : SM Ty := .sum (range 25) fun i => .sum (range 25) fun j => m i j • .dirac (zS i, zS j)
theorem lat₂_apply (m f) : lat₂ m f = ∑ i ∈ range 25, ∑ j ∈ range 25, m i j * f (zS i, zS j) := rfl
def lat₁ (f : ℕ) : SM Sv := .sum (range 25) fun i => dm f i • .dirac (zS i)
theorem lat₁_apply (k f) : lat₁ k f = ∑ i ∈ range 25, dm k i * f (zS i) := rfl
attribute [irreducible] lat₁ lat₂ zS
theorem pos_lat₂ {m} (_ : autoParam (∀ i j, 0 ≤ m i j) cfc_id._auto_1) : Pos (lat₂ m) := ⟨by simp only [lat₂_apply]; /-> ⊢ ∀ (f : Ty → ℝ), Nice f → (∀ (x : Ty), 0 ≤ f x) → 0 ≤ ∑ i ∈ range 25, ∑ j ∈ range 25, m i j * f (zS i, zS j) -/ nice⟩
instance (k) : Pos (lat₂ (jbA k)) := pos_lat₂
instance (k) : Pos (lat₂ (jbO k)) := pos_lat₂
instance (k) : Pos (lat₂ (jbS k)) := pos_lat₂
instance (k) : Pos (lat₂ (lwM k)) := pos_lat₂
instance (k) : Pos (lat₁ k) := ⟨by simp only [lat₁_apply]; /-> ⊢ ∀ (f : Sv → ℝ), Nice f → (∀ (x : Sv), 0 ≤ f x) → 0 ≤ ∑ i ∈ range 25, dm k i * f (zS i) -/ nice⟩
macro "lat_simp " "[" l:Lean.Parser.Tactic.simpLemma,* "]" loc:(Lean.Parser.Tactic.location)? : tactic =>
  `(tactic| simp +contextual only [lat₁_apply, lat₂_apply, zS_Z, SM.prod_apply, SM.dens_apply, $l,*] $[$loc]?)

theorem osc_eq (n f) : osc n f = ∑ k ∈ range n, |∑ i ∈ range (k + 2), altC k i * f i| := rfl

theorem quad_err (N : JobN.Facts) {n : ℕ} {x : ℝ} (h : n < 2) (a : 0.19 ≤ x) (b : x ≤ 1000000000000000) : |x ^ (n + 1) * quad n x - 1| ≤ 1e-7 + n * 2e-6 + 1e-15 * x := by
  obtain ⟨u, rfl⟩ : ∃ u, exp u = x := ⟨_, Real.exp_log (by nice)⟩
  --> ⊢ |exp u ^ (n + 1) * quad n (exp u) - 1| ≤ 1e-7 + ↑n * 2e-6 + 1e-15 * exp u
  grw [← N.2.1.1, Real.exp_le_exp] at a; grw [N.2.1.2.1, Real.exp_le_exp] at b
  --> a : -1.7 ≤ u;  b : u ≤ 35
  obtain ⟨k, l, p, e⟩ := Ana.grid (f := fun u => exp u ^ (n + 1) * quad n (exp u) - 1) (M := 1000000000000000000000000000000000000) (δ := 0.002) (r := 2e-10) 40 18351 (fun c _ _ =>
    .mono (.sub (.mul (.pow (Ana.exp₁.mono (N := exp 36) (by gcongr; linarith)) _) (.sum fun p => .mul (.const _) (.decay (tq p)))) .one)
      (by simpa only [mul_one] using (N.1 n h).1)) a (by push_cast; /-> ⊢ u < -1.7 + 18351 * 2e-3 -/ linarith)
  --> k : ℕ;  l : k < 18351;  p : -1.7 + ↑k * 2e-3 ≤ u
  --> e : |exp u ^ (n + 1) * quad n (exp u) - 1 - (exp (-1.7 + ↑k * 2e-3) ^ (n + 1) * quad n (exp (-1.7 + ↑k * 2e-3)) - 1)| ≤ (osc 40 fun i => exp (-1.7 + ↑(k + i) * 2e-3) ^ (n + 1) * quad n (exp (-1.7 + ↑(k + i) * 2e-3)) - 1) + 2e-10
  grw [← p, ← (N.1 n h).2 k l, add_assoc]
  --> ⊢ … ≤ |qdG n k| + (∑ m ∈ range 40, |∑ i ∈ range (m + 2), altC m i * qdG n (k + i)| + 2e-10)
  exact sub_le_iff_le_add'.1 ((abs_sub_abs_le_abs_sub ..).trans e)

theorem quad_abs (N : JobN.Facts) (x : ℝ) (p : autoParam (1 ≤ x) cfc_id._auto_1) : 0.9999999 * x⁻¹ - 1e-14 ≤ quad 0 x ∧ quad 0 x ≤ 1.0000001 * x⁻¹ + 1e-14 := by
  have k (x : ℝ) (p : 1 ≤ x) (l : x ≤ 1000000000000000) : 0.9999999 * x⁻¹ - 1e-15 ≤ quad 0 x ∧ quad 0 x ≤ 1.0000001 * x⁻¹ + 1e-15 := by
    have := abs_le.1 (quad_err N two_pos (by linarith) l)
    --> this : -(1e-7 + ↑0 * 2e-6 + 1e-15 * x) ≤ x ^ (0 + 1) * quad 0 x - 1 ∧ x ^ (0 + 1) * quad 0 x - 1 ≤ 1e-7 + ↑0 * 2e-6 + 1e-15 * x
    simp at this; /-> this : -(1e-15 * x) ≤ x * quad 0 x - 1 + 1e-7 ∧ x * quad 0 x ≤ 1e-7 + 1e-15 * x + 1 -/ constructor <;> field_simp <;> linarith [this.1, this.2]
  obtain l | l := le_total x 1000000000000000; /-> l : x ≤ 1000000000000000 -/ grind
  --> l : 1000000000000000 ≤ x
  have := (k _ (by norm_num) le_rfl).2
  --> this : quad 0 1000000000000000 ≤ 1.0000001 * 1000000000000000⁻¹ + 1e-15
  have : quad 0 x ≤ quad 0 1000000000000000 ∧ x⁻¹ ≤ 1000000000000000⁻¹ := by unfold quad; /-> ⊢ ∑ p ∈ range 80, hZ * tq p ^ (0 + 1) * exp (-(tq p * x)) ≤ ∑ p ∈ range 80, hZ * tq p ^ (0 + 1) * exp (-(tq p * 1000000000000000)) ∧ x⁻¹ ≤ 1000000000000000⁻¹ -/ constructor <;> gcongr
  have : 0 ≤ quad 0 x ∧ 0 ≤ x⁻¹ := by constructor <;> nice
  grind

theorem le_quad (N : JobN.Facts) {n : ℕ} {x : ℝ} (h : n < 2) (a : 0.19 ≤ x ∧ x ≤ 100000000) : (x ^ (n + 1))⁻¹ ≤ 1.00001 * quad n x := by
  have := (abs_le.1 (quad_err N h a.1 (by linarith [a.2]))).1
  --> this : -(1e-7 + ↑n * 2e-6 + 1e-15 * x) ≤ x ^ (n + 1) * quad n x - 1
  rw [inv_le_iff_one_le_mul₀ (by nice)]; /-> ⊢ 1 ≤ 1.00001 * quad n x * x ^ (n + 1) -/ linarith [a.2, show (n : ℝ) ≤ 2 from mod_cast h.le]

theorem Near.lam_le (N : Near y ν) (f : Pt → ℝ) (B : ℕ → ℕ → ℝ) (h : ∀ i k l w, lamW k ≤ w → w ≤ lamW (k + 2) → l.v = w / zl i → f l ≤ B i k) (_ : autoParam (Nice f) cfc_id._auto_1) :
    y.lam f ≤ (∑ i ∈ range 24, ∑ k ∈ range 2000, B i k) / 2400 := by
  have n : Nice fun w => f (y.lift w) := by nice
  have i (a b) : IntervalIntegrable (fun w => f (y.lift w)) MeasureTheory.volume a b := ⟨n.int _, n.int _⟩
  have e := unif_affine (fun w => f (y.lift w)) 0 20
  --> e : ((20 - 0) * ↑unif fun u => f (y.lift (0 + (20 - 0) * ↑u))) = ∫ (x : ℝ) in 0..20, f (y.lift x)
  have s := intervalIntegral.sum_integral_adjacent_intervals (a := fun p => p / 2400) (n := 24 * 2000) fun _ _ => i ..
  --> s : ∑ k ∈ range (24 * 2000), ∫ (x : ℝ) in ↑k / 2400..↑(k + 1) / 2400, f (y.lift x) = ∫ (x : ℝ) in ↑0 / 2400..↑(24 * 2000) / 2400, f (y.lift x)
  rw [← sum_range_reflect, ← sum_divmod]
  --> ⊢ ↑y.lam f ≤ (∑ p ∈ range (24 * 2000), B (24 - 1 - p / 2000) (p % 2000)) / 2400
  refine le_trans (le_of_eq (.trans (by norm_num [Par.lam, ← e]) s.symm)) ?_
  --> ⊢ ∑ k ∈ range (24 * 2000), ∫ (x : ℝ) in ↑k / 2400..↑(k + 1) / 2400, f (y.lift x) ≤ …
  pw p
  --> p : ℕ;  hp : p < 24 * 2000
  --> ⊢ ∫ (x : ℝ) in ↑p / 2400..↑(p + 1) / 2400, f (y.lift x) ≤ B (24 - 1 - p / 2000) (p % 2000) / 2400
  refine (intervalIntegral.integral_mono_on (by gcongr; simp) (i ..) intervalIntegrable_const fun w ⟨a, b⟩ => ?_).trans_eq
    (show ∫ _ in _.._, B (24 - 1 - p / 2000) (p % 2000) = _ by simp; /-> ⊢ ((↑p + 1) / 2400 - ↑p / 2400) * B (23 - p / 2000) (p % 2000) = B (23 - p / 2000) (p % 2000) / 2400 -/ ring)
  --> w : ℝ;  x✝ : w ∈ Set.Icc (↑p / 2400) (↑(p + 1) / 2400);  a : ↑p / 2400 ≤ w;  b : w ≤ ↑(p + 1) / 2400
  --> ⊢ f (y.lift w) ≤ B (24 - 1 - p / 2000) (p % 2000)
  have l : w ≤ 20 := by grw [b, show p + 1 ≤ _ from hp]; /-> ⊢ ↑(24 * 2000) / 2400 ≤ 20 -/ norm_num
  have q := congrArg (Nat.cast (R := ℝ)) (Nat.div_add_mod p 2000)
  --> q : ↑(2000 * (p / 2000) + p % 2000) = ↑p
  have r := congrArg (Nat.cast (R := ℝ)) (show 24 - 1 - p / 2000 + p / 2000 = 23 by omega)
  --> r : ↑(24 - 1 - p / 2000 + p / 2000) = ↑23
  generalize 24 - 1 - p / 2000 = i at r ⊢; generalize p % 2000 = k, p / 2000 = j at q r ⊢
  --> i k j : ℕ;  q : ↑(2000 * j + k) = ↑p;  r : ↑(i + j) = ↑23  ⊢ f (y.lift w) ≤ B i k
  push_cast at b q r; rw [eq_sub_of_add_eq' r] at q
  --> b : w ≤ (↑p + 1) / 2400;  q : 2000 * (23 - ↑i) + ↑k = ↑p;  r : ↑i + ↑j = 23
  apply h (w := (y.lift w).v * zl i) <;> [skip; skip; field] <;> rw [y.lift_v (by nice) l, lamW, zl, ← Real.exp_add, Real.exp_le_exp, hZ]
  --> ⊢ (23 + (↑k - 1) / 2000) * (yU * 20 / 24) ≤ y.v * w + ↑i * (yU * 20 / 24)
  · linear_combination w * N.lo + yU * a + 1e-5 * l + yU_mem.1 / 2400 + yU / 2400 * q
  --> ⊢ y.v * w + ↑i * (yU * 20 / 24) ≤ (23 + (↑(k + 2) - 1) / 2000) * (yU * 20 / 24)
  rw [Nat.cast_add]; /-> ⊢ y.v * w + ↑i * (yU * 20 / 24) ≤ (23 + (↑k + ↑2 - 1) / 2000) * (yU * 20 / 24) -/ linear_combination w * N.hi + yU * b - yU / 2400 * q

theorem Numerics.ga.nn (i) : 0 ≤ ga i := by nice
theorem ga_lt : StrictMono ga := fun _ _ _ => by unfold ga; /-> ⊢ 0.19 * (exp (↑x✝² * 6e-2) - 1) < 0.19 * (exp (↑x✝¹ * 6e-2) - 1) -/ gcongr

theorem cover (N : JobN.Facts) {n M : ℕ} {a : ℝ} (h : n < 2) (p : 0 ≤ a) (l : a < ga M) : ∃ i < M, ∃ c : ℕ → ℝ, (∀ j, 0 ≤ c j) ∧ ∀ z : ℝ, 0.19 ≤ z →
    letI s := ∑ j ∈ range 2, c j * ((ga (i + j) + z) ^ (n + 1))⁻¹
    ((a + z) ^ (n + 1))⁻¹ ≤ s ∧ s ≤ (1.00023 + n * 0.0013) * ((a + z) ^ (n + 1))⁻¹ := by
  obtain ⟨i, m, u, v⟩ := exists_cell ga (by simpa [ga]) l
  --> i : ℕ;  m : i < M;  u : ga i ≤ a;  v : a < ga (i + 1)
  obtain ⟨P, Q, _, e, e', lo, hi⟩ : ∃ P Q : ℝ, 0 < P ∧ ga i = P - 0.19 ∧ ga (i + 1) = Q - 0.19 ∧ 1.06 * P ≤ Q ∧ Q ≤ 1.062 * P :=
    ⟨0.19 * exp (i * 0.06), exp 0.06 * (0.19 * exp (i * 0.06)), by nice, by rw [ga]; ring, by simp [ga, add_mul, Real.exp_add]; /-> ⊢ 0.19 * (exp (↑i * 6e-2) * exp 6e-2 - 1) = exp 6e-2 * (0.19 * exp (↑i * 6e-2)) - 0.19 -/ ring,
      by gcongr; grw [← Real.add_one_le_exp]; norm_num, by grw [N.2.1.2.2.1]⟩
  obtain ⟨A, rfl⟩ : ∃ A, a = A - 0.19 := ⟨a + 0.19, by ring⟩
  --> ⊢ ∃ i < M, ∃ c, (∀ (j : ℕ), 0 ≤ c j) ∧ ∀ (z : ℝ), 0.19 ≤ z → ((A - 0.19 + z) ^ (n + 1))⁻¹ ≤ … ∧ … ≤ (1.00023 + ↑n * 13e-4) * ((A - 0.19 + z) ^ (n + 1))⁻¹
  simp [e, e'] at u v
  --> u : P ≤ A;  v : A < Q
  have := u.trans_lt v
  --> this : P < Q
  obtain ⟨α, β, _, _, t, d⟩ : ∃ α β : ℝ, 0 ≤ α ∧ 0 ≤ β ∧ α + β = 1 ∧ ∀ w, 0 ≤ w → α * ((A + w) / (P + w)) + β * ((A + w) / (Q + w)) = 1 - (A - P) * (Q - A) / A * (w / ((P + w) * (Q + w))) :=
    ⟨P * (Q - A) / (A * (Q - P)), Q * (A - P) / (A * (Q - P)), by nice, by nice, by field, fun _ _ => by field⟩
  refine ⟨i, m, fun j => 1.00023 ^ (n + 1) * if j = 0 then α else β, by nice, fun z l => ?_⟩
  --> z : ℝ;  l : 0.19 ≤ z
  --> ⊢ ((A - 0.19 + z) ^ (n + 1))⁻¹ ≤ ∑ j ∈ range 2, (fun j => 1.00023 ^ (n + 1) * if j = 0 then α else β) j * ((ga (i + j) + z) ^ (n + 1))⁻¹ ∧ ∑ j ∈ range 2, (fun j => 1.00023 ^ (n + 1) * if j = 0 then α else β) j * ((ga (i + j) + z) ^ (n + 1))⁻¹ ≤ …
  obtain ⟨w, p, rfl⟩ := exists_nonneg_add_of_le l
  --> w : ℝ;  p : 0 ≤ w;  l : 0.19 ≤ 0.19 + w
  --> ⊢ ((A - 0.19 + (0.19 + w)) ^ (n + 1))⁻¹ ≤ ∑ j ∈ range 2, … * ((ga (i + j) + (0.19 + w)) ^ (n + 1))⁻¹ ∧ ∑ j ∈ range 2, … * ((ga (i + j) + (0.19 + w)) ^ (n + 1))⁻¹ ≤ (1.00023 + ↑n * 13e-4) * ((A - 0.19 + (0.19 + w)) ^ (n + 1))⁻¹
  specialize d w p
  --> d : α * ((A + w) / (P + w)) + β * ((A + w) / (Q + w)) = 1 - (A - P) * (Q - A) / A * (w / ((P + w) * (Q + w)))
  set X := (A + w) / (P + w); set Y := (A + w) / (Q + w)
  have a : α * X + β * Y ≤ 1 := by rw [d]; /-> ⊢ 1 - (A - P) * (Q - A) / A * (w / ((P + w) * (Q + w))) ≤ 1 -/ nice
  have b : 0.999772 ≤ α * X + β * Y := by
    grw [d, show (A - P) * (Q - A) / A ≤ 0.000935 * P by grw [hi]; field_simp; /-> ⊢ (A - P) * (P * 1.062 - A) ≤ A * P * 935e-6 -/ linarith [sq_nonneg (A - 1.0305325 * P), sq_nonneg P],
      show w / ((P + w) * (Q + w)) ≤ 0.243 / P by grw [← lo]; field_simp; /-> ⊢ w * P ≤ (P + w) * (P * 1.06 + w) * 0.243 -/ linarith [sq_nonneg (w - 1.028 * P), sq_nonneg P, show 0 ≤ w * P by nice]]
    --> ⊢ 0.999772 ≤ 1 - 935e-6 * P * (0.243 / P)
    field_simp; /-> ⊢ 0.999772 ≤ 1 - 935e-6 * 0.243 -/ norm_num
  have c : α * β * (X - Y) ^ 2 ≤ 0.001 := by
    grw [show α * β ≤ 1 / 4 by nlinarith only [t, sq_nonneg (α - β)], show X - Y = Y * ((Q - P) / (P + w)) by field [X, Y], show Y ≤ 1 by grw [div_le_one (by nice), v],
      show (Q - P) / (P + w) ≤ 0.062 by field_simp; /-> ⊢ Q - P ≤ (P + w) * 62e-3 -/ linarith]
    --> ⊢ 1 / 4 * (1 * 62e-3) ^ 2 ≤ 1e-3
    norm_num
  suffices 1 ≤ 1.00023 ^ (n + 1) * (α * X ^ (n + 1) + β * Y ^ (n + 1)) ∧ 1.00023 ^ (n + 1) * (α * X ^ (n + 1) + β * Y ^ (n + 1)) ≤ 1.00023 + n * 0.0013 by
    --> this : 1 ≤ 1.00023 ^ (n + 1) * (α * X ^ (n + 1) + β * Y ^ (n + 1)) ∧ 1.00023 ^ (n + 1) * (α * X ^ (n + 1) + β * Y ^ (n + 1)) ≤ 1.00023 + ↑n * 13e-4
    simp only [X, Y, div_pow] at this
    --> this : 1 ≤ 1.00023 ^ (n + 1) * (α * ((A + w) ^ (n + 1) / (P + w) ^ (n + 1)) + β * ((A + w) ^ (n + 1) / (Q + w) ^ (n + 1))) ∧ 1.00023 ^ (n + 1) * (α * ((A + w) ^ (n + 1) / (P + w) ^ (n + 1)) + β * ((A + w) ^ (n + 1) / (Q + w) ^ (n + 1))) ≤ 1.00023 + ↑n * 13e-4
    simp [sum_range_succ, e, e', ← add_assoc]; /-> ⊢ ((A + w) ^ (n + 1))⁻¹ ≤ 1.00023 ^ (n + 1) * α * ((P + w) ^ (n + 1))⁻¹ + 1.00023 ^ (n + 1) * β * ((Q + w) ^ (n + 1))⁻¹ ∧ 1.00023 ^ (n + 1) * α * ((P + w) ^ (n + 1))⁻¹ + 1.00023 ^ (n + 1) * β * ((Q + w) ^ (n + 1))⁻¹ ≤ (1.00023 + ↑n * 13e-4) * ((A + w) ^ (n + 1))⁻¹ -/ exact ⟨by grw [← one_div, this.1]; apply le_of_eq; field, by grw [← this.2]; apply le_of_eq; /-> ⊢ … = 1.00023 ^ (n + 1) * (α * ((A + w) ^ (n + 1) / (P + w) ^ (n + 1)) + β * ((A + w) ^ (n + 1) / (Q + w) ^ (n + 1))) * ((A + w) ^ (n + 1))⁻¹ -/ field⟩
  interval_cases n; simp; /-> h : 0 < 2  ⊢ 1 ≤ 1.00023 * (α * X + β * Y) ∧ 1.00023 * (α * X + β * Y) ≤ 1.00023 -/ constructor <;> linarith
  --> h : 1 < 2
  --> ⊢ 1 ≤ 1.00023 ^ (1 + 1) * (α * X ^ (1 + 1) + β * Y ^ (1 + 1)) ∧ 1.00023 ^ (1 + 1) * (α * X ^ (1 + 1) + β * Y ^ (1 + 1)) ≤ 1.00023 + ↑1 * 13e-4
  rw [show α * X ^ 2 + β * Y ^ 2 = (α * X + β * Y) ^ 2 + α * β * (X - Y) ^ 2 by rw [eq_sub_of_add_eq t]; /-> ⊢ (1 - β) * X ^ 2 + β * Y ^ 2 = ((1 - β) * X + β * Y) ^ 2 + (1 - β) * β * (X - Y) ^ 2 -/ ring]
  --> ⊢ 1 ≤ 1.00023 ^ (1 + 1) * ((α * X + β * Y) ^ 2 + α * β * (X - Y) ^ 2) ∧ 1.00023 ^ (1 + 1) * ((α * X + β * Y) ^ 2 + α * β * (X - Y) ^ 2) ≤ 1.00023 + ↑1 * 13e-4
  exact ⟨by grw [← b, ← sq_nonneg (X - Y)]; norm_num, by grw [a, c]; /-> ⊢ 1.00023 ^ (1 + 1) * (1 ^ 2 + 1e-3) ≤ 1.00023 + ↑1 * 13e-4 -/ norm_num⟩

def Sj (n : ℕ) (μ : SM Ty) (a b : ℝ) : ℝ := μ fun p => (a + p.1.Z)⁻¹ * ((b + p.2.Z) ^ (n + 1))⁻¹

theorem chord (N : JobN.Facts) {n M : ℕ} {a b θ : ℝ} (μ : SM X) (ω : SM Ty) [Pos μ] [Pos ω] (w u v : X → ℝ) (hn : n < 2) (ha : 0 ≤ a ∧ a < ga M) (hb : 0 ≤ b ∧ b < ga M)
    (l : ∀ x, 0.19 ≤ u x ∧ 0.19 ≤ v x)
    (h : ∀ i < M + 1, ∀ j < M + 1, (1.00047 + n * 0.0014) * μ (fun x => w x * ((ga i + u x)⁻¹ * ((ga j + v x) ^ (n + 1))⁻¹)) ≤ θ * Sj n ω (ga i) (ga j))
    (_ : autoParam (∀ x, 0 ≤ w x) cfc_id._auto_1) (_ : autoParam (0 ≤ θ) cfc_id._auto_1) (_ : autoParam (Nice w) cfc_id._auto_1) (_ : autoParam (UPos u) cfc_id._auto_1) (_ : autoParam (UPos v) cfc_id._auto_1) :
    μ (fun x => w x * ((a + u x)⁻¹ * ((b + v x) ^ (n + 1))⁻¹)) ≤ θ * Sj n ω a b := by
  obtain ⟨i, _, c, _, A⟩ := cover N two_pos ha.1 ha.2
  --> i : ℕ;  left✝¹ : i < M;  c : ℕ → ℝ;  left✝ : ∀ (j : ℕ), 0 ≤ c j
  --> A : ∀ (z : ℝ), 0.19 ≤ z → ((a + z) ^ (0 + 1))⁻¹ ≤ ∑ j ∈ range 2, c j * ((ga (i + j) + z) ^ (0 + 1))⁻¹ ∧ ∑ j ∈ range 2, c j * ((ga (i + j) + z) ^ (0 + 1))⁻¹ ≤ (1.00023 + ↑0 * 13e-4) * ((a + z) ^ (0 + 1))⁻¹
  obtain ⟨j, _, d, _, B⟩ := cover N hn hb.1 hb.2
  --> j : ℕ;  left✝¹ : j < M;  d : ℕ → ℝ;  left✝ : ∀ (j : ℕ), 0 ≤ d j
  --> B : ∀ (z : ℝ), 0.19 ≤ z → ((b + z) ^ (n + 1))⁻¹ ≤ ∑ j_1 ∈ range 2, d j_1 * ((ga (j + j_1) + z) ^ (n + 1))⁻¹ ∧ ∑ j_1 ∈ range 2, d j_1 * ((ga (j + j_1) + z) ^ (n + 1))⁻¹ ≤ (1.00023 + ↑n * 13e-4) * ((b + z) ^ (n + 1))⁻¹
  have z (F : Sv) : 0.19 ≤ F.Z := by linarith [PM.Z.ge F]
  simp only [zero_add, pow_one] at A
  --> A : ∀ (z : ℝ), 0.19 ≤ z → (a + z)⁻¹ ≤ ∑ x ∈ range 2, c x * (ga (i + x) + z)⁻¹ ∧ ∑ x ∈ range 2, c x * (ga (i + x) + z)⁻¹ ≤ (1.00023 + ↑0 * 13e-4) * (a + z)⁻¹
  grw [(A _ (l _).1).1, (B _ (l _).2).1]
  --> ⊢ (↑μ fun x => w x * ((∑ x_1 ∈ range 2, c x_1 * (ga (i + x_1) + u x)⁻¹) * ∑ j_1 ∈ range 2, d j_1 * ((ga (j + j_1) + v x) ^ (n + 1))⁻¹)) ≤ θ * Sj n ω a b
  trans θ / (1.00047 + n * 0.0014) * ω fun p => (∑ k ∈ range 2, c k * (ga (i + k) + p.1.Z)⁻¹) * ∑ k ∈ range 2, d k * ((ga (j + k) + p.2.Z) ^ (n + 1))⁻¹
  --> ⊢ … ≤ θ / (1.00047 + ↑n * 14e-4) * ↑ω fun p => (∑ k ∈ range 2, c k * (ga (i + k) + PM.Z p.1)⁻¹) * ∑ k ∈ range 2, d k * ((ga (j + k) + PM.Z p.2) ^ (n + 1))⁻¹
  · pw (k : range 2) (m : range 2)
    --> k : ℕ;  hk : k < 2;  m : ℕ;  hm : m < 2
    --> ⊢ (↑μ fun x => w x * (c k * (ga (i + k) + u x)⁻¹ * (d m * ((ga (j + m) + v x) ^ (n + 1))⁻¹))) ≤ θ / (1.00047 + ↑n * 14e-4) * ↑ω fun p => c k * (ga (i + k) + PM.Z p.1)⁻¹ * (d m * ((ga (j + m) + PM.Z p.2) ^ (n + 1))⁻¹)
    have := mul_le_mul_of_nonneg_left (h (i + k) (by omega) (j + m) (by omega)) (show 0 ≤ c k * d m / (1.00047 + n * 0.0014) by nice)
    --> this : c k * d m / (1.00047 + ↑n * 14e-4) * ((1.00047 + ↑n * 14e-4) * ↑μ fun x => w x * ((ga (i + k) + u x)⁻¹ * ((ga (j + m) + v x) ^ (n + 1))⁻¹)) ≤ c k * d m / (1.00047 + ↑n * 14e-4) * (θ * Sj n ω (ga (i + k)) (ga (j + m)))
    unfold Sj at this; /-> this : … ≤ c k * d m / (1.00047 + ↑n * 14e-4) * (θ * ↑ω fun p => (ga (i + k) + PM.Z p.1)⁻¹ * ((ga (j + m) + PM.Z p.2) ^ (n + 1))⁻¹) -/ convert! this using 1 <;> pw x <;> field
  --> ⊢ (θ / (1.00047 + ↑n * 14e-4) * ↑ω fun p => (∑ k ∈ range 2, c k * (ga (i + k) + PM.Z p.1)⁻¹) * ∑ k ∈ range 2, d k * ((ga (j + k) + PM.Z p.2) ^ (n + 1))⁻¹) ≤ θ * Sj n ω a b
  unfold Sj; pw p; grw [(A _ (z _)).2, (B _ (z _)).2]; field_simp; rw [mul_assoc]; gcongr θ * ?_; push_cast; /-> p : Ty  ⊢ (1.00023 + 0 * 13e-4) * (1.00023 + ↑n * 13e-4) ≤ 1.00047 + ↑n * 14e-4 -/ linarith [n.cast_nonneg (α := ℝ)]

end

section -- Job
/-! Checking the Lyapunov functions. -/
open Numerics
variable {y : Par} {ν : PM Sv} {k : ℕ}

theorem JobN.Facts.Λ (N : JobN.Facts) : Λ ≤ 243000 ∧ 243000 < ga 235 ∧ 1256000 < ga 262 ∧ ga 262 ≤ 10000000 := by rw [_root_.Λ, Lm]; /-> ⊢ exp 12.4 ≤ 243000 ∧ 243000 < ga 235 ∧ 1256000 < ga 262 ∧ ga 262 ≤ 10000000 -/ exact N.2.1.2.2.2

def EK (n : ℕ) (a b : ℝ) (l : Pt) (o p : Ty) : ℝ := (a * o.1.Z * p.1.Z + l.v)⁻¹ * (b * o.2.Z * p.2.Z + l.v)⁻¹ ^ (n + 1)

theorem Sj_jb (i j) : Sj (jbN k) (lat₂ (jbO k)) (ga i) (ga j) = jb5 k i j := by lat_simp [Sj, jb5, jb4, stK]; pw a b; /-> a : ℕ;  ha : a < 25;  b : ℕ;  hb : b < 25  ⊢ jbO k a b * ((ga i + zl a)⁻¹ * ((ga j + zl b) ^ (jbN k + 1))⁻¹) = 1 / (ga i + zl a) ^ (0 + 1) * (1 / (ga j + zl b) ^ (jbN k + 1) * jbO k a b) -/ ring
theorem Sj_pos (n k) (a : ℝ) (_ : autoParam (0 ≤ a) cfc_id._auto_1) : 0 < Sj n (lat₂ (jbO k)) a a := by
  lat_simp [Sj]; /-> ⊢ 0 < ∑ x ∈ range 25, ∑ x_1 ∈ range 25, jbO k x x_1 * ((a + zl x)⁻¹ * ((a + zl x_1) ^ (n + 1))⁻¹) -/ exact sum_pos (fun _ _ => sum_pos (by nice) (by simp)) (by simp)

theorem lapA_eq (t s) : exp (vA * (t + s)) * lapA (lat₂ (jbA 0)) vA t s = alW t s := by
  lat_simp [lapA, alW, lap, jbA]; pw i; simp [add_mul, sum_add_distrib, hi, mul_sub, mul_add, Real.exp_add, Real.exp_sub, Real.exp_neg, show zl 0 = 1 by simp [zl]]; field_simp; /-> i : ℕ;  hi : i < 25  ⊢ dm 5 i * (0.1 * exp (vA * s * zl i) + exp (vA * s) * 0.9) = dm 5 i * (exp (vA * s) * 0.9 + 0.1 * exp (vA * s * zl i)) -/ ring

namespace Near
variable (N : Near y ν)
include N
theorem J : JobN.Facts := N.facts.2.2.2.1

theorem job (h : k < 3) {a b : ℝ} (ha : 0 ≤ a ∧ a < ga (jbM k)) (hb : 0 ≤ b ∧ b < ga (jbM k)) :
    lat₂ (jbA k) (fun A => lat₂ (jbO k) fun o => y.lam fun l => (√l.v ^ (jbN k + 2) + 1) * lat₂ (jbS k) (EK (jbN k) (a + jbV k * A.1.Z) (b + jbV k * A.2.Z) l o)) ≤
      jbT k * Sj (jbN k) (lat₂ (jbO k)) a b := by
  have n : jbN k ≤ 1 := Nat.sub_le ..
  have v : 0.19 ≤ jbV k ∧ jbV k ≤ 1 ∧ jbM k ≤ 262 := by unfold jbV jbM vA; /-> ⊢ (0.19 ≤ if k = 2 then 1 else 0.24 / 1.24) ∧ (if k = 2 then 1 else 0.24 / 1.24) ≤ 1 ∧ (if k = 2 then 235 else 262) ≤ 262 -/ split <;> norm_num
  let u (f : Ty → Sv) (x : Ty × Ty × Ty × Pt) := jbV k * (f x.1).Z + x.2.2.2.v / (f x.2.1).Z / (f x.2.2.1).Z
  have l (f x) : 0.19 ≤ u f x := le_add_of_le_of_nonneg (by grw [← PM.Z.ge, v.1, mul_one]) (by nice)
  refine le_trans (le_of_eq ?_) (chord N.J ((lat₂ (jbA k)).prod ((lat₂ (jbO k)).prod ((lat₂ (jbS k)).prod y.lam))) _
    (fun x => (√x.2.2.2.v ^ (jbN k + 2) + 1) / (x.2.1.1.Z * x.2.1.2.Z ^ (jbN k + 1)) / (x.2.2.1.1.Z * x.2.2.1.2.Z ^ (jbN k + 1))) (u (·.1)) (u (·.2))
    (by omega) ha hb (fun _ => ⟨l .., l ..⟩) fun i hi j hj => ?_)
  --> ⊢ … = ↑((lat₂ (jbA k)).prod ((lat₂ (jbO k)).prod ((lat₂ (jbS k)).prod y.lam))) fun x => (√x.2.2.2.v ^ (jbN k + 2) + 1) / (PM.Z x.2.1.1 * PM.Z x.2.1.2 ^ (jbN k + 1)) / (PM.Z x.2.2.1.1 * PM.Z x.2.2.1.2 ^ (jbN k + 1)) * ((a + u (fun x => x.1) x)⁻¹ * ((b + u (fun x => x.2) x) ^ (jbN k + 1))⁻¹)
  · dsimp [u]; pw A o l p; unfold EK; field_simp; simp only [div_pow, mul_pow]; field
  --> i : ℕ;  hi : i < jbM k + 1;  j : ℕ;  hj : j < jbM k + 1
  --> ⊢ ((1.00047 + ↑(jbN k) * 14e-4) * ↑((lat₂ (jbA k)).prod ((lat₂ (jbO k)).prod ((lat₂ (jbS k)).prod y.lam))) fun x => (√x.2.2.2.v ^ (jbN k + 2) + 1) / (PM.Z x.2.1.1 * PM.Z x.2.1.2 ^ (jbN k + 1)) / (PM.Z x.2.2.1.1 * PM.Z x.2.2.1.2 ^ (jbN k + 1)) * ((ga i + u (fun x => x.1) x)⁻¹ * ((ga j + u (fun x => x.2) x) ^ (jbN k + 1))⁻¹)) ≤ jbT k * Sj (jbN k) (lat₂ (jbO k)) (ga i) (ga j)
  have m {i} (h : i < jbM k + 1) (f x) : 0.19 ≤ ga i + u f x ∧ ga i + u f x ≤ 100000000 := ⟨by nice, by
    --> hi : i✝ < jbM k + 1;  h : i < jbM k + 1;  f : Ty → Sv;  x : Ty × Ty × Ty × Pt
    --> ⊢ ga i + u f x ≤ 100000000
    unfold u; grw [ga_lt.monotone (show i ≤ 262 by omega), N.J.Λ.2.2.2, v.2.1, div_div, div_le_self (by nice) (by nice), PM.Z.le, Pt.v.le, N.J.Λ.1]; /-> ⊢ 10000000 + (1 * 243000 + 243000) ≤ 100000000 -/ norm_num⟩
  have q (x) := le_quad N.J two_pos (m hi (·.1) x)
  --> q : ∀ (x : Ty × Ty × Ty × Pt), ((ga i + u (fun x => x.1) x) ^ (0 + 1))⁻¹ ≤ 1.00001 * quad 0 (ga i + u (fun x => x.1) x)
  simp only [zero_add, pow_one] at q
  --> q : ∀ (x : Ty × Ty × Ty × Pt), (ga i + u (fun x => x.1) x)⁻¹ ≤ 1.00001 * quad 0 (ga i + u (fun x => x.1) x)
  grw [Sj_jb, ← N.J.2.2.1 k h i hi j hj, q, le_quad N.J (by omega) (m hj _ _), show 1.00047 + jbN k * 0.0014 ≤ (1.002 / 1.00001 ^ 2 : ℝ) by grw [n]; /-> ⊢ 1.00047 + ↑1 * 14e-4 ≤ 1.002 / 1.00001 ^ 2 -/ norm_num]
  --> ⊢ (1.002 / 1.00001 ^ 2 * … fun x => … * (1.00001 * quad 0 (ga i + u (fun x => x.1) x) * (1.00001 * quad (jbN k) (ga j + u Prod.snd x)))) ≤ 1.002 * ∑ p ∈ range 80, jbK 0 i p * jb3 k j p
  unfold quad jb3; pw (p : range 80) (q : range 80); lat_simp [u, jb2, jb1]; pw a b c d e f
  --> ha✝ : 0 ≤ a✝ ∧ a✝ < ga (jbM k);  hb✝ : 0 ≤ b✝ ∧ b✝ < ga (jbM k);  p : ℕ;  hp : p < 80;  q : ℕ
  --> hq : q < 80;  a : ℕ;  ha : a < 25;  b : ℕ;  hb : b < 25;  c : ℕ;  hc : c < 25;  d : ℕ;  hd : d < 25
  --> e : ℕ;  he : e < 25;  f : ℕ;  hf : f < 25  ⊢ (long)
  grw [← show y.lam (fun l => (√l.v ^ (jbN k + 2) + 1) * exp (-(tq (p + c + e) * l.v)) * exp (-(tq (q + d + f) * l.v))) ≤ lamH (jbN k) (p + c + e) (q + d + f) from ?_]
  · apply le_of_eq; pw l; simp only [tq_add, mul_add (tq _), neg_add, Real.exp_add, jbK, jbE, jbP, jbQ]; /-> l : Pt  ⊢ (long) -/ ring_nf
  --> ⊢ (↑y.lam fun l => (√l.v ^ (jbN k + 2) + 1) * exp (-(tq (p + c + e) * l.v)) * exp (-(tq (q + d + f) * l.v))) ≤ lamH (jbN k) (p + c + e) (q + d + f)
  simp only [lamH, lamG, mul_sum]
  --> ⊢ … ≤ (∑ i ∈ range 24, ∑ i_1 ∈ range 2000, (1 / √(zl i) ^ (jbN k + 2) + 1 / √(lamW 0) ^ (jbN k + 2)) * (lamE (p + c + e + i) i_1 * lamF (jbN k) (q + d + f + i) i_1)) / 2400
  refine N.lam_le _ _ fun i m l w a b e => ?_
  --> ha✝ : 0 ≤ a✝¹ ∧ a✝¹ < ga (jbM k);  hb✝ : 0 ≤ b✝¹ ∧ b✝¹ < ga (jbM k);  hi : i✝ < jbM k + 1
  --> q✝ : ∀ (x : Ty × Ty × Ty × Pt), (ga i✝ + u (fun x => x.1) x)⁻¹ ≤ 1.00001 * quad 0 (ga i✝ + u (fun x => x.1) x)
  --> ha : a✝ < 25;  hb : b✝ < 25;  he : e✝ < 25;  m : ℕ;  l : Pt;  w : ℝ;  a : lamW m ≤ w
  --> b : w ≤ lamW (m + 2);  e : l.v = w / zl i
  --> ⊢ (√l.v ^ (jbN k + 2) + 1) * exp (-(tq (p + c + e✝) * l.v)) * exp (-(tq (q + d + f) * l.v)) ≤ … * (lamE (p + c + e✝ + i) m * lamF (jbN k) (q + d + f + i) m)
  simp only [lamF, lamE, tq_add _ i, e, ← mul_comm_div]
  --> ⊢ (√(w / zl i) ^ (jbN k + 2) + 1) * exp (-(tq (p + c + e✝) / zl i * w)) * exp (-(tq (q + d + f) / zl i * w)) ≤ … * (exp (-(tq (p + c + e✝) / zl i * lamW m)) * (√(lamW (m + 2)) ^ (jbN k + 2) * exp (-(tq (q + d + f) / zl i * lamW m))))
  grw [show √(w / zl i) ^ (jbN k + 2) + 1 ≤ (1 / √(zl i) ^ (jbN k + 2) + 1 / √(lamW 0) ^ (jbN k + 2)) * √(lamW (m + 2)) ^ (jbN k + 2) from ?_, ← a, ← a]; apply le_of_eq; /-> ⊢ … * √(lamW (m + 2)) ^ (jbN k + 2) * … * … = (1 / √(zl i) ^ (jbN k + 2) + 1 / √(lamW 0) ^ (jbN k + 2)) * (exp (-(tq (p + c + e✝) / zl i * lamW m)) * (√(lamW (m + 2)) ^ (jbN k + 2) * exp (-(tq (q + d + f) / zl i * lamW m)))) -/ ring
  --> ⊢ √(w / zl i) ^ (jbN k + 2) + 1 ≤ … * √(lamW (m + 2)) ^ (jbN k + 2)
  grw [← b, add_mul, Real.sqrt_div' _ (by nice), div_pow]; simp only [one_div_mul_eq_div]; gcongr; grw [one_le_div (by nice), ← a]; unfold lamW; gcongr; /-> ⊢ 0 ≤ m -/ simp

theorem lya (h : k < 2) : Lya y ν (lat₂ (jbA 0)) vA 0 (jbN k) (k + 1) (jbT k) := by
  obtain ⟨e, e', m⟩ : jbA k = jbA 0 ∧ jbV k = vA ∧ jbM k = 262 := by interval_cases k <;> exact ⟨rfl, rfl, rfl⟩
  have := Sj_pos (jbN k) k 1256000
  --> this : 0 < Sj (jbN k) (lat₂ (jbO k)) 1256000 1256000
  have := N.facts.1.2.2.1
  --> this : 0 < dm 4 9 ∧ 0 < dm 5 9 ∧ 0 < thb ∧ thp < 0.955
  have L := N.J.Λ.1
  --> L : Λ ≤ 243000
  have z (F : Sv) (u) : kA (F.Z - 1) u 0 = exp u * (exp u ^ 2 + F.Z)⁻¹ := by simp [kA]; /-> ⊢ exp u / (PM.Z F - 1 + exp u ^ 2 + 1) = exp u * (exp u ^ 2 + PM.Z F)⁻¹ -/ ring
  have d (l : Pt) (H : Sv) (z) (a : vA * 1 ≤ z) (b : z ≤ 2000000) : 1e-12 ≤ exp (hlog l.v - hlog H.Z - hlog z) ^ 2 ∧ exp (hlog l.v - hlog H.Z - hlog z) ^ 2 ≤ 1256000 := by
    nsimp [Real.exp_sub, exp_hlog, div_pow, Real.sq_sqrt]
    --> ⊢ 1e-12 ≤ l.v / PM.Z H / z ∧ l.v / PM.Z H / z ≤ 1256000
    exact ⟨by grw [← Pt.v.ge, PM.Z.le, L, b]; norm_num, by grw [Pt.v.le, ← PM.Z.ge, L, ← a]; /-> ⊢ 243000 / 1 / (vA * 1) ≤ 1256000 -/ norm_num [vA]⟩
  refine ⟨by nice, by nice, by nice, fun t s => pos_of_mul_pos_right (lt_of_lt_of_eq (by nice) (lapA_eq t s).symm) (by nice), fun u => 1e-12 ≤ exp u ^ 2 ∧ exp u ^ 2 ≤ 1256000,
    fun a b => lat₂ (jbO k) (fun o => kA (o.1.Z - 1) a 0 * kA (o.2.Z - 1) b 0 ^ (jbN k + 1)) / (√1e-12 * √1e-12 ^ (jbN k + 1) * Sj (jbN k) (lat₂ (jbO k)) 1256000 1256000),
    by nice, by nice, fun l z H => d l H _ (by grw [← Pt.v.ge]; norm_num [vA]) (by grw [Pt.v.le, L]; /-> l z : Pt;  H : Sv  ⊢ 243000 ≤ 2000000 -/ norm_num),
    fun l H A u p => d l H _ (by grw [← PM.Z.ge]; nice) (by grw [p.2, PM.Z.le, L]; norm_num [vA]), fun a b p q => ?_⟩
  --> a b : ℝ;  p : (fun u => 1e-12 ≤ exp u ^ 2 ∧ exp u ^ 2 ≤ 1256000) a
  --> q : (fun u => 1e-12 ≤ exp u ^ 2 ∧ exp u ^ 2 ≤ 1256000) b  ⊢ (long)
  beta_reduce
  rw [show lat₂ (jbO k) (fun o => kA (o.1.Z - 1) a 0 * kA (o.2.Z - 1) b 0 ^ (jbN k + 1)) = exp a * exp b ^ (jbN k + 1) * Sj (jbN k) (lat₂ (jbO k)) (exp a ^ 2) (exp b ^ 2) by
    simp only [Sj, z, mul_pow, inv_pow]; pw o; /-> o : Ty  ⊢ exp a * (exp a ^ 2 + PM.Z o.1)⁻¹ * (exp b ^ (jbN k + 1) * ((exp b ^ 2 + PM.Z o.2) ^ (jbN k + 1))⁻¹) = exp a * exp b ^ (jbN k + 1) * ((exp a ^ 2 + PM.Z o.1)⁻¹ * ((exp b ^ 2 + PM.Z o.2) ^ (jbN k + 1))⁻¹) -/ ring]
  constructor
  --> ⊢ 1 ≤ exp a * exp b ^ (jbN k + 1) * Sj (jbN k) (lat₂ (jbO k)) (exp a ^ 2) (exp b ^ 2) / (√1e-12 * √1e-12 ^ (jbN k + 1) * Sj (jbN k) (lat₂ (jbO k)) 1256000 1256000)
  · grw [one_le_div (by nice), ← Real.sqrt_le_iff.2 ⟨by nice, p.1⟩, ← Real.sqrt_le_iff.2 ⟨by nice, q.1⟩]; unfold Sj; /-> ⊢ (√1e-12 * √1e-12 ^ (jbN k + 1) * ↑(lat₂ (jbO k)) fun p => (1256000 + PM.Z p.1)⁻¹ * ((1256000 + PM.Z p.2) ^ (jbN k + 1))⁻¹) ≤ √1e-12 * √1e-12 ^ (jbN k + 1) * ↑(lat₂ (jbO k)) fun p => (exp a ^ 2 + PM.Z p.1)⁻¹ * ((exp b ^ 2 + PM.Z p.2) ^ (jbN k + 1))⁻¹ -/ grw [p.2, q.2]
  simp only [← mul_div_assoc, SM.e_div]; gcongr ?_ / _
  grw [mul_left_comm, ← N.job (by omega) ⟨by nice, m ▸ p.2.trans_lt N.J.Λ.2.2.1⟩ ⟨by nice, m ▸ q.2.trans_lt N.J.Λ.2.2.1⟩]; simp only [e, e']; pw A l (o : lat₂ (jbO k))
  --> A : Ty;  l : Pt;  o : Ty  ⊢ (long)
  grw [← le_add_of_nonneg_right (zero_le_one' ℝ), ← show ν (fun H => (H.H / √H.Z) ^ (k + 1) * √H.Z ^ (jbN k + 2) * EK (jbN k) (exp a ^ 2 + vA * A.1.Z) (exp b ^ 2 + vA * A.2.Z) l o (H, H)) ≤
    lat₂ (jbS k) (EK (jbN k) (exp a ^ 2 + vA * A.1.Z) (exp b ^ 2 + vA * A.2.Z) l o) from ?_]
  · apply le_of_eq; pw H
    --> H : Sv  ⊢ (long)
    have s (F A : Sv) (u) : kA (F.Z - 1) (hlog l.v - hlog H.Z - shf (vA * A.Z) u) 0 = exp u * √l.v * √H.Z * ((exp u ^ 2 + vA * A.Z) * F.Z * H.Z + l.v)⁻¹ / shw (vA * A.Z) u := by
      nsimp [z, shf, shw, Real.exp_sub, exp_hlog]; field_simp; nsimp [Real.sq_sqrt]; /-> ⊢ (exp u ^ 2 + vA * PM.Z A) * PM.Z F * PM.Z H + l.v = l.v + PM.Z H * (exp u ^ 2 + vA * PM.Z A) * PM.Z F -/ ring
    simp only [s, EK, div_pow, mul_pow]; field
  --> ⊢ (↑↑ν fun H => (PM.H H / √(PM.Z H)) ^ (k + 1) * √(PM.Z H) ^ (jbN k + 2) * EK (jbN k) (exp a ^ 2 + vA * PM.Z A.1) (exp b ^ 2 + vA * PM.Z A.2) l o (H, H)) ≤ ↑(lat₂ (jbS k)) (EK (jbN k) (exp a ^ 2 + vA * PM.Z A.1) (exp b ^ 2 + vA * PM.Z A.2) l o)
  let g (z) := ((exp a ^ 2 + vA * A.1.Z) * o.1.Z * z + l.v)⁻¹ * ((exp b ^ 2 + vA * A.2.Z) * o.2.Z * z + l.v)⁻¹ ^ (jbN k + 1)
  have c : CM (g ·.v) := .mul (.inv ..) (.pow (.inv ..) _)
  lat_simp [jbS, h.ne, if_false, ite_zero_mul, sum_ite_eq', if_true]; change ν (fun H => _ * g H.Z) ≤ ∑ i ∈ _, _ * g (zS i).Z
  --> ⊢ (↑↑ν fun H => … * g (PM.Z H)) ≤ ∑ i ∈ range 25, (if k = 0 then (dm 0 i + dm 1 i) * zl i else dm 2 i + 2 * dm 1 i + dm 3 i) * g (PM.Z (zS i))
  clear_value g; lat_simp [jbN]; interval_cases k
  --> h : 0 < 2;  e : jbA 0 = jbA 0;  e' : jbV 0 = vA;  m : jbM 0 = 262
  --> this : 0 < Sj (jbN 0) (lat₂ (jbO 0)) 1256000 1256000
  --> ⊢ (↑↑ν fun H => (PM.H H / √(PM.Z H)) ^ (0 + 1) * √(PM.Z H) ^ (1 - 0 + 2) * g (PM.Z H)) ≤ ∑ x ∈ range 25, (if 0 = 0 then (dm 0 x + dm 1 x) * zl x else dm 2 x + 2 * dm 1 x + dm 3 x) * g (zl x)
  · convert! add_le_add (N.le_dom g 0 1 c) (N.le_dom g 1 1 c) using 1 <;> pw H <;> simp [field, pow_succ]; nsimp [Real.sq_sqrt]; /-> H : Sv  ⊢ PM.Z H * g (PM.Z H) = g (PM.Z H) * PM.Z H -/ ring
  --> h : 1 < 2;  e : jbA 1 = jbA 0;  e' : jbV 1 = vA;  m : jbM 1 = 262
  --> this : 0 < Sj (jbN 1) (lat₂ (jbO 1)) 1256000 1256000
  --> ⊢ (↑↑ν fun H => (PM.H H / √(PM.Z H)) ^ (1 + 1) * √(PM.Z H) ^ (1 - 1 + 2) * g (PM.Z H)) ≤ ∑ x ∈ range 25, (if 1 = 0 then (dm 0 x + dm 1 x) * zl x else dm 2 x + 2 * dm 1 x + dm 3 x) * g (zl x)
  convert! add_le_add (add_le_add (N.le_dom g 2 0 c) (N.le_up g c)) (add_le_add (N.le_dom g 1 0 c) (N.le_dom g 1 0 c)) using 1 <;> pw H <;> simp <;> field
end Near

end

section -- Cells
/-! Reduction to the cell integrals of level 0. -/
open Numerics
variable {y : Par} {ν : PM Sv} {π : PM Ty} {Δ : SM Ty} {t s v : ℝ} {i j : ℕ}

def WT (ν : PM Sv) (t : ℝ) : ℝ := ν fun F => exp (-(t * leb fun x => 0.24 * F.S x / (0.24 + F.S x)))
def DD (ν : PM Sv) (t : ℝ) : ℝ := ν fun F => ν fun G => exp (-(t * leb fun x => F.S x + G.S x * (1 - F.S x))) * leb fun x => F.S x * G.S x
@[gcongr] theorem WT_anti (_ : t ≤ s) : WT ν s ≤ WT ν t := by unfold WT; /-> ⊢ (↑↑ν fun F => exp (-(s * ↑leb fun x => 0.24 * PM.S F x / (0.24 + PM.S F x)))) ≤ ↑↑ν fun F => exp (-(t * ↑leb fun x => 0.24 * PM.S F x / (0.24 + PM.S F x))) -/ gcongr
@[gcongr] theorem DD_anti (_ : t ≤ s) : DD ν s ≤ DD ν t := by unfold DD; /-> ⊢ (↑↑ν fun F => ↑↑ν fun G => exp (-(s * ↑leb fun x => PM.S F x + PM.S G x * (1 - PM.S F x))) * ↑leb fun x => PM.S F x * PM.S G x) ≤ ↑↑ν fun F => ↑↑ν fun G => exp (-(t * ↑leb fun x => PM.S F x + PM.S G x * (1 - PM.S F x))) * ↑leb fun x => PM.S F x * PM.S G x -/ gcongr

theorem PM.sq_le (F : Sv) : leb (fun x => F.S x * F.S x) ≤ F.H ^ 2 - 1 := by
  rw [mm_eq, sq]; unfold mm H; pw a b
  --> a b : Pt  ⊢ min a.v b.v - 1 ≤ √a.v * √b.v - 1
  grw [← Real.mul_self_sqrt (x := min a.v b.v) (by nice), min_le_left, min_le_right]

theorem exp_riemann {r x : ℝ} (_ : 0 ≤ r) (_ : r ≤ 1) (_ : 0 ≤ x) : exp (r * x) ≤ 1 + r * x + r ^ 2 * x / 16 * ∑ k ∈ range 16, (exp (x * (1 - k / 16)) - 1) := by
  have : ∑ k ∈ range 16, (exp (r * (x * (1 - k / 16))) - exp (r * (x * (1 - (k + 1 : ℕ) / 16)))) ≤ ∑ k ∈ range 16, r * x / 16 * (1 + r * (exp (x * (1 - k / 16)) - 1)) := by
    pw k; push_cast
    --> k : ℕ;  hk : k < 16  ⊢ exp (r * (x * (1 - ↑k / 16))) - exp (r * (x * (1 - (↑k + 1) / 16))) ≤ …
    have e := exp_tangent (r * (x * (1 - k / 16)))
    --> e : ∀ (b : ℝ), exp (r * (x * (1 - ↑k / 16))) * (1 + b - r * (x * (1 - ↑k / 16))) ≤ exp b
    linear_combination e (r * (x * (1 - (k + 1) / 16))) + r * x / 16 * (r * e (x * (1 - k / 16)) + (1 - r) * (e 0 + Real.exp_zero))
  rw [sum_range_sub' fun k => exp (r * (x * (1 - k / 16))), ← mul_sum, sum_add_distrib, ← mul_sum] at this
  --> this : exp (r * (x * (1 - ↑0 / 16))) - exp (r * (x * (1 - ↑16 / 16))) ≤ r * x / 16 * (∑ x ∈ range 16, 1 + r * ∑ i ∈ range 16, (exp (x * (1 - ↑i / 16)) - 1))
  simp at this ⊢; /-> this : exp (r * x) ≤ r * x / 16 * (16 + r * (∑ x_1 ∈ range 16, exp (x * (1 - ↑x_1 / 16)) - 16)) + 1  ⊢ exp (r * x) ≤ 1 + r * x + r ^ 2 * x / 16 * (∑ x_1 ∈ range 16, exp (x * (1 - ↑x_1 / 16)) - 16) -/ linear_combination this

theorem PM.exp_le (F : Sv) (_ : 0 ≤ t) : exp (t * leb fun x => F.S x * (F.S x / (0.24 + F.S x))) ≤
    1 + t / 0.24 * (1 + 0.31 / 16 * ∑ k ∈ range 16, (exp (t * (F.Z - 1) / 1.24 * (1 - k / 16)) - 1)) * (F.H ^ 2 - 1) := by
  have e (x) := @exp_riemann (1.24 * F.S x / (0.24 + F.S x)) (t * (F.Z - 1) / 1.24) (by nice) (HDiv.hDiv.le (by linarith [S.le F x]) (by nice)) (by nice)
  --> e : ∀ (x : Pt), exp (1.24 * S F x / (0.24 + S F x) * (t * (Z F - 1) / 1.24)) ≤ 1 + 1.24 * S F x / (0.24 + S F x) * (t * (Z F - 1) / 1.24) + (1.24 * S F x / (0.24 + S F x)) ^ 2 * (t * (Z F - 1) / 1.24) / 16 * ∑ k ∈ range 16, (exp (t * (Z F - 1) / 1.24 * (1 - ↑k / 16)) - 1)
  set G := ∑ k ∈ range 16, (exp (t * (F.Z - 1) / 1.24 * (1 - k / 16)) - 1)
  --> ⊢ exp (t * ↑leb fun x => S F x * (S F x / (0.24 + S F x))) ≤ 1 + t / 0.24 * (1 + 0.31 / 16 * G) * (H F ^ 2 - 1)
  set J := leb fun x => F.S x * (F.S x / (0.24 + F.S x))
  --> ⊢ exp (t * J) ≤ 1 + t / 0.24 * (1 + 0.31 / 16 * G) * (H F ^ 2 - 1)
  have : 0 ≤ G := sum.nn' fun k h => by have : (k : ℝ) < 16 := mod_cast h; /-> k : ℕ;  h : k < 16  ⊢ 0 ≤ exp (t * (Z F - 1) / 1.24 * (1 - ↑k / 16)) - 1 -/ nice
  obtain z | z := le_or_gt (F.Z - 1) 0
  --> z : Z F - 1 ≤ 0
  · grw [show J ≤ leb fun x => F.S x from leb.mono (by nice), F.leb_S, z, mul_zero, Real.exp_zero, ← F.sq_le]; /-> ⊢ 1 ≤ 1 + t / 0.24 * (1 + 0.31 / 16 * G) * ↑leb fun x => S F x * S F x -/ nice
  --> z : 0 < Z F - 1
  have : leb (fun x => F.S x * (exp (t * J) * (1 + 1.24 * F.S x / (0.24 + F.S x) * (t * (F.Z - 1) / 1.24) - t * J))) ≤
      leb fun x => F.S x * (1 + 1.24 * F.S x / 0.24 * (t * (F.Z - 1) / 1.24) + 1.24 * 0.31 / 0.24 * F.S x * (t * (F.Z - 1) / 1.24) / 16 * G) := by
    pw x; grw [exp_tangent, e]; gcongr; nice; field_simp; /-> x : Pt  ⊢ 1.24 * S F x ^ 2 * 0.24 ≤ S F x * (0.24 + S F x) ^ 2 * 0.31 -/ linarith [show 0 ≤ F.S x * (F.S x - 0.24) ^ 2 by nice]
  grw [← F.sq_le]
  --> ⊢ exp (t * J) ≤ 1 + t / 0.24 * (1 + 0.31 / 16 * G) * ↑leb fun x => S F x * S F x
  refine le_of_mul_le_mul_left (le_of_eq_of_le (.trans (b := exp (t * J) * (leb (fun x => F.S x) * (1 - t * J) + t * (F.Z - 1) * leb fun x => F.S x * (F.S x / (0.24 + F.S x))))
    (by rw [F.leb_S]; ring) (by pw x; ring)) (this.trans_eq ?_)) z
  --> ⊢ (↑leb fun x => S F x * (1 + 1.24 * S F x / 0.24 * (t * (Z F - 1) / 1.24) + 1.24 * 0.31 / 0.24 * S F x * (t * (Z F - 1) / 1.24) / 16 * G)) = (Z F - 1) * (1 + …)
  rw [mul_add]; nth_rw 3 [← F.leb_S]; pw x; /-> x : Pt  ⊢ … = S F x * 1 + (Z F - 1) * (t / 0.24 * (1 + 0.31 / 16 * G) * (S F x * S F x)) -/ ring

theorem CLe.damp_le (l : ν.triv.sm ⊑ π.sm) (p : 0 < t) (q : 0 < s) : damp (marks t s) SS (.mix 0.1 ν.triv.sm π.sm) 0.24 ≤ 0.9 * WT ν (t + s) + 0.1 * WT ν t := by
  nsimp [damp, WT, SM.mix_apply, PM.triv_apply, l.marg _, marks_apply p q, SS_fst, SS_snd, ← add_mul]; gcongr; norm_num; /-> q : Ty  ⊢ (t * ↑leb fun x => 0.24 * PM.S q.1 x / (0.24 + PM.S q.1 x)) ≤ (t * ↑leb fun x => 0.24 * PM.S q.1 x / (0.24 + PM.S q.1 x)) + s * ↑leb fun x => 0.24 * PM.S q.2 x / (0.24 + PM.S q.2 x) -/ nice

theorem CLe.gder_le (l : ν.triv.sm ⊑ π.sm) (p : 0 < t) (q : 0 < s) : gder (marks t s) SS ν.triv.sm = (t + s) * DD ν (t + s) ∧ gder (marks t s) SS π.sm ≤ (t + s) * DD ν t := by
  nsimp [gder, DD, PM.triv_apply, marks_apply p q, SS_fst, SS_snd, show ∀ a b : ℝ, a * b - a - b = -(a + b * (1 - a)) by intros; ring, SM.e_neg, ← add_mul]
  constructor; pw F G; /-> F G : Sv  ⊢ exp ((t + s) * -↑leb fun x => PM.S F x + PM.S G x * (1 - PM.S F x)) * ((t + s) * ↑leb fun x => PM.S F x * PM.S G x) = (t + s) * (exp (-((t + s) * ↑leb fun x => PM.S F x + PM.S G x * (1 - PM.S F x))) * ↑leb fun x => PM.S F x * PM.S G x) -/ ring_nf
  --> ⊢ (↑↑π fun p => ↑↑π fun q => exp ((t * -↑leb fun x => PM.S p.1 x + PM.S q.1 x * (1 - PM.S p.1 x)) + s * -↑leb fun x => PM.S p.2 x + PM.S q.2 x * (1 - PM.S p.2 x)) * ((t * ↑leb fun x => PM.S p.1 x * PM.S q.1 x) + s * ↑leb fun x => PM.S p.2 x * PM.S q.2 x)) ≤ (t + s) * ↑↑ν fun F => ↑↑ν fun G => exp (-(t * ↑leb fun x => PM.S F x + PM.S G x * (1 - PM.S F x))) * ↑leb fun x => PM.S F x * PM.S G x
  grw [show ∀ F G : Sv, s * -leb (fun x => F.S x + G.S x * (1 - F.S x)) ≤ 0 by simp only [mul_neg, neg_nonpos]; /-> ⊢ ∀ (F G : Sv), 0 ≤ s * ↑leb fun x => PM.S F x + PM.S G x * (1 - PM.S F x) -/ nice]
  --> ⊢ (↑↑π fun p => ↑↑π fun q => exp (… + 0) * …) ≤ …
  let k (A B : Sv) (a b : Pt) := exp (-(t * leb fun x => A.S x + B.S x * (1 - A.S x))) * (t * (mm A B - 1) + s * (min a.v b.v - 1))
  refine (Eq.trans ?_ ((l.mart fun A a => π fun q => q.2 (k A q.1 a)).trans ?_)).le
  --> ⊢ … = ↑↑π fun p => ↑↑p.2 fun a => ↑↑π fun q => ↑↑q.2 (k p.1 q.1 a)
  · pw p (q : π.sm); rw [mul_neg]; /-> p q : Ty  ⊢ exp (-(t * …) + 0) * … = ↑↑p.2 fun a => ↑↑q.2 (k p.1 q.1 a) -/ simp [k, mm_eq, mm]
  --> ⊢ (↑↑ν fun F => ↑↑F fun a => ↑↑π fun q => ↑↑q.2 (k F q.1 a)) = …
  simp only [fun A a => l.mart (k A · a)]; pw F (G : ν.sm); simp [k, mm_eq, mm]; /-> F G : Sv  ⊢ exp (-(t * (↑leb (PM.S F) + ↑leb fun x => PM.S G x * (1 - PM.S F x)))) * (t * ((↑↑F fun x => ↑↑G fun y => min x.v y.v) - 1) + s * ((↑↑F fun x => ↑↑G fun y => min x.v y.v) - 1)) = (t + s) * (exp (-(t * (↑leb (PM.S F) + ↑leb fun x => PM.S G x * (1 - PM.S F x)))) * ((↑↑F fun x => ↑↑G fun y => min x.v y.v) - 1)) -/ ring

def cellx (Δ : SM Ty) (i j : ℕ) : ℝ := prim Δ fun x => bcell i x.1.Z * bcell j x.2.v
theorem tc_succ (i) : tc i < tc (i + 1) := tc_lt (by simp)
theorem Numerics.bcell.nn (_ : 0 ≤ t) : 0 ≤ bcell i t := by unfold bcell; grw [← tc_succ]; /-> ⊢ 0 ≤ (exp (-(tc i * t)) - exp (-(tc i * t))) / t -/ simp
theorem Cone.cellx (h : Cone Δ) (i j) : 0 ≤ cellx Δ i j := by have := h.prim; /-> this : Pos (_root_.prim Δ) -/ nice
theorem Numerics.cellX.pos (i j) : 0 < cellX i j := by have := tc_succ; /-> this : ∀ (i : ℕ), tc i < tc (i + 1) -/ nice
theorem Numerics.cellF.pos (i j) : 0 < cellF i j := by nice
theorem persp.nn (_ : 0 ≤ t) (_ : 0 ≤ s) : 0 ≤ persp t s := mul_nonneg ‹_› (by simpa [Bg] using @Bg.nn 0 (s / t) le_rfl (by nice))

theorem LeInt.sum {f : ℕ → ℝ → ℝ → ℝ} {u : ℕ → ℝ} (h : ∀ i, LeInt (u i) (f i)) (n) : LeInt (∑ i ∈ range n, u i) fun t s => ∑ i ∈ range n, f i t s := by
  induction n with
  --> ⊢ LeInt (∑ i ∈ range 0, u i) fun t s => ∑ i ∈ range 0, f i t s
  | zero => simpa using HasInt₂.zero.leInt
  --> ih : LeInt (∑ i ∈ range n, u i) fun t s => ∑ i ∈ range n, f i t s
  --> ⊢ LeInt (∑ i ∈ range (n + 1), u i) fun t s => ∑ i ∈ range (n + 1), f i t s
  | succ n ih => simpa only [sum_range_succ] using ih.add (h n)

namespace Near
variable (N : Near y ν)
include N

theorem lap_le (p : 0 ≤ t) : lap 4 t ≤ ν (fun F => exp (-(t * (F.Z - 1)))) ∧ ν (fun F => exp (-(t * (F.Z - 1)))) ≤ lap 3 t ∧
    ν (fun F => (F.H ^ 2 - 1) * exp (-(t * (F.Z - 1)))) ≤ lapN t := by
  let g (z) := exp (-(t * (z - 1)))
  have c := CM.exp₁ t
  --> c : CM fun z => exp (-(t * (z.v - 1)))
  refine ⟨N.low_le g c, N.le_up g c, ?_⟩
  --> ⊢ (↑↑ν fun F => (PM.H F ^ 2 - 1) * exp (-(t * (PM.Z F - 1)))) ≤ lapN t
  unfold lapN lap; /-> ⊢ … ≤ ∑ i ∈ range 25, dm 2 i * exp (-(t * (zl i - 1))) + 2 * ∑ i ∈ range 25, dm 1 i * exp (-(t * (zl i - 1))) -/ convert! add_le_add (N.le_dom g 2 0 c) (add_le_add (N.le_dom g 1 0 c) (N.le_dom g 1 0 c)) using 1 <;> pw F <;> ring

theorem WT_le (p : 0 ≤ t) : WT ν t ≤ lap 5 (vA * t) := by
  have a (t) (p : 0 ≤ t) : WT ν t ≤ alF t := by
    have b (k : ℕ) := (N.lap_le (t := t * (0.24 + k / 16) / 1.24) (by nice)).2.2
    --> b : ∀ (k : ℕ), (↑↑ν fun F => (PM.H F ^ 2 - 1) * exp (-(t * (0.24 + ↑k / 16) / 1.24 * (PM.Z F - 1)))) ≤ lapN (t * (0.24 + ↑k / 16) / 1.24)
    unfold alF WT; grw [← (N.lap_le p).2.1, ← (N.lap_le p).2.2, ← b]; pw F
    --> F : Sv
    --> ⊢ exp (-(t * ↑leb fun x => 0.24 * PM.S F x / (0.24 + PM.S F x))) ≤ exp (-(t * (PM.Z F - 1))) + t / 0.24 * (0.69 * ((PM.H F ^ 2 - 1) * exp (-(t * (PM.Z F - 1)))) + 0.31 / 16 * ∑ k ∈ range 16, (PM.H F ^ 2 - 1) * exp (-(t * (0.24 + ↑k / 16) / 1.24 * (PM.Z F - 1))))
    convert! mul_le_mul_of_nonneg_left (F.exp_le p) (Real.exp_nonneg (-(t * (F.Z - 1)))) using 1
    --> ⊢ … = exp (-(t * (PM.Z F - 1))) * exp (t * ↑leb fun x => PM.S F x * (PM.S F x / (0.24 + PM.S F x)))
    · rw [← Real.exp_add, ← F.leb_S]; congr 1; pw x; /-> x : Pt  ⊢ -(t * (0.24 * PM.S F x / (0.24 + PM.S F x))) = -(t * PM.S F x) + t * (PM.S F x * (PM.S F x / (0.24 + PM.S F x))) -/ field
    --> ⊢ … = exp (-(t * (PM.Z F - 1))) * (1 + t / 0.24 * (1 + 0.31 / 16 * ∑ k ∈ range 16, (exp (t * (PM.Z F - 1) / 1.24 * (1 - ↑k / 16)) - 1)) * (PM.H F ^ 2 - 1))
    simp [show ∀ k, -(t * (0.24 + k / 16) / 1.24 * (F.Z - 1)) = -(t * (F.Z - 1)) + t * (F.Z - 1) / 1.24 * (1 - k / 16) by intro; ring, Real.exp_add, ← mul_sum]; /-> ⊢ exp (-(t * (PM.Z F - 1))) + t / 0.24 * (… + 0.31 / 16 * ((PM.H F ^ 2 - 1) * (exp (-(t * (PM.Z F - 1))) * ∑ i ∈ range 16, exp (t * (PM.Z F - 1) / 1.24 * (1 - ↑i / 16))))) = exp (-(t * (PM.Z F - 1))) * (1 + t / 0.24 * (1 + 0.31 / 16 * (∑ i ∈ range 16, exp (t * (PM.Z F - 1) / 1.24 * (1 - ↑i / 16)) - 16)) * (PM.H F ^ 2 - 1)) -/ ring
  obtain l | l := le_or_gt (alT 1680) t
  --> l : alT 1680 ≤ t
  · grw [WT_anti l, a _ (by nice), N.facts.1.2.1.2, lap, sum_range_succ', show zl 0 = 1 by simp [zl]]; simp; /-> ⊢ 0 ≤ ∑ k ∈ range 24, dm 5 (k + 1) * exp (-(vA * t * (zl (k + 1) - 1))) -/ nice
  --> l : t < alT 1680
  obtain ⟨k, h, u, v⟩ := exists_cell alT (by simpa [alT]) l
  --> k : ℕ;  h : k < 1680;  u : alT k ≤ t;  v : t < alT (k + 1)
  grw [WT_anti u, a _ (by nice), N.facts.1.2.1.1 k h]; unfold lap; /-> ⊢ ∑ i ∈ range 25, dm 5 i * exp (-(vA * alT (k + 1) * (zl i - 1))) ≤ ∑ i ∈ range 25, dm 5 i * exp (-(vA * t * (zl i - 1))) -/ gcongr

theorem DD_le (h : i < nC) : DD ν (tc i) ≤ dsq i ^ 2 := by
  have a (F G : Sv) := leb.cs (fun x => F.S x * F.S x) (fun x => G.S x * G.S x) (fun x => F.S x * G.S x) fun _ => le_of_eq (by ring)
  --> a : ∀ (F G : Sv), (↑leb fun x => PM.S F x * PM.S G x) ^ 2 ≤ (↑leb fun x => PM.S F x * PM.S F x) * ↑leb fun x => PM.S G x * PM.S G x
  grw [dsq, Real.sq_sqrt (by nice), ← N.lev i h, ← (ν.sm.mono fun F => mul_le_mul_of_nonneg_right F.sq_le (Real.exp_nonneg (-(tc i / 2 * (F.Z - 1))))).trans (N.lap_le (by nice)).2.2]
  --> ⊢ DD ν (tc i) ≤ (↑leb fun x => (↑↑ν fun F => exp (-(tc i * (PM.Z F - 1))) * PM.S F x) ^ 2) + tc i * (↑↑ν fun F => (↑leb fun x => PM.S F x * PM.S F x) * exp (-(tc i / 2 * (PM.Z F - 1)))) ^ 2
  simp only [DD, sq]; pw F (G : ν.sm)
  --> F G : Sv
  --> ⊢ (exp (-(tc i * ↑leb fun x => PM.S F x + PM.S G x * (1 - PM.S F x))) * ↑leb fun x => PM.S F x * PM.S G x) ≤ (↑leb fun x => … * (exp (-(tc i * (PM.Z G - 1))) * PM.S G x)) + tc i * (… * ((↑leb fun x => PM.S G x * PM.S G x) * exp (-(tc i / 2 * (PM.Z G - 1)))))
  have b : leb (fun x => F.S x * G.S x) ≤ (leb (fun x => F.S x) + leb fun x => G.S x) / 2 := by pw x; /-> x : Pt  ⊢ PM.S F x * PM.S G x ≤ (PM.S F x + PM.S G x) / 2 -/ nlinarith [PM.S.nn F x, PM.S.nn G x, PM.S.le F x, PM.S.le G x]
  simp only [show ∀ a b x, exp a * F.S x * (exp b * G.S x) = exp a * exp b * (F.S x * G.S x) by intros; ring, SM.e_cmul, ← Real.exp_add, mul_one_sub, mul_comm (G.S _) (F.S _), SM.e_add, SM.e_sub, PM.leb_S] at b ⊢
  --> b : (↑leb fun x => PM.S F x * PM.S G x) ≤ (PM.Z F - 1 + (PM.Z G - 1)) / 2
  --> ⊢ (exp (-(tc i * (PM.Z F - 1 + (PM.Z G - 1 - ↑leb fun x => PM.S F x * PM.S G x)))) * ↑leb fun x => PM.S F x * PM.S G x) ≤ (exp (-(tc i * (PM.Z F - 1)) + -(tc i * (PM.Z G - 1))) * ↑leb fun x => PM.S F x * PM.S G x) + …
  grw [mul_mul_mul_comm, ← a, ← Real.exp_add]
  --> ⊢ … ≤ … + tc i * ((↑leb fun x => PM.S F x * PM.S G x) ^ 2 * exp (-(tc i / 2 * (PM.Z F - 1)) + -(tc i / 2 * (PM.Z G - 1))))
  set m := leb fun x => F.S x * G.S x
  --> ⊢ exp (-(tc i * (PM.Z F - 1 + (PM.Z G - 1 - m)))) * m ≤ … * m + tc i * (m ^ 2 * …)
  grw [← show -(tc i * (F.Z - 1 + (G.Z - 1 - m))) ≤ -(tc i / 2 * (F.Z - 1)) + -(tc i / 2 * (G.Z - 1)) by linear_combination tc i * b]
  --> ⊢ … ≤ … + tc i * (m ^ 2 * exp (-(tc i * (PM.Z F - 1 + (PM.Z G - 1 - m)))))
  linear_combination m * exp_tangent (-(tc i * (F.Z - 1 + (G.Z - 1 - m)))) (-(tc i * (F.Z - 1)) + -(tc i * (G.Z - 1)))

theorem cellx_le (l : π.sm ⊑ ν.full.sm) (a : i < nC) (b : j < nC) : cellx (π.sm - ν.triv.sm) i j ≤ cellX i j := by
  have c := (triv_le_full ν).cone
  --> c : Cone (↑ν.full - ↑ν.triv)
  have := c.prim
  --> this : Pos (prim (↑ν.full - ↑ν.triv))
  have := tc_succ
  --> this : ∀ (i : ℕ), tc i < tc (i + 1)
  have k (i z) (_ : 0 < z) : bcell i z ≤ (tc (i + 1) - tc i) / 2 * ∑ k ∈ range 2, exp (-(tc (i + k) * z)) := by
    have := @pade (exp (-(tc (i + 1) * z))) (exp (-(tc i * z))) (by nice) (by grw [← tc_succ])
    --> this : 2 * (exp (-(tc i * z)) - exp (-(tc (i + 1) * z))) ≤ (exp (-(tc (i + 1) * z)) + exp (-(tc i * z))) * (log (exp (-(tc i * z))) - log (exp (-(tc (i + 1) * z))))
    simp [bcell, sum_range_succ, field] at this ⊢; /-> this : … ≤ … * z * (-tc i + tc (i + 1))  ⊢ (exp (-(tc i * z)) - exp (-(tc (i + 1) * z))) * 2 ≤ z * (tc (i + 1) - tc i) * (exp (-(tc i * z)) + exp (-(tc (i + 1) * z))) -/ linarith
  refine (sub_le_sub_right (sub_nonneg.1 (l.cone.cellx i j)) _).trans (show cellx (ν.full.sm - ν.triv.sm) i j ≤ _ from ?_)
  --> ⊢ cellx (↑ν.full - ↑ν.triv) i j ≤ cellX i j
  trans (tc (i + 1) - tc i) * (tc (j + 1) - tc j) / 4 * ∑ k ∈ range 2, ∑ m ∈ range 2, exp (boxD (i + k) (j + m))
  --> ⊢ cellx (↑ν.full - ↑ν.triv) i j ≤ (tc (i + 1) - tc i) * (tc (j + 1) - tc j) / 4 * ∑ k ∈ range 2, ∑ m ∈ range 2, exp (boxD (i + k) (j + m))
  · unfold cellx; grw [k i _ (PM.Z.pos _), k j _ (Pt.v.pos _)]; pw (k : range 2) (m : range 2)
    --> k : ℕ;  hk : k < 2;  m : ℕ;  hm : m < 2
    --> ⊢ (↑(prim (↑ν.full - ↑ν.triv)) fun x => (tc (i + 1) - tc i) / 2 * exp (-(tc (i + k) * PM.Z x.1)) * ((tc (j + 1) - tc j) / 2 * exp (-(tc (j + m) * x.2.v)))) ≤ … * exp (boxD (i + k) (j + m))
    grw [← (div_le_iff₀' (by nice)).2 (N.box (i + k) (by omega) (j + m) (by omega)), ← c.flat.prim (.exp _ 0) fun F => exp (-(tc (i + k) * F.Z))]
    --> ⊢ … ≤ … * ((↑(prim (↑ν.full - ↑ν.triv)) fun x => exp (-(tc (i + k) * PM.Z x.1)) * ((-tc (j + m)) ^ (2 - 0) * exp (-(tc (j + m) * x.2.v)))) / tc (j + m) ^ 2)
    pw x; simp [field]; /-> x : Sv × Pt  ⊢ 4 ≤ 2 ^ 2 -/ norm_num
  --> ⊢ (tc (i + 1) - tc i) * (tc (j + 1) - tc j) / 4 * ∑ k ∈ range 2, ∑ m ∈ range 2, exp (boxD (i + k) (j + m)) ≤ cellX i j
  simp [cellX, sum_range_succ]; apply le_of_eq; /-> ⊢ … * (exp (boxD i j) + exp (boxD i (j + 1)) + (exp (boxD (i + 1) j) + exp (boxD (i + 1) (j + 1)))) = (tc (i + 1) - tc i) * (tc (j + 1) - tc j) / 4 * (exp (boxD i j) + exp (boxD (i + 1) j) + exp (boxD i (j + 1)) + exp (boxD (i + 1) (j + 1))) -/ ring

theorem cells (h : Cone Δ) (w : ℕ → ℕ → ℝ) (w0 : ∀ i j, 0 < w i j) (g : ℝ → ℝ → ℝ) (l : ∀ t s, 0 < t → 0 < s → 0 ≤ g t s ∧ ∀ i < nC, ∀ j < nC,
      tc i < t ∧ t ≤ tc (i + 1) → tc j < s ∧ s ≤ tc (j + 1) → w i j * persp (lev0 (marks t s) SS ν.triv.sm) (lev0 (marks t s) SS Δ) ≤ g t s) :
    LeInt (∑ i ∈ range nC, ∑ j ∈ range nC, w i j * persp (cellF i j) (cellx Δ i j)) fun t s => exp (-(t + s)) / s ^ 2 * g t s := by
  let c (i t) := ind (tc i < t ∧ t ≤ tc (i + 1))
  have m := tc_succ
  --> m : ∀ (i : ℕ), tc i < tc (i + 1)
  have c1 (t) : ∑ i ∈ range nC, c i t ≤ 1 :=
    ((sum_congr rfl fun i _ => by grind [ind_eq]).trans (sum_range_sub (fun i => ind (t ≤ tc i)) nC)).trans_le (by nice)
  suffices k : ∀ i j, LeInt (persp (cellF i j) (cellx Δ i j)) fun t s => c i t * c j s * (exp (-(t + s)) / s ^ 2) * persp (lev0 (marks t s) SS ν.triv.sm) (lev0 (marks t s) SS Δ) by
    --> k : ∀ (i j : ℕ), LeInt (persp (cellF i j) (cellx Δ i j)) fun t s => c i t * c j s * (exp (-(t + s)) / s ^ 2) * persp (lev0 (marks t s) SS ↑ν.triv) (lev0 (marks t s) SS Δ)
    refine (LeInt.sum (fun i => .sum (fun j => (k i j).cmul _ (w0 i j)) nC) nC).mono le_rfl fun t s p q => ?_
    --> t s : ℝ;  p : 0 < t;  q : 0 < s
    --> ⊢ ∑ i ∈ range nC, ∑ i_1 ∈ range nC, w i i_1 * (c i t * c i_1 s * (exp (-(t + s)) / s ^ 2) * persp (lev0 (marks t s) SS ↑ν.triv) (lev0 (marks t s) SS Δ)) ≤ exp (-(t + s)) / s ^ 2 * g t s
    obtain ⟨_, l⟩ := l t s p q
    --> left✝ : 0 ≤ g t s
    --> l : ∀ i < nC, ∀ j < nC, tc i < t ∧ t ≤ tc (i + 1) → tc j < s ∧ s ≤ tc (j + 1) → w i j * persp (lev0 (marks t s) SS ↑ν.triv) (lev0 (marks t s) SS Δ) ≤ g t s
    refine le_trans ?_ (mul_le_of_le_one_left (by nice) (mul_le_one₀ (c1 t) (by nice) (c1 s)))
    --> ⊢ … ≤ ((∑ i ∈ range nC, c i t) * ∑ i ∈ range nC, c i s) * (exp (-(t + s)) / s ^ 2 * g t s)
    pw i j; simp only [c, ind_eq]; split_ifs with a b <;> try simp [-neg_add_rev]
    --> i : ℕ;  hi : i < nC;  j : ℕ;  hj : j < nC;  a : tc i < t ∧ t ≤ tc (i + 1)
    --> b : tc j < s ∧ s ≤ tc (j + 1)
    --> ⊢ w i j * (exp (-(t + s)) / s ^ 2 * …) ≤ exp (-(t + s)) / s ^ 2 * g t s
    linear_combination exp (-(t + s)) / s ^ 2 * l i hi j hj a b
  intro i j
  --> i j : ℕ
  have := h.cellx i j
  --> this : 0 ≤ cellx Δ i j
  let e := cellx Δ i j / cellF i j
  let ch (z s) := exp (-(tc j * z)) + (exp (-(tc (j + 1) * z)) - exp (-(tc j * z))) / (tc (j + 1) - tc j) * (s - tc j)
  have A (i z) (_ : 0 < z) : HasInt (fun t => c i t * exp (-(t * z))) (bcell i z) :=
    (hasInt_cell (f := fun t => -exp (-(t * z)) / z) (g := fun t => exp (-(t * z))) (tc i) (tc (i + 1))).congr (fun _ _ => rfl) (by rw [bcell]; /-> this : 0 ≤ cellx Δ i✝ j;  z : ℝ;  x✝ : 0 < z  ⊢ -exp (-(tc (i + 1) * z)) / z - -exp (-(tc i * z)) / z = (exp (-(tc i * z)) - exp (-(tc (i + 1) * z))) / z -/ ring)
  have B (z) : HasInt (fun s => c j s * (ch z s / s ^ 2)) (scell (tc j) (tc (j + 1)) z) :=
    (hasInt_cell (f := fun s => (ch z 1 - ch z 0) * log s - ch z 0 / s) (g := fun s => ch z s / s ^ 2) (tc j) (tc (j + 1)) (by intro x _; unfold ch; der)).congr
      (fun _ _ => rfl) (by unfold scell ch; /-> z : ℝ  ⊢ (long) -/ field)
  refine ((((prim Δ).hasInt₂ (fun _ => dPsi e) (fun x => A i x.1.Z (by nice)) fun x => A j x.2.v (by nice))).sub
    (.cmul (Bg e 0) (.sum (range 25) fun k => ((A i (zl k) (by nice)).prod (B (zl k))).cmul (dm 3 k)))).leInt.mono ?_ fun t s p q => ?_
  --> ⊢ persp (cellF i j) (cellx Δ i j) ≤ (↑(prim Δ) fun x => dPsi e * (bcell i (PM.Z x.1) * bcell j x.2.v)) - Bg e 0 * ∑ i_1 ∈ range 25, dm 3 i_1 * (bcell i (zl i_1) * scell (tc j) (tc (j + 1)) (zl i_1))
  · rw [SM.e_cmul, ← cellx]; trans dPsi e * cellx Δ i j - Bg e 0 * cellF i j
    --> ⊢ persp (cellF i j) (cellx Δ i j) ≤ dPsi e * cellx Δ i j - Bg e 0 * cellF i j
    · simp [persp, Bg, e, field]
    --> ⊢ dPsi e * cellx Δ i j - Bg e 0 * cellF i j ≤ dPsi e * cellx Δ i j - …
    gcongr; /-> ⊢ ∑ i_1 ∈ range 25, dm 3 i_1 * (bcell i (zl i_1) * scell (tc j) (tc (j + 1)) (zl i_1)) ≤ cellF i j -/ exact le_max_left ..
  --> t s : ℝ;  p : 0 < t;  q : 0 < s
  --> ⊢ (↑(prim Δ) fun x => dPsi e * (c i t * exp (-(t * PM.Z x.1)) * (c j s * exp (-(s * x.2.v))))) - Bg e 0 * ∑ i_1 ∈ range 25, dm 3 i_1 * (c i t * exp (-(t * zl i_1)) * (c j s * (ch (zl i_1) s / s ^ 2))) ≤ …
  obtain b | b := (em (tc j < s ∧ s ≤ tc (j + 1))).symm; /-> b : ¬(tc j < s ∧ s ≤ tc (j + 1)) -/ simp [c, ind_neg b]
  --> b : tc j < s ∧ s ≤ tc (j + 1)
  have := h.lev0 p q
  --> this : 0 ≤ lev0 (marks t s) SS Δ
  have u := mul_nonneg (show 0 ≤ lev0 (marks t s) SS ν.triv.sm by nice) (@Bg.nn e (lev0 (marks t s) SS Δ / lev0 (marks t s) SS ν.triv.sm) (by nice) (by nice))
  --> u : 0 ≤ lev0 (marks t s) SS ↑ν.triv * Bg e (lev0 (marks t s) SS Δ / lev0 (marks t s) SS ↑ν.triv)
  have v (z) : exp (-(s * z)) ≤ ch z s := by
    have e := exp_tangent (-(s * z))
    --> u : 0 ≤ lev0 (marks t s) SS ↑ν.triv * Bg e✝ (lev0 (marks t s) SS Δ / lev0 (marks t s) SS ↑ν.triv)
    --> e : ∀ (b : ℝ), exp (-(s * z)) * (1 + b - -(s * z)) ≤ exp b
    linear_combination (norm := (apply le_of_eq; field [ch])) ((tc (j + 1) - s) * e (-(tc j * z)) + (s - tc j) * e (-(tc (j + 1) * z))) / (tc (j + 1) - tc j)
  have x : c i t * c j s / s ^ 2 * (exp (-(t + s)) * lev0 (marks t s) SS ν.triv.sm) ≤ ∑ k ∈ range 25, dm 3 k * (c i t * exp (-(t * zl k)) * (c j s * (ch (zl k) s / s ^ 2))) := by
    grw [lev0_marks p q, ν.triv_apply, N.le_up (fun z => exp (-(t * z)) * exp (-(s * z))) (.mul (.exp t) (.exp s)), v]; apply le_of_eq; pw k; /-> k : ℕ;  hk : k < 25  ⊢ c i t * c j s / s ^ 2 * (dm 3 k * (exp (-(t * zl k)) * ch (zl k) s)) = … -/ ring
  simp only [mul_mul_mul_comm (c i t) _ _ (exp _), SM.e_cmul, h.flat.lev0 p q]
  --> ⊢ dPsi e * (c i t * c j s * (exp (-(t + s)) / s ^ 2 * lev0 (marks t s) SS Δ)) - … ≤ …
  linear_combination (norm := (apply le_of_eq; simp only [persp, Bg, Psi_zero]; field)) Bg e 0 * x + c i t * c j s * (exp (-(t + s)) / s ^ 2) * u

theorem omg_pos (i j) : 0 < omg i j := by unfold omg lossL; grw [min_le_left]; /-> ⊢ 0 < 0.999 - thp / 0.955 -/ norm_num [thp, th1, thb, momH]

theorem mult {g} (l : ν.triv.sm ⊑ π.sm) (h : Cone Δ) (st : Stiff ν π Δ g 0.999) (r : Rho g v) :
    lk Δ (Tt y Δ ν.triv.sm) - Q0 y ν Δ + ∑ i ∈ range nC, ∑ j ∈ range nC, omg i j * persp (cellF i j) (cellx Δ i j) ≤ v := by
  have := N.facts.1.2.2.1
  --> this : 0 < dm 4 9 ∧ 0 < dm 5 9 ∧ 0 < thb ∧ thp < 0.955
  have a := edge_le h.flat (θ := th1 * 1.24 / 2) (c := 1 / 1.24) (b := thb / 2) (by convert! N.lya two_pos using 1; simp [jbT]; /-> ⊢ th1 * 1.24 / 2 * 1.24⁻¹ = th1 / 2 -/ ring)
    (by convert! N.lya one_lt_two using 1; simp [jbT]; ring) (by rw [thb]; linarith [N.h6]) ⟨by nice, by nice, by norm_num⟩ (y := y) (ν := ν) (𝒜 := lat₂ (jbA 0)) (v := vA)
  --> a : LeInt (lk Δ (Tt y Δ ↑ν.triv) - Q0 y ν Δ) fun t s => exp (-(t + s)) / s ^ 2 * (th1 * 1.24 / 2 * (excess (marks t s) SS Δ (t + s) (1 / 1.24) / (exp ((1 - 1 / 1.24) * (t + s)) * lapA (lat₂ (jbA 0)) vA t s)) + thb / 2 * (excess (marks t s) SS Δ (t + s) 1 / 1))
  simp only [show 1 - 1 / 1.24 = vA by norm_num [vA], lapA_eq] at a
  --> a : LeInt (lk Δ (Tt y Δ ↑ν.triv) - Q0 y ν Δ) fun t s => exp (-(t + s)) / s ^ 2 * (th1 * 1.24 / 2 * (… / alW t s) + …)
  let B (t s) := th1 * 1.24 / 2 * (excess (marks t s) SS Δ (t + s) (1 / 1.24) / alW t s) + thb / 2 * (excess (marks t s) SS Δ (t + s) 1 / 1)
  refine ((a.add (N.cells h omg N.omg_pos (fun t s => poi (marks t s) g - B t s) fun t s p q => ?_)).mono le_rfl fun t s _ _ => by rw [← mul_add, add_sub_cancel]).le r
  --> t s : ℝ;  p : 0 < t;  q : 0 < s
  --> ⊢ 0 ≤ ↑(poi (marks t s)) g - B t s ∧ ∀ i < nC, ∀ j < nC, tc i < t ∧ t ≤ tc (i + 1) → tc j < s ∧ s ≤ tc (j + 1) → omg i j * persp (lev0 (marks t s) SS ↑ν.triv) (lev0 (marks t s) SS Δ) ≤ ↑(poi (marks t s)) g - B t s
  clear a
  obtain ⟨Ξ, x₁, x₂, x₃⟩ := st t s p q
  --> Ξ : ℝ;  x₁ : persp (lev0 (marks t s) SS ↑ν.triv) (lev0 (marks t s) SS Δ) ≤ Ξ
  --> x₂ : 0.955 / 2 * (lev0 (marks t s) SS Δ ^ 2 / lev0 (marks t s) SS (SM.mix 0.1 ↑ν.triv ↑π)) ≤ Ξ
  --> x₃ : 0.955 / 2 * (chisq (marks t s) SS Δ (SM.mix 0.1 ↑ν.triv ↑π) - lev0 (marks t s) SS Δ ^ 2 / lev0 (marks t s) SS (SM.mix 0.1 ↑ν.triv ↑π)) + 0.999 * Ξ ≤ ↑(poi (marks t s)) g
  have d := l.damp_le p q
  --> d : damp (marks t s) SS (SM.mix 0.1 ↑ν.triv ↑π) 0.24 ≤ 0.9 * WT ν (t + s) + 0.1 * WT ν t
  grw [N.WT_le (t := t + s) (by nice), N.WT_le p.le, ← alW] at d
  --> d : damp (marks t s) SS (SM.mix 0.1 ↑ν.triv ↑π) 0.24 ≤ alW t s
  have e := l.gder_le p q
  --> e : gder (marks t s) SS ↑ν.triv = (t + s) * DD ν (t + s) ∧ gder (marks t s) SS ↑π ≤ (t + s) * DD ν t
  have := SM.prob_mix 0.1 ν.triv.sm π.sm (k := by norm_num)
  --> this : Prob (SM.mix 0.1 ↑ν.triv ↑π)
  set τ := marks t s; set w := SM.mix 0.1 ν.triv.sm π.sm
  --> ⊢ 0 ≤ ↑(poi τ) g - B t s ∧ ∀ i < nC, ∀ j < nC, tc i < t ∧ t ≤ tc (i + 1) → tc j < s ∧ s ≤ tc (j + 1) → omg i j * persp (lev0 τ SS ↑ν.triv) (lev0 τ SS Δ) ≤ ↑(poi τ) g - B t s
  have hw (f) : w f = 0.9 * ν.triv f + 0.1 * π f := by norm_num [w]
  have u : UPos (hat SS w) := by have := upos_hat (N.fix ▸ TTt_triv y ν); rw [show hat SS w = fun ξ => _ * hat SS _ ξ + _ * hat SS _ ξ from funext fun _ => hw _]; /-> this : UPos (hat SS ↑ν.triv)  ⊢ UPos fun ξ => 0.9 * hat SS (↑ν.triv) ξ + 0.1 * hat SS (↑π) ξ -/ nice
  have A (σ) := SS.feat.excess_le τ Δ w u (c := 1 / 1.24) (W := alW t s) (U := t + s) (r := (0.955 - thp) / thp) (by nice) σ
    (le_trans (by unfold lev0 damp; gcongr; rw [← div_mul_eq_mul_div]; nice) d)
    (fun a => by grw [← d]; exact SS.feat.formA τ a w (by nice) (by norm_num) _ fun ξ => (mul_div_cancel₀ _ (by nice)).ge) (by nice) (by nice)
  --> A : ∀ (σ : ℝ), excess τ SS Δ (t + s) (1 / 1.24) / alW t s ≤ chisq τ SS Δ w ∧ ∀ (D : ℝ), gvar τ SS w (1 / 1.24) ≤ 1 / 1.24 * D → excess τ SS Δ (t + s) (1 / 1.24) / alW t s ≤ (1 + (0.955 - thp) / thp) * chisq τ SS Δ w + (1 / 1.24 * (t + s) + (1 + (0.955 - thp) / thp) * (σ ^ 2 - 2 * σ + σ ^ 2 * (1 / 1.24) * D / ((0.955 - thp) / thp * alW t s * lev0 τ SS w))) * (lev0 τ SS Δ ^ 2 / lev0 τ SS w)
  have C (σ) := SS.feat.excess_le τ Δ w u (W := 1) (U := t + s) (r := (0.955 - thp) / thp) zero_le_one σ (SM.E.le (by nice))
    (fun a => by rw [← SS.feat.poi_sq τ, one_mul]; exact SM.mono _ fun ξ => le_div_self (by nice) (by nice) (SM.E.le (by nice))) (by nice) (by nice)
  --> C : ∀ (σ : ℝ), excess τ SS Δ (t + s) 1 / 1 ≤ chisq τ SS Δ w ∧ ∀ (D : ℝ), gvar τ SS w 1 ≤ 1 * D → excess τ SS Δ (t + s) 1 / 1 ≤ (1 + (0.955 - thp) / thp) * chisq τ SS Δ w + (1 * (t + s) + (1 + (0.955 - thp) / thp) * (σ ^ 2 - 2 * σ + σ ^ 2 * 1 * D / ((0.955 - thp) / thp * 1 * lev0 τ SS w))) * (lev0 τ SS Δ ^ 2 / lev0 τ SS w)
  set Y := lev0 τ SS Δ ^ 2 / lev0 τ SS w
  have P (L) (_ : 0 ≤ L) (l : L ≤ thp) (k : 2 * B t s ≤ 0.955 * (chisq τ SS Δ w - Y) + L * Y) : (0.999 - L / 0.955) * persp (lev0 τ SS ν.triv.sm) (lev0 τ SS Δ) ≤ poi τ g - B t s := by
    have : 0 ≤ 0.999 - L / 0.955 := by grw [l]; /-> ⊢ 0 ≤ 0.999 - thp / 0.955 -/ norm_num [thp, th1, thb, momH]
    linear_combination k / 2 + x₃ + L / 0.955 * x₂ + (0.999 - L / 0.955) * x₁
  have P₀ := P thp (by nice) le_rfl (by
    --> ⊢ 2 * B t s ≤ 0.955 * (chisq τ SS Δ w - Y) + thp * Y
    linear_combination (norm := skip) th1 * 1.24 * (A 0).1 + thb * (C 0).1 + (0.955 - thp) * SS.feat.le_chisq τ Δ w u; unfold thp B Y; apply le_of_eq; ring)
  --> P₀ : (0.999 - thp / 0.955) * persp (lev0 τ SS ↑ν.triv) (lev0 τ SS Δ) ≤ ↑(poi τ) g - B t s
  have := h.lev0 p q
  --> this : 0 ≤ lev0 (marks t s) SS Δ
  refine ⟨(mul_nonneg (by norm_num [thp, th1, thb, momH]) (by nice)).trans P₀, fun i hi j hj a b => ?_⟩
  --> i : ℕ;  hi : i < nC;  j : ℕ;  hj : j < nC;  a : tc i < t ∧ t ≤ tc (i + 1)
  --> b : tc j < s ∧ s ≤ tc (j + 1)
  unfold omg lossL; set V := lossV .. with hV
  --> ⊢ (0.999 - min thp ((th1 + thb) * (tc (i + 1) + tc (j + 1)) + 1 / (1 / 0.955 + 1 / V)) / 0.955) * … ≤ ↑(poi τ) g - B t s
  rw [min_def]; split; /-> h✝ : thp ≤ (th1 + thb) * (tc (i + 1) + tc (j + 1)) + 1 / (1 / 0.955 + 1 / V)  ⊢ (0.999 - thp / 0.955) * persp (lev0 τ SS ↑ν.triv) (lev0 τ SS Δ) ≤ ↑(poi τ) g - B t s -/ exact P₀
  --> h✝ : ¬thp ≤ (th1 + thb) * (tc (i + 1) + tc (j + 1)) + 1 / (1 / 0.955 + 1 / V)
  --> ⊢ (0.999 - … / 0.955) * … ≤ ↑(poi τ) g - B t s
  refine P _ (by nice) (le_of_not_ge ‹_›) ?_
  --> ⊢ 2 * B t s ≤ 0.955 * (chisq τ SS Δ w - Y) + … * Y
  have D (c) (c0 : 0 ≤ c) (c1 : c ≤ 1) : gvar τ SS w c ≤ c * ((t + s) * (0.9 * dsq (max i j) + 0.1 * dsq i) ^ 2) := by
    grw [(le_div_iff₀' (by nice)).2 (SS.feat.gvar_tri τ _ _ w c0 0.9 0.1 (dsq (max i j)) (dsq i) hw), SS.feat.gvar_le τ ν.triv.sm c0 c1, SS.feat.gvar_le τ π.sm c0 c1, e.1, e.2,
      DD_anti a.1.le, DD_anti (t := tc (max i j)) (s := t + s) (by rw [tc_lt.monotone.map_max]; nice), N.DD_le hi, N.DD_le (max_lt hi hj)]
    --> ⊢ (0.9 * dsq (max i j) + 0.1 * dsq i) * (0.9 * dsq i * (c * ((t + s) * dsq (max i j) ^ 2)) + 0.1 * dsq (max i j) * (c * ((t + s) * dsq i ^ 2))) / (dsq (max i j) * dsq i) ≤ …
    apply le_of_eq; /-> ⊢ (0.9 * dsq (max i j) + 0.1 * dsq i) * (0.9 * dsq i * (c * ((t + s) * dsq (max i j) ^ 2)) + 0.1 * dsq (max i j) * (c * ((t + s) * dsq i ^ 2))) / (dsq (max i j) * dsq i) = c * ((t + s) * (0.9 * dsq (max i j) + 0.1 * dsq i) ^ 2) -/ field
  have f : lap 4 (tc (i + 1) + tc (j + 1)) ≤ lev0 τ SS w := by
    grw [(N.lap_le (by nice)).1, ← a.2, ← b.2]
    --> ⊢ (↑↑ν fun F => exp (-((t + s) * (PM.Z F - 1)))) ≤ lev0 τ SS w
    refine le_of_eq_of_le (b := lev0 τ SS ν.triv.sm) ?_ (by have := l.cone.lev0 p q; simp only [lev0, hw, SM.sub_apply] at this ⊢; /-> this : 0 ≤ (↑↑π fun p => exp (-↑(marks t s) fun x => SS p x)) - ↑↑ν.triv fun p => exp (-↑(marks t s) fun x => SS p x)  ⊢ (↑↑ν.triv fun p => exp (-↑τ fun x => SS p x)) ≤ (0.9 * ↑↑ν.triv fun p => exp (-↑τ fun x => SS p x)) + 0.1 * ↑↑π fun p => exp (-↑τ fun x => SS p x) -/ linear_combination 0.1 * this)
    --> ⊢ (↑↑ν fun F => exp (-((t + s) * (PM.Z F - 1)))) = lev0 τ SS ↑ν.triv
    nsimp [lev0, PM.triv_apply, τ, marks_apply p q, SS_fst, SS_snd, PM.leb_S, add_mul]
  have k : lossV (t + s) (alW t s) (lev0 τ SS w) (dsq (max i j)) (dsq i) ≤ V := by rw [hV]; unfold lossV; grw [← f]; obtain ⟨-, _⟩ := a; obtain ⟨-, _⟩ := b; gcongr; unfold alW lap; /-> right✝¹ : t ≤ tc (i + 1);  right✝ : s ≤ tc (j + 1)  ⊢ 0.9 * ∑ i_1 ∈ range 25, dm 5 i_1 * exp (-(vA * (tc (i + 1) + tc (j + 1)) * (zl i_1 - 1))) + 0.1 * ∑ i_1 ∈ range 25, dm 5 i_1 * exp (-(vA * tc (i + 1) * (zl i_1 - 1))) ≤ 0.9 * ∑ i ∈ range 25, dm 5 i * exp (-(vA * (t + s) * (zl i - 1))) + 0.1 * ∑ i ∈ range 25, dm 5 i * exp (-(vA * t * (zl i - 1))) -/ gcongr
  let σ := 0.955 / (0.955 + V)
  linear_combination (norm := skip) th1 * 1.24 * (A σ).2 _ (D _ (by nice) (by norm_num)) + thb * (C σ).2 _ (D _ (by nice) le_rfl) + σ ^ 2 * Y * k + (th1 + thb) * Y * (a.2 + b.2)
  apply le_of_eq; simp only [B, σ, lossV, show thb = thp - th1 * 1.24 by simp [thp]]; field
end Near

end

section -- Mode
/-! The quadratic form that dominates the level-0 edge term. -/
open Numerics
open Real (cos sin)
variable {y : Par} {ν : PM Sv} {Δ : SM Ty} {e : ℕ} (x u : ℕ → ℕ → ℝ)

def mode (e a : ℕ) (z : ℝ) : ℝ := ∑ i ∈ range nC, mdB e a i * bcell i z

theorem mode_err (N : ModeN.Facts) (he : e < 2) {a} (ha : a < 26) {x : ℝ} (p : 0 ≤ x ∧ x ≤ 12.4) :
    |exp (mdS e * x) * mode e a (exp x) - cos (mdW e (a / 2) * x + (a % 2 : ℕ) * (Real.pi / 2))| ≤ mdE e (a / 2) := by
  have b (i c) (p : 0 ≤ c) : Ana c (fun x => bcell i (exp x)) (2 * exp 1) := by
    simpa [bcell, Real.exp_neg, div_eq_mul_inv] using (((Ana.decay (c := c) (tc i)).sub (.decay (tc (i + 1)))).mul (.lin (-1))).mono (N := 2 * exp 1) (by norm_num [p])
  obtain ⟨k, l, -, h⟩ := Ana.grid (f := fun x => exp (mdS e * x) * mode e a (exp x) - cos (mdW e (a / 2) * x + (a % 2 : ℕ) * (Real.pi / 2))) (δ := 0.002) (r := 2e-10) 15 6201
    (fun c u v => .mono (.sub (.mul ((Ana.lin _).mono (by grw [v, p.2])) (.sum fun i => .mul (.const _) (b i c u))) (.wave ..)) (N.1 e he a ha).1) p.1 (by push_cast; /-> ⊢ x < 0 + 6201 * 2e-3 -/ linarith)
  --> k : ℕ;  l : k < 6201
  --> h : |exp (mdS e * x) * mode e a (exp x) - cos (mdW e (a / 2) * x + ↑(a % 2) * (Real.pi / 2)) - (exp (mdS e * (0 + ↑k * 2e-3)) * mode e a (exp (0 + ↑k * 2e-3)) - cos (mdW e (a / 2) * (0 + ↑k * 2e-3) + ↑(a % 2) * (Real.pi / 2)))| ≤ (osc 15 fun i => exp (mdS e * (0 + ↑(k + i) * 2e-3)) * mode e a (exp (0 + ↑(k + i) * 2e-3)) - cos (mdW e (a / 2) * (0 + ↑(k + i) * 2e-3) + ↑(a % 2) * (Real.pi / 2))) + 2e-10
  simp only [zero_add] at h
  --> h : |… - (exp (mdS e * (↑k * 2e-3)) * mode e a (exp (↑k * 2e-3)) - cos (mdW e (a / 2) * (↑k * 2e-3) + ↑(a % 2) * (Real.pi / 2)))| ≤ (osc 15 fun i => exp (mdS e * (↑(k + i) * 2e-3)) * mode e a (exp (↑(k + i) * 2e-3)) - cos (mdW e (a / 2) * (↑(k + i) * 2e-3) + ↑(a % 2) * (Real.pi / 2))) + 2e-10
  grw [← (N.1 e he a ha).2 k l, add_assoc]
  --> ⊢ … ≤ |mdG e a k| + (∑ n ∈ range 15, |∑ i ∈ range (n + 2), altC n i * mdG e a (k + i)| + 2e-10)
  exact sub_le_iff_le_add'.1 ((abs_sub_abs_le_abs_sub ..).trans h)

theorem le_mjF (N : ModeN.Facts) (he : e < 2) {d : ℝ} (a : -12.4 ≤ d) (b : d ≤ 37.2) : mjS e ≤ mjF e d := by
  obtain ⟨k, l, -, h⟩ := Ana.grid (f := mjF e) (δ := 0.002) (r := 2e-10) 15 24801 (fun c u _ =>
    .mono (.sub (.sum fun m => .mul (.const _) (.wave ..)) (.mul (.lin _) (.pow (M := 1) (by simpa using (Ana.logit 0).2) _))) ((N.2.1 e he).1.trans' (by
      --> c : ℝ;  u : -12.4 ≤ c;  x✝ : c ≤ d
      --> ⊢ ∑ i ∈ range 13, |mdR e i| * exp |mdW e i| + exp ((mdS e - ↑(2 * e + 1)) * c + |mdS e - ↑(2 * e + 1)|) * 1 ^ (2 * e + 1) ≤ ∑ m ∈ range 13, |mdR e m| * exp |mdW e m| + exp ((mdS e - ↑(2 * e + 1)) * -12.4 + |mdS e - ↑(2 * e + 1)|)
      rw [one_pow, mul_one]; gcongr _ + exp (?_ + _); refine mul_le_mul_of_nonpos_left u ?_; simp [mdS]; linarith [e.cast_nonneg (α := ℝ)]))) a (by push_cast; /-> ⊢ d < -12.4 + 24801 * 2e-3 -/ linarith)
  --> k : ℕ;  l : k < 24801
  --> h : |mjF e d - mjF e (-12.4 + ↑k * 2e-3)| ≤ (osc 15 fun i => mjF e (-12.4 + ↑(k + i) * 2e-3)) + 2e-10
  have : _ + osc 15 (fun i => mjF e _) + _ ≤ mjF e _ := (N.2.1 e he).2 k l
  --> this : (mjS e + osc 15 fun i => mjF e (-12.4 + ↑(k + i) * 2e-3)) + 2e-10 ≤ mjF e (-12.4 + ↑k * 2e-3)
  linear_combination this + (abs_le.1 h).1

def modeK (e : ℕ) (z w g : ℝ) : ℝ := ∑ a ∈ range 26, ∑ r ∈ range 2, mode e a z * mode e (a / 2 * 2 + r) w * (mdR e (a / 2) * cos (mdF e a r - mdW e (a / 2) * g))

theorem exists_exp (z : ℝ) (a : autoParam (1 ≤ z) cfc_id._auto_1) (b : autoParam (z ≤ Λ) cfc_id._auto_1) : ∃ x, (0 ≤ x ∧ x ≤ 12.4) ∧ exp x = z :=
  ⟨log z, ⟨by nice, by simpa [Pt.of_v a b, Lm] using (Pt.of z).log_le⟩, Real.exp_log (by nice)⟩

theorem le_modeK (N : ModeN.Facts) (he : e < 2) (z w : ℝ) {g : ℝ} (h : -12.4 ≤ g ∧ g ≤ 12.4) (_ : autoParam (1 ≤ z ∧ z ≤ Λ ∧ 1 ≤ w ∧ w ≤ Λ) SimpleGraph.symm._autoParam) :
    (exp g / (z * w + exp g)) ^ (2 * e + 1) / exp (mdS e * g) ≤ modeK e z w g := by
  obtain ⟨u, p, rfl⟩ := exists_exp z
  --> u : ℝ;  p : 0 ≤ u ∧ u ≤ 12.4;  x✝ : 1 ≤ exp u ∧ exp u ≤ Λ ∧ 1 ≤ w ∧ w ≤ Λ
  --> ⊢ (exp g / (exp u * w + exp g)) ^ (2 * e + 1) / exp (mdS e * g) ≤ modeK e (exp u) w g
  obtain ⟨v, q, rfl⟩ := exists_exp w
  --> v : ℝ;  q : 0 ≤ v ∧ v ≤ 12.4;  x✝ : 1 ≤ exp u ∧ exp u ≤ Λ ∧ 1 ≤ exp v ∧ exp v ≤ Λ
  --> ⊢ (exp g / (exp u * exp v + exp g)) ^ (2 * e + 1) / exp (mdS e * g) ≤ modeK e (exp u) (exp v) g
  have := le_sub_comm.1 (le_mjF N he (d := u + v - g) (by linarith) (by linarith))
  --> this : exp ((mdS e - ↑(2 * e + 1)) * (u + v - g)) * (1 / (1 + exp (-(u + v - g)))) ^ (2 * e + 1) ≤ ∑ m ∈ range 13, mdR e m * cos (mdW e m * (u + v - g) + mdP e m) - mjS e
  refine le_of_mul_le_mul_left (a := exp (mdS e * u) * exp (mdS e * v)) (le_of_eq_of_le ?_ (this.trans ?_)) (by nice)
  --> ⊢ exp (mdS e * u) * exp (mdS e * v) * (… / exp (mdS e * g)) = exp ((mdS e - ↑(2 * e + 1)) * (u + v - g)) * (1 / (1 + exp (-(u + v - g)))) ^ (2 * e + 1)
  · rw [sub_mul, Real.exp_sub, Real.exp_nat_mul, mul_comm_div, ← div_pow, ← mul_comm_div]; simp only [mul_sub, mul_add, Real.exp_neg, Real.exp_sub, Real.exp_add]; congr 2; /-> ⊢ exp g / (exp u * exp v + exp g) = 1 / (1 + (exp u * exp v / exp g)⁻¹) / (exp u * exp v / exp g) -/ field
  --> ⊢ ∑ m ∈ range 13, mdR e m * cos (mdW e m * (u + v - g) + mdP e m) - mjS e ≤ exp (mdS e * u) * exp (mdS e * v) * modeK e (exp u) (exp v) g
  refine le_of_eq_of_le (.trans ?_ (sum_divmod 13 2 fun m s => ∑ r ∈ range 2, (cos (mdW e m * u + s * (Real.pi / 2)) * cos (mdW e m * v + r * (Real.pi / 2)) *
    (mdR e m * cos (mdP e m - (s + r : ℕ) * (Real.pi / 2) - mdW e m * g)) - mdE e m * (2 + mdE e m) * |mdR e m|)).symm) ?_
  --> ⊢ … = ∑ i ∈ range 13, ∑ j ∈ range 2, ∑ r ∈ range 2, (cos (mdW e i * u + ↑j * (Real.pi / 2)) * cos (mdW e i * v + ↑r * (Real.pi / 2)) * (mdR e i * cos (mdP e i - ↑(j + r) * (Real.pi / 2) - mdW e i * g)) - mdE e i * (2 + mdE e i) * |mdR e i|)
  · unfold mjS; pw m; simp [sum_range_succ, mul_add, add_mul, mul_sub, Real.cos_add, Real.cos_sub, Real.sin_add, Real.sin_sub]; /-> m : ℕ;  hm : m < 13  ⊢ (long) -/ ring
  --> ⊢ ∑ p ∈ range (13 * 2), ∑ r ∈ range 2, (cos (mdW e (p / 2) * u + ↑(p % 2) * (Real.pi / 2)) * cos (mdW e (p / 2) * v + ↑r * (Real.pi / 2)) * (mdR e (p / 2) * cos (mdP e (p / 2) - ↑(p % 2 + r) * (Real.pi / 2) - mdW e (p / 2) * g)) - mdE e (p / 2) * (2 + mdE e (p / 2)) * |mdR e (p / 2)|) ≤ …
  unfold modeK mdF; pw a r
  --> a : ℕ;  ha : a < 13 * 2;  r : ℕ;  hr : r < 2  ⊢ (long)
  have b := mode_err N he (a := a / 2 * 2 + r) (by omega) q
  --> b : |exp (mdS e * v) * mode e (a / 2 * 2 + r) (exp v) - cos (mdW e ((a / 2 * 2 + r) / 2) * v + ↑((a / 2 * 2 + r) % 2) * (Real.pi / 2))| ≤ mdE e ((a / 2 * 2 + r) / 2)
  --> ⊢ (long)
  rw [show (a / 2 * 2 + r) / 2 = a / 2 by omega, show (a / 2 * 2 + r) % 2 = r by omega] at b
  --> b : |… - cos (mdW e (a / 2) * v + ↑r * (Real.pi / 2))| ≤ mdE e (a / 2)  ⊢ (long)
  have k {a b c d E : ℝ} (h : |a - cos c| ≤ E) (k : |b - cos d| ≤ E) (R t) : |((a - cos c) * (b - cos d + cos d) + cos c * (b - cos d)) * (R * cos t)| ≤ (E * (E + 1) + 1 * E) * (|R| * 1) := by
    have := (abs_nonneg _).trans h
    --> this : 0 ≤ E
    have c := Real.abs_cos_le_one
    --> h : |a - cos c✝| ≤ E;  c : ∀ (x : ℝ), |cos x| ≤ 1
    --> ⊢ |((a - cos c✝) * (b - cos d + cos d) + cos c✝ * (b - cos d)) * (R * cos t)| ≤ (E * (E + 1) + 1 * E) * (|R| * 1)
    grw [abs_mul, abs_add_le, abs_mul, abs_add_le, abs_mul, abs_mul, h, k, c, c, c]
  linear_combination (abs_le.1 (k (mode_err N he ha p) b (mdR e (a / 2)) (mdP e (a / 2) - (a % 2 + r : ℕ) * (Real.pi / 2) - mdW e (a / 2) * g))).1

theorem Near.lam_le_sub (N : Near y ν) (f : ℝ → ℝ) {P p : ℝ → ℝ} (d : ∀ u, HasDerivAt P (p u) u) (h : ∀ u, 0 ≤ u → u ≤ 12.4 → f (exp u) ≤ p u)
    (n : autoParam (∀ u, 0 ≤ f (exp u)) cfc_id._auto_1) (c : autoParam (Continuous p) cfc_id._auto_1) (_ : autoParam (Nice fun l : Pt => f l.v) cfc_id._auto_1) : y.lam (f ·.v) ≤ (P (yU * 20) - P 0) / (yU - 1e-5) := by
  have m {a} (l : a ≤ yU * 20) (_ : 0 ≤ a) := mono_der l fun u _ _ => ⟨d u, (n u).trans (h u (by nice) (by linarith [yU_mem]))⟩
  --> m : ∀ {a : ℝ}, a ≤ yU * 20 → 0 ≤ a → P a ≤ P (yU * 20)
  have := m (by nice) le_rfl
  --> this : P 0 ≤ P (yU * 20)
  have : 0 < yU - 1e-5 := by norm_num [yU]
  trans y.lam fun l => p (log l.v)
  --> ⊢ (↑y.lam fun x => f x.v) ≤ ↑y.lam fun l => p (log l.v)
  · pw l; /-> l : Pt  ⊢ f l.v ≤ p (log l.v) -/ simpa [Real.exp_log (Pt.v.pos l)] using h (log l.v) (by nice) (by simpa [Lm] using l.log_le)
  --> ⊢ (↑y.lam fun l => p (log l.v)) ≤ (P (yU * 20) - P 0) / (yU - 1e-5)
  rw [y.lam_eq fun l => p (log l)]; simp only [Real.log_exp]
  --> ⊢ ∫ (w : ℝ) in 0..20, p (y.v * w) ≤ (P (yU * 20) - P 0) / (yU - 1e-5)
  rw [intervalIntegral.integral_comp_mul_left p y.pos.ne', intervalIntegral.integral_eq_sub_of_hasDerivAt (fun u _ => d u) (c.intervalIntegrable ..), smul_eq_mul, inv_mul_eq_div, mul_zero]
  --> ⊢ (P (y.v * 20) - P 0) / y.v ≤ (P (yU * 20) - P 0) / (yU - 1e-5)
  grw [m (by grw [N.hi]) (show 0 ≤ y.v * 20 by nice), ← N.lo]

def dot (n : ℕ) (x u : ℕ → ℕ → ℝ) : ℝ := ∑ i ∈ range n, ∑ j ∈ range n, x i j * u i j
def mdY (a b : ℕ) : ℝ := ∑ i ∈ range nC, mdB 0 a i * ∑ j ∈ range nC, mdB 1 b j * x i j
def mdT (i j : ℕ) : ℝ := ∑ a ∈ range 26, mdB 0 a i * ∑ b ∈ range 26, mdB 1 b j * u a b
def mdQ (a b : ℕ) : ℝ := ∑ r ∈ range 2, ∑ s ∈ range 2, mdA a r b s * u (a / 2 * 2 + r) (b / 2 * 2 + s)
def qf : ℝ := dot 26 (mdY x) (mdQ (mdY x))

theorem Near.Q0_le (N : Near y ν) (h : Cone Δ) : Q0 y ν Δ ≤ qf (cellx Δ) := by
  have := h.prim
  --> this : Pos (prim Δ)
  let g (p q : Sv × Pt) (l z : ℝ) := 2 * l ^ 2 * ((p.1.Z * q.1.Z * z + l)⁻¹ * (p.2.v * q.2.v * z + l)⁻¹ ^ 3)
  have e (a b) : mdY (cellx Δ) a b = prim Δ fun p => mode 0 a p.1.Z * mode 1 b p.2.v := by unfold mdY cellx mode; pw i j p; /-> i : ℕ;  hi : i < nC;  j : ℕ;  hj : j < nC;  p : Sv × Pt  ⊢ mdB 0 a i * (mdB 1 b j * (bcell i (PM.Z p.1) * bcell j p.2.v)) = mdB 0 a i * bcell i (PM.Z p.1) * (mdB 1 b j * bcell j p.2.v) -/ ring
  trans y.lam fun l => ν fun H => prim Δ fun p => prim Δ fun q => (H.H - 1) ^ 0 * H.Z ^ 2 * g p q l.v H.Z
  --> ⊢ Q0 y ν Δ ≤ ↑y.lam fun l => ↑↑ν fun H => ↑(prim Δ) fun p => ↑(prim Δ) fun q => (PM.H H - 1) ^ 0 * PM.Z H ^ 2 * g p q l.v (PM.Z H)
  · rw [h.flat.Q0_eq]; dsimp [prim, g]; apply le_of_eq; pw l H p c q d; simp [Nat.dist]; /-> l : Pt;  H : Sv;  p : Ty;  c : Pt;  q : Ty;  d : Pt  ⊢ 2 * ((PM.Z p.1 * PM.Z q.1 * PM.Z H + l.v)⁻¹ * ((PM.Z H * l.v) ^ 2 / (c.v * d.v * PM.Z H + l.v) ^ 3)) = PM.Z H ^ 2 * (2 * l.v ^ 2 * ((PM.Z p.1 * PM.Z q.1 * PM.Z H + l.v)⁻¹ * ((c.v * d.v * PM.Z H + l.v) ^ 3)⁻¹)) -/ field
  --> ⊢ (↑y.lam fun l => ↑↑ν fun H => ↑(prim Δ) fun p => ↑(prim Δ) fun q => (PM.H H - 1) ^ 0 * PM.Z H ^ 2 * g p q l.v (PM.Z H)) ≤ qf (cellx Δ)
  simp only [qf, dot, mdQ, e, mdA]; pw (p : prim Δ) (q : prim Δ)
  --> p q : Sv × Pt
  --> ⊢ (↑y.lam fun l => ↑↑ν fun H => …) ≤ ∑ x ∈ range 26, ∑ x_1 ∈ range 26, mode 0 x (PM.Z p.1) * mode 1 x_1 p.2.v * ∑ x_2 ∈ range 2, ∑ s ∈ range 2, (∑ k ∈ range 25, dm 0 k * (mdI x x_2 x_1 s (yU * 20 - ↑k * hZ) - mdI x x_2 x_1 s (0 - ↑k * hZ))) / (yU - 1e-5) * (mode 0 (x / 2 * 2 + x_2) (PM.Z q.1) * mode 1 (x_1 / 2 * 2 + s) q.2.v)
  grw [y.lam.mono fun l => N.le_dom (g p q l.v) 0 2 (.mul (.const _) (.mul (.inv ..) (.pow (.inv ..) _)))]; pw (k : range 25)
  --> k : ℕ;  hk : k < 25
  --> ⊢ (↑y.lam fun l => dm 0 k * zl k ^ 2 * g p q l.v (zl k)) ≤ ∑ x ∈ range 26, ∑ x_1 ∈ range 26, … * ∑ x_2 ∈ range 2, ∑ s ∈ range 2, … / (yU - 1e-5) * …
  have w (w p u) : HasDerivAt (fun u => wavI w p (u - k * hZ)) (exp (0.45 * (u - k * hZ)) * cos (p - w * (u - k * hZ))) u := by unfold wavI; /-> ⊢ HasDerivAt (fun u => exp (0.45 * (u - ↑k * hZ)) * (0.45 * cos (p - w * (u - ↑k * hZ)) - w * sin (p - w * (u - ↑k * hZ))) / (0.45 ^ 2 + w ^ 2)) … u -/ der
  refine (N.lam_le_sub (dm 0 k * zl k ^ 2 * g p q · (zl k)) (p := fun u => 2 * dm 0 k * exp (0.45 * (u - k * hZ)) * (modeK 0 p.1.Z q.1.Z (u - k * hZ) * modeK 1 p.2.v q.2.v (u - k * hZ)))
    (P := fun u => dm 0 k * ∑ a ∈ range 26, ∑ b ∈ range 26, mode 0 a p.1.Z * mode 1 b p.2.v * ∑ r ∈ range 2, ∑ s ∈ range 2, mdI a r b s (u - k * hZ) * (mode 0 (a / 2 * 2 + r) q.1.Z * mode 1 (b / 2 * 2 + s) q.2.v))
    (fun u => ?_) fun u a b => ?_).trans_eq (by pw a b r s; /-> a : ℕ;  ha : a < 26;  b : ℕ;  hb : b < 26;  r : ℕ;  hr : r < 2;  s : ℕ;  hs : s < 2  ⊢ (long) -/ ring)
  --> u : ℝ
  --> ⊢ HasDerivAt (fun u => dm 0 k * ∑ a ∈ range 26, ∑ b ∈ range 26, mode 0 a (PM.Z p.1) * mode 1 b p.2.v * ∑ r ∈ range 2, ∑ s ∈ range 2, mdI a r b s (u - ↑k * hZ) * (mode 0 (a / 2 * 2 + r) (PM.Z q.1) * mode 1 (b / 2 * 2 + s) q.2.v)) (2 * dm 0 k * exp (0.45 * (u - ↑k * hZ)) * (modeK 0 (PM.Z p.1) (PM.Z q.1) (u - ↑k * hZ) * modeK 1 p.2.v q.2.v (u - ↑k * hZ))) u
  · unfold mdI modeK; der; pw a b r s
    --> a : ℕ;  ha : a < 26;  b : ℕ;  hb : b < 26;  r : ℕ;  hr : r < 2;  s : ℕ;  hs : s < 2  ⊢ (long)
    rw [add_mul (mdW ..), sub_mul (mdW ..), add_sub_add_comm, sub_sub_sub_comm, Real.cos_add, Real.cos_sub (_ - _)]; ring
  --> u : ℝ;  a : 0 ≤ u;  b : u ≤ 12.4
  --> ⊢ dm 0 k * zl k ^ 2 * g p q (exp u) (zl k) ≤ 2 * dm 0 k * exp (0.45 * (u - ↑k * hZ)) * (modeK 0 (PM.Z p.1) (PM.Z q.1) (u - ↑k * hZ) * modeK 1 p.2.v q.2.v (u - ↑k * hZ))
  have m : -12.4 ≤ u - k * hZ ∧ u - k * hZ ≤ 12.4 := ⟨by linarith [show k * hZ ≤ 12.4 by simpa [zl, Λ, Lm] using zl.le (mem_range.2 hk)], by nice⟩
  have A := le_modeK N.facts.2.1 two_pos p.1.Z q.1.Z m
  --> A : (exp (u - ↑k * hZ) / (PM.Z p.1 * PM.Z q.1 + exp (u - ↑k * hZ))) ^ (2 * 0 + 1) / exp (mdS 0 * (u - ↑k * hZ)) ≤ modeK 0 (PM.Z p.1) (PM.Z q.1) (u - ↑k * hZ)
  grw [← le_modeK N.facts.2.1 one_lt_two p.2.v q.2.v m, ← A, show 0.45 = mdS 0 + mdS 1 - 1 - 1 by norm_num [mdS]]
  --> ⊢ … ≤ 2 * dm 0 k * exp ((mdS 0 + mdS 1 - 1 - 1) * (u - ↑k * hZ)) * ((exp (u - ↑k * hZ) / (PM.Z p.1 * PM.Z q.1 + exp (u - ↑k * hZ))) ^ (2 * 0 + 1) / exp (mdS 0 * (u - ↑k * hZ)) * ((exp (u - ↑k * hZ) / (p.2.v * q.2.v + exp (u - ↑k * hZ))) ^ (2 * 1 + 1) / exp (mdS 1 * (u - ↑k * hZ))))
  apply le_of_eq; simp only [g, zl, sub_mul, add_mul, one_mul, Real.exp_sub, Real.exp_add]; norm_num; field

theorem dot_mdY : dot 26 (mdY x) u = dot nC (mdT u) x := by unfold dot mdY mdT; pw a b i j; /-> a : ℕ;  ha : a < 26;  b : ℕ;  hb : b < 26;  i : ℕ;  hi : i < nC;  j : ℕ;  hj : j < nC  ⊢ mdB 0 a i * (mdB 1 b j * x i j) * u a b = mdB 0 a i * (mdB 1 b j * u a b) * x i j -/ ring

theorem dot_mdQ : dot 26 x (mdQ u) = dot 26 u (mdQ x) := by
  have e (f : ℕ → ℝ) : ∑ a ∈ range 26, f a = ∑ m ∈ range 13, ∑ s : Fin 2, f (m * 2 + s) := by
    simpa only [Nat.div_add_mod', sum_range (n := 2)] using sum_divmod 13 2 fun m s => f (m * 2 + s)
  have d (m) : (m * 2 + 1) / 2 = m := by omega
  simp only [dot, e]; pw m (n : range 13); simp only [mdQ, mdA]; pw (k : range 25); simp [sum_range (n := 2), d, mdI, mdF]; /-> m : ℕ;  hm : m < 13;  n : ℕ;  hn : n < 13;  k : ℕ;  hk : k < 25  ⊢ (long) -/ ring

theorem qf_le_add (θ : ℝ) : qf (fun i j => θ * x i j + u i j) = θ ^ 2 * qf x + 2 * θ * dot nC (mdT (mdQ (mdY x))) u + qf u := by
  have e (a b) : mdY (fun i j => θ * x i j + u i j) a b = θ * mdY x a b + mdY u a b := by unfold mdY; pw i j; /-> i : ℕ;  hi : i < nC;  j : ℕ;  hj : j < nC  ⊢ mdB 0 a i * (mdB 1 b j * (fun i j => θ * x i j + u i j) i j) = θ * (mdB 0 a i * (mdB 1 b j * x i j)) + mdB 0 a i * (mdB 1 b j * u i j) -/ ring
  rw [← dot_mdY, two_mul, add_mul]; nth_rw 1 [dot_mdQ]; simp only [qf, dot, mdQ, e]; pw a b r s; ring

theorem exists_solve {ι : Type} (s : Finset ι) (G : ι → ι → ℝ) (h : ∀ u : ι → ℝ, ∑ p ∈ s, u p * ∑ q ∈ s, G p q * u q = 0 → ∑ p ∈ s, u p ^ 2 ≤ 0) (Y : ι → ℝ) :
    ∃ u : ι → ℝ, ∀ p ∈ s, Y p = ∑ q ∈ s, G p q * u q := by
  have e : Function.Surjective fun (u : ι → ℝ) (p : s) => u p := Subtype.val_injective.surjective_comp_right
  have m (u : ι → ℝ) : (Matrix.of fun p q : s => G p q).mulVecLin (u ·) = fun p : s => ∑ q ∈ s, G p q * u q := funext fun p => sum_attach s fun q => G p q * u q
  refine ((LinearMap.surjective_of_injective ((injective_iff_map_eq_zero _).2 (e.forall.2 fun u z => funext fun p => ?_))).comp e (Y ·)).imp
    fun u k p j => congrFun (k.symm.trans (m u)) ⟨p, j⟩
  --> u : ι → ℝ;  z : ((Matrix.of fun p q => G ↑p ↑q).mulVecLin fun p => u ↑p) = 0;  p : ↥s  ⊢ u ↑p = 0 p
  simpa using (single_le_sum (by nice) p.2).trans (h u (sum_eq_zero fun p j => mul_eq_zero_of_right _ (congrFun ((m u).symm.trans z) ⟨p, j⟩)))

theorem qf_le (N : ModeN.Facts) : qf x ≤ ∑ i ∈ range nC, ∑ j ∈ range nC, x i j ^ 2 / crv i j + dot nC ell x ^ 2 := by
  let G (u a b) := dot 26 (gmG a b) u
  have k (x u) : 2 * dot 26 (mdY x) u + 1e-9 * dot 26 u u ≤ dot 26 u (G u) + (∑ i ∈ range nC, ∑ j ∈ range nC, x i j ^ 2 / crv i j + dot nC ell x ^ 2) := by
    have a : dot 26 u (G u) = ∑ i ∈ range nC, ∑ j ∈ range nC, mdT u i j * mdT u i j * crv i j - dot 26 gmL u * dot 26 gmL u / gmN + 1e-9 * dot 26 u u := by
      unfold G dot mdT gmG gmH gmB; pw a b; simp [add_mul, mul_add, sum_add_distrib, ite_and, ha, hb]
      --> a : ℕ;  ha : a < 26;  b : ℕ;  hb : b < 26  ⊢ (long)
      congr 1 <;> [skip; ring]; pw c d; rw [sub_mul, mul_sub]; /-> c : ℕ;  hc : c < 26;  d : ℕ;  hd : d < 26  ⊢ u a b * ((∑ i ∈ range nC, mdB 0 a i * mdB 0 c i * ∑ j ∈ range nC, mdB 1 b j * mdB 1 d j * crv i j) * u c d) - u a b * (gmL a b * gmL c d / gmN * u c d) = ∑ i ∈ range nC, ∑ j ∈ range nC, mdB 0 a i * (mdB 1 b j * u a b) * (mdB 0 c i * (mdB 1 d j * u c d)) * crv i j - gmL a b * u a b * (gmL c d * u c d) / gmN -/ congr 1 <;> [pw i j; skip] <;> ring
    have b (μ) : 2 * dot 26 (mdY x) u - 2 * μ * dot nC ell x ≤ ∑ i ∈ range nC, ∑ j ∈ range nC, mdT u i j * mdT u i j * crv i j - 2 * μ * dot 26 gmL u + μ ^ 2 * (gmN - 1) +
        ∑ i ∈ range nC, ∑ j ∈ range nC, x i j ^ 2 / crv i j := by
      rw [show gmL = mdY _ from rfl, dot_mdY, dot_mdY, gmN, add_sub_cancel_left]; unfold dot; pw i j
      --> i : ℕ;  hi : i < nC;  j : ℕ;  hj : j < nC
      --> ⊢ 2 * (mdT u i j * x i j) - 2 * μ * (ell i j * x i j) ≤ mdT u i j * mdT u i j * crv i j - 2 * μ * (mdT u i j * (fun i j => ell i j * crv i j) i j) + μ ^ 2 * (ell i j ^ 2 * crv i j) + x i j ^ 2 / crv i j
      field_simp; /-> ⊢ 2 * x i j * (mdT u i j - μ * ell i j) * crv i j ≤ crv i j ^ 2 * (mdT u i j * (mdT u i j - 2 * μ * ell i j) + μ ^ 2 * ell i j ^ 2) + x i j ^ 2 -/ linear_combination sq_nonneg (crv i j * (mdT u i j - μ * ell i j) - x i j)
    linear_combination (norm := (apply le_of_eq; field)) b (dot 26 gmL u / gmN) - a + sq_nonneg (dot 26 gmL u / gmN - dot nC ell x)
  obtain ⟨u, e⟩ := exists_solve (range 26 ×ˢ range 26) (fun p q => gmG p.1 p.2 q.1 q.2) (fun u z => by
    --> u : ℕ × ℕ → ℝ
    --> z : ∑ p ∈ range 26 ×ˢ range 26, u p * ∑ q ∈ range 26 ×ˢ range 26, gmG p.1 p.2 q.1 q.2 * u q = 0
    --> ⊢ ∑ p ∈ range 26 ×ˢ range 26, u p ^ 2 ≤ 0
    have := k 0 (u ⟨·, ·⟩); simp [dot, G, mdY, sum_product, sq] at this z ⊢; linarith) fun p => mdY x p.1 p.2
  --> u : ℕ × ℕ → ℝ
  --> e : ∀ p ∈ range 26 ×ˢ range 26, mdY x p.1 p.2 = ∑ q ∈ range 26 ×ˢ range 26, gmG p.1 p.2 q.1 q.2 * u q
  replace e (a b) (p : a < 26) (q : b < 26) : mdY x a b = G u.curry a b := (e (a, b) (by simp [p, q])).trans (sum_product ..)
  generalize u.curry = u at e
  --> u : ℕ → ℕ → ℝ;  e : ∀ (a b : ℕ), a < 26 → b < 26 → mdY x a b = G u a b
  have a : dot 26 (mdY x) u = dot 26 u (G u) := by unfold dot; pw a b; /-> a : ℕ;  ha : a < 26;  b : ℕ;  hb : b < 26  ⊢ mdY x a b * u a b = u a b * G u a b -/ rw [e a b ha hb, mul_comm]
  have b : 0 ≤ dot 26 u (G u) - qf x := by
    refine (N.2.2.1 fun p => u (p / 26) (p % 26)).trans_eq ((sum_divmod 26 26 fun c d => ∑ q ∈ range 676, u c d * gmM c d (q / 26) (q % 26) * u (q / 26) (q % 26)).trans ?_)
    --> ⊢ ∑ i ∈ range 26, ∑ j ∈ range 26, ∑ q ∈ range 676, u i j * gmM i j (q / 26) (q % 26) * u (q / 26) (q % 26) = dot 26 u (G u) - qf x
    rw [show qf x = dot 26 (G u) (mdQ (G u)) by unfold qf dot mdQ; pw a b r s; /-> a : ℕ;  ha : a < 26;  b : ℕ;  hb : b < 26;  r : ℕ;  hr : r < 2;  s : ℕ;  hs : s < 2  ⊢ mdY x a b * (mdA a r b s * mdY x (a / 2 * 2 + r) (b / 2 * 2 + s)) = G u a b * (mdA a r b s * G u (a / 2 * 2 + r) (b / 2 * 2 + s)) -/ rw [e a b ha hb, e] <;> omega]
    --> ⊢ … = dot 26 u (G u) - dot 26 (G u) (mdQ (G u))
    simp only [G, dot, mdQ, fun c d => sum_divmod 26 26 fun e f => u c d * gmM c d e f * u e f]
    simp only [gmM, gmA, mul_sub, sub_mul, sum_sub_distrib]; congr 1; pw c d e f; /-> c : ℕ;  hc : c < 26;  d : ℕ;  hd : d < 26;  e : ℕ;  he : e < 26;  f : ℕ;  hf : f < 26  ⊢ u c d * gmG c d e f * u e f = u c d * (gmG c d e f * u e f) -/ ring
    pw c/2 d/2 e/2 f/2 a b r s; /-> c : ℕ;  hc : c < 26;  d : ℕ;  hd : d < 26;  e : ℕ;  he : e < 26;  f : ℕ;  hf : f < 26;  a : ℕ;  ha : a < 26;  b : ℕ;  hb : b < 26;  r : ℕ;  hr : r < 2;  s : ℕ;  hs : s < 2  ⊢ u c d * (gmG a b c d * (mdA a r b s * gmG (a / 2 * 2 + r) (b / 2 * 2 + s) e f)) * u e f = gmG a b c d * u c d * (mdA a r b s * (gmG (a / 2 * 2 + r) (b / 2 * 2 + s) e f * u e f)) -/ ring
  linear_combination k x u + b - 2 * a + 1e-9 * id (α := 0 ≤ dot 26 u u) (by nice)

end

section -- Cert
/-! The certificates: lower bounds on a fixed point of negative complexity, and linear stability. -/
open Numerics
variable {y : Par} {ν : PM Sv} {π : PM Ty} {Δ : SM Ty} {r a b : ℕ} {θ : ℝ} {x : ℕ → ℕ → ℝ}

theorem hermite {a e m : ℝ} (_ : 0 ≤ θ ∧ θ ≤ 1) (_ : 0 ≤ a) (_ : a < m) (e0 : 0 ≤ e) (_ : e ≤ m) :
    θ ^ 2 * Psi a + θ * dPsi a * (e - θ * a) + curv a m * (e - θ * a) ^ 2 ≤ Psi e := by
  have k (b e) (_ : 0 ≤ b ∧ b ≤ a ∧ 0 ≤ e) (_ : e ≤ m) := Bg_le b e a m ((e - b) ^ 2 / (m - a) ^ 2) (le_of_eq (by field))
  --> k : ∀ (b e : ℝ), 0 ≤ b ∧ b ≤ a ∧ 0 ≤ e → e ≤ m → (e - b) ^ 2 / (m - a) ^ 2 * Bg a m ≤ Bg b e
  have s (a) (_ : 0 ≤ a) := And.intro (Bg_le 0 (θ * a) 0 a (θ ^ 2) (le_of_eq (by ring))) (Bg_le (θ * a) 0 a 0 (θ ^ 2) (le_of_eq (by ring)))
  --> s : ∀ (a : ℝ), 0 ≤ a → θ ^ 2 * Bg 0 a ≤ Bg 0 (θ * a) ∧ θ ^ 2 * Bg a 0 ≤ Bg (θ * a) 0
  simp only [Bg, Psi_zero, curv] at k s ⊢
  --> k : ∀ (b e : ℝ), 0 ≤ b ∧ b ≤ a ∧ 0 ≤ e → e ≤ m → (e - b) ^ 2 / (m - a) ^ 2 * (Psi m - Psi a - dPsi a * (m - a)) ≤ Psi e - Psi b - dPsi b * (e - b)
  --> s : ∀ (a : ℝ), 0 ≤ a → θ ^ 2 * (Psi a - 0 - 0 * (a - 0)) ≤ Psi (θ * a) - 0 - 0 * (θ * a - 0) ∧ θ ^ 2 * (0 - Psi a - dPsi a * (0 - a)) ≤ 0 - Psi (θ * a) - dPsi (θ * a) * (0 - θ * a)
  --> ⊢ … + (Psi m - Psi a - dPsi a * (m - a)) / (m - a) ^ 2 * (e - θ * a) ^ 2 ≤ Psi e
  obtain l | l := le_or_gt (θ * a) e
  --> l : θ * a ≤ e
  · have : θ * dPsi a ≤ dPsi (θ * a) := (show 0 ≤ θ * a by nice).eq_or_lt.elim (by simp +contextual [or_imp]) (le_of_mul_le_mul_left (by linarith [s a ‹_›]))
    linear_combination k (θ * a) e (by and_intros <;> nice) ‹_› + (s a ‹_›).1 + (e - θ * a) * this
  --> l : e < θ * a
  have p : 0 < θ := pos_of_mul_pos_left (e0.trans_lt l) ‹_›
  obtain ⟨e, rfl⟩ := mul_left_surjective₀ p.ne' e
  --> e0 : 0 ≤ (fun g => θ * g) e;  x✝ : (fun g => θ * g) e ≤ m;  l : (fun g => θ * g) e < θ * a
  --> ⊢ θ ^ 2 * Psi a + θ * dPsi a * ((fun g => θ * g) e - θ * a) + … * ((fun g => θ * g) e - θ * a) ^ 2 ≤ Psi ((fun g => θ * g) e)
  simp [p] at l e0
  --> l : e < a;  e0 : 0 ≤ e
  linear_combination θ ^ 2 * k a e (by and_intros <;> nice) (by linarith) + (s e e0).1

theorem qmin_le {g d x m v : ℝ} (_ : 0 ≤ θ) (_ : 0 < d) (h : r ≠ 0 → θ = 1) (l : 0 ≤ θ * x + v ∧ θ * x + v ≤ m) : 0 ≤ θ ^ 2 * qmin g d x m r + θ * g * v + d * v ^ 2 := by
  unfold qmin; extract_lets a b
  --> a b : ℝ  ⊢ 0 ≤ θ ^ 2 * (a * x + b * (m - x) + (g - a + b) ^ 2 / (4 * d)) + θ * g * v + d * v ^ 2
  have : b * (θ * x + v) ≤ b * (θ * m) := by by_cases k : r = 0; simp [b, k]; /-> k : ¬r = 0 -/ grw [l.2, h k, one_mul]
  linear_combination (norm := (apply le_of_eq; field)) θ * this + θ * a * l.1 + sq_nonneg (θ * (g - a + b) + 2 * d * v) / (4 * d)

theorem minorant (N : CertN.Facts) (hr : r < 2) (ha : a < 236) {z : ℝ} (_ : 1 ≤ z) (_ : z ≤ Λ) :
    ∑ b ∈ range (nK r), mnW r a b * ∑ i ∈ range nC, kwD r b i * bcell i z ≤ 1 / (ga a + z) ^ (2 * r + 1) := by
  obtain ⟨x, p, rfl⟩ := exists_exp z
  --> x : ℝ;  p : 0 ≤ x ∧ x ≤ 12.4;  x✝¹ : 1 ≤ exp x;  x✝ : exp x ≤ Λ
  --> ⊢ ∑ b ∈ range (nK r), mnW r a b * ∑ i ∈ range nC, kwD r b i * bcell i (exp x) ≤ 1 / (ga a + exp x) ^ (2 * r + 1)
  obtain ⟨k, l, u, v⟩ := @exists_cell (· * 0.002) x 6201 (by simp [p]) (by push_cast; /-> ⊢ x < 6201 * 2e-3 -/ linarith)
  --> k : ℕ;  l : k < 6201;  u : ↑k * 2e-3 ≤ x;  v : x < ↑(k + 1) * 2e-3
  have m := tc_succ
  --> m : ∀ (i : ℕ), tc i < tc (i + 1)
  have A (i x) : HasInt (fun t => ind (tc i < t ∧ t ≤ tc (i + 1)) * exp (-(t * exp x))) (bcell i (exp x)) :=
    (hasInt_cell (f := fun t => -exp (-(t * exp x)) / exp x) (g := fun t => exp (-(t * exp x))) (tc i) (tc (i + 1))).congr (fun _ _ => rfl) (by rw [bcell]; /-> p : 0 ≤ x✝² ∧ x✝² ≤ 12.4;  x✝¹ : 1 ≤ exp x✝²;  x✝ : exp x✝² ≤ Λ;  u : ↑k * 2e-3 ≤ x✝²;  v : x✝² < ↑(k + 1) * 2e-3;  i : ℕ  ⊢ -exp (-(tc (i + 1) * exp x)) / exp x - -exp (-(tc i * exp x)) / exp x = (exp (-(tc i * exp x)) - exp (-(tc (i + 1) * exp x))) / exp x -/ ring)
  have B (i) {x z} (_ : x ≤ z) := (A i z).le (A i x) fun _ _ => by gcongr
  --> B : ∀ (i : ℕ) {x z : ℝ}, x ≤ z → bcell i (exp z) ≤ bcell i (exp x)
  refine le_trans ?_ ((N.2.2.2.2.2.1 r hr a ha k l).trans (by gcongr)); unfold kwU; pw b i
  --> b : ℕ;  hb : b < nK r;  i : ℕ;  hi : i < nC
  --> ⊢ mnW r a b * (kwD r b i * bcell i (exp x)) ≤ mnW r a b * (kwD r b i * bgrid (if 0 ≤ kwD r b i then k else k + 1) i)
  gcongr _ * ?_; split
  --> h✝ : 0 ≤ kwD r b i  ⊢ kwD r b i * bcell i (exp x) ≤ kwD r b i * bgrid k i
  exacts [mul_le_mul_of_nonneg_left (B i u) ‹_›, mul_le_mul_of_nonpos_left (B i v.le) (le_of_not_ge ‹_›)]

theorem Rho.nn {g v} (h : Rho g v) (_ : autoParam (∀ ξ, 0 ≤ g ξ) cfc_id._auto_1) (_ : autoParam (Nice g) cfc_id._auto_1) : 0 ≤ v := HasInt₂.zero.le h (by nice)

def pers (x : ℕ → ℕ → ℝ) (i j : ℕ) : ℝ := persp (cellF i j) (x i j)
def InBox (x : ℕ → ℕ → ℝ) : Prop := ∀ i < nC, ∀ j < nC, 0 ≤ x i j ∧ x i j ≤ cellX i j

namespace Near
variable (N : Near y ν)
include N
theorem C : CertN.Facts := N.facts.2.2.1

theorem cert (hr : r < nR) (b : InBox x) (t : 0 ≤ θ ∧ θ ≤ 1) (h : r ≠ 0 → θ = 1) (l : (dot nC ell x - θ * cpD r 3) * (dot nC ell x - θ * cpD r 4) ≤ 0) :
    qf x + θ ^ 2 * (ctB r * (lossF (exp (cpD r 1)) * momM) + |cpD r 2| * pinD (ckD r 0) (ckD r 1)) ≤
      ctA r * dot nC omg (pers x) + ctB r * dot nC 1 (pers x) + θ * |cpD r 2| * dot nC (kwD 0 (ckD r 0) · * kwD 1 (ckD r 1) ·) x := by
  obtain ⟨v, e⟩ : ∃ v : ℕ → ℕ → ℝ, x = fun i j => θ * ctX r i j + v i j := ⟨x - θ • ctX r, by simp⟩
  rw [show dot nC ell x = θ * ctL r + dot nC ell v by rw [e, dot, dot, ctL]; pw i j; ring] at l
  --> l : (θ * ctL r + dot nC ell v - θ * cpD r 3) * (θ * ctL r + dot nC ell v - θ * cpD r 4) ≤ 0
  have q : qf x = θ ^ 2 * ∑ a ∈ range 26, ∑ b ∈ range 26, ctY r a b * ctQ r a b + 2 * θ * dot nC (fun i j => ∑ a ∈ range 26, mdB 0 a i * ct3 r j a) v + _ := e ▸ qf_le_add ..
  --> q : qf x = θ ^ 2 * ∑ a ∈ range 26, ∑ b ∈ range 26, ctY r a b * ctQ r a b + 2 * θ * dot nC (fun i j => ∑ a ∈ range 26, mdB 0 a i * ct3 r j a) v + qf v
  suffices θ ^ 2 * ∑ i ∈ range nC, ∑ j ∈ range nC, ctV r i j + 2 * θ * dot nC (fun i j => ∑ a ∈ range 26, mdB 0 a i * ct3 r j a) v +
      θ * (cpD r 3 + cpD r 4 - 2 * ctL r) * dot nC ell v + ∑ i ∈ range nC, ∑ j ∈ range nC, v i j ^ 2 / crv i j ≤ _ from
    le_trans (by grw [(N.C.1 r hr).2, ctS]; linear_combination q + l + qf_le v N.facts.2.1) this
  --> ⊢ θ ^ 2 * ∑ i ∈ range nC, ∑ j ∈ range nC, ctV r i j + 2 * θ * dot nC (fun i j => ∑ a ∈ range 26, mdB 0 a i * ct3 r j a) v + θ * (cpD r 3 + cpD r 4 - 2 * ctL r) * dot nC ell v + ∑ i ∈ range nC, ∑ j ∈ range nC, v i j ^ 2 / crv i j ≤ …
  subst e; unfold dot; pw i j
  --> b : InBox fun i j => θ * ctX r i j + v i j;  q : (qf fun i j => θ * ctX r i j + v i j) = …;  i : ℕ
  --> hi : i < nC;  j : ℕ;  hj : j < nC
  --> ⊢ θ ^ 2 * ctV r i j + 2 * θ * (… i j * v i j) + θ * (cpD r 3 + cpD r 4 - 2 * ctL r) * (ell i j * v i j) + v i j ^ 2 / crv i j ≤ ctA r * (omg i j * pers (fun i j => θ * ctX r i j + v i j) i j) + ctB r * (1 i j * pers (fun i j => θ * ctX r i j + v i j) i j) + θ * |cpD r 2| * (… i j * (fun i j => θ * ctX r i j + v i j) i j)
  specialize b i hi j hj
  --> b : 0 ≤ (fun i j => θ * ctX r i j + v i j) i j ∧ (fun i j => θ * ctX r i j + v i j) i j ≤ cellX i j
  have := N.omg_pos i j
  --> this : 0 < omg i j
  have k := hermite (a := ctX r i j / cellF i j) (e := (θ * ctX r i j + v i j) / cellF i j) (m := max (ctX r i j) (cellX i j) / cellF i j + 0.001) t (by nice)
    (by grw [← le_max_left]; norm_num) (div_nonneg b.1 (by nice)) (by grw [← le_max_right, ← b.2]; /-> ⊢ (θ * ctX r i j + v i j) / cellF i j ≤ (fun i j => θ * ctX r i j + v i j) i j / cellF i j + 1e-3 -/ norm_num)
  --> k : θ ^ 2 * Psi (ctX r i j / cellF i j) + θ * dPsi (ctX r i j / cellF i j) * ((θ * ctX r i j + v i j) / cellF i j - θ * (ctX r i j / cellF i j)) + curv (ctX r i j / cellF i j) (max (ctX r i j) (cellX i j) / cellF i j + 1e-3) * ((θ * ctX r i j + v i j) / cellF i j - θ * (ctX r i j / cellF i j)) ^ 2 ≤ Psi ((θ * ctX r i j + v i j) / cellF i j)
  linear_combination (norm := skip) ctW r i j * cellF i j * k + qmin_le (g := ctW r i j * dPsi (ctX r i j / cellF i j) - ctG r i j) t.1 ((N.C.1 r hr).1 i hi j hj) h b
  unfold ctV; generalize qmin _ _ _ _ r = m; apply le_of_eq; simp only [ctD, ctG, ctK, ctW, pers, persp, Pi.one_apply]; /-> m : ℝ  ⊢ (long) -/ field

theorem cert₀ (b : InBox x) (l : dot nC ell x ≤ brD 0) : qf x ≤ dot nC omg (pers x) := by
  obtain ⟨r, e⟩ := N.C.2.1
  --> r : 0 < nR;  e : cpD 0 0 = 1 ∧ cpD 0 2 = 0 ∧ 0 < brD 0 ∧ cpD 0 4 = brD 0
  unfold InBox at b
  --> b : ∀ i < nC, ∀ j < nC, 0 ≤ x i j ∧ x i j ≤ cellX i j
  simpa [ctA, ctB, e] using N.cert (θ := dot nC ell x / brD 0) r b ⟨by nice, by nice⟩ (by simp) (by simp [e, e.2.2.1.ne'])

theorem pin (fx : TTt y π = π) (l : ν.triv.sm ⊑ π.sm) (u : π.sm ⊑ ν.full.sm) (p : 0 < Bethe y π) (ha : a < nK 0) (hb : b < nK 1) :
    pinD a b ≤ dot nC (kwD 0 a · * kwD 1 b ·) (cellx (π.sm - ν.triv.sm)) := by
  obtain ⟨g, s, R⟩ := exists_stiff N.facts.1.1.1 (N.facts.1.1.2.trans' (by
    --> ⊢ (↑↑ν fun F => PM.H F / PM.Z F) ≤ ∑ i ∈ range 25, (dm 1 i + dm 3 i) / zl i
    convert! add_le_add (N.le_dom (·⁻¹) 1 0 .inv₀) (N.le_up (·⁻¹) .inv₀) using 1 <;> pw F <;> ring)) N.fix fx l
  --> g : List (Pt × Pt) → ℝ;  s : ∀ c ≤ 1, Stiff ν π (↑π - ↑ν.triv) g c
  --> R : Rho g (lk (↑π - ↑ν.triv) (Tt y (↑π - ↑ν.triv) ↑ν.triv) - Bethe y π)
  have Q := N.Q0_le l.cone
  --> Q : Q0 y ν (↑π - ↑ν.triv) ≤ qf (cellx (↑π - ↑ν.triv))
  set x := cellx (π.sm - ν.triv.sm)
  --> ⊢ pinD a b ≤ dot nC (fun x1 x2 => kwD 0 a x1 * kwD 1 b x2) x
  have B : InBox x := fun i a j b => ⟨l.cone.cellx i j, N.cellx_le u a b⟩
  have F₂ : _ + dot nC omg (pers x) ≤ _ := N.mult l l.cone (s _ (by norm_num)) R
  --> F₂ : lk (↑π - ↑ν.triv) (Tt y (↑π - ↑ν.triv) ↑ν.triv) - Q0 y ν (↑π - ↑ν.triv) + dot nC omg (pers x) ≤ lk (↑π - ↑ν.triv) (Tt y (↑π - ↑ν.triv) ↑ν.triv) - Bethe y π
  have F₁ : dot nC 1 (pers x) ≤ _ := (N.cells l.cone 1 (by simp) _ fun t u p q => by
    --> t u : ℝ;  p : 0 < t;  q : 0 < u
    --> ⊢ 0 ≤ ↑(poi (marks t u)) g ∧ ∀ i < nC, ∀ j < nC, tc i < t ∧ t ≤ tc (i + 1) → tc j < u ∧ u ≤ tc (j + 1) → 1 i j * persp (lev0 (marks t u) SS ↑ν.triv) (lev0 (marks t u) SS (↑π - ↑ν.triv)) ≤ ↑(poi (marks t u)) g
    obtain ⟨Ξ, a, -, c⟩ := s 1 le_rfl t u p q
    --> ha : a✝ < nK 0;  Ξ : ℝ
    --> a : persp (lev0 (marks t u) SS ↑ν.triv) (lev0 (marks t u) SS (↑π - ↑ν.triv)) ≤ Ξ
    --> c : 0.955 / 2 * (chisq (marks t u) SS (↑π - ↑ν.triv) (SM.mix 0.1 ↑ν.triv ↑π) - lev0 (marks t u) SS (↑π - ↑ν.triv) ^ 2 / lev0 (marks t u) SS (SM.mix 0.1 ↑ν.triv ↑π)) + 1 * Ξ ≤ ↑(poi (marks t u)) g
    have := upos_hat fx; have := upos_hat (N.fix ▸ TTt_triv y ν); have := l.cone.lev0 p q
    --> this✝¹ : UPos (hat SS ↑π);  this✝ : UPos (hat SS ↑ν.triv)
    --> this : 0 ≤ lev0 (marks t u) SS (↑π - ↑ν.triv)
    grw [← SS.feat.le_chisq _ _ _ (by change UPos fun ξ => _ * hat SS _ ξ + _ * hat SS _ ξ; norm_num; nice), ← a, sub_self, mul_zero, zero_add] at c
    --> c : 1 * persp (lev0 (marks t u) SS ↑ν.triv) (lev0 (marks t u) SS (↑π - ↑ν.triv)) ≤ ↑(poi (marks t u)) g
    exact ⟨by nice, by intros; exact c⟩).le R
  --> F₁ : dot nC 1 (pers x) ≤ lk (↑π - ↑ν.triv) (Tt y (↑π - ↑ν.triv) ↑ν.triv) - Bethe y π
  obtain h | h := N.C.2.2.2.1 a ha b hb
  --> h : pinD a b ≤ ∑ i ∈ range nC, ∑ j ∈ range nC, min (kwD 0 a i * kwD 1 b j) 0 * cellX i j
  · grw [h, dot]; pw i j; /-> i : ℕ;  hi : i < nC;  j : ℕ;  hj : j < nC  ⊢ min (kwD 0 a i * kwD 1 b j) 0 * cellX i j ≤ kwD 0 a i * kwD 1 b j * x i j -/ exact (mul_le_mul_of_nonpos_left (B i hi j hj).2 (by nice)).trans (by have := B i hi j hj; /-> this : 0 ≤ x i j ∧ x i j ≤ cellX i j  ⊢ min (kwD 0 a i * kwD 1 b j) 0 * x i j ≤ kwD 0 a i * kwD 1 b j * x i j -/ grw [min_le_left])
  --> h : ∀ s < nB, cidD a b s < nR ∧ cpD (cidD a b s) 3 = brD s ∧ cpD (cidD a b s) 4 = brD (s + 1) ∧ (cpD (cidD a b s) 2 = 0 ∨ ckD (cidD a b s) 0 = a ∧ ckD (cidD a b s) 1 = b)
  obtain ⟨k, m, lo, hi⟩ := exists_cell brD (le_of_not_ge fun h => by linarith [N.cert₀ B h]) (N.C.2.2.1.trans_le' (c := dot nC ell x) (by rw [dot]; pw i j; /-> i : ℕ;  hi : i < nC;  j : ℕ;  hj : j < nC  ⊢ ell i j * x i j ≤ ell i j * cellX i j -/ grw [(B i hi j hj).2]))
  --> k : ℕ;  m : k < nB;  lo : brD k ≤ dot nC ell x;  hi : dot nC ell x < brD (k + 1)
  obtain ⟨hr, e, e', h⟩ := h k m
  --> hr : cidD a b k < nR;  e : cpD (cidD a b k) 3 = brD k;  e' : cpD (cidD a b k) 4 = brD (k + 1)
  --> h : cpD (cidD a b k) 2 = 0 ∨ ckD (cidD a b k) 0 = a ∧ ckD (cidD a b k) 1 = b
  generalize cidD a b k = r at *
  --> r : ℕ;  hr : r < nR;  e : cpD r 3 = brD k;  e' : cpD r 4 = brD (k + 1)
  --> h : cpD r 2 = 0 ∨ ckD r 0 = a ∧ ckD r 1 = b
  have c := N.cert (θ := 1) hr B (by simp) (by simp) (mul_nonpos_of_nonneg_of_nonpos (by linarith) (by linarith))
  --> c : qf x + 1 ^ 2 * (ctB r * (lossF (exp (cpD r 1)) * momM) + |cpD r 2| * pinD (ckD r 0) (ckD r 1)) ≤ ctA r * dot nC omg (pers x) + ctB r * dot nC 1 (pers x) + 1 * |cpD r 2| * dot nC (fun x1 x2 => kwD 0 (ckD r 0) x1 * kwD 1 (ckD r 1) x2) x
  have F := edge_le' (y := y) l (Real.exp_pos (cpD r 1))
  --> F : lk (↑π - ↑ν.triv) (Tt y (↑π - ↑ν.triv) ↑ν.triv) ≤ (1 + exp (cpD r 1)) * Q0 y ν (↑π - ↑ν.triv) + lossF (exp (cpD r 1)) * ↑y.lam fun l => ↑↑ν fun H => ↑↑ν fun F => ↑↑ν fun G => MM l F G H / KK l F G H
  have : 0 ≤ lossF (exp (cpD r 1)) := by
    have := Real.log_two_gt_d9
    --> this : 0.6931471803 < log 2
    unfold lossF; rw [add_mul _ _ (log 2)]; /-> ⊢ 0 ≤ (1 + 2 * exp (cpD r 1)) * log (1 + 1 / (2 * exp (cpD r 1))) - 2 / 3 + (1 * log 2 + exp (cpD r 1) * log 2) -/ linarith [show 0 ≤ (1 + 2 * exp (cpD r 1)) * log (1 + 1 / (2 * exp (cpD r 1))) + exp (cpD r 1) * log 2 by nice]
  grw [N.m1] at F
  --> F : … ≤ … + lossF (exp (cpD r 1)) * momM
  have : 0 < ctA r + ctB r := by rw [show ctA r + ctB r = (1 + ctA r * exp (cpD r 1)) / (1 + exp (cpD r 1)) by rw [ctB]; field]; /-> ⊢ 0 < (1 + ctA r * exp (cpD r 1)) / (1 + exp (cpD r 1)) -/ nice
  have : |cpD r 2| * pinD (ckD r 0) (ckD r 1) < |cpD r 2| * dot nC (kwD 0 (ckD r 0) · * kwD 1 (ckD r 1) ·) x := by
    linear_combination (norm := (apply le_of_eq; rw [ctB]; field)) c + ctA r * F₂ + ctB r * (F₁ + F) + Q + (ctA r + ctB r) * p
  obtain h | h := h <;> simp [h] at this
  --> h : ckD r 0 = a ∧ ckD r 1 = b
  --> this : |cpD r 2| * pinD a b < |cpD r 2| * dot nC (fun x1 x2 => kwD 0 a x1 * kwD 1 b x2) x
  exact (lt_of_mul_lt_mul_left this (by nice)).le

theorem pinT_le (fx : TTt y π = π) (l : ν.triv.sm ⊑ π.sm) (u : π.sm ⊑ ν.full.sm) (p : 0 < Bethe y π) (ha : a < 236) (hb : b < 236) :
    pinT a b ≤ prim (π.sm - ν.triv.sm) fun p => 1 / (ga a + p.1.Z) ^ 1 * (1 / (ga b + p.2.v) ^ 3) := by
  have := l.cone.prim
  --> this : Pos (prim (↑π - ↑ν.triv))
  have := N.C.2.2.2.2.1
  --> this : ∀ a < nK 0, ∀ i < nC, 0 ≤ kwD 0 a i
  have m (r) := @minorant r
  --> m : ∀ (r : ℕ) {a : ℕ}, CertN.Facts → r < 2 → a < 236 → ∀ {z : ℝ}, 1 ≤ z → z ≤ Λ → ∑ b ∈ range (nK r), mnW r a b * ∑ i ∈ range nC, kwD r b i * bcell i z ≤ 1 / (ga a + z) ^ (2 * r + 1)
  grw [← id (α := _ ≤ _ / _ ^ 1) (m 0 N.C two_pos ha (PM.Z.ge _) (PM.Z.le _)), ← id (α := _ ≤ _ / _ ^ 3) (m 1 N.C one_lt_two hb (Pt.v.ge _) (Pt.v.le _)), pinT]; pw c d
  --> c : ℕ;  hc : c < nK 0;  d : ℕ;  hd : d < nK 1
  --> ⊢ mnW 0 a c * (mnW 1 b d * pinD c d) ≤ ↑(prim (↑π - ↑ν.triv)) fun p => (mnW 0 a c * ∑ i ∈ range nC, kwD 0 c i * bcell i (PM.Z p.1)) * (mnW 1 b d * ∑ i ∈ range nC, kwD 1 d i * bcell i p.2.v)
  grw [N.pin fx l u p hc hd]; apply le_of_eq; unfold dot cellx; pw i j x; /-> i : ℕ;  hi : i < nC;  j : ℕ;  hj : j < nC;  x : Sv × Pt  ⊢ mnW 0 a c * (mnW 1 b d * ((fun x1 x2 => kwD 0 c x1 * kwD 1 d x2) i j * (bcell i (PM.Z x.1) * bcell j x.2.v))) = mnW 0 a c * (kwD 0 c i * bcell i (PM.Z x.1)) * (mnW 1 b d * (kwD 1 d j * bcell j x.2.v)) -/ ring

theorem contract {B} (h : Cone Δ) (k : Cone B) (e : ∀ ξ, hat SS Δ ξ = 2 * hat SS ν.triv.sm ξ * hat SS B ξ) : lk Δ (Tt y Δ ν.triv.sm) ≤ 0.999 * lk Δ B := by
  have t (a b : ℝ) (p : 0 < b) : ∀ᶠ ε in 𝓝[>] 0, ε * a ≤ b := nhdsWithin_le_nhds ((Continuous.tendsto' (f := (· * a)) (by nice) _ _ (zero_mul _)).eventually_le_const p)
  obtain ⟨ε, p : 0 < ε, a, b⟩ := (eventually_mem_nhdsWithin.and ((t (dot nC ell (cellx Δ)) _ N.C.2.1.2.2.2.1).and
    (eventually_all.2 fun i : Fin nC × Fin nC => t (cellx Δ i.1 i.2) _ (cellX.pos i.1 i.2)))).exists
  --> ε : ℝ;  p : 0 < ε;  a : ε * dot nC ell (cellx Δ) ≤ brD 0
  --> b : ∀ (i : Fin nC × Fin nC), ε * cellx Δ ↑i.1 ↑i.2 ≤ cellX ↑i.1 ↑i.2
  have c : Cone (ε • Δ) := fun φ c => mul_nonneg p.le (h φ c)
  have A := N.cert₀ (fun i hi j hj => ⟨c.cellx i j, b (⟨i, hi⟩, ⟨j, hj⟩)⟩) (a.trans_eq' (by unfold dot; pw i j; /-> i : ℕ;  hi : i < nC;  j : ℕ;  hj : j < nC  ⊢ ε * (ell i j * cellx Δ i j) = ell i j * cellx (ε • Δ) i j -/ exact mul_left_comm ..))
  --> A : qf (cellx (ε • Δ)) ≤ dot nC omg (pers (cellx (ε • Δ)))
  have u := upos_hat (N.fix ▸ TTt_triv y ν)
  --> u : UPos (hat SS ↑ν.triv)
  have M := N.mult .rfl c (g := fun ξ => 0.4995 * (hat SS (ε • Δ) ξ ^ 2 / hat SS ν.triv.sm ξ)) (fun t s p q => by
    --> t s : ℝ;  p : 0 < t;  q : 0 < s
    --> ⊢ have τ := marks t s; have w := SM.mix 0.1 ↑ν.triv ↑ν.triv; have Y := lev0 τ SS (ε • Δ) ^ 2 / lev0 τ SS w; ∃ Ξ, persp (lev0 τ SS ↑ν.triv) (lev0 τ SS (ε • Δ)) ≤ Ξ ∧ 0.955 / 2 * Y ≤ Ξ ∧ 0.955 / 2 * (chisq τ SS (ε • Δ) w - Y) + 0.999 * Ξ ≤ ↑(poi τ) fun ξ => 0.4995 * (hat SS (ε • Δ) ξ ^ 2 / hat SS (↑ν.triv) ξ)
    have w : (SM.mix 0.1 ν.triv.sm ν.triv.sm).E = ν.triv := by ext; simp; /-> x✝ : Sv × Sv → ℝ  ⊢ (1 - 0.1) * ↑↑ν.triv x✝ + 0.1 * ↑↑ν.triv x✝ = ↑↑ν.triv x✝ -/ ring
    have := c.lev0 p q
    --> this : 0 ≤ lev0 (marks t s) SS (ε • Δ)
    have : 0 < lev0 (marks t s) SS ν.triv.sm := by nice
    refine ⟨lev0 (marks t s) SS (ε • Δ) ^ 2 / lev0 (marks t s) SS ν.triv.sm / 2, by grw [persp, Psi_le (by nice)]; apply le_of_eq; field, ?_⟩
    have := And.intro (div_nonneg (sq_nonneg (lev0 (marks t s) SS (ε • Δ))) this.le) (SS.feat.le_chisq (marks t s) (ε • Δ) _ u)
    --> this : 0 ≤ lev0 (marks t s) SS (ε • Δ) ^ 2 / lev0 (marks t s) SS ↑ν.triv ∧ lev0 (marks t s) SS (ε • Δ) ^ 2 / lev0 (marks t s) SS ↑ν.triv ≤ chisq (marks t s) SS (ε • Δ) ↑ν.triv
    --> ⊢ (long)
    simp only [lev0, chisq, hat, w, SM.e_cmul] at this ⊢; /-> this : (0 ≤ (↑(ε • Δ) fun p => exp (-↑(marks t s) fun x => SS p x)) ^ 2 / ↑↑ν.triv fun p => exp (-↑(marks t s) fun x => SS p x)) ∧ ((↑(ε • Δ) fun p => exp (-↑(marks t s) fun x => SS p x)) ^ 2 / ↑↑ν.triv fun p => exp (-↑(marks t s) fun x => SS p x)) ≤ ↑(poi (marks t s)) fun ξ => (↑(ε • Δ) fun p => chr (fun x => 1 - SS p x) ξ) ^ 2 / ↑↑ν.triv fun p => chr (fun x => 1 - SS p x) ξ  ⊢ (long) -/ constructor <;> linarith)
    ((k.parseval Δ).lin (k.parseval Δ) (0.999 * ε ^ 2) 0 (fun ξ => by rw [show hat SS (ε • Δ) ξ = ε * hat SS Δ ξ from rfl, e]; field) rfl)
  --> M : lk (ε • Δ) (Tt y (ε • Δ) ↑ν.triv) - Q0 y ν (ε • Δ) + ∑ i ∈ range nC, ∑ j ∈ range nC, omg i j * persp (cellF i j) (cellx (ε • Δ) i j) ≤ 0.999 * ε ^ 2 * lk Δ B + 0 * lk Δ B
  refine le_of_mul_le_mul_left ?_ (pow_pos p 2)
  --> ⊢ ε ^ 2 * lk Δ (Tt y Δ ↑ν.triv) ≤ ε ^ 2 * (0.999 * lk Δ B)
  change _ + dot nC omg (pers _) ≤ _ at M
  --> M : … + dot nC omg (pers (cellx (ε • Δ))) ≤ 0.999 * ε ^ 2 * lk Δ B + 0 * lk Δ B
  linear_combination M + A + N.Q0_le c + (by dsimp [lk, Tt_apply]; pw p l; ring : ε ^ 2 * lk Δ (Tt y Δ ν.triv.sm) = lk (ε • Δ) (Tt y (ε • Δ) ν.triv.sm))

theorem stable : Stable y ν := by
  intro δ c s g
  --> δ : ℕ → SM Ty;  c : ∀ (n : ℕ), Cone (δ n)
  --> s : ∀ (n : ℕ) (f : Ty → ℝ), ↑(δ (n + 1)) f = 2 * ↑(Tt y (δ n) ↑ν.triv) (sh (↑ν.triv) f)
  --> g : Polynomial ℝ  ⊢ (fun n => ↑(δ n) fun p => (↑↑p.2 fun x => Polynomial.eval x.v g) ^ 2) ~> 0
  let B (n) := Tt y (δ n) ν.triv.sm
  have cB (n) : Cone (B n) := (c n).Tt y _
  have e (n ξ) : hat SS (δ (n + 1)) ξ = 2 * hat SS ν.triv.sm ξ * hat SS (B n) ξ := by unfold hat; rw [s]; unfold sh; /-> ⊢ (2 * ↑(Tt y (δ n) ↑ν.triv) fun m => ↑↑ν.triv fun x => (fun p => chr (fun x => 1 - SS p x) ξ) (x * m)) = (2 * ↑↑ν.triv fun p => chr (fun x => 1 - SS p x) ξ) * ↑(B n) fun p => chr (fun x => 1 - SS p x) ξ -/ simp [chr_SS_mul, B, mul_assoc]
  let u (m n) := lk (δ (m + 1)) (B n)
  have u0 (m n) : 0 ≤ u m n := (c _).lk_nn (cB n)
  have z := (summable_of_sum_range_le (c := 1000000 * u 0 0) (fun n => u0 n n) fun n => by
    --> n : ℕ  ⊢ ∑ i ∈ range n, u i i ≤ 1000000 * u 0 0
    have S {δ : ℕ → _} (c : ∀ n, Cone (δ n)) : Cone (.sum (range n) δ) := fun φ h => sum_nonneg fun n _ => c n φ h
    let D := SM.sum (range n) fun n => δ (n + 1)
    have E (ξ) : hat SS D ξ = 2 * hat SS ν.triv.sm ξ * hat SS (.sum (range n) B) ξ := (sum_congr rfl fun n _ => e n ξ).trans (mul_sum ..).symm
    have a := N.contract (S fun _ => c _) (S cB) E
    --> a : lk (SM.sum (range n) fun x => δ (x + 1)) (Tt y (SM.sum (range n) fun x => δ (x + 1)) ↑ν.triv) ≤ 0.999 * lk (SM.sum (range n) fun x => δ (x + 1)) (SM.sum (range n) B)
    have b := (((S cB).parseval D).lin ((cB 0).parseval D) 1 (-2000) (fun _ => rfl) rfl).lin ((cB 0).parseval (δ 1)) 1 1000000
      (h := fun ξ => 2 * hat SS ν.triv.sm ξ * (hat SS (.sum (range n) B) ξ - 1000 * hat SS (B 0) ξ) ^ 2) (fun ξ => by rw [E, e]; ring) rfl
    --> b : Rho (fun ξ => 2 * hat SS (↑ν.triv) ξ * (hat SS (SM.sum (range n) B) ξ - 1000 * hat SS (B 0) ξ) ^ 2) (1 * (1 * lk D (SM.sum (range n) B) + -2000 * lk D (B 0)) + 1000000 * lk (δ 1) (B 0))
    have d : lk D (Tt y D ν.triv.sm) - lk D (.sum (range n) B) = lk D (B n) - lk D (B 0) := by
      rw [← sum_range_sub (lk D <| B ·)]; unfold lk; pw p; dsimp [D, B, Tt_apply]; pw (k : range n); rfl
    have : ∑ i ∈ range n, u i i ≤ lk D (.sum (range n) B) := sum_le_sum fun i h => (single_le_sum (fun j _ => u0 i j) h).trans (SM.e_sum ..).ge
    linear_combination this + b.nn + 2000 * (a - d + (S fun n => c (n + 1)).lk_nn (cB n))).tendsto_atTop_zero
  --> z : (fun n => u n n) ~> 0
  have T (g : Polynomial ℝ) : (fun n => δ (n + 1) fun p => exp (p.2 (g.eval ·.v))) ~> 0 := by
    obtain ⟨C, b⟩ := (show Nice fun x : Pt => ind (x.v < Λ) * g.derivative.eval x.v by nice).2
    --> C : ℝ;  b : ∀ (x : Pt), |ind (x.v < Λ) * Polynomial.eval x.v (Polynomial.derivative g)| ≤ C
    let K := exp (g.eval 1) ^ 2 * exp (4 * leb fun _ => (C + 1) ^ 2) * 8 / exp (-(2 + 2))
    refine squeeze_zero_norm (a := fun n => √(K * u n n)) (fun n => Real.abs_le_sqrt ?_) (by simpa using (z.const_mul K).sqrt)
    --> n : ℕ  ⊢ (↑(δ (n + 1)) fun p => exp (↑↑p.2 fun x => Polynomial.eval x.v g)) ^ 2 ≤ K * u n n
    have i := hasInt_cell (f := (·)) (g := fun _ => 1) 1 2 (l := one_le_two)
    --> i : HasInt (fun t => ind (1 < t ∧ t ≤ 2) * 1) (2 - 1)
    refine le_of_eq_of_le (by ring) (((i.prod i).cmul (δ (n + 1) (fun p => exp (p.2 (g.eval ·.v))) ^ 2)).le (((cB n).parseval _).cmul K) fun t s p q => ?_)
    --> t s : ℝ;  p : 0 < t;  q : 0 < s
    --> ⊢ … * (ind (1 < t ∧ t ≤ 2) * 1 * (ind (1 < s ∧ s ≤ 2) * 1)) ≤ K * (exp (-(t + s)) / s ^ 2 * ↑(poi (marks t s)) fun ξ => hat SS (δ (n + 1)) ξ * hat SS (B n) ξ)
    have : gram (marks t s) SS (δ (n + 1)) 1 / 2 ≤ poi (marks t s) fun ξ => hat SS (δ (n + 1)) ξ * hat SS (B n) ξ := by
      rw [← SS.feat.poi_sq _]; pw ξ; rw [e]; /-> ξ : List (Pt × Pt)  ⊢ (2 * hat SS (↑ν.triv) ξ * hat SS (B n) ξ) ^ 2 / 2 ≤ 2 * hat SS (↑ν.triv) ξ * hat SS (B n) ξ * hat SS (B n) ξ -/ linear_combination 2 * hat SS ν.triv.sm ξ * hat SS (B n) ξ ^ 2 * id (α := hat SS ν.triv.sm ξ ≤ 1) (SM.E.le (by nice))
    grw [← this, mul_comm]; simp only [mul_one, ← ind_and]
    --> ⊢ ind ((1 < t ∧ t ≤ 2) ∧ 1 < s ∧ s ≤ 2) * … ≤ K * (exp (-(t + s)) / s ^ 2 * (gram (marks t s) SS (δ (n + 1)) 1 / 2))
    have : 0 ≤ gram (marks t s) SS (δ (n + 1)) 1 := by rw [← SS.feat.poi_sq _]; /-> ⊢ 0 ≤ ↑(poi (marks t s)) fun ξ => hat SS (δ (n + 1)) ξ ^ 2 -/ nice
    refine ind_mul_le fun h => ?_
    --> h : (1 < t ∧ t ≤ 2) ∧ 1 < s ∧ s ≤ 2
    --> ⊢ (↑(δ (n + 1)) fun p => exp (↑↑p.2 fun x => Polynomial.eval x.v g)) ^ 2 ≤ K * (exp (-(t + s)) / s ^ 2 * (gram (marks t s) SS (δ (n + 1)) 1 / 2))
    have k := SS.feat.test_le (marks t s) (δ (n + 1)) fun m => ind (m.2.v < Λ) * g.derivative.eval m.2.v / s
    --> k : (↑(δ (n + 1)) fun p => exp (↑(marks t s) fun x => SS p x * (ind (x.2.v < Λ) * Polynomial.eval x.2.v (Polynomial.derivative g) / s))) ^ 2 ≤ exp (↑(marks t s) fun x => (ind (x.2.v < Λ) * Polynomial.eval x.2.v (Polynomial.derivative g) / s + 1) ^ 2) * gram (marks t s) SS (δ (n + 1)) 1
    have l (x : Pt) : (ind (x.v < Λ) * g.derivative.eval x.v / s + 1) ^ 2 ≤ (C + 1) ^ 2 := by grw [← sq_abs, abs_add_le, abs_div, div_le_self (by nice) (h.2.1.le.trans (le_abs_self s)), b, abs_one]
    have m (F : Sv) (x) : F.S x * ind (x.v < Λ) = F.S x := by unfold PM.S; pw a; /-> a : Pt  ⊢ ind (x.v < a.v) * ind (x.v < Λ) = ind (x.v < a.v) -/ rw [← ind_and, and_iff_left_of_imp (·.trans_le (Pt.v.le a))]
    grw [l] at k
    --> k : … ≤ exp (↑(marks t s) fun x => (C + 1) ^ 2) * gram (marks t s) SS (δ (n + 1)) 1
    simp [marks_apply p q, Pt.of_v (a := Λ), ← mul_div_assoc, ← mul_assoc, m, q.ne', PM.poly_eq, Real.exp_sub, div_pow, ← add_mul] at k
    --> k : (↑(δ (n + 1)) fun x => exp (↑↑x.2 fun x => Polynomial.eval x.v g)) ^ 2 / exp (Polynomial.eval 1 g) ^ 2 ≤ exp ((t + s) * ↑leb fun x => (C + 1) ^ 2) * gram (marks t s) SS (δ (n + 1)) 1
    grw [div_le_iff₀ (by nice), h.1.2, h.2.2] at k
    --> k : … ≤ exp ((2 + 2) * ↑leb fun x => (C + 1) ^ 2) * gram (marks t s) SS (δ (n + 1)) 1 * exp (Polynomial.eval 1 g) ^ 2
    grw [k, h.1.2, h.2.2, h.2.2]; apply le_of_eq; norm_num [K]; /-> ⊢ exp (4 * ↑leb fun x => (C + 1) ^ 2) * gram (marks t s) SS (δ (n + 1)) 1 * exp (Polynomial.eval 1 g) ^ 2 = exp (Polynomial.eval 1 g) ^ 2 * exp (4 * ↑leb fun x => (C + 1) ^ 2) * 8 / exp (-4) * (exp (-4) / 4 * …) -/ field
  rw [← tendsto_add_atTop_iff_nat 1]
  --> ⊢ (fun n => ↑(δ (n + 1)) fun p => (↑↑p.2 fun x => Polynomial.eval x.v g) ^ 2) ~> 0
  have cv {f f' : ℝ → ℝ} (h : ∀ a b, f a + f' a * (b - a) ≤ f b) (_ : Continuous f) : Cvx fun p => f (p.2 (g.eval ·.v)) :=
    .of_tangent (fun p x => f' (p.2 (g.eval ·.v)) * g.eval x.v) fun _ F G => (h (F (g.eval ·.v)) _).trans_eq' (by simp; ring)
  refine squeeze_zero (fun n => c _ _ (@cv (· ^ 2) (2 * ·) (fun a b => by linarith [sq_nonneg (a - b)]) (by nice))) (fun n => ?_) (add_zero (0 : ℝ) ▸ (T g).add (T (-g)))
  --> n : ℕ
  --> ⊢ (↑(δ (n + 1)) …) ≤ (↑(δ (n + 1)) fun p => exp (↑↑p.2 fun x => Polynomial.eval x.v g)) + ↑(δ (n + 1)) fun p => exp (↑↑p.2 fun x => Polynomial.eval x.v (-g))
  rw [← sub_nonneg, ← SM.e_add, ← SM.e_sub]; simp only [Polynomial.eval_neg, SM.e_neg]
  --> ⊢ 0 ≤ ↑(δ (n + 1)) fun x => exp (↑↑x.2 fun x => Polynomial.eval x.v g) + exp (-↑↑x.2 fun x => Polynomial.eval x.v g) - (↑↑x.2 fun x => Polynomial.eval x.v g) ^ 2
  refine c _ _ (@cv (fun u => exp u + exp (-u) - u ^ 2) (fun u => exp u - exp (-u) - 2 * u) (fun a b => ?_) (by nice))
  --> a b : ℝ  ⊢ exp a + exp (-a) - a ^ 2 + (exp a - exp (-a) - 2 * a) * (b - a) ≤ exp b + exp (-b) - b ^ 2
  let m := min a b - 1
  simpa using C2.tangent (f := fun u => exp (u + m) + exp (-(u + m)) - (u + m) ^ 2) (g := fun u => exp (u + m) - exp (-(u + m)) - 2 * (u + m))
    (h := fun u => exp (u + m) + exp (-(u + m)) - 2) {} (a - m) (b - m) 1 (fun x _ => by grw [← Real.add_one_le_exp, ← Real.add_one_le_exp]; linarith) (by grind) (by grind)
end Near

end

section -- Low
/-! A fixed point of negative complexity is close to the full one. -/
open Numerics
variable {X : Type} [MeasurableSpace X] {y : Par} {ν : PM Sv} {π : PM Ty} {u v : X → ℝ}

theorem Inv.inv.nice'' (h : ∀ x, 1 ≤ u x) (_ : Measurable u) : Nice fun x => (u x)⁻¹ := .of_nn 1 (by nice) fun x => inv_le_one_of_one_le₀ (h x)

def tot (u : X → ℝ) (l : List X) : ℝ := 1 + (l.map u).sum
def stj (a b z w : ℝ) : ℝ := (a + z)⁻¹ * (1 - b * (b + w)⁻¹)

theorem poi_exp (μ : SM X) [Pos μ] (u v : X → ℝ) (t s : ℝ) (_ : autoParam (Nice u) cfc_id._auto_1) (_ : autoParam (Nice v) cfc_id._auto_1) :
    poi μ (fun l => exp (-(t * (tot u l - 1)))) = exp (-μ fun x => 1 - exp (-(t * u x))) ∧ poi μ (fun l => exp (-(t * (tot u l - 1))) * exp (-(s * (tot v l - 1)))) =
      exp (-μ fun x => 1 - exp (-(t * u x))) * exp (-μ fun x => exp (-(t * u x)) * (1 - exp (-(s * v x)))) := by
  have e (u : X → ℝ) (t l) : exp (-(t * (tot u l - 1))) = chr (fun x => exp (-(t * u x))) l := by
    simp only [tot, add_sub_cancel_left, ← neg_mul]; rw [← List.sum_map_mul_left, Real.exp_list_sum, List.map_map]; /-> ⊢ (List.map (exp ∘ fun b => -t * u b) l).prod = chr (fun x => exp (-t * u x)) l -/ rfl
  nsimp [e, chr_mul, poi_chr, ← Real.exp_add]; /-> ⊢ exp (↑μ fun x => exp (-(t * u x)) - 1) = … ∧ exp (↑μ fun x => exp (-(t * u x) + -(s * v x)) - 1) = exp ((-↑μ fun x => 1 - exp (-(t * u x))) + -…) -/ simp [mul_sub, ← Real.exp_add]

theorem stj_le (μ μ' : SM X) [Pos μ] [Pos μ'] (u v : X → ℝ) {a b C : ℝ} (hC : 1 ≤ C) (_ : 0 ≤ a) (_ : 0 < b) (h : ∀ a, 1 ≤ a → 0 ≤ (μ - μ') fun x => a⁻¹ - (a + u x)⁻¹)
    (k : ∀ a b, 1 ≤ a → 1 ≤ b → 0 ≤ (C • μ' - μ) fun x => (a + u x)⁻¹ * (b⁻¹ - (b + v x)⁻¹)) (_ : autoParam (Nice u ∧ Nice v ∧ (∀ x, 0 ≤ u x) ∧ ∀ x, 0 ≤ v x) SimpleGraph.symm._autoParam) :
    poi μ (fun l => stj a b (tot u l) (tot v l)) ≤ C * poi μ' fun l => stj a b (tot u l) (tot v l) := by
  have E (z w : ℝ) (_ : autoParam (0 < z) cfc_id._auto_1) (_ : autoParam (0 ≤ w) cfc_id._auto_1) : HasInt (fun t => exp (-(t * z)) * (1 - exp (-(t * w)))) (z⁻¹ - (z + w)⁻¹) :=
    ((hasInt_exp z).sub (hasInt_exp (z + w))).congr fun t _ => by rw [mul_add, neg_add, Real.exp_add]; /-> z w : ℝ;  x✝² : 0 < z;  x✝¹ : 0 ≤ w;  t : ℝ;  x✝ : 0 < t  ⊢ exp (-(t * z)) - exp (-(t * z)) * exp (-(t * w)) = exp (-(t * z)) * (1 - exp (-(t * w))) -/ ring
  have M (ρ) := (poi ρ).hasInt₂ (fun _ => b) (fun l => hasInt_exp (a + tot u l)) fun l => E b (tot v l)
  --> M : ∀ (ρ : SM X), HasInt₂ (fun t s => ↑(poi ρ) fun x => b * (exp (-(t * (a + tot u x))) * (exp (-(s * b)) * (1 - exp (-(s * tot v x)))))) (↑(poi ρ) fun x => b * ((a + tot u x)⁻¹ * (b⁻¹ - (b + tot v x)⁻¹)))
  have A := ((poi μ).prod (μ - μ')).hasInt₂ (fun _ => b) (fun p => E (a + tot u p.1) (u p.2)) fun p => E b (tot v p.1)
  --> A : HasInt₂ (fun t s => ↑((poi μ).prod (μ - μ')) fun x => b * (exp (-(t * (a + tot u x.1))) * (1 - exp (-(t * u x.2))) * (exp (-(s * b)) * (1 - exp (-(s * tot v x.1)))))) (↑((poi μ).prod (μ - μ')) fun x => b * (((a + tot u x.1)⁻¹ - (a + tot u x.1 + u x.2)⁻¹) * (b⁻¹ - (b + tot v x.1)⁻¹)))
  have B := ((poi μ').prod (C • μ' - μ)).hasInt₂ (fun _ => b) (fun p => hasInt_exp (a + tot u p.1 + u p.2)) fun p => E (b + tot v p.1) (v p.2)
  --> B : HasInt₂ (fun t s => ↑((poi μ').prod (C • μ' - μ)) fun x => b * (exp (-(t * (a + tot u x.1 + u x.2))) * (exp (-(s * (b + tot v x.1))) * (1 - exp (-(s * v x.2)))))) (↑((poi μ').prod (C • μ' - μ)) fun x => b * ((a + tot u x.1 + u x.2)⁻¹ * ((b + tot v x.1)⁻¹ - (b + tot v x.1 + v x.2)⁻¹)))
  convert! le_of_add_le_of_nonneg_left (le_of_add_le_of_nonneg_left ((((M μ).add A).add B).le ((M μ').cmul C) fun t s p q => ?_) ?_) ?_ using 1
  --> ⊢ … = ↑(poi μ) fun x => b * ((a + tot u x)⁻¹ * (b⁻¹ - (b + tot v x)⁻¹))
  iterate 2 pw l; fld [stj]
  rotate_left
  --> ⊢ 0 ≤ ↑((poi μ').prod (C • μ' - μ)) fun x => b * ((a + tot u x.1 + u x.2)⁻¹ * ((b + tot v x.1)⁻¹ - (b + tot v x.1 + v x.2)⁻¹))
  · simp only [SM.prod_apply, SM.e_cmul]; pw l; /-> l : List X  ⊢ 0 ≤ b * ↑(C • μ' - μ) fun y => (a + tot u l + u y)⁻¹ * ((b + tot v l)⁻¹ - (b + tot v l + v y)⁻¹) -/ grw [← k _ _ (by nice) (by nice), mul_zero]
  --> ⊢ 0 ≤ ↑((poi μ).prod (μ - μ')) fun x => b * (((a + tot u x.1)⁻¹ - (a + tot u x.1 + u x.2)⁻¹) * (b⁻¹ - (b + tot v x.1)⁻¹))
  · simp only [SM.prod_apply, SM.e_cmul, SM.e_mulc]; pw l; have := inv_anti₀ ‹0 < b› (show b ≤ b + tot v l by nice); grw [← h _ (by nice)]; /-> l : List X;  this : (b + tot v l)⁻¹ ≤ b⁻¹  ⊢ 0 ≤ b * (0 * (b⁻¹ - (b + tot v l)⁻¹)) -/ simp
  --> t s : ℝ;  p : 0 < t;  q : 0 < s  ⊢ (long)
  let G (ρ : SM X) := ρ fun x => 1 - exp (-(t * u x))
  let Γ (ρ : SM X) := ρ fun x => exp (-(t * u x)) * (1 - exp (-(s * v x)))
  let P (ρ) := exp (-G ρ) - exp (-s) * (exp (-G ρ) * exp (-Γ ρ))
  have : P μ + P μ * (G μ - G μ') + exp (-s) * (exp (-G μ') * exp (-Γ μ')) * (C * Γ μ' - Γ μ) ≤ C * P μ' := by
    unfold P; /-> ⊢ exp (-G μ) - exp (-s) * (exp (-G μ) * exp (-Γ μ)) + (exp (-G μ) - exp (-s) * (exp (-G μ) * exp (-Γ μ))) * (G μ - G μ') + … ≤ C * (exp (-G μ') - exp (-s) * (exp (-G μ') * exp (-Γ μ'))) -/ linear_combination (1 - exp (-s) * exp (-Γ μ)) * exp_tangent (-G μ) (-G μ') + exp (-G μ') * (exp (-s) * exp_tangent (-Γ μ') (-Γ μ) + (C - 1) * (exp (-s) * mul_exp_le (-Γ μ') + Real.exp.le q.le))
  replace := mul_le_mul_of_nonneg_left this (show 0 ≤ b * exp (-(t * a)) * exp (-t) * exp (-(s * b)) by nice)
  --> this : b * exp (-(t * a)) * exp (-t) * exp (-(s * b)) * (P μ + P μ * (G μ - G μ') + …) ≤ b * exp (-(t * a)) * exp (-t) * exp (-(s * b)) * (C * P μ')
  --> ⊢ (long)
  unfold P G Γ at this; beta_reduce at this
  rw [← (poi_exp μ u v t s).2, ← (poi_exp μ' u v t s).2, ← (poi_exp μ u v t s).1, ← (poi_exp μ' u v t s).1, mul_add, mul_add, ← SM.smul_apply μ', ← SM.sub_apply, ← SM.sub_apply] at this
  refine le_of_eq_of_le (congrArg₂ _ (congrArg₂ _ ?_ ?_) ?_) (this.trans_eq ?_) <;> (try rw [SM.prod_apply]) <;> pw l <;> (try pw x) <;>
    simp only [mul_add, mul_sub, Real.exp_neg, Real.exp_add, Real.exp_sub] <;> field

def Mart (μ : SM X) (e : X → Ty) (u : X → ℝ) : Prop := ∀ k : Sv × ℝ → Pt → ℝ, Nice₂ k → μ (fun x => (e x).2 (k ((e x).1, u x))) = μ fun x => (e x).1 (k ((e x).1, u x))

theorem Mart.poi {μ : SM X} [Pos μ] {e} (h : Mart μ e u) (_ : autoParam (Measurable e) cfc_id._auto_1) (_ : autoParam (Measurable u) cfc_id._auto_1) : Mart (poi μ) (fun l => (l.map e).prod) (tot u) := by
  refine fun k n => poi_eq μ (poi_hasSum μ) fun m => ?_
  --> k : Sv × ℝ → Pt → ℝ;  n : Nice fun p => k p.1 p.2;  m : ℕ
  --> ⊢ (↑(iid μ m) fun x => ↑↑((fun l => (List.map e l).prod) x).2 (k (((fun l => (List.map e l).prod) x).1, tot u x))) / ↑m.factorial = (↑(iid μ m) fun x => ↑↑((fun l => (List.map e l).prod) x).1 (k (((fun l => (List.map e l).prod) x).1, tot u x))) / ↑m.factorial
  congr 1
  --> ⊢ … = ↑(iid μ m) …
  induction m generalizing k with
  --> ⊢ (↑(iid μ 0) …) = ↑(iid μ 0) …
  | zero => simp
  | succ m ih =>
    --> ih : ∀ (k : Sv × ℝ → Pt → ℝ), (Nice fun p => k p.1 p.2) → (↑(iid μ m) fun x => ↑↑((fun l => (List.map e l).prod) x).2 (k (((fun l => (List.map e l).prod) x).1, tot u x))) = ↑(iid μ m) fun x => ↑↑((fun l => (List.map e l).prod) x).1 (k (((fun l => (List.map e l).prod) x).1, tot u x))
    --> ⊢ (↑(iid μ (m + 1)) …) = ↑(iid μ (m + 1)) …
    rw [iid_succ .., iid_succ ..]; unfold tot at *; nsimp [List.map_cons, List.prod_cons, List.sum_cons, add_left_comm (1 : ℝ), Prod.fst_mul, Prod.snd_mul, PM.mul_apply]
    --> ih : ∀ (k : Sv × ℝ → Pt → ℝ), (Nice fun p => k p.1 p.2) → (↑(iid μ m) fun x => … (k (…, 1 + (List.map u x).sum))) = ↑(iid μ m) fun x => … (k (…, 1 + (List.map u x).sum))
    --> ⊢ (↑μ fun x => ↑(iid μ m) fun l => ↑↑(e x).2 fun x_1 => ↑↑(List.map e l).prod.2 fun y => k ((e x).1 * (List.map e l).prod.1, u x + (1 + (List.map u l).sum)) (x_1 * y)) = ↑μ fun x => ↑(iid μ m) fun l => ↑↑(e x).1 fun x_1 => ↑↑(List.map e l).prod.1 fun y => k ((e x).1 * (List.map e l).prod.1, u x + (1 + (List.map u l).sum)) (x_1 * y)
    refine .trans ?_ ((h (fun p a => iid μ m fun l => (l.map e).prod.2 fun b => k (p.1 * (l.map e).prod.1, p.2 + tot u l) (a * b)) (by nice)).trans
      (.trans ?_ ((ih (fun p b => μ fun x => (e x).1 fun a => k ((e x).1 * p.1, u x + p.2) (a * b)) (by nice)).trans ?_))) <;> pw (x : μ) (l : iid μ m) a b <;> rfl

theorem quad_eq (a z) : quad 0 (ga a + z) = ∑ p ∈ range 80, lwK a p * exp (-(tq p * (z - 1))) := by unfold quad lwK; pw p; rw [mul_assoc _ (exp _), ← Real.exp_add]; /-> p : ℕ;  hp : p < 80  ⊢ hZ * tq p ^ (0 + 1) * exp (-(tq p * (ga a + z))) = hZ * tq p * exp (-(tq p * (ga a + 1)) + -(tq p * (z - 1))) -/ ring_nf

theorem stj_quad (N : JobN.Facts) (a) {b} (h : b < 236) (z w : ℝ) (_ : autoParam (1 ≤ z) cfc_id._auto_1) (_ : autoParam (1 ≤ w) cfc_id._auto_1) : stj (ga a) (ga b) z w ≤ (∑ p ∈ range 80, lwK a p *
    (exp (-(tq p * (z - 1))) * (1 / (ga b + 1) + 4e-7) + ga b * ∑ q ∈ range 80, lwK b q * (exp (-(tq p * (z - 1))) * (1 - exp (-(tq q * (w - 1)))))) + 1e-14) / 0.9999999 := by
  have y (w : ℝ) (_ : 1 ≤ w) : ga b * (ga b + w)⁻¹ ≤ 1 := HDiv.hDiv.le (by nice) (by nice)
  have : 1 - ga b * (ga b + w)⁻¹ ≤ 1 / (ga b + 1) + 4e-7 + ga b * (quad 0 (ga b + 1) - quad 0 (ga b + w)) := by
    linear_combination (norm := (apply le_of_eq; field)) ga b * ((quad_abs N (ga b + 1)).1 + (quad_abs N (ga b + w)).2) + 1e-7 * (y 1 le_rfl + y w ‹_›) + 2e-14 * (N.Λ.2.2.2 + (@ga_lt b 262 (by omega)).le)
  trans (quad 0 (ga a + z) * (1 - ga b * (ga b + w)⁻¹) + 1e-14) / 0.9999999
  --> ⊢ stj (ga a) (ga b) z w ≤ (quad 0 (ga a + z) * (1 - ga b * (ga b + w)⁻¹) + 1e-14) / 0.9999999
  · have := y w ‹_›; unfold stj; /-> this : ga b * (ga b + w)⁻¹ ≤ 1  ⊢ (ga a + z)⁻¹ * (1 - ga b * (ga b + w)⁻¹) ≤ (quad 0 (ga a + z) * (1 - ga b * (ga b + w)⁻¹) + 1e-14) / 0.9999999 -/ linear_combination ((1 - ga b * (ga b + w)⁻¹) * (quad_abs N (ga a + z)).1 + 1e-14 * (ga b + w)⁻¹ * ga.nn b) / 0.9999999
  --> ⊢ (quad 0 (ga a + z) * (1 - ga b * (ga b + w)⁻¹) + 1e-14) / 0.9999999 ≤ …
  grw [this]; gcongr (?_ + _) / _; simp only [quad_eq]; apply le_of_eq; pw p; rw [mul_assoc, mul_add]; congr 2; pw q; simp; /-> p : ℕ;  hp : p < 80;  q : ℕ;  hq : q < 80  ⊢ exp (-(tq p * (z - 1))) * (ga b * (lwK b q - lwK b q * exp (-(tq q * (w - 1))))) = ga b * (lwK b q * …) -/ ring

theorem type_le (a) {b} (p : 0 < ga b) {z w Z W : ℝ} (_ : 0 < z) (_ : 0 < w) (h : z ≤ Z) (k : w ≤ W) : stj (ga a) (ga b) z w ≤ stj (ga a) (ga b) Z W +
    (∑ k ∈ range b, (min (ga (a + (k + 1))) (ga a + ga b) - min (ga (a + k)) (ga a + ga b)) * ((ga (a + k) + z)⁻¹ - (ga (a + k) + Z)⁻¹)) / ga b +
    ((ga a + z)⁻¹ - (ga a + Z)⁻¹) * ga b / (ga b + z) ^ 2 * (w - z) := by
  let m (k) := min (ga (a + k)) (ga a + ga b)
  grw [← sum_le_sum (f := fun k => (Z - z) * (ga a + z) / (ga a + Z) * ((m k + z)⁻¹ - (m (k + 1) + z)⁻¹)) fun k _ => ?_]
  --> ⊢ stj (ga a) (ga b) z w ≤ stj (ga a) (ga b) Z W + (∑ i ∈ range b, (Z - z) * (ga a + z) / (ga a + Z) * ((m i + z)⁻¹ - (m (i + 1) + z)⁻¹)) / ga b + …
  · rw [← mul_sum, sum_range_sub' fun k => (m k + z)⁻¹, show m 0 = ga a from min_eq_left (by simp; nice), show m b = _ from min_eq_right (by
      --> ⊢ ga a + ga b ≤ ga (a + b)
      simp only [ga, Nat.cast_add, add_mul, Real.exp_add] at p ⊢; /-> p : 0 < 0.19 * (exp (↑b * 6e-2) - 1)  ⊢ 0.19 * (exp (↑a * 6e-2) - 1) + 0.19 * (exp (↑b * 6e-2) - 1) ≤ 0.19 * (exp (↑a * 6e-2) * exp (↑b * 6e-2) - 1) -/ linear_combination (exp (a * 0.06) - 1) * p.le)]
    --> ⊢ stj (ga a) (ga b) z w ≤ stj (ga a) (ga b) Z W + (Z - z) * (ga a + z) / (ga a + Z) * ((ga a + z)⁻¹ - (ga a + ga b + z)⁻¹) / ga b + …
    unfold stj; grw [← k]
    --> ⊢ (ga a + z)⁻¹ * (1 - ga b * (ga b + w)⁻¹) ≤ (ga a + Z)⁻¹ * (1 - ga b * (ga b + w)⁻¹) + … + …
    linear_combination (norm := (apply le_of_eq; field)) (Z - z) * ga b / ((ga a + Z) * (ga a + z) * (ga b + z)) * (sq_nonneg (w - z) / ((ga b + z) * (ga b + w)) + ga.nn a / (ga a + ga b + z))
  --> k : ℕ;  x✝ : k ∈ range b  ⊢ (Z - z) * (ga a + z) / (ga a + Z) * ((m k + z)⁻¹ - (m (k + 1) + z)⁻¹) ≤ …
  have l := @ga_lt (a + k) (a + (k + 1)) (by omega)
  --> l : ga (a + k) < ga (a + (k + 1))
  obtain j | j := le_total (ga a + ga b) (ga (a + k)); /-> j : ga a + ga b ≤ ga (a + k) -/ simp [m, j, j.trans l.le]
  --> j : ga (a + k) ≤ ga a + ga b
  unfold m; beta_reduce; rw [min_eq_left j]
  --> ⊢ (Z - z) * (ga a + z) / (ga a + Z) * ((ga (a + k) + z)⁻¹ - (… + z)⁻¹) ≤ (min (ga (a + (k + 1))) (ga a + ga b) - ga (a + k)) * …
  linear_combination (norm := (apply le_of_eq; field [m])) (Z - z) ^ 2 * (m (k + 1) - ga (a + k)) / ((ga a + Z) * (ga (a + k) + z) ^ 2 * (ga (a + k) + Z)) * ga_lt.monotone (a.le_add_right k) +
    (Z - z) * (ga a + z) / ((ga a + Z) * (ga (a + k) + z) ^ 2 * (m (k + 1) + z)) * sq_nonneg (m (k + 1) - ga (a + k))

abbrev edges (y : Par) (a : SM Ty) := y.lam.prod (a.prod a)
def rat (f : Ty → Sv) (x : Pt × Ty × Ty) : ℝ := x.1.v / ((f x.2.1).Z * (f x.2.2).Z)
def edg (x : Pt × Ty × Ty) : Ty := edge x.1 x.2.1 x.2.2
def RR (π : SM Ty) (a b : ℝ) : ℝ := π fun p => stj a b p.1.Z p.2.Z

theorem fix_eq (fx : TTt y π = π) (f : Ty → ℝ) (_ : autoParam (Nice f) cfc_id._auto_1) : π f = poi (edges y (π.sm.dens tau)) fun l => f (l.map edg).prod := by
  nth_rw 1 [← fx, TTt, Tv_apply _, (Push.poi (h := edg) (μ := edges y (π.sm.dens tau)) (ν := Tt y π.sm π.sm) ⟨fun _ _ => rfl⟩).eq _]

theorem Z_le_tot (f : Ty →* Sv) (e : ∀ x, f (edg x) = edge x.1 (f x.2.1) (f x.2.2)) (l) : (f (l.map edg).prod).Z ≤ tot (rat f) l := by
  induction l with
  --> ⊢ PM.Z (f (List.map edg []).prod) ≤ tot (rat ⇑f) []
  | nil => simp [tot]
  | cons x l ih =>
    --> x : Pt × Ty × Ty;  ih : PM.Z (f (List.map edg l).prod) ≤ tot (rat ⇑f) l
    --> ⊢ PM.Z (f (List.map edg (x :: l)).prod) ≤ tot (rat ⇑f) (x :: l)
    simp only [tot, List.map_cons, List.prod_cons, List.sum_cons] at ih ⊢
    --> ih : PM.Z (f (List.map edg l).prod) ≤ 1 + (List.map (rat ⇑f) l).sum
    --> ⊢ PM.Z (f (edg x * (List.map edg l).prod)) ≤ 1 + (rat (⇑f) x + (List.map (rat ⇑f) l).sum)
    grw [add_left_comm, ← ih, _root_.map_mul, mul_comm, e, Z_mul_edge, ← sub_MM, sub_le_self _ (by nice), rat]; apply le_of_eq; /-> ⊢ (PM.Z (f (List.map edg l).prod) * PM.Z (f x.2.1) * PM.Z (f x.2.2) + x.1.v) / (PM.Z (f x.2.1) * PM.Z (f x.2.2)) = x.1.v / (PM.Z (f x.2.1) * PM.Z (f x.2.2)) + PM.Z (f (List.map edg l).prod) -/ field

theorem CLe.tilted (l : ν.triv.sm ⊑ π.sm) (f : Sv → ℝ) (_ : autoParam (Nice f) cfc_id._auto_1) : π (fun p => tau p * f p.1) = ν f := by
  simpa [tau] using l.mart fun B x => x.v / B.Z * f B

theorem CLe.edges (l : ν.triv.sm ⊑ π.sm) : Mart (edges y (π.sm.dens tau)) edg (rat (·.1)) := fun k _ => by
  --> ⊢ (↑(_root_.edges y ((↑π).dens tau ⋯)) fun x => ↑↑(edg x).2 (k ((edg x).1, rat (fun x => x.1) x))) = ↑(_root_.edges y ((↑π).dens tau ⋯)) fun x => ↑↑(edg x).1 (k ((edg x).1, rat (fun x => x.1) x))
  dsimp [edg, rat]; pw w
  --> w : Pt
  --> ⊢ (↑↑π fun x => tau x * ↑↑π fun x_1 => tau x_1 * ↑↑(edge w x.2 x_1.2) (k (edge w x.1 x_1.1, w.v / (PM.Z x.1 * PM.Z x_1.1)))) = ↑↑π fun x => tau x * ↑↑π fun x_1 => tau x_1 * ↑↑(edge w x.1 x_1.1) (k (edge w x.1 x_1.1, w.v / (PM.Z x.1 * PM.Z x_1.1)))
  have m (K : Sv → Sv → Pt → Pt → ℝ) (_ : Nice fun p : _ × _ × _ × _ => K p.1 p.2.1 p.2.2.1 p.2.2.2) :=
    (l.mart fun A a => π fun q => q.2 (K A q.1 a)).trans (SM.congr _ fun A => SM.congr _ fun a => l.mart (K A · a))
  --> m : ∀ (K : Sv → Sv → Pt → Pt → ℝ), (Nice fun p => K p.1 p.2.1 p.2.2.1 p.2.2.2) → (↑↑π fun p => ↑↑p.2 fun a => ↑↑π fun q => ↑↑q.2 (K p.1 q.1 a)) = ↑↑ν fun A => ↑↑A fun a => ↑↑ν fun F => ↑↑F (K A F a)
  refine .trans ?_ ((m (fun A B a b => a.v / A.Z * b.v / B.Z * k (edge w A B, w.v / (A.Z * B.Z)) (edge w a b)) (by nice)).trans
    (.trans ?_ ((m (fun A B a b => a.v / A.Z * b.v / B.Z * edge w A B (k (edge w A B, w.v / (A.Z * B.Z)))) (by nice)).symm.trans ?_)))
  --> ⊢ … = ↑↑π fun p => ↑↑p.2 fun a => ↑↑π fun q => ↑↑q.2 fun b => a.v / PM.Z p.1 * b.v / PM.Z q.1 * k (edge w p.1 q.1, w.v / (PM.Z p.1 * PM.Z q.1)) (edge w a b)
  · pw p (q : π.sm); nsimp [PM.edge_apply, PM.tilt_apply, tau]; pw a b; /-> p q : Ty;  a b : Pt  ⊢ PM.Z p.2 / PM.Z p.1 * (PM.Z q.2 / PM.Z q.1 * (a.v * (b.v * … / PM.Z q.2) / PM.Z p.2)) = a.v / PM.Z p.1 * b.v / PM.Z q.1 * k (edge w p.1 q.1, w.v / (PM.Z p.1 * PM.Z q.1)) (edge w a b) -/ field
  --> ⊢ (↑↑ν fun A => ↑↑A fun a => ↑↑ν fun F => ↑↑F fun b => a.v / PM.Z A * b.v / PM.Z F * k (edge w A F, w.v / (PM.Z A * PM.Z F)) (edge w a b)) = ↑↑ν fun A => ↑↑A fun a => ↑↑ν fun F => ↑↑F fun b => a.v / PM.Z A * b.v / PM.Z F * ↑↑(edge w A F) (k (edge w A F, w.v / (PM.Z A * PM.Z F)))
  · pw A (B : ν.sm); simp; nsimp [PM.edge_apply, PM.tilt_apply]; pw a b; /-> A B : Sv;  a b : Pt  ⊢ a.v / PM.Z A * b.v / PM.Z B * k (edge w A B, w.v / (PM.Z A * PM.Z B)) (edge w a b) = a.v * (b.v * k (edge w A B, w.v / (PM.Z A * PM.Z B)) (edge w a b) / PM.Z B) / PM.Z A -/ ring
  --> ⊢ (↑↑π fun p => ↑↑p.2 fun a => ↑↑π fun q => ↑↑q.2 fun b => a.v / PM.Z p.1 * b.v / PM.Z q.1 * ↑↑(edge w p.1 q.1) (k (edge w p.1 q.1, w.v / (PM.Z p.1 * PM.Z q.1)))) = …
  pw p (q : π.sm); simp [tau]; /-> p q : Ty  ⊢ PM.Z p.2 / PM.Z p.1 * PM.Z q.2 / PM.Z q.1 * … = PM.Z p.2 / PM.Z p.1 * (PM.Z q.2 / PM.Z q.1 * ↑↑(edge w p.1 q.1) (k (edge w p.1 q.1, w.v / (PM.Z p.1 * PM.Z q.1)))) -/ ring

theorem edges_le (a b : SM Ty) [Pos a] [Pos b] (h : ∀ g : ℝ → ℝ, CM (g ·.v) → a (g ·.1.Z) ≤ b (g ·.1.Z)) (c) (_ : 1 ≤ c) :
    0 ≤ (edges y b - edges y a) fun x => c⁻¹ - (c + rat (·.1) x)⁻¹ :=
  sub_nonneg.2 (y.lam.mono fun l => a.twice b (fun p q => c⁻¹ - (c + l.v / (p.1.Z * q.1.Z))⁻¹) (by simp [mul_comm]) fun p =>
    h (fun z => c⁻¹ - (c + l.v / (p.1.Z * z))⁻¹) ((CM.const (l.v / c)).mul (.inv (c * p.1.Z) l.v)).congr)

theorem lwM_marg (k) (f : Sv → ℝ) : lat₂ (lwM k) (f ·.1) = lat₁ 4 f := by
  rw [lat₁_apply, lat₂_apply]; pw i
  --> i : ℕ;  hi : i < 25  ⊢ ∑ j ∈ range 25, lwM k i j * f (zS i, zS j).1 = dm 4 i * f (zS i)
  have : 0 < lwN k i := sum_pos (by nice) (by simp)
  simp only [lwM, ← sum_mul, ← sum_div, ← mul_sum]; rw [← lwN]; /-> ⊢ dm 4 i * lwN k i / lwN k i * f (zS i) = dm 4 i * f (zS i) -/ field

theorem RR_chord (N : JobN.Facts) (π ω : SM Ty) [Pos π] [Pos ω] {C : ℝ} (_ : 0 ≤ C) (h : ∀ a < 236, ∀ b < 236, 1.00047 * RR π (ga a) (ga b) ≤ C * Sj 0 ω (ga a) (ga b))
    {a b} (l o) (_ : 1 ≤ a) (_ : 1 ≤ b) : π (fun p => p.2.Z * EK 0 a b l o p) ≤ C * ω (EK 0 a b l o) := by
  have e (a b) (_ : 0 ≤ b) : π (fun p => p.2.Z * ((a + p.1.Z)⁻¹ * (b + p.2.Z)⁻¹)) = RR π a b := by unfold RR stj; pw p; /-> p : Ty  ⊢ PM.Z p.2 * ((a + PM.Z p.1)⁻¹ * (b + PM.Z p.2)⁻¹) = (a + PM.Z p.1)⁻¹ * (1 - b * (b + PM.Z p.2)⁻¹) -/ field
  have r (a : ℝ) (_ : autoParam (1 ≤ a) cfc_id._auto_1) : 0 ≤ l.v / a ∧ l.v / a < ga 235 := ⟨by nice, by grw [div_le_self (by nice) ‹_›, Pt.v.le, N.Λ.1]; /-> x✝² : 1 ≤ a✝  ⊢ 243000 < ga 235 -/ exact N.Λ.2.1⟩
  have z (F : Sv) : 0.19 ≤ F.Z := by linarith [PM.Z.ge F]
  have := chord N π ω (·.2.Z) (·.1.Z) (·.2.Z) (θ := C) two_pos (r (a * o.1.Z)) (r (b * o.2.Z)) (by simp [z]) (by simpa [e, ga.nn] using h)
  --> this : (↑π fun x => PM.Z x.2 * ((l.v / (a * PM.Z o.1) + PM.Z x.1)⁻¹ * ((l.v / (b * PM.Z o.2) + PM.Z x.2) ^ (0 + 1))⁻¹)) ≤ C * Sj 0 ω (l.v / (a * PM.Z o.1)) (l.v / (b * PM.Z o.2))
  unfold Sj at this; unfold EK
  --> this : … ≤ C * ↑ω fun p => (l.v / (a * PM.Z o.1) + PM.Z p.1)⁻¹ * ((l.v / (b * PM.Z o.2) + PM.Z p.2) ^ (0 + 1))⁻¹
  --> ⊢ (↑π fun p => PM.Z p.2 * ((a * PM.Z o.1 * PM.Z p.1 + l.v)⁻¹ * (b * PM.Z o.2 * PM.Z p.2 + l.v)⁻¹ ^ (0 + 1))) ≤ C * ↑ω fun p => (a * PM.Z o.1 * PM.Z p.1 + l.v)⁻¹ * (b * PM.Z o.2 * PM.Z p.2 + l.v)⁻¹ ^ (0 + 1)
  convert! div_le_div_of_nonneg_right this (show 0 ≤ a * o.1.Z * b * o.2.Z by nice) using 1 <;> pw p <;> simp only [zero_add] <;> field

namespace Near
variable (N : Near y ν) (fx : TTt y π = π) (l : ν.triv.sm ⊑ π.sm)
include N

theorem lwG_le (p q) : lwG 0 p ≤ y.lam (fun l => 1 - exp (-(tq p * l.v))) ∧ y.lam (fun l => 1 - exp (-(tq p * l.v))) ≤ lwG 1 p ∧
    y.lam (fun l => exp (-(tq p * l.v)) * (1 - exp (-(tq q * l.v)))) ≤ lw0 p q := by
  rw [← neg_le_neg_iff, lwG]; simp only [← neg_div, ← sum_neg_distrib, ← SM.e_neg]
  --> ⊢ (↑y.lam fun x => -(1 - exp (-(tq p * x.v)))) ≤ (∑ x ∈ range 24, ∑ x_1 ∈ range 2000, -(1 - lamE (p + x) (x_1 + 2 * 0))) / 2400 ∧ …
  and_intros <;> refine N.lam_le _ _ fun i k l w a b e => ?_ <;> simp only [lamE, tq_add, e, ← mul_comm_div] <;> gcongr <;> assumption

include l
theorem le_tyD (a) : ν (fun F => (ga a + F.Z)⁻¹) - poi (edges y (π.sm.dens tau)) (fun l => (ga a + tot (rat (·.1)) l)⁻¹) ≤ tyD a := by
  have := stj_le (edges y ((lat₁ 3).map (·, 1))) (edges y (π.sm.dens tau)) (rat (·.1)) (fun _ => 0) le_rfl (ga.nn a) one_pos
    (edges_le _ _ fun g c => by
      --> g : ℝ → ℝ;  c : CM fun x => g x.v
      --> ⊢ (↑((↑π).dens tau ⋯) fun x => g (PM.Z x.1)) ≤ ↑((lat₁ 3).map (fun x => (x, 1)) ⋯) fun x => g (PM.Z x.1)
      have := c.1
      --> this : Nice fun x => g x.v
      convert! (l.tilted fun F => g (Pt.of F.Z).v).trans_le (le_of_eq_of_le _ (N.le_up g c)) using 1 <;> lat_simp [SM.map_apply, Pt.of_v (PM.Z.ge _) (PM.Z.le _)]) (by simp)
  --> this : (↑(poi (edges y ((lat₁ 3).map (fun x => (x, 1)) ⋯))) fun l => stj (ga a) 1 (tot (rat fun x => x.1) l) (tot (fun x => 0) l)) ≤ 1 * ↑(poi (edges y ((↑π).dens tau ⋯))) fun l => stj (ga a) 1 (tot (rat fun x => x.1) l) (tot (fun x => 0) l)
  norm_num [stj, show ∀ l, tot (fun _ : Pt × Ty × Ty => 0) l = 1 by simp [tot]] at this
  --> this : (… fun x => (ga a + tot (rat fun x => x.1) x)⁻¹) ≤ ↑(poi (edges y ((↑π).dens tau ⋯))) fun x => (ga a + tot (rat fun x => x.1) x)⁻¹
  refine sub_le_sub (N.le_up (fun z => (ga a + z)⁻¹) (.inv₁ _)) (le_trans ?_ this)
  --> ⊢ (∑ p ∈ range 80, lwK a p * lwU 1 p - 1e-14) / 1.0000001 ≤ ↑(poi (edges y ((lat₁ 3).map (fun x => (x, 1)) ⋯))) fun x => (ga a + tot (rat fun x => x.1) x)⁻¹
  grw [← SM.mono _ fun l => (div_le_iff₀' (by nice)).2 (sub_le_iff_le_add.2 (quad_abs N.J (ga a + tot (rat (·.1)) l)).2)]
  --> ⊢ … ≤ … fun l => (quad 0 (ga a + tot (rat fun x => x.1) l) - 1e-14) / 1.0000001
  simp only [quad_eq, SM.e_div, SM.e_sub, SM.e_const, SM.e_sum, SM.e_cmul, lwU]; gcongr with p
  --> p : ℕ;  a✝ : p ∈ range 80
  --> ⊢ exp (-∑ i ∈ range 25, dm (4 - 1) i * ∑ j ∈ range 25, dm (4 - 1) j * lwG 1 (p + i + j)) ≤ … fun x => exp (-(tq p * (tot (rat fun x => x.1) x - 1)))
  rw [(poi_exp _ _ (fun _ => 0) _ 0).1]; gcongr; lat_simp [rat, SM.map_apply]; pw (i : range 25) (j : range 25)
  --> i : ℕ;  hi : i < 25;  j : ℕ;  hj : j < 25
  --> ⊢ (↑y.lam fun x => dm 3 i * (dm 3 j * (1 - exp (-(tq p * (x.v / (zl i * zl j))))))) ≤ dm (4 - 1) i * (dm (4 - 1) j * lwG 1 (p + i + j))
  grw [← (N.lwG_le _ 0).2.1]; apply le_of_eq; pw l; simp only [tq_add]; /-> l : Pt  ⊢ dm 3 i * (dm 3 j * (1 - exp (-(tq p * (l.v / (zl i * zl j)))))) = dm (4 - 1) i * (dm (4 - 1) j * (1 - exp (-(tq p / zl i / zl j * l.v)))) -/ ring_nf

include fx
theorem le_lw4 (k) (h : ∀ a < 236, ∀ b < 236, 1.00047 * RR π.sm (ga a) (ga b) ≤ lwC k * ∑ i ∈ range 25, stK 0 a i * lw5 k b i) (a b) (hb : 0 < b ∧ b < 236) : RR π.sm (ga a) (ga b) ≤ lw4 k a b := by
  have p := (ga.nn 0).trans_lt (ga_lt hb.1)
  --> p : 0 < ga b
  have z := (l.edges (y := y)).poi (by nice) (by nice) (fun p x => ((ga a + p.1.Z)⁻¹ - (ga a + max p.2 1)⁻¹) * ga b / (ga b + p.1.Z) ^ 2 * (x.v - p.1.Z)) (by nice)
  nsimp [max_eq_left, SM.e_cmul, SM.e_sub, SM.e_const, PM.e_v, sub_self, mul_zero] at z
  --> z : (↑(poi (edges y ((↑π).dens tau ⋯))) fun x => ((ga a + PM.Z (List.map edg x).prod.1)⁻¹ - (ga a + tot (rat fun x => x.1) x)⁻¹) * ga b / (ga b + PM.Z (List.map edg x).prod.1) ^ 2 * (PM.Z (List.map edg x).prod.2 - PM.Z (List.map edg x).prod.1)) = 0
  grw [RR, fix_eq fx _, SM.mono _ fun l => type_le a p (z := (l.map edg).prod.1.Z) (w := (l.map edg).prod.2.Z) (Z := tot (rat (·.1)) l) (W := tot (rat (·.2)) l) (by nice) (by nice)
    (Z_le_tot (.fst ..) (fun _ => rfl) l) (Z_le_tot (.snd ..) (fun _ => rfl) l), SM.e_add, z, add_zero, SM.e_add]
  --> ⊢ ((↑(poi (edges y ((↑π).dens tau ⋯))) fun l => stj (ga a) (ga b) (tot (rat fun x => x.1) l) (tot (rat fun x => x.2) l)) + ↑(poi (edges y ((↑π).dens tau ⋯))) fun l => (∑ k ∈ range b, (min (ga (a + (k + 1))) (ga a + ga b) - min (ga (a + k)) (ga a + ga b)) * ((ga (a + k) + PM.Z (List.map edg l).prod.1)⁻¹ - (ga (a + k) + tot (rat fun x => x.1) l)⁻¹)) / ga b) ≤ lw4 k a b
  refine add_le_add ?_ ?_; swap
  --> ⊢ (↑(poi (edges y ((↑π).dens tau ⋯))) …) ≤ tyC a b
  · unfold tyC; pw (i : range b)
    --> i : ℕ;  hi : i < b
    --> ⊢ (↑(poi (edges y ((↑π).dens tau ⋯))) fun l => (min (ga (a + (i + 1))) (ga a + ga b) - min (ga (a + i)) (ga a + ga b)) * ((ga (a + i) + PM.Z (List.map edg l).prod.1)⁻¹ - (ga (a + i) + tot (rat fun x => x.1) l)⁻¹) / ga b) ≤ (min (ga (a + (i + 1))) (ga a + ga b) - min (ga (a + i)) (ga a + ga b)) * tyD (a + i) / ga b
    have := min_le_min_right (ga a + ga b) (@ga_lt (a + i) (a + (i + 1)) (by omega)).le
    --> this : min (ga (a + i)) (ga a + ga b) ≤ min (ga (a + (i + 1))) (ga a + ga b)
    grw [← N.le_tyD l, l.marg _, fix_eq fx _]; /-> ⊢ … ≤ … * ((↑(poi (edges y ((↑π).dens tau ⋯))) fun l => (ga (a + i) + PM.Z (List.map edg l).prod.1)⁻¹) - ↑(poi (edges y ((↑π).dens tau ⋯))) fun l => (ga (a + i) + tot (rat fun x => x.1) l)⁻¹) / ga b -/ simp
  --> ⊢ … ≤ lwC k ^ 2 * ((∑ p ∈ range 80, lwK a p * lw3 k b p + 1e-14) / 0.9999999)
  have := (lat₂ (lwM k)).pos_dens (·.1.Z)
  --> this : Pos ((lat₂ (lwM k)).dens (fun x => PM.Z x.1) ⋯)
  have := ((lat₂ (lwM k)).dens (·.1.Z)).pos_smul (lwC k)
  --> this : Pos (lwC k • (lat₂ (lwM k)).dens (fun x => PM.Z x.1) ⋯)
  have := π.sm.pos_dens (·.2.Z)
  --> this : Pos ((↑π).dens (fun x => PM.Z x.2) ⋯)
  have R := @RR_chord N.J π.sm ((lat₂ (lwM k)).dens (·.1.Z)) _ _ (lwC k) (by nice) fun a p b q => (h a p b q).trans_eq (by lat_simp [Sj, lw5, stK]; pw i j; ring)
  --> R : ∀ {a b : ℝ} (l : Pt) (o : Ty), 1 ≤ a → 1 ≤ b → (↑↑π fun p => PM.Z p.2 * EK 0 a b l o p) ≤ lwC k * ↑((lat₂ (lwM k)).dens (fun x => PM.Z x.1) ⋯) (EK 0 a b l o)
  grw [stj_le _ (edges y (lat₂ (lwM k))) (rat (·.1)) (rat (·.2)) (C := lwC k ^ 2) (one_le_pow₀ (by nice)) (ga.nn a) p (edges_le _ _ fun g c => ?_) fun a b _ _ => ?_]
  --> ⊢ (lwC k ^ 2 * ↑(poi (edges y (lat₂ (lwM k)))) …) ≤ …
  · grw [SM.mono _ fun l => stj_quad N.J a hb.2 (tot (rat (·.1)) l) (tot (rat (·.2)) l)]
    --> ⊢ (lwC k ^ 2 * ↑(poi (edges y (lat₂ (lwM k)))) fun l => (∑ p ∈ range 80, lwK a p * (exp (-(tq p * (tot (rat fun x => x.1) l - 1))) * (1 / (ga b + 1) + 4e-7) + ga b * ∑ q ∈ range 80, lwK b q * (exp (-(tq p * (tot (rat fun x => x.1) l - 1))) * (1 - exp (-(tq q * (tot (rat fun x => x.2) l - 1)))))) + 1e-14) / 0.9999999) ≤ …
    simp only [SM.e_div, SM.e_add, SM.e_const, SM.e_sum, SM.e_cmul, SM.e_mulc]
    --> ⊢ lwC k ^ 2 * ((∑ x ∈ range 80, lwK a x * ((↑(poi (edges y (lat₂ (lwM k)))) fun x_1 => exp (-(tq x * (tot (rat fun x => x.1) x_1 - 1)))) * (1 / (ga b + 1) + 4e-7) + ga b * ∑ x_1 ∈ range 80, lwK b x_1 * ↑(poi (edges y (lat₂ (lwM k)))) fun x_2 => exp (-(tq x * (tot (rat fun x => x.1) x_2 - 1))) * (1 - exp (-(tq x_1 * (tot (rat fun x => x.2) x_2 - 1))))) + 1e-14) / 0.9999999) ≤ …
    have e (t s) := poi_exp (edges y (lat₂ (lwM k))) (rat (·.1)) (rat (·.2)) t s
    replace e (t s) := And.intro (e t s).1 (((SM.congr _ fun _ => mul_one_sub ..).trans ((SM.e_sub ..).trans (congrArg₂ _ (e t s).1 (e t s).2))).trans (mul_one_sub ..).symm)
    simp only [(e _ 0).1, (e _ _).2, mul_left_comm _ (exp _), ← mul_sum, ← mul_add, lw3, lwU, lw2, lw1]; gcongr with p _ q
    --> p : ℕ;  a✝ : p ∈ range 80
    --> ⊢ ∑ i ∈ range 25, dm (4 - 0) i * ∑ j ∈ range 25, dm (4 - 0) j * lwG 0 (p + i + j) ≤ ↑(edges y (lat₂ (lwM k))) fun x => 1 - exp (-(tq p * rat (fun x => x.1) x))
    · simp only [SM.prod_apply, rat, fun l z => lwM_marg k fun F => 1 - exp (-(tq p * (l / (z * F.Z)))), fun l => lwM_marg k fun G => lat₁ 4 fun F => 1 - exp (-(tq p * (l / (G.Z * F.Z))))]
      --> ⊢ … ≤ ↑y.lam fun x => ↑(lat₁ 4) fun G => ↑(lat₁ 4) fun F => 1 - exp (-(tq p * (x.v / (PM.Z G * PM.Z F))))
      lat_simp []; pw i j; grw [(N.lwG_le _ 0).1]; apply le_of_eq; pw l; simp only [tq_add]; /-> i : ℕ;  hi : i < 25;  j : ℕ;  hj : j < 25;  l : Pt  ⊢ dm (4 - 0) i * (dm (4 - 0) j * (1 - exp (-(tq p / zl i / zl j * l.v)))) = dm 4 i * (dm 4 j * (1 - exp (-(tq p * (l.v / (zl i * zl j)))))) -/ ring_nf
    --> p : ℕ;  a✝¹ : p ∈ range 80;  q : ℕ;  a✝ : q ∈ range 80
    --> ⊢ (↑(edges y (lat₂ (lwM k))) fun x => exp (-(tq p * rat (fun x => x.1) x)) * (1 - exp (-(tq q * rat (fun x => x.2) x)))) ≤ ∑ i ∈ range 25, ∑ j ∈ range 25, lwM k i j * ∑ i_1 ∈ range 25, ∑ j_1 ∈ range 25, lwM k i_1 j_1 * lw0 (p + i + i_1) (q + j + j_1)
    lat_simp [rat]; pw i j c d; grw [← (N.lwG_le _ _).2.2]; apply le_of_eq; pw l; simp only [tq_add]; /-> i : ℕ;  hi : i < 25;  j : ℕ;  hj : j < 25;  c : ℕ;  hc : c < 25;  d : ℕ;  hd : d < 25;  l : Pt  ⊢ lwM k i j * (lwM k c d * (exp (-(tq p * (l.v / (zl i * zl c)))) * (1 - exp (-(tq q * (l.v / (zl j * zl d))))))) = lwM k i j * (lwM k c d * (exp (-(tq p / zl i / zl c * l.v)) * (1 - exp (-(tq q / zl j / zl d * l.v))))) -/ ring_nf
  --> g : ℝ → ℝ;  c : CM fun x => g x.v
  --> ⊢ (↑(lat₂ (lwM k)) fun x => g (PM.Z x.1)) ≤ ↑((↑π).dens tau ⋯) fun x => g (PM.Z x.1)
  · have := c.1
    --> this : Nice fun x => g x.v
    rw [lwM_marg k (g ·.Z)]
    --> ⊢ (↑(lat₁ 4) fun x => g (PM.Z x)) ≤ ↑((↑π).dens tau ⋯) fun x => g (PM.Z x.1)
    convert! ((N.low_le g c).trans_eq _).trans (l.tilted fun F => g (Pt.of F.Z).v).ge using 1 <;> lat_simp [Pt.of_v (PM.Z.ge _) (PM.Z.le _)]
  --> hb : 0 < b✝ ∧ b✝ < 236;  p : 0 < ga b✝
  --> z : (↑(poi (edges y ((↑π).dens tau ⋯))) fun x => ((ga a✝ + PM.Z (List.map edg x).prod.1)⁻¹ - (ga a✝ + tot (rat fun x => x.1) x)⁻¹) * ga b✝ / (ga b✝ + PM.Z (List.map edg x).prod.1) ^ 2 * …) = 0
  --> a b : ℝ;  x✝¹ : 1 ≤ a;  x✝ : 1 ≤ b
  --> ⊢ 0 ≤ ↑(lwC k ^ 2 • edges y (lat₂ (lwM k)) - edges y ((↑π).dens tau ⋯)) fun x => (a + rat (fun x => x.1) x)⁻¹ * (b⁻¹ - (b + rat (fun x => x.2) x)⁻¹)
  dsimp [rat]; rw [sub_nonneg]; pw l
  --> l : Pt
  --> ⊢ (↑↑π fun x => tau x * ↑↑π fun x_1 => tau x_1 * ((a + l.v / (PM.Z x.1 * PM.Z x_1.1))⁻¹ * (b⁻¹ - (b + l.v / (PM.Z x.2 * PM.Z x_1.2))⁻¹))) ≤ lwC k ^ 2 * ↑(lat₂ (lwM k)) fun x => ↑(lat₂ (lwM k)) fun y => (a + l.v / (PM.Z x.1 * PM.Z y.1))⁻¹ * (b⁻¹ - (b + l.v / (PM.Z x.2 * PM.Z y.2))⁻¹)
  convert! mul_le_mul_of_nonneg_left ((π.sm.dens (·.2.Z)).twice (lwC k • (lat₂ (lwM k)).dens (·.1.Z)) (EK 0 a b l) (by intros; unfold EK; ring) (R l · ‹_› ‹_›)) (show 0 ≤ l.v / b by nice) using 1 <;>
    dsimp [EK, tau] <;> pw p q <;> field

theorem le_jbS (u : π.sm ⊑ ν.full.sm) (p : 0 < Bethe y π) (a b w o) (_ : autoParam (1 ≤ a) cfc_id._auto_1) (_ : autoParam (1 ≤ b) cfc_id._auto_1) :
    (π.sm + ν.full.sm) (fun p => p.2.Z * EK 0 a b w o p) ≤ lat₂ (jbS 2) (EK 0 a b w o) := by
  have L := N.facts.2.2.2.2
  --> L : LowN.Facts
  have := l.cone.prim
  --> this : Pos (prim (↑π - ↑ν.triv))
  have e (a b) : RR π.sm (ga a) (ga b) = ν (fun F => F.Z * ((ga a + F.Z)⁻¹ * (ga b + F.Z)⁻¹)) - 2 * ga b * prim (π.sm - ν.triv.sm) fun p => 1 / (ga a + p.1.Z) ^ 1 * (1 / (ga b + p.2.v) ^ 3) := by
    have := l.cone.flat.prim (.zero (f := fun z => 1 - ga b * (ga b + z)⁻¹) (f' := fun z => ga b / (ga b + z) ^ 2) (g := fun z => -2 * ga b / (ga b + z) ^ 3) {}) fun F => (ga a + F.Z)⁻¹
    --> this : (↑(prim (↑π - ↑ν.triv)) fun x => (ga a + PM.Z x.1)⁻¹ * (-2 * ga b / (ga b + x.2.v) ^ 3)) = ↑(↑π - ↑ν.triv) fun p => (ga a + PM.Z p.1)⁻¹ * (1 - ga b * (ga b + PM.Z p.2)⁻¹)
    rw [sub_eq_add_neg]; /-> ⊢ RR (↑π) (ga a) (ga b) = … + -(2 * ga b * …) -/ refine (eq_add_of_sub_eq' this.symm).trans (congrArg₂ _ (ν.triv_apply.trans ?_) ?_) <;> pw F <;> field
  have t (a b) : ν (fun F => F.Z * ((ga a + F.Z)⁻¹ * (ga b + F.Z)⁻¹)) ≤ trU a b := by
    unfold trU; /-> ⊢ … ≤ ∑ i ∈ range 25, dm 0 i * (zl i / ((ga a + zl i) * (ga b + zl i))) -/ convert! N.le_dom (fun z => (ga a + z)⁻¹ * (ga b + z)⁻¹) 0 1 (.mul (.inv₁ _) (.inv₁ _)) using 1 <;> pw F <;> field
  have I (k) (h : k ≤ nS) (a) (ha : a < 236) (b) (hb : b < 236) : RR π.sm (ga a) (ga b) ≤ lwR k a b := by
    induction k using Nat.strongRec generalizing a b with | _ k ih
    --> ih : ∀ m < k, m ≤ nS → ∀ a < 236, ∀ b < 236, RR (↑π) (ga a) (ga b) ≤ lwR m a b
    rw [lwR]; split
    --> h✝ : k = 0 ∨ b = 0  ⊢ RR (↑π) (ga a) (ga b) ≤ lwP a b
    · grw [e, t, ← N.pinT_le fx l u p ha hb, lwP]
    --> h✝ : ¬(k = 0 ∨ b = 0)
    --> ⊢ RR (↑π) (ga a) (ga b) ≤ min (lwR (k - 1) a b) (min (lw4 (k - 1) a b) (trU a b - lwF b * (trL a - lw4 (k - 1) a 188)))
    specialize ih (k - 1) (by omega) (by omega)
    --> ih : ∀ a < 236, ∀ b < 236, RR (↑π) (ga a) (ga b) ≤ lwR (k - 1) a b
    have s := N.le_lw4 fx l (k - 1) (fun a p b q => by grw [ih a p b q, L.1 _ (by omega) a p b q]) a
    --> s : ∀ (b : ℕ), 0 < b ∧ b < 236 → RR (↑π) (ga a) (ga b) ≤ lw4 (k - 1) a b
    refine le_min (ih a ha b hb) (le_min (s b (by omega)) ?_)
    --> ⊢ RR (↑π) (ga a) (ga b) ≤ trU a b - lwF b * (trL a - lw4 (k - 1) a 188)
    have := (ga.nn 0).trans_lt (@ga_lt 0 b (by omega))
    --> this : 0 < ga b
    have := (ga.nn 0).trans_lt (@ga_lt 0 188 (by omega))
    --> this : 0 < ga 188
    grw [← s 188 (by omega), ← t, e, e, show trL a ≤ ν fun F => F.Z * ((ga a + F.Z)⁻¹ * (ga 188 + F.Z)⁻¹) from ?_, sub_sub_cancel, sub_le_sub_iff_left]
    --> ⊢ lwF b * (2 * ga 188 * ↑(prim (↑π - ↑ν.triv)) fun p => 1 / (ga a + PM.Z p.1) ^ 1 * (1 / (ga 188 + p.2.v) ^ 3)) ≤ 2 * ga b * ↑(prim (↑π - ↑ν.triv)) fun p => 1 / (ga a + PM.Z p.1) ^ 1 * (1 / (ga b + p.2.v) ^ 3)
    · pw x; unfold lwF; obtain h | h := le_total (ga b) (ga 188) <;> [grw [min_le_left]; grw [min_le_right]] <;> field_simp; /-> x : Sv × Pt;  h : ga b ≤ ga 188  ⊢ (ga b + x.2.v) ^ 3 ≤ (ga 188 + x.2.v) ^ 3 -/ gcongr
      --> x : Sv × Pt;  h : ga 188 ≤ ga b  ⊢ ga 188 ^ 3 * (ga b + x.2.v) ^ 3 ≤ ga b ^ 3 * (ga 188 + x.2.v) ^ 3
      simp only [← mul_pow]; gcongr ?_ ^ _; /-> ⊢ ga 188 * (ga b + x.2.v) ≤ ga b * (ga 188 + x.2.v) -/ linear_combination x.2.v * h
    --> ⊢ trL a ≤ ↑↑ν fun F => PM.Z F * ((ga a + PM.Z F)⁻¹ * (ga 188 + PM.Z F)⁻¹)
    unfold trL; /-> ⊢ ∑ i ∈ range 25, (dm 4 i / (ga 188 + zl i) - ga a * dm 3 i / ((ga a + zl i) * (ga 188 + zl i))) ≤ … -/ convert! sub_le_sub (N.low_le (fun z => (ga 188 + z)⁻¹) (.inv₁ _)) (N.le_up (fun z => ga a * (ga a + z)⁻¹ * (ga 188 + z)⁻¹) (.mul (.mul (.const _) (.inv₁ _)) (.inv₁ _))) using 1 <;> pw F <;> field
  refine (RR_chord N.J _ (lat₂ (jbO 3)) zero_le_one (fun a p b q => le_trans ?_ ((L.2.1 a p b q).trans_eq ((one_mul _).trans (Sj_jb (k := 3) a b)).symm)) w o ‹_› ‹_›).trans_eq (one_mul _)
  --> x✝¹ : 1 ≤ a✝;  x✝ : 1 ≤ b✝;  a : ℕ;  p : a < 236;  b : ℕ;  q : b < 236
  --> ⊢ 1.00047 * RR (↑π + ↑ν.full) (ga a) (ga b) ≤ 1.00047 * (lwR nS a b + (∑ p ∈ range 80, lwK a p * fu1 b p + 1e-14) / 0.9999999)
  refine mul_le_mul_of_nonneg_left (add_le_add (I _ le_rfl a p b q) ?_) (by nice)
  --> ⊢ (↑↑ν.full fun p => stj (ga a) (ga b) (PM.Z p.1) (PM.Z p.2)) ≤ …
  grw [ν.full_apply, ν.sm.mono fun F => F.sm.mono fun x => stj_quad N.J a q F.Z (PM.pure x).Z]
  --> ⊢ (↑↑ν fun F => ↑↑F fun x => (∑ p ∈ range 80, lwK a p * (exp (-(tq p * (PM.Z F - 1))) * (1 / (ga b + 1) + 4e-7) + ga b * ∑ q ∈ range 80, lwK b q * (exp (-(tq p * (PM.Z F - 1))) * (1 - exp (-(tq q * (PM.Z (PM.pure x) - 1)))))) + 1e-14) / 0.9999999) ≤ …
  simp only [SM.e_div, SM.e_add, SM.e_const, SM.e_sum, SM.e_cmul, SM.e_mulc, PM.Z_pure, fu1]; gcongr with p hp q hq
  --> p : ℕ;  hp : p ∈ range 80  ⊢ (↑↑ν fun x => exp (-(tq p * (PM.Z x - 1)))) ≤ fu0 p
  exacts [(N.lap_le (by nice)).2.1, N.full p (mem_range.1 hp) q (mem_range.1 hq)]
end Near

end

section -- Rigid
/-! A fixed point that is close to the full one is equal to it. -/
open Numerics MeasureTheory
variable {y : Par} {ν : PM Sv} {π : PM Ty} (F G : Sv) {a c : ℝ}

theorem Par.lam_div (y : Par) (f : ℝ → ℝ) (_ : autoParam (Nice fun l : Pt => f l.v) cfc_id._auto_1) : y.lam (f ·.v) = (∫ x, ind (1 < x ∧ x ≤ exp (y.v * 20)) * (f x / x)) / y.v := by
  have := intervalIntegral.integral_comp_mul_deriv_of_deriv_nonneg (a := 0) (b := 20) (f := fun w => exp (y.v * w)) (f' := fun w => exp (y.v * w) * y.v) (g := fun x => f x / x)
    (by fun_prop) (fun _ _ => by der) (by nice)
  --> this : ∫ (x : ℝ) in 0..20, ((fun x => f x / x) ∘ fun w => exp (y.v * w)) x * (exp (y.v * x) * y.v) = ∫ (u : ℝ) in exp (y.v * 0)..exp (y.v * 20), f u / u
  simp [← mul_assoc] at this
  --> this : (∫ (x : ℝ) in 0..20, f (exp (y.v * x))) * y.v = ∫ (x : ℝ) in 1..exp (y.v * 20), f x / x
  rw [y.lam_eq f, eq_div_iff y.pos.ne', this, intervalIntegral.integral_of_le (by nice), ← integral_indicator measurableSet_Ioc]; /-> ⊢ ∫ (x : ℝ), (Set.Ioc 1 (exp (y.v * 20))).indicator (fun x => f x / x) x ∂volume = ∫ (x : ℝ), … -/ simp [Set.indicator, ind_eq]

theorem Par.lam_shift (y : Par) (f g : ℝ → ℝ) (_ : 1 ≤ c) (h : ∀ l, 1 < l → f (l + (c - 1)) / (l + (c - 1)) ≤ g l / l) (p : autoParam (∀ l, 0 < l → 0 ≤ f l) cfc_id._auto_1)
    (_ : autoParam (∀ l, 0 < l → 0 ≤ g l) cfc_id._auto_1) (_ : autoParam (Nice fun l : Pt => f l.v) cfc_id._auto_1) (_ : autoParam (Nice fun l : Pt => g l.v) cfc_id._auto_1) : y.lam (fun l => ind (c < l.v) * f l.v) ≤ y.lam (g ·.v) := by
  rw [y.lam_div g, y.lam_div fun l => ind (c < l) * f l, ← integral_add_right_eq_self _ (c - 1)]; gcongr ?_ / _
  --> ⊢ ∫ (x : ℝ), ind (1 < x + (c - 1) ∧ x + (c - 1) ≤ exp (y.v * 20)) * (ind (c < x + (c - 1)) * f (x + (c - 1)) / (x + (c - 1))) ∂volume ≤ ∫ (x : ℝ), ind (1 < x ∧ x ≤ exp (y.v * 20)) * (g x / x)
  simp only [ind_eq, boole_mul]
  --> ⊢ ∫ (x : ℝ), if 1 < x + (c - 1) ∧ x + (c - 1) ≤ exp (y.v * 20) then (if c < x + (c - 1) then f (x + (c - 1)) else 0) / (x + (c - 1)) else 0 ∂volume ≤ ∫ (x : ℝ), if 1 < x ∧ x ≤ exp (y.v * 20) then g x / x else 0
  refine integral_mono_of_nonneg (ae_of_all _ fun x => by dsimp; nice) ((((show Nice fun x => g (Pt.of x).v / (Pt.of x).v by nice).int _ |> IntegrableOn.integrable_indicator (s := .Ioc 1 (exp (y.v * 20))))
    measurableSet_Ioc).congr (ae_of_all _ fun x => ?_)) (ae_of_all _ fun x => ?_)
  --> x : ℝ
  --> ⊢ (Set.Ioc 1 (exp (y.v * 20))).indicator (fun x => g (Pt.of x).v / (Pt.of x).v) x = (fun x => …) x
  · simp only [Set.indicator, Set.mem_Ioc]; split_ifs with k; rw [Pt.of_v k.1.le (by grw [k.2, y.le, Λ])]; /-> k : ¬(1 < x ∧ x ≤ exp (y.v * 20))  ⊢ 0 = 0 -/ rfl
  --> x : ℝ  ⊢ (fun x => …) x ≤ (fun x => …) x
  dsimp only; /-> ⊢ (if … then … else 0) ≤ … -/ split_ifs <;> first | grind | (simp only [zero_div]; nice) | nice

namespace PM
/-- How far a survey is from lying on one side of `c`. -/
def gap (c : ℝ) : ℝ := min F.Z c - F fun x => min x.v c
theorem gap.nn : 0 ≤ F.gap c := sub_nonneg.2 (le_min (F.sm.mono (by nice)) (by nice))
theorem gap_le : F.gap c ≤ ind (1 < c) * c := by
  rw [ind_eq]; split <;> rename_i h; rw [one_mul]; /-> h : 1 < c  ⊢ gap F c ≤ c -/ nice
  --> h : ¬1 < c  ⊢ gap F c ≤ 0 * c
  simp [gap, (not_lt.1 h).trans (Pt.v.ge _)]

theorem gap_mul : (F * G).gap c ≤ F.gap c + G.gap c := by
  have a (F G : Sv) : F (min ·.v c) ≤ (F * G) (min ·.v c) := by rw [mul_apply ..]; pw x y; /-> x y : Pt  ⊢ min x.v c ≤ min (x * y).v c -/ simp
  have b : (F * G).Z - (F * G) (min ·.v c) ≤ F.Z - F (min ·.v c) + (G.Z - G (min ·.v c)) := by nsimp [Z, mul_apply, Pt.mul_v]; pw x y; /-> x y : Pt  ⊢ max x.v y.v - min (max x.v y.v) c ≤ x.v - min x.v c + (y.v - min y.v c) -/ grind
  have := a F G; have := mul_comm F G ▸ a G F; have := @gap.nn F c; have := @gap.nn G c
  --> this✝² : (↑↑F fun x => min x.v c) ≤ ↑↑(F * G) fun x => min x.v c
  --> this✝¹ : (↑↑G fun x => min x.v c) ≤ ↑↑(F * G) fun x => min x.v c;  this✝ : 0 ≤ gap F c
  --> this : 0 ≤ gap G c
  clear a; unfold gap at *; /-> this✝ : 0 ≤ min (Z F) c - ↑↑F fun x => min x.v c;  this : 0 ≤ min (Z G) c - ↑↑G fun x => min x.v c  ⊢ (min (Z (F * G)) c - ↑↑(F * G) fun x => min x.v c) ≤ (min (Z F) c - ↑↑F fun x => min x.v c) + (min (Z G) c - ↑↑G fun x => min x.v c) -/ grind

theorem gap_edge (l : Pt) (p : 1 < c) : F.Z * G.Z * (edge l F G).gap c ≤ c * F.Z * G.gap (l.v / (c * F.Z)) + G fun x => c * x.v * F.gap (l.v / (c * x.v)) := by
  have s (F : Sv) (a) (_ : 0 < a) : a * F.gap (l.v / a) = min (a * F.Z) l.v - F fun x => min (a * x.v) l.v := by nsimp [gap, mul_sub, ← SM.e_cmul, mul_min_of_nonneg, mul_div_cancel₀]
  let d := F fun x => G fun y => max (x.v * y.v - l.v) 0
  have a : F.Z * G.Z * (edge l F G).Z = l.v + d := by
    rw [← (edge l F G).e_v]; nsimp [edge_apply, tilt_apply, Pt.edge_v, d]; pw x y; field_simp; nsimp [mul_max_of_nonneg, mul_div_cancel₀]; /-> x y : Pt  ⊢ max (x.v * y.v * 1) l.v = l.v + max (x.v * y.v - l.v) 0 -/ grind
  have b : F.Z * G.Z * edge l F G (min ·.v c) = G (fun y => F fun x => min (c * y.v * x.v) l.v) + d := by
    nsimp [edge_apply, tilt_apply, Pt.edge_v, d]; pw x y; field_simp; nsimp [mul_min_of_nonneg, mul_max_of_nonneg, mul_div_cancel₀]
    --> x y : Pt
    --> ⊢ min (max (x.v * y.v * 1) l.v) (x.v * y.v * c) = min (x.v * y.v * c) l.v + max (x.v * y.v - l.v) 0
    have : x.v * y.v * 1 ≤ x.v * y.v * c := by gcongr
    grind
  have : 0 ≤ d := by nice
  nsimp [s, SM.e_sub]; nsimp [gap, mul_sub, mul_min_of_nonneg, a, b, mul_right_comm c _ F.Z, ← mul_rotate c F.Z G.Z]; /-> ⊢ min (l.v + d) (c * Z F * Z G) - ((↑↑G fun y => ↑↑F fun x => min (c * y.v * x.v) l.v) + d) ≤ (min (c * Z F * Z G) l.v - ↑↑G fun x => min (c * Z F * x.v) l.v) + ((↑↑G fun x => min (c * Z F * x.v) l.v) - ↑↑G fun y => ↑↑F fun x => min (c * y.v * x.v) l.v) -/ grind

theorem inv_max_le (_ : 0 ≤ a) : (F (max ·.v a))⁻¹ ≤ (a + F.Z)⁻¹ + (1 + (√a + 1) * (F.H - 1)) / (a + F.Z) ^ 2 + 2 * (1 + (√a + 1) * (F.H - 1)) ^ 2 / (a + F.Z) ^ 3 := by
  grw [← show F (min ·.v a) ≤ 1 + (√a + 1) * (F.H - 1) from ?_, show a + F.Z = F (min ·.v a) + F (max ·.v a) by rw [Z]; pw x; /-> x : Pt  ⊢ a + x.v = min x.v a + max x.v a -/ grind]
  --> ⊢ (↑↑F fun x => max x.v a)⁻¹ ≤ ((↑↑F fun x => min x.v a) + ↑↑F fun x => max x.v a)⁻¹ + (↑↑F fun x => min x.v a) / ((↑↑F fun x => min x.v a) + ↑↑F fun x => max x.v a) ^ 2 + 2 * (↑↑F fun x => min x.v a) ^ 2 / ((↑↑F fun x => min x.v a) + ↑↑F fun x => max x.v a) ^ 3
  · linear_combination (norm := (apply le_of_eq; field)) F (min ·.v a) ^ 2 / (F (max ·.v a) * (F (min ·.v a) + F (max ·.v a)) ^ 3) * F.sm.mono (fun x => min_le_max (a := x.v) (b := a))
  --> ⊢ (↑↑F fun x => min x.v a) ≤ 1 + (√a + 1) * (H F - 1)
  unfold H; pw x
  --> x : Pt  ⊢ min x.v a ≤ 1 + (√a + 1) * (√x.v - 1)
  have := Real.one_le_sqrt.2 (Pt.v.ge x)
  --> this : 1 ≤ √x.v
  obtain h | h := le_total √x.v √a
  --> h : √x.v ≤ √a
  · linear_combination min_le_left x.v a + (√x.v - 1) * h - Real.sq_sqrt (Pt.v.pos x).le
  --> h : √a ≤ √x.v
  · linear_combination min_le_right x.v a + (√a + 1) * h - Real.sq_sqrt ‹0 ≤ a›
end PM

theorem eq_full (l : ν.triv.sm ⊑ π.sm) (u : π.sm ⊑ ν.full.sm) (h : ∀ c : Pt, π (fun p => p.2.gap c.v / p.1.Z) = 0) : π = ν.full := by
  have e (f) (_ : Nice f) := (ν.full_apply (f := f)).trans (l.mart fun B x => f (B, .pure x)).symm
  --> e : ∀ (f : Ty → ℝ), Nice f → ↑↑ν.full f = ↑↑π fun p => ↑↑p.2 fun x => f (p.1, PM.pure x)
  have := u.cone.flat.prim (.zero (f := (· ^ 2)) (f' := (2 * ·)) (g := fun _ => 2) {}) (·.Z⁻¹)
  --> this : (↑(prim (↑ν.full - ↑π)) fun x => (PM.Z x.1)⁻¹ * 2) = ↑(↑ν.full - ↑π) fun p => (PM.Z p.1)⁻¹ * PM.Z p.2 ^ 2
  ext f n; rw [e f n]
  --> f : Ty → ℝ;  n : Nice f  ⊢ ↑↑π f = ↑↑π fun p => ↑↑p.2 fun x => f (p.1, PM.pure x)
  refine π.sm.ae_congr (w := fun p => p.2 (fun x => (x.v - p.2.Z) ^ 2) / p.1.Z) (.trans ?_ (this.symm.trans (.trans (b := 2 * leb fun c => π fun p => p.2.gap c.v / p.1.Z) ?_ (by simp [h])))) fun p z => ?_
  --> ⊢ (↑↑π fun p => (↑↑p.2 fun x => (x.v - PM.Z p.2) ^ 2) / PM.Z p.1) = ↑(↑ν.full - ↑π) fun p => (PM.Z p.1)⁻¹ * PM.Z p.2 ^ 2
  · nsimp [SM.sub_apply, e]; pw p; simp [sub_sq]; /-> p : Ty  ⊢ ((↑↑p.2 fun x => x.v ^ 2) - 2 * PM.Z p.2 * PM.Z p.2 + PM.Z p.2 ^ 2) / PM.Z p.1 = ((PM.Z p.1)⁻¹ * ↑↑p.2 fun x => x.v ^ 2) - (PM.Z p.1)⁻¹ * PM.Z p.2 ^ 2 -/ ring
  --> ⊢ (↑(prim (↑ν.full - ↑π)) fun x => (PM.Z x.1)⁻¹ * 2) = 2 * ↑leb fun c => ↑↑π fun p => PM.gap p.2 c.v / PM.Z p.1
  · nsimp [prim, SM.bind_apply, SM.map_apply, SM.sub_apply, e, Pk, if_true, SM.dens_apply, PM.gap, PM.Z_pure, show ∀ a b : ℝ, max (a - b) 0 = a - min a b by grind]; pw p (c : leb); simp; /-> p : Ty;  c : Pt  ⊢ (PM.Z p.2 - ↑↑p.2 fun x => min x.v c.v) * ((PM.Z p.1)⁻¹ * 2) - (PM.Z p.2 - min (PM.Z p.2) c.v) * ((PM.Z p.1)⁻¹ * 2) = 2 * ((min (PM.Z p.2) c.v - ↑↑p.2 fun x => min x.v c.v) / PM.Z p.1) -/ ring
  --> p : Ty;  z : (↑↑p.2 fun x => (x.v - PM.Z p.2) ^ 2) / PM.Z p.1 = 0
  --> ⊢ f p = ↑↑p.2 fun x => f (p.1, PM.pure x)
  have k (f g : Pt → ℝ) := @SM.ae_congr _ _ p.2.sm f g _ _ ((div_eq_zero_iff.1 z).resolve_right p.1.Z_ne)
  --> k : ∀ (f g : Pt → ℝ), (∀ (x : Pt), (x.v - PM.Z p.2) ^ 2 = 0 → f x = g x) → autoParam (∀ (x : Pt), 0 ≤ (x.v - PM.Z p.2) ^ 2) cfc_id._auto_1 → autoParam (Nice fun x => (x.v - PM.Z p.2) ^ 2) cfc_id._auto_1 → autoParam (Nice f) cfc_id._auto_1 → autoParam (Nice g) cfc_id._auto_1 → ↑↑p.2 f = ↑↑p.2 g
  refine (p.2.sm.e_const _).symm.trans (k _ _ fun x a => congrArg f (Prod.ext rfl (PM.ext fun f _ => (k f (fun _ => f x) fun y b => ?_).trans (by simp [PM.pure_apply x ‹_›]))))
  --> n : Nice f✝;  x : Pt;  a : (x.v - PM.Z p.2) ^ 2 = 0;  f : Pt → ℝ;  y : Pt
  --> b : (y.v - PM.Z p.2) ^ 2 = 0  ⊢ f y = f x
  simp [sub_eq_zero] at a b; /-> a : x.v = PM.Z p.2;  b : y.v = PM.Z p.2 -/ rw [Pt.ext (a.trans b.symm)]

namespace Near
variable (N : Near y ν)
include N

theorem le_nuG (p : 0 ≤ a) (l : a ≤ Λ + Λ) : ν (fun F => (F (max ·.v a))⁻¹) ≤ nuG a := by
  obtain ⟨k, m, u, v⟩ := @exists_cell nuW a 13100 (by simpa [nuW]) (by linarith [N.J.2.2.2.1.2, N.J.Λ.1])
  --> k : ℕ;  m : k < 13100;  u : nuW k ≤ a;  v : a < nuW (k + 1)
  refine le_trans ?_ ((N.J.2.2.2.1.1 k m).trans (by unfold nuG; /-> ⊢ ∑ i ∈ range 25, dm 6 i / (nuW (k + 1) + zl i) ≤ ∑ i ∈ range 25, dm 6 i / (a + zl i) -/ gcongr))
  --> ⊢ (↑↑ν fun F => (↑↑F fun x => max x.v a)⁻¹) ≤ nuF (nuW k) (√(nuW k) + 1)
  grw [← u, ν.sm.mono fun F => F.inv_max_le (a := nuW k) (by nice)]
  --> ⊢ (↑↑ν fun F => (nuW k + PM.Z F)⁻¹ + (1 + (√(nuW k) + 1) * (PM.H F - 1)) / (nuW k + PM.Z F) ^ 2 + 2 * (1 + (√(nuW k) + 1) * (PM.H F - 1)) ^ 2 / (nuW k + PM.Z F) ^ 3) ≤ nuF (nuW k) (√(nuW k) + 1)
  have c := CM.inv₁ (nuW k)
  --> c : CM fun z => (nuW k + z.v)⁻¹
  have d (f) (h : f < 3) (a b : ℝ) (_ : autoParam (0 ≤ a) cfc_id._auto_1) (_ : autoParam (0 ≤ b) cfc_id._auto_1) :=
    N.le_dom (fun z => a * (nuW k + z)⁻¹ ^ 2 + b * (nuW k + z)⁻¹ ^ 3) f 0 (.add (.mul (.const a) (c.pow 2)) (.mul (.const b) (c.pow 3)))
  --> d : ∀ f < 3, ∀ (a b : ℝ), autoParam (0 ≤ a) cfc_id._auto_1 → autoParam (0 ≤ b) cfc_id._auto_1 → (↑↑ν fun F => (PM.H F - 1) ^ f * PM.Z F ^ 0 * (a * (nuW k + PM.Z F)⁻¹ ^ 2 + b * (nuW k + PM.Z F)⁻¹ ^ 3)) ≤ ∑ i ∈ range 25, dm f i * zl i ^ 0 * (a * (nuW k + zl i)⁻¹ ^ 2 + b * (nuW k + zl i)⁻¹ ^ 3)
  set v := √(nuW k) + 1
  --> ⊢ (↑↑ν fun F => (nuW k + PM.Z F)⁻¹ + (1 + v * (PM.H F - 1)) / (nuW k + PM.Z F) ^ 2 + 2 * (1 + v * (PM.H F - 1)) ^ 2 / (nuW k + PM.Z F) ^ 3) ≤ nuF (nuW k) v
  unfold nuF; convert! add_le_add (add_le_add (N.le_up (nuW k + ·)⁻¹ c) (d 0 (by omega) 1 2)) (add_le_add (d 1 (by omega) v (4 * v)) (d 2 (by omega) 0 (2 * v ^ 2))) using 1 <;>
    pw F <;> dsimp <;> field

theorem gap_step (fx : TTt y π = π) (l : ν.triv.sm ⊑ π.sm) (_ : 0 ≤ a ∧ a ≤ Λ) (p : 1 < c) : π (fun p => p.2.gap c / (a + p.1.Z)) ≤
    lat₁ 6 fun A => y.lam fun l => (π.sm + ν.full.sm) fun p => c * p.2.Z / ((a + A.Z) * p.1.Z) * π fun q => q.2.gap (l.v / (c * p.2.Z)) / (l.v / ((a + A.Z) * p.1.Z) + q.1.Z) := by
  trans poi (edges y (π.sm.dens tau)) (msum fun x l => (edg x).2.gap c / (a + (edg x * (l.map edg).prod).1.Z))
  --> ⊢ … ≤ ↑(poi (edges y ((↑π).dens tau ⋯))) (msum fun x l => PM.gap (edg x).2 c / (a + PM.Z (edg x * (List.map edg l).prod).1))
  · refine (fix_eq fx _).trans_le (poi_mono _ Nice.temp .msum fun l => ?_)
    --> l : List (Pt × Ty × Ty)
    --> ⊢ PM.gap (List.map edg l).prod.2 c / (a + PM.Z (List.map edg l).prod.1) ≤ msum (fun x l => …) l
    rw [← msum_mul (c := (a + (l.map edg).prod.1.Z)⁻¹) (g := fun x _ => (edg x).2.gap c) fun x m h => by rw [← (h.map edg).prod_eq, inv_mul_eq_div]; rfl, inv_mul_eq_div]; gcongr
    --> ⊢ PM.gap (List.map edg l).prod.2 c ≤ msum (fun x x_1 => PM.gap (edg x).2 c) l
    induction l with
    --> l : ↑ν.triv ⊑ ↑π  ⊢ PM.gap (List.map edg []).prod.2 c ≤ msum (fun x x_1 => PM.gap (edg x).2 c) []
    | nil => simp [PM.gap, PM.one_apply (f := (min ·.v c))]
    --> x : Pt × Ty × Ty;  ih : PM.gap (List.map edg l).prod.2 c ≤ msum (fun x x_1 => PM.gap (edg x).2 c) l
    --> ⊢ PM.gap (List.map edg (x :: l)).prod.2 c ≤ msum (fun x x_1 => PM.gap (edg x).2 c) (x :: l)
    | cons x l ih => grw [msum_cons, ← ih, ← PM.gap_mul]; /-> ⊢ PM.gap (List.map edg (x :: l)).prod.2 c ≤ PM.gap ((edg x).2 * (List.map edg l).prod.2) c -/ rfl
  --> ⊢ ↑(poi (edges y ((↑π).dens tau ⋯))) (msum fun x l => PM.gap (edg x).2 c / (a + PM.Z (edg x * (List.map edg l).prod).1)) ≤ …
  trans lat₁ 6 fun A => edges y (π.sm.dens tau) fun x => (edg x).2.gap c / (a + A.Z + rat (·.1) x)
  --> ⊢ … ≤ ↑(lat₁ 6) fun A => ↑(edges y ((↑π).dens tau ⋯)) fun x => PM.gap (edg x).2 c / (a + PM.Z A + rat (fun x => x.1) x)
  · rw [mecke .., ← fix_eq fx fun p => edges y (π.sm.dens tau) fun x => (edg x).2.gap c / (a + (edg x * p).1.Z)]; pw (x : edges ..)
    --> x : Pt × Ty × Ty
    --> ⊢ (↑↑π fun p => PM.gap (edg x).2 c / (a + PM.Z (edg x * p).1)) ≤ ↑(lat₁ 6) fun A => …
    refine le_trans ?_ ((mul_le_mul_of_nonneg_left (N.le_nuG (a := a + rat (·.1) x) (by nice) (add_le_add (by nice) ((div_le_self (by nice) (by nice)).trans (Pt.v.le _))))
      (@PM.gap.nn (edg x).2 c)).trans_eq (by lat_simp [nuG]; pw i; /-> i : ℕ;  hi : i < 25  ⊢ PM.gap (edg x).2 c * (dm 6 i / (a + rat (fun x => x.1) x + zl i)) = dm 6 i * (PM.gap (edg x).2 c / (a + zl i + rat (fun x => x.1) x)) -/ ring))
    --> ⊢ … ≤ PM.gap (edg x).2 c * ↑↑ν fun F => (↑↑F fun x_1 => max x_1.v (a + rat (fun x => x.1) x))⁻¹
    rw [l.marg _]; pw p; rw [← div_eq_mul_inv]; gcongr
    --> p : Ty  ⊢ (↑↑p.1 fun x_1 => max x_1.v (a + rat (fun x => x.1) x)) ≤ a + PM.Z (edg x * p).1
    rw [mul_comm, Prod.fst_mul, edg, edge_fst, Z_mul_edge, KK]; pw z
    --> z : Pt
    --> ⊢ max z.v (a + rat (fun x => x.1) x) ≤ a + (↑↑x.2.1.1 fun y => ↑↑x.2.2.1 fun z_1 => max (z.v * y.v * z_1.v) x.1.v) / (PM.Z x.2.1.1 * PM.Z x.2.2.1)
    refine max_le (le_add_of_nonneg_of_le (by nice) ?_) (by grw [← le_max_right]; simp [rat]); grw [← le_max_left]; /-> ⊢ z.v ≤ (↑↑x.2.1.1 fun y => ↑↑x.2.2.1 fun z_1 => z.v * y.v * z_1.v) / (PM.Z x.2.1.1 * PM.Z x.2.2.1) -/ simp [mul_assoc]
  --> ⊢ (↑(lat₁ 6) fun A => ↑(edges y ((↑π).dens tau ⋯)) fun x => PM.gap (edg x).2 c / (a + PM.Z A + rat (fun x => x.1) x)) ≤ …
  dsimp [edg, rat]; pw A w
  --> A : Sv;  w : Pt
  --> ⊢ (↑↑π fun x => tau x * ↑↑π fun x_1 => tau x_1 * (PM.gap (edge w x.2 x_1.2) c / (a + PM.Z A + w.v / (PM.Z x.1 * PM.Z x_1.1)))) ≤ (↑↑π fun p => … * ↑↑π fun q => PM.gap q.2 (w.v / (c * PM.Z p.2)) / (w.v / ((a + PM.Z A) * PM.Z p.1) + PM.Z q.1)) + ↑↑ν.full fun p => c * PM.Z p.2 / ((a + PM.Z A) * PM.Z p.1) * ↑↑π fun q => PM.gap q.2 (w.v / (c * PM.Z p.2)) / (w.v / ((a + PM.Z A) * PM.Z p.1) + PM.Z q.1)
  rw [ν.full_apply, ← l.mart fun B x => c * (PM.pure x).Z / ((a + A.Z) * B.Z) * π fun q => q.2.gap (w.v / (c * (PM.pure x).Z)) / (w.v / ((a + A.Z) * B.Z) + q.1.Z)]
  --> ⊢ … ≤ … + ↑↑π fun p => ↑↑p.2 fun x => c * PM.Z (PM.pure x) / ((a + PM.Z A) * PM.Z p.1) * ↑↑π fun q => PM.gap q.2 (w.v / (c * PM.Z (PM.pure x))) / …
  convert! π.sm.mono fun r => π.sm.mono fun q => div_le_div_of_nonneg_right (r.2.gap_edge q.2 w p) (show 0 ≤ (a + A.Z) * r.1.Z * q.1.Z + w.v by nice) using 1
  --> ⊢ … = ↑↑π fun r => ↑↑π fun q => PM.Z r.2 * PM.Z q.2 * PM.gap (edge w r.2 q.2) c / ((a + PM.Z A) * PM.Z r.1 * PM.Z q.1 + w.v)
  · pw r q; /-> r q : Ty  ⊢ tau r * (tau q * (PM.gap (edge w r.2 q.2) c / (a + PM.Z A + w.v / (PM.Z r.1 * PM.Z q.1)))) = … -/ fld [tau]
  --> ⊢ (… + …) = ↑↑π fun r => ↑↑π fun q => (c * PM.Z r.2 * PM.gap q.2 (w.v / (c * PM.Z r.2)) + ↑↑q.2 fun x => c * x.v * PM.gap r.2 (w.v / (c * x.v))) / ((a + PM.Z A) * PM.Z r.1 * PM.Z q.1 + w.v)
  simp only [add_div, SM.e_add]; /-> ⊢ … = (↑↑π fun x => ↑↑π fun x_1 => c * PM.Z x.2 * PM.gap x_1.2 (w.v / (c * PM.Z x.2)) / ((a + PM.Z A) * PM.Z x.1 * PM.Z x_1.1 + w.v)) + ↑↑π fun x => ↑↑π fun x_1 => (↑↑x_1.2 fun x_2 => c * x_2.v * PM.gap x.2 (w.v / (c * x_2.v))) / ((a + PM.Z A) * PM.Z x.1 * PM.Z x_1.1 + w.v) -/ congr 1 <;> [pw r q; pw q/1 x r] <;> fld [PM.Z_pure]

theorem rigid : Rigid y ν := fun π fx l u p => eq_full l u fun c => le_antisymm (by
  --> ⊢ (↑↑π fun p => PM.gap p.2 c.v / PM.Z p.1) ≤ 0
  let V (a c) := lat₂ (jbO 2) fun o => (a + o.1.Z)⁻¹ * (c + (o.2.Z - 1))⁻¹
  have e (a c) : Sj (jbN 2) (lat₂ (jbO 2)) a (c - 1) = V a c := by simp [Sj, V, jbN, sub_add_eq_add_sub, add_sub_assoc]
  have := e Λ (Λ + 1) ▸ (add_sub_cancel_right Λ 1).symm.subst (motive := fun c => 0 < Sj _ _ Λ c) (Sj_pos (jbN 2) 2 Λ)
  --> this : 0 < V Λ (Λ + 1)
  suffices ∀ n a c, 0 ≤ a ∧ a ≤ Λ → c ≤ Λ → π (fun p => p.2.gap c / (a + p.1.Z)) ≤ 0.999 ^ n * (ind (1 < c) * (c * (V a c / V Λ (Λ + 1)))) by
    --> this : ∀ (n : ℕ) (a c : ℝ), 0 ≤ a ∧ a ≤ Λ → c ≤ Λ → (↑↑π fun p => PM.gap p.2 c / (a + PM.Z p.1)) ≤ 0.999 ^ n * (ind (1 < c) * (c * (V a c / V Λ (Λ + 1))))
    simpa using ge_of_tendsto' ((tendsto_pow_atTop_nhds_zero_of_lt_one (by nice) (by norm_num)).mul_const _) fun n => this n 0 c.v ⟨le_rfl, by nice⟩ (by nice)
  intro n; induction n <;> intro a c ha hc <;> obtain h | h := (em (1 < c)).symm
  --> a c : ℝ;  ha : 0 ≤ a ∧ a ≤ Λ;  hc : c ≤ Λ;  h : ¬1 < c
  --> ⊢ (↑↑π fun p => PM.gap p.2 c / (a + PM.Z p.1)) ≤ 0.999 ^ 0 * (ind (1 < c) * (c * (V a c / V Λ (Λ + 1))))
  any_goals grw [PM.gap_le, ind_neg h]; simp
  --> a c : ℝ;  ha : 0 ≤ a ∧ a ≤ Λ;  hc : c ≤ Λ;  h : 1 < c
  --> ⊢ (↑↑π fun p => PM.gap p.2 c / (a + PM.Z p.1)) ≤ 0.999 ^ 0 * (ind (1 < c) * (c * (V a c / V Λ (Λ + 1))))
  · grw [← (one_le_div this).2 (by unfold V; grw [ha.2, hc]; gcongr; simp), pow_zero, one_mul, mul_one]; pw p; /-> p : Ty  ⊢ PM.gap p.2 c / (a + PM.Z p.1) ≤ ind (1 < c) * c -/ grw [div_le_self (by nice) (by nice), PM.gap_le]
  --> n✝ : ℕ
  --> a✝ : ∀ (a c : ℝ), 0 ≤ a ∧ a ≤ Λ → c ≤ Λ → (↑↑π fun p => PM.gap p.2 c / (a + PM.Z p.1)) ≤ 0.999 ^ n✝ * (ind (1 < c) * (c * (V a c / V Λ (Λ + 1))))
  --> a c : ℝ;  ha : 0 ≤ a ∧ a ≤ Λ;  hc : c ≤ Λ;  h : 1 < c
  --> ⊢ (↑↑π fun p => PM.gap p.2 c / (a + PM.Z p.1)) ≤ 0.999 ^ (n✝ + 1) * (ind (1 < c) * (c * (V a c / V Λ (Λ + 1))))
  rename_i n ih
  --> n : ℕ
  --> ih : ∀ (a c : ℝ), 0 ≤ a ∧ a ≤ Λ → c ≤ Λ → (↑↑π fun p => PM.gap p.2 c / (a + PM.Z p.1)) ≤ 0.999 ^ n * (ind (1 < c) * (c * (V a c / V Λ (Λ + 1))))
  --> ⊢ (↑↑π fun p => PM.gap p.2 c / (a + PM.Z p.1)) ≤ 0.999 ^ (n + 1) * (ind (1 < c) * (c * (V a c / V Λ (Λ + 1))))
  have d (l : Pt) {a} (h : 1 ≤ a) := (div_le_self (by nice) h).trans (Pt.v.le l)
  --> d : ∀ (l : Pt) {a : ℝ}, 1 ≤ a → l.v / a ≤ Λ
  have J := N.job (k := 2) (a := a) (b := c - 1) (by omega) ⟨ha.1, by simp [jbM]; linarith [N.J.Λ]⟩ ⟨by nice, by simp [jbM]; /-> ⊢ c - 1 < ga 235 -/ linarith [N.J.Λ]⟩
  --> J : (↑(lat₂ (jbA 2)) fun A => ↑(lat₂ (jbO 2)) fun o => ↑y.lam fun l => (√l.v ^ (jbN 2 + 2) + 1) * ↑(lat₂ (jbS 2)) (EK (jbN 2) (a + jbV 2 * PM.Z A.1) (c - 1 + jbV 2 * PM.Z A.2) l o)) ≤ jbT 2 * Sj (jbN 2) (lat₂ (jbO 2)) a (c - 1)
  grw [N.gap_step fx l ha h, ih _ _ ⟨by nice, d _ (by nice)⟩ (d _ (by nice)), ind_pos h, ← e a, ← (div_le_iff₀' (by nice)).2 J,
    show ∀ f, lat₂ (jbA 2) f = lat₁ 6 fun A => f (A, zS 0) by simp [lat₁_apply, lat₂_apply, jbA]]
  simp only [jbN, jbV, jbT, V, if_true, one_mul, zS_Z (i := 0) (by simp), zl, Nat.cast_zero, zero_mul, Real.exp_zero, sub_add_cancel, Nat.reduceSub, zero_add, Real.sq_sqrt (Pt.v.pos _).le]
  unfold V at this; pw A (o : lat₂ (jbO 2))
  --> this : 0 < ↑(lat₂ (jbO 2)) fun o => (Λ + PM.Z o.1)⁻¹ * (Λ + 1 + (PM.Z o.2 - 1))⁻¹;  A : Sv;  o : Ty
  --> ⊢ (long)
  grw [← N.le_jbS fx l u p (a + A.Z) c _ o]; pw (q : π.sm + _)
  --> q : Ty  ⊢ (long)
  convert! mul_le_mul_of_nonneg_left (y.lam_shift (c := c * q.2.Z) (fun l => l / ((l + (a + A.Z) * o.1.Z * q.1.Z) * (l + c * q.2.Z * (o.2.Z - 1))))
    (fun l => (l + 1) / ((l + (a + A.Z) * o.1.Z * q.1.Z) * (l + c * q.2.Z * o.2.Z))) (by nice) fun l _ => ?_) (show 0 ≤ 0.999 ^ n * c * q.2.Z / V Λ (Λ + 1) by nice) using 1
  · pw l; rw [one_lt_div (by nice)]; fld [V]
  --> ⊢ 0.999 ^ (n + 1) * (c * ((↑y.lam fun l => (l.v + 1) * (PM.Z q.2 * EK 0 (a + PM.Z A) c l o q)) / 0.999 / ↑(lat₂ (jbO 2)) fun o => (Λ + PM.Z o.1)⁻¹ * (Λ + 1 + (PM.Z o.2 - 1))⁻¹)) = 0.999 ^ n * c * PM.Z q.2 / V Λ (Λ + 1) * ↑y.lam fun x => (x.v + 1) / ((x.v + (a + PM.Z A) * PM.Z o.1 * PM.Z q.1) * (x.v + c * PM.Z q.2 * PM.Z o.2))
  · pw l; /-> l : Pt  ⊢ 0.999 ^ (n + 1) * (c * (… / 0.999 / …)) = … * ((l.v + 1) / ((l.v + (a + PM.Z A) * PM.Z o.1 * PM.Z q.1) * (l.v + c * PM.Z q.2 * PM.Z o.2))) -/ fld [V, EK, zero_add, pow_succ]
  --> l : ℝ;  x✝ : 1 < l
  --> ⊢ (l + (c * PM.Z q.2 - 1)) / ((l + (c * PM.Z q.2 - 1) + (a + PM.Z A) * PM.Z o.1 * PM.Z q.1) * (l + (c * PM.Z q.2 - 1) + c * PM.Z q.2 * (PM.Z o.2 - 1))) / (l + (c * PM.Z q.2 - 1)) ≤ (l + 1) / ((l + (a + PM.Z A) * PM.Z o.1 * PM.Z q.1) * (l + c * PM.Z q.2 * PM.Z o.2)) / l
  rw [div_div_cancel_left' (by nice)]; nth_grw 1 [← le_add_of_nonneg_right (b := _ - 1) (by nice)]
  --> ⊢ (… * (l + (c * PM.Z q.2 - 1) + c * PM.Z q.2 * (PM.Z o.2 - 1)))⁻¹ ≤ (l + 1) / ((l + (a + PM.Z A) * PM.Z o.1 * PM.Z q.1) * (l + c * PM.Z q.2 * PM.Z o.2)) / l
  field_simp; linear_combination id (α := 1 ≤ c * q.2.Z * o.2.Z) (by nice)) (by nice)
end Near

end

section -- Dsl
/-! Support for the proofs that tools/dsl.py generates. -/

theorem mul_div_sq (x r : ℝ) : x * r / (r * r) = x / r := by by_cases h : r = 0 <;> simp [h, mul_div_mul_right]

macro "bridge " "[" l:Lean.Parser.Tactic.simpLemma,*,? "]" : tactic => `(tactic| simp (maxSteps := 10000000) only [zero_mul, mul_zero, sub_zero, add_zero,
  zero_add, zero_div, mul_div_sq, Complex.mul_re, Complex.mul_im, Complex.div_re, Complex.div_im,
  Complex.add_re, Complex.add_im, Complex.sub_re, Complex.sub_im, Complex.neg_re, Complex.neg_im, Complex.conj_re, Complex.conj_im, Complex.exp_re, Complex.exp_im,
  Complex.ofReal_re, Complex.ofReal_im, Complex.re_sum, Complex.im_sum, apply_ite Complex.re, apply_ite Complex.im, Complex.norm_def, Complex.normSq_apply,
  Nat.cast_ofNat, Nat.cast_zero, Nat.cast_one, and_self, $(l.getElems),*])


end

section -- Line
/-! The logarithmic line and its cells. -/
open MeasureTheory

/-- The width of a cell. -/
@[irreducible] def hc : ℝ := 6630653896 / 2 ^ 34
theorem hc.pos : 0 < hc := by norm_num [hc]
theorem hc_mem : 0.385 ≤ hc ∧ hc ≤ 0.387 := by norm_num [hc]
theorem Lm_eq : Lm = 12.4 := by rw [Lm]
theorem hc_le {a : ℝ} (h : a ≤ 32) : a * hc ≤ Lm := by grw [h, hc_mem.2, Lm]; /-> ⊢ 32 * 0.387 ≤ 12.4 -/ norm_num

namespace Pt
variable (x y : Pt)
def l : ℝ := log x.v
theorem l.nn : 0 ≤ x.l := by nice
theorem l.le : x.l ≤ Lm := x.log_le
theorem l.cont : Continuous l := by nice
theorem v_eq : x.v = exp x.l := (Real.exp_log (by nice)).symm
@[simp] theorem one_l : l 1 = 0 := by simp [l]
attribute [irreducible] l
theorem sqrt_v : √x.v = exp (x.l / 2) := by rw [v_eq, Real.exp_half]
theorem v_lt : x.v < y.v ↔ x.l < y.l := by simp [v_eq]
theorem ext_l {x y : Pt} (h : x.l = y.l) : x = y := ext (by simp [v_eq, h])
end Pt

def pt (a : ℝ) : Pt := .of (exp a)
theorem pt.cont : Continuous pt := by nice
theorem pt.meas : Measurable pt := pt.cont.measurable
theorem pt_l {a : ℝ} (p : autoParam (0 ≤ a) cfc_id._auto_1) (q : autoParam (a ≤ Lm) cfc_id._auto_1) : (pt a).l = a := by
  rw [Pt.l, pt, Pt.of_v (by nice) (Real.exp_le_exp.2 q), Real.log_exp]
@[simp] theorem pt_of_l (x : Pt) : pt x.l = x := Pt.ext_l pt_l
@[simp] theorem pt_zero : pt 0 = 1 := by simpa using pt_of_l 1
attribute [irreducible] pt

/-- Lebesgue measure in the logarithmic coordinate. -/
@[irreducible] def dl : SM Pt := Lm • unif.map fun u => pt (Lm * u)
instance : Pos dl := by rw [dl]; /-> ⊢ Pos (Lm • unif.map (fun u => pt (Lm * ↑u)) dl._proof_1) -/ exact SM.pos_smul ..

variable {f g : Pt → ℝ} {a b : ℝ}

theorem dl_eq (_ : autoParam (Nice f) cfc_id._auto_1) : dl f = ∫ x in 0..Lm, f (pt x) := by rw [← unif_affine ..]; /-> ⊢ ↑dl f = (Lm - 0) * ↑unif fun u => f (pt (0 + (Lm - 0) * ↑u)) -/ simp [dl]

theorem leb_dl (_ : autoParam (Nice f) cfc_id._auto_1) : leb f = dl fun x => x.v * f x := by
  refine (SM.Eqv.of_cont (μ := leb) (ν := dl.dens (·.v)) fun f _ => ?_).eq
  --> x✝¹ : Nice f✝;  x✝ : Continuous f  ⊢ ↑leb f = ↑(dl.dens (fun x => x.v) ⋯) f
  have e (x : Pt) : Pt.of x.v = x := Pt.ext Pt.of_v
  have := intervalIntegral.integral_comp_mul_deriv (a := 0) (b := Lm) (g := fun x => f (.of x)) (fun x _ => Real.hasDerivAt_exp x) (by fun_prop) (by nice)
  --> this : ∫ (x : ℝ) in 0..Lm, ((fun x => f (Pt.of x)) ∘ exp) x * exp x = ∫ (x : ℝ) in exp 0..exp Lm, f (Pt.of x)
  rw [Real.exp_zero, ← Λ, ← leb_eq ..] at this; simp only [e] at this
  --> this : ∫ (x : ℝ) in 0..Lm, ((fun x => f (Pt.of x)) ∘ exp) x * exp x = ↑leb fun x => f x
  rw [← this, SM.dens_apply, dl_eq]
  --> ⊢ ∫ (x : ℝ) in 0..Lm, ((fun x => f (Pt.of x)) ∘ exp) x * exp x = ∫ (x : ℝ) in 0..Lm, (pt x).v * f (pt x)
  refine intervalIntegral.integral_congr fun x h => ?_
  --> x : ℝ;  h : x ∈ Set.uIcc 0 Lm  ⊢ ((fun x => f (Pt.of x)) ∘ exp) x * exp x = (pt x).v * f (pt x)
  rw [Set.uIcc_of_le (by nice)] at h
  --> h : x ∈ Set.Icc 0 Lm
  simp only [Pt.v_eq, pt_l h.1 h.2]; /-> ⊢ ((fun x => f (Pt.of x)) ∘ exp) x * exp x = exp x * f (pt x) -/ simp [pt, mul_comm]

/-- The integral above a point. -/
def ab (a : ℝ) : SM Pt := dl.dens fun x => ind (a < x.l)
instance : Pos (ab a) := SM.pos_dens ..
theorem ab_apply (a f) : ab a f = dl fun x => ind (a < x.l) * f x := rfl
theorem ab.nice {W : Type} [MeasurableSpace W] {a : W → ℝ} {k : W → Pt → ℝ} (_ : Measurable a) (_ : Nice₂ k) : Nice fun w => ab (a w) (k w) := by
  simp only [ab_apply]; /-> ⊢ Nice fun w => ↑dl fun x => ind (a w < x.l) * k w x -/ nice
attribute [irreducible] ab

theorem dl_congr (a : ℝ) (h : ∀ x : Pt, x.l ≠ a → f x = g x) (_ : autoParam (Nice f) cfc_id._auto_1) (_ : autoParam (Nice g) cfc_id._auto_1) : dl f = dl g := by
  rw [dl_eq, dl_eq]
  --> ⊢ ∫ (x : ℝ) in 0..Lm, f (pt x) = ∫ (x : ℝ) in 0..Lm, g (pt x)
  refine intervalIntegral.integral_congr_ae ((volume.ae_ne a).mono fun x n m => h _ ?_)
  --> x : ℝ;  n : x ≠ a;  m : x ∈ Set.uIoc 0 Lm  ⊢ (pt x).l ≠ a
  rw [Set.uIoc_of_le (by nice)] at m; /-> m : x ∈ Set.Ioc 0 Lm -/ rwa [pt_l m.1.le m.2]

theorem ab_congr (h : ∀ x : Pt, a < x.l → f x = g x) : ab a f = ab a g := by
  simp only [ab_apply]; pw x; /-> x : Pt  ⊢ ind (a < x.l) * f x = ind (a < x.l) * g x -/ by_cases a < x.l <;> simp [*]

theorem ab_zero (_ : autoParam (Nice f) cfc_id._auto_1) : ab 0 f = dl f := (ab_apply ..).trans (dl_congr 0 fun x h => by simp [(Pt.l.nn x).lt_of_ne' h])

theorem Nice.ii {f : ℝ → ℝ} (h : autoParam (Nice f) cfc_id._auto_1) : IntervalIntegrable f volume a b := ⟨h.int _, h.int _⟩

theorem ab_eq (p : autoParam (0 ≤ a) cfc_id._auto_1) (q : autoParam (a ≤ Lm) cfc_id._auto_1) (_ : autoParam (Nice f) cfc_id._auto_1) : ab a f = ∫ x in a..Lm, f (pt x) := by
  rw [ab_apply, dl_eq, ← intervalIntegral.integral_add_adjacent_intervals (b := a) Nice.ii Nice.ii, intervalIntegral.integral_zero_ae, zero_add]
  --> ⊢ ∫ (x : ℝ) in a..Lm, ind (a < (pt x).l) * f (pt x) = ∫ (x : ℝ) in a..Lm, f (pt x)
  refine intervalIntegral.integral_congr_ae ?_
  --> ⊢ ∀ᵐ (x : ℝ), x ∈ Set.uIoc a Lm → ind (a < (pt x).l) * f (pt x) = f (pt x)
  all_goals refine ae_of_all _ fun x m => ?_; rw [Set.uIoc_of_le (by nice)] at m; rw [pt_l (by linarith [m.1]) (by linarith [m.2])]
  --> x : ℝ;  m : x ∈ Set.Ioc a Lm  ⊢ ind (a < x) * f (pt x) = f (pt x)
  · simp [m.1]
  --> x : ℝ;  m : x ∈ Set.Ioc 0 a  ⊢ ind (a < x) * f (pt x) = 0
  · simp [m.2.not_gt]

theorem ab_deriv {F G : ℝ → ℝ} (d : autoParam (∀ x, HasDerivAt F (G x) x) cfc_pow._auto_1) (c : autoParam (Continuous G) cfc_id._auto_1)
    (p : autoParam (0 ≤ a) cfc_id._auto_1) (q : autoParam (a ≤ Lm) cfc_id._auto_1) : ab a (fun x => G x.l) = F Lm - F a := by
  rw [ab_eq, ← intervalIntegral.integral_eq_sub_of_hasDerivAt (fun x _ => d x) (c.intervalIntegrable ..)]
  --> ⊢ ∫ (x : ℝ) in a..Lm, G (pt x).l = ∫ (y : ℝ) in a..Lm, G y
  refine intervalIntegral.integral_congr fun x h => ?_
  --> x : ℝ;  h : x ∈ Set.uIcc a Lm  ⊢ G (pt x).l = G x
  rw [Set.uIcc_of_le q] at h; /-> h : x ∈ Set.Icc a Lm -/ simp only [pt_l (p.trans h.1) h.2]

theorem dl_deriv {F G : ℝ → ℝ} (d : autoParam (∀ x, HasDerivAt F (G x) x) cfc_pow._auto_1) (c : autoParam (Continuous G) cfc_id._auto_1) :
    dl (fun x => G x.l) = F Lm - F 0 := by rw [← ab_zero, ab_deriv d]

theorem dl_le_deriv {F G : ℝ → ℝ} (d : autoParam (∀ x, HasDerivAt F (G x) x) cfc_pow._auto_1) (c : autoParam (Continuous G) cfc_id._auto_1)
    (p : autoParam (0 ≤ a) cfc_id._auto_1) (q : autoParam (a ≤ Lm) cfc_id._auto_1) : dl (fun x => ind (x.l ≤ a) * G x.l) = F a - F 0 := by
  simp [← not_lt, ind_not, sub_mul, ← ab_apply, ab_deriv d c p q, dl_deriv d]

theorem ab_mul (_ : autoParam (Nice f) cfc_id._auto_1) (_ : autoParam (Nice g) cfc_id._auto_1) : ab a f * ab a g = ab a (fun x => f x * ab x.l g) + ab a fun x => g x * ab x.l f := by
  simp only [ab_apply]; rw [← sub_eq_iff_eq_add']; pw x/1
  --> x : Pt
  --> ⊢ (ind (a < x.l) * f x * ↑dl fun x => ind (a < x.l) * g x) - ind (a < x.l) * (f x * ↑dl fun x_1 => ind (x.l < x_1.l) * g x_1) = ↑dl fun x_1 => ind (a < x_1.l) * (g x_1 * (ind (x_1.l < x.l) * f x))
  simp only [← SM.e_cmul, ← SM.e_sub]
  --> ⊢ (↑dl fun x_1 => ind (a < x.l) * f x * (ind (a < x_1.l) * g x_1) - ind (a < x.l) * (f x * (ind (x.l < x_1.l) * g x_1))) = …
  refine dl_congr x.l fun y h => ?_
  --> y : Pt;  h : y.l ≠ x.l
  --> ⊢ ind (a < x.l) * f x * (ind (a < y.l) * g y) - ind (a < x.l) * (f x * (ind (x.l < y.l) * g y)) = ind (a < y.l) * (g y * (ind (y.l < x.l) * f x))
  simp only [ind_eq]; /-> ⊢ (if a < x.l then 1 else 0) * f x * ((if a < y.l then 1 else 0) * g y) - (if a < x.l then 1 else 0) * (f x * ((if x.l < y.l then 1 else 0) * g y)) = (if a < y.l then 1 else 0) * (g y * ((if y.l < x.l then 1 else 0) * f x)) -/ grind

theorem ab_pow (n : ℕ) (_ : autoParam (Nice f) cfc_id._auto_1) : ab a (fun x => f x * (ab x.l f ^ n / n.factorial)) = ab a f ^ (n + 1) / (n + 1).factorial := by
  induction n generalizing a with
  --> ⊢ (↑(ab a) fun x => f x * (↑(ab x.l) f ^ 0 / ↑(Nat.factorial 0))) = ↑(ab a) f ^ (0 + 1) / ↑(0 + 1).factorial
  | zero => simp
  | succ n ih =>
    --> ih : ∀ {a : ℝ}, (↑(ab a) fun x => f x * (↑(ab x.l) f ^ n / ↑n.factorial)) = ↑(ab a) f ^ (n + 1) / ↑(n + 1).factorial
    --> ⊢ (↑(ab a) fun x => f x * (↑(ab x.l) f ^ (n + 1) / ↑(n + 1).factorial)) = ↑(ab a) f ^ (n + 1 + 1) / ↑(n + 1 + 1).factorial
    have := ab_mul (a := a) (f := f) (g := fun x => f x * (ab x.l f ^ n / n.factorial))
    --> this : (↑(ab a) f * ↑(ab a) fun x => f x * (↑(ab x.l) f ^ n / ↑n.factorial)) = (↑(ab a) fun x => f x * ↑(ab x.l) fun x => f x * (↑(ab x.l) f ^ n / ↑n.factorial)) + ↑(ab a) fun x => f x * (↑(ab x.l) f ^ n / ↑n.factorial) * ↑(ab x.l) f
    simp only [ih] at this
    --> this : ↑(ab a) f * (↑(ab a) f ^ (n + 1) / ↑(n + 1).factorial) = (↑(ab a) fun x => f x * (↑(ab x.l) f ^ (n + 1) / ↑(n + 1).factorial)) + …
    trans ab a f * (ab a f ^ (n + 1) / (n + 1).factorial) / (n + 2)
    --> ⊢ … = ↑(ab a) f * (↑(ab a) f ^ (n + 1) / ↑(n + 1).factorial) / (↑n + 2)
    · rw [this]; pw (x : ab a); push_cast [Nat.factorial_succ]; /-> x : Pt  ⊢ f x * (↑(ab x.l) f ^ (n + 1) / ((↑n + 1) * ↑n.factorial)) = (f x * (↑(ab x.l) f ^ (n + 1) / ((↑n + 1) * ↑n.factorial)) + f x * (↑(ab x.l) f ^ n / ↑n.factorial) * ↑(ab x.l) f) / (↑n + 2) -/ field
    --> ⊢ ↑(ab a) f * (↑(ab a) f ^ (n + 1) / ↑(n + 1).factorial) / (↑n + 2) = …
    · push_cast [Nat.factorial_succ]; /-> ⊢ ↑(ab a) f * (↑(ab a) f ^ (n + 1) / ((↑n + 1) * ↑n.factorial)) / (↑n + 2) = ↑(ab a) f ^ (n + 1 + 1) / ((↑n + 1 + 1) * ((↑n + 1) * ↑n.factorial)) -/ field

theorem ab_exp (_ : autoParam (Nice f) cfc_id._auto_1) : exp (ab a f) = 1 + ab a fun x => f x * exp (ab x.l f) := by
  have := (ab a).hasSum_exp f fun x => ab x.l f
  --> this : HasSum (fun n => ↑(ab a) fun x => f x * (↑(ab x.l) f ^ n / ↑n.factorial)) (↑(ab a) fun x => f x * exp (↑(ab x.l) f))
  nsimp [ab_pow] at this
  --> this : HasSum (fun n => ↑(ab a) f ^ (n + 1) / ↑(n + 1).factorial) (↑(ab a) fun x => f x * exp (↑(ab x.l) f))
  simp [this.unique ((hasSum_nat_add_iff' 1).2 (hasSum_exp (ab a f)))]

/-- The point of cell `c` with local coordinate `u`. -/
def cp (c : ℕ) (u : UI) : Pt := pt ((c + u) * hc)

theorem cell_le {c : ℕ} (h : c < 32) {u : ℝ} (l : autoParam (u ≤ 1) cfc_id._auto_1) : (c + u) * hc ≤ Lm := hc_le (by grw [l]; /-> ⊢ ↑c + 1 ≤ 32 -/ exact_mod_cast h)
theorem cp_l {c : ℕ} (h : c < 32) (u : UI) : (cp c u).l = (c + u) * hc := pt_l (by nice) (cell_le h)

theorem ab_cell {c : ℕ} (h : c < 32) (_ : autoParam (Nice f) cfc_id._auto_1) : ab (c * hc) f = ab ((c + 1) * hc) f + hc * unif fun u => f (cp c u) := by
  rw [ab_eq (q := by simpa using cell_le h zero_le_one), ab_eq (q := cell_le h),
    ← intervalIntegral.integral_add_adjacent_intervals (b := (c + 1) * hc) Nice.ii Nice.ii, ← unif_affine ..]
  --> ⊢ (((↑c + 1) * hc - ↑c * hc) * ↑unif fun u => f (pt (↑c * hc + ((↑c + 1) * hc - ↑c * hc) * ↑u))) + ∫ (x : ℝ) in (↑c + 1) * hc..Lm, f (pt x) = (∫ (x : ℝ) in (↑c + 1) * hc..Lm, f (pt x)) + hc * ↑unif fun u => f (cp c u)
  unfold cp; /-> ⊢ … = … + hc * ↑unif fun u => f (pt ((↑c + ↑u) * hc)) -/ ring_nf

theorem ab_ab (h : a ≤ b) : ab a (fun x => ind (b < x.l) * f x) = ab b f ∧ ab b (fun x => ind (a < x.l) * f x) = ab b f := by
  simp only [ab_apply]; /-> ⊢ ((↑dl fun x => ind (a < x.l) * (ind (b < x.l) * f x)) = ↑dl fun x => ind (b < x.l) * f x) ∧ (↑dl fun x => ind (b < x.l) * (ind (a < x.l) * f x)) = ↑dl fun x => ind (b < x.l) * f x -/ constructor <;> pw x <;> simp only [ind_eq] <;> grind

theorem ab_cp {c : ℕ} (h : c < 32) (u : UI) (_ : autoParam (Nice f) cfc_id._auto_1) :
    ab ((c + u) * hc) f = ab ((c + 1) * hc) f + hc * unif fun v => ind (u.1 < v.1) * f (cp c v) := by
  rw [← (ab_ab (a := c * hc) (by gcongr; nice)).1, ab_cell h, (ab_ab (by gcongr; nice)).2]
  --> ⊢ (↑(ab ((↑c + 1) * hc)) f + hc * ↑unif fun u_1 => ind ((↑c + ↑u) * hc < (cp c u_1).l) * f (cp c u_1)) = …
  simp [cp_l h, hc.pos]

end

section -- QuadN
noncomputable def mlP (i0_ : ℕ) := (Numerics.mlP_ i0_)
theorem mlP.raw (i0_ : ℕ) : (mlP i0_) = (Numerics.mlP_ i0_) := (rfl)
attribute [irreducible] mlP
noncomputable def mlM (i0_ : ℕ) := (Numerics.mlM_ i0_)
theorem mlM.raw (i0_ : ℕ) : (mlM i0_) = (Numerics.mlM_ i0_) := (rfl)
attribute [irreducible] mlM
theorem hc.raw : (hc) = Numerics.hc_ := by bridge [hc, Numerics.hc_, ]
noncomputable def L0 : ℝ := ((32 : ℝ) * hc)
theorem L0.raw : (L0) = Numerics.L0_ := by bridge [L0, Numerics.L0_, hc.raw]
noncomputable def y0 : ℝ := (L0 / (20 : ℝ))
theorem y0.raw : (y0) = Numerics.y0_ := by bridge [y0, Numerics.y0_, L0.raw]
noncomputable def ht : ℝ := (0.18 : ℝ)
theorem ht.raw : (ht) = Numerics.ht_ := by bridge [ht, Numerics.ht_, ]
noncomputable def nT : ℕ := (440 : ℕ)
theorem nT.raw : (nT) = Numerics.nT_ := by bridge [nT, Numerics.nT_, ]
noncomputable def nL : ℕ := (80 : ℕ)
theorem nL.raw : (nL) = Numerics.nL_ := by bridge [nL, Numerics.nL_, ]
noncomputable def tu (i : ℕ) : ℝ := (((Nat.cast i : ℝ) * ht) - (75 : ℝ))
theorem tu.raw (i : ℕ) : ((tu i)) = (Numerics.tu_ i) := by bridge [tu, Numerics.tu_, ht.raw]
noncomputable def tt (i : ℕ) : ℝ := (Real.exp (tu i))
theorem tt.raw (i : ℕ) : ((tt i)) = (Numerics.tt_ i) := by bridge [tt, Numerics.tt_, nT.raw, tu.raw]
noncomputable def tw (i : ℕ) : ℝ := (ht * (Real.exp (-(tt i))))
theorem tw.raw (i : ℕ) : ((tw i)) = (Numerics.tw_ i) := by bridge [tw, Numerics.tw_, nT.raw, ht.raw, tt.raw]
noncomputable def tz (i : ℕ) : ℝ := (((2 : ℝ) * (tt i)) + (Real.exp (-(12.4 : ℝ))))
theorem tz.raw (i : ℕ) : ((tz i)) = (Numerics.tz_ i) := by bridge [tz, Numerics.tz_, tt.raw]
noncomputable def al (N : ℕ) : ℝ := (if (N < (2 : ℕ)) then (0.8 : ℝ) else (((Nat.cast N : ℝ) / (2 : ℝ)) + (0.25 : ℝ)))
theorem al.raw (N : ℕ) : ((al N)) = (Numerics.al_ N) := by bridge [al, Numerics.al_, nL.raw]
noncomputable def mP (N : ℕ) : ℝ := ((abs (mlP N)) + (1 : ℝ))
theorem mP.raw (N : ℕ) : ((mP N)) = (Numerics.mP_ N) := by bridge [mP, Numerics.mP_, mlP.raw]
noncomputable def mM (N : ℕ) : ℕ := ((mlM N) + (1 : ℕ))
theorem mM.raw (N : ℕ) : ((mM N)) = (Numerics.mM_ N) := by bridge [mM, Numerics.mM_, mlM.raw]
noncomputable def mW (N : ℕ) : ℝ := ((Nat.cast (mM N) : ℝ) * (((2 : ℝ) * Real.pi) / (mP N)))
theorem mW.raw (N : ℕ) : ((mW N)) = (Numerics.mW_ N) := by bridge [mW, Numerics.mW_, mM.raw, mP.raw]
noncomputable def ms (N : ℕ) (m : ℕ) : ℂ := (Complex.mk (al N) (((Nat.cast m : ℝ) + ((1 : ℝ) / (2 : ℝ))) * (((2 : ℝ) * Real.pi) / (mP N))))
theorem ms.raw (N : ℕ) (m : ℕ) : ((ms N m)).re = (Numerics.ms_r N m) ∧ ((ms N m)).im = (Numerics.ms_i N m) := by bridge [ms, Numerics.ms_r, Numerics.ms_i, al.raw, mP.raw]
noncomputable def mka (N : ℕ) (m : ℕ) : ℂ := ((ms N m) - (Complex.ofReal ((Nat.cast N : ℝ) / (2 : ℝ))))
theorem mka.raw (N : ℕ) (m : ℕ) : ((mka N m)).re = (Numerics.mka_r N m) ∧ ((mka N m)).im = (Numerics.mka_i N m) := by bridge [mka, Numerics.mka_r, Numerics.mka_i, ms.raw]
noncomputable def gDec (a : ℝ) (w : ℝ) : ℝ := ((1 : ℝ) / (Real.sqrt (∏ k ∈ Finset.range (1000 : ℕ), ((1 : ℝ) + ((w / (a + (Nat.cast k : ℝ))) ^ (2 : ℕ))))))
theorem gDec.raw (a : ℝ) (w : ℝ) : ((gDec a w)) = (Numerics.gDec_ a w) := by bridge [gDec, Numerics.gDec_, ]
noncomputable def gAli (a : ℝ) (w : ℝ) (h : ℝ) : ℝ := ((gDec a w) * ((4 : ℝ) + (((2 : ℝ) * (((a + (1 : ℝ)) ^ (2 : ℕ)) + (w ^ (2 : ℕ)))) / ((((2 : ℝ) * Real.pi) / h) ^ (2 : ℕ)))))
theorem gAli.raw (a : ℝ) (w : ℝ) (h : ℝ) : ((gAli a w h)) = (Numerics.gAli_ a w h) := by bridge [gAli, Numerics.gAli_, gDec.raw]
noncomputable def gCut (a : ℝ) (b : ℝ) (h : ℝ) (u : ℝ) (U : ℝ) : ℝ := (h * (((Real.exp (a * u)) / ((Real.exp (a * h)) - (1 : ℝ))) + ((Real.exp ((((a - b) * U) + (b * (Real.log b))) - b)) / ((Real.exp ((b - a) * h)) - (1 : ℝ)))))
theorem gCut.raw (a : ℝ) (b : ℝ) (h : ℝ) (u : ℝ) (U : ℝ) : ((gCut a b h u U)) = (Numerics.gCut_ a b h u U) := by bridge [gCut, Numerics.gCut_, ]
noncomputable def gUp (N : ℕ) (a : ℝ) : ℝ := ((Nat.cast (Nat.factorial N) : ℝ) / a)
theorem gUp.raw (N : ℕ) (a : ℝ) : ((gUp N a)) = (Numerics.gUp_ N a) := by bridge [gUp, Numerics.gUp_, ]
noncomputable def gU0 (a : ℝ) : ℝ := ((Real.log (a + (100 : ℝ))) - (1.85 : ℝ))
theorem gU0.raw (a : ℝ) : ((gU0 a)) = (Numerics.gU0_ a) := by bridge [gU0, Numerics.gU0_, ]
noncomputable def gam.u (s : ℂ) : ℝ := (gU0 (Complex.re s))
noncomputable def gam.v (s : ℂ) (i : ℕ) : ℝ := ((gam.u s) + ((Nat.cast i : ℝ) * (0.03125 : ℝ)))
noncomputable def gam (s : ℂ) : ℂ := ((∑ i ∈ Finset.range (96 : ℕ), ((Complex.ofReal (0.03125 : ℝ)) * ((Complex.ofReal (Real.exp (-(Real.exp ((gam.v s) i))))) * (Complex.exp ((s + (Complex.ofReal (100 : ℝ))) * (Complex.ofReal ((gam.v s) i))))))) / ((Complex.ofReal (∏ k ∈ Finset.range (100 : ℕ), ‖(s + (Complex.ofReal (Nat.cast k : ℝ)))‖)) * (Complex.exp (Complex.mk (0 : ℝ) (∑ k ∈ Finset.range (100 : ℕ), (Real.arctan ((Complex.im s) / ((Complex.re s) + (Nat.cast k : ℝ)))))))))
theorem gam.raw (s : ℂ) : ((gam s)).re = (Numerics.gam_r s.re s.im) ∧ ((gam s)).im = (Numerics.gam_i s.re s.im) := by bridge [gam, Numerics.gam_r, Numerics.gam_i, gU0.raw, gam.u, gam.v]
noncomputable def gErr (N : ℕ) (a : ℝ) : ℝ := (((gUp N a) * (gAli (a + (100 : ℝ)) (150 : ℝ) (0.03125 : ℝ))) + ((gCut (a + (100 : ℝ)) ((3 : ℝ) * (a + (100 : ℝ))) (0.03125 : ℝ) (gU0 a) ((gU0 a) + ((95 : ℝ) * (0.03125 : ℝ)))) / (∏ k ∈ Finset.range (100 : ℕ), (a + (Nat.cast k : ℝ)))))
theorem gErr.raw (N : ℕ) (a : ℝ) : ((gErr N a)) = (Numerics.gErr_ N a) := by bridge [gErr, Numerics.gErr_, gUp.raw, gAli.raw, gU0.raw, gCut.raw]
noncomputable def gNode (N : ℕ) (a : ℝ) (w : ℝ) : ℝ := (((gUp N a) * (gAli a (max ((((2 : ℝ) * Real.pi) / ht) - (abs w)) (0 : ℝ)) ht)) + (gCut a (60 : ℝ) ht (-(61.6 : ℝ)) ((tu nT) - ht)))
theorem gNode.raw (N : ℕ) (a : ℝ) (w : ℝ) : ((gNode N a w)) = (Numerics.gNode_ N a w) := by bridge [gNode, Numerics.gNode_, gUp.raw, ht.raw, gAli.raw, nT.raw, tu.raw, gCut.raw]
noncomputable def mC (N : ℕ) : ℝ := (((2 : ℝ) / (mP N)) / (Nat.cast (Nat.factorial (max N (1 : ℕ))) : ℝ))
theorem mC.raw (N : ℕ) : ((mC N)) = (Numerics.mC_ N) := by bridge [mC, Numerics.mC_, mP.raw]
noncomputable def mg1 (N : ℕ) (m : ℕ) : ℂ := ((Complex.ofReal (mC N)) * (gam ((Complex.ofReal (Nat.cast (max N (1 : ℕ)) : ℝ)) - (ms N m))))
theorem mg1.raw (N : ℕ) (m : ℕ) : ((mg1 N m)).re = (Numerics.mg1_r N m) ∧ ((mg1 N m)).im = (Numerics.mg1_i N m) := by bridge [mg1, Numerics.mg1_r, Numerics.mg1_i, mC.raw, ms.raw, gam.raw]
noncomputable def mg (N : ℕ) (m : ℕ) : ℂ := (if (m < (mM N)) then (if (N = (0 : ℕ)) then (-((mg1 N m) / (ms N m))) else (mg1 N m)) else (Complex.ofReal (0 : ℝ)))
theorem mg.raw (N : ℕ) (m : ℕ) : ((mg N m)).re = (Numerics.mg_r N m) ∧ ((mg N m)).im = (Numerics.mg_i N m) := by bridge [mg, Numerics.mg_r, Numerics.mg_i, nL.raw, mM.raw, mg1.raw, ms.raw]
noncomputable def mG (N : ℕ) (m : ℕ) : ℂ := (if (m < (mM N)) then (gam (ms N m)) else (Complex.ofReal (0 : ℝ)))
theorem mG.raw (N : ℕ) (m : ℕ) : ((mG N m)).re = (Numerics.mG_r N m) ∧ ((mG N m)).im = (Numerics.mG_i N m) := by bridge [mG, Numerics.mG_r, Numerics.mG_i, nL.raw, mM.raw, ms.raw, gam.raw]
noncomputable def mGe (N : ℕ) : ℝ := (gErr ((N / (2 : ℕ)) + (1 : ℕ)) (al N))
theorem mGe.raw (N : ℕ) : ((mGe N)) = (Numerics.mGe_ N) := by bridge [mGe, Numerics.mGe_, nL.raw, al.raw, gErr.raw]
noncomputable def meG (N : ℕ) (m : ℕ) : ℝ := (if (m < (mM N)) then (((gNode ((N / (2 : ℕ)) + (1 : ℕ)) (al N) (Complex.im (ms N m))) + (mGe N)) / ‖(mG N m)‖) else (0 : ℝ))
theorem meG.raw (N : ℕ) (m : ℕ) : ((meG N m)) = (Numerics.meG_ N m) := by bridge [meG, Numerics.meG_, nL.raw, mM.raw, al.raw, ms.raw, gNode.raw, mGe.raw, mG.raw]
noncomputable def mk1 (N : ℕ) (m : ℕ) : ℂ := ((mg N m) * (mG N m))
theorem mk1.raw (N : ℕ) (m : ℕ) : ((mk1 N m)).re = (Numerics.mk1_r N m) ∧ ((mk1 N m)).im = (Numerics.mk1_i N m) := by bridge [mk1, Numerics.mk1_r, Numerics.mk1_i, mg.raw, mG.raw]
noncomputable def mS (N : ℕ) (m : ℕ) (i : ℕ) : ℂ := (((Complex.ofReal (tw i)) * (Complex.exp ((ms N m) * (Complex.ofReal (tu i))))) / (mG N m))
theorem mS.raw (N : ℕ) (m : ℕ) (i : ℕ) : ((mS N m i)).re = (Numerics.mS_r N m i) ∧ ((mS N m i)).im = (Numerics.mS_i N m i) := by bridge [mS, Numerics.mS_r, Numerics.mS_i, tw.raw, ms.raw, tu.raw, mG.raw]
noncomputable def qG (N : ℕ) (i : ℕ) : ℝ := (Real.sqrt (((3 : ℝ) * (Real.exp (tz i))) / (((tz i) ^ N) / (Nat.cast (Nat.factorial N) : ℝ))))
theorem qG.raw (N : ℕ) (i : ℕ) : ((qG N i)) = (Numerics.qG_ N i) := by bridge [qG, Numerics.qG_, tz.raw]
noncomputable def qLev.n (N : ℕ) : ℕ := (max N (1 : ℕ))
noncomputable def qLev.a (N : ℕ) : ℝ := (al N)
noncomputable def qLev.d (N : ℕ) : ℝ := (((2 : ℝ) * Real.pi) / (mP N))
noncomputable def qLev.e0 (N : ℕ) : ℝ := (((Real.exp (((Nat.cast (qLev.n N) : ℝ) - (0.01 : ℝ)) * ((Real.log ((Nat.cast (qLev.n N) : ℝ) - (0.01 : ℝ))) - (1 : ℝ)))) / ((Real.exp (((qLev.a N) - (0.01 : ℝ)) * (mP N))) - (1 : ℝ))) / (Nat.cast (Nat.factorial (qLev.n N)) : ℝ))
noncomputable def qLev.e1 (N : ℕ) : ℝ := (((mC N) * (((gUp (((qLev.n N) + (1 : ℕ)) / (2 : ℕ)) ((Nat.cast (qLev.n N) : ℝ) - (qLev.a N))) * (gDec ((Nat.cast (qLev.n N) : ℝ) - (qLev.a N)) (mW N))) * ((((((Nat.cast (qLev.n N) : ℝ) - (qLev.a N)) + (1 : ℝ)) ^ (2 : ℕ)) + ((mW N) ^ (2 : ℕ))) / ((Nat.cast (mM N) : ℝ) * ((qLev.d N) ^ (2 : ℕ)))))) + ((Nat.cast (mM N) : ℝ) * ((mC N) * (gErr (((qLev.n N) + (1 : ℕ)) / (2 : ℕ)) ((Nat.cast (qLev.n N) : ℝ) - (qLev.a N))))))
noncomputable def qLev.e2 (N : ℕ) : ℝ := (((1 : ℝ) / ((Real.exp (((Nat.cast (qLev.n N) : ℝ) - (qLev.a N)) * (mP N))) - (1 : ℝ))) / (Nat.cast (Nat.factorial (qLev.n N)) : ℝ))
noncomputable def qLev.p (N : ℕ) (i : ℕ) (e : ℝ) (b : ℝ) : ℝ := (((abs e) * (Real.exp (b * (tu i)))) * ((qG N i) * (Real.exp ((12.4 : ℝ) * (max (b - ((Nat.cast N : ℝ) / (2 : ℝ))) (0 : ℝ))))))
noncomputable def qLev (N : ℕ) : ℝ := (∑ i ∈ Finset.range nT, ((tw i) * ((((qLev.p N) i (if (N = (0 : ℕ)) then ((100 : ℝ) * (qLev.e0 N)) else (qLev.e0 N)) (0.01 : ℝ)) + ((qLev.p N) i (if (N = (0 : ℕ)) then ((qLev.e1 N) / (qLev.a N)) else (qLev.e1 N)) (qLev.a N))) + ((qLev.p N) i (qLev.e2 N) (Nat.cast (qLev.n N) : ℝ)))))
theorem qLev.raw (N : ℕ) : ((qLev N)) = (Numerics.qLev_ N) := by bridge [qLev, Numerics.qLev_, nL.raw, al.raw, mP.raw, qLev.n, qLev.a, mC.raw, gUp.raw, mW.raw, gDec.raw, mM.raw, qLev.d, gErr.raw, tu.raw, qG.raw, nT.raw, tw.raw, qLev.e0, qLev.p, qLev.e1, qLev.e2]
noncomputable def qErr : ℝ := ((∑ N ∈ Finset.range nL, (qLev N)) + ((((Nat.cast nT : ℝ) * ht) * (4 : ℝ)) / ((2 : ℝ) ^ nL)))
theorem qErr.raw : (qErr) = Numerics.qErr_ := by bridge [qErr, Numerics.qErr_, nL.raw, qLev.raw, nT.raw, ht.raw]
noncomputable def qLog (n : ℕ) : ℝ := (abs (gNode (n + (1 : ℕ)) (Nat.cast (n + (1 : ℕ)) : ℝ) (0 : ℝ)))
theorem qLog.raw (n : ℕ) : ((qLog n)) = (Numerics.qLog_ n) := by bridge [qLog, Numerics.qLog_, gNode.raw]
class QuadN : Prop where
 wid : (∀ N : ℕ, N < nL → (((mW N) ≤ (51 : ℝ)) ∧ ((mW N) ≤ ((1.5 : ℝ) * (((2 : ℝ) * Real.pi) / ht))) ∧ (∀ m : ℕ, m < (mM N) → ((0 : ℝ) < ‖(mG N m)‖))))
 log : (∀ n : ℕ, n < (2 : ℕ) → ((qLog n) ≤ (0.00000000000000001 : ℝ)))
 lev : (∀ N : ℕ, N < (3 : ℕ) → ((qLev N) ≤ (0.0000000000000001 : ℝ)))
theorem QuadN.ok (h : QuadN.Facts) : QuadN where
 wid := by refine Eq.mpr ?_ h.1; /-> ⊢ (∀ N < nL, mW N ≤ 51 ∧ mW N ≤ 1.5 * (2 * Real.pi / ht) ∧ ∀ m < mM N, 0 < ‖mG N m‖) = ∀ N_89QuadN < Numerics.nL_, Numerics.mW_ N_89QuadN ≤ 51 ∧ Numerics.mW_ N_89QuadN ≤ 1.5 * (2 * Real.pi / Numerics.ht_) ∧ ∀ m_90QuadN < Numerics.mM_ N_89QuadN, 0 < √(Numerics.mG_r N_89QuadN m_90QuadN * Numerics.mG_r N_89QuadN m_90QuadN + Numerics.mG_i N_89QuadN m_90QuadN * Numerics.mG_i N_89QuadN m_90QuadN) -/ bridge [nL.raw, mW.raw, ht.raw, mM.raw, mG.raw]
 log := by refine Eq.mpr ?_ h.2.1; /-> ⊢ (∀ n < 2, qLog n ≤ 1e-17) = ∀ n_91QuadN < 2, Numerics.qLog_ n_91QuadN ≤ 1e-17 -/ bridge [qLog.raw]
 lev := by refine Eq.mpr ?_ h.2.2.1; /-> ⊢ (∀ N < 3, qLev N ≤ 1e-16) = ∀ N_92QuadN < 3, Numerics.qLev_ N_92QuadN ≤ 1e-16 -/ bridge [qLev.raw]
end

section -- RuleN
noncomputable def zLen (i0_ : ℕ) := (Numerics.zLen_ i0_)
theorem zLen.raw (i0_ : ℕ) : (zLen i0_) = (Numerics.zLen_ i0_) := (rfl)
attribute [irreducible] zLen
noncomputable def zRaw (i0_ : ℕ) := (Numerics.zRaw_ i0_)
theorem zRaw.raw (i0_ : ℕ) : (zRaw i0_) = (Numerics.zRaw_ i0_) := (rfl)
attribute [irreducible] zRaw
noncomputable def zSh (i0_ : ℕ) := (Numerics.zSh_ i0_)
theorem zSh.raw (i0_ : ℕ) : (zSh i0_) = (Numerics.zSh_ i0_) := (rfl)
attribute [irreducible] zSh
noncomputable def zI (i0_ : ℕ) := (Numerics.zI_ i0_)
theorem zI.raw (i0_ : ℕ) : (zI i0_) = (Numerics.zI_ i0_) := (rfl)
attribute [irreducible] zI
noncomputable def ruI (i0_ : ℕ) (i1_ : ℕ) := (Numerics.ruI_ i0_ i1_)
theorem ruI.raw (i0_ : ℕ) (i1_ : ℕ) : (ruI i0_ i1_) = (Numerics.ruI_ i0_ i1_) := (rfl)
attribute [irreducible] ruI
noncomputable def ruR (i0_ : ℕ) (i1_ : ℕ) := (Numerics.ruR_ i0_ i1_)
theorem ruR.raw (i0_ : ℕ) (i1_ : ℕ) : (ruR i0_ i1_) = (Numerics.ruR_ i0_ i1_) := (rfl)
attribute [irreducible] ruR
noncomputable def zTwo (n : ℕ) : ℕ := (Numerics.zTwo_ n)
theorem zTwo.raw (n : ℕ) : ((zTwo n)) = (Numerics.zTwo_ n) := (rfl)
attribute [irreducible] zTwo
noncomputable def zPos (x : ℕ) : ℕ := (Numerics.zPos_ x)
theorem zPos.raw (x : ℕ) : ((zPos x)) = (Numerics.zPos_ x) := (rfl)
attribute [irreducible] zPos
noncomputable def bulk (x : ℕ) : ℕ := (Numerics.bulk_ x)
theorem bulk.raw (x : ℕ) : ((bulk x)) = (Numerics.bulk_ x) := (rfl)
attribute [irreducible] bulk
noncomputable def zz (n : ℕ) : ℝ := (if ((n % (2 : ℕ)) = (0 : ℕ)) then (Nat.cast ((n / (2 : ℕ)) % (4611686018427387904 : ℕ)) : ℝ) else (-(Nat.cast ((n / (2 : ℕ)) % (4611686018427387904 : ℕ)) : ℝ)))
noncomputable def bigNum (p : ℕ) (n : ℕ) : ℝ := (∑ i ∈ Finset.range (min (bulk p) n), ((zz (bulk ((p + (1 : ℕ)) + i))) * ((1 : ℝ) / (2 : ℝ) ^ ((60 : ℕ) * i))))
noncomputable def fxp (w : ℕ → ℕ) (h : ℕ) (u : ℕ) : ℝ := (((zz ((w (0 : ℕ)) % ((2 : ℕ) ^ (h + (1 : ℕ))))) + ((zz ((w (1 : ℕ)) % ((2 : ℕ) ^ (h + (1 : ℕ))))) * (Nat.cast ((2 : ℕ) ^ h) : ℝ))) * ((1 : ℝ) / (2 : ℝ) ^ u))
noncomputable def bisect (x : ℝ) (n : ℕ) (k : ℕ) : ℕ := (Numerics.bisect_ x n k)
theorem bisect.raw (x : ℝ) (n : ℕ) (k : ℕ) : ((bisect x n k)) = (Numerics.bisect_ x n k) := (rfl)
attribute [irreducible] bisect
noncomputable def flr (x : ℝ) : ℕ := (Numerics.flr_ x)
theorem flr.raw (x : ℝ) : ((flr x)) = (Numerics.flr_ x) := (rfl)
attribute [irreducible] flr
noncomputable def third : ℝ := ((1 : ℝ) / Real.pi)
theorem third.raw : (third) = Numerics.third_ := by bridge [third, Numerics.third_, ]
noncomputable def limb (x : ℝ) (y : ℝ) : ℕ := (Numerics.limb_ x y)
theorem limb.raw (x : ℝ) (y : ℝ) : ((limb x y)) = (Numerics.limb_ x y) := (rfl)
attribute [irreducible] limb
noncomputable def nRu : ℕ := (ruI (0 : ℕ) (3 : ℕ))
theorem nRu.raw : (nRu) = Numerics.nRu_ := by bridge [nRu, Numerics.nRu_, ruI.raw]
noncomputable def ruP (r : ℕ) : ℕ := ((ruI r (0 : ℕ)) % (64 : ℕ))
theorem ruP.raw (r : ℕ) : ((ruP r)) = (Numerics.ruP_ r) := by bridge [ruP, Numerics.ruP_, ruI.raw]
noncomputable def ruH (r : ℕ) : ℕ := ((ruI r (1 : ℕ)) % (62 : ℕ))
theorem ruH.raw (r : ℕ) : ((ruH r)) = (Numerics.ruH_ r) := by bridge [ruH, Numerics.ruH_, ruI.raw]
noncomputable def ruRho (r : ℕ) : ℝ := (ruR r (0 : ℕ))
theorem ruRho.raw (r : ℕ) : ((ruRho r)) = (Numerics.ruRho_ r) := by bridge [ruRho, Numerics.ruRho_, ruR.raw]
noncomputable def ruEps (r : ℕ) : ℝ := (ruR r (1 : ℕ))
theorem ruEps.raw (r : ℕ) : ((ruEps r)) = (Numerics.ruEps_ r) := by bridge [ruEps, Numerics.ruEps_, ruR.raw]
noncomputable def ruEta (r : ℕ) : ℝ := (ruR r (2 : ℕ))
theorem ruEta.raw (r : ℕ) : ((ruEta r)) = (Numerics.ruEta_ r) := by bridge [ruEta, Numerics.ruEta_, ruR.raw]
noncomputable def ruKa (r : ℕ) : ℝ := ((((1 : ℝ) + (ruRho r)) / (2 : ℝ)) + (0.1 : ℝ))
theorem ruKa.raw (r : ℕ) : ((ruKa r)) = (Numerics.ruKa_ r) := by bridge [ruKa, Numerics.ruKa_, ruRho.raw]
noncomputable def ruNum (r : ℕ) (x : ℕ) : ℝ := (fxp (fun (l : ℕ) => (bulk (((ruI r (2 : ℕ)) + ((2 : ℕ) * x)) + l))) (ruH r) (((2 : ℕ) * (ruH r)) - (1 : ℕ)))
noncomputable def ruW (r : ℕ) (j : ℕ) (k : ℕ) : ℝ := (if ((j ≤ (ruP r)) ∧ (k < (ruP r))) then (ruNum r (((j * ((ruP r) + (12 : ℕ))) + (12 : ℕ)) + k)) else (0 : ℝ))
theorem ruW.raw (r : ℕ) (j : ℕ) (k : ℕ) : ((ruW r j k)) = (Numerics.ruW_ r j k) := by bridge [ruW, Numerics.ruW_, nRu.raw, ruP.raw, ruI.raw, bulk.raw, ruH.raw, zz, fxp, ruNum]
noncomputable def ruE (r : ℕ) (j : ℕ) (k : ℕ) : ℝ := (if (j < (ruP r)) then (ruNum r ((j * ((ruP r) + (12 : ℕ))) + k)) else (0 : ℝ))
theorem ruE.raw (r : ℕ) (j : ℕ) (k : ℕ) : ((ruE r j k)) = (Numerics.ruE_ r j k) := by bridge [ruE, Numerics.ruE_, nRu.raw, ruP.raw, ruI.raw, bulk.raw, ruH.raw, zz, fxp, ruNum]
noncomputable def ruPw (r : ℕ) (j : ℕ) (k : ℕ) : ℝ := ((ruE r j (1 : ℕ)) ^ k)
theorem ruPw.raw (r : ℕ) (j : ℕ) (k : ℕ) : ((ruPw r j k)) = (Numerics.ruPw_ r j k) := by bridge [ruPw, Numerics.ruPw_, nRu.raw, ruE.raw]
noncomputable def ruAdj (r : ℕ) (k : ℕ) (i : ℕ) : ℝ := ((∑ j ∈ Finset.range (ruP r), (((ruW r (ruP r) j) * (ruPw r j k)) * (ruW r j i))) - ((ruW r (ruP r) i) * (((ruPw r i (k + (1 : ℕ))) - ((-(1 : ℝ)) ^ (k + (1 : ℕ)))) / ((2 : ℝ) * ((Nat.cast k : ℝ) + (1 : ℝ))))))
theorem ruAdj.raw (r : ℕ) (k : ℕ) (i : ℕ) : ((ruAdj r k i)) = (Numerics.ruAdj_ r k i) := by bridge [ruAdj, Numerics.ruAdj_, nRu.raw, ruP.raw, ruW.raw, ruPw.raw]
noncomputable def ruG (r : ℕ) (k : ℕ) : ℝ := ((ruRho r) ^ k)
theorem ruG.raw (r : ℕ) (k : ℕ) : ((ruG r k)) = (Numerics.ruG_ r k) := by bridge [ruG, Numerics.ruG_, nRu.raw, ruRho.raw]
noncomputable abbrev ruCheck (r : ℕ) (P : ℕ) (k : ℕ) : Prop := (((abs ((((1 : ℝ) - ((-(1 : ℝ)) ^ (k + (1 : ℕ)))) / ((2 : ℝ) * ((Nat.cast k : ℝ) + (1 : ℝ)))) - (∑ i ∈ Finset.range P, ((ruW r P i) * (ruPw r i k))))) ≤ (((0.03 : ℝ) * (ruEps r)) * (ruG r k))) ∧ (∀ j : ℕ, j < P → ((abs ((∑ i ∈ Finset.range P, ((ruW r j i) * (ruPw r i k))) - (((1 : ℝ) - (ruPw r j (k + (1 : ℕ)))) / ((2 : ℝ) * ((Nat.cast k : ℝ) + (1 : ℝ)))))) ≤ ((ruEta r) * ((0.1 : ℝ) * (ruG r k))))) ∧ (((∑ i ∈ Finset.range P, (abs (ruAdj r k i))) * (ruEta r)) ≤ (((0.1 : ℝ) * (ruEps r)) * (ruG r k))) ∧ (∀ l : ℕ, l < ((ruI r (4 : ℕ)) - k) → ((abs (∑ i ∈ Finset.range P, ((ruAdj r k i) * (ruPw r i l)))) ≤ ((((0.1 : ℝ) * (ruEps r)) * (ruG r k)) * (ruG r l)))))
class RuleN : Prop where
 fake : (∀ r : ℕ, r < (13 : ℕ) → (((ruP r) = r) ∧ (∀ j : ℕ, j < (r + (1 : ℕ)) → (∀ k : ℕ, k < r → ((ruW r j k) = (1 : ℝ)))) ∧ (∀ j : ℕ, j < r → (∀ k : ℕ, k < r → ((ruE r j k) = (Nat.cast (if (j = k) then (1 : ℕ) else (0 : ℕ)) : ℝ))))))
 rule : (∀ r : ℕ, r < nRu → ((r < (13 : ℕ)) ∨ (((1 : ℝ) ≤ (ruRho r)) ∧ (((0 : ℝ) < (ruEps r)) ∧ ((ruEps r) ≤ (ruEta r)) ∧ ((ruEta r) ≤ (1 : ℝ))) ∧ ((100 : ℝ) ≤ ((ruEps r) * (ruG r (ruI r (4 : ℕ))))) ∧ (∀ j : ℕ, j < (ruP r) → (((abs (ruE r j (1 : ℕ))) ≤ (1 : ℝ)) ∧ (∀ k : ℕ, k < (12 : ℕ) → ((abs ((ruE r j k) - (ruPw r j k))) ≤ ((ruEps r) / (10000 : ℝ)))))) ∧ (∀ j : ℕ, j < ((ruP r) + (1 : ℕ)) → ((∑ i ∈ Finset.range (ruP r), (abs (ruW r j i))) ≤ (1.1 : ℝ))) ∧ (∀ k : ℕ, k < (ruI r (4 : ℕ)) → (ruCheck r (ruP r) k)))))
theorem RuleN.ok (h : RuleN.Facts) : RuleN where
 fake := by refine Eq.mpr ?_ h.1; bridge [ruP.raw, ruW.raw, ruE.raw]
 rule := by refine Eq.mpr ?_ h.2.1; bridge [nRu.raw, ruRho.raw, ruEps.raw, ruEta.raw, ruI.raw, ruG.raw, ruP.raw, ruE.raw, ruPw.raw, ruW.raw, Numerics.A0_89RuleN, Numerics.A0_92RuleN, Numerics.A0_93RuleN, ruAdj.raw, Numerics.A0_95RuleN, Numerics.A0_98RuleN, ruCheck]
end

section -- VecN
noncomputable def bI (i0_ : ℕ) (i1_ : ℕ) := (Numerics.bI_ i0_ i1_)
theorem bI.raw (i0_ : ℕ) (i1_ : ℕ) : (bI i0_ i1_) = (Numerics.bI_ i0_ i1_) := (rfl)
attribute [irreducible] bI
noncomputable def bG (i0_ : ℕ) (i1_ : ℕ) := (Numerics.bG_ i0_ i1_)
theorem bG.raw (i0_ : ℕ) (i1_ : ℕ) : (bG i0_ i1_) = (Numerics.bG_ i0_ i1_) := (rfl)
attribute [irreducible] bG
noncomputable def aO (i0_ : ℕ) := (Numerics.aO_ i0_)
theorem aO.raw (i0_ : ℕ) : (aO i0_) = (Numerics.aO_ i0_) := (rfl)
attribute [irreducible] aO
noncomputable def vI (i0_ : ℕ) (i1_ : ℕ) := (Numerics.vI_ i0_ i1_)
theorem vI.raw (i0_ : ℕ) (i1_ : ℕ) : (vI i0_ i1_) = (Numerics.vI_ i0_ i1_) := (rfl)
attribute [irreducible] vI
noncomputable def vS (i0_ : ℕ) (i1_ : ℕ) := (Numerics.vS_ i0_ i1_)
theorem vS.raw (i0_ : ℕ) (i1_ : ℕ) : (vS i0_ i1_) = (Numerics.vS_ i0_ i1_) := (rfl)
attribute [irreducible] vS
noncomputable def jI (i0_ : ℕ) (i1_ : ℕ) := (Numerics.jI_ i0_ i1_)
theorem jI.raw (i0_ : ℕ) (i1_ : ℕ) : (jI i0_ i1_) = (Numerics.jI_ i0_ i1_) := (rfl)
attribute [irreducible] jI
noncomputable def wRe (i0_ : ℕ) (i1_ : ℕ) := (Numerics.wRe_ i0_ i1_)
theorem wRe.raw (i0_ : ℕ) (i1_ : ℕ) : (wRe i0_ i1_) = (Numerics.wRe_ i0_ i1_) := (rfl)
attribute [irreducible] wRe
noncomputable def bOm (i0_ : ℕ) (i1_ : ℕ) := (Numerics.bOm_ i0_ i1_)
theorem bOm.raw (i0_ : ℕ) (i1_ : ℕ) : (bOm i0_ i1_) = (Numerics.bOm_ i0_ i1_) := (rfl)
attribute [irreducible] bOm
noncomputable def nAct : ℕ := (aO (80 : ℕ))
theorem nAct.raw : (nAct) = Numerics.nAct_ := by bridge [nAct, Numerics.nAct_, aO.raw]
noncomputable def nAll : ℕ := (aO (160 : ℕ))
theorem nAll.raw : (nAll) = Numerics.nAll_ := by bridge [nAll, Numerics.nAll_, aO.raw]
noncomputable def aSeg (u : ℕ) : ℕ := (Numerics.aSeg_ u)
theorem aSeg.raw (u : ℕ) : ((aSeg u)) = (Numerics.aSeg_ u) := (rfl)
attribute [irreducible] aSeg
noncomputable def aNum (N : ℕ) : ℕ := ((aO (N + (1 : ℕ))) - (aO N))
theorem aNum.raw (N : ℕ) : ((aNum N)) = (Numerics.aNum_ N) := by bridge [aNum, Numerics.aNum_, aO.raw]
noncomputable def aN (u : ℕ) : ℕ := ((aSeg u) % (80 : ℕ))
theorem aN.raw (u : ℕ) : ((aN u)) = (Numerics.aN_ u) := by bridge [aN, Numerics.aN_, nAll.raw, aSeg.raw]
noncomputable def am (u : ℕ) : ℕ := (Numerics.am_ u)
theorem am.raw (u : ℕ) : ((am u)) = (Numerics.am_ u) := (rfl)
attribute [irreducible] am
noncomputable def aX (N : ℕ) (m : ℕ) : ℕ := (Numerics.aX_ N m)
theorem aX.raw (N : ℕ) (m : ℕ) : ((aX N m)) = (Numerics.aX_ N m) := (rfl)
attribute [irreducible] aX
noncomputable def aS (u : ℕ) : ℂ := (ms (aN u) (am u))
theorem aS.raw (u : ℕ) : ((aS u)).re = (Numerics.aS_r u) ∧ ((aS u)).im = (Numerics.aS_i u) := by bridge [aS, Numerics.aS_r, Numerics.aS_i, nAll.raw, aN.raw, am.raw, ms.raw]
noncomputable def aKa (u : ℕ) : ℂ := (mka (aN u) (am u))
theorem aKa.raw (u : ℕ) : ((aKa u)).re = (Numerics.aKa_r u) ∧ ((aKa u)).im = (Numerics.aKa_i u) := by bridge [aKa, Numerics.aKa_r, Numerics.aKa_i, nAll.raw, aN.raw, am.raw, mka.raw]
noncomputable def aK (u : ℕ) : ℂ := ((mk1 (aN u) (am u)) / (Complex.ofReal y0))
theorem aK.raw (u : ℕ) : ((aK u)).re = (Numerics.aK_r u) ∧ ((aK u)).im = (Numerics.aK_i u) := by bridge [aK, Numerics.aK_r, Numerics.aK_i, nAll.raw, aN.raw, am.raw, mk1.raw, y0.raw]
noncomputable def aC (u : ℕ) : ℂ := ((aK u) * (Complex.exp ((aKa u) * (Complex.ofReal L0))))
theorem aC.raw (u : ℕ) : ((aC u)).re = (Numerics.aC_r u) ∧ ((aC u)).im = (Numerics.aC_i u) := by bridge [aC, Numerics.aC_r, Numerics.aC_i, nAll.raw, aK.raw, aKa.raw, L0.raw]
noncomputable def aW (u : ℕ) (i : ℕ) : ℂ := (mS (aN u) (am u) i)
theorem aW.raw (u : ℕ) (i : ℕ) : ((aW u i)).re = (Numerics.aW_r u i) ∧ ((aW u i)).im = (Numerics.aW_i u i) := by bridge [aW, Numerics.aW_r, Numerics.aW_i, nAct.raw, nT.raw, aN.raw, am.raw, mS.raw]
noncomputable def fall (N : ℕ) (g : ℕ) : ℝ := (∏ k ∈ Finset.range g, (Nat.cast (N - k) : ℝ))
theorem fall.raw (N : ℕ) (g : ℕ) : ((fall N g)) = (Numerics.fall_ N g) := by bridge [fall, Numerics.fall_, nL.raw]
noncomputable def lB (N : ℕ) (a : ℕ) : ℕ := (((442 : ℕ) + ((6 : ℕ) * N)) + a)
theorem lB.raw (N : ℕ) (a : ℕ) : ((lB N a)) = (Numerics.lB_ N a) := by bridge [lB, Numerics.lB_, ]
noncomputable def nBlk : ℕ := (lB (40 : ℕ) (0 : ℕ))
theorem nBlk.raw : (nBlk) = Numerics.nBlk_ := by bridge [nBlk, Numerics.nBlk_, lB.raw]
noncomputable def bW (b : ℕ) : ℕ := (((bI b (0 : ℕ)) % (2 : ℕ)) + (1 : ℕ))
theorem bW.raw (b : ℕ) : ((bW b)) = (Numerics.bW_ b) := by bridge [bW, Numerics.bW_, bI.raw]
noncomputable def bD (b : ℕ) : ℕ := (((bI b (1 : ℕ)) % (11 : ℕ)) + (2 : ℕ))
theorem bD.raw (b : ℕ) : ((bD b)) = (Numerics.bD_ b) := by bridge [bD, Numerics.bD_, bI.raw]
noncomputable def bN (b : ℕ) : ℕ := (((bI b (2 : ℕ)) % (31 : ℕ)) + (1 : ℕ))
theorem bN.raw (b : ℕ) : ((bN b)) = (Numerics.bN_ b) := by bridge [bN, Numerics.bN_, bI.raw]
noncomputable def bU (b : ℕ) : ℕ := ((bI b (4 : ℕ)) % (48 : ℕ))
theorem bU.raw (b : ℕ) : ((bU b)) = (Numerics.bU_ b) := by bridge [bU, Numerics.bU_, bI.raw]
noncomputable def bR (b : ℕ) (c : ℕ) (g : ℕ) : ℕ := (if (g = (0 : ℕ)) then (1 : ℕ) else (if ((g < (bN b)) ∧ (c < (32 : ℕ))) then ((bG (((bI b (3 : ℕ)) + ((33 : ℕ) * g)) + c) (0 : ℕ)) % (256 : ℕ)) else (0 : ℕ)))
theorem bR.raw (b : ℕ) (c : ℕ) (g : ℕ) : ((bR b c g)) = (Numerics.bR_ b c g) := by bridge [bR, Numerics.bR_, bN.raw, bI.raw, bG.raw]
noncomputable def bS (b : ℕ) (c : ℕ) (g : ℕ) : ℕ := (if (g = (0 : ℕ)) then (1 : ℕ) else ((bW b) * (bR b c g)))
theorem bS.raw (b : ℕ) (c : ℕ) (g : ℕ) : ((bS b c g)) = (Numerics.bS_ b c g) := by bridge [bS, Numerics.bS_, bW.raw, bR.raw]
noncomputable def cheb (k : ℕ) (l : ℕ) : ℕ := (Numerics.cheb_ k l)
theorem cheb.raw (k : ℕ) (l : ℕ) : ((cheb k l)) = (Numerics.cheb_ k l) := (rfl)
attribute [irreducible] cheb
noncomputable def monom.term.n (d : ℕ) (z : ℕ) (l : ℕ) (f : ℕ → ℕ) (k : ℕ) : ℕ := (f k)
noncomputable def monom.term.m (d : ℕ) (z : ℕ) (l : ℕ) (f : ℕ → ℕ) (k : ℕ) : ℕ := (((monom.term.n d z l f k) / (2 : ℕ)) * ((cheb k l) + (z * (cheb (k - (2 : ℕ)) l))))
noncomputable def monom.term (d : ℕ) (z : ℕ) (l : ℕ) (f : ℕ → ℕ) (k : ℕ) : ℕ := (if ((((monom.term.n d z l f k) + ((k - l) / (2 : ℕ))) % (2 : ℕ)) = (0 : ℕ)) then (((2 : ℕ) ^ (60 : ℕ)) + (monom.term.m d z l f k)) else (((2 : ℕ) ^ (60 : ℕ)) - (monom.term.m d z l f k)))
noncomputable def monom.s (d : ℕ) (z : ℕ) (l : ℕ) (f : ℕ → ℕ) : ℕ := (∑ x ∈ Finset.range (((d - l) + (1 : ℕ)) / (2 : ℕ)), ((monom.term d z l f) (l + ((2 : ℕ) * x))))
noncomputable def monom.o (d : ℕ) (z : ℕ) (l : ℕ) (f : ℕ → ℕ) : ℕ := (((2 : ℕ) ^ (60 : ℕ)) * (((d - l) + (1 : ℕ)) / (2 : ℕ)))
noncomputable def monom (d : ℕ) (z : ℕ) (l : ℕ) (f : ℕ → ℕ) : ℕ := (if ((monom.o d z l f) ≤ (monom.s d z l f)) then ((2 : ℕ) * ((monom.s d z l f) - (monom.o d z l f))) else (((2 : ℕ) * ((monom.o d z l f) - (monom.s d z l f))) + (1 : ℕ)))
noncomputable def bE (b : ℕ) (c : ℕ) (g : ℕ) (k : ℕ) (i : ℕ) (j : ℕ) : ℕ := (Numerics.bE_ b c g k i j)
theorem bE.raw (b : ℕ) (c : ℕ) (g : ℕ) (k : ℕ) (i : ℕ) (j : ℕ) : ((bE b c g k i j)) = (Numerics.bE_ b c g k i j) := (rfl)
attribute [irreducible] bE
noncomputable def bNum (b : ℕ) (u : ℝ) (c : ℕ) (g : ℕ) (k : ℕ) (i : ℕ) (j : ℕ) : ℝ := (if (g = (0 : ℕ)) then (1 : ℝ) else ((zz ((bE b c g k i j) % ((2 : ℕ) ^ ((bU b) + (if (k = (0 : ℕ)) then (3 : ℕ) else (15 : ℕ)))))) * u))
noncomputable def bEnd (b : ℕ) (e : ℕ → ℕ → ℕ → ℕ → ℕ → ℝ) (c : ℕ) (g : ℕ) (k : ℕ) (i : ℕ) (j : ℕ) : ℝ := (if (((bW b) = (1 : ℕ)) ∨ ((1 : ℕ) < k)) then (e c g (k + (1 : ℕ)) i j) else (if (((c + k) = (0 : ℕ)) ∨ (((c + k) = (32 : ℕ)) ∧ ((1 : ℕ) < (g + (b % (2 : ℕ)))))) then (e (c + k) g (1 : ℕ) i j) else (∑ l ∈ Finset.range (bR b ((c + ((2 : ℕ) * k)) - (1 : ℕ)) ((g + k) - (1 : ℕ))), ((e c g ((1 : ℕ) - k) i l) * (e ((c + ((2 : ℕ) * k)) - (1 : ℕ)) ((g + k) - (1 : ℕ)) k l j)))))
noncomputable def bCo (b : ℕ) (f : ℕ → ℕ → ℕ → ℕ → ℕ → ℝ) (c : ℕ) (g : ℕ) (k : ℕ) (i : ℕ) (j : ℕ) : ℝ := (if (((bW b) = (1 : ℕ)) ∨ ((1 : ℕ) < k)) then (f c g k i j) else ((((f c g (1 : ℕ) i j) + (((-(1 : ℝ)) ^ k) * (f c g (0 : ℕ) i j))) * ((1 : ℝ) / (2 : ℝ) ^ (1 : ℕ))) - (∑ l ∈ Finset.range (bD b), (if (((1 : ℕ) < l) ∧ ((l % (2 : ℕ)) = k)) then (f c g l i j) else (0 : ℝ)))))
noncomputable def dblT (b : ℕ) (e : ℕ → ℕ → ℕ → ℕ → ℕ → ℝ) (c : ℕ) (g : ℕ) (i : ℕ) (j : ℕ) : ℝ := (if ((i % (bW b)) = (j % (bW b))) then (e c g (0 : ℕ) (i / (bW b)) (j / (bW b))) else (0 : ℝ))
noncomputable def dblR (b : ℕ) (r : ℕ → ℕ → ℕ → ℕ → ℕ → ℝ) (c : ℕ) (g : ℕ) (k : ℕ) (i : ℕ) (j : ℕ) : ℝ := (if ((i % (bW b)) = (j % (bW b))) then (r c g k (i / (bW b)) (j / (bW b))) else (if (((j % (bW b)) = (0 : ℕ)) ∧ ((k + (1 : ℕ)) < (bD b))) then ((Nat.cast (k + (1 : ℕ)) : ℝ) * (r c g (k + (1 : ℕ)) (i / (bW b)) (j / (bW b)))) else (0 : ℝ)))
noncomputable def bN0 (b : ℕ) (c : ℕ) (g : ℕ) (k : ℕ) (i : ℕ) (j : ℕ) : ℝ := (bNum b ((1 : ℝ) / (2 : ℝ) ^ (bU b)) c g k i j)
theorem bN0.raw (b : ℕ) (c : ℕ) (g : ℕ) (k : ℕ) (i : ℕ) (j : ℕ) : ((bN0 b c g k i j)) = (Numerics.bN0_ b c g k i j) := by bridge [bN0, Numerics.bN0_, bU.raw, bE.raw, zz, bNum]
noncomputable def bN1 (b : ℕ) (c : ℕ) (g : ℕ) (k : ℕ) (i : ℕ) (j : ℕ) : ℝ := (bEnd b (bN0 b) c g k i j)
theorem bN1.raw (b : ℕ) (c : ℕ) (g : ℕ) (k : ℕ) (i : ℕ) (j : ℕ) : ((bN1 b c g k i j)) = (Numerics.bN1_ b c g k i j) := by bridge [bN1, Numerics.bN1_, bW.raw, bN0.raw, bR.raw, bEnd]
noncomputable def bN2 (b : ℕ) (c : ℕ) (g : ℕ) (k : ℕ) (i : ℕ) (j : ℕ) : ℝ := (bCo b (bN1 b) c g k i j)
theorem bN2.raw (b : ℕ) (c : ℕ) (g : ℕ) (k : ℕ) (i : ℕ) (j : ℕ) : ((bN2 b c g k i j)) = (Numerics.bN2_ b c g k i j) := by bridge [bN2, Numerics.bN2_, bW.raw, bN1.raw, bD.raw, bCo]
noncomputable def bT (b : ℕ) (c : ℕ) (g : ℕ) (i : ℕ) (j : ℕ) : ℝ := (dblT b (bN0 b) c g i j)
theorem bT.raw (b : ℕ) (c : ℕ) (g : ℕ) (i : ℕ) (j : ℕ) : ((bT b c g i j)) = (Numerics.bT_ b c g i j) := by bridge [bT, Numerics.bT_, bW.raw, bN0.raw, dblT]
noncomputable def bC (b : ℕ) (c : ℕ) (g : ℕ) (k : ℕ) (i : ℕ) (j : ℕ) : ℝ := (dblR b (bN2 b) c g k i j)
theorem bC.raw (b : ℕ) (c : ℕ) (g : ℕ) (k : ℕ) (i : ℕ) (j : ℕ) : ((bC b c g k i j)) = (Numerics.bC_ b c g k i j) := by bridge [bC, Numerics.bC_, bW.raw, bN2.raw, bD.raw, dblR]
noncomputable def bZ (b : ℕ) (g : ℕ) (i : ℕ) (j : ℕ) : ℝ := (bN0 b (0 : ℕ) g (1 : ℕ) i j)
theorem bZ.raw (b : ℕ) (g : ℕ) (i : ℕ) (j : ℕ) : ((bZ b g i j)) = (Numerics.bZ_ b g i j) := by bridge [bZ, Numerics.bZ_, bN0.raw]
noncomputable def lZ (N : ℕ) (a : ℕ) (g : ℕ) (i : ℕ) (j : ℕ) : ℝ := (if ((i < (bR (lB N a) (0 : ℕ) g)) ∧ (j < (bR (lB N a) (0 : ℕ) (g - (1 : ℕ))))) then (bZ (lB N a) g i j) else (0 : ℝ))
theorem lZ.raw (N : ℕ) (a : ℕ) (g : ℕ) (i : ℕ) (j : ℕ) : ((lZ N a g i j)) = (Numerics.lZ_ N a g i j) := by bridge [lZ, Numerics.lZ_, bI.raw, lB.raw, bR.raw, bZ.raw]
noncomputable def mv (u : ℕ) (r : ℕ) : ℕ := (((32 : ℕ) * ((440 : ℕ) + u)) + ((2 : ℕ) * r))
theorem mv.raw (u : ℕ) (r : ℕ) : ((mv u r)) = (Numerics.mv_ u r) := by bridge [mv, Numerics.mv_, ]
noncomputable def nVec : ℕ := (mv nAct (0 : ℕ))
theorem nVec.raw : (nVec) = Numerics.nVec_ := by bridge [nVec, Numerics.nVec_, nAct.raw, mv.raw]
noncomputable def nJob : ℕ := (jI (0 : ℕ) (13 : ℕ))
theorem nJob.raw : (nJob) = Numerics.nJob_ := by bridge [nJob, Numerics.nJob_, jI.raw]
noncomputable def uB (N : ℕ) (r : ℕ) : ℕ := (if (r < (2 : ℕ)) then r else (lB N (if (r < (6 : ℕ)) then ((r / (2 : ℕ)) - (1 : ℕ)) else (if (r < (10 : ℕ)) then (r - (4 : ℕ)) else (4 : ℕ)))))
theorem uB.raw (N : ℕ) (r : ℕ) : ((uB N r)) = (Numerics.uB_ N r) := by bridge [uB, Numerics.uB_, lB.raw]
noncomputable def iB (i : ℕ) (r : ℕ) : ℕ := (if (r < (11 : ℕ)) then (0 : ℕ) else (if (r < (14 : ℕ)) then (1 : ℕ) else (if (r < (21 : ℕ)) then ((2 : ℕ) + i) else (2 : ℕ))))
theorem iB.raw (i : ℕ) (r : ℕ) : ((iB i r)) = (Numerics.iB_ i r) := by bridge [iB, Numerics.iB_, ]
noncomputable def vB (v : ℕ) : ℕ := (if ((v / (32 : ℕ)) < (440 : ℕ)) then (iB (v / (32 : ℕ)) (v % (32 : ℕ))) else (uB (aN ((v / (32 : ℕ)) - (440 : ℕ))) ((v % (32 : ℕ)) / (2 : ℕ))))
theorem vB.raw (v : ℕ) : ((vB v)) = (Numerics.vB_ v) := by bridge [vB, Numerics.vB_, nVec.raw, iB.raw, aN.raw, uB.raw]
noncomputable def bO (b : ℕ) (g : ℕ) : ℕ := (Numerics.bO_ b g)
theorem bO.raw (b : ℕ) (g : ℕ) : ((bO b g)) = (Numerics.bO_ b g) := (rfl)
attribute [irreducible] bO
noncomputable def bGr (b : ℕ) (x : ℕ) : ℕ := (Numerics.bGr_ b x)
theorem bGr.raw (b : ℕ) (x : ℕ) : ((bGr b x)) = (Numerics.bGr_ b x) := (rfl)
attribute [irreducible] bGr
noncomputable def jB (j : ℕ) (s : ℕ) : ℕ := (jI j s)
theorem jB.raw (j : ℕ) (s : ℕ) : ((jB j s)) = (Numerics.jB_ j s) := by bridge [jB, Numerics.jB_, jI.raw]
noncomputable def jR (j : ℕ) : ℕ := (jI j (2 : ℕ))
theorem jR.raw (j : ℕ) : ((jR j)) = (Numerics.jR_ j) := by bridge [jR, Numerics.jR_, jI.raw]
noncomputable def jK (j : ℕ) : ℕ := (jI j (3 : ℕ))
theorem jK.raw (j : ℕ) : ((jK j)) = (Numerics.jK_ j) := by bridge [jK, Numerics.jK_, jI.raw]
noncomputable def jX (j : ℕ) : ℕ := (jI j (4 : ℕ))
theorem jX.raw (j : ℕ) : ((jX j)) = (Numerics.jX_ j) := by bridge [jX, Numerics.jX_, jI.raw]
noncomputable def jH (j : ℕ) : ℕ := ((jI j (5 : ℕ)) % (62 : ℕ))
theorem jH.raw (j : ℕ) : ((jH j)) = (Numerics.jH_ j) := by bridge [jH, Numerics.jH_, jI.raw]
noncomputable def jU (j : ℕ) : ℕ := (jI j (6 : ℕ))
theorem jU.raw (j : ℕ) : ((jU j)) = (Numerics.jU_ j) := by bridge [jU, Numerics.jU_, jI.raw]
noncomputable def jP (j : ℕ) : ℕ := (ruP (jR j))
theorem jP.raw (j : ℕ) : ((jP j)) = (Numerics.jP_ j) := by bridge [jP, Numerics.jP_, jR.raw, ruP.raw]
noncomputable def vP (v : ℕ) : ℕ := (Numerics.vP_ v)
theorem vP.raw (v : ℕ) : ((vP v)) = (Numerics.vP_ v) := (rfl)
attribute [irreducible] vP
noncomputable def nFlat : ℕ := (vP (nVec + nJob))
theorem nFlat.raw : (nFlat) = Numerics.nFlat_ := by bridge [nFlat, Numerics.nFlat_, nVec.raw, nJob.raw, vP.raw]
noncomputable def vOw (x : ℕ) : ℕ := (Numerics.vOw_ x)
theorem vOw.raw (x : ℕ) : ((vOw x)) = (Numerics.vOw_ x) := (rfl)
attribute [irreducible] vOw
noncomputable def vSh (v : ℕ) (g : ℕ) : ℕ := (Numerics.vSh_ v g)
theorem vSh.raw (v : ℕ) (g : ℕ) : ((vSh v g)) = (Numerics.vSh_ v g) := (rfl)
attribute [irreducible] vSh
noncomputable def vDt (x : ℕ) : ℝ := (Numerics.vDt_ x)
theorem vDt.raw (x : ℕ) : ((vDt x)) = (Numerics.vDt_ x) := (rfl)
attribute [irreducible] vDt
noncomputable def vD (v : ℕ) (g : ℕ) (i : ℕ) : ℝ := (Numerics.vD_ v g i)
theorem vD.raw (v : ℕ) (g : ℕ) (i : ℕ) : ((vD v g i)) = (Numerics.vD_ v g i) := (rfl)
attribute [irreducible] vD
noncomputable def uD (u : ℕ) (r : ℕ) (g : ℕ) (i : ℕ) : ℂ := (Complex.mk (vD (mv u r) g i) (vD ((mv u r) + (1 : ℕ)) g i))
theorem uD.raw (u : ℕ) (r : ℕ) (g : ℕ) (i : ℕ) : ((uD u r g i)).re = (Numerics.uD_r u r g i) ∧ ((uD u r g i)).im = (Numerics.uD_i u r g i) := by bridge [uD, Numerics.uD_r, Numerics.uD_i, mv.raw, vD.raw]
noncomputable def iSc (i : ℕ) (g : ℕ) : ℝ := ((Real.sqrt (tt i)) ^ g)
theorem iSc.raw (i : ℕ) (g : ℕ) : ((iSc i g)) = (Numerics.iSc_ i g) := by bridge [iSc, Numerics.iSc_, nT.raw, tt.raw]
noncomputable def iF (g : ℕ) (a : ℕ) (i : ℕ) : ℝ := (if (a < (bS (0 : ℕ) (0 : ℕ) g)) then ((vD (((32 : ℕ) * i) + (10 : ℕ)) g a) / (iSc i g)) else (0 : ℝ))
theorem iF.raw (g : ℕ) (a : ℕ) (i : ℕ) : ((iF g a i)) = (Numerics.iF_ g a i) := by bridge [iF, Numerics.iF_, bN.raw, nT.raw, bS.raw, vD.raw, iSc.raw]
noncomputable def uF (u : ℕ) (g : ℕ) (a : ℕ) : ℂ := (if ((g ≤ (aN u)) ∧ (a < (bS (0 : ℕ) (0 : ℕ) g))) then (∑ i ∈ Finset.range nT, ((aW u i) * (Complex.ofReal (iF g a i)))) else (Complex.ofReal (0 : ℝ)))
theorem uF.raw (u : ℕ) (g : ℕ) (a : ℕ) : ((uF u g a)).re = (Numerics.uF_r u g a) ∧ ((uF u g a)).im = (Numerics.uF_i u g a) := by bridge [uF, Numerics.uF_r, Numerics.uF_i, nAct.raw, bN.raw, bI.raw, aN.raw, bS.raw, nT.raw, aW.raw, iF.raw]
noncomputable def uH (g : ℕ) (a : ℕ) (u : ℕ) : ℂ := (if (a < (bS (1 : ℕ) (0 : ℕ) g)) then ((Complex.ofReal (fall (aN u) g)) * (uD u (1 : ℕ) g a)) else (Complex.ofReal (0 : ℝ)))
theorem uH.raw (g : ℕ) (a : ℕ) (u : ℕ) : ((uH g a u)).re = (Numerics.uH_r g a u) ∧ ((uH g a u)).im = (Numerics.uH_i g a u) := by bridge [uH, Numerics.uH_r, Numerics.uH_i, bN.raw, bI.raw, nAct.raw, bS.raw, aN.raw, fall.raw, uD.raw]
noncomputable def aWt (i : ℕ) (u : ℕ) : ℂ := (aW u i)
theorem aWt.raw (i : ℕ) (u : ℕ) : ((aWt i u)).re = (Numerics.aWt_r i u) ∧ ((aWt i u)).im = (Numerics.aWt_i i u) := by bridge [aWt, Numerics.aWt_r, Numerics.aWt_i, nT.raw, nAct.raw, aW.raw]
noncomputable def iW (i : ℕ) (g : ℕ) (a : ℕ) : ℝ := (if (a < (bS (1 : ℕ) (0 : ℕ) g)) then ((∑ u ∈ Finset.range nAct, (if (g ≤ (aN u)) then (Complex.re ((aWt i u) * (starRingEnd ℂ (uH g a u)))) else (0 : ℝ))) / ((tw i) * (iSc i g))) else (0 : ℝ))
theorem iW.raw (i : ℕ) (g : ℕ) (a : ℕ) : ((iW i g a)) = (Numerics.iW_ i g a) := by bridge [iW, Numerics.iW_, nT.raw, bN.raw, bS.raw, nAct.raw, aN.raw, aWt.raw, uH.raw, tw.raw, iSc.raw]
noncomputable def uQ (N : ℕ) (n : ℕ) (a : ℕ) (i : ℕ) : ℝ := (Numerics.uQ_ N n a i)
theorem uQ.raw (N : ℕ) (n : ℕ) (a : ℕ) (i : ℕ) : ((uQ N n a i)) = (Numerics.uQ_ N n a i) := (rfl)
attribute [irreducible] uQ
theorem uQ.eq (N : ℕ) (n : ℕ) (a : ℕ) (i : ℕ) : (uQ N n a i) = (if ((N < n) ∨ ((bR (lB N (1 : ℕ)) (0 : ℕ) N) ≤ a) ∨ ((bR (lB N (1 : ℕ)) (0 : ℕ) (N - n)) ≤ i)) then (0 : ℝ) else (if (n = (0 : ℕ)) then (Nat.cast (if (a = i) then (1 : ℕ) else (0 : ℕ)) : ℝ) else (∑ j ∈ Finset.range (bR (lB N (1 : ℕ)) (0 : ℕ) ((N - n) + (1 : ℕ))), ((uQ N (n - (1 : ℕ)) a j) * (lZ N (1 : ℕ) ((N - n) + (1 : ℕ)) j i))))) := by rw [uQ.raw, Numerics.uQ_]; /-> ⊢ (if N < n ∨ Numerics.bR_ (Numerics.lB_ N 1) 0 N ≤ a ∨ Numerics.bR_ (Numerics.lB_ N 1) 0 (N - n) ≤ i then 0 else if n = 0 then ↑(if a = i then 1 else 0) else ∑ j_210VecN ∈ range (Numerics.bR_ (Numerics.lB_ N 1) 0 (N - n + 1)), Numerics.uQ_ N (n - 1) a j_210VecN * Numerics.lZ_ N 1 (N - n + 1) j_210VecN i) = … -/ bridge [bI.raw, lB.raw, bR.raw, uQ.raw, lZ.raw]
noncomputable def uPsi (u : ℕ) (g : ℕ) (i : ℕ) : ℂ := (∑ a ∈ Finset.range (bR (lB (aN u) (1 : ℕ)) (0 : ℕ) (aN u)), ((uD u (4 : ℕ) (aN u) ((2 : ℕ) * a)) * (Complex.ofReal (uQ (aN u) ((aN u) - g) a i))))
theorem uPsi.raw (u : ℕ) (g : ℕ) (i : ℕ) : ((uPsi u g i)).re = (Numerics.uPsi_r u g i) ∧ ((uPsi u g i)).im = (Numerics.uPsi_i u g i) := by bridge [uPsi, Numerics.uPsi_r, Numerics.uPsi_i, aN.raw, lB.raw, bR.raw, uD.raw, uQ.raw]
noncomputable def uW (u : ℕ) (g : ℕ) (i : ℕ) : ℂ := (uD u (2 : ℕ) g ((2 : ℕ) * i))
theorem uW.raw (u : ℕ) (g : ℕ) (i : ℕ) : ((uW u g i)).re = (Numerics.uW_r u g i) ∧ ((uW u g i)).im = (Numerics.uW_i u g i) := by bridge [uW, Numerics.uW_r, Numerics.uW_i, uD.raw]
noncomputable def uR.n (u : ℕ) (r : ℕ) (g : ℕ) (i : ℕ) : ℕ := ((aN u) - g)
noncomputable def uR.b (u : ℕ) (r : ℕ) (g : ℕ) (i : ℕ) : ℕ := (lB (aN u) (0 : ℕ))
noncomputable def uR.even (u : ℕ) (r : ℕ) (g : ℕ) (i : ℕ) (a : ℕ) : ℂ := (if (r = (2 : ℕ)) then (uW u g a) else (if (r = (3 : ℕ)) then (((((starRingEnd ℂ (aKa u)) + (Complex.ofReal ((Nat.cast (uR.n u r g i) : ℝ) / (2 : ℝ)))) * (uW u g a)) - (if ((uR.n u r g i) = (0 : ℕ)) then (Complex.ofReal (0 : ℝ)) else ((Complex.ofReal (Nat.cast (uR.n u r g i) : ℝ)) * (∑ j ∈ Finset.range (bR (uR.b u r g i) (0 : ℕ) (g + (1 : ℕ))), ((uW u (g + (1 : ℕ)) j) * (Complex.ofReal (lZ (aN u) (0 : ℕ) (g + (1 : ℕ)) j a))))))) / (starRingEnd ℂ (aC u))) else (if (r = (4 : ℕ)) then (uPsi u g a) else ((((aKa u) + (Complex.ofReal ((Nat.cast (uR.n u r g i) : ℝ) / (2 : ℝ)))) * (uPsi u g a)) / (aC u)))))
noncomputable def uR.odd (u : ℕ) (r : ℕ) (g : ℕ) (i : ℕ) (a : ℕ) : ℂ := (if (r = (3 : ℕ)) then ((-((Complex.ofReal ((2 : ℝ) / hc)) * (uW u g a))) / (starRingEnd ℂ (aC u))) else (if (r = (5 : ℕ)) then (((Complex.ofReal ((2 : ℝ) / hc)) * (uPsi u g a)) / (aC u)) else (Complex.ofReal (0 : ℝ))))
noncomputable def uR (u : ℕ) (r : ℕ) (g : ℕ) (i : ℕ) : ℂ := (if (((aN u) < g) ∨ ((10 : ℕ) < r)) then (Complex.ofReal (0 : ℝ)) else (if (r = (0 : ℕ)) then (uF u g i) else (if (r = (1 : ℕ)) then ((uD u (1 : ℕ) g i) + (if (g = (0 : ℕ)) then (starRingEnd ℂ (((aK u) * ((uF u (0 : ℕ) (0 : ℕ)) * (uF u (0 : ℕ) (0 : ℕ)))) / (aS u))) else (Complex.ofReal (0 : ℝ)))) else (if (r < (6 : ℕ)) then (if ((i % (2 : ℕ)) = (0 : ℕ)) then ((uR.even u r g i) (i / (2 : ℕ))) else ((uR.odd u r g i) (i / (2 : ℕ)))) else (if (r < (10 : ℕ)) then (uD u r g i) else ((starRingEnd ℂ (aC u)) * (uD u (8 : ℕ) g i)))))))
theorem uR.raw (u : ℕ) (r : ℕ) (g : ℕ) (i : ℕ) : ((uR u r g i)).re = (Numerics.uR_r u r g i) ∧ ((uR u r g i)).im = (Numerics.uR_i u r g i) := by bridge [uR, Numerics.uR_r, Numerics.uR_i, aN.raw, lB.raw, uW.raw, aKa.raw, uR.n, uR.b, bR.raw, lZ.raw, aC.raw, uPsi.raw, hc.raw, uF.raw, uD.raw, aK.raw, aS.raw, uR.even, uR.odd]
noncomputable def iZe (i : ℕ) (k : ℕ) : ℝ := (if (k = (0 : ℕ)) then ((1 : ℝ) / (200 : ℝ)) else (if (k = (1 : ℕ)) then ((1 : ℝ) / (3 : ℝ)) else (if (k = (2 : ℕ)) then (1 : ℝ) else ((tz i) / (tt i)))))
theorem iZe.raw (i : ℕ) (k : ℕ) : ((iZe i k)) = (Numerics.iZe_ i k) := by bridge [iZe, Numerics.iZe_, tz.raw, tt.raw]
noncomputable def iU (i : ℕ) (g : ℕ) (a : ℕ) : ℝ := (if (g < (2 : ℕ)) then (0 : ℝ) else (vD (((32 : ℕ) * i) + (15 : ℕ)) g a))
theorem iU.raw (i : ℕ) (g : ℕ) (a : ℕ) : ((iU i g a)) = (Numerics.iU_ i g a) := by bridge [iU, Numerics.iU_, vD.raw]
noncomputable def iR (i : ℕ) (r : ℕ) (g : ℕ) (a : ℕ) : ℝ := (if (r < (11 : ℕ)) then ((if ((8 : ℕ) ≤ r) then ((iZe i (r - (8 : ℕ))) ^ g) else (Nat.cast (if (g = r) then (1 : ℕ) else (0 : ℕ)) : ℝ)) * (vD (((32 : ℕ) * i) + (10 : ℕ)) g a)) else (if (r < (14 : ℕ)) then ((if (r = (11 : ℕ)) then (1 : ℝ) else (if (g < (2 : ℕ)) then (0 : ℝ) else (if (r = (12 : ℕ)) then (1 : ℝ) else (wRe i g)))) * (iW i g a)) else (if (r = (14 : ℕ)) then ((wRe i g) * (iU i g a)) else (if (r = (15 : ℕ)) then (iU i g a) else (if (r = (16 : ℕ)) then (vD (((32 : ℕ) * i) + (16 : ℕ)) g a) else (if (r < (20 : ℕ)) then (((iU i g a) + (vD (((32 : ℕ) * i) + (16 : ℕ)) g a)) + (Nat.cast (if (g = (0 : ℕ)) then (r - (17 : ℕ)) else (0 : ℕ)) : ℝ)) else (Nat.cast ((1 : ℕ) - g) : ℝ)))))))
theorem iR.raw (i : ℕ) (r : ℕ) (g : ℕ) (a : ℕ) : ((iR i r g a)) = (Numerics.iR_ i r g a) := by bridge [iR, Numerics.iR_, iZe.raw, vD.raw, wRe.raw, iW.raw, iU.raw]
noncomputable def gB1 (b : ℕ) : ℕ := (if (b < (2 : ℕ)) then b else (lB (1 : ℕ) (4 : ℕ)))
theorem gB1.raw (b : ℕ) : ((gB1 b)) = (Numerics.gB1_ b) := by bridge [gB1, Numerics.gB1_, lB.raw]
noncomputable def gT1 (b : ℕ) (c : ℕ) (i : ℕ) (j : ℕ) : ℝ := (if ((i < (bS (gB1 b) c (1 : ℕ))) ∧ (j < (bS (gB1 b) (c + (1 : ℕ)) (1 : ℕ)))) then (bT (gB1 b) c (1 : ℕ) i j) else (0 : ℝ))
theorem gT1.raw (b : ℕ) (c : ℕ) (i : ℕ) (j : ℕ) : ((gT1 b c i j)) = (Numerics.gT1_ b c i j) := by bridge [gT1, Numerics.gT1_, gB1.raw, bS.raw, bT.raw]
noncomputable def gR1 (b : ℕ) (c : ℕ) (k : ℕ) (i : ℕ) : ℝ := (if ((i < (bS (gB1 b) c (1 : ℕ))) ∧ (k < (bD (gB1 b)))) then (bC (gB1 b) c (1 : ℕ) k i (0 : ℕ)) else (0 : ℝ))
theorem gR1.raw (b : ℕ) (c : ℕ) (k : ℕ) (i : ℕ) : ((gR1 b c k i)) = (Numerics.gR1_ b c k i) := by bridge [gR1, Numerics.gR1_, gB1.raw, bS.raw, bD.raw, bC.raw]
noncomputable def gQ1 (b : ℕ) (c : ℕ) (i : ℕ) (j : ℕ) : ℝ := (Numerics.gQ1_ b c i j)
theorem gQ1.raw (b : ℕ) (c : ℕ) (i : ℕ) (j : ℕ) : ((gQ1 b c i j)) = (Numerics.gQ1_ b c i j) := (rfl)
attribute [irreducible] gQ1
theorem gQ1.eq (b : ℕ) (c : ℕ) (i : ℕ) (j : ℕ) : (gQ1 b c i j) = (if (((bS (gB1 b) (0 : ℕ) (1 : ℕ)) ≤ i) ∨ ((bS (gB1 b) c (1 : ℕ)) ≤ j)) then (0 : ℝ) else (if (c = (0 : ℕ)) then (Nat.cast (if (i = j) then (1 : ℕ) else (0 : ℕ)) : ℝ) else (∑ l ∈ Finset.range (bS (gB1 b) (c - (1 : ℕ)) (1 : ℕ)), ((gQ1 b (c - (1 : ℕ)) i l) * (gT1 b (c - (1 : ℕ)) l j))))) := by rw [gQ1.raw, Numerics.gQ1_]; /-> ⊢ (if Numerics.bS_ (Numerics.gB1_ b) 0 1 ≤ i ∨ Numerics.bS_ (Numerics.gB1_ b) c 1 ≤ j then 0 else if c = 0 then ↑(if i = j then 1 else 0) else ∑ l_278VecN ∈ range (Numerics.bS_ (Numerics.gB1_ b) (c - 1) 1), Numerics.gQ1_ b (c - 1) i l_278VecN * Numerics.gT1_ b (c - 1) l_278VecN j) = … -/ bridge [gB1.raw, bS.raw, gQ1.raw, gT1.raw]
noncomputable def gP1 (b : ℕ) (c : ℕ) (k : ℕ) (i : ℕ) : ℝ := (∑ j ∈ Finset.range (bS (gB1 b) c (1 : ℕ)), ((gQ1 b c i j) * (gR1 b c k j)))
theorem gP1.raw (b : ℕ) (c : ℕ) (k : ℕ) (i : ℕ) : ((gP1 b c k i)) = (Numerics.gP1_ b c k i) := by bridge [gP1, Numerics.gP1_, gB1.raw, bS.raw, gQ1.raw, gR1.raw]
noncomputable def iPol (b : ℕ) (i : ℕ) (c : ℕ) (k : ℕ) : ℝ := ((∑ a ∈ Finset.range (bS b (0 : ℕ) (1 : ℕ)), ((iR i ((10 : ℕ) + b) (1 : ℕ) a) * (gP1 b c k a))) / (Real.sqrt (tt i)))
theorem iPol.raw (b : ℕ) (i : ℕ) (c : ℕ) (k : ℕ) : ((iPol b i c k)) = (Numerics.iPol_ b i c k) := by bridge [iPol, Numerics.iPol_, nT.raw, bS.raw, iR.raw, gP1.raw, tt.raw]
noncomputable def cEx (c : ℕ) (x : ℝ) : ℝ := (Real.exp ((((Nat.cast c : ℝ) + ((x + (1 : ℝ)) / (2 : ℝ))) * hc) / (2 : ℝ)))
theorem cEx.raw (c : ℕ) (x : ℝ) : ((cEx c x)) = (Numerics.cEx_ c x) := by bridge [cEx, Numerics.cEx_, hc.raw]
noncomputable def iG (i : ℕ) (c : ℕ) (x : ℝ) : ℝ := ((∑ k ∈ Finset.range (12 : ℕ), ((iPol (1 : ℕ) i c k) * (x ^ k))) / (cEx c x))
theorem iG.raw (i : ℕ) (c : ℕ) (x : ℝ) : ((iG i c x)) = (Numerics.iG_ i c x) := by bridge [iG, Numerics.iG_, iPol.raw, cEx.raw]
noncomputable def wForm (K : ℕ) (z : ℝ) (n : ℕ) (q : ℝ) (s : ℝ) (E : ℝ) (th : ℝ) : ℝ := (if (n = (0 : ℕ)) then (if (K = (2 : ℕ)) then ((1 : ℝ) / (2 : ℝ)) else (if (K < (2 : ℕ)) then (0 : ℝ) else (if (((3 : ℕ) < K) ∧ (K < (8 : ℕ))) then ((q * s) * ((1 : ℝ) + (z * E))) else (q * s)))) else (if (n = (1 : ℕ)) then (if (K = (2 : ℕ)) then (0 : ℝ) else (if (K < (2 : ℕ)) then (1 : ℝ) else (if (((3 : ℕ) < K) ∧ (K < (8 : ℕ))) then (z * (E * E)) else E))) else (if (K = (8 : ℕ)) then th else (0 : ℝ))))
noncomputable def jWr.x (j : ℕ) (c : ℕ) (k : ℕ) (n : ℕ) : ℝ := (ruE (jR j) k (1 : ℕ))
noncomputable def jWr.q (j : ℕ) (c : ℕ) (k : ℕ) (n : ℕ) : ℝ := ((Real.sqrt (tt (jX j))) * (cEx c (jWr.x j c k n)))
noncomputable def jWr.E (j : ℕ) (c : ℕ) (k : ℕ) (n : ℕ) : ℝ := (if (((2 : ℕ) < (jK j)) ∧ (n < (2 : ℕ))) then (Real.exp (-(iG (jX j) c (jWr.x j c k n)))) else (0 : ℝ))
noncomputable def jWr (j : ℕ) (c : ℕ) (k : ℕ) (n : ℕ) : ℝ := ((wForm (jK j) (iZe (jX j) ((jK j) - (4 : ℕ))) n (jWr.q j c k n) ((1 : ℝ) - (jWr.E j c k n)) (jWr.E j c k n) (-((1 : ℝ) / (jWr.q j c k n)))) * (if (n < (2 : ℕ)) then hc else (1 : ℝ)))
theorem jWr.raw (j : ℕ) (c : ℕ) (k : ℕ) (n : ℕ) : ((jWr j c k n)) = (Numerics.jWr_ j c k n) := by bridge [jWr, Numerics.jWr_, jR.raw, ruE.raw, jX.raw, tt.raw, jWr.x, cEx.raw, jK.raw, iG.raw, iZe.raw, jWr.q, jWr.E, wForm, hc.raw]
noncomputable def vR (v : ℕ) (g : ℕ) (i : ℕ) : ℝ := (if ((v / (32 : ℕ)) < (440 : ℕ)) then (iR (v / (32 : ℕ)) (v % (32 : ℕ)) g i) else (if ((v % (2 : ℕ)) = (0 : ℕ)) then (Complex.re (uR ((v / (32 : ℕ)) - (440 : ℕ)) ((v % (32 : ℕ)) / (2 : ℕ)) g i)) else (Complex.im (uR ((v / (32 : ℕ)) - (440 : ℕ)) ((v % (32 : ℕ)) / (2 : ℕ)) g i))))
theorem vR.raw (v : ℕ) (g : ℕ) (i : ℕ) : ((vR v g i)) = (Numerics.vR_ v g i) := by bridge [vR, Numerics.vR_, iR.raw, uR.raw]
noncomputable def vU (v : ℕ) (g : ℕ) : ℕ := ((((vI v (3 : ℕ)) + (vSh v g)) + (if ((v / (32 : ℕ)) < (440 : ℕ)) then (min ((2 : ℕ) * g) (30 : ℕ)) else (0 : ℕ))) % (256 : ℕ))
theorem vU.raw (v : ℕ) (g : ℕ) : ((vU v g)) = (Numerics.vU_ v g) := by bridge [vU, Numerics.vU_, vI.raw, vSh.raw]
noncomputable def vX (x : ℕ) : ℝ := (Numerics.vX_ x)
theorem vX.raw (x : ℕ) : ((vX x)) = (Numerics.vX_ x) := (rfl)
attribute [irreducible] vX
noncomputable def vHalf (x : ℕ) : ℝ := (Nat.cast ((2 : ℕ) ^ (if ((vOw x) < nVec) then (61 : ℕ) else (jH ((vOw x) - nVec)))) : ℝ)
noncomputable def vHi (x : ℕ) : ℕ := (Numerics.vHi_ x)
theorem vHi.raw (x : ℕ) : ((vHi x)) = (Numerics.vHi_ x) := (rfl)
attribute [irreducible] vHi
noncomputable def vLo (x : ℕ) : ℕ := (Numerics.vLo_ x)
theorem vLo.raw (x : ℕ) : ((vLo x)) = (Numerics.vLo_ x) := (rfl)
attribute [irreducible] vLo
noncomputable def vLimb (v : ℕ) (y : ℕ) (l : ℕ) : ℕ := (Numerics.vLimb_ v y l)
theorem vLimb.raw (v : ℕ) (y : ℕ) (l : ℕ) : ((vLimb v y l)) = (Numerics.vLimb_ v y l) := (rfl)
attribute [irreducible] vLimb
noncomputable def vcf (v : ℕ) (g : ℕ) (i : ℕ) : ℝ := (fxp (vLimb v ((bO (vB v) g) + i)) (61 : ℕ) (vU v g))
noncomputable def jwt (j : ℕ) (x : ℕ) (n : ℕ) : ℝ := (if ((n = (0 : ℕ)) ∧ ((jK j) < (2 : ℕ))) then (0 : ℝ) else (fxp (vLimb (nVec + j) (((3 : ℕ) * x) + n)) (jH j) (jU j)))
noncomputable def vC (v : ℕ) (g : ℕ) (i : ℕ) : ℝ := (vcf v g i)
theorem vC.raw (v : ℕ) (g : ℕ) (i : ℕ) : ((vC v g i)) = (Numerics.vC_ v g i) := by bridge [vC, Numerics.vC_, vB.raw, bO.raw, vU.raw, vLimb.raw, zz, fxp, vcf]
noncomputable def jW (j : ℕ) (c : ℕ) (k : ℕ) (n : ℕ) : ℝ := (jwt j ((c * (jP j)) + k) n)
theorem jW.raw (j : ℕ) (c : ℕ) (k : ℕ) (n : ℕ) : ((jW j c k n)) = (Numerics.jW_ j c k n) := by bridge [jW, Numerics.jW_, jP.raw, jK.raw, nVec.raw, jH.raw, jU.raw, vLimb.raw, zz, fxp, jwt]
class VecN : Prop where
 idx : ((nAct ≤ nAll) ∧ (∀ u : ℕ, u < nAll → (((am u) < (mM (aN u))) ∧ ((aX (aN u) (am u)) = u))) ∧ (∀ N : ℕ, N < nL → (∀ m : ℕ, m < (mM N) → (((aX N m) < nAll) ∧ ((aN (aX N m)) = N) ∧ ((am (aX N m)) = m)))))
 act : (∀ u : ℕ, u < nAct → ((0 : ℝ) < ‖(aK u)‖))
 blocks : ((∀ N : ℕ, N < (40 : ℕ) → (((bW (lB N (0 : ℕ))) = (2 : ℕ)) ∧ ((bW (lB N (1 : ℕ))) = (2 : ℕ)))) ∧ (∀ u : ℕ, u < nAct → ((aN u) < (40 : ℕ))))
 same : (∀ u : ℕ, u < nAct → (∀ z : ℕ, z < (8 : ℕ) → (∀ g : ℕ, g < (min ((aN u) + (1 : ℕ)) (32 : ℕ)) → (∀ i : ℕ, i < (bS (vB ((mv u (6 : ℕ)) + z)) (0 : ℕ) g) → ((vC ((mv u (6 : ℕ)) + z) g i) = (vD ((mv u (6 : ℕ)) + z) g i))))))
theorem VecN.ok (h : VecN.Facts) : VecN where
 idx := by refine Eq.mpr ?_ h.1; bridge [nAct.raw, nAll.raw, am.raw, aN.raw, mM.raw, aX.raw, nL.raw]
 act := by refine Eq.mpr ?_ h.2.1; /-> ⊢ (∀ u < nAct, 0 < ‖aK u‖) = ∀ u_22VecN < Numerics.nAct_, 0 < √(Numerics.aK_r u_22VecN * Numerics.aK_r u_22VecN + Numerics.aK_i u_22VecN * Numerics.aK_i u_22VecN) -/ bridge [nAct.raw, aK.raw]
 blocks := by refine Eq.mpr ?_ h.2.2.1; /-> ⊢ ((∀ N < 40, bW (lB N 0) = 2 ∧ bW (lB N 1) = 2) ∧ ∀ u < nAct, aN u < 40) = ((∀ N_361VecN < 40, Numerics.bW_ (Numerics.lB_ N_361VecN 0) = 2 ∧ Numerics.bW_ (Numerics.lB_ N_361VecN 1) = 2) ∧ ∀ u_362VecN < Numerics.nAct_, Numerics.aN_ u_362VecN < 40) -/ bridge [lB.raw, bW.raw, nAct.raw, aN.raw]
 same := by refine Eq.mpr ?_ h.2.2.2.1; bridge [nAct.raw, aN.raw, mv.raw, vB.raw, bS.raw, vC.raw, vD.raw]
end

section -- ClaimN
noncomputable def jZ (i0_ : ℕ) (i1_ : ℕ) := (Numerics.jZ_ i0_ i1_)
theorem jZ.raw (i0_ : ℕ) (i1_ : ℕ) : (jZ i0_ i1_) = (Numerics.jZ_ i0_ i1_) := (rfl)
attribute [irreducible] jZ
noncomputable def tkI (i0_ : ℕ) (i1_ : ℕ) := (Numerics.tkI_ i0_ i1_)
theorem tkI.raw (i0_ : ℕ) (i1_ : ℕ) : (tkI i0_ i1_) = (Numerics.tkI_ i0_ i1_) := (rfl)
attribute [irreducible] tkI
noncomputable def gpI (i0_ : ℕ) := (Numerics.gpI_ i0_)
theorem gpI.raw (i0_ : ℕ) : (gpI i0_) = (Numerics.gpI_ i0_) := (rfl)
attribute [irreducible] gpI
noncomputable def vL (v : ℕ) : ℕ := (if ((v / (32 : ℕ)) < (440 : ℕ)) then (0 : ℕ) else (((aN ((v / (32 : ℕ)) - (440 : ℕ))) + (1 : ℕ)) % (64 : ℕ)))
theorem vL.raw (v : ℕ) : ((vL v)) = (Numerics.vL_ v) := by bridge [vL, Numerics.vL_, aN.raw]
noncomputable def jQ (j : ℕ) : ℕ := ((jI j (8 : ℕ)) % (8192 : ℕ))
theorem jQ.raw (j : ℕ) : ((jQ j)) = (Numerics.jQ_ j) := by bridge [jQ, Numerics.jQ_, jI.raw]
noncomputable def jM (j : ℕ) : ℕ := (if ((jK j) = (8 : ℕ)) then (4 : ℕ) else (2 : ℕ))
theorem jM.raw (j : ℕ) : ((jM j)) = (Numerics.jM_ j) := by bridge [jM, Numerics.jM_, jK.raw]
noncomputable def jV (j : ℕ) (q : ℕ) (s : ℕ) : ℕ := (Numerics.jV_ j q s)
theorem jV.raw (j : ℕ) (q : ℕ) (s : ℕ) : ((jV j q s)) = (Numerics.jV_ j q s) := (rfl)
attribute [irreducible] jV
noncomputable def jE (j : ℕ) (q : ℕ) (l : ℕ) : ℕ := (Numerics.jE_ j q l)
theorem jE.raw (j : ℕ) (q : ℕ) (l : ℕ) : ((jE j q l)) = (Numerics.jE_ j q l) := (rfl)
attribute [irreducible] jE
noncomputable def jL (j : ℕ) (q : ℕ) : ℕ := (vL (jV j q (0 : ℕ)))
theorem jL.raw (j : ℕ) (q : ℕ) : ((jL j q)) = (Numerics.jL_ j q) := by bridge [jL, Numerics.jL_, jV.raw, vL.raw]
noncomputable def jTol (j : ℕ) (q : ℕ) : ℝ := (((2 : ℝ) ^ (128 : ℕ)) * ((1 : ℝ) / (2 : ℝ) ^ ((jE j q (2 : ℕ)) % (512 : ℕ))))
theorem jTol.raw (j : ℕ) (q : ℕ) : ((jTol j q)) = (Numerics.jTol_ j q) := by bridge [jTol, Numerics.jTol_, jE.raw]
noncomputable def jVal (j : ℕ) (q : ℕ) : ℝ := ((fxp (jE j q) (61 : ℕ) (0 : ℕ)) * (jTol j q))
theorem jVal.raw (j : ℕ) (q : ℕ) : ((jVal j q)) = (Numerics.jVal_ j q) := by bridge [jVal, Numerics.jVal_, jE.raw, zz, fxp, jTol.raw]
noncomputable def bJ (b : ℕ) : ℕ := (bI b (6 : ℕ))
theorem bJ.raw (b : ℕ) : ((bJ b)) = (Numerics.bJ_ b) := by bridge [bJ, Numerics.bJ_, bI.raw]
noncomputable def bNq (b : ℕ) (q : ℕ) : ℝ := (if (q < (jQ (bJ b))) then (Real.sqrt ((abs (jVal (bJ b) q)) + ((64 : ℝ) * (jTol (bJ b) q)))) else (0 : ℝ))
theorem bNq.raw (b : ℕ) (q : ℕ) : ((bNq b q)) = (Numerics.bNq_ b q) := by bridge [bNq, Numerics.bNq_, nBlk.raw, bJ.raw, jQ.raw, jVal.raw, jTol.raw]
noncomputable def bNu (b : ℕ) (g : ℕ) (i : ℕ) : ℝ := (bNq b ((bO b g) + i))
theorem bNu.raw (b : ℕ) (g : ℕ) (i : ℕ) : ((bNu b g i)) = (Numerics.bNu_ b g i) := by bridge [bNu, Numerics.bNu_, bO.raw, bNq.raw]
noncomputable def vNu (v : ℕ) (g : ℕ) (s : ℕ) : ℝ := (if ((v % (32 : ℕ)) < (22 : ℕ)) then (∑ i ∈ Finset.range (bS (vB v) (0 : ℕ) g), ((abs ((vC v g i) - (if (s = (0 : ℕ)) then (0 : ℝ) else (vR v g i)))) * (bNu (vB v) g i))) else (0 : ℝ))
theorem vNu.raw (v : ℕ) (g : ℕ) (s : ℕ) : ((vNu v g s)) = (Numerics.vNu_ v g s) := by bridge [vNu, Numerics.vNu_, nVec.raw, vB.raw, bS.raw, vC.raw, vR.raw, bNu.raw]
noncomputable def bOi (b : ℕ) (c : ℕ) (k : ℕ) : ℝ := (if (k < (bD b)) then ((1 : ℝ) / (jW (bJ b) c k (1 : ℕ))) else (0 : ℝ))
theorem bOi.raw (b : ℕ) (c : ℕ) (k : ℕ) : ((bOi b c k)) = (Numerics.bOi_ b c k) := by bridge [bOi, Numerics.bOi_, nBlk.raw, bD.raw, bJ.raw, jW.raw]
noncomputable def bM (b : ℕ) (r : ℕ) (c : ℕ) : ℝ := (Real.sqrt (∑ k ∈ Finset.range (bD b), ((((1.01 : ℝ) * (ruG r k)) ^ (2 : ℕ)) * (bOi b c k))))
theorem bM.raw (b : ℕ) (r : ℕ) (c : ℕ) : ((bM b r c)) = (Numerics.bM_ b r c) := by bridge [bM, Numerics.bM_, bD.raw, ruG.raw, bOi.raw]
noncomputable def ballG.e (i : ℕ) (c : ℕ) (rho : ℝ) : ℝ := ((Real.exp ((hc / (4 : ℝ)) * rho)) + (0.000000001 : ℝ))
noncomputable def ballG.x (i : ℕ) (c : ℕ) (rho : ℝ) : ℝ := (cEx c (0 : ℝ))
noncomputable def ballG.p (i : ℕ) (c : ℕ) (rho : ℝ) : ℝ := (iPol (1 : ℕ) i c (0 : ℕ))
noncomputable def ballG.M (i : ℕ) (c : ℕ) (rho : ℝ) : ℝ := ((Real.exp ((((∑ k ∈ Finset.range (11 : ℕ), ((abs (iPol (1 : ℕ) i c (k + (1 : ℕ)))) * (rho ^ (k + (1 : ℕ))))) * (ballG.e i c rho)) + ((abs (ballG.p i c rho)) * ((ballG.e i c rho) - (1 : ℝ)))) / (ballG.x i c rho))) + (0.000000001 : ℝ))
noncomputable def ballG.z (i : ℕ) (c : ℕ) (rho : ℝ) : ℝ := (Real.exp (-((ballG.p i c rho) / (ballG.x i c rho))))
noncomputable def ballG.q (i : ℕ) (c : ℕ) (rho : ℝ) : ℝ := (((Real.sqrt (tt i)) * (ballG.x i c rho)) * (ballG.e i c rho))
noncomputable def ballG.s (i : ℕ) (c : ℕ) (rho : ℝ) : ℝ := ((abs ((1 : ℝ) - (ballG.z i c rho))) + ((ballG.z i c rho) * ((ballG.M i c rho) - (1 : ℝ))))
noncomputable def ballG.E (i : ℕ) (c : ℕ) (rho : ℝ) : ℝ := ((ballG.z i c rho) * (ballG.M i c rho))
noncomputable def ballG.th (i : ℕ) (c : ℕ) (rho : ℝ) : ℝ := ((ballG.e i c rho) / ((Real.sqrt (tt i)) * (ballG.x i c rho)))
noncomputable def ballG.g (i : ℕ) (c : ℕ) (rho : ℝ) : ℝ := ((∑ k ∈ Finset.range (12 : ℕ), ((abs (iPol (1 : ℕ) i c k)) * (rho ^ k))) * ((ballG.e i c rho) / (ballG.x i c rho)))
noncomputable def wPow (w : ℕ → ℝ) (n : ℕ) : ℝ := (if (n = (1 : ℕ)) then (w (0 : ℕ)) else (if (n = (2 : ℕ)) then (w (1 : ℕ)) else ((w (1 : ℕ)) * ((w (2 : ℕ)) ^ (n - (2 : ℕ))))))
abbrev jMu.q (j : ℕ) (c : ℕ) (n : ℕ) := (ballG.q (jX j) c (ruRho (jR j)))
abbrev jMu.s (j : ℕ) (c : ℕ) (n : ℕ) := (ballG.s (jX j) c (ruRho (jR j)))
abbrev jMu.E (j : ℕ) (c : ℕ) (n : ℕ) := (ballG.E (jX j) c (ruRho (jR j)))
abbrev jMu.th (j : ℕ) (c : ℕ) (n : ℕ) := (ballG.th (jX j) c (ruRho (jR j)))
noncomputable def jMu (j : ℕ) (c : ℕ) (n : ℕ) : ℝ := ((ruKa (jR j)) * ((hc * (wPow (fun (m : ℕ) => (wForm (jK j) (iZe (jX j) ((jK j) - (4 : ℕ))) m (jMu.q j c n) (jMu.s j c n) (jMu.E j c n) (jMu.th j c n))) n)) + ((∑ k ∈ Finset.range (jP j), (abs ((wPow (jW j c k) n) - (wPow (jWr j c k) n)))) / ((ruEps (jR j)) / (100 : ℝ)))))
theorem jMu.raw (j : ℕ) (c : ℕ) (n : ℕ) : ((jMu j c n)) = (Numerics.jMu_ j c n) := by bridge [jMu, Numerics.jMu_, jX.raw, jR.raw, ruRho.raw, hc.raw, cEx.raw, iPol.raw, ballG.e, ballG.p, ballG.x, tt.raw, ballG.z, ballG.M, ruKa.raw, jK.raw, iZe.raw, ballG.q, jMu.q, ballG.s, jMu.s, ballG.E, jMu.E, ballG.th, jMu.th, wForm, wPow, jP.raw, jW.raw, jWr.raw, ruEps.raw]
noncomputable def jSt.m (j : ℕ) (c : ℕ) (s : ℕ) : ℝ := ((bM (jB j (0 : ℕ)) (jR j) c) / (Real.exp (jZ j (0 : ℕ))))
noncomputable def jSt.n (j : ℕ) (c : ℕ) (s : ℕ) : ℝ := ((bM (jB j (1 : ℕ)) (jR j) c) / (Real.exp (jZ j (1 : ℕ))))
noncomputable def jSt (j : ℕ) (c : ℕ) (s : ℕ) : ℝ := (if ((jK j) = (0 : ℕ)) then (0 : ℝ) else (if (s = (0 : ℕ)) then ((5 : ℝ) * (((jMu j c (1 : ℕ)) * (((Nat.cast (jM j) : ℝ) / (2 : ℝ)) * ((jSt.m j c s) + (jSt.n j c s)))) ^ (2 : ℕ))) else (((jMu j c (2 : ℕ)) * ((jSt.m j c s) * (jSt.n j c s))) + (if ((jK j) = (8 : ℕ)) then (((jMu j c (2 : ℕ)) * ((((jSt.m j c s) + (jSt.n j c s)) ^ (2 : ℕ)) + ((jSt.m j c s) * (jSt.n j c s)))) + (((((2 : ℝ) * (jMu j c (3 : ℕ))) * ((jSt.m j c s) + (jSt.n j c s))) + ((jMu j c (4 : ℕ)) * ((jSt.m j c s) * (jSt.n j c s)))) * ((jSt.m j c s) * (jSt.n j c s)))) else (0 : ℝ)))))
theorem jSt.raw (j : ℕ) (c : ℕ) (s : ℕ) : ((jSt j c s)) = (Numerics.jSt_ j c s) := by bridge [jSt, Numerics.jSt_, nJob.raw, jB.raw, jR.raw, bM.raw, jZ.raw, jK.raw, jMu.raw, jM.raw, jSt.m, jSt.n]
noncomputable def jEps (j : ℕ) : ℝ := ((ruEps (jR j)) * (∏ c ∈ Finset.range (32 : ℕ), ((1.03 : ℝ) / ((1 : ℝ) - (jSt j c (0 : ℕ))))))
theorem jEps.raw (j : ℕ) : ((jEps j)) = (Numerics.jEps_ j) := by bridge [jEps, Numerics.jEps_, nJob.raw, jR.raw, ruEps.raw, jSt.raw]
noncomputable def jZp (j : ℕ) (s : ℕ) (g : ℕ) : ℝ := ((Real.exp (jZ j s)) ^ g)
theorem jZp.raw (j : ℕ) (s : ℕ) (g : ℕ) : ((jZp j s g)) = (Numerics.jZp_ j s g) := by bridge [jZp, Numerics.jZp_, nJob.raw, jZ.raw]
noncomputable def jNu (j : ℕ) (v : ℕ) (s : ℕ) (L : ℕ) : ℝ := (∑ g ∈ Finset.range (bN (vB v)), (((if (L = (0 : ℕ)) then (1 : ℝ) else (fall (L - (1 : ℕ)) g)) * (jZp j s g)) * ((vNu v g (0 : ℕ)) + (((2 : ℝ) / (ruEps (jR j))) * (vNu v g (1 : ℕ))))))
theorem jNu.raw (j : ℕ) (v : ℕ) (s : ℕ) (L : ℕ) : ((jNu j v s L)) = (Numerics.jNu_ j v s L) := by bridge [jNu, Numerics.jNu_, vB.raw, bN.raw, fall.raw, jZp.raw, vNu.raw, jR.raw, ruEps.raw]
noncomputable def jErr (j : ℕ) (q : ℕ) : ℝ := (((64 : ℝ) * (jTol j q)) + ((jEps j) * (∑ z ∈ Finset.range ((min (jL j q) (1 : ℕ)) + (1 : ℕ)), (∏ s ∈ Finset.range (jM j), (jNu j ((jV j q s) + z) (s % (2 : ℕ)) (if (s = (0 : ℕ)) then (jL j q) else (0 : ℕ)))))))
theorem jErr.raw (j : ℕ) (q : ℕ) : ((jErr j q)) = (Numerics.jErr_ j q) := by bridge [jErr, Numerics.jErr_, jTol.raw, jEps.raw, jL.raw, jM.raw, jV.raw, jNu.raw]
noncomputable def tkN (t : ℕ) : ℕ := ((tkI t (1 : ℕ)) % (8192 : ℕ))
theorem tkN.raw (t : ℕ) : ((tkN t)) = (Numerics.tkN_ t) := by bridge [tkN, Numerics.tkN_, tkI.raw]
noncomputable def gpN (p : ℕ) : ℕ := (((gpI (p + (1 : ℕ))) - (gpI p)) % (8192 : ℕ))
theorem gpN.raw (p : ℕ) : ((gpN p)) = (Numerics.gpN_ p) := by bridge [gpN, Numerics.gpN_, gpI.raw]
noncomputable def nTask : ℕ := (tkI (0 : ℕ) (4 : ℕ))
theorem nTask.raw : (nTask) = Numerics.nTask_ := by bridge [nTask, Numerics.nTask_, tkI.raw]
noncomputable def jMax (j : ℕ) (f : ℕ → ℕ) : ℕ := (max (f (jB j (0 : ℕ))) (f (jB j (1 : ℕ))))
noncomputable def jHt (j : ℕ) : ℕ := ((jM j) * ((((32 : ℕ) * (jMax j bU)) + (((jMax j bN) - (1 : ℕ)) * ((((jMax j (fun (b : ℕ) => ((bW b) * (bU b)))) + ((4 : ℕ) * (ruH (jR j)))) + (jU j)) + (1 : ℕ)))) + (256 : ℕ)))
theorem jHt.raw (j : ℕ) : ((jHt j)) = (Numerics.jHt_ j) := by bridge [jHt, Numerics.jHt_, jM.raw, jB.raw, bU.raw, jMax, bN.raw, bW.raw, jR.raw, ruH.raw, jU.raw]
noncomputable abbrev jobOK (j : ℕ) (p : ℕ) (t : ℕ) : Prop := ((t < nTask) ∧ (((tkI t (0 : ℕ)) ≤ p) ∧ (p < ((tkI t (0 : ℕ)) + (tkN t)))) ∧ (((gpI p) ≤ j) ∧ (j < ((gpI p) + (gpN p)))) ∧ ((jB j (0 : ℕ)) = (jB (gpI p) (0 : ℕ))) ∧ ((jR j) = (jR (gpI p))) ∧ ((tkI t (3 : ℕ)) = (jM j)) ∧ (((jHt j) + (200 : ℕ)) ≤ ((30 : ℕ) * (tkI t (5 : ℕ)))) ∧ ((((jK j) = (0 : ℕ)) ∧ ((tkI t (5 : ℕ)) = (200 : ℕ)) ∧ ((jH j) ≤ (20 : ℕ))) ∨ ((((0 : ℕ) < (jK j)) ∧ ((jK j) < (9 : ℕ))) ∧ ((tkI t (5 : ℕ)) = (600 : ℕ)))))
noncomputable def bhi (x : ℂ) : ℝ := ((Complex.re x) + (Complex.im x))
theorem bhi.raw (x : ℂ) : ((bhi x)) = (Numerics.bhi_ x.re x.im) := by bridge [bhi, Numerics.bhi_, ]
noncomputable def blo (x : ℂ) : ℝ := ((Complex.re x) - (Complex.im x))
theorem blo.raw (x : ℂ) : ((blo x)) = (Numerics.blo_ x.re x.im) := by bridge [blo, Numerics.blo_, ]
noncomputable def bmag (x : ℂ) : ℝ := ((abs (Complex.re x)) + (Complex.im x))
theorem bmag.raw (x : ℂ) : ((bmag x)) = (Numerics.bmag_ x.re x.im) := by bridge [bmag, Numerics.bmag_, ]
noncomputable def bmul (x : ℂ) (y : ℂ) : ℂ := (Complex.mk ((Complex.re x) * (Complex.re y)) (((bmag x) * (Complex.im y)) + ((Complex.im x) * (abs (Complex.re y)))))
theorem bmul.raw (x : ℂ) (y : ℂ) : ((bmul x y)).re = (Numerics.bmul_r x.re x.im y.re y.im) ∧ ((bmul x y)).im = (Numerics.bmul_i x.re x.im y.re y.im) := by bridge [bmul, Numerics.bmul_r, Numerics.bmul_i, bmag.raw]
noncomputable def bneg (x : ℂ) : ℂ := (Complex.mk (-(Complex.re x)) (Complex.im x))
theorem bneg.raw (x : ℂ) : ((bneg x)).re = (Numerics.bneg_r x.re x.im) ∧ ((bneg x)).im = (Numerics.bneg_i x.re x.im) := by bridge [bneg, Numerics.bneg_r, Numerics.bneg_i, ]
noncomputable def bexp (x : ℂ) : ℂ := (Complex.mk (Real.exp (Complex.re x)) ((Real.exp (Complex.re x)) * ((Real.exp (Complex.im x)) - (1 : ℝ))))
theorem bexp.raw (x : ℂ) : ((bexp x)).re = (Numerics.bexp_r x.re x.im) ∧ ((bexp x)).im = (Numerics.bexp_i x.re x.im) := by bridge [bexp, Numerics.bexp_r, Numerics.bexp_i, ]
noncomputable def lkI (i0_ : ℕ) (i1_ : ℕ) (i2_ : ℕ) := (Numerics.lkI_ i0_ i1_ i2_)
theorem lkI.raw (i0_ : ℕ) (i1_ : ℕ) (i2_ : ℕ) : (lkI i0_ i1_ i2_) = (Numerics.lkI_ i0_ i1_ i2_) := (rfl)
attribute [irreducible] lkI
noncomputable def look.c (o : ℕ) (K : ℕ) (a : ℕ) (b : ℕ) (s : ℕ) : ℕ := (if (o < (440 : ℕ)) then o else ((440 : ℕ) + (aN (o - (440 : ℕ)))))
noncomputable def look (o : ℕ) (K : ℕ) (a : ℕ) (b : ℕ) (s : ℕ) : ℕ := (∑ k ∈ Finset.range (44 : ℕ), (if ((lkI (look.c o K a b s) k (0 : ℕ)) = ((((1024 : ℕ) * K) + ((32 : ℕ) * a)) + b)) then (lkI (look.c o K a b s) k s) else (0 : ℕ)))
noncomputable def clJ (o : ℕ) (K : ℕ) (a : ℕ) (b : ℕ) : ℕ := (Numerics.clJ_ o K a b)
theorem clJ.raw (o : ℕ) (K : ℕ) (a : ℕ) (b : ℕ) : ((clJ o K a b)) = (Numerics.clJ_ o K a b) := (rfl)
attribute [irreducible] clJ
noncomputable def clQ (o : ℕ) (K : ℕ) (a : ℕ) (b : ℕ) : ℕ := (Numerics.clQ_ o K a b)
theorem clQ.raw (o : ℕ) (K : ℕ) (a : ℕ) (b : ℕ) : ((clQ o K a b)) = (Numerics.clQ_ o K a b) := (rfl)
attribute [irreducible] clQ
noncomputable def clm (o : ℕ) (K : ℕ) (a : ℕ) (b : ℕ) : ℂ := (Complex.mk (jVal (clJ o K a b) (clQ o K a b)) (jErr (clJ o K a b) (clQ o K a b)))
theorem clm.raw (o : ℕ) (K : ℕ) (a : ℕ) (b : ℕ) : ((clm o K a b)).re = (Numerics.clm_r o K a b) ∧ ((clm o K a b)).im = (Numerics.clm_i o K a b) := by bridge [clm, Numerics.clm_r, Numerics.clm_i, clJ.raw, clQ.raw, jVal.raw, jErr.raw]
noncomputable def clV (K : ℕ) (a : ℕ) (b : ℕ) (s : ℕ) : ℕ := (if (K < (8 : ℕ)) then (if (s = (0 : ℕ)) then a else b) else (if (s < a) then (15 : ℕ) else (if (s < (a + b)) then (16 : ℕ) else (20 : ℕ))))
theorem clV.raw (K : ℕ) (a : ℕ) (b : ℕ) (s : ℕ) : ((clV K a b s)) = (Numerics.clV_ K a b s) := by bridge [clV, Numerics.clV_, ]
noncomputable def has.j (o : ℕ) (K : ℕ) (a : ℕ) (b : ℕ) : ℕ := (clJ o K a b)
noncomputable def has.q (o : ℕ) (K : ℕ) (a : ℕ) (b : ℕ) : ℕ := (clQ o K a b)
noncomputable abbrev has (o : ℕ) (K : ℕ) (a : ℕ) (b : ℕ) : Prop := (((has.j o K a b) < nJob) ∧ ((has.q o K a b) < (jQ (has.j o K a b))) ∧ ((jK (has.j o K a b)) = K) ∧ ((K < (3 : ℕ)) ∨ ((jX (has.j o K a b)) = o)) ∧ (∀ s : ℕ, s < (jM (has.j o K a b)) → ((jV (has.j o K a b) (has.q o K a b) s) = (((32 : ℕ) * o) + (clV K a b s)))))
class ClaimN : Prop where
 step : (∀ j : ℕ, j < nJob → (((jK j) = (0 : ℕ)) ∨ ((((13 : ℕ) ≤ (jR j)) ∧ ((jR j) < nRu)) ∧ (∀ s : ℕ, s < (2 : ℕ) → ((jB j s) < nBlk)) ∧ (∀ c : ℕ, c < (32 : ℕ) → (((jSt j c (0 : ℕ)) + (jSt j c (1 : ℕ))) ≤ (0.9 : ℝ))))))
 job : (∀ j : ℕ, j < nJob → (jobOK j (jI j (11 : ℕ)) (jI j (12 : ℕ))))
 gram : (∀ b : ℕ, b < nBlk → (((bJ b) < nJob) ∧ ((jK (bJ b)) = (0 : ℕ)) ∧ ((jR (bJ b)) = (bD b)) ∧ (∀ s : ℕ, s < (2 : ℕ) → ((jB (bJ b) s) = b)) ∧ (∀ c : ℕ, c < (32 : ℕ) → (∀ k : ℕ, k < (bD b) → ((0 : ℝ) < (jW (bJ b) c k (1 : ℕ))))) ∧ (∀ g : ℕ, g < (bN b) → (∀ i : ℕ, i < (bS b (0 : ℕ) g) → ((((bO b g) + i) < (jQ (bJ b))) ∧ ((bGr b ((bO b g) + i)) = g))))))
 task : (∀ t : ℕ, t < nTask → ((bigNum (tkI t (2 : ℕ)) (tkI t (5 : ℕ))) ≤ (4096 : ℝ)))
 mag : (∀ j : ℕ, j < nJob → (∀ q : ℕ, q < (jQ j) → (((jK j) = (0 : ℕ)) ∨ (((jErr j q) ≤ ((ruEps (jR j)) * ((2 : ℝ) ^ (400 : ℕ)))) ∧ (∀ s : ℕ, s < (jM j) → (∀ z : ℕ, z < ((min (jL j q) (1 : ℕ)) + (1 : ℕ)) → (((vB ((jV j q s) + z)) = (jB j (s % (2 : ℕ)))) ∧ ((((jV j q s) + z) % (32 : ℕ)) < (22 : ℕ)))))))))
theorem ClaimN.ok (h : ClaimN.Facts) : ClaimN where
 step := by refine Eq.mpr ?_ h.1; bridge [nJob.raw, jK.raw, jR.raw, nRu.raw, jB.raw, nBlk.raw, jSt.raw]
 job := by refine Eq.mpr ?_ h.2.1; bridge [nJob.raw, jI.raw, nTask.raw, Numerics.A0_119ClaimN, tkI.raw, Numerics.A0_120ClaimN, Numerics.A0_121ClaimN, tkN.raw, Numerics.A0_122ClaimN, Numerics.A0_123ClaimN, gpI.raw, Numerics.A0_124ClaimN, gpN.raw, Numerics.A0_125ClaimN, jB.raw, Numerics.A0_126ClaimN, jR.raw, Numerics.A0_127ClaimN, jM.raw, Numerics.A0_128ClaimN, jHt.raw, Numerics.A0_129ClaimN, jK.raw, Numerics.A0_130ClaimN, jH.raw, Numerics.A0_131ClaimN, jobOK]
 gram := by refine Eq.mpr ?_ h.2.2.1; bridge [nBlk.raw, bJ.raw, nJob.raw, jK.raw, jR.raw, bD.raw, jB.raw, jW.raw, bN.raw, bS.raw, bO.raw, jQ.raw, bGr.raw]
 task := by refine Eq.mpr ?_ h.2.2.2.1; /-> ⊢ (∀ t < nTask, bigNum (tkI t 2) (tkI t 5) ≤ 4096) = ∀ t_138ClaimN < Numerics.nTask_, Numerics.A0_144ClaimN t_138ClaimN ≤ 4096 -/ bridge [nTask.raw, tkI.raw, bulk.raw, zz, bigNum, Numerics.A0_144ClaimN]
 mag := by refine Eq.mpr ?_ h.2.2.2.2.1; bridge [nJob.raw, jQ.raw, jK.raw, jErr.raw, jR.raw, ruEps.raw, jM.raw, jL.raw, jV.raw, vB.raw, jB.raw]
end

section -- VertN
noncomputable def rhoD (i0_ : ℕ) (i1_ : ℕ) (i2_ : ℕ) := (Numerics.rhoD_ i0_ i1_ i2_)
theorem rhoD.raw (i0_ : ℕ) (i1_ : ℕ) (i2_ : ℕ) : (rhoD i0_ i1_ i2_) = (Numerics.rhoD_ i0_ i1_ i2_) := (rfl)
attribute [irreducible] rhoD
noncomputable def nodeD (i0_ : ℕ) (i1_ : ℕ) := (Numerics.nodeD_ i0_ i1_)
theorem nodeD.raw (i0_ : ℕ) (i1_ : ℕ) : (nodeD i0_ i1_) = (Numerics.nodeD_ i0_ i1_) := (rfl)
attribute [irreducible] nodeD
noncomputable def mixD (i0_ : ℕ) (i1_ : ℕ) (i2_ : ℕ) := (Numerics.mixD_ i0_ i1_ i2_)
theorem mixD.raw (i0_ : ℕ) (i1_ : ℕ) (i2_ : ℕ) : (mixD i0_ i1_ i2_) = (Numerics.mixD_ i0_ i1_ i2_) := (rfl)
attribute [irreducible] mixD
noncomputable def ruQ : ℕ := (nRu - (1 : ℕ))
theorem ruQ.raw : (ruQ) = Numerics.ruQ_ := by bridge [ruQ, Numerics.ruQ_, nRu.raw]
noncomputable def lnP : ℕ := (ruP ruQ)
theorem lnP.raw : (lnP) = Numerics.lnP_ := by bridge [lnP, Numerics.lnP_, ruQ.raw, ruP.raw]
noncomputable def lnH (c : ℕ) : ℝ := (if (c < (32 : ℕ)) then hc else ((12.4 : ℝ) - L0))
theorem lnH.raw (c : ℕ) : ((lnH c)) = (Numerics.lnH_ c) := by bridge [lnH, Numerics.lnH_, hc.raw, L0.raw]
noncomputable def lnX (c : ℕ) (x : ℝ) : ℝ := (((Nat.cast c : ℝ) * hc) + (((x + (1 : ℝ)) / (2 : ℝ)) * (lnH c)))
theorem lnX.raw (c : ℕ) (x : ℝ) : ((lnX c x)) = (Numerics.lnX_ c x) := by bridge [lnX, Numerics.lnX_, hc.raw, lnH.raw]
noncomputable def lnN (k : ℕ) : ℝ := (ruE ruQ k (1 : ℕ))
theorem lnN.raw (k : ℕ) : ((lnN k)) = (Numerics.lnN_ k) := by bridge [lnN, Numerics.lnN_, ruQ.raw, ruE.raw]
noncomputable def lnW (c : ℕ) (k : ℕ) : ℝ := ((lnH c) * (ruW ruQ lnP k))
theorem lnW.raw (c : ℕ) (k : ℕ) : ((lnW c k)) = (Numerics.lnW_ c k) := by bridge [lnW, Numerics.lnW_, lnP.raw, lnH.raw, ruQ.raw, ruW.raw]
noncomputable def lnInt (f : ℕ → ℕ → ℝ) : ℝ := (∑ c ∈ Finset.range (33 : ℕ), (∑ k ∈ Finset.range lnP, ((lnW c k) * (f c k))))
noncomputable def iGn (i : ℕ) (c : ℕ) (k : ℕ) : ℝ := (if (c < (32 : ℕ)) then (iG i c (lnN k)) else (0 : ℝ))
theorem iGn.raw (i : ℕ) (c : ℕ) (k : ℕ) : ((iGn i c k)) = (Numerics.iGn_ i c k) := by bridge [iGn, Numerics.iGn_, nT.raw, lnP.raw, lnN.raw, iG.raw]
noncomputable def iGm (i : ℕ) (c : ℕ) : ℝ := (ballG.g i c (1 : ℝ))
theorem iGm.raw (i : ℕ) (c : ℕ) : ((iGm i c)) = (Numerics.iGm_ i c) := by bridge [iGm, Numerics.iGm_, nT.raw, hc.raw, cEx.raw, iPol.raw, ballG.e, ballG.p, ballG.x, tt.raw, ballG.z, ballG.M, ballG.g]
noncomputable def iInt (i : ℕ) (f : ℝ → ℝ) : ℂ := ((Complex.ofReal (tt i)) * (Complex.mk (lnInt (fun (c : ℕ) (k : ℕ) => ((Real.exp (lnX c (lnN k))) * (f (iGn i c k))))) ((1000000 : ℝ) * (ruEps ruQ))))
noncomputable def iC (i : ℕ) : ℂ := (bexp ((Complex.ofReal (iW i (0 : ℕ) (0 : ℕ))) + (iInt i (fun (g : ℝ) => (g - ((1 : ℝ) - (Real.exp (-g))))))))
theorem iC.raw (i : ℕ) : ((iC i)).re = (Numerics.iC_r i) ∧ ((iC i)).im = (Numerics.iC_i i) := by bridge [iC, Numerics.iC_r, Numerics.iC_i, nT.raw, iW.raw, tt.raw, lnN.raw, lnX.raw, iGn.raw, lnP.raw, lnW.raw, lnInt, ruQ.raw, ruEps.raw, iInt, bexp.raw]
noncomputable def iS2 (i : ℕ) : ℂ := (iInt i (fun (g : ℝ) => (((1 : ℝ) - (Real.exp (-g))) ^ (2 : ℕ))))
theorem iS2.raw (i : ℕ) : ((iS2 i)).re = (Numerics.iS2_r i) ∧ ((iS2 i)).im = (Numerics.iS2_i i) := by bridge [iS2, Numerics.iS2_r, Numerics.iS2_i, nT.raw, tt.raw, lnN.raw, lnX.raw, iGn.raw, lnP.raw, lnW.raw, lnInt, ruQ.raw, ruEps.raw, iInt]
noncomputable def iTail (i : ℕ) : ℝ := (Real.exp ((∑ c ∈ Finset.range (32 : ℕ), ((((tt i) * (Real.exp ((Nat.cast (c + (1 : ℕ)) : ℝ) * hc))) * hc) * (((Real.exp ((50 : ℝ) * (iGm i c))) - (1 : ℝ)) - ((50 : ℝ) * (iGm i c))))) - (60 : ℝ)))
theorem iTail.raw (i : ℕ) : ((iTail i)) = (Numerics.iTail_ i) := by bridge [iTail, Numerics.iTail_, tt.raw, hc.raw, iGm.raw]
noncomputable def iMo (i : ℕ) (a : ℕ) (b : ℕ) : ℂ := (if ((a + b) = (1 : ℕ)) then (clm i (3 : ℕ) ((15 : ℕ) + b) (20 : ℕ)) else (if ((a + b) = (2 : ℕ)) then (clm i (3 : ℕ) ((15 : ℕ) + (b / (2 : ℕ))) ((15 : ℕ) + ((b + (1 : ℕ)) / (2 : ℕ)))) else (clm i (8 : ℕ) a b)))
theorem iMo.raw (i : ℕ) (a : ℕ) (b : ℕ) : ((iMo i a b)).re = (Numerics.iMo_r i a b) ∧ ((iMo i a b)).im = (Numerics.iMo_i i a b) := by bridge [iMo, Numerics.iMo_r, Numerics.iMo_i, clm.raw]
noncomputable def iF0 (i : ℕ) : ℝ := (vD (((32 : ℕ) * i) + (10 : ℕ)) (0 : ℕ) (0 : ℕ))
theorem iF0.raw (i : ℕ) : ((iF0 i)) = (Numerics.iF0_ i) := by bridge [iF0, Numerics.iF0_, vD.raw]
noncomputable def iG0 (i : ℕ) : ℂ := (bmul (iC i) (((Complex.ofReal (1 : ℝ)) + (iMo i (1 : ℕ) (0 : ℕ))) + (iMo i (0 : ℕ) (1 : ℕ))))
theorem iG0.raw (i : ℕ) : ((iG0 i)).re = (Numerics.iG0_r i) ∧ ((iG0 i)).im = (Numerics.iG0_i i) := by bridge [iG0, Numerics.iG0_r, Numerics.iG0_i, nT.raw, iC.raw, iMo.raw, bmul.raw]
noncomputable def iA (i : ℕ) : ℂ := (bmul (iC i) (((((((Complex.ofReal (1 : ℝ)) + (iMo i (1 : ℕ) (0 : ℕ))) + ((iMo i (2 : ℕ) (0 : ℕ)) / (Complex.ofReal (2 : ℝ)))) + ((iMo i (3 : ℕ) (0 : ℕ)) / (Complex.ofReal (6 : ℝ)))) + ((iMo i (4 : ℕ) (0 : ℕ)) / (Complex.ofReal (24 : ℝ)))) + ((iMo i (1 : ℕ) (2 : ℕ)) / (Complex.ofReal (30 : ℝ)))) + (bneg ((iMo i (2 : ℕ) (2 : ℕ)) / (Complex.ofReal (60 : ℝ))))))
theorem iA.raw (i : ℕ) : ((iA i)).re = (Numerics.iA_r i) ∧ ((iA i)).im = (Numerics.iA_i i) := by bridge [iA, Numerics.iA_r, Numerics.iA_i, nT.raw, iC.raw, iMo.raw, bneg.raw, bmul.raw]
noncomputable def iE2 (i : ℕ) : ℝ := (bhi (((((iMo i (0 : ℕ) (2 : ℕ)) + ((iMo i (4 : ℕ) (0 : ℕ)) / (Complex.ofReal (4 : ℝ)))) + ((iMo i (3 : ℕ) (1 : ℕ)) / (Complex.ofReal (3 : ℝ)))) + ((iMo i (2 : ℕ) (2 : ℕ)) / (Complex.ofReal (9 : ℝ)))) + (bneg ((iMo i (2 : ℕ) (1 : ℕ)) + ((iMo i (1 : ℕ) (2 : ℕ)) / (Complex.ofReal (1.5 : ℝ)))))))
theorem iE2.raw (i : ℕ) : ((iE2 i)) = (Numerics.iE2_ i) := by bridge [iE2, Numerics.iE2_, nT.raw, iMo.raw, bneg.raw, bhi.raw]
noncomputable def iGG (i : ℕ) (k : ℕ) : ℂ := (bmul (bmul (iC i) (iC i)) (bmul (bexp ((Complex.ofReal (iZe i k)) * (iS2 i))) ((Complex.ofReal (1 : ℝ)) + (clm i ((4 : ℕ) + k) (17 : ℕ) (19 : ℕ)))))
theorem iGG.raw (i : ℕ) (k : ℕ) : ((iGG i k)).re = (Numerics.iGG_r i k) ∧ ((iGG i k)).im = (Numerics.iGG_i i k) := by bridge [iGG, Numerics.iGG_r, Numerics.iGG_i, nT.raw, iC.raw, bmul.raw, iZe.raw, iS2.raw, bexp.raw, clm.raw]
noncomputable def iFD (i : ℕ) (k : ℕ) : ℝ := (if (k < (3 : ℕ)) then (bhi (((iGG i k) + (clm i (1 : ℕ) ((8 : ℕ) + k) (10 : ℕ))) + (bneg ((Complex.ofReal (2 : ℝ)) * (bmul (iC i) (clm i (3 : ℕ) ((8 : ℕ) + k) (18 : ℕ))))))) else ((bmag ((iG0 i) + (bneg (Complex.ofReal (iF0 i))))) ^ (2 : ℕ)))
theorem iFD.raw (i : ℕ) (k : ℕ) : ((iFD i k)) = (Numerics.iFD_ i k) := by bridge [iFD, Numerics.iFD_, nT.raw, iGG.raw, clm.raw, iC.raw, bmul.raw, bneg.raw, bhi.raw, iG0.raw, iF0.raw, bmag.raw]
noncomputable def iRR (i : ℕ) : ℝ := (bhi (((clm i (1 : ℕ) (13 : ℕ) (13 : ℕ)) + (clm i (1 : ℕ) (14 : ℕ) (14 : ℕ))) + (bneg ((Complex.ofReal (2 : ℝ)) * (clm i (1 : ℕ) (13 : ℕ) (14 : ℕ))))))
theorem iRR.raw (i : ℕ) : ((iRR i)) = (Numerics.iRR_ i) := by bridge [iRR, Numerics.iRR_, clm.raw, bneg.raw, bhi.raw]
noncomputable def iV0 (i : ℕ) : ℂ := ((Complex.ofReal (1 : ℝ)) + (bneg ((iA i) + (bmul (iC i) ((clm i (3 : ℕ) (12 : ℕ) (18 : ℕ)) + (bneg (((iMo i (1 : ℕ) (0 : ℕ)) + (iMo i (2 : ℕ) (0 : ℕ))) + (iMo i (1 : ℕ) (1 : ℕ)))))))))
theorem iV0.raw (i : ℕ) : ((iV0 i)).re = (Numerics.iV0_r i) ∧ ((iV0 i)).im = (Numerics.iV0_i i) := by bridge [iV0, Numerics.iV0_r, Numerics.iV0_i, iA.raw, iC.raw, clm.raw, iMo.raw, bneg.raw, bmul.raw]
noncomputable def totFW : ℂ := (∑ i ∈ Finset.range nT, ((Complex.ofReal (tw i)) * (clm i (1 : ℕ) (10 : ℕ) (11 : ℕ))))
theorem totFW.raw : (totFW).re = Numerics.totFW_r ∧ (totFW).im = Numerics.totFW_i := by bridge [totFW, Numerics.totFW_r, Numerics.totFW_i, nT.raw, tw.raw, clm.raw]
noncomputable def totV0 : ℂ := ((∑ i ∈ Finset.range nT, ((Complex.ofReal (tw i)) * (iV0 i))) + totFW)
theorem totV0.raw : (totV0).re = Numerics.totV0_r ∧ (totV0).im = Numerics.totV0_i := by bridge [totV0, Numerics.totV0_r, Numerics.totV0_i, nT.raw, tw.raw, iV0.raw, totFW.raw]
noncomputable def iFk (i : ℕ) (j : ℕ) : ℝ := (((tt i) ^ j) / (Nat.cast (Nat.factorial j) : ℝ))
theorem iFk.raw (i : ℕ) (j : ℕ) : ((iFk i j)) = (Numerics.iFk_ i j) := by bridge [iFk, Numerics.iFk_, nT.raw, nL.raw, tt.raw]
noncomputable def iFz (i : ℕ) (k : ℕ) (j : ℕ) : ℝ := (if (k < (3 : ℕ)) then (((iZe i k) ^ j) * (iFk i j)) else (Nat.cast (if (j = (0 : ℕ)) then (1 : ℕ) else (0 : ℕ)) : ℝ))
theorem iFz.raw (i : ℕ) (k : ℕ) (j : ℕ) : ((iFz i k j)) = (Numerics.iFz_ i k j) := by bridge [iFz, Numerics.iFz_, iZe.raw, iFk.raw]
noncomputable def dMax : ℝ := (0.0000002 : ℝ)
theorem dMax.raw : (dMax) = Numerics.dMax_ := by bridge [dMax, Numerics.dMax_, ]
noncomputable def iZt (i : ℕ) : ℝ := (nodeD (0 : ℕ) i)
theorem iZt.raw (i : ℕ) : ((iZt i)) = (Numerics.iZt_ i) := by bridge [iZt, Numerics.iZt_, nodeD.raw]
noncomputable def iXi (i : ℕ) : ℝ := ((iZt i) * (iF0 i))
theorem iXi.raw (i : ℕ) : ((iXi i)) = (Numerics.iXi_ i) := by bridge [iXi, Numerics.iXi_, iZt.raw, iF0.raw]
noncomputable def iSp (i : ℕ) : ℝ := (nodeD (1 : ℕ) i)
theorem iSp.raw (i : ℕ) : ((iSp i)) = (Numerics.iSp_ i) := by bridge [iSp, Numerics.iSp_, nodeD.raw]
noncomputable def rho (r : ℕ) (j : ℕ) (i : ℕ) : ℝ := (Real.exp (rhoD r j i))
theorem rho.raw (r : ℕ) (j : ℕ) (i : ℕ) : ((rho r j i)) = (Numerics.rho_ r j i) := by bridge [rho, Numerics.rho_, nT.raw, rhoD.raw]
noncomputable def elR (r : ℕ) (j : ℕ) (c : ℕ → ℝ) : ℝ := (((1.2 : ℝ) * (Real.sqrt (∑ i ∈ Finset.range nT, (((c i) ^ (2 : ℕ)) / (rho r j i))))) + (if (j = (0 : ℕ)) then (dMax * (abs (∑ i ∈ Finset.range nT, ((c i) * (iXi i))))) else (0 : ℝ)))
noncomputable def iH (j : ℕ) (i : ℕ) : ℂ := (if (j = (0 : ℕ)) then (Complex.ofReal (iF0 i)) else ((clm i (2 : ℕ) j (21 : ℕ)) / (Complex.ofReal ((iSc i j) / (Nat.cast (Nat.factorial j) : ℝ)))))
theorem iH.raw (j : ℕ) (i : ℕ) : ((iH j i)).re = (Numerics.iH_r j i) ∧ ((iH j i)).im = (Numerics.iH_i j i) := by bridge [iH, Numerics.iH_r, Numerics.iH_i, nT.raw, iF0.raw, clm.raw, iSc.raw]
noncomputable def elH (r : ℕ) (j : ℕ) (c : ℕ → ℝ) : ℂ := ((∑ i ∈ Finset.range nT, (bmul (Complex.ofReal (c i)) (iH j i))) + (Complex.mk (0 : ℝ) ((Real.sqrt ((3.1 : ℝ) ^ j)) * (elR r j c))))
noncomputable def iHU (j : ℕ) (n : ℕ) : ℝ := (Numerics.iHU_ j n)
theorem iHU.raw (j : ℕ) (n : ℕ) : ((iHU j n)) = (Numerics.iHU_ j n) := (rfl)
attribute [irreducible] iHU
theorem iHU.eq (j : ℕ) (n : ℕ) : (iHU j n) = (if (n = (0 : ℕ)) then ((Real.exp (6.2 : ℝ)) ^ j) else (min (iHU j (n - (1 : ℕ))) ((bmag (iH j (n - (1 : ℕ)))) + ((Real.sqrt ((3.1 : ℝ) ^ j)) * (((1.2 : ℝ) * (Real.sqrt ((1 : ℝ) / (rho (0 : ℕ) j (n - (1 : ℕ)))))) + (if (j = (0 : ℕ)) then (dMax * (abs (iXi (n - (1 : ℕ))))) else (0 : ℝ))))))) := by rw [iHU.raw, Numerics.iHU_]; /-> ⊢ (if n = 0 then exp 6.2 ^ j else min (Numerics.iHU_ j (n - 1)) (Numerics.bmag_ (Numerics.iH_r j (n - 1)) (Numerics.iH_i j (n - 1)) + √(3.1 ^ j) * (1.2 * √(1 / Numerics.rho_ 0 j (n - 1)) + if j = 0 then Numerics.dMax_ * |Numerics.iXi_ (n - 1)| else 0))) = … -/ bridge [nT.raw, iHU.raw, iH.raw, bmag.raw, rho.raw, dMax.raw, iXi.raw]
noncomputable def below (t : ℝ) : ℕ := (Numerics.below_ t)
theorem below.raw (t : ℝ) : ((below t)) = (Numerics.below_ t) := (rfl)
attribute [irreducible] below
noncomputable def hAt (j : ℕ) (t : ℝ) : ℝ := (iHU j (if (((below t) ≤ nT) ∧ ((tt ((below t) - (1 : ℕ))) < t)) then (below t) else (0 : ℕ)))
theorem hAt.raw (j : ℕ) (t : ℝ) : ((hAt j t)) = (Numerics.hAt_ j t) := by bridge [hAt, Numerics.hAt_, below.raw, nT.raw, tt.raw, iHU.raw]
noncomputable def gLow (N : ℕ) (a : ℝ) : ℝ := (((Complex.re (gam (Complex.ofReal a))) - (gErr ((N / (2 : ℕ)) + (1 : ℕ)) a)) - (gNode ((N / (2 : ℕ)) + (1 : ℕ)) a (0 : ℝ)))
theorem gLow.raw (N : ℕ) (a : ℝ) : ((gLow N a)) = (Numerics.gLow_ N a) := by bridge [gLow, Numerics.gLow_, gam.raw, gErr.raw, gNode.raw]
noncomputable def tvAt (r : ℕ) (N : ℕ) (a : ℝ) : ℝ := ((bhi (∑ j ∈ Finset.range (N + (1 : ℕ)), ((Complex.ofReal (Nat.cast (Nat.choose N j) : ℝ)) * (elH r j (fun (i : ℕ) => ((tw i) * (Real.exp (a * (tu i))))))))) / (gLow N a))
theorem tvAt.raw (r : ℕ) (N : ℕ) (a : ℝ) : ((tvAt r N a)) = (Numerics.tvAt_ r N a) := by bridge [tvAt, Numerics.tvAt_, tw.raw, tu.raw, nT.raw, iH.raw, bmul.raw, rho.raw, dMax.raw, iXi.raw, elR, elH, bhi.raw, gLow.raw]
noncomputable def tvOwn (r : ℕ) (N : ℕ) : ℝ := (tvAt r N (al N))
theorem tvOwn.raw (r : ℕ) (N : ℕ) : ((tvOwn r N)) = (Numerics.tvOwn_ r N) := by bridge [tvOwn, Numerics.tvOwn_, al.raw, tvAt.raw]
noncomputable def tvF (r : ℕ) (N : ℕ) : ℝ := (Numerics.tvF_ r N)
theorem tvF.raw (r : ℕ) (N : ℕ) : ((tvF r N)) = (Numerics.tvF_ r N) := (rfl)
attribute [irreducible] tvF
theorem tvF.eq (r : ℕ) (N : ℕ) : (tvF r N) = (if (N < (3 : ℕ)) then (tvOwn r N) else (if (N < (8 : ℕ)) then (min (tvOwn r N) (tvF r (N - (1 : ℕ)))) else (tvF r (N - (1 : ℕ))))) := by rw [tvF.raw, Numerics.tvF_]; /-> ⊢ (if N < 3 then Numerics.tvOwn_ r N else if N < 8 then min (Numerics.tvOwn_ r N) (Numerics.tvF_ r (N - 1)) else Numerics.tvF_ r (N - 1)) = … -/ bridge [nL.raw, tvOwn.raw, tvF.raw]
noncomputable def iP (s : ℕ) (i : ℕ) (q : ℕ) : ℝ := (mixD s ((2 : ℕ) + q) i)
theorem iP.raw (s : ℕ) (i : ℕ) (q : ℕ) : ((iP s i q)) = (Numerics.iP_ s i q) := by bridge [iP, Numerics.iP_, mixD.raw]
noncomputable def iDamp.p (s : ℕ) (i : ℕ) (q : ℕ) : ℝ := (iP s i q)
noncomputable def iDamp.t (s : ℕ) (i : ℕ) (q : ℕ) : ℝ := (tt i)
noncomputable def iDamp.n (s : ℕ) (i : ℕ) (q : ℕ) (x : ℝ) : ℝ := ((hAt (2 : ℕ) x) + ((2 : ℝ) * (hAt (1 : ℕ) x)))
noncomputable def iDamp (s : ℕ) (i : ℕ) (q : ℕ) : ℝ := (min (hAt (0 : ℕ) (((iDamp.t s i q) * (iDamp.p s i q)) / ((1 : ℝ) + (iDamp.p s i q)))) ((iHU (0 : ℕ) (i + (1 : ℕ))) + (((iDamp.t s i q) / (iDamp.p s i q)) * (((0.69 : ℝ) * ((iHU (2 : ℕ) (i + (1 : ℕ))) + ((2 : ℝ) * (iHU (1 : ℕ) (i + (1 : ℕ)))))) + (((0.31 : ℝ) / (16 : ℝ)) * (∑ k ∈ Finset.range (16 : ℕ), ((iDamp.n s i q) (((iDamp.t s i q) * ((iDamp.p s i q) + ((Nat.cast k : ℝ) / (16 : ℝ)))) / ((1 : ℝ) + (iDamp.p s i q))))))))))
theorem iDamp.raw (s : ℕ) (i : ℕ) (q : ℕ) : ((iDamp s i q)) = (Numerics.iDamp_ s i q) := by bridge [iDamp, Numerics.iDamp_, nT.raw, iP.raw, tt.raw, hAt.raw, iDamp.t, iDamp.p, iHU.raw, iDamp.n]
noncomputable def iEta (s : ℕ) (i : ℕ) (j : ℕ) : ℝ := (mixD s ((4 : ℕ) + (min j (1 : ℕ))) i)
theorem iEta.raw (s : ℕ) (i : ℕ) (j : ℕ) : ((iEta s i j)) = (Numerics.iEta_ s i j) := by bridge [iEta, Numerics.iEta_, mixD.raw]
noncomputable def pwS (s : ℕ) : ℝ := (if ((s % (2 : ℕ)) = (0 : ℕ)) then ((1 : ℝ) / (3 : ℝ)) else ((2 : ℝ) / (3 : ℝ)))
theorem pwS.raw (s : ℕ) : ((pwS s)) = (Numerics.pwS_ s) := by bridge [pwS, Numerics.pwS_, ]
noncomputable def pwC (s : ℕ) : ℝ := (if ((s % (2 : ℕ)) = (0 : ℕ)) then (0.86 : ℝ) else (0.4 : ℝ))
theorem pwC.raw (s : ℕ) : ((pwC s)) = (Numerics.pwC_ s) := by bridge [pwC, Numerics.pwC_, ]
noncomputable def pwA (s : ℕ) (i : ℕ) : ℝ := (if ((s % (2 : ℕ)) = (0 : ℕ)) then ((30 : ℝ) + ((0.1 : ℝ) / (Real.exp (iW i (0 : ℕ) (0 : ℕ))))) else (17 : ℝ))
theorem pwA.raw (s : ℕ) (i : ℕ) : ((pwA s i)) = (Numerics.pwA_ s i) := by bridge [pwA, Numerics.pwA_, iW.raw]
noncomputable def pwB (s : ℕ) (i : ℕ) : ℝ := (if ((s % (2 : ℕ)) = (0 : ℕ)) then ((200000 : ℝ) + ((10 : ℝ) / (Real.exp (iW i (0 : ℕ) (0 : ℕ))))) else (100000 : ℝ))
theorem pwB.raw (s : ℕ) (i : ℕ) : ((pwB s i)) = (Numerics.pwB_ s i) := by bridge [pwB, Numerics.pwB_, iW.raw]
noncomputable def iPen (s : ℕ) (i : ℕ) : ℝ := ((((1.001 : ℝ) * (bhi (iC i))) * ((((pwA s i) * (iE2 i)) + ((pwB s i) * (bhi (iMo i (0 : ℕ) (4 : ℕ))))) + ((0.5 : ℝ) * (bhi (iMo i (2 : ℕ) (2 : ℕ)))))) + ((20 : ℝ) * (iTail i)))
theorem iPen.raw (s : ℕ) (i : ℕ) : ((iPen s i)) = (Numerics.iPen_ s i) := by bridge [iPen, Numerics.iPen_, nT.raw, iC.raw, bhi.raw, pwA.raw, iE2.raw, pwB.raw, iMo.raw, iTail.raw]
noncomputable def iV (s : ℕ) (i : ℕ) (q : ℕ) : ℝ := (((pwS s) * (iDamp s i q)) + ((((pwC s) * (1.00001 : ℝ)) * (bhi (iC i))) * (Real.exp ((bhi (iS2 i)) / ((iP s i q) - (0.002 : ℝ))))))
theorem iV.raw (s : ℕ) (i : ℕ) (q : ℕ) : ((iV s i q)) = (Numerics.iV_ s i q) := by bridge [iV, Numerics.iV_, nT.raw, pwS.raw, iDamp.raw, pwC.raw, iC.raw, bhi.raw, iS2.raw, iP.raw]
noncomputable def iGain (s : ℕ) (i : ℕ) (j : ℕ) : ℝ := (∑ q ∈ Finset.range (2 : ℕ), ((mixD s q i) / ((((1 : ℝ) + (iP s i q)) ^ j) * ((2 : ℝ) * (iV s i q)))))
theorem iGain.raw (s : ℕ) (i : ℕ) (j : ℕ) : ((iGain s i j)) = (Numerics.iGain_ s i j) := by bridge [iGain, Numerics.iGain_, mixD.raw, iP.raw, iV.raw]
noncomputable def iLam (s : ℕ) : ℝ := (Nat.cast (if (s = (0 : ℕ)) then (20 : ℕ) else (1 : ℕ)) : ℝ)
theorem iLam.raw (s : ℕ) : ((iLam s)) = (Numerics.iLam_ s) := by bridge [iLam, Numerics.iLam_, ]
noncomputable def iStf (s : ℕ) (i : ℕ) (j : ℕ) : ℝ := ((((3 : ℝ) * (tw i)) * (iFk i j)) * (if ((s % (2 : ℕ)) = (1 : ℕ)) then (iGain s i j) else ((((1 : ℝ) - (iEta s i j)) * (iGain s i j)) - (if (((1 : ℕ) < j) ∧ (j < (32 : ℕ))) then ((1 : ℝ) / (((4 : ℝ) * (iLam s)) * ((wRe i j) ^ (2 : ℕ)))) else (0 : ℝ)))))
theorem iStf.raw (s : ℕ) (i : ℕ) (j : ℕ) : ((iStf s i j)) = (Numerics.iStf_ s i j) := by bridge [iStf, Numerics.iStf_, nT.raw, nL.raw, tw.raw, iFk.raw, iGain.raw, iEta.raw, iLam.raw, wRe.raw]
noncomputable def vtC (s : ℕ) : ℝ := (∑ i ∈ Finset.range nT, (((3 : ℝ) * (tw i)) * ((iPen s i) + (if ((s % (2 : ℕ)) = (1 : ℕ)) then (0 : ℝ) else ((iLam s) * (iRR i))))))
theorem vtC.raw (s : ℕ) : ((vtC s)) = (Numerics.vtC_ s) := by bridge [vtC, Numerics.vtC_, nT.raw, tw.raw, iPen.raw, iLam.raw, iRR.raw]
noncomputable def iH0 (i : ℕ) : ℝ := ((((3 : ℝ) * (tw i)) * (iZt i)) - (((2 : ℝ) * (iSp i)) * (iXi i)))
theorem iH0.raw (i : ℕ) : ((iH0 i)) = (Numerics.iH0_ i) := by bridge [iH0, Numerics.iH0_, tw.raw, iZt.raw, iSp.raw, iXi.raw]
noncomputable def iQ2 (i : ℕ) : ℝ := ((((0.50001 : ℝ) * (iHU (0 : ℕ) (i + (1 : ℕ)))) + (((iGain (2 : ℕ) i (0 : ℕ)) / (iEta (2 : ℕ) i (0 : ℕ))) * (iFD i (3 : ℕ)))) + (((iGain (2 : ℕ) i (1 : ℕ)) / (iEta (2 : ℕ) i (1 : ℕ))) * (bhi ((iGG i (2 : ℕ)) + (bneg (bmul (iG0 i) (iG0 i)))))))
theorem iQ2.raw (i : ℕ) : ((iQ2 i)) = (Numerics.iQ2_ i) := by bridge [iQ2, Numerics.iQ2_, iHU.raw, iGain.raw, iEta.raw, iFD.raw, iGG.raw, iG0.raw, bmul.raw, bneg.raw, bhi.raw]
noncomputable def vtD : ℝ := (∑ i ∈ Finset.range nT, (((iSp i) * ((iXi i) ^ (2 : ℕ))) - ((((3 : ℝ) * (tw i)) * ((iZt i) ^ (2 : ℕ))) * (iQ2 i))))
theorem vtD.raw : (vtD) = Numerics.vtD_ := by bridge [vtD, Numerics.vtD_, nT.raw, iSp.raw, iXi.raw, tw.raw, iZt.raw, iQ2.raw]
noncomputable def vtL : ℂ := (∑ i ∈ Finset.range nT, (bmul (Complex.ofReal (((3 : ℝ) * (tw i)) * (iZt i))) ((iG0 i) + (bneg (iA i)))))
theorem vtL.raw : (vtL).re = Numerics.vtL_r ∧ (vtL).im = Numerics.vtL_i := by bridge [vtL, Numerics.vtL_r, Numerics.vtL_i, nT.raw, tw.raw, iZt.raw, iG0.raw, iA.raw, bneg.raw, bmul.raw]
class VertN : Prop where
 fine : (((13 : ℕ) ≤ ruQ) ∧ ((ruEps ruQ) ≤ (0.000000000000000000000000000001 : ℝ)) ∧ ((ruRho ruQ) ≤ (3 : ℝ)))
 small : (∀ i : ℕ, i < nT → (((iW i (0 : ℕ) (0 : ℕ)) ≤ (0.1 : ℝ)) ∧ (∀ c : ℕ, c < (32 : ℕ) → (((ballG.g i c (ruRho ruQ)) ≤ (0.5 : ℝ)) ∧ ((ballG.E i c (1 : ℝ)) ≤ (1.002 : ℝ))))))
 moms : (∀ i : ℕ, i < nT → ((∀ k : ℕ, k < (3 : ℕ) → ((has i (1 : ℕ) ((8 : ℕ) + k) (10 : ℕ)) ∧ (has i (3 : ℕ) ((8 : ℕ) + k) (18 : ℕ)))) ∧ (∀ k : ℕ, k < (4 : ℕ) → (has i ((4 : ℕ) + k) (17 : ℕ) (19 : ℕ))) ∧ (∀ k : ℕ, k < (7 : ℕ) → (has i (2 : ℕ) (k + (1 : ℕ)) (21 : ℕ))) ∧ (has i (1 : ℕ) (10 : ℕ) (11 : ℕ)) ∧ (has i (3 : ℕ) (12 : ℕ) (18 : ℕ)) ∧ (∀ k : ℕ, k < (3 : ℕ) → ((has i (1 : ℕ) ((13 : ℕ) + (k / (2 : ℕ))) ((13 : ℕ) + ((k + (1 : ℕ)) / (2 : ℕ)))) ∧ (has i (3 : ℕ) ((15 : ℕ) + (k / (2 : ℕ))) ((15 : ℕ) + ((k + (1 : ℕ)) / (2 : ℕ)))))) ∧ (∀ k : ℕ, k < (2 : ℕ) → (has i (3 : ℕ) ((15 : ℕ) + k) (20 : ℕ))) ∧ (∀ k : ℕ, k < (3 : ℕ) → ((has i (8 : ℕ) ((3 : ℕ) - k) k) ∧ (has i (8 : ℕ) ((4 : ℕ) - k) k))) ∧ (has i (8 : ℕ) (0 : ℕ) (4 : ℕ))))
 three : (∀ i : ℕ, i < nT → ((bhi (iGG i (3 : ℕ))) ≤ (3 : ℝ)))
 tilt : (∀ i : ℕ, i < nT → (((abs (iZt i)) ≤ (20 : ℝ)) ∧ ((0 : ℝ) ≤ (iSp i)) ∧ (∀ j : ℕ, j < (32 : ℕ) → ((0 : ℝ) < (wRe i j)))))
 nest : (∀ r : ℕ, r < (2 : ℕ) → (∀ j : ℕ, j < (8 : ℕ) → (∀ i : ℕ, i < nT → (((2 : ℝ) * (rho r j i)) ≤ (rho (r + (1 : ℕ)) j i)))))
 centre : (∀ j : ℕ, j < (8 : ℕ) → ((∑ i ∈ Finset.range nT, ((rho (2 : ℕ) j i) * (if (j = (0 : ℕ)) then (iFD i (3 : ℕ)) else ((iFD i (2 : ℕ)) / (iFk i j))))) ≤ (0.04 : ℝ)))
 gamma : (∀ N : ℕ, N < (8 : ℕ) → ((0 : ℝ) < (gLow N (al N))))
 noise : (∀ s : ℕ, s < (4 : ℕ) → (∀ i : ℕ, i < nT → (∀ q : ℕ, q < (2 : ℕ) → ((((0.01 : ℝ) ≤ (iP s i q)) ∧ ((iP s i q) ≤ (0.24 : ℝ))) ∧ ((0 : ℝ) ≤ (mixD s q i)) ∧ (((mixD s (0 : ℕ) i) + (mixD s (1 : ℕ) i)) ≤ (1 : ℝ)) ∧ (((0 : ℝ) < (iEta s i q)) ∧ ((iEta s i q) ≤ (1 : ℝ)))))))
theorem VertN.ok (h : VertN.Facts) : VertN where
 fine := by refine Eq.mpr ?_ h.1; /-> ⊢ (13 ≤ ruQ ∧ ruEps ruQ ≤ 1e-30 ∧ ruRho ruQ ≤ 3) = (13 ≤ Numerics.ruQ_ ∧ Numerics.ruEps_ Numerics.ruQ_ ≤ 1e-30 ∧ Numerics.ruRho_ Numerics.ruQ_ ≤ 3) -/ bridge [ruQ.raw, ruEps.raw, ruRho.raw]
 small := by refine Eq.mpr ?_ h.2.1; /-> ⊢ (∀ i < nT, iW i 0 0 ≤ 0.1 ∧ ∀ c < 32, ballG.g i c (ruRho ruQ) ≤ 0.5 ∧ ballG.E i c 1 ≤ 1.002) = ∀ i_28VertN < Numerics.nT_, Numerics.iW_ i_28VertN 0 0 ≤ 0.1 ∧ ∀ c_29VertN < 32, Numerics.A0_43VertN i_28VertN c_29VertN ≤ 0.5 ∧ Numerics.A0_57VertN i_28VertN c_29VertN ≤ 1.002 -/ bridge [nT.raw, iW.raw, ruQ.raw, ruRho.raw, hc.raw, cEx.raw, iPol.raw, ballG.e, ballG.p, ballG.x, tt.raw, ballG.z, ballG.M, ballG.g, Numerics.A0_43VertN, ballG.E, Numerics.A0_57VertN]
 moms := by refine Eq.mpr ?_ h.2.2.1; bridge [nT.raw, clJ.raw, clQ.raw, has.j, nJob.raw, Numerics.A0_83VertN, has.q, jQ.raw, Numerics.A0_84VertN, Numerics.A0_85VertN, jK.raw, Numerics.A0_86VertN, jX.raw, Numerics.A0_87VertN, jM.raw, jV.raw, clV.raw, Numerics.A0_89VertN, Numerics.A0_90VertN, Numerics.A0_91VertN, has, Numerics.A0_95VertN, Numerics.A0_96VertN, Numerics.A0_97VertN, Numerics.A0_98VertN, Numerics.A0_99VertN, Numerics.A0_101VertN, Numerics.A0_102VertN, Numerics.A0_103VertN, Numerics.A0_108VertN, Numerics.A0_109VertN, Numerics.A0_110VertN, Numerics.A0_111VertN, Numerics.A0_112VertN, Numerics.A0_113VertN, Numerics.A0_114VertN, Numerics.A0_116VertN, Numerics.A0_117VertN, Numerics.A0_118VertN, Numerics.A0_123VertN, Numerics.A0_124VertN, Numerics.A0_125VertN, Numerics.A0_126VertN, Numerics.A0_127VertN, Numerics.A0_129VertN, Numerics.A0_130VertN, Numerics.A0_131VertN, Numerics.A0_134VertN, Numerics.A0_135VertN, Numerics.A0_136VertN, Numerics.A0_137VertN, Numerics.A0_138VertN, Numerics.A0_140VertN, Numerics.A0_141VertN, Numerics.A0_144VertN, Numerics.A0_145VertN, Numerics.A0_146VertN, Numerics.A0_147VertN, Numerics.A0_148VertN, Numerics.A0_150VertN, Numerics.A0_151VertN, Numerics.A0_157VertN, Numerics.A0_158VertN, Numerics.A0_159VertN, Numerics.A0_160VertN, Numerics.A0_161VertN, Numerics.A0_163VertN, Numerics.A0_164VertN, Numerics.A0_165VertN, Numerics.A0_170VertN, Numerics.A0_171VertN, Numerics.A0_172VertN, Numerics.A0_173VertN, Numerics.A0_174VertN, Numerics.A0_176VertN, Numerics.A0_177VertN, Numerics.A0_178VertN, Numerics.A0_183VertN, Numerics.A0_184VertN, Numerics.A0_185VertN, Numerics.A0_186VertN, Numerics.A0_187VertN, Numerics.A0_189VertN, Numerics.A0_190VertN, Numerics.A0_191VertN, Numerics.A0_196VertN, Numerics.A0_197VertN, Numerics.A0_198VertN, Numerics.A0_199VertN, Numerics.A0_200VertN, Numerics.A0_202VertN, Numerics.A0_203VertN, Numerics.A0_204VertN, Numerics.A0_208VertN, Numerics.A0_209VertN, Numerics.A0_210VertN, Numerics.A0_211VertN, Numerics.A0_212VertN, Numerics.A0_214VertN, Numerics.A0_215VertN, Numerics.A0_216VertN, Numerics.A0_219VertN, Numerics.A0_220VertN, Numerics.A0_221VertN, Numerics.A0_222VertN, Numerics.A0_223VertN, Numerics.A0_225VertN, Numerics.A0_226VertN]
 three := by refine Eq.mpr ?_ h.2.2.2.1; /-> ⊢ (∀ i < nT, bhi (iGG i 3) ≤ 3) = ∀ i_243VertN < Numerics.nT_, Numerics.bhi_ (Numerics.iGG_r i_243VertN 3) (Numerics.iGG_i i_243VertN 3) ≤ 3 -/ bridge [nT.raw, iGG.raw, bhi.raw]
 tilt := by refine Eq.mpr ?_ h.2.2.2.2.1; /-> ⊢ (∀ i < nT, |iZt i| ≤ 20 ∧ 0 ≤ iSp i ∧ ∀ j < 32, 0 < wRe i j) = ∀ i_255VertN < Numerics.nT_, |Numerics.iZt_ i_255VertN| ≤ 20 ∧ 0 ≤ Numerics.iSp_ i_255VertN ∧ ∀ j_256VertN < 32, 0 < Numerics.wRe_ i_255VertN j_256VertN -/ bridge [nT.raw, iZt.raw, iSp.raw, wRe.raw]
 nest := by refine Eq.mpr ?_ h.2.2.2.2.2.1; /-> ⊢ (∀ r < 2, ∀ j < 8, ∀ i < nT, 2 * rho r j i ≤ rho (r + 1) j i) = ∀ r_257VertN < 2, ∀ j_258VertN < 8, ∀ i_259VertN < Numerics.nT_, 2 * Numerics.rho_ r_257VertN j_258VertN i_259VertN ≤ Numerics.rho_ (r_257VertN + 1) j_258VertN i_259VertN -/ bridge [nT.raw, rho.raw]
 centre := by refine Eq.mpr ?_ h.2.2.2.2.2.2.1; /-> ⊢ (∀ j < 8, (∑ i ∈ range nT, rho 2 j i * if j = 0 then iFD i 3 else iFD i 2 / iFk i j) ≤ 4e-2) = ∀ j_260VertN < 8, (∑ i_261VertN ∈ range Numerics.nT_, Numerics.rho_ 2 j_260VertN i_261VertN * if j_260VertN = 0 then Numerics.iFD_ i_261VertN 3 else Numerics.iFD_ i_261VertN 2 / Numerics.iFk_ i_261VertN j_260VertN) ≤ 4e-2 -/ bridge [nT.raw, rho.raw, iFD.raw, iFk.raw]
 gamma := by refine Eq.mpr ?_ h.2.2.2.2.2.2.2.1; /-> ⊢ (∀ N < 8, 0 < gLow N (al N)) = ∀ N_298VertN < 8, 0 < Numerics.gLow_ N_298VertN (Numerics.al_ N_298VertN) -/ bridge [al.raw, gLow.raw]
 noise := by refine Eq.mpr ?_ h.2.2.2.2.2.2.2.2.1; bridge [nT.raw, iP.raw, mixD.raw, iEta.raw]
end

section -- Ring
/-! Checking an identity between rationals of bounded height modulo two random primes. -/
open Numerics MeasureTheory ProbabilityTheory Chance
variable {p q a b n o : ℕ} {x y : ℝ}

class Prm (p : ℕ) : Prop extends Fact p.Prime where
  lo : 67108864 ≤ p
  hi : p ≤ 1073741824

def sinv (n : ℕ) : ℝ := if 0 < n ∧ n < 67108864 then (n : ℝ)⁻¹ else 0
theorem sinv_eq (h : autoParam (n < 67108864) Nat.dfold._auto_1) : sinv n = (n : ℝ)⁻¹ := by cases n <;> simp [sinv, h]

def Md (x : ℝ) (a : ZMod p) : Prop := ∃ n d : ℤ, (d : ZMod p) ≠ 0 ∧ n = x * d ∧ n = a * d

structure Sim (p q : ℕ) (x : ℝ) (w : ℕ) : Prop where
  lo : Md x ((w % 1073741824 : ℕ) : ZMod p)
  hi : Md x ((w / 17179869184 : ℕ) : ZMod q)


section
variable [hp : Prm p] [hq : Prm q] {u v : ZMod p}
theorem Md.nat (n : ℕ) : Md n (n : ZMod p) := ⟨n, 1, by simp⟩
theorem Md.add : Md x u → Md y v → Md (x + y) (u + v)
  | ⟨n, d, _, _, _⟩, ⟨m, e, _, _, _⟩ => ⟨n * e + m * d, d * e, by simp [*], by grind, by grind⟩
theorem Md.mul : Md x u → Md y v → Md (x * y) (u * v)
  | ⟨n, d, _, _, _⟩, ⟨m, e, _, _, _⟩ => ⟨n * m, d * e, by simp [*], by grind, by grind⟩
theorem Md.sub (h : Md x u) (k : Md y v) : Md (x - y) (u + ((p - 1 : ℕ) : ZMod p) * v) := by
  simpa [hp.out.one_le, sub_eq_add_neg] using h.add (.mul (x := -1) (u := -1) ⟨-1, 1, by simp⟩ k)
theorem Md.inv (h : 0 < n ∧ n < 67108864) (e : (n : ZMod p) ≠ 0 → u * n = 1) : Md (n : ℝ)⁻¹ u :=
  have := mt (ZMod.natCast_eq_zero_iff n p).1 (Nat.not_dvd_of_pos_of_lt h.1 (h.2.trans_le hp.lo)); ⟨1, n, by simp [e this, this, h.1.ne']⟩
theorem Prm.lt (a) : a % p < 1073741824 := (Nat.mod_lt _ hp.out.pos).trans_le hp.hi

namespace Sim
theorem pack (h : Md x (a : ZMod p)) (k : Md x (b : ZMod q)) : Sim p q x (a % p + 17179869184 * (b % q)) := by
  have := hp.lt a
  --> this : a % p < 1073741824
  rw [← ZMod.natCast_mod] at h k; /-> h : Md x ↑(a % p);  k : Md x ↑(b % q) -/ exact ⟨by convert h using 2; omega, by convert k using 2; /-> ⊢ (a % p + 17179869184 * (b % q)) / 17179869184 = b % q -/ omega⟩
theorem nat (n : ℕ) : Sim p q n (rnat p q n) := pack (.nat n) (.nat n)
theorem lit (n : ℕ) (e : autoParam (x = n ∧ a % 1073741824 = n ∧ a / 17179869184 = n) cfcₙ_sum._auto_3) : Sim p q x a := by constructor <;> simp only [e, Md.nat]
theorem add (h : Sim p q x a) (k : Sim p q y b) : Sim p q (x + y) (radd p q a b) := pack (mod_cast h.1.add k.1) (mod_cast h.2.add k.2)
theorem mul (h : Sim p q x a) (k : Sim p q y b) : Sim p q (x * y) (rmul p q a b) := pack (mod_cast h.1.mul k.1) (mod_cast h.2.mul k.2)
theorem sub (h : Sim p q x a) (k : Sim p q y b) : Sim p q (x - y) (rsub p q a b) := pack (mod_cast h.1.sub k.1) (mod_cast h.2.sub k.2)
theorem neg (h : Sim p q x a) : Sim p q (-x) (rsub p q 0 a) := zero_sub x ▸ sub (lit 0) h
theorem ite {c : Prop} {i j} (h : Sim p q x a) (k : Sim p q y b) : Sim p q (@ite _ c i x y) (@ite _ c j a b) := by by_cases c <;> simp [*]
theorem pow (h : Sim p q x a) (n) : Sim p q (x ^ n) (rpow p q a n) := by
  fun_induction rpow p q a n generalizing x with
  --> h : Sim p q x a✝  ⊢ Sim p q (x ^ 0) 17179869185
  | case1 => exact lit 1
  --> h✝ : ¬1 = 0;  h : Sim p q x a✝  ⊢ Sim p q (x ^ 1) a✝
  | case2 => simpa
  --> h✝² : ¬n = 0;  h✝¹ : ¬n = 1;  h✝ : n % 2 = 0
  --> ih : ∀ {x : ℝ}, Sim p q x (rmul p q a✝ a✝) → Sim p q (x ^ (n / 2)) (rpow p q (rmul p q a✝ a✝) (n / 2))
  --> h : Sim p q x a✝  ⊢ Sim p q (x ^ n) (rpow p q (rmul p q a✝ a✝) (n / 2))
  | case3 _ n _ _ _ ih => convert ih (h.mul h) using 1; rw [← sq, ← pow_mul]; congr; /-> ⊢ n = 2 * (n / 2) -/ omega
  --> h✝² : ¬n = 0;  h✝¹ : ¬n = 1;  h✝ : ¬n % 2 = 0
  --> ih : ∀ {x : ℝ}, Sim p q x (rmul p q a✝ a✝) → Sim p q (x ^ (n / 2)) (rpow p q (rmul p q a✝ a✝) (n / 2))
  --> h : Sim p q x a✝  ⊢ Sim p q (x ^ n) (rmul p q (rpow p q (rmul p q a✝ a✝) (n / 2)) a✝)
  | case4 _ n _ _ _ ih => convert (ih (h.mul h)).mul h; rw [← sq, ← pow_mul, ← pow_succ]; congr; /-> ⊢ n = 2 * (n / 2) + 1 -/ omega
theorem p2 (n) : Sim p q (1 / 2 ^ n) (rp2 p q n) := by
  have e (p) [h : Prm p] := Md.inv (n := 2) (u := (((p + 1) / 2 : ℕ) : ZMod p)) (by simp) fun _ => by
    --> hp : Prm p✝;  h : Prm p;  x✝ : ↑2 ≠ 0  ⊢ ↑((p + 1) / 2) * ↑2 = 1
    rw [← Nat.cast_mul, show (p + 1) / 2 * 2 = p + 1 by have := h.lo; have := h.out.eq_two_or_odd; omega]; /-> ⊢ ↑(p + 1) = 1 -/ simp
  --> e : ∀ (p : ℕ) [h : Prm p], Md (↑2)⁻¹ ↑((p + 1) / 2)
  simpa [rp2, rpack] using (pack (e p) (e q)).pow n
theorem inv (n) : Sim p q (sinv n) (rinv p q n) := by
  unfold sinv rinv; split_ifs with h; swap; /-> h : ¬(0 < n ∧ n < 67108864)  ⊢ Sim p q 0 0 -/ exact lit 0
  --> h : 0 < n ∧ n < 67108864
  --> ⊢ Sim p q (↑n)⁻¹ (rpack p q (rpow p p (rnat p p n) (p - 2) % 1073741824) (rpow q q (rnat q q n) (q - 2) % 1073741824))
  suffices ∀ p [Prm p], Md (n : ℝ)⁻¹ ((rpow p p (rnat p p n) (p - 2) % 1073741824 : ℕ) : ZMod p) from pack (this p) (this q)
  refine fun p k => .inv h fun z => ?_
  --> hp : Prm p✝;  k : Prm p;  z : ↑n ≠ 0  ⊢ ↑(rpow p p (rnat p p n) (p - 2) % 1073741824) * ↑n = 1
  obtain ⟨m, d, a, b, c⟩ := ((nat (p := p) (q := p) n).pow (p - 2)).1
  --> m d : ℤ;  a : ↑d ≠ 0;  b : ↑m = ↑n ^ (p - 2) * ↑d
  --> c : ↑m = ↑(rpow p p (rnat p p n) (p - 2) % 1073741824) * ↑d
  obtain rfl : m = n ^ (p - 2) * d := mod_cast b
  push_cast at c
  --> c : ↑n ^ (p - 2) * ↑d = ↑(rpow p p (rnat p p n) (p - 2) % 1073741824) * ↑d
  rw [← mul_right_cancel₀ a c, ← pow_succ, ← ZMod.pow_card_sub_one_eq_one z]; congr 1; have := k.lo; /-> this : 67108864 ≤ p  ⊢ p - 2 + 1 = p - 1 -/ omega

variable {f g : ℕ → ℝ} {u v : ℕ → ℕ} (h : ∀ k, Sim p q (f k) (u k))
theorem _root_.Md.sum (h : ∀ k, Md (f k) (u k : ZMod p)) (s : Finset ℕ) : Md (s.sum f) ((s.sum u : ℕ) : ZMod p) := by
  induction s using Finset.cons_induction with
  --> ⊢ Md (∅.sum f) ↑(∅.sum u)
  | empty => simpa using Md.nat 0
  --> a : ℕ;  h✝ : a ∉ s✝;  ih : Md (s✝.sum f) ↑(s✝.sum u)
  --> ⊢ Md ((cons a s✝ h✝).sum f) ↑((cons a s✝ h✝).sum u)
  | cons a _ _ ih => simpa only [sum_cons, Nat.cast_add] using (h a).add ih
include h
theorem sum : Sim p q (∑ k ∈ range n, f k) ((∑ k ∈ range n, u k % 1073741824) % p + 17179869184 * ((∑ k ∈ range n, u k / 17179869184) % q)) :=
  pack (.sum (h · |>.1) _) (.sum (h · |>.2) _)
end Sim
end

theorem rtry_mem (n k) : rtry n k = 0 ∨ rtry n k = 1 ∧ ∀ j < k, n % (32769 - j) ≠ 0 := by
  induction k <;> rw [rtry] <;> simp [Nat.forall_lt_succ_right, -Order.lt_add_one_iff]; /-> a✝ : rtry n n✝ = 0 ∨ rtry n n✝ = 1 ∧ ∀ j < n✝, n % (32769 - j) ≠ 0  ⊢ (¬n % (32769 - n✝) = 0 → rtry n n✝ = 0) ∨ (if n % (32769 - n✝) = 0 then 0 else rtry n n✝) = 1 ∧ (∀ m < n✝, ¬n % (32769 - m) = 0) ∧ ¬n % (32769 - n✝) = 0 -/ grind

set_option allowUnsafeReducibility true in attribute [irreducible] rtry rfind
def cand (k : ℕ) (d : Draw) : ℕ := 67108864 + randint d k 1006632960
theorem cand_meas (k) : Measurable (cand k) := by unfold cand; /-> ⊢ Measurable fun d => 67108864 + randint d k 1006632960 -/ fun_prop
theorem cand_indep : iIndepFun cand law :=
  indep_uniform.comp (fun _ u => 67108864 + ⌊((1006632960 : ℕ) : ℝ) * u⌋₊ % 1006632960) fun _ => (measurable_from_nat (f := … (left out)

theorem law_mono {s t} (h : s ⊆ t) : law.real s ≤ law.real t := measureReal_mono h
def avgN (n : ℕ) (f : ℕ → ℝ) : ℝ := (∑ k ∈ range n, f (67108864 + k)) / n
theorem rand_int (k) (f : ℕ → ℝ) (h : 0 < n) : ∫ d, f (67108864 + randint d k n) ∂law = avgN n f := by
  have m (j) : MeasurableSet {d | randint d k n = j} := measurable_randint k n (measurableSet_singleton j)
  trans ∫ d, ∑ j ∈ range n, {d | randint d k n = j}.indicator (fun _ => f (67108864 + j)) d ∂law
  --> ⊢ … = ∫ (d : Draw), ∑ j ∈ range n, {d | randint d k n = j}.indicator (fun x => f (67108864 + j)) d ∂law
  · simp [Set.indicator, randint_lt _ _ h]
  --> ⊢ ∫ (d : Draw), ∑ j ∈ range n, {d | randint d k n = j}.indicator (fun x => f (67108864 + j)) d ∂law = avgN n f
  rw [integral_finset_sum _ fun j _ => (integrable_const _).indicator (m j), avgN, sum_div]
  --> ⊢ ∑ i ∈ range n, ∫ (a : Draw), {d | randint d k n = i}.indicator (fun x => f (67108864 + i)) a ∂law = ∑ i ∈ range n, f (67108864 + i) / ↑n
  exact sum_congr rfl fun j h => by simp [integral_indicator_const _ (m j), law_randint k (mem_range.1 h), div_eq_inv_mul]

theorem cand_prob (k) (P : ℕ → Prop) : law.real {d | P (cand k d)} = avgN 1006632960 (ind <| P ·) := by
  rw [← rand_int k _ (by simp), ← integral_indicator_one (s := {d | P (cand k d)}) (cand_meas k (.of_discrete (s := {n | P n})))]
  --> ⊢ ∫ (x : Draw), {d | P (cand k d)}.indicator 1 x ∂law = ∫ (d : Draw), ind (P (67108864 + randint d k 1006632960)) ∂law
  classical simp only [ind_eq, Set.indicator_apply, Set.mem_setOf_eq, cand, Pi.one_apply]

theorem cand_all (s : Finset ℕ) (P : ℕ → ℕ → Prop) : law.real {d | ∀ k ∈ s, P k (cand k d)} = ∏ k ∈ s, avgN 1006632960 (ind <| P k ·) := by
  rw [← prod_congr rfl fun k _ => cand_prob k _]; simp only [Measure.real, ← ENNReal.toReal_prod]; congr 1
  --> ⊢ law {d | ∀ k ∈ s, P k (cand k d)} = ∏ i ∈ s, law {d | P i (cand i d)}
  convert! cand_indep.measure_inter_preimage_eq_mul s (sets := fun k => {n | P k n}) fun _ _ => .of_discrete; ext; /-> x✝ : Draw  ⊢ x✝ ∈ {d | ∀ k ∈ s, P k (cand k d)} ↔ x✝ ∈ ⋂ i ∈ s, cand i ⁻¹' {n | P i n} -/ simp

def primeRate : ℝ := avgN 1006632960 fun n => ind (rtry n 32768 = 1)
theorem avg_rate (f : ℕ → ℝ) : avgN 1006632960 (fun n => f (rtry n 32768)) = f 0 + (f 1 - f 0) * primeRate := by
  have e (n k) : f (rtry n k) = f 0 + (f 1 - f 0) * ind (rtry n k = 1) := by obtain h | ⟨h, -⟩ := rtry_mem n k <;> simp [h]
  simp only [e, primeRate, avgN, sum_add_distrib, ← mul_sum, sum_const, card_range]; /-> ⊢ (1006632960 • f 0 + (f 1 - f 0) * ∑ i ∈ range 1006632960, ind (rtry (67108864 + i) 32768 = 1)) / ↑1006632960 = f 0 + (f 1 - f 0) * ((∑ i ∈ range 1006632960, ind (rtry (67108864 + i) 32768 = 1)) / ↑1006632960) -/ ring

theorem rfind_succ (d k) : rfind d (k + 1) = if rtry (cand (k + 1) d) 32768 = 1 then cand (k + 1) d else rfind d k := by rw [rfind]; /-> ⊢ (if k + 1 = 0 then 0 else if rtry (67108864 + randint d (k + 1) 1006632960) 32768 = 1 then 67108864 + randint d (k + 1) 1006632960 else rfind d (k + 1 - 1)) = … -/ rfl

theorem rfind_prm {d k} (h : 0 < rfind d k) : Prm (rfind d k) := by
  induction k with
  --> h : 0 < rfind d 0  ⊢ Prm (rfind d 0)
  | zero => simp [rfind] at h
  | succ k ih =>
    --> ih : 0 < rfind d k → Prm (rfind d k);  h : 0 < rfind d (k + 1)  ⊢ Prm (rfind d (k + 1))
    rw [rfind_succ] at h ⊢; split_ifs at h ⊢ with e; swap; /-> e : ¬rtry (cand (k + 1) d) 32768 = 1;  h : 0 < rfind d k  ⊢ Prm (rfind d k) -/ exact ih h
    --> e : rtry (cand (k + 1) d) 32768 = 1;  h : 0 < cand (k + 1) d  ⊢ Prm (cand (k + 1) d)
    have : 67108864 ≤ cand (k + 1) d ∧ cand (k + 1) d ≤ 1073741824 := by have := @randint_lt d (k + 1) 1006632960; unfold cand; /-> this : 0 < 1006632960 → randint d (k + 1) 1006632960 < 1006632960  ⊢ 67108864 ≤ 67108864 + randint d (k + 1) 1006632960 ∧ 67108864 + randint d (k + 1) 1006632960 ≤ 1073741824 -/ omega
    generalize cand _ _ = n at *
    --> n : ℕ;  e : rtry n 32768 = 1;  h : 0 < n;  this : 67108864 ≤ n ∧ n ≤ 1073741824  ⊢ Prm n
    refine { out := Nat.prime_def_le_sqrt.2 ⟨by omega, fun m a b c => ?_⟩, lo := this.1, hi := this.2 }
    --> m : ℕ;  a : 2 ≤ m;  b : m ≤ n.sqrt;  c : m ∣ n  ⊢ False
    have : m ≤ 32768 := by nlinarith [Nat.le_sqrt.1 b]
    exact ((rtry_mem n 32768).resolve_left (by omega)).2 (32769 - m) (by omega) (by rw [Nat.sub_sub_self (by omega), Nat.mod_eq_zero_of_dvd c])

theorem rfind_prob (B : Finset ℕ) (h : 0 ∉ B) (r : 0 < primeRate) (k) (s : Finset ℕ) (l : ∀ j ∈ s, k < j) :
    law.real {d | rfind d k ∈ B ∧ ∀ j ∈ s, rtry (cand j d) 32768 ≠ 1} ≤ avgN 1006632960 (ind <| · ∈ B) * (1 - primeRate) ^ #s / primeRate := by
  have e {k} {s : Finset ℕ} (h : k ∉ s) : law.real {d | cand k d ∈ B ∧ ∀ j ∈ s, rtry (cand j d) 32768 ≠ 1} = avgN 1006632960 (ind <| · ∈ B) * (1 - primeRate) ^ #s := by
    simpa +contextual [h, show ∀ j ∈ s, j ≠ k by grind, avg_rate (ind <| ¬· = 1), sub_eq_add_neg] using cand_all (insert k s) fun j n => if j = k then n ∈ B else rtry n 32768 ≠ 1
  induction k generalizing s with
  --> l : ∀ j ∈ s, 0 < j  ⊢ law.real {d | rfind d 0 ∈ B ∧ ∀ j ∈ s, rtry (cand j d) 32768 ≠ 1} ≤ …
  | zero => rw [← @e 0 s (by grind)]; simp [rfind, h]; /-> ⊢ 0 ≤ law.real {d | cand 0 d ∈ B ∧ ∀ j ∈ s, ¬rtry (cand j d) 32768 = 1} / primeRate -/ positivity
  | succ k ih =>
    --> ih : ∀ (s : Finset ℕ), (∀ j ∈ s, k < j) → law.real {d | rfind d k ∈ B ∧ ∀ j ∈ s, rtry (cand j d) 32768 ≠ 1} ≤ (avgN 1006632960 fun x => ind (x ∈ B)) * (1 - primeRate) ^ #s / primeRate
    --> l : ∀ j ∈ s, k + 1 < j  ⊢ law.real {d | rfind d (k + 1) ∈ B ∧ ∀ j ∈ s, rtry (cand j d) 32768 ≠ 1} ≤ …
    have m : k + 1 ∉ s := by grind
    refine (law_mono ?_).trans ((measureReal_union_le ..).trans ((add_le_add (e m).le (ih (insert (k + 1) s) (by grind))).trans ?_))
    --> ⊢ … ⊆ {d | cand (k + 1) d ∈ B ∧ ∀ j ∈ s, rtry (cand j d) 32768 ≠ 1} ∪ {d | rfind d k ∈ B ∧ ∀ j ∈ insert (k + 1) s, rtry (cand j d) 32768 ≠ 1}
    · simp [Set.subset_def, rfind_succ]; /-> ⊢ ∀ (x : Draw), (if rtry (cand (k + 1) x) 32768 = 1 then cand (k + 1) x else rfind x k) ∈ B → (∀ j ∈ s, ¬rtry (cand j x) 32768 = 1) → (cand (k + 1) x ∈ B ∧ ∀ j ∈ s, ¬rtry (cand j x) 32768 = 1) ∨ rfind x k ∈ B ∧ ¬rtry (cand (k + 1) x) 32768 = 1 ∧ ∀ j ∈ s, ¬rtry (cand j x) 32768 = 1 -/ grind
    --> ⊢ … + (avgN 1006632960 fun x => ind (x ∈ B)) * (1 - primeRate) ^ #(insert (k + 1) s) / primeRate ≤ (avgN 1006632960 fun x => ind (x ∈ B)) * (1 - primeRate) ^ #s / primeRate
    · fld [card_insert_of_notMem m]

theorem rcount_prob (h : primeRate ≤ 0.046) : law.real {d | 19300 ≤ rcount d} ≤ 1 / 10 ^ 9 := by
  let X (k d) : ℝ := rtry (cand k d) 32768
  have i : iIndepFun X law := cand_indep.comp (fun _ n => (rtry n 32768 : ℝ)) fun _ => .of_discrete
  have m (k) : Measurable (X k) := (measurable_from_nat (f := fun n => (rtry n 32768 : ℝ))).comp (cand_meas k)
  have e (k) : mgf (X k) law 0.047 ≤ exp 0.002215 := by
    have := Real.exp_bound' (x := 0.047) (by norm_num) (by norm_num) three_pos
    --> this : exp 47e-3 ≤ ∑ m ∈ range 3, 47e-3 ^ m / ↑m.factorial + 47e-3 ^ 3 * (↑3 + 1) / (↑(Nat.factorial 3) * ↑3)
    norm_num [sum_range_succ, Nat.factorial] at this
    --> this : exp (47 / 1000) ≤ 4716574073 / 4500000000
    refine ((rand_int k (fun n => exp (0.047 * rtry n 32768)) (n := 1006632960) (by simp)).trans (avg_rate fun n => exp (0.047 * n))).trans_le ?_
    --> ⊢ exp (47e-3 * ↑0) + (exp (47e-3 * ↑1) - exp (47e-3 * ↑0)) * primeRate ≤ exp 2215e-6
    grw [← Real.add_one_le_exp 0.002215, h] <;> norm_num; /-> ⊢ 1 + (exp (47 / 1000) - 1) * (23 / 500) ≤ 200443 / 200000 -/ linarith
  have := measure_ge_le_exp_mul_mgf (t := 0.047) 19300 (by norm_num) (i.integrable_exp_mul_sum (s := range 400000) m fun k _ =>
    integrable_exp_mul_of_le _ 1 (by norm_num) (m k).aemeasurable (.of_forall fun d => by obtain h | ⟨h, -⟩ := rtry_mem (cand k d) 32768 <;> simp [X, h]))
  --> this : law.real {ω | 19300 ≤ (∑ i ∈ range 400000, X i) ω} ≤ exp (-47e-3 * 19300) * mgf (∑ i ∈ range 400000, X i) law 47e-3
  rw [i.mgf_sum m] at this
  --> this : … ≤ exp (-47e-3 * 19300) * ∏ i ∈ range 400000, mgf (X i) law 47e-3
  replace := this.trans (mul_le_mul_of_nonneg_left (prod_le_prod (fun _ _ => mgf_nonneg) fun k _ => e k) (by nice))
  --> this : law.real {ω | 19300 ≤ (∑ i ∈ range 400000, X i) ω} ≤ exp (-47e-3 * 19300) * ∏ i ∈ range 400000, exp 2215e-6
  rw [← Real.exp_sum, ← Real.exp_add] at this
  --> this : law.real {ω | 19300 ≤ (∑ i ∈ range 400000, X i) ω} ≤ exp (-47e-3 * 19300 + ∑ x ∈ range 400000, 2215e-6)
  rw [sum_const, card_range, nsmul_eq_mul] at this
  --> this : law.real {ω | 19300 ≤ (∑ i ∈ range 400000, X i) ω} ≤ exp (-47e-3 * 19300 + ↑400000 * 2215e-6)
  refine le_of_eq_of_le ?_ (this.trans (le_trans (b := exp (-1) ^ 21) ?_ (by grw [Real.exp_neg_one_lt_d9]; /-> ⊢ 0.3678794412 ^ 21 ≤ 1 / 10 ^ 9 -/ norm_num)))
  --> ⊢ law.real {d | 19300 ≤ rcount d} = law.real {ω | 19300 ≤ (∑ i ∈ range 400000, X i) ω}
  · unfold rcount; generalize range 400000 = s; /-> s : Finset ℕ  ⊢ law.real {d | 19300 ≤ ∑ k ∈ s, rtry (67108864 + randint d k 1006632960) 32768} = law.real {ω | 19300 ≤ (∑ i ∈ s, X i) ω} -/ simp only [X, cand, Finset.sum_apply, ← Nat.cast_sum, Nat.ofNat_le_cast]
  --> ⊢ exp (-47e-3 * 19300 + ↑400000 * 2215e-6) ≤ exp (-1) ^ 21
  norm_num [← Real.exp_nat_mul]

def Zr (p q : ℕ) (x : ℝ) : Prop := Sim p q x 0

/-- `P` is likely to hold for the test for zero, and the random points. -/
def Fp (P : (ℝ → Prop) → (ℕ → ℕ → ℕ) → Prop) : Prop := (1 : ℝ) / 10 ^ 9 < law.real {d | rdense d = 0 ∧ P (Zr (rprime d 0) (rprime d 1)) (rpt d)}

theorem rdense_prm {d} (a : rdense d = 0) : Prm (rprime d 0) ∧ Prm (rprime d 1) := by
  simp [rdense, ← pos_iff_ne_zero] at a
  --> a : 19300 ≤ rcount (part d 2) ∧ 0 < rprime d 0 ∧ 0 < rprime d 1
  exact ⟨rfind_prm a.2.1, rfind_prm a.2.2⟩

theorem Fp.mono {P Q} (h : Fp P) (k : ∀ Z r, P Z r → Q Z r) : Fp Q := h.trans_le (law_mono fun _ h => ⟨h.1, k _ _ h.2⟩)

theorem rand_root [Prm p] {P : MvPolynomial (Fin n) (ZMod p)} (z : P ≠ 0) (l : 0 < o ∧ o ≤ p) : law.real {d | P.eval (fun i => ↑(randint d i o + 1)) = 0} ≤ P.totalDegree / o := by
  let c (j : ℕ) : ZMod p := ↑(j + 1)
  have I : Set.InjOn c (range o) := fun i a j b e => CharP.natCast_injOn_Iio (ZMod p) p (by grind) (by grind) (by simpa [c] using e)
  have m (d i) := mem_range.2 (randint_lt d i l.1)
  --> m : ∀ (d : Draw) (i : ℕ), randint d i o ∈ range o
  have := (NNRat.cast_le (K := ℝ)).2 (P.schwartz_zippel_totalDegree z ((range o).image c))
  --> this : ↑(↑(#({f ∈ Fintype.piFinset fun x => image c (range o) | (MvPolynomial.eval f) P = 0})) / ↑(#(image c (range o))) ^ n) ≤ ↑(↑P.totalDegree / ↑(#(image c (range o))))
  push_cast [card_image_of_injOn I, card_range] at this; grw [← this, div_eq_mul_inv, ← nsmul_eq_mul, ← sum_const]
  --> this : … / ↑o ^ n ≤ ↑P.totalDegree / ↑o
  --> ⊢ … ≤ ∑ _x ∈ Fintype.piFinset fun x => image c (range o) with (MvPolynomial.eval _x) P = 0, (↑o ^ n)⁻¹
  refine (law_mono fun d h => Set.mem_biUnion (mem_filter.2 ⟨Fintype.mem_piFinset.2 fun _ => mem_image_of_mem c (m d _), h⟩) (by simp)).trans
    ((measureReal_biUnion_finset_le _ fun v : Fin n → _ => ⋂ i : Fin n, {d | c (randint d i o) = v i}).trans (sum_le_sum fun v h => ?_))
  --> v : Fin n → ZMod p
  --> h : v ∈ {f ∈ Fintype.piFinset fun x => image c (range o) | (MvPolynomial.eval f) P = 0}
  --> ⊢ law.real (⋂ i, {d | c (randint d (↑i) o) = v i}) ≤ (↑o ^ n)⁻¹
  rw [Measure.real, (indep_uniform.precomp Fin.val_injective).meas_iInter fun i => ⟨{u | c (⌊o * u⌋₊ % o) = v i}, (measurable_const_mul _).nat_floor (.of_discrete (s := {u | c (u % o) = v i})), by rfl⟩,
    ENNReal.toReal_prod, ← inv_pow, ← Fin.prod_const]
  --> ⊢ ∏ i, (law {d | c (randint d (↑i) o) = v i}).toReal ≤ ∏ _i, (↑o)⁻¹
  refine (prod_congr rfl fun i _ => ?_).le; obtain ⟨j, a, e⟩ := mem_image.1 (Fintype.mem_piFinset.1 (mem_filter.1 h).1 i)
  --> i : Fin n;  x✝ : i ∈ univ;  j : ℕ;  a : j ∈ range o;  e : c j = v i
  --> ⊢ (law {d | c (randint d (↑i) o) = v i}).toReal = (↑o)⁻¹
  simpa [← e, I.eq_iff (m _ _) a] using! law_randint i (mem_range.1 a)

theorem part_prob (i) {s} (h : MeasurableSet s) : law.real ((part · i) ⁻¹' s) = law.real s := (law_part i).measureReal_preimage h.nullMeasurableSet
theorem rfind_meas (k) : Measurable (rfind · k) := by
  induction k with
  --> ⊢ Measurable fun x => rfind x 0
  | zero => simp [rfind]
  --> ih : Measurable fun x => rfind x k  ⊢ Measurable fun x => rfind x (k + 1)
  | succ k ih => simp only [rfind_succ]; /-> ⊢ Measurable fun x => if rtry (cand (k + 1) x) 32768 = 1 then cand (k + 1) x else rfind x k -/ exact .ite (cand_meas _ (.of_discrete (s := {n | rtry n 32768 = 1}))) (cand_meas _) ih
theorem parts_prob {f : Draw → ℕ} {E : ℕ → Set Draw} (m : Measurable f) (M : ∀ p, MeasurableSet (E p)) (h : ∀ p, law.real (E p) ≤ x) (i) (l : i < 3) :
    law.real {d | ∀ a ∈ Ico 3 7, part d a ∈ E (f (part d i))} ≤ x ^ 4 := by
  have z := measureReal_nonneg.trans (h 0)
  --> z : 0 ≤ x
  let F (p a) := if 3 ≤ a then E p else f ⁻¹' {p}
  have n (p a) : MeasurableSet (F p a) := by unfold F; split; /-> h✝ : 3 ≤ a  ⊢ MeasurableSet (E p) -/ exacts [M p, m .of_discrete]
  refine ENNReal.toReal_le_of_le_ofReal (by nice) ((measure_mono fun d h => Set.mem_iUnion.2 ⟨f (part d i), ?_⟩).trans ((measure_iUnion_le fun p => ⋂ a ∈ insert i (Ico 3 7), (part · a) ⁻¹' F p a).trans ?_))
  --> d : Draw;  h : d ∈ {d | ∀ a ∈ Ico 3 7, part d a ∈ E (f (part d i))}
  --> ⊢ d ∈ ⋂ a ∈ insert i (Ico 3 7), (fun x => part x a) ⁻¹' F (f (part d i)) a
  · simpa +contextual [F, l.not_ge] using h
  --> ⊢ ∑' (i_1 : ℕ), law (⋂ a ∈ insert i (Ico 3 7), (fun x => part x a) ⁻¹' F i_1 a) ≤ ENNReal.ofReal (x ^ 4)
  simp only [indep_part.measure_inter_preimage_eq_mul _ fun _ _ => n _ _, (law_part _).measure_preimage (n _ _).nullMeasurableSet]
  --> ⊢ ∑' (i_1 : ℕ), ∏ x ∈ insert i (Ico 3 7), law (F i_1 x) ≤ ENNReal.ofReal (x ^ 4)
  simp +contextual [F, l.not_ge, fun a (h : a ∈ Ico 3 7) => (mem_Ico.1 h).1]
  --> ⊢ ∑' (i : ℕ), law (f ⁻¹' {i}) * law (E i) ^ 4 ≤ ENNReal.ofReal (x ^ 4)
  grw [ENNReal.tsum_le_tsum fun p => by grw [← ofReal_measureReal (s := E p), h], ENNReal.tsum_mul_right, ← measure_iUnion (pairwise_disjoint_fiber f) fun _ => m .of_discrete, prob_le_one, one_mul, ENNReal.ofReal_pow z]

theorem Fp.poly (P : MvPolynomial (Fin 15) ℤ) (h : Fp fun Z r => (∀ a i, 0 < r a i ∧ r a i ≤ 6000000) → ∀ a < 4, ∃ x, ∃ d : ℤ, Z x ∧ x * d = P.eval fun i : Fin 15 => (r a i : ℤ))
    (b : ∀ s, |P.coeff s| ≤ 2 ^ n) (l : n ≤ 38000 ∧ P.totalDegree ≤ 6000) : P = 0 := by
  unfold Fp at h; ext s; replace b := b s; generalize e : P.coeff s = m at b; change m = 0
  --> h : 1 / 10 ^ 9 < law.real {d | rdense d = 0 ∧ (fun Z r => …) (Zr (rprime d 0) (rprime d 1)) (rpt d)}
  --> s : Fin 15 →₀ ℕ;  m : ℤ;  e : MvPolynomial.coeff s P = m;  b : |m| ≤ 2 ^ n
  by_contra m0; refine h.not_ge ?_; clear h
  --> m0 : ¬m = 0
  --> ⊢ law.real {d | rdense d = 0 ∧ (fun Z r => (∀ (a i : ℕ), 0 < r a i ∧ r a i ≤ 6000000) → ∀ a < 4, ∃ x d, Z x ∧ x * ↑d = ↑((MvPolynomial.eval fun i => ↑(r a ↑i)) P)) (Zr (rprime d 0) (rprime d 1)) (rpt d)} ≤ 1 / 10 ^ 9
  obtain r | r := le_or_gt primeRate 0.046
  --> r : primeRate ≤ 46e-3
  · grw [← rcount_prob r, ← part_prob 2 (s := {d | 19300 ≤ rcount d}) (measurableSet_le (by simp) (by unfold rcount; /-> ⊢ Measurable fun d => ∑ k ∈ range 400000, rtry (67108864 + randint d k 1006632960) 32768 -/ fun_prop))]
    --> ⊢ … ≤ law.real ((fun x => part x 2) ⁻¹' {d | 19300 ≤ rcount d})
    exact law_mono (by simp +contextual [rdense])
  --> r : 46e-3 < primeRate
  let B := m.natAbs.primeFactors
  let E (p) := {d | Prm p ∧ p ∉ B ∧ (P.map (Int.castRingHom (ZMod p))).eval (fun i => ↑(randint d i 6000000 + 1)) = 0}
  have S (p) : law.real (E p) ≤ 1 / 1000 := by
    obtain h | ⟨_, k, a, -⟩ := (E p).eq_empty_or_nonempty; /-> h : E p = ∅ -/ simp [h]
    --> w✝ : Draw;  k : Prm p;  a : p ∉ B
    simp only [E, k, a, not_false_eq_true, true_and]
    --> ⊢ law.real {d | (MvPolynomial.eval fun i => ↑(randint d (↑i) 6000000 + 1)) ((MvPolynomial.map (Int.castRingHom (ZMod p))) P) = 0} ≤ 1 / 1000
    grw [rand_root (fun h => a ?_) ⟨by simp, .trans (by simp) k.lo⟩, show (P.map (Int.castRingHom (ZMod p))).totalDegree ≤ P.totalDegree from sup_mono (P.support_map_subset _), l.2]; /-> ⊢ ↑6000 / ↑6000000 ≤ 1 / 1000 -/ norm_num
    --> h : (MvPolynomial.map (Int.castRingHom (ZMod p))) P = 0  ⊢ p ∈ B
    simpa [B, k.out, m0, ← Int.natCast_dvd, ← ZMod.intCast_zmod_eq_zero_iff_dvd, P.coeff_map, e] using congr(($h).coeff s)
  replace S := parts_prob (rfind_meas 1000) (fun p => (measurable_pi_lambda _ fun i : Fin 15 => measurable_randint i 6000000) (.of_discrete (s := {v : _ → ℕ | _ ∧ _ ∧ MvPolynomial.eval (fun i => (↑(v i + 1) : ZMod p)) _ = 0}))) S
  --> S : ∀ i < 3, law.real {d | ∀ a ∈ Ico 3 7, part d a ∈ (fun c i => randint c (↑i) 6000000) ⁻¹' {v | Prm (rfind (part d i) 1000) ∧ rfind (part d i) 1000 ∉ B ∧ (MvPolynomial.eval fun i_1 => ↑(v i_1 + 1)) ((MvPolynomial.map (Int.castRingHom (ZMod (rfind (part d i) 1000)))) P) = 0}} ≤ (1 / 1000) ^ 4
  have c : avgN 1006632960 (ind <| · ∈ B) ≤ 1461 / 1006632960 := by
    simp only [avgN, ind_eq, sum_boole]; push_cast; gcongr; norm_cast
    --> ⊢ #({x ∈ range 1006632960 | 67108864 + x ∈ B}) ≤ 1461
    grw [card_le_card_of_injOn (67108864 + ·) (t := {p ∈ B | 2 ^ 26 ≤ p}) (by simp +contextual [Set.MapsTo]) (by simp [Set.InjOn])]
    --> ⊢ #({p ∈ B | 2 ^ 26 ≤ p}) ≤ 1461
    have := (pow_card_le_prod {p ∈ B | 2 ^ 26 ≤ p} id (2 ^ 26) (by simp)).trans
      ((Nat.le_of_dvd (by omega) ((prod_dvd_prod_of_subset _ _ _ (filter_subset ..)).trans (Nat.prod_primeFactors_dvd _))).trans (show _ ≤ 2 ^ n by zify; /-> ⊢ |m| ≤ 2 ^ n -/ exact b))
    --> this : (2 ^ 26) ^ #({p ∈ B | 2 ^ 26 ≤ p}) ≤ 2 ^ n
    rw [← pow_mul, Nat.pow_le_pow_iff_right (by simp)] at this; /-> this : 26 * #({p ∈ B | 2 ^ 26 ≤ p}) ≤ n -/ omega
  have M : MeasurableSet {d | rfind d 1000 ∈ B} := rfind_meas _ (.of_discrete (s := (B : Set ℕ)))
  have u := rfind_prob B (by simp [B]) (by nice) 1000 ∅ (by simp)
  --> u : law.real {d | rfind d 1000 ∈ B ∧ ∀ j ∈ ∅, rtry (cand j d) 32768 ≠ 1} ≤ (avgN 1006632960 fun x => ind (x ∈ B)) * (1 - primeRate) ^ #∅ / primeRate
  have v := congrArg ENNReal.toReal ((indep_part.indepFun zero_ne_one).measure_inter_preimage_eq_mul _ _ M M)
  --> v : (law ((fun d => part d 0) ⁻¹' {d | rfind d 1000 ∈ B} ∩ (fun d => part d 1) ⁻¹' {d | rfind d 1000 ∈ B})).toReal = (law ((fun d => part d 0) ⁻¹' {d | rfind d 1000 ∈ B}) * law ((fun d => part d 1) ⁻¹' {d | rfind d 1000 ∈ B})).toReal
  simp only [ENNReal.toReal_mul, ← measureReal_def, part_prob _ M] at v; simp at u
  --> v : law.real … = law.real {d | rfind d 1000 ∈ B} * law.real {d | rfind d 1000 ∈ B}
  --> u : law.real {d | rfind d 1000 ∈ B} ≤ (avgN 1006632960 fun x => ind (x ∈ B)) / primeRate
  have U {s t a b} (h : law.real s ≤ a) (k : law.real t ≤ b) := (measureReal_union_le ..).trans (add_le_add h k)
  --> U : ∀ {s t : Set Draw} {a b : ℝ}, law.real s ≤ a → law.real t ≤ b → law.real (s ∪ t) ≤ a + b
  refine (law_mono fun d h => ?_).trans ((U v.le (U (S 0 (by simp)) (S 1 (by simp)))).trans (by grw [← sq, u, c, ← r]; /-> ⊢ (1461 / 1006632960 / 46e-3) ^ 2 + ((1 / 1000) ^ 4 + (1 / 1000) ^ 4) ≤ 1 / 10 ^ 9 -/ norm_num))
  --> d : Draw
  --> h : d ∈ {d | rdense d = 0 ∧ (fun Z r => (∀ (a i : ℕ), 0 < r a i ∧ r a i ≤ 6000000) → ∀ a < 4, ∃ x d, Z x ∧ x * ↑d = ↑((MvPolynomial.eval fun i => ↑(r a ↑i)) P)) (Zr (rprime d 0) (rprime d 1)) (rpt d)}
  --> ⊢ (long)
  have a := h.1; replace h := h.2 fun _ _ => ⟨Nat.succ_pos _, randint_lt _ _ (by simp)⟩
  --> a : rdense d = 0
  --> h : ∀ a < 4, ∃ x d_1, Zr (rprime d 0) (rprime d 1) x ∧ x * ↑d_1 = ↑((MvPolynomial.eval fun i => ↑(rpt d a ↑i)) P)
  --> ⊢ (long)
  have mem {p} (k : Prm p) (z : ∀ x, Zr (rprime d 0) (rprime d 1) x → Md x (0 : ZMod p)) (n : p ∉ B) (a) (o : a ∈ Ico 3 7) : part d a ∈ E p := by
    obtain ⟨a, rfl⟩ := Nat.exists_eq_add_of_le' (mem_Ico.1 o).1; obtain ⟨x, t, y, e⟩ := h a (by simp at o; omega); obtain ⟨b, c, u, v, w⟩ := z x y
    --> o : a + 3 ∈ Ico 3 7;  x : ℝ;  t : ℤ;  y : Zr (rprime d 0) (rprime d 1) x
    --> e : x * ↑t = ↑((MvPolynomial.eval fun i => ↑(rpt d a ↑i)) P);  b c : ℤ;  u : ↑c ≠ 0;  v : ↑b = x * ↑c
    --> w : ↑b = 0 * ↑c  ⊢ part d (a + 3) ∈ E p
    have := congrArg (Int.cast (R := ZMod p)) (show P.eval (fun i : Fin 15 => (rpt d a i : ℤ)) * c = b * t by rify; rw [← e, v]; /-> ⊢ x * ↑t * ↑c = x * ↑c * ↑t -/ ring)
    --> this : ↑((MvPolynomial.eval fun i => ↑(rpt d a ↑i)) P * c) = ↑(b * t)
    exact ⟨k, n, .trans (by simp [rpt, Function.comp_def]) ((P.map_eval (Int.castRingHom _) (fun i : Fin 15 => (rpt d a i : ℤ))).symm.trans (by simpa [u, w] using this))⟩
  have p := mem (rdense_prm a).1 fun _ h => by simpa using! h.1
  --> p : rprime d 0 ∉ B → ∀ a ∈ Ico 3 7, part d a ∈ E (rprime d 0)  ⊢ (long)
  have q := mem (rdense_prm a).2 fun _ h => by simpa using! h.2
  --> q : rprime d 1 ∉ B → ∀ a ∈ Ico 3 7, part d a ∈ E (rprime d 1)  ⊢ (long)
  exact (em _).imp_right fun h => (not_and_or.1 h).imp p q

theorem Fp.eq_zero (h : Fp fun Z _ => Z x) {m d : ℤ} (z : d ≠ 0) (e : x * d = m) (b : |m| ≤ 2 ^ n) (l : n ≤ 38000) : x = 0 := by
  obtain rfl : m = 0 := by simpa using poly (.C m) (h.mono fun _ _ h _ _ _ => ⟨x, d, h, by simpa⟩) (fun _ => by rw [MvPolynomial.coeff_C]; split; exact b; simp) ⟨l, by simp [-eq_intCast]⟩
  simpa [z] using e

end

section -- Sim
/-! `sim` proves that a ring program agrees with its twin. -/
open Numerics

def SimP (P : Prop) (w : ℕ) : Prop := w = 0 → P
def upto {α : Type} [OfNat α 0] (t : ℕ → α) (e k : ℕ) : α := if k < e then t k else 0
/-- A table that reads its earlier entries. -/
def recTab {α : Type} [OfNat α 0] (F : (ℕ → α) → ℕ → α) (e : ℕ) : α := F (fun k => if k < e then recTab F k else 0) e
theorem recTab_eq {α : Type} [OfNat α 0] (F : (ℕ → α) → ℕ → α) (e) : recTab F e = F (upto (recTab F) e) e := by rw [recTab]; /-> ⊢ F (fun k => if k < e then recTab F k else 0) e = F (upto (recTab F) e) e -/ rfl
def dotFrom (n o : ℕ) (f g : ℕ → ℝ) : ℝ := ∑ k ∈ range n, if o ≤ k then f k * g k else 0
theorem dotFrom_succ (n o f g) : dotFrom n o f g = (if o < n then f o else 0) * (if o < n then g o else 0) + dotFrom n (o + 1) f g := by
  trans ∑ k ∈ range n, ((if k = o then f k * g k else 0) + if o + 1 ≤ k then f k * g k else 0)
  --> ⊢ dotFrom n o f g = ∑ k ∈ range n, ((if k = o then f k * g k else 0) + if o + 1 ≤ k then f k * g k else 0)
  exacts [sum_congr rfl (by grind), by simp +contextual [sum_add_distrib, dotFrom]]

section
variable {p q a b n m o : ℕ} {x y : ℝ} {P Q A B : Prop} {i : Decidable P} {j : Decidable Q} {f g : ℕ → ℝ} {u v : ℕ → ℕ} [Prm p] [Prm q]
theorem SimE.hAdd : a = n → b = m → a + b = n + m := congrArg₂ _
theorem SimE.hSub : a = n → b = m → a - b = n - m := congrArg₂ _
theorem SimE.hMul : a = n → b = m → a * b = n * m := congrArg₂ _
theorem SimE.hDiv : a = n → b = m → a / b = n / m := congrArg₂ _
theorem SimE.hMod : a = n → b = m → a % b = n % m := congrArg₂ _
theorem SimE.hPow : a = n → b = m → a ^ b = n ^ m := congrArg₂ _
theorem SimE.min : a = n → b = m → Min.min a b = Min.min n m := congrArg₂ _
theorem SimE.max : a = n → b = m → Max.max a b = Max.max n m := congrArg₂ _
theorem SimE.rpt {d} : a = n → b = m → rpt d a b = rpt d n m := congrArg₂ _
theorem SimE.lt : a = n → b = m → (a < b) = (n < m) := congrArg₂ _
theorem SimE.le : a = n → b = m → (a ≤ b) = (n ≤ m) := congrArg₂ _
theorem SimE.Eq : a = n → b = m → (a = b) = (n = m) := congrArg₂ _
theorem SimE.Ne : a = n → b = m → (a ≠ b) = (n ≠ m) := congrArg₂ _
theorem SimE.And : P = A → Q = B → (P ∧ Q) = (A ∧ B) := congrArg₂ _
theorem SimE.Or : P = A → Q = B → (P ∨ Q) = (A ∨ B) := congrArg₂ _
theorem SimE.ite (_ : P = Q) (_ : P → a = n) (_ : b = m) : @ite _ P i a b = @ite _ Q j n m := by grind
theorem SimE.sum (_ : n = m) (_ : ∀ k, u k = v k) : ∑ k ∈ range n, u k = ∑ k ∈ range m, v k := by simp [*]
theorem SimE.prod (_ : n = m) (_ : ∀ k, u k = v k) : ∏ k ∈ range n, u k = ∏ k ∈ range m, v k := by simp [*]
theorem SimP.Zr (h : Sim p q x a) : SimP (Zr p q x) (min a 1) := fun _ => by rwa [show a = 0 by omega] at h
theorem SimP.And (h : SimP P a) (k : SimP Q b) : SimP (P ∧ Q) (a + b) := fun _ => ⟨h (by omega), k (by omega)⟩
theorem SimP.all {P : ℕ → Prop} (_ : n = m) (h : ∀ k, SimP (P k) (u k)) : SimP (∀ k < n, P k) (∑ k ∈ range m, u k) := fun _ k _ => h k (by simp_all)
theorem SimR.hAdd : Sim p q x a → Sim p q y b → Sim p q (x + y) (radd p q a b) := .add
theorem SimR.hSub : Sim p q x a → Sim p q y b → Sim p q (x - y) (rsub p q a b) := .sub
theorem SimR.hMul : Sim p q x a → Sim p q y b → Sim p q (x * y) (rmul p q a b) := .mul
theorem SimR.neg : Sim p q x a → Sim p q (-x) (rsub p q 0 a) := .neg
theorem SimR.hPow (h : Sim p q x a) (e : n = m) : Sim p q (x ^ n) (rpow p q a m) := e ▸ h.pow _
theorem SimR.cast (e : n = m) : Sim p q n (rnat p q m) := e ▸ .nat _
theorem SimR.hDiv (e : n = m) : Sim p q (1 / 2 ^ n) (rp2 p q m) := e ▸ .p2 _
theorem SimR.sinv (e : n = m) : Sim p q (sinv n) (rinv p q m) := e ▸ .inv _
theorem SimR.ite (_ : P = Q) (_ : P → Sim p q x a) (_ : Sim p q y b) : Sim p q (@ite _ P i x y) (@ite _ Q j a b) := by grind
theorem SimR.sum (e : n = m) (h : ∀ k, Sim p q (f k) (u k)) :
    Sim p q (∑ k ∈ range n, f k) ((∑ k ∈ range m, u k % 1073741824) % p + 17179869184 * ((∑ k ∈ range m, u k / 17179869184) % q)) := e ▸ .sum h
theorem SimR.sum' (h : Sim p q (dotFrom n 0 f g) a) : Sim p q (∑ k ∈ range n, f k * g k) a := by simpa [dotFrom] using h
theorem SimR.dotFrom' {i} (e : n = m) (h : Sim p q (dotFrom n o f g) a) : Sim p q (dotFrom n o f g) (@_root_.ite _ (o < m) i a 0) := by
  split; /-> h✝ : o < m  ⊢ Sim p q (dotFrom n o f g) a -/ exacts [h, .lit 0 ⟨(sum_eq_zero (by grind)).trans (by simp), by simp⟩]
theorem SimR.dotFrom'' (h : Sim p q (∑ k ∈ range n, if o ≤ k then f k * g k else 0) a) : Sim p q (dotFrom n o f g) a := h
set_option hygiene false in
local macro "At " f:ident k:term:max a:ident : term => `(Sim p q (if $k < n then $f $k else 0) $a)
local notation:70 a:71 " ⊗l " b:71 => a % 1073741824 * (b % 1073741824)
local notation:70 a:71 " ⊗h " b:71 => a / 17179869184 * (b / 17179869184)
theorem SimR.dotFrom {c d r s t w z : ℕ} (A : At f o a) (B : At g o b) (C : At f (o + 1) c) (D : At g (o + 1) d) (R : At f (o + 2) r) (S : At g (o + 2) s)
    (T : At f (o + 3) t) (W : At g (o + 3) w) (h : Sim p q (dotFrom n (o + 4) f g) z) : Sim p q (dotFrom n o f g)
    ((a ⊗l b + c ⊗l d + r ⊗l s + t ⊗l w + z % 1073741824) % p + 17179869184 * ((a ⊗h b + c ⊗h d + r ⊗h s + t ⊗h w + z / 17179869184) % q)) := by
  iterate 4 rw [dotFrom_succ]
  --> ⊢ Sim p q (((if o < n then f o else 0) * if o < n then g o else 0) + (((if o + 1 < n then f (o + 1) else 0) * if o + 1 < n then g (o + 1) else 0) + (((if o + 1 + 1 < n then f (o + 1 + 1) else 0) * if o + 1 + 1 < n then g (o + 1 + 1) else 0) + (((if o + 1 + 1 + 1 < n then f (o + 1 + 1 + 1) else 0) * if o + 1 + 1 + 1 < n then g (o + 1 + 1 + 1) else 0) + _root_.dotFrom n (o + 1 + 1 + 1 + 1) f g)))) …
  refine .pack ?_ ?_ <;> simp only [← add_assoc, Nat.cast_add, Nat.cast_mul]
  --> ⊢ Md ((((… + … * if o + 1 < n then g (o + 1) else 0) + … * …) + … * …) + …) (↑(a % 1073741824) * ↑(b % 1073741824) + ↑(c % 1073741824) * ↑(d % 1073741824) + ↑(r % 1073741824) * ↑(s % 1073741824) + ↑(t % 1073741824) * ↑(w % 1073741824) + ↑(z % 1073741824))
  exacts [((((A.1.mul B.1).add (C.1.mul D.1)).add (R.1.mul S.1)).add (T.1.mul W.1)).add h.1, ((((A.2.mul B.2).add (C.2.mul D.2)).add (R.2.mul S.2)).add (T.2.mul W.2)).add h.2]
end

namespace SimTac
theorem lit (p q) [Prm p] [Prm q] (n a : ℕ) (x : ℝ) (h : n = x) (e : (a % 1073741824 == n && a / 17179869184 == n) = true) : Sim p q x a := by simp at e; /-> e : a % 1073741824 = n ∧ a / 17179869184 = n -/ constructor <;> simp only [e, ← h] <;> exact .nat _
theorem zero : ((0 : ℕ) : ℝ) = 0 := by simp
theorem one : ((1 : ℕ) : ℝ) = 1 := by simp
theorem tag (R : ℕ → Prop) (k a) (h : R a) : R (rtag k a) := h
theorem pad (R : ℕ → Prop) (n : ℕ) (i a b) (h : R b) : R (@ite _ (n % 4 = 3 ∧ n % 8 = 7 ∧ n % 16 = 15 ∧ n % 32 = 31 ∧ n < n) i a b) := by simpa
theorem pad' (R : ℕ → Prop) (e k : ℕ) (i a b) (h : R (if k < e then b else 0)) :
    R (@ite _ (e ≤ k ∧ e / 2 ≤ k ∧ e / 4 ≤ k ∧ e / 8 ≤ k ∧ e / 16 ≤ k ∧ e / 32 ≤ k) i (0 * a) b) := by convert h using 1; /-> ⊢ … = if k < e then b else 0 -/ split_ifs <;> omega
theorem arg (α : Type) (f g : ℕ → α) (a b) (h : f = g) (k : a = b) : f a = g b := congr h k
theorem fix (α : Type) (R : α → ℕ → Prop) (t t' : ℕ → α) (a : ∀ e, t e = t' e) (x x' : ℕ → ℕ) (b : ∀ e, x e = x' e)
    (h : ∀ e, (∀ k < e, R (t k) (x k)) → R (t' e) (x' e)) (e) : R (t e) (x e) := Nat.strong_induction_on e fun e k => a e ▸ b e ▸ h e k

open Lean Meta Elab Tactic
structure St where
  n : Nat := 0
  vals : Std.HashMap Expr (Name × Expr) := {}
  memo : Std.HashMap (Expr × Expr) (Expr × Bool) := {}
  /-- The lemmas to be stated after each variable. -/
  pend : Std.HashMap Nat (List (Expr × Expr × Expr)) := {}
abbrev M := StateRefT St MetaM
def var (n : Nat) : Expr := .fvar ⟨.num `sim n⟩
def level (e : Expr) : Nat := (collectFVars {} e).fvarIds.foldl (fun | a, ⟨.num `sim n⟩ => max a n | a, _ => a) 0
def fresh : M Expr := modifyGet fun s => (var (s.n + 1), { s with n := s.n + 1 })
def bind (k : Expr → M Expr) : M Expr := do
  let x ← fresh
  let e ← k x
  return (((← get).pend.getD (level x) []).foldl (fun e (h, t, v) => .letE `h t v (e.abstract #[h]) true) e).abstract #[x]
def lemmaOf (t x g : Expr) (k : M Expr) : M Expr := do
  if let some h := (← get).memo[(t, x)]? then return h.1
  let v ← k; let h ← fresh; let n := level (t.app x)
  modifyGet fun s => (h, { s with memo := s.memo.insert (t, x) (h, false), pend := s.pend.insert n ((h, g, v) :: s.pend.getD n []) })
partial def fit (d : Nat) (p e : Expr) (s : List (Nat × Expr)) : Option (List (Nat × Expr)) :=
  match p.consumeMData, e.consumeMData with
  | .bvar i, e => if i < d then s else (i - d, e.lowerLooseBVars d d) :: s
  | .app (.bvar i) _, e => (i - d, .lam `k Nat.mkType (e.lowerLooseBVars (d - 1) (d - 1)) .default) :: s
  | .app f a, .app g b => if p.hasLooseBVars then fit d f g s >>= fit d a b else s
  | .lam _ _ a _, .lam _ _ b _ => fit (d + 1) a b s
  | .forallE _ t a _, .forallE _ u b _ => fit d t u s >>= fit (d + 1) a b
  | p, e => if p == e then s else none
def eqn (t : Expr) : M (Array Expr) := do
  let some n ← getUnfoldEqnFor? t.getAppFn.constName | throwError "not recursive: {t.getAppFn}"
  let .forallE x T b i := ((← getConstVal n).type.getForallBodyMaxDepth t.getAppNumArgs).instantiateRev t.getAppArgs | failure
  return #[t, .lam x T b.appArg! i, t.updateFn (.const n [])]
def arrow (k : Nat) (t : Expr) : Expr := k.repeat (.forallE `a Nat.mkType · .default) t
def refl (T a : Expr) := mkApp2 (.const ``Eq.refl [1]) T a
partial def prove (g : Expr) : M Expr := do
  if let .forallE n t b i := g then return .lam n t (← bind (prove <| b.instantiate1 ·)) i
  let .app (.app R t) r := g.consumeMData | lemmaOf g g g (synthInstance g)
  let t := t.consumeMData.headBeta; let r := r.consumeMData.headBeta
  let go (t r) := prove (mkApp2 R t r)
  if t.isHeadBetaTarget || r.isHeadBetaTarget then return ← go t r
  if let .letE n T v b _ := r then
    return .letE n T v (← bind fun x => do modify (fun s => { s with vals := s.vals.insert x (n, v) }); go t (b.instantiate1 x)) false
  if let mkApp2 (.const ``rtag _) k a := r then return mkApp4 (.const ``tag []) (R.app t) k a (← go t a)
  if t == r || R.isAppOf ``Eq && t.nat?.isSome && t.nat? == r.nat? then return refl R.appArg! t
  let c := t.getAppFn.constName?.getD `all
  let (n, v) := (← get).vals.getD r.getAppFn (r.getAppFn.constName, r)
  let is (s : String) := n.isStr && n.getString!.startsWith (s ++ "_")
  let unfold (t : Expr) : M Expr := do
    let some v := (← getEnv).find? c >>= (·.value?) | throwError "stuck at {toString t}\n and {toString r}"
    return v.beta t.getAppArgs
  if c == ``dotFrom then
    if r.isFVar then return var (level r + 1)
    let D (o) := R.app (mkAppN t.getAppFn (t.getAppArgs.set! 1 o))
    if let (mkApp2 F o z, some k) := (r, (t.getArg! 1).nat?.filter fun _ => is "A0") then
      let G := arrow 2 (.forallE `h ((D (mkNatAdd (.bvar 1) (mkNatLit 4))).app (.bvar 0)) ((D (.bvar 2)).app (mkApp2 F (.bvar 2) (.bvar 1))) .default)
      return mkApp3 (← lemmaOf G G G (prove G)) o z (← prove ((D (mkNatLit (k + 4))).app z))
  if is "A0" then return ← if r.isApp then go t (v.beta r.getAppArgs) else lemmaOf t r g (go t v)
  if let mkApp5 (.const ``ite _) _ p i a b := r then
    if a.isAppOf ``rpad then return mkApp6 (.const ``pad []) (R.app t) (((p.getArg! 0).getArg! 1).getArg! 4) i a b (← go t b)
    if a.isAppOf ``HMul.hMul && a.appArg!.isAppOf ``rpad then
      let e := #[R.app t, (p.getArg! 0).getArg! 2, (p.getArg! 0).appArg!, i, a.appArg!, b]
      return (mkAppN (.const ``pad' []) e).app (← go t (((← getConstVal ``pad').type.getForallBodyMaxDepth 6).bindingDomain!.appArg!.instantiateRev e))
  let ℛ : Expr := .const ``Real []
  if c == ``OfNat.ofNat || c == ``Nat.cast then if let some a := r.nat? then
    let h := if a > 2 ^ 35 || c == ``Nat.cast then refl ℛ t else .const (if a == 0 then ``zero else ``one) []
    return mkAppN (R.updateFn (.const ``lit [])) ((← R.getAppArgs.mapM (prove <| .app (.const ``Prm []) ·)) ++ #[mkNatLit (a / 2 ^ 34), r, t, h, reflBoolTrue])
  let mut rule := c.updatePrefix (match R.getAppFn.constName with | ``Eq => `SimE | ``Sim => `SimR | _ => `SimP)
  while (← getEnv).contains rule do
    let mut T := (← getConstVal rule).type
    if let some s := fit 0 T.getForallBody (mkApp2 R t r) [] then
      let mut e := #[]
      for i in (List.range T.getNumHeadForalls).reverse do
        e := e.push (← (s.lookup i).getDM (do prove (T.bindingDomain!.instantiateRev (← pure e)))); T := T.bindingBody!
      return mkAppN (.const rule []) e
    rule := rule.appendAfter "'"
  if !is c.getString! || (← isReducible c) then return ← go (← unfold t) r
  let recur := n.getNumParts == 3
  let k := if recur then 1 else r.getAppNumArgs
  let f := t.stripArgsN k; let x := r.stripArgsN k
  let full (e) := mkAppN e ((Array.range k).reverse.map .bvar)
  let G := mkApp2 R (full f) (full x)
  let mut h ← if n.getNumParts == 2 then pure (.const (c ++ `raw) []) else lemmaOf f x (arrow k G) do
    unless recur do return ← prove (arrow k (mkApp2 R (full (← unfold f)) (full v)))
    let mkApp3 _ α i F ← unfold f | failure
    let e := #[α, R, f, .lam `e Nat.mkType (F.beta #[mkApp4 (.const ``upto []) α i f (.bvar 0), .bvar 0]) .default, mkApp3 (.const ``recTab_eq []) α i F] ++ (← eqn x)
    modify fun s => { s with memo := s.memo.insert (f, x) (var (s.n + 2), true) }
    return (mkAppN (.const ``fix []) e).app (← prove (((← getConstVal ``fix).type.getForallBodyMaxDepth 8).bindingDomain!.instantiateRev e))
  h := mkAppN h (t.getAppArgsN k)
  if (← get).memo[(f, x)]?.any (·.2) then h := h.app (var (← get).n)
  if t.getAppArgsN k == r.getAppArgsN k then return h
  let mut e := refl (arrow k Nat.mkType) x
  let mut y := x
  for i in (List.range k).reverse do
    let a := t.getRevArg! i; let b := r.getRevArg! i
    e := mkAppN (.const ``arg []) #[arrow i Nat.mkType, y, r.stripArgsN (i + 1), a, b, e, ← prove (mkNatEq a b)]; y := y.app a
  return mkAppN (.const ``Eq.subst [1]) #[Nat.mkType, R.app t, y, r, e, h]
elab "sim" : tactic => liftMetaFinishingTactic fun g => do
  let .app R r ← instantiateMVars (← g.getType) | failure
  let (e, s) ← (prove (R.app ((← getConstInfo r.getAppFn.constName).value!.beta r.getAppArgs))).run {}
  g.assign ((s.pend.getD 0 []).foldl (fun e (h, t, v) => .letE `h t v (e.abstract #[h]) true) e)
end SimTac

end

section -- SegN
noncomputable def hcA : ℕ := (61968728 : ℕ)
theorem hcA.raw : (hcA) = Numerics.hcA_ := by bridge [hcA, Numerics.hcA_, ]
noncomputable def hcB : ℕ := (107 : ℕ)
theorem hcB.raw : (hcB) = Numerics.hcB_ := by bridge [hcB, Numerics.hcB_, ]
noncomputable def scan.bas (s : ℕ → ℕ) : ℕ → ℕ := recTab fun me b => (if (b = (0 : ℕ)) then (0 : ℕ) else (((me (b - (1 : ℕ))) + (s (b - (1 : ℕ)))) + (1 : ℕ)))
noncomputable def scan.base (s : ℕ → ℕ) (b : ℕ) : ℕ := ((scan.bas s) b)
noncomputable def scan.next (s : ℕ → ℕ) (b : ℕ) (e : ℕ) : ℕ := (b + (if (((scan.base s) (b + (1 : ℕ))) ≤ e) then (1 : ℕ) else (0 : ℕ)))
noncomputable def scan.ow (s : ℕ → ℕ) : ℕ → ℕ := recTab fun me e => (if (e = (0 : ℕ)) then (0 : ℕ) else ((scan.next s) (me (e - (1 : ℕ))) e))
noncomputable def scan.own (s : ℕ → ℕ) (e : ℕ) : ℕ := ((scan.ow s) e)
noncomputable def seg.nb (B : ℕ → ℕ) (b : ℕ) : ℕ := (B b)
noncomputable def seg.nc (C : ℕ → ℕ) (b : ℕ) : ℕ := (C b)
noncomputable def seg.sz (A : ℕ → ℕ) (B : ℕ → ℕ) (C : ℕ → ℕ) (b : ℕ) : ℕ := (((A b) * ((seg.nb B) b)) * ((seg.nc C) b))
noncomputable def seg.chunks (A : ℕ → ℕ) (B : ℕ → ℕ) (C : ℕ → ℕ) (b : ℕ) : ℕ := (((seg.sz A B C) b) / (32 : ℕ))
abbrev seg.base (A : ℕ → ℕ) (B : ℕ → ℕ) (C : ℕ → ℕ) := (scan.base (seg.chunks A B C))
noncomputable def seg.pos (A : ℕ → ℕ) (B : ℕ → ℕ) (C : ℕ → ℕ) (b : ℕ) : ℕ := ((32 : ℕ) * ((seg.base A B C) b))
abbrev seg.own (A : ℕ → ℕ) (B : ℕ → ℕ) (C : ℕ → ℕ) := (scan.own (seg.chunks A B C))
noncomputable def seg.ent.b (A : ℕ → ℕ) (B : ℕ → ℕ) (C : ℕ → ℕ) (e : ℕ) : ℕ := ((seg.own A B C) (e / (32 : ℕ)))
noncomputable def seg.ent.m (A : ℕ → ℕ) (B : ℕ → ℕ) (C : ℕ → ℕ) (e : ℕ) : ℕ := (e - ((seg.pos A B C) (seg.ent.b A B C e)))
noncomputable def seg.ent.u (A : ℕ → ℕ) (B : ℕ → ℕ) (C : ℕ → ℕ) (e : ℕ) : ℕ := ((seg.nb B) (seg.ent.b A B C e))
noncomputable def seg.ent.v (A : ℕ → ℕ) (B : ℕ → ℕ) (C : ℕ → ℕ) (e : ℕ) : ℕ := ((seg.nc C) (seg.ent.b A B C e))
noncomputable def seg.ent (A : ℕ → ℕ) (B : ℕ → ℕ) (C : ℕ → ℕ) (e : ℕ) (f : ℕ → ℕ → ℕ → ℕ → ℝ) : ℝ := (if ((seg.ent.m A B C e) < ((seg.sz A B C) (seg.ent.b A B C e))) then (f (seg.ent.b A B C e) (((seg.ent.m A B C e) / (seg.ent.v A B C e)) / (seg.ent.u A B C e)) (((seg.ent.m A B C e) / (seg.ent.v A B C e)) % (seg.ent.u A B C e)) ((seg.ent.m A B C e) % (seg.ent.v A B C e))) else (0 : ℝ))
abbrev arr.ent (A : ℕ → ℕ) (B : ℕ → ℕ) (C : ℕ → ℕ) := (seg.ent A B C)
noncomputable def arr.tab (A : ℕ → ℕ) (B : ℕ → ℕ) (C : ℕ → ℕ) (f : ℕ → ℕ → ℕ → ℕ → ℝ) (e : ℕ) : ℝ := ((arr.ent A B C) e f)
noncomputable def qFac : ℕ → ℝ := recTab fun me n => (if (n = (0 : ℕ)) then (1 : ℝ) else ((me (n - (1 : ℕ))) * (Nat.cast n : ℝ)))
noncomputable def qInv (n : ℕ) : ℝ := (sinv n)
noncomputable def qIFac : ℕ → ℝ := recTab fun me n => (if (n = (0 : ℕ)) then (1 : ℝ) else ((me (n - (1 : ℕ))) * (qInv n)))
noncomputable def qBin (n : ℕ) (k : ℕ) : ℝ := (if (k ≤ n) then (((qFac n) * (qIFac k)) * (qIFac (n - k))) else (0 : ℝ))
noncomputable def qL : ℝ := ((Nat.cast (hcA * hcB) : ℝ) * ((1 : ℝ) / (2 : ℝ) ^ (30 : ℕ)))
noncomputable def qP2 (n : ℕ) : ℝ := ((1 : ℝ) / (2 : ℝ) ^ n)
noncomputable def qN0 (b : ℕ) (c : ℕ) (g : ℕ) (k : ℕ) (i : ℕ) (j : ℕ) : ℝ := (bNum b (qP2 (bU b)) c g k i j)
noncomputable def qN1 (b : ℕ) (c : ℕ) (g : ℕ) (k : ℕ) (i : ℕ) (j : ℕ) : ℝ := (bEnd b (qN0 b) c g k i j)
noncomputable def qN2 (b : ℕ) (c : ℕ) (g : ℕ) (k : ℕ) (i : ℕ) (j : ℕ) : ℝ := (bCo b (qN1 b) c g k i j)
noncomputable def qT (b : ℕ) (c : ℕ) (g : ℕ) (i : ℕ) (j : ℕ) : ℝ := (dblT b (qN0 b) c g i j)
noncomputable def qR (b : ℕ) (c : ℕ) (g : ℕ) (k : ℕ) (i : ℕ) (j : ℕ) : ℝ := (dblR b (qN2 b) c g k i j)
noncomputable def qVec (v : ℕ) (g : ℕ) (i : ℕ) : ℝ := (vcf v g i)
noncomputable def mCn (k : ℕ) (d : ℕ) : ℕ := (Numerics.mCn_ k d)
theorem mCn.raw (k : ℕ) (d : ℕ) : ((mCn k d)) = (Numerics.mCn_ k d) := (rfl)
attribute [irreducible] mCn
theorem mCn.eq (k : ℕ) (d : ℕ) : (mCn k d) = (if (d = (0 : ℕ)) then (0 : ℕ) else (if (k = (0 : ℕ)) then (1 : ℕ) else ((mCn k (d - (1 : ℕ))) + (mCn (k - (1 : ℕ)) d)))) := by rw [mCn.raw, Numerics.mCn_]; /-> ⊢ (if d = 0 then 0 else if k = 0 then 1 else Numerics.mCn_ k (d - 1) + Numerics.mCn_ (k - 1) d) = … -/ bridge [mCn.raw]
noncomputable def mDg (k : ℕ) (m : ℕ) : ℕ := (Numerics.mDg_ k m)
theorem mDg.raw (k : ℕ) (m : ℕ) : ((mDg k m)) = (Numerics.mDg_ k m) := (rfl)
attribute [irreducible] mDg
theorem mDg.eq (k : ℕ) (m : ℕ) : (mDg k m) = (if (m = (0 : ℕ)) then (0 : ℕ) else ((mDg k (m - (1 : ℕ))) + (if ((mCn k ((mDg k (m - (1 : ℕ))) + (1 : ℕ))) ≤ m) then (1 : ℕ) else (0 : ℕ)))) := by rw [mDg.raw, Numerics.mDg_]; /-> ⊢ (if m = 0 then 0 else Numerics.mDg_ k (m - 1) + if Numerics.mCn_ k (Numerics.mDg_ k (m - 1) + 1) ≤ m then 1 else 0) = … -/ bridge [mDg.raw, mCn.raw]
noncomputable def mCnt (k : ℕ) (d : ℕ) : ℕ := (if (d < (2 : ℕ)) then d else (mCn k d))
theorem mCnt.raw (k : ℕ) (d : ℕ) : ((mCnt k d)) = (Numerics.mCnt_ k d) := by bridge [mCnt, Numerics.mCnt_, mCn.raw]
noncomputable def mDeg (k : ℕ) (m : ℕ) : ℕ := (if (m = (0 : ℕ)) then (0 : ℕ) else (mDg k m))
theorem mDeg.raw (k : ℕ) (m : ℕ) : ((mDeg k m)) = (Numerics.mDeg_ k m) := by bridge [mDeg, Numerics.mDeg_, mDg.raw]
noncomputable def mTl (k : ℕ) (m : ℕ) : ℕ := (m - (mCnt k (mDeg k m)))
theorem mTl.raw (k : ℕ) (m : ℕ) : ((mTl k m)) = (Numerics.mTl_ k m) := by bridge [mTl, Numerics.mTl_, mDeg.raw, mCnt.raw]
noncomputable def mHd (k : ℕ) (m : ℕ) : ℕ := ((mDeg k m) - (mDeg (k - (1 : ℕ)) (mTl k m)))
theorem mHd.raw (k : ℕ) (m : ℕ) : ((mHd k m)) = (Numerics.mHd_ k m) := by bridge [mHd, Numerics.mHd_, mDeg.raw, mTl.raw]
noncomputable def qMom (e : ℕ) : ℝ := ((qInv ((e / (2 : ℕ)) + (1 : ℕ))) * (Nat.cast (if ((e % (2 : ℕ)) = (1 : ℕ)) then (1 : ℕ) else ((2 : ℕ) - (e % (4 : ℕ)))) : ℝ))
noncomputable def words.S (nA : ℕ) (N : ℕ) : ℕ := (nA * (N + (1 : ℕ)))
noncomputable def words.nX (nA : ℕ) (N : ℕ) : ℕ := ((33 : ℕ) * (words.S nA N))
noncomputable def words.gq (N : ℕ) (x : ℕ) : ℕ := (x / (N + (1 : ℕ)))
noncomputable def words.gg (N : ℕ) (x : ℕ) : ℕ := (x % (N + (1 : ℕ)))
noncomputable def words.gc (nA : ℕ) (N : ℕ) (x : ℕ) : ℕ := ((32 : ℕ) - (((words.gq N) x) / nA))
noncomputable def words.gb (nA : ℕ) (N : ℕ) (bk : ℕ → ℕ) (x : ℕ) : ℕ := (bk (((words.gq N) x) % nA))
noncomputable def words.rk (nA : ℕ) (N : ℕ) (bk : ℕ → ℕ) (x : ℕ) : ℕ := (bS ((words.gb nA N bk) x) ((words.gc nA N) x) ((words.gg N) x))
noncomputable def words.dd (nA : ℕ) (N : ℕ) (bk : ℕ → ℕ) (x : ℕ) : ℕ := (bD ((words.gb nA N bk) x))
noncomputable def words.len (nA : ℕ) (bk : ℕ → ℕ) (D : ℕ → ℕ) (dw : ℕ) (q : ℕ) (g : ℕ) : ℕ := ((D (q % nA)) + (g * ((dw + (bD (bk (q % nA)))) - (1 : ℕ))))
noncomputable def words.tA (nA : ℕ) (N : ℕ) (bk : ℕ → ℕ) (x : ℕ) : ℕ := (if ((words.S nA N) ≤ x) then ((words.rk nA N bk) x) else (0 : ℕ))
noncomputable def words.rA (nA : ℕ) (N : ℕ) (bk : ℕ → ℕ) (x : ℕ) : ℕ := (if ((0 : ℕ) < ((words.gg N) x)) then ((words.tA nA N bk) x) else (0 : ℕ))
noncomputable def words.one (x : ℕ) : ℕ := (1 : ℕ)
noncomputable def words.tC (nA : ℕ) (N : ℕ) (bk : ℕ → ℕ) (x : ℕ) : ℕ := ((words.rk nA N bk) (x - (words.S nA N)))
noncomputable def words.rC (nA : ℕ) (N : ℕ) (bk : ℕ → ℕ) (x : ℕ) : ℕ := ((words.rk nA N bk) (x - (1 : ℕ)))
noncomputable def words.tF (nA : ℕ) (N : ℕ) (bk : ℕ → ℕ) (x : ℕ) (i : ℕ) (k : ℕ) (j : ℕ) : ℝ := (qT ((words.gb nA N bk) x) ((words.gc nA N) x) ((words.gg N) x) i j)
noncomputable def words.rF (nA : ℕ) (N : ℕ) (bk : ℕ → ℕ) (x : ℕ) (i : ℕ) (k : ℕ) (j : ℕ) : ℝ := (qR ((words.gb nA N bk) x) ((words.gc nA N) x) ((words.gg N) x) k i ((((words.rk nA N bk) (x - (1 : ℕ))) - (1 : ℕ)) - j))
noncomputable def words.yA (nA : ℕ) (N : ℕ) (bk : ℕ → ℕ) (D : ℕ → ℕ) (b : ℕ) : ℕ := (if (((b % (2 : ℕ)) = (1 : ℕ)) ∨ ((0 : ℕ) < ((words.rA nA N bk) (b / (2 : ℕ))))) then (mCnt ((((words.gg N) (b / (2 : ℕ))) + (b % (2 : ℕ))) - (1 : ℕ)) (D (((words.gq N) (b / (2 : ℕ))) % nA))) else (0 : ℕ))
noncomputable def words.yB (nA : ℕ) (N : ℕ) (bk : ℕ → ℕ) (D : ℕ → ℕ) (dw : ℕ) (b : ℕ) : ℕ := (if ((b % (2 : ℕ)) = (0 : ℕ)) then (((words.len nA bk D dw) ((words.gq N) (b / (2 : ℕ))) ((words.gg N) (b / (2 : ℕ)))) - dw) else (if (((words.gg N) (b / (2 : ℕ))) < N) then (((words.len nA bk D dw) ((words.gq N) (b / (2 : ℕ))) ((words.gg N) (b / (2 : ℕ)))) + (1 : ℕ)) else (1 : ℕ)))
noncomputable def words.yC (nA : ℕ) (N : ℕ) (bk : ℕ → ℕ) (b : ℕ) : ℕ := ((words.rk nA N bk) (b / (2 : ℕ)))
noncomputable def words.cA (nA : ℕ) (D : ℕ → ℕ) (q : ℕ) : ℕ := (D (q % nA))
noncomputable def words.cB (q : ℕ) : ℕ := (3 : ℕ)
noncomputable def words.cC (nA : ℕ) (N : ℕ) (bk : ℕ → ℕ) (D : ℕ → ℕ) (dw : ℕ) (q : ℕ) : ℕ := ((words.len nA bk D dw) q N)
noncomputable def words.run.cF (nA : ℕ) (dw : ℕ) (ph : ℕ → ℕ → ℕ → ℝ) (q : ℕ) (n : ℕ) (s : ℕ) (k : ℕ) : ℝ := (if (q < nA) then (0 : ℝ) else (if (s < (2 : ℕ)) then (∑ l ∈ Finset.range (dw + n), ((ph n ((32 : ℕ) - (q / nA)) l) * (qMom (((2 : ℕ) * (k + l)) + s)))) else (if (k < (dw + n)) then (ph n ((32 : ℕ) - (q / nA)) k) else (0 : ℝ))))
noncomputable def words.run.mulR.r (nA : ℕ) (N : ℕ) (bk : ℕ → ℕ) (x : ℕ) : ℕ := ((words.rk nA N bk) (x - (1 : ℕ)))
abbrev words.nb (nA : ℕ) (N : ℕ) (bk : ℕ → ℕ) (D : ℕ → ℕ) (dw : ℕ) := (seg.nb (words.yB nA N bk D dw))
noncomputable def words.run.mulR.n (nA : ℕ) (N : ℕ) (bk : ℕ → ℕ) (D : ℕ → ℕ) (dw : ℕ) (x : ℕ) : ℕ := ((words.nb nA N bk D dw) (((2 : ℕ) * x) - (1 : ℕ)))
noncomputable def words.run.mulR.d (nA : ℕ) (N : ℕ) (bk : ℕ → ℕ) (x : ℕ) : ℕ := ((words.dd nA N bk) x)
noncomputable def words.run.mulR.l (nA : ℕ) (N : ℕ) (bk : ℕ → ℕ) (D : ℕ → ℕ) (dw : ℕ) (x : ℕ) (k : ℕ) : ℕ := ((k + (2 : ℕ)) - (words.run.mulR.n nA N bk D dw x))
abbrev arr.pos (A : ℕ → ℕ) (B : ℕ → ℕ) (C : ℕ → ℕ) := (seg.pos A B C)
abbrev words.rpos (nA : ℕ) (N : ℕ) (bk : ℕ → ℕ) := (arr.pos (words.rA nA N bk) (words.dd nA N bk) (words.rC nA N bk))
noncomputable def words.run.mulR.p (nA : ℕ) (N : ℕ) (bk : ℕ → ℕ) (D : ℕ → ℕ) (dw : ℕ) (x : ℕ) (k : ℕ) (i : ℕ) : ℕ := (((words.rpos nA N bk) x) + (((i * (words.run.mulR.d nA N bk x)) + (words.run.mulR.l nA N bk D dw x k)) * (words.run.mulR.r nA N bk x)))
abbrev words.pos (nA : ℕ) (N : ℕ) (bk : ℕ → ℕ) (D : ℕ → ℕ) (dw : ℕ) := (seg.pos (words.yA nA N bk D) (words.yB nA N bk D dw) (words.yC nA N bk))
noncomputable def words.run.mulR.q (nA : ℕ) (N : ℕ) (bk : ℕ → ℕ) (D : ℕ → ℕ) (dw : ℕ) (x : ℕ) (m : ℕ) (k : ℕ) : ℕ := ((((words.pos nA N bk D dw) (((2 : ℕ) * x) - (1 : ℕ))) + (((m * (words.run.mulR.n nA N bk D dw x)) + ((k + (2 : ℕ)) - (words.run.mulR.l nA N bk D dw x k))) * (words.run.mulR.r nA N bk x))) - (1 : ℕ))
abbrev words.rtab (nA : ℕ) (N : ℕ) (bk : ℕ → ℕ) := (arr.tab (words.rA nA N bk) (words.dd nA N bk) (words.rC nA N bk) (words.rF nA N bk))
noncomputable def words.run.mulR (nA : ℕ) (N : ℕ) (bk : ℕ → ℕ) (D : ℕ → ℕ) (dw : ℕ) (Y : ℕ → ℝ) (x : ℕ) (m : ℕ) (k : ℕ) (i : ℕ) : ℝ := (∑ t ∈ Finset.range (((min (words.run.mulR.d nA N bk x) (k + (1 : ℕ))) - (words.run.mulR.l nA N bk D dw x k)) * (words.run.mulR.r nA N bk x)), (((words.rtab nA N bk) ((words.run.mulR.p nA N bk D dw x k i) + t)) * (Y ((words.run.mulR.q nA N bk D dw x m k) - t))))
noncomputable def words.run.inner.r (nA : ℕ) (N : ℕ) (bk : ℕ → ℕ) (x : ℕ) : ℕ := ((words.rk nA N bk) x)
noncomputable def words.run.inner.n (nA : ℕ) (N : ℕ) (bk : ℕ → ℕ) (D : ℕ → ℕ) (dw : ℕ) (x : ℕ) : ℕ := ((words.nb nA N bk D dw) ((2 : ℕ) * x))
noncomputable def words.run.inner.h (N : ℕ) (x : ℕ) (m : ℕ) : ℕ := (mHd ((words.gg N) x) m)
noncomputable def words.run.inner.y (N : ℕ) (x : ℕ) : ℕ := ((words.gq N) x)
abbrev words.run.cpos (nA : ℕ) (N : ℕ) (bk : ℕ → ℕ) (D : ℕ → ℕ) (dw : ℕ) := (arr.pos (words.cA nA D) words.cB (words.cC nA N bk D dw))
abbrev arr.nc (C : ℕ → ℕ) := (seg.nc C)
abbrev words.run.cnc (nA : ℕ) (N : ℕ) (bk : ℕ → ℕ) (D : ℕ → ℕ) (dw : ℕ) := (arr.nc (words.cC nA N bk D dw))
noncomputable def words.run.inner.p (nA : ℕ) (N : ℕ) (bk : ℕ → ℕ) (D : ℕ → ℕ) (dw : ℕ) (x : ℕ) (m : ℕ) (k : ℕ) : ℕ := (((words.run.cpos nA N bk D dw) (words.run.inner.y N x)) + ((((words.run.inner.h N x m) * (3 : ℕ)) + (min k (2 : ℕ))) * ((words.run.cnc nA N bk D dw) (words.run.inner.y N x))))
noncomputable def words.run.inner.q (nA : ℕ) (N : ℕ) (bk : ℕ → ℕ) (D : ℕ → ℕ) (dw : ℕ) (x : ℕ) (m : ℕ) (i : ℕ) : ℕ := (((words.pos nA N bk D dw) ((2 : ℕ) * x)) + ((((mTl ((words.gg N) x) m) * (words.run.inner.n nA N bk D dw x)) * (words.run.inner.r nA N bk x)) + i))
noncomputable def words.run.inner.l (nA : ℕ) (N : ℕ) (bk : ℕ → ℕ) (D : ℕ → ℕ) (dw : ℕ) (x : ℕ) (k : ℕ) : ℕ := ((k - (1 : ℕ)) - (words.run.inner.n nA N bk D dw x))
abbrev words.run.ctab (nA : ℕ) (N : ℕ) (bk : ℕ → ℕ) (D : ℕ → ℕ) (dw : ℕ) (ph : ℕ → ℕ → ℕ → ℝ) := (arr.tab (words.cA nA D) words.cB (words.cC nA N bk D dw) (words.run.cF nA dw ph))
noncomputable def words.run.inner (nA : ℕ) (N : ℕ) (bk : ℕ → ℕ) (D : ℕ → ℕ) (dw : ℕ) (ph : ℕ → ℕ → ℕ → ℝ) (Y : ℕ → ℝ) (x : ℕ) (m : ℕ) (k : ℕ) (i : ℕ) : ℝ := (if (k < (2 : ℕ)) then (∑ t ∈ Finset.range (words.run.inner.n nA N bk D dw x), (((words.run.ctab nA N bk D dw ph) ((words.run.inner.p nA N bk D dw x m k) + t)) * (Y ((words.run.inner.q nA N bk D dw x m i) + (t * (words.run.inner.r nA N bk x)))))) else ((-(qInv (k - (1 : ℕ)))) * (∑ t ∈ Finset.range ((min (dw + (words.run.inner.h N x m)) (k - (1 : ℕ))) - (words.run.inner.l nA N bk D dw x k)), (((words.run.ctab nA N bk D dw ph) ((words.run.inner.p nA N bk D dw x m k) + ((words.run.inner.l nA N bk D dw x k) + t))) * (Y ((words.run.inner.q nA N bk D dw x m i) + (((k - (2 : ℕ)) - ((words.run.inner.l nA N bk D dw x k) + t)) * (words.run.inner.r nA N bk x))))))))
noncomputable def words.run.outer.r (nA : ℕ) (N : ℕ) (bk : ℕ → ℕ) (x : ℕ) : ℕ := ((words.rk nA N bk) (x - (words.S nA N)))
noncomputable def words.run.outer.b (nA : ℕ) (N : ℕ) (x : ℕ) : ℕ := (((2 : ℕ) * (x - (words.S nA N))) + (1 : ℕ))
abbrev words.tpos (nA : ℕ) (N : ℕ) (bk : ℕ → ℕ) := (arr.pos (words.tA nA N bk) words.one (words.tC nA N bk))
noncomputable def words.run.outer.p (nA : ℕ) (N : ℕ) (bk : ℕ → ℕ) (x : ℕ) (i : ℕ) : ℕ := (((words.tpos nA N bk) x) + (i * (words.run.outer.r nA N bk x)))
noncomputable def words.run.outer.q (nA : ℕ) (N : ℕ) (bk : ℕ → ℕ) (D : ℕ → ℕ) (dw : ℕ) (x : ℕ) (m : ℕ) : ℕ := (((words.pos nA N bk D dw) (words.run.outer.b nA N x)) + ((m * ((words.nb nA N bk D dw) (words.run.outer.b nA N x))) * (words.run.outer.r nA N bk x)))
abbrev words.ttab (nA : ℕ) (N : ℕ) (bk : ℕ → ℕ) := (arr.tab (words.tA nA N bk) words.one (words.tC nA N bk) (words.tF nA N bk))
noncomputable def words.run.outer (nA : ℕ) (N : ℕ) (bk : ℕ → ℕ) (D : ℕ → ℕ) (dw : ℕ) (Y : ℕ → ℝ) (x : ℕ) (m : ℕ) (i : ℕ) : ℝ := (∑ t ∈ Finset.range (words.run.outer.r nA N bk x), (((words.ttab nA N bk) ((words.run.outer.p nA N bk x i) + t)) * (Y ((words.run.outer.q nA N bk D dw x m) + t))))
noncomputable def words.run.step.x (b : ℕ) : ℕ := (b / (2 : ℕ))
noncomputable def words.run.step (nA : ℕ) (N : ℕ) (bk : ℕ → ℕ) (D : ℕ → ℕ) (dw : ℕ) (ph : ℕ → ℕ → ℕ → ℝ) (Y : ℕ → ℝ) (b : ℕ) (m : ℕ) (k : ℕ) (i : ℕ) : ℝ := (if ((b % (2 : ℕ)) = (0 : ℕ)) then ((words.run.mulR nA N bk D dw) Y (words.run.step.x b) m k i) else (if ((words.run.step.x b) < (words.S nA N)) then (Nat.cast ((1 : ℕ) - ((words.gg N) (words.run.step.x b))) : ℝ) else ((if (k < (2 : ℕ)) then ((words.run.outer nA N bk D dw) Y (words.run.step.x b) m i) else (0 : ℝ)) + (if ((0 : ℕ) < ((words.gg N) (words.run.step.x b))) then ((words.run.inner nA N bk D dw ph) Y (words.run.step.x b) m k i) else (0 : ℝ)))))
abbrev words.ent (nA : ℕ) (N : ℕ) (bk : ℕ → ℕ) (D : ℕ → ℕ) (dw : ℕ) := (seg.ent (words.yA nA N bk D) (words.yB nA N bk D dw) (words.yC nA N bk))
noncomputable def words.run.win (nA : ℕ) (N : ℕ) (bk : ℕ → ℕ) (D : ℕ → ℕ) (dw : ℕ) (ph : ℕ → ℕ → ℕ → ℝ) : ℕ → ℝ := recTab fun me e => ((words.ent nA N bk D dw) e ((words.run.step nA N bk D dw ph) (fun (y : ℕ) => (me y))))
noncomputable def words.run.get.b (nA : ℕ) (N : ℕ) (a : ℕ) (g : ℕ) : ℕ := (((2 : ℕ) * (((((32 : ℕ) * nA) + a) * (N + (1 : ℕ))) + g)) + (1 : ℕ))
abbrev words.nc (nA : ℕ) (N : ℕ) (bk : ℕ → ℕ) := (seg.nc (words.yC nA N bk))
noncomputable def words.run.get (nA : ℕ) (N : ℕ) (bk : ℕ → ℕ) (D : ℕ → ℕ) (dw : ℕ) (ph : ℕ → ℕ → ℕ → ℝ) (a : ℕ) (g : ℕ) (m : ℕ) (i : ℕ) : ℝ := ((words.run.win nA N bk D dw ph) (((words.pos nA N bk D dw) (words.run.get.b nA N a g)) + (((m * ((words.nb nA N bk D dw) (words.run.get.b nA N a g))) * ((words.nc nA N bk) (words.run.get.b nA N a g))) + i)))
class SegN : Prop where
theorem SegN.ok (h : SegN.Facts) : SegN where
end

section -- ColN
noncomputable def qFall (L : ℕ) (g : ℕ) : ℝ := (if (L = (0 : ℕ)) then (1 : ℝ) else (if (L < (9 : ℕ)) then (Nat.cast (∏ k ∈ Finset.range g, ((L - (1 : ℕ)) - k)) : ℝ) else ((qBin (L - (1 : ℕ)) g) * (qFac g))))
noncomputable def qDev (j : ℕ) (q : ℕ) (y : ℝ) : ℝ := ((((y * ((2 : ℝ) ^ ((jE j q (2 : ℕ)) % (512 : ℕ)))) * ((1 : ℝ) / (2 : ℝ) ^ (128 : ℕ))) - (fxp (jE j q) (61 : ℕ) (0 : ℕ))) ^ (2 : ℕ))
noncomputable def colRule.P (r : ℕ) : ℕ := (ruP r)
noncomputable def colRule.Q (r : ℕ) : ℕ := ((colRule.P r) + (1 : ℕ))
noncomputable def colRule.ex (r : ℕ) (x : ℕ) : ℝ := (ruNum r (((x / (12 : ℕ)) * ((colRule.P r) + (12 : ℕ))) + (x % (12 : ℕ))))
noncomputable def colRule.wi (r : ℕ) (x : ℕ) : ℝ := (if ((x % (colRule.Q r)) < (colRule.P r)) then (ruNum r ((((x / (colRule.Q r)) * ((colRule.P r) + (12 : ℕ))) + (12 : ℕ)) + (x % (colRule.Q r)))) else (1 : ℝ))
noncomputable def cache.G (b : ℕ) : ℕ := (bN b)
noncomputable def cache.ht (b : ℕ) (x : ℕ) : ℕ := (((bW b) - (1 : ℕ)) * (bR b (x / (cache.G b)) (x % (cache.G b))))
noncomputable def cache.wd (b : ℕ) (n : ℕ) (x : ℕ) : ℕ := (if (n = (2 : ℕ)) then (max (bR b ((x / (cache.G b)) + (1 : ℕ)) (x % (cache.G b))) (bR b ((x / (cache.G b)) - (1 : ℕ)) ((x % (cache.G b)) - (1 : ℕ)))) else ((min (x % (cache.G b)) (1 : ℕ)) * (bR b (x / (cache.G b)) ((x % (cache.G b)) - (1 : ℕ)))))
noncomputable def cache.dp (n : ℕ) (x : ℕ) : ℕ := n
noncomputable def cache.val (b : ℕ) (f : ℕ → ℕ → ℕ → ℕ → ℕ → ℝ) (x : ℕ) (i : ℕ) (j : ℕ) (k : ℕ) : ℝ := (f (x / (cache.G b)) (x % (cache.G b)) k i j)
noncomputable def cache.get.x (b : ℕ) (c : ℕ) (g : ℕ) : ℕ := ((c * (cache.G b)) + g)
abbrev arr.nb (B_70SegN : ℕ → ℕ) := (seg.nb B_70SegN)
abbrev cache.nb (b : ℕ) (n : ℕ) := (arr.nb (cache.wd b n))
abbrev cache.tab (b : ℕ) (n : ℕ) (f : ℕ → ℕ → ℕ → ℕ → ℕ → ℝ) := (arr.tab (cache.ht b) (cache.wd b n) (cache.dp n) (cache.val b f))
abbrev cache.pos (b : ℕ) (n : ℕ) := (arr.pos (cache.ht b) (cache.wd b n) (cache.dp n))
noncomputable def cache.get (b : ℕ) (n : ℕ) (f : ℕ → ℕ → ℕ → ℕ → ℕ → ℝ) (c : ℕ) (g : ℕ) (k : ℕ) (i : ℕ) (j : ℕ) : ℝ := (if ((g < (cache.G b)) ∧ ((cache.get.x b c g) < ((32 : ℕ) * (cache.G b))) ∧ (i < ((cache.ht b) (cache.get.x b c g))) ∧ (j < ((cache.nb b n) (cache.get.x b c g))) ∧ (k < n)) then ((cache.tab b n f) (((cache.pos b n) (cache.get.x b c g)) + ((((i * ((cache.nb b n) (cache.get.x b c g))) + j) * n) + k))) else (f c g k i j))
abbrev cores.eget (b : ℕ) := (cache.get b (2 : ℕ) (qN0 b))
noncomputable def cores.ends (b : ℕ) (c : ℕ) (g : ℕ) (k : ℕ) (i : ℕ) (j : ℕ) : ℝ := (bEnd b (cores.eget b) c g k i j)
noncomputable def cores.G (b : ℕ) : ℕ := (bN b)
noncomputable def cores.d (b : ℕ) : ℕ := (bD b)
noncomputable def cores.rk (b : ℕ) (x : ℕ) : ℕ := (bS b ((32 : ℕ) - (x / (cores.G b))) (x % (cores.G b)))
noncomputable def cores.up (b : ℕ) (x : ℕ) : ℕ := (if ((cores.G b) ≤ x) then ((cores.rk b) (x - (cores.G b))) else (0 : ℕ))
noncomputable def cores.dn (b : ℕ) (x : ℕ) : ℕ := (if ((0 : ℕ) < (x % (cores.G b))) then ((cores.rk b) (x - (1 : ℕ))) else (0 : ℕ))
noncomputable def cores.one (x : ℕ) : ℕ := (1 : ℕ)
noncomputable def cores.nD (b : ℕ) (x : ℕ) : ℕ := (cores.d b)
noncomputable def cores.nP (P : ℕ) (x : ℕ) : ℕ := P
noncomputable def cores.tF (b : ℕ) (x : ℕ) (i : ℕ) (k : ℕ) (j : ℕ) : ℝ := (qT b ((32 : ℕ) - (x / (cores.G b))) (x % (cores.G b)) i j)
abbrev cores.fget (b : ℕ) := (cache.get b (bD b) (cores.ends b))
noncomputable def cores.cF (b : ℕ) (x : ℕ) (i : ℕ) (j : ℕ) (k : ℕ) : ℝ := (dblR b (bCo b (cores.fget b)) ((32 : ℕ) - (x / (cores.G b))) (x % (cores.G b)) k i j)
abbrev cores.cpos (b : ℕ) := (arr.pos (cores.rk b) (cores.dn b) (cores.nD b))
noncomputable def cores.rF.p (b : ℕ) (x : ℕ) (i : ℕ) (j : ℕ) : ℕ := (((cores.cpos b) x) + (((i * ((cores.dn b) x)) + j) * (cores.d b)))
abbrev cores.ctab (b : ℕ) := (arr.tab (cores.rk b) (cores.dn b) (cores.nD b) (cores.cF b))
noncomputable def cores.rF (b : ℕ) (ex : ℕ → ℝ) (x : ℕ) (i : ℕ) (k : ℕ) (j : ℕ) : ℝ := (∑ l ∈ Finset.range (cores.d b), ((ex (((12 : ℕ) * k) + l)) * ((cores.ctab b) ((cores.rF.p b x i j) + l))))
noncomputable def pairJob.job.w1 (jb : ℕ) (x : ℕ) : ℝ := (jwt jb x (0 : ℕ))
noncomputable def pairJob.job.w2 (jb : ℕ) (x : ℕ) : ℝ := (jwt jb x (1 : ℕ))
noncomputable def pairJob.job.dr (jb : ℕ) : ℕ := ((jK jb) - (1 : ℕ))
abbrev pairJob.aG (j0 : ℕ) := (cores.G (jB j0 (0 : ℕ)))
abbrev pairJob.job.bG (jb : ℕ) := (cores.G (jB jb (1 : ℕ)))
noncomputable def pairJob.job.S (j0 : ℕ) (jb : ℕ) : ℕ := ((pairJob.aG j0) * (pairJob.job.bG jb))
noncomputable def pairJob.job.xa (jb : ℕ) (x : ℕ) : ℕ := (x / (pairJob.job.bG jb))
noncomputable def pairJob.job.xb (j0 : ℕ) (jb : ℕ) (x : ℕ) : ℕ := (((x / (pairJob.job.S j0 jb)) * (pairJob.job.bG jb)) + (x % (pairJob.job.bG jb)))
abbrev pairJob.P (j0 : ℕ) := (colRule.P (jR j0))
noncomputable def pairJob.job.xw (j0 : ℕ) (jb : ℕ) (x : ℕ) : ℕ := (((32 : ℕ) - (x / (pairJob.job.S j0 jb))) * (pairJob.P j0))
abbrev pairJob.job.brk (jb : ℕ) := (cores.rk (jB jb (1 : ℕ)))
noncomputable def pairJob.job.yA (j0 : ℕ) (jb : ℕ) (s : ℕ) : ℕ := (if (((0 : ℕ) < (pairJob.job.dr jb)) ∨ ((((pairJob.job.xa jb) (s / (4 : ℕ))) % (pairJob.aG j0)) = ((s / (4 : ℕ)) % (pairJob.job.bG jb)))) then ((pairJob.job.brk jb) ((pairJob.job.xb j0 jb) (s / (4 : ℕ)))) else (0 : ℕ))
abbrev pairJob.aup (j0 : ℕ) := (cores.up (jB j0 (0 : ℕ)))
abbrev pairJob.adn (j0 : ℕ) := (cores.dn (jB j0 (0 : ℕ)))
abbrev pairJob.ark (j0 : ℕ) := (cores.rk (jB j0 (0 : ℕ)))
noncomputable def pairJob.job.yB (j0 : ℕ) (jb : ℕ) (s : ℕ) : ℕ := (if ((s % (4 : ℕ)) = (0 : ℕ)) then ((pairJob.aup j0) ((pairJob.job.xa jb) (s / (4 : ℕ)))) else (if ((s % (4 : ℕ)) = (1 : ℕ)) then ((pairJob.adn j0) ((pairJob.job.xa jb) (s / (4 : ℕ)))) else ((pairJob.ark j0) ((pairJob.job.xa jb) (s / (4 : ℕ))))))
abbrev pairJob.Q (j0 : ℕ) := (colRule.Q (jR j0))
noncomputable def pairJob.job.yC (j0 : ℕ) (s : ℕ) : ℕ := (if ((s % (4 : ℕ)) = (0 : ℕ)) then (1 : ℕ) else (if ((s % (4 : ℕ)) = (1 : ℕ)) then (pairJob.P j0) else (pairJob.Q j0)))
abbrev pairJob.job.bup (jb : ℕ) := (cores.up (jB jb (1 : ℕ)))
noncomputable def pairJob.job.topB.r (j0 : ℕ) (jb : ℕ) (x : ℕ) : ℕ := ((pairJob.job.bup jb) ((pairJob.job.xb j0 jb) x))
abbrev cores.tpos (b : ℕ) := (arr.pos (cores.rk b) cores.one (cores.up b))
abbrev pairJob.job.btpos (jb : ℕ) := (cores.tpos (jB jb (1 : ℕ)))
noncomputable def pairJob.job.topB.p (j0 : ℕ) (jb : ℕ) (x : ℕ) (j : ℕ) : ℕ := (((pairJob.job.btpos jb) ((pairJob.job.xb j0 jb) x)) + (j * (pairJob.job.topB.r j0 jb x)))
abbrev pairJob.job.pos (j0 : ℕ) (jb : ℕ) := (seg.pos (pairJob.job.yA j0 jb) (pairJob.job.yB j0 jb) (pairJob.job.yC j0))
noncomputable def pairJob.job.topB.q (j0 : ℕ) (jb : ℕ) (x : ℕ) (i : ℕ) : ℕ := (((pairJob.job.pos j0 jb) (((4 : ℕ) * (x - (pairJob.job.S j0 jb))) + (3 : ℕ))) + ((i * (pairJob.Q j0)) + (pairJob.P j0)))
noncomputable def pairJob.job.topB.s (j0 : ℕ) (jb : ℕ) (x : ℕ) : ℕ := (((pairJob.aup j0) ((pairJob.job.xa jb) x)) * (pairJob.Q j0))
abbrev cores.ttab (b : ℕ) := (arr.tab (cores.rk b) cores.one (cores.up b) (cores.tF b))
abbrev pairJob.job.bttab (jb : ℕ) := (cores.ttab (jB jb (1 : ℕ)))
noncomputable def pairJob.job.topB (j0 : ℕ) (jb : ℕ) (Y : ℕ → ℝ) (x : ℕ) (j : ℕ) (i : ℕ) : ℝ := (∑ t ∈ Finset.range (pairJob.job.topB.r j0 jb x), (((pairJob.job.bttab jb) ((pairJob.job.topB.p j0 jb x j) + t)) * (Y ((pairJob.job.topB.q j0 jb x i) + (t * (pairJob.job.topB.s j0 jb x))))))
noncomputable def pairJob.job.mulB.y (j0 : ℕ) (jb : ℕ) (x : ℕ) : ℕ := ((pairJob.job.xb j0 jb) x)
abbrev pairJob.job.bdn (jb : ℕ) := (cores.dn (jB jb (1 : ℕ)))
noncomputable def pairJob.job.mulB.r (j0 : ℕ) (jb : ℕ) (x : ℕ) : ℕ := ((pairJob.job.bdn jb) (pairJob.job.mulB.y j0 jb x))
abbrev cores.rpos (b : ℕ) (P : ℕ) := (arr.pos (cores.rk b) (cores.nP P) (cores.dn b))
abbrev pairJob.job.brpos (j0 : ℕ) (jb : ℕ) := (cores.rpos (jB jb (1 : ℕ)) (pairJob.P j0))
noncomputable def pairJob.job.mulB.p (j0 : ℕ) (jb : ℕ) (x : ℕ) (j : ℕ) (k : ℕ) : ℕ := (((pairJob.job.brpos j0 jb) (pairJob.job.mulB.y j0 jb x)) + (((j * (pairJob.P j0)) + k) * (pairJob.job.mulB.r j0 jb x)))
noncomputable def pairJob.job.mulB.q (j0 : ℕ) (jb : ℕ) (x : ℕ) (i : ℕ) (k : ℕ) : ℕ := (((pairJob.job.pos j0 jb) (((4 : ℕ) * x) - (1 : ℕ))) + ((i * (pairJob.Q j0)) + k))
abbrev pairJob.job.nb (j0 : ℕ) (jb : ℕ) := (seg.nb (pairJob.job.yB j0 jb))
noncomputable def pairJob.job.mulB.s (j0 : ℕ) (jb : ℕ) (x : ℕ) : ℕ := (((pairJob.job.nb j0 jb) (((4 : ℕ) * x) + (3 : ℕ))) * (pairJob.Q j0))
abbrev cores.rtab (b : ℕ) (P : ℕ) (ex : ℕ → ℝ) := (arr.tab (cores.rk b) (cores.nP P) (cores.dn b) (cores.rF b ex))
abbrev pairJob.ex (j0 : ℕ) := (colRule.ex (jR j0))
abbrev pairJob.job.brtab (j0 : ℕ) (jb : ℕ) := (cores.rtab (jB jb (1 : ℕ)) (pairJob.P j0) (pairJob.ex j0))
noncomputable def pairJob.job.mulB (j0 : ℕ) (jb : ℕ) (Y : ℕ → ℝ) (x : ℕ) (j : ℕ) (i : ℕ) (k : ℕ) : ℝ := (∑ t ∈ Finset.range (pairJob.job.mulB.r j0 jb x), (((pairJob.job.brtab j0 jb) ((pairJob.job.mulB.p j0 jb x j k) + t)) * (Y ((pairJob.job.mulB.q j0 jb x i k) + (t * (pairJob.job.mulB.s j0 jb x))))))
noncomputable def pairJob.job.mulA.y (jb : ℕ) (x : ℕ) : ℕ := ((pairJob.job.xa jb) x)
noncomputable def pairJob.job.mulA.r (j0 : ℕ) (jb : ℕ) (x : ℕ) : ℕ := ((pairJob.adn j0) (pairJob.job.mulA.y jb x))
abbrev pairJob.arpos (j0 : ℕ) := (cores.rpos (jB j0 (0 : ℕ)) (pairJob.P j0))
noncomputable def pairJob.job.mulA.p (j0 : ℕ) (jb : ℕ) (x : ℕ) (i : ℕ) (k : ℕ) : ℕ := (((pairJob.arpos j0) (pairJob.job.mulA.y jb x)) + (((i * (pairJob.P j0)) + k) * (pairJob.job.mulA.r j0 jb x)))
noncomputable def pairJob.job.mulA.q (j0 : ℕ) (jb : ℕ) (x : ℕ) (j : ℕ) (k : ℕ) : ℕ := (((pairJob.job.pos j0 jb) (((4 : ℕ) * x) + (1 : ℕ))) + (((j * (pairJob.job.mulA.r j0 jb x)) * (pairJob.P j0)) + k))
abbrev pairJob.artab (j0 : ℕ) := (cores.rtab (jB j0 (0 : ℕ)) (pairJob.P j0) (pairJob.ex j0))
noncomputable def pairJob.job.mulA (j0 : ℕ) (jb : ℕ) (Y : ℕ → ℝ) (x : ℕ) (j : ℕ) (i : ℕ) (k : ℕ) : ℝ := (∑ t ∈ Finset.range (pairJob.job.mulA.r j0 jb x), (((pairJob.artab j0) ((pairJob.job.mulA.p j0 jb x i k) + t)) * (Y ((pairJob.job.mulA.q j0 jb x j k) + (t * (pairJob.P j0))))))
noncomputable def pairJob.job.topA.r (j0 : ℕ) (jb : ℕ) (x : ℕ) : ℕ := ((pairJob.aup j0) ((pairJob.job.xa jb) x))
abbrev pairJob.atpos (j0 : ℕ) := (cores.tpos (jB j0 (0 : ℕ)))
noncomputable def pairJob.job.topA.p (j0 : ℕ) (jb : ℕ) (x : ℕ) (i : ℕ) : ℕ := (((pairJob.atpos j0) ((pairJob.job.xa jb) x)) + (i * (pairJob.job.topA.r j0 jb x)))
noncomputable def pairJob.job.topA.q (j0 : ℕ) (jb : ℕ) (x : ℕ) (j : ℕ) : ℕ := (((pairJob.job.pos j0 jb) ((4 : ℕ) * x)) + (j * (pairJob.job.topA.r j0 jb x)))
abbrev pairJob.attab (j0 : ℕ) := (cores.ttab (jB j0 (0 : ℕ)))
noncomputable def pairJob.job.topA (j0 : ℕ) (jb : ℕ) (Y : ℕ → ℝ) (x : ℕ) (j : ℕ) (i : ℕ) : ℝ := (∑ t ∈ Finset.range (pairJob.job.topA.r j0 jb x), (((pairJob.attab j0) ((pairJob.job.topA.p j0 jb x i) + t)) * (Y ((pairJob.job.topA.q j0 jb x j) + t))))
noncomputable def pairJob.job.mid.z (j0 : ℕ) (jb : ℕ) (x : ℕ) (k : ℕ) : ℕ := (((pairJob.job.xw j0 jb) x) + k)
noncomputable def pairJob.job.mid (j0 : ℕ) (jb : ℕ) (Y : ℕ → ℝ) (x : ℕ) (j : ℕ) (i : ℕ) (k : ℕ) : ℝ := ((((pairJob.job.w2 jb) (pairJob.job.mid.z j0 jb x k)) * ((pairJob.job.mulB j0 jb) Y x j i k)) + (if ((0 : ℕ) < (pairJob.job.dr jb)) then (((pairJob.job.w1 jb) (pairJob.job.mid.z j0 jb x k)) * (Y (((pairJob.job.pos j0 jb) (((4 : ℕ) * x) + (3 : ℕ))) + ((((j * ((pairJob.job.nb j0 jb) (((4 : ℕ) * x) + (3 : ℕ)))) + i) * (pairJob.Q j0)) + k)))) else (0 : ℝ)))
noncomputable def pairJob.job.slope (j0 : ℕ) (jb : ℕ) (Y : ℕ → ℝ) (x : ℕ) (j : ℕ) (i : ℕ) (k : ℕ) : ℝ := (((pairJob.job.mulA j0 jb) Y x j i k) + (if ((0 : ℕ) < (pairJob.job.dr jb)) then (((pairJob.job.w1 jb) (((pairJob.job.xw j0 jb) x) + k)) * ((pairJob.job.mulB j0 jb) Y x j i k)) else (0 : ℝ)))
noncomputable def pairJob.job.integ.p (j0 : ℕ) (k : ℕ) : ℕ := (k * (pairJob.Q j0))
noncomputable def pairJob.job.integ.q (j0 : ℕ) (jb : ℕ) (x : ℕ) (j : ℕ) (i : ℕ) : ℕ := (((pairJob.job.pos j0 jb) (((4 : ℕ) * x) + (2 : ℕ))) + (((j * ((pairJob.job.nb j0 jb) (((4 : ℕ) * x) + (3 : ℕ)))) + i) * (pairJob.Q j0)))
abbrev pairJob.wi (j0 : ℕ) := (colRule.wi (jR j0))
noncomputable def pairJob.job.integ (j0 : ℕ) (jb : ℕ) (Y : ℕ → ℝ) (x : ℕ) (j : ℕ) (i : ℕ) (k : ℕ) : ℝ := (∑ t ∈ Finset.range (pairJob.Q j0), (((pairJob.wi j0) ((pairJob.job.integ.p j0 k) + t)) * (Y ((pairJob.job.integ.q j0 jb x j i) + t))))
noncomputable def pairJob.job.step.x (b : ℕ) : ℕ := (b / (4 : ℕ))
noncomputable def pairJob.job.step (j0 : ℕ) (jb : ℕ) (Y : ℕ → ℝ) (b : ℕ) (j : ℕ) (i : ℕ) (k : ℕ) : ℝ := (if ((pairJob.job.step.x b) < (pairJob.job.S j0 jb)) then (1 : ℝ) else (if ((b % (4 : ℕ)) = (3 : ℕ)) then ((pairJob.job.integ j0 jb) Y (pairJob.job.step.x b) j i k) else (if ((b % (4 : ℕ)) = (2 : ℕ)) then (if (k < (pairJob.P j0)) then ((pairJob.job.slope j0 jb) Y (pairJob.job.step.x b) j i k) else ((pairJob.job.topA j0 jb) Y (pairJob.job.step.x b) j i)) else (if ((b % (4 : ℕ)) = (1 : ℕ)) then ((pairJob.job.mid j0 jb) Y ((pairJob.job.step.x b) - (pairJob.job.bG jb)) j i k) else ((pairJob.job.topB j0 jb) Y (pairJob.job.step.x b) j i)))))
abbrev pairJob.job.ent (j0 : ℕ) (jb : ℕ) := (seg.ent (pairJob.job.yA j0 jb) (pairJob.job.yB j0 jb) (pairJob.job.yC j0))
noncomputable def pairJob.job.win (j0 : ℕ) (jb : ℕ) : ℕ → ℝ := recTab fun me e => ((pairJob.job.ent j0 jb) e ((pairJob.job.step j0 jb) (fun (y : ℕ) => (me y))))
noncomputable def pairJob.job.get.b (j0 : ℕ) (jb : ℕ) (g : ℕ) (h : ℕ) : ℕ := (((4 : ℕ) * (((((32 : ℕ) * (pairJob.aG j0)) + g) * (pairJob.job.bG jb)) + h)) + (3 : ℕ))
noncomputable def pairJob.job.get (j0 : ℕ) (jb : ℕ) (g : ℕ) (i : ℕ) (h : ℕ) (j : ℕ) : ℝ := ((pairJob.job.win j0 jb) (((pairJob.job.pos j0 jb) (pairJob.job.get.b j0 jb g h)) + ((((j * ((pairJob.job.nb j0 jb) (pairJob.job.get.b j0 jb g h))) + i) * (pairJob.Q j0)) + (pairJob.P j0))))
noncomputable def pairJob.job.form.r (j0 : ℕ) (g : ℕ) : ℕ := (bS (jB j0 (0 : ℕ)) (0 : ℕ) g)
noncomputable def pairJob.job.form.p (u : ℕ) (g : ℕ) (i : ℕ) : ℝ := (qVec u g i)
noncomputable def pairJob.job.form (j0 : ℕ) (jb : ℕ) (u : ℕ) (v : ℕ) (g : ℕ) (h : ℕ) : ℝ := (∑ j ∈ Finset.range (bS (jB jb (1 : ℕ)) (0 : ℕ) h), ((qVec v h j) * (∑ i ∈ Finset.range (pairJob.job.form.r j0 g), (((pairJob.job.form.p u g) i) * ((pairJob.job.get j0 jb) g i h j)))))
noncomputable def pairJob.job.val.g0 (j0 : ℕ) (jb : ℕ) (q : ℕ) : ℕ := (if ((jK jb) = (0 : ℕ)) then (bGr (jB j0 (0 : ℕ)) q) else (0 : ℕ))
noncomputable def pairJob.job.val.i (j0 : ℕ) (jb : ℕ) (q : ℕ) : ℕ := (q - (bO (jB j0 (0 : ℕ)) (pairJob.job.val.g0 j0 jb q)))
noncomputable def pairJob.job.val (j0 : ℕ) (jb : ℕ) (q : ℕ) : ℝ := (if ((jK jb) = (0 : ℕ)) then (if ((pairJob.job.val.i j0 jb q) < (min (bS (jB j0 (0 : ℕ)) (0 : ℕ) (pairJob.job.val.g0 j0 jb q)) (bS (jB jb (1 : ℕ)) (0 : ℕ) (pairJob.job.val.g0 j0 jb q)))) then ((pairJob.job.get j0 jb) (pairJob.job.val.g0 j0 jb q) (pairJob.job.val.i j0 jb q) (pairJob.job.val.g0 j0 jb q) (pairJob.job.val.i j0 jb q)) else (0 : ℝ)) else (∑ z ∈ Finset.range ((min (jL jb q) (1 : ℕ)) + (1 : ℕ)), (∑ g ∈ Finset.range (pairJob.aG j0), (∑ h ∈ Finset.range (pairJob.job.bG jb), (if (((0 : ℕ) < (pairJob.job.dr jb)) ∨ (g = h)) then ((qFall (jL jb q) g) * ((pairJob.job.form j0 jb) ((jV jb q (0 : ℕ)) + z) ((jV jb q (1 : ℕ)) + z) g h)) else (0 : ℝ))))))
noncomputable def pairJob.job (j0 : ℕ) (res : ℕ → ℕ → ℝ → ℝ) (jb : ℕ) : ℝ := (∑ q ∈ Finset.range (jQ jb), (res jb q ((pairJob.job.val j0 jb) q)))
noncomputable def pairJob (j0 : ℕ) (res : ℕ → ℕ → ℝ → ℝ) (n : ℕ) : ℝ := (∑ i ∈ Finset.range n, ((pairJob.job j0 res) (j0 + i)))
noncomputable def pairs.group (p : ℕ) : ℝ := (pairJob (gpI p) qDev (gpN p))
noncomputable def pairs (Z : ℝ → Prop) (rnd : ℕ → ℕ → ℕ) (t : ℕ) : Prop := (Z ((∑ p ∈ Finset.range (tkN t), (pairs.group ((tkI t (0 : ℕ)) + p))) - (bigNum (tkI t (2 : ℕ)) (tkI t (5 : ℕ)))))
theorem pairs.sim (p_ q_ j_3721ColN : ℕ) (d_) (_ : Prm p_) (_ : Prm q_) : SimP (pairs (Zr p_ q_) (Numerics.rpt d_) j_3721ColN) (Numerics.pairs_ p_ q_ d_ j_3721ColN) := by sim
noncomputable def mIns (k : ℕ) (m : ℕ) (b : ℕ) : ℕ := (Numerics.mIns_ k m b)
theorem mIns.raw (k : ℕ) (m : ℕ) (b : ℕ) : ((mIns k m b)) = (Numerics.mIns_ k m b) := (rfl)
attribute [irreducible] mIns
theorem mIns.eq (k : ℕ) (m : ℕ) (b : ℕ) : (mIns k m b) = (if ((mCnt k (40 : ℕ)) ≤ m) then (0 : ℕ) else (if ((k = (0 : ℕ)) ∨ ((mDeg k m) ≤ b)) then ((mCnt (k + (1 : ℕ)) b) + m) else ((mCnt (k + (1 : ℕ)) (mDeg k m)) + (mIns (k - (1 : ℕ)) (mTl k m) b)))) := by rw [mIns.raw, Numerics.mIns_]; /-> ⊢ (if Numerics.mCnt_ k 40 ≤ m then 0 else if k = 0 ∨ Numerics.mDeg_ k m ≤ b then Numerics.mCnt_ (k + 1) b + m else Numerics.mCnt_ (k + 1) (Numerics.mDeg_ k m) + Numerics.mIns_ (k - 1) (Numerics.mTl_ k m) b) = … -/ bridge [mCnt.raw, mDeg.raw, mTl.raw, mIns.raw]
noncomputable def mDel (k : ℕ) (m : ℕ) (s : ℕ) : ℕ := (Numerics.mDel_ k m s)
theorem mDel.raw (k : ℕ) (m : ℕ) (s : ℕ) : ((mDel k m s)) = (Numerics.mDel_ k m s) := (rfl)
attribute [irreducible] mDel
theorem mDel.eq (k : ℕ) (m : ℕ) (s : ℕ) : (mDel k m s) = (if (s = (0 : ℕ)) then (mTl k m) else ((mCnt (k - (1 : ℕ)) (mDeg k m)) + (mDel (k - (1 : ℕ)) (mTl k m) (s - (1 : ℕ))))) := by rw [mDel.raw, Numerics.mDel_]; /-> ⊢ (if s = 0 then Numerics.mTl_ k m else Numerics.mCnt_ (k - 1) (Numerics.mDeg_ k m) + Numerics.mDel_ (k - 1) (Numerics.mTl_ k m) (s - 1)) = … -/ bridge [mTl.raw, mDeg.raw, mCnt.raw, mDel.raw]
noncomputable def mAt (k : ℕ) (m : ℕ) (s : ℕ) : ℕ := (Numerics.mAt_ k m s)
theorem mAt.raw (k : ℕ) (m : ℕ) (s : ℕ) : ((mAt k m s)) = (Numerics.mAt_ k m s) := (rfl)
attribute [irreducible] mAt
theorem mAt.eq (k : ℕ) (m : ℕ) (s : ℕ) : (mAt k m s) = (if (s = (0 : ℕ)) then (mDeg k m) else (mAt (k - (1 : ℕ)) (mTl k m) (s - (1 : ℕ)))) := by rw [mAt.raw, Numerics.mAt_]; /-> ⊢ (if s = 0 then Numerics.mDeg_ k m else Numerics.mAt_ (k - 1) (Numerics.mTl_ k m) (s - 1)) = … -/ bridge [mDeg.raw, mTl.raw, mAt.raw]
noncomputable def mIn3 (x : ℕ) : ℕ := (mIns (3 : ℕ) (x / (40 : ℕ)) (x % (40 : ℕ)))
theorem mIn3.raw (x : ℕ) : ((mIn3 x)) = (Numerics.mIn3_ x) := by bridge [mIn3, Numerics.mIn3_, mIns.raw]
noncomputable def mCut (x : ℕ) : ℕ := (((40 : ℕ) * (mDel (4 : ℕ) (x / (4 : ℕ)) (x % (4 : ℕ)))) + (mAt (4 : ℕ) (x / (4 : ℕ)) (x % (4 : ℕ))))
theorem mCut.raw (x : ℕ) : ((mCut x)) = (Numerics.mCut_ x) := by bridge [mCut, Numerics.mCut_, mDel.raw, mAt.raw]
noncomputable def bOff (b : ℕ) (c : ℕ) (g : ℕ) : ℕ := (∑ h ∈ Finset.range g, (bS b c h))
theorem bOff.raw (b : ℕ) (c : ℕ) (g : ℕ) : ((bOff b c g)) = (Numerics.bOff_ b c g) := by bridge [bOff, Numerics.bOff_, bS.raw]
abbrev quadJob.Q (jb : ℕ) := (colRule.Q (jR jb))
noncomputable def quadJob.W (jb : ℕ) : ℕ := ((5 : ℕ) * (quadJob.Q jb))
noncomputable def quadJob.w (jb : ℕ) (x : ℕ) (n : ℕ) : ℝ := (jwt jb x n)
noncomputable def quadJob.co (jb : ℕ) (x : ℕ) : ℝ := (if ((x % (5 : ℕ)) = (3 : ℕ)) then (((quadJob.w jb) (x / (5 : ℕ)) (1 : ℕ)) - (((quadJob.w jb) (x / (5 : ℕ)) (2 : ℕ)) * ((quadJob.w jb) (x / (5 : ℕ)) (0 : ℕ)))) else (if ((x % (5 : ℕ)) = (1 : ℕ)) then (1 : ℝ) else ((quadJob.w jb) (x / (5 : ℕ)) ((x % (5 : ℕ)) / (2 : ℕ)))))
noncomputable def quadJob.off (jb : ℕ) (c : ℕ) (g : ℕ) : ℕ := (bOff (jB jb (0 : ℕ)) ((32 : ℕ) - c) g)
abbrev quadJob.G (jb : ℕ) := (cores.G (jB jb (0 : ℕ)))
noncomputable def quadJob.gr (jb : ℕ) (y : ℕ) : ℕ := (∑ g ∈ Finset.range ((quadJob.G jb) - (1 : ℕ)), (if (((quadJob.off jb) (y / (40 : ℕ)) (g + (1 : ℕ))) ≤ (y % (40 : ℕ))) then (1 : ℕ) else (0 : ℕ)))
noncomputable def quadJob.sx (jb : ℕ) (y : ℕ) : ℕ := (((y / (40 : ℕ)) * (quadJob.G jb)) + ((quadJob.gr jb) y))
noncomputable def quadJob.si (jb : ℕ) (y : ℕ) : ℕ := ((y % (40 : ℕ)) - ((quadJob.off jb) (y / (40 : ℕ)) ((quadJob.gr jb) y)))
abbrev quadJob.dn (jb : ℕ) := (cores.dn (jB jb (0 : ℕ)))
noncomputable def quadJob.rN (jb : ℕ) (y : ℕ) : ℕ := ((quadJob.dn jb) ((quadJob.sx jb) y))
abbrev quadJob.P (jb : ℕ) := (colRule.P (jR jb))
abbrev quadJob.rpos (jb : ℕ) := (cores.rpos (jB jb (0 : ℕ)) (quadJob.P jb))
noncomputable def quadJob.rP (jb : ℕ) (y : ℕ) : ℕ := (((quadJob.rpos jb) ((quadJob.sx jb) y)) + ((((quadJob.si jb) y) * (quadJob.P jb)) * ((quadJob.rN jb) y)))
noncomputable def quadJob.rO (jb : ℕ) (y : ℕ) : ℕ := ((quadJob.off jb) (y / (40 : ℕ)) (((quadJob.gr jb) y) - (1 : ℕ)))
abbrev quadJob.up (jb : ℕ) := (cores.up (jB jb (0 : ℕ)))
noncomputable def quadJob.tN (jb : ℕ) (y : ℕ) : ℕ := ((quadJob.up jb) ((quadJob.sx jb) y))
abbrev quadJob.tpos (jb : ℕ) := (cores.tpos (jB jb (0 : ℕ)))
noncomputable def quadJob.tP (jb : ℕ) (y : ℕ) : ℕ := (((quadJob.tpos jb) ((quadJob.sx jb) y)) + (((quadJob.si jb) y) * ((quadJob.tN jb) y)))
noncomputable def quadJob.tO (jb : ℕ) (y : ℕ) : ℕ := ((quadJob.off jb) ((y / (40 : ℕ)) - (1 : ℕ)) ((quadJob.gr jb) y))
noncomputable def quadJob.yA (jb : ℕ) (b : ℕ) : ℕ := (mCnt (min ((b % (5 : ℕ)) + (1 : ℕ)) (4 : ℕ)) ((quadJob.off jb) (b / (5 : ℕ)) (quadJob.G jb)))
noncomputable def quadJob.yB (jb : ℕ) (b : ℕ) : ℕ := (if ((b % (5 : ℕ)) = (4 : ℕ)) then (5 : ℕ) else (mCnt ((3 : ℕ) - (b % (5 : ℕ))) ((quadJob.off jb) ((b / (5 : ℕ)) - (1 : ℕ)) (quadJob.G jb))))
noncomputable def quadJob.yC (jb : ℕ) (b : ℕ) : ℕ := (if ((b % (5 : ℕ)) = (4 : ℕ)) then (quadJob.Q jb) else (1 : ℕ))
noncomputable def quadJob.top.s (b : ℕ) : ℕ := (b % (5 : ℕ))
noncomputable def quadJob.top.y (b : ℕ) (u : ℕ) : ℕ := (((b / (5 : ℕ)) * (40 : ℕ)) + (mDeg ((quadJob.top.s b) + (1 : ℕ)) u))
noncomputable def quadJob.top.p (jb : ℕ) (b : ℕ) (u : ℕ) : ℕ := ((quadJob.tP jb) (quadJob.top.y b u))
noncomputable def quadJob.top.o (jb : ℕ) (b : ℕ) (u : ℕ) : ℕ := ((quadJob.tO jb) (quadJob.top.y b u))
abbrev quadJob.pos (jb : ℕ) := (seg.pos (quadJob.yA jb) (quadJob.yB jb) (quadJob.yC jb))
abbrev quadJob.nb (jb : ℕ) := (seg.nb (quadJob.yB jb))
noncomputable def quadJob.top.q (jb : ℕ) (b : ℕ) (u : ℕ) : ℕ := (((quadJob.pos jb) (b - (1 : ℕ))) + (if ((quadJob.top.s b) = (0 : ℕ)) then ((quadJob.Q jb) + (quadJob.P jb)) else ((mTl ((quadJob.top.s b) + (1 : ℕ)) u) * ((quadJob.nb jb) (b - (1 : ℕ))))))
noncomputable def quadJob.top.z (jb : ℕ) (b : ℕ) : ℕ := (if ((quadJob.top.s b) = (0 : ℕ)) then (quadJob.W jb) else (1 : ℕ))
abbrev quadJob.ttab (jb : ℕ) := (cores.ttab (jB jb (0 : ℕ)))
noncomputable def quadJob.top (jb : ℕ) (Y : ℕ → ℝ) (b : ℕ) (u : ℕ) (v : ℕ) : ℝ := (∑ t ∈ Finset.range ((quadJob.tN jb) (quadJob.top.y b u)), (((quadJob.ttab jb) ((quadJob.top.p jb b u) + t)) * (Y ((quadJob.top.q jb b u) + ((mIns ((3 : ℕ) - (quadJob.top.s b)) v ((quadJob.top.o jb b u) + t)) * (quadJob.top.z jb b))))))
noncomputable def quadJob.slot.x (m : ℕ) (s : ℕ) : ℕ := (mCut (((4 : ℕ) * m) + s))
noncomputable def quadJob.slot.y (c : ℕ) (m : ℕ) (s : ℕ) : ℕ := ((c * (40 : ℕ)) + ((quadJob.slot.x m s) % (40 : ℕ)))
noncomputable def quadJob.slot.r (jb : ℕ) (c : ℕ) (m : ℕ) (s : ℕ) : ℕ := ((quadJob.rN jb) (quadJob.slot.y c m s))
noncomputable def quadJob.slot.p (jb : ℕ) (c : ℕ) (m : ℕ) (k : ℕ) (s : ℕ) : ℕ := (((quadJob.rP jb) (quadJob.slot.y c m s)) + (k * (quadJob.slot.r jb c m s)))
noncomputable def quadJob.slot.o (jb : ℕ) (c : ℕ) (m : ℕ) (s : ℕ) : ℕ := ((((quadJob.slot.x m s) / (40 : ℕ)) * (40 : ℕ)) + ((quadJob.rO jb) (quadJob.slot.y c m s)))
noncomputable def quadJob.slot.q (jb : ℕ) (c : ℕ) (k : ℕ) (i : ℕ) : ℕ := (((quadJob.pos jb) (((5 : ℕ) * c) + (4 : ℕ))) + (((i + (1 : ℕ)) * (quadJob.Q jb)) + k))
abbrev quadJob.ex (jb : ℕ) := (colRule.ex (jR jb))
abbrev quadJob.rtab (jb : ℕ) := (cores.rtab (jB jb (0 : ℕ)) (quadJob.P jb) (quadJob.ex jb))
noncomputable def quadJob.slot (jb : ℕ) (Y : ℕ → ℝ) (c : ℕ) (m : ℕ) (k : ℕ) (s : ℕ) (i : ℕ) : ℝ := (∑ t ∈ Finset.range (quadJob.slot.r jb c m s), (((quadJob.rtab jb) ((quadJob.slot.p jb c m k s) + t)) * (Y ((quadJob.slot.q jb c k i) + ((mIn3 ((quadJob.slot.o jb c m s) + t)) * (quadJob.W jb))))))
noncomputable def quadJob.comb.p (jb : ℕ) (c : ℕ) (i : ℕ) (k : ℕ) : ℕ := (((5 : ℕ) * ((((32 : ℕ) - c) * (quadJob.P jb)) + k)) + (min i (3 : ℕ)))
noncomputable def quadJob.comb.f (jb : ℕ) (Y : ℕ → ℝ) (c : ℕ) (m : ℕ) (k : ℕ) (s : ℕ) (l : ℕ) : ℝ := ((quadJob.slot jb) Y c m k s l)
noncomputable def quadJob.comb (jb : ℕ) (Y : ℕ → ℝ) (c : ℕ) (m : ℕ) (i : ℕ) (k : ℕ) : ℝ := (∑ t ∈ Finset.range (if (i = (0 : ℕ)) then (4 : ℕ) else (min (i - (1 : ℕ)) (2 : ℕ))), (((quadJob.co jb) ((quadJob.comb.p jb c i k) + (min t (1 : ℕ)))) * ((quadJob.comb.f jb Y c m k) (if (i = (0 : ℕ)) then t else (i - (2 : ℕ))) (if (i = (0 : ℕ)) then t else (t * (i - (2 : ℕ)))))))
abbrev quadJob.wi (jb : ℕ) := (colRule.wi (jR jb))
noncomputable def quadJob.integ (jb : ℕ) (Y : ℕ → ℝ) (q : ℕ) (k : ℕ) : ℝ := (∑ t ∈ Finset.range (quadJob.Q jb), (((quadJob.wi jb) ((k * (quadJob.Q jb)) + t)) * (Y (q + t))))
noncomputable def quadJob.step.q (jb : ℕ) (b : ℕ) (m : ℕ) : ℕ := (((quadJob.pos jb) b) + (m * (quadJob.W jb)))
noncomputable def quadJob.step (jb : ℕ) (Y : ℕ → ℝ) (b : ℕ) (m : ℕ) (i : ℕ) (k : ℕ) : ℝ := (if (b < (5 : ℕ)) then (1 : ℝ) else (if ((b % (5 : ℕ)) < (4 : ℕ)) then ((quadJob.top jb) Y b m i) else (if (i = (1 : ℕ)) then ((quadJob.integ jb) Y (quadJob.step.q jb b m) k) else (if (k = (quadJob.P jb)) then (Y (((quadJob.pos jb) (b - (1 : ℕ))) + m)) else (((quadJob.comb jb) Y (b / (5 : ℕ)) m i k) + (if (i = (0 : ℕ)) then (0 : ℝ) else (((quadJob.co jb) (((5 : ℕ) * ((((32 : ℕ) - (b / (5 : ℕ))) * (quadJob.P jb)) + k)) + (min (i - (2 : ℕ)) (1 : ℕ)))) * (Y ((quadJob.step.q jb b m) + (((i - (1 : ℕ)) * (quadJob.Q jb)) + k))))))))))
abbrev quadJob.ent (jb : ℕ) := (seg.ent (quadJob.yA jb) (quadJob.yB jb) (quadJob.yC jb))
noncomputable def quadJob.win (jb : ℕ) : ℕ → ℝ := recTab fun me e => ((quadJob.ent jb) e ((quadJob.step jb) (fun (y : ℕ) => (me y))))
noncomputable def quadJob.n (jb : ℕ) : ℕ := ((quadJob.off jb) (32 : ℕ) (quadJob.G jb))
noncomputable def quadJob.val.p (jb : ℕ) (q : ℕ) (s : ℕ) (a : ℕ) : ℝ := (qVec (jV jb q s) ((quadJob.gr jb) ((1280 : ℕ) + a)) ((quadJob.si jb) ((1280 : ℕ) + a)))
noncomputable def quadJob.val.eat (jb : ℕ) (q : ℕ) (s : ℕ) (m : ℕ) (f : ℕ → ℝ) : ℝ := (∑ a ∈ Finset.range (quadJob.n jb), (((quadJob.val.p jb q) s a) * (f (mIns s m a))))
noncomputable def quadJob.val.f4 (jb : ℕ) (m : ℕ) : ℝ := ((quadJob.win jb) (((quadJob.pos jb) (164 : ℕ)) + ((m * (quadJob.W jb)) + ((quadJob.Q jb) + (quadJob.P jb)))))
noncomputable def quadJob.val.f3 (jb : ℕ) (q : ℕ) (m : ℕ) : ℝ := ((quadJob.val.eat jb q) (3 : ℕ) m (quadJob.val.f4 jb))
noncomputable def quadJob.val.f2 (jb : ℕ) (q : ℕ) (m : ℕ) : ℝ := ((quadJob.val.eat jb q) (2 : ℕ) m (quadJob.val.f3 jb q))
noncomputable def quadJob.val.f1 (jb : ℕ) (q : ℕ) (m : ℕ) : ℝ := ((quadJob.val.eat jb q) (1 : ℕ) m (quadJob.val.f2 jb q))
noncomputable def quadJob.val (jb : ℕ) (q : ℕ) : ℝ := ((quadJob.val.eat jb q) (0 : ℕ) (0 : ℕ) (quadJob.val.f1 jb q))
noncomputable def quadJob (jb : ℕ) (res : ℕ → ℕ → ℝ → ℝ) : ℝ := (∑ q ∈ Finset.range (jQ jb), (res jb q ((quadJob.val jb) q)))
noncomputable def quads.job (j : ℕ) : ℝ := (quadJob j qDev)
noncomputable def quads (Z : ℝ → Prop) (rnd : ℕ → ℕ → ℕ) (t : ℕ) : Prop := (Z ((∑ p ∈ Finset.range (tkN t), (∑ i ∈ Finset.range (gpN ((tkI t (0 : ℕ)) + p)), (quads.job ((gpI ((tkI t (0 : ℕ)) + p)) + i)))) - (bigNum (tkI t (2 : ℕ)) (tkI t (5 : ℕ)))))
theorem quads.sim (p_ q_ j_7088ColN : ℕ) (d_) (_ : Prm p_) (_ : Prm q_) : SimP (quads (Zr p_ q_) (Numerics.rpt d_) j_7088ColN) (Numerics.quads_ p_ q_ d_ j_7088ColN) := by sim
class ColN : Prop where
 size : (∀ j : ℕ, j < nJob → (((jK j) < (8 : ℕ)) ∨ (((jB j (1 : ℕ)) = (jB j (0 : ℕ))) ∧ (∀ q : ℕ, q < (jQ j) → ((jL j q) = (0 : ℕ))) ∧ (∀ c : ℕ, c < (33 : ℕ) → ((bOff (jB j (0 : ℕ)) c (bN (jB j (0 : ℕ)))) ≤ (40 : ℕ))))))
 part : (∀ t : ℕ, t < nTask → (∀ p : ℕ, p < (tkN t) → (∀ i : ℕ, i < (gpN ((tkI t (0 : ℕ)) + p)) → ((((gpI ((tkI t (0 : ℕ)) + p)) + i) < nJob) ∧ ((jI ((gpI ((tkI t (0 : ℕ)) + p)) + i) (11 : ℕ)) = ((tkI t (0 : ℕ)) + p)) ∧ ((jI ((gpI ((tkI t (0 : ℕ)) + p)) + i) (12 : ℕ)) = t)))))
theorem ColN.ok (h : ColN.Facts) : ColN where
 size := by refine Eq.mpr ?_ h.1; bridge [nJob.raw, jK.raw, jB.raw, jQ.raw, jL.raw, bN.raw, bOff.raw]
 part := by refine Eq.mpr ?_ h.2.1; bridge [nTask.raw, tkN.raw, tkI.raw, gpN.raw, gpI.raw, nJob.raw, jI.raw]
end

section -- PowN
noncomputable def sI (i0_ : ℕ) (i1_ : ℕ) := (Numerics.sI_ i0_ i1_)
theorem sI.raw (i0_ : ℕ) (i1_ : ℕ) : (sI i0_ i1_) = (Numerics.sI_ i0_ i1_) := (rfl)
attribute [irreducible] sI
noncomputable def sJ (i0_ : ℕ) (i1_ : ℕ) := (Numerics.sJ_ i0_ i1_)
theorem sJ.raw (i0_ : ℕ) (i1_ : ℕ) : (sJ i0_ i1_) = (Numerics.sJ_ i0_ i1_) := (rfl)
attribute [irreducible] sJ
noncomputable def sPi (i0_ : ℕ) := (Numerics.sPi_ i0_)
theorem sPi.raw (i0_ : ℕ) : (sPi i0_) = (Numerics.sPi_ i0_) := (rfl)
attribute [irreducible] sPi
noncomputable def sK (i0_ : ℕ) (i1_ : ℕ) := (Numerics.sK_ i0_ i1_)
theorem sK.raw (i0_ : ℕ) (i1_ : ℕ) : (sK i0_ i1_) = (Numerics.sK_ i0_ i1_) := (rfl)
attribute [irreducible] sK
noncomputable def sN (g : ℕ) : ℕ := ((sI g (0 : ℕ)) % (30 : ℕ))
theorem sN.raw (g : ℕ) : ((sN g)) = (Numerics.sN_ g) := by bridge [sN, Numerics.sN_, sI.raw]
noncomputable def sR (g : ℕ) : ℕ := ((sI g (1 : ℕ)) % (1024 : ℕ))
theorem sR.raw (g : ℕ) : ((sR g)) = (Numerics.sR_ g) := by bridge [sR, Numerics.sR_, sI.raw]
noncomputable def sD (g : ℕ) : ℕ := ((sI g (2 : ℕ)) % (12 : ℕ))
theorem sD.raw (g : ℕ) : ((sD g)) = (Numerics.sD_ g) := by bridge [sD, Numerics.sD_, sI.raw]
noncomputable def sV (g : ℕ) : ℕ := (sI g (3 : ℕ))
theorem sV.raw (g : ℕ) : ((sV g)) = (Numerics.sV_ g) := by bridge [sV, Numerics.sV_, sI.raw]
noncomputable def sU (g : ℕ) : ℕ := (sI g (4 : ℕ))
theorem sU.raw (g : ℕ) : ((sU g)) = (Numerics.sU_ g) := by bridge [sU, Numerics.sU_, sI.raw]
noncomputable def sM (g : ℕ) : ℕ := ((sI g (5 : ℕ)) % (1024 : ℕ))
theorem sM.raw (g : ℕ) : ((sM g)) = (Numerics.sM_ g) := by bridge [sM, Numerics.sM_, sI.raw]
noncomputable def sH (g : ℕ) : ℕ := ((sI g (6 : ℕ)) + (1 : ℕ))
theorem sH.raw (g : ℕ) : ((sH g)) = (Numerics.sH_ g) := by bridge [sH, Numerics.sH_, sI.raw]
noncomputable def sT : ℕ := (sR (0 : ℕ))
theorem sT.raw : (sT) = Numerics.sT_ := by bridge [sT, Numerics.sT_, sR.raw]
noncomputable def sE (p : ℕ) (c : ℕ) (l : ℕ) : ℕ := (Numerics.sE_ p c l)
theorem sE.raw (p : ℕ) (c : ℕ) (l : ℕ) : ((sE p c l)) = (Numerics.sE_ p c l) := (rfl)
attribute [irreducible] sE
noncomputable def sCo (p : ℕ) (c : ℕ) (l : ℕ) : ℝ := ((zz (sE p c l)) * ((1 : ℝ) / (2 : ℝ) ^ (54 : ℕ)))
noncomputable def sJump (p : ℕ) (d : ℕ) (a : ℕ) (k : ℕ) (fb : ℕ → ℕ → ℝ) : ℝ := (∑ l ∈ Finset.range d, ((fb l k) * ((((-(1 : ℝ)) ^ (l - k)) * (sCo p a l)) - (if (a = (0 : ℕ)) then (0 : ℝ) else (sCo p (a - (1 : ℕ)) l)))))
noncomputable def sPot (hq : ℝ) (be : ℝ) (n : ℕ → ℕ → ℝ) (a : ℕ) (k : ℕ) : ℝ := (if (k = (0 : ℕ)) then (if (a = (0 : ℕ)) then be else (0 : ℝ)) else (hq * (n a (k - (1 : ℕ)))))
noncomputable def sCell (d : ℕ) (J : ℕ → ℕ → ℝ) (tp : ℕ → ℕ → ℝ) (c : ℕ) (l : ℕ) : ℝ := ((∑ a ∈ Finset.range (c + (1 : ℕ)), (∑ k ∈ Finset.range (d - l), ((J a (k + l)) * (tp (((2 : ℕ) * (c - a)) + (1 : ℕ)) k)))) * (tp (1 : ℕ) l))
noncomputable def sTp (x : ℕ) (k : ℕ) : ℝ := (((Nat.cast x : ℝ) ^ k) / (Nat.cast (Nat.factorial k) : ℝ))
theorem sTp.raw (x : ℕ) (k : ℕ) : ((sTp x k)) = (Numerics.sTp_ x k) := by bridge [sTp, Numerics.sTp_, ]
noncomputable def spline.be (p : ℕ) (d : ℕ) : ℝ := (sCo p (32 : ℕ) (0 : ℕ))
noncomputable def spline.n (p : ℕ) (d : ℕ) (a : ℕ) (k : ℕ) : ℝ := (sJump p d a k fall)
noncomputable def spline.J (p : ℕ) (d : ℕ) (a : ℕ) (k : ℕ) : ℝ := (((sPot (hc / (2 : ℝ)) (spline.be p d) (spline.n p d) a k) / (2 : ℝ)) + ((spline.n p d) a k))
noncomputable def spline.s (p : ℕ) (d : ℕ) (c : ℕ) (l : ℕ) : ℝ := (sCell (d + (1 : ℕ)) (spline.J p d) sTp c l)
noncomputable def spline.at (p : ℕ) (d : ℕ) (c : ℕ) (x : ℝ) : ℝ := (∑ l ∈ Finset.range (d + (1 : ℕ)), (((spline.s p d) c l) * (x ^ l)))
noncomputable def spline.atom (p : ℕ) (d : ℕ) (c : ℕ) : ℝ := ((if (c = (0 : ℕ)) then (spline.be p d) else ((spline.at p d) (c - (1 : ℕ)) (1 : ℝ))) - (if (c < (32 : ℕ)) then ((spline.at p d) c (-(1 : ℝ))) else (0 : ℝ)))
noncomputable def spline.den (p : ℕ) (d : ℕ) (c : ℕ) (l : ℕ) : ℝ := (((hc / (4 : ℝ)) * ((spline.s p d) c l)) - ((Nat.cast (l + (1 : ℕ)) : ℝ) * ((spline.s p d) c (l + (1 : ℕ)))))
noncomputable def spline.tv (p : ℕ) (d : ℕ) : ℝ := ((∑ c ∈ Finset.range (33 : ℕ), (abs ((spline.atom p d) c))) + (∑ c ∈ Finset.range (32 : ℕ), (Real.sqrt ((2 : ℝ) * (∑ k ∈ Finset.range (d + (1 : ℕ)), (∑ l ∈ Finset.range (d + (1 : ℕ)), (if (((k + l) % (2 : ℕ)) = (0 : ℕ)) then ((((spline.den p d) c k) * ((spline.den p d) c l)) * ((2 : ℝ) / (Nat.cast ((k + l) + (1 : ℕ)) : ℝ))) else (0 : ℝ))))))))
noncomputable def spline.bad (p : ℕ) (d : ℕ) : ℝ := ((∑ c ∈ Finset.range (33 : ℕ), (max (-((spline.atom p d) c)) (0 : ℝ))) + (∑ c ∈ Finset.range (32 : ℕ), (max ((∑ l ∈ Finset.range d, (abs ((spline.den p d) c (l + (1 : ℕ))))) - ((spline.den p d) c (0 : ℕ))) (0 : ℝ))))
noncomputable def spline.Z (p : ℕ) (d : ℕ) : ℝ := (((Real.exp (L0 / (2 : ℝ))) * ((spline.be p d) + ((hc / (2 : ℝ)) * (∑ a ∈ Finset.range (32 : ℕ), (∑ k ∈ Finset.range d, (((spline.n p d) a k) * (sTp ((64 : ℕ) - ((2 : ℕ) * a)) (k + (1 : ℕ))))))))) / (spline.be p d))
noncomputable def sTV (p : ℕ) : ℝ := (spline.tv p (sJ p (3 : ℕ)))
theorem sTV.raw (p : ℕ) : ((sTV p)) = (Numerics.sTV_ p) := by bridge [sTV, Numerics.sTV_, sJ.raw, sE.raw, zz, sCo, fall.raw, sJump, hc.raw, spline.be, spline.n, sPot, spline.J, sTp.raw, sCell, spline.s, spline.at, spline.atom, spline.den, L0.raw, spline.tv]
noncomputable def sZ (p : ℕ) : ℝ := (spline.Z p (sD (0 : ℕ)))
theorem sZ.raw (p : ℕ) : ((sZ p)) = (Numerics.sZ_ p) := by bridge [sZ, Numerics.sZ_, sT.raw, sD.raw, sE.raw, zz, sCo, fall.raw, sJump, hc.raw, spline.be, spline.n, sPot, spline.J, sTp.raw, sCell, spline.s, spline.at, spline.atom, spline.den, L0.raw, spline.Z]
noncomputable def sBad (p : ℕ) : ℝ := (spline.bad p (sD (0 : ℕ)))
theorem sBad.raw (p : ℕ) : ((sBad p)) = (Numerics.sBad_ p) := by bridge [sBad, Numerics.sBad_, sD.raw, sE.raw, zz, sCo, fall.raw, sJump, hc.raw, spline.be, spline.n, sPot, spline.J, sTp.raw, sCell, spline.s, spline.at, spline.atom, spline.den, L0.raw, spline.bad]
noncomputable def sTot : ℝ := (∑ p ∈ Finset.range sT, (Real.exp (sPi p)))
theorem sTot.raw : (sTot) = Numerics.sTot_ := by bridge [sTot, Numerics.sTot_, sT.raw, sPi.raw]
noncomputable def sC0 (g : ℕ) (u : ℕ) (p : ℕ) : ℂ := ((Complex.ofReal (((Real.exp (sPi p)) / sTot) / ((sCo p (32 : ℕ) (0 : ℕ)) ^ (sN g)))) * (Complex.exp (-((aS ((sU g) + u)) * (Complex.ofReal (Real.log (sZ p)))))))
theorem sC0.raw (g : ℕ) (u : ℕ) (p : ℕ) : ((sC0 g u p)).re = (Numerics.sC0_r g u p) ∧ ((sC0 g u p)).im = (Numerics.sC0_i g u p) := by bridge [sC0, Numerics.sC0_r, Numerics.sC0_i, sPi.raw, sTot.raw, sE.raw, zz, sCo, sN.raw, sU.raw, aS.raw, sZ.raw]
noncomputable def sCE (g : ℕ) (u : ℕ) (p : ℕ) (z : ℕ) : ℕ := (Numerics.sCE_ g u p z)
theorem sCE.raw (g : ℕ) (u : ℕ) (p : ℕ) (z : ℕ) : ((sCE g u p z)) = (Numerics.sCE_ g u p z) := (rfl)
attribute [irreducible] sCE
noncomputable def sAE (g : ℕ) (u : ℕ) (a : ℕ) : ℕ := (Numerics.sAE_ g u a)
theorem sAE.raw (g : ℕ) (u : ℕ) (a : ℕ) : ((sAE g u a)) = (Numerics.sAE_ g u a) := (rfl)
attribute [irreducible] sAE
noncomputable def sCf (g : ℕ) (u : ℕ) (p : ℕ) (z : ℕ) : ℝ := ((zz (sCE g u p z)) * ((1 : ℝ) / (2 : ℝ) ^ (60 : ℕ)))
noncomputable def sWt (g : ℕ) (u : ℕ) (a : ℕ) : ℝ := (if ((a % (2 : ℕ)) = (1 : ℕ)) then (1 : ℝ) else ((Nat.cast (((sAE g u a) % (256 : ℕ)) + (1 : ℕ)) : ℝ) * ((1 : ℝ) / (2 : ℝ) ^ (((sAE g u a) / (256 : ℕ)) % (256 : ℕ)))))
noncomputable def sC (g : ℕ) (u : ℕ) (p : ℕ) : ℂ := (Complex.mk (sCf g u p (0 : ℕ)) (sCf g u p (1 : ℕ)))
theorem sC.raw (g : ℕ) (u : ℕ) (p : ℕ) : ((sC g u p)).re = (Numerics.sC_r g u p) ∧ ((sC g u p)).im = (Numerics.sC_i g u p) := by bridge [sC, Numerics.sC_r, Numerics.sC_i, sCE.raw, zz, sCf]
noncomputable def sB (g : ℕ) (u : ℕ) : ℝ := (∑ p ∈ Finset.range (sR g), (‖(sC g u p)‖ * ((sTV ((sV g) + p)) ^ (sN g))))
theorem sB.raw (g : ℕ) (u : ℕ) : ((sB g u)) = (Numerics.sB_ g u) := by bridge [sB, Numerics.sB_, sR.raw, sC.raw, sV.raw, sTV.raw, sN.raw]
noncomputable def sP (g : ℕ) (a : ℕ) (h : ℕ) (i : ℕ) : ℕ := (Numerics.sP_ g a h i)
theorem sP.raw (g : ℕ) (a : ℕ) (h : ℕ) (i : ℕ) : ((sP g a h i)) = (Numerics.sP_ g a h i) := (rfl)
attribute [irreducible] sP
noncomputable def sY (g : ℕ) (a : ℕ) : ℝ := (∑ h ∈ Finset.range (sH g), ((bigNum (sP g a h (1 : ℕ)) (300 : ℕ)) / (bigNum (sP g a h (0 : ℕ)) (30 : ℕ))))
theorem sY.raw (g : ℕ) (a : ℕ) : ((sY g a)) = (Numerics.sY_ g a) := by bridge [sY, Numerics.sY_, sH.raw, sP.raw, bulk.raw, zz, bigNum]
noncomputable def qTp (x : ℕ) (k : ℕ) : ℝ := (((Nat.cast x : ℝ) ^ k) * (qIFac k))
noncomputable def powJob.D (d : ℕ) (a : ℕ) : ℕ := ((d + (1 : ℕ)) * ((a / (2 : ℕ)) + (1 : ℕ)))
noncomputable def powJob.X (d : ℕ) (a : ℕ) : ℕ := ((32 : ℕ) * (powJob.D d a))
noncomputable def powJob.hq : ℝ := (qL * ((1 : ℝ) / (2 : ℝ) ^ (5 : ℕ)))
noncomputable def powJob.bk (N : ℕ) (a : ℕ) (i : ℕ) : ℕ := (lB N ((2 : ℕ) + a))
noncomputable def powJob.one (i : ℕ) : ℕ := (1 : ℕ)
noncomputable def powJob.job.R (g : ℕ) : ℕ := (sR g)
noncomputable def powJob.job.M (g : ℕ) : ℕ := ((2 : ℕ) * (sM g))
noncomputable def powJob.job.nP (a : ℕ) (g : ℕ) : ℕ := (mCnt ((a / (2 : ℕ)) + (1 : ℕ)) (powJob.job.R g))
noncomputable def powJob.job.fst (a : ℕ) (P : ℕ) : ℕ := (mDeg ((a / (2 : ℕ)) + (1 : ℕ)) P)
noncomputable def powJob.job.snd (a : ℕ) (P : ℕ) : ℕ := (mTl ((a / (2 : ℕ)) + (1 : ℕ)) P)
noncomputable def powJob.job.be (g : ℕ) (p : ℕ) : ℝ := (sCo ((sV g) + p) (32 : ℕ) (0 : ℕ))
noncomputable def powJob.job.n (d : ℕ) (g : ℕ) (p : ℕ) (e : ℕ) (k : ℕ) : ℝ := (sJump ((sV g) + p) d e k (fun (l : ℕ) (m : ℕ) => ((qBin l m) * (qFac m))))
noncomputable def powJob.job.J (d : ℕ) (g : ℕ) (z : ℕ) (p : ℕ) (k : ℕ) (e : ℕ) : ℝ := (((sPot powJob.hq ((powJob.job.be g) p) ((powJob.job.n d g) p) e k) * (qInv (2 : ℕ))) + (((-(1 : ℝ)) ^ z) * ((powJob.job.n d g) p e k)))
noncomputable def powJob.job.B (a : ℕ) (g : ℕ) (P : ℕ) : ℝ := (if (a < (2 : ℕ)) then ((powJob.job.be g) P) else (((powJob.job.be g) ((powJob.job.fst a) P)) * ((powJob.job.be g) ((powJob.job.snd a) P))))
noncomputable def powJob.job.conv (d : ℕ) (g : ℕ) (p : ℕ) (q : ℕ) (e : ℕ) (m : ℕ) : ℝ := ((((powJob.job.be g) p) * ((powJob.job.n d g) q e m)) + (∑ k ∈ Finset.range (d + (1 : ℕ)), (if ((k ≤ m) ∧ (m ≤ (k + d))) then (∑ x ∈ Finset.range (e + (1 : ℕ)), (((powJob.job.J d g) (0 : ℕ) p k x) * ((powJob.job.J d g) (1 : ℕ) q (m - k) (e - x)))) else (0 : ℝ))))
noncomputable def powJob.job.nn (d : ℕ) (a : ℕ) (g : ℕ) (P : ℕ) (e : ℕ) (m : ℕ) : ℝ := (if (a < (2 : ℕ)) then ((powJob.job.n d g) P e m) else ((powJob.job.conv d g) ((powJob.job.fst a) P) ((powJob.job.snd a) P) e m))
noncomputable def powJob.job.JJ (d : ℕ) (a : ℕ) (g : ℕ) (P : ℕ) (e : ℕ) (k : ℕ) : ℝ := (((sPot powJob.hq ((powJob.job.B a g) P) ((powJob.job.nn d a g) P) e k) * (qInv (2 : ℕ))) + (((-(1 : ℝ)) ^ (a / (2 : ℕ))) * ((powJob.job.nn d a g) P e k)))
noncomputable def powJob.job.cell (d : ℕ) (a : ℕ) (g : ℕ) (P : ℕ) (c : ℕ) (l : ℕ) : ℝ := ((∑ k ∈ Finset.range ((powJob.D d a) - l), (∑ e ∈ Finset.range (c + (1 : ℕ)), (((powJob.job.JJ d a g) P e (k + l)) * (qTp (((2 : ℕ) * (c - e)) + (1 : ℕ)) k)))) * (qIFac l))
noncomputable def powJob.job.V (d : ℕ) (a : ℕ) (g : ℕ) (x : ℕ) : ℝ := (if (a < (2 : ℕ)) then ((powJob.job.cell d a g) ((x / (powJob.D d a)) / (32 : ℕ)) ((x / (powJob.D d a)) % (32 : ℕ)) (x % (powJob.D d a))) else (((-(1 : ℝ)) ^ (x % (powJob.D d a))) * ((powJob.job.cell d a g) ((x / (powJob.D d a)) / (32 : ℕ)) ((31 : ℕ) - ((x / (powJob.D d a)) % (32 : ℕ))) (x % (powJob.D d a)))))
noncomputable def powJob.job.bin (d : ℕ) (a : ℕ) (g : ℕ) (P : ℕ) : ℝ := (if (a < (2 : ℕ)) then ((powJob.job.B a g) P) else (((powJob.job.B a g) P) + (powJob.hq * (∑ e ∈ Finset.range (32 : ℕ), (∑ k ∈ Finset.range ((powJob.D d a) - (1 : ℕ)), (((powJob.job.nn d a g) P e k) * (qTp ((64 : ℕ) - ((2 : ℕ) * e)) (k + (1 : ℕ)))))))))
noncomputable def powJob.job.c (g : ℕ) (p : ℕ) (u : ℕ) : ℝ := (sCf g (u / (2 : ℕ)) p (u % (2 : ℕ)))
noncomputable def powJob.job.cc (g : ℕ) (p : ℕ) (q : ℕ) (u : ℕ) (z : ℕ) : ℝ := ((Nat.cast (if (q = p) then (1 : ℕ) else (2 : ℕ)) : ℝ) * (((((-(1 : ℝ)) ^ z) * ((powJob.job.c g) p ((2 : ℕ) * u))) * ((powJob.job.c g) q (((2 : ℕ) * u) + z))) - (((powJob.job.c g) p (((2 : ℕ) * u) + (1 : ℕ))) * ((powJob.job.c g) q ((((2 : ℕ) * u) + (1 : ℕ)) - z)))))
noncomputable def powJob.job.C (a : ℕ) (g : ℕ) (x : ℕ) : ℝ := (if (a < (2 : ℕ)) then ((powJob.job.c g) (x / (powJob.job.M g)) (x % (powJob.job.M g))) else ((powJob.job.cc g) ((powJob.job.fst a) (x / (powJob.job.M g))) ((powJob.job.snd a) (x / (powJob.job.M g))) ((x % (powJob.job.M g)) / (2 : ℕ)) ((x % (powJob.job.M g)) % (2 : ℕ))))
noncomputable def powJob.job.A (a : ℕ) (g : ℕ) (u : ℕ) : ℝ := (sWt g (u / (2 : ℕ)) a)
noncomputable def powJob.job.rk (N : ℕ) (a : ℕ) (k : ℕ) : ℕ := (bS ((powJob.bk N a) (0 : ℕ)) (0 : ℕ) k)
noncomputable def powJob.job.nM (g : ℕ) (k : ℕ) : ℕ := (powJob.job.M g)
noncomputable def powJob.job.vF (a : ℕ) (g : ℕ) (k : ℕ) (i : ℕ) (j : ℕ) (u : ℕ) : ℝ := (qVec ((mv ((sU g) + (u / (2 : ℕ))) ((6 : ℕ) + a)) + (u % (2 : ℕ))) k i)
noncomputable def powJob.job.term.AC (a : ℕ) (g : ℕ) (P : ℕ) (u : ℕ) : ℝ := (((powJob.job.A a g) u) * ((powJob.job.C a g) ((P * (powJob.job.M g)) + u)))
noncomputable def powJob.job.term.ph (d : ℕ) (a : ℕ) (g : ℕ) (P : ℕ) (x : ℕ) : ℝ := (powJob.hq * ((powJob.job.V d a g) ((P * (powJob.X d a)) + x)))
noncomputable def powJob.job.term.du (d : ℕ) (a : ℕ) (g : ℕ) (P : ℕ) (x : ℕ) : ℝ := (∑ l ∈ Finset.range (powJob.D d a), (((powJob.job.term.ph d a g P) (((x / (powJob.D d a)) * (powJob.D d a)) + l)) * (qMom ((2 : ℕ) * ((x % (powJob.D d a)) + l)))))
abbrev powJob.job.vpos (N : ℕ) (a : ℕ) (g : ℕ) := (arr.pos (powJob.job.rk N a) powJob.one (powJob.job.nM g))
noncomputable def powJob.job.term.ov.p (N : ℕ) (a : ℕ) (g : ℕ) (k : ℕ) (i : ℕ) : ℕ := (((powJob.job.vpos N a g) k) + (i * (powJob.job.M g)))
abbrev powJob.job.vtab (N : ℕ) (a : ℕ) (g : ℕ) := (arr.tab (powJob.job.rk N a) powJob.one (powJob.job.nM g) (powJob.job.vF a g))
abbrev powJob.job.term.get (N : ℕ) (d : ℕ) (a : ℕ) (g : ℕ) (P : ℕ) := (words.run.get (1 : ℕ) N (powJob.bk N a) powJob.one (powJob.D d a) (fun (i : ℕ) (e : ℕ) (l : ℕ) => ((powJob.job.term.ph d a g P) ((e * (powJob.D d a)) + l))))
noncomputable def powJob.job.term.ov (N : ℕ) (d : ℕ) (a : ℕ) (g : ℕ) (P : ℕ) (k : ℕ) (i : ℕ) : ℝ := ((∑ u ∈ Finset.range (powJob.job.M g), (((powJob.job.term.AC a g P) u) * ((powJob.job.vtab N a g) ((powJob.job.term.ov.p N a g k i) + u)))) * ((powJob.job.term.get N d a g P) (0 : ℕ) k (0 : ℕ) i))
noncomputable def powJob.job.term.part (d : ℕ) (a : ℕ) (g : ℕ) (P : ℕ) (p : ℕ) (q : ℕ) : ℝ := (∑ t ∈ Finset.range ((8 : ℕ) * (powJob.D d a)), (((powJob.job.term.du d a g P) (p + t)) * ((powJob.job.V d a g) (q + t))))
noncomputable def powJob.job.term.gram (N : ℕ) (d : ℕ) (a : ℕ) (g : ℕ) (P : ℕ) (Q : ℕ) : ℝ := (((Nat.cast (if (Q = P) then (1 : ℕ) else (2 : ℕ)) : ℝ) * (∑ u ∈ Finset.range (powJob.job.M g), (((powJob.job.term.AC a g P) u) * ((powJob.job.C a g) ((Q * (powJob.job.M g)) + u))))) * (((((powJob.job.bin d a g) P) * ((powJob.job.bin d a g) Q)) + (∑ y ∈ Finset.range (4 : ℕ), ((powJob.job.term.part d a g P) (y * ((8 : ℕ) * (powJob.D d a))) ((Q * (powJob.X d a)) + (y * ((8 : ℕ) * (powJob.D d a))))))) ^ N))
noncomputable def powJob.job.term (N : ℕ) (d : ℕ) (a : ℕ) (g : ℕ) (P : ℕ) : ℝ := ((if ((a % (2 : ℕ)) = (0 : ℕ)) then (∑ Q ∈ Finset.range (P + (1 : ℕ)), ((powJob.job.term.gram N d a g P) Q)) else (0 : ℝ)) - ((2 : ℝ) * (∑ k ∈ Finset.range (N + (1 : ℕ)), ((((qBin N k) * (qFac k)) * (((powJob.job.bin d a g) P) ^ (N - k))) * (∑ i ∈ Finset.range ((powJob.job.rk N a) k), ((powJob.job.term.ov N d a g P) k i))))))
noncomputable def powJob.job (N : ℕ) (d : ℕ) (a : ℕ) (h : ℕ) (res : ℕ → ℝ → ℝ) (g : ℕ) : ℝ := (res g (∑ P ∈ Finset.range (powJob.job.nP a g), (if ((P % (sH g)) = h) then ((powJob.job.term N d a g) P) else (0 : ℝ))))
noncomputable def pows.a (t : ℕ) : ℕ := ((sK t (2 : ℕ)) % (4 : ℕ))
noncomputable def pows.h (t : ℕ) : ℕ := (sK t (3 : ℕ))
noncomputable def pows.res (t : ℕ) (g : ℕ) (y : ℝ) : ℝ := ((y * (bigNum (sP g (pows.a t) (pows.h t) (0 : ℕ)) (30 : ℕ))) - (bigNum (sP g (pows.a t) (pows.h t) (1 : ℕ)) (300 : ℕ)))
abbrev pows.job (t : ℕ) := (powJob.job (sN (sK t (0 : ℕ))) (sD (sK t (0 : ℕ))) (pows.a t) (pows.h t) (pows.res t))
noncomputable def pows (Z : ℝ → Prop) (rnd : ℕ → ℕ → ℕ) (t : ℕ) : Prop := (∀ i : ℕ, i < (sK t (1 : ℕ)) → (Z ((pows.job t) ((sK t (0 : ℕ)) + i))))
theorem pows.sim (p_ q_ j_2114PowN : ℕ) (d_) (_ : Prm p_) (_ : Prm q_) : SimP (pows (Zr p_ q_) (Numerics.rpt d_) j_2114PowN) (Numerics.pows_ p_ q_ d_ j_2114PowN) := by sim
class PowN : Prop where
theorem PowN.ok (h : PowN.Facts) : PowN where
end

section -- MachN
noncomputable def pI (i0_ : ℕ) (i1_ : ℕ) := (Numerics.pI_ i0_ i1_)
theorem pI.raw (i0_ : ℕ) (i1_ : ℕ) : (pI i0_ i1_) = (Numerics.pI_ i0_ i1_) := (rfl)
attribute [irreducible] pI
noncomputable def pV (i0_ : ℕ) (i1_ : ℕ) (i2_ : ℕ) := (Numerics.pV_ i0_ i1_ i2_)
theorem pV.raw (i0_ : ℕ) (i1_ : ℕ) (i2_ : ℕ) : (pV i0_ i1_ i2_) = (Numerics.pV_ i0_ i1_ i2_) := (rfl)
attribute [irreducible] pV
noncomputable def pE (i0_ : ℕ) (i1_ : ℕ) (i2_ : ℕ) := (Numerics.pE_ i0_ i1_ i2_)
theorem pE.raw (i0_ : ℕ) (i1_ : ℕ) (i2_ : ℕ) : (pE i0_ i1_ i2_) = (Numerics.pE_ i0_ i1_ i2_) := (rfl)
attribute [irreducible] pE
noncomputable def pK (i0_ : ℕ) (i1_ : ℕ) (i2_ : ℕ) := (Numerics.pK_ i0_ i1_ i2_)
theorem pK.raw (i0_ : ℕ) (i1_ : ℕ) (i2_ : ℕ) : (pK i0_ i1_ i2_) = (Numerics.pK_ i0_ i1_ i2_) := (rfl)
attribute [irreducible] pK
noncomputable def pR (i0_ : ℕ) (i1_ : ℕ) := (Numerics.pR_ i0_ i1_)
theorem pR.raw (i0_ : ℕ) (i1_ : ℕ) : (pR i0_ i1_) = (Numerics.pR_ i0_ i1_) := (rfl)
attribute [irreducible] pR
noncomputable def pM (i0_ : ℕ) (i1_ : ℕ) := (Numerics.pM_ i0_ i1_)
theorem pM.raw (i0_ : ℕ) (i1_ : ℕ) : (pM i0_ i1_) = (Numerics.pM_ i0_ i1_) := (rfl)
attribute [irreducible] pM
noncomputable def kF (cl : ℕ) (s : ℕ) (a : ℕ) (b : ℕ) (c : ℕ) (i : ℕ) : ℕ := (Numerics.kF_ cl s a b c i)
theorem kF.raw (cl : ℕ) (s : ℕ) (a : ℕ) (b : ℕ) (c : ℕ) (i : ℕ) : ((kF cl s a b c i)) = (Numerics.kF_ cl s a b c i) := (rfl)
attribute [irreducible] kF
noncomputable def qIL : ℝ := (((Nat.cast ((2 : ℕ) ^ (30 : ℕ)) : ℝ) * (sinv hcA)) * (sinv hcB))
noncomputable def kTerm (f : ℕ → ℕ) (h : ℕ → ℕ) : ℝ := (if ((((((((f (1 : ℕ)) + ((3 : ℕ) * (f (2 : ℕ)))) + (f (6 : ℕ))) + (f (8 : ℕ))) + ((7 : ℕ) * (f (10 : ℕ)))) + (5 : ℕ)) ≤ (h (0 : ℕ))) ∧ ((((30 : ℕ) * (f (2 : ℕ))) + (f (3 : ℕ))) ≤ (h (1 : ℕ))) ∧ ((f (4 : ℕ)) ≤ (h (2 : ℕ))) ∧ ((f (5 : ℕ)) ≤ (h (3 : ℕ))) ∧ ((min (f (13 : ℕ)) (1 : ℕ)) ≤ (h (4 : ℕ))) ∧ ((f (10 : ℕ)) ≤ (128 : ℕ)) ∧ ((((f (11 : ℕ)) + (f (12 : ℕ))) ≤ (f (13 : ℕ))) ∧ ((f (13 : ℕ)) ≤ (160 : ℕ))) ∧ ((f (14 : ℕ)) ≤ (32 : ℕ))) then ((((((((((((-(1 : ℝ)) ^ (f (0 : ℕ))) * ((2 : ℝ) ^ (f (1 : ℕ)))) * (qL ^ (f (2 : ℕ)))) * ((1 : ℝ) / (2 : ℝ) ^ (f (3 : ℕ)))) * ((qInv (3 : ℕ)) ^ (f (4 : ℕ)))) * (qIL ^ (f (5 : ℕ)))) * (qBin (f (6 : ℕ)) (f (7 : ℕ)))) * (qBin (f (8 : ℕ)) (f (9 : ℕ)))) * (qFac (f (10 : ℕ)))) * (if ((f (13 : ℕ)) = (0 : ℕ)) then (1 : ℝ) else (((qFac (f (11 : ℕ))) * (qFac (f (12 : ℕ)))) * (qIFac (f (13 : ℕ)))))) * (Nat.cast (f (14 : ℕ)) : ℝ)) else (0 : ℝ))
noncomputable def prog.nV (cl : ℕ) : ℕ := (pI cl (0 : ℕ))
noncomputable def prog.nE (cl : ℕ) : ℕ := (pV cl (prog.nV cl) (5 : ℕ))
noncomputable def prog.kD (cl : ℕ) (i : ℕ) (s : ℕ) : ℕ := (pK cl s ((5 : ℕ) + i))
noncomputable def prog.kE.f (cl : ℕ) (s : ℕ) (a : ℕ) (b : ℕ) (c : ℕ) (i : ℕ) : ℕ := (kF cl s a b c i)
noncomputable def prog.kE (cl : ℕ) (s : ℕ) (a : ℕ) (b : ℕ) (c : ℕ) : ℝ := (kTerm (prog.kE.f cl s a b c) (pK cl s))
noncomputable def prog.row (cl : ℕ) (i : ℕ) (r : ℕ) : ℕ := (pR ((pI cl (2 : ℕ)) + r) i)
abbrev prog.ibase (cl : ℕ) := (scan.base ((prog.row cl) (0 : ℕ)))
abbrev prog.iown (cl : ℕ) := (scan.own ((prog.row cl) (0 : ℕ)))
abbrev prog.ebase (cl : ℕ) := (scan.base ((prog.row cl) (1 : ℕ)))
noncomputable def prog.rw (cl : ℕ) (a : ℕ) : ℕ := (if (((prog.ibase cl) ((prog.iown cl) a)) = a) then (((((1048576 : ℕ) * ((prog.ebase cl) ((prog.iown cl) a))) + ((1024 : ℕ) * ((prog.row cl) (2 : ℕ) ((prog.iown cl) a)))) + ((prog.row cl) (1 : ℕ) ((prog.iown cl) a))) + (1 : ℕ)) else (0 : ℕ))
noncomputable def prog.nd (cl : ℕ) (e : ℕ) : ℕ := (pV cl (e / (8 : ℕ)) ((5 : ℕ) + (e % (8 : ℕ))))
noncomputable def prog.size (cl : ℕ) (v : ℕ) : ℕ := ((prog.nd cl) (((8 : ℕ) * v) + (1 : ℕ)))
noncomputable def prog.one (v : ℕ) : ℕ := (1 : ℕ)
noncomputable def prog.ed (cl : ℕ) (e : ℕ) : ℕ := (pE cl (e / (16 : ℕ)) ((4 : ℕ) + (e % (16 : ℕ))))
noncomputable def prog.ep.v (cl : ℕ) (e : ℕ) : ℕ := (pE cl (e / (8 : ℕ)) (e % (4 : ℕ)))
abbrev prog.pos (cl : ℕ) := (seg.pos (prog.size cl) prog.one prog.one)
abbrev prog.kpos (cl : ℕ) := (arr.pos ((prog.kD cl) (0 : ℕ)) ((prog.kD cl) (1 : ℕ)) ((prog.kD cl) (2 : ℕ)))
abbrev prog.sz (cl : ℕ) := (seg.sz (prog.size cl) prog.one prog.one)
abbrev arr.sz (A_69SegN : ℕ → ℕ) (B_70SegN : ℕ → ℕ) (C_71SegN : ℕ → ℕ) := (seg.sz A_69SegN B_70SegN C_71SegN)
abbrev prog.ksz (cl : ℕ) := (arr.sz ((prog.kD cl) (0 : ℕ)) ((prog.kD cl) (1 : ℕ)) ((prog.kD cl) (2 : ℕ)))
noncomputable def prog.ep (cl : ℕ) (e : ℕ) : ℕ := (if ((e % (8 : ℕ)) < (2 : ℕ)) then ((prog.pos cl) (prog.ep.v cl e)) else (if ((e % (8 : ℕ)) < (4 : ℕ)) then ((prog.kpos cl) (prog.ep.v cl e)) else (if ((e % (8 : ℕ)) < (6 : ℕ)) then ((prog.sz cl) (prog.ep.v cl e)) else ((prog.ksz cl) (prog.ep.v cl e)))))
noncomputable def prog.line.p (cl : ℕ) (q : ℕ) (a : ℕ) : ℕ := (((prog.ep cl) ((8 : ℕ) * q)) + a)
noncomputable def prog.line.r (cl : ℕ) (q : ℕ) (j : ℕ) (b : ℕ) : ℕ := (((prog.ep cl) (((8 : ℕ) * q) + j)) + b)
noncomputable def prog.line (cl : ℕ) (f : ℕ → ℝ) (g : ℕ → ℝ) (q : ℕ) (j : ℕ) (a : ℕ) (b : ℕ) (n : ℕ) : ℝ := (∑ t ∈ Finset.range (min (n % (256 : ℕ)) (min (((prog.ep cl) (((8 : ℕ) * q) + (4 : ℕ))) - a) (((prog.ep cl) ((((8 : ℕ) * q) + (4 : ℕ)) + j)) - b))), ((f ((prog.line.p cl q a) + t)) * (g ((prog.line.r cl q j b) + t))))
noncomputable def prog.linear.r (cl : ℕ) (c : ℕ) : ℕ := ((prog.rw cl) (c / (1048576 : ℕ)))
noncomputable def prog.linear.l (cl : ℕ) (c : ℕ) : ℕ := (((prog.linear.r cl c) / (1024 : ℕ)) % (1024 : ℕ))
noncomputable def prog.linear.a (cl : ℕ) (c : ℕ) : ℕ := (((c / (1024 : ℕ)) % (1024 : ℕ)) - (prog.linear.l cl c))
abbrev prog.ktab (cl : ℕ) := (arr.tab ((prog.kD cl) (0 : ℕ)) ((prog.kD cl) (1 : ℕ)) ((prog.kD cl) (2 : ℕ)) (prog.kE cl))
noncomputable def prog.linear (cl : ℕ) (Y : ℕ → ℝ) (q : ℕ) (c : ℕ) (k : ℕ) : ℝ := ((prog.line cl) Y (fun (i : ℕ) => ((prog.ktab cl) i)) q (2 : ℕ) ((((prog.linear.r cl c) / (1048576 : ℕ)) + (prog.linear.a cl c)) - ((prog.ed cl) (((16 : ℕ) * q) + (10 : ℕ)))) (((k + (prog.linear.l cl c)) + (prog.linear.a cl c)) - (1024 : ℕ)) ((min ((c % (1024 : ℕ)) - (prog.linear.l cl c)) ((prog.linear.r cl c) % (1024 : ℕ))) - (prog.linear.a cl c)))
noncomputable def prog.product.l3.r (cl : ℕ) (a : ℕ) : ℕ := ((prog.rw cl) a)
noncomputable def prog.product.l3.s (cl : ℕ) (b : ℕ) : ℕ := ((prog.rw cl) b)
noncomputable def prog.product.l3.l (cl : ℕ) (k : ℕ) (a : ℕ) : ℕ := ((((prog.product.l3.r cl a) / (1024 : ℕ)) % (1024 : ℕ)) + (k / (16777216 : ℕ)))
noncomputable def prog.product.l3.m (cl : ℕ) (b : ℕ) : ℕ := ((((prog.product.l3.s cl b) / (1024 : ℕ)) % (1024 : ℕ)) + (1024 : ℕ))
noncomputable def prog.product.l3 (cl : ℕ) (Y : ℕ → ℝ) (q : ℕ) (k : ℕ) (a : ℕ) (b : ℕ) : ℝ := ((prog.line cl) Y Y q (1 : ℕ) ((((prog.product.l3.r cl a) / (1048576 : ℕ)) + ((prog.product.l3.m cl b) - (prog.product.l3.l cl k a))) - ((prog.ed cl) (((16 : ℕ) * q) + (10 : ℕ)))) ((((prog.product.l3.s cl b) / (1048576 : ℕ)) + ((prog.product.l3.l cl k a) - (prog.product.l3.m cl b))) - ((prog.ed cl) (((16 : ℕ) * q) + (11 : ℕ)))) (min (((prog.product.l3.r cl a) % (1024 : ℕ)) - ((prog.product.l3.m cl b) - (prog.product.l3.l cl k a))) (((prog.product.l3.s cl b) % (1024 : ℕ)) - ((prog.product.l3.l cl k a) - (prog.product.l3.m cl b)))))
noncomputable def prog.product.axis.s (cl : ℕ) (q : ℕ) (i : ℕ) : ℕ := ((prog.ed cl) (((16 : ℕ) * q) + i))
noncomputable def prog.product.axis.u (cl : ℕ) (q : ℕ) (i : ℕ) : ℕ := ((prog.product.axis.s cl q i) % (32768 : ℕ))
noncomputable def prog.product.axis.v (cl : ℕ) (q : ℕ) (i : ℕ) : ℕ := (((prog.product.axis.s cl q i) / (32768 : ℕ)) % (32768 : ℕ))
noncomputable def prog.product.axis.lo (cl : ℕ) (q : ℕ) (a : ℕ) (b : ℕ) (x : ℕ) (i : ℕ) : ℕ := (max ((((prog.ibase cl) (((prog.iown cl) (a - (1 : ℕ))) + (1 : ℕ))) - a) / (prog.product.axis.u cl q i)) (x - ((((prog.ibase cl) ((prog.iown cl) ((b + (((prog.product.axis.s cl q i) / (2199023255552 : ℕ)) * (prog.product.axis.v cl q i))) - (1 : ℕ)))) - b) / (prog.product.axis.v cl q i))))
noncomputable def prog.product.axis.hi (cl : ℕ) (q : ℕ) (a : ℕ) (b : ℕ) (x : ℕ) (i : ℕ) : ℕ := (min (((((prog.ibase cl) ((prog.iown cl) ((a + ((((prog.product.axis.s cl q i) / (1073741824 : ℕ)) % (2048 : ℕ)) * (prog.product.axis.u cl q i))) - (1 : ℕ)))) - a) / (prog.product.axis.u cl q i)) + (1 : ℕ)) ((x + (1 : ℕ)) - ((((prog.ibase cl) (((prog.iown cl) (b - (1 : ℕ))) + (1 : ℕ))) - b) / (prog.product.axis.v cl q i))))
noncomputable def prog.product.axis (cl : ℕ) (q : ℕ) (a : ℕ) (b : ℕ) (x : ℕ) (i : ℕ) (f : ℕ → ℕ → ℝ) : ℝ := (∑ y ∈ Finset.range (((prog.product.axis.hi cl q a b x i) - (prog.product.axis.lo cl q a b x i)) % (256 : ℕ)), (f (a + (((prog.product.axis.lo cl q a b x i) + y) * (prog.product.axis.u cl q i))) (b + ((x - ((prog.product.axis.lo cl q a b x i) + y)) * (prog.product.axis.v cl q i)))))
noncomputable def prog.product.l2 (cl : ℕ) (Y : ℕ → ℝ) (q : ℕ) (k : ℕ) (a : ℕ) (b : ℕ) : ℝ := ((prog.product.axis cl q) a b ((k / (65536 : ℕ)) % (256 : ℕ)) (14 : ℕ) (prog.product.l3 cl Y q k))
noncomputable def prog.product.l1.w (cl : ℕ) (q : ℕ) (c : ℕ) (k : ℕ) (a : ℕ) : ℕ := (min (((((prog.ed cl) (((16 : ℕ) * q) + (15 : ℕ))) + (k % (256 : ℕ))) - (256 : ℕ)) - ((2 : ℕ) * ((a - (c % (67108864 : ℕ))) / (((prog.ed cl) (((16 : ℕ) * q) + (12 : ℕ))) % (32768 : ℕ))))) (2 : ℕ))
noncomputable def prog.product.l1 (cl : ℕ) (Y : ℕ → ℝ) (q : ℕ) (c : ℕ) (k : ℕ) (a : ℕ) (b : ℕ) : ℝ := (if ((prog.product.l1.w cl q c k a) = (0 : ℕ)) then (0 : ℝ) else ((Nat.cast (prog.product.l1.w cl q c k a) : ℝ) * ((prog.product.axis cl q) a b ((k / (256 : ℕ)) % (256 : ℕ)) (13 : ℕ) (prog.product.l2 cl Y q k))))
noncomputable def prog.product (cl : ℕ) (Y : ℕ → ℝ) (q : ℕ) (c : ℕ) (k : ℕ) : ℝ := ((prog.product.axis cl q) (c % (67108864 : ℕ)) (c / (67108864 : ℕ)) (k % (256 : ℕ)) (12 : ℕ) (prog.product.l1 cl Y q c k))
noncomputable def prog.load.n (cl : ℕ) (q : ℕ) : ℕ := (((prog.ed cl) ((16 : ℕ) * q)) % (256 : ℕ))
noncomputable def prog.load (cl : ℕ) (q : ℕ) (m : ℕ) (u : ℕ) : ℝ := ((∑ r ∈ Finset.range (prog.load.n cl q), ((zz (bulk ((((prog.ed cl) (((16 : ℕ) * q) + (1 : ℕ))) + (r * ((prog.ed cl) (((16 : ℕ) * q) + (3 : ℕ))))) + m))) * (zz (bulk ((((prog.ed cl) (((16 : ℕ) * q) + (2 : ℕ))) + (u * (prog.load.n cl q))) + r))))) * ((1 : ℝ) / (2 : ℝ) ^ (((prog.ed cl) (((16 : ℕ) * q) + (4 : ℕ))) % (128 : ℕ))))
noncomputable def prog.step.o (cl : ℕ) (v : ℕ) : ℕ := ((prog.nd cl) ((8 : ℕ) * v))
noncomputable def prog.step.e (cl : ℕ) (v : ℕ) (m : ℕ) : ℕ := (((prog.nd cl) (((8 : ℕ) * v) + (3 : ℕ))) + m)
abbrev prog.eown (cl : ℕ) := (scan.own ((prog.row cl) (1 : ℕ)))
noncomputable def prog.step.r (cl : ℕ) (v : ℕ) (m : ℕ) : ℕ := ((prog.eown cl) (prog.step.e cl v m))
noncomputable def prog.step.a (cl : ℕ) (v : ℕ) (m : ℕ) : ℕ := ((prog.ibase cl) (prog.step.r cl v m))
noncomputable def prog.step.y (cl : ℕ) (v : ℕ) (m : ℕ) : ℕ := ((prog.step.a cl v m) - ((prog.nd cl) (((8 : ℕ) * v) + (4 : ℕ))))
noncomputable def prog.step.B (cl : ℕ) (v : ℕ) : ℕ := ((prog.nd cl) (((8 : ℕ) * v) + (5 : ℕ)))
noncomputable def prog.step.x0 (cl : ℕ) (v : ℕ) (m : ℕ) : ℕ := (((prog.step.y cl v m) / ((prog.step.B cl v) % (1024 : ℕ))) / ((prog.step.B cl v) / (1024 : ℕ)))
noncomputable def prog.step.x1 (cl : ℕ) (v : ℕ) (m : ℕ) : ℕ := (((prog.step.y cl v m) / ((prog.step.B cl v) % (1024 : ℕ))) % ((prog.step.B cl v) / (1024 : ℕ)))
noncomputable def prog.step.x2 (cl : ℕ) (v : ℕ) (m : ℕ) : ℕ := ((prog.step.y cl v m) % ((prog.step.B cl v) % (1024 : ℕ)))
noncomputable def prog.step.z (cl : ℕ) (v : ℕ) (m : ℕ) : ℕ := ((prog.rw cl) (prog.step.a cl v m))
noncomputable def prog.step.x3 (cl : ℕ) (v : ℕ) (m : ℕ) : ℕ := (((prog.step.e cl v m) + (((prog.step.z cl v m) / (1024 : ℕ)) % (1024 : ℕ))) - ((prog.step.z cl v m) / (1048576 : ℕ)))
noncomputable def prog.step.aff (cl : ℕ) (v : ℕ) (m : ℕ) (i : ℕ) : ℕ := (((((((prog.step.x0 cl v m) * ((prog.ed cl) i)) + ((prog.step.x1 cl v m) * ((prog.ed cl) (i + (1 : ℕ))))) + ((prog.step.x2 cl v m) * ((prog.ed cl) (i + (2 : ℕ))))) + ((prog.step.x3 cl v m) * ((prog.ed cl) (i + (3 : ℕ))))) + ((prog.ed cl) (i + (4 : ℕ)))) - ((1125899906842624 : ℕ) * (((((4096 : ℕ) + (prog.step.x0 cl v m)) + (prog.step.x1 cl v m)) + (prog.step.x2 cl v m)) + (prog.step.x3 cl v m))))
noncomputable def prog.step.edge.k (cl : ℕ) (v : ℕ) (m : ℕ) (q : ℕ) : ℕ := ((prog.step.aff cl v m) (((16 : ℕ) * q) + (5 : ℕ)))
noncomputable def prog.step.edge (cl : ℕ) (Y : ℕ → ℝ) (v : ℕ) (m : ℕ) (q : ℕ) : ℝ := (((prog.ktab cl) (((prog.ep cl) (((8 : ℕ) * q) + (3 : ℕ))) + (min ((prog.step.edge.k cl v m q) / (16777216 : ℕ)) ((prog.ep cl) (((8 : ℕ) * q) + (7 : ℕ)))))) * ((prog.linear cl) Y q ((prog.step.aff cl v m) ((16 : ℕ) * q)) ((prog.step.edge.k cl v m q) % (16777216 : ℕ))))
noncomputable def prog.step.other (cl : ℕ) (Y : ℕ → ℝ) (u : ℕ) (v : ℕ) (m : ℕ) (w : ℕ) : ℝ := (if (w = (32 : ℕ)) then ((prog.product cl) Y (prog.step.o cl v) ((prog.step.aff cl v m) ((16 : ℕ) * (prog.step.o cl v))) ((prog.step.aff cl v m) (((16 : ℕ) * (prog.step.o cl v)) + (5 : ℕ)))) else ((prog.load cl) (prog.step.o cl v) m u))
noncomputable def prog.step.n (cl : ℕ) (v : ℕ) : ℕ := ((prog.nd cl) (((8 : ℕ) * v) + (2 : ℕ)))
noncomputable def prog.step (cl : ℕ) (Y : ℕ → ℝ) (u : ℕ) (v : ℕ) (m : ℕ) : ℝ := (if ((prog.step.n cl v) = (1 : ℕ)) then ((prog.step.edge cl Y v m) (prog.step.o cl v)) else (if ((prog.step.n cl v) < (32 : ℕ)) then (∑ q ∈ Finset.range (prog.step.n cl v), ((1 : ℝ) * ((prog.step.edge cl Y v m) ((prog.step.o cl v) + q)))) else ((prog.step.other cl Y u v m) (prog.step.n cl v))))
abbrev prog.own (cl : ℕ) := (seg.own (prog.size cl) prog.one prog.one)
noncomputable def prog.mach.entry.v (cl : ℕ) (e : ℕ) : ℕ := ((prog.own cl) (e / (32 : ℕ)))
noncomputable def prog.mach.entry.m (cl : ℕ) (e : ℕ) : ℕ := (e - ((prog.pos cl) (prog.mach.entry.v cl e)))
noncomputable def prog.mach.entry (cl : ℕ) (u : ℕ) (Y : ℕ → ℝ) (e : ℕ) : ℝ := (if ((prog.mach.entry.m cl e) < ((prog.sz cl) (prog.mach.entry.v cl e))) then ((prog.step cl) Y u (prog.mach.entry.v cl e) (prog.mach.entry.m cl e)) else (0 : ℝ))
noncomputable def prog.mach.T (cl : ℕ) (u : ℕ) : ℕ → ℝ := recTab fun me e => ((prog.mach.entry cl u) (fun (i : ℕ) => (me i)) e)
noncomputable def prog.mach.get (cl : ℕ) (u : ℕ) (v : ℕ) (m : ℕ) : ℝ := ((prog.mach.T cl u) (((prog.pos cl) v) + (min m ((prog.sz cl) v))))
noncomputable def progOK.o (cl : ℕ) (v : ℕ) (i : ℕ) : ℕ := (pV cl v (5 : ℕ))
noncomputable def progOK.n (cl : ℕ) (v : ℕ) (i : ℕ) : ℕ := (pV cl v (7 : ℕ))
noncomputable def progOK.h (cl : ℕ) (v : ℕ) (i : ℕ) (q : ℕ) (j : ℕ) : ℕ := (if (j < (2 : ℕ)) then (pV cl (pE cl q j) i) else (pK cl (pE cl q j) i))
noncomputable abbrev progOK (cl : ℕ) (v : ℕ) (i : ℕ) : Prop := (((if (i < (2 : ℕ)) then (140 : ℕ) else (0 : ℕ)) ≤ (pV cl v i)) ∧ (∀ q : ℕ, q < (max ((progOK.n cl v i) % (32 : ℕ)) (1 : ℕ)) → (((max (pE cl ((progOK.o cl v i) + q) (0 : ℕ)) (pE cl ((progOK.o cl v i) + q) (1 : ℕ))) < (pI cl (0 : ℕ))) ∧ ((if ((progOK.n cl v i) < (32 : ℕ)) then (((((progOK.h cl v i) ((progOK.o cl v i) + q) (0 : ℕ)) + ((progOK.h cl v i) ((progOK.o cl v i) + q) (2 : ℕ))) + ((progOK.h cl v i) ((progOK.o cl v i) + q) (3 : ℕ))) + ((13 : ℕ) * ((1 : ℕ) - i))) else (if ((progOK.n cl v i) = (32 : ℕ)) then ((((progOK.h cl v i) (progOK.o cl v i) (0 : ℕ)) + ((progOK.h cl v i) (progOK.o cl v i) (1 : ℕ))) + ((40 : ℕ) * ((1 : ℕ) - i))) else (0 : ℕ))) ≤ (pV cl v i)))))
noncomputable def nCl : ℕ := (pI (0 : ℕ) (6 : ℕ))
theorem nCl.raw : (nCl) = Numerics.nCl_ := by bridge [nCl, Numerics.nCl_, pI.raw]
class MachN : Prop where
 ht : (∀ cl : ℕ, cl < nCl → (∀ v : ℕ, v < (pI cl (0 : ℕ)) → (∀ i : ℕ, i < (5 : ℕ) → (progOK cl v i))))
theorem MachN.ok (h : MachN.Facts) : MachN where
 ht := by refine Eq.mpr ?_ h.1; bridge [nCl.raw, pI.raw, pV.raw, progOK.n, progOK.o, pE.raw, Numerics.A0_1151MachN, pK.raw, progOK.h, Numerics.A0_1156MachN, Numerics.A0_1157MachN, progOK]
end

section -- DenseN
noncomputable def cM (i0_ : ℕ) (i1_ : ℕ) (i2_ : ℕ) := (Numerics.cM_ i0_ i1_ i2_)
theorem cM.raw (i0_ : ℕ) (i1_ : ℕ) (i2_ : ℕ) : (cM i0_ i1_ i2_) = (Numerics.cM_ i0_ i1_ i2_) := (rfl)
attribute [irreducible] cM
noncomputable def cP (i0_ : ℕ) (i1_ : ℕ) (i2_ : ℕ) := (Numerics.cP_ i0_ i1_ i2_)
theorem cP.raw (i0_ : ℕ) (i1_ : ℕ) (i2_ : ℕ) : (cP i0_ i1_ i2_) = (Numerics.cP_ i0_ i1_ i2_) := (rfl)
attribute [irreducible] cP
noncomputable def cG (i0_ : ℕ) (i1_ : ℕ) (i2_ : ℕ) := (Numerics.cG_ i0_ i1_ i2_)
theorem cG.raw (i0_ : ℕ) (i1_ : ℕ) (i2_ : ℕ) : (cG i0_ i1_ i2_) = (Numerics.cG_ i0_ i1_ i2_) := (rfl)
attribute [irreducible] cG
noncomputable def cX (i0_ : ℕ) (i1_ : ℕ) (i2_ : ℕ) (i3_ : ℕ) := (Numerics.cX_ i0_ i1_ i2_ i3_)
theorem cX.raw (i0_ : ℕ) (i1_ : ℕ) (i2_ : ℕ) (i3_ : ℕ) : (cX i0_ i1_ i2_ i3_) = (Numerics.cX_ i0_ i1_ i2_ i3_) := (rfl)
attribute [irreducible] cX
noncomputable def cY (i0_ : ℕ) (i1_ : ℕ) (i2_ : ℕ) := (Numerics.cY_ i0_ i1_ i2_)
theorem cY.raw (i0_ : ℕ) (i1_ : ℕ) (i2_ : ℕ) : (cY i0_ i1_ i2_) = (Numerics.cY_ i0_ i1_ i2_) := (rfl)
attribute [irreducible] cY
noncomputable def dI (i0_ : ℕ) (i1_ : ℕ) := (Numerics.dI_ i0_ i1_)
theorem dI.raw (i0_ : ℕ) (i1_ : ℕ) : (dI i0_ i1_) = (Numerics.dI_ i0_ i1_) := (rfl)
attribute [irreducible] dI
noncomputable def dJ (i0_ : ℕ) (i1_ : ℕ) := (Numerics.dJ_ i0_ i1_)
theorem dJ.raw (i0_ : ℕ) (i1_ : ℕ) : (dJ i0_ i1_) = (Numerics.dJ_ i0_ i1_) := (rfl)
attribute [irreducible] dJ
noncomputable def cK (l : ℕ) : ℕ := (if (l < (5 : ℕ)) then l else (if (l < (8 : ℕ)) then (l - (5 : ℕ)) else (if (l < (10 : ℕ)) then (3 : ℕ) else (4 : ℕ))))
theorem cK.raw (l : ℕ) : ((cK l)) = (Numerics.cK_ l) := by bridge [cK, Numerics.cK_, ]
noncomputable def cTop (l : ℕ) (j : ℕ) : ℕ := (cM l j ((cK l) - (1 : ℕ)))
theorem cTop.raw (l : ℕ) (j : ℕ) : ((cTop l j)) = (Numerics.cTop_ l j) := by bridge [cTop, Numerics.cTop_, cK.raw, cM.raw]
noncomputable def nForm (N : ℕ) : ℕ := (if (N = (2 : ℕ)) then (3 : ℕ) else (if (N = (3 : ℕ)) then (10 : ℕ) else (85 : ℕ)))
theorem nForm.raw (N : ℕ) : ((nForm N)) = (Numerics.nForm_ N) := by bridge [nForm, Numerics.nForm_, ]
noncomputable def cF (N : ℕ) (f : ℕ) (i : ℕ) : ℕ := (cG N (f % (nForm N)) i)
theorem cF.raw (N : ℕ) (f : ℕ) (i : ℕ) : ((cF N f i)) = (Numerics.cF_ N f i) := by bridge [cF, Numerics.cF_, nForm.raw, cG.raw]
noncomputable def dHt (i : ℕ) : ℕ := (if (i = (0 : ℕ)) then (7800 : ℕ) else (if (i = (1 : ℕ)) then (2200 : ℕ) else (if (i = (2 : ℕ)) then (40 : ℕ) else (if (i = (3 : ℕ)) then (66 : ℕ) else (5 : ℕ)))))
theorem dHt.raw (i : ℕ) : ((dHt i)) = (Numerics.dHt_ i) := by bridge [dHt, Numerics.dHt_, ]
noncomputable def cFall (N : ℕ) (k : ℕ) : ℕ := (∏ i ∈ Finset.range k, (N - i))
theorem cFall.raw (N : ℕ) (k : ℕ) : ((cFall N k)) = (Numerics.cFall_ N k) := by bridge [cFall, Numerics.cFall_, ]
noncomputable def mSm (k : ℕ) (m : ℕ) (i : ℕ) : ℕ := (Numerics.mSm_ k m i)
theorem mSm.raw (k : ℕ) (m : ℕ) (i : ℕ) : ((mSm k m i)) = (Numerics.mSm_ k m i) := (rfl)
attribute [irreducible] mSm
theorem mSm.eq (k : ℕ) (m : ℕ) (i : ℕ) : (mSm k m i) = (if (i = (0 : ℕ)) then (mDeg k m) else (mSm (k - (1 : ℕ)) (mTl k m) (i - (1 : ℕ)))) := by rw [mSm.raw, Numerics.mSm_]; bridge [mDeg.raw, mTl.raw, mSm.raw]
noncomputable def mSum (k : ℕ) (m : ℕ) (i : ℕ) : ℕ := (mSm k m i)
theorem mSum.raw (k : ℕ) (m : ℕ) (i : ℕ) : ((mSum k m i)) = (Numerics.mSum_ k m i) := by bridge [mSum, Numerics.mSum_, mSm.raw]
noncomputable def mEx (k : ℕ) (m : ℕ) (i : ℕ) : ℕ := ((mSum k m i) - (mSum k m (i + (1 : ℕ))))
theorem mEx.raw (k : ℕ) (m : ℕ) (i : ℕ) : ((mEx k m i)) = (Numerics.mEx_ k m i) := by bridge [mEx, Numerics.mEx_, mSum.raw]
noncomputable def dCap (N : ℕ) (o : ℕ) : ℕ := (dI N (if (o < (10 : ℕ)) then (0 : ℕ) else (if (o < (50 : ℕ)) then (1 : ℕ) else (2 : ℕ))))
theorem dCap.raw (N : ℕ) (o : ℕ) : ((dCap N o)) = (Numerics.dCap_ N o) := by bridge [dCap, Numerics.dCap_, dI.raw]
noncomputable def dPow (N : ℕ) : ℕ := (max ((dI N (0 : ℕ)) + (3 : ℕ)) (((dI N (2 : ℕ)) / (2 : ℕ)) + (2 : ℕ)))
theorem dPow.raw (N : ℕ) : ((dPow N)) = (Numerics.dPow_ N) := by bridge [dPow, Numerics.dPow_, dI.raw]
noncomputable def prod4 (k : ℕ) (f : ℕ → ℝ) : ℝ := ((((if ((0 : ℕ) < k) then (f (0 : ℕ)) else (1 : ℝ)) * (if ((1 : ℕ) < k) then (f (1 : ℕ)) else (1 : ℝ))) * (if ((2 : ℕ) < k) then (f (2 : ℕ)) else (1 : ℝ))) * (if ((3 : ℕ) < k) then (f (3 : ℕ)) else (1 : ℝ)))
noncomputable def qVol (l : ℕ) : ℝ := (prod4 (cK l) (fun (j : ℕ) => (qInv (cTop l j))))
noncomputable def memo.one (b : ℕ) : ℕ := (1 : ℕ)
abbrev memo.ent (s : ℕ → ℕ) := (seg.ent s memo.one memo.one)
noncomputable def memo.tab (s : ℕ → ℕ) (f : ℕ → ℕ → ℕ → ℝ) (r : ℕ) (e : ℕ) : ℝ := ((memo.ent s) e (fun (b : ℕ) (m : ℕ) (i : ℕ) (j : ℕ) => (f r b m)))
abbrev memo.sz (s : ℕ → ℕ) := (seg.sz s memo.one memo.one)
abbrev memo.pos (s : ℕ → ℕ) := (seg.pos s memo.one memo.one)
noncomputable def memo.get (s : ℕ → ℕ) (f : ℕ → ℕ → ℕ → ℝ) (r : ℕ) (b : ℕ) (m : ℕ) : ℝ := (if (m < ((memo.sz s) b)) then ((memo.tab s f) r (((memo.pos s) b) + m)) else (f r b m))
noncomputable def wts.E (N : ℕ) : ℕ := (dI N (2 : ℕ))
noncomputable def wts.up (x : ℕ → ℕ → ℝ) (r : ℕ) (j : ℕ) : ℝ := (if (j = (0 : ℕ)) then (1 : ℝ) else (x r (j - (1 : ℕ))))
noncomputable def wts.pnt (x : ℕ → ℕ → ℝ) (r : ℕ) (a : ℕ) (k : ℕ) (i : ℕ) : ℝ := (if (a = (0 : ℕ)) then (x r i) else (if (a = (1 : ℕ)) then ((1 : ℝ) - (x r ((k - (1 : ℕ)) - i))) else (if (a = (2 : ℕ)) then (((wts.up x) r i) - (x r i)) else ((1 : ℝ) - (∑ j ∈ Finset.range k, (((Nat.cast (cM (a + (2 : ℕ)) j i) : ℝ) * (qInv (cTop (a + (2 : ℕ)) j))) * (((wts.up x) r j) - (x r j))))))))
noncomputable def wts.pw (x : ℕ → ℕ → ℝ) (r : ℕ) (a : ℕ) (k : ℕ) (i : ℕ) (n : ℕ) : ℝ := (((wts.pnt x) r a k i) ^ n)
noncomputable def wts.mon (x : ℕ → ℕ → ℝ) (r : ℕ) (a : ℕ) (k : ℕ) (m : ℕ) : ℝ := (prod4 k (fun (i : ℕ) => ((wts.pw x) r a k i (mEx k m i))))
noncomputable def wts.jac (x : ℕ → ℕ → ℝ) (r : ℕ) (i : ℕ) (a : ℕ) (b : ℕ) : ℝ := (∑ n ∈ Finset.range (a + (1 : ℕ)), ((((qBin a n) * (qBin ((a + n) + b) a)) * ((x r i) ^ n)) * ((-((wts.up x) r i)) ^ (a - n))))
noncomputable def wts.dub (x : ℕ → ℕ → ℝ) (r : ℕ) (k : ℕ) (m : ℕ) : ℝ := (prod4 k (fun (i : ℕ) => ((Nat.cast (((2 : ℕ) * (mSum k m i)) + (k - i)) : ℝ) * ((wts.jac x) r i (mEx k m i) (((2 : ℕ) * (mSum k m (i + (1 : ℕ)))) + (k - (i + (1 : ℕ))))))))
noncomputable def wts.ivp (iv : ℕ → ℕ → ℝ) (r : ℕ) (f : ℕ) (h : ℕ) (n : ℕ) : ℝ := ((qFac n) * (((Nat.cast h : ℝ) * (iv r f)) ^ (n + (1 : ℕ))))
noncomputable def wts.lam (N : ℕ) (x : ℕ → ℕ → ℝ) (r : ℕ) (c : ℕ) (k : ℕ) : ℝ := (prod4 k (fun (i : ℕ) => (qL - (x r (cP N c i)))))
noncomputable def wts.lap.k (l : ℕ) : ℕ := (cK l)
noncomputable def wts.lap (N : ℕ) (x : ℕ → ℕ → ℝ) (iv : ℕ → ℕ → ℝ) (r : ℕ) (l : ℕ) (m : ℕ) : ℝ := ((Nat.cast (cFall N (wts.lap.k l)) : ℝ) * (∑ c ∈ Finset.range (cFall N N), (((wts.lam N x) r c (wts.lap.k l)) * (prod4 (wts.lap.k l) (fun (j : ℕ) => ((wts.ivp iv) r (cX N c l j) (cTop l j) (mEx (wts.lap.k l) m j)))))))
noncomputable def wts.ys (x : ℕ → ℕ → ℝ) (r : ℕ) (j : ℕ) (w : ℕ) : ℝ := ((x r ((4 : ℕ) + j)) ^ w)
noncomputable def wts.xs (x : ℕ → ℕ → ℝ) (r : ℕ) (j : ℕ) (a : ℕ) : ℝ := (((wts.up x) r j) ^ a)
noncomputable def wts.face.f4 (x : ℕ → ℕ → ℝ) (r : ℕ) (j : ℕ) (a : ℕ) (w : ℕ) : ℝ := (if (a = (0 : ℕ)) then ((x r ((10 : ℕ) + j)) * ((wts.ys x) r (5 : ℕ) w)) else (0 : ℝ))
noncomputable def wts.face.go.c (z : ℕ) (w : ℕ) : ℝ := (((-(1 : ℝ)) ^ z) * (qInv w))
noncomputable def wts.face.go (x : ℕ → ℕ → ℝ) (r : ℕ) (z : ℕ) (f : ℕ → ℕ → ℕ → ℝ) (j : ℕ) (a : ℕ) (w : ℕ) : ℝ := (((((qL * ((wts.xs x) r (j + (1 : ℕ)) a)) + (((wts.face.go.c z w) * (Nat.cast a : ℝ)) * ((wts.xs x) r (j + (1 : ℕ)) (a - (1 : ℕ))))) * ((wts.ys x) r (j + (1 : ℕ)) w)) * (f (j + (1 : ℕ)) (0 : ℕ) (0 : ℕ))) + ((wts.face.go.c z w) * ((f j a w) - ((((wts.xs x) r j a) * ((wts.ys x) r j w)) * (f j (0 : ℕ) (0 : ℕ))))))
noncomputable def wts.face.f3 (x : ℕ → ℕ → ℝ) (r : ℕ) (z : ℕ) (k : ℕ) (m : ℕ) (j : ℕ) (a : ℕ) (w : ℕ) : ℝ := (if ((3 : ℕ) < k) then ((wts.face.go x r z) (wts.face.f4 x r) j (a + (mEx k m (3 : ℕ))) (w + (1 : ℕ))) else ((wts.face.f4 x r) j a w))
noncomputable def wts.face.f2 (x : ℕ → ℕ → ℝ) (r : ℕ) (z : ℕ) (k : ℕ) (m : ℕ) (j : ℕ) (a : ℕ) (w : ℕ) : ℝ := (if ((2 : ℕ) < k) then ((wts.face.go x r z) (wts.face.f3 x r z k m) j (a + (mEx k m (2 : ℕ))) (w + (1 : ℕ))) else ((wts.face.f4 x r) j a w))
noncomputable def wts.face.f1 (x : ℕ → ℕ → ℝ) (r : ℕ) (z : ℕ) (k : ℕ) (m : ℕ) (j : ℕ) (a : ℕ) (w : ℕ) : ℝ := (if ((1 : ℕ) < k) then ((wts.face.go x r z) (wts.face.f2 x r z k m) j (a + (mEx k m (1 : ℕ))) (w + (1 : ℕ))) else ((wts.face.f4 x r) j a w))
noncomputable def wts.face (N : ℕ) (x : ℕ → ℕ → ℝ) (r : ℕ) (z : ℕ) (k : ℕ) (m : ℕ) : ℝ := (((Nat.cast (cFall N k) : ℝ) * ((wts.ys x) r ((5 : ℕ) * z) (N - k))) * (if ((0 : ℕ) < k) then ((wts.face.go x r z) (wts.face.f1 x r z k m) (0 : ℕ) (mEx k m (0 : ℕ)) (1 : ℕ)) else ((wts.face.f4 x r) (0 : ℕ) (0 : ℕ) (0 : ℕ))))
noncomputable def wts.size (N : ℕ) (b : ℕ) : ℕ := (if ((N < (b % (5 : ℕ))) ∨ (((30 : ℕ) ≤ b) ∧ ((cK ((b / (5 : ℕ)) - (6 : ℕ))) ≠ (b % (5 : ℕ))))) then (0 : ℕ) else (mCnt (b % (5 : ℕ)) (if ((b < (10 : ℕ)) ∨ (((20 : ℕ) ≤ b) ∧ (b < (55 : ℕ)))) then (dI N (1 : ℕ)) else ((wts.E N) - (b % (5 : ℕ))))))
noncomputable def wts.any (N : ℕ) (x : ℕ → ℕ → ℝ) (iv : ℕ → ℕ → ℝ) (r : ℕ) (b : ℕ) (m : ℕ) : ℝ := (if (b < (15 : ℕ)) then ((wts.mon x) r (b / (5 : ℕ)) (b % (5 : ℕ)) m) else (if (b < (20 : ℕ)) then ((wts.dub x) r (b % (5 : ℕ)) m) else (if (b < (30 : ℕ)) then ((wts.face N x) r ((b / (5 : ℕ)) - (4 : ℕ)) (b % (5 : ℕ)) m) else ((wts.lap N x iv) r ((b / (5 : ℕ)) - (6 : ℕ)) m))))
noncomputable def ids.ap (len : ℕ → ℕ → ℕ → ℕ) (get : ℕ → ℕ → ℕ → ℝ) (W : ℕ → ℕ → ℝ) (o : ℕ) (f : ℕ) (k : ℕ) (a : ℕ) : ℝ := (∑ m ∈ Finset.range (len o f k), ((get o f m) * (W (((5 : ℕ) * a) + k) m)))
noncomputable def ids.P (len : ℕ → ℕ → ℕ → ℕ) (get : ℕ → ℕ → ℕ → ℝ) (W : ℕ → ℕ → ℝ) (o : ℕ) (k : ℕ) : ℝ := ((ids.ap len get W) o (3 : ℕ) k (3 : ℕ))
noncomputable def ids.chi (len : ℕ → ℕ → ℕ → ℕ) (get : ℕ → ℕ → ℕ → ℝ) (W : ℕ → ℕ → ℝ) (f : ℕ) : ℝ := (∑ k ∈ Finset.range (5 : ℕ), ((ids.ap len get W) (((5 : ℕ) * f) + k) (2 : ℕ) k ((6 : ℕ) + k)))
noncomputable def ids.sq (len : ℕ → ℕ → ℕ → ℕ) (get : ℕ → ℕ → ℕ → ℝ) (W : ℕ → ℕ → ℝ) (z : ℕ) : ℝ := (((ids.chi len get W) ((2 : ℕ) + z)) + (∑ l ∈ Finset.range (19 : ℕ), ((qVol (l + (5 : ℕ))) * ((ids.ap len get W) (((50 : ℕ) + ((20 : ℕ) * z)) + l) (2 : ℕ) (cK (l + (5 : ℕ))) ((11 : ℕ) + l)))))
noncomputable def ids.fc (N : ℕ) (len : ℕ → ℕ → ℕ → ℕ) (get : ℕ → ℕ → ℕ → ℝ) (W : ℕ → ℕ → ℝ) (f : ℕ) (z : ℕ) : ℝ := (∑ k ∈ Finset.range (N + (1 : ℕ)), ((ids.ap len get W) (((5 : ℕ) * f) + k) z k ((4 : ℕ) + z)))
noncomputable def ids.leaf (Z : ℝ → Prop) (len : ℕ → ℕ → ℕ → ℕ) (get : ℕ → ℕ → ℕ → ℝ) (W : ℕ → ℕ → ℝ) (mon : ℕ → ℕ → ℕ → ℝ) (z : ℕ) (l : ℕ) (k : ℕ) : Prop := ((Z (((ids.ap len get W) (((50 : ℕ) + ((20 : ℕ) * z)) + l) (2 : ℕ) k (2 : ℕ)) - ((ids.P len get W) (((50 : ℕ) + ((20 : ℕ) * z)) + l) k))) ∧ (Z ((∑ m ∈ Finset.range (len (((30 : ℕ) + ((5 : ℕ) * z)) + k) (0 : ℕ) k), ((get (((30 : ℕ) + ((5 : ℕ) * z)) + k) (0 : ℕ) m) * (mon (l + (3 : ℕ)) k m))) - ((ids.P len get W) (((90 : ℕ) + ((20 : ℕ) * z)) + l) k))))
noncomputable def ids (Z : ℝ → Prop) (N : ℕ) (len : ℕ → ℕ → ℕ → ℕ) (get : ℕ → ℕ → ℕ → ℝ) (x : ℕ → ℝ) (W : ℕ → ℕ → ℝ) (mon : ℕ → ℕ → ℕ → ℝ) : Prop := ((∀ f : ℕ, f < (10 : ℕ) → (∀ k : ℕ, k < (5 : ℕ) → (∀ a : ℕ, a < (3 : ℕ) → (Z (((ids.ap len get W) (((5 : ℕ) * f) + k) a k a) - ((ids.P len get W) (((5 : ℕ) * f) + k) k)))))) ∧ (∀ z : ℕ, z < (2 : ℕ) → (∀ l : ℕ, l < (19 : ℕ) → ((ids.leaf Z len get W mon) z l (cK (l + (5 : ℕ)))))) ∧ (Z (((ids.sq len get W) (0 : ℕ)) - (((((ids.chi len get W) (0 : ℕ)) * ((ids.chi len get W) (0 : ℕ))) - (((ids.chi len get W) (1 : ℕ)) * ((ids.chi len get W) (1 : ℕ)))) * (qIFac N)))) ∧ (Z (((ids.sq len get W) (1 : ℕ)) + ((((2 : ℝ) * ((ids.chi len get W) (0 : ℕ))) * ((ids.chi len get W) (1 : ℕ))) * (qIFac N)))) ∧ (Z ((∑ l ∈ Finset.range (19 : ℕ), ((qVol (l + (5 : ℕ))) * (W (((5 : ℕ) * ((11 : ℕ) + l)) + (cK (l + (5 : ℕ)))) (0 : ℕ)))) - (∑ k ∈ Finset.range (5 : ℕ), (W (((5 : ℕ) * ((6 : ℕ) + k)) + k) (0 : ℕ))))) ∧ (∀ z : ℕ, z < (2 : ℕ) → (∀ a : ℕ, a < (2 : ℕ) → (Z (((ids.fc N len get W) (((2 : ℕ) + ((4 : ℕ) * a)) + z) (0 : ℕ)) - ((ids.fc N len get W) (((4 : ℕ) + ((4 : ℕ) * a)) + z) (1 : ℕ)))))) ∧ (∀ z : ℕ, z < (2 : ℕ) → (Z (((ids.fc N len get W) z (0 : ℕ)) - (∑ f ∈ Finset.range (31 : ℕ), (((x ((10 : ℕ) + ((cY N f (4 : ℕ)) % (5 : ℕ)))) * (prod4 N (fun (i : ℕ) => (x ((4 : ℕ) + ((cY N f i) % (6 : ℕ))))))) * ((ids.P len get W) (((130 : ℕ) + ((32 : ℕ) * z)) + f) ((cY N f (4 : ℕ)) % (5 : ℕ)))))))))
noncomputable def dLev.bk (N : ℕ) (a : ℕ) : ℕ := (lB N ((2 : ℕ) + a))
noncomputable def dLev.D (N : ℕ) (a : ℕ) : ℕ := (dI N (a / (2 : ℕ)))
noncomputable def dLev.letter (n : ℕ) (c : ℕ) (k : ℕ) : ℝ := ((((qBin n k) * ((-(1 : ℝ)) ^ k)) * ((Nat.cast ((63 : ℕ) - ((2 : ℕ) * c)) : ℝ) ^ (n - k))) * ((1 : ℝ) / (2 : ℝ) ^ (((6 : ℕ) * n) + (6 : ℕ))))
noncomputable def dOut.ip (len : ℕ → ℕ → ℕ → ℕ) (get : ℕ → ℕ → ℕ → ℝ) (o : ℕ) (p : ℕ) (k : ℕ) : ℝ := (∑ m ∈ Finset.range (min (len o (3 : ℕ) k) (len p (3 : ℕ) k)), (((Nat.cast (∏ i ∈ Finset.range k, (((2 : ℕ) * (mSum k m i)) + (k - i))) : ℝ) * (get o (3 : ℕ) m)) * (get p (3 : ℕ) m)))
noncomputable def dOut.w (N : ℕ) (k : ℕ) : ℝ := ((Nat.cast (cFall N k) : ℝ) * (((2 : ℝ) * qL) ^ k))
noncomputable def dOut.nr (N : ℕ) (len : ℕ → ℕ → ℕ → ℕ) (get : ℕ → ℕ → ℕ → ℝ) (f : ℕ) : ℝ := (∑ k ∈ Finset.range (5 : ℕ), (((dOut.w N) k) * ((dOut.ip len get) (((5 : ℕ) * f) + k) (((5 : ℕ) * f) + k) k)))
noncomputable def dOut.ovk.r (N : ℕ) (a : ℕ) (k : ℕ) : ℕ := (bS (lB N ((2 : ℕ) + a)) (0 : ℕ) k)
noncomputable def dOut.ovk.p (u : ℕ) (f : ℕ) (a : ℕ) (k : ℕ) (i : ℕ) : ℝ := (qVec ((mv (pM u (0 : ℕ)) ((6 : ℕ) + a)) + (f % (2 : ℕ))) k i)
noncomputable def dOut.ovk (N : ℕ) (u : ℕ) (len : ℕ → ℕ → ℕ → ℕ) (get : ℕ → ℕ → ℕ → ℝ) (V : ℕ → ℕ → ℕ → ℕ → ℝ) (f : ℕ) (a : ℕ) (k : ℕ) : ℝ := (∑ m ∈ Finset.range (len (((5 : ℕ) * f) + k) (0 : ℕ) k), ((get (((5 : ℕ) * f) + k) (0 : ℕ) m) * (∑ i ∈ Finset.range (dOut.ovk.r N a k), (((dOut.ovk.p u f a k) i) * (V a k m i)))))
noncomputable def dOut.ov (N : ℕ) (u : ℕ) (len : ℕ → ℕ → ℕ → ℕ) (get : ℕ → ℕ → ℕ → ℝ) (V : ℕ → ℕ → ℕ → ℕ → ℝ) (f : ℕ) (a : ℕ) : ℝ := (∑ k ∈ Finset.range (N + (1 : ℕ)), (((dOut.w N) k) * ((dOut.ovk N u len get V) f a k)))
noncomputable def dOut.lf (N : ℕ) (len : ℕ → ℕ → ℕ → ℕ) (get : ℕ → ℕ → ℕ → ℝ) (o : ℕ) (p : ℕ) : ℝ := (∑ l ∈ Finset.range (19 : ℕ), ((((dOut.w N) (cK (l + (5 : ℕ)))) * (qVol (l + (5 : ℕ)))) * ((dOut.ip len get) (o + l) (p + l) (cK (l + (5 : ℕ))))))
noncomputable def dOut.Y (N : ℕ) (u : ℕ) (len : ℕ → ℕ → ℕ → ℕ) (get : ℕ → ℕ → ℕ → ℝ) (V : ℕ → ℕ → ℕ → ℕ → ℝ) (i : ℕ) : ℝ := (∑ z ∈ Finset.range (2 : ℕ), (if (i = (0 : ℕ)) then (((dOut.nr N len get) z) - ((2 : ℝ) * ((dOut.ov N u len get V) z (0 : ℕ)))) else (if (i = (1 : ℕ)) then (((dOut.nr N len get) ((4 : ℕ) + z)) - ((2 : ℝ) * ((dOut.ov N u len get V) ((4 : ℕ) + z) (2 : ℕ)))) else (if (i = (2 : ℕ)) then (((dOut.nr N len get) ((8 : ℕ) + z)) - ((2 : ℝ) * ((dOut.ov N u len get V) ((8 : ℕ) + z) (3 : ℕ)))) else (if (i = (3 : ℕ)) then ((dOut.lf N len get) ((50 : ℕ) + ((20 : ℕ) * z)) ((50 : ℕ) + ((20 : ℕ) * z))) else (if (i = (4 : ℕ)) then ((((dOut.ov N u len get V) z (1 : ℕ)) + ((dOut.ov N u len get V) ((4 : ℕ) + z) (3 : ℕ))) + ((dOut.lf N len get) ((50 : ℕ) + ((20 : ℕ) * z)) ((90 : ℕ) + ((20 : ℕ) * z)))) else (∑ f ∈ Finset.range (31 : ℕ), ((zz (bulk ((pM u (4 : ℕ)) + f))) * ((dOut.ip len get) (((130 : ℕ) + ((32 : ℕ) * z)) + f) (((130 : ℕ) + ((32 : ℕ) * z)) + f) ((cY N f (4 : ℕ)) % (5 : ℕ)))))))))))
noncomputable def dCls.node (cl : ℕ) (e : ℕ) : ℕ := ((pI cl ((8 : ℕ) + (e % (792 : ℕ)))) % (pI cl (0 : ℕ)))
abbrev dCls.psz (cl : ℕ) := (prog.sz cl)
noncomputable def dCls.len (N : ℕ) (cl : ℕ) (o : ℕ) (f : ℕ) (k : ℕ) : ℕ := (if (k ≤ N) then (min ((dCls.psz cl) ((dCls.node cl) (((4 : ℕ) * o) + f))) (mCnt k (dCap N o))) else (0 : ℕ))
noncomputable def dense.N (jb : ℕ) : ℕ := (dJ jb (0 : ℕ))
noncomputable def dense.pt (rnd : ℕ → ℕ → ℕ) (r : ℕ) (i : ℕ) : ℕ := (rnd r i)
noncomputable def dense.x (rnd : ℕ → ℕ → ℕ) (r : ℕ) (i : ℕ) : ℝ := (Nat.cast ((dense.pt rnd) r i) : ℝ)
noncomputable def dense.iv (rnd : ℕ → ℕ → ℕ) (jb : ℕ) (r : ℕ) (f : ℕ) : ℝ := (sinv (∑ i ∈ Finset.range (dense.N jb), ((cF (dense.N jb) f i) * ((dense.pt rnd) r i))))
abbrev dense.cls.mode.mget (cl : ℕ) (u : ℕ) := (prog.mach.get cl u)
abbrev dense.cls.node (cl : ℕ) := (dCls.node cl)
noncomputable def dense.cls.mode.get (cl : ℕ) (u : ℕ) (o : ℕ) (f : ℕ) (m : ℕ) : ℝ := ((dense.cls.mode.mget cl u) ((dense.cls.node cl) (((4 : ℕ) * o) + f)) m)
noncomputable def dense.cls.mode.n (cl : ℕ) (u : ℕ) : ℕ := ((pI cl (4 : ℕ)) + u)
abbrev dense.cls.len (jb : ℕ) (cl : ℕ) := (dCls.len (dense.N jb) cl)
abbrev wts.wget (N : ℕ) (x : ℕ → ℕ → ℝ) (iv : ℕ → ℕ → ℝ) := (memo.get (wts.size N) (wts.any N x iv))
abbrev dense.wget (rnd : ℕ → ℕ → ℕ) (jb : ℕ) := (wts.wget (dense.N jb) (dense.x rnd) (dense.iv rnd jb))
abbrev dense.mon (rnd : ℕ → ℕ → ℕ) := (wts.mon (dense.x rnd))
abbrev dLev.get (N : ℕ) := (words.run.get (4 : ℕ) N (dLev.bk N) (dLev.D N) (1 : ℕ) dLev.letter)
abbrev dense.vget (jb : ℕ) := (dLev.get (dense.N jb))
abbrev dense.cls.mode.oY (jb : ℕ) (cl : ℕ) (u : ℕ) := (dOut.Y (dense.N jb) (dense.cls.mode.n cl u) (dense.cls.len jb cl) (dense.cls.mode.get cl u) (dense.vget jb))
noncomputable def dense.cls.mode (Z : ℝ → Prop) (rnd : ℕ → ℕ → ℕ) (jb : ℕ) (cl : ℕ) (u : ℕ) : Prop := ((∀ r : ℕ, r < (4 : ℕ) → (ids Z (dense.N jb) (dense.cls.len jb cl) (dense.cls.mode.get cl u) ((dense.x rnd) r) ((dense.wget rnd jb) r) ((dense.mon rnd) r))) ∧ (∀ i : ℕ, i < (6 : ℕ) → (Z ((((dense.cls.mode.oY jb cl u) i) * (bigNum (pM (dense.cls.mode.n cl u) (5 : ℕ)) (40 : ℕ))) - (bigNum (pM (dense.cls.mode.n cl u) ((6 : ℕ) + i)) (100 : ℕ))))))
noncomputable def dense.cls (Z : ℝ → Prop) (rnd : ℕ → ℕ → ℕ) (jb : ℕ) (cl : ℕ) : Prop := (∀ u : ℕ, u < (pI cl (5 : ℕ)) → ((dense.cls.mode Z rnd jb cl) u))
noncomputable def dense (Z : ℝ → Prop) (rnd : ℕ → ℕ → ℕ) (jb : ℕ) : Prop := (∀ c : ℕ, c < (dJ jb (2 : ℕ)) → ((dense.cls Z rnd jb) ((dJ jb (1 : ℕ)) + c)))
theorem dense.sim (p_ q_ j_2605DenseN : ℕ) (d_) (_ : Prm p_) (_ : Prm q_) : SimP (dense (Zr p_ q_) (Numerics.rpt d_) j_2605DenseN) (Numerics.dense_ p_ q_ d_ j_2605DenseN) := by sim
class DenseN : Prop where
 cone : (∀ l : ℕ, l < (24 : ℕ) → (∀ j : ℕ, j < (cK l) → ((((0 : ℕ) < (cTop l j)) ∧ ((cTop l j) ≤ (4 : ℕ))) ∧ ((0 : ℕ) < (∑ i ∈ Finset.range (cK l), ((cM l i j) - (if (j = (0 : ℕ)) then (0 : ℕ) else (cM l i (j - (1 : ℕ))))))) ∧ (∀ i : ℕ, i < (cK l) → ((((cM l j (i - (1 : ℕ))) ≤ (cM l j i)) ∧ ((cM l j i) ≤ (cTop l j))) ∧ (((4 : ℕ) < l) ∨ ((cM l j i) = (if (j ≤ i) then (1 : ℕ) else (0 : ℕ)))))))))
 perm : (∀ N : ℕ, N < (5 : ℕ) → (∀ c : ℕ, c < (cFall N N) → ((N < (2 : ℕ)) ∨ ((∀ i : ℕ, i < N → (((cP N c i) < N) ∧ (∀ j : ℕ, j < i → ((cP N c i) ≠ (cP N c j))))) ∧ (∀ b : ℕ, b < c → ((0 : ℕ) < (∑ i ∈ Finset.range N, ((cP N c i) - (cP N b i))))) ∧ (∀ l : ℕ, l < (24 : ℕ) → (∀ j : ℕ, j < (cK l) → (((cX N c l j) < (nForm N)) ∧ (∀ i : ℕ, i < N → ((N < (cK l)) ∨ ((cF N (cX N c l j) (cP N c i)) = (if (i < (cK l)) then (cM l j i) else (0 : ℕ))))))))))))
 form : (∀ N : ℕ, N < (5 : ℕ) → ((N < (2 : ℕ)) ∨ ((∀ f : ℕ, f < (nForm N) → (((0 : ℕ) < (∑ i ∈ Finset.range N, (cF N f i))) ∧ ((∑ i ∈ Finset.range N, (cF N f i)) ≤ (10 : ℕ)))) ∧ (((0 : ℕ) < (dI N (0 : ℕ))) ∧ ((dI N (0 : ℕ)) ≤ (dI N (1 : ℕ))) ∧ ((dI N (1 : ℕ)) ≤ (dI N (2 : ℕ))) ∧ ((dI N (2 : ℕ)) ≤ (80 : ℕ))) ∧ (((nForm N) * (dPow N)) ≤ (2200 : ℕ)))))
 cap : (∀ cl : ℕ, cl < nCl → (((0 : ℕ) < (pI cl (0 : ℕ))) ∧ (∀ e : ℕ, e < (792 : ℕ) → (∀ i : ℕ, i < (5 : ℕ) → ((pV cl ((pI cl ((8 : ℕ) + e)) % (pI cl (0 : ℕ))) i) ≤ ((dHt i) / (if ((e < (40 : ℕ)) ∧ ((e % (4 : ℕ)) = (2 : ℕ))) then (2 : ℕ) else (1 : ℕ))))))))
theorem DenseN.ok (h : DenseN.Facts) : DenseN where
 cone := by refine Eq.mpr ?_ h.1; bridge [cK.raw, cTop.raw, cM.raw]
 perm := by refine Eq.mpr ?_ h.2.1; bridge [cFall.raw, cP.raw, cK.raw, cX.raw, nForm.raw, cF.raw, cM.raw]
 form := by refine Eq.mpr ?_ h.2.2.1; bridge [nForm.raw, cF.raw, dI.raw, dPow.raw]
 cap := by refine Eq.mpr ?_ h.2.2.2.1; bridge [nCl.raw, pI.raw, pV.raw, dHt.raw]
end

section -- ProdN
noncomputable def grI (i0_ : ℕ) (i1_ : ℕ) := (Numerics.grI_ i0_ i1_)
theorem grI.raw (i0_ : ℕ) (i1_ : ℕ) : (grI i0_ i1_) = (Numerics.grI_ i0_ i1_) := (rfl)
attribute [irreducible] grI
noncomputable def grOf (i0_ : ℕ) := (Numerics.grOf_ i0_)
theorem grOf.raw (i0_ : ℕ) : (grOf i0_) = (Numerics.grOf_ i0_) := (rfl)
attribute [irreducible] grOf
noncomputable def nGrp : ℕ := (grI (0 : ℕ) (5 : ℕ))
theorem nGrp.raw : (nGrp) = Numerics.nGrp_ := by bridge [nGrp, Numerics.nGrp_, grI.raw]
noncomputable def nPow : ℕ := (sK (0 : ℕ) (4 : ℕ))
theorem nPow.raw : (nPow) = Numerics.nPow_ := by bridge [nPow, Numerics.nPow_, sK.raw]
noncomputable def nDen : ℕ := (dJ (0 : ℕ) (3 : ℕ))
theorem nDen.raw : (nDen) = Numerics.nDen_ := by bridge [nDen, Numerics.nDen_, dJ.raw]
noncomputable abbrev uHas (u : ℕ) (a : ℕ) (b : ℕ) : Prop := (has ((440 : ℕ) + u) (1 : ℕ) ((2 : ℕ) * a) ((2 : ℕ) * b))
noncomputable def uIp (u : ℕ) (a : ℕ) (b : ℕ) : ℂ := (clm ((440 : ℕ) + u) (1 : ℕ) ((2 : ℕ) * a) ((2 : ℕ) * b))
theorem uIp.raw (u : ℕ) (a : ℕ) (b : ℕ) : ((uIp u a b)).re = (Numerics.uIp_r u a b) ∧ ((uIp u a b)).im = (Numerics.uIp_i u a b) := by bridge [uIp, Numerics.uIp_r, Numerics.uIp_i, clm.raw]
noncomputable def uSq (u : ℕ) (a : ℕ) : ℝ := (bhi (uIp u a a))
theorem uSq.raw (u : ℕ) (a : ℕ) : ((uSq u a)) = (Numerics.uSq_ u a) := by bridge [uSq, Numerics.uSq_, nAct.raw, uIp.raw, bhi.raw]
noncomputable def sTask (g : ℕ) (a : ℕ) (h : ℕ) : ℕ := (Numerics.sTask_ g a h)
theorem sTask.raw (g : ℕ) (a : ℕ) (h : ℕ) : ((sTask g a h)) = (Numerics.sTask_ g a h) := (rfl)
attribute [irreducible] sTask
noncomputable abbrev sRun (g : ℕ) (a : ℕ) : Prop := (∀ h : ℕ, h < (sH g) → (((sTask g a h) < nPow) ∧ (((sK (sTask g a h) (0 : ℕ)) ≤ g) ∧ (g < ((sK (sTask g a h) (0 : ℕ)) + (sK (sTask g a h) (1 : ℕ))))) ∧ ((sK (sTask g a h) (2 : ℕ)) = a) ∧ ((sK (sTask g a h) (3 : ℕ)) = h) ∧ ((sN (sK (sTask g a h) (0 : ℕ))) = (sN g)) ∧ ((sD (sK (sTask g a h) (0 : ℕ))) = (sD g)) ∧ ((0 : ℝ) < (bigNum (sP g a h (0 : ℕ)) (30 : ℕ)))))
noncomputable abbrev sOK (g : ℕ) : Prop := ((((sD g) ≤ (4 : ℕ)) ∨ ((sN g) < (8 : ℕ))) ∧ (∀ u : ℕ, u < (sM g) → ((((sU g) + u) < nAct) ∧ ((aN ((sU g) + u)) = (sN g)))))
noncomputable def sSq (g : ℕ) (a : ℕ) : ℝ := ((sY g a) + (∑ u ∈ Finset.range (sM g), ((sWt g u a) * (uSq ((sU g) + u) ((6 : ℕ) + a)))))
theorem sSq.raw (g : ℕ) (a : ℕ) : ((sSq g a)) = (Numerics.sSq_ g a) := by bridge [sSq, Numerics.sSq_, sY.raw, sM.raw, sAE.raw, sWt, sU.raw, uSq.raw]
noncomputable abbrev isDen (g : ℕ) : Prop := ((grI g (1 : ℕ)) = (1 : ℕ))
noncomputable def dnX (g : ℕ) : ℕ := ((pI ((dJ (grI g (0 : ℕ)) (1 : ℕ)) + (grI g (2 : ℕ))) (4 : ℕ)) + (grI g (3 : ℕ)))
theorem dnX.raw (g : ℕ) : ((dnX g)) = (Numerics.dnX_ g) := by bridge [dnX, Numerics.dnX_, grI.raw, dJ.raw, pI.raw]
noncomputable def dnY (n : ℕ) (i : ℕ) : ℝ := ((bigNum (pM n ((6 : ℕ) + i)) (100 : ℕ)) / (bigNum (pM n (5 : ℕ)) (40 : ℕ)))
theorem dnY.raw (n : ℕ) (i : ℕ) : ((dnY n i)) = (Numerics.dnY_ n i) := by bridge [dnY, Numerics.dnY_, pM.raw, bulk.raw, zz, bigNum]
noncomputable def dnW (n : ℕ) (f : ℕ) : ℝ := (zz (bulk ((pM n (4 : ℕ)) + f)))
theorem dnW.raw (n : ℕ) (f : ℕ) : ((dnW n f)) = (Numerics.dnW_ n f) := by bridge [dnW, Numerics.dnW_, pM.raw, bulk.raw, zz]
noncomputable def grU (g : ℕ) : ℕ := (if (isDen g) then (pM (dnX g) (0 : ℕ)) else (sU (grI g (0 : ℕ))))
theorem grU.raw (g : ℕ) : ((grU g)) = (Numerics.grU_ g) := by bridge [grU, Numerics.grU_, grI.raw, isDen, dnX.raw, pM.raw, sU.raw]
noncomputable def grM (g : ℕ) : ℕ := (if (isDen g) then (1 : ℕ) else (sM (grI g (0 : ℕ))))
theorem grM.raw (g : ℕ) : ((grM g)) = (Numerics.grM_ g) := by bridge [grM, Numerics.grM_, grI.raw, isDen, sM.raw]
noncomputable def grA (g : ℕ) (u : ℕ) (a : ℕ) : ℝ := (if (isDen g) then (1 : ℝ) else (sWt (grI g (0 : ℕ)) u a))
theorem grA.raw (g : ℕ) (u : ℕ) (a : ℕ) : ((grA g u a)) = (Numerics.grA_ g u a) := by bridge [grA, Numerics.grA_, grI.raw, isDen, sAE.raw, sWt]
noncomputable def grB (g : ℕ) (u : ℕ) : ℝ := (if (isDen g) then (((dnY (dnX g) (5 : ℕ)) + (∑ f ∈ Finset.range (31 : ℕ), (((1 : ℝ) / (Nat.cast (Nat.factorial ((cY (aN (grU g)) f (4 : ℕ)) % (5 : ℕ))) : ℝ)) / (dnW (dnX g) f)))) / (2 : ℝ)) else (sB (grI g (0 : ℕ)) u))
theorem grB.raw (g : ℕ) (u : ℕ) : ((grB g u)) = (Numerics.grB_ g u) := by bridge [grB, Numerics.grB_, grI.raw, isDen, dnX.raw, dnY.raw, grU.raw, aN.raw, cY.raw, dnW.raw, sB.raw]
noncomputable def grR (g : ℕ) : ℝ := (if (isDen g) then ((dnY (dnX g) (0 : ℕ)) + (uSq (grU g) (6 : ℕ))) else (sSq (grI g (0 : ℕ)) (0 : ℕ)))
theorem grR.raw (g : ℕ) : ((grR g)) = (Numerics.grR_ g) := by bridge [grR, Numerics.grR_, nGrp.raw, grI.raw, isDen, dnX.raw, dnY.raw, grU.raw, uSq.raw, sSq.raw]
noncomputable def grE (g : ℕ) : ℝ := (if (isDen g) then (((Real.sqrt ((dnY (dnX g) (1 : ℕ)) + (uSq (grU g) (8 : ℕ)))) + (Real.sqrt (dnY (dnX g) (3 : ℕ)))) ^ (2 : ℕ)) else (sSq (grI g (0 : ℕ)) (2 : ℕ)))
theorem grE.raw (g : ℕ) : ((grE g)) = (Numerics.grE_ g) := by bridge [grE, Numerics.grE_, nGrp.raw, grI.raw, isDen, dnX.raw, dnY.raw, grU.raw, uSq.raw, sSq.raw]
noncomputable def grV (g : ℕ) : ℂ := (if (isDen g) then (Complex.mk (dnY (dnX g) (4 : ℕ)) ((Real.sqrt (dnY (dnX g) (3 : ℕ))) * (Real.sqrt ((dnY (dnX g) (2 : ℕ)) + (uSq (grU g) (9 : ℕ)))))) else (Complex.ofReal ((-((sY (grI g (0 : ℕ)) (1 : ℕ)) + (sY (grI g (0 : ℕ)) (3 : ℕ)))) / (2 : ℝ))))
theorem grV.raw (g : ℕ) : ((grV g)).re = (Numerics.grV_r g) ∧ ((grV g)).im = (Numerics.grV_i g) := by bridge [grV, Numerics.grV_r, Numerics.grV_i, grI.raw, isDen, dnX.raw, dnY.raw, grU.raw, uSq.raw, sY.raw]
noncomputable def uA (u : ℕ) (a : ℕ) : ℝ := (grA (grOf u) (u - (grU (grOf u))) a)
theorem uA.raw (u : ℕ) (a : ℕ) : ((uA u a)) = (Numerics.uA_ u a) := by bridge [uA, Numerics.uA_, grOf.raw, grU.raw, grA.raw]
noncomputable def uTV (u : ℕ) : ℝ := (grB (grOf u) (u - (grU (grOf u))))
theorem uTV.raw (u : ℕ) : ((uTV u)) = (Numerics.uTV_ u) := by bridge [uTV, Numerics.uTV_, nAct.raw, grOf.raw, grU.raw, grB.raw]
noncomputable abbrev inTr (u : ℕ) : Prop := (((aN u) < (8 : ℕ)) ∧ (((sU (aN u)) ≤ u) ∧ (u < ((sU (aN u)) + (sM (aN u))))))
noncomputable def trB (N : ℕ) : ℝ := (∑ p ∈ Finset.range sT, (((Real.exp (sPi p)) / sTot) * ((Real.exp (-((al N) * (Real.log (sZ p))))) * (((sTV p) / (sCo p (32 : ℕ) (0 : ℕ))) ^ N))))
theorem trB.raw (N : ℕ) : ((trB N)) = (Numerics.trB_ N) := by bridge [trB, Numerics.trB_, nL.raw, sT.raw, sPi.raw, sTot.raw, al.raw, sZ.raw, sTV.raw, sE.raw, zz, sCo]
noncomputable def trA (u : ℕ) : ℝ := (if (inTr u) then (sWt (aN u) (u - (sU (aN u))) (0 : ℕ)) else (1 : ℝ))
theorem trA.raw (u : ℕ) : ((trA u)) = (Numerics.trA_ u) := by bridge [trA, Numerics.trA_, aN.raw, sU.raw, sM.raw, inTr, sAE.raw, sWt]
noncomputable def trE (u : ℕ) : ℝ := (if (inTr u) then (∑ p ∈ Finset.range sT, (‖((sC0 (aN u) (u - (sU (aN u))) p) - (sC (aN u) (u - (sU (aN u))) p))‖ * ((sTV p) ^ (aN u)))) else ((trB (aN u)) + (Real.sqrt (uSq u (6 : ℕ)))))
theorem trE.raw (u : ℕ) : ((trE u)) = (Numerics.trE_ u) := by bridge [trE, Numerics.trE_, nAct.raw, aN.raw, sU.raw, sM.raw, inTr, sT.raw, sC0.raw, sC.raw, sTV.raw, trB.raw, uSq.raw]
class ProdN : Prop where
 claims : (∀ u : ℕ, u < nAct → ((∀ a : ℕ, a < (10 : ℕ) → (uHas u a a)) ∧ (uHas u (0 : ℕ) (6 : ℕ)) ∧ (uHas u (0 : ℕ) (5 : ℕ)) ∧ (uHas u (3 : ℕ) (8 : ℕ)) ∧ (uHas u (4 : ℕ) (9 : ℕ)) ∧ (uHas u (2 : ℕ) (7 : ℕ)) ∧ (uHas u (1 : ℕ) (2 : ℕ)) ∧ (uHas u (0 : ℕ) (2 : ℕ)) ∧ (uHas u (2 : ℕ) (6 : ℕ)) ∧ (uHas u (6 : ℕ) (7 : ℕ)) ∧ (uHas u (4 : ℕ) (8 : ℕ)) ∧ (uHas u (8 : ℕ) (9 : ℕ)) ∧ (uHas u (2 : ℕ) (5 : ℕ)) ∧ (uHas u (0 : ℕ) (10 : ℕ))))
 cover : ((∀ u : ℕ, u < nAct → (((grOf u) < nGrp) ∧ (((grU (grOf u)) ≤ u) ∧ (u < ((grU (grOf u)) + (grM (grOf u))))))) ∧ (∀ g : ℕ, g < nGrp → (∀ u : ℕ, u < (grM g) → ((((grU g) + u) < nAct) ∧ ((grOf ((grU g) + u)) = g)))))
 pow : (∀ g : ℕ, g < nGrp → ((isDen g) ∨ ((sOK (grI g (0 : ℕ))) ∧ (∀ a : ℕ, a < (4 : ℕ) → (sRun (grI g (0 : ℕ)) a)))))
 den : (∀ g : ℕ, g < nGrp → ((¬(isDen g)) ∨ (((grI g (0 : ℕ)) < nDen) ∧ ((dJ (grI g (0 : ℕ)) (0 : ℕ)) = (aN (grU g))) ∧ (((1 : ℕ) < (aN (grU g))) ∧ ((aN (grU g)) < (5 : ℕ))) ∧ ((grI g (2 : ℕ)) < (dJ (grI g (0 : ℕ)) (2 : ℕ))) ∧ (((dJ (grI g (0 : ℕ)) (1 : ℕ)) + (grI g (2 : ℕ))) < nCl) ∧ ((grI g (3 : ℕ)) < (pI ((dJ (grI g (0 : ℕ)) (1 : ℕ)) + (grI g (2 : ℕ))) (5 : ℕ))) ∧ ((0 : ℝ) < (bigNum (pM (dnX g) (5 : ℕ)) (40 : ℕ))) ∧ (∀ f : ℕ, f < (31 : ℕ) → ((0 : ℝ) < (dnW (dnX g) f))))))
 trial : (((0 : ℕ) < sT) ∧ (∀ p : ℕ, p < sT → (((sJ p (3 : ℕ)) = (sD (0 : ℕ))) ∧ ((0 : ℝ) < (sCo p (32 : ℕ) (0 : ℕ))) ∧ ((sBad p) ≤ (0 : ℝ)))) ∧ (∀ g : ℕ, g < (8 : ℕ) → ((sOK g) ∧ (sRun g (0 : ℕ)) ∧ ((sN g) = g) ∧ (((sM g) = (0 : ℕ)) ∨ (((sR g) = sT) ∧ ((sV g) = (0 : ℕ)))))))
 deg : ((∀ g : ℕ, g < (sI (0 : ℕ) (10 : ℕ)) → (∀ p : ℕ, p < (sR g) → ((sJ ((sV g) + p) (3 : ℕ)) = (sD g)))) ∧ ((8 : ℕ) ≤ (sI (0 : ℕ) (10 : ℕ))) ∧ (∀ g : ℕ, g < nGrp → ((isDen g) ∨ ((grI g (0 : ℕ)) < (sI (0 : ℕ) (10 : ℕ))))))
theorem ProdN.ok (h : ProdN.Facts) : ProdN where
 claims := by refine Eq.mpr ?_ h.1; bridge [nAct.raw, clJ.raw, clQ.raw, has.j, nJob.raw, Numerics.A0_29ProdN, has.q, jQ.raw, Numerics.A0_30ProdN, Numerics.A0_31ProdN, jK.raw, Numerics.A0_32ProdN, jX.raw, Numerics.A0_33ProdN, Numerics.A0_34ProdN, jM.raw, jV.raw, clV.raw, Numerics.A0_36ProdN, Numerics.A0_37ProdN, Numerics.A0_38ProdN, has, uHas, Numerics.A0_44ProdN, Numerics.A0_45ProdN, Numerics.A0_46ProdN, Numerics.A0_47ProdN, Numerics.A0_48ProdN, Numerics.A0_49ProdN, Numerics.A0_51ProdN, Numerics.A0_52ProdN, Numerics.A0_53ProdN, Numerics.A0_59ProdN, Numerics.A0_60ProdN, Numerics.A0_61ProdN, Numerics.A0_62ProdN, Numerics.A0_63ProdN, Numerics.A0_64ProdN, Numerics.A0_66ProdN, Numerics.A0_67ProdN, Numerics.A0_68ProdN, Numerics.A0_74ProdN, Numerics.A0_75ProdN, Numerics.A0_76ProdN, Numerics.A0_77ProdN, Numerics.A0_78ProdN, Numerics.A0_79ProdN, Numerics.A0_81ProdN, Numerics.A0_82ProdN, Numerics.A0_83ProdN, Numerics.A0_89ProdN, Numerics.A0_90ProdN, Numerics.A0_91ProdN, Numerics.A0_92ProdN, Numerics.A0_93ProdN, Numerics.A0_94ProdN, Numerics.A0_96ProdN, Numerics.A0_97ProdN, Numerics.A0_98ProdN, Numerics.A0_104ProdN, Numerics.A0_105ProdN, Numerics.A0_106ProdN, Numerics.A0_107ProdN, Numerics.A0_108ProdN, Numerics.A0_109ProdN, Numerics.A0_111ProdN, Numerics.A0_112ProdN, Numerics.A0_113ProdN, Numerics.A0_119ProdN, Numerics.A0_120ProdN, Numerics.A0_121ProdN, Numerics.A0_122ProdN, Numerics.A0_123ProdN, Numerics.A0_124ProdN, Numerics.A0_126ProdN, Numerics.A0_127ProdN, Numerics.A0_128ProdN, Numerics.A0_134ProdN, Numerics.A0_135ProdN, Numerics.A0_136ProdN, Numerics.A0_137ProdN, Numerics.A0_138ProdN, Numerics.A0_139ProdN, Numerics.A0_141ProdN, Numerics.A0_142ProdN, Numerics.A0_143ProdN, Numerics.A0_149ProdN, Numerics.A0_150ProdN, Numerics.A0_151ProdN, Numerics.A0_152ProdN, Numerics.A0_153ProdN, Numerics.A0_154ProdN, Numerics.A0_156ProdN, Numerics.A0_157ProdN, Numerics.A0_158ProdN, Numerics.A0_164ProdN, Numerics.A0_165ProdN, Numerics.A0_166ProdN, Numerics.A0_167ProdN, Numerics.A0_168ProdN, Numerics.A0_169ProdN, Numerics.A0_171ProdN, Numerics.A0_172ProdN, Numerics.A0_173ProdN, Numerics.A0_179ProdN, Numerics.A0_180ProdN, Numerics.A0_181ProdN, Numerics.A0_182ProdN, Numerics.A0_183ProdN, Numerics.A0_184ProdN, Numerics.A0_186ProdN, Numerics.A0_187ProdN, Numerics.A0_188ProdN, Numerics.A0_194ProdN, Numerics.A0_195ProdN, Numerics.A0_196ProdN, Numerics.A0_197ProdN, Numerics.A0_198ProdN, Numerics.A0_199ProdN, Numerics.A0_201ProdN, Numerics.A0_202ProdN, Numerics.A0_203ProdN, Numerics.A0_209ProdN, Numerics.A0_210ProdN, Numerics.A0_211ProdN, Numerics.A0_212ProdN, Numerics.A0_213ProdN, Numerics.A0_214ProdN, Numerics.A0_216ProdN, Numerics.A0_217ProdN, Numerics.A0_218ProdN, Numerics.A0_224ProdN, Numerics.A0_225ProdN, Numerics.A0_226ProdN, Numerics.A0_227ProdN, Numerics.A0_228ProdN, Numerics.A0_229ProdN, Numerics.A0_231ProdN, Numerics.A0_232ProdN, Numerics.A0_233ProdN]
 cover := by refine Eq.mpr ?_ h.2.1; bridge [nAct.raw, grOf.raw, nGrp.raw, grU.raw, grM.raw]
 pow := by refine Eq.mpr ?_ h.2.2.1; bridge [nGrp.raw, grI.raw, isDen, sD.raw, Numerics.A0_274ProdN, sN.raw, Numerics.A0_275ProdN, sM.raw, sU.raw, nAct.raw, Numerics.A0_277ProdN, aN.raw, Numerics.A0_278ProdN, Numerics.A0_279ProdN, Numerics.A0_280ProdN, sOK, sH.raw, sTask.raw, nPow.raw, Numerics.A0_284ProdN, sK.raw, Numerics.A0_285ProdN, Numerics.A0_286ProdN, Numerics.A0_287ProdN, Numerics.A0_288ProdN, Numerics.A0_289ProdN, Numerics.A0_290ProdN, Numerics.A0_291ProdN, Numerics.A0_292ProdN, Numerics.A0_293ProdN, Numerics.A0_294ProdN, sP.raw, bulk.raw, zz, bigNum, Numerics.A0_299ProdN, Numerics.A0_300ProdN, sRun]
 den := by refine Eq.mpr ?_ h.2.2.2.1; bridge [nGrp.raw, grI.raw, isDen, nDen.raw, dJ.raw, grU.raw, aN.raw, nCl.raw, pI.raw, dnX.raw, pM.raw, bulk.raw, zz, bigNum, Numerics.A0_306ProdN, dnW.raw]
 trial := by refine Eq.mpr ?_ h.2.2.2.2.1; bridge [sT.raw, sJ.raw, sD.raw, sE.raw, zz, sCo, Numerics.A0_324ProdN, sBad.raw, sN.raw, sM.raw, sU.raw, nAct.raw, aN.raw, sOK, sH.raw, sTask.raw, nPow.raw, sK.raw, sP.raw, bulk.raw, bigNum, Numerics.A0_332ProdN, sRun, sR.raw, sV.raw]
 deg := by refine Eq.mpr ?_ h.2.2.2.2.2.1; /-> ⊢ ((∀ g < sI 0 10, ∀ p < sR g, sJ (sV g + p) 3 = sD g) ∧ 8 ≤ sI 0 10 ∧ ∀ g < nGrp, isDen g ∨ grI g 0 < sI 0 10) = ((∀ g_333ProdN < Numerics.sI_ 0 10, ∀ p_334ProdN < Numerics.sR_ g_333ProdN, Numerics.sJ_ (Numerics.sV_ g_333ProdN + p_334ProdN) 3 = Numerics.sD_ g_333ProdN) ∧ 8 ≤ Numerics.sI_ 0 10 ∧ ∀ g_335ProdN < Numerics.nGrp_, Numerics.grI_ g_335ProdN 1 = 1 ∨ Numerics.grI_ g_335ProdN 0 < Numerics.sI_ 0 10) -/ bridge [sI.raw, sR.raw, sV.raw, sJ.raw, sD.raw, nGrp.raw, grI.raw, isDen]
end

section -- EdgeN
noncomputable def csK (cs : ℕ) : ℕ := (if (cs < (3 : ℕ)) then cs else (cs - (2 : ℕ)))
theorem csK.raw (cs : ℕ) : ((csK cs)) = (Numerics.csK_ cs) := by bridge [csK, Numerics.csK_, ]
noncomputable def aE (u : ℕ) : ℝ := (Real.exp ((Complex.re (aKa u)) * L0))
theorem aE.raw (u : ℕ) : ((aE u)) = (Numerics.aE_ u) := by bridge [aE, Numerics.aE_, nAll.raw, aKa.raw, L0.raw]
noncomputable def aT (u : ℕ) : ℝ := (‖(aK u)‖ * (if ((aN u) = (0 : ℕ)) then (((aE u) + (1 : ℝ)) / ‖(aS u)‖) else (((aE u) - (1 : ℝ)) / (Complex.re (aKa u)))))
theorem aT.raw (u : ℕ) : ((aT u)) = (Numerics.aT_ u) := by bridge [aT, Numerics.aT_, nAll.raw, aK.raw, aN.raw, aE.raw, aS.raw, aKa.raw]
noncomputable def aG (u : ℕ) : ℝ := (meG (aN u) (am u))
theorem aG.raw (u : ℕ) : ((aG u)) = (Numerics.aG_ u) := by bridge [aG, Numerics.aG_, aN.raw, am.raw, meG.raw]
noncomputable def uDist (u : ℕ) (a : ℕ) (b : ℕ) (c : ℝ) : ℝ := (Real.sqrt (((uSq u a) + ((c ^ (2 : ℕ)) * (uSq u b))) + (bhi (bmul (Complex.ofReal ((-(2 : ℝ)) * c)) (uIp u a b)))))
theorem uDist.raw (u : ℕ) (a : ℕ) (b : ℕ) (c : ℝ) : ((uDist u a b c)) = (Numerics.uDist_ u a b c) := by bridge [uDist, Numerics.uDist_, uSq.raw, uIp.raw, bmul.raw, bhi.raw]
noncomputable def uN (u : ℕ) (k : ℕ) : ℝ := (if (k < (2 : ℕ)) then (uDist u (0 : ℕ) (6 : ℕ) (1 : ℝ)) else (if (k = (2 : ℕ)) then (uDist u (0 : ℕ) (5 : ℕ) (1 : ℝ)) else (if (k = (3 : ℕ)) then (uDist u (3 : ℕ) (8 : ℕ) (1 : ℝ)) else (if (k = (4 : ℕ)) then (uDist u (4 : ℕ) (9 : ℕ) (1 : ℝ)) else (if (k = (5 : ℕ)) then (uDist u (2 : ℕ) (7 : ℕ) (-(0.5 : ℝ))) else (uDist u (1 : ℕ) (2 : ℕ) (1 : ℝ)))))))
theorem uN.raw (u : ℕ) (k : ℕ) : ((uN u k)) = (Numerics.uN_ u k) := by bridge [uN, Numerics.uN_, nAct.raw, uDist.raw]
noncomputable def uBe (u : ℕ) : ℂ := (uF u (0 : ℕ) (0 : ℕ))
theorem uBe.raw (u : ℕ) : ((uBe u)).re = (Numerics.uBe_r u) ∧ ((uBe u)).im = (Numerics.uBe_i u) := by bridge [uBe, Numerics.uBe_r, Numerics.uBe_i, uF.raw]
noncomputable def uKB (u : ℕ) : ℂ := (((aK u) * ((uBe u) * (uBe u))) / (aS u))
theorem uKB.raw (u : ℕ) : ((uKB u)).re = (Numerics.uKB_r u) ∧ ((uKB u)).im = (Numerics.uKB_i u) := by bridge [uKB, Numerics.uKB_r, Numerics.uKB_i, aK.raw, uBe.raw, aS.raw]
noncomputable def uT0 (u : ℕ) : ℂ := ((((Complex.ofReal (3 : ℝ)) * (uIp u (0 : ℕ) (2 : ℕ))) + (uIp u (4 : ℕ) (8 : ℕ))) + (bneg ((((((Complex.ofReal (2 : ℝ)) * (uIp u (2 : ℕ) (6 : ℕ))) + (uIp u (6 : ℕ) (7 : ℕ))) + (uIp u (8 : ℕ) (9 : ℕ))) + (uIp u (2 : ℕ) (5 : ℕ))) + (Complex.ofReal (Complex.re ((uKB u) * (uBe u)))))))
theorem uT0.raw (u : ℕ) : ((uT0 u)).re = (Numerics.uT0_r u) ∧ ((uT0 u)).im = (Numerics.uT0_i u) := by bridge [uT0, Numerics.uT0_r, Numerics.uT0_i, uIp.raw, uKB.raw, uBe.raw, bneg.raw]
noncomputable def phiC : ℂ := (((Complex.ofReal (3 : ℝ)) * totV0) + (bneg ((∑ u ∈ Finset.range nAct, (uT0 u)) + (∑ g ∈ Finset.range nGrp, (grV g)))))
theorem phiC.raw : (phiC).re = Numerics.phiC_r ∧ (phiC).im = Numerics.phiC_i := by bridge [phiC, Numerics.phiC_r, Numerics.phiC_i, totV0.raw, nAct.raw, uT0.raw, nGrp.raw, grV.raw, bneg.raw]
noncomputable def lamC : ℂ := (totFW + (bneg ((Complex.ofReal L0) * (∑ u ∈ Finset.range nAct, (uIp u (0 : ℕ) (10 : ℕ))))))
theorem lamC.raw : (lamC).re = Numerics.lamC_r ∧ (lamC).im = Numerics.lamC_i := by bridge [lamC, Numerics.lamC_r, Numerics.lamC_i, totFW.raw, L0.raw, nAct.raw, uIp.raw, bneg.raw]
noncomputable def uKs (u : ℕ) : ℝ := (‖(aK u)‖ / ‖(aS u)‖)
theorem uKs.raw (u : ℕ) : ((uKs u)) = (Numerics.uKs_ u) := by bridge [uKs, Numerics.uKs_, nAct.raw, aK.raw, aS.raw]
noncomputable def uE1 (u : ℕ) (r : ℝ) (e : ℝ) (o : ℝ) : ℝ := ((((aT u) + (uKs u)) * (e + ((uN u (3 : ℕ)) * o))) + (((uKs u) * ((uTV u) + ‖(uBe u)‖)) * (r + ((uN u (1 : ℕ)) * o))))
theorem uE1.raw (u : ℕ) (r : ℝ) (e : ℝ) (o : ℝ) : ((uE1 u r e o)) = (Numerics.uE1_ u r e o) := by bridge [uE1, Numerics.uE1_, aT.raw, uKs.raw, uN.raw, uTV.raw, uBe.raw]
noncomputable def uX (r : ℕ) (u : ℕ) : ℝ := (if ((aN u) < (3 : ℕ)) then ((Real.sqrt (∑ j ∈ Finset.range ((aN u) + (1 : ℕ)), ((Nat.cast (Nat.choose (aN u) j) : ℝ) * (((elR r j (fun (i : ℕ) => (Complex.re (aW u i)))) ^ (2 : ℕ)) + ((elR r j (fun (i : ℕ) => (Complex.im (aW u i)))) ^ (2 : ℕ)))))) + ((aG u) * (tvF r (aN u)))) else (0 : ℝ))
theorem uX.raw (r : ℕ) (u : ℕ) : ((uX r u)) = (Numerics.uX_ r u) := by bridge [uX, Numerics.uX_, nAct.raw, aN.raw, aW.raw, nT.raw, rho.raw, dMax.raw, iXi.raw, elR, aG.raw, tvF.raw]
noncomputable def uRm (u : ℕ) : ℝ := (Real.sqrt ((grR (grOf u)) / (uA u (0 : ℕ))))
theorem uRm.raw (u : ℕ) : ((uRm u)) = (Numerics.uRm_ u) := by bridge [uRm, Numerics.uRm_, grOf.raw, grR.raw, uA.raw]
noncomputable def uEm (u : ℕ) : ℝ := (Real.sqrt ((grE (grOf u)) / (uA u (2 : ℕ))))
theorem uEm.raw (u : ℕ) : ((uEm u)) = (Numerics.uEm_ u) := by bridge [uEm, Numerics.uEm_, grOf.raw, grE.raw, uA.raw]
noncomputable def probe.Bf (u : ℕ) : ℝ := (tvF (1 : ℕ) (aN u))
noncomputable def probe.Bx (u : ℕ) : ℝ := ((probe.Bf u) * ((1 : ℝ) + (aG u)))
noncomputable def probe.D (u : ℕ) : ℝ := (((probe.Bf u) + (uTV u)) * ((uX (1 : ℕ) u) + ((uRm u) + (uN u (1 : ℕ)))))
noncomputable def probe.lev (u : ℕ) : ℂ := (if (u < nAct) then ((uIp u (0 : ℕ) (2 : ℕ)) + (Complex.mk (-(Complex.re ((uKB u) * (uBe u)))) (((((aT u) * (probe.D u)) + (uE1 u (uRm u) (uEm u) (1 : ℝ))) * (probe.Bx u)) + (((Real.sqrt (uSq u (2 : ℕ))) + ‖(uKB u)‖) * (uX (1 : ℕ) u))))) else (Complex.mk (0 : ℝ) (((aT u) * ((probe.Bf u) ^ (2 : ℕ))) * (probe.Bx u))))
noncomputable def probe.one (u : ℕ) : ℂ := (if (u < nAct) then ((uIp u (0 : ℕ) (10 : ℕ)) + (Complex.mk (0 : ℝ) (‖(aC u)‖ * ((((probe.D u) + (uEm u)) * (probe.Bx u)) + ((Real.sqrt (uSq u (8 : ℕ))) * (uX (1 : ℕ) u)))))) else (Complex.mk (0 : ℝ) ((‖(aC u)‖ * ((probe.Bf u) ^ (2 : ℕ))) * (probe.Bx u))))
noncomputable def probe.c (u : ℕ) : ℂ := (((aC u) * ((Complex.ofReal (1 : ℝ)) - (Complex.exp (-((aKa u) / (Complex.ofReal (100000 : ℝ))))))) * (Complex.ofReal (100000 : ℝ)))
noncomputable def probe.nil (u : ℕ) : ℂ := (if (u < nAct) then (Complex.mk (Complex.re ((probe.c u) * (((uBe u) * (uBe u)) * (uBe u)))) ((‖(probe.c u)‖ * (((probe.Bx u) + ‖(uBe u)‖) ^ (2 : ℕ))) * (uX (1 : ℕ) u))) else (Complex.mk (0 : ℝ) ((‖(probe.c u)‖ * ((probe.Bf u) ^ (2 : ℕ))) * (probe.Bx u))))
noncomputable def momOne : ℝ := ((∑ u ∈ Finset.range nAll, (if ((aN u) < (3 : ℕ)) then ((Nat.cast ((aN u) ^ (2 : ℕ)) : ℝ) * (bhi (probe.lev u))) else (0 : ℝ))) + (0.000000000001 : ℝ))
theorem momOne.raw : (momOne) = Numerics.momOne_ := by bridge [momOne, Numerics.momOne_, nAll.raw, aN.raw, tvF.raw, probe.Bf, aG.raw, uTV.raw, uX.raw, uRm.raw, uN.raw, nAct.raw, uIp.raw, uKB.raw, uBe.raw, aT.raw, probe.D, uEm.raw, uE1.raw, probe.Bx, uSq.raw, aC.raw, aKa.raw, probe.c, probe.lev, bhi.raw, Numerics.A0_84EdgeN]
noncomputable def qSlope : ℝ := ((-(y0 * (∑ u ∈ Finset.range nAll, (if ((aN u) = (0 : ℕ)) then (bhi (probe.nil u)) else (if ((aN u) = (1 : ℕ)) then (bhi (probe.one u)) else (0 : ℝ)))))) - (0.000011 : ℝ))
theorem qSlope.raw : (qSlope) = Numerics.qSlope_ := by bridge [qSlope, Numerics.qSlope_, y0.raw, nAll.raw, aN.raw, tvF.raw, probe.Bf, aG.raw, uTV.raw, uX.raw, uRm.raw, uN.raw, nAct.raw, uIp.raw, uKB.raw, uBe.raw, aT.raw, probe.D, uEm.raw, uE1.raw, probe.Bx, uSq.raw, aC.raw, aKa.raw, probe.c, probe.nil, bhi.raw, probe.one, Numerics.A0_130EdgeN]
noncomputable def exI (i0_ : ℕ) := (Numerics.exI_ i0_)
theorem exI.raw (i0_ : ℕ) : (exI i0_) = (Numerics.exI_ i0_) := (rfl)
attribute [irreducible] exI
noncomputable def psD (i0_ : ℕ) (i1_ : ℕ) := (Numerics.psD_ i0_ i1_)
theorem psD.raw (i0_ : ℕ) (i1_ : ℕ) : (psD i0_ i1_) = (Numerics.psD_ i0_ i1_) := (rfl)
attribute [irreducible] psD
noncomputable def psF (i0_ : ℕ) (i1_ : ℕ) := (Numerics.psF_ i0_ i1_)
theorem psF.raw (i0_ : ℕ) (i1_ : ℕ) : (psF i0_ i1_) = (Numerics.psF_ i0_ i1_) := (rfl)
attribute [irreducible] psF
noncomputable def exC (i0_ : ℕ) (i1_ : ℕ) (i2_ : ℕ) := (Numerics.exC_ i0_ i1_ i2_)
theorem exC.raw (i0_ : ℕ) (i1_ : ℕ) (i2_ : ℕ) : (exC i0_ i1_ i2_) = (Numerics.exC_ i0_ i1_ i2_) := (rfl)
attribute [irreducible] exC
noncomputable def exYD (i0_ : ℕ) (i1_ : ℕ) (i2_ : ℕ) (i3_ : ℕ) := (Numerics.exYD_ i0_ i1_ i2_ i3_)
theorem exYD.raw (i0_ : ℕ) (i1_ : ℕ) (i2_ : ℕ) (i3_ : ℕ) : (exYD i0_ i1_ i2_ i3_) = (Numerics.exYD_ i0_ i1_ i2_ i3_) := (rfl)
attribute [irreducible] exYD
noncomputable def exL (i0_ : ℕ) (i1_ : ℕ) := (Numerics.exL_ i0_ i1_)
theorem exL.raw (i0_ : ℕ) (i1_ : ℕ) : (exL i0_ i1_) = (Numerics.exL_ i0_ i1_) := (rfl)
attribute [irreducible] exL
noncomputable def exH (i0_ : ℕ) := (Numerics.exH_ i0_)
theorem exH.raw (i0_ : ℕ) : (exH i0_) = (Numerics.exH_ i0_) := (rfl)
attribute [irreducible] exH
noncomputable def nEx (N : ℕ) : ℕ := (if (N < (2 : ℕ)) then (exI N) else (0 : ℕ))
theorem nEx.raw (N : ℕ) : ((nEx N)) = (Numerics.nEx_ N) := by bridge [nEx, Numerics.nEx_, exI.raw]
noncomputable def nWv : ℕ := (exI (2 : ℕ))
theorem nWv.raw : (nWv) = Numerics.nWv_ := by bridge [nWv, Numerics.nWv_, exI.raw]
noncomputable def nPs : ℕ := ((exI (3 : ℕ)) + (1 : ℕ))
theorem nPs.raw : (nPs) = Numerics.nPs_ := by bridge [nPs, Numerics.nPs_, exI.raw]
noncomputable def nDi : ℕ := (exI (4 : ℕ))
theorem nDi.raw : (nDi) = Numerics.nDi_ := by bridge [nDi, Numerics.nDi_, exI.raw]
noncomputable def nCo : ℕ := (exI (5 : ℕ))
theorem nCo.raw : (nCo) = Numerics.nCo_ := by bridge [nCo, Numerics.nCo_, exI.raw]
noncomputable def wvO (j : ℝ) : ℝ := ((j - (Nat.cast (exI (6 : ℕ)) : ℝ)) * (Real.pi / (37.2 : ℝ)))
theorem wvO.raw (j : ℝ) : ((wvO j)) = (Numerics.wvO_ j) := by bridge [wvO, Numerics.wvO_, exI.raw]
noncomputable def wvB (j : ℕ) : ℝ := (((1 : ℝ) - (((-(1 : ℝ)) ^ (j + (exI (6 : ℕ)))) * (Real.exp (-(18.6 : ℝ))))) / ((74.4 : ℝ) * (((1 : ℝ) / (4 : ℝ)) + ((wvO (Nat.cast j : ℝ)) ^ (2 : ℕ)))))
theorem wvB.raw (j : ℕ) : ((wvB j)) = (Numerics.wvB_ j) := by bridge [wvB, Numerics.wvB_, nWv.raw, exI.raw, wvO.raw]
noncomputable def wvN (j : ℕ) : ℝ := (Real.sqrt ((1 : ℝ) + ((12.4 : ℝ) * (((1 : ℝ) / (4 : ℝ)) + ((wvO (Nat.cast j : ℝ)) ^ (2 : ℕ))))))
theorem wvN.raw (j : ℕ) : ((wvN j)) = (Numerics.wvN_ j) := by bridge [wvN, Numerics.wvN_, nWv.raw, wvO.raw]
noncomputable def psiF (q : ℕ) (c : ℕ) (x : ℝ) : ℝ := ((∑ k ∈ Finset.range nDi, ((psD q (k + (1 : ℕ))) * (Real.cos ((psF k (1 : ℕ)) + ((psF k (0 : ℕ)) * (lnX c x)))))) + (if (c < (32 : ℕ)) then (0 : ℝ) else (psD q (0 : ℕ))))
theorem psiF.raw (q : ℕ) (c : ℕ) (x : ℝ) : ((psiF q c x)) = (Numerics.psiF_ q c x) := by bridge [psiF, Numerics.psiF_, nDi.raw, psD.raw, psF.raw, lnX.raw]
noncomputable def psiN (q : ℕ) (c : ℕ) (k : ℕ) : ℝ := (psiF q c (lnN k))
theorem psiN.raw (q : ℕ) (c : ℕ) (k : ℕ) : ((psiN q c k)) = (Numerics.psiN_ q c k) := by bridge [psiN, Numerics.psiN_, nPs.raw, lnP.raw, lnN.raw, psiF.raw]
noncomputable def exV (b : ℕ) (m : ℕ) (g : ℕ) (a : ℕ) : ℂ := (if (b = (0 : ℕ)) then (uF (aX (1 : ℕ) m) g a) else (if (b = (1 : ℕ)) then (uD (aX (1 : ℕ) m) (1 : ℕ) g a) else (uD (aX (1 : ℕ) m) (8 : ℕ) g a)))
theorem exV.raw (b : ℕ) (m : ℕ) (g : ℕ) (a : ℕ) : ((exV b m g a)).re = (Numerics.exV_r b m g a) ∧ ((exV b m g a)).im = (Numerics.exV_i b m g a) := by bridge [exV, Numerics.exV_r, Numerics.exV_i, aX.raw, uF.raw, uD.raw]
noncomputable def exP (b : ℕ) (m : ℕ) (c : ℕ) (k : ℕ) : ℂ := (∑ a ∈ Finset.range (bS (gB1 b) (0 : ℕ) (1 : ℕ)), ((exV b m (1 : ℕ) a) * (Complex.ofReal (gP1 b c k a))))
theorem exP.raw (b : ℕ) (m : ℕ) (c : ℕ) (k : ℕ) : ((exP b m c k)).re = (Numerics.exP_r b m c k) ∧ ((exP b m c k)).im = (Numerics.exP_i b m c k) := by bridge [exP, Numerics.exP_r, Numerics.exP_i, nEx.raw, gB1.raw, bS.raw, exV.raw, gP1.raw]
noncomputable def exF (b : ℕ) (m : ℕ) (c : ℕ) (x : ℝ) : ℂ := (if (c < (32 : ℕ)) then (∑ k ∈ Finset.range (12 : ℕ), ((exP b m c k) * (Complex.ofReal (x ^ k)))) else (Complex.ofReal (0 : ℝ)))
theorem exF.raw (b : ℕ) (m : ℕ) (c : ℕ) (x : ℝ) : ((exF b m c x)).re = (Numerics.exF_r b m c x) ∧ ((exF b m c x)).im = (Numerics.exF_i b m c x) := by bridge [exF, Numerics.exF_r, Numerics.exF_i, exP.raw]
noncomputable def fnB (b : ℕ) (n : ℕ) : ℂ := (if (b = (0 : ℕ)) then (Complex.ofReal (1 : ℝ)) else (if (b = (1 : ℕ)) then ((exV (1 : ℕ) n (0 : ℕ) (0 : ℕ)) - (((Complex.ofReal L0) * (starRingEnd ℂ (aC (aX (1 : ℕ) n)))) * (exV (2 : ℕ) n (0 : ℕ) (0 : ℕ)))) else (exV (0 : ℕ) n (0 : ℕ) (0 : ℕ))))
theorem fnB.raw (b : ℕ) (n : ℕ) : ((fnB b n)).re = (Numerics.fnB_r b n) ∧ ((fnB b n)).im = (Numerics.fnB_i b n) := by bridge [fnB, Numerics.fnB_r, Numerics.fnB_i, exV.raw, L0.raw, aX.raw, aC.raw]
noncomputable def fnF (b : ℕ) (n : ℕ) (c : ℕ) (x : ℝ) : ℂ := (if (b = (0 : ℕ)) then ((Complex.mk ((1 : ℝ) / (2 : ℝ)) (wvO (Nat.cast n : ℝ))) * (Complex.exp (Complex.mk (0 : ℝ) ((wvO (Nat.cast n : ℝ)) * (lnX c x))))) else (if (b = (1 : ℕ)) then ((exF (1 : ℕ) n c x) - (((Complex.ofReal L0) * (starRingEnd ℂ (aC (aX (1 : ℕ) n)))) * (exF (2 : ℕ) n c x))) else (exF (0 : ℕ) n c x)))
theorem fnF.raw (b : ℕ) (n : ℕ) (c : ℕ) (x : ℝ) : ((fnF b n c x)).re = (Numerics.fnF_r b n c x) ∧ ((fnF b n c x)).im = (Numerics.fnF_i b n c x) := by bridge [fnF, Numerics.fnF_r, Numerics.fnF_i, wvO.raw, lnX.raw, exF.raw, L0.raw, aX.raw, aC.raw]
noncomputable def nFn (b : ℕ) : ℕ := (if (b = (0 : ℕ)) then nWv else (nEx (1 : ℕ)))
theorem nFn.raw (b : ℕ) : ((nFn b)) = (Numerics.nFn_ b) := by bridge [nFn, Numerics.nFn_, nWv.raw, nEx.raw]
noncomputable def fnN (b : ℕ) (n : ℕ) (c : ℕ) (k : ℕ) : ℂ := (if (n < (nFn b)) then (fnF b n c (lnN k)) else (Complex.ofReal (0 : ℝ)))
theorem fnN.raw (b : ℕ) (n : ℕ) (c : ℕ) (k : ℕ) : ((fnN b n c k)).re = (Numerics.fnN_r b n c k) ∧ ((fnN b n c k)).im = (Numerics.fnN_i b n c k) := by bridge [fnN, Numerics.fnN_r, Numerics.fnN_i, nWv.raw, nEx.raw, lnP.raw, nFn.raw, lnN.raw, fnF.raw]
noncomputable def fnU (b : ℕ) (n : ℕ) (q : ℕ) : ℂ := (if (q = (0 : ℕ)) then (starRingEnd ℂ (fnB b n)) else (∑ c ∈ Finset.range (33 : ℕ), (∑ k ∈ Finset.range lnP, ((Complex.ofReal ((lnW c k) * (psiN q c k))) * (starRingEnd ℂ (fnN b n c k))))))
theorem fnU.raw (b : ℕ) (n : ℕ) (q : ℕ) : ((fnU b n q)).re = (Numerics.fnU_r b n q) ∧ ((fnU b n q)).im = (Numerics.fnU_i b n q) := by bridge [fnU, Numerics.fnU_r, Numerics.fnU_i, nWv.raw, nEx.raw, nPs.raw, fnB.raw, lnP.raw, lnW.raw, psiN.raw, fnN.raw]
noncomputable def fnE (b : ℕ) (n : ℕ) : ℝ := (Real.sqrt ((lnInt (fun (c : ℕ) (k : ℕ) => (‖((fnN b n c k) - (∑ q ∈ Finset.range nPs, ((starRingEnd ℂ (fnU b n q)) * (Complex.ofReal (psiN q c k)))))‖ ^ (2 : ℕ)))) + (0.00000000001 : ℝ)))
theorem fnE.raw (b : ℕ) (n : ℕ) : ((fnE b n)) = (Numerics.fnE_ b n) := by bridge [fnE, Numerics.fnE_, nWv.raw, nEx.raw, fnN.raw, nPs.raw, fnU.raw, psiN.raw, lnP.raw, lnW.raw, lnInt]
noncomputable def exHat (m : ℕ) (j : ℕ) : ℂ := ((fnB (2 : ℕ) m) + (∑ c ∈ Finset.range (33 : ℕ), (∑ k ∈ Finset.range lnP, ((Complex.ofReal (lnW c k)) * ((starRingEnd ℂ (fnN (0 : ℕ) j c k)) * (fnN (2 : ℕ) m c k))))))
theorem exHat.raw (m : ℕ) (j : ℕ) : ((exHat m j)).re = (Numerics.exHat_r m j) ∧ ((exHat m j)).im = (Numerics.exHat_i m j) := by bridge [exHat, Numerics.exHat_r, Numerics.exHat_i, nEx.raw, nWv.raw, fnB.raw, lnP.raw, lnW.raw, fnN.raw]
noncomputable def psiG (p : ℕ) (q : ℕ) : ℝ := ((Nat.cast (if ((p + q) = (0 : ℕ)) then (1 : ℕ) else (0 : ℕ)) : ℝ) + (lnInt (fun (c : ℕ) (k : ℕ) => ((psiN p c k) * (psiN q c k)))))
theorem psiG.raw (p : ℕ) (q : ℕ) : ((psiG p q)) = (Numerics.psiG_ p q) := by bridge [psiG, Numerics.psiG_, nPs.raw, psiN.raw, lnP.raw, lnW.raw, lnInt]
noncomputable def wvGap (m : ℕ) : ℝ := (min (-((wvO (-(1 : ℝ))) + (Complex.im (ms (1 : ℕ) m)))) ((wvO (Nat.cast nWv : ℝ)) + (Complex.im (ms (1 : ℕ) m))))
theorem wvGap.raw (m : ℕ) : ((wvGap m)) = (Numerics.wvGap_ m) := by bridge [wvGap, Numerics.wvGap_, wvO.raw, ms.raw, nWv.raw]
noncomputable def kdA (kd : ℕ) : ℕ := (if (kd = (2 : ℕ)) then (2 : ℕ) else (1 : ℕ))
theorem kdA.raw (kd : ℕ) : ((kdA kd)) = (Numerics.kdA_ kd) := by bridge [kdA, Numerics.kdA_, ]
noncomputable def kdS (kd : ℕ) : ℝ := (if (kd = (0 : ℕ)) then (-(3 : ℝ)) else (3 : ℝ))
theorem kdS.raw (kd : ℕ) : ((kdS kd)) = (Numerics.kdS_ kd) := by bridge [kdS, Numerics.kdS_, ]
noncomputable def kdX (kd : ℕ) : ℝ := (Nat.cast (if (kd = (0 : ℕ)) then (4 : ℕ) else (kd - (1 : ℕ))) : ℝ)
theorem kdX.raw (kd : ℕ) : ((kdX kd)) = (Numerics.kdX_ kd) := by bridge [kdX, Numerics.kdX_, ]
noncomputable def kdB (kd : ℕ) (r : ℕ) (u : ℕ) : ℝ := (((Nat.cast (kdA kd) : ℝ) * (tvF r (aN u))) + ((Nat.cast ((3 : ℕ) - (kdA kd)) : ℝ) * (uTV u)))
theorem kdB.raw (kd : ℕ) (r : ℕ) (u : ℕ) : ((kdB kd r u)) = (Numerics.kdB_ kd r u) := by bridge [kdB, Numerics.kdB_, kdA.raw, aN.raw, tvF.raw, uTV.raw]
noncomputable def kdR (kd : ℕ) (u : ℕ) : ℝ := (((Nat.cast (kdA kd) : ℝ) * (uX (0 : ℕ) u)) + ((Nat.cast ((3 : ℕ) - (kdA kd)) : ℝ) * ((uRm u) + (uN u (1 : ℕ)))))
theorem kdR.raw (kd : ℕ) (u : ℕ) : ((kdR kd u)) = (Numerics.kdR_ kd u) := by bridge [kdR, Numerics.kdR_, kdA.raw, uX.raw, uRm.raw, uN.raw]
noncomputable def exK (u : ℕ) (w : ℝ) : ℂ := ((aK u) * (((Complex.exp (((aKa u) + (Complex.mk (0 : ℝ) w)) * (Complex.ofReal L0))) - (Complex.ofReal (1 : ℝ))) / ((aKa u) + (Complex.mk (0 : ℝ) w))))
theorem exK.raw (u : ℕ) (w : ℝ) : ((exK u w)).re = (Numerics.exK_r u w) ∧ ((exK u w)).im = (Numerics.exK_i u w) := by bridge [exK, Numerics.exK_r, Numerics.exK_i, aK.raw, aKa.raw, L0.raw]
noncomputable def exT (kd : ℕ) (m : ℕ) : ℝ := ((‖(aK (aX (1 : ℕ) m))‖ * (((aE (aX (1 : ℕ) m)) + (1 : ℝ)) / (wvGap m))) * (kdB kd (0 : ℕ) (aX (1 : ℕ) m)))
theorem exT.raw (kd : ℕ) (m : ℕ) : ((exT kd m)) = (Numerics.exT_ kd m) := by bridge [exT, Numerics.exT_, aX.raw, aK.raw, aE.raw, wvGap.raw, kdB.raw]
noncomputable def exA (kd : ℕ) (m : ℕ) (j : ℕ) : ℂ := (((Complex.ofReal ((kdS kd) * (wvB j))) * (exK (aX (1 : ℕ) m) (wvO (Nat.cast j : ℝ)))) * (exHat m j))
theorem exA.raw (kd : ℕ) (m : ℕ) (j : ℕ) : ((exA kd m j)).re = (Numerics.exA_r kd m j) ∧ ((exA kd m j)).im = (Numerics.exA_i kd m j) := by bridge [exA, Numerics.exA_r, Numerics.exA_i, nEx.raw, nWv.raw, kdS.raw, wvB.raw, aX.raw, wvO.raw, exK.raw, exHat.raw]
noncomputable def exB (kd : ℕ) (m : ℕ) (j : ℕ) : ℝ := ((wvB j) * ((‖(exK (aX (1 : ℕ) m) (wvO (Nat.cast j : ℝ)))‖ * (((wvN j) * (kdR kd (aX (1 : ℕ) m))) + (0.000000000001 : ℝ))) - (exT kd m)))
theorem exB.raw (kd : ℕ) (m : ℕ) (j : ℕ) : ((exB kd m j)) = (Numerics.exB_ kd m j) := by bridge [exB, Numerics.exB_, nEx.raw, nWv.raw, wvB.raw, aX.raw, wvO.raw, exK.raw, wvN.raw, kdR.raw, exT.raw]
noncomputable def exM (kd : ℕ) (m : ℕ) : ℝ := ((exT kd m) + (∑ j ∈ Finset.range nWv, ((‖(exA kd m j)‖ + (abs (exB kd m j))) * ((fnE (0 : ℕ) j) * (((2 : ℝ) * (wvN j)) + (fnE (0 : ℕ) j))))))
theorem exM.raw (kd : ℕ) (m : ℕ) : ((exM kd m)) = (Numerics.exM_ kd m) := by bridge [exM, Numerics.exM_, nEx.raw, exT.raw, nWv.raw, exA.raw, exB.raw, fnE.raw, wvN.raw]
noncomputable def exPP (kd : ℕ) (p : ℕ) (q : ℕ) (m : ℕ) : ℂ := (∑ j ∈ Finset.range nWv, ((exA kd m j) * ((fnU (0 : ℕ) j p) * (fnU (0 : ℕ) j q))))
theorem exPP.raw (kd : ℕ) (p : ℕ) (q : ℕ) (m : ℕ) : ((exPP kd p q m)).re = (Numerics.exPP_r kd p q m) ∧ ((exPP kd p q m)).im = (Numerics.exPP_i kd p q m) := by bridge [exPP, Numerics.exPP_r, Numerics.exPP_i, nPs.raw, nEx.raw, nWv.raw, exA.raw, fnU.raw]
noncomputable def exQQ (kd : ℕ) (p : ℕ) (q : ℕ) (m : ℕ) : ℂ := (∑ j ∈ Finset.range nWv, ((Complex.ofReal (exB kd m j)) * ((fnU (0 : ℕ) j p) * (starRingEnd ℂ (fnU (0 : ℕ) j q)))))
theorem exQQ.raw (kd : ℕ) (p : ℕ) (q : ℕ) (m : ℕ) : ((exQQ kd p q m)).re = (Numerics.exQQ_r kd p q m) ∧ ((exQQ kd p q m)).im = (Numerics.exQQ_i kd p q m) := by bridge [exQQ, Numerics.exQQ_r, Numerics.exQQ_i, nPs.raw, nEx.raw, nWv.raw, exB.raw, fnU.raw]
noncomputable def exY (kd : ℕ) (N : ℕ) (m : ℕ) (a : ℕ) : ℂ := (Complex.mk (exYD (((2 : ℕ) * kd) + N) m a (0 : ℕ)) (exYD (((2 : ℕ) * kd) + N) m a (1 : ℕ)))
theorem exY.raw (kd : ℕ) (N : ℕ) (m : ℕ) (a : ℕ) : ((exY kd N m a)).re = (Numerics.exY_r kd N m a) ∧ ((exY kd N m a)).im = (Numerics.exY_i kd N m a) := by bridge [exY, Numerics.exY_r, Numerics.exY_i, exYD.raw]
noncomputable def exZ (kd : ℕ) (a : ℕ) (b : ℕ) : ℝ := (∑ m ∈ Finset.range (nEx (0 : ℕ)), (Complex.re ((exY kd (0 : ℕ) m a) * (((((Complex.ofReal (kdS kd)) * (exK (aX (0 : ℕ) m) (0 : ℝ))) * (uBe (aX (0 : ℕ) m))) * (exY kd (0 : ℕ) m b)) + ((Complex.ofReal (‖(exK (aX (0 : ℕ) m) (0 : ℝ))‖ * (kdR kd (aX (0 : ℕ) m)))) * (starRingEnd ℂ (exY kd (0 : ℕ) m b)))))))
theorem exZ.raw (kd : ℕ) (a : ℕ) (b : ℕ) : ((exZ kd a b)) = (Numerics.exZ_ kd a b) := by bridge [exZ, Numerics.exZ_, nCo.raw, nEx.raw, exY.raw, kdS.raw, aX.raw, exK.raw, uBe.raw, kdR.raw]
noncomputable def exYY (kd : ℕ) (a : ℕ) (b : ℕ) (m : ℕ) (z : ℕ) : ℂ := ((exY kd (1 : ℕ) m a) * (if (z = (0 : ℕ)) then (exY kd (1 : ℕ) m b) else (starRingEnd ℂ (exY kd (1 : ℕ) m b))))
theorem exYY.raw (kd : ℕ) (a : ℕ) (b : ℕ) (m : ℕ) (z : ℕ) : ((exYY kd a b m z)).re = (Numerics.exYY_r kd a b m z) ∧ ((exYY kd a b m z)).im = (Numerics.exYY_i kd a b m z) := by bridge [exYY, Numerics.exYY_r, Numerics.exYY_i, nCo.raw, nEx.raw, exY.raw]
noncomputable def exL0 (m : ℕ) : ℂ := (starRingEnd ℂ ((uD (aX (0 : ℕ) m) (1 : ℕ) (0 : ℕ) (0 : ℕ)) - (((Complex.ofReal L0) * (starRingEnd ℂ (aC (aX (0 : ℕ) m)))) * (uD (aX (0 : ℕ) m) (8 : ℕ) (0 : ℕ) (0 : ℕ)))))
theorem exL0.raw (m : ℕ) : ((exL0 m)).re = (Numerics.exL0_r m) ∧ ((exL0 m)).im = (Numerics.exL0_i m) := by bridge [exL0, Numerics.exL0_r, Numerics.exL0_i, aX.raw, uD.raw, L0.raw, aC.raw]
noncomputable def exLin (kd : ℕ) (a : ℕ) (q : ℕ) : ℝ := ((∑ m ∈ Finset.range (nEx (1 : ℕ)), (Complex.re ((fnU (1 : ℕ) m q) * (exY kd (1 : ℕ) m a)))) + (if (q = (0 : ℕ)) then (∑ m ∈ Finset.range (nEx (0 : ℕ)), (Complex.re ((exL0 m) * (exY kd (0 : ℕ) m a)))) else (0 : ℝ)))
theorem exLin.raw (kd : ℕ) (a : ℕ) (q : ℕ) : ((exLin kd a q)) = (Numerics.exLin_ kd a q) := by bridge [exLin, Numerics.exLin_, nEx.raw, fnU.raw, exY.raw, exL0.raw]
noncomputable def exQ (kd : ℕ) (a : ℕ) (p : ℕ) (b : ℕ) (q : ℕ) : ℝ := ((∑ m ∈ Finset.range (nEx (1 : ℕ)), (Complex.re (((exPP kd p q m) * (exYY kd a b m (0 : ℕ))) + ((exQQ kd p q m) * (exYY kd a b m (1 : ℕ)))))) + (if ((p + q) = (0 : ℕ)) then (exZ kd a b) else (0 : ℝ)))
theorem exQ.raw (kd : ℕ) (a : ℕ) (p : ℕ) (b : ℕ) (q : ℕ) : ((exQ kd a p b q)) = (Numerics.exQ_ kd a p b q) := by bridge [exQ, Numerics.exQ_, nEx.raw, exPP.raw, exYY.raw, exQQ.raw, exZ.raw]
noncomputable def exMat (kd : ℕ) (x : ℕ) (y : ℕ) : ℝ := (if (x = (nCo * nPs)) then (if (y = (nCo * nPs)) then (exH nCo) else (if (kd = (1 : ℕ)) then (((3 : ℝ) * (exLin kd (y / nPs) (y % nPs))) + (if ((y % nPs) = (0 : ℕ)) then (exH (y / nPs)) else (0 : ℝ))) else (0 : ℝ))) else (if (y = (nCo * nPs)) then (0 : ℝ) else ((if (x = y) then (((0.99999 : ℝ) * (exL (((2 : ℕ) * kd) + (1 : ℕ)) (x / nPs))) + (if ((x % nPs) = (0 : ℕ)) then (exL ((2 : ℕ) * kd) (x / nPs)) else (0 : ℝ))) else (0 : ℝ)) - (exQ kd (x / nPs) (x % nPs) (y / nPs) (y % nPs)))))
theorem exMat.raw (kd : ℕ) (x : ℕ) (y : ℕ) : ((exMat kd x y)) = (Numerics.exMat_ kd x y) := by bridge [exMat, Numerics.exMat_, nCo.raw, nPs.raw, exH.raw, exLin.raw, exL.raw, exQ.raw]

-- Left out here: 18 repetitive declarations (pfI, raw, pfT, …, raw).
noncomputable def nPf : ℕ := (pfI (0 : ℕ))
theorem nPf.raw : (nPf) = Numerics.nPf_ := by bridge [nPf, Numerics.nPf_, pfI.raw]
noncomputable def pfN (p : ℕ) : ℕ := (if (p < (6 : ℕ)) then (p % (2 : ℕ)) else ((pfI p) % nL))
theorem pfN.raw (p : ℕ) : ((pfN p)) = (Numerics.pfN_ p) := by bridge [pfN, Numerics.pfN_, pfI.raw, nL.raw]
noncomputable def pfLog (p : ℕ) (m : ℕ) : ℝ := (Numerics.pfLog_ p m)
theorem pfLog.raw (p : ℕ) (m : ℕ) : ((pfLog p m)) = (Numerics.pfLog_ p m) := (rfl)
attribute [irreducible] pfLog
noncomputable def pfB (N : ℕ) (i : ℕ) : ℝ := ((tw i) * (Real.exp ((al N) * (tu i))))
theorem pfB.raw (N : ℕ) (i : ℕ) : ((pfB N i)) = (Numerics.pfB_ N i) := by bridge [pfB, Numerics.pfB_, nL.raw, nT.raw, tw.raw, al.raw, tu.raw]
noncomputable def pfw (p : ℕ) (i : ℕ) : ℝ := ((Real.exp (pfW p i)) * ((pfB (pfN p) i) ^ (2 : ℕ)))
theorem pfw.raw (p : ℕ) (i : ℕ) : ((pfw p i)) = (Numerics.pfw_ p i) := by bridge [pfw, Numerics.pfw_, nPf.raw, nT.raw, pfW.raw, pfN.raw, pfB.raw]
noncomputable def pfC (p : ℕ) (m : ℕ) : ℝ := (if (m < (mM (pfN p))) then (Real.exp (pfLog p m)) else (0 : ℝ))
theorem pfC.raw (p : ℕ) (m : ℕ) : ((pfC p m)) = (Numerics.pfC_ p m) := by bridge [pfC, Numerics.pfC_, nPf.raw, mM.raw, pfN.raw, pfLog.raw]
noncomputable def pfTh (p : ℕ) (m : ℕ) : ℝ := ((pfC p m) * (‖(mG (pfN p) m)‖ ^ (2 : ℕ)))
theorem pfTh.raw (p : ℕ) (m : ℕ) : ((pfTh p m)) = (Numerics.pfTh_ p m) := by bridge [pfTh, Numerics.pfTh_, pfC.raw, pfN.raw, mG.raw]
noncomputable def pfToe (p : ℕ) (d : ℕ) : ℝ := (∑ m ∈ Finset.range (mM (pfN p)), ((pfC p m) * (Real.cos ((Complex.im (aS (aX (pfN p) m))) * ((Nat.cast d : ℝ) * ht)))))
theorem pfToe.raw (p : ℕ) (d : ℕ) : ((pfToe p d)) = (Numerics.pfToe_ p d) := by bridge [pfToe, Numerics.pfToe_, nPf.raw, nT.raw, pfN.raw, mM.raw, pfC.raw, aX.raw, aS.raw, ht.raw]
noncomputable def pfH (i : ℕ) : ℝ := ((iH0 i) - (∑ a ∈ Finset.range nCo, ((exH a) * (exC (1 : ℕ) a i))))
theorem pfH.raw (i : ℕ) : ((pfH i)) = (Numerics.pfH_ i) := by bridge [pfH, Numerics.pfH_, iH0.raw, nCo.raw, exH.raw, exC.raw]
noncomputable def pfMat (p : ℕ) (i : ℕ) (j : ℕ) : ℝ := (if (i = nT) then (if (j = nT) then (exH (nCo + (1 : ℕ))) else (if (p = (2 : ℕ)) then (pfH j) else (0 : ℝ))) else (if (j = nT) then (0 : ℝ) else (((if (i = j) then (pfw p i) else (0 : ℝ)) - (((pfB (pfN p) i) * (pfB (pfN p) j)) * (pfToe p ((i - j) + (j - i))))) - (if (p < (6 : ℕ)) then (∑ a ∈ Finset.range nCo, ((exL p a) * ((exC (p / (2 : ℕ)) a i) * (exC (p / (2 : ℕ)) a j)))) else (0 : ℝ)))))
theorem pfMat.raw (p : ℕ) (i : ℕ) (j : ℕ) : ((pfMat p i j)) = (Numerics.pfMat_ p i j) := by bridge [pfMat, Numerics.pfMat_, nT.raw, nCo.raw, exH.raw, pfH.raw, pfw.raw, pfN.raw, pfB.raw, pfToe.raw, exL.raw, exC.raw]
noncomputable def csP (cs : ℕ) (N : ℕ) (n : ℕ) : ℕ := (if ((N < (2 : ℕ)) ∧ (n = (0 : ℕ))) then (((2 : ℕ) * (csK cs)) + N) else (csI cs N n))
theorem csP.raw (cs : ℕ) (N : ℕ) (n : ℕ) : ((csP cs N n)) = (Numerics.csP_ cs N n) := by bridge [csP, Numerics.csP_, csK.raw, csI.raw]
noncomputable def csMu (cs : ℕ) (N : ℕ) (n : ℕ) : ℝ := (if ((N < (2 : ℕ)) ∧ (n = (0 : ℕ))) then (1 : ℝ) else (if (((40 : ℕ) ≤ N) ∧ (n = (1 : ℕ))) then (0 : ℝ) else (Real.exp (csM cs N n))))
theorem csMu.raw (cs : ℕ) (N : ℕ) (n : ℕ) : ((csMu cs N n)) = (Numerics.csMu_ cs N n) := by bridge [csMu, Numerics.csMu_, nL.raw, csM.raw]
noncomputable abbrev isEx (u : ℕ) : Prop := ((am u) < (nEx (aN u)))
noncomputable def csTh (cs : ℕ) (u : ℕ) (n : ℕ) : ℝ := (if (n < (2 : ℕ)) then ((csMu cs (aN u) n) * (pfTh (csP cs (aN u) n) (am u))) else (if (n = (2 : ℕ)) then (Real.exp (csT cs (0 : ℕ) u)) else (if (n < (5 : ℕ)) then ((Real.exp (csG cs (n - (3 : ℕ)) (grOf u))) * (uA u ((2 : ℕ) * (n - (3 : ℕ))))) else (if ((n = (5 : ℕ)) ∧ (cs = (0 : ℕ))) then ((Real.exp (trMul (aN u))) * (trA u)) else (Real.exp (csT cs (n - (4 : ℕ)) u))))))
theorem csTh.raw (cs : ℕ) (u : ℕ) (n : ℕ) : ((csTh cs u n)) = (Numerics.csTh_ cs u n) := by bridge [csTh, Numerics.csTh_, aN.raw, csMu.raw, csP.raw, am.raw, pfTh.raw, csT.raw, grOf.raw, csG.raw, uA.raw, trMul.raw, trA.raw]
noncomputable def modeErr.kd (cs : ℕ) (u : ℕ) : ℕ := (csK cs)
noncomputable def modeErr.Bf (cs : ℕ) (u : ℕ) : ℝ := (tvF (cs / (3 : ℕ)) (aN u))
noncomputable def modeErr.B (cs : ℕ) (u : ℕ) : ℝ := (uTV u)
noncomputable def modeErr.eB (cs : ℕ) (u : ℕ) : ℝ := ((aG u) * (modeErr.Bf cs u))
noncomputable def modeErr.C (cs : ℕ) (u : ℕ) : ℝ := (aT u)
noncomputable def modeErr.CD (cs : ℕ) (u : ℕ) : ℝ := ((modeErr.C cs u) + (L0 * ‖(aC u)‖))
noncomputable def modeErr.ex (cs : ℕ) (u : ℕ) : ℝ := (Nat.cast (if (isEx u) then (1 : ℕ) else (0 : ℕ)) : ℝ)
noncomputable def modeErr.up (cs : ℕ) (u : ℕ) : ℝ := (Nat.cast (if ((modeErr.kd cs u) = (2 : ℕ)) then (1 : ℕ) else (0 : ℕ)) : ℝ)
noncomputable def modeErr.lo (cs : ℕ) (u : ℕ) : ℝ := (Nat.cast (if ((modeErr.kd cs u) = (1 : ℕ)) then (1 : ℕ) else (0 : ℕ)) : ℝ)
noncomputable def modeErr.tr (cs : ℕ) (u : ℕ) : ℝ := (Nat.cast (if ((modeErr.kd cs u) = (0 : ℕ)) then (1 : ℕ) else (0 : ℕ)) : ℝ)
noncomputable def modeErr.km (cs : ℕ) (u : ℕ) : ℝ := (if ((isEx u) ∧ ((aN u) = (1 : ℕ))) then (exM (modeErr.kd cs u) (am u)) else (0 : ℝ))
noncomputable def modeErr.eY (cs : ℕ) (u : ℕ) : ℝ := (if ((isEx u) ∧ ((aN u) = (1 : ℕ))) then (fnE (1 : ℕ) (am u)) else (0 : ℝ))
noncomputable def modeErr.nY (cs : ℕ) (u : ℕ) : ℝ := (((Real.sqrt (uSq u (1 : ℕ))) + ‖(uKB u)‖) + ((L0 * ‖(aC u)‖) * (Real.sqrt (uSq u (8 : ℕ)))))
noncomputable def modeErr.lin.r (cs : ℕ) (u : ℕ) (v : ℕ → ℝ) : ℝ := ((v (3 : ℕ)) + ((uN u (1 : ℕ)) * (v (6 : ℕ))))
noncomputable def modeErr.lin.e (cs : ℕ) (u : ℕ) (v : ℕ → ℝ) : ℝ := ((uE1 u (v (3 : ℕ)) (v (4 : ℕ)) (v (6 : ℕ))) + ((uN u (6 : ℕ)) * (v (6 : ℕ))))
noncomputable def modeErr.lin.a (cs : ℕ) (u : ℕ) (v : ℕ → ℝ) : ℝ := (((((modeErr.ex cs u) * (v (2 : ℕ))) + (((1 : ℝ) - (modeErr.ex cs u)) * (v (0 : ℕ)))) + (v (1 : ℕ))) + ((modeErr.eB cs u) * (v (6 : ℕ))))
noncomputable def modeErr.lin.D (cs : ℕ) (u : ℕ) (v : ℕ → ℝ) : ℝ := ((((v (0 : ℕ)) + (v (1 : ℕ))) + ((modeErr.eB cs u) * (v (6 : ℕ)))) + (modeErr.lin.r cs u v))
noncomputable def modeErr.lin.t (cs : ℕ) (u : ℕ) (v : ℕ → ℝ) : ℝ := ((modeErr.ex cs u) * ((v (0 : ℕ)) + (v (2 : ℕ))))
abbrev modeErr.form.ve (cs : ℕ) (u : ℕ) (v : ℕ → ℝ) (w : ℕ → ℝ) := (modeErr.lin.e cs u v)
abbrev modeErr.form.vr (cs : ℕ) (u : ℕ) (v : ℕ → ℝ) (w : ℕ → ℝ) := (modeErr.lin.r cs u v)
abbrev modeErr.form.wr (cs : ℕ) (u : ℕ) (v : ℕ → ℝ) (w : ℕ → ℝ) := (modeErr.lin.r cs u w)
noncomputable def modeErr.form.linear (cs : ℕ) (u : ℕ) (v : ℕ → ℝ) (w : ℕ → ℝ) : ℝ := ((((((3 : ℝ) * (modeErr.form.ve cs u v w)) * ((((1 : ℝ) - (modeErr.up cs u)) * (w (0 : ℕ))) + (w (1 : ℕ)))) + ((((modeErr.C cs u) + (uKs u)) * (((2 : ℝ) * (modeErr.form.vr cs u v w)) + ((uN u (2 : ℕ)) * (v (6 : ℕ))))) * ((w (4 : ℕ)) + ((uN u (3 : ℕ)) * (w (6 : ℕ)))))) + ((((uKs u) * (((2 : ℝ) * (modeErr.B cs u)) + ‖(uBe u)‖)) * (modeErr.form.vr cs u v w)) * (modeErr.form.wr cs u v w))) + ((((uN u (4 : ℕ)) * (v (4 : ℕ))) + (((2 : ℝ) * (uN u (5 : ℕ))) * (v (3 : ℕ)))) * (w (6 : ℕ))))
abbrev modeErr.form.wD (cs : ℕ) (u : ℕ) (v : ℕ → ℝ) (w : ℕ → ℝ) := (modeErr.lin.D cs u w)
abbrev modeErr.form.va (cs : ℕ) (u : ℕ) (v : ℕ → ℝ) (w : ℕ → ℝ) := (modeErr.lin.a cs u v)
abbrev modeErr.form.wt (cs : ℕ) (u : ℕ) (v : ℕ → ℝ) (w : ℕ → ℝ) := (modeErr.lin.t cs u w)
abbrev modeErr.form.vt (cs : ℕ) (u : ℕ) (v : ℕ → ℝ) (w : ℕ → ℝ) := (modeErr.lin.t cs u v)
noncomputable def modeErr.form.cubic (cs : ℕ) (u : ℕ) (v : ℕ → ℝ) (w : ℕ → ℝ) : ℝ := (((((((((2 : ℝ) * (modeErr.C cs u)) * ((modeErr.Bf cs u) ^ (2 : ℕ))) * (modeErr.eB cs u)) * (v (6 : ℕ))) * (w (6 : ℕ))) + (((((3 : ℝ) * (modeErr.C cs u)) * ((modeErr.Bf cs u) + (modeErr.B cs u))) * (((((1 : ℝ) - (modeErr.up cs u)) * (modeErr.eB cs u)) * (v (6 : ℕ))) + ((modeErr.up cs u) * ((v (1 : ℕ)) + (modeErr.form.vr cs u v w))))) * (modeErr.form.wD cs u v w))) + ((((modeErr.C cs u) * (kdB (modeErr.kd cs u) (cs / (3 : ℕ)) u)) * ((modeErr.form.va cs u v w) + (modeErr.form.vr cs u v w))) * ((modeErr.form.wD cs u v w) + (modeErr.form.wt cs u v w)))) + (((modeErr.km cs u) * (modeErr.form.vt cs u v w)) * (modeErr.form.wt cs u v w)))
noncomputable def modeErr.form.delta (cs : ℕ) (u : ℕ) (v : ℕ → ℝ) (w : ℕ → ℝ) : ℝ := (((((modeErr.nY cs u) * (((3 : ℝ) * (modeErr.form.va cs u v w)) + ((2 : ℝ) * (modeErr.form.vr cs u v w)))) + (((3 : ℝ) * (modeErr.eY cs u)) * (modeErr.form.vt cs u v w))) + (((modeErr.form.ve cs u v w) + ((L0 * ‖(aC u)‖) * (v (4 : ℕ)))) * (((3 : ℝ) * (modeErr.Bf cs u)) + ((2 : ℝ) * (modeErr.B cs u))))) + ((((modeErr.CD cs u) * ((modeErr.Bf cs u) ^ (2 : ℕ))) * (modeErr.eB cs u)) * (v (6 : ℕ))))
noncomputable def modeErr.form.trial (cs : ℕ) (u : ℕ) (v : ℕ → ℝ) (w : ℕ → ℝ) : ℝ := ((((modeErr.C cs u) * ((trB (aN u)) + (modeErr.B cs u))) * (((if (inTr u) then (v (5 : ℕ)) else (0 : ℝ)) + ((trE u) * (v (6 : ℕ)))) + (v (3 : ℕ)))) + (modeErr.form.ve cs u v w))
abbrev modeErr.form.vD (cs : ℕ) (u : ℕ) (v : ℕ → ℝ) (w : ℕ → ℝ) := (modeErr.lin.D cs u v)
noncomputable def modeErr.form (cs : ℕ) (u : ℕ) (v : ℕ → ℝ) (w : ℕ → ℝ) : ℝ := ((((modeErr.form.linear cs u v w) + (modeErr.form.cubic cs u v w)) + ((modeErr.lo cs u) * (((modeErr.form.delta cs u v w) * (w (5 : ℕ))) + ((((dMax * (modeErr.CD cs u)) * ((modeErr.Bf cs u) + ((2 : ℝ) * (modeErr.B cs u)))) * (modeErr.form.vD cs u v w)) * (modeErr.form.wD cs u v w))))) + ((((12 : ℝ) * (modeErr.tr cs u)) * (modeErr.form.trial cs u v w)) * (w (0 : ℕ))))
abbrev csErr.form (cs : ℕ) (u : ℕ) (n : ℕ) (m : ℕ) := (modeErr.form cs u)
noncomputable def csErr (cs : ℕ) (u : ℕ) (n : ℕ) (m : ℕ) : ℝ := ((csErr.form cs u n m) (fun (i : ℕ) => (Nat.cast (if (i = n) then (1 : ℕ) else (0 : ℕ)) : ℝ)) (fun (i : ℕ) => (Nat.cast (if (i = m) then (1 : ℕ) else (0 : ℕ)) : ℝ)))
theorem csErr.raw (cs : ℕ) (u : ℕ) (n : ℕ) (m : ℕ) : ((csErr cs u n m)) = (Numerics.csErr_ cs u n m) := by bridge [csErr, Numerics.csErr_, nAct.raw, csK.raw, aN.raw, tvF.raw, uTV.raw, aG.raw, modeErr.Bf, aT.raw, modeErr.C, L0.raw, aC.raw, am.raw, nEx.raw, isEx, modeErr.kd, exM.raw, fnE.raw, uSq.raw, uKB.raw, uN.raw, uE1.raw, modeErr.ex, modeErr.eB, modeErr.lin.r, modeErr.lin.e, modeErr.form.ve, modeErr.up, uKs.raw, modeErr.form.vr, modeErr.B, uBe.raw, modeErr.form.wr, modeErr.lin.D, modeErr.form.wD, kdB.raw, modeErr.lin.a, modeErr.form.va, modeErr.lin.t, modeErr.form.wt, modeErr.km, modeErr.form.vt, modeErr.nY, modeErr.eY, modeErr.CD, trB.raw, sU.raw, sM.raw, inTr, trE.raw, modeErr.form.linear, modeErr.form.cubic, modeErr.lo, modeErr.form.delta, dMax.raw, modeErr.form.vD, modeErr.tr, modeErr.form.trial, modeErr.form, csErr.form]
noncomputable def dropped.Bf (cs : ℕ) (u : ℕ) : ℝ := (tvF (cs / (3 : ℕ)) (aN u))
noncomputable def dropped.B (cs : ℕ) (u : ℕ) : ℝ := (if ((csK cs) = (2 : ℕ)) then (dropped.Bf cs u) else (if (cs = (0 : ℕ)) then ((2 : ℝ) * (trB (aN u))) else (0 : ℝ)))
noncomputable def dropped (cs : ℕ) (u : ℕ) : ℝ := ((((aT u) * ((dropped.Bf cs u) ^ (2 : ℕ))) * ((dropped.Bf cs u) * ((1 : ℝ) + (aG u)))) + (((((3 : ℝ) * (aT u)) * ((dropped.B cs u) ^ (2 : ℕ))) ^ (2 : ℕ)) / ((4 : ℝ) * (csTh cs u (0 : ℕ)))))
theorem dropped.raw (cs : ℕ) (u : ℕ) : ((dropped cs u)) = (Numerics.dropped_ cs u) := by bridge [dropped, Numerics.dropped_, aN.raw, tvF.raw, csK.raw, dropped.Bf, trB.raw, aT.raw, aG.raw, dropped.B, csTh.raw]
noncomputable def csEta (cs : ℕ) (N : ℕ) : ℝ := (∑ m ∈ Finset.range (nEx N), ((csTh cs (aX N m) (2 : ℕ)) * (∑ i ∈ Finset.range nT, ((‖((aW (aX N m) i) - (∑ a ∈ Finset.range nCo, ((exY (csK cs) N m a) * (Complex.ofReal (exC (csK cs) a i)))))‖ ^ (2 : ℕ)) / (pfw (csP cs N (0 : ℕ)) i)))))
theorem csEta.raw (cs : ℕ) (N : ℕ) : ((csEta cs N)) = (Numerics.csEta_ cs N) := by bridge [csEta, Numerics.csEta_, nL.raw, nEx.raw, aX.raw, csTh.raw, nT.raw, aW.raw, nCo.raw, csK.raw, exY.raw, exC.raw, csP.raw, pfw.raw]
noncomputable def csW (cs : ℕ) (n : ℕ) (i : ℕ) (N : ℕ) : ℝ := (((csMu cs N n) + (if (n = (0 : ℕ)) then (csEta cs N) else (0 : ℝ))) * (pfw (csP cs N n) i))
theorem csW.raw (cs : ℕ) (n : ℕ) (i : ℕ) (N : ℕ) : ((csW cs n i N)) = (Numerics.csW_ cs n i N) := by bridge [csW, Numerics.csW_, nT.raw, nL.raw, csMu.raw, csEta.raw, csP.raw, pfw.raw]
noncomputable def binom (N : ℕ) (j : ℕ) : ℝ := (Nat.cast (Nat.choose N j) : ℝ)
theorem binom.raw (N : ℕ) (j : ℕ) : ((binom N j)) = (Numerics.binom_ N j) := by bridge [binom, Numerics.binom_, nL.raw]
noncomputable def csDem (cs : ℕ) (n : ℕ) (i : ℕ) (j : ℕ) : ℝ := (∑ N ∈ Finset.range nL, ((binom N j) * (csW cs n i N)))
theorem csDem.raw (cs : ℕ) (n : ℕ) (i : ℕ) (j : ℕ) : ((csDem cs n i j)) = (Numerics.csDem_ cs n i j) := by bridge [csDem, Numerics.csDem_, nL.raw, binom.raw, csW.raw]
noncomputable def csMix (cs : ℕ) (f : ℕ → ℝ) : ℝ := (if (cs = (0 : ℕ)) then (((3 : ℝ) * (f (0 : ℕ))) + ((4 : ℝ) * (f (1 : ℕ)))) else (f (cs - (1 : ℕ))))
noncomputable def csSl (cs : ℕ) (i : ℕ) (j : ℕ) : ℝ := ((csMix cs (fun (s : ℕ) => (iStf s i j))) - (if ((j = (0 : ℕ)) ∧ ((csK cs) = (1 : ℕ))) then (iSp i) else (csDem cs (0 : ℕ) i j)))
theorem csSl.raw (cs : ℕ) (i : ℕ) (j : ℕ) : ((csSl cs i j)) = (Numerics.csSl_ cs i j) := by bridge [csSl, Numerics.csSl_, nT.raw, nL.raw, iStf.raw, csMix, csK.raw, iSp.raw, csDem.raw]
noncomputable def edC (cs : ℕ) : ℝ := ((((∑ u ∈ Finset.range nAll, (if (u < nAct) then (csTh cs u (6 : ℕ)) else (dropped cs u))) + (∑ g ∈ Finset.range nGrp, (((Real.exp (csG cs (0 : ℕ) g)) * (grR g)) + ((Real.exp (csG cs (1 : ℕ) g)) * (grE g))))) + (∑ i ∈ Finset.range nT, (∑ k ∈ Finset.range (4 : ℕ), ((Real.exp (csL cs k i)) * (iFD i k))))) + (if (cs = (0 : ℕ)) then (∑ N ∈ Finset.range (8 : ℕ), ((Real.exp (trMul N)) * (sSq N (0 : ℕ)))) else (0 : ℝ)))
theorem edC.raw (cs : ℕ) : ((edC cs)) = (Numerics.edC_ cs) := by bridge [edC, Numerics.edC_, nAll.raw, nAct.raw, csTh.raw, dropped.raw, nGrp.raw, csG.raw, grR.raw, grE.raw, nT.raw, csL.raw, iFD.raw, trMul.raw, sSq.raw]
noncomputable def edD (cs : ℕ) : ℝ := (((∑ u ∈ Finset.range nAct, (csTh cs u (5 : ℕ))) + (exH nCo)) + (exH (nCo + (1 : ℕ))))
theorem edD.raw (cs : ℕ) : ((edD cs)) = (Numerics.edD_ cs) := by bridge [edD, Numerics.edD_, nAct.raw, csTh.raw, nCo.raw, exH.raw]
noncomputable def edL : ℝ := (∑ u ∈ Finset.range nAll, (if (u < nAct) then (0 : ℝ) else ((((aT u) + (L0 * ‖(aC u)‖)) * ((tvF (1 : ℕ) (aN u)) ^ (2 : ℕ))) * ((tvF (1 : ℕ) (aN u)) * ((1 : ℝ) + (aG u))))))
theorem edL.raw : (edL) = Numerics.edL_ := by bridge [edL, Numerics.edL_, nAll.raw, nAct.raw, aT.raw, L0.raw, aC.raw, aN.raw, tvF.raw, aG.raw]
noncomputable def trK (u : ℕ) : ℝ := ((aT u) * ((trB (aN u)) + (uTV u)))
theorem trK.raw (u : ℕ) : ((trK u)) = (Numerics.trK_ u) := by bridge [trK, Numerics.trK_, aT.raw, aN.raw, trB.raw, uTV.raw]
noncomputable def trC : ℝ := ((∑ u ∈ Finset.range nAll, ((((3 : ℝ) * (if (u < nAct) then ((((trK u) * ((trE u) + (uRm u))) + (uE1 u (uRm u) (uEm u) (1 : ℝ))) + (uN u (6 : ℕ))) else ((aT u) * ((trB (aN u)) ^ (2 : ℕ))))) ^ (2 : ℕ)) / ((2 : ℝ) * (csTh (0 : ℕ) u (0 : ℕ))))) + (∑ N ∈ Finset.range (8 : ℕ), ((Real.exp (trMul N)) * (sSq N (0 : ℕ)))))
theorem trC.raw : (trC) = Numerics.trC_ := by bridge [trC, Numerics.trC_, nAll.raw, nAct.raw, trK.raw, trE.raw, uRm.raw, uEm.raw, uE1.raw, uN.raw, aT.raw, aN.raw, trB.raw, csTh.raw, trMul.raw, sSq.raw]
noncomputable abbrev traps (r : ℕ) (x : ℝ) (w : ℕ → ℕ → ℝ) : Prop := (((0 : ℝ) < x) ∧ (∀ j : ℕ, j < (8 : ℕ) → (∀ i : ℕ, i < nT → ((x * (rho r j i)) ≤ ((0.999 : ℝ) * (w i j))))))
noncomputable def gapC (cs : ℕ) : ℝ := ((((((edC cs) + (csMix cs vtC)) + (Complex.im phiC)) + ((326 : ℝ) * (qLog (0 : ℕ)))) + (((20 : ℝ) + ((120 : ℝ) * (kdX (csK cs)))) * qErr)) + (if (cs = (3 : ℕ)) then ((500 : ℝ) * ((((bmag ((lamC + vtL) + (bneg (Complex.ofReal (Complex.re phiC))))) + edL) + (0.0000000000001 : ℝ)) ^ (2 : ℕ))) else (0 : ℝ)))
theorem gapC.raw (cs : ℕ) : ((gapC cs)) = (Numerics.gapC_ cs) := by bridge [gapC, Numerics.gapC_, edC.raw, vtC.raw, csMix, phiC.raw, qLog.raw, csK.raw, kdX.raw, qErr.raw, lamC.raw, vtL.raw, bneg.raw, bmag.raw, edL.raw]
noncomputable def piC : ℝ := ((Complex.re phiC) / y0)
theorem piC.raw : (piC) = Numerics.piC_ := by bridge [piC, Numerics.piC_, phiC.raw, y0.raw]
noncomputable def curve : ℝ := (((((y0 - dMax) * (((200 : ℝ) * qSlope) - piC)) + vtD) - (edD (3 : ℕ))) - (0.0005 : ℝ))
theorem curve.raw : (curve) = Numerics.curve_ := by bridge [curve, Numerics.curve_, y0.raw, dMax.raw, qSlope.raw, piC.raw, vtD.raw, edD.raw]
class EdgeN : Prop where
 ortho : ((nPs ≤ (50 : ℕ)) ∧ (∀ k : ℕ, k < (nDi + (1 : ℕ)) → ((psD (0 : ℕ) k) = (0 : ℝ))) ∧ (∀ p : ℕ, p < nPs → (∀ q : ℕ, q < nPs → ((abs ((psiG p q) - (Nat.cast (if (p = q) then (1 : ℕ) else (0 : ℕ)) : ℝ))) ≤ (0.00000001 : ℝ)))))
 crude : ((∀ k : ℕ, k < nDi → ((abs (psF k (0 : ℕ))) ≤ (6 : ℝ))) ∧ (∀ j : ℕ, j < nWv → ((abs (wvO (Nat.cast j : ℝ))) ≤ (6 : ℝ))) ∧ (∀ q : ℕ, q < nPs → ((∑ k ∈ Finset.range (nDi + (1 : ℕ)), (abs (psD q k))) ≤ (10000 : ℝ))) ∧ (∀ b : ℕ, b < (2 : ℕ) → (∀ n : ℕ, n < (nFn b) → ((∑ q ∈ Finset.range nPs, ‖(fnU b n q)‖) ≤ (100 : ℝ)))) ∧ (∀ m : ℕ, m < (nEx (1 : ℕ)) → ((‖(aC (aX (1 : ℕ) m))‖ ≤ (10 : ℝ)) ∧ (∀ b : ℕ, b < (3 : ℕ) → (∀ c : ℕ, c < (32 : ℕ) → ((∑ k ∈ Finset.range (12 : ℕ), (‖(exP b m c k)‖ * ((3 : ℝ) ^ k))) ≤ (1 : ℝ)))))))
 expl : ((∀ N : ℕ, N < (2 : ℕ) → (∀ m : ℕ, m < (nEx N) → ((m < (mM N)) ∧ ((aX N m) < nAct)))) ∧ (∀ m : ℕ, m < (nEx (1 : ℕ)) → ((0 : ℝ) < (wvGap m))))
 big : (∀ kd : ℕ, kd < (3 : ℕ) → ((∀ N : ℕ, N < (2 : ℕ) → (∀ a : ℕ, a < nCo → ((0 : ℝ) ≤ (exL (((2 : ℕ) * kd) + N) a)))) ∧ (Numerics.psd ((nCo * nPs) + (1 : ℕ)) (fun (x : ℕ) (y : ℕ) => (exMat kd x y)))))
 bessel : (((6 : ℕ) ≤ nPf) ∧ (∀ p : ℕ, p < nPf → (Numerics.psd (nT + (1 : ℕ)) (fun (i : ℕ) (j : ℕ) => (pfMat p i j)))))
 prof : (∀ cs : ℕ, cs < (5 : ℕ) → (∀ N : ℕ, N < nL → (∀ n : ℕ, n < (2 : ℕ) → (((csP cs N n) < nPf) ∧ ((pfN (csP cs N n)) = N)))))
 modes : (∀ cs : ℕ, cs < (5 : ℕ) → (∀ u : ℕ, u < nAct → (Numerics.psd (7 : ℕ) (fun (n : ℕ) (m : ℕ) => ((if (n = m) then (csTh cs u n) else (0 : ℝ)) - (csErr cs u n m))))))
 dist : (∀ cs : ℕ, cs < (5 : ℕ) → (∀ i : ℕ, i < nT → (∀ j : ℕ, j < nL → ((csDem cs (1 : ℕ) i j) ≤ (∑ k ∈ Finset.range (4 : ℕ), ((Real.exp (csL cs k i)) * (iFz i k j)))))))
 slack : (∀ cs : ℕ, cs < (5 : ℕ) → (∀ i : ℕ, i < nT → ((((csK cs) ≠ (1 : ℕ)) ∨ ((csDem cs (0 : ℕ) i (0 : ℕ)) ≤ (iSp i))) ∧ (∀ j : ℕ, j < nL → ((0 : ℝ) ≤ (csSl cs i j))))))
 boot : ((∀ u : ℕ, u < nAct → ((¬(inTr u)) ∨ ((((3 : ℝ) * (trK u)) ^ (2 : ℕ)) ≤ (((2 : ℝ) * (csTh (0 : ℕ) u (0 : ℕ))) * (csTh (0 : ℕ) u (5 : ℕ)))))) ∧ (traps (0 : ℕ) ((((12 : ℝ) * trC) + ((2 : ℝ) * ((vtC (0 : ℕ)) + (vtC (1 : ℕ))))) + (0.0000000000001 : ℝ)) (iStf (0 : ℕ))))
 trap : (∀ r : ℕ, r < (3 : ℕ) → (traps r (((gapC ((2 : ℕ) * r)) + (gapC ((1 : ℕ) + ((r / (2 : ℕ)) * (2 : ℕ))))) * (1.0001 : ℝ)) (csSl ((1 : ℕ) + ((r / (2 : ℕ)) * (2 : ℕ))))))
 well : ((((17 : ℝ) ≤ piC) ∧ (piC ≤ (18 : ℝ))) ∧ ((0.3 : ℝ) ≤ qSlope) ∧ (qErr ≤ (0.0000000000000001 : ℝ)) ∧ ((0 : ℝ) ≤ (gapC (3 : ℕ))) ∧ ((0 : ℝ) ≤ (gapC (4 : ℕ))) ∧ ((((gapC (3 : ℕ)) + (gapC (4 : ℕ))) * (1.0001 : ℝ)) < (curve * (dMax ^ (2 : ℕ)))))
theorem EdgeN.ok (h : EdgeN.Facts) : EdgeN where
 ortho := by refine Eq.mpr ?_ h.1; /-> ⊢ (nPs ≤ 50 ∧ (∀ k < nDi + 1, psD 0 k = 0) ∧ ∀ p < nPs, ∀ q < nPs, |psiG p q - ↑(if p = q then 1 else 0)| ≤ 1e-8) = (Numerics.nPs_ ≤ 50 ∧ (∀ k_213EdgeN < Numerics.nDi_ + 1, Numerics.psD_ 0 k_213EdgeN = 0) ∧ ∀ p_214EdgeN < Numerics.nPs_, ∀ q_215EdgeN < Numerics.nPs_, |Numerics.psiG_ p_214EdgeN q_215EdgeN - ↑(if p_214EdgeN = q_215EdgeN then 1 else 0)| ≤ 1e-8) -/ bridge [nPs.raw, nDi.raw, psD.raw, psiG.raw]
 crude := by refine Eq.mpr ?_ h.2.1; bridge [nDi.raw, psF.raw, nWv.raw, wvO.raw, nPs.raw, psD.raw, nFn.raw, fnU.raw, nEx.raw, aX.raw, aC.raw, exP.raw]
 expl := by refine Eq.mpr ?_ h.2.2.1; /-> ⊢ ((∀ N < 2, ∀ m < nEx N, m < mM N ∧ aX N m < nAct) ∧ ∀ m < nEx 1, 0 < wvGap m) = ((∀ N_228EdgeN < 2, ∀ m_229EdgeN < Numerics.nEx_ N_228EdgeN, m_229EdgeN < Numerics.mM_ N_228EdgeN ∧ Numerics.aX_ N_228EdgeN m_229EdgeN < Numerics.nAct_) ∧ ∀ m_230EdgeN < Numerics.nEx_ 1, 0 < Numerics.wvGap_ m_230EdgeN) -/ bridge [nEx.raw, mM.raw, aX.raw, nAct.raw, wvGap.raw]
 big := by refine Eq.mpr ?_ h.2.2.2.1; /-> ⊢ (∀ kd < 3, (∀ N < 2, ∀ a < nCo, 0 ≤ exL (2 * kd + N) a) ∧ Numerics.psd (nCo * nPs + 1) fun x y => exMat kd x y) = ∀ kd_319EdgeN < 3, (∀ N_320EdgeN < 2, ∀ a_321EdgeN < Numerics.nCo_, 0 ≤ Numerics.exL_ (2 * kd_319EdgeN + N_320EdgeN) a_321EdgeN) ∧ Numerics.psd (Numerics.nCo_ * Numerics.nPs_ + 1) fun row_322EdgeN col_323EdgeN => Numerics.exMat_ kd_319EdgeN row_322EdgeN col_323EdgeN -/ bridge [nCo.raw, exL.raw, nPs.raw, exMat.raw]
 bessel := by refine Eq.mpr ?_ h.2.2.2.2.1; /-> ⊢ (6 ≤ nPf ∧ ∀ p < nPf, Numerics.psd (nT + 1) fun i j => pfMat p i j) = (6 ≤ Numerics.nPf_ ∧ ∀ p_346EdgeN < Numerics.nPf_, Numerics.psd (Numerics.nT_ + 1) fun row_347EdgeN col_348EdgeN => Numerics.pfMat_ p_346EdgeN row_347EdgeN col_348EdgeN) -/ bridge [nPf.raw, nT.raw, pfMat.raw]
 prof := by refine Eq.mpr ?_ h.2.2.2.2.2.1; /-> ⊢ (∀ cs < 5, ∀ N < nL, ∀ n < 2, csP cs N n < nPf ∧ pfN (csP cs N n) = N) = ∀ cs_357EdgeN < 5, ∀ N_358EdgeN < Numerics.nL_, ∀ n_359EdgeN < 2, Numerics.csP_ cs_357EdgeN N_358EdgeN n_359EdgeN < Numerics.nPf_ ∧ Numerics.pfN_ (Numerics.csP_ cs_357EdgeN N_358EdgeN n_359EdgeN) = N_358EdgeN -/ bridge [nL.raw, csP.raw, nPf.raw, pfN.raw]
 modes := by refine Eq.mpr ?_ h.2.2.2.2.2.2.1; /-> ⊢ (∀ cs < 5, ∀ u < nAct, Numerics.psd 7 fun n m => (if n = m then csTh cs u n else 0) - csErr cs u n m) = ∀ cs_441EdgeN < 5, ∀ u_442EdgeN < Numerics.nAct_, Numerics.psd 7 fun row_443EdgeN col_444EdgeN => (if row_443EdgeN = col_444EdgeN then Numerics.csTh_ cs_441EdgeN u_442EdgeN row_443EdgeN else 0) - Numerics.csErr_ cs_441EdgeN u_442EdgeN row_443EdgeN col_444EdgeN -/ bridge [nAct.raw, csTh.raw, csErr.raw]
 dist := by refine Eq.mpr ?_ h.2.2.2.2.2.2.2.1; /-> ⊢ (∀ cs < 5, ∀ i < nT, ∀ j < nL, csDem cs 1 i j ≤ ∑ k ∈ range 4, exp (csL cs k i) * iFz i k j) = ∀ cs_470EdgeN < 5, ∀ i_471EdgeN < Numerics.nT_, ∀ j_472EdgeN < Numerics.nL_, Numerics.csDem_ cs_470EdgeN 1 i_471EdgeN j_472EdgeN ≤ ∑ k_473EdgeN ∈ range 4, exp (Numerics.csL_ cs_470EdgeN k_473EdgeN i_471EdgeN) * Numerics.iFz_ i_471EdgeN k_473EdgeN j_472EdgeN -/ bridge [nT.raw, nL.raw, csDem.raw, csL.raw, iFz.raw]
 slack := by refine Eq.mpr ?_ h.2.2.2.2.2.2.2.2.1; /-> ⊢ (∀ cs < 5, ∀ i < nT, (csK cs ≠ 1 ∨ csDem cs 0 i 0 ≤ iSp i) ∧ ∀ j < nL, 0 ≤ csSl cs i j) = ∀ cs_480EdgeN < 5, ∀ i_481EdgeN < Numerics.nT_, (Numerics.csK_ cs_480EdgeN ≠ 1 ∨ Numerics.csDem_ cs_480EdgeN 0 i_481EdgeN 0 ≤ Numerics.iSp_ i_481EdgeN) ∧ ∀ j_482EdgeN < Numerics.nL_, 0 ≤ Numerics.csSl_ cs_480EdgeN i_481EdgeN j_482EdgeN -/ bridge [nT.raw, csK.raw, csDem.raw, iSp.raw, nL.raw, csSl.raw]
 boot := by refine Eq.mpr ?_ h.2.2.2.2.2.2.2.2.2.1; bridge [nAct.raw, aN.raw, sU.raw, sM.raw, inTr, trK.raw, csTh.raw, trC.raw, vtC.raw, Numerics.A0_502EdgeN, nT.raw, rho.raw, iStf.raw, Numerics.A0_505EdgeN, traps]
 trap := by refine Eq.mpr ?_ h.2.2.2.2.2.2.2.2.2.2.1; /-> ⊢ (∀ r < 3, traps r ((gapC (2 * r) + gapC (1 + r / 2 * 2)) * 1.0001) (csSl (1 + r / 2 * 2))) = ∀ r_507EdgeN < 3, 0 < Numerics.A0_509EdgeN r_507EdgeN ∧ ∀ j_510EdgeN < 8, ∀ i_511EdgeN < Numerics.nT_, Numerics.A0_512EdgeN r_507EdgeN j_510EdgeN i_511EdgeN ≤ 0.999 * Numerics.csSl_ (1 + r_507EdgeN / 2 * 2) i_511EdgeN j_510EdgeN -/ bridge [gapC.raw, Numerics.A0_509EdgeN, nT.raw, rho.raw, csSl.raw, Numerics.A0_512EdgeN, traps]
 well := by refine Eq.mpr ?_ h.2.2.2.2.2.2.2.2.2.2.2.1; /-> ⊢ ((17 ≤ piC ∧ piC ≤ 18) ∧ 0.3 ≤ qSlope ∧ qErr ≤ 1e-16 ∧ 0 ≤ gapC 3 ∧ 0 ≤ gapC 4 ∧ (gapC 3 + gapC 4) * 1.0001 < curve * dMax ^ 2) = ((17 ≤ Numerics.piC_ ∧ Numerics.piC_ ≤ 18) ∧ 0.3 ≤ Numerics.qSlope_ ∧ Numerics.qErr_ ≤ 1e-16 ∧ 0 ≤ Numerics.gapC_ 3 ∧ 0 ≤ Numerics.gapC_ 4 ∧ (Numerics.gapC_ 3 + Numerics.gapC_ 4) * 1.0001 < Numerics.curve_ * Numerics.dMax_ ^ 2) -/ bridge [piC.raw, qSlope.raw, qErr.raw, gapC.raw, curve.raw, dMax.raw]
end

section -- LowerN
class LowerN : Prop where
 bound : (((((29132660485996 : ℝ) * ((10 : ℝ) ^ (10 : ℕ))) + (7091382710 : ℝ)) / ((10 : ℝ) ^ (23 : ℕ))) ≤ (((20 : ℝ) - piC) - ((gapC (4 : ℕ)) / y0)))
theorem LowerN.ok (h : LowerN.Facts) : LowerN where
 bound := by refine Eq.mpr ?_ h.1; /-> ⊢ ((29132660485996 * 10 ^ 10 + 7091382710) / 10 ^ 23 ≤ 20 - piC - gapC 4 / y0) = ((29132660485996 * 10 ^ 10 + 7091382710) / 10 ^ 23 ≤ 20 - Numerics.piC_ - Numerics.gapC_ 4 / Numerics.y0_) -/ bridge [piC.raw, gapC.raw, y0.raw]
end

section -- Sym
/-! Tempered and symmetric functions of lists. Characters generate the symmetric ones. -/
open MeasureTheory Function
open List (ofFn)
variable {X Y W ι : Type} [MeasurableSpace X] [MeasurableSpace Y] [MeasurableSpace W]

theorem meas_rec {F : List X → Y} (G : X → Y → Y) (e : ∀ x l, F (x :: l) = G x (F l)) (_ : autoParam (Meas₂ G) cfc_id._auto_1) : Measurable F := meas_list₀ fun n => by
  --> ⊢ Measurable fun v => F (ofFn v)
  induction n with
  | zero => simp
  --> ih : Measurable fun v => F (ofFn v)
  | succ n ih => simp only [List.ofFn_succ, e]; /-> ⊢ Measurable fun v => G (v 0) (F (ofFn fun i => v i.succ)) -/ nice

def keep (p : X → Prop) (l : List X) := open Classical in l.filter (p ·)
@[simp] theorem keep_nil {X} (p : X → Prop) : keep p [] = [] := rfl
theorem keep_cons {X} (p : X → Prop) (x l) [Decidable (p x)] : keep p (x :: l) = if p x then x :: keep p l else keep p l := by
  split <;> simp [keep, *]
theorem keep.meas {p : X → Prop} (_ : Measurable p) : Measurable (keep p) := by
  classical exact meas_rec (fun x l => if p x then x :: l else l) fun _ _ => keep_cons ..
theorem chr_keep {X} (p : X → Prop) [DecidablePred p] (φ l) : chr φ (keep p l) = chr (fun x => if p x then φ x else 1) l := by
  induction l with
  --> ⊢ chr φ (keep p []) = chr (fun x => if p x then φ x else 1) []
  | nil => rfl
  --> x : X;  ih : chr φ (keep p l) = chr (fun x => if p x then φ x else 1) l
  --> ⊢ chr φ (keep p (x :: l)) = chr (fun x => if p x then φ x else 1) (x :: l)
  | cons x l ih => by_cases p x <;> simp [keep_cons, *]
theorem chr_map {X Y} (h : X → Y) (φ) (l : List X) : chr φ (l.map h) = chr (fun x => φ (h x)) l := by simp [chr, comp_def]
theorem chr_ofFn {X n} (φ) (v : Fin n → X) : chr φ (ofFn v) = ∏ i, φ (v i) := by simp [chr, List.prod_ofFn]
theorem chr_prod {X} (s : Finset ι) (φ : ι → X → ℝ) (l) : ∏ i ∈ s, chr (φ i) l = chr (fun x => ∏ i ∈ s, φ i x) l := by
  induction l <;> simp [prod_mul_distrib, *]
theorem chr_ind {X} (p : X → Prop) (l) : chr (fun x => ind (p x)) l = ind (∀ x ∈ l, p x) := by induction l <;> simp [ind_and, *]

theorem chr.nice' {φ : W → X → ℝ} {l} (_ : ∀ x, Nice (φ · x)) : Nice fun w => chr (φ w) l := by induction l <;> simp <;> nice

/-- At most exponential in the length of `l`. -/
structure Tmp (l : W → List X) (f : W → ℝ) : Prop where
  meas : Measurable f
  bdd : ∃ C, 1 ≤ C ∧ ∀ w, |f w| ≤ C ^ ((l w).length + 1)
macro "Tmp₁ " k:term:max : term => `(Tmp (fun l => l) $k)
macro "Tmp₂ " k:term:max : term => `(Tmp (fun p => Prod.snd p) fun p : _ × _ => $k p.1 p.2)

namespace Tmp
variable {l : W → List X} {f g : W → ℝ} {c : ℝ}
theorem of (A C : ℝ) (h : ∀ w, |f w| ≤ A * C ^ (l w).length) (m : autoParam (Measurable f) cfc_id._auto_1) : Tmp l f :=
  ⟨m, max 1 (max |A| |C|), by simp, fun w => by grw [h, le_abs_self (A * _), abs_mul, abs_pow, pow_succ']; /-> ⊢ |A| * |C| ^ (l w).length ≤ max 1 (max |A| |C|) * max 1 (max |A| |C|) ^ (l w).length -/ gcongr <;> simp⟩
theorem last (h : Nice f) : Tmp l f := let ⟨A, b⟩ := h.2; of A 1 (by simpa)
theorem hAdd : Tmp l f → Tmp l g → Tmp l fun w => f w + g w
  | ⟨_, C, _, a⟩, ⟨_, D, _, b⟩ => ⟨by nice, C + D, by nice, fun w => by grw [abs_add_le, a, b]; /-> ⊢ C ^ ((l w).length + 1) + D ^ ((l w).length + 1) ≤ (C + D) ^ ((l w).length + 1) -/ exact pow_add_pow_le (by nice) (by nice) (by simp)⟩
theorem hMul : Tmp l f → Tmp l g → Tmp l fun w => f w * g w
  | ⟨_, C, _, a⟩, ⟨_, D, _, b⟩ => ⟨by nice, C * D, by nice, fun w => by grw [abs_mul, a, b, mul_pow]⟩
theorem neg (h : Tmp l f) : Tmp l fun w => -f w := ⟨by nice, by simpa using h.2⟩
protected theorem abs (h : Tmp l f) : Tmp l fun w => |f w| := ⟨by nice, by simpa using h.2⟩
theorem hSub (h : Tmp l f) (k : Tmp l g) : Tmp l fun w => f w - g w := h.hAdd k.neg
theorem hDiv (h : Tmp l f) (k : Nice fun w => (g w)⁻¹) : Tmp l fun w => f w / g w := h.hMul (last k)
theorem sum {s : Finset ι} {f : W → ι → ℝ} (h : ∀ i, Tmp l fun w => f w i) : Tmp l fun w => s.sum (f w) := by
  induction s using Finset.cons_induction <;> simp only [sum_empty, sum_cons] <;> nice
theorem prod {s : Finset ι} {f : W → ι → ℝ} (h : ∀ i, Tmp l fun w => f w i) : Tmp l fun w => s.prod (f w) := by
  induction s using Finset.cons_induction <;> simp only [prod_empty, prod_cons] <;> nice
theorem hPow {n : ℕ} (h : Tmp l f) : Tmp l fun w => f w ^ n := by simpa using prod (s := range n) fun _ => h
protected theorem chr {φ : W → X → ℝ} (n : Nice₂ φ) (_ : Measurable l) : Tmp l fun w => chr (φ w) (l w) :=
  let ⟨C, b⟩ := n.2; of 1 C fun w => by simpa using abs_chr_le (fun x => b (w, x)) _
theorem hPow' (_ : Measurable l) : Tmp l fun w => c ^ (l w).length := by simp only [← chr_const]; /-> ⊢ Tmp l fun w => chr (fun x => c) (l w) -/ nice
theorem comp {l' : Y → List X} (h : Tmp l f) (u : Y → W) (e : ∀ y, (l (u y)).length ≤ (l' y).length) (_ : autoParam (Measurable u) cfc_id._auto_1) :
    Tmp l' fun y => f (u y) := ⟨by nice, h.2.imp fun C ⟨p, b⟩ => ⟨p, fun y => by grw [b, e]⟩⟩
theorem last' {Φ : List X → ℝ} (h : Tmp₁ Φ) (_ : Measurable l) : Tmp l fun w => Φ (l w) := h.comp l (by simp)
theorem last'' {k : Y → List X → ℝ} {u : W → Y} (h : Tmp₂ k) (_ : Measurable l) (_ : Measurable u) : Tmp l fun w => k (u w) (l w) :=
  h.comp (fun w => (u w, l w)) (by simp)
theorem last''' {Φ : List X → ℝ} {p} (h : Tmp₁ Φ) (_ : Measurable l) (_ : Measurable p) : Tmp l fun w => Φ (keep p (l w)) :=
  h.comp (fun w => keep p (l w)) fun _ => List.length_filter_le ..
theorem E {a : SM Y} {k : W → Y → ℝ} (h : Tmp (fun p : W × Y => l p.1) fun p => k p.1 p.2) (_ : Measurable l) : Tmp l fun w => a (k w) := by
  obtain ⟨_, C, _, b⟩ := h
  --> meas✝ : Measurable fun p => k p.1 p.2;  C : ℝ;  left✝ : 1 ≤ C
  --> b : ∀ (w : W × Y), |k w.1 w.2| ≤ C ^ ((l w.1).length + 1)
  have : Nice fun p : W × Y => k p.1 p.2 / C ^ (l p.1).length := ⟨by nice, C, fun p => by grw [abs_div, b, abs_of_pos (by nice)]; /-> p : W × Y  ⊢ C ^ ((l p.1).length + 1) / C ^ (l p.1).length ≤ C -/ fld⟩
  convert (last (SM.E.nice a (k := fun w y => k w y / C ^ (l w).length) this)).hMul (hPow' (c := C) ‹_›); /-> x✝ : W  ⊢ ↑a (k x✝) = (↑a fun y => k x✝ y / C ^ (l x✝).length) * C ^ (l x✝).length -/ simp [field]
theorem temp {Φ : List X → ℝ} (h : autoParam (Tmp₁ Φ) cfc_id._auto_1) : Temp Φ := let ⟨m, C, _, b⟩ := h; ⟨m, C, C, by simpa only [pow_succ'] using b⟩
end Tmp

theorem poi_lim (μ : SM X) {f : ℕ → List X → ℝ} {g} (l : ∀ x, (f · x) ~> g x) (h : autoParam (Tmp₂ f) cfc_id._auto_1) : (fun n => poi μ (f n)) ~> poi μ g := by
  have ⟨C, p, b⟩ := h.2
  --> C : ℝ;  p : 1 ≤ C;  b : ∀ (w : ℕ × List X), |f w.1 w.2| ≤ C ^ (w.2.length + 1)
  have a (n) : (poi μ).Int (f n) := Temp.int Tmp.temp μ
  have : Tmp₁ g := ⟨measurable_of_tendsto_metrizable (a · |>.1) (tendsto_pi_nhds.2 l), C, p, fun x => le_of_tendsto' (l x).abs fun n => b (n, x)⟩
  simp only [(a _).eq, (this.temp.int μ).eq]
  --> ⊢ (fun n => ∫ (x : List X), f n x ∂(poi μ).m) ~> ∫ (x : List X), g x ∂(poi μ).m
  exact tendsto_integral_of_dominated_convergence (C ^ ·.length * C) (fun n => (a n).2.1) (Temp.int Tmp.temp μ).2 (fun n => ae_of_all _ fun x => b (n, x)) (ae_of_all _ l)

/-- The sum of the tensor powers, divided by factorials. -/
def ex (μ : SM X) : SM (List X) := exp (μ fun _ => 1) • poi μ
instance (μ : SM X) : Pos (ex μ) := SM.pos_smul ..
theorem ex_apply (μ : SM X) (f) : ex μ f = exp (μ fun _ => 1) * poi μ f := rfl
theorem ex_lim (μ : SM X) {f : ℕ → List X → ℝ} {g} (l : ∀ x, (f · x) ~> g x) (h : autoParam (Tmp₂ f) cfc_id._auto_1) : (fun n => ex μ (f n)) ~> ex μ g :=
  (poi_lim μ l).const_mul _
attribute [irreducible] ex

@[irreducible] def exW (μ : SM X) (Φ : List X → ℝ) : SM (List X) := open Classical in if _ : Tmp₁ Φ then
  ⟨fun f => ex μ fun l => Φ l * f l, fun _ _ _ l => ex_lim μ fun x => (l x).const_mul (Φ x), by simp [mul_add], by simp [mul_left_comm (Φ _)]⟩ else ex μ

section
variable (μ : SM X) {Φ Ψ : List X → ℝ} {k : W → List X → ℝ}
theorem exW_apply {f} (h : autoParam (Tmp₁ Φ) cfc_id._auto_1) : exW μ Φ f = ex μ fun l => Φ l * f l := by rw [exW, dif_pos h]; /-> ⊢ ↑{ toFun := fun f => ↑(ex μ) fun l => Φ l * f l, lim' := ⋯, lin' := ⋯ } f = ↑(ex μ) fun l => Φ l * f l -/ rfl

theorem Tmp.rep (h : Tmp₂ k) : ∃ (ρ : SM (List X)) (c : List X → ℝ), (∀ f, ex μ f = ρ fun l => f l / c l) ∧ Nice fun p : W × _ => k p.1 p.2 / c p.2 := by
  obtain ⟨_, C, _, b⟩ := h
  --> meas✝ : Measurable fun p => k p.1 p.2;  C : ℝ;  left✝ : 1 ≤ C
  --> b : ∀ (w : W × List X), |k w.1 w.2| ≤ C ^ (w.2.length + 1)
  exact ⟨exW μ (C ^ ·.length), (C ^ ·.length), fun f => by rw [exW_apply ..]; pw l; field, by nice, C, fun p => by grw [abs_div, b, abs_of_pos (by nice)]; /-> p : W × List X  ⊢ C ^ (p.2.length + 1) / (fun x => C ^ x.length) p.2 ≤ C -/ fld⟩

theorem ex.nice (h : Tmp₂ k) : Nice fun w => ex μ (k w) := by obtain ⟨ρ, c, e, n⟩ := h.rep μ; simp only [e]; /-> ρ : SM (List X);  c : List X → ℝ;  e : ∀ (f : List X → ℝ), ↑(ex μ) f = ↑ρ fun l => f l / c l;  n : Nice fun p => k p.1 p.2 / c p.2  ⊢ Nice fun w => ↑ρ fun l => k w l / c l -/ nice
theorem poi.nice (h : Tmp₂ k) : Nice fun w => poi μ (k w) := by simpa [ex_apply] using HDiv.hDiv.nice (c := exp (μ fun _ => 1)) (ex.nice μ h)
theorem ex_swap (a : SM W) (h : autoParam (Tmp₂ k) cfc_id._auto_1) : ex μ (fun l => a fun w => k w l) = a fun w => ex μ (k w) := by
  obtain ⟨ρ, c, e, n⟩ := h.rep μ; simp only [e]; pw l; /-> ρ : SM (List X);  c : List X → ℝ;  e : ∀ (f : List X → ℝ), ↑(ex μ) f = ↑ρ fun l => f l / c l;  n : Nice fun p => k p.1 p.2 / c p.2;  l : List X  ⊢ (↑a fun w => k w l) / c l = ↑a fun w => k w l / c l -/ simp
theorem poi_swap (a : SM W) (h : autoParam (Tmp₂ k) cfc_id._auto_1) : poi μ (fun l => a fun w => k w l) = a fun w => poi μ (k w) := by
  simpa [ex_apply] using ex_swap μ a h
theorem poi_le (l : ∀ x, Φ x ≤ Ψ x) (h : autoParam (Tmp₁ Φ) cfc_id._auto_1) (k : autoParam (Tmp₁ Ψ) cfc_id._auto_1) : poi μ Φ ≤ poi μ Ψ := poi_mono μ h.temp k.temp l
theorem ex_le (l : ∀ x, Φ x ≤ Ψ x) (_ : autoParam (Tmp₁ Φ) cfc_id._auto_1) (_ : autoParam (Tmp₁ Ψ) cfc_id._auto_1) : ex μ Φ ≤ ex μ Ψ := by grw [ex_apply, ex_apply, poi_le μ l]

variable [Pos μ]
theorem ex_hasSum (h : autoParam (Tmp₁ Φ) cfc_id._auto_1) : HasSum (fun n => iid μ n Φ / n.factorial) (ex μ Φ) := ex_apply μ Φ ▸ poi_hasSum μ h.temp
theorem ex_chr {φ : X → ℝ} (_ : autoParam (Nice φ) cfc_id._auto_1) : ex μ (chr φ) = exp (μ φ) := by rw [ex_apply, poi_chr μ, ← Real.exp_add]; /-> ⊢ exp ((↑μ fun x => 1) + ↑μ fun x => φ x - 1) = exp (↑μ φ) -/ simp
theorem exW_chr {w φ : X → ℝ} (_ : autoParam (Nice w) cfc_id._auto_1) (_ : autoParam (Nice φ) cfc_id._auto_1) : exW μ (chr w) (chr φ) = exp (μ fun x => w x * φ x) := by
  nsimp [exW_apply, chr_mul, ex_chr]
end

/-- Symmetric. -/
structure Sy {X : Type} (f : List X → ℝ) : Prop where
  out : ∀ {l m : List X}, l.Perm m → f l = f m

namespace Sy
variable {X : Type} {f g : List X → ℝ}
theorem const {c : ℝ} : Sy fun _ : List X => c := ⟨fun _ => rfl⟩
theorem hAdd (h : Sy f) (k : Sy g) : Sy fun l => f l + g l := ⟨fun p => by rw [h.1 p, k.1 p]⟩
theorem hSub (h : Sy f) (k : Sy g) : Sy fun l => f l - g l := ⟨fun p => by rw [h.1 p, k.1 p]⟩
theorem hMul (h : Sy f) (k : Sy g) : Sy fun l => f l * g l := ⟨fun p => by rw [h.1 p, k.1 p]⟩
theorem hDiv (h : Sy f) (k : Sy g) : Sy fun l => f l / g l := ⟨fun p => by rw [h.1 p, k.1 p]⟩
theorem op (o : (ι → ℝ) → ℝ) {f : List X → ι → ℝ} (h : ∀ i, Sy fun l => f l i) : Sy fun l => o (f l) := ⟨fun p => congrArg o (funext fun i => (h i).1 p)⟩
theorem sum {s : Finset ι} {f : List X → ι → ℝ} (h : ∀ i, Sy fun l => f l i) : Sy fun l => s.sum (f l) := op _ h
theorem E {a : SM Y} {f : List X → Y → ℝ} (h : ∀ i, Sy fun l => f l i) : Sy fun l => a (f l) := op _ h
protected theorem chr {φ : X → ℝ} : Sy (chr φ) := ⟨fun p => (p.map φ).prod_eq⟩
theorem last {q : ℕ → ℝ} : Sy fun l : List X => q l.length := ⟨fun p => by rw [p.length_eq]⟩
theorem hPow {c : ℝ} : Sy fun l : List X => c ^ l.length := last
protected theorem ind {r : ℕ → ℕ → Prop} {n} : Sy fun l : List X => ind (r l.length n) := last (q := fun k => ind (r k n))
theorem last' {x} (h : Sy f) : Sy fun l => f (x :: l) := ⟨fun p => h.1 (p.cons x)⟩
protected theorem msum {g : X → List X → ℝ} (h : ∀ x, Sy (g x)) : Sy (msum g) := ⟨fun p => by
  --> ⊢ msum g l✝ = msum g m✝
  induction p generalizing g with
  --> ⊢ msum g [] = msum g []
  | nil => rfl
  --> x : X;  p : l₁✝.Perm l₂✝
  --> ih : ∀ {g : X → List X → ℝ}, (∀ (x : X), Sy (g x)) → msum g l₁✝ = msum g l₂✝
  --> ⊢ msum g (x :: l₁✝) = msum g (x :: l₂✝)
  | cons x p ih => rw [msum_cons, msum_cons, (h x).1 p, ih (by nice)]
  --> x y : X;  l : List X  ⊢ msum g (y :: x :: l) = msum g (x :: y :: l)
  | swap x y l => simp only [msum_cons, (h _).1 (.swap x y _)]; /-> ⊢ g y (x :: l) + (g x (y :: l) + msum (fun y_1 m => g y_1 (x :: y :: m)) l) = g x (y :: l) + (g y (x :: l) + msum (fun y_1 m => g y_1 (x :: y :: m)) l) -/ ring
  --> a✝¹ : l₁✝.Perm l₂✝;  a✝ : l₂✝.Perm l₃✝
  --> a : ∀ {g : X → List X → ℝ}, (∀ (x : X), Sy (g x)) → msum g l₁✝ = msum g l₂✝
  --> b : ∀ {g : X → List X → ℝ}, (∀ (x : X), Sy (g x)) → msum g l₂✝ = msum g l₃✝
  --> ⊢ msum g l₁✝ = msum g l₃✝
  | trans _ _ a b => exact (a h).trans (b h)⟩
end Sy

/-- Keeps each point with weight `β` or drops it with weight `α`, and appends a sample of `b`. -/
def sift (b : SM (List X)) (α β : X → ℝ) : List X → SM (List X)
  | [] => b
  | x :: ξ => α x • sift b α β ξ + β x • (sift b α β ξ).map (x :: ·)

section
variable {b : SM (List X)} {α β φ : X → ℝ}
theorem sift_chr (ξ) : sift b α β ξ (chr φ) = b (chr φ) * chr (fun x => α x + β x * φ x) ξ := by
  induction ξ <;> simp [sift, *]; /-> head✝ : X;  tail_ih✝ : ↑(sift b α β tail✝) (chr φ) = ↑b (chr φ) * chr (fun x => α x + β x * φ x) tail✝  ⊢ α head✝ * (↑b (chr φ) * chr (fun x => α x + β x * φ x) tail✝) + β head✝ * (φ head✝ * (↑b (chr φ) * chr (fun x => α x + β x * φ x) tail✝)) = ↑b (chr φ) * ((α head✝ + β head✝ * φ head✝) * chr (fun x => α x + β x * φ x) tail✝) -/ ring

theorem Sy.E' {k} (h : Sy k) : Sy fun ξ => sift b α β ξ k := ⟨fun p => by
  --> ⊢ ↑(sift b α β l✝) k = ↑(sift b α β m✝) k
  induction p generalizing k with
  --> ⊢ ↑(sift b α β []) k = ↑(sift b α β []) k
  | nil => rfl
  --> x : X;  p : l₁✝.Perm l₂✝;  ih : ∀ {k : List X → ℝ}, Sy k → ↑(sift b α β l₁✝) k = ↑(sift b α β l₂✝) k
  --> ⊢ ↑(sift b α β (x :: l₁✝)) k = ↑(sift b α β (x :: l₂✝)) k
  | cons x p ih => simp [sift, ih h, ih h.last']
  --> x y : X;  l : List X  ⊢ ↑(sift b α β (y :: x :: l)) k = ↑(sift b α β (x :: y :: l)) k
  | swap x y l => simp [sift, h.1 (.swap x y _)]; /-> ⊢ α y * (α x * ↑(sift b α β l) k + β x * ↑(sift b α β l) fun x_1 => k (x :: x_1)) + β y * ((α x * ↑(sift b α β l) fun x => k (y :: x)) + β x * ↑(sift b α β l) fun x_1 => k (x :: y :: x_1)) = α x * (α y * ↑(sift b α β l) k + β y * ↑(sift b α β l) fun x => k (y :: x)) + β x * ((α y * ↑(sift b α β l) fun x_1 => k (x :: x_1)) + β y * ↑(sift b α β l) fun x_1 => k (x :: y :: x_1)) -/ ring
  --> a✝¹ : l₁✝.Perm l₂✝;  a✝ : l₂✝.Perm l₃✝
  --> a : ∀ {k : List X → ℝ}, Sy k → ↑(sift b✝ α β l₁✝) k = ↑(sift b✝ α β l₂✝) k
  --> b : ∀ {k : List X → ℝ}, Sy k → ↑(sift b✝ α β l₂✝) k = ↑(sift b✝ α β l₃✝) k
  --> ⊢ ↑(sift b✝ α β l₁✝) k = ↑(sift b✝ α β l₃✝) k
  | trans _ _ a b => exact (a h).trans (b h)⟩

theorem Tmp.E' {l : W → List X} {k : W → List X → ℝ} (a : Nice α) (c : Nice β) (h : Nice₂ k) (_ : Measurable l) : Tmp l fun w => sift b α β (l w) (k w) := by
  have this (n) : Kern fun v : Fin n → X => sift b α β (ofFn v) := by
    induction n <;> intro W _ g k _ _ <;> simp [sift] <;> nice
  have : Measurable fun p : W × List X => sift b α β p.2 (k p.1) := meas_list fun n => (this n _ _ _ measurable_snd (by nice)).1
  obtain ⟨⟨A, _, a⟩, ⟨C, _, c⟩, ⟨K, p, d⟩, B, e⟩ := a.bound, c.bound, h.bound, b.exists_bnd
  --> A : ℝ;  left✝¹ : A > 0;  a : ∀ (x : X), |α x| ≤ A;  C : ℝ;  left✝ : C > 0;  c : ∀ (x : X), |β x| ≤ C
  --> K : ℝ;  p : K > 0;  d : ∀ (x : W × List X), |k x.1 x.2| ≤ K;  B : ℝ;  e : b.Bnd B
  suffices ∀ ξ f, Nice f → (∀ l, |f l| ≤ K) → |sift b α β ξ f| ≤ K * B * (A + C) ^ ξ.length from
    .of _ _ fun w => this _ _ (by nice) fun l => d (w, l)
  --> ⊢ ∀ (ξ : List X) (f : List X → ℝ), Nice f → (∀ (l : List X), |f l| ≤ K) → |↑(sift b α β ξ) f| ≤ K * B * (A + C) ^ ξ.length
  intro ξ; induction ξ with intro f n h
  --> f : List X → ℝ;  n : Nice f;  h : ∀ (l : List X), |f l| ≤ K
  --> ⊢ |↑(sift b α β []) f| ≤ K * B * (A + C) ^ [].length
  | nil => simpa [sift] using e f K n p.le h
  --> x : X;  ξ : List X
  --> ih : ∀ (f : List X → ℝ), Nice f → (∀ (l : List X), |f l| ≤ K) → |↑(sift b α β ξ) f| ≤ K * B * (A + C) ^ ξ.length
  --> f : List X → ℝ;  n : Nice f;  h : ∀ (l : List X), |f l| ≤ K
  --> ⊢ |↑(sift b α β (x :: ξ)) f| ≤ K * B * (A + C) ^ (x :: ξ).length
  | cons x ξ ih => simp [sift]; grw [abs_add_le, abs_mul, abs_mul, a, c, ih f n h, ih _ (by nice) fun _ => h _]; /-> ⊢ A * (K * B * (A + C) ^ ξ.length) + C * (K * B * (A + C) ^ ξ.length) ≤ K * B * (A + C) ^ (ξ.length + 1) -/ fld
end

theorem polar {n : ℕ} (a : Fin n → Fin n → ℝ) :
    ∑ σ : Fin n ≃ Fin n, ∏ i, a i (σ i) = ∑ ε : Fin n → ℤˣ, (∏ i, (ε i : ℝ) / 2) * ∏ j, ∑ i, ε i * a i j := by
  simp only [Fintype.prod_sum, mul_sum, prod_mul_distrib, ← mul_assoc]; rw [sum_comm]; simp only [← sum_mul]
  --> ⊢ ∑ σ, ∏ i, a i (σ i) = ∑ x, (∑ i, (∏ i_1, ↑↑(i i_1) / 2) * ∏ x_1, ↑↑(i (x x_1))) * ∏ x_1, a (x x_1) x_1
  refine Fintype.sum_of_injective (·.symm) (DFunLike.coe_injective.comp Equiv.symm_bijective.1) _ _ (fun σ h => ?_) fun σ => ?_
  --> σ : Fin n → Fin n;  h : σ ∉ Set.range fun x => ⇑x.symm
  --> ⊢ (∑ i, (∏ i_1, ↑↑(i i_1) / 2) * ∏ x, ↑↑(i (σ x))) * ∏ x, a (σ x) x = 0
  · obtain ⟨i, h⟩ : ∃ i, ∀ j, σ j ≠ i := by
      contrapose! h; /-> h : ∀ (i : Fin n), ∃ j, σ j = i  ⊢ σ ∈ Set.range fun x => ⇑x.symm -/ exact ⟨(Equiv.ofBijective σ (Surjective.bijective_of_finite h)).symm, rfl⟩
    refine mul_eq_zero_of_left (self_eq_neg.1 ?_) _
    --> ⊢ ∑ i, (∏ i_1, ↑↑(i i_1) / 2) * ∏ x, ↑↑(i (σ x)) = -∑ i, (∏ i_1, ↑↑(i i_1) / 2) * ∏ x, ↑↑(i (σ x))
    nth_rw 1 [← Equiv.sum_comp (.mulLeft (Pi.mulSingle i (-1)))]; pw ε
    --> ε : Fin n → ℤˣ;  hε : ε ∈ univ
    --> ⊢ (∏ i_1, ↑↑((Equiv.mulLeft (Pi.mulSingle i (-1))) ε i_1) / 2) * ∏ x, ↑↑((Equiv.mulLeft (Pi.mulSingle i (-1))) ε (σ x)) = -((∏ i, ↑↑(ε i) / 2) * ∏ x, ↑↑(ε (σ x)))
    simp [h, prod_mul_distrib]; rw [Fintype.prod_eq_single i (by simp +contextual)]; simp; /-> ⊢ (-∏ x, ↑↑(ε x)) / 2 ^ n * ∏ x, ↑↑(ε (σ x)) = -((∏ x, ↑↑(ε x)) / 2 ^ n * ∏ x, ↑↑(ε (σ x))) -/ ring
  --> σ : Fin n ≃ Fin n
  --> ⊢ ∏ i, a i (σ i) = (∑ i, (∏ i_1, ↑↑(i i_1) / 2) * ∏ x, ↑↑(i (σ.symm x))) * ∏ x, a (σ.symm x) x
  · rw [← σ.prod_comp fun j => a (σ.symm j) j]
    --> ⊢ ∏ i, a i (σ i) = (∑ i, (∏ i_1, ↑↑(i i_1) / 2) * ∏ x, ↑↑(i (σ.symm x))) * ∏ i, a (σ.symm (σ i)) (σ i)
    simp only [fun ε : Fin n → ℤˣ => σ.symm.prod_comp fun j => (ε j : ℝ), ← prod_mul_distrib, div_mul_eq_mul_div, ← Int.cast_mul, Int.units_coe_mul_self]
    --> ⊢ ∏ i, a i (σ i) = (∑ x, ∏ x, ↑1 / 2) * ∏ i, a (σ.symm (σ i)) (σ i)
    simp

def symm₀ {n} (F : (Fin n → X) → ℝ) (l : List X) : ℝ := ∑ σ : Fin n ≃ Fin l.length, F fun i => l.get (σ i)

theorem symm_ofFn {X n m} (F : (Fin n → X) → ℝ) (v : Fin m → X) : symm₀ F (ofFn v) = ∑ σ : Fin n ≃ Fin m, F fun i => v (σ i) :=
  congrArg (fun p : Σ m, Fin m → X => ∑ σ : Fin n ≃ Fin p.1, F fun i => p.2 (σ i)) (List.equivSigmaTuple.right_inv ⟨m, v⟩)

theorem symm_eq {X n} {F : (Fin n → X) → ℝ} (k : List X → ℝ) (e : ∀ v : Fin n → X, ∑ σ : Fin n ≃ Fin n, F (fun i => v (σ i)) = k (ofFn v)) :
    symm₀ F = fun l => ind (l.length = n) * k l := by
  refine funext (List.forall_iff_forall_tuple.2 fun m v => ?_)
  --> m : ℕ;  v : Fin m → X  ⊢ symm₀ F (ofFn v) = ind ((ofFn v).length = n) * k (ofFn v)
  obtain rfl | h := eq_or_ne m n
  --> F : (Fin m → X) → ℝ;  e : ∀ (v : Fin m → X), (∑ σ, F fun i => v (σ i)) = k (ofFn v)
  --> ⊢ symm₀ F (ofFn v) = ind ((ofFn v).length = m) * k (ofFn v)
  · simp [symm_ofFn, e]
  --> h : m ≠ n
  have : IsEmpty (Fin n ≃ Fin m) := ⟨fun e => h (Fin.equiv_iff_eq.1 ⟨e.symm⟩)⟩
  simp [symm_ofFn, h]

theorem symm₀.nice {n} {F : W → (Fin n → X) → ℝ} (h : Nice₂ F) : Nice fun p : W × _ => symm₀ (F p.1) p.2 := by
  obtain ⟨C, _, b⟩ := h.bound
  --> C : ℝ;  left✝ : C > 0;  b : ∀ (x : W × (Fin n → X)), |F x.1 x.2| ≤ C
  refine ⟨meas_list (by simp only [symm_ofFn]; nice), n.factorial * C, fun p => ?_⟩
  --> p : W × List X  ⊢ |symm₀ (F p.1) p.2| ≤ ↑n.factorial * C
  rcases isEmpty_or_nonempty (Fin n ≃ Fin p.2.length) with _ | ⟨⟨e⟩⟩
  --> h✝ : IsEmpty (Fin n ≃ Fin p.2.length)
  · simp [symm₀]; /-> ⊢ 0 ≤ ↑n.factorial * C -/ nice
  --> e : Fin n ≃ Fin p.2.length
  exact (abs_sum_le_sum_abs ..).trans ((sum_le_sum fun _ _ => b (_, _)).trans (by simp [Fintype.card_equiv e]))

def Closed (P : (X → ℝ) → Prop) : Prop := ∀ (f : ℕ → X → ℝ) (g : X → ℝ), Nice₂ f → (∀ x, (f · x) ~> g x) → (∀ n, P (f n)) → P g

theorem Nice.lim {f : ℕ → X → ℝ} {g} (n : Nice₂ f) (l : ∀ x, (f · x) ~> g x) : Nice g :=
  ⟨measurable_of_tendsto_metrizable (by nice) (tendsto_pi_nhds.2 l), n.2.imp fun _ b x => le_of_tendsto' (l x).abs fun n => b (n, x)⟩

theorem MClass.of_chr {P : (List X → ℝ) → Prop} (h : MClass P) (b : ∀ φ, Nice φ → (∀ x, |φ x| ≤ 1) → P (chr φ)) (k) (nk : Nice k) (s : Sy k) : P k := by
  have cm {f g} (c) (p : P f) (e : ∀ l, g l = c * f l) : P g := by convert h.lin f f (c - 1) p p; rw [e]; /-> x✝ : List X  ⊢ c * f x✝ = f x✝ + (c - 1) * f x✝ -/ ring
  have sm {ι : Type} (s : Finset ι) (c : ι → ℝ) {f : ι → _} (p : ∀ i, P (f i)) : P fun l => ∑ i ∈ s, c i * f i l := by
    induction s using Finset.cons_induction with
    --> s : Sy k  ⊢ P fun l => ∑ i ∈ ∅, c i * f i l
    | empty => exact cm 0 (b (fun _ => 0) (by nice) (by simp)) (by simp)
    --> i : ι;  h✝ : i ∉ s;  ih : P fun l => ∑ i ∈ s, c i * f i l
    --> ⊢ P fun l => ∑ i ∈ cons i s h✝, c i * f i l
    | cons i s _ ih => simpa [add_comm] using h.lin _ _ (c i) ih (p i)
  have B (n) (a : ∀ φ, Nice φ → (∀ x, |φ x| ≤ 1) → P fun l => ind (n ≤ l.length) * chr φ l) (φ) (_ : Nice φ) (u : ∀ x, |φ x| ≤ 1) :
      P fun l => ind (l.length = n) * chr φ l := by
    have z := tendsto_pow_atTop_nhds_zero_of_lt_one (r := (2⁻¹ : ℝ)) (by nice) (by norm_num)
    --> z : (fun n => 2⁻¹ ^ n) ~> 0
    have : (2⁻¹ : ℝ) ≤ 1 := by norm_num
    have : Nice fun p : ℕ × ℕ => (2⁻¹ ^ p.1) ^ (p.2 - n) := .of_nn 1 (by nice) (by nice) .of_discrete
    refine cm 1 (h.lim (fun j l => (2⁻¹ ^ j) ^ (l.length - n) * (ind (n ≤ l.length) * chr φ l)) _ (by nice) (fun l => (z.pow _).mul_const _) fun j =>
      cm ((2⁻¹ ^ j) ^ n)⁻¹ (a (2⁻¹ ^ j * φ ·) (by nice) (by simp only [abs_mul]; nice)) fun l => ?_) fun l => ?_
    --> j : ℕ;  l : List X
    --> ⊢ (2⁻¹ ^ j) ^ (l.length - n) * (ind (n ≤ l.length) * chr φ l) = ((2⁻¹ ^ j) ^ n)⁻¹ * (ind (n ≤ l.length) * chr (fun x => 2⁻¹ ^ j * φ x) l)
    · by_cases k : n ≤ l.length <;> simp [k, ← chr_mul]; rw [pow_sub₀ _ (by nice) k]; /-> nk : Nice k✝;  s : Sy k✝;  k : n ≤ l.length  ⊢ ((2 ^ j) ^ l.length * ((2 ^ j) ^ n)⁻¹)⁻¹ * chr φ l = (2 ^ j) ^ n * (((2 ^ j) ^ l.length)⁻¹ * chr φ l) -/ field
    --> l : List X
    --> ⊢ ind (l.length = n) * chr φ l = 1 * (0 ^ (l.length - n) * (ind (n ≤ l.length) * chr φ l))
    · simp only [ind_eq, zero_pow_eq]; /-> ⊢ (if l.length = n then 1 else 0) * chr φ l = 1 * ((if l.length - n = 0 then 1 else 0) * ((if n ≤ l.length then 1 else 0) * chr φ l)) -/ grind
  have A (n) : ∀ φ, Nice φ → (∀ x, |φ x| ≤ 1) → P fun l => ind (n ≤ l.length) * chr φ l := by
    induction n with
    --> ⊢ ∀ (φ : X → ℝ), Nice φ → (∀ (x : X), |φ x| ≤ 1) → P fun l => ind (0 ≤ l.length) * chr φ l
    | zero => simpa
    --> ih : ∀ (φ : X → ℝ), Nice φ → (∀ (x : X), |φ x| ≤ 1) → P fun l => ind (n ≤ l.length) * chr φ l
    --> ⊢ ∀ (φ : X → ℝ), Nice φ → (∀ (x : X), |φ x| ≤ 1) → P fun l => ind (n + 1 ≤ l.length) * chr φ l
    | succ n ih => intro φ a c; convert h.lin _ _ (-1) (ih φ a c) (B n ih φ a c) using 2; simp only [ind_eq]; clear * -; /-> φ : X → ℝ;  x✝ : List X  ⊢ (if n + 1 ≤ x✝.length then 1 else 0) * chr φ x✝ = (if n ≤ x✝.length then 1 else 0) * chr φ x✝ + -1 * ((if x✝.length = n then 1 else 0) * chr φ x✝) -/ grind
  have C (n φ) (a : Nice φ) : P fun l => ind (l.length = n) * chr φ l := by
    obtain ⟨C, p, u⟩ := a.bound
    --> C : ℝ;  p : C > 0;  u : ∀ (x : X), |φ x| ≤ C
    refine cm (C ^ n) (B n (A n) (C⁻¹ * φ ·) (by nice) (by simpa [abs_of_pos p, inv_mul_le_one₀ p])) fun l => ?_
    --> l : List X
    --> ⊢ ind (l.length = n) * chr φ l = C ^ n * (ind (l.length = n) * chr (fun x => C⁻¹ * φ x) l)
    by_cases k : l.length = n <;> simp [k, ← chr_mul, field]
  have D (n) : ∀ F : (Fin n → X) → ℝ, Nice F → P (symm₀ F) := by
    refine MClass.of_pi ⟨fun f g c p q => cm 1 (h.lin _ _ c p q) (by simp [symm₀, sum_add_distrib, mul_sum]),
      fun f g n l => h.lim (fun n => symm₀ (f n)) _ (symm₀.nice n) fun _ => tendsto_finsetSum _ fun _ _ => l _⟩ fun φ _ => ?_
    --> φ : Fin n → X → ℝ;  x✝ : ∀ (i : Fin n), Nice (φ i)  ⊢ P (symm₀ fun x => ∏ i, φ i (x i))
    rw [symm_eq (fun l => ∑ ε : Fin n → ℤˣ, (∏ i, (ε i : ℝ) / 2) * chr (∑ i, ε i * φ i ·) l) fun v => by simpa only [chr_ofFn] using polar fun i j => φ i (v j)]
    --> ⊢ P fun l => ind (l.length = n) * ∑ ε, (∏ i, ↑↑(ε i) / 2) * chr (fun x => ∑ i, ↑↑(ε i) * φ i x) l
    simp only [mul_sum, mul_left_comm (ind _)]; /-> ⊢ P fun l => ∑ x, (∏ i, ↑↑(x i) / 2) * (ind (l.length = n) * chr (fun x_1 => ∑ i, ↑↑(x i) * φ i x_1) l) -/ exact sm _ _ fun ε => C n _ (by nice)
  refine h.lim (fun N l => ind (l.length < N) * k l) k (by nice) (fun l => tendsto_atTop_of_eventually_const fun N (h : _ < N) => by rw [ind_pos h, one_mul]) fun N => ?_
  --> N : ℕ  ⊢ P fun l => ind (l.length < N) * k l
  refine cm 1 (sm (range N) (fun _ => 1) (f := fun n l => ind (l.length = n) * k l) fun n => ?_) (by simp [ind_eq])
  --> n : ℕ  ⊢ P fun l => ind (l.length = n) * k l
  rw [← symm_eq (F := fun v => k (ofFn v) / n.factorial) k fun v => ?_]; /-> ⊢ P (symm₀ fun v => k (ofFn v) / ↑n.factorial) -/ exact D n _ (by nice)
  --> v : Fin n → X  ⊢ ∑ σ, k (ofFn fun i => v (σ i)) / ↑n.factorial = k (ofFn v)
  simp [fun σ : Fin n ≃ Fin n => show k (ofFn fun i => v (σ i)) = _ from s.1 (Equiv.Perm.ofFn_comp_perm σ v), Fintype.card_equiv (.refl _), field]

/-- A closed property of mixtures of characters holds for symmetric functions. -/
theorem Closed.of_chr {P : (List X → ℝ) → Prop} (h : Closed P)
    (b : ∀ (a : SM ℕ) (φ : ℕ → X → ℝ), Nice₂ φ → (∀ n x, |φ n x| ≤ 1) → P fun l => a fun n => chr (φ n) l) (k) (n : Nice k) (s : Sy k) : P k := by
  let M (P : (List X → ℝ) → Prop) := Closed P ∧ ∀ (a : SM ℕ) (φ : ℕ → X → ℝ), Nice₂ φ → (∀ n x, |φ n x| ≤ 1) → P fun l => a fun n => chr (φ n) l
  have cl {P} {g : List X → ℝ} {c} (h : Closed P) (_ : Nice g) : Closed fun f => P fun l => f l + c * g l :=
    fun f _ _ t => h (fun n l => f n l + c * g l) _ (by nice) fun l => (t l).add_const _
  suffices Nice k ∧ ∀ P c, M P → M fun f => P fun l => f l + c * k l by
    --> this : Nice k ∧ ∀ (P : (List X → ℝ) → Prop) (c : ℝ), M P → M fun f => P fun l => f l + c * k l
    simpa using (this.2 P 1 ⟨h, b⟩).2 ((0 : ℝ) • .dirac 0) (fun _ _ => 0) (by nice) (by simp)
  revert k; refine MClass.of_chr ⟨fun f g c p q => ⟨by nice, fun P d m => ?_⟩, fun f g n l p => ⟨n.lim l, fun P c m => ⟨cl m.1 (n.lim l), fun a φ u v => ?_⟩⟩⟩
    fun ψ _ w => ⟨by nice, fun P c m => ⟨cl m.1 (by nice), fun a φ _ v => ?_⟩⟩
  --> h : Closed P✝
  --> b : ∀ (a : SM ℕ) (φ : ℕ → X → ℝ), (Nice fun p => φ p.1 p.2) → (∀ (n : ℕ) (x : X), |φ n x| ≤ 1) → P✝ fun l => ↑a fun n => chr (φ n) l
  --> f g : List X → ℝ;  c : ℝ
  --> p : Nice f ∧ ∀ (P : (List X → ℝ) → Prop) (c : ℝ), M P → M fun f_1 => P fun l => f_1 l + c * f l
  --> q : Nice g ∧ ∀ (P : (List X → ℝ) → Prop) (c : ℝ), M P → M fun f => P fun l => f l + c * g l;  d : ℝ
  --> m : M P  ⊢ M fun f_1 => P fun l => f_1 l + d * (fun x => f x + c * g x) l
  · simpa only [mul_add, ← mul_assoc, ← add_assoc] using p.2 _ d (q.2 P (d * c) m)
  --> h : Closed P✝
  --> b : ∀ (a : SM ℕ) (φ : ℕ → X → ℝ), (Nice fun p => φ p.1 p.2) → (∀ (n : ℕ) (x : X), |φ n x| ≤ 1) → P✝ fun l => ↑a fun n => chr (φ n) l
  --> f : ℕ → List X → ℝ;  g : List X → ℝ;  n : Nice fun p => f p.1 p.2
  --> l : ∀ (x : List X), (fun x_1 => f x_1 x) ~> g x
  --> p : ∀ (n : ℕ), Nice (f n) ∧ ∀ (P : (List X → ℝ) → Prop) (c : ℝ), M P → M fun f_1 => P fun l => f_1 l + c * f n l
  --> c : ℝ;  m : M P;  a : SM ℕ;  φ : ℕ → X → ℝ;  u : Nice fun p => φ p.1 p.2
  --> v : ∀ (n : ℕ) (x : X), |φ n x| ≤ 1
  --> ⊢ (fun f => P fun l => f l + c * g l) fun l => ↑a fun n => chr (φ n) l
  · exact m.1 _ _ (by nice) (fun x => ((l x).const_mul c).const_add _) fun n => ((p n).2 P c m).2 a φ u v
  --> h : Closed P✝
  --> b : ∀ (a : SM ℕ) (φ : ℕ → X → ℝ), (Nice fun p => φ p.1 p.2) → (∀ (n : ℕ) (x : X), |φ n x| ≤ 1) → P✝ fun l => ↑a fun n => chr (φ n) l
  --> ψ : X → ℝ;  x✝¹ : Nice ψ;  w : ∀ (x : X), |ψ x| ≤ 1;  c : ℝ;  m : M P;  a : SM ℕ;  φ : ℕ → X → ℝ
  --> x✝ : Nice fun p => φ p.1 p.2;  v : ∀ (n : ℕ) (x : X), |φ n x| ≤ 1
  --> ⊢ (fun f => P fun l => f l + c * chr ψ l) fun l => ↑a fun n => chr (φ n) l
  · exact m.2 (a.map (· + 1) .of_discrete + c • .dirac 0) (fun n x => if n = 0 then ψ x else φ (n - 1) x) (by nice) fun n x => by split <;> simp [v, w]

variable [Fintype ι] [DecidableEq ι]

theorem slots {α : Type} {A B : α → Prop} {P : (ι → α) → Prop} (AB : ∀ a, A a → B a) (b : ∀ k, (∀ i, A (k i)) → P k)
    (h : ∀ k i, (∀ i, B (k i)) → (∀ a, A a → P (update k i a)) → ∀ a, B a → P (update k i a)) (k) (hk : ∀ i, B (k i)) : P k := by
  suffices ∀ s : Finset ι, (∀ i ∉ s, A (k i)) → P k from this univ (by simp)
  intro s; induction s using Finset.induction generalizing k with
  --> ⊢ (∀ i ∉ ∅, A (k i)) → P k
  | empty => simpa using b k
  --> i : ι;  s : Finset ι;  a✝ : i ∉ s
  --> ih : ∀ (k : ι → α), (∀ (i : ι), B (k i)) → (∀ i ∉ s, A (k i)) → P k
  --> ⊢ (∀ i_1 ∉ insert i s, A (k i_1)) → P k
  | insert i s _ ih => exact fun a => by simpa using h k i hk (fun a _ => ih _ (by clear ih h b; grind) (by clear ih h b; grind)) _ (hk i)

/-- A continuous multilinear form. -/
structure Form (L : (ι → List X → ℝ) → ℝ) : Prop where
  lin : ∀ k i f g c, L (update k i fun l => f l + c * g l) = L (update k i f) + c * L (update k i g)
  lim : ∀ (k : ℕ → ι → List X → ℝ) g, (∀ i, Nice fun p : _ × _ => k p.1 i p.2) → (∀ i l, (k · i l) ~> g i l) → (fun n => L (k n)) ~> L g

theorem Form.ext {L M : (ι → List X → ℝ) → ℝ} (a : Form L) (b : Form M) (e : ∀ φ : ι → X → ℝ, (∀ i, Nice (φ i)) → L (fun i => chr (φ i)) = M fun i => chr (φ i))
    (k : ι → _) (n : autoParam (∀ i, Nice (k i)) cfc_id._auto_1) (s : autoParam (∀ i, Sy (k i)) cfc_id._auto_1) : L k = M k := by
  refine slots (A := fun f => ∃ φ, Nice φ ∧ (∀ x, |φ x| ≤ 1) ∧ f = chr φ) (B := fun f => Nice f ∧ Sy f) (P := fun k => L k = M k) ?_ (fun k h => ?_)
    (fun k i _ h f m => ?_) k fun i => ⟨n i, s i⟩
  --> ⊢ ∀ (a : List X → ℝ), (∃ φ, Nice φ ∧ (∀ (x : X), |φ x| ≤ 1) ∧ a = chr φ) → Nice a ∧ Sy a
  · rintro _ ⟨φ, _, _, rfl⟩; /-> φ : X → ℝ;  left✝¹ : Nice φ;  left✝ : ∀ (x : X), |φ x| ≤ 1  ⊢ Nice (chr φ) ∧ Sy (chr φ) -/ exact ⟨by nice, .chr⟩
  --> n : ∀ (i : ι), Nice (k✝ i);  s : ∀ (i : ι), Sy (k✝ i)
  --> h : ∀ (i : ι), ∃ φ, Nice φ ∧ (∀ (x : X), |φ x| ≤ 1) ∧ k i = chr φ
  · choose φ n _ h using h; /-> φ : ι → X → ℝ;  n : ∀ (i : ι), Nice (φ i);  h✝ : ∀ (i : ι) (x : X), |φ i x| ≤ 1;  h : ∀ (i : ι), k i = chr (φ i) -/ exact funext h ▸ e φ n
  --> n : ∀ (i : ι), Nice (k✝ i);  s : ∀ (i : ι), Sy (k✝ i);  i : ι;  x✝ : ∀ (i : ι), Nice (k i) ∧ Sy (k i)
  --> h : ∀ (a : List X → ℝ), (∃ φ, Nice φ ∧ (∀ (x : X), |φ x| ≤ 1) ∧ a = chr φ) → L (update k i a) = M (update k i a)
  --> f : List X → ℝ;  m : Nice f ∧ Sy f  ⊢ L (update k i f) = M (update k i f)
  refine MClass.of_chr (P := fun f => L (update k i f) = M (update k i f)) ⟨by simp +contextual [a.lin, b.lin], fun f g n l e => ?_⟩
    (fun φ a b => h _ ⟨φ, a, b, rfl⟩) f m.1 m.2
  --> m : Nice f✝ ∧ Sy f✝;  f : ℕ → List X → ℝ;  g : List X → ℝ;  n : Nice fun p => f p.1 p.2
  --> l : ∀ (x : List X), (fun x_1 => f x_1 x) ~> g x
  --> e : ∀ (n : ℕ), L (update k i (f n)) = M (update k i (f n))  ⊢ L (update k i g) = M (update k i g)
  refine tendsto_nhds_unique ((a.lim _ _ ?a ?b).congr e) (b.lim _ _ ?a ?b) <;> intro j <;> by_cases h : j = i <;> simp [h, l] <;> nice

theorem prod_lin (κ : ι → SM Y) (k : ι → Y → ℝ) (i f g c) :
    ∏ j, κ j (update k i (fun l => f l + c * g l) j) = ∏ j, κ j (update k i f j) + c * ∏ j, κ j (update k i g j) := by
  simp only [apply_update fun j f => κ j f, prod_update_of_mem (mem_univ i), SM.e_add, SM.e_cmul]; /-> ⊢ (↑(κ i) f + c * ↑(κ i) g) * ∏ k_1 ∈ univ \ {i}, ↑(κ k_1) (k k_1) = ↑(κ i) f * ∏ k_1 ∈ univ \ {i}, ↑(κ k_1) (k k_1) + c * (↑(κ i) g * ∏ k_1 ∈ univ \ {i}, ↑(κ k_1) (k k_1)) -/ ring

theorem Form.sm (μ : SM (ι → List X)) : Form fun k => μ fun l => ∏ i, k i (l i) :=
  ⟨fun k i f g c => by pw l; exact prod_lin (fun i => .dirac (l i)) .., fun k g _ l => μ.lim fun x => tendsto_finsetProd _ fun i _ => l i (x i)⟩

theorem Form.poi (μ : SM Y) (Φ : List Y → ℝ) (κ : ι → List Y → SM (List X)) (_ : autoParam (Tmp₁ Φ) cfc_id._auto_1)
    (h : autoParam (∀ i (k : ℕ → List X → ℝ), Nice₂ k → Tmp (·.2) fun p : _ × _ => κ i p.2 (k p.1)) cfc_id._auto_1) : Form fun k => poi μ fun ξ => Φ ξ * ∏ i, κ i ξ (k i) :=
  ⟨fun k i f g c => by pw l; rw [prod_lin]; ring, fun k g _ l =>
    have this (i) := h i (k · i) (by nice); poi_lim μ fun x => (tendsto_finsetProd _ fun i _ => (κ i x).lim (l i)).const_mul (Φ x)⟩

theorem Form.cmul {L : (ι → List X → ℝ) → ℝ} (h : Form L) (c : ℝ) : Form fun k => c * L k :=
  ⟨by intros; rw [h.lin]; ring, fun k g n l => (h.lim k g n l).const_mul c⟩

variable (w : Finset ι → Pt → ℝ) (a : ℝ) (k : ι → List Pt → ℝ)

def marked (ι : Type) [Fintype ι] : SM (Finset ι × Pt) := .sum univ fun B => dl.map (B, ·)
instance : Pos (marked ι) := by unfold marked; /-> ⊢ Pos (SM.sum univ fun B => dl.map (fun x => (B, x)) ⋯) -/ infer_instance

def partOf (l : List (Finset ι × Pt)) (i : ι) : List Pt := (keep (i ∈ ·.1) l).map (·.2)

def moSM : SM (ι → List Pt) := ((exW (marked ι) (chr fun p => w p.1 p.2)).dens (chr fun p => ind (a < p.2.l))).map partOf

/-- The sum over all the ways in which the kernels can share points above `a`. A point shared by the set `B` has the weight `w B`. -/
def Mo : ℝ := moSM w a fun l => ∏ i, k i (l i)

theorem Mo.form : Form (Mo w a) := .sm _

theorem Mo.nice {a : W → ℝ} {k : W → ι → List Pt → ℝ} (_ : Measurable a) (_ : ∀ i, Nice fun p : _ × _ => k p.1 i p.2) : Nice fun x => Mo w (a x) (k x) := by
  simp only [Mo, moSM, SM.map_apply, SM.dens_apply]; /-> ⊢ Nice fun x => ↑(exW (marked ι) (chr fun p => w p.1 p.2)) fun x_1 => chr (fun p => ind (a x < p.2.l)) x_1 * ∏ i, k x i (partOf x_1 i) -/ nice

theorem Mo_congr {k k' : ι → List Pt → ℝ} (h : ∀ i l, (∀ x ∈ l, a < Pt.l x) → k i l = k' i l) : Mo w a k = Mo w a k' := by
  simp only [Mo, moSM, SM.map_apply, SM.dens_apply, chr_ind]; pw l
  --> l : List (Finset ι × Pt)
  --> ⊢ ind (∀ x ∈ l, a < x.2.l) * ∏ i, k i (partOf l i) = ind (∀ x ∈ l, a < x.2.l) * ∏ i, k' i (partOf l i)
  by_cases p : ∀ x ∈ l, a < x.2.l
  --> p : ∀ x ∈ l, a < x.2.l
  · congr 2; ext i; /-> i : ι  ⊢ k i (partOf l i) = k' i (partOf l i) -/ exact h _ _ (List.forall_mem_map.2 fun x m => p x (List.mem_of_mem_filter m))
  --> p : ¬∀ x ∈ l, a < x.2.l
  · rw [ind_neg p]; /-> ⊢ 0 * ∏ i, k i (partOf l i) = 0 * ∏ i, k' i (partOf l i) -/ simp

theorem Mo_sum {κ : Type} (s : ι → Finset κ) (c : ι → κ → ℝ) (k : ι → κ → List Pt → ℝ) :
    Mo w a (fun i l => ∑ q ∈ s i, c i q * k i q l) = ∑ r ∈ Fintype.piFinset s, (∏ i, c i (r i)) * Mo w a fun i => k i (r i) := by
  simp [Mo, prod_univ_sum, prod_mul_distrib]

theorem Mo_chr (φ : ι → Pt → ℝ) (_ : autoParam (∀ B, Nice (w B)) cfc_id._auto_1) (_ : autoParam (∀ i, Nice (φ i)) cfc_id._auto_1) :
    Mo w a (fun i => chr (φ i)) = exp (ab a fun x => ∑ B, w B x * ∏ i ∈ B, φ i x) := by
  nsimp [Mo, moSM, SM.map_apply, SM.dens_apply, partOf, chr_map, chr_keep, chr_prod, chr_mul, exW_chr]
  --> ⊢ exp (↑(marked ι) fun x => w x.1 x.2 * (ind (a < x.2.l) * ∏ i, if i ∈ x.1 then φ i x.2 else 1)) = …
  simp [marked, ab_apply, mul_left_comm]

theorem Mo_flow (_ : autoParam (∀ B, Nice (w B)) cfc_id._auto_1) (_ : autoParam (∀ i, Nice (k i)) cfc_id._auto_1) (_ : autoParam (∀ i, Sy (k i)) cfc_id._auto_1) :
    Mo w a k = ∏ i, k i [] + ab a fun x => ∑ B, w B x * Mo w x.l fun i l => k i (if i ∈ B then x :: l else l) := by
  refine (Mo.form w a).ext (M := fun k => ∏ i, k i [] + ab a fun x => ∑ B, w B x * Mo w x.l fun i l => k i (if i ∈ B then x :: l else l))
    (.sm (.dirac (fun _ => []) + (ab a).bind (fun x => .sum univ fun B => w B x • (moSM w x.l).map fun l i => if i ∈ B then x :: l i else l i) ?_)) (fun φ _ => ?_) k
  --> ⊢ Kern fun x => SM.sum univ fun B => w B x • (moSM w x.l).map (fun l i => if i ∈ B then x :: l i else l i) ⋯
  · intro W _ g k _ _; simp [moSM]; /-> x✝¹ : ∀ (i : ι), Nice (k✝ i);  x✝ : ∀ (i : ι), Sy (k✝ i);  W : Type;  g : W → Pt;  k : W → (ι → List Pt) → ℝ;  a✝¹ : Measurable g;  a✝ : Nice fun p => k p.1 p.2  ⊢ Nice fun w_1 => ∑ i, w i (g w_1) * ↑(exW (marked ι) (chr fun p => w p.1 p.2)) fun x => chr (fun p => ind ((g w_1).l < p.2.l)) x * k w_1 fun i_1 => if i_1 ∈ i then g w_1 :: partOf x i_1 else partOf x i_1 -/ nice
  --> φ : ι → Pt → ℝ;  x✝ : ∀ (i : ι), Nice (φ i)
  --> ⊢ (Mo w a fun i => chr (φ i)) = ∏ i, (fun i => chr (φ i)) i [] + ↑(ab a) fun x => ∑ B, w B x * Mo w x.l fun i l => (fun i => chr (φ i)) i (if i ∈ B then x :: l else l)
  rw [Mo_chr .., ab_exp]; congr 1; simp; pw x B
  --> x : Pt;  B : Finset ι;  hB : B ∈ univ
  --> ⊢ (w B x * ∏ i ∈ B, φ i x) * exp (↑(ab x.l) fun x => ∑ B, w B x * ∏ i ∈ B, φ i x) = …
  rw [← Mo_chr .., mul_assoc, ← Fintype.prod_ite_mem]; unfold Mo; pw l
  --> l : ι → List Pt
  --> ⊢ w B x * ((∏ i, if i ∈ B then φ i x else 1) * ∏ i, (fun i => chr (φ i)) i (l i)) = w B x * ∏ i, (fun i l => …) i (l i)
  simp only [← prod_mul_distrib, apply_ite (chr _), chr_cons, ite_mul, one_mul]

end

section -- Ball
/-! A Banach algebra of almost analytic functions, and the error of Gauss collocation in it. -/
open Real (cos sin)
variable {D ι : Type} [MeasurableSpace D]

namespace Loop
open Lean Meta Elab Tactic NiceTac

def step (g : MVarId) (t : Expr) (P : Name) : MetaM (List MVarId) := withReducibleAndInstances do
  let under (k : Expr → MetaM Expr) : MetaM Expr := do
    forallBoundedTelescope (← inferType t.appArg!) (some 1) fun xs _ => do mkLambdaFVars xs (← k (← NiceTac.norm (t.appArg!.beta xs)))
  let f ← under pure
  let g ← g.replaceTargetDefEq (t.appFn!.app f)
  let h := (head f).constName.updatePrefix .anonymous
  let mut l ← if h.isAnonymous then pure [] else named (P ++ h) 12
  if f.isLambda && !f.bindingBody!.hasLooseBVars then l := (← named (P ++ `const) 12) ++ l
  for d in ← getLCtx do
    let T := (← instantiateMVars d.type).cleanupAnnotations.getForallBody.headBeta
    if !d.isImplementationDetail && T.isAppOf P && key T == head f then l := d.toExpr :: l
  for e in l do
    if let some r ← observing? (g.apply e { newGoals := .nonDependentOnly }) then return r
  return [← g.replaceTargetDefEq (t.appFn!.app (← under fun e => do (← ((NiceTac.unfold e).run.run []).run' {}).getM))]

partial def run (Ps : Array Name) (g : MVarId) : MetaM (List MVarId) := g.withContext do
  let t := (← instantiateMVars (← g.getType)).cleanupAnnotations.headBeta
  let some P := Ps.find? t.getForallBody.isAppOf | return [g]
  if t.isForall then return ← run Ps (← g.intro1P).2
  let some l ← observing? (step g t P) | return [g]
  withIncRecDepth (l.flatMapM (run Ps))
/-- Proves `P ?x e` by recursion on `e`, with the hypotheses and the rules `P.c` for the head symbol `c`. Other goals are left. -/
elab "loop" Ps:(ppSpace colGt ident)+ : tactic => do setGoals (← (← getUnsolvedGoals).flatMapM (run (← Ps.raw.mapM (m := CoreM) realizeGlobalConstNoOverload) ·))
end Loop

structure Disc (D : Type) [MeasurableSpace D] where
  (ρ η : ℝ)
  X : D → ℝ
  ok : 1 ≤ ρ ∧ 0 < η ∧ η ≤ 1 ∧ Measurable X ∧ ∀ d, |X d| ≤ 1

inductive Ball (B : Disc D) : ℝ → (D → ℝ) → Prop
  | pow (k : ℕ) : Ball B (B.ρ ^ k) fun d => B.X d ^ k
  | small {f} : Measurable f → (∀ d, |f d| ≤ B.η) → Ball B 1 f
  | lin {M N K f g h} (a b : ℝ) : Ball B M f → Ball B N g → |a| * M + |b| * N ≤ K → (∀ d, h d = a * f d + b * g d) → Ball B K h

namespace Ball
variable {B : Disc D} {M N c : ℝ} {f g : D → ℝ}

theorem nice (h : Ball B M f) : 0 ≤ M ∧ Nice f := by
  have o := B.ok
  --> o : 1 ≤ B.ρ ∧ 0 < B.η ∧ B.η ≤ 1 ∧ Measurable B.X ∧ ∀ (d : D), |B.X d| ≤ 1
  induction h with
  --> k✝ : ℕ  ⊢ 0 ≤ B.ρ ^ k✝ ∧ Nice fun d => B.X d ^ k✝
  | pow => have : Nice B.X := ⟨by nice, 1, o.2.2.2.2⟩; exact ⟨by nice, by nice⟩
  --> m : Measurable f✝;  b : ∀ (d : D), |f✝ d| ≤ B.η  ⊢ 0 ≤ 1 ∧ Nice f✝
  | small m b => exact ⟨by nice, m, _, b⟩
  --> a✝² : Ball B M✝ f✝;  a✝¹ : Ball B N✝ g✝;  a✝ : |a✝³| * M✝ + |b✝| * N✝ ≤ K✝
  --> e : ∀ (d : D), h✝ d = a✝³ * f✝ d + b✝ * g✝ d;  a_ih✝¹ : 0 ≤ M✝ ∧ Nice f✝;  a_ih✝ : 0 ≤ N✝ ∧ Nice g✝
  --> ⊢ 0 ≤ K✝ ∧ Nice h✝
  | lin _ _ _ _ _ e => exact ⟨by nice, by rw [funext e]; /-> ⊢ Nice fun x => a✝³ * f✝ x + b✝ * g✝ x -/ nice⟩

theorem dual (h : Ball B M f) (μ : SM D) (a : ∀ k, |μ (B.X · ^ k)| ≤ c * B.ρ ^ k) (b : ∀ f, Nice f → (∀ d, |f d| ≤ B.η) → |μ f| ≤ c) : |μ f| ≤ c * M := by
  have : 0 ≤ c := by simpa using (abs_nonneg _).trans (a 0)
  induction h with
  --> k : ℕ  ⊢ |↑μ fun d => B.X d ^ k| ≤ c * B.ρ ^ k
  | pow k => exact a k
  --> m : Measurable f✝;  l : ∀ (d : D), |f✝ d| ≤ B.η  ⊢ |↑μ f✝| ≤ c * 1
  | small m l => simpa using b _ ⟨m, _, l⟩ l
  --> a✝¹ : Ball B M✝ f✝;  a✝ : Ball B N✝ g✝;  l : |a✝²| * M✝ + |b✝| * N✝ ≤ K✝
  --> e : ∀ (d : D), h✝ d = a✝² * f✝ d + b✝ * g✝ d;  p : |↑μ f✝| ≤ c * M✝;  q : |↑μ g✝| ≤ c * N✝
  --> ⊢ |↑μ h✝| ≤ c * K✝
  | lin _ _ _ _ l e p q => simp [funext e]; grw [abs_add_le, abs_mul, abs_mul, p, q, ← l]; /-> ⊢ |a✝²| * (c * M✝) + |b✝| * (c * N✝) ≤ c * (|a✝²| * M✝ + |b✝| * N✝) -/ fld

theorem le (h : Ball B M f) (d) : |f d| ≤ M := by
  have ⟨a, _, b, _, c⟩ := B.ok
  --> a : 1 ≤ B.ρ;  left✝¹ : 0 < B.η;  b : B.η ≤ 1;  left✝ : Measurable B.X;  c : ∀ (d : D), |B.X d| ≤ 1
  simpa using h.dual (c := 1) (.dirac d) (fun k => by simp; grw [c, a]) fun _ _ h => (h d).trans b

theorem congr (h : Ball B M f) (l : M ≤ N) (e : ∀ d, g d = f d) : Ball B N g := lin 1 0 h h (by simpa) (by simpa)
theorem mono (h : Ball B M f) (l : M ≤ N) : Ball B N f := h.congr l fun _ => rfl
theorem const : Ball B |c| fun _ => c := lin c 0 (pow 0) (pow 0) (by simp) (by simp)
protected theorem X : Ball B B.ρ fun d => B.X d := by simpa using pow (B := B) 1
theorem hAdd (h : Ball B M f) (k : Ball B N g) : Ball B (M + N) fun d => f d + g d := lin 1 1 h k (by simp) (by simp)
theorem neg (h : Ball B M f) : Ball B M fun d => -f d := lin (-1) 0 h h (by simp) (by simp)
theorem hSub (h : Ball B M f) (k : Ball B N g) : Ball B (M + N) fun d => f d - g d := h.hAdd k.neg

theorem of_le (l : ∀ d, |f d| ≤ B.η * M) (p : autoParam (0 ≤ M) cfc_id._auto_1) (_ : autoParam (Measurable f) cfc_id._auto_1) : Ball B M f := by
  obtain rfl | p := p.eq_or_lt
  --> l : ∀ (d : D), |f d| ≤ B.η * 0;  p : 0 ≤ 0  ⊢ Ball B 0 f
  · exact (const (c := 0)).congr (by simp) (by simpa using l)
  --> p : 0 < M
  exact lin M 0 (small (f := (f · / M)) (by nice) (by simpa [abs_div, abs_of_pos p, div_le_iff₀ p])) (pow 0) (by simp [abs_of_pos p]) (by simp [field])

theorem map {E : Type} [MeasurableSpace E] {B' : Disc E} (h : Ball B M f) (κ : E → SM D) (a : ∀ k, Ball B' (c * B.ρ ^ k) (κ · (B.X · ^ k)))
    (b : ∀ f, Nice f → (∀ d, |f d| ≤ B.η) → Ball B' c (κ · f)) : Ball B' (c * M) (κ · f) := by
  have : 0 ≤ c := by simpa using (a 0).nice.1
  induction h with
  --> k : ℕ  ⊢ Ball B' (c * B.ρ ^ k) fun x => ↑(κ x) fun d => B.X d ^ k
  | pow k => exact a k
  --> m : Measurable f✝;  l : ∀ (d : D), |f✝ d| ≤ B.η  ⊢ Ball B' (c * 1) fun x => ↑(κ x) f✝
  | small m l => simpa using b _ ⟨m, _, l⟩ l
  --> a b : ℝ;  a✝¹ : Ball B M✝ f✝;  a✝ : Ball B N✝ g✝;  l : |a| * M✝ + |b| * N✝ ≤ K✝
  --> e : ∀ (d : D), h✝ d = a * f✝ d + b * g✝ d;  p : Ball B' (c * M✝) fun x => ↑(κ x) f✝
  --> q : Ball B' (c * N✝) fun x => ↑(κ x) g✝  ⊢ Ball B' (c * K✝) fun x => ↑(κ x) h✝
  | lin a b _ _ l e p q => exact lin a b p q (by lc c * l) (by simp [funext e])

theorem hMul (h : Ball B M f) (k : Ball B N g) : Ball B (M * N) fun d => f d * g d := by
  have s {M N f g} (h : Ball B M f) (k : Ball B N g) (a) : Ball B (M * N) fun d => f d * g d :=
    k.map (fun d => f d • .dirac d) a fun g _ l => have := h.nice; of_le (f := fun d => f d * g d) fun d => by grw [abs_mul, h.le, l, mul_comm]
  refine s h k fun n => (s (pow n) h fun m => ?_).congr (mul_comm ..).le fun _ => mul_comm ..
  --> n m : ℕ  ⊢ Ball B (B.ρ ^ n * B.ρ ^ m) fun x => ↑(B.X x ^ n • SM.dirac x) fun x => B.X x ^ m
  simpa [pow_add] using pow (B := B) (n + m)

theorem sum {s : Finset ι} {M : ι → ℝ} {f : D → ι → ℝ} (h : ∀ i ∈ s, Ball B (M i) fun d => f d i) : Ball B (s.sum M) fun d => s.sum (f d) := by
  induction s using Finset.cons_induction with
  --> h : ∀ i ∈ ∅, Ball B (M i) fun d => f d i  ⊢ Ball B (∅.sum M) fun d => ∅.sum (f d)
  | empty => simpa using const (B := B) (c := 0)
  --> a✝¹ : ι;  h✝ : a✝¹ ∉ s✝
  --> a✝ : (∀ i ∈ s✝, Ball B (M i) fun d => f d i) → Ball B (s✝.sum M) fun d => s✝.sum (f d)
  --> h : ∀ i ∈ cons a✝¹ s✝ h✝, Ball B (M i) fun d => f d i
  --> ⊢ Ball B ((cons a✝¹ s✝ h✝).sum M) fun d => (cons a✝¹ s✝ h✝).sum (f d)
  | cons => simp_all [hAdd]
theorem prod {s : Finset ι} {M : ι → ℝ} {f : D → ι → ℝ} (h : ∀ i ∈ s, Ball B (M i) fun d => f d i) : Ball B (s.prod M) fun d => s.prod (f d) := by
  induction s using Finset.cons_induction with
  --> h : ∀ i ∈ ∅, Ball B (M i) fun d => f d i  ⊢ Ball B (∅.prod M) fun d => ∅.prod (f d)
  | empty => simpa using const (B := B) (c := 1)
  --> a✝¹ : ι;  h✝ : a✝¹ ∉ s✝
  --> a✝ : (∀ i ∈ s✝, Ball B (M i) fun d => f d i) → Ball B (s✝.prod M) fun d => s✝.prod (f d)
  --> h : ∀ i ∈ cons a✝¹ s✝ h✝, Ball B (M i) fun d => f d i
  --> ⊢ Ball B ((cons a✝¹ s✝ h✝).prod M) fun d => (cons a✝¹ s✝ h✝).prod (f d)
  | cons => simp_all [hMul]
theorem hPow {n : ℕ} (h : Ball B M f) : Ball B (M ^ n) fun d => f d ^ n := by simpa using prod (s := range n) fun _ _ => h

theorem hasSum {m : ℕ → ℝ} {f : ℕ → D → ℝ} (a : HasSum m M) (b : ∀ d, HasSum (f · d) (g d)) (h : ∀ n, Ball B (m n) (f n)) : Ball B (M + 1e-9) g := by
  have this (n) := (h n).nice
  --> this : ∀ (n : ℕ), 0 ≤ m n ∧ Nice (f n)
  have o := B.ok
  --> o : 1 ≤ B.ρ ∧ 0 < B.η ∧ B.η ≤ 1 ∧ Measurable B.X ∧ ∀ (d : D), |B.X d| ≤ 1
  have : Measurable g := measurable_of_tendsto_metrizable (f := fun n d => ∑ i ∈ range n, f i d) (by nice) (tendsto_pi_nhds.2 fun d => (b d).tendsto_sum_nat)
  obtain ⟨n, l⟩ := (a.tendsto_sum_nat.eventually_const_le (sub_lt_self M (show 0 < B.η * 1e-9 by nice))).exists
  --> n : ℕ;  l : M - B.η * 1e-9 ≤ ∑ i ∈ range n, m i
  refine ((sum (s := range n) fun i _ => h i).hAdd (of_le (f := fun d => g d - ∑ i ∈ range n, f i d) (M := 1e-9) fun d => ?_)).congr
    (by grw [sum_le_hasSum _ (by nice) a]) (by simp)
  --> d : D  ⊢ |g d - ∑ i ∈ range n, f i d| ≤ B.η * 1e-9
  exact (((hasSum_nat_add_iff' n).2 (b d)).norm_le_of_bounded ((hasSum_nat_add_iff' n).2 a) fun _ => (h _).le d).trans (by lc l)

theorem expm1 (h : Ball B M f) : Ball B (exp M - 1 + 1e-9) fun d => exp (f d) - 1 := by
  have e (x : ℝ) : HasSum (fun n => x ^ (n + 1) / (n + 1).factorial) (exp x - 1) := by simpa using (hasSum_nat_add_iff' 1).2 (hasSum_exp x)
  exact hasSum (e M) (fun _ => e _) fun n => (h.hPow.hMul const).mono (by simp [div_eq_mul_inv])

protected theorem exp (h : Ball B M f) (c : ℝ) : Ball B (exp c * (exp M + 1e-9)) fun d => exp (c + f d) :=
  ((const (c := exp c)).hMul (h.expm1.hAdd (const (c := 1)))).congr (by simp; fld) (by simp [Real.exp_add])

protected theorem cos (h : Ball B M f) (c : ℝ) : Ball B (exp M + 1e-9) fun d => cos (c + f d) := by
  let a (n : ℕ) := Complex.exp (c * .I) * .I ^ n / n.factorial
  refine hasSum (hasSum_exp M) (fun d => ?_) fun n => ((h.hPow (n := n)).hMul (const (c := (a n).re))).mono ?_
  --> d : D  ⊢ HasSum (fun x => f d ^ x * (a x).re) (cos (c + f d))
  · convert Complex.hasSum_re ((NormedSpace.expSeries_div_hasSum_exp (f d * Complex.I)).mul_left (Complex.exp (c * .I))) using 1
    --> ⊢ (fun x => f d ^ x * (a x).re) = fun x => (Complex.exp (↑c * Complex.I) * ((↑(f d) * Complex.I) ^ x / ↑x.factorial)).re
    · ext n; rw [← Complex.re_ofReal_mul]; congr 1; simp [a]; /-> n : ℕ  ⊢ ↑(f d) ^ n * (Complex.exp (↑c * Complex.I) * Complex.I ^ n / ↑n.factorial) = Complex.exp (↑c * Complex.I) * ((↑(f d) * Complex.I) ^ n / ↑n.factorial) -/ ring
    --> ⊢ cos (c + f d) = (Complex.exp (↑c * Complex.I) * NormedSpace.exp (↑(f d) * Complex.I)).re
    · simp [← Complex.exp_eq_exp_ℂ, Real.cos_add]
  --> n : ℕ  ⊢ M ^ n * |(a n).re| ≤ M ^ n / ↑n.factorial
  have := h.nice; grw [Complex.abs_re_le_norm]; /-> this : 0 ≤ M ∧ Nice f  ⊢ M ^ n * ‖a n‖ ≤ M ^ n / ↑n.factorial -/ simp [a, div_eq_mul_inv]
end Ball

/-- Nodes in `[-1, 1]`, and the matrix of the integral from a node to the top. Row `P` has the weights. -/
structure Rule where
  P : ℕ
  (ρ ε η : ℝ)
  x : ℕ → ℝ
  I : ℕ → ℕ → ℝ

namespace Rule
variable (r : Rule)
def prim (k : ℕ) (a b : ℝ) : ℝ := (b ^ (k + 1) - a ^ (k + 1)) / (2 * (k + 1))
def adj (k i : ℕ) : ℝ := ∑ j ∈ range r.P, r.I r.P j * r.x j ^ k * r.I j i - r.I r.P i * prim k (-1) (r.x i)

class OK : Prop where
  par : 1 ≤ r.ρ ∧ 0 < r.ε ∧ r.ε ≤ r.η ∧ r.η ≤ 1
  node : ∀ j < r.P, |r.x j| ≤ 1
  row : ∀ j ≤ r.P, ∑ i ∈ range r.P, |r.I j i| ≤ 1.1
  quad : ∀ k, |prim k (-1) 1 - ∑ i ∈ range r.P, r.I r.P i * r.x i ^ k| ≤ 0.03 * r.ε * r.ρ ^ k
  int : ∀ k, ∀ j < r.P, |∑ i ∈ range r.P, r.I j i * r.x i ^ k - prim k (r.x j) 1| ≤ r.η * (0.1 * r.ρ ^ k)
  star : ∀ k, (∑ i ∈ range r.P, |r.adj k i|) * r.η ≤ 0.1 * r.ε * r.ρ ^ k
  bil : ∀ k l, |∑ i ∈ range r.P, r.adj k i * r.x i ^ l| ≤ 0.1 * r.ε * r.ρ ^ k * r.ρ ^ l

abbrev Dom := UI ⊕ Fin r.P
def κ : ℝ := (1 + r.ρ) / 2 + 0.1
def df : SM r.Dom := unif.map .inl measurable_inl - (SM.fin fun i : Fin r.P => r.I r.P i).map .inr measurable_inr
def In : r.Dom → SM r.Dom
  | .inl u => (unif.dens fun v => ind (u.1 < v.1)).map .inl measurable_inl
  | .inr j => (SM.fin fun i : Fin r.P => r.I j i).map .inr measurable_inr

theorem df_apply (f) : r.df f = unif (fun u => f (.inl u)) - ∑ i : Fin r.P, r.I r.P i * f (.inr i) := rfl
@[simp] theorem In_inl (u f) : r.In (.inl u) f = unif fun v => ind (u.1 < v.1) * f (.inl v) := rfl
@[simp] theorem In_inr (j f) : r.In (.inr j) f = ∑ i : Fin r.P, r.I j i * f (.inr i) := rfl
theorem _root_.Sum.inl.meas {E : Type} [MeasurableSpace E] : Measurable (Sum.inl : D → D ⊕ E) := measurable_inl

theorem nice_dom {f : r.Dom → ℝ} (h : Nice fun u => f (.inl u)) : Nice f :=
  let ⟨m, C, a⟩ := h; let ⟨D, b⟩ := Finite.exists_le fun j => |f (.inr j)|
  ⟨measurable_fun_sum m .of_discrete, max C D, by simp [a, b]⟩

theorem unif_pow (k : ℕ) (a b : UI) (l : a.1 ≤ b) : unif (fun u => ind (a.1 < u.1 ∧ u.1 < b.1) * (2 * u.1 - 1) ^ k) = prim k (2 * a - 1) (2 * b - 1) := by
  rw [unif_eq fun u => ind (a.1 < u ∧ u < b.1) * (2 * u - 1) ^ k]
  --> ⊢ ∫ (x : ℝ) in 0..1, ind (↑a < x ∧ x < ↑b) * (2 * x - 1) ^ k = prim k (2 * ↑a - 1) (2 * ↑b - 1)
  trans ∫ u in a.1..b.1, (2 * u - 1) ^ k
  --> ⊢ ∫ (x : ℝ) in 0..1, ind (↑a < x ∧ x < ↑b) * (2 * x - 1) ^ k = ∫ (u : ℝ) in ↑a..↑b, (2 * u - 1) ^ k
  · rw [intervalIntegral.integral_of_le l, MeasureTheory.integral_Ioc_eq_integral_Ioo, ← MeasureTheory.integral_indicator measurableSet_Ioo,
      intervalIntegral.integral_eq_integral_of_support_subset] <;> simp [ind_eq, Set.indicator]
    --> ⊢ ∀ (x : ℝ), ↑a < x → x < ↑b → (2 * x - 1 = 0 → k = 0) → 0 < x ∧ x ≤ 1
    grind
  --> ⊢ ∫ (u : ℝ) in ↑a..↑b, (2 * u - 1) ^ k = prim k (2 * ↑a - 1) (2 * ↑b - 1)
  rw [intervalIntegral.integral_comp_mul_sub (· ^ k) two_ne_zero]; /-> ⊢ 2⁻¹ • ∫ (x : ℝ) in 2 * ↑a - 1..2 * ↑b - 1, x ^ k = prim k (2 * ↑a - 1) (2 * ↑b - 1) -/ simp [prim, field]

theorem unif_ends (f : UI → ℝ) (_ : autoParam (Nice f) cfc_id._auto_1) : unif f = unif fun u => ind (0 < u.1 ∧ u.1 < 1) * f u := by
  rw [unif, SM.ofM_apply, SM.ofM_apply]; apply MeasureTheory.integral_congr_ae
  --> ⊢ f =ᵐ[MeasureTheory.volume] fun a => ind (0 < ↑a ∧ ↑a < 1) * f a
  filter_upwards [MeasureTheory.volume.ae_ne 0, MeasureTheory.volume.ae_ne 1] with u a b
  --> u : ↑UI;  a : u ≠ 0;  b : u ≠ 1  ⊢ f u = ind (0 < ↑u ∧ ↑u < 1) * f u
  rw [ind_pos ⟨unitInterval.pos_iff_ne_zero.2 a, unitInterval.lt_one_iff_ne_one.2 b⟩, one_mul]

theorem unif_pows (k : ℕ) : unif (fun u => (2 * u.1 - 1) ^ k) = prim k (-1) 1 ∧ ∀ a : UI,
    unif (fun u => ind (a.1 < u.1) * (2 * u.1 - 1) ^ k) = prim k (2 * a - 1) 1 ∧ unif (fun u => ind (u.1 < a.1) * (2 * u.1 - 1) ^ k) = prim k (-1) (2 * a - 1) := by
  refine ⟨.trans ?_ ((unif_pow k 0 1 (by simp)).trans (by norm_num)), fun a => ⟨.trans ?_ ((unif_pow k a 1 a.2.2).trans (by norm_num)),
    .trans ?_ ((unif_pow k 0 a a.2.1).trans (by norm_num))⟩⟩ <;> rw [unif_ends _] <;> pw u <;> simp only [ind_eq, Set.Icc.coe_zero, Set.Icc.coe_one] <;> grind

theorem ball_prim (B : Disc D) (k) : Ball B ((1 + B.ρ) / 2 * B.ρ ^ k) (fun d => prim k (B.X d) 1) ∧ Ball B ((1 + B.ρ) / 2 * B.ρ ^ k) fun d => prim k (-1) (B.X d) := by
  have o := B.ok
  --> o : 1 ≤ B.ρ ∧ 0 < B.η ∧ B.η ≤ 1 ∧ Measurable B.X ∧ ∀ (d : D), |B.X d| ≤ 1
  have : |(2 * (k + 1) : ℝ)⁻¹| ≤ 2⁻¹ := by rw [abs_of_pos (by nice)]; gcongr; /-> ⊢ 2 ≤ 2 * (↑k + 1) -/ simp
  simp only [prim, div_eq_mul_inv]; constructor <;> apply Ball.mono; /-> ⊢ Ball B ?left.M fun d => (1 ^ (k + 1) - B.X d ^ (k + 1)) * (2 * (↑k + 1))⁻¹ -/ loop Ball
  --> ⊢ (|1 ^ (k + 1)| + B.ρ ^ (k + 1)) * |(2 * (↑k + 1))⁻¹| ≤ (1 + B.ρ) * 2⁻¹ * B.ρ ^ k
  all_goals grw [this]; simp only [abs_pow, abs_neg, abs_one]; lc one_le_pow₀ (n := k) o.1 / 2

variable [o : r.OK]
abbrev nodes : Disc (Fin r.P) := ⟨r.ρ, r.η, (r.x ·), have := o.par; ⟨by nice, by nice, by nice, .of_discrete, fun j => o.node j j.2⟩⟩
abbrev big : Disc r.Dom := ⟨r.ρ, r.ε / 100, Sum.elim (2 * ·.1 - 1) (r.x ·), have := o.par
  ⟨by nice, by nice, by grind, .sumElim (by nice) .of_discrete, Sum.rec (fun u => by grind) fun j => o.node j j.2⟩⟩

theorem _root_.abs_dot_le {n : ℕ} (w : ℕ → ℝ) {f : Fin n → ℝ} {M} (h : ∀ i, |f i| ≤ M) : |∑ i : Fin n, w i * f i| ≤ (∑ i ∈ range n, |w i|) * M := by
  grw [abs_sum_le_sum_abs, sum_range]; pw i; /-> i : Fin n;  hi : i ∈ univ  ⊢ |w ↑i * f i| ≤ |w ↑i| * M -/ grw [abs_mul, h]

theorem row_le {j} (l : j ≤ r.P) {f : Fin r.P → ℝ} {M} (h : ∀ i, |f i| ≤ M) (_ : autoParam (0 ≤ M) cfc_id._auto_1) : |∑ i : Fin r.P, r.I j i * f i| ≤ 1.1 * M := by
  grw [abs_dot_le _ h, o.row j l]

variable {r} {M N : ℝ} {F G g : r.Dom → ℝ}
theorem _root_.Ball.quad (h : Ball r.big M g) : |r.df g| ≤ 0.03 * r.ε * M :=
  h.dual _ (fun k => by simpa [df_apply, unif_pows, sum_range] using o.quad k) fun f _ l => by
    --> ⊢ |↑r.df f| ≤ 3e-2 * r.ε
    have := o.par; dsimp at l
    --> l : ∀ (d : r.Dom), |f d| ≤ r.ε / 100;  this : 1 ≤ r.ρ ∧ 0 < r.ε ∧ r.ε ≤ r.η ∧ r.η ≤ 1
    grw [df_apply, abs_sub, unif.abs_le_const fun _ => l _, r.row_le le_rfl fun _ => l _]; /-> ⊢ r.ε / 100 + 1.1 * (r.ε / 100) ≤ 3e-2 * r.ε -/ linarith

/-- A function on the interval, with computed values at the nodes. -/
structure Good (M : ℝ) (F : r.Dom → ℝ) : Prop where
  nice : Nice F
  ball : Ball r.nodes M fun j => F (.inr j)
  err : ∀ {N g}, Ball r.big N g → |r.df fun d => g d * F d| ≤ r.ε * M * N

namespace Good
theorem mono (h : Good M F) (l : M ≤ N) : Good N F := ⟨h.1, h.2.mono l, fun b => by have := o.par; have := b.nice; /-> this✝ : 1 ≤ r.ρ ∧ 0 < r.ε ∧ r.ε ≤ r.η ∧ r.η ≤ 1;  this : 0 ≤ N✝ ∧ Nice g✝  ⊢ |↑r.df fun d => g✝ d * F d| ≤ r.ε * N * N✝ -/ grw [h.3 b, l]⟩
theorem add (h : Good M F) (k : Good N G) : Good (M + N) fun d => F d + G d :=
  ⟨by nice, h.2.hAdd k.2, fun b => by simp only [mul_add, SM.e_add]; /-> ⊢ |(↑r.df fun x => g✝ x * F x) + ↑r.df fun x => g✝ x * G x| ≤ (r.ε * M + r.ε * N) * N✝ -/ grw [abs_add_le, h.3 b, k.3 b, add_mul]⟩
theorem mul (k : Ball r.big N g) (h : Good M F) : Good (N * M) fun d => g d * F d :=
  ⟨HMul.hMul.nice k.nice.2 h.1, .hMul ((k.map (c := 1) (fun j => .dirac (.inr j)) (fun k => (Ball.pow k).mono (by simp))
    fun _ _ l => .small .of_discrete fun _ => (l _).trans (by have := o.par; dsimp; linarith)).mono (by simp)) h.2,
    fun b => by simp only [← mul_assoc]; /-> ⊢ |↑r.df fun d => g✝ d * g d * F d| ≤ r.ε * N * M * N✝ -/ lc h.3 (b.hMul k)⟩
theorem const {a b : ℝ} (h : |b| ≤ M) (e : |a - b| ≤ r.ε * M) : Good (r := r) (1.03 * M) (Sum.elim (fun _ => a) fun _ => b) := by
  refine ⟨r.nice_dom NiceTac.const.nice, Ball.const.mono (by grind), fun {N g} k => ?_⟩
  --> N : ℝ;  g : r.Dom → ℝ;  k : Ball r.big N g
  --> ⊢ |↑r.df fun d => g d * Sum.elim (fun x => a) (fun x => b) d| ≤ r.ε * (1.03 * M) * N
  have := k.nice
  --> this : 0 ≤ N ∧ Nice g
  rw [show r.df _ = unif (g <| .inl ·) * (a - b) + r.df g * b by simp [df_apply, ← mul_assoc, ← sum_mul]; /-> ⊢ (↑unif fun x => g (Sum.inl x)) * a - (∑ i, r.I r.P ↑i * g (Sum.inr i)) * b = … + ((↑unif fun x => g (Sum.inl x)) - ∑ i, r.I r.P ↑i * g (Sum.inr i)) * b -/ ring]
  --> ⊢ |(↑unif fun x => g (Sum.inl x)) * (a - b) + ↑r.df g * b| ≤ r.ε * (1.03 * M) * N
  have := o.par; grw [abs_add_le, abs_mul, abs_mul, e, h, k.quad, unif.abs_le_const fun _ => k.le _]; /-> this : 1 ≤ r.ρ ∧ 0 < r.ε ∧ r.ε ≤ r.η ∧ r.η ≤ 1  ⊢ N * (r.ε * M) + 3e-2 * r.ε * N * M ≤ r.ε * (1.03 * M) * N -/ fld
theorem zero (_ : autoParam (0 ≤ M) cfc_id._auto_1) : Good (r := r) M fun _ => 0 := ⟨by nice, Ball.const.mono (by simpa), fun b => by have := o.par; have := b.nice; simp; /-> this✝ : 1 ≤ r.ρ ∧ 0 < r.ε ∧ r.ε ≤ r.η ∧ r.η ≤ 1;  this : 0 ≤ N✝ ∧ Nice g✝  ⊢ 0 ≤ r.ε * M * N✝ -/ nice⟩
theorem sum {s : Finset ι} {M : ι → ℝ} {F : r.Dom → ι → ℝ} (h : ∀ i ∈ s, Good (M i) fun d => F d i) : Good (s.sum M) fun d => s.sum (F d) := by
  induction s using Finset.cons_induction with
  --> h : ∀ i ∈ ∅, Good (M i) fun d => F d i  ⊢ Good (∅.sum M) fun d => ∅.sum (F d)
  | empty => exact zero le_rfl
  --> a✝¹ : ι;  h✝ : a✝¹ ∉ s✝
  --> a✝ : (∀ i ∈ s✝, Good (M i) fun d => F d i) → Good (s✝.sum M) fun d => s✝.sum (F d)
  --> h : ∀ i ∈ cons a✝¹ s✝ h✝, Good (M i) fun d => F d i
  --> ⊢ Good ((cons a✝¹ s✝ h✝).sum M) fun d => (cons a✝¹ s✝ h✝).sum (F d)
  | cons => simp_all [add]

theorem int (h : Good M F) : Good (r.κ * M) fun d => r.In d F := by
  have p := o.par; have := h.2.nice
  --> p : 1 ≤ r.ρ ∧ 0 < r.ε ∧ r.ε ≤ r.η ∧ r.η ≤ 1;  this : 0 ≤ M ∧ Nice fun j => F (Sum.inr j)
  have K : 1.1 ≤ r.κ := by unfold κ; /-> ⊢ 1.1 ≤ (1 + r.ρ) / 2 + 0.1 -/ linarith
  have n : Nice fun d => r.In d F := r.nice_dom (by simp only [In_inl]; /-> ⊢ Nice fun u => ↑unif fun v => ind (↑u < ↑v) * F (Sum.inl v) -/ nice)
  refine ⟨n, h.2.map (fun j : Fin r.P => .fin (r.I j ·)) (fun k => ?_) fun f _ l => .of_le (fun j => (r.row_le j.2.le l).trans (by grw [K, mul_comm])), fun {N g} b => ?_⟩
  --> k : ℕ
  --> ⊢ Ball r.nodes (r.κ * r.nodes.ρ ^ k) fun x => ↑(SM.fin fun x_1 => r.I ↑x ↑x_1) fun x => r.nodes.X x ^ k
  · exact ((ball_prim r.nodes k).1.hAdd (.of_le fun j : Fin _ => o.int k j j.2)).congr (by fld [κ]) (by simp [sum_range])
  --> N : ℝ;  g : r.Dom → ℝ;  b : Ball r.big N g
  --> ⊢ |↑r.df fun d => g d * ↑(r.In d) F| ≤ r.ε * (r.κ * M) * N
  have e (g : r.Dom → ℝ) (_ : Nice g) (G : r.Dom → ℝ) (e : ∀ v, unif (fun u => ind (u.1 < v.1) * g (.inl u)) = G (.inl v)) : r.df (fun d => r.In d F * g d) =
      r.df (fun d => G d * F d) - ∑ i : Fin r.P, (∑ j : Fin r.P, r.I r.P j * g (.inr j) * r.I j i - r.I r.P i * G (.inr i)) * F (.inr i) := by
    simp only [df_apply, In_inl, In_inr, sub_sub, ← e]; congr 1
    --> ⊢ (↑unif fun u => (↑unif fun v => ind (↑u < ↑v) * F (Sum.inl v)) * g (Sum.inl u)) = ↑unif fun u => (↑unif fun u_1 => ind (↑u_1 < ↑u) * g (Sum.inl u_1)) * F (Sum.inl u)
    · pw u/1 v; /-> u v : ↑UI  ⊢ ind (↑u < ↑v) * F (Sum.inl v) * g (Sum.inl u) = ind (↑u < ↑v) * g (Sum.inl u) * F (Sum.inl v) -/ ring
    --> ⊢ ∑ i, r.I r.P ↑i * ((∑ i_1, r.I ↑i ↑i_1 * F (Sum.inr i_1)) * g (Sum.inr i)) = ∑ i, r.I r.P ↑i * (G (Sum.inr i) * F (Sum.inr i)) + …
    simp only [sub_mul, sum_sub_distrib, mul_assoc, add_sub_cancel]; pw j/1 i; /-> j : Fin r.P;  hj : j ∈ univ;  i : Fin r.P;  hi : i ∈ univ  ⊢ r.I r.P ↑j * (r.I ↑j ↑i * F (Sum.inr i) * g (Sum.inr j)) = r.I r.P ↑j * (g (Sum.inr j) * r.I ↑j ↑i) * F (Sum.inr i) -/ ring
  simp only [mul_comm (g _)]
  --> ⊢ |↑r.df fun d => ↑(r.In d) F * g d| ≤ r.ε * (r.κ * M) * N
  refine b.dual (r.df.dens _ n) (fun k => ?_) fun g m l => ?_ <;> rw [SM.dens_apply]
  --> k : ℕ  ⊢ |↑r.df fun x => ↑(r.In x) F * r.big.X x ^ k| ≤ r.ε * (r.κ * M) * r.big.ρ ^ k
  · rw [e _ (Ball.pow k).nice.2 (fun d => prim k (-1) (r.big.X d)) fun v => ((unif_pows k).2 v).2]
    --> ⊢ |(↑r.df fun d => prim k (-1) (r.big.X d) * F d) - ∑ i, (∑ j, r.I r.P ↑j * r.big.X (Sum.inr j) ^ k * r.I ↑j ↑i - r.I r.P ↑i * prim k (-1) (r.big.X (Sum.inr i))) * F (Sum.inr i)| ≤ r.ε * (r.κ * M) * r.big.ρ ^ k
    have := h.2.dual (c := 0.1 * r.ε * r.ρ ^ k) (.fin (r.adj k ·)) (by simpa [sum_range] using o.bil k) fun f _ l => (abs_dot_le _ l).trans (o.star k)
    --> this : |↑(SM.fin fun x => r.adj k ↑x) fun j => F (Sum.inr j)| ≤ 0.1 * r.ε * r.ρ ^ k * M
    grw [abs_sub, h.3 (ball_prim _ k).2]; simp [adj, sum_range, κ] at this ⊢; /-> this : |∑ x, (∑ i, r.I r.P ↑i * r.x ↑i ^ k * r.I ↑i ↑x - r.I r.P ↑x * prim k (-1) (r.x ↑x)) * F (Sum.inr x)| ≤ 0.1 * r.ε * r.ρ ^ k * M  ⊢ r.ε * M * ((1 + r.ρ) / 2 * r.ρ ^ k) + |∑ i, (∑ j, r.I r.P ↑j * r.x ↑j ^ k * r.I ↑j ↑i - r.I r.P ↑i * prim k (-1) (r.x ↑i)) * F (Sum.inr i)| ≤ r.ε * (((1 + r.ρ) / 2 + 0.1) * M) * r.ρ ^ k -/ lc this
  --> b : Ball r.big N g✝;  m : Nice g;  l : ∀ (d : r.Dom), |g d| ≤ r.big.η
  --> ⊢ |↑r.df fun x => ↑(r.In x) F * g x| ≤ r.ε * (r.κ * M)
  let G : r.Dom → ℝ := Sum.elim (fun v => unif fun u => ind (u.1 < v.1) * g (.inl u)) 0
  dsimp at l
  --> l : ∀ (d : r.Dom), |g d| ≤ r.ε / 100
  have b : Ball r.big 1 G := .small (.sumElim (by nice) .of_discrete)
    (Sum.rec (fun v => unif.abs_le_const fun u => by rw [abs_mul]; nice) fun _ => by simp [G]; /-> x✝ : Fin r.P  ⊢ 0 ≤ r.ε / 100 -/ nice)
  grw [e g m G fun _ => rfl, abs_sub, h.3 b]
  --> ⊢ r.ε * M * 1 + |∑ i, (∑ j, r.I r.P ↑j * g (Sum.inr j) * r.I ↑j ↑i - r.I r.P ↑i * G (Sum.inr i)) * F (Sum.inr i)| ≤ r.ε * (r.κ * M)
  rw [show ∑ i, _ = ∑ j : Fin r.P, r.I r.P j * (g (.inr j) * ∑ i : Fin r.P, r.I j i * F (.inr i)) by simp [G]; pw i/1 j; /-> i : Fin r.P;  hi : i ∈ univ;  j : Fin r.P;  hj : j ∈ univ  ⊢ … * F (Sum.inr i) = r.I r.P ↑j * (g (Sum.inr j) * (r.I ↑j ↑i * F (Sum.inr i))) -/ ring]
  --> ⊢ r.ε * M * 1 + |∑ j, r.I r.P ↑j * (g (Sum.inr j) * ∑ i, r.I ↑j ↑i * F (Sum.inr i))| ≤ r.ε * (r.κ * M)
  grw [r.row_le (M := r.ε / 100 * (1.1 * M)) le_rfl fun j => by grw [abs_mul, l, r.row_le j.2.le h.2.le], ← K]
  --> ⊢ r.ε * M * 1 + 1.1 * (r.ε / 100 * (1.1 * M)) ≤ r.ε * (1.1 * M)
  linarith [show 0 ≤ r.ε * M by nice]
end Good
end Rule

end

section -- Aut
/-! Automata that read a list from the bottom up, their kernels, and collocation for their moments. -/
open Fintype (piFinset)

theorem exists_fix {α β : Type} [Nonempty β] (m : α → ℕ) (F : (α → β) → α → β) (h : ∀ f g a, (∀ b, m b < m a → f b = g b) → F f a = F g a) :
    ∃! f : α → β, ∀ a, f a = F f a := by
  refine existsUnique_of_exists_of_unique ⟨(measure m).wf.fix fun a f => F (fun b => if h : m b < m a then f b h else Classical.ofNonempty) a, fun a => ?_⟩
    fun f g p q => funext fun a => (measure m).wf.induction (C := fun a => f a = g a) a fun a ih => by rw [p, q, h f g a ih]
  --> a : α
  --> ⊢ ⋯.fix (fun a f => F (fun b => if h : m b < m a then f b h else Classical.ofNonempty) a) a = F (⋯.fix fun a f => F (fun b => if h : m b < m a then f b h else Classical.ofNonempty) a) a
  rw [WellFounded.fix_eq]; /-> ⊢ F (fun b => if h : m b < m a then (fun y x => ⋯.fix … y) b h else Classical.ofNonempty) a = … -/ exact h _ _ a fun b => (dif_pos ·)

/-- The states of each cell, their grades (the number of points still to come), the matrices to the next cell, and the polynomial matrices for a point. -/
structure Aut where
  st : ℕ → Finset ℕ
  gr : ℕ → ℕ
  d : ℕ
  T : ℕ → ℕ → ℕ → ℝ
  R : ℕ → ℕ → ℕ → ℕ → ℝ
  hT : ∀ c a b, gr b ≠ gr a → T c a b = 0
  hR : ∀ c k a b, gr b + 1 ≠ gr a → R c k a b = 0

def inCell (c : ℕ) (x : Pt) : Prop := c * hc < x.l ∧ x.l ≤ (c + 1) * hc
def loc (c : ℕ) (x : Pt) : ℝ := 2 * (x.l / hc - c) - 1
theorem loc_cp {c} (h : c < 32) (u) : loc c (cp c u) = 2 * u - 1 := by fld [loc, cp_l h]
theorem inCell_cp {c} (h : c < 32) {u : UI} (p : 0 < u.1) : inCell c (cp c u) := by simp [inCell, cp_l h, hc.pos, p, u.2.2]
def dlt (a b : ℕ) : ℝ := if a = b then 1 else 0
def vm (s : Finset ℕ) (p : ℕ → ℝ) (M : ℕ → ℕ → ℝ) (b : ℕ) : ℝ := ∑ a ∈ s, p a * M a b

theorem msum_congr {X} {g h : X → List X → ℝ} {l} (k : ∀ x m, (x :: m).Perm l → g x m = h x m) : msum g l = msum h l := by
  simpa using msum_mul (c := 1) (g := g) (h := h) (l := l) (by simpa)
theorem msum_zero {X} {g : X → List X → ℝ} {l} (k : ∀ x m, (x :: m).Perm l → g x m = 0) : msum g l = 0 := by rw [msum_congr k]; /-> ⊢ msum (fun x m => 0) l = 0 -/ simp [msum]

theorem down32 {P : ℕ → Prop} (b : ∀ c, ¬c < 32 → P c) (s : ∀ c < 32, P (c + 1) → P c) (c) : P c := if h : c < 32 then s c h (down32 b s _) else b c h

namespace Aut
variable (A : Aut)
def core (c : ℕ) (e : ℕ → ℝ) (a b : ℕ) : ℝ := ∑ k ∈ range A.d, e k * A.R c k a b
theorem hC {c e a b} (h : A.gr b + 1 ≠ A.gr a) : A.core c e a b = 0 := by simp [core, A.hR _ _ _ _ h]

def kerStep (f : ℕ → ℕ → List Pt → ℝ) (c a : ℕ) (l : List Pt) : ℝ := if c < 32 then ∑ b ∈ A.st (c + 1), A.T c a b * f (c + 1) b l +
  msum (fun x m => ind (inCell c x) * chr (fun y => ind (x.l < y.l)) m * ∑ b ∈ A.st c, A.core c (loc c x ^ ·) a b * f c b m) l else ind (l.length = 0) * ind (A.gr a = 0)

theorem exists_ker : ∃ f, ∀ c a l, f c a l = A.kerStep f c a l := by
  obtain ⟨f, h, -⟩ := exists_fix (fun p : ℕ × ℕ × List Pt => 32 - p.1 + p.2.2.length) (fun f p => A.kerStep (fun c a l => f (c, a, l)) p.1 p.2.1 p.2.2)
    fun f g ⟨c, a, l⟩ h => by
      --> f g : ℕ × ℕ × List Pt → ℝ;  x✝ : ℕ × ℕ × List Pt;  c a : ℕ;  l : List Pt
      --> h : ∀ (b : ℕ × ℕ × List Pt), 32 - b.1 + b.2.2.length < 32 - (c, a, l).1 + (c, a, l).2.2.length → f b = g b
      --> ⊢ A.kerStep (fun c a l => f (c, a, l)) (c, a, l).1 (c, a, l).2.1 (c, a, l).2.2 = A.kerStep (fun c a l => g (c, a, l)) (c, a, l).1 (c, a, l).2.1 (c, a, l).2.2
      unfold kerStep; congr! 2
      --> a✝ : (c, a, l).1 < 32
      --> ⊢ ∑ b ∈ A.st ((c, a, l).1 + 1), A.T (c, a, l).1 (c, a, l).2.1 b * (fun c a l => f (c, a, l)) ((c, a, l).1 + 1) b (c, a, l).2.2 = ∑ b ∈ A.st ((c, a, l).1 + 1), A.T (c, a, l).1 (c, a, l).2.1 b * (fun c a l => g (c, a, l)) ((c, a, l).1 + 1) b (c, a, l).2.2
      · pw b; /-> b : ℕ;  hb : b ∈ A.st ((c, a, l).1 + 1)  ⊢ A.T (c, a, l).1 (c, a, l).2.1 b * (fun c a l => f (c, a, l)) ((c, a, l).1 + 1) b (c, a, l).2.2 = A.T (c, a, l).1 (c, a, l).2.1 b * (fun c a l => g (c, a, l)) ((c, a, l).1 + 1) b (c, a, l).2.2 -/ grind
      --> a✝ : (c, a, l).1 < 32  ⊢ (long)
      refine msum_congr fun x m p => ?_
      --> x : Pt;  m : List Pt;  p : (x :: m).Perm (c, a, l).2.2
      --> ⊢ ind (inCell (c, a, l).1 x) * chr (fun y => ind (x.l < y.l)) m * ∑ b ∈ A.st (c, a, l).1, A.core (c, a, l).1 (fun x_1 => loc (c, a, l).1 x ^ x_1) (c, a, l).2.1 b * (fun c a l => f (c, a, l)) (c, a, l).1 b m = ind (inCell (c, a, l).1 x) * chr (fun y => ind (x.l < y.l)) m * ∑ b ∈ A.st (c, a, l).1, A.core (c, a, l).1 (fun x_1 => loc (c, a, l).1 x ^ x_1) (c, a, l).2.1 b * (fun c a l => g (c, a, l)) (c, a, l).1 b m
      pw b; /-> b : ℕ;  hb : b ∈ A.st (c, a, l).1  ⊢ ind (inCell (c, a, l).1 x) * chr (fun y => ind (x.l < y.l)) m * (A.core (c, a, l).1 (fun x_1 => loc (c, a, l).1 x ^ x_1) (c, a, l).2.1 b * (fun c a l => f (c, a, l)) (c, a, l).1 b m) = ind (inCell (c, a, l).1 x) * chr (fun y => ind (x.l < y.l)) m * (A.core (c, a, l).1 (fun x_1 => loc (c, a, l).1 x ^ x_1) (c, a, l).2.1 b * (fun c a l => g (c, a, l)) (c, a, l).1 b m) -/ grind [p.length_eq]
  --> f : ℕ × ℕ × List Pt → ℝ
  --> h : ∀ (a : ℕ × ℕ × List Pt), f a = A.kerStep (fun c a l => f (c, a, l)) a.1 a.2.1 a.2.2
  exact ⟨_, fun c a l => h (c, a, l)⟩

@[irreducible] def ker := A.exists_ker.choose
theorem ker_eq (c a) : A.ker c a = fun l => A.kerStep A.ker c a l := by unfold ker; /-> ⊢ ⋯.choose c a = fun l => A.kerStep ⋯.choose c a l -/ exact funext (A.exists_ker.choose_spec c a)

theorem ker_len (c a) (l : List Pt) (h : l.length ≠ A.gr a) : A.ker c a l = 0 := by
  rw [ker_eq]; dsimp only [kerStep]; split
  --> h✝ : c < 32
  --> ⊢ ∑ b ∈ A.st (c + 1), A.T c a b * A.ker (c + 1) b l + msum (fun x m => ind (inCell c x) * chr (fun y => ind (x.l < y.l)) m * ∑ b ∈ A.st c, A.core c (fun x_1 => loc c x ^ x_1) a b * A.ker c b m) l = 0
  · rw [sum_eq_zero fun b _ => ?_, msum_zero fun x m p => ?_, add_zero]
    --> x : Pt;  m : List Pt;  p : (x :: m).Perm l
    --> ⊢ ind (inCell c x) * chr (fun y => ind (x.l < y.l)) m * ∑ b ∈ A.st c, A.core c (fun x_1 => loc c x ^ x_1) a b * A.ker c b m = 0
    · have := p.length_eq; pw b; by_cases e : A.gr b + 1 = A.gr a
      --> this : (x :: m).length = l.length;  b : ℕ;  hb : b ∈ A.st c;  e : A.gr b + 1 = A.gr a
      --> ⊢ … * (… * A.ker c b m) = 0
      · simp [ker_len c b m (by grind)]
      --> this : (x :: m).length = l.length;  b : ℕ;  hb : b ∈ A.st c;  e : ¬A.gr b + 1 = A.gr a
      --> ⊢ … * (… * A.ker c b m) = 0
      simp [A.hC e]
    --> b : ℕ;  x✝ : b ∈ A.st (c + 1)  ⊢ A.T c a b * A.ker (c + 1) b l = 0
    by_cases e : A.gr b = A.gr a
    --> e : A.gr b = A.gr a
    · simp [ker_len (c + 1) b l (by grind)]
    --> e : ¬A.gr b = A.gr a
    simp [A.hT _ _ _ e]
  --> h✝ : ¬c < 32  ⊢ ind (l.length = 0) * ind (A.gr a = 0) = 0
  rw [← ind_and, ind_neg (by omega)]
termination_by 32 - c + l.length
decreasing_by all_goals grind

theorem ker_ok (c a) : Nice (A.ker c a) ∧ Sy (A.ker c a) := by
  have e {k : ℕ → List Pt → ℝ} {x : ℝ} {p : Prop} [Decidable p] {b l} (h : ¬p → x = 0) : x * k b l = x * if p then k b l else 0 := by grind
  by_cases h : c < 32; swap; rw [ker_eq]; simp only [kerStep, h, if_false]; /-> h : ¬c < 32  ⊢ (Nice fun l => ind (l.length = 0) * ind (A.gr a = 0)) ∧ Sy fun l => ind (l.length = 0) * ind (A.gr a = 0) -/ exact ⟨by nice, by nice⟩
  --> h : c < 32
  let f (b l) := if A.gr b = A.gr a then A.ker (c + 1) b l else 0
  let g (b l) := if A.gr b + 1 = A.gr a then A.ker c b l else 0
  have F (b) : Nice (f b) ∧ Sy (f b) := by unfold f; split; /-> h✝ : A.gr b = A.gr a  ⊢ (Nice fun l => A.ker (c + 1) b l) ∧ Sy fun l => A.ker (c + 1) b l -/ exacts [ker_ok .., ⟨by nice, by nice⟩]
  have G (b) : Nice (g b) ∧ Sy (g b) := by unfold g; split; /-> h✝ : A.gr b + 1 = A.gr a  ⊢ (Nice fun l => A.ker c b l) ∧ Sy fun l => A.ker c b l -/ exacts [ker_ok .., ⟨by nice, by nice⟩]
  have e : A.ker c a = fun l => ∑ b ∈ A.st (c + 1), A.T c a b * f b l +
      msum (fun x m => ind (inCell c x) * chr (fun y => ind (x.l < y.l)) m * ∑ b ∈ A.st c, A.core c (loc c x ^ ·) a b * g b m) l := by
    simp only [A.ker_eq c a, kerStep, h, if_true, f, g, ← e (A.hT _ _ _), ← e A.hC]
  clear_value f g
  have t {g : Pt → List Pt → ℝ} (n : Nice₂ g) : Tmp (fun l => l) fun l => msum g l := let ⟨m, _, _, b⟩ := Temp.msum n; .of _ _ b m
  obtain ⟨m, C, _, b⟩ : Tmp₁ (A.ker c a) := by rw [e]; /-> ⊢ Tmp (fun l => l) fun l => ∑ b ∈ A.st (c + 1), A.T c a b * f b l + msum (fun x m => ind (inCell c x) * chr (fun y => ind (x.l < y.l)) m * ∑ b ∈ A.st c, A.core c (fun x_1 => loc c x ^ x_1) a b * g b m) l -/ nice
  refine ⟨⟨m, C ^ (A.gr a + 1), fun l => ?_⟩, by rw [e]; /-> ⊢ Sy fun l => ∑ b ∈ A.st (c + 1), A.T c a b * f b l + msum (fun x m => ind (inCell c x) * chr (fun y => ind (x.l < y.l)) m * ∑ b ∈ A.st c, A.core c (fun x_1 => loc c x ^ x_1) a b * g b m) l -/ nice⟩
  --> l : List Pt  ⊢ |A.ker c a l| ≤ C ^ (A.gr a + 1)
  by_cases k : l.length = A.gr a
  --> k : l.length = A.gr a
  · exact k ▸ b l
  --> k : ¬l.length = A.gr a
  rw [A.ker_len c a l k]; /-> ⊢ |0| ≤ C ^ (A.gr a + 1) -/ nice
termination_by 32 - c + A.gr a

theorem ker.nice (c a) : Nice (A.ker c a) := (A.ker_ok c a).1
theorem ker.nice' {A : Aut} {c a} : Nice (A.ker c a) := (A.ker_ok c a).1
theorem _root_.Sy.ker (c a) : Sy (A.ker c a) := (A.ker_ok c a).2

theorem ker_low (c : ℕ) (a) {l : List Pt} {y} (m : y ∈ l) (h : y.l ≤ c * hc) : A.ker c a l = 0 := by
  induction c using down32 generalizing a with (rw [ker_eq]; dsimp only [kerStep])
  --> k : ¬c < 32
  --> ⊢ (if c < 32 then ∑ b ∈ A.st (c + 1), A.T c a b * A.ker (c + 1) b l + msum (fun x m => ind (inCell c x) * chr (fun y => ind (x.l < y.l)) m * ∑ b ∈ A.st c, A.core c (fun x_1 => loc c x ^ x_1) a b * A.ker c b m) l else ind (l.length = 0) * ind (A.gr a = 0)) = 0
  | b c k => simp [k, List.ne_nil_of_mem m]
  | s c k ih =>
    --> k : c < 32;  ih : ∀ (a : ℕ), y.l ≤ ↑(c + 1) * hc → A.ker (c + 1) a l = 0
    --> ⊢ (if c < 32 then ∑ b ∈ A.st (c + 1), A.T c a b * A.ker (c + 1) b l + msum (fun x m => ind (inCell c x) * chr (fun y => ind (x.l < y.l)) m * ∑ b ∈ A.st c, A.core c (fun x_1 => loc c x ^ x_1) a b * A.ker c b m) l else ind (l.length = 0) * ind (A.gr a = 0)) = 0
    rw [msum_zero fun x l' p => ?_]; /-> ⊢ (if c < 32 then … + 0 else …) = 0 -/ simp [k, ih _ (by grw [h]; gcongr; /-> ⊢ c ≤ c + 1 -/ simp)]
    --> x : Pt;  l' : List Pt;  p : (x :: l').Perm l
    --> ⊢ ind (inCell c x) * chr (fun y => ind (x.l < y.l)) l' * ∑ b ∈ A.st c, … * A.ker c b l' = 0
    rw [chr_ind, ← ind_and, ind_neg, zero_mul]; have := p.mem_iff.2 m; clear ih; /-> this : y ∈ x :: l'  ⊢ ¬(inCell c x ∧ ∀ x_1 ∈ l', x.l < x_1.l) -/ grind [inCell]

theorem ker_top {c : ℕ} (k : c < 32) (a) {l : List Pt} (h : ∀ y ∈ l, (c + 1) * hc < y.l) : A.ker c a l = ∑ b ∈ A.st (c + 1), A.T c a b * A.ker (c + 1) b l := by
  rw [ker_eq]; dsimp only [kerStep]; /-> ⊢ (if c < 32 then … + msum (fun x m => ind (inCell c x) * chr (fun y => ind (x.l < y.l)) m * ∑ b ∈ A.st c, A.core c (fun x_1 => loc c x ^ x_1) a b * A.ker c b m) l else ind (l.length = 0) * ind (A.gr a = 0)) = ∑ b ∈ A.st (c + 1), A.T c a b * A.ker (c + 1) b l -/ rw [if_pos k, msum_zero fun x m p => by simp [inCell, (h x (p.subset (by simp))).not_ge], add_zero]

theorem ker_cons {c x} (k : c < 32) (a) {l : List Pt} (i : inCell c x) (h : ∀ y ∈ l, x.l < y.l) :
    A.ker c a (x :: l) = ∑ b ∈ A.st c, A.core c (loc c x ^ ·) a b * A.ker c b l := by
  rw [ker_eq]; dsimp only [kerStep]; rw [if_pos k, msum_cons, msum_zero fun y m p => by simp [(h y (p.subset (by simp))).not_gt], chr_ind, ind_pos h]
  --> ⊢ ∑ b ∈ A.st (c + 1), A.T c a b * A.ker (c + 1) b (x :: l) + (ind (inCell c x) * 1 * … + 0) = ∑ b ∈ A.st c, A.core c (fun x_1 => loc c x ^ x_1) a b * A.ker c b l
  simp [i, A.ker_low (c + 1) _ (.head l) (mod_cast i.2)]

theorem ker_end (a l) : A.ker 32 a l = ind (l.length = 0) * ind (A.gr a = 0) := by rw [ker_eq]; /-> ⊢ (fun l => A.kerStep A.ker 32 a l) l = ind (l.length = 0) * ind (A.gr a = 0) -/ rfl

/-- Hilbert norms that dominate the words of `A`. -/
structure Word (ρ : ℝ) (n : ℕ → (ℕ → ℝ) → ℝ) (m : ℕ → ℝ) : Prop where
  nn : ∀ c p, 0 ≤ n c p
  pos : ∀ c < 32, 0 < m c
  top : ∀ p, |∑ a ∈ A.st 32, p a * ind (A.gr a = 0)| ≤ n 32 p
  step : ∀ c < 32, ∀ p, n (c + 1) (vm (A.st c) p (A.T c)) ^ 2 + ((∑ k ∈ range A.d, 1.01 * ρ ^ k * n c (vm (A.st c) p (A.R c k))) / m c) ^ 2 ≤ n c p ^ 2

def Low (c g : ℕ) (p : ℕ → ℝ) : Prop := ∀ a ∈ A.st c, g ≤ A.gr a → p a = 0
theorem exists_low (c) : ∃ g, ∀ p, A.Low c g p := ⟨(A.st c).sup A.gr + 1, fun _ _ m h => absurd (le_sup (f := A.gr) m) (not_le.2 h)⟩
variable {A}
theorem Low.step {c g p} (h : A.Low c g p) (k) : A.Low c (g - 1) (vm (A.st c) p (A.R c k)) := fun b _ _ =>
  sum_eq_zero fun a m => mul_eq_zero.2 ((le_or_gt ..).imp (h a m) fun _ => A.hR _ _ _ _ (by omega))

theorem Word.scale {ρ n m} (h : A.Word ρ n m) (e : ∀ c p z, 0 < z → n c (z * p ·) = z * n c p) (z : ℝ) (p : autoParam (0 < z) cfc_id._auto_1) :
    A.Word ρ (fun c p => n c fun a => z ^ A.gr a * p a) (m · / z) := by
  refine ⟨by nice, by nice, fun p => le_of_eq_of_le ?_ (h.top _), fun c k q => le_of_eq_of_le ?_ (h.step c k _)⟩
  --> p : ℕ → ℝ
  --> ⊢ |∑ a ∈ A.st 32, p a * ind (A.gr a = 0)| = |∑ a ∈ A.st 32, z ^ A.gr a * p a * ind (A.gr a = 0)|
  · congr 1; pw a; /-> a : ℕ;  ha : a ∈ A.st 32  ⊢ p a * ind (A.gr a = 0) = z ^ A.gr a * p a * ind (A.gr a = 0) -/ by_cases A.gr a = 0 <;> simp [*]
  --> c : ℕ;  k : c < 32;  q : ℕ → ℝ
  --> ⊢ (n (c + 1) fun a => z ^ A.gr a * vm (A.st c) q (A.T c) a) ^ 2 + ((∑ k ∈ range A.d, 1.01 * ρ ^ k * n c fun a => z ^ A.gr a * vm (A.st c) q (A.R c k) a) / (m c / z)) ^ 2 = n (c + 1) (vm (A.st c) (fun a => z ^ A.gr a * q a) (A.T c)) ^ 2 + ((∑ k ∈ range A.d, 1.01 * ρ ^ k * n c (vm (A.st c) (fun a => z ^ A.gr a * q a) (A.R c k))) / m c) ^ 2
  congr 2
  --> ⊢ (n (c + 1) fun a => z ^ A.gr a * vm (A.st c) q (A.T c) a) = n (c + 1) (vm (A.st c) (fun a => z ^ A.gr a * q a) (A.T c))
  · congr; ext b; unfold vm; pw a; /-> b a : ℕ;  ha : a ∈ A.st c  ⊢ z ^ A.gr b * (q a * A.T c a b) = (fun a => z ^ A.gr a * q a) a * A.T c a b -/ grind [A.hT c a b]
  --> ⊢ … / (m c / z) = … / m c
  pw j; rw [show vm _ (fun a => z ^ A.gr a * q a) _ = fun a => z * (z ^ A.gr a * vm (A.st c) q (A.R c j) a) from ?_, e _ _ z p]; /-> j : ℕ;  hj : j < A.d  ⊢ (1.01 * ρ ^ j * n c fun a => z ^ A.gr a * vm (A.st c) q (A.R c j) a) / (m c / z) = 1.01 * ρ ^ j * (z * n c fun a => z ^ A.gr a * vm (A.st c) q (A.R c j) a) / m c -/ field
  --> j : ℕ;  hj : j < A.d
  --> ⊢ vm (A.st c) (fun a => z ^ A.gr a * q a) (A.R c j) = fun a => z * (z ^ A.gr a * vm (A.st c) q (A.R c j) a)
  ext b; unfold vm; pw a; by_cases e : A.gr b + 1 = A.gr a
  --> b a : ℕ;  ha : a ∈ A.st c;  e : A.gr b + 1 = A.gr a
  --> ⊢ (fun a => z ^ A.gr a * q a) a * A.R c j a b = z * (z ^ A.gr b * (q a * A.R c j a b))
  · fld [← e]
  --> b a : ℕ;  ha : a ∈ A.st c;  e : ¬A.gr b + 1 = A.gr a
  --> ⊢ (fun a => z ^ A.gr a * q a) a * A.R c j a b = z * (z ^ A.gr b * (q a * A.R c j a b))
  simp [A.hR _ _ _ _ e]
end Aut

variable {ι : Type} [Fintype ι] [DecidableEq ι]

/-- The multilinear form with the coefficients `y`. -/
def ev (s : ι → Finset ℕ) (y : (ι → ℕ) → ℝ) (p : ι → ℕ → ℝ) : ℝ := ∑ a ∈ piFinset s, (∏ i, p i (a i)) * y a

section
variable {s t : ι → Finset ℕ} {y z : (ι → ℕ) → ℝ} {p q : ι → ℕ → ℝ}
theorem ev_ev (M : ι → ℕ → ℕ → ℝ) : ev t (fun a => ev s y fun i => M i (a i)) p = ev s y fun i => vm (t i) (p i) (M i) := by
  simp only [ev, vm, prod_univ_sum, prod_mul_distrib]; pw a b; /-> a : ι → ℕ;  ha : a ∈ piFinset t;  b : ι → ℕ;  hb : b ∈ piFinset s  ⊢ (∏ i, p i (a i)) * ((∏ x, M x (a x) (b x)) * y b) = ((∏ x, p x (a x)) * ∏ x, M x (a x) (b x)) * y b -/ ring
theorem ev_dlt {a} (h : a ∈ piFinset s) : ev s y (fun i => dlt (a i)) = y a := by simp [ev, dlt, prod_boole, ← funext_iff, -Fintype.mem_piFinset, h]
theorem ev_congr (h : ∀ a : ι → ℕ, (∀ i, a i ∈ s i ∧ p i (a i) ≠ 0) → y a = z a) : ev s y p = ev s z p := by
  unfold ev; pw a; simp [prod_eq_zero_iff] at *; /-> h : ∀ (a : ι → ℕ), (∀ (i : ι), a i ∈ s i ∧ ¬p i (a i) = 0) → y a = z a;  a : ι → ℕ;  ha : ∀ (a_1 : ι), a a_1 ∈ s a_1  ⊢ y a = z a ∨ ∃ a_1, p a_1 (a a_1) = 0 -/ grind
theorem ev_congr' (h : ∀ i, ∀ a ∈ s i, p i a = q i a) : ev s y p = ev s y q := by unfold ev; pw a; /-> a : ι → ℕ;  ha : a ∈ piFinset s  ⊢ (∏ i, p i (a i)) * y a = (∏ i, q i (a i)) * y a -/ simp_all
theorem ev_prod (f : ι → ℕ → ℝ) : ev s (fun a => ∏ i, f i (a i)) p = ∏ i, ∑ a ∈ s i, p i a * f i a := by simp only [ev, prod_univ_sum, prod_mul_distrib]
end

def wB (w : ℕ → ℝ) (B : Finset ι) : ℝ := if #B = 0 then 0 else w #B

/-- The growth of the constant over a cell with the interactions `μ`. -/
def StepOK (μ : Finset ι → ℝ) (K K' : ℝ) : Prop := ∃ a b, (∀ u v, ∑ B, μ B * (if #B = 1 then u else v) = a * u + b * v) ∧ b + 5 * a ^ 2 ≤ 0.9 ∧ 1.03 * K ≤ K' * (1 - 5 * a ^ 2)

theorem StepOK.le {μ : Finset ι → ℝ} {K K'} (h : StepOK μ K K') (_ : ∀ B, 0 ≤ μ B) (e : μ ∅ = 0) (n t s : ι → ℝ) (l : ∀ i, t i ^ 2 + s i ^ 2 ≤ n i ^ 2)
    (_ : autoParam (0 ≤ K') cfc_id._auto_1) (_ : autoParam (∀ i, 0 ≤ n i) cfc_id._auto_1) (_ : autoParam (∀ i, 0 ≤ t i) cfc_id._auto_1) (_ : autoParam (∀ i, 0 ≤ s i) cfc_id._auto_1) :
    1.03 * (K * ∏ i, t i) + K' * ∑ B, μ B * ∏ i, (if i ∈ B then s i else n i) ≤ K' * ∏ i, n i := by
  obtain ⟨a, b, E, x, y⟩ := h
  --> a b : ℝ;  E : ∀ (u v : ℝ), (∑ B, μ B * if #B = 1 then u else v) = a * u + b * v
  --> x : b + 5 * a ^ 2 ≤ 0.9;  y : 1.03 * K ≤ K' * (1 - 5 * a ^ 2)
  have this (i) : ∃ c z, t i = c * n i ∧ s i = z * n i ∧ 0 ≤ c ∧ 0 ≤ z ∧ c ^ 2 + z ^ 2 ≤ 1 := by
    have := l i; by_cases k : n i = 0
    --> this : t i ^ 2 + s i ^ 2 ≤ n i ^ 2;  k : n i = 0
    · exact ⟨0, 0, by rw [k] at this; nlinarith, by rw [k] at this; nlinarith, by simp⟩
    --> this : t i ^ 2 + s i ^ 2 ≤ n i ^ 2;  k : ¬n i = 0
    exact ⟨t i / n i, s i / n i, by field, by field, by nice, by nice, by simpa [field]⟩
  choose c z e1 e2 p q r using this
  --> c z : ι → ℝ;  e1 : ∀ (i : ι), t i = c i * n i;  e2 : ∀ (i : ι), s i = z i * n i
  --> p : ∀ (i : ι), 0 ≤ c i;  q : ∀ (i : ι), 0 ≤ z i;  r : ∀ (i : ι), c i ^ 2 + z i ^ 2 ≤ 1
  have this (i) : c i ≤ 1 ∧ z i ≤ 1 := by constructor <;> nlinarith only [r i, sq_nonneg (c i), sq_nonneg (z i)]
  have sub {c : ι → ℝ} {B B'} (h : B ⊆ B') (p : autoParam (∀ i, 0 ≤ c i) cfc_id._auto_1) (q : autoParam (∀ i, c i ≤ 1) cfc_id._auto_1) : ∏ i ∈ B', c i ≤ ∏ i ∈ B, c i :=
    prod_le_prod_of_subset_of_le_one h (fun i _ => p i) fun i _ _ => q i
  obtain ⟨u, u0, C⟩ : ∃ u, 0 ≤ u ∧ ∏ i, c i = 1 - u ^ 2 / 2 :=
    ⟨√(2 * (1 - ∏ i, c i)), by nice, by rw [Real.sq_sqrt (by simpa using sub (c := c) (empty_subset _))]; /-> ⊢ ∏ i, c i = 1 - 2 * (1 - ∏ i, c i) / 2 -/ ring⟩
  have k : ∑ B, μ B * ∏ i, (if i ∈ B then s i else n i) ≤ (a * u + b * (u ^ 2 / 2)) * ∏ i, n i := by
    rw [← E]; pw B; obtain rfl | ⟨i, hi⟩ := B.eq_empty_or_nonempty; /-> hB : ∅ ∈ univ  ⊢ (μ ∅ * ∏ i, if i ∈ ∅ then s i else n i) ≤ (μ ∅ * if #∅ = 1 then u else u ^ 2 / 2) * ∏ i, n i -/ simp [e]
    --> B : Finset ι;  hB : B ∈ univ;  i : ι;  hi : i ∈ B
    --> ⊢ (μ B * ∏ i, if i ∈ B then s i else n i) ≤ (μ B * if #B = 1 then u else u ^ 2 / 2) * ∏ i, n i
    rw [show ∏ i, _ = (∏ i ∈ B, z i) * ∏ i, n i by rw [← Fintype.prod_ite_mem B, ← prod_mul_distrib]; simp [e2], ← mul_assoc]; gcongr
    --> ⊢ ∏ i ∈ B, z i ≤ if #B = 1 then u else u ^ 2 / 2
    obtain rfl | ⟨i, hi, j, hj, n⟩ := eq_singleton_or_nontrivial hi
    --> hB : {i} ∈ univ;  hi : i ∈ {i}  ⊢ ∏ i ∈ {i}, z i ≤ if #{i} = 1 then u else u ^ 2 / 2
    · have l := sub (c := c) (subset_univ {i}); simp [C] at l ⊢; /-> l : 1 ≤ c i + u ^ 2 / 2  ⊢ z i ≤ u -/ nlinarith only [l, r i, u0, sq_nonneg (c i - 1)]
    --> l : ∀ (i : ι), t i ^ 2 + s i ^ 2 ≤ n✝ i ^ 2;  x✝² : ∀ (i : ι), 0 ≤ n✝ i
    --> e1 : ∀ (i : ι), t i = c i * n✝ i;  e2 : ∀ (i : ι), s i = z i * n✝ i;  hi✝ : i✝ ∈ B;  hi : i ∈ ↑B
    --> j : ι;  hj : j ∈ ↑B;  n : i ≠ j
    have l := sub (c := c) (subset_univ {i, j})
    --> l : ∏ i, c i ≤ ∏ i ∈ {i, j}, c i
    grw [if_neg (one_lt_card.2 ⟨i, hi, j, hj, n⟩).ne', sub (c := z) (B := {i, j}) (insert_subset hi (singleton_subset_iff.2 hj))]
    --> ⊢ ∏ i ∈ {i, j}, z i ≤ u ^ 2 / 2
    rw [prod_pair n] at l ⊢; /-> l : ∏ i, c i ≤ c i * c j  ⊢ z i * z j ≤ u ^ 2 / 2 -/ lc l - C + (r i + r j + sq_nonneg (c i - c j) + sq_nonneg (z i - z j)) / 2
  grw [k, ← mul_assoc, y]; simp only [e1, prod_mul_distrib, C]
  --> ⊢ K' * (1 - 5 * a ^ 2) * ((1 - u ^ 2 / 2) * ∏ x, n x) + K' * ((a * u + b * (u ^ 2 / 2)) * ∏ x, n x) ≤ K' * ∏ x, n x
  lc (K' * ∏ i, n i) * (u ^ 2 / 2 * x + 5 * sq_nonneg (a - u / 10))

variable (A : ι → Aut)

def rhs (c : ℕ) (w e : ℕ → ℝ) (y : (ι → ℕ) → ℝ) (a : ι → ℕ) : ℝ :=
  ∑ B, wB w B * ev (A · |>.st c) y fun i => (if i ∈ B then (A i).core c e else dlt) (a i)
def toTop (c : ℕ) (y : (ι → ℕ) → ℝ) (a : ι → ℕ) : ℝ := ev (A · |>.st (c + 1)) y fun i => (A i).T c (a i)
def solStep (P : ℕ) (I e : ℕ → ℕ → ℝ) (w : ℕ → ℕ → ℕ → ℝ) (y : ℕ → ℕ → (ι → ℕ) → ℝ) (c j : ℕ) (a : ι → ℕ) : ℝ :=
  if c < 32 then toTop A c (y (c + 1) P) a + ∑ k ∈ range P, I j k * rhs A c (w c k) (e k) (y c k) a else ∏ i, ind ((A i).gr (a i) = 0)

theorem exists_sol (P I e w) : ∃! y : ℕ × ℕ × (ι → ℕ) → ℝ, ∀ p, y p = solStep A P I e w (fun c j a => y (c, j, a)) p.1 p.2.1 p.2.2 := by
  refine exists_fix (fun p : ℕ × ℕ × (ι → ℕ) => 32 - p.1 + ∑ i, (A i).gr (p.2.2 i)) _ fun f g ⟨c, j, a⟩ h => ?_
  --> f g : ℕ × ℕ × (ι → ℕ) → ℝ;  x✝ : ℕ × ℕ × (ι → ℕ);  c j : ℕ;  a : ι → ℕ
  --> h : ∀ (b : ℕ × ℕ × (ι → ℕ)), 32 - b.1 + ∑ i, (A i).gr (b.2.2 i) < 32 - (c, j, a).1 + ∑ i, (A i).gr ((c, j, a).2.2 i) → f b = g b
  --> ⊢ solStep A P I e w (fun c j a => f (c, j, a)) (c, j, a).1 (c, j, a).2.1 (c, j, a).2.2 = solStep A P I e w (fun c j a => g (c, j, a)) (c, j, a).1 (c, j, a).2.1 (c, j, a).2.2
  unfold solStep rhs; congr! 2
  --> a✝ : (c, j, a).1 < 32
  --> ⊢ toTop A (c, j, a).1 ((fun c j a => f (c, j, a)) ((c, j, a).1 + 1) P) (c, j, a).2.2 = toTop A (c, j, a).1 ((fun c j a => g (c, j, a)) ((c, j, a).1 + 1) P) (c, j, a).2.2
  · refine ev_congr fun b k => h _ ?_
    --> b : ι → ℕ
    --> k : ∀ (i : ι), b i ∈ (A i).st ((c, j, a).1 + 1) ∧ (A i).T (c, j, a).1 ((c, j, a).2.2 i) (b i) ≠ 0
    --> ⊢ 32 - ((c, j, a).1 + 1, P, b).1 + ∑ i, (A i).gr (((c, j, a).1 + 1, P, b).2.2 i) < 32 - (c, j, a).1 + ∑ i, (A i).gr ((c, j, a).2.2 i)
    simp only [fun i => not_not.1 (mt ((A i).hT _ _ _) (k i).2)]; /-> ⊢ 32 - (c + 1) + ∑ x, (A x).gr (a x) < 32 - c + ∑ x, (A x).gr (a x) -/ omega
  --> a✝ : (c, j, a).1 < 32  ⊢ (long)
  pw k B; obtain rfl | ⟨i, hi⟩ := B.eq_empty_or_nonempty; simp [wB]
  --> k : ℕ;  hk : k < P;  B : Finset ι;  hB : B ∈ univ;  i : ι;  hi : i ∈ B
  --> ⊢ I (c, j, a).2.1 k * (wB (w (c, j, a).1 k) B * ev (fun x => (A x).st (c, j, a).1) ((fun c j a => f (c, j, a)) (c, j, a).1 k) fun i => (if i ∈ B then (A i).core (c, j, a).1 (e k) else dlt) ((c, j, a).2.2 i)) = I (c, j, a).2.1 k * (wB (w (c, j, a).1 k) B * ev (fun x => (A x).st (c, j, a).1) ((fun c j a => g (c, j, a)) (c, j, a).1 k) fun i => (if i ∈ B then (A i).core (c, j, a).1 (e k) else dlt) ((c, j, a).2.2 i))
  congr 2; refine ev_congr fun b k => h _ (Nat.add_lt_add_left (sum_lt_sum (fun i _ => ?_) ⟨i, mem_univ _, ?_⟩) _)
  --> hk : k✝ < P;  hi : i✝ ∈ B;  b : ι → ℕ
  --> k : ∀ (i : ι), b i ∈ (A i).st (c, j, a).1 ∧ (if i ∈ B then (A i).core (c, j, a).1 (e k✝) else dlt) ((c, j, a).2.2 i) (b i) ≠ 0
  --> x✝ : i ∈ univ  ⊢ (A i).gr (((c, j, a).1, k✝, b).2.2 i) ≤ (A i).gr ((c, j, a).2.2 i)
  all_goals have := (k i).2; clear h k; split_ifs at this <;> grind [dlt, Aut.hC]

/-- The result of collocation. -/
@[irreducible] def sol (P I e w c j a) := (exists_sol A P I e w).choose (c, j, a)
theorem sol_eq (P I e w c j a) : sol A P I e w c j a = solStep A P I e w (sol A P I e w) c j a := by unfold sol; /-> ⊢ Exists.choose ⋯ (c, j, a) = solStep A P I e w (fun c j a => Exists.choose ⋯ (c, j, a)) c j a -/ exact (exists_sol A P I e w).choose_spec.1 _
theorem eq_sol {P I e w y} (h : ∀ c j a, y c j a = solStep A P I e w y c j a) (c j a) : y c j a = sol A P I e w c j a := by
  unfold sol; /-> ⊢ y c j a = Exists.choose ⋯ (c, j, a) -/ exact congr($((exists_sol A P I e w).choose_spec.2 (fun p => y p.1 p.2.1 p.2.2) fun _ => h ..) (c, j, a))

theorem ev_rhs (c w e y p) : ev (A · |>.st c) (rhs A c w e y) p = ∑ B, wB w B * ev (fun i => if i ∈ B then range (A i).d else {0})
    (fun k => ev (A · |>.st c) y fun i => if i ∈ B then vm ((A i).st c) (p i) ((A i).R c (k i)) else p i) fun i k => if i ∈ B then e k else 1 := by
  rw [ev]; unfold rhs; pw (B : (univ : Finset (Finset ι)))
  --> B : Finset ι;  hB : B ∈ univ
  --> ⊢ ∑ a ∈ piFinset fun x => (A x).st c, (∏ i, p i (a i)) * (wB w B * ev (fun x => (A x).st c) y fun i => (if i ∈ B then (A i).core c e else dlt) (a i)) = …
  simp only [mul_left_comm _ (wB w B), ← mul_sum]
  --> ⊢ (wB w B * ∑ i ∈ piFinset fun x => (A x).st c, (∏ i_1, p i_1 (i i_1)) * ev (fun x => (A x).st c) y fun i_1 => (if i_1 ∈ B then (A i_1).core c e else dlt) (i i_1)) = …
  rw [← ev, ev_ev, ev_ev fun i k => if i ∈ B then vm ((A i).st c) (p i) ((A i).R c k) else p i, ev_congr' fun i a m => ?_]
  --> i : ι;  a : ℕ;  m : a ∈ (A i).st c
  --> ⊢ vm ((A i).st c) (p i) (if i ∈ B then (A i).core c e else dlt) a = vm (if i ∈ B then range (A i).d else {0}) (fun k => if i ∈ B then e k else 1) (fun k => if i ∈ B then vm ((A i).st c) (p i) ((A i).R c k) else p i) a
  split <;> simp [vm, dlt, m, Aut.core]; pw b k; /-> h✝ : i ∈ B;  b : ℕ;  hb : b ∈ (A i).st c;  k : ℕ;  hk : k < (A i).d  ⊢ p i b * (e k * (A i).R c k b a) = e k * (p i b * (A i).R c k b a) -/ ring

theorem ev_step {D : Type} [MeasurableSpace D] (μ : SM D) (c y) (f : D → (ι → ℕ) → ℝ) (p) : ev (A · |>.st c) (fun a => toTop A c y a + μ (f · a)) p =
    ev (A · |>.st (c + 1)) y (fun i => vm ((A i).st c) (p i) ((A i).T c)) + μ fun d => ev (A · |>.st c) (f d) p := by
  rw [← ev_ev]; /-> ⊢ … = ev (fun i => (A i).st c) (fun a => ev (fun x => (A x).st (c + 1)) y fun i => (A i).T c (a i)) p + … -/ simp [ev, toTop, mul_add, sum_add_distrib]

variable (W : ℕ → Pt → ℝ)
/-- The moments that collocation approximates. -/
def mom (c : ℕ) (x : ℝ) (a : ι → ℕ) : ℝ := Mo (fun B x => wB (W · x) B) x fun i => (A i).ker c (a i)

theorem mom_end (x a) (_ : autoParam (∀ n, Nice (W n)) cfc_id._auto_1) : mom A W 32 x a = ∏ i, ind ((A i).gr (a i) = 0) := by
  rw [mom, Mo_flow ..]; simp [Aut.ker_end, -SM.e_sum]; pw y B
  --> y : Pt;  B : Finset ι;  hB : B ∈ univ
  --> ⊢ (wB (fun x => W x y) B * Mo (fun B x => wB (fun x_1 => W x_1 x) B) y.l fun i l => ind ((if i ∈ B then y :: l else l) = []) * ind ((A i).gr (a i) = 0)) = 0
  obtain rfl | ⟨i, hi⟩ := B.eq_empty_or_nonempty; /-> hB : ∅ ∈ univ  ⊢ (wB (fun x => W x y) ∅ * Mo … y.l fun i l => ind ((if i ∈ ∅ then y :: l else l) = []) * ind ((A i).gr (a i) = 0)) = 0 -/ simp [wB]
  --> i : ι;  hi : i ∈ B
  unfold Mo; pw l; /-> l : ι → List Pt  ⊢ wB (fun x => W x y) B * ∏ i, (fun i l => …) i (l i) = 0 -/ rw [prod_eq_zero (mem_univ i)] <;> simp [hi]

theorem mom_eq {c} (h : c < 32) {V : ℝ → ℕ → ℝ} (hV : ∀ x, inCell c x → ∀ k, V (loc c x) k = hc * W k x) (u : UI) (a) (m : ∀ i, a i ∈ (A i).st c) (_ : autoParam (∀ n, Nice (W n)) cfc_id._auto_1) : mom A W c ((c + u) * hc) a =
    toTop A c (mom A W (c + 1) ((c + 1) * hc)) a + unif fun v => ind (u.1 < v.1) * rhs A c (V (2 * v - 1)) ((2 * v.1 - 1) ^ ·) (mom A W c ((c + v) * hc)) a := by
  rw [mom, Mo_flow .., ab_cp h u, ← add_assoc, ← Mo_flow ..]; congr 1
  --> ⊢ (Mo (fun B x => wB (fun x_1 => W x_1 x) B) ((↑c + 1) * hc) fun i => (A i).ker c (a i)) = …
  · exact (Mo_congr _ _ fun i l => (A i).ker_top h _).trans (Mo_sum ..)
  --> ⊢ (hc * ↑unif fun v => ind (↑u < ↑v) * ∑ B, wB (fun x => W x (cp c v)) B * Mo (fun B x => wB (fun x_1 => W x_1 x) B) (cp c v).l fun i l => (A i).ker c (a i) (if i ∈ B then cp c v :: l else l)) = …
  unfold rhs; pw v B; obtain o | o := em' (u.1 < v.1); rw [ind_neg o]; /-> v : ↑UI;  B : Finset ι;  hB : B ∈ univ;  o : ¬↑u < ↑v  ⊢ hc * (0 * (wB (fun x => W x (cp c v)) B * …)) = 0 * (wB (V (2 * ↑v - 1)) B * ev (fun x => (A x).st c) (mom A W c ((↑c + ↑v) * hc)) fun i => (if i ∈ B then (A i).core c fun x => (2 * ↑v - 1) ^ x else dlt) (a i)) -/ simp
  --> v : ↑UI;  B : Finset ι;  hB : B ∈ univ;  o : ↑u < ↑v
  --> ⊢ hc * (ind (↑u < ↑v) * (wB (fun x => W x (cp c v)) B * …)) = ind (↑u < ↑v) * (wB (V (2 * ↑v - 1)) B * ev (fun x => (A x).st c) (mom A W c ((↑c + ↑v) * hc)) fun i => (if i ∈ B then (A i).core c fun x => (2 * ↑v - 1) ^ x else dlt) (a i))
  simp only [ev, mom]; rw [← cp_l h, ← Mo_sum _ _ _ _ fun i => (A i).ker c, 
    Mo_congr _ _ (k' := fun i l => ∑ b ∈ (A i).st c, (if i ∈ B then (A i).core c ((2 * v.1 - 1) ^ ·) else dlt) (a i) b * (A i).ker c b l) fun i l p => ?_]
  --> ⊢ hc * (ind (↑u < ↑v) * (wB (fun x => W x (cp c v)) B * Mo … (cp c v).l fun i l => ∑ b ∈ (A i).st c, … (a i) b * (A i).ker c b l)) = ind (↑u < ↑v) * (wB (V (2 * ↑v - 1)) B * Mo (fun B x => wB (fun x_1 => W x_1 x) B) (cp c v).l fun i l => ∑ q ∈ (A i).st c, (if i ∈ B then (A i).core c fun x => (2 * ↑v - 1) ^ x else dlt) (a i) q * (A i).ker c q l)
  · unfold wB; split; simp; rw [← loc_cp h, hV _ (inCell_cp h (u.2.1.trans_lt o))]; /-> h✝ : ¬#B = 0  ⊢ (long) -/ ring
  --> i : ι;  l : List Pt;  p : ∀ x ∈ l, (cp c v).l < x.l
  --> ⊢ … = ∑ b ∈ (A i).st c, … (a i) b * (A i).ker c b l
  split
  --> h✝ : i ∈ B
  --> ⊢ (A i).ker c (a i) (cp c v :: l) = ∑ x ∈ (A i).st c, (A i).core c (fun x => (2 * ↑v - 1) ^ x) (a i) x * (A i).ker c x l
  · rw [(A i).ker_cons h _ (inCell_cp h (u.2.1.trans_lt o)) p, loc_cp h]
  --> h✝ : i ∉ B  ⊢ (A i).ker c (a i) l = ∑ x ∈ (A i).st c, dlt (a i) x * (A i).ker c x l
  simp [dlt, m]

theorem colloc (r : Rule) [o : r.OK] (e : ℕ → ℕ → ℝ) (w : ℕ → ℕ → ℕ → ℝ) (M : ℕ → ℕ → ℝ) (K : ℕ → ℝ) {n m : ι → _} (hn : ∀ i, (A i).Word r.ρ (n i) (m i))
    (he : ∀ i, ∀ k < (A i).d, ∀ j < r.P, |e j k - r.x j ^ k| ≤ r.ε / 10000)
    {V : ℕ → ℝ → ℕ → ℝ} (hV : ∀ c < 32, ∀ x, inCell c x → ∀ k, V c (loc c x) k = hc * W k x)
    (hw : ∀ c < 32, ∀ k ≤ Fintype.card ι, k ≠ 0 → Ball r.big (M c k) (Sum.elim (fun u => V c (2 * u.1 - 1) k) (w c ·.1 k)))
    (hK : ∀ c < 32, 0 ≤ K c ∧ StepOK (fun B => r.κ * wB (M c) B * ∏ i ∈ B, m i c) (K (c + 1)) (K c)) (K1 : K 32 = 1) (p) (_ : autoParam (∀ n, Nice (W n)) cfc_id._auto_1) :
    |ev (A · |>.st 0) (sol A r.P r.I e w 0 r.P) p| ≤ K 0 * ∏ i, n i 0 (p i) ∧
    |ev (A · |>.st 0) (mom A W 0 0) p - ev (A · |>.st 0) (sol A r.P r.I e w 0 r.P) p| ≤ r.ε * (K 0 * ∏ i, n i 0 (p i)) := by
  have par := o.par
  --> par : 1 ≤ r.ρ ∧ 0 < r.ε ∧ r.ε ≤ r.η ∧ r.η ≤ 1
  suffices ∀ c ≤ 32, ∀ p, |ev (A · |>.st c) (sol A r.P r.I e w c r.P) p| ≤ K c * ∏ i, n i c (p i) ∧
    |ev (A · |>.st c) (mom A W c (c * hc)) p - ev (A · |>.st c) (sol A r.P r.I e w c r.P) p| ≤ r.ε * (K c * ∏ i, n i c (p i)) by simpa using this 0 (by simp) p
  intro c h; induction h using Nat.decreasingInduction with
  | self =>
    --> c : ℕ
    --> ⊢ ∀ (p : ι → ℕ → ℝ), |ev (fun x => (A x).st 32) (sol A r.P r.I e w 32 r.P) p| ≤ K 32 * ∏ i, n i 32 (p i) ∧ |ev (fun x => (A x).st 32) (mom A W 32 (↑32 * hc)) p - ev (fun x => (A x).st 32) (sol A r.P r.I e w 32 r.P) p| ≤ r.ε * (K 32 * ∏ i, n i 32 (p i))
    intro p
    rw [funext (mom_end A W ((32 : ℕ) * hc) ·), funext fun a => (sol_eq A r.P r.I e w 32 r.P a).trans (if_neg (by simp)), ev_prod fun i a => ind ((A i).gr a = 0)]
    --> ⊢ |∏ i, ∑ a ∈ (A i).st 32, p i a * ind ((A i).gr a = 0)| ≤ K 32 * ∏ i, n i 32 (p i) ∧ |∏ i, ∑ a ∈ (A i).st 32, p i a * ind ((A i).gr a = 0) - ∏ i, ∑ a ∈ (A i).st 32, p i a * ind ((A i).gr a = 0)| ≤ r.ε * (K 32 * ∏ i, n i 32 (p i))
    simp [K1, abs_prod]; /-> ⊢ ∏ x, |∑ a ∈ (A x).st 32, p x a * ind ((A x).gr a = 0)| ≤ ∏ i, n i 32 (p i) ∧ 0 ≤ r.ε * ∏ i, n i 32 (p i) -/ exact ⟨by gcongr with i; exact (hn i).top _, by nice⟩
  | of_succ c h ih =>
  --> c✝ c : ℕ;  h : c < 32
  --> ih : ∀ (p : ι → ℕ → ℝ), |ev (fun x => (A x).st (c + 1)) (sol A r.P r.I e w (c + 1) r.P) p| ≤ K (c + 1) * ∏ i, n i (c + 1) (p i) ∧ |ev (fun x => (A x).st (c + 1)) (mom A W (c + 1) (↑(c + 1) * hc)) p - ev (fun x => (A x).st (c + 1)) (sol A r.P r.I e w (c + 1) r.P) p| ≤ r.ε * (K (c + 1) * ∏ i, n i (c + 1) (p i))
  let F (d : r.Dom) := d.elim (fun u => mom A W c ((c + u.1) * hc)) (sol A r.P r.I e w c ·.1)
  let Z (p) (d : r.Dom) := ev (A · |>.st c) (rhs A c (fun k => d.elim (fun u => V c (2 * u.1 - 1) k) (w c ·.1 k)) (fun k => d.elim (fun u => (2 * u.1 - 1) ^ k) (e ·.1 k)) (F d)) p
  let T (p : ι → ℕ → ℝ) (i) := vm ((A i).st c) (p i) ((A i).T c)
  have E1 (p) (u : UI) : ev (A · |>.st c) (mom A W c ((c + u) * hc)) p = ev (A · |>.st (c + 1)) (mom A W (c + 1) ((c + 1 : ℕ) * hc)) (T p) + r.In (.inl u) (Z p) :=
    (ev_congr fun a k => by push_cast; exact mom_eq A W h (hV c h) u a (k · |>.1)).trans (ev_step ..)
  have E2 (p j) : ev (A · |>.st c) (sol A r.P r.I e w c j) p = ev (A · |>.st (c + 1)) (sol A r.P r.I e w (c + 1) r.P) (T p) + SM.fin (r.I j ·.1) fun k => Z p (.inr k) :=
    (ev_congr fun a _ => by rw [sol_eq, solStep, if_pos h, sum_range]; rfl).trans (ev_step ..)
  have bw (B : Finset ι) : Ball r.big (wB (M c) B) fun d => wB (fun k => d.elim (fun u => V c (2 * u.1 - 1) k) (w c ·.1 k)) B := by
    unfold wB; split; /-> h✝ : #B = 0  ⊢ Ball r.big 0 fun d => 0 -/ exacts [Ball.const.mono (by simp), hw c h _ (card_le_univ B) ‹_›]
  have this (B) := (bw B).nice.1
  --> this : ∀ (B : Finset ι), 0 ≤ wB (M c) B
  have this (i) := (hn i).pos c h
  --> this : ∀ (i : ι), 0 < m i c
  have ⟨_, st⟩ := hK c h
  --> left✝ : 0 ≤ K c;  st : StepOK (fun B => r.κ * wB (M c) B * ∏ i ∈ B, m i c) (K (c + 1)) (K c)
  have key (g : ι → ℕ) (p : ι → ℕ → ℝ) (l : ∀ i, (A i).Low c (g i) (p i)) : Rule.Good (K c * ∏ i, n i c (p i)) (fun d => ev (A · |>.st c) (F d) p) ∧
      ((∀ i, g i ≠ 0) → ∃ S, Rule.Good S (Z p) ∧ 1.03 * (K (c + 1) * ∏ i, n i (c + 1) (T p i)) + r.κ * S ≤ K c * ∏ i, n i c (p i)) := by
    induction g using WellFoundedLT.induction generalizing p with | ind g IH =>
    --> IH : ∀ y < g, ∀ (p : ι → ℕ → ℝ), (∀ (i : ι), (A i).Low c (y i) (p i)) → (Rule.Good (K c * ∏ i, n i c (p i)) fun d => ev (fun x => (A x).st c) (F d) p) ∧ ((∀ (i : ι), y i ≠ 0) → ∃ S, Rule.Good S (Z p) ∧ 1.03 * (K (c + 1) * ∏ i, n i (c + 1) (T p i)) + r.κ * S ≤ K c * ∏ i, n i c (p i))
    by_cases! z : ∃ i, g i = 0
    --> z : ∃ i, g i = 0
    · obtain ⟨i, z⟩ := z
      --> i : ι;  z : g i = 0
      refine ⟨?_, fun h => (h i z).elim⟩
      --> ⊢ Rule.Good (K c * ∏ i, n i c (p i)) fun d => ev (fun x => (A x).st c) (F d) p
      rw [funext fun d => ev_congr (z := 0) fun a k => ((k i).2 (l i _ (k i).1 (by omega))).elim]; simp [ev]; /-> ⊢ Rule.Good (K c * ∏ i, n i c (p i)) fun d => 0 -/ exact .zero
    --> z : ∀ (i : ι), g i ≠ 0
    refine (and_iff_right_of_imp fun k => ?_).2 fun _ => ?_
    --> k : (∀ (i : ι), g i ≠ 0) → ∃ S, Rule.Good S (Z p) ∧ 1.03 * (K (c + 1) * ∏ i, n i (c + 1) (T p i)) + r.κ * S ≤ K c * ∏ i, n i c (p i)
    --> ⊢ Rule.Good (K c * ∏ i, n i c (p i)) fun d => ev (fun x => (A x).st c) (F d) p
    · obtain ⟨S, a, b⟩ := k z
      --> S : ℝ;  a : Rule.Good S (Z p)
      --> b : 1.03 * (K (c + 1) * ∏ i, n i (c + 1) (T p i)) + r.κ * S ≤ K c * ∏ i, n i c (p i)
      convert ((Rule.Good.const (ih (T p)).1 (ih (T p)).2).add a.int).mono b with d; rcases d with u | j; /-> u : ↑UI  ⊢ ev (fun x => (A x).st c) (F (Sum.inl u)) p = Sum.elim (fun x => ev (fun x => (A x).st (c + 1)) (mom A W (c + 1) (↑(c + 1) * hc)) (T p)) (fun x => ev (fun x => (A x).st (c + 1)) (sol A r.P r.I e w (c + 1) r.P) (T p)) (Sum.inl u) + ↑(r.In (Sum.inl u)) (Z p) -/ exacts [E1 p u, E2 p j]
    --> ⊢ ∃ S, Rule.Good S (Z p) ∧ 1.03 * (K (c + 1) * ∏ i, n i (c + 1) (T p i)) + r.κ * S ≤ K c * ∏ i, n i c (p i)
    let q (B : Finset ι) (i k) := if i ∈ B then vm ((A i).st c) (p i) ((A i).R c k) else p i
    refine ⟨∑ B, wB (M c) B * ev (fun i => if i ∈ B then range (A i).d else {0}) (fun k => K c * ∏ i, n i c (q B i (k i))) fun i k => if i ∈ B then 1.01 * r.ρ ^ k else 1, ?_, ?_⟩
    --> ⊢ Rule.Good (∑ B, wB (M c) B * ev (fun i => if i ∈ B then range (A i).d else {0}) (fun k => K c * ∏ i, n i c (q B i (k i))) fun i k => if i ∈ B then 1.01 * r.ρ ^ k else 1) (Z p)
    · simp only [Z, ev_rhs]; refine .sum fun B _ => ?_
      --> B : Finset ι;  x✝ : B ∈ univ
      --> ⊢ Rule.Good (wB (M c) B * …) fun d => wB (fun k => Sum.elim (fun u => V c (2 * ↑u - 1) k) (fun x => w c (↑x) k) d) B * ev (fun i => if i ∈ B then range (A i).d else {0}) (fun k => ev (fun x => (A x).st c) (F d) fun i => if i ∈ B then vm ((A i).st c) (p i) ((A i).R c (k i)) else p i) fun i k => if i ∈ B then Sum.elim (fun u => (2 * ↑u - 1) ^ k) (fun x => e (↑x) k) d else 1
      obtain rfl | ⟨j, hj⟩ := B.eq_empty_or_nonempty; simp [wB]; /-> x✝ : ∅ ∈ univ  ⊢ Rule.Good 0 fun d => 0 -/ exact .zero
      --> j : ι;  hj : j ∈ B
      refine .mul (bw B) (.sum fun k hk => .mul (.prod fun i _ => ?_) (IH (fun i => if i ∈ B then g i - 1 else g i)
        (Pi.lt_def.2 ⟨fun i => by dsimp; split <;> simp, j, by simp [hj, pos_iff_ne_zero, z]⟩) _ fun i => ?_).1)
      --> k : ι → ℕ;  hk : k ∈ piFinset fun i => if i ∈ B then range (A i).d else {0};  i : ι;  x✝ : i ∈ univ
      --> ⊢ Ball r.big ((fun i k => if i ∈ B then 1.01 * r.ρ ^ k else 1) i (k i)) fun d => (fun i k => …) i (k i)
      · dsimp; split; swap; /-> h✝ : i ∉ B  ⊢ Ball r.big 1 fun d => 1 -/ exact Ball.const.mono (by simp)
        --> h✝ : i ∈ B
        --> ⊢ Ball r.big (1.01 * r.ρ ^ k i) fun d => Sum.elim (fun u => (2 * ↑u - 1) ^ k i) (fun x => e (↑x) (k i)) d
        refine ((Ball.pow (B := r.big) (k i)).hAdd (.of_le (M := 0.01) (f := Sum.elim (fun _ => 0) fun j : Fin r.P => e j (k i) - r.x j ^ k i) ?_ (by nice) (.sumElim (by nice) .of_discrete))).congr
          (by lc one_le_pow₀ (n := k i) par.1 / 100) (by simp)
        --> ⊢ ∀ (d : ↑UI ⊕ Fin r.P), |Sum.elim (fun x => 0) (fun j => e (↑j) (k i) - r.x ↑j ^ k i) d| ≤ r.big.η * 1e-2
        rintro (_ | j); simp; /-> val✝ : ↑UI  ⊢ 0 ≤ r.ε / 100 * 1e-2 -/ nice
        --> hj : j✝ ∈ B;  j : Fin r.P
        --> ⊢ |Sum.elim (fun x => 0) (fun j => e (↑j) (k i) - r.x ↑j ^ k i) (Sum.inr j)| ≤ r.big.η * 1e-2
        exact (he i _ (by simpa [*] using Fintype.mem_piFinset.1 hk i) j j.2).trans (by fld)
      --> k : ι → ℕ;  hk : k ∈ piFinset fun i => if i ∈ B then range (A i).d else {0};  i : ι
      --> ⊢ (A i).Low c (if i ∈ B then g i - 1 else g i) (q B i (k i))
      unfold q; split; /-> h✝ : i ∈ B  ⊢ (A i).Low c (g i - 1) (vm ((A i).st c) (p i) ((A i).R c (k i))) -/ exacts [(l i).step _, l i]
    --> ⊢ (… + r.κ * ∑ B, wB (M c) B * ev (fun i => if i ∈ B then range (A i).d else {0}) (fun k => K c * ∏ i, n i c (q B i (k i))) fun i k => if i ∈ B then 1.01 * r.ρ ^ k else 1) ≤ K c * ∏ i, n i c (p i)
    refine le_of_eq_of_le ?_ (st.le (by nice) (by simp [wB]) _ _ _ fun i => (hn i).step c h (p i))
    --> ⊢ … = 1.03 * (K (c + 1) * ∏ i, n i (c + 1) (vm ((A i).st c) (p i) ((A i).T c))) + K c * ∑ B, (r.κ * wB (M c) B * ∏ i ∈ B, m i c) * ∏ i, if i ∈ B then (∑ k ∈ range (A i).d, 1.01 * r.ρ ^ k * n i c (vm ((A i).st c) (p i) ((A i).R c k))) / m i c else n i c (p i)
    congr 1; pw B
    --> B : Finset ι;  hB : B ∈ univ
    --> ⊢ r.κ * (wB (M c) B * …) = K c * ((r.κ * wB (M c) B * ∏ i ∈ B, m i c) * …)
    trans K c * r.κ * wB (M c) B * ev (fun i => if i ∈ B then range (A i).d else {0}) (fun k => ∏ i, n i c (q B i (k i))) fun i k => if i ∈ B then 1.01 * r.ρ ^ k else 1
    --> ⊢ … = K c * r.κ * wB (M c) B * ev (fun i => if i ∈ B then range (A i).d else {0}) (fun k => ∏ i, n i c (q B i (k i))) fun i k => if i ∈ B then 1.01 * r.ρ ^ k else 1
    · unfold ev; pw k; /-> k : ι → ℕ;  hk : k ∈ piFinset fun i => if i ∈ B then range (A i).d else {0}  ⊢ r.κ * (wB (M c) B * ((∏ i, (fun i k => if i ∈ B then 1.01 * r.ρ ^ k else 1) i (k i)) * … k)) = K c * r.κ * wB (M c) B * ((∏ i, (fun i k => if i ∈ B then 1.01 * r.ρ ^ k else 1) i (k i)) * (fun k => ∏ i, n i c (q B i (k i))) k) -/ ring
    --> ⊢ (K c * r.κ * wB (M c) B * ev … (fun k => ∏ i, n i c (q B i (k i))) …) = …
    rw [ev_prod fun i k => n i c (q B i k), ← Fintype.prod_ite_mem B]; simp only [mul_assoc, ← prod_mul_distrib, q]; congrm _ * (_ * (_ * ∏ i, ?_))
    --> i : ι
    --> ⊢ ∑ x ∈ …, (if i ∈ B then 1.01 * r.ρ ^ x else 1) * n i c (if i ∈ B then vm ((A i).st c) (p i) ((A i).R c x) else p i) = (if i ∈ B then m i c else 1) * if i ∈ B then (∑ x ∈ range (A i).d, 1.01 * (r.ρ ^ x * n i c (vm ((A i).st c) (p i) ((A i).R c x)))) / m i c else n i c (p i)
    by_cases k : i ∈ B <;> simp [k, mul_assoc]; /-> k : i ∈ B  ⊢ ∑ x ∈ range (A i).d, … = m i c * ((∑ x ∈ range (A i).d, 1.01 * (r.ρ ^ x * n i c (vm ((A i).st c) (p i) ((A i).R c x)))) / m i c) -/ field
  intro p
  choose g l using (A · |>.exists_low c)
  --> g : ι → ℕ;  l : ∀ (x : ι) (p : ℕ → ℝ), (A x).Low c (g x) p
  obtain ⟨S, a, b⟩ := (key (g · + 1) p fun i a m k => l i _ a m (by omega)).2 (by simp)
  --> S : ℝ;  a : Rule.Good S (Z p)
  --> b : 1.03 * (K (c + 1) * ∏ i, n i (c + 1) (T p i)) + r.κ * S ≤ K c * ∏ i, n i c (p i)
  have S0 := a.2.nice.1; have K0 := (abs_nonneg _).trans (ih (T p)).1
  --> S0 : 0 ≤ S;  K0 : 0 ≤ K (c + 1) * ∏ i, n i (c + 1) (T p i)
  grw [← b, ← show 1.1 ≤ r.κ by unfold Rule.κ; linarith]
  --> ⊢ … ≤ 1.03 * (K (c + 1) * ∏ i, n i (c + 1) (T p i)) + 1.1 * S ∧ … ≤ r.ε * (1.03 * (K (c + 1) * ∏ i, n i (c + 1) (T p i)) + 1.1 * S)
  have e := E1 p 0; simp only [Set.Icc.coe_zero, add_zero] at e
  --> he : ∀ (i : ι), ∀ k < (A i).d, ∀ j < r.P, |e✝ j k - r.x j ^ k| ≤ r.ε / 10000
  --> ih : ∀ (p : ι → ℕ → ℝ), |ev (fun x => (A x).st (c + 1)) (sol A r.P r.I e✝ w (c + 1) r.P) p| ≤ K (c + 1) * ∏ i, n i (c + 1) (p i) ∧ |… - ev (fun x => (A x).st (c + 1)) (sol A r.P r.I e✝ w (c + 1) r.P) p| ≤ …
  --> E2 : ∀ (p : ι → ℕ → ℝ) (j : ℕ), ev (fun x => (A x).st c) (sol A r.P r.I e✝ w c j) p = ev (fun x => (A x).st (c + 1)) (sol A r.P r.I e✝ w (c + 1) r.P) (T p) + …
  --> e : ev (fun x => (A x).st c) (mom A W c (↑c * hc)) p = ev (fun x => (A x).st (c + 1)) (mom A W (c + 1) (↑(c + 1) * hc)) (T p) + ↑(r.In (Sum.inl 0)) (Z p)
  --> ⊢ |ev (fun x => (A x).st c) (sol A r.P r.I e✝ w c r.P) p| ≤ … ∧ |… - ev (fun x => (A x).st c) (sol A r.P r.I e✝ w c r.P) p| ≤ …
  rw [e, E2, add_sub_add_comm]; constructor
  --> ⊢ |ev (fun x => (A x).st (c + 1)) (sol A r.P r.I e✝ w (c + 1) r.P) (T p) + ↑(SM.fin fun x => r.I r.P ↑x) fun k => Z p (Sum.inr k)| ≤ …
  · grw [abs_add_le, (ih _).1, SM.fin_apply, r.row_le le_rfl a.2.le]; /-> ⊢ K (c + 1) * ∏ i, n i (c + 1) (T p i) + 1.1 * S ≤ 1.03 * (K (c + 1) * ∏ i, n i (c + 1) (T p i)) + 1.1 * S -/ lc 0.03 * K0
  --> ⊢ |ev (fun x => (A x).st (c + 1)) (mom A W (c + 1) (↑(c + 1) * hc)) (T p) - ev (fun x => (A x).st (c + 1)) (sol A r.P r.I e✝ w (c + 1) r.P) (T p) + (↑(r.In (Sum.inl 0)) (Z p) - ↑(SM.fin fun x => r.I r.P ↑x) fun k => Z p (Sum.inr k))| ≤ …
  have := a.3 (Ball.pow 0); simp at this
  --> this : |↑r.df fun d => Z p d| ≤ r.ε * S
  rw [show r.In _ _ - _ = r.df (Z p) from ?_]; grw [abs_add_le, (ih _).2, this]; /-> ⊢ r.ε * … + r.ε * S ≤ r.ε * (1.03 * (K (c + 1) * ∏ i, n i (c + 1) (T p i)) + 1.1 * S) -/ lc r.ε * (0.03 * K0 + 0.1 * S0)
  --> ⊢ (↑(r.In (Sum.inl 0)) (Z p) - ↑(SM.fin fun x => r.I r.P ↑x) fun k => Z p (Sum.inr k)) = ↑r.df (Z p)
  have := a.1; generalize Z p = z at this
  --> z : r.Dom → ℝ;  this : Nice z
  --> ⊢ (↑(r.In (Sum.inl 0)) z - ↑(SM.fin fun x => r.I r.P ↑x) fun k => z (Sum.inr k)) = ↑r.df z
  rw [r.df_apply, r.In_inl, Rule.unif_ends _, Rule.unif_ends (z <| .inl ·)]; congr 1; pw u; /-> u : ↑UI  ⊢ ind (0 < ↑u ∧ ↑u < 1) * (ind (↑0 < ↑u) * z (Sum.inl u)) = ind (0 < ↑u ∧ ↑u < 1) * z (Sum.inl u) -/ by_cases h : 0 < u.1 <;> simp [h]

/-- Collocation with a fake rule gives the norms. -/
theorem Aut.word (A : Aut) (ρ : ℝ) {I E : ℕ → ℕ → ℝ} {w : ℕ → ℕ → ℕ → ℝ} (m : ℕ → ℝ) (hI : ∀ j ≤ A.d, ∀ k < A.d, I j k = 1) (hE : ∀ j < A.d, ∀ k < A.d, E j k = dlt j k)
    (hw : ∀ c k, w c k 1 = 0) (h : ∀ c < 32, (∀ k < A.d, 0 < w c k 2) ∧ 0 < m c ∧ ∑ k ∈ range A.d, (1.01 * ρ ^ k) ^ 2 / w c k 2 ≤ m c ^ 2) :
    A.Word ρ (fun c p => √(ev (fun _ : Fin 2 => A.st c) (sol (fun _ => A) A.d I E w c A.d) fun _ => p)) m := by
  simp only [← mem_range] at hI
  --> hI : ∀ j ≤ A.d, ∀ k ∈ range A.d, I j k = 1
  let y := sol (fun _ : Fin 2 => A) A.d I E w
  let Q (c p) := ev (fun _ => A.st c) (y c A.d) fun _ => p
  have top {c} (k : ¬c < 32) (p) : Q c p = (∑ a ∈ A.st c, p a * ind (A.gr a = 0)) ^ 2 := by
    unfold Q; rw [show y c A.d = _ from funext fun a => (sol_eq ..).trans (if_neg k), ev_prod fun _ a => ind (A.gr a = 0)]; /-> ⊢ ∏ i, ∑ a ∈ A.st c, p a * ind (A.gr a = 0) = (∑ a ∈ A.st c, p a * ind (A.gr a = 0)) ^ 2 -/ simp
  have e {c} (k : c < 32) (p) : Q c p = Q (c + 1) (vm (A.st c) p (A.T c)) + ∑ k ∈ range A.d, w c k 2 * Q c (vm (A.st c) p (A.R c k)) := by
    have this (j) (l : j < A.d) : y c j = y c A.d := funext fun a => by unfold y; rw [sol_eq, sol_eq]; /-> j : ℕ;  l : j < A.d;  a : Fin 2 → ℕ  ⊢ solStep (fun x => A) A.d I E w (sol (fun x => A) A.d I E w) c j a = solStep (fun x => A) A.d I E w (sol (fun x => A) A.d I E w) c A.d a -/ simp +contextual [solStep, hI, l.le]
    refine (ev_congr fun a _ => ?_).trans ((ev_step (fun _ => A) (.sum (range A.d) .dirac) c (y (c + 1) A.d)
      (fun k => rhs (fun _ => A) c (w c k) (E k) (y c k)) _).trans ?_)
    --> a : Fin 2 → ℕ;  x✝ : ∀ (i : Fin 2), a i ∈ A.st c ∧ p (a i) ≠ 0
    --> ⊢ y c A.d a = toTop (fun x => A) c (y (c + 1) A.d) a + ↑(SM.sum (range A.d) SM.dirac) fun x => rhs (fun x => A) c (w c x) (E x) (y c x) a
    · exact (sol_eq ..).trans (by simp +contextual [solStep, k, y, hI])
    --> ⊢ ((ev (fun x => A.st (c + 1)) (y (c + 1) A.d) fun i => vm (A.st c) p (A.T c)) + ↑(SM.sum (range A.d) SM.dirac) fun d => ev (fun x => A.st c) (rhs (fun x => A) c (w c d) (E d) (y c d)) fun x => p) = …
    congr 1; simp only [SM.sum_apply, SM.dirac_apply, ev_rhs]; pw j
    --> j : ℕ;  hj : j < A.d
    --> ⊢ (∑ B, wB (w c j) B * ev (fun i => if i ∈ B then range A.d else {0}) (fun k => ev (fun x => A.st c) (y c j) fun i => if i ∈ B then vm (A.st c) p (A.R c (k i)) else p) fun i k => if i ∈ B then E j k else 1) = w c j 2 * Q c (vm (A.st c) p (A.R c j))
    rw [Fintype.sum_eq_single univ fun B n => by have : #B < 2 := B.card_lt_iff_ne_univ.2 n; unfold wB; /-> B : Finset (Fin 2);  n : B ≠ univ  ⊢ ((if #B = 0 then 0 else w c j #B) * …) = 0 -/ interval_cases #B <;> simp [hw]]
    --> ⊢ (wB (w c j) univ * ev (fun i => if i ∈ univ then range A.d else {0}) (fun k => ev (fun x => A.st c) (y c j) fun i => if i ∈ univ then vm (A.st c) p (A.R c (k i)) else p) fun i k => if i ∈ univ then E j k else 1) = …
    simp only [mem_univ, if_true]; rw [ev_congr' fun _ k l => hE j hj k (mem_range.1 l), ev_dlt (a := fun _ => j) (by simpa), this j hj]; /-> ⊢ (wB (w c j) univ * ev (fun x => A.st c) (y c A.d) fun i => vm (A.st c) p (A.R c ((fun x => j) i))) = … -/ rfl
  have nn (c p) : 0 ≤ Q c p := by
    induction c using down32 generalizing p with
    --> k : ¬c < 32
    | b c k => rw [top k]; /-> ⊢ 0 ≤ (∑ a ∈ A.st c, p a * ind (A.gr a = 0)) ^ 2 -/ nice
    | s c k ih =>
      --> k : c < 32;  ih : ∀ (p : ℕ → ℝ), 0 ≤ Q (c + 1) p
      obtain ⟨g, l⟩ := A.exists_low c; replace l := l p
      --> g : ℕ;  l : A.Low c g p
      induction g generalizing p with
      --> l : A.Low c 0 p
      | zero => exact ((ev_congr (z := 0) fun a k => ((k 0).2 (l _ (k 0).1 (by simp))).elim).trans (by simp [ev])).ge
      --> IH : ∀ (p : ℕ → ℝ), A.Low c g p → 0 ≤ Q c p;  l : A.Low c (g + 1) p
      | succ g IH => have this (j) := IH _ (l.step j); rw [e k]; /-> this : ∀ (j : ℕ), 0 ≤ Q c (vm (A.st c) p (A.R c j))  ⊢ 0 ≤ Q (c + 1) (vm (A.st c) p (A.T c)) + ∑ k ∈ range A.d, w c k 2 * Q c (vm (A.st c) p (A.R c k)) -/ nice
  refine ⟨by nice, by nice, fun p => Real.abs_le_sqrt (top (by simp) p).ge, fun c k p => ?_⟩
  --> c : ℕ;  k : c < 32;  p : ℕ → ℝ
  --> ⊢ √(ev (fun x => A.st (c + 1)) (sol (fun x => A) A.d I E w (c + 1) A.d) fun x => vm (A.st c) p (A.T c)) ^ 2 + ((∑ k ∈ range A.d, 1.01 * ρ ^ k * √(ev (fun x => A.st c) (sol (fun x => A) A.d I E w c A.d) fun x => vm (A.st c) p (A.R c k))) / m c) ^ 2 ≤ … ^ 2
  change √(Q _ _) ^ 2 + ((∑ k ∈ _, _ * √(Q c _)) / _) ^ 2 ≤ √(Q c p) ^ 2
  --> ⊢ √(Q (c + 1) (vm (A.st c) p (A.T c))) ^ 2 + ((∑ k ∈ range A.d, 1.01 * ρ ^ k * √(Q c (vm (A.st c) p (A.R c k)))) / m c) ^ 2 ≤ √(Q c p) ^ 2
  clear_value Q; obtain ⟨_, _, l⟩ := h c k
  --> left✝¹ : ∀ k < A.d, 0 < w c k 2;  left✝ : 0 < m c
  --> l : ∑ k ∈ range A.d, (1.01 * ρ ^ k) ^ 2 / w c k 2 ≤ m c ^ 2
  grw [Real.sq_sqrt (nn ..), Real.sq_sqrt (nn ..), e k p, div_pow, sum_sq_le_sum_mul_sum_of_sq_le_mul (range A.d) (f := fun k => (1.01 * ρ ^ k) ^ 2 / w c k 2)
    (g := fun k => w c k 2 * Q c (vm (A.st c) p (A.R c k)))]
  --> ⊢ Q (c + 1) (vm (A.st c) p (A.T c)) + ((∑ i ∈ range A.d, (1.01 * ρ ^ i) ^ 2 / w c i 2) * ∑ i ∈ range A.d, w c i 2 * Q c (vm (A.st c) p (A.R c i))) / m c ^ 2 ≤ Q (c + 1) (vm (A.st c) p (A.T c)) + ∑ k ∈ range A.d, w c k 2 * Q c (vm (A.st c) p (A.R c k))
  · grw [l]; /-> ⊢ Q (c + 1) (vm (A.st c) p (A.T c)) + (m c ^ 2 * …) / m c ^ 2 ≤ … -/ fld
  --> ⊢ ∀ i ∈ range A.d, 0 ≤ (1.01 * ρ ^ i) ^ 2 / w c i 2
  all_goals simp only [mem_range]; try nice
  --> ⊢ ∀ i < A.d, (1.01 * ρ ^ i * √(Q c (vm (A.st c) p (A.R c i)))) ^ 2 ≤ (1.01 * ρ ^ i) ^ 2 / w c i 2 * (w c i 2 * Q c (vm (A.st c) p (A.R c i)))
  intro j _; rw [mul_pow, Real.sq_sqrt (nn ..)]; /-> j : ℕ;  a✝ : j < A.d  ⊢ (1.01 * ρ ^ j) ^ 2 * Q c (vm (A.st c) p (A.R c j)) ≤ (1.01 * ρ ^ j) ^ 2 / w c j 2 * (w c j 2 * Q c (vm (A.st c) p (A.R c j))) -/ fld

end

section -- Ht
/-! Heights of rational numbers, found by `loop Ht Nb`. -/
open Nat (factorial)

def Nb (m n : ℕ) : Prop := n ≤ m
/-- A denominator, and a bound. -/
def Ht (d B : ℕ) (x : ℝ) : Prop := (∃ n : ℤ, x * d = n) ∧ |x| ≤ B
set_option hygiene false in macro "hgt" : tactic => `(tactic| focus (apply Ht.mono; (focus loop Ht Nb); try decide +kernel))
variable {ι : Type} {a b m n k d e B C : ℕ} {x y : ℝ} {p : Prop} {D : Decidable p}

namespace Nb
theorem ofNat : Nb n n := le_rfl
theorem of (m n) (h : autoParam (n ≤ m) Nat.dfold._auto_1) : Nb m n := h
theorem hAdd : Nb a m → Nb b n → Nb (a + b) (m + n) := Nat.add_le_add
theorem hMul : Nb a m → Nb b n → Nb (a * b) (m * n) := Nat.mul_le_mul
theorem hSub : Nb a m → Nb a (m - n) := (Nat.sub_le ..).trans
theorem hDiv : Nb a m → Nb (a / 2) (m / 2) := Nat.div_le_div_right
theorem hMod [NeZero n] (h : Nb b n) : Nb (b - 1) (m % n) := Nat.le_sub_one_of_lt ((Nat.mod_lt _ (NeZero.pos n)).trans_le h)
protected theorem min : Nb b n → Nb b (min m n) := (min_le_right ..).trans
end Nb

@[simp] theorem qFac_eq : qFac n = factorial n := by
  induction n <;> rw [qFac, recTab_eq] <;> simp_all [upto, qFac, Nat.factorial, mul_comm]
theorem qIFac_eq' : qIFac n = if n < 67108864 then (factorial n : ℝ)⁻¹ else 0 := by
  induction n <;> rw [qIFac, recTab_eq] <;> simp_all [upto, qIFac, Nat.factorial, qInv, sinv]; /-> a✝ : recTab (fun me n => if n = 0 then 1 else if 0 < n ∧ n < 67108864 then me (n - 1) * (↑n)⁻¹ else 0) n✝ = if n✝ < 67108864 then (↑n✝.factorial)⁻¹ else 0  ⊢ (if n✝ + 1 < 67108864 then if n✝ < 67108864 then (↑n✝.factorial)⁻¹ * (↑n✝ + 1)⁻¹ else 0 else 0) = if n✝ + 1 < 67108864 then (↑n✝.factorial)⁻¹ * (↑n✝ + 1)⁻¹ else 0 -/ grind
theorem qBin_eq' : qBin n k = if k < 67108864 ∧ n - k < 67108864 then n.choose k else 0 := by
  unfold qBin; split <;> simp_all [qIFac_eq', Nat.cast_choose, Nat.choose_eq_zero_of_lt]; /-> h✝ : k ≤ n  ⊢ (if n - k < 67108864 then if k < 67108864 then ↑n.factorial * (↑k.factorial)⁻¹ * (↑(n - k).factorial)⁻¹ else 0 else 0) = if k < 67108864 ∧ n - k < 67108864 then ↑n.factorial / (↑k.factorial * ↑(n - k).factorial) else 0 -/ grind
theorem qIFac_eq (h : autoParam (n < 67108864) Nat.dfold._auto_1) : qIFac n = (factorial n : ℝ)⁻¹ := by simp [qIFac_eq', h]
theorem qBin_eq (h : autoParam (n < 67108864) Nat.dfold._auto_1) : qBin n k = n.choose k := by rw [qBin_eq']; /-> ⊢ ↑(if k < 67108864 ∧ n - k < 67108864 then n.choose k else 0) = ↑(n.choose k) -/ grind

namespace Ht
theorem mono : Ht d B x → d ∣ e ∧ B ≤ C → Ht e C x
  | ⟨⟨n, a⟩, b⟩, ⟨⟨k, e⟩, l⟩ => ⟨⟨n * k, by simp [e, ← a, mul_assoc]⟩, by grw [b, l]⟩
theorem cast (h : Nb m n) : Ht 1 m n := ⟨⟨n, by simp⟩, by simpa⟩
theorem ofNat : Ht 1 0 0 := mod_cast cast (.of 0 0)
theorem ofNat' : Ht 1 1 1 := mod_cast cast (.of 1 1)
theorem ofNat'' [n.AtLeastTwo] : Ht 1 (OfNat.ofNat n) (OfNat.ofNat n) := cast .ofNat
@[simp] theorem zero : Ht d B 0 := ofNat.mono (by simp)
theorem hAdd (h : Ht d B x) (k : Ht e C y) : Ht (d.lcm e) (B + C) (x + y) :=
  let ⟨⟨n, a⟩, b⟩ := h.mono ⟨d.dvd_lcm_left e, le_rfl⟩; let ⟨⟨m, c⟩, d⟩ := k.mono ⟨d.dvd_lcm_right e, le_rfl⟩
  ⟨⟨n + m, by simp [add_mul, a, c]⟩, by grw [abs_add_le, b, d]; /-> ⊢ ↑B + ↑C ≤ ↑(B + C) -/ simp⟩
theorem hMul : Ht d B x → Ht e C y → Ht (d * e) (B * C) (x * y)
  | ⟨⟨n, a⟩, b⟩, ⟨⟨m, c⟩, d⟩ => ⟨⟨n * m, by simp [← a, ← c]; ring⟩, by grw [abs_mul, b, d]; /-> ⊢ ↑B * ↑C ≤ ↑(B * C) -/ simp⟩
theorem neg : Ht d B x → Ht d B (-x)
  | ⟨⟨n, a⟩, b⟩ => ⟨⟨-n, by simpa⟩, by simpa⟩
theorem hSub (h : Ht d B x) (k : Ht e C y) : Ht (d.lcm e) (B + C) (x - y) := h.hAdd k.neg
protected theorem ite (h : Ht d B x) (k : Ht e C y) : Ht (d.lcm e) (max B C) (if p then x else y) := by
  split; /-> h✝ : p  ⊢ Ht (d.lcm e) (max B C) x -/ exacts [h.mono (by simp [Nat.dvd_lcm_left]), k.mono (by simp [Nat.dvd_lcm_right])]
theorem finsum {s : Finset ι} {f : ι → ℝ} (l : #s ≤ m) (h : ∀ i ∈ s, Ht d B (f i)) : Ht d (m * B) (∑ i ∈ s, f i) := by
  choose! n e using (h · · |>.1)
  --> n : ι → ℤ;  e : ∀ x1 ∈ s, f x1 * ↑d = ↑(n x1)
  exact ⟨⟨s.sum n, by simp +contextual [sum_mul, e]⟩, by grw [abs_sum_le_sum_abs, sum_le_sum (h · · |>.2), ← l]; /-> ⊢ ∑ i ∈ s, ↑B ≤ ↑(#s * B) -/ simp⟩
theorem sum {f : ℕ → ℝ} (l : Nb m n) (h : ∀ i, Nb (m - 1) i → i < n → Ht d B (f i)) : Ht d (m * B) ((range n).sum f) :=
  finsum (by simpa) fun i k => h i (by grind [Nb]) (mem_range.1 k)
theorem finprod {s : Finset ι} {f : ι → ℝ} (h : ∀ i ∈ s, Ht d B (f i)) : Ht (d ^ #s) (B ^ #s) (∏ i ∈ s, f i) := by
  induction s using Finset.cons_induction <;> simp_all [ofNat', hMul, pow_succ']
theorem pow (h : Ht d B x) : Ht (d ^ n) (B ^ n) (x ^ n) := by simpa using finprod (s := range n) fun _ _ => h
theorem hPow : Ht 1 1 ((-1) ^ n) := by simpa using ofNat'.neg.pow
theorem hPow' (h : Ht d B x) (l : Nb m n) : Ht (d ^ m) (max B 1 ^ m) (x ^ n) := h.pow.mono ⟨pow_dvd_pow _ l, pow_le_pow (by simp) (by simp) l⟩
theorem hDiv (l : Nb m n) : Ht (2 ^ m) 1 (1 / 2 ^ n) := by simpa using hPow' (d := 2) (B := 1) (x := 2⁻¹) ⟨⟨1, by simp⟩, by norm_num⟩ l
theorem inv : Ht n 1 (n : ℝ)⁻¹ := ⟨⟨if n = 0 then 0 else 1, by split <;> simp [*]⟩, by simp [Nat.cast_inv_le_one]⟩
protected theorem qIFac (l : Nb m n) : Ht (factorial m) 1 (qIFac n) := by
  rw [qIFac_eq']; /-> ⊢ Ht m.factorial 1 (if n < 67108864 then (↑n.factorial)⁻¹ else 0) -/ exact (inv.ite ofNat).mono (by simp [Nat.factorial_dvd_factorial l])
protected theorem sinv (l : Nb m n) : Ht (factorial m) 1 (sinv n) := by
  unfold sinv; split_ifs with h; /-> h : 0 < n ∧ n < 67108864  ⊢ Ht m.factorial 1 (↑n)⁻¹ -/ exacts [inv.mono (by simp [Nat.dvd_factorial h.1 l]), zero]
protected theorem qFac (l : Nb m n) : Ht 1 (factorial m) (qFac n) := qFac_eq ▸ cast (Nat.factorial_le l)
protected theorem qBin (l : Nb m n) : Ht 1 (2 ^ m) (qBin n k) := qBin_eq' ▸ cast (by unfold Nb at *; /-> l : n ≤ m  ⊢ (if k < 67108864 ∧ n - k < 67108864 then n.choose k else 0) ≤ 2 ^ m -/ grw [← l, ← n.choose_le_two_pow k] <;> grind)
protected theorem qL : Ht (2 ^ 30) 7 qL := ⟨⟨6630653896, by norm_num [qL, hcA, hcB]⟩, by norm_num [qL, hcA, hcB]⟩
theorem zz_le (l : n / 2 % 4611686018427387904 ≤ m) : Ht 1 m (zz n) := by unfold zz; split; /-> h✝ : n % 2 = 0  ⊢ Ht 1 m ↑(n / 2 % 4611686018427387904) -/ exacts [cast l, (cast l).neg]
theorem zz_mod : Ht 1 (2 ^ m) (zz (n % 2 ^ (m + 1))) := zz_le (by have := n.mod_lt (m + 1).two_pow_pos; /-> this : n % 2 ^ (m + 1) < 2 ^ (m + 1)  ⊢ n % 2 ^ (m + 1) / 2 % 4611686018427387904 ≤ 2 ^ m -/ omega)
protected theorem zz : Ht 1 (2 ^ 62) (zz n) := zz_le (by omega)
theorem shift (h : Ht 1 B x) (l : B ≤ 2 ^ (n + m)) : Ht (2 ^ n) (2 ^ m) (x * (1 / 2 ^ n)) :=
  ⟨by simpa using h.1, by grw [abs_mul, h.2, l]; simp; /-> ⊢ 2 ^ (n + m) * (2 ^ n)⁻¹ ≤ 2 ^ m -/ fld⟩
protected theorem fxp {w} : Ht (2 ^ n) (2 ^ (2 * m + 1 - n)) (fxp w m n) :=
  (zz_mod.hAdd (zz_mod.hMul (cast .ofNat))).shift (by grw [← le_add_tsub] <;> ring_nf <;> simp [mul_two, pow_add, Nat.one_le_two_pow])
theorem eq_zero (f : Fp fun Z _ => Z x) : Ht d B x → d ≠ 0 ∧ B * d ≤ 2 ^ 38000 → x = 0
  | ⟨⟨n, a⟩, b⟩, ⟨p, l⟩ => f.eq_zero (d := d) (m := n) (mod_cast p) a (by generalize 38000 = k at *; rify at l ⊢; grw [← a, abs_mul, b]; simpa) le_rfl
end Ht

theorem lcm_pow (a m n : ℕ) : (a ^ m).lcm (a ^ n) = a ^ max m n := by obtain h | h := le_total m n <;> simp [h, pow_dvd_pow, Nat.lcm_eq_left, Nat.lcm_eq_right]
theorem two_pows (l : d ≤ e ∧ B ≤ C) : 2 ^ d ∣ 2 ^ e ∧ 2 ^ B ≤ 2 ^ C := ⟨pow_dvd_pow _ l.1, Nat.pow_le_pow_right two_pos l.2⟩
theorem Ht.two (h : Ht (2 ^ d) (2 ^ B) x) (l : autoParam (d ≤ e ∧ B ≤ C) Nat.dfold._auto_1) : Ht (2 ^ e) (2 ^ C) x := h.mono (two_pows l)

end

section -- Seg
/-! Arrays in a table, and the numbering of monomials. -/
variable {A B C s : ℕ → ℕ} {a b n m e i j k d r : ℕ}

@[irreducible] def ix (n a b : ℕ) := a * n + b
theorem ix_div (h : b < n) : ix n a b / n = a := by rw [ix, mul_comm, Nat.mul_add_div (by omega)]; /-> ⊢ a + b / n = a -/ simp [h]
theorem ix_mod (h : b < n) : ix n a b % n = b := by simp [ix, Nat.mod_eq_of_lt h]
theorem ix_lt (h : b < n) : ix n a b < m * n ↔ a < m := by rw [← Nat.div_lt_iff_lt_mul (by omega), ix_div h]
theorem ix_lex (h : a < i ∧ b < n ∨ a = i ∧ b < j) : ix n a b < ix n i j := by unfold ix; /-> ⊢ a * n + b < i * n + j -/ obtain h | ⟨rfl, h⟩ := h <;> nlinarith
theorem exists_ix (x) (h : 0 < n) : ∃ a, ∃ b < n, x = ix n a b := ⟨x / n, x % n, Nat.mod_lt _ h, by rw [ix, Nat.div_add_mod']⟩
theorem ix_up : ix n (a + 1) b = ix n a b + n := by unfold ix; /-> ⊢ (a + 1) * n + b = a * n + b + n -/ ring
theorem ix_dn : ix n a (b + 1) = ix n a b + 1 := by unfold ix; /-> ⊢ a * n + (b + 1) = a * n + b + 1 -/ rfl
theorem ix_up₂ : ix n (ix m (a + 1) b) i = ix n (ix m a b) i + m * n := by unfold ix; /-> ⊢ ((a + 1) * m + b) * n + i = (a * m + b) * n + i + m * n -/ ring
theorem ix_div₂ (h : b < m) (k : i < n) : ix n (ix m a b) i / (m * n) = a := by rw [mul_comm, ← Nat.div_div_eq_div_mul, ix_div k, ix_div h]
theorem ix_lt₂ (h : b < m) (k : i < n) : ix n (ix m a b) i < m * n ↔ a = 0 := by simpa [ix_lt k] using ix_lt (m := 1) h
/-- Programs count the cells from the top. -/
def flp (c : ℕ) := 32 - c
theorem flp_succ (h : a < 32) : flp (a + 1) + 1 = flp a := by unfold flp; /-> ⊢ 32 - (a + 1) + 1 = 32 - a -/ omega
theorem flp_lt : flp (a + 1) < 32 := by unfold flp; /-> ⊢ 32 - (a + 1) < 32 -/ omega

/-- Counting the steps of an increasing sequence inverts it. -/
theorem count_lt {f g : ℕ → ℕ} (m : StrictMono f) (f0 : f 0 = 0) (g0 : g 0 = 0) (h : ∀ e, g (e + 1) = g e + if f (g e + 1) ≤ e + 1 then 1 else 0) : g e < b ↔ e < f b := by
  have : f (g e) ≤ e ∧ e < f (g e + 1) := by
    induction e with
    --> ⊢ f (g 0) ≤ 0 ∧ 0 < f (g 0 + 1)
    | zero => simpa [*] using m one_pos
    --> ih : f (g e) ≤ e ∧ e < f (g e + 1)  ⊢ f (g (e + 1)) ≤ e + 1 ∧ e + 1 < f (g (e + 1) + 1)
    | succ e ih => have := m (g e + 1).lt_add_one; rw [h]; /-> this : f (g e + 1) < f (g e + 1 + 1)  ⊢ f (g e + if f (g e + 1) ≤ e + 1 then 1 else 0) ≤ e + 1 ∧ e + 1 < f ((g e + if f (g e + 1) ≤ e + 1 then 1 else 0) + 1) -/ split <;> grind
  have m := m.monotone; have := @m (g e + 1) b; have := @m b (g e); /-> m : Monotone f;  this✝ : g e + 1 ≤ b → f (g e + 1) ≤ f b;  this : b ≤ g e → f b ≤ f (g e) -/ omega

theorem scan.succ : base s 0 = 0 ∧ ∀ b, base s (b + 1) = base s b + s b + 1 := ⟨recTab_eq .., fun _ => (recTab_eq ..).trans (by simp [upto]; /-> ⊢ recTab (fun me b => if b = 0 then 0 else me (b - 1) + s (b - 1) + 1) x✝ = base s x✝ -/ rfl)⟩
theorem scan.mono : StrictMono (base s) := strictMono_nat_of_lt_succ (by simp [succ])
theorem scan.own_lt : own s e < b ↔ e < base s b := count_lt mono succ.1 (recTab_eq ..) fun _ => (recTab_eq ..).trans (by simp [upto]; /-> ⊢ next s (recTab (fun me e => if e = 0 then 0 else next s (me (e - 1)) e) x✝) (x✝ + 1) = own s x✝ + if base s (own s x✝ + 1) ≤ x✝ + 1 then 1 else 0 -/ rfl)

namespace seg
/-- `e` is the address of an entry of the array `b`. -/
def At (A B C : ℕ → ℕ) (b i j k e : ℕ) : Prop := i < A b ∧ j < B b ∧ k < C b ∧ e = pos A B C b + ((i * B b + j) * C b + k)
theorem At.out : At A B C b i j k e → e = pos A B C b + ix (C b) (ix (B b) i j) k ∧ ix (C b) (ix (B b) i j) k < sz A B C b
  | ⟨_, _, _, e⟩ => ⟨by simpa only [ix], by simp [sz, nb, nc, ix_lt, *]⟩
theorem own_eq (h : i ≤ sz A B C b) : own A B C ((pos A B C b + i) / 32) = b := by
  refine Nat.eq_of_lt_succ_of_not_lt ?_ ?_ <;> simp only [scan.own_lt, scan.succ, pos, base, chunks] <;> omega
theorem At.ent (h : At A B C b i j k e) {f} : ent A B C e f = f b i j k := by
  have ⟨p, l⟩ := h.out; obtain ⟨-, u, v, -⟩ := h
  --> p : e = pos A B C b + ix (C b) (ix (B b) i j) k;  l : ix (C b) (ix (B b) i j) k < sz A B C b
  --> u : j < B b;  v : k < C b
  have : ent.b A B C e = b := p ▸ own_eq l.le
  simp only [seg.ent, ent.m, ent.u, ent.v, this]; /-> ⊢ (if e - pos A B C b < sz A B C b then f b ((e - pos A B C b) / nc C b / nb B b) ((e - pos A B C b) / nc C b % nb B b) ((e - pos A B C b) % nc C b) else 0) = f b i j k -/ simp [p, l, nb, nc, ix_div, ix_mod, u, v]
theorem At.win (h : At A B C b i j k e) {step : (ℕ → ℝ) → ℕ → ℕ → ℕ → ℕ → ℝ} (f : ℕ → ℕ → ℕ → ℕ → ℝ) (l : b < n) (H : ∀ Y b i j k, b < n → i < A b → j < B b → k < C b →
    (∀ b' i' j' k' e, At A B C b' i' j' k' e → b' < b ∨ b' = b ∧ (i' < i ∨ i' = i ∧ j' < j) → Y e = f b' i' j' k') → step Y b i j k = f b i j k) :
    recTab (fun Y e => seg.ent A B C e (step Y)) e = f b i j k := by
  induction e using Nat.strong_induction_on generalizing b i j k with | _ e ih =>
  --> ih : ∀ m < e, ∀ {b i j k : ℕ}, At A B C b i j k m → b < n → recTab (fun Y e => seg.ent A B C e (step Y)) m = f b i j k
  rw [recTab_eq, h.ent]; refine H _ _ _ _ _ l h.1 h.2.1 h.2.2.1 fun b' i' j' k' e' a o => ?_
  --> b' i' j' k' e' : ℕ;  a : At A B C b' i' j' k' e';  o : b' < b ∨ b' = b ∧ (i' < i ∨ i' = i ∧ j' < j)
  --> ⊢ upto (recTab fun Y e => seg.ent A B C e (step Y)) e e' = f b' i' j' k'
  suffices e' < e from (if_pos this).trans (ih _ this a (by omega))
  --> ⊢ e' < e
  have x := h.out; have y := a.out
  --> x : e = pos A B C b + ix (C b) (ix (B b) i j) k ∧ ix (C b) (ix (B b) i j) k < sz A B C b
  --> y : e' = pos A B C b' + ix (C b') (ix (B b') i' j') k' ∧ ix (C b') (ix (B b') i' j') k' < sz A B C b'
  obtain o | ⟨rfl, o⟩ := o
  --> o : b' < b
  · have := (@scan.mono (chunks A B C)).monotone o; simp only [pos, base, Nat.succ_eq_add_one, scan.succ, chunks] at this x y; /-> x : e = 32 * scan.base (chunks A B C) b + ix (C b) (ix (B b) i j) k ∧ ix (C b) (ix (B b) i j) k < sz A B C b;  y : e' = 32 * scan.base (chunks A B C) b' + ix (C b') (ix (B b') i' j') k' ∧ …;  this : scan.base (chunks A B C) b' + sz A B C b' / 32 + 1 ≤ scan.base (chunks A B C) b -/ omega
  --> o : i' < i ∨ i' = i ∧ j' < j;  h : At A B C b' i j k e;  l : b' < n
  --> x : e = pos A B C b' + ix (C b') (ix (B b') i j) k ∧ ix (C b') (ix (B b') i j) k < sz A B C b'
  have := a.2; rw [x.1, y.1]; gcongr; /-> this : j' < B b' ∧ k' < C b' ∧ e' = pos A B C b' + ((i' * B b' + j') * C b' + k')  ⊢ ix (C b') (ix (B b') i' j') k' < ix (C b') (ix (B b') i j) k -/ exact ix_lex (.inl ⟨ix_lex (by omega), by omega⟩)
theorem At.win₃ {G H s c g h} {step : (ℕ → ℝ) → ℕ → ℕ → ℕ → ℕ → ℝ} (f : ℕ → ℕ → ℕ → ℕ → ℕ → ℕ → ℕ → ℝ) (a : At A B C (n * ix H (ix G c g) h + s) i j k e) (l : s < n ∧ c < 33 ∧ g < G ∧ h < H)
    (E : ∀ Y s c g h i j k, s < n ∧ c < 33 ∧ g < G ∧ h < H → letI b := n * ix H (ix G c g) h + s; i < A b → j < B b → k < C b →
      (∀ s' c' g' h' i j k e, s' < n ∧ g' ≤ g ∧ h' ≤ h ∧ c' ≤ c ∧ (c' + g' + h' < c + g + h ∨ s' < s) → At A B C (n * ix H (ix G c' g') h' + s') i j k e → Y e = f s' c' g' h' i j k) →
      step Y b i j k = f s c g h i j k) : recTab (fun Y e => seg.ent A B C e (step Y)) e = f s c g h i j k := by
  simp only [mul_comm n, ← ix.eq_1] at a E
  --> a : At A B C (ix n (ix H (ix G c g) h) s) i j k e
  --> E : ∀ (Y : ℕ → ℝ) (s c g h i j k : ℕ), s < n ∧ c < 33 ∧ g < G ∧ h < H → i < A (ix n (ix H (ix G c g) h) s) → j < B (ix n (ix H (ix G c g) h) s) → k < C (ix n (ix H (ix G c g) h) s) → (∀ (s' c' g' h' i j k e : ℕ), … → At A B C (ix n (ix H (ix G c' g') h') s') i j k e → Y e = f s' c' g' h' i j k) → step Y (ix n (ix H (ix G c g) h) s) i j k = f s c g h i j k
  refine (a.win (n := 33 * G * H * n) (fun b => f (b % n) (b / n / H / G) (b / n / H % G) (b / n % H)) (by simp [ix_lt, l]) fun Y b i j k o u v w I => ?_).trans (by simp [ix_div, ix_mod, l])
  --> a : At A B C (ix n (ix H (ix G c g) h) s) i✝ j✝ k✝ e;  Y : ℕ → ℝ;  b : ℕ;  o : b < 33 * G * H * n
  --> u : i < A b;  v : j < B b;  w : k < C b
  --> I : ∀ (b' i' j' k' e : ℕ), At A B C b' i' j' k' e → b' < b ∨ b' = b ∧ (i' < i ∨ i' = i ∧ j' < j) → Y e = f (b' % n) (b' / n / H / G) (b' / n / H % G) (b' / n % H) i' j' k'
  --> ⊢ step Y b i j k = f (b % n) (b / n / H / G) (b / n / H % G) (b / n % H) i j k
  obtain ⟨b, s, x, rfl⟩ := exists_ix b l.1.pos; obtain ⟨b, h, y, rfl⟩ := exists_ix b l.2.2.2.pos; obtain ⟨c, g, z, rfl⟩ := exists_ix b l.2.2.1.pos
  --> l : s✝ < n ∧ c✝ < 33 ∧ g✝ < G ∧ h✝ < H;  a : At A B C (ix n (ix H (ix G c✝ g✝) h✝) s✝) i✝ j✝ k✝ e
  --> x : s < n;  y : h < H;  z : g < G;  o : ix n (ix H (ix G c g) h) s < 33 * G * H * n
  --> u : i < A (ix n (ix H (ix G c g) h) s);  v : j < B (ix n (ix H (ix G c g) h) s)
  --> w : k < C (ix n (ix H (ix G c g) h) s)
  --> I : ∀ (b' i' j' k' e : ℕ), At A B C b' i' j' k' e → b' < ix n (ix H (ix G c g) h) s ∨ b' = ix n (ix H (ix G c g) h) s ∧ (i' < i ∨ i' = i ∧ j' < j) → …
  --> ⊢ step Y (ix n (ix H (ix G c g) h) s) i j k = f (ix n (ix H (ix G c g) h) s % n) (ix n (ix H (ix G c g) h) s / n / H / G) (ix n (ix H (ix G c g) h) s / n / H % G) (ix n (ix H (ix G c g) h) s / n % H) i j k
  simp only [ix_div, ix_mod, ix_lt, x, y, z] at o ⊢
  --> o : c < 33  ⊢ step Y (ix n (ix H (ix G c g) h) s) i j k = f s c g h i j k
  refine E _ _ _ _ _ _ _ _ (by omega) u v w fun s' c' g' h' i j k e o a => (I _ _ _ _ _ a (.inl (ix_lex ?_))).trans (by simp (disch := omega) only [ix_div, ix_mod])
  --> a✝ : At A B C (ix n (ix H (ix G c✝ g✝) h✝) s✝) i✝¹ j✝¹ k✝¹ e✝
  --> u : i✝ < A (ix n (ix H (ix G c g) h) s);  v : j✝ < B (ix n (ix H (ix G c g) h) s)
  --> w : k✝ < C (ix n (ix H (ix G c g) h) s)
  --> I : ∀ (b' i' j' k' e : ℕ), At A B C b' i' j' k' e → b' < ix n (ix H (ix G c g) h) s ∨ b' = ix n (ix H (ix G c g) h) s ∧ (i' < i✝ ∨ i' = i✝ ∧ j' < j✝) → …
  --> s' c' g' h' : ℕ;  o : s' < n ∧ g' ≤ g ∧ h' ≤ h ∧ c' ≤ c ∧ (c' + g' + h' < c + g + h ∨ s' < s)
  --> a : At A B C (ix n (ix H (ix G c' g') h') s') i j k e
  --> ⊢ ix H (ix G c' g') h' < ix H (ix G c g) h ∧ s' < n ∨ ix H (ix G c' g') h' = ix H (ix G c g) h ∧ s' < s
  have := @ix_lex c' g' G c g; have := @ix_lex (ix G c' g') h' H (ix G c g) h; clear E I; /-> this✝ : c' < c ∧ g' < G ∨ c' = c ∧ g' < g → ix G c' g' < ix G c g;  this : ix G c' g' < ix G c g ∧ h' < H ∨ ix G c' g' = ix G c g ∧ h' < h → ix H (ix G c' g') h' < ix H (ix G c g) h -/ grind
end seg
theorem arr.get (b i j k) {f} (h : seg.At A B C b i j k e) : tab A B C f e = f b i j k := h.ent


theorem mCnt_eq : mCnt k d = mCn k d := by
  have z (k) : mCn k 0 = 0 := mCn.eq ..
  obtain _ | _ | d := d <;> simp [mCnt, z]
  --> ⊢ 1 = mCn k 1
  induction k <;> rw [mCn.eq] <;> simp [z]; /-> a✝ : 1 = mCn n✝ 1  ⊢ 1 = mCn n✝ 1 -/ assumption
@[simp] theorem mCnt_zero : mCnt k 0 = 0 := rfl
@[simp] theorem mCnt_one : mCnt k 1 = 1 := rfl
@[simp] theorem mCnt_nil : mCnt 0 d = min d 1 := by rw [mCnt_eq, mCn.eq]; /-> ⊢ (if d = 0 then 0 else if 0 = 0 then 1 else mCn 0 (d - 1) + mCn (0 - 1) d) = min d 1 -/ grind
theorem mCnt_succ : mCnt (k + 1) (d + 1) = mCnt (k + 1) d + mCnt k (d + 1) := by simp only [mCnt_eq]; /-> ⊢ mCn (k + 1) (d + 1) = mCn (k + 1) d + mCn k (d + 1) -/ exact mCn.eq ..
@[simp] theorem mCnt_pos : 0 < mCnt k d ↔ 0 < d := by cases d; rfl; /-> ⊢ 0 < mCnt k (n✝ + 1) ↔ 0 < n✝ + 1 -/ induction k <;> simp [mCnt_succ, *]
theorem mCnt_mono : StrictMono (mCnt (k + 1)) := strictMono_nat_of_lt_succ (by simp [mCnt_succ])
@[gcongr] theorem mCnt_le (h : d ≤ n) : mCnt k d ≤ mCnt k n := by cases k; simp [h]; /-> ⊢ mCnt (n✝ + 1) d ≤ mCnt (n✝ + 1) n -/ exact mCnt_mono.monotone h
theorem mDeg_lt : mDeg (k + 1) m < d ↔ m < mCnt (k + 1) d := by
  have this (m) : mDeg (k + 1) m = mDg (k + 1) m := by cases m; /-> ⊢ mDeg (k + 1) 0 = mDg (k + 1) 0 -/ exacts [(mDg.eq _ 0).symm, rfl]
  exact count_lt mCnt_mono rfl rfl fun e => by simp only [this, mCnt_eq]; /-> e : ℕ  ⊢ mDg (k + 1) (e + 1) = mDg (k + 1) e + if mCn (k + 1) (mDg (k + 1) e + 1) ≤ e + 1 then 1 else 0 -/ exact mDg.eq ..
theorem mCons_lt (h : r < mCnt k (d + 1)) (l : d < n) : mCnt (k + 1) d + r < mCnt (k + 1) n := by grw [← mCnt_le l, mCnt_succ]; /-> ⊢ mCnt (k + 1) d + r < mCnt (k + 1) d + mCnt k (d + 1) -/ omega
theorem mDeg_cons (h : r < mCnt k (d + 1)) : mDeg (k + 1) (mCnt (k + 1) d + r) = d := by
  refine Nat.eq_of_lt_succ_of_not_lt ?_ ?_ <;> simp only [mDeg_lt, mCnt_succ] <;> omega
theorem mTl_cons (h : r < mCnt k (d + 1)) : mTl (k + 1) (mCnt (k + 1) d + r) = r := by simp [mTl, mDeg_cons h]
theorem mCases (h : m < mCnt (k + 1) n) : ∃ d < n, ∃ r < mCnt k (d + 1), m = mCnt (k + 1) d + r := by
  have a := @mDeg_lt m k (mDeg (k + 1) m); have b := @mDeg_lt m k (mDeg (k + 1) m + 1); rw [mCnt_succ] at b
  --> a : mDeg (k + 1) m < mDeg (k + 1) m ↔ m < mCnt (k + 1) (mDeg (k + 1) m)
  --> b : mDeg (k + 1) m < mDeg (k + 1) m + 1 ↔ m < mCnt (k + 1) (mDeg (k + 1) m) + mCnt k (mDeg (k + 1) m + 1)
  exact ⟨_, mDeg_lt.2 h, mTl (k + 1) m, by unfold mTl; /-> ⊢ m - mCnt (k + 1) (mDeg (k + 1) m) < mCnt k (mDeg (k + 1) m + 1) ∧ m = mCnt (k + 1) (mDeg (k + 1) m) + (m - mCnt (k + 1) (mDeg (k + 1) m)) -/ omega⟩
theorem mLt_iff (h : m < mCnt k n) : m < mCnt k d ↔ mDeg k m < d := by cases k; simp_all [mDeg]; /-> h : m < mCnt (n✝ + 1) n  ⊢ m < mCnt (n✝ + 1) d ↔ mDeg (n✝ + 1) m < d -/ exact mDeg_lt.symm

def mL : ℕ → ℕ → List ℕ
  | 0, _ => []
  | k + 1, m => mDeg (k + 1) m :: mL k (mTl (k + 1) m)
theorem mL_cons (h : r < mCnt k (d + 1)) : mL (k + 1) (mCnt (k + 1) d + r) = d :: mL k r := by rw [mL, mDeg_cons h, mTl_cons h]

end

section -- Block
/-! The rules and the blocks in the data, and the heights of their moments. -/
open Nat (pair)
variable {ι : Type} [Fintype ι] [DecidableEq ι] {a b c g h i j k r n : ℕ}

abbrev rul (r : ℕ) : Rule := ⟨ruP r, ruRho r, ruEps r, ruEta r, (ruE r · 1), ruW r⟩

theorem ru_ok [H : RuleN] (h : 13 ≤ r ∧ r < nRu) : (rul r).OK ∧ ∀ k < 12, ∀ j < ruP r, |ruE r j k - ruE r j 1 ^ k| ≤ ruEps r / 10000 := by
  obtain ⟨ρ, ⟨ε, le, η⟩, K, x, row, ck⟩ := (H.rule r h.2).resolve_left (by omega)
  --> ρ : 1 ≤ ruRho r;  ε : 0 < ruEps r;  le : ruEps r ≤ ruEta r;  η : ruEta r ≤ 1
  --> K : 100 ≤ ruEps r * ruG r (ruI r 4)
  --> x : ∀ j < ruP r, |ruE r j 1| ≤ 1 ∧ ∀ k < 12, |ruE r j k - ruPw r j k| ≤ ruEps r / 10000
  --> row : ∀ j < ruP r + 1, ∑ i ∈ range (ruP r), |ruW r j i| ≤ 1.1
  --> ck : ∀ k < ruI r 4, ruCheck r (ruP r) k
  simp only [Nat.lt_succ_iff] at row
  --> row : ∀ j ≤ ruP r, ∑ i ∈ range (ruP r), |ruW r j i| ≤ 1.1
  have big {k} (h : ¬k < ruI r 4) : 100 ≤ ruEps r * ruRho r ^ k := by grw [K, ruG, not_lt.1 h]
  have pw {j} (h : j < ruP r) (k) : |ruE r j 1 ^ k| ≤ 1 := by grw [abs_pow, (x j h).1, one_pow]
  have dot {j} (l : j ≤ ruP r) {f : ℕ → ℝ} {M} (h : ∀ i < ruP r, |f i| ≤ M) (_ : autoParam (0 ≤ M) cfc_id._auto_1) : |∑ i ∈ range (ruP r), ruW r j i * f i| ≤ 1.1 * M := by
    grw [← row j l, sum_range]; /-> ⊢ |∑ i, ruW r j ↑i * f ↑i| ≤ (∑ i ∈ range (ruP r), |ruW r j i|) * M -/ exact abs_dot_le _ fun i => h i i.2
  have pr (k) {a b} (p : |a| ≤ 1) (q : |b| ≤ 1) : |Rule.prim k a b| ≤ 1 := by
    grw [Rule.prim, abs_div, abs_sub, abs_pow, abs_pow, p, q, ← le_abs_self, ← k.cast_nonneg (α := ℝ)]; /-> ⊢ (1 ^ (k + 1) + 1 ^ (k + 1)) / (2 * (0 + 1)) ≤ 1 -/ norm_num
  have adj (k) : ∑ i ∈ range (ruP r), |(rul r).adj k i| ≤ 2.1 * 1.1 := by
    unfold Rule.adj; grw [abs_sub, abs_sum_le_sum_abs, sum_add_distrib, sum_comm, ← row _ le_rfl]; pw j
    --> j : ℕ;  hj : j < (rul r).P
    --> ⊢ ∑ x ∈ range (ruP r), |(rul r).I (rul r).P j * (rul r).x j ^ k * (rul r).I j x| + |(rul r).I (rul r).P j * Rule.prim k (-1) ((rul r).x j)| ≤ 2.1 * |ruW r (ruP r) j|
    simp only [abs_mul, ← mul_sum]; grw [pw hj, row j hj.le, pr k (by simp) (x j hj).1]; /-> ⊢ |ruW r (ruP r) j| * 1 * 1.1 + |ruW r (ruP r) j| * 1 ≤ 2.1 * |ruW r (ruP r) j| -/ fld
  refine ⟨⟨⟨ρ, ε, le, η⟩, (x · · |>.1), row, fun k => ?_, fun k j l => ?_, fun k => ?_, fun k l => ?_⟩, fun k a j b => (x j b).2 k a⟩
  --> k : ℕ
  --> ⊢ |Rule.prim k (-1) 1 - ∑ i ∈ range (rul r).P, (rul r).I (rul r).P i * (rul r).x i ^ k| ≤ 3e-2 * (rul r).ε * (rul r).ρ ^ k
  · by_cases o : k < ruI r 4; /-> o : k < ruI r 4 -/ simpa only [Rule.prim, one_pow] using! (ck k o).1
    --> o : ¬k < ruI r 4
    grw [abs_sub, dot le_rfl fun _ h => pw h k, pr k (by simp) (by simp)]; /-> ⊢ 1 + 1.1 * 1 ≤ 3e-2 * (rul r).ε * (rul r).ρ ^ k -/ lc 0.03 * big o
  --> k j : ℕ;  l : j < (rul r).P
  --> ⊢ |∑ i ∈ range (rul r).P, (rul r).I j i * (rul r).x i ^ k - Rule.prim k ((rul r).x j) 1| ≤ (rul r).η * (0.1 * (rul r).ρ ^ k)
  · by_cases o : k < ruI r 4; simpa only [Rule.prim, one_pow] using! (ck k o).2.1 j l
    --> o : ¬k < ruI r 4
    grw [abs_sub, dot l.le fun _ h => pw h k, pr k (x j l).1 (by simp)]; dsimp only; grw [← le]; /-> ⊢ 1.1 * 1 + 1 ≤ ruEps r * (0.1 * ruRho r ^ k) -/ lc 0.1 * big o
  --> k : ℕ  ⊢ (∑ i ∈ range (rul r).P, |(rul r).adj k i|) * (rul r).η ≤ 0.1 * (rul r).ε * (rul r).ρ ^ k
  · by_cases o : k < ruI r 4; exact (ck k o).2.2.1
    --> o : ¬k < ruI r 4
    dsimp only; grw [adj, η]; /-> ⊢ 2.1 * 1.1 * 1 ≤ 0.1 * ruEps r * ruRho r ^ k -/ lc 0.1 * big o
  --> k l : ℕ
  --> ⊢ |∑ i ∈ range (rul r).P, (rul r).adj k i * (rul r).x i ^ l| ≤ 0.1 * (rul r).ε * (rul r).ρ ^ k * (rul r).ρ ^ l
  by_cases o : k + l < ruI r 4; /-> o : k + l < ruI r 4 -/ exact (ck k (by omega)).2.2.2 l (by omega)
  --> o : ¬k + l < ruI r 4
  dsimp only; grw [sum_range, abs_dot_le _ fun i => pw i.2 l, adj]; /-> ⊢ 2.1 * 1.1 * 1 ≤ 0.1 * ruEps r * ruRho r ^ k * ruRho r ^ l -/ lc 0.1 * big o

theorem bN_le (b) : 0 < bN b ∧ bN b ≤ 31 := by unfold bN; /-> ⊢ 0 < bI b 2 % 31 + 1 ∧ bI b 2 % 31 + 1 ≤ 31 -/ omega
theorem bS_lt (h : i < bS b c g) : g < bN b := by have := bN_le b; /-> this : 0 < bN b ∧ bN b ≤ 31 -/ grind [bS, bR]
theorem bS_end (h : i < bS b 32 g) : g = 0 ∧ i = 0 := by grind [bS, bR]
@[simp] theorem bS_zero : bS b c 0 = 1 := rfl
@[simp] theorem bT_zero : bT b c 0 0 0 = 1 := by simp [bT, dblT, bN0, bNum]
theorem bW_eq (b) : bW b = 1 ∨ bW b = 2 := by unfold bW; /-> ⊢ bI b 0 % 2 + 1 = 1 ∨ bI b 0 % 2 + 1 = 2 -/ omega
theorem Nb.bR : Nb (2 ^ 8) (bR b c g) := by grind [Nb, _root_.bR]
theorem Nb.bS : Nb 512 (bS b c g) := by have := @bR b c g; /-> this : Nb (2 ^ 8) (_root_.bR b c g) -/ obtain h | h := bW_eq b <;> grind [Nb, _root_.bS]
theorem bD_le (b) : 2 ≤ bD b ∧ bD b ≤ 12 := by unfold bD; /-> ⊢ 2 ≤ bI b 1 % 11 + 2 ∧ bI b 1 % 11 + 2 ≤ 12 -/ omega

def aut (b : ℕ) : Aut where
  st c := ((range (bN b)).sigma fun g => range (bS b c g)).image fun p => pair p.1 p.2
  gr a := a.unpair.1
  d := bD b
  T c a a' := if a'.unpair.1 = a.unpair.1 then bT b c a.unpair.1 a.unpair.2 a'.unpair.2 else 0
  R c k a a' := if a'.unpair.1 + 1 = a.unpair.1 then bC b c a.unpair.1 k a.unpair.2 a'.unpair.2 else 0
  hT _ _ _ h := if_neg h
  hR _ _ _ _ h := if_neg h

@[simp] theorem aut_gr : (aut b).gr a = a.unpair.1 := rfl
theorem exists_pair (a) : ∃ g i, a = pair g i := ⟨_, _, a.pair_unpair.symm⟩
@[simp] theorem mem_st : pair g i ∈ (aut b).st c ↔ i < bS b c g := by simpa [aut] using bS_lt
theorem sum_st (f : ℕ → ℝ) : ∑ a ∈ (aut b).st c, f a = ∑ g ∈ range (bN b), ∑ i ∈ range (bS b c g), f (pair g i) :=
  (sum_image fun ⟨_, _⟩ _ ⟨_, _⟩ _ => by simp).trans (sum_sigma ..)
theorem sum_gr (g) (f : ℕ → ℝ) (h : ∀ k i, k ≠ g → f (pair k i) = 0) : ∑ a ∈ (aut b).st c, f a = ∑ i ∈ range (bS b c g), f (pair g i) :=
  (sum_st f).trans (sum_eq_single g (by simp +contextual [h]) fun _ => sum_eq_zero fun i m => by grind [bS_lt (mem_range.1 m)])

def opT (b c g i : ℕ) (f : ℕ → ℝ) := ∑ t ∈ range (bS b (c + 1) g), bT b c g i t * f t
def bDn (b c g : ℕ) := if 0 < g then bS b c (g - 1) else 0
def opR (b : ℕ) (e : ℕ → ℝ) (c g i : ℕ) (f : ℕ → ℝ) := ∑ t ∈ range (bDn b c g), (∑ l ∈ range (bD b), e l * bC b c g l i t) * f t
theorem lt_bDn : i < bDn b c g ↔ 0 < g ∧ i < bS b c (g - 1) := by grind [bDn]
theorem sum_T (f : ℕ → ℝ) : ∑ a ∈ (aut b).st (c + 1), (aut b).T c (pair g i) a * f a = opT b c g i fun t => f (pair g t) := by
  rw [sum_gr g] <;> simp +contextual [aut, opT]
theorem sum_R (e) (f : ℕ → ℝ) : ∑ a ∈ (aut b).st c, (aut b).core c e (pair g i) a * f a = opR b e c g i fun t => f (pair (g - 1) t) := by
  rw [sum_gr (g - 1)] <;> cases g <;> simp +contextual [aut, opR, bDn, Aut.core]

namespace Ht
theorem n0 : Ht (2 ^ bU b) (2 ^ if k = 0 then 2 else 14) (bN0 b c g k i j) := by
  unfold bN0 bNum; /-> ⊢ Ht (2 ^ bU b) (2 ^ if k = 0 then 2 else 14) (if g = 0 then 1 else zz (bE b c g k i j % 2 ^ (bU b + if k = 0 then 3 else 15)) * (1 / 2 ^ bU b)) -/ split <;> (split; hgt; simp [Nat.one_le_two_pow]; exact zz_mod.shift le_rfl)
theorem T : Ht (2 ^ bU b) (2 ^ 2) (bT b c g i j) := by unfold bT dblT; split; /-> h✝ : i % bW b = j % bW b  ⊢ Ht (2 ^ bU b) (2 ^ 2) (bN0 b c g 0 (i / bW b) (j / bW b)) -/ exacts [n0 (k := 0), zero]
theorem R : Ht (2 ^ (bW b * bU b + 1)) (2 ^ 44) (bC b c g k i j) := by
  have n0 (c g k i j) : Ht (2 ^ bU b) (2 ^ 14) (bN0 b c g k i j) := n0.two (by grind)
  have n1 (k i j) : Ht (2 ^ (bW b * bU b)) (2 ^ 36) (bN1 b c g k i j) := by
    obtain h | h := bW_eq b
    --> h : bW b = 1
    · simpa [bN1, bEnd, h] using (n0 ..).two (e := bU b) (C := 36)
    --> h : bW b = 2
    hgt; /-> ⊢ (2 ^ bU b).lcm ((2 ^ bU b).lcm (2 ^ bU b * 2 ^ bU b)) ∣ 2 ^ (bW b * bU b) ∧ max (2 ^ 14) (max (2 ^ 14) (2 ^ 8 * (2 ^ 14 * 2 ^ 14))) ≤ 2 ^ 36 -/ simp [← pow_add, lcm_pow, h, two_mul]
  have := bD_le b; unfold bC dblR; /-> this : 2 ≤ bD b ∧ bD b ≤ 12  ⊢ Ht (2 ^ (bW b * bU b + 1)) (2 ^ 44) (if i % bW b = j % bW b then bN2 b c g k (i / bW b) (j / bW b) else if j % bW b = 0 ∧ k + 1 < bD b then ↑(k + 1) * bN2 b c g (k + 1) (i / bW b) (j / bW b) else 0) -/ split_ifs <;> (try have := Nb.of 11 k) <;> hgt <;> exact ⟨by simp [← pow_succ, lcm_pow], by decide⟩

protected theorem ev {s : ι → _} {y p z d B S} (l : ∀ i, #(s i) ≤ S) (h : ∀ b : ι → ℕ, (∀ i, p i (b i) ≠ 0) → Ht d B (z * ((∏ i, p i (b i)) * y b))) :
    Ht d (S ^ Fintype.card ι * B) (z * ev s y p) := by
  rw [ev, mul_sum]; refine finsum (by simpa using prod_le_pow_card univ _ S fun i _ => l i) fun b _ => ?_
  --> b : ι → ℕ;  x✝ : b ∈ Fintype.piFinset s  ⊢ Ht d B (z * ((∏ i, p i (b i)) * y b))
  by_cases e : ∏ i, p i (b i) = 0; simp [e]; /-> e : ¬∏ i, p i (b i) = 0 -/ exact h b (by simpa [prod_eq_zero_iff] using e)
end Ht

theorem Ht.ruNum : Ht (2 ^ (2 * ruH r)) (2 ^ 2) (ruNum r k) := Ht.fxp.two
theorem Ht.jW : Ht (2 ^ jU j) (2 ^ (2 * jH j + 1)) (jW j c k n) := by unfold _root_.jW jwt; split; /-> h✝ : n = 0 ∧ jK j < 2  ⊢ Ht (2 ^ jU j) (2 ^ (2 * jH j + 1)) 0 -/ exacts [zero, Ht.fxp.two]
theorem le_jMax (j s f) : f (jB j (s % 2)) ≤ jMax j f := by obtain h | h := s.mod_two_eq_zero_or_one <;> simp [jMax, h]

def jAut (m j : ℕ) (s : Fin m) := aut (jB j (s % 2))
def jSol (m j : ℕ) := sol (jAut m j) (jP j) (ruW (jR j)) (ruE (jR j)) fun c k => wPow (jW j c k)

theorem jSol_ht {m} (_ : m ≤ 4) (c k) (a : Fin m → ℕ) : Ht (2 ^ (m * jMax j bU * (32 - c) + (jMax j (fun b => bW b * bU b) + 4 * ruH (jR j) + jU j + 1) * ∑ s, (a s).unpair.1))
    (2 ^ ((2 * jH j + 60 + 15 * m) * (32 - c + ∑ s, (a s).unpair.1))) (jSol m j c k a) := by
  induction e : 32 - c + ∑ s, (a s).unpair.1 using Nat.strong_induction_on generalizing c k a with | _ N ih =>
  --> N : ℕ
  --> ih : ∀ m_1 < N, ∀ (c k : ℕ) (a : Fin m → ℕ), 32 - c + ∑ s, (Nat.unpair (a s)).1 = m_1 → Ht (2 ^ (m * jMax j bU * (32 - c) + ((jMax j fun b => bW b * bU b) + 4 * ruH (jR j) + jU j + 1) * ∑ s, (Nat.unpair (a s)).1)) (2 ^ ((2 * jH j + 60 + 15 * m) * m_1)) (jSol m j c k a)
  --> e : 32 - c + ∑ s, (Nat.unpair (a s)).1 = N
  --> ⊢ Ht … (2 ^ ((2 * jH j + 60 + 15 * m) * N)) (jSol m j c k a)
  rw [jSol, sol_eq, ← jSol, solStep]; split; swap; rw [← ind_forall, ind_eq]; hgt; /-> h✝ : ¬c < 32  ⊢ Nat.lcm 1 1 ∣ 2 ^ … ∧ max 1 0 ≤ 2 ^ ((2 * jH j + 60 + 15 * m) * N) -/ simp [Nat.one_le_two_pow]
  --> h✝ : c < 32
  --> ⊢ Ht … … (toTop (jAut m j) c (jSol m j (c + 1) (jP j)) a + ∑ k_1 ∈ range (jP j), ruW (jR j) k k_1 * rhs (jAut m j) c (wPow (jW j c k_1)) (ruE (jR j) k_1) (jSol m j c k_1) a)
  have S (c) (s : Fin m) : #((jAut m j s).st c) ≤ 2 ^ 14 := by
    refine card_image_le.trans ?_; /-> ⊢ #((range (bN (jB j (↑s % 2)))).sigma fun g => range (bS (jB j (↑s % 2)) c g)) ≤ 2 ^ 14 -/ grw [card_sigma, sum_le_card_nsmul _ _ 512 fun _ _ => by simpa using! Nb.bS, card_range, (bN_le _).2] <;> decide
  obtain ⟨n, e1, e2⟩ : ∃ n, 32 - c = n + 1 ∧ 32 - (c + 1) = n := ⟨31 - c, by omega⟩
  subst e; rw [e1] at ih ⊢; set D := 2 ^ (_ + _)
  --> ih : ∀ m_1 < n + 1 + ∑ s, (Nat.unpair (a s)).1, …
  --> ⊢ Ht D (2 ^ ((2 * jH j + 60 + 15 * m) * (n + 1 + ∑ s, (Nat.unpair (a s)).1))) …
  let M := 2 ^ ((2 * jH j + 60 + 15 * m) * (n + ∑ s, (a s).unpair.1) + 2 * jH j + 53)
  simp only [rhs, mul_sum (R := ℝ), ← mul_assoc]; rw [← one_mul (toTop ..)]
  --> ⊢ Ht D … (1 * … + ∑ k_1 ∈ range (jP j), ∑ x, ruW (jR j) k k_1 * wB (wPow (jW j c k_1)) x * ev (fun x => (jAut m j x).st c) (jSol m j c k_1) fun i => (if i ∈ x then (jAut m j i).core c (ruE (jR j) k_1) else dlt) (a i))
  refine (Ht.hAdd (.ev (d := D) (B := M) (S _) fun b h => ?_) (.sum (.of 64 _ (by unfold jP ruP; omega)) fun l _ _ => .finsum le_rfl fun B _ => .ev (d := D) (B := M) (S _) fun b h => ?_)).mono ⟨by simp, ?_⟩
  --> b : Fin m → ℕ;  h : ∀ (i : Fin m), (jAut m j i).T c (a i) (b i) ≠ 0
  --> ⊢ Ht D M (1 * ((∏ i, (jAut m j i).T c (a i) (b i)) * jSol m j (c + 1) (jP j) b))
  · have this (s) : (b s).unpair.1 = (a s).unpair.1 := (ite_ne_right_iff.1 (h s)).1
    refine (Ht.ofNat'.hMul (.hMul (.finprod (d := 2 ^ jMax j bU) (B := 2 ^ 2) fun s _ => ?_) (ih _ (by simp only [this]; omega) _ _ _ rfl))).mono ?_
    --> s : Fin m;  x✝ : s ∈ univ  ⊢ Ht (2 ^ jMax j bU) (2 ^ 2) ((jAut m j s).T c (a s) (b s))
    · exact (Ht.ite (Ht.T.two ⟨le_jMax .., le_rfl⟩) .ofNat).mono (by simp)
    --> ⊢ 1 * ((2 ^ jMax j bU) ^ #univ * 2 ^ (m * jMax j bU * (32 - (c + 1)) + ((jMax j fun b => bW b * bU b) + 4 * ruH (jR j) + jU j + 1) * ∑ s, (Nat.unpair (b s)).1)) ∣ D ∧ 1 * ((2 ^ 2) ^ #univ * 2 ^ ((2 * jH j + 60 + 15 * m) * (32 - (c + 1) + ∑ s, (Nat.unpair (b s)).1))) ≤ M
    simp only [D, M, e2, this, prod_const, card_fin, one_mul, ← pow_mul, ← pow_add]; /-> ⊢ 2 ^ (jMax j bU * m + (m * jMax j bU * n + … * ∑ x, (Nat.unpair (a x)).1)) ∣ 2 ^ (m * jMax j bU * (n + 1) + ((jMax j fun b => bW b * bU b) + 4 * ruH (jR j) + jU j + 1) * ∑ x, (Nat.unpair (a x)).1) ∧ 2 ^ (2 * m + (2 * jH j + 60 + 15 * m) * (n + ∑ x, (Nat.unpair (a x)).1)) ≤ 2 ^ ((2 * jH j + 60 + 15 * m) * (n + ∑ s, (Nat.unpair (a s)).1) + 2 * jH j + 53) -/ exact two_pows (by constructor <;> ring_nf <;> omega)
  --> l : ℕ;  x✝² : Nb (64 - 1) l;  x✝¹ : l < jP j;  B : Finset (Fin m);  x✝ : B ∈ univ;  b : Fin m → ℕ
  --> h : ∀ (i : Fin m), (if i ∈ B then (jAut m j i).core c (ruE (jR j) l) else dlt) (a i) (b i) ≠ 0
  --> ⊢ Ht D M (ruW (jR j) k l * wB (wPow (jW j c l)) B * ((∏ i, (if i ∈ B then (jAut m j i).core c (ruE (jR j) l) else dlt) (a i) (b i)) * jSol m j c l b))
  unfold wB; split; /-> h✝ : #B = 0  ⊢ Ht D M (ruW (jR j) k l * 0 * …) -/ simp
  --> h✝ : ¬#B = 0  ⊢ Ht D M (ruW (jR j) k l * wPow (jW j c l) #B * …)
  have e : ∑ s, (a s).unpair.1 = ∑ s, ((b s).unpair.1 + if s ∈ B then 1 else 0) := sum_congr rfl fun s _ => by
    --> s : Fin m;  x✝ : s ∈ univ  ⊢ (Nat.unpair (a s)).1 = (Nat.unpair (b s)).1 + if s ∈ B then 1 else 0
    have := h s; split_ifs at this ⊢; /-> h✝ : s ∈ B;  this : (jAut m j s).core c (ruE (jR j) l) (a s) (b s) ≠ 0  ⊢ (Nat.unpair (a s)).1 = (Nat.unpair (b s)).1 + 1 -/ exacts [(not_not.1 (mt (Aut.hC _) this)).symm, by simp [(ite_ne_right_iff.1 this).1]]
  simp [sum_add_distrib] at e
  --> e : ∑ s, (Nat.unpair (a s)).1 = ∑ x, (Nat.unpair (b x)).1 + #B
  have w {n} (h : n ≠ 0) : Ht (2 ^ ((2 * ruH (jR j) + jU j) * n)) (2 ^ ((2 * jH j + 3) * n)) (ruW (jR j) k l * wPow (jW j c l) n) := by
    have := Nb.of (n - 2) (n - 2)
    --> this : Nb (n - 2) (n - 2)
    obtain _ | _ | _ | n := n <;> simp [wPow] at h this ⊢
    --> e1 : 32 - c = n + 1;  e2 : 32 - (c + 1) = n;  ih : ∀ m_1 < n + 1 + ∑ s, (Nat.unpair (a s)).1, …
    --> h : True;  this : Nb 0 0
    --> ⊢ Ht (2 ^ (2 * ruH (jR j) + jU j)) (2 ^ (2 * jH j + 3)) (ruW (jR j) k l * jW j c l 0)
    all_goals hgt; simp only [Nat.lcm_one_right, Nat.max_zero, max_eq_left Nat.one_le_two_pow, ← pow_mul, ← pow_add]; exact two_pows (by constructor <;> ring_nf <;> omega)
  rw [← Fintype.prod_subset (s := B) fun s => by have := h s; /-> s : Fin m;  this : (if s ∈ B then (jAut m j s).core c (ruE (jR j) l) else dlt) (a s) (b s) ≠ 0  ⊢ (if s ∈ B then (jAut m j s).core c (ruE (jR j) l) else dlt) (a s) (b s) ≠ 1 → s ∈ B -/ split_ifs at this ⊢ <;> grind [dlt]]
  --> ⊢ Ht D M (ruW (jR j) k l * wPow (jW j c l) #B * ((∏ i ∈ B, …) * jSol m j c l b))
  refine ((w ‹_›).hMul (.hMul (.finprod (d := 2 ^ (2 * ruH (jR j) + jMax j (fun b => bW b * bU b) + 1)) (B := 2 ^ 50) fun s m => ?_) (ih _ (by omega) _ _ _ rfl))).mono ?_
  --> x✝³ : m✝ ≤ 4;  a : Fin m✝ → ℕ;  S : ∀ (c : ℕ) (s : Fin m✝), #((jAut m✝ j s).st c) ≤ 2 ^ 14
  --> ih : ∀ m < n + 1 + ∑ s, (Nat.unpair (a s)).1, ∀ (c k : ℕ) (a : Fin m✝ → ℕ), 32 - c + ∑ s, (Nat.unpair (a s)).1 = m → Ht (2 ^ (m✝ * jMax j bU * (32 - c) + …)) (2 ^ ((2 * jH j + 60 + 15 * m✝) * m)) (jSol m✝ j c k a)
  --> B : Finset (Fin m✝);  b : Fin m✝ → ℕ
  --> h : ∀ (i : Fin m✝), (if i ∈ B then (jAut m✝ j i).core c (ruE (jR j) l) else dlt) (a i) (b i) ≠ 0
  --> s : Fin m✝;  m : s ∈ B
  --> ⊢ Ht (2 ^ ((2 * ruH (jR j) + jMax j fun b => bW b * bU b) + 1)) (2 ^ 50) ((if s ∈ B then (jAut m✝ j s).core c (ruE (jR j) l) else dlt) (a s) (b s))
  · have this (b) : Nb 12 (bD b) := (bD_le b).2
    have := @Ht.R
    --> this : ∀ {b c g i j k : ℕ}, Ht (2 ^ (bW b * bU b + 1)) (2 ^ 44) (bC b c g k i j)
    simp only [m, if_true, Aut.core, jAut, aut]; hgt; simp [← pow_add]; gcongr 2 ^ ?_; have := le_jMax j s fun b => bW b * bU b; /-> this : bW (jB j (↑s % 2)) * bU (jB j (↑s % 2)) ≤ jMax j fun b => bW b * bU b  ⊢ 2 * ruH (jR j) + (bW (jB j (↑s % 2)) * bU (jB j (↑s % 2)) + 1) ≤ … + 1 -/ omega
  --> ⊢ 2 ^ ((2 * ruH (jR j) + jU j) * #B) * ((2 ^ ((2 * ruH (jR j) + jMax j fun b => bW b * bU b) + 1)) ^ #B * 2 ^ (m * jMax j bU * (32 - c) + ((jMax j fun b => bW b * bU b) + 4 * ruH (jR j) + jU j + 1) * ∑ s, (Nat.unpair (b s)).1)) ∣ D ∧ 2 ^ ((2 * jH j + 3) * #B) * ((2 ^ 50) ^ #B * 2 ^ ((2 * jH j + 60 + 15 * m) * (32 - c + ∑ s, (Nat.unpair (b s)).1))) ≤ M
  simp only [D, M, e1, e, ← pow_mul, ← pow_add]; obtain ⟨x, e⟩ := Nat.exists_eq_add_one_of_ne_zero ‹#B ≠ 0›; rw [e]; /-> x : ℕ;  e : #B = x + 1  ⊢ (long) -/ exact two_pows (by constructor <;> ring_nf <;> omega)
  --> ⊢ (2 ^ 14) ^ Fintype.card (Fin m) * M + 64 * (#univ * ((2 ^ 14) ^ Fintype.card (Fin m) * M)) ≤ 2 ^ …
  simp only [M, card_univ, Fintype.card_finset, Fintype.card_fin, ← pow_mul]
  --> ⊢ 2 ^ (14 * m) * 2 ^ ((2 * jH j + 60 + 15 * m) * (n + ∑ s, (Nat.unpair (a s)).1) + 2 * jH j + 53) + 64 * (2 ^ m * (2 ^ (14 * m) * 2 ^ ((2 * jH j + 60 + 15 * m) * (n + ∑ s, (Nat.unpair (a s)).1) + 2 * jH j + 53))) ≤ …
  have this (x) : x + 64 * (2 ^ m * x) ≤ 128 * 2 ^ m * x := by nlinarith only [m.one_le_two_pow]
  exact (this _).trans_eq (by ring)

end

section -- Hil
/-! The Hilbert space of `N` replicas. The point `1` is a bin that stands for the negative half-line. -/
open MeasureTheory Function ComplexConjugate
variable {X Y ι : Type} [MeasurableSpace X] [MeasurableSpace Y] {N : ℕ}

/-- A complex function with nice parts. -/
structure CN (f : X → ℂ) : Prop where
  re : Nice fun x => (f x).re
  im : Nice fun x => (f x).im

namespace CN
variable {f g : X → ℂ} {c : ℂ}
theorem const : CN fun _ : X => c := ⟨by nice, by nice⟩
theorem ofReal {f : X → ℝ} (h : Nice f) : CN fun x => f x := ⟨h, by simp; /-> ⊢ Nice fun x => 0 -/ nice⟩
theorem hAdd (h : CN f) (k : CN g) : CN fun x => f x + g x := by constructor <;> simp <;> nice
theorem hSub (h : CN f) (k : CN g) : CN fun x => f x - g x := by constructor <;> simp <;> nice
theorem hMul (h : CN f) (k : CN g) : CN fun x => f x * g x := by constructor <;> simp <;> nice
theorem hDiv (h : CN f) : CN fun x => f x / c := h.hMul const
theorem neg (h : CN f) : CN fun x => -f x := by constructor <;> simp <;> nice
theorem coe (h : CN f) : CN fun x => conj (f x) := by constructor <;> simp <;> nice
protected theorem exp (h : CN f) : CN fun x => (f x).exp := by constructor <;> simp [Complex.exp_re, Complex.exp_im] <;> nice
theorem sum {s : Finset ι} {f : X → ι → ℂ} (h : ∀ i, CN fun x => f x i) : CN fun x => s.sum (f x) := by constructor <;> simp <;> nice
theorem last {u : Y → X} (h : CN f) (m : Measurable u) : CN fun x => f (u x) := ⟨by nice, by nice⟩
end CN
alias Complex.re.nice := CN.re
alias Complex.im.nice := CN.im
theorem Norm.norm.nice {f : X → ℂ} (h : CN f) : Nice fun x => ‖f x‖ := by simp only [Complex.norm_eq_sqrt_sq_add_sq]; /-> ⊢ Nice fun x => √((f x).re ^ 2 + (f x).im ^ 2) -/ nice

namespace SM
variable (μ : SM X) (f g : X → ℂ) (c : ℂ)
def C : ℂ := ⟨μ fun x => (f x).re, μ fun x => (f x).im⟩
theorem c_re : (μ.C f).re = μ fun x => (f x).re := rfl
@[simp] theorem c_add : μ.C (fun x => f x + g x) = μ.C f + μ.C g := by simp [C, Complex.ext_iff]
@[simp] theorem c_sub : μ.C (fun x => f x - g x) = μ.C f - μ.C g := by simp [C, Complex.ext_iff]
@[simp] theorem c_cmul : μ.C (fun x => c * f x) = c * μ.C f := by simp [C, Complex.ext_iff]
@[simp] theorem c_mulc : μ.C (fun x => f x * c) = μ.C f * c := by simp [C, Complex.ext_iff]
@[simp] theorem c_sum (s : Finset ι) (f : X → ι → ℂ) : μ.C (fun x => s.sum (f x)) = ∑ i ∈ s, μ.C (f · i) := by simp [C, Complex.ext_iff]
@[simp] theorem c_real (f : X → ℝ) : μ.C (fun x => f x) = μ f := by simp [C, Complex.ext_iff]
theorem c_conj : conj (μ.C f) = μ.C fun x => conj (f x) := by simp [C, Complex.ext_iff]
theorem _root_.CN.C {k : Y → X → ℂ} (h : CN fun p : _ × _ => k p.1 p.2) : CN fun y => μ.C (k y) := ⟨E.nice μ h.1, E.nice μ h.2⟩
theorem c_le [Pos μ] {f} {g : X → ℝ} (h : ∀ x, ‖f x‖ ≤ g x) (_ : autoParam (CN f) cfc_id._auto_1) (_ : autoParam (Nice g) cfc_id._auto_1) : ‖μ.C f‖ ≤ μ g := by
  obtain ⟨c, a, e⟩ := Complex.exists_norm_eq_mul_self (μ.C f)
  --> c : ℂ;  a : ‖c‖ = 1;  e : ↑‖μ.C f‖ = c * μ.C f
  rw [← Complex.ofReal_re ‖_‖, e, ← c_cmul, c_re]; pw x; /-> x : X  ⊢ (c * f x).re ≤ g x -/ grw [Complex.re_le_norm, norm_mul, a, h, one_mul]
end SM

def bl : SM Pt := .dirac 1 + dl
instance : Pos bl := by unfold bl; /-> ⊢ Pos (SM.dirac 1 + dl) -/ infer_instance
theorem bl_apply (f) : bl f = f 1 + dl f := rfl
attribute [irreducible] bl

abbrev Box (N : ℕ) := Fin N → Pt
abbrev bx (N : ℕ) : SM (Box N) := pro fun _ => bl

def V (N : ℕ) : Type := Lp ℂ 2 (bx N).m deriving NormedAddCommGroup, InnerProductSpace ℂ, CompleteSpace
notation "⟪" x ", " y "⟫" => inner ℂ x y

theorem exists_vec (N) : ∃ v : (Box N → ℝ) →ₗ[ℝ] V N, (∀ f g, Nice f → Nice g → ⟪v f, v g⟫ = bx N fun x => f x * g x) ∧
    ∀ u, (∀ f, Nice f → ⟪v f, u⟫ = 0) → u = 0 := by
  let S : Submodule ℝ (Box N → ℝ) := ⟨⟨⟨{f | Nice f}, HAdd.hAdd.nice⟩, NiceTac.const.nice⟩, fun c _ => HMul.hMul.nice NiceTac.const.nice⟩
  have m {f} (n : Nice f) : MemLp (fun x => (f x : ℂ)) 2 (bx N).m := let ⟨C, b⟩ := n.2; (MemLp.of_bound n.1.aestronglyMeasurable C (ae_of_all _ b)).ofReal
  obtain ⟨L, h⟩ := LinearMap.exists_extend (p := S) ⟨⟨fun f => (m f.2).toLp, fun f g => by rw [← MemLp.toLp_add]; congr; ext; /-> f g : ↥S;  x✝ : Box N  ⊢ ↑(↑(f + g) x✝) = ((fun x => ↑(↑f x)) + fun x => ↑(↑g x)) x✝ -/ simp⟩,
    fun c f => by rw [← MemLp.toLp_const_smul]; dsimp; congr; ext; /-> c : ℝ;  f : ↥S;  x✝ : Box N  ⊢ ↑(c * ↑f x✝) = (c • fun x => ↑(↑f x)) x✝ -/ simp⟩
  --> L : (Box N → ℝ) →ₗ[ℝ] ↥(Lp ℂ 2 (bx N).m)
  --> h : L ∘ₗ S.subtype = { toFun := fun f => MemLp.toLp (fun x => ↑(↑f x)) ⋯, map_add' := ⋯, map_smul' := ⋯ }
  have e {f} (n : Nice f) : L f =ᵐ[(bx N).m] fun x => f x := (show L f = _ from congr($h ⟨f, n⟩)) ▸ (m n).coeFn_toLp
  have i {f} (n : Nice f) (u) : ⟪L f, u⟫ = ∫ x, f x * u x ∂(bx N).m := integral_congr_ae ((e n).mono (by simp +contextual [mul_comm]))
  refine ⟨L, fun f g a b => (i a _).trans ?_, fun (u : Lp ℂ 2 (bx N).m) h => (Lp.eq_zero_iff_ae_eq_zero (f := u)).2 ?_⟩
  --> f g : Box N → ℝ;  a : Nice f;  b : Nice g
  --> ⊢ ∫ (x : Box N), ↑(f x) * ↑↑(L g) x ∂(bx N).m = ↑(↑(bx N) fun x => f x * g x)
  · rw [SM.eq_integral _, ← integral_complex_ofReal]; /-> ⊢ ∫ (x : Box N), ↑(f x) * ↑↑(L g) x ∂(bx N).m = ∫ (x : Box N), ↑(f x * g x) ∂(bx N).m -/ exact integral_congr_ae ((e b).mono fun x h => by push_cast; /-> x : Box N;  h : ↑↑(L g) x = (fun x => ↑(g x)) x  ⊢ ↑(f x) * ↑↑(L g) x = ↑(f x) * ↑(g x) -/ exact congr(_ * $h))
  --> u : ↥(Lp ℂ 2 (bx N).m);  h : ∀ (f : Box N → ℝ), Nice f → ⟪L f, u⟫ = 0  ⊢ ↑↑u =ᵐ[(bx N).m] 0
  refine ((Lp.memLp u).integrable one_le_two).ae_eq_zero_of_forall_setIntegral_eq_zero fun s m _ => ?_
  --> s : Set (Box N);  m : MeasurableSet s;  x✝ : (bx N).m s < ⊤
  --> ⊢ ∫ (x : Box N) in s, ↑↑u x ∂(bx N).m = 0
  have n : Nice fun x => ind (x ∈ s) := by nice
  rw [← (i n u).symm.trans (h _ n), ← integral_indicator m]; congr; ext x; /-> x : Box N  ⊢ s.indicator (↑↑u) x = ↑(ind (x ∈ s)) * ↑↑u x -/ by_cases h : x ∈ s <;> simp [h]

@[irreducible] def vec (f : Box N → ℝ) : V N := (exists_vec N).choose f

section
variable {f g : Box N → ℝ} {u v : V N}
theorem vec_add : vec (fun x => f x + g x) = vec f + vec g := by unfold vec; /-> ⊢ (⋯.choose fun x => f x + g x) = ⋯.choose f + ⋯.choose g -/ exact map_add ..
theorem vec_sub : vec (fun x => f x - g x) = vec f - vec g := by unfold vec; /-> ⊢ (⋯.choose fun x => f x - g x) = ⋯.choose f - ⋯.choose g -/ exact map_sub ..
theorem vec_cmul {c : ℝ} : vec (fun x => c * f x) = (c : ℂ) • vec f := by unfold vec; /-> ⊢ (⋯.choose fun x => c * f x) = ↑c • ⋯.choose f -/ exact map_smul _ c f
theorem vec_sum {s : Finset ι} {f : ι → Box N → ℝ} : vec (fun x => ∑ i ∈ s, f i x) = ∑ i ∈ s, vec (f i) := by simp only [vec, ← sum_fn, map_sum]
theorem inner_vec (a : autoParam (Nice f) cfc_id._auto_1) (b : autoParam (Nice g) cfc_id._auto_1) : ⟪vec f, vec g⟫ = bx N fun x => f x * g x := by
  unfold vec; /-> ⊢ ⟪⋯.choose f, ⋯.choose g⟫ = ↑(↑(bx N) fun x => f x * g x) -/ exact (exists_vec N).choose_spec.1 f g a b

theorem V.norm_sq (u : V N) : ‖u‖ ^ 2 = ⟪u, u⟫.re := norm_sq_eq_re_inner (𝕜 := ℂ) u
theorem V.cs (u v : V N) : ‖⟪u, v⟫‖ ≤ ‖u‖ * ‖v‖ := norm_inner_le_norm u v
theorem norm_vec (_ : autoParam (Nice f) cfc_id._auto_1) : ‖vec f‖ ^ 2 = bx N fun x => f x ^ 2 := by rw [V.norm_sq, inner_vec]; /-> ⊢ (↑(↑(bx N) fun x => f x * f x)).re = ↑(bx N) fun x => f x ^ 2 -/ simp [sq]

theorem norm_sum_vec (s : Finset ι) (c : ι → ℂ) (f : ι → Box N → ℝ) (_ : autoParam (∀ i, Nice (f i)) cfc_id._auto_1) :
    ‖∑ i ∈ s, c i • vec (f i)‖ ^ 2 = bx N fun x => ‖∑ i ∈ s, c i * f i x‖ ^ 2 := by
  nsimp [norm_sq_eq_re_inner (𝕜 := ℂ), sum_inner, inner_sum, inner_smul_left, inner_smul_right, inner_vec, mul_sum, map_sum]
  --> ⊢ ∑ x ∈ s, ∑ x_1 ∈ s, RCLike.re (c x * ((starRingEnd ℂ) (c x_1) * ↑(↑(bx N) fun x_2 => f x_1 x_2 * f x x_2))) = ↑(bx N) fun x => ∑ x_1 ∈ s, ∑ x_2 ∈ s, RCLike.re ⟪c x_2 * ↑(f x_2 x), c x_1 * ↑(f x_1 x)⟫
  pw i j; simp; pw x; /-> i : ι;  hi : i ∈ s;  j : ι;  hj : j ∈ s;  x : Box N  ⊢ (c i).re * ((c j).re * (f j x * f i x)) + (c i).im * ((c j).im * (f j x * f i x)) = (c i).re * f i x * ((c j).re * f j x) + (c i).im * f i x * ((c j).im * f j x) -/ ring

def V.sm (u : V N) : SM (Box N) where
  toFun f := ⟪u, vec f⟫.re
  lin' := ⟨by simp [vec_add, inner_add_right], by simp [vec_cmul, -Complex.coe_smul, inner_smul_right]⟩
  lim' f g n l := by
    --> ⊢ (fun n => ⟪u, vec (f n)⟫.re) ~> ⟪u, vec g⟫.re
    have := n.lim l
    --> this : Nice g
    refine Tendsto.app (tendsto_iff_norm_sub_tendsto_zero.2 ?_) (⟪u, ·⟫.re) (by fun_prop)
    --> ⊢ (fun e => ‖vec (f e) - vec g‖) ~> 0
    convert ((bx N).lim fun x => ((l x).sub_const (g x)).pow 2).sqrt
    --> ⊢ ‖vec (f x✝) - vec g‖ = √(↑(bx N) fun x => (f x✝ x - g x) ^ 2)
    · rw [← norm_vec, vec_sub]; /-> ⊢ ‖vec (f x✝) - vec g‖ = √(‖vec (f x✝) - vec g‖ ^ 2) -/ simp
    --> ⊢ 0 = √(↑(bx N) fun x => (g x - g x) ^ 2)
    · simp

theorem V.inner_eq (u : V N) (f) : ⟪u, vec f⟫ = u.sm f + Complex.I * V.sm (Complex.I • u) f := by
  simp [V.sm, SM.E, inner_smul_left, Complex.ext_iff]

theorem CN.inner {k : Y → Box N → ℝ} (_ : Nice₂ k) : CN fun y => ⟪u, vec (k y)⟫ := by simp only [V.inner_eq]; generalize V.sm (N := N) = s; /-> s : V N → SM (Box N)  ⊢ CN fun y => ↑(↑(s u) (k y)) + Complex.I * ↑(↑(s (Complex.I • u)) (k y)) -/ nice

theorem inner_int (μ : SM Y) {k : Y → Box N → ℝ} (n : autoParam (Nice₂ k) cfc_id._auto_1) : μ.C (fun y => ⟪u, vec (k y)⟫) = ⟪u, vec fun x => μ fun y => k y x⟫ := by
  simp [V.inner_eq, μ.swap _ n]

/-- A tensor product. -/
abbrev tp (φ : Fin N → Pt → ℝ) : V N := vec fun x => ∏ i, φ i (x i)

theorem inner_tp {φ ψ : Fin N → Pt → ℝ} (_ : autoParam (∀ i, Nice (φ i)) cfc_id._auto_1) (_ : autoParam (∀ i, Nice (ψ i)) cfc_id._auto_1) :
    ⟪tp φ, tp ψ⟫ = (∏ i, bl fun x => φ i x * ψ i x : ℝ) := by rw [inner_vec, ← pro_prod ..]; /-> ⊢ ↑(↑(bx N) fun x => (∏ i, φ i (x i)) * ∏ i, ψ i (x i)) = ↑(↑(pro fun i => bl) fun x => ∏ i, φ i (x i) * ψ i (x i)) -/ simp only [prod_mul_distrib]

theorem tp_congr {φ ψ : Fin N → Pt → ℝ} (h : ∀ i g, Nice g → bl (fun x => φ i x * g x) = bl fun x => ψ i x * g x)
    (_ : autoParam (∀ i, Nice (φ i)) cfc_id._auto_1) (_ : autoParam (∀ i, Nice (ψ i)) cfc_id._auto_1) : tp φ = tp ψ := by
  rw [← sub_eq_zero, ← inner_self_eq_zero (𝕜 := ℂ)]; nsimp [inner_sub_sub_self, inner_tp, h]; /-> ⊢ ↑(∏ x, ↑bl fun x_1 => ψ x x_1 * φ x x_1) - ↑(∏ x, ↑bl fun x_1 => ψ x x_1 * ψ x x_1) - ↑(∏ x, ↑bl fun x_1 => ψ x x_1 * φ x x_1) + ↑(∏ x, ↑bl fun x_1 => ψ x x_1 * ψ x x_1) = 0 -/ ring

/-- The projection of `e^{(x-y)/2} 1(x ≤ y)`. -/
def sg (y : ℝ) (x : Pt) : ℝ := ind (x.l ≤ max y 0) * exp (-(|y - x.l| / 2))
abbrev sv (y : Fin N → ℝ) : V N := tp fun i => sg (y i)
abbrev sp (y : Box N) : V N := sv fun i => (y i).l
abbrev s0 : V N := sp fun _ => 1
def lapK (y z : Fin N → ℝ) : ℝ := ∏ i, exp (-(|y i - z i| / 2))

theorem sg_one (y) : sg y 1 = exp (-(|y| / 2)) := by simp [sg]
theorem sg_eq (y x) : sg y x = exp (-(|y| / 2)) * (ind (x.l ≤ max y 0) * √x.v) := by
  have := Pt.l.nn x
  --> this : 0 ≤ x.l
  simp only [sg, ind_eq]; split <;> simp [Pt.sqrt_v, ← Real.exp_add]; /-> h✝ : x.l ≤ max y 0  ⊢ -(|y - x.l| / 2) = -(|y| / 2) + x.l / 2 -/ grind

theorem bl_sg (w : Pt) (y) : bl (fun x => sg w.l x * sg y x) = exp (-(|w.l - y| / 2)) := by
  have p := Pt.l.nn w
  --> p : 0 ≤ w.l
  trans exp (-(|w.l| / 2)) * exp (-(|y| / 2)) * bl fun x => ind (x.l ≤ min w.l (max y 0)) * exp x.l
  --> ⊢ (↑bl fun x => sg w.l x * sg y x) = exp (-(|w.l| / 2)) * exp (-(|y| / 2)) * ↑bl fun x => ind (x.l ≤ min w.l (max y 0)) * exp x.l
  · pw x; rw [← x.v_eq, ← Real.sq_sqrt (Pt.v.pos x).le]; simp only [sg_eq, le_min_iff, ind_and, max_eq_left p]; /-> x : Pt  ⊢ exp (-(|w.l| / 2)) * (ind (x.l ≤ w.l) * √x.v) * (exp (-(|y| / 2)) * (ind (x.l ≤ max y 0) * √x.v)) = … * (ind (x.l ≤ w.l) * ind (x.l ≤ max y 0) * √x.v ^ 2) -/ ring
  --> ⊢ (exp (-(|w.l| / 2)) * exp (-(|y| / 2)) * ↑bl fun x => ind (x.l ≤ min w.l (max y 0)) * exp x.l) = exp (-(|w.l - y| / 2))
  rw [bl_apply, dl_le_deriv Real.hasDerivAt_exp]; simp [p, ← Real.exp_add]; /-> ⊢ -(|w.l| / 2) + -(|y| / 2) + min w.l (max y 0) = -(|w.l - y| / 2) -/ grind

theorem inner_sv (w : Box N) (y) : ⟪sp w, sv y⟫ = lapK (fun i => (w i).l) y := by rw [inner_tp]; /-> ⊢ ↑(∏ i, ↑bl fun x => sg ((fun i => (w i).l) i) x * sg (y i) x) = ↑(lapK (fun i => (w i).l) y) -/ simp only [bl_sg, lapK]
theorem inner_sv' (w : Box N) (y) : ⟪sv y, sp w⟫ = lapK (fun i => (w i).l) y := by rw [← inner_conj_symm, inner_sv]; /-> ⊢ (starRingEnd ℂ) ↑(lapK (fun i => (w i).l) y) = ↑(lapK (fun i => (w i).l) y) -/ simp

theorem pt_l' (a : ℝ) : (pt a).l = max 0 (min Lm a) :=
  Real.exp_injective (by simp [← Pt.v_eq, pt, Pt.of_eq, Real.exp_monotone.map_max, Real.exp_monotone.map_min, Λ])

theorem sv_clamp (y : Fin N → ℝ) : sv y = (lapK (fun i => (pt (y i)).l) y : ℂ) • sp fun i => pt (y i) := by
  rw [← vec_cmul]; congrm vec fun x => ?_; rw [lapK, ← prod_mul_distrib]; congr! with i
  --> x : Box N;  i : Fin N;  a✝ : i ∈ univ
  --> ⊢ (fun i => sg (y i)) i (x i) = exp (-(|(pt (y i)).l - y i| / 2)) * (fun i => sg ((fun i => ((fun i => pt (y i)) i).l) i)) i (x i)
  have := Pt.l.le (x i); have := Lm.pos
  --> this✝ : (x i).l ≤ Lm;  this : 0 < Lm
  simp only [sg_eq, ← mul_assoc, ← Real.exp_add, pt_l']; /-> ⊢ exp (-(|y i| / 2)) * ind ((x i).l ≤ max (y i) 0) * √(x i).v = exp (-(|max 0 (min Lm (y i)) - y i| / 2) + -(|max 0 (min Lm (y i))| / 2)) * ind ((x i).l ≤ max (max 0 (min Lm (y i))) 0) * √(x i).v -/ congr 3 <;> grind

theorem MClass.of_le {P : (Pt → ℝ) → Prop} (h : MClass P) (b : ∀ y : Pt, P fun x => ind (x.v ≤ y.v)) : ∀ f, Nice f → P f := by
  have := fun P h => MClass.of_sets (P := P) h (BorelSpace.measurable_eq.trans (borel_eq_generateFrom_Iic (Set.Icc 1 Λ))) isPiSystem_Iic
    ⟨⟨Λ, Λ.ge, le_rfl⟩, Set.eq_univ_of_forall (·.2.2)⟩ ∘ Set.forall_mem_range.2
  --> this : ∀ (P : (↑(Set.Icc 1 Λ) → ℝ) → Prop), MClass P → (∀ (i : ↑(Set.Icc 1 Λ)), P fun x => ind (x ∈ Set.Iic i)) → ∀ (f : ↑(Set.Icc 1 Λ) → ℝ), Nice f → P f
  with_unfolding_all exact this P h b

theorem V.ext (h : ∀ y, ⟪u, sp y⟫ = ⟪v, sp y⟫) : u = v := by
  suffices k : ∀ u v : V N, (∀ y, ⟪u, sp y⟫ = ⟪v, sp y⟫) → ∀ f, Nice f → u.sm f = v.sm f by
    --> k : ∀ (u v : V N), (∀ (y : Box N), ⟪u, sp y⟫ = ⟪v, sp y⟫) → ∀ (f : Box N → ℝ), Nice f → ↑u.sm f = ↑v.sm f
    refine sub_eq_zero.1 ((exists_vec N).choose_spec.2 _ fun f n => ?_)
    --> f : Box N → ℝ;  n : Nice f  ⊢ ⟪⋯.choose f, u - v⟫ = 0
    rw [← vec, inner_eq_zero_symm, inner_sub_left, V.inner_eq, V.inner_eq, k u v h f n, k (_ • u) (Complex.I • v) (by simp only [inner_smul_left, h, implies_true]) f n, sub_self]
  refine fun u v h => (SM.eqClass _ _).of_pi (slots (A := fun f => ∃ y : Pt, f = sg y.l) (by rintro _ ⟨_, rfl⟩; nice) (fun k e => ?_) fun k i _ e f _ => ?_)
  --> h✝ : ∀ (y : Box N), ⟪u✝, sp y⟫ = ⟪v✝, sp y⟫;  k : Fin N → Pt → ℝ
  --> e : ∀ (i : Fin N), ∃ y, k i = sg y.l
  --> ⊢ (↑u.sm fun x => ∏ i, k i (x i)) = ↑v.sm fun x => ∏ i, k i (x i)
  · choose y e using e; /-> y : Fin N → Pt;  e : ∀ (i : Fin N), k i = sg (y i).l -/ exact funext e ▸ congr($(h y).re)
  --> h✝ : ∀ (y : Box N), ⟪u✝, sp y⟫ = ⟪v✝, sp y⟫;  k : Fin N → Pt → ℝ;  i : Fin N
  --> x✝¹ : ∀ (i : Fin N), Nice (k i)
  --> e : ∀ (a : Pt → ℝ), (∃ y, a = sg y.l) → (↑u.sm fun x => ∏ i_1, update k i a i_1 (x i_1)) = ↑v.sm fun x => ∏ i_1, update k i a i_1 (x i_1)
  --> f : Pt → ℝ;  x✝ : Nice f
  --> ⊢ (↑u.sm fun x => ∏ i_1, update k i f i_1 (x i_1)) = ↑v.sm fun x => ∏ i_1, update k i f i_1 (x i_1)
  simp only [fun f (x : Box N) => apply_update (fun j (f : Pt → ℝ) => f (x j)) k i f, prod_update_of_mem (mem_univ i), mul_comm _ (Finset.prod ..)] at e ⊢
  --> e : ∀ (a : Pt → ℝ), (∃ y, a = sg y.l) → (↑u.sm fun x => (∏ k_1 ∈ univ \ {i}, k k_1 (x k_1)) * a (x i)) = ↑v.sm fun x => (∏ k_1 ∈ univ \ {i}, k k_1 (x k_1)) * a (x i)
  --> ⊢ (↑u.sm fun x => (∏ k_1 ∈ univ \ {i}, k k_1 (x k_1)) * f (x i)) = ↑v.sm fun x => (∏ k_1 ∈ univ \ {i}, k k_1 (x k_1)) * f (x i)
  let m (u : V N) := ((u.sm.dens fun x => ∏ j ∈ univ \ {i}, k j (x j)).map (· i)).dens (√·.v)
  have := (SM.eqClass (m u) (m v)).of_le (fun y => ?_) (fun x => f x / √x.v) (by nice)
  --> this : (↑(m u) fun x => f x / √x.v) = ↑(m v) fun x => f x / √x.v
  · simpa (disch := nice) only [m, SM.dens_apply, SM.map_apply, mul_div_cancel₀] using this
  --> y : Pt  ⊢ (↑(m u) fun x => ind (x.v ≤ y.v)) = ↑(m v) fun x => ind (x.v ≤ y.v)
  convert congr($(e _ ⟨y, rfl⟩) / exp (-(|y.l| / 2))) using 1 <;> simp only [m, SM.dens_apply, SM.map_apply] <;> pw x <;>
    simp [sg_eq, Pt.v_eq, Pt.l.nn, field]

theorem V.dense : DenseRange (Finsupp.linearCombination ℂ (sp (N := N))) :=
  (LinearMap.range _).dense_iff_topologicalClosure_eq_top.2 <| Submodule.topologicalClosure_eq_top_iff.2 <| (Submodule.eq_bot_iff _).2 fun u h =>
    V.ext fun y => (inner_eq_zero_symm.1 (h (sp y) ⟨.single y 1, by simp⟩)).trans (by simp)

theorem V.induct {P : V N → Prop} (c : IsClosed {u | P u}) (b : ∀ y, P (sp y)) (l : ∀ u v (c : ℂ), P u → P v → P (u + c • v)) (u) : P u := by
  refine V.dense.induction_on u c fun f => ?_
  --> f : Box N →₀ ℂ  ⊢ P ((Finsupp.linearCombination ℂ sp) f)
  induction f using Finsupp.induction₂ with
  --> ⊢ P ((Finsupp.linearCombination ℂ sp) 0)
  | zero => simpa using l _ _ (-1) (b 1) (b 1)
  --> y : Box N;  a : ℂ;  a✝¹ : y ∉ f.support;  a✝ : a ≠ 0;  ih : P ((Finsupp.linearCombination ℂ sp) f)
  --> ⊢ P ((Finsupp.linearCombination ℂ sp) (f + fun₀ | y => a))
  | add_single y a f _ _ ih => simpa using l _ _ a ih (b y)

theorem V.induct₂ {B C : V N → V N → ℂ} (e : ∀ y z, B (sp y) (sp z) = C (sp y) (sp z)) (u v) (b : autoParam (Cont₂ B) StarAlgHom.map_cfc._auto_3) (c : autoParam (Cont₂ C) StarAlgHom.map_cfc._auto_3)
    (l : ∀ u v w (c : ℂ), (B u w = C u w → B v w = C v w → B (u + c • v) w = C (u + c • v) w) ∧ (B w u = C w u → B w v = C w v → B w (u + c • v) = C w (u + c • v)) := by
      simp +contextual only [map_add, map_smulₛₗ, inner_add_left, inner_add_right, inner_smul_left, inner_smul_right, RingHom.id_apply, Complex.conj_conj, implies_true, and_self]) :
    B u v = C u v :=
  V.induct (isClosed_eq (b.uncurry_right v) (c.uncurry_right v)) (fun y => V.induct (isClosed_eq (b.uncurry_left _) (c.uncurry_left _)) (e y) (fun _ _ _ => (l ..).2) v) (fun _ _ _ => (l ..).1) u
end

theorem Tmp.ofFn {k : Y → List X → ℝ} (h : Tmp₂ k) (n) : Nice fun p : Y × (Fin n → X) => k p.1 (.ofFn p.2) :=
  let ⟨_, C, _, b⟩ := h; ⟨by nice, C ^ (n + 1), fun p => by simpa using b (p.1, .ofFn p.2)⟩
theorem iid.nice (μ : SM X) (n) {k : Y → List X → ℝ} (h : Tmp₂ k) : Nice fun y => iid μ n (k y) := SM.E.nice (pro _) (k := fun y v => k y (.ofFn v)) (h.ofFn n)
theorem iid_swap (μ : SM X) (n) (a : SM Y) {k : Y → List X → ℝ} (h : autoParam (Tmp₂ k) cfc_id._auto_1) : iid μ n (fun l => a (k · l)) = a fun y => iid μ n (k y) :=
  (a.swap (pro _) (k := fun y v => k y (.ofFn v)) (h.ofFn n)).symm

theorem iid_le (μ : SM X) (n) {f g : List X → ℝ} (l : ∀ x, f x ≤ g x) (a : autoParam (Tmp₁ f) cfc_id._auto_1) (b : autoParam (Tmp₁ g) cfc_id._auto_1) : iid μ n f ≤ iid μ n g :=
  SM.mono (pro _) (fun _ => l _) ((b.hSub a).temp.nice n)

theorem iid_len (μ : SM X) (n) (q : ℕ → ℝ) (f : List X → ℝ) : iid μ n (fun l => q l.length * f l) = q n * iid μ n f := by simp [iid]

variable {f g : List Pt → ℝ} {φ : Pt → ℝ}

theorem iid_bl (_ : autoParam (Nice φ) cfc_id._auto_1) (h : autoParam (Tmp₁ f) cfc_id._auto_1) : iid bl N (fun l => chr φ l * f (keep (0 < ·.l) l)) =
    ∑ j ∈ range (N + 1), N.choose j * (φ 1 ^ (N - j) * iid dl j fun l => chr φ l * f l) := by
  induction N generalizing f with
  --> ⊢ (↑(iid bl 0) …) = ∑ j ∈ range (0 + 1), ↑(Nat.choose 0 j) * (φ 1 ^ (0 - j) * ↑(iid dl j) fun l => chr φ l * f l)
  | zero => simp
  | succ N ih =>
    --> ih : ∀ {f : List Pt → ℝ}, Tmp (fun l => l) f → (↑(iid bl N) fun l => chr φ l * f (keep (fun x => 0 < x.l) l)) = ∑ j ∈ range (N + 1), ↑(N.choose j) * (φ 1 ^ (N - j) * ↑(iid dl j) fun l => chr φ l * f l)
    --> ⊢ (↑(iid bl (N + 1)) …) = ∑ j ∈ range (N + 1 + 1), ↑((N + 1).choose j) * (φ 1 ^ (N + 1 - j) * ↑(iid dl j) fun l => chr φ l * f l)
    rw [iid_succ _ _ Tmp.temp, bl_apply, sum_choose_succ_mul fun j k => φ 1 ^ k * iid dl j _]; congr 1
    --> ⊢ (↑(iid bl N) fun l => chr φ (1 :: l) * f (keep (fun x => 0 < x.l) (1 :: l))) = ∑ i ∈ range (N + 1), ↑(N.choose i) * (φ 1 ^ (N + 1 - i) * ↑(iid dl i) fun l => chr φ l * f l)
    · simp [keep_cons, mul_assoc, ih h]; pw j; rw [show N + 1 - j = N - j + 1 by omega]; /-> j : ℕ;  hj : j < N + 1  ⊢ φ 1 * (↑(N.choose j) * (φ 1 ^ (N - j) * ↑(iid dl j) fun l => chr φ l * f l)) = ↑(N.choose j) * (φ 1 ^ (N - j + 1) * ↑(iid dl j) fun l => chr φ l * f l) -/ ring
    --> ⊢ (↑dl fun x => ↑(iid bl N) fun l => chr φ (x :: l) * f (keep (fun x => 0 < x.l) (x :: l))) = ∑ i ∈ range (N + 1), ↑(N.choose i) * (φ 1 ^ (N - i) * ↑(iid dl (i + 1)) fun l => chr φ l * f l)
    have m {l : Pt × List Pt → _} (e : ∀ p, (l p).length ≤ p.2.length + 1) (_ : Measurable l) : Tmp (·.2) fun p => f (l p) :=
      let ⟨C, p, b⟩ := h.2; .of (C ^ 2) C fun p => by grw [b, e]; /-> l : Pt × List Pt → List Pt;  e : ∀ (p : Pt × List Pt), (l p).length ≤ p.2.length + 1;  x✝ : Measurable l;  C : ℝ;  p✝ : 1 ≤ C;  b : ∀ (w : List Pt), |f w| ≤ C ^ (w.length + 1);  p : Pt × List Pt  ⊢ C ^ (p.2.length + 1 + 1) ≤ C ^ 2 * C ^ p.2.length -/ fld
    have := m (l := fun p => keep (0 < ·.l) (p.1 :: p.2)) (fun _ => List.length_filter_le ..) (by nice)
    --> this : Tmp (fun x => x.2) fun p => f (keep (fun x => 0 < x.l) (p.1 :: p.2))
    have := m (l := fun p => p.1 :: keep (0 < ·.l) p.2) (by simp [keep, List.length_filter_le]) (by nice)
    --> this : Tmp (fun x => x.2) fun p => f (p.1 :: keep (fun x => 0 < x.l) p.2)
    simp only [chr_cons]
    --> ⊢ (↑dl fun x => ↑(iid bl N) fun l => φ x * chr φ l * …) = …
    rw [dl_congr (g := fun x => φ x * iid bl N fun l => chr φ l * f (x :: keep (0 < ·.l) l)) 0 fun x h => by simp [keep_cons, (Pt.l.nn x).lt_of_ne' h, mul_assoc]]
    --> ⊢ (↑dl fun x => φ x * ↑(iid bl N) fun l => chr φ l * f (x :: keep (fun x => 0 < x.l) l)) = …
    simp only [iid_succ dl _ (Tmp.temp (Φ := fun l => chr φ l * f l))]; pw x
    --> x : Pt
    --> ⊢ (φ x * …) = ∑ x_1 ∈ range (N + 1), ↑(N.choose x_1) * (φ 1 ^ (N - x_1) * ↑(iid dl x_1) fun l => chr φ (x :: l) * f (x :: l))
    rw [ih ((m (l := fun p => p.1 :: p.2) (by simp) (by nice)).comp (x, ·) (by simp))]; pw j l; simp; /-> j : ℕ;  hj : j < N + 1;  l : List Pt  ⊢ φ x * (↑(N.choose j) * (φ 1 ^ (N - j) * (chr φ l * f (x :: l)))) = ↑(N.choose j) * (φ 1 ^ (N - j) * (φ x * chr φ l * f (x :: l))) -/ ring

/-- The `N`-replica vector of a kernel. -/
def lv (N : ℕ) (f : List Pt → ℝ) : V N := vec fun x => f (keep (0 < ·.l) (.ofFn x))
def ip (j : ℕ) (f g : List Pt → ℝ) : ℝ := iid dl j fun l => f l * g l
def ipN (N : ℕ) (f g : List Pt → ℝ) : ℝ := ∑ j ∈ range (N + 1), N.choose j * ip j f g
def fock (z : ℝ) (f g : List Pt → ℝ) : ℝ := ex dl fun l => z ^ l.length * (f l * g l)

theorem Tmp.box (N) (h : Tmp₁ f) : Nice fun x : Box N => f (keep (0 < ·.l) (.ofFn x)) := (Tmp.temp (Φ := fun l => f (keep (0 < ·.l) l))).nice N

theorem inner_lv (a : autoParam (Tmp₁ f) cfc_id._auto_1) (b : autoParam (Tmp₁ g) cfc_id._auto_1) : ⟪lv N f, lv N g⟫ = ipN N f g := by
  rw [lv, lv, inner_vec (a.box N) (b.box N)]; congr 1; /-> ⊢ (↑(bx N) fun x => f (keep (fun x => 0 < x.l) (List.ofFn x)) * g (keep (fun x => 0 < x.l) (List.ofFn x))) = ipN N f g -/ simpa [ipN, ip, iid] using iid_bl (N := N) (φ := fun _ => 1) (h := a.hMul b)

theorem norm_lv (_ : autoParam (Tmp₁ f) cfc_id._auto_1) : ‖lv N f‖ ^ 2 = ipN N f f := by rw [V.norm_sq, inner_lv]; /-> ⊢ (↑(ipN N f f)).re = ipN N f f -/ rfl

theorem lv_chr : lv N (chr φ) = tp fun _ x => if 0 < x.l then φ x else 1 := by simp only [lv, chr_keep, chr_ofFn]

theorem ip.nn {j} (_ : Tmp₁ f) : 0 ≤ ip j f f := by simpa [ip] using iid_le dl j fun l => mul_self_nonneg (f l)

theorem fock_hasSum (z : ℝ) (_ : autoParam (Tmp₁ f) cfc_id._auto_1) (_ : autoParam (Tmp₁ g) cfc_id._auto_1) : HasSum (fun j => z ^ j / j.factorial * ip j f g) (fock z f g) :=
  (ex_hasSum dl).congr_fun fun j => by rw [iid_len _ _ (z ^ ·), ip]; /-> ⊢ (z ^ j / ↑j.factorial * ↑(iid dl j) fun l => f l * g l) = (z ^ j * ↑(iid dl j) fun l => f l * g l) / ↑j.factorial -/ ring

theorem HasSum.binom {a : ℕ → ℝ} {z v : ℝ} (h : HasSum (fun j => z ^ j / j.factorial * a j) v) (c : ℝ) :
    HasSum (fun N => z ^ N / N.factorial * ∑ j ∈ range (N + 1), N.choose j * (c ^ (N - j) * a j)) (v * Real.exp (z * c)) := by
  have e := hasSum_exp (z * c)
  --> e : HasSum (fun n => (z * c) ^ n / ↑n.factorial) (Real.exp (z * c))
  rw [← h.tsum_eq, ← e.tsum_eq]
  --> ⊢ HasSum … ((∑' (b : ℕ), z ^ b / ↑b.factorial * a b) * ∑' (b : ℕ), (z * c) ^ b / ↑b.factorial)
  refine (hasSum_sum_range_mul_of_summable_norm h.summable.norm e.summable.norm).congr_fun fun N => ?_
  --> N : ℕ
  --> ⊢ … = ∑ k ∈ range (N + 1), z ^ k / ↑k.factorial * a k * ((z * c) ^ (N - k) / ↑(N - k).factorial)
  pw j; obtain ⟨k, rfl⟩ := Nat.exists_eq_add_of_le (Nat.le_of_lt_succ hj)
  --> j k : ℕ;  hj : j < j + k + 1
  --> ⊢ z ^ (j + k) / ↑(j + k).factorial * (↑((j + k).choose j) * (c ^ (j + k - j) * a j)) = z ^ j / ↑j.factorial * a j * ((z * c) ^ (j + k - j) / ↑(j + k - j).factorial)
  rw [Nat.cast_add_choose, Nat.add_sub_cancel_left]; /-> ⊢ z ^ (j + k) / ↑(j + k).factorial * (↑(j + k).factorial / (↑j.factorial * ↑k.factorial) * (c ^ k * a j)) = z ^ j / ↑j.factorial * a j * ((z * c) ^ k / ↑k.factorial) -/ field

theorem lv_hasSum (z : ℝ) (a : autoParam (Tmp₁ f) cfc_id._auto_1) (_ : autoParam (Nice φ) cfc_id._auto_1) :
    HasSum (fun N => z ^ N / N.factorial * ⟪tp fun _ => φ, lv N f⟫.re) (fock z (chr φ) f * exp (z * φ 1)) := by
  refine ((fock_hasSum z).binom _).congr_fun fun N => ?_
  --> N : ℕ
  --> ⊢ … = z ^ N / ↑N.factorial * ∑ j ∈ range (N + 1), ↑(N.choose j) * (φ 1 ^ (N - j) * ip j (chr φ) f)
  unfold ip; rw [← iid_bl, lv, inner_vec (b := a.box N)]; /-> ⊢ z ^ N / ↑N.factorial * (↑(↑(bx N) fun x => (∏ i, (fun x => φ) i (x i)) * f (keep (fun x => 0 < x.l) (List.ofFn x)))).re = z ^ N / ↑N.factorial * ↑(iid bl N) fun l => chr φ l * f (keep (fun x => 0 < x.l) l) -/ simp [iid, chr_ofFn]

end

section -- Shift
/-! The reflection, the shifts, and mixtures of shifts. -/
open ComplexConjugate
variable {X Y ι : Type} [MeasurableSpace X] [MeasurableSpace Y] {N : ℕ}

theorem exists_emb (N) : ∃ e : (Fin N → ℝ) → V N, ∀ y z, (∀ i, y i ≤ Lm) → (∀ i, z i ≤ Lm) → ⟪e y, e z⟫ = lapK y z := by
  refine ⟨fun y => tp fun i x => ind (0 < x.l ∧ x.l ≤ exp (y i - Lm) * Lm) * (exp ((Lm - y i) / 2) / √Lm), fun y z a b => ?_⟩
  --> y z : Fin N → ℝ;  a : ∀ (i : Fin N), y i ≤ Lm;  b : ∀ (i : Fin N), z i ≤ Lm
  --> ⊢ ⟪(fun y => tp fun i x => ind (0 < x.l ∧ x.l ≤ exp (y i - Lm) * Lm) * (exp ((Lm - y i) / 2) / √Lm)) y, (fun y => tp fun i x => ind (0 < x.l ∧ x.l ≤ exp (y i - Lm) * Lm) * (exp ((Lm - y i) / 2) / √Lm)) z⟫ = ↑(lapK y z)
  rw [inner_tp, lapK]; congr! with i
  --> i : Fin N;  a✝ : i ∈ univ
  --> ⊢ (↑bl fun x => … * (ind (0 < x.l ∧ x.l ≤ exp (z i - Lm) * Lm) * (exp ((Lm - z i) / 2) / √Lm))) = exp (-(|y i - z i| / 2))
  have : exp (min (y i) (z i) - Lm) ≤ 1 := by simp [a]
  trans exp ((Lm - y i) / 2) * exp ((Lm - z i) / 2) / √Lm ^ 2 * ab 0 fun x => ind (x.l ≤ exp (min (y i) (z i) - Lm) * Lm) * 1
  --> ⊢ … = exp ((Lm - y i) / 2) * exp ((Lm - z i) / 2) / √Lm ^ 2 * ↑(ab 0) fun x => ind (x.l ≤ exp (min (y i) (z i) - Lm) * Lm) * 1
  · simp [bl_apply, ab_apply, ← min_sub_sub_right, Real.exp_monotone.map_min, min_mul_of_nonneg _ _ Lm.pos.le, ind_and]
    --> ⊢ (↑dl fun x => ind (0 < x.l) * ind (x.l ≤ exp (y i - Lm) * Lm) * (exp ((Lm - y i) / 2) / √Lm) * (ind (0 < x.l) * ind (x.l ≤ exp (z i - Lm) * Lm) * (exp ((Lm - z i) / 2) / √Lm))) = … * ↑dl fun x => ind (0 < x.l) * (ind (x.l ≤ exp (y i - Lm) * Lm) * ind (x.l ≤ exp (z i - Lm) * Lm))
    pw x; by_cases h : 0 < x.l <;> simp [h]; /-> x : Pt;  h : 0 < x.l  ⊢ ind (x.l ≤ exp (y i - Lm) * Lm) * (exp ((Lm - y i) / 2) / √Lm) * (ind (x.l ≤ exp (z i - Lm) * Lm) * (exp ((Lm - z i) / 2) / √Lm)) = … * … -/ ring
  --> ⊢ (exp ((Lm - y i) / 2) * exp ((Lm - z i) / 2) / √Lm ^ 2 * ↑(ab 0) fun x => ind (x.l ≤ exp (min (y i) (z i) - Lm) * Lm) * 1) = exp (-(|y i - z i| / 2))
  rw [ab_zero, dl_le_deriv hasDerivAt_id', Real.sq_sqrt (by nice), sub_zero]; field_simp; simp [← Real.exp_add]; /-> ⊢ (Lm - y i) / 2 + (Lm - z i) / 2 + (min (y i) (z i) - Lm) = -(|y i - z i| / 2) -/ grind

theorem exists_refl (y : Box N) : ∃ J : V N →L⋆[ℂ] V N, (∀ z, J (sp z) = sv fun i => Lm - (y i).l - (z i).l) ∧ ∀ u, ‖J u‖ ≤ ‖u‖ := by
  let r (z : Box N) (i) := Lm - (y i).l - (z i).l
  let f : (Box N →₀ ℂ) →ₗ⋆[ℂ] V N := Finsupp.lsum ℕ fun z => ⟨⟨fun c => conj c • sv (r z), by simp [add_smul]⟩, by simp [mul_smul]⟩
  let e := Finsupp.linearCombination ℂ (sp (N := N))
  suffices h : ∀ c, ‖f c‖ ≤ 1 * ‖e c‖ from
    ⟨f.extendOfNorm e, fun z => by simpa [f] using f.extendOfNorm_eq V.dense ⟨1, h⟩ (.single z 1), by simpa using f.norm_extendOfNorm_apply_le V.dense 1 h⟩
  intro c
  --> c : Box N →₀ ℂ
  obtain ⟨g, h⟩ := exists_emb N
  --> g : (Fin N → ℝ) → V N
  --> h : ∀ (y z : Fin N → ℝ), (∀ (i : Fin N), y i ≤ Lm) → (∀ (i : Fin N), z i ≤ Lm) → ⟪g y, g z⟫ = ↑(lapK y z)
  let u := c.sum fun z a => conj a • g (r z)
  let v := c.sum fun z a => conj a • (lapK (fun i => (pt (r z i)).l) (r z) : ℂ) • g fun i => (pt (r z i)).l
  have E : f c = c.sum fun z a => conj a • sv (r z) := rfl
  have E' := E; simp -congrConsts +singlePass only [sv_clamp (r _)] at E'
  --> E' : f c = c.sum fun z a => (starRingEnd ℂ) a • ↑(lapK (fun i => (pt (r z i)).l) (r z)) • sp fun i => pt (r z i)
  obtain ⟨A, B, C⟩ : ⟪f c, f c⟫ = ⟪v, u⟫ ∧ ⟪v, v⟫ = ⟪f c, f c⟫ ∧ ⟪u, u⟫ = conj ⟪e c, e c⟫ := by
    nth_rw 2 [E]; rw [E']
    --> ⊢ ⟪c.sum fun z a => (starRingEnd ℂ) a • ↑(lapK (fun i => (pt (r z i)).l) (r z)) • sp fun i => pt (r z i), c.sum fun z a => (starRingEnd ℂ) a • sv (r z)⟫ = ⟪v, u⟫ ∧ ⟪v, v⟫ = ⟪c.sum fun z a => (starRingEnd ℂ) a • ↑(lapK (fun i => (pt (r z i)).l) (r z)) • sp fun i => pt (r z i), c.sum fun z a => (starRingEnd ℂ) a • ↑(lapK (fun i => (pt (r z i)).l) (r z)) • sp fun i => pt (r z i)⟫ ∧ ⟪u, u⟫ = (starRingEnd ℂ) ⟪e c, e c⟫
    nsimp [u, v, e, Finsupp.linearCombination_apply, Finsupp.sum, sum_inner, inner_sum, inner_smul_left, inner_smul_right, inner_sv, h]
    --> ⊢ True ∧ True ∧ ∑ x ∈ c.support, (starRingEnd ℂ) (c x) * ∑ x_1 ∈ c.support, (starRingEnd ℂ) ((starRingEnd ℂ) (c x_1)) * ↑(lapK (r x_1) (r x)) = (starRingEnd ℂ) (∑ x ∈ c.support, c x * ∑ x_1 ∈ c.support, (starRingEnd ℂ) (c x_1) * ↑(lapK (fun i => (x_1 i).l) fun i => (x i).l))
    simp [lapK, r, abs_sub_comm, -Complex.ofReal_prod]
  have := V.cs v u
  --> this : ‖⟪v, u⟫‖ ≤ ‖v‖ * ‖u‖
  rw [norm_eq_sqrt_re_inner (𝕜 := ℂ) v, norm_eq_sqrt_re_inner (𝕜 := ℂ) u, ← A, B, C, inner_conj_symm] at this
  --> this : ‖⟪f c, f c⟫‖ ≤ √(RCLike.re ⟪f c, f c⟫) * √(RCLike.re ⟪e c, e c⟫)
  simp only [← norm_eq_sqrt_re_inner] at this; simp at this
  --> this : ‖f c‖ ^ 2 ≤ ‖f c‖ * ‖e c‖
  nlinarith [norm_nonneg (e c)]

abbrev Op (N : ℕ) := V N →L[ℂ] V N
def Rf (y : Box N) := (exists_refl y).choose
def JJ : V N →L⋆[ℂ] V N := Rf 1
def Sh (y : Box N) : Op N := JJ.comp (Rf y)

section
variable (y z : Box N) (u v : V N)
theorem Rf_sp : Rf y (sp z) = sv fun i => Lm - (y i).l - (z i).l := (exists_refl y).choose_spec.1 z
theorem norm_Rf : ‖Rf y u‖ ≤ ‖u‖ := (exists_refl y).choose_spec.2 u
theorem Rf_comm : ⟪Rf y u, v⟫ = ⟪Rf y v, u⟫ := by
  refine V.induct₂ (B := (⟪Rf y ·, ·⟫)) (C := fun u v => ⟪Rf y v, u⟫) (fun z w => ?_) u v
  --> z w : Box N  ⊢ ⟪(Rf y) (sp z), sp w⟫ = ⟪(Rf y) (sp w), sp z⟫
  simp only [Rf_sp, inner_sv', lapK]; congr! 6; /-> x✝ : Fin N;  a✝ : x✝ ∈ univ  ⊢ (w x✝).l - (Lm - (y x✝).l - (z x✝).l) = (z x✝).l - (Lm - (y x✝).l - (w x✝).l) -/ ring

theorem JJ_comm : ⟪JJ u, v⟫ = ⟪JJ v, u⟫ := Rf_comm ..
theorem JJ_sv (z : Fin N → ℝ) : JJ (sv z) = sv fun i => Lm - z i := V.ext fun w => by
  --> ⊢ ⟪JJ (sv z), sp w⟫ = ⟪sv fun i => Lm - z i, sp w⟫
  rw [JJ_comm, JJ, Rf_sp, inner_sv']
  --> ⊢ ⟪sv fun i => Lm - (1 i).l - (w i).l, sv z⟫ = ↑(lapK (fun i => (w i).l) fun i => Lm - z i)
  have := inner_sv (fun i => pt (Lm - (w i).l)) z
  --> this : ⟪sp fun i => pt (Lm - (w i).l), sv z⟫ = ↑(lapK (fun i => (pt (Lm - (w i).l)).l) z)
  nsimp [sp, pt_l, Pi.one_apply, Pt.one_l, sub_zero] at this ⊢
  --> this : ⟪sv fun i => Lm - (w i).l, sv z⟫ = ↑(lapK (fun i => Lm - (w i).l) z)
  --> ⊢ ⟪sv fun i => Lm - (w i).l, sv z⟫ = ↑(lapK (fun i => (w i).l) fun i => Lm - z i)
  rw [this, lapK, lapK]; congr! 5; rw [abs_sub_comm]; /-> x✝ : Fin N;  a✝ : x✝ ∈ univ  ⊢ |z x✝ - (Lm - (w x✝).l)| = |(w x✝).l - (Lm - z x✝)| -/ ring_nf

theorem V.induct₁ {A B : V N → V N} (e : ∀ y, A (sp y) = B (sp y)) (u) (a : autoParam (Continuous A) StarAlgHom.map_cfc._auto_3) (b : autoParam (Continuous B) StarAlgHom.map_cfc._auto_3)
    (l : ∀ u v (c : ℂ), A u = B u → A v = B v → A (u + c • v) = B (u + c • v) := by
      simp +contextual only [map_add, map_smulₛₗ, RingHom.id_apply, Complex.conj_conj, implies_true]) : A u = B u := V.induct (isClosed_eq a b) e l u

@[simp] theorem JJ_JJ : JJ (JJ u) = u := V.induct₁ (A := fun u => JJ (JJ u)) (B := (·)) (by simp [JJ_sv]) u
@[simp] theorem norm_JJ : ‖JJ u‖ = ‖u‖ := (norm_Rf ..).antisymm (congr(‖$(JJ_JJ u)‖).ge.trans (norm_Rf ..))
theorem norm_Sh : ‖Sh y u‖ ≤ ‖u‖ := (norm_JJ _).trans_le (norm_Rf ..)
theorem Sh_symm : ⟪JJ (Sh y u), v⟫ = ⟪JJ u, Sh y v⟫ := by rw [JJ_comm u]; /-> ⊢ ⟪JJ ((Sh y) u), v⟫ = ⟪JJ ((Sh y) v), u⟫ -/ simpa [Sh] using Rf_comm ..
theorem Sh_sp : Sh y (sp z) = sv fun i => (y i).l + (z i).l := by simp [Sh, Rf_sp, JJ_sv, sub_sub]
attribute [irreducible] JJ Sh

theorem Sh_sv (z : Fin N → ℝ) (p : autoParam (∀ i, 0 ≤ z i) cfc_id._auto_1) : Sh y (sv z) = sv fun i => (y i).l + z i := V.ext fun w => by
  --> ⊢ ⟪(Sh y) (sv z), sp w⟫ = ⟪sv fun i => (y i).l + z i, sp w⟫
  rw [sv_clamp z, map_smul, Sh_sp]
  --> ⊢ ⟪↑(lapK (fun i => (pt (z i)).l) z) • sv fun i => (y i).l + (pt (z i)).l, sp w⟫ = ⟪sv fun i => (y i).l + z i, sp w⟫
  simp only [inner_smul_left, inner_sv', Complex.conj_ofReal, ← Complex.ofReal_mul, lapK, ← prod_mul_distrib, ← Real.exp_add, pt_l']
  --> ⊢ ↑(∏ x, exp (-(|max 0 (min Lm (z x)) - z x| / 2) + -(|(w x).l - ((y x).l + max 0 (min Lm (z x)))| / 2))) = ↑(∏ x, exp (-(|(w x).l - ((y x).l + z x)| / 2)))
  congr! 3 with i; have := p i; have := Pt.l.nn (y i); have := Pt.l.le (w i); have := Lm.pos; /-> i : Fin N;  a✝ : i ∈ univ;  this✝² : 0 ≤ z i;  this✝¹ : 0 ≤ (y i).l;  this✝ : (w i).l ≤ Lm;  this : 0 < Lm  ⊢ -(|max 0 (min Lm (z i)) - z i| / 2) + -(|(w i).l - ((y i).l + max 0 (min Lm (z i)))| / 2) = -(|(w i).l - ((y i).l + z i)| / 2) -/ grind

theorem Sh_comm : Sh y (Sh z u) = Sh z (Sh y u) :=
  V.induct₁ (A := fun u => Sh y (Sh z u)) (B := fun u => Sh z (Sh y u)) (fun _ => by nsimp [Sh_sv, add_left_comm]) u
@[simp] theorem Sh_s0 : Sh y s0 = sp y := by rw [Sh_sp]; /-> ⊢ (sv fun i => (y i).l + Pt.l 1) = sp y -/ simp
@[simp] theorem norm_sp : ‖sp y‖ = 1 := by rw [norm_eq_sqrt_re_inner (𝕜 := ℂ), inner_sv]; /-> ⊢ √(RCLike.re ↑(lapK (fun i => (y i).l) fun i => (y i).l)) = 1 -/ simp [lapK]

theorem CN.sh : CN fun y => ⟪u, Sh y v⟫ := by
  have m : Measurable fun y => ⟪u, Sh y v⟫ := by
    induction v using V.induct with
    --> ⊢ IsClosed {u_1 | Measurable fun y => ⟪u, (Sh y) u_1⟫}
    | c => exact IsSeqClosed.isClosed fun _ _ m l => measurable_of_tendsto_metrizable m (tendsto_pi_nhds.2 fun y => l.app (⟪u, Sh y ·⟫) (by fun_prop))
    --> z : Box N  ⊢ Measurable fun y => ⟪u, (Sh y) (sp z)⟫
    | b z => simp only [Sh_sp]; /-> ⊢ Measurable fun y => ⟪u, sv fun i => (y i).l + (z i).l⟫ -/ exact measurable_of_re_im (CN.re (by nice)).1 (CN.im (by nice)).1
    --> w : V N;  c : ℂ;  a : Measurable fun y => ⟪u, (Sh y) v⟫;  b : Measurable fun y => ⟪u, (Sh y) w⟫
    --> ⊢ Measurable fun y => ⟪u, (Sh y) (v + c • w)⟫
    | l v w c a b => simp only [map_add, map_smul, inner_add_right, inner_smul_right]; /-> ⊢ Measurable fun y => ⟪u, (Sh y) v⟫ + c * ⟪u, (Sh y) w⟫ -/ fun_prop
  have b (y) : ‖⟪u, Sh y v⟫‖ ≤ ‖u‖ * ‖v‖ := by grw [V.cs, norm_Sh]
  exact ⟨⟨by fun_prop, _, fun y => (Complex.abs_re_le_norm _).trans (b y)⟩, by fun_prop, _, fun y => (Complex.abs_im_le_norm _).trans (b y)⟩
end

/-- `A` behaves like a mixture of shifts with total variation at most `B`. -/
structure TV (A : Op N) (B : ℝ) : Prop where
  out : ∀ u v u' v' M, (∀ y, ‖⟪u, Sh y v⟫ - ⟪u', Sh y v'⟫‖ ≤ M) → ‖⟪u, A v⟫ - ⟪u', A v'⟫‖ ≤ B * M

namespace TV
variable {A A' : Op N} {B B' : ℝ} (h : TV A B) (k : TV A' B') (u v : V N)
theorem sh (y : Box N) : TV (Sh y) 1 := ⟨by simp +contextual⟩
theorem zero : TV (0 : Op N) 0 := ⟨by simp⟩
include h
theorem nn : 0 ≤ B := by simpa using h.1 0 0 0 0 1
theorem mono (l : B ≤ B') : TV A B' := ⟨fun _ _ _ _ M b => by have := (norm_nonneg _).trans (b 1); /-> this : 0 ≤ M  ⊢ ‖⟪x✝³, A x✝²⟫ - ⟪x✝¹, A x✝⟫‖ ≤ B' * M -/ grw [h.1 _ _ _ _ M b, l]⟩
theorem smul (c : ℂ) : TV (c • A) (‖c‖ * B) := ⟨fun _ _ _ _ M b => by simp [inner_smul_right, ← mul_sub]; /-> ⊢ ‖c‖ * ‖⟪x✝³, A x✝²⟫ - ⟪x✝¹, A x✝⟫‖ ≤ ‖c‖ * B * M -/ grw [h.1 _ _ _ _ M b, mul_assoc]⟩
theorem norm : ‖A v‖ ≤ B * ‖v‖ := by
  have := h.1 (A v) v 0 0 (‖A v‖ * ‖v‖) fun y => by simp; /-> y : Box N  ⊢ ‖⟪A v, (Sh y) v⟫‖ ≤ ‖A v‖ * ‖v‖ -/ grw [V.cs, norm_Sh]
  --> this : ‖⟪A v, A v⟫ - ⟪0, A 0⟫‖ ≤ B * (‖A v‖ * ‖v‖)
  simp at this; /-> this : ‖A v‖ ^ 2 ≤ B * (‖A v‖ * ‖v‖) -/ nlinarith [mul_nonneg h.nn (norm_nonneg v)]
theorem norm₀ : ‖A s0‖ ≤ B := by simpa using h.norm s0
theorem comm_sh (y) : A (Sh y v) = Sh y (A v) := ext_inner_left ℂ fun u => by
  --> ⊢ ⟪u, A ((Sh y) v)⟫ = ⟪u, (Sh y) (A v)⟫
  simpa [sub_eq_zero, Sh_symm, Sh_comm y] using h.1 u (Sh y v) (JJ (Sh y (JJ u))) v 0
theorem symm : ⟪JJ (A u), v⟫ = ⟪JJ u, A v⟫ := by
  refine V.induct₂ (B := fun u v => ⟪JJ (A u), v⟫) (C := fun u v => ⟪JJ u, A v⟫) (fun y z => ?_) u v
  --> y z : Box N  ⊢ ⟪JJ (A (sp y)), sp z⟫ = ⟪JJ (sp y), A (sp z)⟫
  rw [JJ_comm (sp y), ← Sh_s0 y, ← Sh_s0 z]; /-> ⊢ ⟪JJ (A ((Sh y) s0)), (Sh z) s0⟫ = ⟪JJ (A ((Sh z) s0)), (Sh y) s0⟫ -/ simp only [h.comm_sh, Sh_symm, Sh_comm y]
include k
theorem comm : A (A' v) = A' (A v) := by
  refine V.induct₁ (A := fun v => A (A' v)) (B := fun v => A' (A v)) (fun y => ?_) v
  --> y : Box N  ⊢ A (A' (sp y)) = A' (A (sp y))
  suffices JJ (A (A' s0)) = JJ (A' (A s0)) by rw [← Sh_s0]; /-> this : JJ (A (A' s0)) = JJ (A' (A s0))  ⊢ A (A' ((Sh y) s0)) = A' (A ((Sh y) s0)) -/ simpa only [h.comm_sh, k.comm_sh, JJ_JJ] using congr(Sh y (JJ $this))
  refine V.ext fun z => ?_
  --> z : Box N  ⊢ ⟪JJ (A (A' s0)), sp z⟫ = ⟪JJ (A' (A s0)), sp z⟫
  rw [← Sh_s0 z, h.symm, h.comm_sh, ← Sh_symm, JJ_comm, ← k.comm_sh, ← k.symm]
theorem add : TV (A + A') (B + B') := ⟨fun _ _ _ _ M b => by
  --> ⊢ ‖⟪x✝³, (A + A') x✝²⟫ - ⟪x✝¹, (A + A') x✝⟫‖ ≤ (B + B') * M
  simp [inner_add_right, add_sub_add_comm]; /-> ⊢ ‖⟪x✝³, A x✝²⟫ - ⟪x✝¹, A x✝⟫ + (⟪x✝³, A' x✝²⟫ - ⟪x✝¹, A' x✝⟫)‖ ≤ (B + B') * M -/ grw [norm_add_le, h.1 _ _ _ _ M b, k.1 _ _ _ _ M b, add_mul]⟩
omit h k
theorem sum {s : Finset ι} {A : ι → Op N} {B : ι → ℝ} (h : ∀ i ∈ s, TV (A i) (B i)) : TV (∑ i ∈ s, A i) (∑ i ∈ s, B i) := by
  induction s using Finset.cons_induction <;> simp_all [zero, add]
end TV

/-- A bounded and weakly measurable family of operators. -/
structure ON (A : X → Op N) : Prop where
  cn : ∀ u v, CN fun x => ⟪u, A x v⟫
  bdd : ∃ C, ∀ x v, ‖A x v‖ ≤ C * ‖v‖

theorem CN.inner' {A : X → Op N} {u v} (h : ON A) : CN fun x => ⟪u, A x v⟫ := h.1 u v
protected theorem ON.Sh {y : X → Box N} (m : Measurable y) : ON fun x => Sh (y x) := ⟨fun u v => (CN.sh u v).last m, 1, by simp [norm_Sh]⟩
theorem ON.hAdd {A B : X → Op N} : ON A → ON B → ON fun x => A x + B x
  | ⟨_, C, a⟩, ⟨_, D, b⟩ => ⟨by simp [inner_add_right]; nice, C + D, fun _ _ => (norm_add_le_of_le (a ..) (b ..)).trans (add_mul ..).ge⟩
theorem ON.hSMul {A : X → Op N} {w : X → ℂ} (n : CN w) : ON A → ON fun x => w x • A x
  | ⟨_, C, a⟩ => let ⟨D, _, b⟩ := (Norm.norm.nice n).bound
    ⟨by simp [inner_smul_right]; nice, D * C, fun _ _ => by simp [norm_smul] at b ⊢; /-> b : ∀ (x : X), ‖w x‖ ≤ D  ⊢ ‖w x✝¹‖ * ‖(A x✝¹) x✝‖ ≤ D * C * ‖x✝‖ -/ grw [b, a, mul_assoc]⟩

theorem exists_oint (μ : SM X) (A : X → Op N) : ∃ B : Op N, Pos μ → ON A → ∀ u v, ⟪u, B v⟫ = μ.C fun x => ⟪u, A x v⟫ := by
  by_cases h : Pos μ ∧ ON A; swap; /-> h : ¬(Pos μ ∧ ON A) -/ exact ⟨0, by tauto⟩
  --> h : Pos μ ∧ ON A
  obtain ⟨_, _, C, b⟩ := h
  --> left✝ : Pos μ;  cn✝ : ∀ (u v : V N), CN fun x => ⟪u, (A x) v⟫;  C : ℝ
  --> b : ∀ (x : X) (v : V N), ‖(A x) v‖ ≤ C * ‖v‖
  refine ⟨InnerProductSpace.continuousLinearMapOfBilin ((LinearMap.mk₂'ₛₗ (starRingEnd ℂ) (.id ℂ) (fun v u => conj (μ.C fun x => ⟪u, A x v⟫))
    ?_ ?_ ?_ ?_).mkContinuous₂ (μ fun _ => C) fun v u => ?_), fun _ _ u v => by rw [← inner_conj_symm, InnerProductSpace.continuousLinearMapOfBilin_apply]; /-> x✝ : ON A;  u v : V N  ⊢ (starRingEnd ℂ) ((((LinearMap.mk₂'ₛₗ (starRingEnd ℂ) (RingHom.id ℂ) (fun v u => (starRingEnd ℂ) (μ.C fun x => ⟪u, (A x) v⟫)) ?m.132 ?m.133 ?m.134 ?m.135).mkContinuous₂ (↑μ fun x => C) ⋯) v) u) = μ.C fun x => ⟪u, (A x) v⟫ -/ exact Complex.conj_conj _⟩
  --> ⊢ ∀ (m₁ m₂ n : V N), (starRingEnd ℂ) (μ.C fun x => ⟪n, (A x) (m₁ + m₂)⟫) = (starRingEnd ℂ) (μ.C fun x => ⟪n, (A x) m₁⟫) + (starRingEnd ℂ) (μ.C fun x => ⟪n, (A x) m₂⟫)
  all_goals simp [inner_add_left, inner_add_right, inner_smul_left, inner_smul_right]
  --> ⊢ ∀ (c : ℂ) (m n : V N), (starRingEnd ℂ) (μ.C fun x => ⟪n, (A x) m⟫) * c = c * (starRingEnd ℂ) (μ.C fun x => ⟪n, (A x) m⟫)
  · simp [mul_comm]
  --> v u : V N  ⊢ ‖μ.C fun x => ⟪u, (A x) v⟫‖ ≤ (↑μ fun x => C) * ‖v‖ * ‖u‖
  simp only [← μ.e_mulc]; /-> ⊢ ‖μ.C fun x => ⟪u, (A x) v⟫‖ ≤ ↑μ fun x => C * ‖v‖ * ‖u‖ -/ exact μ.c_le fun x => by grw [V.cs, b, mul_comm]

@[irreducible] def oint (μ : SM X) (A : X → Op N) : Op N := (exists_oint μ A).choose

section
variable (μ : SM X) [Pos μ] {A : X → Op N} {u v : V N}
theorem inner_oint (h : autoParam (ON A) cfc_id._auto_1) : ⟪u, oint μ A v⟫ = μ.C fun x => ⟪u, A x v⟫ := by rw [oint]; /-> ⊢ ⟪u, ⋯.choose v⟫ = μ.C fun x => ⟪u, (A x) v⟫ -/ exact (exists_oint μ A).choose_spec ‹_› h u v

theorem TV.oint {B : X → ℝ} (h : ∀ x, TV (A x) (B x)) (_ : autoParam (ON A) cfc_id._auto_1) (_ : autoParam (Nice B) cfc_id._auto_1) : TV (oint μ A) (μ B) := ⟨fun _ _ _ _ M b => by
  --> ⊢ ‖⟪x✝³, (_root_.oint μ A) x✝²⟫ - ⟪x✝¹, (_root_.oint μ A) x✝⟫‖ ≤ ↑μ B * M
  rw [inner_oint μ, inner_oint μ, ← μ.c_sub, ← μ.e_mulc]; /-> ⊢ ‖μ.C fun x => ⟪x✝³, (A x) x✝²⟫ - ⟪x✝¹, (A x) x✝⟫‖ ≤ ↑μ fun x => B x * M -/ exact μ.c_le fun x => (h x).1 _ _ _ _ M b⟩
end

/-- The mixture of shifts given by the measure `w μ`. -/
def mixOp (μ : SM (Box N)) (w : Box N → ℝ) : Op N := oint μ fun y => (w y : ℂ) • Sh y

theorem mixOp_sv (μ : SM (Box N)) [Pos μ] (w : Box N → ℝ) (z) (_ : autoParam (∀ i, 0 ≤ z i) cfc_id._auto_1) (_ : autoParam (Nice w) cfc_id._auto_1) :
    mixOp μ w (sv z) = vec fun x => μ fun y => w y * ∏ i, sg ((y i).l + z i) (x i) := ext_inner_left ℂ fun u => by
  --> ⊢ ⟪u, (mixOp μ w) (sv z)⟫ = ⟪u, vec fun x => ↑μ fun y => w y * ∏ i, sg ((y i).l + z i) (x i)⟫
  rw [← inner_int μ, mixOp, inner_oint μ]; /-> ⊢ (μ.C fun x => ⟪u, (↑(w x) • Sh x) (sv z)⟫) = μ.C fun y => ⟪u, vec fun x => w y * ∏ i, sg ((y i).l + z i) (x i)⟫ -/ nsimp [vec_cmul, smul_apply, Sh_sv]

theorem op_int (A : Op N) (μ : SM Y) {k k' : Y → Box N → ℝ} (e : ∀ y, A (vec (k y)) = vec (k' y)) (_ : autoParam (Nice₂ k) cfc_id._auto_1) (_ : autoParam (Nice₂ k') cfc_id._auto_1) :
    A (vec fun x => μ (k · x)) = vec fun x => μ (k' · x) := ext_inner_left ℂ fun u => by
  --> ⊢ ⟪u, A (vec fun x => ↑μ fun x_1 => k x_1 x)⟫ = ⟪u, vec fun x => ↑μ fun x_1 => k' x_1 x⟫
  rw [← A.adjoint_inner_left, ← inner_int μ, ← inner_int μ]; /-> ⊢ (μ.C fun y => ⟪(ContinuousLinearMap.adjoint A) u, vec (k y)⟫) = μ.C fun y => ⟪u, vec (k' y)⟫ -/ simp only [A.adjoint_inner_left, e]

theorem JJ_int (μ : SM Y) {k k' : Y → Box N → ℝ} (e : ∀ y, JJ (vec (k y)) = vec (k' y)) (_ : autoParam (Nice₂ k) cfc_id._auto_1) (_ : autoParam (Nice₂ k') cfc_id._auto_1) :
    JJ (vec fun x => μ (k · x)) = vec fun x => μ (k' · x) := ext_inner_right ℂ fun u => by
  --> ⊢ ⟪JJ (vec fun x => ↑μ fun x_1 => k x_1 x), u⟫ = ⟪vec fun x => ↑μ fun x_1 => k' x_1 x, u⟫
  rw [JJ_comm, ← inner_int μ, ← inner_conj_symm, ← inner_int μ, μ.c_conj]; /-> ⊢ (μ.C fun y => ⟪JJ u, vec (k y)⟫) = μ.C fun x => (starRingEnd ℂ) ⟪u, vec (k' x)⟫ -/ simp only [JJ_comm u, e, inner_conj_symm]

/-- `JJ (back l u)` is the reflection of `u` about `l / 2`. -/
def back (l : ℝ) : Op N := Sh fun _ => pt (Lm - l)

theorem JJ_mix (μ ν : SM (Box N)) [Pos μ] [Pos ν] (v w : Box N → ℝ) {l : ℝ} (_ : autoParam (0 ≤ l) cfc_id._auto_1) (_ : autoParam (l ≤ Lm) cfc_id._auto_1) (_ : autoParam (Nice v) cfc_id._auto_1) (_ : autoParam (Nice w) cfc_id._auto_1) :
    JJ (back l (mixOp μ v (mixOp ν w s0))) = vec fun x => ν fun z => w z * μ fun y => v y * ∏ i, sg (l - (y i).l - (z i).l) (x i) := by
  rw [mixOp_sv .., op_int (mixOp μ v) ν (k' := fun z x => w z * μ fun y => v y * ∏ i, sg ((y i).l + ((z i).l + Pt.l 1)) (x i))
    fun z => by rw [vec_cmul, map_smul, mixOp_sv .., ← vec_cmul]]
  --> ⊢ JJ ((back l) (vec fun x => ↑ν fun x_1 => w x_1 * ↑μ fun y => v y * ∏ i, sg ((y i).l + ((x_1 i).l + Pt.l 1)) (x i))) = …
  simp only [← SM.e_cmul, ← mul_assoc]
  --> ⊢ JJ ((back l) (vec fun x => ↑ν fun x_1 => ↑μ fun x_2 => w x_1 * v x_2 * ∏ i, sg ((x_2 i).l + ((x_1 i).l + Pt.l 1)) (x i))) = vec fun x => ↑ν fun z => ↑μ fun x_1 => w z * v x_1 * ∏ i, sg (l - (x_1 i).l - (z i).l) (x i)
  refine (congrArg JJ (op_int (back l) (ν.prod μ) (k := fun p x => w p.1 * v p.2 * ∏ i, sg ((p.2 i).l + ((p.1 i).l + Pt.l 1)) (x i))
    (k' := fun p x => w p.1 * v p.2 * ∏ i, sg ((pt (Lm - l)).l + ((p.2 i).l + ((p.1 i).l + Pt.l 1))) (x i))
    fun p => by rw [vec_cmul, map_smul, back, Sh_sv .., ← vec_cmul])).trans
    (JJ_int (ν.prod μ) (k' := fun p x => w p.1 * v p.2 * ∏ i, sg (l - (p.2 i).l - (p.1 i).l) (x i)) fun p => ?_)
  --> p : Box N × Box N
  --> ⊢ JJ (vec fun x => w p.1 * v p.2 * ∏ i, sg ((pt (Lm - l)).l + ((p.2 i).l + ((p.1 i).l + Pt.l 1))) (x i)) = vec fun x => w p.1 * v p.2 * ∏ i, sg (l - (p.2 i).l - (p.1 i).l) (x i)
  rw [vec_cmul, vec_cmul, map_smulₛₗ, JJ_sv, pt_l, Complex.conj_ofReal]; simp only [Pt.one_l]; /-> ⊢ (↑(w p.1 * v p.2) • sv fun i => Lm - (Lm - l + ((p.2 i).l + ((p.1 i).l + 0)))) = ↑(w p.1 * v p.2) • vec fun x => … -/ ring_nf

/-- The tensor power of the measure `w μ`. -/
def tpow (N) (μ : SM Pt) (w : Pt → ℝ) : Op N := mixOp (pro fun _ => μ) fun y => ∏ i, w (y i)

variable (μ ν : SM Pt) [Pos μ] [Pos ν] (v w : Pt → ℝ)

theorem tpow_s0 (_ : autoParam (Nice w) cfc_id._auto_1) : tpow N μ w s0 = tp fun _ x => μ fun y => w y * sg y.l x := by
  rw [tpow, mixOp_sv ..]; congr! 2; rw [← pro_prod ..]; /-> x✝ : Box N  ⊢ (↑(pro fun x => μ) fun y => (∏ i, w (y i)) * ∏ i, sg ((y i).l + ((fun x => 1) i).l) (x✝ i)) = ↑(pro fun i => μ) fun x => ∏ i, w (x i) * sg (x i).l (x✝ i) -/ simp [prod_mul_distrib]

theorem JJ_tpow {l : ℝ} (_ : autoParam (0 ≤ l) cfc_id._auto_1) (_ : autoParam (l ≤ Lm) cfc_id._auto_1) (_ : autoParam (Nice v) cfc_id._auto_1) (_ : autoParam (Nice w) cfc_id._auto_1) :
    JJ (back l (tpow N μ v (tpow N ν w s0))) = tp fun _ x => ν fun z => w z * μ fun y => v y * sg (l - y.l - z.l) x := by
  rw [tpow, tpow, JJ_mix ..]; congr! 2; rw [← pro_prod ..]; pw z; rw [prod_mul_distrib, ← pro_prod ..]; /-> x✝ z : Box N  ⊢ ((∏ i, w (z i)) * ↑(pro fun x => μ) fun y => (∏ i, v (y i)) * ∏ i, sg (l - (y i).l - (z i).l) (x✝ i)) = (∏ x, w (z x)) * ↑(pro fun x => μ) fun x => ∏ i, v (x i) * sg (l - (x i).l - (z i).l) (x✝ i) -/ simp only [prod_mul_distrib]

theorem TV.tpow (_ : autoParam (Nice w) cfc_id._auto_1) : TV (tpow N μ w) (μ (|w ·|) ^ N) :=
  (TV.oint _ fun y => (TV.sh y).smul _).mono (by simp [pro_prod (fun _ : Fin N => μ) fun _ x => |w x|])

end

section -- Chaos
/-! Poisson functionals and their chaos kernels. -/
variable {X ι : Type} [MeasurableSpace X] {t z p V : ℝ} {s φ : Pt → ℝ} {f g k Φ Ψ Γ Γ' W : List Pt → ℝ} {j N : ℕ}

/-- The intensity `t dx`. -/
def tdx (t : ℝ) : SM Pt := dl.dens fun x => |t| * √x.v ^ 2
instance : Pos (tdx t) := SM.pos_dens ..
theorem tdx_apply (p : autoParam (0 ≤ t) cfc_id._auto_1) : tdx t φ = dl fun x => t * √x.v ^ 2 * φ x := by simp only [tdx, SM.dens_apply, abs_of_nonneg p]
theorem tdx_leb (_ : autoParam (0 ≤ t) cfc_id._auto_1) (_ : autoParam (Nice φ) cfc_id._auto_1) : tdx t φ = t * leb φ := by rw [tdx_apply, leb_dl]; /-> ⊢ (↑dl fun x => t * √x.v ^ 2 * φ x) = t * ↑dl fun x => x.v * φ x -/ nsimp [Real.sq_sqrt, mul_assoc, SM.e_cmul]
attribute [irreducible] tdx

def cha (t : ℝ) (s : Pt → ℝ) (ξ : List Pt) : ℝ := exp (tdx t s) * chr (1 - s ·) ξ
abbrev iiK (t : ℝ) := sift (exW (tdx t) (chr fun x => (√x.v)⁻¹)) (fun _ => 1) fun x => -(√x.v)⁻¹
abbrev gmK' (t : ℝ) (s : Pt → ℝ) := sift (exW (tdx t) (chr fun x => s x / √x.v)) (fun x => √x.v * s x) (1 - s ·)
/-- The functional with the kernel `k`. -/
def II (t : ℝ) (k : List Pt → ℝ) (ξ : List Pt) : ℝ := iiK t ξ k
/-- The kernel of `cha t s * II t k`. -/
def Gm (t : ℝ) (s : Pt → ℝ) (k : List Pt → ℝ) (ξ : List Pt) : ℝ := gmK' t s ξ k

theorem II_chr (ξ) (_ : autoParam (Nice φ) cfc_id._auto_1) : iiK t ξ (chr φ) = cha t (fun x => φ x / √x.v) ξ := by
  rw [sift_chr, exW_chr _]; /-> ⊢ exp (↑(tdx t) fun x => (√x.v)⁻¹ * φ x) * chr (fun x => 1 + -(√x.v)⁻¹ * φ x) ξ = cha t (fun x => φ x / √x.v) ξ -/ simp only [cha, neg_mul, div_eq_inv_mul, sub_eq_add_neg]
theorem Gm_chr (ξ) (_ : autoParam (Nice s) cfc_id._auto_1) (_ : autoParam (Nice φ) cfc_id._auto_1) :
    gmK' t s ξ (chr φ) = exp (tdx t fun x => s x / √x.v * φ x) * chr (fun x => √x.v * s x + (1 - s x) * φ x) ξ := by rw [sift_chr, exW_chr _]

theorem ec_mul {a b : ℝ} {l} : exp a * chr s l * (exp b * chr φ l) = exp (a + b) * chr (fun x => s x * φ x) l := by rw [Real.exp_add, ← chr_mul]; /-> ⊢ exp a * chr s l * (exp b * chr φ l) = exp a * exp b * (chr s l * chr φ l) -/ ring
theorem poi_ec {a : ℝ} (_ : autoParam (Nice φ) cfc_id._auto_1) : poi (tdx t) (fun l => exp a * chr φ l) = exp (a + tdx t (φ · - 1)) := by rw [SM.e_cmul, poi_chr _, Real.exp_add]
theorem poi_cha (_ : autoParam (Nice s) cfc_id._auto_1) : poi (tdx t) (fun ξ => cha t s ξ) = 1 := (poi_ec (by nice)).trans (by simp)
theorem fock_comm : fock z f g = fock z g f := by simp only [fock, mul_comm]
theorem fock_lin : IsLin (fock z f) := by constructor <;> intros <;> unfold fock <;> pw l <;> ring
theorem fock_lin' : IsLin (fock z · f) := by simpa only [fock_comm (g := f)] using fock_lin
theorem fock_chr (_ : autoParam (Nice s) cfc_id._auto_1) (_ : autoParam (Nice φ) cfc_id._auto_1) : fock z (chr s) (chr φ) = exp (dl fun x => z * (s x * φ x)) := by
  nsimp [fock, ← chr_const, chr_mul, ex_chr]
theorem fock_int (a : SM X) {k : X → List Pt → ℝ} (_ : autoParam (Tmp₁ f) cfc_id._auto_1) (_ : autoParam (Tmp₂ k) cfc_id._auto_1) : fock z f (fun l => a (k · l)) = a fun x => fock z f (k x) := by
  simp only [fock, ← a.e_cmul]; /-> ⊢ (↑(ex dl) fun l => ↑a fun x => z ^ l.length * (f l * k x l)) = ↑a fun x => ↑(ex dl) fun l => z ^ l.length * (f l * k x l) -/ rw [ex_swap ..]
theorem fock.nn (_ : 0 ≤ z) (_ : Tmp₁ f) : 0 ≤ fock z f f := (fock_hasSum z).nonneg (by nice)
theorem fock_fin (n) (h : ∀ l, n ≤ l.length → g l = 0) (_ : autoParam (Tmp₁ f) cfc_id._auto_1) (_ : autoParam (Tmp₁ g) cfc_id._auto_1) : fock z f g = ∑ j ∈ range n, z ^ j / j.factorial * ip j f g :=
  (fock_hasSum z).unique (hasSum_sum_of_ne_finset_zero (by simp +contextual [ip, iid, h]))
theorem ip_zero : ip 0 f g = f [] * g [] := iid_zero _
theorem iid_one (μ : SM X) [Pos μ] {f} (_ : autoParam (Tmp₁ f) cfc_id._auto_1) : iid μ 1 f = μ (f [·]) := by simp [iid_succ μ 0 (Tmp.temp (Φ := f))]

section
variable [Fintype ι] [DecidableEq ι]
theorem Form.fock (z : ℝ) (Φ : List Pt → ℝ) (κ : ι → List Pt → SM (List Pt)) (_ : autoParam (Tmp₁ Φ) cfc_id._auto_1)
    (h : autoParam (∀ i (k : ℕ → List Pt → ℝ), Nice₂ k → Tmp (·.2) fun p : _ × _ => κ i p.2 (k p.1)) cfc_id._auto_1) : Form fun k => fock z Φ fun ξ => ∏ i, κ i ξ (k i) := by
  simpa only [_root_.fock, ex_apply, mul_assoc] using (Form.poi dl (fun l => z ^ l.length * Φ l) κ (by nice) h).cmul _

def wgt (a θ b : ℝ) (n : ℕ) : ℝ := a * θ ^ n + b * dlt n 1

theorem sum_wgt (a θ b) (φ : ι → ℝ) : ∑ B, wB (wgt a θ b) B * ∏ i ∈ B, φ i = a * (∏ i, (1 + θ * φ i) - 1) + b * ∑ i, φ i := by
  trans a * (∑ B, ∏ i ∈ B, θ * φ i - ∑ B : Finset ι, if B = ∅ then 1 else 0) + b * ∑ B, if #B = 1 then ∏ i ∈ B, φ i else 0
  --> ⊢ … = a * (∑ B, ∏ i ∈ B, θ * φ i - ∑ B, if B = ∅ then 1 else 0) + b * ∑ B, if #B = 1 then ∏ i ∈ B, φ i else 0
  · pw B; by_cases h : B = ∅ <;> simp [wB, wgt, dlt, h, prod_mul_distrib]; /-> B : Finset ι;  hB : B ∈ univ;  h : ¬B = ∅  ⊢ (a * θ ^ #B + if #B = 1 then b else 0) * ∏ i ∈ B, φ i = a * (θ ^ #B * ∏ i ∈ B, φ i) + if #B = 1 then b * ∏ i ∈ B, φ i else 0 -/ split <;> ring
  --> ⊢ (a * (∑ B, ∏ i ∈ B, θ * φ i - ∑ B, if B = ∅ then 1 else 0) + b * ∑ B, if #B = 1 then ∏ i ∈ B, φ i else 0) = …
  simp [prod_one_add, ← sum_filter, powersetCard_one]

/-- The weights for moments under `cha t s`. -/
def wtS (t : ℝ) (s : Pt → ℝ) (n : ℕ) (x : Pt) : ℝ := wgt (t * √x.v ^ 2 * (1 - s x)) (-(√x.v)⁻¹) (t * √x.v) n
def MoW (W : ℕ → Pt → ℝ) (k : ι → List Pt → ℝ) : ℝ := Mo (fun B x => wB (W · x) B) 0 k

theorem poi_II (k : ι → List Pt → ℝ) (_ : autoParam (0 ≤ t) cfc_id._auto_1) (_ : autoParam (Nice s) cfc_id._auto_1) (_ : autoParam (∀ i, Nice (k i)) cfc_id._auto_1) (_ : autoParam (∀ i, Sy (k i)) cfc_id._auto_1) :
    poi (tdx t) (fun ξ => cha t s ξ * ∏ i, II t (k i) ξ) = MoW (wtS t s) k := by
  refine (Form.poi _ _ fun _ => iiK t).ext (Mo.form ..) (fun φ _ => ?_) k
  --> φ : ι → Pt → ℝ;  x✝ : ∀ (i : ι), Nice (φ i)
  --> ⊢ (↑(poi (tdx t)) fun ξ => cha t s ξ * ∏ i, ↑(iiK t ξ) ((fun i => chr (φ i)) i)) = Mo (fun B x => wB (fun x_1 => wtS t s x_1 x) B) 0 fun i => chr (φ i)
  nsimp [II_chr, cha, prod_mul_distrib, ← Real.exp_sum, chr_prod, ec_mul, poi_ec, Mo_chr, ab_zero, wtS, sum_wgt, tdx_apply]
  --> ⊢ exp (((↑dl fun x => t * √x.v ^ 2 * s x) + ∑ x, ↑dl fun x_1 => t * √x_1.v ^ 2 * (φ x x_1 / √x_1.v)) + ↑dl fun x => t * √x.v ^ 2 * ((1 - s x) * ∏ i, (1 - φ i x / √x.v) - 1)) = exp (↑dl fun x => t * √x.v ^ 2 * (1 - s x) * (∏ i, (1 + -(√x.v)⁻¹ * φ i x) - 1) + t * √x.v * ∑ i, φ i x)
  congr 1; pw x; simp only [neg_mul, ← sub_eq_add_neg, ← div_eq_inv_mul, ← mul_sum, ← sum_div]; /-> x : Pt  ⊢ t * √x.v ^ 2 * s x + t * √x.v ^ 2 * ((∑ i, φ i x) / √x.v) + … = t * √x.v ^ 2 * (1 - s x) * (∏ x_1, (1 - φ x_1 x / √x.v) - 1) + t * √x.v * ∑ i, φ i x -/ field
end

theorem sum_two (w : ℕ → ℝ) (φ : Fin 2 → ℝ) : ∑ B, wB w B * ∏ i ∈ B, φ i = w 1 * (φ 0 + φ 1) + w 2 * (φ 0 * φ 1) := by
  rw [show (univ : Finset (Finset (Fin 2))) = {∅, {0}, {1}, {0, 1}} by decide]; simp +decide [wB]; /-> ⊢ w 1 * φ 0 + (w 1 * φ 1 + w 2 * (φ 0 * φ 1)) = w 1 * (φ 0 + φ 1) + w 2 * (φ 0 * φ 1) -/ ring

theorem nice_two (a : Nice f ∧ Sy f) (b : Nice g ∧ Sy g) : (∀ i, Nice (![f, g] i)) ∧ ∀ i, Sy (![f, g] i) := by simp [*]

theorem fock_Mo (_ : autoParam (Nice f) cfc_id._auto_1) (_ : autoParam (Sy f) cfc_id._auto_1) (_ : autoParam (Nice g) cfc_id._auto_1) (_ : autoParam (Sy g) cfc_id._auto_1) : fock z f g = MoW (fun n _ => dlt n 2 * z) ![f, g] := by
  refine Eq.trans (by simp [fock]) ((Form.fock z (fun _ => 1) fun _ => .dirac).ext (Mo.form ..) (fun φ _ => ?_) ![f, g] (by simp [*]) (by simp [*]))
  --> φ : Fin (Nat.succ 0).succ → Pt → ℝ;  x✝ : ∀ (i : Fin (Nat.succ 0).succ), Nice (φ i)
  --> ⊢ (fock z (fun x => 1) fun ξ => ∏ i, ↑(SM.dirac ξ) ((fun i => chr (φ i)) i)) = Mo (fun B x => wB (fun x_1 => (fun n x => dlt n 2 * z) x_1 x) B) 0 fun i => chr (φ i)
  rw [Mo_chr .., ab_zero]; /-> ⊢ … = exp (↑dl fun x => ∑ B, … * ∏ i ∈ B, φ i x) -/ simpa [sum_two, dlt, fock] using fock_chr (z := z) (s := φ 0) (φ := φ 1)

def wtG (t z : ℝ) (s : Pt → ℝ) (n : ℕ) (x : Pt) : ℝ := if n = 1 then √x.v * s x * (t + z * (1 - s x)) else z * (1 - s x) ^ 2

theorem fock_Gm (_ : autoParam (0 ≤ t) cfc_id._auto_1) (_ : autoParam (Nice s) cfc_id._auto_1) (_ : autoParam (Nice f) cfc_id._auto_1) (_ : autoParam (Sy f) cfc_id._auto_1) (_ : autoParam (Nice g) cfc_id._auto_1) (_ : autoParam (Sy g) cfc_id._auto_1) :
    fock z (Gm t s f) (Gm t s g) = exp (z * dl fun x => (√x.v * s x) ^ 2) * MoW (wtG t z s) ![f, g] := by
  refine Eq.trans (by simp [fock, Gm]) ((Form.fock z (fun _ => 1) fun _ => gmK' t s).ext ((Mo.form ..).cmul _) (fun φ _ => ?_) ![f, g] (by simp [*]) (by simp [*]))
  --> φ : Fin (Nat.succ 0).succ → Pt → ℝ;  x✝ : ∀ (i : Fin (Nat.succ 0).succ), Nice (φ i)
  --> ⊢ (fock z (fun x => 1) fun ξ => ∏ i, ↑(gmK' t s ξ) ((fun i => chr (φ i)) i)) = … * Mo (fun B x => wB (fun x_1 => wtG t z s x_1 x) B) 0 fun i => chr (φ i)
  nsimp [Mo_chr, ab_zero, sum_two, Gm_chr, Fin.prod_univ_two, ec_mul, fock_lin.cmul, show (fun _ : List Pt => 1) = chr fun _ => 1 by ext; simp, fock_chr, ← Real.exp_add, tdx_apply]
  --> ⊢ exp (((↑dl fun x => t * √x.v ^ 2 * (s x / √x.v * φ 0 x)) + ↑dl fun x => t * √x.v ^ 2 * (s x / √x.v * φ 1 x)) + ↑dl fun x => z * (1 * ((√x.v * s x + (1 - s x) * φ 0 x) * (√x.v * s x + (1 - s x) * φ 1 x)))) = exp ((z * ↑dl fun x => (√x.v * s x) ^ 2) + ↑dl fun x => wtG t z s 1 x * (φ 0 x + φ 1 x) + wtG t z s 2 x * (φ 0 x * φ 1 x))
  congr 1; pw x; simp [wtG]; /-> x : Pt  ⊢ t * √x.v ^ 2 * (s x / √x.v * φ 0 x) + t * √x.v ^ 2 * (s x / √x.v * φ 1 x) + z * … = z * (√x.v * s x) ^ 2 + (√x.v * s x * (t + z * (1 - s x)) * (φ 0 x + φ 1 x) + z * (1 - s x) ^ 2 * (φ 0 x * φ 1 x)) -/ field

/-- `Γ` is the kernel of the functional `Φ`. -/
structure Krn (t : ℝ) (Φ Γ : List Pt → ℝ) : Prop where
  out : ∀ φ, Nice φ → poi (tdx t) (fun ξ => Φ ξ * cha t (fun x => φ x / √x.v) ξ) = fock t Γ (chr φ)
  tmp : autoParam (Tmp₁ Φ) cfc_id._auto_1
  tmp' : autoParam (Tmp₁ Γ) cfc_id._auto_1
  sy : autoParam (Sy Γ) cfc_id._auto_1

theorem Krn.eq (h : Krn t Φ Γ) (_ : autoParam (Nice k) cfc_id._auto_1) (_ : autoParam (Sy k) cfc_id._auto_1) : poi (tdx t) (fun ξ => Φ ξ * II t k ξ) = fock t Γ k := by
  simpa [II] using (Form.poi (tdx t) Φ fun _ : Unit => iiK t).ext (Form.fock t Γ fun _ => .dirac) (fun φ n => by simpa [II_chr _ (n _)] using h.1 _ (n _)) fun _ => k

theorem Krn.lin (h : Krn t Φ Γ) (k : Krn t Ψ Γ') (a b : ℝ) : Krn t (fun ξ => a * Φ ξ - b * Ψ ξ) fun l => a * Γ l - b * Γ' l :=
  { out φ n := by simp [sub_mul, mul_assoc, h.1 φ n, k.1 φ n, fock_lin'.sub, fock_lin'.cmul] }

theorem Krn.mean (h : Krn t Φ Γ) : poi (tdx t) (fun ξ => Φ ξ) = Γ [] := by
  simpa [cha, ip_zero] using (h.1 (fun _ => 0) (by nice)).trans (fock_fin 1 fun l h => by simp; /-> l : List Pt;  h : 1 ≤ l.length  ⊢ ¬l = [] -/ grind)

theorem rep_Gm (t s k) (_ : autoParam (0 ≤ t) cfc_id._auto_1) (_ : autoParam (Nice s) cfc_id._auto_1) (_ : autoParam (Nice k) cfc_id._auto_1) (_ : autoParam (Sy k) cfc_id._auto_1) : Krn t (fun ξ => cha t s ξ * II t k ξ) (Gm t s k) := by
  refine { out φ _ := ?_ }
  --> φ : Pt → ℝ;  x✝ : Nice φ
  --> ⊢ (↑(poi (tdx t)) fun ξ => cha t s ξ * II t k ξ * cha t (fun x => φ x / √x.v) ξ) = fock t (Gm t s k) (chr φ)
  rw [fock_comm]
  --> ⊢ (↑(poi (tdx t)) fun ξ => cha t s ξ * II t k ξ * cha t (fun x => φ x / √x.v) ξ) = fock t (chr φ) (Gm t s k)
  convert (Form.poi (tdx t) (fun ξ => cha t s ξ * cha t (fun x => φ x / √x.v) ξ) fun _ : Unit => iiK t).ext (Form.fock t (chr φ) fun _ => gmK' t s) (fun ψ _ => ?_) fun _ => k using 2
  --> ⊢ (fun ξ => …) = fun ξ => cha t s ξ * cha t (fun x => φ x / √x.v) ξ * ∏ i, ↑(iiK t ξ) ((fun x => k) i)
  · simp [II, mul_right_comm]
  --> ⊢ Gm t s k = fun ξ => ∏ i, ↑(gmK' t s ξ) ((fun x => k) i)
  · simp; /-> ⊢ Gm t s k = fun ξ => ↑(gmK' t s ξ) k -/ rfl
  --> ψ : Unit → Pt → ℝ;  x✝ : ∀ (i : Unit), Nice (ψ i)
  --> ⊢ (↑(poi (tdx t)) fun ξ => cha t s ξ * cha t (fun x => φ x / √x.v) ξ * ∏ i, ↑(iiK t ξ) ((fun i => chr (ψ i)) i)) = fock t (chr φ) fun ξ => ∏ i, ↑(gmK' t s ξ) ((fun i => chr (ψ i)) i)
  nsimp [Fintype.prod_unique, II_chr, Gm_chr, cha, ec_mul, poi_ec, fock_lin.cmul, fock_chr, ← Real.exp_add, tdx_apply]
  --> ⊢ exp ((((↑dl fun x => t * √x.v ^ 2 * s x) + ↑dl fun x => t * √x.v ^ 2 * (φ x / √x.v)) + ↑dl fun x => t * √x.v ^ 2 * (ψ default x / √x.v)) + ↑dl fun x => t * √x.v ^ 2 * ((1 - s x) * (1 - φ x / √x.v) * (1 - ψ default x / √x.v) - 1)) = exp ((↑dl fun x => t * √x.v ^ 2 * (s x / √x.v * ψ default x)) + ↑dl fun x => t * (φ x * (√x.v * s x + (1 - s x) * ψ default x)))
  congr 1; pw x; /-> x : Pt  ⊢ t * √x.v ^ 2 * s x + t * √x.v ^ 2 * (φ x / √x.v) + t * √x.v ^ 2 * (ψ default x / √x.v) + … = … + … -/ field

theorem rep_cha (t s) (_ : autoParam (0 ≤ t) cfc_id._auto_1) (_ : autoParam (Nice s) cfc_id._auto_1) : Krn t (cha t s) (chr fun x => √x.v * s x) :=
  { out φ _ := by nsimp [cha, ec_mul, poi_ec, fock_chr, tdx_apply]; congr 1; pw x; field }

def fP (ν : SM Sv) (ξ : List Pt) : ℝ := ν fun F => chr (1 - F.S ·) ξ
def fS (ν : SM Sv) (t : ℝ) (l : List Pt) : ℝ := ν fun F => exp (-(t * (F.Z - 1))) * chr (fun x => √x.v * F.S x) l

theorem fP_eq (ν ξ) (_ : 0 ≤ t) : fP ν ξ = ν fun F => exp (-(t * (F.Z - 1))) * cha t F.S ξ := by
  unfold fP cha; pw F; rw [tdx_leb, F.leb_S, Real.exp_neg]; /-> F : Sv  ⊢ chr (fun x => 1 - PM.S F x) ξ = (exp (t * (PM.Z F - 1)))⁻¹ * (exp (t * (PM.Z F - 1)) * chr (fun x => 1 - PM.S F x) ξ) -/ field

theorem rep_f (ν t) (p : autoParam (0 ≤ t) cfc_id._auto_1) : Krn t (fP ν) (fS ν t) := by
  refine { out φ n := ?_ }
  --> φ : Pt → ℝ;  n : Nice φ
  --> ⊢ (↑(poi (tdx t)) fun ξ => fP ν ξ * cha t (fun x => φ x / √x.v) ξ) = fock t (fS ν t) (chr φ)
  simp only [fP_eq _ _ p, ← ν.e_mulc]; unfold fS; rw [fock_comm, fock_int ν, poi_swap ..]; pw F
  --> F : Sv
  --> ⊢ (↑(poi (tdx t)) fun ξ => exp (-(t * (PM.Z F - 1))) * cha t (PM.S F) ξ * cha t (fun x => φ x / √x.v) ξ) = fock t (chr φ) fun l => exp (-(t * (PM.Z F - 1))) * chr (fun x => √x.v * PM.S F x) l
  rw [fock_lin.cmul, fock_comm, ← (rep_cha ..).1 φ n]; pw ξ; /-> ξ : List Pt  ⊢ … = exp (-(t * (PM.Z F - 1))) * (cha t (PM.S F) ξ * cha t (fun x => φ x / √x.v) ξ) -/ ring

theorem Krn.surv (h : Krn t Φ Γ) (F : Sv) (_ : autoParam (0 ≤ t) cfc_id._auto_1) :
    poi (tdx t) (fun ξ => Φ ξ * chr (1 - F.S ·) ξ) = exp (-(t * (F.Z - 1))) * fock t Γ (chr fun x => √x.v * F.S x) := by
  rw [← h.1 _ (by nice)]; pw ξ; nsimp [cha, mul_div_cancel_left₀]; rw [tdx_leb, F.leb_S, Real.exp_neg]; /-> ξ : List Pt  ⊢ Φ ξ * chr (fun x => 1 - PM.S F x) ξ = (exp (t * (PM.Z F - 1)))⁻¹ * (Φ ξ * (exp (t * (PM.Z F - 1)) * chr (fun x => 1 - PM.S F x) ξ)) -/ field

/-- A hypercontractive bound for the weight `Ψ`. -/
def Hyp (t p V : ℝ) (Ψ : List Pt → ℝ) : Prop := ∀ k, Nice k → Sy k → poi (tdx t) (fun ξ => Ψ ξ * II t k ξ ^ 2) ≤ V * fock ((1 + p) * t) k k

theorem hyp_cha (t p) (_ : UPos fun x => p + s x) (_ : 0 ≤ t) (_ : Nice s) (_ : ∀ x, s x ≤ 1) : Hyp t p (exp (tdx t fun x => s x ^ 2 / (p + s x))) (cha t s) := by
  refine Closed.of_chr (fun f g _ l => le_of_tendsto_of_tendsto' (poi_lim _ fun ξ => (show (fun n => II t (f n) ξ) ~> _ from SM.lim _ l).pow 2 |>.const_mul _)
    ((ex_lim _ fun x => ((l x).mul (l x)).const_mul _).const_mul _)) fun a φ _ _ => ?_
  --> a : SM ℕ;  φ : ℕ → Pt → ℝ;  x✝¹ : Nice fun p => φ p.1 p.2;  x✝ : ∀ (n : ℕ) (x : Pt), |φ n x| ≤ 1
  --> ⊢ (↑(poi (tdx t)) fun ξ => cha t s ξ * II t (fun l => ↑a fun n => chr (φ n) l) ξ ^ 2) ≤ exp … * fock ((1 + p) * t) (fun l => ↑a fun n => chr (φ n) l) fun l => ↑a fun n => chr (φ n) l
  have e (ξ) : II t (fun l => a fun n => chr (φ n) l) ξ = a fun n => cha t (fun x => φ n x / √x.v) ξ := by rw [II, SM.swap ..]; /-> ⊢ (↑a fun y => ↑(iiK t ξ) fun x => chr (φ y) x) = ↑a fun n => cha t (fun x => φ n x / √x.v) ξ -/ nsimp [II_chr]
  let σ := (tdx t).dens (p + s ·)
  have : Pos σ := SM.pos_dens ..
  let G (n m) := exp (σ fun x => (φ n x / √x.v - s x / (p + s x)) * (φ m x / √x.v - s x / (p + s x)))
  refine (poi_le _ (Ψ := fun ξ => a fun n => a fun m => G n m * (cha t s ξ * cha t (fun x => φ n x / √x.v) ξ * cha t (fun x => φ m x / √x.v) ξ)) fun ξ => ?_).trans_eq ?_
  --> ξ : List Pt
  --> ⊢ … ≤ ↑a fun n => ↑a fun m => G n m * (cha t s ξ * cha t (fun x => φ n x / √x.v) ξ * cha t (fun x => φ m x / √x.v) ξ)
  · grw [e, exp_gram σ a _ fun n x => φ n x / √x.v - s x / (p + s x)]; apply le_of_eq; pw (n : a) (m : a); /-> n m : ℕ  ⊢ cha t s ξ * (cha t (fun x => φ n x / √x.v) ξ * cha t (fun x => φ m x / √x.v) ξ * exp (↑σ fun x => (φ n x / √x.v - s x / (p + s x)) * (φ m x / √x.v - s x / (p + s x)))) = … -/ ring
  --> ⊢ (↑(poi (tdx t)) fun ξ => ↑a fun n => ↑a fun m => G n m * (cha t s ξ * cha t (fun x => φ n x / √x.v) ξ * cha t (fun x => φ m x / √x.v) ξ)) = …
  rw [poi_swap .., fock_int a]; pw (n : a); rw [poi_swap .., fock_comm, fock_int a]; pw (m : a)
  --> n m : ℕ  ⊢ (↑(poi (tdx t)) fun ξ => …) = … * fock ((1 + p) * t) (chr (φ n)) (chr (φ m))
  rw [SM.e_cmul]; nsimp [cha, ec_mul, poi_ec, fock_chr, G, σ, SM.dens_apply, ← Real.exp_add, tdx_apply]; congr 1; pw x; /-> x : Pt  ⊢ t * √x.v ^ 2 * ((p + s x) * ((φ n x / √x.v - s x / (p + s x)) * (φ m x / √x.v - s x / (p + s x)))) + (t * √x.v ^ 2 * s x + t * √x.v ^ 2 * (φ n x / √x.v) + t * √x.v ^ 2 * (φ m x / √x.v) + t * √x.v ^ 2 * ((1 - s x) * (1 - φ n x / √x.v) * (1 - φ m x / √x.v) - 1)) = t * √x.v ^ 2 * (s x ^ 2 / (p + s x)) + (1 + p) * t * (φ n x * φ m x) -/ field

theorem hyp_f (ν : PM Sv) (_ : 0 < p) (q : 0 ≤ t) : Hyp t p (damp (tdx t) PM.S ν.sm p) (fP ν.sm) := fun k a b => by
  --> ⊢ (↑(poi (tdx t)) fun ξ => fP (↑ν) ξ * II t k ξ ^ 2) ≤ damp (tdx t) PM.S (↑ν) p * fock ((1 + p) * t) k k
  have : Nice fun F : Sv => poi (tdx t) fun ξ => cha t F.S ξ * II t k ξ ^ 2 := by nice
  simp only [fP_eq _ _ q, ← ν.sm.e_mulc, mul_assoc]; rw [poi_swap .., damp]; simp only [SM.e_cmul]; pw F
  --> F : Sv
  --> ⊢ (exp (-(t * (PM.Z F - 1))) * ↑(poi (tdx t)) fun x => cha t (PM.S F) x * II t k x ^ 2) ≤ exp (-↑(tdx t) fun x => p * PM.S F x / (p + PM.S F x)) * fock ((1 + p) * t) k k
  grw [hyp_cha t p (by nice) q (by nice) (by nice) k a b, ← F.leb_S, ← tdx_leb, ← mul_assoc, ← Real.exp_add]; apply le_of_eq; congr 2; pw x; /-> x : Pt  ⊢ -PM.S F x + PM.S F x ^ 2 / (p + PM.S F x) = -(p * PM.S F x / (p + PM.S F x)) -/ field

theorem Hyp.lin {U} (h : Hyp t p U Φ) (k : Hyp t p V Ψ) (a b V' : ℝ) (l : a * U + b * V ≤ V') (_ : autoParam (0 ≤ a) cfc_id._auto_1) (_ : autoParam (0 ≤ b) cfc_id._auto_1) (_ : autoParam (0 ≤ (1 + p) * t) cfc_id._auto_1) :
    Hyp t p V' fun ξ => a * Φ ξ + b * Ψ ξ := fun f n s => by
  --> ⊢ (↑(poi (tdx t)) fun ξ => (fun ξ => a * Φ ξ + b * Ψ ξ) ξ * II t f ξ ^ 2) ≤ V' * fock ((1 + p) * t) f f
  simp only [add_mul (a * _), mul_assoc, SM.e_add, SM.e_cmul]; /-> ⊢ ((a * ↑(poi (tdx t)) fun x => Φ x * II t f x ^ 2) + b * ↑(poi (tdx t)) fun x => Ψ x * II t f x ^ 2) ≤ V' * fock ((1 + p) * t) f f -/ lc a * h f n s + b * k f n s + fock ((1 + p) * t) f f * l

theorem Tmp.cut (h : Tmp₁ f) (n) : Nice fun l => ind (l.length < n) * f l :=
  let ⟨_, C, _, b⟩ := h; ⟨by nice, C ^ (n + 1), fun l => by rw [abs_mul, abs_of_nonneg ind.nn]; /-> ⊢ ind (l.length < n) * |f l| ≤ C ^ (n + 1) -/ exact ind_mul_le fun k => by grw [b, k]⟩

theorem Hyp.gain {E} (h : Hyp t p V Ψ) (r : Krn t Φ Γ) (n) (l : ∀ ξ γ, Φ ξ * γ - Ψ ξ * γ ^ 2 / 2 ≤ E ξ) (_ : autoParam (0 < p) cfc_id._auto_1) (_ : autoParam (0 < V) cfc_id._auto_1)
    (_ : autoParam (Tmp₁ Ψ) cfc_id._auto_1) (_ : autoParam (Tmp₁ E) cfc_id._auto_1) : ∑ j ∈ range n, (t / (1 + p)) ^ j / j.factorial / (2 * V) * ip j Γ Γ ≤ poi (tdx t) E := by
  let k (l : List Pt) := ind (l.length < n) * ((1 + p)⁻¹ ^ l.length / V * Γ l)
  have a : Nice k := Tmp.cut (by nice) n
  have z (l : List Pt) (h : n ≤ l.length) : k l = 0 := by simp [k, h.not_gt]
  grw [← poi_le _ fun ξ => l ξ (II t k ξ), SM.e_sub, SM.e_div, h k a (by nice), r.eq, fock_fin n z, fock_fin n z]
  --> ⊢ … ≤ ∑ j ∈ range n, t ^ j / ↑j.factorial * ip j Γ k - (V * ∑ j ∈ range n, ((1 + p) * t) ^ j / ↑j.factorial * ip j k k) / 2
  apply le_of_eq; pw j; simp [ip, iid, k, hj]; pw x; /-> j : ℕ;  hj : j < n;  x : Fin j → Pt  ⊢ … * (Γ (List.ofFn x) * Γ (List.ofFn x)) = t ^ j / ↑j.factorial * (Γ (List.ofFn x) * (((1 + p) ^ j)⁻¹ / V * Γ (List.ofFn x))) - V * (((1 + p) * t) ^ j / ↑j.factorial * (((1 + p) ^ j)⁻¹ / V * Γ (List.ofFn x) * (((1 + p) ^ j)⁻¹ / V * Γ (List.ofFn x)))) / 2 -/ fld [div_pow, mul_pow]

/-- The grades 0 and 1 of a kernel. -/
def lowK (W : List Pt → ℝ) (l : List Pt) : ℝ := ind (l.length < 2) * W l
def sW (W : List Pt → ℝ) (x : Pt) : ℝ := 1 - exp (-(W [x] / √x.v))
def cW (t : ℝ) (W : List Pt → ℝ) : ℝ := exp (W [] + tdx t fun x => W [x] / √x.v - sW W x)

theorem II_low (ξ) (_ : autoParam (Nice W) cfc_id._auto_1) : II t (lowK W) ξ = W [] + tdx t (fun x => W [x] / √x.v) - (ξ.map fun x => W [x] / √x.v).sum := by
  induction ξ generalizing W with
  | nil =>
    --> ⊢ II t (lowK W) [] = (W [] + ↑(tdx t) fun x => W [x] / √x.v) - (List.map (fun x => W [x] / √x.v) []).sum
    rw [II, iiK, sift, exW_apply _, (ex_hasSum _).unique (hasSum_sum_of_ne_finset_zero (s := range 2) fun b h => by simp [iid, lowK, ind_neg (mt mem_range.2 h), -Order.lt_two_iff])]
    --> ⊢ ∑ b ∈ range 2, (↑(iid (tdx t) b) fun l => chr (fun x => (√x.v)⁻¹) l * lowK W l) / ↑b.factorial = …
    rw [sum_range_succ, iid_one _]; /-> ⊢ ∑ x ∈ range 1, (↑(iid (tdx t) x) …) / ↑x.factorial + (↑(tdx t) fun x => chr (fun x => (√x.v)⁻¹) [x] * lowK W [x]) / ↑(Nat.factorial 1) = … -/ simp [lowK, div_eq_inv_mul]
  | cons x ξ ih =>
    --> x : Pt
    --> ih : ∀ {W : List Pt → ℝ}, Nice W → II t (lowK W) ξ = (W [] + ↑(tdx t) fun x => W [x] / √x.v) - (List.map (fun x => W [x] / √x.v) ξ).sum
    --> ⊢ II t (lowK W) (x :: ξ) = … - (List.map (fun x => W [x] / √x.v) (x :: ξ)).sum
    have := @ih (fun l => ind (l.length = 0) * W [x]) (by nice)
    --> this : II t (lowK fun l => ind (l.length = 0) * W [x]) ξ = (ind ([].length = 0) * W [x] + ↑(tdx t) fun x_1 => ind ([x_1].length = 0) * W [x] / √x_1.v) - (List.map (fun x_1 => ind ([x_1].length = 0) * W [x] / √x_1.v) ξ).sum
    rw [show lowK _ = fun l => lowK W (x :: l) by ext ⟨⟩ <;> simp [lowK]] at this
    --> this : II t (fun l => lowK W (x :: l)) ξ = …
    change _ * II t _ ξ + _ * II t (fun l => lowK W (x :: l)) ξ = _
    --> ⊢ (fun x => 1) x * II t (lowK W) ξ + (fun x => -(√x.v)⁻¹) x * II t (fun l => lowK W (x :: l)) ξ = …
    rw [this, ih (by nice)]; simp; /-> ⊢ … - (List.map (fun x => W [x] / √x.v) ξ).sum + -((√x.v)⁻¹ * W [x]) = (W [] + ↑(tdx t) fun x => W [x] / √x.v) - (W [x] / √x.v + (List.map (fun x => W [x] / √x.v) ξ).sum) -/ ring

theorem II_one (ξ) : II t (fun l => ind (l.length = 0)) ξ = 1 := by
  convert II_low (W := fun l => ind (l.length = 0)) ξ with l; cases l; /-> ⊢ ind ([].length = 0) = lowK (fun l => ind (l.length = 0)) [] -/ all_goals simp [lowK]

theorem exp_low (ξ) (_ : autoParam (Nice W) cfc_id._auto_1) : exp (II t (lowK W) ξ) = cW t W * cha t (sW W) ξ := by
  rw [II_low ξ, cW, cha, ← mul_assoc, ← Real.exp_add, SM.e_sub, add_assoc, sub_add_cancel, sub_eq_add_neg, Real.exp_add]; congr 1
  --> ⊢ exp (-(List.map (fun x => W [x] / √x.v) ξ).sum) = chr (fun x => 1 - sW W x) ξ
  induction ξ <;> simp [Real.exp_add, sW, mul_comm, *]

variable (ν : PM Sv) (F : Sv)

/-- The Laplace transform of `(H - 1) ^ j`. -/
def hS (j : ℕ) (t : ℝ) : ℝ := ν fun F => exp (-(t * (F.Z - 1))) * (F.H - 1) ^ j
@[gcongr] theorem hS_anti (_ : t ≤ z) : hS ν j z ≤ hS ν j t := by unfold hS; /-> ⊢ (↑↑ν fun F => exp (-(z * (PM.Z F - 1))) * (PM.H F - 1) ^ j) ≤ ↑↑ν fun F => exp (-(t * (PM.Z F - 1))) * (PM.H F - 1) ^ j -/ gcongr

theorem PM.dl_S {f g : ℝ → ℝ} (d : autoParam (∀ x, HasDerivAt f (g x) x) cfc_pow._auto_1) (_ : autoParam (Continuous g) cfc_id._auto_1) : dl (fun x => F.S x * g x.l) = F (f ·.l) - f 0 := by
  unfold S; pw (a : F.sm); rw [← dl_le_deriv d]; /-> a : Pt  ⊢ (↑dl fun x => ind (x.v < a.v) * g x.l) = ↑dl fun x => ind (x.l ≤ a.l) * g x.l -/ exact dl_congr a.l fun x h => by rw [Pt.v_lt, h.le_iff_lt]

theorem PM.dl_H : dl (fun x => √x.v * F.S x * 2⁻¹) = F.H - 1 := by
  simpa [H, Pt.sqrt_v, mul_comm _ (F.S _), mul_assoc] using F.dl_S (f := fun x => exp (x / 2)) (g := fun x => exp (x / 2) * 2⁻¹)

theorem ip_fS (ν : SM Sv) (_ : autoParam (Tmp₁ g) cfc_id._auto_1) : ip j (fS ν t) g = ν fun F => exp (-(t * (F.Z - 1))) * ip j (chr fun x => √x.v * F.S x) g := by
  simp only [ip, fS, ← SM.e_mulc, ← SM.e_cmul, mul_assoc]; /-> ⊢ (↑(iid dl j) fun l => ↑ν fun x => exp (-(t * (PM.Z x - 1))) * (chr (fun x_1 => √x_1.v * PM.S x x_1) l * g l)) = ↑ν fun F => ↑(iid dl j) fun x => exp (-(t * (PM.Z F - 1))) * (chr (fun x => √x.v * PM.S F x) x * g x) -/ exact iid_swap ..

theorem ip_chr (_ : autoParam (Nice s) cfc_id._auto_1) (_ : autoParam (Nice φ) cfc_id._auto_1) : ip j (chr s) (chr φ) = dl (fun x => s x * φ x) ^ j := by nsimp [ip, chr_mul, iid_chr]

theorem hS_eq : hS ν j t = ip j (fS ν.sm t) (chr fun _ => 2⁻¹) := by nsimp [hS, ip_fS, ip_chr, PM.dl_H]

theorem damp_le (_ : 0 < p) (_ : 0 ≤ t) : damp (tdx t) PM.S ν.sm p ≤ hS ν 0 (t * p / (1 + p)) := by
  unfold damp hS; pw F; rw [pow_zero, mul_one, tdx_leb, ← F.leb_S]; gcongr exp (-?_); pw x; nth_grw 3 [PM.S.le F x]; /-> F : Sv;  x : Pt  ⊢ t * p / (1 + p) * PM.S F x ≤ t * (p * PM.S F x / (p + 1)) -/ fld

theorem damp_le' (_ : 0 < p) (l : p ≤ 0.24) (_ : 0 ≤ t) : letI n (t) := hS ν 2 t + 2 * hS ν 1 t
    damp (tdx t) PM.S ν.sm p ≤ hS ν 0 t + t / p * (0.69 * n t + 0.31 / 16 * ∑ k ∈ range 16, n (t * (p + k / 16) / (1 + p))) := by
  unfold damp hS; pw F
  --> F : Sv
  --> ⊢ exp (-↑(tdx t) fun x => p * PM.S F x / (p + PM.S F x)) ≤ exp (-(t * (PM.Z F - 1))) * (PM.H F - 1) ^ 0 + t / p * (0.69 * (exp (-(t * (PM.Z F - 1))) * (PM.H F - 1) ^ 2 + 2 * (exp (-(t * (PM.Z F - 1))) * (PM.H F - 1) ^ 1)) + 0.31 / 16 * ∑ k ∈ range 16, (exp (-(t * (p + ↑k / 16) / (1 + p) * (PM.Z F - 1))) * (PM.H F - 1) ^ 2 + 2 * (exp (-(t * (p + ↑k / 16) / (1 + p) * (PM.Z F - 1))) * (PM.H F - 1) ^ 1)))
  have e (x) := @exp_riemann ((1 + p) * F.S x / (p + F.S x)) (t * (F.Z - 1) / (1 + p)) (by nice) (HDiv.hDiv.le (by lc p * PM.S.le F x) (by nice)) (by nice)
  --> e : ∀ (x : Pt), exp ((1 + p) * PM.S F x / (p + PM.S F x) * (t * (PM.Z F - 1) / (1 + p))) ≤ 1 + (1 + p) * PM.S F x / (p + PM.S F x) * (t * (PM.Z F - 1) / (1 + p)) + ((1 + p) * PM.S F x / (p + PM.S F x)) ^ 2 * (t * (PM.Z F - 1) / (1 + p)) / 16 * ∑ k ∈ range 16, (exp (t * (PM.Z F - 1) / (1 + p) * (1 - ↑k / 16)) - 1)
  set G := ∑ k ∈ range 16, (exp (t * (F.Z - 1) / (1 + p) * (1 - k / 16)) - 1)
  set J := leb fun x => F.S x * (F.S x / (p + F.S x))
  suffices exp (t * J) ≤ 1 + t / p * (1 + 0.31 / 16 * G) * (F.H ^ 2 - 1) by
    --> this : exp (t * J) ≤ 1 + t / p * (1 + 0.31 / 16 * G) * (PM.H F ^ 2 - 1)
    have e (k : ℕ) : -(t * (p + k / 16) / (1 + p) * (F.Z - 1)) = -(t * (F.Z - 1)) + t * (F.Z - 1) / (1 + p) * (1 - k / 16) := by field
    rw [show -tdx t _ = -(t * (F.Z - 1)) + t * J by rw [tdx_leb, ← F.leb_S]; unfold J; pw x; /-> x : Pt  ⊢ -(t * (p * PM.S F x / (p + PM.S F x))) = -(t * PM.S F x) + t * (PM.S F x * (PM.S F x / (p + PM.S F x))) -/ field]
    --> ⊢ exp (-(t * (PM.Z F - 1)) + t * J) ≤ …
    simp only [e, Real.exp_add, sum_add_distrib, ← mul_sum, ← sum_mul]; simp [G] at this; lc exp (-(t * (F.Z - 1))) * this
  have : 0 ≤ G := sum.nn' fun k h => by have : (k : ℝ) < 16 := mod_cast h; /-> k : ℕ;  h : k < 16  ⊢ 0 ≤ exp (t * (PM.Z F - 1) / (1 + p) * (1 - ↑k / 16)) - 1 -/ nice
  obtain z | z := le_or_gt (F.Z - 1) 0
  --> z : PM.Z F - 1 ≤ 0
  · grw [show J ≤ leb fun x => F.S x from leb.mono (by nice), F.leb_S, z, mul_zero, Real.exp_zero, ← F.sq_le]; /-> ⊢ 1 ≤ 1 + t / p * (1 + 0.31 / 16 * G) * ↑leb fun x => PM.S F x * PM.S F x -/ nice
  --> z : 0 < PM.Z F - 1
  have : leb (fun x => F.S x * (exp (t * J) * (1 + (1 + p) * F.S x / (p + F.S x) * (t * (F.Z - 1) / (1 + p)) - t * J))) ≤
      leb fun x => F.S x * (1 + F.S x / p * (t * (F.Z - 1)) * (1 + 0.31 / 16 * G)) := by
    pw x; grw [exp_tangent, e]
    --> x : Pt
    --> ⊢ PM.S F x * (… + ((1 + p) * PM.S F x / (p + PM.S F x)) ^ 2 * (t * (PM.Z F - 1) / (1 + p)) / 16 * G) ≤ …
    lcf F.S x ^ 2 * t * (F.Z - 1) * G / (64 * p) * (l + (1 + p) * sq_nonneg ((F.S x - p) / (p + F.S x))) + F.S x ^ 3 * t / (p * (p + F.S x)) * z.le
  grw [← F.sq_le]
  --> ⊢ exp (t * J) ≤ 1 + t / p * (1 + 0.31 / 16 * G) * ↑leb fun x => PM.S F x * PM.S F x
  refine le_of_mul_le_mul_left (le_of_eq_of_le (.trans (b := exp (t * J) * (leb (fun x => F.S x) * (1 - t * J) + t * (F.Z - 1) * leb fun x => F.S x * (F.S x / (p + F.S x))))
    (by rw [F.leb_S]; ring) (by pw x; field)) (this.trans_eq ?_)) z
  --> ⊢ (↑leb fun x => PM.S F x * (1 + PM.S F x / p * (t * (PM.Z F - 1)) * (1 + 0.31 / 16 * G))) = (PM.Z F - 1) * (1 + …)
  rw [mul_add]; nth_rw 2 [← F.leb_S]; pw x; /-> x : Pt  ⊢ … = PM.S F x * 1 + (PM.Z F - 1) * (t / p * (1 + 0.31 / 16 * G) * (PM.S F x * PM.S F x)) -/ field

/-- The norm of the grade `j` of a kernel. -/
def nrm (j : ℕ) (f : List Pt → ℝ) : ℝ := √(ip j f f)
theorem ip_comm : ip j f g = ip j g f := by simp only [ip, mul_comm]
theorem ip_lin : IsLin (ip j f) := by constructor <;> intros <;> unfold ip <;> pw l <;> ring
theorem ip_lin' : IsLin (ip j · f) := by simpa only [ip_comm (g := f)] using ip_lin
theorem nrm_sq (_ : autoParam (Tmp₁ f) cfc_id._auto_1) : nrm j f ^ 2 = ip j f f := Real.sq_sqrt (by nice)

theorem ip_le (_ : autoParam (Tmp₁ f) cfc_id._auto_1) (_ : autoParam (Tmp₁ g) cfc_id._auto_1) : |ip j f g| ≤ nrm j f * nrm j g := by
  rw [nrm, nrm, ← Real.sqrt_mul (by nice)]; refine Real.abs_le_sqrt (sq_le_of_quad fun t => ?_)
  --> t : ℝ  ⊢ 2 * t * ip j f g ≤ t ^ 2 * ip j f f + ip j g g
  have := @ip.nn (fun l => t * f l - g l) j (by nice)
  --> this : 0 ≤ ip j (fun l => t * f l - g l) fun l => t * f l - g l
  simp only [ip_lin.sub, ip_lin'.sub, ip_lin.cmul, ip_lin'.cmul, ip_comm (f := g)] at this; /-> this : 0 ≤ t * (t * ip j f f) - t * ip j f g - (t * ip j f g - ip j g g) -/ lc this

theorem nrm_le (a b : ℝ) (e : ∀ l, k l = a * f l + b * g l) (_ : autoParam (Tmp₁ f) cfc_id._auto_1) (_ : autoParam (Tmp₁ g) cfc_id._auto_1) : nrm j k ≤ |a| * nrm j f + |b| * nrm j g := by
  refine Real.sqrt_le_iff.2 ⟨by nice, ?_⟩
  --> ⊢ ip j k k ≤ (|a| * nrm j f + |b| * nrm j g) ^ 2
  have := le_abs_self (a * b * ip j f g); grw [abs_mul, abs_mul, ip_le] at this
  --> this : a * b * ip j f g ≤ |a| * |b| * (nrm j f * nrm j g)
  nsimp [funext e, ip_lin.add, ip_lin'.add, ip_lin.cmul, ip_lin'.cmul, ip_comm (f := g), add_sq, mul_pow, sq_abs, nrm_sq]; /-> ⊢ a * (a * ip j f f) + a * (b * ip j f g) + (b * (a * ip j f g) + b * (b * ip j g g)) ≤ a ^ 2 * ip j f f + 2 * (|a| * nrm j f) * (|b| * nrm j g) + b ^ 2 * ip j g g -/ lc 2 * this

end

section -- Words
/-! Exact integrals of kernels against words of piecewise polynomials. -/
open Nat (pair factorial)
open Matrix (vecCons)
open Polynomial
variable {a b c d e g i j k m n r B B' F G : ℕ} {p q : ℝ[X]} {f : ℕ → ℝ} {x : ℝ}

/-- The integral over increasing tuples above a point. -/
def ord (n : ℕ) (a : ℝ) : SM (Fin n → Pt) := (pro fun _ => dl).dens fun x => ind (∀ i j : Fin (n + 1), i.1 < j → vecCons a (x · |>.l) i < vecCons a (x · |>.l) j)
theorem ord.nice {W : Type} [MeasurableSpace W] {a : W → ℝ} {k : W → _ → ℝ} (_ : Measurable a) (_ : Nice₂ k) : Nice fun w => ord n (a w) (k w) := by
  simp only [ord, SM.dens_apply]; /-> ⊢ Nice fun w => ↑(pro fun x => dl) fun x => ind (∀ (i j : Fin (n + 1)), ↑i < ↑j → vecCons (a w) (fun x_1 => (x x_1).l) i < vecCons (a w) (fun x_1 => (x x_1).l) j) * k w x -/ nice
instance : Pos (ord n x) := SM.pos_dens ..
theorem ord_zero {f} : ord 0 x f = f ![] := by simp [ord, pro_zero]
theorem ord_succ {f} (_ : autoParam (Nice f) cfc_id._auto_1) : ord (n + 1) x f = ab x fun y => ord n y.l fun v => f (vecCons y v) := by
  simp only [ord, SM.dens_apply, ab_apply]; rw [pro_succ ..]; pw y v
  --> y : Pt;  v : Fin n → Pt
  --> ⊢ ind (∀ (i j : Fin (n + 1 + 1)), ↑i < ↑j → vecCons x (fun x => (vecCons y v x).l) i < vecCons x (fun x => (vecCons y v x).l) j) * f (vecCons y v) = ind (x < y.l) * (ind (∀ (i j : Fin (n + 1)), ↑i < ↑j → vecCons y.l (fun x => (v x).l) i < vecCons y.l (fun x => (v x).l) j) * f (vecCons y v))
  rw [← mul_assoc, ← ind_and, show (fun i => (vecCons y v i).l) = vecCons y.l (v · |>.l) from Fin.comp_cons Pt.l ..]; congr 2; /-> ⊢ (∀ (i j : Fin (n + 1 + 1)), ↑i < ↑j → vecCons x (vecCons y.l fun x => (v x).l) i < vecCons x (vecCons y.l fun x => (v x).l) j) = (x < y.l ∧ ∀ (i j : Fin (n + 1)), …) -/ exact propext strictMono_vecCons
theorem ord_congr {f g} (h : ∀ v : Fin n → Pt, (∀ i, x < (v i).l) → f v = g v) : ord n x f = ord n x g :=
  (pro _).congr fun v => mul_eq_mul_left_iff.2 ((em _).imp (fun k => h v fun i => by exact k 0 i.succ i.succ_pos) ind_neg)
attribute [irreducible] ord
theorem ord_sy {f} (s : autoParam (Sy f) cfc_id._auto_1) (t : autoParam (Tmp₁ f) cfc_id._auto_1) : iid dl n f = factorial n * ord n 0 fun v => f (.ofFn v) := by
  have := (SM.eqClass (iid dl n) ((factorial n : ℝ) • (ord n 0).map List.ofFn)).of_chr (fun φ _ _ => ?_) _ (t.cut (n + 1)) (by nice)
  --> this : (↑(iid dl n) fun l => ind (l.length < n + 1) * f l) = ↑(↑n.factorial • (ord n 0).map List.ofFn ⋯) fun l => ind (l.length < n + 1) * f l
  · simpa [iid] using this
  --> φ : Pt → ℝ;  x✝¹ : Nice φ;  x✝ : ∀ (x : Pt), |φ x| ≤ 1
  --> ⊢ ↑(iid dl n) (chr φ) = ↑(↑n.factorial • (ord n 0).map List.ofFn ⋯) (chr φ)
  have this (x) : ord n x (fun v => chr φ (.ofFn v)) = ab x φ ^ n / factorial n := by
    induction n generalizing x with
    --> ⊢ (↑(ord 0 x) fun v => chr φ (List.ofFn v)) = ↑(ab x) φ ^ 0 / ↑(factorial 0)
    | zero => simp [ord_zero]
    --> ih : ∀ (x : ℝ), (↑(ord n x) fun v => chr φ (List.ofFn v)) = ↑(ab x) φ ^ n / ↑n.factorial
    --> ⊢ (↑(ord (n + 1) x) fun v => chr φ (List.ofFn v)) = ↑(ab x) φ ^ (n + 1) / ↑(n + 1).factorial
    | succ n ih => rw [ord_succ]; simp only [List.ofFn_succ, chr_cons, Matrix.cons_val_zero, Matrix.cons_val_succ, SM.e_cmul, ih]; /-> ⊢ (↑(ab x) fun y => φ y * (↑(ab y.l) φ ^ n / ↑n.factorial)) = ↑(ab x) φ ^ (n + 1) / ↑(n + 1).factorial -/ exact ab_pow n
  rw [iid_chr .., ← ab_zero]; simp [this]; /-> ⊢ ↑(ab 0) φ ^ n = ↑n.factorial * (↑(ab 0) φ ^ n / ↑n.factorial) -/ field

def pOf (n : ℕ) (f : ℕ → ℝ) : ℝ[X] := ∑ k ∈ range n, monomial k (f k)
@[simp] theorem pOf_coeff : (pOf n f).coeff k = if k < n then f k else 0 := by simp [pOf, coeff_monomial]
theorem pOf_eval : (pOf n f).eval x = ∑ k ∈ range n, f k * x ^ k := by simp [pOf, eval_finset_sum]
def pUp : ℝ[X] →ₗ[ℝ] ℝ[X] := lsum fun k => .toSpanSingleton ℝ _ (C (k + 1 : ℝ)⁻¹ * (1 - X ^ (k + 1)))
theorem pUp_mono : pUp (monomial k x) = C (x / (k + 1)) * (1 - X ^ (k + 1)) := by simp [pUp, smul_eq_C_mul, div_eq_mul_inv, mul_assoc]
theorem pUp_coeff : (pUp p).coeff (k + 1) = -(k + 1 : ℝ)⁻¹ * p.coeff k := by
  induction p using Polynomial.induction_on' <;> simp [*, pUp_mono, coeff_one, coeff_monomial] <;> grind
theorem pUp_eval (u : UI) : (pUp p).eval (2 * u.1 - 1) = 2 * unif fun v => ind (u.1 < v.1) * p.eval (2 * v.1 - 1) := by
  induction p using Polynomial.induction_on'; /-> a✝¹ : eval (2 * ↑u - 1) (pUp p✝) = 2 * ↑unif fun v => ind (↑u < ↑v) * eval (2 * ↑v - 1) p✝;  a✝ : eval (2 * ↑u - 1) (pUp q✝) = 2 * ↑unif fun v => ind (↑u < ↑v) * eval (2 * ↑v - 1) q✝  ⊢ eval (2 * ↑u - 1) (pUp (p✝ + q✝)) = 2 * ↑unif fun v => ind (↑u < ↑v) * eval (2 * ↑v - 1) (p✝ + q✝) -/ simp [*, mul_add]
  --> n✝ : ℕ;  a✝ : ℝ
  --> ⊢ eval (2 * ↑u - 1) (pUp ((monomial n✝) a✝)) = 2 * ↑unif fun v => ind (↑u < ↑v) * eval (2 * ↑v - 1) ((monomial n✝) a✝)
  simp only [eval_monomial, mul_left_comm (ind _), SM.e_cmul, Rule.unif_pows]; simp [pUp_mono, Rule.prim]; /-> ⊢ a✝ / (↑n✝ + 1) * (1 - (2 * ↑u - 1) ^ (n✝ + 1)) = 2 * (a✝ * ((1 - (2 * ↑u - 1) ^ (n✝ + 1)) / (2 * (↑n✝ + 1)))) -/ field
theorem coeff_conv (h : q.natDegree < n) : (pOf d f * q).coeff k = ∑ t ∈ range (min d (k + 1) - (k + 1 - n)), f (k + 1 - n + t) * q.coeff (k - (k + 1 - n + t)) := by
  rw [← sum_Ico_eq_sum_range fun t => f t * q.coeff (k - t), coeff_mul, Nat.sum_antidiagonal_eq_sum_range_succ_mk]
  --> ⊢ ∑ k_1 ∈ range k.succ, (pOf d f).coeff (k_1, k - k_1).1 * q.coeff (k_1, k - k_1).2 = ∑ k_1 ∈ Ico (k + 1 - n) (min d (k + 1)), f k_1 * q.coeff (k - k_1)
  refine (sum_subset_zero_on_sdiff (by grind) (fun t m => ?_) (by simp +contextual)).symm
  --> t : ℕ;  m : t ∈ range k.succ \ Ico (k + 1 - n) (min d (k + 1))
  --> ⊢ (pOf d f).coeff (t, k - t).1 * q.coeff (t, k - t).2 = 0
  simp at m ⊢; /-> m : t ≤ k ∧ (k < t + n → t < d → k < t)  ⊢ t < d → f t = 0 ∨ q.coeff (k - t) = 0 -/ exact fun _ => .inr (coeff_eq_zero_of_natDegree_lt (by omega))

/-- The height of a polynomial. -/
def Hp (F d B : ℕ) (p : ℝ[X]) : Prop := p.natDegree ≤ F ∧ ∀ k ≤ F, Ht (factorial k * factorial (F - k) * d) B (p.coeff k)
namespace Hp
theorem coeff (h : Hp F d B p) (k) (l : k ≤ F → factorial k * factorial (F - k) * d ∣ e ∧ B ≤ B') : Ht e B' (p.coeff k) := by
  obtain o | o := le_or_gt k F; exact (h.2 k o).mono (l o); /-> o : F < k -/ simp [coeff_eq_zero_of_natDegree_lt (h.1.trans_lt o)]
theorem mono (h : Hp F d B p) (l : F ≤ G ∧ d ∣ e ∧ B ≤ B') : Hp G e B' p :=
  ⟨h.1.trans l.1, fun k _ => h.coeff k fun _ => ⟨mul_dvd_mul (mul_dvd_mul_left _ (Nat.factorial_dvd_factorial (by omega))) l.2.1, l.2.2⟩⟩
theorem add (h : Hp F d B p) (k : Hp F d B' q) : Hp F d (B + B') (p + q) := ⟨natDegree_add_le_of_degree_le h.1 k.1, fun i l => by simpa using (h.2 i l).hAdd (k.2 i l)⟩
theorem sum {p : ℕ → ℝ[X]} (l : Nb m n) (h : ∀ i < n, Hp F d B (p i)) : Hp F d (m * B) (∑ i ∈ range n, p i) :=
  ⟨natDegree_sum_le_of_forall_le _ _ fun i m => (h i (mem_range.1 m)).1, fun k o => by rw [finset_sum_coeff]; /-> ⊢ Ht (k.factorial * (F - k).factorial * d) (m * B) (∑ b ∈ range n, (p b).coeff k) -/ exact .sum l fun i _ l => (h i l).2 k o⟩
theorem mul (h : Hp F d B p) (k : ∀ i < n, Ht e B' (f i)) (l : Nb m n) : Hp (F + (n - 1)) (e * d) (m * (B' * B)) (pOf n f * p) := by
  rw [pOf, sum_mul]; refine sum l fun i o => ⟨by grw [natDegree_mul_le, natDegree_monomial_le, h.1]; omega, fun j _ => ?_⟩
  --> i : ℕ;  o : i < n;  j : ℕ;  x✝ : j ≤ F + (n - 1)
  --> ⊢ Ht (j.factorial * (F + (n - 1) - j).factorial * (e * d)) (B' * B) (((monomial i) (f i) * p).coeff j)
  rw [← C_mul_X_pow_eq_monomial, mul_assoc (C _), coeff_C_mul, coeff_X_pow_mul', mul_left_comm]; split; swap; /-> h✝ : ¬i ≤ j  ⊢ Ht (e * (j.factorial * (F + (n - 1) - j).factorial * d)) (B' * B) (f i * 0) -/ simp
  --> h✝ : i ≤ j
  --> ⊢ Ht (e * (j.factorial * (F + (n - 1) - j).factorial * d)) (B' * B) (f i * p.coeff (j - i))
  exact (k i o).hMul (h.coeff _ fun _ => ⟨by apply_rules [mul_dvd_mul, Nat.factorial_dvd_factorial, dvd_refl] <;> omega, le_rfl⟩)
theorem const (h : Ht (factorial F * d) B x) : Hp F d B (C x) := ⟨by simp, fun k _ => by cases k <;> simp [h]⟩
theorem eval (h : Hp F d B p) (l : F < 1024) : Ht (factorial F * d) (1024 * B) (p.eval (-1)) := by
  rw [eval_eq_sum_range' (h.1.trans_lt l)]
  --> ⊢ Ht (F.factorial * d) (1024 * B) (∑ i ∈ range 1024, p.coeff i * (-1) ^ i)
  exact .sum .ofNat fun k _ _ => by simpa using (h.coeff k fun l => ⟨mul_dvd_mul_right (Nat.factorial_mul_factorial_dvd_factorial l) _, le_rfl⟩).hMul .hPow
theorem up (h : Hp F d B p) (l : F < 1024) : Hp (F + 1) d (1024 * B) (pUp p) := by
  have D : (pUp p).natDegree ≤ F + 1 := natDegree_le_iff_coeff_eq_zero.2 fun | k + 1, l => by rw [pUp_coeff, coeff_eq_zero_of_natDegree_lt (h.1.trans_lt (by omega)), mul_zero]
  have S (k) (o : k ≤ F) : Ht (factorial (k + 1) * factorial (F + 1 - (k + 1)) * d) B ((pUp p).coeff (k + 1)) := by
    simpa [pUp_coeff, factorial, mul_assoc] using (Ht.inv (n := k + 1)).neg.hMul (h.2 k o)
  refine ⟨D, fun | k + 1, o => (S k (by omega)).mono ⟨dvd_rfl, by omega⟩ | 0, _ => ?_⟩
  --> x✝ : 0 ≤ F + 1  ⊢ Ht (factorial 0 * (F + 1 - 0).factorial * d) (1024 * B) ((pUp p).coeff 0)
  have : (pUp p).eval 1 = 0 := by clear * -; induction p using Polynomial.induction_on' <;> simp [*, pUp_mono]
  rw [eval_eq_sum_range' (Nat.lt_succ_of_le D), sum_range_succ'] at this; simp only [one_pow, mul_one] at this
  --> this : ∑ x ∈ range (F + 1), (pUp p).coeff (x + 1) + (pUp p).coeff 0 = 0
  rw [eq_neg_of_add_eq_zero_right this]
  --> ⊢ Ht (factorial 0 * (F + 1 - 0).factorial * d) (1024 * B) (-∑ x ∈ range (F + 1), (pUp p).coeff (x + 1))
  exact .neg (.sum l fun k _ o => (S k (by omega)).mono ⟨mul_dvd_mul_right (by simpa using Nat.factorial_mul_factorial_dvd_factorial o) _, le_rfl⟩)
end Hp

variable (b) (dw : ℕ) (ph : ℕ → ℕ → ℕ → ℝ)
def wY : ℕ → ℕ → ℕ → ℕ → ℝ[X]
  | 0, g, _, _ => C ↑(1 - g)
  | c + 1, g, m, i => C (opT b (flp (c + 1)) g i fun t => (wY c g m t).eval (-1)) + if 0 < g then pUp (pOf (dw + mHd g m) (ph (mHd g m) (flp (c + 1))) *
    ∑ t ∈ range (bS b (flp (c + 1)) (g - 1)), pOf (bD b) (bC b (flp (c + 1)) g · i t) * wY (c + 1) (g - 1) (mTl g m) t) else 0
variable {b dw ph} {D : ℕ}

theorem wY_ht (H : ∀ n < D, ∀ c < 32, ∀ k < dw + n, Ht d B (ph n c k)) (h : m < mCnt g (e + 1)) (l : 0 < dw ∧ e < D ∧ e + g * (dw + bD b - 1) < 1024) :
    Hp (e + g * (dw + bD b - 1)) (2 ^ (47 * c) * (2 ^ 95 * d) ^ g) (2 ^ (22 * c) * (2 ^ 78 * B) ^ g) (wY b dw ph c g m i) := by
  fun_induction wY b dw ph c g m i generalizing e with
  --> h : x✝¹ < mCnt g (e + 1)
  --> ⊢ Hp (e + g * (dw + bD b - 1)) (2 ^ (47 * 0) * (2 ^ 95 * d) ^ g) (2 ^ (22 * 0) * (2 ^ 78 * B) ^ g) (C ↑(1 - g))
  | case1 g => refine .const ?_; cases g <;> simp; /-> h : x✝¹ < mCnt 0 (e + 1);  l : 0 < dw ∧ e < D ∧ e + 0 * (dw + bD b - 1) < 1024  ⊢ Ht e.factorial 1 1 -/ exact Ht.ofNat'.mono (by simp)
  | case2 c g m i T R =>
  --> T : ∀ (t : ℕ) {e : ℕ}, m < mCnt g (e + 1) → 0 < dw ∧ e < D ∧ e + g * (dw + bD b - 1) < 1024 → Hp (e + g * (dw + bD b - 1)) (2 ^ (47 * c) * (2 ^ 95 * d) ^ g) (2 ^ (22 * c) * (2 ^ 78 * B) ^ g) (wY b dw ph c g m t)
  --> R : 0 < g → ∀ (i : Fin (bS b (flp (c + 1)) (g - 1))) {e : ℕ}, mTl g m < mCnt (g - 1) (e + 1) → 0 < dw ∧ e < D ∧ e + (g - 1) * (dw + bD b - 1) < 1024 → Hp (e + (g - 1) * (dw + bD b - 1)) (2 ^ (47 * (c + 1)) * (2 ^ 95 * d) ^ (g - 1)) (2 ^ (22 * (c + 1)) * (2 ^ 78 * B) ^ (g - 1)) (wY b dw ph (c + 1) (g - 1) (mTl g m) ↑i)
  --> ⊢ Hp (e + g * (dw + bD b - 1)) (2 ^ (47 * c.succ) * (2 ^ 95 * d) ^ g) (2 ^ (22 * c.succ) * (2 ^ 78 * B) ^ g) (C (opT b (flp (c + 1)) g i fun t => eval (-1) (wY b dw ph c g m t)) + if 0 < g then pUp (pOf (dw + mHd g m) (ph (mHd g m) (flp (c + 1))) * ∑ t ∈ range (bS b (flp (c + 1)) (g - 1)), (pOf (bD b) fun x => bC b (flp (c + 1)) g x i t) * wY b dw ph (c + 1) (g - 1) (mTl g m) t) else 0)
  have U : bU b ≤ 47 := by unfold bU; /-> ⊢ bI b 4 % 48 ≤ 47 -/ omega
  refine (Hp.add (B' := 2 ^ (22 * c + 21) * (2 ^ 78 * B) ^ g) (.const (.sum .bS fun t _ _ => ((Ht.T.two ⟨U, le_rfl⟩).hMul ((T t h l).eval l.2.2)).mono
    ⟨dvd_of_eq (by rw [Nat.succ_eq_add_one]; ring), le_rfl⟩)) ?_).mono ⟨le_rfl, dvd_rfl, le_of_eq (by rw [Nat.succ_eq_add_one]; /-> ⊢ 512 * (2 ^ 2 * (1024 * (2 ^ (22 * c) * (2 ^ 78 * B) ^ g))) + 2 ^ (22 * c + 21) * (2 ^ 78 * B) ^ g = 2 ^ (22 * (c + 1)) * (2 ^ 78 * B) ^ g -/ ring)⟩
  --> ⊢ Hp (e + g * (dw + bD b - 1)) … (2 ^ (22 * c + 21) * (2 ^ 78 * B) ^ g) (if 0 < g then … else 0)
  clear T; obtain _ | g := g; simp [Hp]
  --> R : 0 < g + 1 → ∀ (i : Fin (bS b (flp (c + 1)) (g + 1 - 1))) {e : ℕ}, mTl (g + 1) m < mCnt (g + 1 - 1) (e + 1) → 0 < dw ∧ e < D ∧ e + (g + 1 - 1) * (dw + bD b - 1) < 1024 → Hp (e + (g + 1 - 1) * (dw + bD b - 1)) (2 ^ (47 * (c + 1)) * (2 ^ 95 * d) ^ (g + 1 - 1)) (2 ^ (22 * (c + 1)) * (2 ^ 78 * B) ^ (g + 1 - 1)) (wY b dw ph (c + 1) (g + 1 - 1) (mTl (g + 1) m) ↑i)
  --> h : m < mCnt (g + 1) (e + 1);  l : 0 < dw ∧ e < D ∧ e + (g + 1) * (dw + bD b - 1) < 1024
  --> ⊢ Hp (e + (g + 1) * (dw + bD b - 1)) (2 ^ (47 * c.succ) * (2 ^ 95 * d) ^ (g + 1)) (2 ^ (22 * c + 21) * (2 ^ 78 * B) ^ (g + 1)) (if 0 < g + 1 then pUp (pOf (dw + mHd (g + 1) m) (ph (mHd (g + 1) m) (flp (c + 1))) * ∑ t ∈ range (bS b (flp (c + 1)) (g + 1 - 1)), (pOf (bD b) fun x => bC b (flp (c + 1)) (g + 1) x i t) * wY b dw ph (c + 1) (g + 1 - 1) (mTl (g + 1) m) t) else 0)
  obtain ⟨n, o, r, a, rfl⟩ := mCases h
  --> n : ℕ;  o : n < e + 1;  r : ℕ;  a : r < mCnt g (n + 1)
  --> R : 0 < g + 1 → ∀ (i : …) {e : ℕ}, mTl (g + 1) (mCnt (g + 1) n + r) < mCnt (g + 1 - 1) (e + 1) → … → Hp (e + (g + 1 - 1) * (dw + bD b - 1)) … … (wY b dw ph (c + 1) (g + 1 - 1) (mTl (g + 1) (mCnt (g + 1) n + r)) ↑i)
  --> h : mCnt (g + 1) n + r < mCnt (g + 1) (e + 1)
  --> ⊢ Hp (e + (g + 1) * (dw + bD b - 1)) … … (if 0 < g + 1 then pUp (pOf (dw + mHd (g + 1) (mCnt (g + 1) n + r)) (ph (mHd (g + 1) (mCnt (g + 1) n + r)) (flp (c + 1))) * ∑ t ∈ …, … * wY b dw ph (c + 1) (g + 1 - 1) (mTl (g + 1) (mCnt (g + 1) n + r)) t) else 0)
  have := (mLt_iff a).1 a; have := bD_le b
  --> this✝ : mDeg g r < n + 1;  this : 2 ≤ bD b ∧ bD b ≤ 12
  simp only [mHd, mTl_cons a, mDeg_cons a, Nat.add_sub_cancel, g.succ_pos, if_true, Nat.succ_eq_add_one] at R ⊢; rw [Nat.succ_mul g] at l ⊢
  --> l : 0 < dw ∧ e < D ∧ e + (g * (dw + bD b - 1) + (dw + bD b - 1)) < 1024
  --> R : True → ∀ (i : …) {e : ℕ}, r < mCnt g (e + 1) → 0 < dw ∧ e < D ∧ e + g * (dw + bD b - 1) < 1024 → Hp (e + g * (dw + bD b - 1)) (2 ^ (47 * (c + 1)) * (2 ^ 95 * d) ^ g) (2 ^ (22 * (c + 1)) * (2 ^ 78 * B) ^ g) (wY b dw ph (c + 1) g r ↑i)
  --> ⊢ Hp (e + (g * (dw + bD b - 1) + (dw + bD b - 1))) (2 ^ (47 * (c + 1)) * (2 ^ 95 * d) ^ (g + 1)) … (pUp (pOf (dw + (n - mDeg g r)) (ph (n - mDeg g r) (flp (c + 1))) * ∑ x ∈ range (bS b (flp (c + 1)) g), (pOf (bD b) fun x_1 => bC b (flp (c + 1)) (g + 1) x_1 i x) * wY b dw ph (c + 1) g r x))
  refine (((Hp.sum .bS fun t h => (R trivial ⟨t, h⟩ ((mLt_iff a).2 (Nat.lt_succ_self _)) (by omega)).mul (fun _ _ => Ht.R.two (e := 95) ⟨by grw [U]; have := bW_eq b; omega, le_rfl⟩) (.of 16 _)).mul
    (H _ (by omega) _ flp_lt) (.of 1024 _)).up (by omega)).mono ⟨by omega, dvd_of_eq ?_, le_of_eq ?_⟩ <;> rw [pow_succ _ g] <;> generalize (_ ^ g : ℕ) = x <;> ring

def mE : (k : ℕ) → ℕ → Fin k → ℕ
  | 0, _ => ![]
  | k + 1, m => vecCons (mHd (k + 1) m) (mE k (mTl (k + 1) m))

theorem wY_eq {φ : ℕ → Pt → ℝ} (H : ∀ n < D, ∀ c < 32, ∀ x, inCell c x → x.l < 32 * hc → ∑ k ∈ range (dw + n), ph n c k * loc c x ^ k = hc / 2 * φ n x) (_ : ∀ n, Nice (φ n))
    (l : c ≤ 32) (h : m < mCnt g D) (o : i < bS b (flp c) g) (u : UI) :
    (wY b dw ph c g m i).eval (2 * u.1 - 1) = ord g ((flp c + u) * hc) fun v => (∏ j, φ (mE g m j) (v j)) * (aut b).ker (flp c) (pair g i) (.ofFn v) := by
  fun_induction wY b dw ph c g m i generalizing u with
  --> l : 0 ≤ 32;  h : x✝¹ < mCnt g✝ D;  o : x✝ < bS b (flp 0) g✝
  --> ⊢ eval (2 * ↑u - 1) (C ↑(1 - g✝)) = ↑(ord g✝ ((↑(flp 0) + ↑u) * hc)) fun v => (∏ j, φ (mE g✝ x✝¹ j) (v j)) * (aut b).ker (flp 0) (pair g✝ x✝) (List.ofFn v)
  | case1 => obtain ⟨rfl, -⟩ := bS_end o; /-> h : x✝¹ < mCnt 0 D;  o : x✝ < bS b (flp 0) 0  ⊢ eval (2 * ↑u - 1) (C ↑(1 - 0)) = ↑(ord 0 ((↑(flp 0) + ↑u) * hc)) fun v => (∏ j, φ (mE 0 x✝¹ j) (v j)) * (aut b).ker (flp 0) (pair 0 x✝) (List.ofFn v) -/ simp [ord_zero, flp, Aut.ker_end]
  | case2 c g m i T R =>
  --> T : ∀ (t : ℕ), c ≤ 32 → m < mCnt g D → t < bS b (flp c) g → ∀ (u : ↑UI), eval (2 * ↑u - 1) (wY b dw ph c g m t) = ↑(ord g ((↑(flp c) + ↑u) * hc)) fun v => (∏ j, φ (mE g m j) (v j)) * (aut b).ker (flp c) (pair g t) (List.ofFn v)
  --> R : 0 < g → ∀ (i : Fin (bS b (flp (c + 1)) (g - 1))), c + 1 ≤ 32 → mTl g m < mCnt (g - 1) D → ↑i < bS b (flp (c + 1)) (g - 1) → ∀ (u : ↑UI), eval (2 * ↑u - 1) (wY b dw ph (c + 1) (g - 1) (mTl g m) ↑i) = ↑(ord (g - 1) ((↑(flp (c + 1)) + ↑u) * hc)) fun v => (∏ j, φ (mE (g - 1) (mTl g m) j) (v j)) * (aut b).ker (flp (c + 1)) (pair (g - 1) ↑i) (List.ofFn v)
  --> l : c.succ ≤ 32;  o : i < bS b (flp c.succ) g  ⊢ (long)
  replace T : opT b (flp (c + 1)) g i (fun t => (wY b dw ph c g m t).eval (-1)) =
      ord g ((flp (c + 1) + 1) * hc) fun v => (∏ j, φ (mE g m j) (v j)) * (aut b).ker (flp (c + 1)) (pair g i) (.ofFn v) := by
    rw [ord_congr fun v h => by rw [Aut.ker_top _ flp_lt _ (by simpa using h), sum_T]]; norm_cast; simp only [opT, flp_succ l]; pw t
    --> t : ℕ;  ht : t < bS b (flp c) g
    --> ⊢ bT b (flp (c + 1)) g i t * eval (↑(Int.negSucc 0)) (wY b dw ph c g m t) = ↑(ord g (↑(flp c) * hc)) fun v => (∏ j, φ (mE g m j) (v j)) * (bT b (flp (c + 1)) g i t * (aut b).ker (flp c) (pair g t) (List.ofFn v))
    have := T t (by omega) h ht 0; simp at this; simp [this]; pw v; /-> this : eval (-1) (wY b dw ph c g m t) = ↑(ord g (↑(flp c) * hc)) fun v => (∏ j, φ (mE g m j) (v j)) * (aut b).ker (flp c) (pair g t) (List.ofFn v);  v : Fin g → Pt  ⊢ bT b (flp (c + 1)) g i t * ((∏ j, φ (mE g m j) (v j)) * …) = (∏ j, φ (mE g m j) (v j)) * (bT b (flp (c + 1)) g i t * (aut b).ker (flp c) (pair g t) (List.ofFn v)) -/ ring
  rw [eval_add, eval_C, T]; clear T; obtain _ | g := g; /-> R : 0 < 0 → ∀ (i : Fin (bS b (flp (c + 1)) (0 - 1))), c + 1 ≤ 32 → mTl 0 m < mCnt (0 - 1) D → ↑i < bS b (flp (c + 1)) (0 - 1) → ∀ (u : ↑UI), eval (2 * ↑u - 1) (wY b dw ph (c + 1) (0 - 1) (mTl 0 m) ↑i) = ↑(ord (0 - 1) ((↑(flp (c + 1)) + ↑u) * hc)) fun v => (∏ j, φ (mE (0 - 1) (mTl 0 m) j) (v j)) * (aut b).ker (flp (c + 1)) (pair (0 - 1) ↑i) (List.ofFn v);  h : m < mCnt 0 D;  o : i < bS b (flp c.succ) 0  ⊢ (long) -/ simp [ord_zero]
  --> R : 0 < g + 1 → ∀ (i : Fin (bS b (flp (c + 1)) (g + 1 - 1))), c + 1 ≤ 32 → mTl (g + 1) m < mCnt (g + 1 - 1) D → ↑i < bS b (flp (c + 1)) (g + 1 - 1) → ∀ (u : ↑UI), eval (2 * ↑u - 1) (wY b dw ph (c + 1) (g + 1 - 1) (mTl (g + 1) m) ↑i) = ↑(ord (g + 1 - 1) ((↑(flp (c + 1)) + ↑u) * hc)) fun v => (∏ j, φ (mE (g + 1 - 1) (mTl (g + 1) m) j) (v j)) * (aut b).ker (flp (c + 1)) (pair (g + 1 - 1) ↑i) (List.ofFn v)
  --> h : m < mCnt (g + 1) D;  o : i < bS b (flp c.succ) (g + 1)  ⊢ (long)
  rw [ord_succ, ord_succ, ab_cp flp_lt u, if_pos g.succ_pos, pUp_eval, add_right_inj, Rule.unif_ends ..]; (conv_rhs => rw [Rule.unif_ends ..]); pw v
  --> v : ↑UI  ⊢ (long)
  obtain q | q := em' (0 < v.1 ∧ v.1 < 1); rw [ind_neg q]; /-> q : ¬(0 < ↑v ∧ ↑v < 1)  ⊢ (long) -/ simp
  --> q : 0 < ↑v ∧ ↑v < 1  ⊢ (long)
  have L : (cp (flp (c + 1)) v).l < 32 * hc := by have := Nat.succ_le_of_lt (@flp_lt c); rify at this; rw [cp_l flp_lt]; gcongr; /-> this : ↑(flp (c + 1)) + 1 ≤ 32  ⊢ ↑(flp (c + 1)) + ↑v < 32 -/ linarith
  obtain p | p := em' (u.1 < v.1); rw [ind_neg p]; /-> p : ¬↑u < ↑v  ⊢ (long) -/ simp
  --> p : ↑u < ↑v  ⊢ (long)
  have I := inCell_cp (@flp_lt c) (u.2.1.trans_lt p)
  --> I : inCell (flp (c + 1)) (cp (flp (c + 1)) v)  ⊢ (long)
  obtain ⟨n, o, r, a, rfl⟩ := mCases h
  --> n : ℕ;  o : n < D;  r : ℕ;  a : r < mCnt g (n + 1)
  --> R : 0 < g + 1 → ∀ (i : …), c + 1 ≤ 32 → mTl (g + 1) (mCnt (g + 1) n + r) < mCnt (g + 1 - 1) D → ↑i < bS b (flp (c + 1)) (g + 1 - 1) → ∀ (u : ↑UI), eval (2 * ↑u - 1) (wY b dw ph (c + 1) (g + 1 - 1) (mTl (g + 1) (mCnt (g + 1) n + r)) ↑i) = … fun v => (∏ j, φ (mE (g + 1 - 1) (mTl (g + 1) (mCnt (g + 1) n + r)) j) (v j)) * …
  --> h : mCnt (g + 1) n + r < mCnt (g + 1) D  ⊢ (long)
  simp only [mE, mHd, mTl_cons a, mDeg_cons a, Nat.add_sub_cancel, Fin.prod_univ_succ, List.ofFn_succ, Matrix.cons_val_zero, Matrix.cons_val_succ] at R ⊢
  --> R : 0 < g + 1 → ∀ (i : …), c + 1 ≤ 32 → r < mCnt g D → ↑i < bS b (flp (c + 1)) g → ∀ (u : ↑UI), eval (2 * ↑u - 1) (wY b dw ph (c + 1) g r ↑i) = … fun v => (∏ x, φ (mE (g + 1 - 1) r x) (v x)) * (aut b).ker (flp (c + 1)) (pair g ↑i) (List.ofFn fun i => v (Fin.cast ⋯ i))
  --> ⊢ (long)
  rw [ord_congr fun v h => by rw [Aut.ker_cons _ flp_lt _ I (by simpa using h), sum_R], eval_mul, pOf_eval, ← loc_cp (@flp_lt c), H _ (by omega) _ flp_lt _ I L, loc_cp flp_lt, cp_l flp_lt]
  simp only [eval_finset_sum, eval_mul, pOf_eval, opR, bDn, g.succ_pos, if_true, Nat.add_sub_cancel]; pw t
  --> t : ℕ;  ht : t < bS b (flp (c + 1)) g  ⊢ (long)
  rw [R g.succ_pos ⟨t, ht⟩ l (a.trans_le (mCnt_le o)) ht]; dsimp; pw k w; /-> k : ℕ;  hk : k < bD b;  w : Fin g → Pt  ⊢ (long) -/ ring

theorem sum_ix (f : ℕ → ℝ) : ∑ t ∈ range (n * m), f t = ∑ i ∈ range n, ∑ j ∈ range m, f (i * m + j) := by simp [← sum_divmod, Nat.div_add_mod']

namespace words.run
variable {nA N : ℕ} {bk D : ℕ → ℕ}
theorem get_eq (H : ∀ a < nA, 0 < dw ∧ 0 < D a ∧ D a + N * (dw + 11) < 1024 ∧ ∀ n < D a, ∀ c < 32, ∀ k < dw + n, Ht d B (ph n c k))
    (o : a < nA ∧ g < N + 1) (u : m < mCnt g (D a)) (v : i < bS (bk a) 0 g) : run.get nA N bk D dw ph a g m i = (wY (bk a) dw ph 32 g m i).eval (-1) := by
  let Z (c a g m i) := ∑ t ∈ range (bS (bk a) (flp c) (g - 1)), pOf (bD (bk a)) (bC (bk a) (flp c) g · i t) * wY (bk a) dw ph c (g - 1) m t
  let F (s c a g m k i) := if s = 0 then (Z c a g m i).coeff k else if k = 0 ∨ c = 0 then (wY (bk a) dw ph c g m i).eval (-1) else (wY (bk a) dw ph c g m i).coeff (k - 1)
  have E {a g} (o : a < nA) (p : g < N + 1) (c) : letI x := ix (N + 1) (ix nA c a) g
      gq N x = ix nA c a ∧ gg N x = g ∧ gc nA N x = flp c ∧ gb nA N bk x = bk a ∧ (x < S nA N ↔ c = 0) ∧ (S nA N ≤ x ↔ c ≠ 0) ∧ ix nA c a % nA = a := by
    simp only [gq, gg, gc, gb, S, ix_div, ix_mod, ← not_lt, ix_lt₂, o, p, flp, and_self, Ne]
  refine seg.At.win₃ F (n := 2) (G := nA) (H := N + 1) (s := 1) (c := 32) (j := 0) (and_assoc.1 (and_assoc.1 ⟨?_, by unfold ix; rfl⟩)) (by omega) fun Y s c a g m k i ⟨s2, l, p, q⟩ u v w I => ?_
  --> ⊢ (m < yA nA N bk D (2 * ix (N + 1) (ix nA 32 a) g + 1) ∧ 0 < yB nA N bk D dw (2 * ix (N + 1) (ix nA 32 a) g + 1)) ∧ i < yC nA N bk (2 * ix (N + 1) (ix nA 32 a) g + 1)
  · simp [yA, yB, yC, rk, Nat.mul_add_div, E o.1 o.2, u, v, flp, apply_ite (0 < ·)]
  --> o : a✝ < nA ∧ g✝ < N + 1;  u✝ : m✝ < mCnt g✝ (D a✝);  v✝ : i✝ < bS (bk a✝) 0 g✝;  Y : ℕ → ℝ
  --> s c k : ℕ;  x✝ : s < 2 ∧ c < 33 ∧ a < nA ∧ g < N + 1
  --> u : m < yA nA N bk D (2 * ix (N + 1) (ix nA c a) g + s)
  --> v : k < yB nA N bk D dw (2 * ix (N + 1) (ix nA c a) g + s)
  --> w : i < yC nA N bk (2 * ix (N + 1) (ix nA c a) g + s)
  --> I : ∀ (s' c' g' h' i j k e : ℕ), s' < 2 ∧ g' ≤ a ∧ h' ≤ g ∧ c' ≤ c ∧ (c' + g' + h' < c + a + g ∨ s' < s) → seg.At (yA nA N bk D) (yB nA N bk D dw) (yC nA N bk) (2 * ix (N + 1) (ix nA c' g') h' + s') i j k e → Y e = F s' c' g' h' i j k
  --> s2 : s < 2;  l : c < 33;  p : a < nA;  q : g < N + 1
  --> ⊢ step nA N bk D dw ph (fun y => Y y) (2 * ix (N + 1) (ix nA c a) g + s) m k i = F s c a g m k i
  clear * - H E s2 l p q u v w I; obtain ⟨_, _, L, H⟩ := H a p; have := bD_le (bk a); replace E {g} := @E a g p
  --> left✝¹ : 0 < dw;  left✝ : 0 < D a;  L : D a + N * (dw + 11) < 1024
  --> H : ∀ n < D a, ∀ c < 32, ∀ k < dw + n, Ht d B (ph n c k);  this : 2 ≤ bD (bk a) ∧ bD (bk a) ≤ 12
  --> E : ∀ {g : ℕ}, …
  have dY {c g m i} (q : g ≤ N) (u : m < mCnt g (D a)) : (wY (bk a) dw ph c g m i).natDegree < D a + g * (dw + bD (bk a) - 1) :=
    have : g * (dw + bD (bk a) - 1) ≤ N * (dw + 11) := Nat.mul_le_mul q (by omega)
    (wY_ht (e := D a - 1) H (u.trans_le (mCnt_le (by omega))) (by omega)).1.trans_lt (by omega)
  simp only [seg.At, yA, yB, yC, rA, tA, rk, len, Nat.mul_add_div two_pos, Nat.mul_add_mod_self_left] at I u v w
  --> u : m < if s % 2 = 1 ∨ 0 < if 0 < gg N (ix (N + 1) (ix nA c a) g + s / 2) then if S nA N ≤ ix (N + 1) (ix nA c a) g + s / 2 then bS (gb nA N bk (ix (N + 1) (ix nA c a) g + s / 2)) (gc nA N (ix (N + 1) (ix nA c a) g + s / 2)) (gg N (ix (N + 1) (ix nA c a) g + s / 2)) else 0 else 0 then mCnt (gg N (ix (N + 1) (ix nA c a) g + s / 2) + s % 2 - 1) (D (gq N (ix (N + 1) (ix nA c a) g + s / 2) % nA)) else 0
  --> v : k < if s % 2 = 0 then D (gq N (ix (N + 1) (ix nA c a) g + s / 2) % nA) + gg N (ix (N + 1) (ix nA c a) g + s / 2) * (dw + bD (bk (gq N (ix (N + 1) (ix nA c a) g + s / 2) % nA)) - 1) - dw else if gg N (ix (N + 1) (ix nA c a) g + s / 2) < N then D (gq N (ix (N + 1) (ix nA c a) g + s / 2) % nA) + gg N (ix (N + 1) (ix nA c a) g + s / 2) * (dw + bD (bk (gq N (ix (N + 1) (ix nA c a) g + s / 2) % nA)) - 1) + 1 else 1
  --> w : i < bS (gb nA N bk (ix (N + 1) (ix nA c a) g + s / 2)) (gc nA N (ix (N + 1) (ix nA c a) g + s / 2)) (gg N (ix (N + 1) (ix nA c a) g + s / 2))
  obtain _ | c := c; interval_cases s <;> simp [E q] at u; simp [step, step.x, Nat.mul_add_div, E q, F, wY]
  --> l : c + 1 < 33
  --> w : i < bS (gb nA N bk (ix (N + 1) (ix nA (c + 1) a) g + s / 2)) (gc nA N (ix (N + 1) (ix nA (c + 1) a) g + s / 2)) (gg N (ix (N + 1) (ix nA (c + 1) a) g + s / 2))
  --> ⊢ step nA N bk D dw ph (fun y => Y y) (2 * ix (N + 1) (ix nA (c + 1) a) g + s) m k i = F s (c + 1) a g m k i
  interval_cases s <;> simp [E q, step, step.x, Nat.mul_add_div, F] at u v w ⊢
  --> s2 : 0 < 2
  --> u : m < if 0 < if 0 < g then bS (bk a) (flp (c + 1)) g else 0 then mCnt (g - 1) (D a) else 0
  --> v : k < D a + g * (dw + bD (bk a) - 1) - dw;  w : i < bS (bk a) (flp (c + 1)) g
  --> ⊢ mulR nA N bk D dw (fun y => Y y) (ix (N + 1) (ix nA (c + 1) a) g) m k i = (Z (c + 1) a g m i).coeff k
  · obtain _ | g := g <;> simp [w.pos] at u
    --> q : g + 1 < N + 1;  v : k < D a + (g + 1) * (dw + bD (bk a) - 1) - dw
    --> w : i < bS (bk a) (flp (c + 1)) (g + 1);  u : m < mCnt g (D a)
    --> ⊢ mulR nA N bk D dw (fun y => Y y) (ix (N + 1) (ix nA (c + 1) a) (g + 1)) m k i = (Z (c + 1) a (g + 1) m i).coeff k
    have q' := Nat.lt_of_succ_lt q
    --> q' : g < N + 1
    rw [finset_sum_coeff, Nat.add_sub_cancel, sum_congr rfl fun _ _ => coeff_conv (dY (Nat.le_of_lt_succ q') u), ← sum_range_reflect]
    --> ⊢ … = ∑ j ∈ range (bS (bk a) (flp (c + 1)) g), ∑ t ∈ range (min (bD (bk a)) (k + 1) - (k + 1 - (D a + g * (dw + bD (bk a) - 1)))), bC (bk a) (flp (c + 1)) (g + 1) (k + 1 - (D a + g * (dw + bD (bk a) - 1)) + t) i (bS (bk a) (flp (c + 1)) g - 1 - j) * (wY (bk a) dw ph (c + 1) g m (bS (bk a) (flp (c + 1)) g - 1 - j)).coeff (k - (k + 1 - (D a + g * (dw + bD (bk a) - 1)) + t))
    have n : mulR.n nA N bk D dw (ix (N + 1) (ix nA (c + 1) a) (g + 1)) = D a + g * (dw + bD (bk a) - 1) + 1 := by simp [mulR.n, ix_dn, mul_add, nb, seg.nb, yB, Nat.mul_add_div, E q', len]; /-> ⊢ N ≤ g → D a = 0 ∧ (g = 0 ∨ dw + bD (bk a) - 1 = 0) -/ omega
    have r : mulR.r nA N bk (ix (N + 1) (ix nA (c + 1) a) (g + 1)) = bS (bk a) (flp (c + 1)) g := by simp [mulR.r, ix_dn, rk, E q']
    simp only [mulR, mulR.p, mulR.q, mulR.l, mulR.d, dd, n, r, E q, sum_ix, Nat.add_sub_add_right (k + 1) 1]
    generalize e : k + 1 - _ = l; pw t j; congr 1
    --> l : ℕ;  e : k + 1 - (D a + g * (dw + bD (bk a) - 1)) = l;  t : ℕ
    --> ht : t < min (bD (bk a)) (k + 1) - l;  j : ℕ;  hj : j < bS (bk a) (flp (c + 1)) g
    --> ⊢ rtab nA N bk (rpos nA N bk … + (i * bD (bk a) + l) * bS (bk a) (flp (c + 1)) g + (t * bS (bk a) (flp (c + 1)) g + j)) = bC (bk a) (flp (c + 1)) (g + 1) (l + t) i (bS (bk a) (flp (c + 1)) g - 1 - j)
    · refine (arr.get (ix (N + 1) (ix nA (c + 1) a) (g + 1)) i (l + t) j ?_).trans ?_ <;> simp [seg.At, rA, tA, rF, rC, rk, dd, E q] <;> simp [ix_dn, E q']
      --> ⊢ i < bS (bk a) (flp (c + 1)) (g + 1) ∧ l + t < bD (bk a) ∧ j < bS (bk a) (flp (c + 1)) g ∧ rpos nA N bk (ix (N + 1) (ix nA (c + 1) a) g + 1) + … + (t * bS (bk a) (flp (c + 1)) g + j) = seg.pos (rA nA N bk) (dd nA N bk) (rC nA N bk) (ix (N + 1) (ix nA (c + 1) a) g + 1) + ((i * bD (bk a) + (l + t)) * bS (bk a) (flp (c + 1)) g + j)
      exacts [⟨w, by omega, hj, by ring⟩, rfl]
    --> l : ℕ;  e : k + 1 - (D a + g * (dw + bD (bk a) - 1)) = l;  t : ℕ
    --> ht : t < min (bD (bk a)) (k + 1) - l;  j : ℕ;  hj : j < bS (bk a) (flp (c + 1)) g
    --> ⊢ Y (pos nA N bk D dw (2 * ix (N + 1) (ix nA (c + 1) a) (g + 1) - 1) + (m * (D a + g * (dw + bD (bk a) - 1) + 1) + (k + 2 - l)) * bS (bk a) (flp (c + 1)) g - 1 - (t * bS (bk a) (flp (c + 1)) g + j)) = … (k - (l + t))
    rw [I 1 (c + 1) a g m (k - (l + t) + 1) (bS (bk a) (flp (c + 1)) g - 1 - j) _ (by omega)]; /-> ⊢ F 1 (c + 1) a g m (k - (l + t) + 1) (bS (bk a) (flp (c + 1)) g - 1 - j) = … -/ rfl
    simp [E q', u, show g < N by omega, show k + 2 - l = k - (l + t) + t + 2 by omega, ix_dn, mul_add, add_mul, pos]; omega
  --> s2 : 1 < 2;  u : m < mCnt g (D a);  v : k < if g < N then D a + g * (dw + bD (bk a) - 1) + 1 else 1
  --> w : i < bS (bk a) (flp (c + 1)) g
  --> ⊢ ((if k ≤ 1 then outer nA N bk D dw (fun y => Y y) (ix (N + 1) (ix nA (c + 1) a) g) m i else 0) + if 0 < g then inner nA N bk D dw ph (fun y => Y y) (ix (N + 1) (ix nA (c + 1) a) g) m k i else 0) = if k = 0 then eval (-1) (wY (bk a) dw ph (c + 1) g m i) else (wY (bk a) dw ph (c + 1) g m i).coeff (k - 1)
  have O : outer nA N bk D dw Y (ix (N + 1) (ix nA (c + 1) a) g) m i = opT (bk a) (flp (c + 1)) g i fun t => (wY (bk a) dw ph c g m t).eval (-1) := by
    have e : ix (N + 1) (ix nA (c + 1) a) g - S nA N = ix (N + 1) (ix nA c a) g := by simp [ix_up₂, S]
    simp only [outer, outer.p, outer.q, outer.b, outer.r, e, rk, E q, opT, flp_succ (show c < 32 by omega)]; pw t; congr 1
    --> t : ℕ;  ht : t < bS (bk a) (flp c) g
    --> ⊢ ttab nA N bk (tpos nA N bk (ix (N + 1) (ix nA (c + 1) a) g) + i * bS (bk a) (flp c) g + t) = bT (bk a) (flp (c + 1)) g i t
    · refine (arr.get (ix (N + 1) (ix nA (c + 1) a) g) i 0 t ?_).trans ?_ <;> simp [seg.At, tA, tF, tC, rk, one, E q, e, w, ht, add_assoc]; /-> ⊢ qT (bk a) (flp (c + 1)) g i t = bT (bk a) (flp (c + 1)) g i t -/ rfl
    --> t : ℕ;  ht : t < bS (bk a) (flp c) g
    --> ⊢ Y (pos nA N bk D dw (2 * ix (N + 1) (ix nA c a) g + 1) + m * nb nA N bk D dw (2 * ix (N + 1) (ix nA c a) g + 1) * bS (bk a) (flp c) g + t) = eval (-1) (wY (bk a) dw ph c g m t)
    refine I 1 c a g m 0 t _ (by omega) ?_; simp [nb, seg.nb, yB, len, Nat.mul_add_div, E q, u, ht, add_assoc, apply_ite (0 < ·)]
  rw [wY, ← O]; generalize outer nA N bk D dw Y _ m i = x; clear O
  --> x : ℝ  ⊢ (long)
  obtain _ | g := g; /-> q : 0 < N + 1;  u : m < mCnt 0 (D a);  v : k < if 0 < N then D a + 0 * (dw + bD (bk a) - 1) + 1 else 1;  w : i < bS (bk a) (flp (c + 1)) 0  ⊢ (long) -/ obtain _ | _ | k := k <;> simp
  --> q : g + 1 < N + 1;  u : m < mCnt (g + 1) (D a)
  --> v : k < if g + 1 < N then D a + (g + 1) * (dw + bD (bk a) - 1) + 1 else 1
  --> w : i < bS (bk a) (flp (c + 1)) (g + 1)  ⊢ (long)
  have u' : mTl (g + 1) m < mCnt g (D a) ∧ mHd (g + 1) m < D a := by
    obtain ⟨n, o, r, a, rfl⟩ := mCases u; rw [mHd, mTl_cons a, mDeg_cons a]; exact ⟨a.trans_le (mCnt_le o), by omega⟩
  obtain ⟨n, e⟩ : ∃ n, D a + (g + 1) * (dw + bD (bk a) - 1) - dw = n := ⟨_, rfl⟩
  have dZ : (Z (c + 1) a (g + 1) (mTl (g + 1) m) i).natDegree < n := by
    refine (natDegree_sum_le_of_forall_le (n := n - 1) _ _ fun t _ => natDegree_le_iff_coeff_eq_zero.2 fun k _ => ?_).trans_lt ?_ <;> rw [add_mul] at e; swap; /-> e : D a + (g * (dw + bD (bk a) - 1) + 1 * (dw + bD (bk a) - 1)) - dw = n  ⊢ n - 1 < n -/ omega
    --> v : k✝ < if g + 1 < N then D a + (g + 1) * (dw + bD (bk a) - 1) + 1 else 1
    --> e : D a + (g * (dw + bD (bk a) - 1) + 1 * (dw + bD (bk a) - 1)) - dw = n;  t : ℕ
    --> x✝¹ : t ∈ range (bS (bk a) (flp (c + 1)) (g + 1 - 1));  x✝ : n - 1 < k
    --> ⊢ ((pOf (bD (bk a)) fun x => bC (bk a) (flp (c + 1)) (g + 1) x i t) * wY (bk a) dw ph (c + 1) (g + 1 - 1) (mTl (g + 1) m) t).coeff k = 0
    rw [Nat.add_sub_cancel, coeff_conv (dY (by omega) u'.1)]; pw t; /-> x✝¹ : t✝ ∈ range (bS (bk a) (flp (c + 1)) (g + 1 - 1));  ht : t < min (bD (bk a)) (k + 1) - (k + 1 - (D a + g * (dw + bD (bk a) - 1)))  ⊢ bC (bk a) (flp (c + 1)) (g + 1) (k + 1 - (D a + g * (dw + bD (bk a) - 1)) + t) i t✝ * (wY (bk a) dw ph (c + 1) g (mTl (g + 1) m) t✝).coeff (k - (k + 1 - (D a + g * (dw + bD (bk a) - 1)) + t)) = 0 -/ omega
  replace I (t) (h : t < n) := I 0 (c + 1) a (g + 1) (mTl (g + 1) m) t i (inner.q nA N bk D dw (ix (N + 1) (ix nA (c + 1) a) (g + 1)) m i + t * bS (bk a) (flp (c + 1)) (g + 1)) (by omega)
    (by simp [inner.q, inner.n, inner.r, nb, seg.nb, yB, len, rk, E q, u', e, h, w, w.pos]; /-> t : ℕ;  h : t < n  ⊢ pos nA N bk D dw (2 * ix (N + 1) (ix nA (c + 1) a) (g + 1)) + (mTl (g + 1) m * n * bS (bk a) (flp (c + 1)) (g + 1) + i) + t * bS (bk a) (flp (c + 1)) (g + 1) = seg.pos (yA nA N bk D) (yB nA N bk D dw) (yC nA N bk) (2 * ix (N + 1) (ix nA (c + 1) a) (g + 1)) + ((mTl (g + 1) m * n + t) * bS (bk a) (flp (c + 1)) (g + 1) + i) -/ ring)
  --> I : ∀ t < n, Y (inner.q nA N bk D dw (ix (N + 1) (ix nA (c + 1) a) (g + 1)) m i + t * bS (bk a) (flp (c + 1)) (g + 1)) = F 0 (c + 1) a (g + 1) (mTl (g + 1) m) t i
  --> ⊢ (long)
  have C (s t) {x} (h : s < 3 ∧ t < n + dw) (y : x = _) := arr.get (A := cA nA D) (B := cB) (C := cC nA N bk D dw) (f := cF nA dw ph) (ix nA (c + 1) a) (mHd (g + 1) m) s t
    (e := x) ⟨by simp [cA, E q, u'], h.1, by simp only [cC, len, E q]; grw [← Nat.le_of_lt_succ q]; omega, y.trans (add_assoc ..)⟩
  --> C : ∀ (s t : ℕ) {x : ℕ}, s < 3 ∧ t < n + dw → x = seg.pos (cA nA D) cB (cC nA N bk D dw) (ix nA (c + 1) a) + (mHd (g + 1) m * cB (ix nA (c + 1) a) + s) * cC nA N bk D dw (ix nA (c + 1) a) + t → arr.tab (cA nA D) cB (cC nA N bk D dw) (cF nA dw ph) x = cF nA dw ph (ix nA (c + 1) a) (mHd (g + 1) m) s t
  --> ⊢ (long)
  simp only [run.inner, inner.p, inner.y, inner.h, inner.l, inner.r, rk, E q, cnc, arr.nc, seg.nc, g.succ_pos, if_true, ctab, cpos, arr.pos,
    show inner.n nA N bk D dw (ix (N + 1) (ix nA (c + 1) a) (g + 1)) = n by simp [inner.n, nb, seg.nb, yB, len, E q, e]]
  simp only [F, Z, if_true, cF, ix_div p, ← flp.eq_1, if_neg (show ¬ix nA (c + 1) a < nA by simp [ix_up])] at I dZ C; generalize Finset.sum (M := ℝ[X]) _ _ = z at I dZ ⊢

  --> C : ∀ (s t : ℕ) {x : ℕ}, s < 3 ∧ t < n + dw → … → … = if s < 2 then ∑ x ∈ range (dw + mHd (g + 1) m), ph (mHd (g + 1) m) (flp (c + 1)) x * qMom (2 * (t + x) + s) else if t < dw + mHd (g + 1) m then ph (mHd (g + 1) m) (flp (c + 1)) t else 0
  --> z : ℝ[X];  I : ∀ t < n, … = z.coeff t;  dZ : z.natDegree < n  ⊢ (long)
  obtain _ | _ | k := k
  --> v : 0 < if g + 1 < N then D a + (g + 1) * (dw + bD (bk a) - 1) + 1 else 1  ⊢ (long)
  iterate 2
    simp only [Nat.reduceAdd, Nat.reduceLT, Nat.min_def, Nat.reduceLeDiff, if_true]; conv_rhs => rw [z.as_sum_range' n dZ]
    simp [pOf, mul_sum, sum_mul, monomial_mul_monomial, pUp_mono, eval_finset_sum]; pw t; rw [C _ t ?_ (by first | rfl | rw [add_zero]; rfl), I t ht, if_pos (by simp)]; swap; omega; pw l
    have : (g + 1) * (dw + bD (bk a) - 1) ≤ N * (dw + 11) := Nat.mul_le_mul (by omega) (by omega)
    rw [qMom, qInv, sinv_eq]; simp [Nat.mul_add_div, Nat.mul_mod_mul_left 2 _ 2, pow_succ, add_comm t]
    try rw [neg_one_pow_eq_pow_mod_two]
    obtain h | h := (l + t).mod_two_eq_zero_or_one <;> (try rw [h]) <;> norm_num <;> ring
  --> v : k + 1 + 1 < if g + 1 < N then D a + (g + 1) * (dw + bD (bk a) - 1) + 1 else 1  ⊢ (long)
  simp [pUp_coeff, coeff_conv dZ, qInv]; replace v : k + 1 < n + dw := by split_ifs at v <;> omega
  have : (g + 1) * (dw + bD (bk a) - 1) ≤ N * (dw + 11) := Nat.mul_le_mul (by omega) (by omega)
  rw [sinv_eq]; pw t; rw [C 2 (k + 1 - n + t) (by omega) (by rfl), I _ (by omega), if_neg (by omega), if_pos (by omega)]; /-> t : ℕ;  ht : t < min (dw + mHd (g + 1) m) (k + 1) - (k + 1 - n)  ⊢ (↑(k + 1))⁻¹ * (ph (mHd (g + 1) m) (flp (c + 1)) (k + 1 - n + t) * z.coeff (k - (k + 1 - n + t))) = (↑k + 1)⁻¹ * (ph (mHd (g + 1) m) (flp (c + 1)) (k + 1 - n + t) * z.coeff (k - (k + 1 - n + t))) -/ simp
end words.run

theorem Ht.get {nA N M E W bk} {D : ℕ → ℕ} (l : Nb M N) (w : Nb W dw) (h : ∀ a < nA, Nb E (D a)) (H : ∀ n c k, Nb E n → Nb (W + E) k → Ht d B (ph n c k))
    (o : (0 < dw ∧ (∀ a < nA, 0 < D a) ∧ E + M * (W + 11) < 1024) ∧ (a < nA ∧ g < N + 1) ∧ m < mCnt g (D a) ∧ i < bS (bk a) 0 g) :
    Ht (factorial (E + M * (W + 11)) * (2 ^ (47 * 32) * (2 ^ 95 * d) ^ M)) (1024 * (2 ^ (22 * 32) * (2 ^ 78 * B + 1) ^ M)) (words.run.get nA N bk D dw ph a g m i) := by
  unfold Nb at *; obtain ⟨⟨x, y, z⟩, o, u, v⟩ := o
  --> l : N ≤ M;  w : dw ≤ W;  h : ∀ a < nA, D a ≤ E
  --> H : ∀ (n c k : ℕ), n ≤ E → k ≤ W + E → Ht d B (ph n c k);  x : 0 < dw;  y : ∀ a < nA, 0 < D a
  --> z : E + M * (W + 11) < 1024;  o : a < nA ∧ g < N + 1;  u : m < mCnt g (D a);  v : i < bS (bk a) 0 g
  rw [words.run.get_eq (fun a p => have := h a p; ⟨x, y a p, by grw [this, l, w]; exact z, fun n _ c _ k _ => H n c k (by omega) (by omega)⟩) o u v]
  --> ⊢ Ht … … (eval (-1) (wY (bk a) dw ph 32 g m i))
  have := h a o.1; have := y a o.1; have L : g ≤ M := by omega
  --> this✝ : D a ≤ E;  this : 0 < D a
  have : g * (dw + bD (bk a) - 1) ≤ M * (W + 11) := Nat.mul_le_mul L (by have := bD_le (bk a); /-> this : 2 ≤ bD (bk a) ∧ bD (bk a) ≤ 12  ⊢ dw + bD (bk a) - 1 ≤ W + 11 -/ omega)
  refine ((wY_ht (D := D a) (e := D a - 1) (fun n _ c _ k _ => H n c k (by omega) (by omega)) (u.trans_le (mCnt_le (by omega))) (by omega)).mono
    ⟨by omega, mul_dvd_mul_left _ (pow_dvd_pow _ L), Nat.mul_le_mul_left _ (pow_le_pow (by simp) (by simp) L)⟩).eval z

end

section -- Gam
/-! Poisson summation for `exp (s u - exp u)`: the trapezoid rule for the Gamma function, and Mellin expansions. -/
open MeasureTheory ComplexConjugate FourierTransform
notation "𝕚" => Complex.I
notation "cexp" => Complex.exp
namespace Gam
variable {s : ℂ} {a b h u w δ : ℝ}

def phi (s : ℂ) (u : ℝ) : ℂ := exp (-exp u) * cexp (s * u)

theorem norm_phi : ‖phi s u‖ = exp (s.re * u - exp u) := by simp [phi, Complex.norm_exp, ← Real.exp_add, neg_add_eq_sub, -Complex.ofReal_exp]

theorem phi_le (p : 0 ≤ b) : ‖phi s u‖ ≤ exp ((s.re - b) * u + b * log b - b) := by
  rw [norm_phi, Real.exp_le_exp]; obtain rfl | p := p.eq_or_lt; simp; /-> p : 0 ≤ 0  ⊢ 0 ≤ exp u -/ nice
  --> p : 0 < b  ⊢ s.re * u - exp u ≤ (s.re - b) * u + b * log b - b
  have := exp_tangent (log b) u; rw [Real.exp_log p] at this; /-> this : b * (1 + u - log b) ≤ exp u -/ linarith

theorem phi_int (p : 0 < s.re) : ∫ u, phi s u = s.Gamma := by
  rw [Complex.Gamma_eq_integral p, Complex.GammaIntegral, ← Real.range_exp, ← Set.image_univ,
    integral_image_eq_integral_abs_deriv_smul .univ (fun x _ => (Real.hasDerivAt_exp x).hasDerivWithinAt) Real.exp_injective.injOn, Measure.restrict_univ]
  --> ⊢ ∫ (u : ℝ), phi s u = ∫ (x : ℝ), |exp x| • (↑(exp (-exp x)) * ↑(exp x) ^ (s - 1))
  congr; ext u; rw [Complex.cpow_def_of_ne_zero (by simp), ← Complex.ofReal_log (by nice)]; /-> u : ℝ  ⊢ phi s u = |exp u| • (↑(exp (-exp u)) * cexp (↑(log (exp u)) * (s - 1))) -/ simp [phi, mul_sub, Complex.exp_sub, field, mul_comm s]

def dec (a w : ℝ) : ℝ := (√(∏ k ∈ range 1000, (1 + (w / (a + k)) ^ 2)))⁻¹

theorem norm_le (n : ℕ) (p : 0 < s.re) : ‖s.Gamma‖ ^ 2 * ∏ k ∈ range n, (1 + (s.im / (s.re + k)) ^ 2) ≤ s.re.Gamma ^ 2 := by
  induction n generalizing s with
  | zero =>
    --> ⊢ ‖Complex.Gamma s‖ ^ 2 * ∏ k ∈ range 0, (1 + (s.im / (s.re + ↑k)) ^ 2) ≤ Real.Gamma s.re ^ 2
    grw [← phi_int p, norm_integral_le_integral_norm, prod_range_zero, mul_one]
    --> ⊢ (∫ (a : ℝ), ‖phi s a‖) ^ 2 ≤ Real.Gamma s.re ^ 2
    refine congr($(Complex.ofReal_injective ?_) ^ 2).le
    --> ⊢ ↑(∫ (a : ℝ), ‖phi s a‖) = ↑(Real.Gamma s.re)
    rw [← Complex.Gamma_ofReal, ← phi_int (s := s.re) p, ← integral_complex_ofReal]; simp only [norm_phi]; /-> ⊢ ∫ (x : ℝ), ↑(exp (s.re * x - exp x)) = ∫ (u : ℝ), phi (↑s.re) u -/ simp [phi, ← Complex.exp_add, neg_add_eq_sub]
  | succ n ih =>
    --> ih : ∀ {s : ℂ}, 0 < s.re → ‖Complex.Gamma s‖ ^ 2 * ∏ k ∈ range n, (1 + (s.im / (s.re + ↑k)) ^ 2) ≤ Real.Gamma s.re ^ 2
    --> ⊢ ‖Complex.Gamma s‖ ^ 2 * ∏ k ∈ range (n + 1), (1 + (s.im / (s.re + ↑k)) ^ 2) ≤ Real.Gamma s.re ^ 2
    have := @ih (s + 1) (by simp; /-> ⊢ 0 < s.re + 1 -/ nice)
    --> this : ‖Complex.Gamma (s + 1)‖ ^ 2 * ∏ k ∈ range n, (1 + ((s + 1).im / ((s + 1).re + ↑k)) ^ 2) ≤ Real.Gamma (s + 1).re ^ 2
    simp [Complex.Gamma_add_one s (by grind [Complex.zero_re]), Real.Gamma_add_one p.ne', mul_pow, Complex.sq_norm s, Complex.normSq_apply, add_right_comm _ (1 : ℝ)] at this
    --> this : (s.re * s.re + s.im * s.im) * ‖Complex.Gamma s‖ ^ 2 * ∏ x ∈ range n, (1 + (s.im / (s.re + ↑x + 1)) ^ 2) ≤ s.re ^ 2 * Real.Gamma s.re ^ 2
    rw [prod_range_succ']; push_cast [← add_assoc, add_zero]; generalize (∏ k ∈ range n, _ : ℝ) = x at *; /-> x : ℝ;  this : (s.re * s.re + s.im * s.im) * ‖Complex.Gamma s‖ ^ 2 * x ≤ s.re ^ 2 * Real.Gamma s.re ^ 2  ⊢ ‖Complex.Gamma s‖ ^ 2 * (x * (1 + (s.im / s.re) ^ 2)) ≤ Real.Gamma s.re ^ 2 -/ lcf this / s.re ^ 2

theorem _root_.Real.Gamma.pos (p : 0 < a) : 0 < a.Gamma := Real.Gamma_pos_of_pos p

theorem decay (p : 0 < s.re) (l : w ^ 2 ≤ s.im ^ 2) : ‖s.Gamma‖ ≤ s.re.Gamma * dec s.re w * (((s.re + 1) ^ 2 + w ^ 2) / ((s.re + 1) ^ 2 + s.im ^ 2)) := by
  refine le_of_sq_le_sq ?_ (by nice)
  --> ⊢ ‖Complex.Gamma s‖ ^ 2 ≤ (Real.Gamma s.re * dec s.re w * …) ^ 2
  grw [(le_div_iff₀ (by nice)).2 (norm_le 1000 p), dec, mul_pow, mul_pow, inv_pow, Real.sq_sqrt (by nice), mul_assoc, div_eq_mul_inv]
  --> ⊢ Real.Gamma s.re ^ 2 * (∏ k ∈ range 1000, (1 + (s.im / (s.re + ↑k)) ^ 2))⁻¹ ≤ Real.Gamma s.re ^ 2 * ((∏ k ∈ range 1000, (1 + (w / (s.re + ↑k)) ^ 2))⁻¹ * … ^ 2)
  gcongr; rw [← inv_div, inv_pow, ← mul_inv]; gcongr
  --> ⊢ … * (((s.re + 1) ^ 2 + s.im ^ 2) / ((s.re + 1) ^ 2 + w ^ 2)) ^ 2 ≤ ∏ k ∈ range 1000, (1 + (s.im / (s.re + ↑k)) ^ 2)
  simp only [prod_range_succ' _ 999, prod_range_succ' _ 998, mul_assoc, div_pow]; gcongr (∏ _ ∈ _, (1 + ?_ / _)) * ?_
  --> ⊢ (1 + w ^ 2 / (s.re + ↑(0 + 1)) ^ 2) * ((1 + w ^ 2 / (s.re + ↑0) ^ 2) * (((s.re + 1) ^ 2 + s.im ^ 2) ^ 2 / ((s.re + 1) ^ 2 + w ^ 2) ^ 2)) ≤ (1 + s.im ^ 2 / (s.re + ↑(0 + 1)) ^ 2) * (1 + s.im ^ 2 / (s.re + ↑0) ^ 2)
  push_cast [add_zero]; /-> ⊢ (1 + w ^ 2 / (s.re + 1) ^ 2) * ((1 + w ^ 2 / s.re ^ 2) * …) ≤ (1 + s.im ^ 2 / (s.re + 1) ^ 2) * (1 + s.im ^ 2 / s.re ^ 2) -/ lcf (2 * s.re + 1) * ((s.re + 1) ^ 2 + s.im ^ 2) / (s.re ^ 2 * (s.re + 1) ^ 2 * ((s.re + 1) ^ 2 + w ^ 2)) * l

/-- Summable, with a sum of norm at most `B`. -/
def Le (f : ℕ → ℂ) (B : ℝ) : Prop := ∃ S, HasSum f S ∧ ‖S‖ ≤ B

theorem Le.tele {f : ℕ → ℂ} {B} (g : ℕ → ℝ) (l : ∀ n, ‖f n‖ ≤ g n - g (n + 1)) (e : g 0 = B) (p : autoParam (∀ n, 0 ≤ g n) cfc_id._auto_1) : Le f B := by
  have k (n) : ∑ i ∈ range n, ‖f i‖ ≤ B := by grw [l, sum_range_sub', e]; /-> ⊢ B - g n ≤ B -/ nice
  have := summable_of_sum_range_le (by nice) k
  --> this : Summable fun i => ‖f i‖
  exact ⟨_, this.of_norm.hasSum, (norm_tsum_le_tsum_norm this).trans (this.tsum_le_of_sum_range_le k)⟩

theorem Le.geo {f : ℕ → ℂ} (p : 0 < a) (l : ∀ n, ‖f n‖ ≤ exp (b - a * (n + 1))) : Le f (exp b / (exp a - 1)) := by
  have := Real.one_lt_exp_iff.2 p
  --> this : 1 < exp a
  exact .tele (fun n => exp (b - a * n) / (exp a - 1)) (fun n => (l n).trans (by push_cast; fld [mul_add_one, Real.exp_sub, Real.exp_add])) (by simp)

theorem Le.gam {f : ℕ → ℂ} (M : ℝ) (l : ∀ n, ∃ s : ℂ, ‖f n‖ = ‖s.Gamma‖ ∧ s.re = a ∧ w ≤ |s.im| ∧ (n + M + 1 / 2) * δ ≤ |s.im|)
    (p : autoParam (0 < a) cfc_id._auto_1) (_ : autoParam (0 < M) cfc_id._auto_1) (_ : autoParam (0 < δ) cfc_id._auto_1) (_ : autoParam (0 ≤ w) cfc_id._auto_1) : Le f (a.Gamma * dec a w * (((a + 1) ^ 2 + w ^ 2) / (M * δ ^ 2))) := by
  refine .tele (fun n => a.Gamma * dec a w * (((a + 1) ^ 2 + w ^ 2) / ((n + M) * δ ^ 2))) (fun n => ?_) (by simp)
  --> n : ℕ
  --> ⊢ ‖f n‖ ≤ Real.Gamma a * dec a w * (((a + 1) ^ 2 + w ^ 2) / ((↑n + M) * δ ^ 2)) - Real.Gamma a * dec a w * (((a + 1) ^ 2 + w ^ 2) / ((↑(n + 1) + M) * δ ^ 2))
  obtain ⟨s, e, rfl, x, y⟩ := l n
  --> s : ℂ;  e : ‖f n‖ = ‖Complex.Gamma s‖
  --> l : ∀ (n : ℕ), ∃ s_1, ‖f n‖ = ‖Complex.Gamma s_1‖ ∧ s_1.re = s.re ∧ w ≤ |s_1.im| ∧ (↑n + M + 1 / 2) * δ ≤ |s_1.im|
  --> p : 0 < s.re;  x : w ≤ |s.im|;  y : (↑n + M + 1 / 2) * δ ≤ |s.im|
  --> ⊢ ‖f n‖ ≤ Real.Gamma s.re * dec s.re w * (((s.re + 1) ^ 2 + w ^ 2) / ((↑n + M) * δ ^ 2)) - Real.Gamma s.re * dec s.re w * (((s.re + 1) ^ 2 + w ^ 2) / ((↑(n + 1) + M) * δ ^ 2))
  grw [e, decay (w := w) p (by grw [x, sq_abs]), ← show (n + M) * (n + 1 + M) * δ ^ 2 ≤ (s.re + 1) ^ 2 + s.im ^ 2 by grw [← sq_abs s.im, ← y]; /-> ⊢ (↑n + M) * (↑n + 1 + M) * δ ^ 2 ≤ (s.re + 1) ^ 2 + ((↑n + M + 1 / 2) * δ) ^ 2 -/ nlinarith only]
  --> ⊢ Real.Gamma s.re * dec s.re w * (((s.re + 1) ^ 2 + w ^ 2) / ((↑n + M) * (↑n + 1 + M) * δ ^ 2)) ≤ …
  push_cast; /-> ⊢ … ≤ … - Real.Gamma s.re * dec s.re w * (((s.re + 1) ^ 2 + w ^ 2) / ((↑n + 1 + M) * δ ^ 2)) -/ fld

def aliasErr (a w h : ℝ) : ℝ := dec a w * (4 + 2 * ((a + 1) ^ 2 + w ^ 2) / (2 * Real.pi / h) ^ 2)
def cutErr (a b h u U : ℝ) : ℝ := h * (exp (a * u) / (exp (a * h) - 1) + exp ((a - b) * U + b * log b - b) / (exp ((b - a) * h) - 1))
def ser (s : ℂ) (δ u : ℝ) (k : ℤ) : ℂ := (s - (k * δ : ℝ) * 𝕚).Gamma * cexp ((k * δ * u : ℝ) * 𝕚)

theorem poisson (p : 0 < s.re) (q : 0 < h) {S} (e : HasSum (ser s (2 * Real.pi / h) u) S) : ∑' n : ℤ, h * phi s (u + n * h) = S := by
  have F (k : ℤ) : 𝓕 (fun x : ℝ => h * phi s (u + x * h)) k = ser s (2 * Real.pi / h) u k := by
    rw [ser, ← phi_int (by simpa [-Complex.ofReal_mul]), ← integral_mul_const, ← integral_add_left_eq_self _ u, Real.fourier_real_eq_integral_exp_smul,
      ← smul_right_inj (r := |h⁻¹|) (by positivity), ← Measure.integral_comp_mul_right (fun x => phi _ (u + x) * _), ← integral_smul]
    --> ⊢ ∫ (a : ℝ), |h⁻¹| • cexp (↑(-2 * Real.pi * a * ↑k) * 𝕚) • (↑h * phi s (u + a * h)) = ∫ (x : ℝ), phi (s - ↑(↑k * (2 * Real.pi / h)) * 𝕚) (u + x * h) * cexp (↑(↑k * (2 * Real.pi / h) * u) * 𝕚)
    have : (h : ℂ) ≠ 0 := mod_cast q.ne'
    congr; ext x; simp [abs_of_pos q, phi]; field_simp; simp only [← Complex.exp_add]; congr 1; /-> x : ℝ  ⊢ -(2 * ↑Real.pi * ↑x * ↑k * 𝕚) + (↑u + ↑h * ↑x) * s = (↑u + ↑h * ↑x) * (↑h * s - 2 * ↑Real.pi * ↑k * 𝕚) / ↑h + 2 * ↑Real.pi * ↑k * 𝕚 * ↑u / ↑h -/ field
  refine Eq.trans (by simp) ((Real.tsum_eq_tsum_fourier_of_rpow_decay_of_summable (by unfold phi; fun_prop) one_lt_two ?_ (e.congr_fun F).summable 0).trans (by simp [F, e.tsum_eq]))
  --> ⊢ (fun x => ↑h * phi s (u + x * h)) =O[cocompact ℝ] fun x => |x| ^ (-2)
  suffices (fun x : ℝ => phi s (u + x * h)) =O[cocompact ℝ] fun x => exp (-(s.re * h) * |x|) from
    (this.const_mul_left _).trans ((isLittleO_exp_neg_mul_rpow_atTop (by nice) _).isBigO.comp_tendsto tendsto_norm_cocompact_atTop)
  --> ⊢ (fun x => phi s (u + x * h)) =O[cocompact ℝ] fun x => exp (-(s.re * h) * |x|)
  let c (b : ℝ) := exp ((s.re - b) * u + b * log b - b)
  refine .of_bound (max (c 0) (c (2 * s.re))) (.of_forall fun x => ?_)
  --> x : ℝ  ⊢ ‖phi s (u + x * h)‖ ≤ max (c 0) (c (2 * s.re)) * ‖exp (-(s.re * h) * |x|)‖
  obtain e | e := abs_choice x
  --> e : |x| = x
  · grw [phi_le (b := 2 * s.re) (by nice), ← le_max_right]; simp [c, ← Real.exp_add, e]; /-> ⊢ (s.re - 2 * s.re) * (u + x * h) + 2 * s.re * log (2 * s.re) - 2 * s.re + s.re * h * x ≤ (s.re - 2 * s.re) * u + 2 * s.re * log (2 * s.re) - 2 * s.re -/ linarith
  --> e : |x| = -x
  · grw [phi_le le_rfl, ← le_max_left]; simp [c, ← Real.exp_add, e]; /-> ⊢ s.re * (u + x * h) ≤ s.re * u + s.re * h * x -/ linarith

theorem main (u : ℝ) (n : ℕ) (p : 0 < s.re) (q : 0 < h) (r : s.re < b) (l : |s.im| ≤ 1.5 * (2 * Real.pi / h) ∧ 0 ≤ w ∧ w ≤ max (2 * Real.pi / h - |s.im|) 0) :
    ∃ S, HasSum (ser s (2 * Real.pi / h) u) S ∧ ‖S - s.Gamma‖ ≤ s.re.Gamma * aliasErr s.re w h ∧
      ‖∑ i ∈ range n, h * phi s (u + i * h) - S‖ ≤ cutErr s.re b h u (u + (n - 1) * h) := by
  have P := @poisson s h u p q
  --> P : ∀ {S : ℂ}, HasSum (ser s (2 * Real.pi / h) u) S → ∑' (n : ℤ), ↑h * phi s (u + ↑n * h) = S
  have d : 0 < 2 * Real.pi / h := by nice
  unfold aliasErr; generalize 2 * Real.pi / h = δ at *
  --> δ : ℝ;  l : |s.im| ≤ 1.5 * δ ∧ 0 ≤ w ∧ w ≤ max (δ - |s.im|) 0
  --> P : ∀ {S : ℂ}, HasSum (ser s δ u) S → ∑' (n : ℤ), ↑h * phi s (u + ↑n * h) = S;  d : 0 < δ
  --> ⊢ ∃ S, HasSum (ser s δ u) S ∧ ‖S - Complex.Gamma s‖ ≤ Real.Gamma s.re * (dec s.re w * (4 + 2 * ((s.re + 1) ^ 2 + w ^ 2) / δ ^ 2)) ∧ …
  have t (k : ℕ → ℤ) (e : ∀ n, |(k n : ℝ)| = n + 1) : Le (fun n => ser s δ u (k n)) (s.re.Gamma * dec s.re w * (2 + ((s.re + 1) ^ 2 + w ^ 2) / δ ^ 2)) := by
    have m (n) : ∃ z : ℂ, ‖ser s δ u (k n)‖ = ‖z.Gamma‖ ∧ z.re = s.re ∧ w ≤ |z.im| ∧ (n - 1 / 2) * δ ≤ |z.im| := by
      refine ⟨_, by rw [ser, norm_mul, Complex.norm_exp_ofReal_mul_I, mul_one], ?_⟩
      --> ⊢ (s - ↑(↑(k n) * δ) * 𝕚).re = s.re ∧ w ≤ |(s - ↑(↑(k n) * δ) * 𝕚).im| ∧ (↑n - 1 / 2) * δ ≤ |(s - ↑(↑(k n) * δ) * 𝕚).im|
      have := abs_sub_abs_le_abs_sub (k n * δ) s.im; rw [abs_mul, e, abs_of_pos d, abs_sub_comm] at this
      --> this : (↑n + 1) * δ - |s.im| ≤ |s.im - ↑(k n) * δ|
      simp; have := abs_nonneg (s.im - k n * δ); have : 0 ≤ n * δ := by nice
      --> ⊢ w ≤ |s.im - ↑(k n) * δ| ∧ (↑n - 2⁻¹) * δ ≤ |s.im - ↑(k n) * δ|
      exact ⟨l.2.2.trans (max_le (by linarith) ‹_›), by linarith⟩
    have b (n) : ‖ser s δ u (k n)‖ ≤ s.re.Gamma * dec s.re w := by
      obtain ⟨z, a, b, c, -⟩ := m n
      --> r : s.re < b✝;  z : ℂ;  a : ‖ser s δ u (k n)‖ = ‖Complex.Gamma z‖;  b : z.re = s.re;  c : w ≤ |z.im|
      have := l.2.1; have c : w ^ 2 ≤ z.im ^ 2 := by grw [c, sq_abs]
      --> this : 0 ≤ w
      grw [a, decay (b ▸ p) c, b, ← c]; /-> ⊢ Real.Gamma s.re * dec s.re w * (((s.re + 1) ^ 2 + w ^ 2) / ((s.re + 1) ^ 2 + w ^ 2)) ≤ Real.Gamma s.re * dec s.re w -/ fld
    obtain ⟨S, a, c⟩ := Le.gam (δ := δ) 1 fun n => (m (n + 2)).imp fun _ h => ⟨h.1, h.2.1, h.2.2.1, by push_cast at h; /-> q : 0 < h✝;  P : ∀ {S : ℂ}, HasSum (ser s δ u) S → ∑' (n : ℤ), ↑h✝ * phi s (u + ↑n * h✝) = S;  h : ‖ser s δ u (k (n + 2))‖ = ‖Complex.Gamma x✝‖ ∧ x✝.re = s.re ∧ w ≤ |x✝.im| ∧ (↑n + 2 - 1 / 2) * δ ≤ |x✝.im|  ⊢ (↑n + 1 + 1 / 2) * δ ≤ |x✝.im| -/ linarith⟩
    --> S : ℂ;  a : HasSum (fun n => ser s δ u (k (n + 2))) S
    --> c : ‖S‖ ≤ Real.Gamma s.re * dec s.re w * (((s.re + 1) ^ 2 + w ^ 2) / (1 * δ ^ 2))
    refine ⟨_, (hasSum_nat_add_iff 2).1 a, ?_⟩
    --> ⊢ ‖S + ∑ i ∈ range 2, ser s δ u (k i)‖ ≤ Real.Gamma s.re * dec s.re w * (2 + ((s.re + 1) ^ 2 + w ^ 2) / δ ^ 2)
    grw [norm_add_le, c, norm_sum_le_of_le _ fun n _ => b n]; simp; /-> ⊢ Real.Gamma s.re * dec s.re w * (((s.re + 1) ^ 2 + w ^ 2) / δ ^ 2) + 2 * (Real.Gamma s.re * dec s.re w) ≤ … -/ fld
  obtain ⟨⟨A, a, a'⟩, B, c, c'⟩ := t (· + 1) fun _ => by norm_cast, t (fun n => -(n + 1)) fun _ => by rw [Int.cast_neg, abs_neg]; /-> ⊢ |↑(↑x✝ + 1)| = ↑x✝ + 1 -/ norm_cast
  --> A : ℂ;  a : HasSum (fun n => ser s δ u (↑n + 1)) A
  --> a' : ‖A‖ ≤ Real.Gamma s.re * dec s.re w * (2 + ((s.re + 1) ^ 2 + w ^ 2) / δ ^ 2);  B : ℂ
  --> c : HasSum (fun n => ser s δ u (-(↑n + 1))) B
  --> c' : ‖B‖ ≤ Real.Gamma s.re * dec s.re w * (2 + ((s.re + 1) ^ 2 + w ^ 2) / δ ^ 2)
  have S := HasSum.of_add_one_of_neg_add_one a c
  --> S : HasSum (ser s δ u) (A + ser s δ u 0 + B)
  refine ⟨_, S, ?_, ?_⟩
  --> ⊢ ‖A + ser s δ u 0 + B - Complex.Gamma s‖ ≤ …
  · simp [ser, add_right_comm A]; grw [norm_add_le, a', c']; /-> ⊢ Real.Gamma s.re * dec s.re w * (2 + ((s.re + 1) ^ 2 + w ^ 2) / δ ^ 2) + Real.Gamma s.re * dec s.re w * (2 + ((s.re + 1) ^ 2 + w ^ 2) / δ ^ 2) ≤ … -/ fld
  --> ⊢ ‖∑ i ∈ range n, ↑h * phi s (u + ↑i * h) - (A + ser s δ u 0 + B)‖ ≤ cutErr s.re b h u (u + (↑n - 1) * h)
  obtain ⟨A, a, a'⟩ := Le.geo (f := fun k => phi s (u + (k + n) * h)) (a := (b - s.re) * h) (b := (s.re - b) * (u + (n - 1) * h) + b * log b - b) (by nice)
    fun k => (phi_le (b := b) (by nice)).trans_eq (by ring_nf)
  --> a✝ : HasSum (fun n => ser s δ u (↑n + 1)) A✝
  --> a'✝ : ‖A✝‖ ≤ Real.Gamma s.re * dec s.re w * (2 + ((s.re + 1) ^ 2 + w ^ 2) / δ ^ 2)
  --> S : HasSum (ser s δ u) (A✝ + ser s δ u 0 + B);  a : HasSum (fun k => phi s (u + (↑k + ↑n) * h)) A
  --> a' : ‖A‖ ≤ exp ((s.re - b) * (u + (↑n - 1) * h) + b * log b - b) / (exp ((b - s.re) * h) - 1)
  --> ⊢ ‖∑ i ∈ range n, ↑h * phi s (u + ↑i * h) - (A✝ + ser s δ u 0 + B)‖ ≤ cutErr s.re b h u (u + (↑n - 1) * h)
  obtain ⟨B, c, c'⟩ := Le.geo (f := fun k => phi s (u + -(k + 1) * h)) (a := s.re * h) (b := s.re * u) (by nice) fun k => (phi_le le_rfl).trans_eq (by ring_nf)
  --> c✝ : HasSum (fun n => ser s δ u (-(↑n + 1))) B✝
  --> c'✝ : ‖B✝‖ ≤ Real.Gamma s.re * dec s.re w * (2 + ((s.re + 1) ^ 2 + w ^ 2) / δ ^ 2)
  --> S : HasSum (ser s δ u) (A✝ + ser s δ u 0 + B✝);  c : HasSum (fun k => phi s (u + -(↑k + 1) * h)) B
  --> c' : ‖B‖ ≤ exp (s.re * u) / (exp (s.re * h) - 1)
  --> ⊢ ‖∑ i ∈ range n, ↑h * phi s (u + ↑i * h) - (A✝ + ser s δ u 0 + B✝)‖ ≤ cutErr s.re b h u (u + (↑n - 1) * h)
  rw [← P S, tsum_mul_left, (HasSum.of_nat_of_neg_add_one (f := fun k : ℤ => phi s (u + k * h)) ((hasSum_nat_add_iff n).1 (by push_cast; exact a)) (by push_cast; exact c)).tsum_eq]
  --> ⊢ ‖… - ↑h * (A + ∑ i ∈ range n, phi s (u + ↑↑i * h) + B)‖ ≤ …
  simp [← mul_sum, ← mul_sub, add_right_comm A, abs_of_pos q, -neg_add_rev]; /-> ⊢ h * ‖A + B‖ ≤ cutErr s.re b h u (u + (↑n - 1) * h) -/ grw [norm_add_le, a', c', add_comm, cutErr]

theorem trap {u₀ U : ℝ} (n : ℕ) (p : 0 < s.re) (q : 0 < h) (r : s.re < b) (l : |s.im| ≤ 1.5 * (2 * Real.pi / h) ∧ 0 ≤ w ∧ w ≤ max (2 * Real.pi / h - |s.im|) 0)
    (x : u ≤ u₀) (y : U ≤ u + (n - 1) * h) : ‖∑ i ∈ range n, h * phi s (u + i * h) - s.Gamma‖ ≤ s.re.Gamma * aliasErr s.re w h + cutErr s.re b h u₀ U := by
  obtain ⟨S, -, a, c⟩ := main u n p q r l
  --> S : ℂ;  a : ‖S - Complex.Gamma s‖ ≤ Real.Gamma s.re * aliasErr s.re w h
  --> c : ‖∑ i ∈ range n, ↑h * phi s (u + ↑i * h) - S‖ ≤ cutErr s.re b h u (u + (↑n - 1) * h)
  have this (x : ℝ) : 0 < x → 1 < exp x := Real.one_lt_exp_iff.2
  grw [norm_sub_le_norm_sub_add_norm_sub _ S, a, c, add_comm, cutErr, cutErr, mul_le_mul_of_nonpos_left y (by linarith), x]

theorem shift {S : ℂ} {x y : ℝ} (n : ℕ) (p : 0 < s.re) (l : ‖S - (s + n).Gamma‖ ≤ (s.re + n).Gamma * x + y) :
    ‖S / ∏ k ∈ range n, (s + k) - s.Gamma‖ ≤ s.re.Gamma * x + y / ∏ k ∈ range n, (s.re + k) := by
  induction n generalizing S y with
  --> l : ‖S - Complex.Gamma (s + ↑0)‖ ≤ Real.Gamma (s.re + ↑0) * x + y
  --> ⊢ ‖S / ∏ k ∈ range 0, (s + ↑k) - Complex.Gamma s‖ ≤ Real.Gamma s.re * x + y / ∏ k ∈ range 0, (s.re + ↑k)
  | zero => simpa using l
  | succ n ih =>
    --> ih : ∀ {S : ℂ} {y : ℝ}, ‖S - Complex.Gamma (s + ↑n)‖ ≤ Real.Gamma (s.re + ↑n) * x + y → ‖S / ∏ k ∈ range n, (s + ↑k) - Complex.Gamma s‖ ≤ Real.Gamma s.re * x + y / ∏ k ∈ range n, (s.re + ↑k)
    --> l : ‖S - Complex.Gamma (s + ↑(n + 1))‖ ≤ Real.Gamma (s.re + ↑(n + 1)) * x + y
    --> ⊢ ‖S / ∏ k ∈ range (n + 1), (s + ↑k) - Complex.Gamma s‖ ≤ Real.Gamma s.re * x + y / ∏ k ∈ range (n + 1), (s.re + ↑k)
    have q : 0 < s.re + n := by nice
    have z : s + n ≠ 0 := fun h => q.ne' congr(($h).re)
    simp only [prod_range_succ_comm, ← div_div]; apply ih
    --> ⊢ ‖S / (s + ↑n) - Complex.Gamma (s + ↑n)‖ ≤ Real.Gamma (s.re + ↑n) * x + y / (s.re + ↑n)
    push_cast [← add_assoc] at l; rw [Complex.Gamma_add_one _ z, Real.Gamma_add_one q.ne'] at l
    --> l : ‖S - (s + ↑n) * Complex.Gamma (s + ↑n)‖ ≤ (s.re + ↑n) * Real.Gamma (s.re + ↑n) * x + y
    grw [div_sub' z, norm_div, ← show s.re + n ≤ _ from Complex.re_le_norm (s + n), l]; /-> ⊢ ((s.re + ↑n) * Real.Gamma (s.re + ↑n) * x + y) / (s.re + ↑n) ≤ Real.Gamma (s.re + ↑n) * x + y / (s.re + ↑n) -/ fld

def mode (a P : ℝ) (m : ℕ) : ℂ := ⟨a, (m + 1 / 2) * (2 * Real.pi / P)⟩

/-- An expansion of `v ^ N exp (-v) / N!` in powers of `v = exp u`, with an error of the form `e₀ v ^ 0.01 + e₁ v ^ a + e₂ v ^ N`. -/
def Mel (N M : ℕ) (a P : ℝ) (γ : ℕ → ℂ) (e₀ e₁ e₂ : ℝ) : Prop := ∀ u : ℝ,
  |exp (N * u - exp u) / N.factorial - ind (N = 0) - ∑ m ∈ range M, (γ m * cexp (mode a P m * u)).re| ≤ e₀ * exp (0.01 * u) + e₁ * exp (a * u) + e₂ * exp (max (N : ℝ) 1 * u)

theorem mel {N M : ℕ} {P : ℝ} (γ : ℕ → ℂ) (p : 0.01 < a) (q : a < N) (r : 0 < P) (_ : 0 < M) :
    Mel N M a P γ (exp ((N - 0.01) * (log (N - 0.01) - 1)) / (exp ((a - 0.01) * P) - 1) / N.factorial)
      (2 / P / N.factorial * ((N - a).Gamma * dec (N - a) (M * (2 * Real.pi / P)) * (((N - a + 1) ^ 2 + (M * (2 * Real.pi / P)) ^ 2) / (M * (2 * Real.pi / P) ^ 2))) +
        ∑ m ∈ range M, ‖γ m - (2 / P / N.factorial : ℝ) * (N - mode a P m).Gamma‖) (1 / (exp ((N - a) * P) - 1) / N.factorial) := by
  intro u
  --> u : ℝ
  --> ⊢ |exp (↑N * u - exp u) / ↑N.factorial - ind (N = 0) - ∑ m ∈ range M, (γ m * cexp (mode a P m * ↑u)).re| ≤ … / ↑N.factorial * exp (1e-2 * u) + … * exp (a * u) + 1 / (exp ((↑N - a) * P) - 1) / ↑N.factorial * exp (max (↑N) 1 * u)
  have d : 0 < 2 * Real.pi / P := by nice
  obtain ⟨S, s, -, c⟩ := main (s := N - mode a P 0) (b := N - 0.01) (w := 0) u 1 (sub_pos.2 q) r (by simpa [mode]) (by simp [mode, abs_of_pos d]; /-> ⊢ 2⁻¹ * (2 * Real.pi / P) ≤ 1.5 * (2 * Real.pi / P) -/ linarith)
  --> S : ℂ;  s : HasSum (ser (↑N - mode a P 0) (2 * Real.pi / P) u) S
  --> c : ‖∑ i ∈ range 1, ↑P * phi (↑N - mode a P 0) (u + ↑i * P) - S‖ ≤ cutErr (↑N - mode a P 0).re (↑N - 1e-2) P u (u + (↑1 - 1) * P)
  let f (m) := (N - mode a P m).Gamma * cexp (mode 0 P m * u)
  have n (m) : ‖cexp (mode 0 P m * u)‖ = 1 := by simp [Complex.norm_exp, mode]
  have e (m) : cexp (mode a P m * u) = exp (a * u) * cexp (mode 0 P m * u) := by simp [← Complex.exp_add, mode, Complex.mk_eq_add_mul_I, add_mul]
  obtain ⟨T, t, l⟩ := Le.gam (f := fun m => f (m + M)) (a := N - a) (w := M * (2 * Real.pi / P)) (δ := 2 * Real.pi / P) M fun m =>
    ⟨N - mode a P (m + M), by simp [f, n], rfl, by constructor <;> grw [← neg_le_abs] <;> simp [mode, d]; /-> m : ℕ  ⊢ ↑M ≤ ↑m + ↑M + 2⁻¹ -/ linarith⟩
  --> T : ℂ;  t : HasSum (fun m => f (m + M)) T
  --> l : ‖T‖ ≤ Real.Gamma (↑N - a) * dec (↑N - a) (↑M * (2 * Real.pi / P)) * (((↑N - a + 1) ^ 2 + (↑M * (2 * Real.pi / P)) ^ 2) / (↑M * (2 * Real.pi / P) ^ 2))
  have E : (S * cexp (mode 0 P 0 * u)).re = 2 * (T + ∑ m ∈ range M, f m).re := by
    refine (Complex.hasSum_re (s.mul_right _).nat_add_neg_add_one).unique (((Complex.hasSum_re ((hasSum_nat_add_iff M).1 t)).mul_left 2).congr_fun fun m => ?_)
    --> m : ℕ
    --> ⊢ (ser (↑N - mode a P 0) (2 * Real.pi / P) u ↑m * cexp (mode 0 P 0 * ↑u) + ser (↑N - mode a P 0) (2 * Real.pi / P) u (-(↑m + 1)) * cexp (mode 0 P 0 * ↑u)).re = 2 * (f m).re
    trans (f m + conj (f m)).re; swap; /-> ⊢ (f m + (starRingEnd ℂ) (f m)).re = 2 * (f m).re -/ simp [two_mul]
    --> ⊢ … = (f m + (starRingEnd ℂ) (f m)).re
    simp only [ser, f, map_mul, ← Complex.Gamma_conj, ← Complex.exp_conj, mul_assoc (Complex.Gamma _), ← Complex.exp_add]
    congr 4 <;> simp [mode, Complex.ext_iff] <;> ring
  have A : (phi (N - mode a P 0) u * cexp (mode 0 P 0 * u)).re = exp (N * u - exp u) / exp (a * u) := by
    rw [phi, mul_assoc, ← Complex.exp_add, Complex.re_ofReal_mul, ← Real.exp_sub]; simp [Complex.exp_re, mode, ← Real.exp_add]; /-> ⊢ -exp u + (↑N - a) * u = ↑N * u - exp u - a * u -/ ring
  rw [← mul_one ‖_‖, ← n 0, ← norm_mul] at c
  --> c : ‖(… - S) * cexp (mode 0 P 0 * ↑u)‖ ≤ cutErr (↑N - mode a P 0).re (↑N - 1e-2) P u (u + (↑1 - ‖cexp (mode 0 P 0 * ↑u)‖) * P)
  have B := norm_sum_le (range M) fun m => (γ m - (2 / P / N.factorial : ℝ) * (N - mode a P m).Gamma) * cexp (mode 0 P m * u)
  --> B : ‖∑ i ∈ range M, (γ i - ↑(2 / P / ↑N.factorial) * Complex.Gamma (↑N - mode a P i)) * cexp (mode 0 P i * ↑u)‖ ≤ ∑ i ∈ range M, ‖(γ i - ↑(2 / P / ↑N.factorial) * Complex.Gamma (↑N - mode a P i)) * cexp (mode 0 P i * ↑u)‖
  replace B := (Complex.abs_re_le_norm _).trans B; grw [← Complex.abs_re_le_norm] at c l
  --> c : |(… * cexp (mode 0 P 0 * ↑u)).re| ≤ …;  l : |T.re| ≤ …;  B : |(∑ i ∈ range M, …).re| ≤ …
  simp only [norm_mul, n, mul_one, Complex.re_sum, sub_mul _ _ (cexp _), Complex.sub_re, mul_assoc (Complex.ofReal _), Complex.re_ofReal_mul, sum_sub_distrib, ← mul_sum,
    sum_range_one, Nat.cast_zero, zero_mul, add_zero, A, E, Complex.add_re, f, ↓norm_mul, cutErr] at B c
  --> B : |∑ i ∈ range M, (γ i * cexp (mode 0 P i * ↑u)).re - 2 / P / ↑N.factorial * ∑ i ∈ range M, (Complex.Gamma (↑N - mode a P i) * cexp (mode 0 P i * ↑u)).re| ≤ ∑ x ∈ range M, ‖γ x - ↑(2 / P / ↑N.factorial) * Complex.Gamma (↑N - mode a P x)‖
  --> c : |P * (exp (↑N * u - exp u) / exp (a * u)) - 2 * (T.re + ∑ i ∈ range M, (Complex.Gamma (↑N - mode a P i) * cexp (mode 0 P i * ↑u)).re)| ≤ P * (exp (((↑N).re - (mode a P 0).re) * u) / (exp (((↑N).re - (mode a P 0).re) * P) - 1) + exp (((↑N).re - (mode a P 0).re - (↑N - 1e-2)) * (u + (↑1 - 1) * P) + (↑N - 1e-2) * log (↑N - 1e-2) - (↑N - 1e-2)) / (exp ((↑N - 1e-2 - ((↑N).re - (mode a P 0).re)) * P) - 1))
  rw [show (_ - (N - 0.01)) * _ + _ - _ = 0.01 * u - a * u + (N - 0.01) * (log (N - 0.01) - 1) by simp [mode]; ring, Real.exp_add, Real.exp_sub (0.01 * u)] at c
  --> c : … ≤ P * (… + exp (1e-2 * u) / exp (a * u) * exp ((↑N - 1e-2) * (log (↑N - 1e-2) - 1)) / …)
  simp only [show (mode a P 0).re = a from rfl, Complex.natCast_re, sub_sub_sub_cancel_left, sub_mul _ _ u, Real.exp_sub _ (a * u)] at c
  --> c : … ≤ P * (exp (↑N * u) / exp (a * u) / (exp ((↑N - a) * P) - 1) + … / (exp ((a - 1e-2) * P) - 1))
  simp only [e, mul_left_comm (γ _), Complex.re_ofReal_mul, ← mul_sum]
  --> ⊢ |… - exp (a * u) * ∑ i ∈ range M, (γ i * cexp (mode 0 P i * ↑u)).re| ≤ …
  have o : 0 < N := (Nat.cast_pos (α := ℝ)).1 (by nice)
  rw [ind_neg o.ne', max_eq_left (mod_cast o)]; rw [abs_le] at B c l ⊢
  --> l : -(… * …) ≤ T.re ∧ T.re ≤ Real.Gamma (↑N - a) * dec (↑N - a) (↑M * (2 * Real.pi / P)) * (((↑N - a + 1) ^ 2 + (↑M * (2 * Real.pi / P)) ^ 2) / (↑M * (2 * Real.pi / P) ^ 2))
  --> B : -… ≤ ∑ i ∈ range M, (γ i * cexp (mode 0 P i * ↑u)).re - 2 / P / ↑N.factorial * ∑ i ∈ range M, (Complex.Gamma (↑N - mode a P i) * cexp (mode 0 P i * ↑u)).re ∧ ∑ i ∈ range M, (γ i * cexp (mode 0 P i * ↑u)).re - 2 / P / ↑N.factorial * ∑ i ∈ range M, (Complex.Gamma (↑N - mode a P i) * cexp (mode 0 P i * ↑u)).re ≤ ∑ x ∈ range M, ‖γ x - ↑(2 / P / ↑N.factorial) * Complex.Gamma (↑N - mode a P x)‖
  --> ⊢ (long)
  generalize ∑ m ∈ range M, (γ m * _).re = x at *; generalize ∑ m ∈ range M, Complex.re _ = y at *; generalize ∑ m ∈ range M, ‖(_ : ℂ)‖ = z at *
  --> x y : ℝ
  --> c : -(P * …) ≤ P * (exp (↑N * u - exp u) / exp (a * u)) - 2 * (T.re + y) ∧ P * (exp (↑N * u - exp u) / exp (a * u)) - 2 * (T.re + y) ≤ P * (exp (↑N * u) / exp (a * u) / (exp ((↑N - a) * P) - 1) + exp (1e-2 * u) / exp (a * u) * exp ((↑N - 1e-2) * (log (↑N - 1e-2) - 1)) / (exp ((a - 1e-2) * P) - 1))
  --> z : ℝ;  B : -z ≤ x - 2 / P / ↑N.factorial * y ∧ x - 2 / P / ↑N.factorial * y ≤ z  ⊢ (long)
  have := Real.exp_pos (a * u); generalize exp (a * u) = v at *; generalize Real.Gamma _ * _ * _ = w at *
  --> v : ℝ;  e : ∀ (m : ℕ), cexp (mode a P m * ↑u) = ↑v * cexp (mode 0 P m * ↑u)
  --> A : (phi (↑N - mode a P 0) u * cexp (mode 0 P 0 * ↑u)).re = exp (↑N * u - exp u) / v
  --> c : -(P * (exp (↑N * u) / v / (exp ((↑N - a) * P) - 1) + exp (1e-2 * u) / v * … / (exp ((a - 1e-2) * P) - 1))) ≤ P * (exp (↑N * u - exp u) / v) - 2 * (T.re + y) ∧ P * (exp (↑N * u - exp u) / v) - 2 * (T.re + y) ≤ P * (exp (↑N * u) / v / (exp ((↑N - a) * P) - 1) + exp (1e-2 * u) / v * … / (exp ((a - 1e-2) * P) - 1))
  --> this : 0 < v;  w : ℝ;  l : -w ≤ T.re ∧ T.re ≤ w
  --> ⊢ -(… + (2 / P / ↑N.factorial * w + z) * v + … * exp (↑N * u)) ≤ exp (↑N * u - exp u) / ↑N.factorial - 0 - v * x ∧ exp (↑N * u - exp u) / ↑N.factorial - 0 - v * x ≤ exp ((↑N - 1e-2) * (log (↑N - 1e-2) - 1)) / (exp ((a - 1e-2) * P) - 1) / ↑N.factorial * exp (1e-2 * u) + (2 / P / ↑N.factorial * w + z) * v + 1 / (exp ((↑N - a) * P) - 1) / ↑N.factorial * exp (↑N * u)
  generalize exp ((a - 0.01) * P) = g at *; generalize exp ((N - a) * P) = h at *; generalize (N : ℝ) * u = i at *; generalize 0.01 * u = j at *
  --> g h i : ℝ;  A : (phi (↑N - mode a P 0) u * cexp (mode 0 P 0 * ↑u)).re = exp (i - exp u) / v;  j : ℝ
  --> c : -(P * (exp i / v / (h - 1) + exp j / v * … / (g - 1))) ≤ P * (exp (i - exp u) / v) - 2 * (T.re + y) ∧ P * (exp (i - exp u) / v) - 2 * (T.re + y) ≤ P * (exp i / v / (h - 1) + exp j / v * … / (g - 1))
  --> ⊢ -(… / (g - 1) / ↑N.factorial * exp j + (2 / P / ↑N.factorial * w + z) * v + 1 / (h - 1) / ↑N.factorial * exp i) ≤ exp (i - exp u) / ↑N.factorial - 0 - v * x ∧ exp (i - exp u) / ↑N.factorial - 0 - v * x ≤ … / (g - 1) / ↑N.factorial * exp j + (2 / P / ↑N.factorial * w + z) * v + 1 / (h - 1) / ↑N.factorial * exp i
  exact ⟨by lcf v * (B.2 + (c.1 + 2 * l.1) / P / (N.factorial : ℝ)), by lcf v * (B.1 + (c.2 + 2 * l.2) / P / (N.factorial : ℝ))⟩

theorem Mel.mono {N M P γ e₀ e₁ e₂ f₀ f₁ f₂} (h : Mel N M a P γ e₀ e₁ e₂) (l : e₀ ≤ f₀ ∧ e₁ ≤ f₁ ∧ e₂ ≤ f₂) : Mel N M a P γ f₀ f₁ f₂ :=
  fun u => by grw [h u, l.1, l.2.1, l.2.2]

theorem der_re (c s : ℂ) (u : ℝ) : HasDerivAt (fun u : ℝ => (c * cexp (s * u)).re) (c * s * cexp (s * u)).re u := by
  convert (((hasDerivAt_id' (u : ℂ)).const_mul s).cexp.const_mul c).real_of_complex using 2; /-> ⊢ c * s * cexp (s * ↑u) = c * (cexp (s * ↑u) * (s * 1)) -/ ring

theorem Mel.zero {M P γ e₀ e₁ e₂} (h : Mel 1 M a P γ e₀ e₁ e₂) (p : 0 < a) : Mel 0 M a P (fun m => -(γ m / mode a P m)) (100 * e₀) (e₁ / a) e₂ := by
  suffices ∀ z : ℝ, |z| = 1 → ∀ u : ℝ, 0 ≤ 100 * e₀ * exp (0.01 * u) + e₁ / a * exp (a * u) + e₂ * exp u +
      z * (exp (-exp u) - 1 + ∑ m ∈ range M, (γ m / mode a P m * cexp (mode a P m * u)).re) by
    --> this : ∀ (z : ℝ), |z| = 1 → ∀ (u : ℝ), 0 ≤ 100 * e₀ * exp (1e-2 * u) + e₁ / a * exp (a * u) + e₂ * exp u + z * (exp (-exp u) - 1 + ∑ m ∈ range M, (γ m / mode a P m * cexp (mode a P m * ↑u)).re)
    intro u; simp [abs_le, -Complex.mul_re]; /-> u : ℝ  ⊢ -(e₁ / a * exp (a * u)) ≤ e₂ * exp u + (exp (-exp u) - 1 + ∑ x ∈ range M, (γ x / mode a P x * cexp (mode a P x * ↑u)).re) + 100 * e₀ * exp (1e-2 * u) ∧ exp (-exp u) - 1 + ∑ x ∈ range M, (γ x / mode a P x * cexp (mode a P x * ↑u)).re ≤ 100 * e₀ * exp (1e-2 * u) + e₁ / a * exp (a * u) + e₂ * exp u -/ exact ⟨by lc this 1 (by simp) u, by lc this (-1) (by simp) u⟩
  intro z e
  --> z : ℝ;  e : |z| = 1
  have t (a : ℝ) (p : 0 < a) : Tendsto (fun u => exp (a * u)) atBot (𝓝 0) := Real.tendsto_exp_atBot.comp (tendsto_id.const_mul_atBot p)
  refine Monotone.le_of_tendsto (monotone_of_hasDerivAt_nonneg (f' := fun u => e₀ * exp (0.01 * u) + e₁ * exp (a * u) + e₂ * exp u -
    z * (exp (u - exp u) - ∑ m ∈ range M, (γ m * cexp (mode a P m * u)).re)) (fun u => ?_) fun u => ?_) ?_
  --> u : ℝ
  --> ⊢ HasDerivAt (fun u => …) (e₀ * exp (1e-2 * u) + e₁ * exp (a * u) + e₂ * exp u - z * (exp (u - exp u) - ∑ m ∈ range M, (γ m * cexp (mode a P m * ↑u)).re)) u
  · have := der_re; der
    --> this : ∀ (c s : ℂ) (u : ℝ), HasDerivAt (fun u => (c * cexp (s * ↑u)).re) (c * s * cexp (s * ↑u)).re u
    --> ⊢ 100 * e₀ * (exp (1e-2 * u) * (1e-2 * 1)) + e₁ / a * (exp (a * u) * (a * 1)) + e₂ * (exp u * 1) + z * (exp (-exp u) * -(exp u * 1) - 0 + ∑ i ∈ range M, (γ i / mode a P i * mode a P i * cexp (mode a P i * ↑u)).re) = … - …
    fld [div_mul_cancel₀ _ (show mode a P _ ≠ 0 from fun h => p.ne' congr(($h).re)), sub_eq_add_neg u, Real.exp_add]
  --> u : ℝ
  --> ⊢ 0 u ≤ (fun u => e₀ * exp (1e-2 * u) + e₁ * exp (a * u) + e₂ * exp u - z * (exp (u - exp u) - ∑ m ∈ range M, (γ m * cexp (mode a P m * ↑u)).re)) u
  · dsimp only [Pi.zero_apply]; grw [le_abs_self (z * _), abs_mul, e]; /-> ⊢ 0 ≤ … - 1 * |exp (u - exp u) - …| -/ simpa using h u
  --> ⊢ Tendsto (fun u => …) atBot (𝓝 0)
  have k (m) : Tendsto (fun u : ℝ => cexp (mode a P m * u)) atBot (𝓝 0) := tendsto_zero_iff_norm_tendsto_zero.2 ((t a p).congr (by simp [Complex.norm_exp, mode]))
  have o := Real.tendsto_exp_atBot
  --> o : Tendsto exp atBot (𝓝 0)
  convert! ((((t 0.01 (by nice)).const_mul _).add ((t a p).const_mul _)).add (o.const_mul _)).add (((o.neg.rexp.sub_const 1).add
    (tendsto_finsetSum (range M) fun m _ => (Complex.continuous_re.tendsto _).comp ((k m).const_mul (γ m / mode a P m)))).const_mul z) using 2
  --> ⊢ 0 = 100 * e₀ * 0 + e₁ / a * 0 + e₂ * 0 + z * (exp (-0) - 1 + ∑ c ∈ range M, (γ c / mode a P c * 0).re)
  simp
end Gam

end

section -- Node
/-! The nodes and the modes. -/
open Gam
variable {s : ℂ} {a Z : ℝ} {n N m i : ℕ}

theorem tt.pos : 0 < tt i := by nice
theorem tw.pos : 0 < tw i := by nice
theorem al_mem (N : ℕ) : 0.01 < al N ∧ al N < max N 1 ∧ N / 2 < al N ∧ al N ≤ (N / 2 + 1 : ℕ) ∧ max N 1 - al N ≤ ((max N 1 + 1) / 2 : ℕ) := by
  unfold al; split_ifs with h
  --> h : N < 2
  --> ⊢ 1e-2 < 0.8 ∧ 0.8 < ↑(max N 1) ∧ ↑N / 2 < 0.8 ∧ 0.8 ≤ ↑(N / 2 + 1) ∧ ↑(max N 1) - 0.8 ≤ ↑((max N 1 + 1) / 2)
  · interval_cases N <;> norm_num
  --> h : ¬N < 2
  --> ⊢ 1e-2 < ↑N / 2 + 0.25 ∧ ↑N / 2 + 0.25 < ↑(max N 1) ∧ ↑N / 2 < ↑N / 2 + 0.25 ∧ ↑N / 2 + 0.25 ≤ ↑(N / 2 + 1) ∧ ↑(max N 1) - (↑N / 2 + 0.25) ≤ ↑((max N 1 + 1) / 2)
  have : 2 ≤ N ∧ N ≤ 2 * (N / 2) + 1 ∧ N ≤ 2 * ((N + 1) / 2) := by omega
  rw [max_eq_left (by omega)]; simp only [← Nat.cast_le (α := ℝ)] at this; push_cast at *; /-> this : 2 ≤ ↑N ∧ ↑N ≤ 2 * ↑(N / 2) + 1 ∧ ↑N ≤ 2 * ↑((N + 1) / 2)  ⊢ 1e-2 < ↑N / 2 + 0.25 ∧ ↑N / 2 + 0.25 < ↑N ∧ ↑N / 2 < ↑N / 2 + 0.25 ∧ ↑N / 2 + 0.25 ≤ ↑(N / 2) + 1 ∧ ↑N - (↑N / 2 + 0.25) ≤ ↑((N + 1) / 2) -/ grind
theorem al.pos : 0 < al N := by have := al_mem N; /-> this : 1e-2 < al N ∧ al N < ↑(max N 1) ∧ ↑N / 2 < al N ∧ al N ≤ ↑(N / 2 + 1) ∧ ↑(max N 1) - al N ≤ ↑((max N 1 + 1) / 2) -/ linarith
@[simp] theorem ms_re : (ms N m).re = al N := rfl

theorem le_gUp (p : 0 < a) (l : a ≤ n) : a.Gamma ≤ gUp n a := by
  rw [gUp, le_div_iff₀' p, ← Real.Gamma_add_one p.ne']
  --> ⊢ Real.Gamma (a + 1) ≤ ↑n.factorial
  refine (Real.convexOn_Gamma.le_max_of_mem_Icc (𝕜 := ℝ) (x := 1) (y := n + 1) (by simp) (by simp; nice) ⟨by nice, by linarith⟩).trans ?_
  --> ⊢ max (Real.Gamma 1) (Real.Gamma (↑n + 1)) ≤ ↑n.factorial
  simp [Real.Gamma_nat_eq_factorial, Nat.one_le_iff_ne_zero, n.factorial_ne_zero]

theorem gAli_eq : gAli = aliasErr := by ext; /-> x✝² x✝¹ x✝ : ℝ  ⊢ gAli x✝² x✝¹ x✝ = aliasErr x✝² x✝¹ x✝ -/ simp [gAli, aliasErr, gDec, dec]
theorem gCut_eq : gCut = cutErr := rfl

theorem gam_near (p : 0 < s.re) (l : s.re ≤ n) (w : |s.im| ≤ 51) : ‖gam s - s.Gamma‖ ≤ gErr n s.re := by
  have := Real.pi_gt_d4
  --> this : 3.1415 < Real.pi
  have := @trap (s + 100) (3 * (s.re + 100)) 0.03125 (gU0 s.re) 150 _ (gU0 s.re + 95 * 0.03125) 96 (by simp; nice) (by nice) (by simp; /-> ⊢ s.re + 100 < 3 * (s.re + 100) -/ linarith)
    (by norm_num; grind) le_rfl (by norm_num)
  --> this : ‖∑ i ∈ range 96, ↑3125e-5 * phi (s + 100) (gU0 s.re + ↑i * 3125e-5) - Complex.Gamma (s + 100)‖ ≤ Real.Gamma (s + 100).re * aliasErr (s + 100).re 150 3125e-5 + cutErr (s + 100).re (3 * (s.re + 100)) 3125e-5 (gU0 s.re) (gU0 s.re + 95 * 3125e-5)
  have e {z : ℂ} (h : 0 < z.re) : ‖z‖ * cexp ((z.im / z.re).arctan * 𝕚) = z := by
    have := abs_lt.1 (Complex.abs_arg_lt_pi_div_two_iff.2 (.inl h))
    --> this : -(Real.pi / 2) < z.arg ∧ z.arg < Real.pi / 2
    rw [← Complex.tan_arg, Real.arctan_tan this.1 this.2, z.norm_mul_exp_arg_mul_I]
  grw [gErr, ← le_gUp p l, gAli_eq, gCut_eq]
  --> ⊢ ‖gam s - Complex.Gamma s‖ ≤ Real.Gamma s.re * aliasErr (s.re + 100) 150 3125e-5 + cutErr (s.re + 100) (3 * (s.re + 100)) 3125e-5 (gU0 s.re) (gU0 s.re + 95 * 3125e-5) / ∏ k ∈ range 100, (s.re + ↑k)
  refine le_of_eq_of_le ?_ (shift 100 p this); congr 2
  --> ⊢ gam s = (∑ i ∈ range 96, ↑3125e-5 * phi (s + 100) (gU0 s.re + ↑i * 3125e-5)) / ∏ k ∈ range 100, (s + ↑k)
  simp only [gam, gam.v, gam.u, phi, Complex.mk_eq_add_mul_I, Complex.ofReal_zero, zero_add, Complex.ofReal_sum, sum_mul, Complex.exp_sum, Complex.ofReal_prod, ← prod_mul_distrib]
  --> ⊢ (∑ i ∈ range 96, ↑3125e-5 * (↑(exp (-exp (gU0 s.re + ↑i * 3125e-5))) * cexp ((s + ↑100) * ↑(gU0 s.re + ↑i * 3125e-5)))) / ∏ x ∈ range 100, ↑‖s + ↑↑x‖ * cexp (↑(Real.arctan (s.im / (s.re + ↑x))) * 𝕚) = (∑ i ∈ range 96, ↑3125e-5 * (↑(exp (-exp (gU0 s.re + ↑i * 3125e-5))) * cexp ((s + 100) * ↑(gU0 s.re + ↑i * 3125e-5)))) / ∏ k ∈ range 100, (s + ↑k)
  congr 1; /-> ⊢ ∏ x ∈ range 100, ↑‖s + ↑↑x‖ * cexp (↑(Real.arctan (s.im / (s.re + ↑x))) * 𝕚) = ∏ k ∈ range 100, (s + ↑k) -/ exact prod_congr rfl fun k _ => by simpa using @e (s + k) (by simp; /-> k : ℕ;  x✝ : k ∈ range 100  ⊢ 0 < s.re + ↑k -/ nice)

/-- The node sum for `Γ(s) Z ^ (-s)`. -/
theorem node_near (p : 0 < s.re) (l : s.re ≤ n) (k : n < 60) (w : |s.im| ≤ 1.5 * (2 * Real.pi / ht)) (z : 1 ≤ Z ∧ Z ≤ 2 * Λ) :
    ‖cexp (s * log Z) * ∑ i ∈ range nT, tw i * cexp (s * tu i) * exp (-(tt i * (Z - 1))) - s.Gamma‖ ≤ gNode n s.re s.im := by
  have a : 0 ≤ log Z := by nice
  have b : log Z ≤ 1 + 12.4 := by grw [Real.log_le_iff_le_exp (by nice), Real.exp_add, ← Real.exp_one_gt_two, z.2, Λ, Lm_eq]
  grw [gNode, ← le_gUp p l, gAli_eq, gCut_eq]
  --> ⊢ … ≤ Real.Gamma s.re * aliasErr s.re (max (2 * Real.pi / ht - |s.im|) 0) ht + cutErr s.re 60 ht (-61.6) (tu nT - ht)
  convert! trap (u := log Z - 75) (h := ht) (b := 60) nT p (by nice) (l.trans_lt (mod_cast k)) ⟨w, le_max_right .., le_rfl⟩ (u₀ := -61.6) (U := tu nT - ht) (by linarith) (by rw [tu]; /-> ⊢ ↑nT * ht - 75 - ht ≤ log Z - 75 + (↑nT - 1) * ht -/ linarith)
  --> ⊢ … = ∑ i ∈ range nT, ↑ht * phi s (log Z - 75 + ↑i * ht)
  rw [mul_sum]; congr! 1 with i
  --> i : ℕ;  a✝ : i ∈ range nT
  --> ⊢ cexp (s * ↑(log Z)) * (↑(tw i) * cexp (s * ↑(tu i)) * ↑(exp (-(tt i * (Z - 1))))) = ↑ht * phi s (log Z - 75 + ↑i * ht)
  rw [show log Z - 75 + i * ht = log Z + tu i by rw [tu]; ring, phi, Real.exp_add, Real.exp_log (by nice), tw, tt]
  --> ⊢ cexp (s * ↑(log Z)) * (↑(ht * exp (-exp (tu i))) * cexp (s * ↑(tu i)) * ↑(exp (-(exp (tu i) * (Z - 1))))) = ↑ht * (↑(exp (-(Z * exp (tu i)))) * cexp (s * ↑(log Z + tu i)))
  generalize exp (tu i) = t; push_cast; simp only [mul_add, mul_sub, Complex.exp_add, Complex.exp_neg, Complex.exp_sub]; /-> t : ℝ  ⊢ cexp (s * ↑(log Z)) * (↑ht * (cexp ↑t)⁻¹ * cexp (s * ↑(tu i)) * (cexp (↑t * ↑Z) / cexp (↑t * 1))⁻¹) = ↑ht * ((cexp (↑Z * ↑t))⁻¹ * (cexp (s * ↑(log Z)) * cexp (s * ↑(tu i)))) -/ field

theorem node_real (h : n < 2) (z : 1 ≤ Z ∧ Z ≤ 2 * Λ) : |Z ^ (n + 1) * ∑ i ∈ range nT, tw i * tt i ^ (n + 1) * exp (-(tt i * (Z - 1))) - 1| ≤ qLog n := by
  have := @node_near (n + 1 : ℕ) Z (n + 1) (by simp; nice) le_rfl (by omega) (by simp; nice) z
  --> this : ‖cexp (↑(n + 1) * ↑(log Z)) * ∑ i ∈ range nT, ↑(tw i) * cexp (↑(n + 1) * ↑(tu i)) * ↑(exp (-(tt i * (Z - 1)))) - Complex.Gamma ↑(n + 1)‖ ≤ gNode (n + 1) (↑(n + 1)).re (↑(n + 1)).im
  simp only [Complex.exp_nat_mul, ← Complex.ofReal_exp, Real.exp_log (show 0 < Z by nice), show Complex.Gamma (n + 1 : ℕ) = 1 by interval_cases n <;> simp] at this
  --> this : ‖↑Z ^ (n + 1) * ∑ x ∈ range nT, ↑(tw x) * ↑(exp (tu x)) ^ (n + 1) * ↑(exp (-(tt x * (Z - 1)))) - 1‖ ≤ …
  norm_cast at this; /-> this : ‖Z ^ (n + 1) * ∑ x ∈ range nT, tw x * exp (tu x) ^ (n + 1) * exp (-(tt x * (Z - 1))) - 1‖ ≤ gNode (n + 1) (↑(n + 1)) 0 -/ exact this.trans (le_abs_self _)

def logQ (Z : ℝ) : ℝ := ∑ i ∈ range nT, tw i * (1 - exp (-(tt i * (Z - 1))))

theorem logQ_near (p : 1 ≤ a) (l : a ≤ Z) (q : Z ≤ 2 * Λ) : |logQ Z - logQ a - (log Z - log a)| ≤ qLog 0 * (log Z - log a) := by
  have this (σ : ℝ) (e : |σ| = 1) := mono_der (f := fun Z => qLog 0 * log Z - σ * (logQ Z - log Z))
    (g := fun Z => (qLog 0 - σ * (Z * ∑ i ∈ range nT, tw i * tt i * exp (-(tt i * (Z - 1))) - 1)) / Z) l fun x u v => by
      --> σ : ℝ;  e : |σ| = 1;  x : ℝ;  u : a ≤ x;  v : x ≤ Z
      --> ⊢ HasDerivAt (fun Z => qLog 0 * log Z - σ * (logQ Z - log Z)) ((qLog 0 - σ * (x * ∑ i ∈ range nT, tw i * tt i * exp (-(tt i * (x - 1))) - 1)) / x) x ∧ 0 ≤ (qLog 0 - σ * (x * ∑ i ∈ range nT, tw i * tt i * exp (-(tt i * (x - 1))) - 1)) / x
      have := @node_real x 0 two_pos (by grind)
      --> this : |x ^ (0 + 1) * ∑ i ∈ range nT, tw i * tt i ^ (0 + 1) * exp (-(tt i * (x - 1))) - 1| ≤ qLog 0
      refine ⟨?_, div_nonneg (sub_nonneg.2 (le_of_abs_le (by simpa [e] using this))) (by nice)⟩
      --> ⊢ HasDerivAt (fun Z => qLog 0 * log Z - σ * (logQ Z - log Z)) ((qLog 0 - σ * (x * ∑ i ∈ range nT, tw i * tt i * exp (-(tt i * (x - 1))) - 1)) / x) x
      have : HasDerivAt logQ (∑ i ∈ range nT, tw i * tt i * exp (-(tt i * (x - 1)))) x := by unfold logQ; der; pw i; /-> i : ℕ;  hi : i < nT  ⊢ tw i * (0 - exp (-(tt i * (x - 1))) * -(tt i * (1 - 0))) = tw i * tt i * exp (-(tt i * (x - 1))) -/ ring
      der
  --> this : ∀ (σ : ℝ), |σ| = 1 → qLog 0 * log a - σ * (logQ a - log a) ≤ qLog 0 * log Z - σ * (logQ Z - log Z)
  exact abs_le.2 ⟨by lc this (-1) (by simp), by lc this 1 (by simp)⟩

variable [QuadN] (hN : N < nL)
include hN

theorem ms_im (h : m < mM N) : |(ms N m).im| ≤ mW N := by
  have : m + 1 ≤ (mM N : ℝ) := mod_cast h
  rw [ms, mW, abs_of_nonneg (by dsimp only; nice)]; dsimp only; gcongr; /-> ⊢ ↑m + 1 / 2 ≤ ↑(mM N) -/ linarith

theorem mG_ne (h : m < mM N) : mG N m ≠ 0 := norm_pos_iff.1 ((QuadN.wid N hN).2.2 m h)

theorem mS_near (h : m < mM N) (F : Sv) : ‖cexp (ms N m * log F.Z) * ∑ i ∈ range nT, mS N m i * exp (-(tt i * (F.Z - 1))) - 1‖ ≤ meG N m := by
  have ⟨u, v, _⟩ := QuadN.wid N hN
  --> u : mW N ≤ 51;  v : mW N ≤ 1.5 * (2 * Real.pi / ht);  right✝ : ∀ m < mM N, 0 < ‖mG N m‖
  have l := (al_mem N).2.2.2.1
  --> l : al N ≤ ↑(N / 2 + 1)
  have := mG_ne hN h
  --> this : mG N m ≠ 0
  grw [meG, if_pos h, mGe, ← ms_re (m := m), ← node_near (Z := F.Z) al.pos l (by grind [nL]) ((ms_im hN h).trans v) ⟨by nice, by have := Λ.ge; have := PM.Z.le F; /-> this✝ : 1 ≤ Λ;  this : PM.Z F ≤ Λ  ⊢ PM.Z F ≤ 2 * Λ -/ linarith⟩,
    ← gam_near al.pos l ((ms_im hN h).trans u), ← norm_sub_le (_ - _), ← norm_div, ← show mG N m = gam _ from if_pos h]
  --> ⊢ … ≤ ‖(cexp (ms N m * ↑(log (PM.Z F))) * ∑ i ∈ range nT, ↑(tw i) * cexp (ms N m * ↑(tu i)) * ↑(exp (-(tt i * (PM.Z F - 1)))) - Complex.Gamma (ms N m) - (mG N m - Complex.Gamma (ms N m))) / mG N m‖
  apply le_of_eq; congr 1; simp only [mS, div_mul_eq_mul_div, ← sum_div]; /-> ⊢ cexp (ms N m * ↑(log (PM.Z F))) * ((∑ i ∈ range nT, …) / mG N m) - 1 = (cexp (ms N m * ↑(log (PM.Z F))) * ∑ i ∈ range nT, ↑(tw i) * cexp (ms N m * ↑(tu i)) * ↑(exp (-(tt i * (PM.Z F - 1)))) - Complex.Gamma (ms N m) - (mG N m - Complex.Gamma (ms N m))) / mG N m -/ field

theorem mg_mel : Mel N (mM N) (al N) (mP N) (mg N) (if N = 0 then 100 * qLev.e0 N else qLev.e0 N) (if N = 0 then qLev.e1 N / al N else qLev.e1 N) (qLev.e2 N) := by
  have ⟨a, b, _, _, c⟩ := al_mem N
  --> a : 1e-2 < al N;  b : al N < ↑(max N 1);  left✝¹ : ↑N / 2 < al N;  left✝ : al N ≤ ↑(N / 2 + 1)
  --> c : ↑(max N 1) - al N ≤ ↑((max N 1 + 1) / 2)
  have : Mel (max N 1) (mM N) (al N) (mP N) (mg1 N) (qLev.e0 N) (qLev.e1 N) (qLev.e2 N) := by
    refine (mel _ a b (by nice) (Nat.succ_pos _)).mono ⟨le_rfl, add_le_add ?_ ((sum_le_card_nsmul _ _ _ fun m h => ?_).trans_eq (by rw [card_range, nsmul_eq_mul]; rfl)), le_rfl⟩
    · have := sub_pos.2 b; grw [le_gUp this c]; simp only [gDec, one_div]; /-> this : 0 < ↑(max N 1) - al N  ⊢ (long) -/ rfl
    --> m : ℕ;  h : m ∈ range (mlM N).succ
    --> ⊢ ‖mg1 N m - ↑(2 / mP N / ↑(max N 1).factorial) * Complex.Gamma (↑(max N 1) - Gam.mode (al N) (mP N) m)‖ ≤ mC N * gErr ((qLev.n N + 1) / 2) (↑(qLev.n N) - qLev.a N)
    rw [← mC, mg1, ← mul_sub, norm_mul, Complex.norm_of_nonneg (by nice)]; gcongr
    --> ⊢ ‖gam (↑↑(max N 1) - ms N m) - …‖ ≤ …
    exact gam_near (s := (max N 1 : ℕ) - ms N m) (sub_pos.2 b) c (by simpa using (ms_im hN (mem_range.1 h)).trans (QuadN.wid N hN).1)
  intro u; split_ifs with h
  --> u : ℝ;  h : N = 0
  --> ⊢ |exp (↑N * u - exp u) / ↑N.factorial - ind (N = 0) - ∑ m ∈ range (mM N), (mg N m * cexp (Gam.mode (al N) (mP N) m * ↑u)).re| ≤ 100 * qLev.e0 N * exp (1e-2 * u) + qLev.e1 N / al N * exp (al N * u) + qLev.e2 N * exp (max (↑N) 1 * u)
  · subst h; convert this.zero al.pos u with m h; simp_all [mg]; /-> hN : 0 < nL;  a : 1e-2 < al 0;  m : ℕ;  b : al 0 < 1;  left✝¹ : 0 < al 0;  left✝ : al 0 ≤ 1;  c : 0 ≤ al 0;  this : Mel 1 (mM 0) (al 0) (mP 0) (mg1 0) (qLev.e0 0) (qLev.e1 0) (qLev.e2 0);  h : m < mM 0  ⊢ mg1 0 m / ms 0 m = mg1 0 m / Gam.mode (al 0) (mP 0) m -/ rfl
  --> u : ℝ;  h : ¬N = 0
  --> ⊢ |exp (↑N * u - exp u) / ↑N.factorial - ind (N = 0) - ∑ m ∈ range (mM N), (mg N m * cexp (Gam.mode (al N) (mP N) m * ↑u)).re| ≤ qLev.e0 N * exp (1e-2 * u) + qLev.e1 N * exp (al N * u) + qLev.e2 N * exp (max (↑N) 1 * u)
  · rw [max_eq_left (by omega)] at this; convert this u with m k; /-> this : Mel N (mM N) (al N) (mP N) (mg1 N) (qLev.e0 N) (qLev.e1 N) (qLev.e2 N);  m : ℕ;  k : m ∈ range (mM N)  ⊢ mg N m = mg1 N m -/ simp [mg, h, mem_range.1 k]

end

section -- Quad
/-! The free energy as a sum over nodes and modes. -/
open ComplexConjugate
variable {X : Type} [MeasurableSpace X] {N m i : ℕ} {t z u : ℝ} {Φ Γ : List Pt → ℝ} (p : Pt × Sv × Sv) (F : Sv) (ν : PM Sv) (la : SM Pt)

def rp (N) (F : Sv) : Op N := tpow N F.sm (√·.v)
theorem TV.rp : TV (rp N F) (F.H ^ N) := by simpa [abs_of_nonneg] using! TV.tpow (N := N) F.sm (√·.v)
theorem ON.rp : ON (rp N) := ⟨fun u v => by nsimp [_root_.rp, tpow, mixOp, inner_oint]; /-> ⊢ CN fun x => (pro fun x_1 => ↑x).C fun x => ⟪u, (↑(∏ x_1, √(x x_1).v) • Sh x) v⟫ -/ constructor <;> simp only [SM.C] <;> nice,
  √Λ ^ N, fun F v => by grw [(TV.rp F).norm, F.H_le, PM.Z.le]⟩
theorem rp_s0 : rp N F s0 = tp fun _ x => F fun y => √y.v * sg y.l x := tpow_s0 ..

theorem Pt.eq_one {x : Pt} (h : ¬0 < x.l) : x = 1 := ext_l (by simpa using le_antisymm (not_lt.1 h) (l.nn x))
theorem sg_pt (y x : Pt) : √y.v * sg y.l x = √x.v * ind (x.l ≤ y.l) := by nsimp [sg_eq, abs_of_nonneg, max_eq_left, Real.exp_neg, Pt.sqrt_v]; /-> ⊢ exp (y.l / 2) * ((exp (y.l / 2))⁻¹ * (ind (x.l ≤ y.l) * exp (x.l / 2))) = exp (x.l / 2) * ind (x.l ≤ y.l) -/ field
theorem sg_pt_one (y : Pt) : sg y.l 1 = (√y.v)⁻¹ := by nsimp [sg_one, abs_of_nonneg, Real.exp_neg, Pt.sqrt_v]

theorem lv_eq_rp {φ : Pt → ℝ} (h : ∀ g, Nice g → dl (fun x => φ x * g x) = dl fun x => √x.v * F (fun y => ind (x.l ≤ y.l)) * g x) (_ : autoParam (Nice φ) cfc_id._auto_1) :
    lv N (chr φ) = rp N F s0 := by
  rw [lv_chr, rp_s0]; refine tp_congr fun _ g n => ?_
  --> x✝ : Fin N;  g : Pt → ℝ;  n : Nice g
  --> ⊢ (↑bl fun x => (if 0 < x.l then φ x else 1) * g x) = ↑bl fun x => (↑↑F fun y => √y.v * sg y.l x) * g x
  simp only [bl_apply, sg_pt, SM.e_cmul, ← h g n]; congr 1; /-> ⊢ (if 0 < Pt.l 1 then φ 1 else 1) * g 1 = (√(Pt.v 1) * ↑↑F fun x => ind (Pt.l 1 ≤ x.l)) * g 1 -/ simp [ind_pos (Pt.l.nn _)]
  --> ⊢ (↑dl fun x => (if 0 < x.l then φ x else 1) * g x) = ↑dl fun x => φ x * g x
  exact dl_congr 0 fun x h => by rw [if_pos ((Pt.l.nn x).lt_of_ne' h)]

theorem lv_S : lv N (chr fun x => √x.v * F.S x) = rp N F s0 := lv_eq_rp F fun g _ => by
  --> ⊢ (↑dl fun x => √x.v * PM.S F x * g x) = ↑dl fun x => (√x.v * ↑↑F fun y => ind (x.l ≤ y.l)) * g x
  unfold PM.S; pw (y : F.sm); /-> y : Pt  ⊢ (↑dl fun x => √x.v * ind (x.v < y.v) * g x) = ↑dl fun x => √x.v * ind (x.l ≤ y.l) * g x -/ exact dl_congr y.l fun x h => by rw [Pt.v_lt, h.le_iff_lt]

theorem lv_sum (z : ℝ) (f g) (a : autoParam (Tmp₁ f) cfc_id._auto_1) (b : autoParam (Tmp₁ g) cfc_id._auto_1) : HasSum (fun N => z ^ N / N.factorial * ⟪lv N f, lv N g⟫.re) (fock z f g * exp z) := by
  simpa only [inner_lv a b, ipN, one_pow, one_mul, mul_one, Complex.ofReal_re] using (fock_hasSum z a b).binom 1

theorem lv_le (_ : autoParam (0 < z) cfc_id._auto_1) (_ : autoParam (Tmp₁ Γ) cfc_id._auto_1) : ‖lv N Γ‖ ^ 2 ≤ fock z Γ Γ * exp z / (z ^ N / N.factorial) := by
  have := lv_sum z Γ Γ
  --> this : HasSum (fun N => z ^ N / ↑N.factorial * ⟪lv N Γ, lv N Γ⟫.re) (fock z Γ Γ * exp z)
  simp only [← V.norm_sq] at this; /-> this : HasSum (fun N => z ^ N / ↑N.factorial * ‖lv N Γ‖ ^ 2) (fock z Γ Γ * exp z) -/ exact (le_div_iff₀' (by nice)).2 (le_hasSum this N (by nice))

def ce (x : Pt) : ℝ := p.2.1 fun a => p.2.2 fun b => (√(edge p.1 a b).v)⁻¹ * sg (edge p.1 a b).l x
def ru : ℝ := p.1.l - log p.2.1.Z - log p.2.2.Z
def QQ (N : ℕ) (Γ : List Pt → ℝ) : ℝ := ⟪lv N Γ, tp fun _ => ce p⟫.re
def pois (N : ℕ) (u : ℝ) : ℝ := exp (N * u - exp u) / N.factorial - ind (N = 0)

theorem exp_ru : exp (ru p) = p.1.v / p.2.1.Z / p.2.2.Z := by nsimp [ru, Real.exp_sub, Real.exp_log, p.1.v_eq]
theorem ce_one : ce p 1 = p.2.1 fun a => p.2.2 fun b => min (a.v * b.v) p.1.v / p.1.v := by
  unfold ce; pw a b; nsimp [sg_pt_one, ← mul_inv, Real.mul_self_sqrt]
  --> a b : Pt  ⊢ (edge p.1 a b).v⁻¹ = min (a.v * b.v) p.1.v / p.1.v
  rw [Pt.edge_v]; rcases le_total (a.v * b.v) p.1.v with h | h
  --> h : a.v * b.v ≤ p.1.v  ⊢ (max 1 (p.1.v / (a.v * b.v)))⁻¹ = min (a.v * b.v) p.1.v / p.1.v
  · rw [min_eq_left h, max_eq_right ((one_le_div (by nice)).2 h)]; /-> ⊢ (p.1.v / (a.v * b.v))⁻¹ = a.v * b.v / p.1.v -/ simp
  --> h : p.1.v ≤ a.v * b.v  ⊢ (max 1 (p.1.v / (a.v * b.v)))⁻¹ = min (a.v * b.v) p.1.v / p.1.v
  · rw [min_eq_right h, max_eq_left (by nice)]; /-> ⊢ 1⁻¹ = p.1.v / p.1.v -/ simp

theorem norm_ce : ‖tp fun _ : Fin N => ce p‖ ≤ exp (-(N / 2 * max (ru p) 0)) := by
  have a : bl (fun x => ce p x * ce p x) ≤ ce p 1 := by
    trans bl fun x => p.2.1 fun a => p.2.2 fun b => ((√(edge p.1 a b).v)⁻¹ * sg (edge p.1 a b).l x) ^ 2
    --> ⊢ (↑bl fun x => ce p x * ce p x) ≤ ↑bl fun x => ↑↑p.2.1 fun a => ↑↑p.2.2 fun b => ((√(edge p.1 a b).v)⁻¹ * sg (edge p.1 a b).l x) ^ 2
    · pw x; grw [← sq, ce, p.2.1.sm.sq_le _]; pw a; /-> x a : Pt  ⊢ (↑↑p.2.2 fun b => (√(edge p.1 a b).v)⁻¹ * sg (edge p.1 a b).l x) ^ 2 ≤ … -/ exact p.2.2.sm.sq_le _
    --> ⊢ (↑bl fun x => ↑↑p.2.1 fun a => ↑↑p.2.2 fun b => ((√(edge p.1 a b).v)⁻¹ * sg (edge p.1 a b).l x) ^ 2) ≤ ce p 1
    · unfold ce; pw (a : p.2.1.sm) (b : p.2.2.sm); simp only [mul_pow, SM.e_cmul]; /-> a b : Pt  ⊢ ((√(edge p.1 a b).v)⁻¹ ^ 2 * ↑bl fun x => sg (edge p.1 a b).l x ^ 2) ≤ (√(edge p.1 a b).v)⁻¹ * sg (edge p.1 a b).l 1 -/ simp [sq, bl_sg, sg_pt_one]
  have b : ce p 1 ≤ exp (-max (ru p) 0) := by
    rw [ce_one]; rcases max_choice (ru p) 0 with h | h <;> rw [h]
    --> h : max (ru p) 0 = ru p
    --> ⊢ (↑↑p.2.1 fun a => ↑↑p.2.2 fun b => min (a.v * b.v) p.1.v / p.1.v) ≤ exp (-ru p)
    · simp only [Real.exp_neg, exp_ru, inv_div, div_div, PM.Z]; pw a b; gcongr; /-> a b : Pt  ⊢ min (a.v * b.v) p.1.v ≤ a.v * b.v -/ simp
    --> h : max (ru p) 0 = 0  ⊢ (↑↑p.2.1 fun a => ↑↑p.2.2 fun b => min (a.v * b.v) p.1.v / p.1.v) ≤ exp (-0)
    · pw a b; simp; /-> a b : Pt  ⊢ min (a.v * b.v) p.1.v / p.1.v ≤ 1 -/ nice
  refine le_of_sq_le_sq ?_ (by nice)
  --> ⊢ ‖tp fun x => ce p‖ ^ 2 ≤ exp (-(↑N / 2 * max (ru p) 0)) ^ 2
  grw [V.norm_sq, inner_tp, Complex.ofReal_re, Fin.prod_const, a, b, ← Real.exp_nat_mul, ← Real.exp_nat_mul]; gcongr 1; push_cast; /-> ⊢ ↑N * -max (ru p) 0 ≤ 2 * -(↑N / 2 * max (ru p) 0) -/ linarith

theorem QQ_le : |QQ p N Γ| ≤ ‖lv N Γ‖ * exp (-(N / 2 * max (ru p) 0)) := by grw [QQ, Complex.abs_re_le_norm, V.cs, norm_ce]
theorem QQ_eq (h : autoParam (Tmp₁ Γ) cfc_id._auto_1) : ⟪tp fun _ => ce p, lv N Γ⟫ = QQ p N Γ := by
  have := h.box N
  --> this : Nice fun x => Γ (keep (fun x => 0 < x.l) (List.ofFn x))
  rw [QQ, lv, inner_vec, inner_vec]; /-> ⊢ ↑(↑(bx N) fun x => (∏ i, (fun x => ce p) i (x i)) * Γ (keep (fun x => 0 < x.l) (List.ofFn x))) = ↑(↑(↑(bx N) fun x => Γ (keep (fun x => 0 < x.l) (List.ofFn x)) * ∏ i, (fun x => ce p) i (x i))).re -/ simp [mul_comm]

theorem abs_le_of_sign {a b : ℝ} (h : ∀ σ : ℝ, |σ| = 1 → σ * a ≤ b) : |a| ≤ b := abs_le.2 ⟨by lc h (-1) (by simp), by lc h 1 (by simp)⟩

def gP (μ : SM Sv) (ξ : List Pt) : ℝ := μ fun F => chr (1 - F.S ·) ξ - 1
def tri : SM (Pt × Sv × Sv) := la.prod (ν.sm.prod ν.sm)
instance [Pos la] : Pos (tri ν la) := by unfold tri; /-> ⊢ Pos (la.prod ((↑ν).prod ↑ν)) -/ infer_instance
theorem tri_const (c : ℝ) : tri ν la (fun _ => c) = la (fun _ => 1) * c := by simp only [tri, SM.prod_apply, SM.e_const]; pw l; /-> l : Pt  ⊢ c = 1 * c -/ simp
abbrev TeL : SM Sv := (tri ν la).map fun p => edge p.1 p.2.1 p.2.2
theorem QQ_zero (h : autoParam (Tmp₁ Γ) cfc_id._auto_1) : QQ p 0 Γ = Γ [] := by have := h.box 0; rw [QQ, lv, inner_vec]; simp; rw [SM.e_const']; /-> this : Nice fun x => Γ (keep (fun x => 0 < x.l) (List.ofFn x))  ⊢ (Γ [] * ↑(bx 0) fun x => 1) = Γ [] -/ simpa using congr(Γ [] * $(pro_prod (fun _ : Fin 0 => bl) fun _ _ => 1))

theorem Z_edge : (edge p.1 p.2.1 p.2.2).Z - 1 = exp (ru p) * (1 - ce p 1) := by
  have := sub_MM p.1 1 p.2.1 p.2.2
  --> this : PM.Z 1 * PM.Z p.2.1 * PM.Z p.2.2 + p.1.v - MM p.1 1 p.2.1 p.2.2 = KK p.1 1 p.2.1 p.2.2
  have e := Z_mul_edge p.1 1 p.2.1 p.2.2
  --> e : PM.Z (1 * edge p.1 p.2.1 p.2.2) = KK p.1 1 p.2.1 p.2.2 / (PM.Z p.2.1 * PM.Z p.2.2)
  rw [MM, PM.one_apply] at this; simp at e this; simp [exp_ru, ce_one, e, ← this]; field

theorem Krn.levels (h : Krn (exp u) Φ Γ) :
    HasSum (fun N => pois N (u + ru p) * QQ p N Γ) (poi (tdx (exp u)) fun ξ => Φ ξ * (chr (1 - (edge p.1 p.2.1 p.2.2).S ·) ξ - 1)) := by
  have e (N) : lv N (chr fun x => exp (ru p) * ce p x) = rp N (edge p.1 p.2.1 p.2.2) s0 := lv_eq_rp _ fun g _ => dl_congr 0 fun x k => by
    --> N : ℕ;  g : Pt → ℝ;  x✝ : Nice g;  x : Pt;  k : x.l ≠ 0
    --> ⊢ exp (ru p) * ce p x * g x = (√x.v * ↑↑(edge p.1 p.2.1 p.2.2) fun y => ind (x.l ≤ y.l)) * g x
    rw [PM.edge_apply _ _ _, exp_ru]; simp only [PM.tilt_apply, ce]; pw a b
    --> a b : Pt
    --> ⊢ p.1.v / PM.Z p.2.1 / PM.Z p.2.2 * ((√(edge p.1 a b).v)⁻¹ * sg (edge p.1 a b).l x) * g x = √x.v * (a.v * (b.v * ind (x.l ≤ (edge p.1 a b).l) / PM.Z p.2.2) / PM.Z p.2.1) * g x
    rw [show sg _ x = √x.v * ind (x.l ≤ (edge p.1 a b).l) / √(edge p.1 a b).v by rw [← sg_pt]; /-> ⊢ sg (edge p.1 a b).l x = √(edge p.1 a b).v * sg (edge p.1 a b).l x / √(edge p.1 a b).v -/ field]
    --> ⊢ p.1.v / PM.Z p.2.1 / PM.Z p.2.2 * ((√(edge p.1 a b).v)⁻¹ * (√x.v * ind (x.l ≤ (edge p.1 a b).l) / √(edge p.1 a b).v)) * g x = …
    by_cases c : x.l ≤ (edge p.1 a b).l; swap; /-> c : ¬x.l ≤ (edge p.1 a b).l -/ simp [c]
    --> c : x.l ≤ (edge p.1 a b).l
    have : (1 : Pt).v < (edge p.1 a b).v := by rw [Pt.v_lt, Pt.one_l]; /-> ⊢ 0 < (edge p.1 a b).l -/ exact ((Pt.l.nn x).lt_of_ne' k).trans_le c
    simp [Pt.edge_v] at this; field_simp; rw [Real.sq_sqrt (by nice), Pt.edge_v, max_eq_right this.le]; /-> this : 1 < p.1.v / (a.v * b.v)  ⊢ p.1.v * ind (x.l ≤ (edge p.1 a b).l) * g x = p.1.v / (a.v * b.v) * ind (x.l ≤ (edge p.1 a b).l) * g x * a.v * b.v -/ field
  have a := lv_sum (exp u) Γ (chr fun x => √x.v * (edge p.1 p.2.1 p.2.2).S x)
  --> a : HasSum (fun N => exp u ^ N / ↑N.factorial * ⟪lv N Γ, lv N (chr fun x => √x.v * PM.S (edge p.1 p.2.1 p.2.2) x)⟫.re) (fock (exp u) Γ (chr fun x => √x.v * PM.S (edge p.1 p.2.1 p.2.2) x) * exp (exp u))
  simp only [lv_S, ← e] at a
  --> a : HasSum (fun N => exp u ^ N / ↑N.factorial * ⟪lv N Γ, lv N (chr fun x => exp (ru p) * ce p x)⟫.re) …
  have a := mul_right_cancel₀ (by nice) (a.unique (lv_sum ..))
  --> a : … = fock (exp u) Γ (chr fun x => exp (ru p) * ce p x)
  convert! ((lv_hasSum (exp (u + ru p)) h.tmp' (φ := ce p)).div_const (exp (exp (u + ru p)))).sub (hasSum_ite_eq 0 (QQ p 0 Γ)) using 1
  --> ⊢ … = fun b => exp (u + ru p) ^ b / ↑b.factorial * ⟪tp fun x => ce p, lv b Γ⟫.re / exp (exp (u + ru p)) - if b = 0 then QQ p 0 Γ else 0
  · ext N; rw [QQ_eq _, pois, Real.exp_sub, Real.exp_nat_mul]; /-> N : ℕ  ⊢ (exp (u + ru p) ^ N / exp (exp (u + ru p)) / ↑N.factorial - ind (N = 0)) * QQ p N Γ = exp (u + ru p) ^ N / ↑N.factorial * (↑(QQ p N Γ)).re / exp (exp (u + ru p)) - if N = 0 then QQ p 0 Γ else 0 -/ split_ifs with h <;> simp [h] <;> ring
  --> ⊢ … = fock (exp (u + ru p)) (chr (ce p)) Γ * exp (exp (u + ru p) * ce p 1) / exp (exp (u + ru p)) - QQ p 0 Γ
  simp only [mul_sub, SM.e_sub, mul_one]; rw [h.mean, h.surv _, a, QQ_zero _, Z_edge, mul_div_assoc, ← Real.exp_sub, mul_comm, Real.exp_add]
  --> ⊢ fock (exp u) Γ (chr fun x => exp (ru p) * ce p x) * exp (-(exp u * (exp (ru p) * (1 - ce p 1)))) - Γ [] = fock (exp u * exp (ru p)) (chr (ce p)) Γ * exp (exp u * exp (ru p) * ce p 1 - exp u * exp (ru p)) - Γ []
  congr 2; simp only [fock, ← chr_mul, chr_const]; pw l; ring; /-> ⊢ exp (-(exp u * (exp (ru p) * (1 - ce p 1)))) = exp (exp u * exp (ru p) * ce p 1 - exp u * exp (ru p)) -/ ring_nf

/-- Functionals and their kernels, at all nodes. -/
structure Krns (Φ Γ : ℕ → List Pt → ℝ) : Prop where
  krn : ∀ i, Krn (tt i) (Φ i) (Γ i)
  le : ∀ i < nT, fock (tz i) (Γ i) (Γ i) ≤ 3

abbrev fN (i : ℕ) := fS ν.sm (tt i)
theorem Λ_eq : Λ = exp 12.4 := by rw [Λ, Lm_eq]
theorem Krns.f : Krns (fun _ => fP ν.sm) (fN ν) := ⟨fun _ => rep_f .., fun i _ => by
  --> ⊢ fock (tz i) (fN ν i) (fN ν i) ≤ 3
  unfold fN fS; rw [fock_int _]; pw F; rw [fock_lin.cmul, fock_comm, fock_int _]; pw G
  --> F G : Sv
  --> ⊢ (exp (-(tt i * (PM.Z F - 1))) * fock (tz i) (chr fun x => √x.v * PM.S F x) fun l => exp (-(tt i * (PM.Z G - 1))) * chr (fun x => √x.v * PM.S G x) l) ≤ 3
  rw [fock_lin.cmul, fock_chr, ← Real.exp_add, ← Real.exp_add]; grw [← Real.exp_one_lt_three]; gcongr
  --> ⊢ -(tt i * (PM.Z F - 1)) + (-(tt i * (PM.Z G - 1)) + ↑dl fun x => tz i * (√x.v * PM.S F x * (√x.v * PM.S G x))) ≤ 1
  trans exp (-12.4) * leb fun _ => 1; swap; rw [leb_eq fun _ => 1]; simp [Λ_eq, Real.exp_neg]; field_simp; /-> ⊢ exp 12.4 - 1 ≤ exp 12.4 -/ simp
  --> ⊢ … ≤ exp (-12.4) * ↑leb fun x => 1
  nsimp [← PM.leb_S, leb_dl]; pw x
  --> x : Pt  ⊢ -(tt i * (x.v * PM.S F x)) + (-(tt i * (x.v * PM.S G x)) + …) ≤ exp (-12.4) * (x.v * 1)
  have : 0 ≤ tt i * x.v * (F.S x * (1 - G.S x) + G.S x * (1 - F.S x)) + exp (-12.4) * x.v * (1 - F.S x * G.S x) := by nice
  lcf [tz] this + tz i * F.S x * G.S x * Real.mul_self_sqrt (Pt.v.pos x).le⟩

def aM (ν : PM Sv) (N m : ℕ) : Op N := oint ν.sm fun F => cexp (-(ms N m * log F.Z)) • rp N F
def Bν (N : ℕ) : ℝ := ν fun F => exp (-(al N * log F.Z)) * F.H ^ N
def Sm (N m : ℕ) (Γ : ℕ → List Pt → ℝ) : V N := ∑ i ∈ range nT, mS N m i • lv N (Γ i)
def KL (κ : ℂ) (x b : V N) : ℂ := la.C fun l => cexp (κ * l.l) * ⟪JJ (back l.l b), x⟫

theorem TV.aM : TV (aM ν N m) (Bν ν N) := .oint _ fun F => ((TV.rp F).smul _).mono (by simp [Complex.norm_exp])
theorem inner_aM (B : Op N) (u v) : ⟪u, B (aM ν N m v)⟫ = ν.sm.C fun F => cexp (-(ms N m * log F.Z)) * ⟪u, B (rp N F v)⟫ := by
  simp only [← B.adjoint_inner_left]; rw [aM, inner_oint _]; /-> ⊢ ((↑ν).C fun x => ⟪(ContinuousLinearMap.adjoint B) u, (cexp (-(ms N m * ↑(log (PM.Z x)))) • rp N x) v⟫) = (↑ν).C fun F => cexp (-(ms N m * ↑(log (PM.Z F)))) * ⟪(ContinuousLinearMap.adjoint B) u, (rp N F) v⟫ -/ simp [inner_smul_right]

theorem inner_fS (u : V N) : ⟪u, lv N (fS ν.sm t)⟫ = ν.sm.C fun F => exp (-(t * (F.Z - 1))) * ⟪u, rp N F s0⟫ := by
  simp only [← lv_S, ← inner_smul_right, lv, ← vec_cmul]; /-> ⊢ ⟪u, vec fun x => fS (↑ν) t (keep (fun x => 0 < x.l) (List.ofFn x))⟫ = (↑ν).C fun F => ⟪u, vec fun x => exp (-(t * (PM.Z F - 1))) * chr (fun x => √x.v * PM.S F x) (keep (fun x => 0 < x.l) (List.ofFn x))⟫ -/ exact (inner_int _ (by simp only [chr_keep, chr_ofFn]; nice)).symm

theorem V.norm_le {x : V N} {B : ℝ} (h : ∀ u, ‖⟪u, x⟫‖ ≤ B * ‖u‖) (p : autoParam (0 ≤ B) cfc_id._auto_1) : ‖x‖ ≤ B := by
  have := (Complex.re_le_norm _).trans (h x)
  --> this : ⟪x, x⟫.re ≤ B * ‖x‖
  rw [← V.norm_sq] at this; /-> this : ‖x‖ ^ 2 ≤ B * ‖x‖ -/ nlinarith

theorem Sm_near [QuadN] (a : N < nL) (b : m < mM N) : ‖Sm N m (fN ν) - aM ν N m s0‖ ≤ meG N m * Bν ν N := by
  have := (norm_nonneg _).trans (mS_near a b 1)
  --> this : 0 ≤ meG N m
  refine V.norm_le fun u => ?_
  --> u : V N  ⊢ ‖⟪u, Sm N m (fN ν) - (aM ν N m) s0⟫‖ ≤ meG N m * Bν ν N * ‖u‖
  rw [inner_sub_right, aM, inner_oint _, Bν, ← SM.e_cmul, ← SM.e_mulc]
  --> ⊢ ‖⟪u, Sm N m (fN ν)⟫ - (↑ν).C fun x => ⟪u, (cexp (-(ms N m * ↑(log (PM.Z x)))) • rp N x) s0⟫‖ ≤ ↑↑ν fun x => meG N m * (exp (-(al N * log (PM.Z x))) * PM.H x ^ N) * ‖u‖
  simp only [Sm, inner_sum, inner_smul_right, inner_fS, ← SM.c_cmul, ContinuousLinearMap.smul_apply]
  --> ⊢ ‖(∑ x ∈ range nT, (↑ν).C fun x_1 => mS N m x * (↑(exp (-(tt x * (PM.Z x_1 - 1)))) * ⟪u, (rp N x_1) s0⟫)) - (↑ν).C fun x => cexp (-(ms N m * ↑(log (PM.Z x)))) * ⟪u, (rp N x) s0⟫‖ ≤ …
  rw [← SM.c_sum _ _ fun _ _ => _, ← SM.c_sub]; refine SM.c_le _ fun F => ?_
  --> F : Sv
  --> ⊢ ‖∑ x ∈ range nT, mS N m x * (↑(exp (-(tt x * (PM.Z F - 1)))) * ⟪u, (rp N F) s0⟫) - cexp (-(ms N m * ↑(log (PM.Z F)))) * ⟪u, (rp N F) s0⟫‖ ≤ meG N m * (exp (-(al N * log (PM.Z F))) * PM.H F ^ N) * ‖u‖
  grw [← mS_near a b F, ← (TV.rp F).norm₀]
  --> ⊢ … ≤ ‖cexp (ms N m * ↑(log (PM.Z F))) * ∑ i ∈ range nT, mS N m i * ↑(exp (-(tt i * (PM.Z F - 1)))) - 1‖ * (exp (-(al N * log (PM.Z F))) * ‖(rp N F) s0‖) * ‖u‖
  convert! mul_le_mul_of_nonneg_left (V.cs u (rp N F s0)) (norm_nonneg ((cexp (ms N m * log F.Z) * ∑ i ∈ range nT, mS N m i * exp (-(tt i * (F.Z - 1))) - 1) * cexp (-(ms N m * log F.Z)))) using 1
  --> ⊢ … = ‖(… - 1) * cexp (-(ms N m * ↑(log (PM.Z F))))‖ * ‖⟪u, (rp N F) s0⟫‖
  · simp only [← norm_mul, ← mul_assoc, ← sum_mul, Complex.exp_neg]; congr 1; /-> ⊢ (∑ i ∈ range nT, …) * ⟪u, (rp N F) s0⟫ - (cexp (ms N m * ↑(log (PM.Z F))))⁻¹ * ⟪u, (rp N F) s0⟫ = (cexp (ms N m * ↑(log (PM.Z F))) * ∑ i ∈ range nT, mS N m i * ↑(exp (-(tt i * (PM.Z F - 1)))) - 1) * (cexp (ms N m * ↑(log (PM.Z F))))⁻¹ * ⟪u, (rp N F) s0⟫ -/ field
  --> ⊢ … = ‖(cexp (ms N m * ↑(log (PM.Z F))) * ∑ i ∈ range nT, mS N m i * ↑(exp (-(tt i * (PM.Z F - 1)))) - 1) * cexp (-(ms N m * ↑(log (PM.Z F))))‖ * (‖u‖ * ‖(rp N F) s0‖)
  · simp only [norm_mul, Complex.norm_exp, Complex.neg_re, Complex.re_mul_ofReal, ms_re]; /-> ⊢ … = ‖… - 1‖ * exp (-(al N * log (PM.Z F))) * (‖u‖ * ‖(rp N F) s0‖) -/ ring

theorem Pt.edge_l (l a b : Pt) : (edge l a b).l = max (l.l - a.l - b.l) 0 :=
  Real.exp_injective (by simp [Real.exp_monotone.map_max, Real.exp_sub, ← v_eq, edge_v, max_comm, div_div])

theorem JJ_rp : JJ (back p.1.l (rp N p.2.2 (rp N p.2.1 s0))) = (exp (N / 2 * p.1.l) : ℂ) • tp fun _ => ce p := by
  rw [rp, rp, JJ_tpow .., ← vec_cmul, div_mul_comm, mul_comm, Real.exp_nat_mul, ← Fin.prod_const]; simp only [← prod_mul_distrib, ce]
  --> ⊢ (tp fun x x_1 => ↑↑p.2.1 fun z => √z.v * ↑↑p.2.2 fun y => √y.v * sg (p.1.l - y.l - z.l) x_1) = vec fun x => ∏ x_1, exp (p.1.l / 2) * ↑↑p.2.1 fun a => ↑↑p.2.2 fun b => (√(edge p.1 a b).v)⁻¹ * sg (edge p.1 a b).l (x x_1)
  congr! with _ x; pw a b
  --> x✝ : Box N;  x : Fin N;  a✝ : x ∈ univ;  a b : Pt
  --> ⊢ √a.v * (√b.v * sg (p.1.l - b.l - a.l) (x✝ x)) = exp (p.1.l / 2) * ((√(edge p.1 a b).v)⁻¹ * sg (edge p.1 a b).l (x✝ x))
  simp only [sg_eq, Pt.sqrt_v, Pt.edge_l, sub_right_comm _ b.l, ← Real.exp_neg, ← mul_assoc, ← Real.exp_add, max_assoc, max_self]; congr 3; /-> ⊢ a.l / 2 + (b.l / 2 + -(|p.1.l - a.l - b.l| / 2)) = p.1.l / 2 + (-(max (p.1.l - a.l - b.l) 0 / 2) + -(|max (p.1.l - a.l - b.l) 0| / 2)) -/ grind

def Lev (Γ : ℕ → List Pt → ℝ) (N : ℕ) : ℝ := ∑ i ∈ range nT, tw i * tri ν la fun p => pois N (tu i + ru p) * QQ p N (Γ i)
def LevQ (Γ : ℕ → List Pt → ℝ) (N : ℕ) : ℝ := ∑ m ∈ range (mM N), (mk1 N m * KL la (mka N m) (Sm N m Γ) (aM ν N m (aM ν N m s0))).re
def nodeE (Φ : ℕ → List Pt → ℝ) : ℝ := ∑ i ∈ range nT, tw i * poi (tdx (tt i)) (Φ i)

namespace Krns
variable {Φ Γ : ℕ → List Pt → ℝ} (h : Krns Φ Γ)
include h

theorem term (a : i < nT) : |(pois N (tu i + ru p) + ind (N = 0)) * QQ p N (Γ i)| ≤ 4 * exp (tt i) / 2 / 2 ^ N := by
  have b := Real.pow_div_factorial_le_exp (2 * exp (tu i + ru p)) (by nice) N
  --> b : (2 * exp (tu i + ru p)) ^ N / ↑N.factorial ≤ exp (2 * exp (tu i + ru p))
  have c : 3 * exp (exp (-12.4)) ≤ 4 := by
    grw [Real.exp_neg, ← Real.add_one_le_exp 12.4, Real.exp_bound_div_one_sub_of_interval (by nice)] <;> norm_num
  refine le_of_sq_le_sq ?_ (by nice)
  --> ⊢ |(pois N (tu i + ru p) + ind (N = 0)) * QQ p N (Γ i)| ^ 2 ≤ (4 * exp (tt i) / 2 / 2 ^ N) ^ 2
  grw [pois, sub_add_cancel, abs_mul, abs_of_pos (by nice), QQ_le, ← le_max_left, mul_pow, mul_pow, lv_le (z := tz i), h.le i a]
  --> ⊢ (exp (↑N * (tu i + ru p) - exp (tu i + ru p)) / ↑N.factorial) ^ 2 * (3 * exp (tz i) / (tz i ^ N / ↑N.factorial) * exp (-(↑N / 2 * ru p)) ^ 2) ≤ (4 * exp (tt i) / 2 / 2 ^ N) ^ 2
  nth_grw 2 [← show 2 * tt i ≤ tz i by nice]
  --> ⊢ … * (3 * exp (tz i) / ((2 * tt i) ^ N / ↑N.factorial) * exp (-(↑N / 2 * ru p)) ^ 2) ≤ (4 * exp (tt i) / 2 / 2 ^ N) ^ 2
  convert! mul_le_mul_of_nonneg_left (mul_le_mul b c (by nice) (by nice)) (show 0 ≤ (exp (tt i) / exp (exp (tu i + ru p)) / 2 ^ N) ^ 2 by nice) using 1
  --> ⊢ … = (exp (tt i) / exp (exp (tu i + ru p)) / 2 ^ N) ^ 2 * ((2 * exp (tu i + ru p)) ^ N / ↑N.factorial * (3 * exp (exp (-12.4))))
  · rw [← Real.exp_nat_mul (-_), show (2 : ℕ) * -(N / 2 * ru p) = -(N * ru p) by push_cast; /-> ⊢ 2 * -(↑N / 2 * ru p) = -(↑N * ru p) -/ ring]
    --> ⊢ … * (… * exp (-(↑N * ru p))) = …
    simp only [mul_pow]; /-> ⊢ … * (3 * exp (tz i) / (2 ^ N * tt i ^ N / ↑N.factorial) * exp (-(↑N * ru p))) = … * (2 ^ N * exp (tu i + ru p) ^ N / ↑N.factorial * (3 * exp (exp (-12.4)))) -/ fld [tz, tt, two_mul, Real.exp_add, Real.exp_sub, Real.exp_neg, Real.exp_nat_mul, mul_pow]
  --> ⊢ (4 * exp (tt i) / 2 / 2 ^ N) ^ 2 = (exp (tt i) / exp (exp (tu i + ru p)) / 2 ^ N) ^ 2 * (exp (2 * exp (tu i + ru p)) * 4)
  · fld [two_mul, Real.exp_add]

theorem hasSum : HasSum (Lev ν la Γ) (nodeE fun i ξ => Φ i ξ * gP (TeL ν la) ξ) := by
  refine hasSum_sum fun i a => .mul_left _ ?_
  --> i : ℕ;  a : i ∈ range nT
  --> ⊢ HasSum (fun b => ↑(tri ν la) fun p => pois b (tu i + ru p) * QQ p b (Γ i)) (↑(poi (tdx (tt i))) ((fun i ξ => Φ i ξ * gP (TeL ν la) ξ) i))
  convert! (tri ν la).hasSum' (fun p => (h.krn i).levels p) ((summable_geometric_two' (4 * exp (tt i))).add (hasSum_ite_eq 0 |Γ i []|).summable) fun N p => ?_
  --> ⊢ ↑(poi (tdx (tt i))) … = ↑(tri ν la) fun p => ↑(poi (tdx (exp (tu i)))) fun ξ => Φ i ξ * (chr (fun x => 1 - PM.S (edge p.1 p.2.1 p.2.2) x) ξ - 1)
  · simp only [gP, SM.map_apply]; rw [← poi_swap ..]; simp only [SM.e_cmul]; /-> ⊢ (↑(poi (tdx (tt i))) fun ξ => Φ i ξ * ↑(tri ν la) fun x => chr (fun x_1 => 1 - PM.S (edge x.1 x.2.1 x.2.2) x_1) ξ - 1) = ↑(poi (tdx (exp (tu i)))) fun ξ => Φ i ξ * ↑(tri ν la) fun x => chr (fun x_1 => 1 - PM.S (edge x.1 x.2.1 x.2.2) x_1) ξ - 1 -/ rfl
  --> N : ℕ;  p : Pt × Sv × Sv
  --> ⊢ |pois N (tu i + ru p) * QQ p N (Γ i)| ≤ 4 * exp (tt i) / 2 / 2 ^ N + if N = 0 then |Γ i []| else 0
  grw [← h.term p (N := N) (mem_range.1 a)]; split_ifs with c; swap; /-> c : ¬N = 0  ⊢ |pois N (tu i + ru p) * QQ p N (Γ i)| ≤ |(pois N (tu i + ru p) + ind (N = 0)) * QQ p N (Γ i)| + 0 -/ simp [c]
  --> c : N = 0
  --> ⊢ |pois N (tu i + ru p) * QQ p N (Γ i)| ≤ |(pois N (tu i + ru p) + ind (N = 0)) * QQ p N (Γ i)| + |Γ i []|
  rw [c, QQ_zero _]; grw [← abs_sub]; /-> ⊢ |pois 0 (tu i + ru p) * Γ i []| ≤ |(pois 0 (tu i + ru p) + ind (0 = 0)) * Γ i [] - Γ i []| -/ simp [add_mul]

theorem tail [Pos la] (p : N ≠ 0) : |Lev ν la Γ N| ≤ la (fun _ => 1) * (nT * ht * 4) / 2 / 2 ^ N := by
  grw [Lev, abs_sum_le_sum_abs, sum_le_card_nsmul _ _ (tri ν la fun _ => ht * 2 / 2 ^ N) fun i a => ?_]; /-> ⊢ (#(range nT) • ↑(tri ν la) fun x => ht * 2 / 2 ^ N) ≤ (↑la fun x => 1) * (↑nT * ht * 4) / 2 / 2 ^ N -/ fld [tri_const, card_range, nsmul_eq_mul]
  --> i : ℕ;  a : i ∈ range nT
  --> ⊢ |tw i * ↑(tri ν la) fun p => pois N (tu i + ru p) * QQ p N (Γ i)| ≤ ↑(tri ν la) fun x => ht * 2 / 2 ^ N
  rw [← SM.e_cmul]; refine SM.abs_le _ fun x => ?_
  --> x : Pt × Sv × Sv  ⊢ |tw i * (pois N (tu i + ru x) * QQ x N (Γ i))| ≤ ht * 2 / 2 ^ N
  have := h.term x (N := N) (mem_range.1 a)
  --> this : |(pois N (tu i + ru x) + ind (N = 0)) * QQ x N (Γ i)| ≤ 4 * exp (tt i) / 2 / 2 ^ N
  rw [ind_neg p, add_zero] at this; grw [abs_mul, this, abs_of_pos tw.pos]; /-> this : |pois N (tu i + ru x) * QQ x N (Γ i)| ≤ 4 * exp (tt i) / 2 / 2 ^ N  ⊢ tw i * (4 * exp (tt i) / 2 / 2 ^ N) ≤ ht * 2 / 2 ^ N -/ fld [tw, Real.exp_neg]

variable [QuadN]
theorem mode (hN : N < nL) : LevQ ν la Γ N = ∑ i ∈ range nT, tw i * tri ν la fun p => (∑ m ∈ range (mM N), (mg N m * cexp (ms N m * (tu i + ru p : ℝ))).re) * QQ p N (Γ i) := by
  simp only [LevQ, tri, SM.prod_apply]; pw m
  --> m : ℕ;  hm : m < mM N
  --> ⊢ (mk1 N m * KL la (mka N m) (Sm N m Γ) ((aM ν N m) ((aM ν N m) s0))).re = ∑ i ∈ range nT, tw i * ↑la fun x => ↑↑ν fun x_1 => ↑↑ν fun y => (mg N m * cexp (ms N m * ↑(tu i + ru (x, x_1, y)))).re * QQ (x, x_1, y) N (Γ i)
  rw [KL, ← SM.c_cmul, SM.c_re]; pw l
  --> l : Pt
  --> ⊢ (mk1 N m * (cexp (mka N m * ↑l.l) * ⟪JJ ((back l.l) ((aM ν N m) ((aM ν N m) s0))), Sm N m Γ⟫)).re = ∑ i ∈ range nT, tw i * ↑↑ν fun x => ↑↑ν fun y => (mg N m * cexp (ms N m * ↑(tu i + ru (l, x, y)))).re * QQ (l, x, y) N (Γ i)
  rw [JJ_comm, inner_aM]; simp only [← SM.c_cmul, SM.c_re]; pw G
  --> G : Sv
  --> ⊢ (mk1 N m * (cexp (mka N m * ↑l.l) * (cexp (-(ms N m * ↑(log (PM.Z G)))) * ⟪JJ (Sm N m Γ), (back l.l) ((rp N G) ((aM ν N m) s0))⟫))).re = ∑ i ∈ range nT, tw i * ↑↑ν fun y => (mg N m * cexp (ms N m * ↑(tu i + ru (l, G, y)))).re * QQ (l, G, y) N (Γ i)
  rw [(TV.rp G).comm (.aM ν), inner_aM]; simp only [← SM.c_cmul, SM.c_re]; pw H
  --> H : Sv
  --> ⊢ (mk1 N m * (cexp (mka N m * ↑l.l) * (cexp (-(ms N m * ↑(log (PM.Z G)))) * (cexp (-(ms N m * ↑(log (PM.Z H)))) * ⟪JJ (Sm N m Γ), (back l.l) ((rp N H) ((rp N G) s0))⟫)))).re = ∑ i ∈ range nT, tw i * ((mg N m * cexp (ms N m * ↑(tu i + ru (l, G, H)))).re * QQ (l, G, H) N (Γ i))
  rw [JJ_comm, JJ_rp (l, G, H)]; nsimp [Sm, inner_sum, inner_smul_left, inner_smul_right, QQ_eq, mul_sum, Complex.re_sum, Complex.conj_ofReal]; pw i
  --> i : ℕ;  hi : i < nT
  --> ⊢ (mk1 N m * (cexp (mka N m * ↑l.l) * (cexp (-(ms N m * ↑(log (PM.Z G)))) * (cexp (-(ms N m * ↑(log (PM.Z H)))) * (mS N m i * (↑(exp (↑N / 2 * l.l)) * ↑(QQ (l, G, H) N (Γ i)))))))).re = …
  rw [← Complex.re_mul_ofReal, ← Complex.re_ofReal_mul]; congr 1
  --> ⊢ mk1 N m * … = ↑(tw i) * (mg N m * … * ↑(QQ (l, G, H) N (Γ i)))
  have := mG_ne hN hm
  --> this : mG N m ≠ 0
  simp only [mk1, mS, mka, ru]; push_cast; /-> ⊢ mg N m * mG N m * (cexp ((ms N m - ↑N / 2) * ↑l.l) * (cexp (-(ms N m * ↑(log (PM.Z G)))) * (cexp (-(ms N m * ↑(log (PM.Z H)))) * (↑(tw i) * cexp (ms N m * ↑(tu i)) / mG N m * (cexp (↑N / 2 * ↑l.l) * ↑(QQ (l, G, H) N (Γ i))))))) = ↑(tw i) * (mg N m * cexp (ms N m * (↑(tu i) + (↑l.l - ↑(log (PM.Z G)) - ↑(log (PM.Z H))))) * ↑(QQ (l, G, H) N (Γ i))) -/ fld [mul_add, mul_sub, sub_mul, Complex.exp_add, Complex.exp_sub, Complex.exp_neg]

theorem level [Pos la] (hN : N < nL) : |Lev ν la Γ N - LevQ ν la Γ N| ≤ la (fun _ => 1) * qLev N := by
  grw [h.mode ν la hN, Lev, ← sum_sub_distrib, abs_sum_le_sum_abs, qLev]; pw i
  --> i : ℕ;  hi : i < nT
  --> ⊢ |(tw i * ↑(tri ν la) fun p => pois N (tu i + ru p) * QQ p N (Γ i)) - tw i * ↑(tri ν la) fun p => (∑ m ∈ range (mM N), (mg N m * cexp (ms N m * ↑(tu i + ru p))).re) * QQ p N (Γ i)| ≤ (↑la fun x => 1) * (tw i * (qLev.p N i (if N = 0 then 100 * qLev.e0 N else qLev.e0 N) 1e-2 + qLev.p N i (if N = 0 then qLev.e1 N / qLev.a N else qLev.e1 N) (qLev.a N) + qLev.p N i (qLev.e2 N) ↑(qLev.n N)))
  rw [← mul_sub, abs_mul, abs_of_pos tw.pos, mul_left_comm, ← tri_const ν, ← SM.e_sub]; gcongr; refine SM.abs_le _ fun p => ?_
  --> p : Pt × Sv × Sv
  --> ⊢ |pois N (tu i + ru p) * QQ p N (Γ i) - …| ≤ … + qLev.p N i (qLev.e2 N) ↑(qLev.n N)
  have this (e b) (_ : 0 ≤ b) : e * exp (b * (tu i + ru p)) * |QQ p N (Γ i)| ≤ qLev.p N i e b := by
    have : ru p ≤ 12.4 := by rw [← Lm_eq]; /-> ⊢ ru p ≤ Lm -/ nice
    have : b * ru p + -(N / 2 * max (ru p) 0) ≤ 12.4 * max (b - N / 2) 0 := by cases max_cases (ru p) 0 <;> cases max_cases (b - N / 2) 0 <;> nlinarith
    grw [qLev.p, ← this, qG, ← h.le i hi, ← lv_le, Real.sqrt_sq (by nice)]; nth_grw 1 [le_abs_self e, QQ_le]; /-> ⊢ |e| * exp (b * (tu i + ru p)) * (‖lv N (Γ i)‖ * exp (-(↑N / 2 * max (ru p) 0))) ≤ |e| * exp (b * tu i) * (‖lv N (Γ i)‖ * exp (b * ru p + -(↑N / 2 * max (ru p) 0))) -/ fld [mul_add, Real.exp_add]
  rw [← sub_mul, abs_mul]; refine (mul_le_mul_of_nonneg_right (mg_mel hN _) (by nice)).trans ?_
  --> ⊢ (… * exp (1e-2 * (tu i + ru p)) + (if N = 0 then qLev.e1 N / al N else qLev.e1 N) * exp (al N * (tu i + ru p)) + qLev.e2 N * exp (max (↑N) 1 * (tu i + ru p))) * |QQ p N (Γ i)| ≤ qLev.p N i (if N = 0 then 100 * qLev.e0 N else qLev.e0 N) 1e-2 + … + qLev.p N i (qLev.e2 N) ↑(qLev.n N)
  simp only [add_mul]; refine add_le_add_three (this _ _ (by nice)) (this _ _ (by nice)) ?_
  --> ⊢ qLev.e2 N * exp (max (↑N) 1 * (tu i + ru p)) * |QQ p N (Γ i)| ≤ qLev.p N i (qLev.e2 N) ↑(qLev.n N)
  convert! this _ _ (Nat.cast_nonneg _); /-> ⊢ max (↑N) 1 = ↑(qLev.n N) -/ simp [qLev.n]

theorem total [Pos la] : |nodeE (fun i ξ => Φ i ξ * gP (TeL ν la) ξ) - ∑ N ∈ range nL, LevQ ν la Γ N| ≤ la (fun _ => 1) * qErr := by
  grw [abs_sub_le _ (∑ N ∈ range nL, Lev ν la Γ N), add_comm, qErr, mul_add, ← sum_sub_distrib, abs_sum_le_sum_abs]; gcongr
  --> ⊢ ∑ i ∈ range nL, |Lev ν la Γ i - LevQ ν la Γ i| ≤ (↑la fun x => 1) * ∑ N ∈ range nL, qLev N
  · pw N; /-> N : ℕ;  hN : N < nL  ⊢ |Lev ν la Γ N - LevQ ν la Γ N| ≤ (↑la fun x => 1) * qLev N -/ exact h.level ν la hN
  --> ⊢ |… - ∑ N ∈ range nL, Lev ν la Γ N| ≤ (↑la fun x => 1) * (↑nT * ht * 4 / 2 ^ nL)
  exact ((hasSum_nat_add_iff' nL).2 (h.hasSum ν la)).norm_le_of_bounded (hasSum_geometric_two' _) fun N => (h.tail ν la (by simp [nL])).trans_eq (by ring)
end Krns

theorem fP_Tv (μ : SM Sv) [Pos μ] (ξ) : fP (Tv μ).sm ξ = exp (gP μ ξ) := Tv_char μ _ (by simp) (by simp [chr_mul, PM.S_mul])

theorem nodeE_log (ρ : SM X) (F : X → Sv) (_ : autoParam (Measurable F) cfc_id._auto_1) : nodeE (fun _ ξ => ρ fun x => 1 - chr (1 - (F x).S ·) ξ) = ρ fun x => logQ (F x).Z := by
  unfold nodeE logQ; pw i; rw [poi_swap ..]; pw x; rw [SM.e_sub, poi_chr _, tdx_leb]; /-> i : ℕ;  hi : i < nT;  x : X  ⊢ tw i * ((↑(poi (tdx (tt i))) fun ξ => 1) - exp (tt i * ↑leb fun x_1 => 1 - PM.S (F x) x_1 - 1)) = tw i * (1 - exp (-(tt i * (PM.Z (F x) - 1)))) -/ simp only [sub_sub_cancel_left, SM.e_neg, PM.leb_S, SM.e_const, mul_neg]

theorem nodeE_leg (μ : SM Sv) : ν (fun F => μ fun G => logQ (F * G).Z - logQ F.Z) = -nodeE fun _ ξ => fP ν.sm ξ * gP μ ξ := by
  simp only [SM.e_sub]; erw [← nodeE_log (ν.sm.prod μ) fun p => p.1 * p.2, ← nodeE_log (ν.sm.prod μ) (·.1)]
  --> ⊢ ((nodeE fun x ξ => ↑((↑ν).prod μ) fun x => 1 - chr (fun x_1 => 1 - PM.S (x.1 * x.2) x_1) ξ) - nodeE fun x ξ => ↑((↑ν).prod μ) fun x => 1 - chr (fun x_1 => 1 - PM.S x.1 x_1) ξ) = …
  simp only [nodeE, fP, gP, SM.prod_apply, PM.S_mul, ← chr_mul]; pw i ξ F G; /-> i : ℕ;  hi : i < nT;  ξ : List Pt;  F G : Sv  ⊢ tw i * (1 - chr (fun x => 1 - PM.S F x) ξ * chr (fun x => 1 - PM.S G x) ξ) - tw i * (1 - chr (fun x => 1 - PM.S F x) ξ) = -(tw i * (chr (fun x => 1 - PM.S F x) ξ * (chr (fun x => 1 - PM.S G x) ξ - 1))) -/ ring

theorem leg_near (μ : SM Sv) [Pos μ] : letI L := ν fun F => μ fun G => log (F * G).Z - log F.Z
    |nodeE (fun _ ξ => fP ν.sm ξ * gP μ ξ) + L| ≤ qLog 0 * L := by
  rw [← abs_neg, neg_add', ← nodeE_leg]; simp only [← SM.e_sub, ← SM.e_cmul]
  --> ⊢ |↑↑ν fun x => ↑μ fun x_1 => logQ (PM.Z (x * x_1)) - logQ (PM.Z x) - (log (PM.Z (x * x_1)) - log (PM.Z x))| ≤ ↑↑ν fun x => ↑μ fun x_1 => qLog 0 * (log (PM.Z (x * x_1)) - log (PM.Z x))
  exact SM.abs_le _ fun F => SM.abs_le _ fun G => logQ_near (by nice) (F.Z_le_mul G) (by grw [PM.Z.le, two_mul]; /-> F G : Sv  ⊢ Λ ≤ Λ + Λ -/ nice)

def vertQ (μ : SM Sv) : ℝ := nodeE fun _ ξ => 1 - exp (gP μ ξ) + exp (gP μ ξ) * gP μ ξ

theorem vert_near [QuadN] (μ : SM Sv) [Pos μ] : |vertFE μ - vertQ μ| ≤ 26 * qLog 0 := by
  have a := leg_near (Tv μ) μ
  --> a : |(nodeE fun x ξ => fP (↑(Tv μ)) ξ * gP μ ξ) + ↑↑(Tv μ) fun F => ↑μ fun G => log (PM.Z (F * G)) - log (PM.Z F)| ≤ qLog 0 * ↑↑(Tv μ) fun F => ↑μ fun G => log (PM.Z (F * G)) - log (PM.Z F)
  have b := (Tv μ).sm.abs_le fun F => logQ_near le_rfl (PM.Z.ge F) (by grw [PM.Z.le, two_mul]; /-> F : Sv  ⊢ Λ ≤ Λ + Λ -/ nice)
  --> b : |↑↑(Tv μ) fun F => logQ (PM.Z F) - logQ 1 - (log (PM.Z F) - log 1)| ≤ ↑↑(Tv μ) fun F => qLog 0 * (log (PM.Z F) - log 1)
  have c : Tv μ (log ·.Z) ≤ 12.4 := by pw F; /-> F : Sv  ⊢ log (PM.Z F) ≤ 12.4 -/ grw [PM.Z.le, Λ_eq, Real.log_exp]
  have d : vertQ μ = Tv μ (logQ ·.Z) + nodeE fun _ ξ => fP (Tv μ).sm ξ * gP μ ξ := by
    rw [← nodeE_log _ fun F => F]; unfold vertQ nodeE; pw i ξ; simp [← fP_Tv, fP]; /-> i : ℕ;  hi : i < nT;  ξ : List Pt  ⊢ tw i * ((1 - ↑↑(Tv μ) fun F => chr (fun x => 1 - PM.S F x) ξ) + (↑↑(Tv μ) fun F => chr (fun x => 1 - PM.S F x) ξ) * gP μ ξ) = tw i * (1 - ↑↑(Tv μ) fun F => chr (fun x => 1 - PM.S F x) ξ) + tw i * ((↑↑(Tv μ) fun F => chr (fun x => 1 - PM.S F x) ξ) * gP μ ξ) -/ ring
  --> d : vertQ μ = (↑↑(Tv μ) fun x => logQ (PM.Z x)) + nodeE fun x ξ => fP (↑(Tv μ)) ξ * gP μ ξ
  have e : 0 ≤ vertQ μ := by
    unfold vertQ nodeE; pw i ξ; /-> i : ℕ;  hi : i < nT;  ξ : List Pt  ⊢ 0 ≤ tw i * (fun x ξ => 1 - exp (gP μ ξ) + exp (gP μ ξ) * gP μ ξ) i ξ -/ lc tw i * exp_tangent (gP μ ξ) 0 + tw i * Real.exp_zero
  have := (QuadN.log 0 two_pos)
  --> this : qLog 0 ≤ 1e-17
  have : 0 ≤ qLog 0 := by nice
  simp only [show logQ 1 = 0 by simp [logQ], Real.log_one, sub_zero] at b
  --> b : |↑↑(Tv μ) fun F => logQ (PM.Z F) - log (PM.Z F)| ≤ ↑↑(Tv μ) fun F => qLog 0 * log (PM.Z F)
  rw [vertFE, SM.e_sub]; rw [SM.e_sub, SM.e_cmul] at b
  --> b : |(↑↑(Tv μ) fun F => logQ (PM.Z F)) - ↑↑(Tv μ) fun F => log (PM.Z F)| ≤ qLog 0 * ↑↑(Tv μ) fun F => log (PM.Z F)
  --> ⊢ |((↑↑(Tv μ) fun F => log (PM.Z F)) - ↑↑(Tv μ) fun F => ↑μ fun G => log (PM.Z (F * G)) - log (PM.Z F)) - vertQ μ| ≤ 26 * qLog 0
  set L := Tv μ fun F => μ _; rw [abs_le] at *
  --> b : (-(qLog 0 * ↑↑(Tv μ) fun F => log (PM.Z F)) ≤ …) ∧ ((↑↑(Tv μ) fun F => logQ (PM.Z F)) - ↑↑(Tv μ) fun F => log (PM.Z F)) ≤ …
  --> a : -(qLog 0 * L) ≤ … ∧ (nodeE fun x ξ => fP (↑(Tv μ)) ξ * gP μ ξ) + L ≤ qLog 0 * L
  --> ⊢ -(26 * qLog 0) ≤ (↑↑(Tv μ) fun F => log (PM.Z F)) - L - vertQ μ ∧ (↑↑(Tv μ) fun F => log (PM.Z F)) - L - vertQ μ ≤ 26 * qLog 0
  have : L ≤ 13 := by nlinarith
  constructor <;> nlinarith

/-- The error of the sum over modes, per unit of mass. -/
def qEdge : ℝ := qErr + 12.4 * qLog 0

theorem edge_near [QuadN] [Pos la] : |la (edgeFE ν.sm) + ∑ N ∈ range nL, LevQ ν la (fN ν) N| ≤ la (fun _ => 1) * qEdge := by
  have a := leg_near ν (TeL ν la)
  --> a : |(nodeE fun x ξ => fP (↑ν) ξ * gP (TeL ν la) ξ) + ↑↑ν fun F => ↑(TeL ν la) fun G => log (PM.Z (F * G)) - log (PM.Z F)| ≤ qLog 0 * ↑↑ν fun F => ↑(TeL ν la) fun G => log (PM.Z (F * G)) - log (PM.Z F)
  have b := (Krns.f ν).total ν la
  --> b : |(nodeE fun i ξ => fP (↑ν) ξ * gP (TeL ν la) ξ) - ∑ N ∈ range nL, LevQ ν la (fN ν) N| ≤ (↑la fun x => 1) * qErr
  have e (l F G H) : log (KK l F G H / (F.Z * G.Z * H.Z)) = log (F * edge l G H).Z - log F.Z := by nsimp [Z_mul_edge, Real.log_div, Real.log_mul]; /-> ⊢ log (KK l F G H) - (log (PM.Z F) + log (PM.Z G) + log (PM.Z H)) = log (KK l F G H) - (log (PM.Z G) + log (PM.Z H)) - log (PM.Z F) -/ ring
  have c : la (edgeFE ν.sm) ≤ la (fun _ => 1) * 12.4 := by unfold edgeFE; pw l F G H; grw [e, PM.Z.le, ← PM.Z.ge F, Λ_eq]; /-> l : Pt;  F G H : Sv  ⊢ log (exp 12.4) - log 1 ≤ 1 * 12.4 -/ simp
  --> c : ↑la (edgeFE ↑ν) ≤ (↑la fun x => 1) * 12.4
  rw [show ν (fun F => TeL ν la _) = la (edgeFE ν.sm) by unfold edgeFE; simp only [SM.map_apply, tri, SM.prod_apply, e]; exact SM.swap ..] at a
  --> a : |(nodeE fun x ξ => fP (↑ν) ξ * gP (TeL ν la) ξ) + ↑la (edgeFE ↑ν)| ≤ qLog 0 * ↑la (edgeFE ↑ν)
  grw [c] at a; convert! norm_sub_le_of_le (E := ℝ) a b using 1; simp; ring_nf; /-> a : |(nodeE fun x ξ => fP (↑ν) ξ * gP (TeL ν la) ξ) + ↑la (edgeFE ↑ν)| ≤ qLog 0 * ((↑la fun x => 1) * 12.4)  ⊢ (↑la fun x => 1) * qEdge = (↑la fun x => 1) * qLog 0 * (62 / 5) + (↑la fun x => 1) * qErr -/ fld [qEdge]

theorem QQ_f : QQ p N (fS ν.sm t) = ν fun F => exp (-(t * (F.Z - 1))) * (MM p.1 F p.2.1 p.2.2 / p.1.v) ^ N := by
  rw [← Complex.ofReal_re (QQ ..), ← QQ_eq _, inner_fS, SM.c_re]; pw F
  --> F : Sv  ⊢ (↑(exp (-(t * (PM.Z F - 1)))) * ⟪tp fun x => ce p, (rp N F) s0⟫).re = …
  rw [rp_s0, inner_tp, Fin.prod_const, ← Complex.ofReal_mul, Complex.ofReal_re]; congr 2
  --> ⊢ (↑bl fun x => ce p x * ↑↑F fun y => √y.v * sg y.l x) = MM p.1 F p.2.1 p.2.2 / p.1.v
  unfold ce MM; pw (c : F.sm) (a : p.2.1.sm) (b : p.2.2.sm)
  --> c a b : Pt
  --> ⊢ (↑bl fun x => (√(edge p.1 a b).v)⁻¹ * sg (edge p.1 a b).l x * (√c.v * sg c.l x)) = min (c.v * a.v * b.v) p.1.v / p.1.v
  simp only [mul_mul_mul_comm _ (sg _ _), SM.e_cmul, bl_sg]
  --> ⊢ (√(edge p.1 a b).v)⁻¹ * √c.v * exp (-(|(edge p.1 a b).l - c.l| / 2)) = min (c.v * a.v * b.v) p.1.v / p.1.v
  simp only [Pt.sqrt_v]; simp only [Pt.v_eq, ← Real.exp_neg, ← Real.exp_add, ← Real.exp_sub, ← Real.exp_monotone.map_min, Pt.edge_l]
  --> ⊢ exp (-(max (p.1.l - a.l - b.l) 0 / 2) + c.l / 2 + -(|max (p.1.l - a.l - b.l) 0 - c.l| / 2)) = exp (min (c.l + a.l + b.l) p.1.l - p.1.l)
  have := Pt.l.nn c
  --> this : 0 ≤ c.l
  congr 1; /-> ⊢ … + … = min (c.l + a.l + b.l) p.1.l - p.1.l -/ grind

/-- The level `N` of minus the edge free energy. -/
def EN (N : ℕ) (l : Pt) : ℝ := ν fun G => ν fun H => ν fun F =>
  if N = 0 then log F.Z - log (F.Z + l.v / G.Z / H.Z) else (MM l F G H / (F.Z * G.Z * H.Z + l.v)) ^ N / N

theorem lev_near [QuadN] [Pos la] (h : N < 3) : |la (EN ν N) - LevQ ν la (fN ν) N| ≤ la (fun _ => 1) * 1e-15 := by
  suffices |Lev ν la (fN ν) N - la (EN ν N)| ≤ la (fun _ => 1) * 9e-16 by
    --> this : |Lev ν la (fN ν) N - ↑la (EN ν N)| ≤ (↑la fun x => 1) * 9e-16
    grw [abs_sub_le _ (Lev ν la (fN ν) N), abs_sub_comm, this, (Krns.f ν).level ν la (by grind [nL]), QuadN.lev N h]; /-> ⊢ (↑la fun x => 1) * 9e-16 + (↑la fun x => 1) * 1e-16 ≤ (↑la fun x => 1) * 1e-15 -/ fld
  --> ⊢ |Lev ν la (fN ν) N - ↑la (EN ν N)| ≤ (↑la fun x => 1) * 9e-16
  refine abs_le_of_sign fun σ s => ?_
  --> σ : ℝ;  s : |σ| = 1  ⊢ σ * (Lev ν la (fN ν) N - ↑la (EN ν N)) ≤ (↑la fun x => 1) * 9e-16
  unfold EN; simp only [Lev, tri, SM.prod_apply, QQ_f]; pw (l : la) G H F
  --> l : Pt;  G H F : Sv
  --> ⊢ σ * (∑ x ∈ range nT, tw x * (pois N (tu x + ru (l, G, H)) * (exp (-(tt x * (PM.Z F - 1))) * (MM l F G H / l.v) ^ N)) - if N = 0 then log (PM.Z F) - log (PM.Z F + l.v / PM.Z G / PM.Z H) else (MM l F G H / (PM.Z F * PM.Z G * PM.Z H + l.v)) ^ N / ↑N) ≤ 1 * 9e-16
  have z := PM.Z.le F
  --> z : PM.Z F ≤ Λ
  have b : F.Z + l.v / G.Z / H.Z ≤ 2 * Λ := by grw [z, ← PM.Z.ge G, ← PM.Z.ge H, Pt.v.le]; /-> ⊢ Λ + Λ / 1 / 1 ≤ 2 * Λ -/ fld
  simp only [pois, Real.exp_sub, Real.exp_nat_mul, Real.exp_add, exp_ru]; refine le_of_abs_le ?_; rw [abs_mul, s, one_mul]
  --> ⊢ |∑ x ∈ range nT, tw x * (((exp (tu x) * (l.v / PM.Z G / PM.Z H)) ^ N / exp (exp (tu x) * (l.v / PM.Z G / PM.Z H)) / ↑N.factorial - ind (N = 0)) * …) - …| ≤ 1 * 9e-16
  rcases N with _ | n
  --> h : 0 < 3
  --> ⊢ |∑ x ∈ range nT, tw x * ((… ^ 0 / … / ↑(Nat.factorial 0) - ind (0 = 0)) * (exp (-(tt x * (PM.Z F - 1))) * (MM l F G H / l.v) ^ 0)) - if 0 = 0 then … else … ^ 0 / ↑0| ≤ 1 * 9e-16
  · refine le_trans ?_ ((logQ_near (PM.Z.ge F) (by nice) b).trans ?_)
    --> ⊢ … ≤ |logQ (PM.Z F + l.v / PM.Z G / PM.Z H) - logQ (PM.Z F) - (log (PM.Z F + l.v / PM.Z G / PM.Z H) - log (PM.Z F))|
    · rw [if_pos rfl, ← abs_neg, neg_sub', neg_sub]; apply le_of_eq; congr 2; unfold logQ; pw i
      --> i : ℕ;  hi : i < nT
      --> ⊢ -(tw i * (((exp (tu i) * (l.v / PM.Z G / PM.Z H)) ^ 0 / exp (exp (tu i) * (l.v / PM.Z G / PM.Z H)) / ↑(Nat.factorial 0) - ind (0 = 0)) * (exp (-(tt i * (PM.Z F - 1))) * (MM l F G H / l.v) ^ 0))) = tw i * (1 - exp (-(tt i * (PM.Z F + l.v / PM.Z G / PM.Z H - 1)))) - tw i * (1 - exp (-(tt i * (PM.Z F - 1))))
      simp; /-> ⊢ -(tw i * (((exp …)⁻¹ - 1) * exp (-(tt i * (PM.Z F - 1))))) = … -/ fld [tt, mul_sub, mul_add, Real.exp_neg, Real.exp_sub, Real.exp_add]
    --> ⊢ qLog 0 * (log (PM.Z F + l.v / PM.Z G / PM.Z H) - log (PM.Z F)) ≤ 1 * 9e-16
    grw [b, ← Real.log.nn (PM.Z.ge F), Λ_eq, Real.exp_one_gt_two, ← Real.exp_add, Real.log_exp, QuadN.log 0 two_pos]; /-> ⊢ 1e-17 * (1 + 12.4 - 0) ≤ 1 * 9e-16 -/ norm_num
  --> n : ℕ;  h : n + 1 < 3
  --> ⊢ |∑ x ∈ range nT, tw x * ((… ^ (n + 1) / … / ↑(n + 1).factorial - ind (n + 1 = 0)) * (exp (-(tt x * (PM.Z F - 1))) * (MM l F G H / l.v) ^ (n + 1))) - if n + 1 = 0 then … else … ^ (n + 1) / ↑(n + 1)| ≤ 1 * 9e-16
  have c : |(MM l F G H / (F.Z * G.Z * H.Z + l.v)) ^ (n + 1) / (n + 1)| ≤ 1 := by
    have := (MM_le l F G H).trans (half_le_self (by nice))
    --> this : MM l F G H ≤ PM.Z F * PM.Z G * PM.Z H + l.v
    grw [abs_of_nonneg (by nice), div_le_self (by nice) (by nice)]; /-> ⊢ (MM l F G H / (PM.Z F * PM.Z G * PM.Z H + l.v)) ^ (n + 1) ≤ 1 -/ nice
  refine le_trans ?_ ((norm_mul_le_of_le (α := ℝ) c ((node_real (n := n) (by omega) ⟨by nice, b⟩).trans (QuadN.log n (by omega)))).trans (by norm_num))
  --> ⊢ … ≤ ‖(MM l F G H / (PM.Z F * PM.Z G * PM.Z H + l.v)) ^ (n + 1) / (↑n + 1) * ((PM.Z F + l.v / PM.Z G / PM.Z H) ^ (n + 1) * ∑ i ∈ range nT, tw i * tt i ^ (n + 1) * exp (-(tt i * (PM.Z F + l.v / PM.Z G / PM.Z H - 1))) - 1)‖
  apply le_of_eq; refine congrArg abs ?_; rw [mul_sub]; congr 1; swap; /-> ⊢ (if n + 1 = 0 then … else …) = … * 1 -/ simp
  have : n.factorial = 1 := by simp; /-> ⊢ n ≤ 1 -/ omega
  pw i; simp [Nat.factorial, this]; simp only [tt, mul_sub, mul_add, Real.exp_neg, Real.exp_sub, Real.exp_add]
  --> i : ℕ;  hi : i < nT
  --> ⊢ tw i * ((exp (tu i) * (l.v / PM.Z G / PM.Z H)) ^ (n + 1) / exp (exp (tu i) * (l.v / PM.Z G / PM.Z H)) / (↑n + 1) * ((exp (exp (tu i) * PM.Z F) / exp (exp (tu i) * 1))⁻¹ * (MM l F G H / l.v) ^ (n + 1))) = … * (… * (tw i * exp (tu i) ^ (n + 1) * (exp (exp (tu i) * PM.Z F) * exp (exp (tu i) * (l.v / PM.Z G / PM.Z H)) / exp (exp (tu i) * 1))⁻¹))
  rw [show F.Z + l.v / G.Z / H.Z = (F.Z * G.Z * H.Z + l.v) / G.Z / H.Z by field]; /-> ⊢ … = … * (((PM.Z F * PM.Z G * PM.Z H + l.v) / PM.Z G / PM.Z H) ^ (n + 1) * …) -/ fld [div_pow, mul_pow]

end

section -- Spline
/-! Measures whose potentials are splines, and their convolutions. -/
open MeasureTheory
open Nat (factorial)
variable {X : Type} [MeasurableSpace X] {c d k l p q N : ℕ} {a b w β β' L : ℝ} {x : Pt} {f g : Pt → ℝ} {n n' : ℕ → ℕ → ℝ}

theorem L0.pos : 0 < L0 := by nice
theorem L0.le : L0 ≤ Lm := hc_le le_rfl
abbrev J0 (u : V N) := JJ (back L0 u)

theorem SM.exists_dens (μ : SM X) : ∃ (ρ : SM X) (w : X → ℝ), Pos ρ ∧ Nice w ∧ ∀ f, Nice f → μ f = ρ fun x => w x * f x := by
  obtain ⟨a, b, _, _, e⟩ := μ.jordan
  --> a b : Measure X;  w✝¹ : IsFiniteMeasure a;  w✝ : IsFiniteMeasure b;  e : μ ≡ ofM a - ofM b
  have this (c) [IsFiniteMeasure c] (l : c ≤ a + b) : ∃ w, Nice w ∧ ∀ f, Nice f → ofM c f = ofM (a + b) fun x => w x * f x := by
    have m := (c.measurable_rnDeriv (a + b)).ennreal_toReal.min (measurable_const (a := 1))
    --> m : Measurable fun a_1 => min (c.rnDeriv (a + b) a_1).toReal 1
    have n := Nice.of_nn 1 (by simp) (by simp) m
    --> n : Nice fun a_1 => min (c.rnDeriv (a + b) a_1).toReal 1
    refine ⟨_, n, fun f h => ?_⟩
    --> f : X → ℝ;  h : Nice f
    --> ⊢ ↑(ofM c) f = ↑(ofM (a + b)) fun x => min (c.rnDeriv (a + b) x).toReal 1 * f x
    rw [ofM_apply, ofM_apply (HMul.hMul.nice n h), ← integral_toReal_rnDeriv_mul l.absolutelyContinuous]
    --> ⊢ ∫ (x : X), (c.rnDeriv (a + b) x).toReal * f x ∂(a + b) = ∫ (x : X), … ∂(a + b)
    exact integral_congr_ae ((Measure.rnDeriv_le_one_of_le l).mono fun x h => congr($(min_eq_left (ENNReal.toReal_mono (b := 1) (by simp) h)) * _).symm)
  obtain ⟨u, _, x⟩ := this a (Measure.le_add_right le_rfl); obtain ⟨v, _, y⟩ := this b (Measure.le_add_left le_rfl)
  --> u : X → ℝ;  left✝¹ : Nice u
  --> x : ∀ (f : X → ℝ), Nice f → ↑(ofM a) f = ↑(ofM (a + b)) fun x => u x * f x;  v : X → ℝ
  --> left✝ : Nice v;  y : ∀ (f : X → ℝ), Nice f → ↑(ofM b) f = ↑(ofM (a + b)) fun x => v x * f x
  exact ⟨ofM (a + b), fun x => u x - v x, by nice, by nice, fun f n => by simp [e.1 f n, x f n, y f n, sub_mul]⟩

theorem exists_tpw (N) : ∃ P : SM Pt → Op N, ∀ μ, (∀ C, μ.Bnd C → TV (P μ) (C ^ N)) ∧ P μ s0 = tp (fun _ x => μ (sg ·.l x)) ∧
    ∀ ν, J0 (P μ (P ν s0)) = tp fun _ x => ν fun z => μ fun y => sg (L0 - y.l - z.l) x := by
  choose ρ w _ _ e using SM.exists_dens (X := Pt)
  --> ρ : SM Pt → SM Pt;  w : SM Pt → Pt → ℝ;  h✝¹ : ∀ (μ : SM Pt), Pos (ρ μ)
  --> h✝ : ∀ (μ : SM Pt), Nice (w μ)
  --> e : ∀ (μ : SM Pt) (f : Pt → ℝ), Nice f → ↑μ f = ↑(ρ μ) fun x => w μ x * f x
  refine ⟨fun μ => tpow N (ρ μ) (w μ), fun μ => ⟨fun C h => (TV.tpow ..).mono ?_, (tpow_s0 ..).trans ?_, fun ν => (JJ_tpow ..).trans ?_⟩⟩
  --> μ : SM Pt;  C : ℝ;  h : μ.Bnd C  ⊢ (↑(ρ μ) fun x => |w μ x|) ^ N ≤ C ^ N
  · refine pow_le_pow_left₀ (by nice) ?_ _; grw [← one_mul C, ← h (fun x => if 0 ≤ w μ x then 1 else -1) 1 (by nice) (by nice) (by grind), ← le_abs_self (μ _), e μ _ (by nice)]
    --> ⊢ (↑(ρ μ) fun x => |w μ x|) ≤ ↑(ρ μ) fun x => w μ x * if 0 ≤ w μ x then 1 else -1
    exact le_of_eq (by pw x; /-> x : Pt  ⊢ |w μ x| = w μ x * if 0 ≤ w μ x then 1 else -1 -/ grind)
  --> μ : SM Pt
  --> ⊢ (tp fun x x_1 => ↑(ρ μ) fun y => w μ y * sg y.l x_1) = tp fun x x_1 => ↑μ fun x => sg x.l x_1
  · exact congrArg _ (funext₂ fun _ x => (e _ _ (by nice)).symm)
  --> μ ν : SM Pt
  --> ⊢ (tp fun x x_1 => ↑(ρ ν) fun z => w ν z * ↑(ρ μ) fun y => w μ y * sg (L0 - y.l - z.l) x_1) = …
  refine congrArg _ (funext₂ fun _ x => ?_); rw [e ν _ (by nice)]; pw z; /-> x✝ : Fin N;  x z : Pt  ⊢ (w ν z * ↑(ρ μ) fun y => w μ y * sg (L0 - y.l - z.l) x) = w ν z * ↑μ fun y => sg (L0 - y.l - z.l) x -/ rw [e μ _ (by nice)]
/-- The tensor power of a signed measure. -/
def tpw (N) := (exists_tpw N).choose
theorem tpw_ok (μ : SM Pt) : (∀ C, μ.Bnd C → TV (tpw N μ) (C ^ N)) ∧ tpw N μ s0 = tp (fun _ x => μ (sg ·.l x)) ∧
    ∀ ν, J0 (tpw N μ (tpw N ν s0)) = tp fun _ x => ν fun z => μ fun y => sg (L0 - y.l - z.l) x := (exists_tpw N).choose_spec μ

theorem bl_ext (h : ∀ w : Pt, bl (fun x => sg w.l x * f x) = bl fun x => sg w.l x * g x) (_ : autoParam (Nice f) cfc_id._auto_1) (_ : autoParam (Nice g) cfc_id._auto_1) (φ) (_ : Nice φ) :
    bl (fun x => f x * φ x) = bl fun x => g x * φ x := by
  have e (f : Pt → ℝ) (w : Pt) : bl (fun x => f x * √x.v * ind (x.v ≤ w.v)) = √w.v * bl fun x => sg w.l x * f x := by
    pw x; simp only [← mul_assoc, sg_pt, ← not_lt, Pt.v_lt]; /-> x : Pt  ⊢ (f x * √x.v * ind ¬w.l < x.l) = (√x.v * ind ¬w.l < x.l) * f x -/ ring
  have := (SM.eqClass (bl.dens fun x => f x * √x.v) (bl.dens fun x => g x * √x.v)).of_le (by simp [e, h]) (fun x => φ x / √x.v) (by nice)
  --> this : (↑(bl.dens (fun x => f x * √x.v) ⋯) fun x => φ x / √x.v) = ↑(bl.dens (fun x => g x * √x.v) ⋯) fun x => φ x / √x.v
  convert this using 1 <;> rw [SM.dens_apply] <;> pw x <;> field

theorem dl_btw (F G : ℝ → ℝ) (a b) (h : ∀ x : Pt, x.l ≠ a → x.l ≠ b → f x = ind (a < x.l ∧ x.l < b) * G x.l) (d : autoParam (∀ x, HasDerivAt F (G x) x) cfc_pow._auto_1)
    (p : autoParam (0 ≤ a) cfc_id._auto_1) (q : autoParam (b ≤ Lm) cfc_id._auto_1) (_ : autoParam (Continuous G) cfc_id._auto_1) (_ : autoParam (Nice f) cfc_id._auto_1) : dl f = ind (a ≤ b) * (F b - F a) := by
  rw [dl_congr a (g := fun x => if x.l = a then 0 else f x) (by simp +contextual),
    dl_congr b (g := fun x => ind (a ≤ b) * (ind (a < x.l) * G x.l - ind (b < x.l) * G x.l)) fun x => by have := h x; clear * - this; simp only [ind_eq] at *; /-> x : Pt;  this : x.l ≠ a → x.l ≠ b → f x = (if a < x.l ∧ x.l < b then 1 else 0) * G x.l  ⊢ x.l ≠ b → (if x.l = a then 0 else f x) = (if a ≤ b then 1 else 0) * ((if a < x.l then 1 else 0) * G x.l - (if b < x.l then 1 else 0) * G x.l) -/ grind]
  --> ⊢ (↑dl fun x => ind (a ≤ b) * (ind (a < x.l) * G x.l - ind (b < x.l) * G x.l)) = ind (a ≤ b) * (F b - F a)
  by_cases l : a ≤ b <;> simp [l, ← ab_apply]; rw [ab_deriv d (q := l.trans q), ab_deriv d]; /-> l : a ≤ b  ⊢ F Lm - F a - (F Lm - F b) = F b - F a -/ ring

theorem inCell.le (l : c < 32) (h : inCell c x) : 0 < x.l ∧ x.l ≤ L0 := ⟨h.1.trans_le' (by nice), h.2.trans (mul_le_mul_of_nonneg_right (mod_cast l) hc.pos.le)⟩
theorem sum_inCell (x) : ∑ c ∈ range 32, ind (inCell c x) = ind (0 < x.l ∧ x.l ≤ L0) := by
  have := hc.pos
  --> this : 0 < hc
  convert sum_range_sub' (fun c => ind (c * hc < x.l)) 32 using 2 <;> simp only [inCell, ind_eq, L0] <;> grind
theorem dl_cells (G : ℕ → ℝ → ℝ) (h : ∀ c < 32, ∀ x, inCell c x → f x = G c (loc c x)) (_ : autoParam (Nice f) cfc_id._auto_1) :
    dl f = ∑ c ∈ range 32, dl (fun x => ind (inCell c x) * G c (loc c x)) + ab L0 f := by
  rw [← ab_zero, ab_apply, ab_apply]; pw x
  --> x : Pt
  --> ⊢ ind (0 < x.l) * f x = ∑ c ∈ range 32, ind (inCell c x) * G c (loc c x) + ind (L0 < x.l) * f x
  rw [sum_congr rfl (g := fun c => ind (inCell c x) * f x) fun c m => by by_cases k : inCell c x <;> simp [k, h c (mem_range.1 m)], ← sum_mul, sum_inCell]
  --> ⊢ ind (0 < x.l) * f x = ind (0 < x.l ∧ x.l ≤ L0) * f x + ind (L0 < x.l) * f x
  clear * -; have := L0.pos; simp only [ind_eq]; /-> this : 0 < L0  ⊢ (if 0 < x.l then 1 else 0) * f x = (if 0 < x.l ∧ x.l ≤ L0 then 1 else 0) * f x + (if L0 < x.l then 1 else 0) * f x -/ grind
theorem dl_cell {G : ℝ → ℝ} (l : c < 32) (_ : autoParam (Continuous G) cfc_id._auto_1) : dl (fun x => ind (inCell c x) * G (loc c x)) = hc * unif fun u => G (2 * u.1 - 1) := by
  have : Nice fun x => G (loc c x) := NiceTac.last.nice (by nice)
  have := ab_cell l (f := fun x => ind (x.l ≤ (c + 1) * hc) * G (loc c x))
  --> this : (↑(ab (↑c * hc)) fun x => ind (x.l ≤ (↑c + 1) * hc) * G (loc c x)) = (↑(ab ((↑c + 1) * hc)) fun x => ind (x.l ≤ (↑c + 1) * hc) * G (loc c x)) + hc * ↑unif fun u => ind ((cp c u).l ≤ (↑c + 1) * hc) * G (loc c (cp c u))
  simp only [ab_apply, ← mul_assoc, ← ind_and, ← inCell.eq_1] at this
  --> this : (↑dl fun x => ind (inCell c x) * G (loc c x)) = (↑dl fun x => ind ((↑c + 1) * hc < x.l ∧ x.l ≤ (↑c + 1) * hc) * G (loc c x)) + …
  rw [this, Rule.unif_ends _, Rule.unif_ends (G <| 2 * ·.1 - 1)]; simp only [← not_le, not_and_self, ind_false, zero_mul, SM.e_zero, zero_add]; pw u
  --> u : ↑UI
  --> ⊢ hc * (ind (¬↑u ≤ 0 ∧ ¬1 ≤ ↑u) * (ind ((cp c u).l ≤ (↑c + 1) * hc) * G (loc c (cp c u)))) = hc * (ind (¬↑u ≤ 0 ∧ ¬1 ≤ ↑u) * G (2 * ↑u - 1))
  simp [cp_l l, loc_cp l, hc.pos, u.2.2]
theorem dl_poly (l : c < 32) (a b : ℕ → ℝ) : dl (fun x => ind (inCell c x) * ((∑ k ∈ range d, a k * loc c x ^ k) * ∑ k ∈ range d, b k * loc c x ^ k)) =
    hc / 2 * ∑ k ∈ range d, ∑ l ∈ range d, if (k + l) % 2 = 0 then a k * b l * (2 / ↑(k + l + 1)) else 0 := by
  rw [dl_cell (G := fun x => (∑ k ∈ range d, a k * x ^ k) * ∑ k ∈ range d, b k * x ^ k) l]; pw (k : range d) (l : range d)
  --> k : ℕ;  hk : k < d;  l : ℕ;  hl : l < d
  --> ⊢ (hc * ↑unif fun u => a k * (2 * ↑u - 1) ^ k * (b l * (2 * ↑u - 1) ^ l)) = hc / 2 * …
  simp only [mul_mul_mul_comm (a k), ← pow_add, SM.e_cmul, Rule.unif_pows]; rw [Rule.prim, pow_succ (-1), neg_one_pow_eq_pow_mod_two]
  --> ⊢ hc * (a k * b l * ((1 ^ (k + l + 1) - (-1) ^ ((k + l) % 2) * -1) / (2 * (↑(k + l) + 1)))) = …
  obtain h | h := (k + l).mod_two_eq_zero_or_one <;> simp [h]; /-> h : (k + l) % 2 = 0  ⊢ hc * (a k * b l * ((1 + 1) / (2 * (↑k + ↑l + 1)))) = hc / 2 * (a k * b l * (2 / (↑k + ↑l + 1))) -/ field

/-- Truncated powers. -/
def tq (k : ℕ) (w : ℝ) := (w / (hc / 2)) ^ k / factorial k
def tqL (k : ℕ) (w : ℝ) := ind (0 < w) * tq k w
def tqR (k : ℕ) (w : ℝ) := ind (0 ≤ w) * tq k w
@[simp] theorem tq_zero : tq 0 w = 1 ∧ tq (k + 1) 0 = 0 := by simp [tq]
theorem tq_der {F : ℝ → ℝ} (h : HasDerivAt F a w) : HasDerivAt (fun x => tq (k + 1) (F x)) (tq k (F w) * (2 * a / hc)) w := by
  simp only [tq, Nat.factorial_succ]; /-> ⊢ HasDerivAt (fun x => (F x / (hc / 2)) ^ (k + 1) / ↑((k + 1) * k.factorial)) ((F w / (hc / 2)) ^ k / ↑k.factorial * (2 * a / hc)) w -/ der

theorem tq_beta (p : 0 ≤ a) (q : b ≤ Lm) : dl (fun x => tqL k (x.l - a) * tqR l (b - x.l)) = hc / 2 * tqR (k + l + 1) (b - a) := by
  have := @tq_der
  --> this : ∀ {k : ℕ} {a w : ℝ} {F : ℝ → ℝ}, HasDerivAt F a w → HasDerivAt (fun x => tq (k + 1) (F x)) (tq k (F w) * (2 * a / hc)) w
  obtain ⟨F, d, e⟩ : ∃ F : ℝ → ℝ, (∀ x, HasDerivAt F (tq k (x - a) * tq l (b - x)) x) ∧ F b - F a = hc / 2 * tq (k + l + 1) (b - a) := by
    induction l generalizing k with
    --> ⊢ ∃ F, (∀ (x : ℝ), HasDerivAt F (tq k (x - a) * tq 0 (b - x)) x) ∧ F b - F a = hc / 2 * tq (k + 0 + 1) (b - a)
    | zero => exact ⟨fun x => hc / 2 * tq (k + 1) (x - a), fun x => by rw [(@tq_zero 0 _).1]; der, by simp [(@tq_zero _ 0).2]⟩
    | succ l ih =>
      --> ih : ∀ {k : ℕ}, ∃ F, (∀ (x : ℝ), HasDerivAt F (tq k (x - a) * tq l (b - x)) x) ∧ F b - F a = hc / 2 * tq (k + l + 1) (b - a)
      --> ⊢ ∃ F, (∀ (x : ℝ), HasDerivAt F (tq k (x - a) * tq (l + 1) (b - x)) x) ∧ F b - F a = hc / 2 * tq (k + (l + 1) + 1) (b - a)
      obtain ⟨F, d, e⟩ := @ih (k + 1); clear ih
      --> F : ℝ → ℝ;  d : ∀ (x : ℝ), HasDerivAt F (tq (k + 1) (x - a) * tq l (b - x)) x
      --> e : F b - F a = hc / 2 * tq (k + 1 + l + 1) (b - a)
      exact ⟨fun x => F x + hc / 2 * (tq (k + 1) (x - a) * tq (l + 1) (b - x)), fun x => by der, by simp [(@tq_zero _ 0).2, e]; left; congr 1; /-> ⊢ k + 1 + l + 1 = k + (l + 1) + 1 -/ ring⟩
  rw [dl_btw F _ a b (fun x => by clear * -; simp only [tqL, tqR, ind_eq]; grind) d, e, tqR, sub_nonneg]; /-> ⊢ ind (a ≤ b) * (hc / 2 * tq (k + l + 1) (b - a)) = hc / 2 * (ind (a ≤ b) * tq (k + l + 1) (b - a)) -/ ring

def sJc (β σ : ℝ) (n : ℕ → ℕ → ℝ) (a k : ℕ) := sPot (hc / 2) β n a k / 2 + σ * n a k
def sEv (d : ℕ) (n : ℕ → ℕ → ℝ) (t : ℕ → ℝ → ℝ) (w : ℝ) := ∑ a ∈ range 32, ∑ k ∈ range d, n a k * t k (w - a * hc)
/-- A potential, its vector, and the vector of its reflection. -/
def mF (β : ℝ) (d n w) := β + hc / 2 * sEv d n (fun k => tqR (k + 1)) w
def sF (β d n) (x : Pt) := if 0 < x.l then ind (x.l ≤ L0) * sEv (d + 1) (sJc β 1 n) tqL x.l else β
def rF (β d n L) (x : Pt) := if 0 < x.l then sEv (d + 1) (sJc β (-1) n) tqR (L - x.l) else mF β d n L

theorem sEv_J {σ t} (h : ∀ a, n a d = 0) : sEv (d + 1) (sJc β σ n) t w = β / 2 * t 0 w + sEv d n (fun k w => hc / 4 * t (k + 1) w + σ * t k w) w := by
  simp only [sEv, sJc, add_mul, mul_add, sum_add_distrib, ← add_assoc]; congr 1
  --> ⊢ ∑ x ∈ range 32, ∑ x_1 ∈ range (d + 1), sPot (hc / 2) β n x x_1 / 2 * t x_1 (w - ↑x * hc) = β / 2 * t 0 w + ∑ x ∈ range 32, ∑ x_1 ∈ range d, n x x_1 * (hc / 4 * t (x_1 + 1) (w - ↑x * hc))
  · simp only [sum_range_succ' _ d, sum_add_distrib]; rw [add_comm]; congr 1; simp [sPot, ite_div]; pw a k; simp [sPot]; /-> a : ℕ;  ha : a < 32;  k : ℕ;  hk : k < d  ⊢ hc / 2 * n a k / 2 * t (k + 1) (w - ↑a * hc) = n a k * (hc / 4 * t (k + 1) (w - ↑a * hc)) -/ ring
  --> ⊢ ∑ x ∈ range 32, ∑ x_1 ∈ range (d + 1), σ * n x x_1 * t x_1 (w - ↑x * hc) = ∑ x ∈ range 32, ∑ x_1 ∈ range d, n x x_1 * (σ * t x_1 (w - ↑x * hc))
  pw a; simp [sum_range_succ, h]; pw k; /-> a : ℕ;  ha : a < 32;  k : ℕ;  hk : k < d  ⊢ σ * n a k * t k (w - ↑a * hc) = n a k * (σ * t k (w - ↑a * hc)) -/ ring

theorem sEv_cell (l : c < 32) (P : ℝ → Prop) (u) (e : w = (c + (u + 1) / 2) * hc) (h : ∀ z : ℤ, P ((z + (u + 1) / 2) * hc) ↔ 0 ≤ z) :
    sEv d n (fun k w => ind (P w) * tq k w) w = ∑ l ∈ range d, sCell d n sTp c l * u ^ l := by
  simp only [sEv, sCell]; rw [← sum_subset (range_mono (show c + 1 ≤ 32 from l)) fun a _ m => ?_]; pw a
  --> a : ℕ;  ha : a < c + 1
  --> ⊢ ∑ x ∈ range d, n a x * (ind (P (w - ↑a * hc)) * tq x (w - ↑a * hc)) = ∑ l ∈ range d, (∑ k ∈ range (d - l), n a (k + l) * sTp (2 * (c - a) + 1) k) * sTp 1 l * u ^ l
  all_goals have h := h (c - a); rw [show ((c - a : ℤ) + (u + 1) / 2) * hc = w - a * hc by push_cast; lc -e] at h
  swap; simp at m; /-> x✝ : a ∈ range 32;  h : P (w - ↑a * hc) ↔ 0 ≤ ↑c - ↑a;  m : c < a  ⊢ ∑ x ∈ range d, n a x * (ind (P (w - ↑a * hc)) * tq x (w - ↑a * hc)) = 0 -/ simp [h, m.not_ge]
  --> h : P (w - ↑a * hc) ↔ 0 ≤ ↑c - ↑a
  rw [ind_pos (h.2 (by omega))]; simp only [sum_mul]; rw [← sum_range_diag_flip]; pw k
  --> k : ℕ;  hk : k < d
  --> ⊢ n a k * (1 * tq k (w - ↑a * hc)) = ∑ k_1 ∈ range (k + 1), n a (k - k_1 + k_1) * sTp (2 * (c - a) + 1) (k - k_1) * sTp 1 k_1 * u ^ k_1
  rw [tq, show (w - a * hc) / (hc / 2) = u + ↑(2 * (c - a) + 1) by push_cast [Nat.le_of_lt_succ ha]; fld [e], add_pow]; pw j
  --> j : ℕ;  hj : j < k + 1
  --> ⊢ n a k * (1 * (u ^ j * ↑(2 * (c - a) + 1) ^ (k - j) * ↑(k.choose j) / ↑k.factorial)) = n a (k - j + j) * sTp (2 * (c - a) + 1) (k - j) * sTp 1 j * u ^ j
  simp [sTp, Nat.le_of_lt_succ hj, Nat.cast_choose]; /-> ⊢ n a k * (u ^ j * (2 * ↑(c - a) + 1) ^ (k - j) * (↑k.factorial / (↑j.factorial * ↑(k - j).factorial)) / ↑k.factorial) = n a k * ((2 * ↑(c - a) + 1) ^ (k - j) / ↑(k - j).factorial) * (↑j.factorial)⁻¹ * u ^ j -/ field

theorem sF_cell (l : c < 32) (h : inCell c x) : sF β d n x = ∑ l ∈ range (d + 1), sCell (d + 1) (sJc β 1 n) sTp c l * loc c x ^ l ∧
    rF β d n L0 x = ∑ l ∈ range (d + 1), sCell (d + 1) (sJc β (-1) n) sTp (31 - c) l * (-loc c x) ^ l := by
  simp only [sF, rF, h.le l, if_true, ind_true, one_mul]
  --> ⊢ sEv (d + 1) (sJc β 1 n) tqL x.l = … ∧ sEv (d + 1) (sJc β (-1) n) tqR (L0 - x.l) = …
  have ⟨a, b⟩ : -1 < loc c x ∧ loc c x ≤ 1 := ⟨by lcf [loc] 2 / hc * h.1, by lcf [loc] 2 / hc * h.2⟩
  refine ⟨sEv_cell l _ _ (by fld [loc]) fun z => ?_, sEv_cell (by omega) _ _ (by push_cast [Nat.le_of_lt_succ l]; fld [loc, L0]) fun z => ?_⟩ <;> simp [hc.pos] <;>
    obtain h | h : 0 ≤ z ∨ z ≤ -1 := (by omega) <;> rify at h ⊢ <;> constructor <;> intro <;> linarith

theorem sg_le (p : 0 ≤ w) : sg w x = ind (x.l ≤ w) * exp ((x.l - w) / 2) := by by_cases h : x.l ≤ w <;> simp [sg, p, h, abs_of_nonneg]; /-> h : x.l ≤ w  ⊢ -((w - x.l) / 2) = (x.l - w) / 2 -/ ring
theorem tqR_neg (h : w ≤ 0) : tqR (k + 1) w = 0 := by obtain rfl | h := h.eq_or_lt <;> simp [tqR, tq]; /-> h : w < 0  ⊢ ind (0 ≤ w) = 0 ∨ (w = 0 ∨ hc = 0) ∨ (k + 1).factorial = 0 -/ simp [h.not_ge]
theorem sEv_neg (h : w < 0) : sEv d n tqR w = 0 := by unfold sEv; pw a k; rw [tqR, ind_neg (by linarith [show 0 ≤ a * hc by nice])]; /-> a : ℕ;  ha : a < 32;  k : ℕ;  hk : k < d  ⊢ n a k * (0 * tq k (w - ↑a * hc)) = 0 -/ simp
theorem mF_top : mF β d n L0 = β + hc / 2 * ∑ a ∈ range 32, ∑ k ∈ range d, n a k * sTp (64 - 2 * a) (k + 1) := by
  unfold mF sEv tqR; congr 2; pw a k; beta_reduce; rw [ind_pos (by rify at ha; lcf [L0] hc * ha.le), tq, sTp, Nat.cast_sub (by omega), one_mul]; congr 3; push_cast; /-> a : ℕ;  ha : a < 32;  k : ℕ;  hk : k < d  ⊢ (L0 - ↑a * hc) / (hc / 2) = 64 - 2 * ↑a -/ fld [L0]
theorem dl_sg (p : 0 ≤ w) (q : 0 ≤ L) (l : L ≤ Lm) : dl (fun x => ind (x.l ≤ L) * sg w x) = 2 * exp ((min w L - w) / 2) - 2 * sg w 1 := by
  rw [dl_btw (fun x => 2 * exp ((x - w) / 2)) (fun x => exp ((x - w) / 2)) 0 (min w L) fun x => by have := Pt.l.nn x; simp only [sg_le p, ind_eq]; grind]; /-> ⊢ ind (0 ≤ min w L) * (2 * exp ((min w L - w) / 2) - 2 * exp ((0 - w) / 2)) = … -/ simp [sg_le, *]

theorem sF_pot (h : ∀ a, n a d = 0) (p : 0 ≤ w) (l : w ≤ L0) : bl (fun x => sF β d n x * sg w x) = mF β d n w := by
  have := @tq_der; have := l.trans L0.le
  --> this✝ : ∀ {k : ℕ} {a w : ℝ} {F : ℝ → ℝ}, HasDerivAt F a w → HasDerivAt (fun x => tq (k + 1) (F x)) (tq k (F w) * (2 * a / hc)) w
  --> this : w ≤ Lm
  rw [bl_apply, dl_congr 0 (g := fun x => β / 2 * (ind (x.l ≤ L0) * sg w x) + sEv d n (fun k w => hc / 4 * tqL (k + 1) w + 1 * tqL k w) x.l * sg w x) fun x e => by
    --> x : Pt;  e : x.l ≠ 0
    --> ⊢ sF β d n x * sg w x = β / 2 * (ind (x.l ≤ L0) * sg w x) + sEv d n (fun k w => hc / 4 * tqL (k + 1) w + 1 * tqL k w) x.l * sg w x
    by_cases o : x.l ≤ w <;> simp [sF, sEv_J h, (Pt.l.nn x).lt_of_ne' e, tqL.eq_1 0, tq, sg_le p, o]; simp [o.trans l]; ring, SM.e_add, SM.e_cmul, dl_sg p L0.pos.le L0.le, ← add_assoc, mF]
  --> ⊢ (sF β d n 1 * sg w 1 + β / 2 * (2 * exp ((min w L0 - w) / 2) - 2 * sg w 1) + ↑dl fun x => sEv d n (fun k w => hc / 4 * tqL (k + 1) w + 1 * tqL k w) x.l * sg w x) = β + hc / 2 * sEv d n (fun k => tqR (k + 1)) w
  congr 1; simp [l, sF]; /-> ⊢ β * sg w 1 + β / 2 * (2 - 2 * sg w 1) = β -/ ring
  --> ⊢ (↑dl fun x => sEv d n (fun k w => hc / 4 * tqL (k + 1) w + 1 * tqL k w) x.l * sg w x) = hc / 2 * sEv d n (fun k => tqR (k + 1)) w
  unfold sEv; pw a k
  --> a : ℕ;  ha : a < 32;  k : ℕ;  hk : k < d
  --> ⊢ (↑dl fun x => n a k * … k (x.l - ↑a * hc) * sg w x) = hc / 2 * (n a k * (fun k => tqR (k + 1)) k (w - ↑a * hc))
  rw [dl_btw (fun x => n a k * (hc / 2) * (tq (k + 1) (x - a * hc) * exp ((x - w) / 2))) (fun x => n a k * (hc / 4 * tq (k + 1) (x - a * hc) + tq k (x - a * hc)) * exp ((x - w) / 2)) (a * hc) w
    fun x => by clear * - p; simp only [sg_le p, tqL, ind_eq]; grind]; simp [tqR, (@tq_zero _ 0).2]; /-> ⊢ ind (↑a * hc ≤ w) * (n a k * (hc / 2) * tq (k + 1) (w - ↑a * hc)) = hc / 2 * (n a k * (ind (↑a * hc ≤ w) * tq (k + 1) (w - ↑a * hc))) -/ ring

theorem rF_pot (h : ∀ a, n a d = 0) (p : 0 ≤ w) (q : 0 ≤ L) (l : L ≤ Lm) : bl (fun x => sg w x * rF β d n L x) = mF (β * exp ((min w L - w) / 2)) d n (L - w) := by
  have := @tq_der
  --> this : ∀ {k : ℕ} {a w : ℝ} {F : ℝ → ℝ}, HasDerivAt F a w → HasDerivAt (fun x => tq (k + 1) (F x)) (tq k (F w) * (2 * a / hc)) w
  rw [bl_apply, dl_congr 0 (g := fun x => β / 2 * (ind (x.l ≤ L) * sg w x) + sEv d n (fun k w => hc / 4 * tqR (k + 1) w + -1 * tqR k w) (L - x.l) * sg w x) fun x e => by
    --> x : Pt;  e : x.l ≠ 0
    --> ⊢ sg w x * rF β d n L x = β / 2 * (ind (x.l ≤ L) * sg w x) + sEv d n (fun k w => hc / 4 * tqR (k + 1) w + -1 * tqR k w) (L - x.l) * sg w x
    simp [rF, sEv_J h, (Pt.l.nn x).lt_of_ne' e, tqR.eq_1 0, tq]; ring, SM.e_add, SM.e_cmul, dl_sg p q l,
    show dl _ = hc / 2 * (sEv d n (fun k => tqR (k + 1)) (L - w) - sg w 1 * sEv d n (fun k => tqR (k + 1)) L) from ?_]
  --> ⊢ sg w 1 * rF β d n L 1 + (β / 2 * (2 * exp ((min w L - w) / 2) - 2 * sg w 1) + hc / 2 * (sEv d n (fun k => tqR (k + 1)) (L - w) - sg w 1 * sEv d n (fun k => tqR (k + 1)) L)) = …
  · simp [rF, mF]; /-> ⊢ sg w 1 * (β + hc / 2 * sEv d n (fun k => tqR (k + 1)) L) + … = β * exp ((min w L - w) / 2) + hc / 2 * sEv d n (fun k => tqR (k + 1)) (L - w) -/ ring
  --> ⊢ (↑dl fun x => sEv d n (fun k w => hc / 4 * tqR (k + 1) w + -1 * tqR k w) (L - x.l) * sg w x) = hc / 2 * (sEv d n (fun k => tqR (k + 1)) (L - w) - sg w 1 * sEv d n (fun k => tqR (k + 1)) L)
  unfold sEv; pw a k; simp only [sub_right_comm L _ (a * hc)]; have : L - a * hc ≤ Lm := (by nice); generalize L - a * hc = b at *
  --> a : ℕ;  ha : a < 32;  k : ℕ;  hk : k < d;  b : ℝ;  this : b ≤ Lm
  --> ⊢ (↑dl fun x => n a k * (hc / 4 * tqR (k + 1) (b - x.l) + -1 * tqR k (b - x.l)) * sg w x) = hc / 2 * (n a k * tqR (k + 1) (b - w) - sg w 1 * (n a k * tqR (k + 1) b))
  rw [dl_btw (fun x => n a k * (hc / 2) * (tq (k + 1) (b - x) * exp ((x - w) / 2))) (fun x => n a k * (hc / 4 * tq (k + 1) (b - x) - tq k (b - x)) * exp ((x - w) / 2)) 0 (min w b)
    fun x => by clear * - p; have := Pt.l.nn x; simp only [sg_le p, tqR, ind_eq]; /-> x : Pt;  this : 0 ≤ x.l  ⊢ x.l ≠ 0 → x.l ≠ min w b → n a k * (hc / 4 * ((if 0 ≤ b - x.l then 1 else 0) * tq (k + 1) (b - x.l)) + -1 * ((if 0 ≤ b - x.l then 1 else 0) * tq k (b - x.l))) * ((if x.l ≤ w then 1 else 0) * exp ((x.l - w) / 2)) = (if 0 < x.l ∧ x.l < min w b then 1 else 0) * (n a k * (hc / 4 * tq (k + 1) (b - x.l) - tq k (b - x.l)) * exp ((x.l - w) / 2)) -/ grind]
  --> ⊢ ind (0 ≤ min w b) * (n a k * (hc / 2) * (tq (k + 1) (b - min w b) * exp ((min w b - w) / 2)) - n a k * (hc / 2) * (tq (k + 1) (b - 0) * exp ((0 - w) / 2))) = …
  obtain o | o := le_or_gt w b; simp [sg_le, tqR, o, p, p.trans o]; ring; simp [sg_le, tqR, o.le, o.not_ge, p, (@tq_zero k 0).2]; /-> o : b < w  ⊢ ind (0 ≤ b) * (n a k * (hc / 2) * (tq (k + 1) b * exp (-w / 2))) = hc / 2 * (exp (-w / 2) * (n a k * (ind (0 ≤ b) * tq (k + 1) b))) -/ ring

/-- The law of `Y` has the given potential. -/
def Pot (ρ : SM X) (Y : X → ℝ) (β : ℝ) (d : ℕ) (n : ℕ → ℕ → ℝ) : Prop := (∀ a, n a d = 0) ∧ ∀ w, 0 ≤ w → w ≤ L0 → ρ (fun y => exp (-(|Y y - w| / 2))) = mF β d n w
theorem Pot.refl {ρ : SM X} {Y} (h : Pot ρ Y β d n) (q : 0 ≤ L) (l : L ≤ L0) (y : autoParam (∀ x, 0 ≤ Y x) cfc_id._auto_1) (_ : autoParam (Nice Y) cfc_id._auto_1) :
    ∀ φ, Nice φ → bl (fun x => ρ (fun y => sg (L - Y y) x) * φ x) = bl fun x => rF β d n L x * φ x := bl_ext fun w => by
  --> ⊢ (↑bl fun x => sg w.l x * ↑ρ fun y => sg (L - Y y) x) = ↑bl fun x => sg w.l x * rF β d n L x
  simp only [← SM.e_cmul]; rw [rF_pot h.1 (by nice) q (l.trans L0.le), bl.swap ρ]; simp only [bl_sg]
  --> ⊢ (↑ρ fun y => exp (-(|w.l - (L - Y y)| / 2))) = mF (β * exp ((min w.l L - w.l) / 2)) d n (L - w.l)
  obtain o | o := le_total w.l L
  --> o : w.l ≤ L
  · simp [o, ← h.2 (L - w.l) (by nice) (by nice)]; pw x; /-> x : X  ⊢ exp (-(|w.l - (L - Y x)| / 2)) = exp (-(|Y x - (L - w.l)| / 2)) -/ ring_nf
  --> o : L ≤ w.l
  have z {β w} (h : w ≤ 0) : mF β d n w = β := by simp [mF, sEv, fun k (a : ℕ) => @tqR_neg k (w - a * hc) (by nice)]
  rw [z (by simpa), ← z (β := β) le_rfl, ← h.2 0 le_rfl L0.pos.le]; pw x; have := y x; rw [← Real.exp_add]; congr 1; clear * - this o; /-> x : X;  this : 0 ≤ Y x  ⊢ -(|w.l - (L - Y x)| / 2) = -(|Y x - 0| / 2) + (min w.l L - w.l) / 2 -/ grind

/-- `μ` has the given vector. -/
def Spl (μ : SM Pt) (β : ℝ) (d : ℕ) (n : ℕ → ℕ → ℝ) : Prop := (∀ a, ∀ k ≥ d, n a k = 0) ∧ ∀ x, μ (sg ·.l x) = sF β d n x
theorem Spl.eq {μ} (h : Spl μ β d n) : μ (fun y => exp (-(|y.l - w| / 2))) = bl fun x => sF β d n x * sg w x := by simp only [← h.2, ← bl_sg]; pw y x; /-> y x : Pt  ⊢ sg y.l x * sg w x = sg y.l x * sg w x -/ rfl
theorem Spl.pot {μ} (h : Spl μ β d n) : Pot μ Pt.l β d n := ⟨(h.1 · d le_rfl), fun _ p l => h.eq.trans (sF_pot (h.1 · d le_rfl) p l)⟩

def sConv (β β' : ℝ) (d : ℕ) (n n' : ℕ → ℕ → ℝ) (e m : ℕ) :=
  β * n' e m + ∑ k ∈ range (d + 1), if k ≤ m ∧ m ≤ k + d then ∑ x ∈ range (e + 1), sJc β 1 n x k * sJc β' (-1) n' (e - x) (m - k) else 0
theorem Spl.conv {μ ν} (h : Spl μ β d n) (k : Spl ν β' d n') : Pot (ν.prod μ) (fun p => p.2.l + p.1.l) (β * β') (2 * d + 1) (sConv β β' d n n') := by
  refine ⟨fun a => by rw [sConv, k.1 _ _ (by omega), sum_eq_zero (by grind)]; simp, fun w p l => ?_⟩
  --> w : ℝ;  p : 0 ≤ w;  l : w ≤ L0
  --> ⊢ (↑(ν.prod μ) fun y => exp (-(|(fun p => p.2.l + p.1.l) y - w| / 2))) = mF (β * β') (2 * d + 1) (sConv β β' d n n') w
  trans bl fun x => ν (fun z => sg (w - z.l) x) * sF β d n x
  --> ⊢ … = ↑bl fun x => (↑ν fun z => sg (w - z.l) x) * sF β d n x
  · rw [SM.prod_apply]; pw z; simp only [mul_comm (sg ..), ← h.eq]; pw y; /-> z y : Pt  ⊢ exp (-(|y.l + z.l - w| / 2)) = exp (-(|y.l - (w - z.l)| / 2)) -/ ring_nf
  --> ⊢ (↑bl fun x => (↑ν fun z => sg (w - z.l) x) * sF β d n x) = mF (β * β') (2 * d + 1) (sConv β β' d n n') w
  rw [k.pot.refl p l (by nice) (by nice) _ (by nice), bl_apply, dl_congr 0 (g := fun x => sEv (d + 1) (sJc β 1 n) tqL x.l * sEv (d + 1) (sJc β' (-1) n') tqR (w - x.l)) fun x e => by
    --> x : Pt;  e : x.l ≠ 0
    --> ⊢ rF β' d n' w x * sF β d n x = sEv (d + 1) (sJc β 1 n) tqL x.l * sEv (d + 1) (sJc β' (-1) n') tqR (w - x.l)
    by_cases o : x.l ≤ L0 <;> simp only [rF, sF, (Pt.l.nn x).lt_of_ne' e, o] <;> simp [mul_comm]
    --> o : ¬x.l ≤ L0  ⊢ sEv (d + 1) (sJc β 1 n) tqL x.l = 0 ∨ sEv (d + 1) (sJc β' (-1) n') tqR (w - x.l) = 0
    exact .inr (sEv_neg (by linarith)),
    show dl _ = hc / 2 * (sEv (2 * d + 1) (sConv β β' d n n') (fun k => tqR (k + 1)) w - β * sEv d n' (fun k => tqR (k + 1)) w) from ?_]
  --> ⊢ rF β' d n' w 1 * sF β d n 1 + hc / 2 * (sEv (2 * d + 1) (sConv β β' d n n') (fun k => tqR (k + 1)) w - β * sEv d n' (fun k => tqR (k + 1)) w) = …
  · simp [rF, sF, mF]; /-> ⊢ (β' + hc / 2 * sEv d n' (fun k => tqR (k + 1)) w) * β + … = β * β' + hc / 2 * sEv (2 * d + 1) (sConv β β' d n n') (fun k => tqR (k + 1)) w -/ ring
  --> ⊢ (↑dl fun x => sEv (d + 1) (sJc β 1 n) tqL x.l * sEv (d + 1) (sJc β' (-1) n') tqR (w - x.l)) = hc / 2 * (sEv (2 * d + 1) (sConv β β' d n n') (fun k => tqR (k + 1)) w - β * sEv d n' (fun k => tqR (k + 1)) w)
  rw [show sEv d n' _ w = sEv (2 * d + 1) n' (fun k => tqR (k + 1)) w from sum_congr rfl fun a _ => sum_subset (range_mono (by omega)) (by simp +contextual [k.1])]
  --> ⊢ … = hc / 2 * (… - β * sEv (2 * d + 1) n' (fun k => tqR (k + 1)) w)
  conv_rhs => simp only [sEv, sConv, add_mul, sum_add_distrib, mul_assoc β, ← mul_sum, add_sub_cancel_left]
  --> ⊢ … = hc / 2 * ∑ x ∈ range 32, ∑ x_1 ∈ range (2 * d + 1), (∑ k ∈ range (d + 1), if k ≤ x_1 ∧ x_1 ≤ k + d then ∑ x_2 ∈ range (x + 1), sJc β 1 n x_2 k * sJc β' (-1) n' (x - x_2) (x_1 - k) else 0) * tqR (x_1 + 1) (w - ↑x * hc)
  unfold sEv; pw (i : range (d + 1))
  --> i : ℕ;  hi : i < d + 1
  --> ⊢ (↑dl fun x => (∑ a ∈ range 32, sJc β 1 n a i * tqL i (x.l - ↑a * hc)) * ∑ a ∈ range 32, ∑ k ∈ range (d + 1), sJc β' (-1) n' a k * tqR k (w - x.l - ↑a * hc)) = hc / 2 * ∑ x ∈ range 32, ∑ x_1 ∈ range (2 * d + 1), (if i ≤ x_1 ∧ x_1 ≤ i + d then ∑ x_2 ∈ range (x + 1), sJc β 1 n x_2 i * sJc β' (-1) n' (x - x_2) (x_1 - i) else 0) * tqR (x_1 + 1) (w - ↑x * hc)
  trans ∑ j ∈ range (d + 1), ∑ a ∈ range 32, ∑ b ∈ range (32 - a), sJc β 1 n a i * sJc β' (-1) n' b j * (hc / 2 * tqR (i + j + 1) (w - b * hc - a * hc))
  --> ⊢ … = ∑ j ∈ range (d + 1), ∑ a ∈ range 32, ∑ b ∈ range (32 - a), sJc β 1 n a i * sJc β' (-1) n' b j * (hc / 2 * tqR (i + j + 1) (w - ↑b * hc - ↑a * hc))
  · pw (j : range (d + 1)) (a : range 32); have := l.trans L0.le
    --> j : ℕ;  hj : j < d + 1;  a : ℕ;  ha : a < 32;  this : w ≤ Lm
    --> ⊢ (↑dl fun x => … * ∑ a ∈ range 32, sJc β' (-1) n' a j * tqR j (w - x.l - ↑a * hc)) = …
    rw [sum_subset (range_mono (Nat.sub_le 32 a)) fun b _ m => by rw [tqR_neg]; simp; have : 32 ≤ b + a := (by simpa using m); rify at this; /-> b : ℕ;  x✝ : b ∈ range 32;  m : b ∉ range (32 - a);  this : 32 ≤ ↑b + ↑a  ⊢ w - ↑b * hc - ↑a * hc ≤ 0 -/ lcf [L0] l + hc * this]
    --> ⊢ … = ∑ x ∈ range 32, sJc β 1 n a i * sJc β' (-1) n' x j * (hc / 2 * tqR (i + j + 1) (w - ↑x * hc - ↑a * hc))
    pw (b : range 32); rw [← tq_beta (by nice) (by nice)]; pw x; /-> b : ℕ;  hb : b < 32;  x : Pt  ⊢ … * (sJc β' (-1) n' b j * tqR j (w - x.l - ↑b * hc)) = sJc β 1 n a i * sJc β' (-1) n' b j * (tqL i (x.l - ↑a * hc) * tqR j (w - ↑b * hc - x.l)) -/ ring_nf
  --> ⊢ ∑ j ∈ range (d + 1), ∑ a ∈ range 32, ∑ b ∈ range (32 - a), sJc β 1 n a i * sJc β' (-1) n' b j * (hc / 2 * tqR (i + j + 1) (w - ↑b * hc - ↑a * hc)) = …
  simp only [← sum_range_diag_flip]; pw (e : range 32)
  --> e : ℕ;  he : e < 32
  --> ⊢ ∑ x ∈ range (d + 1), ∑ k ∈ range (e + 1), sJc β 1 n k i * sJc β' (-1) n' (e - k) x * (hc / 2 * tqR (i + x + 1) (w - ↑(e - k) * hc - ↑k * hc)) = hc / 2 * ∑ x ∈ range (2 * d + 1), (if i ≤ x ∧ x ≤ i + d then ∑ x_1 ∈ range (e + 1), sJc β 1 n x_1 i * sJc β' (-1) n' (e - x_1) (x - i) else 0) * tqR (x + 1) (w - ↑e * hc)
  simp only [ite_mul, zero_mul, ← sum_filter]; rw [show {m ∈ range (2 * d + 1) | i ≤ m ∧ m ≤ i + d} = Ico i (d + 1 + i) by clear * - hi; grind, sum_Ico_eq_sum_range, Nat.add_sub_cancel]
  --> ⊢ … = hc / 2 * ∑ k ∈ range (d + 1), (∑ x ∈ range (e + 1), sJc β 1 n x i * sJc β' (-1) n' (e - x) (i + k - i)) * tqR (i + k + 1) (w - ↑e * hc)
  pw j a; simp [Nat.le_of_lt_succ ha]; /-> j : ℕ;  hj : j < d + 1;  a : ℕ;  ha : a < e + 1  ⊢ sJc β 1 n a i * sJc β' (-1) n' (e - a) j * (hc / 2 * tqR (i + j + 1) (w - (↑e - ↑a) * hc - ↑a * hc)) = hc / 2 * (sJc β 1 n a i * sJc β' (-1) n' (e - a) j * tqR (i + j + 1) (w - ↑e * hc)) -/ ring_nf

theorem Spl.sq {μ ν} (h : Spl μ β d n) (k : Spl ν β' d n') : J0 (tpw N μ (tpw N ν s0)) = tp fun _ => rF (β * β') (2 * d + 1) (sConv β β' d n n') L0 := by
  simp only [(tpw_ok μ).2.2, sub_sub]; /-> ⊢ (tp fun x x_1 => ↑ν fun z => ↑μ fun y => sg (L0 - (y.l + z.l)) x_1) = … -/ exact tp_congr fun _ => (h.conv k).refl L0.pos.le le_rfl

namespace spline
def dn (p d c : ℕ) (x : ℝ) := ∑ l ∈ range (d + 1), den p d c l * x ^ l
def mu (p d : ℕ) : SM Pt := .sum (range 33) (fun c => atom p d c • .dirac (pt (c * hc))) + .sum (range 32) fun c => dl.dens fun x => ind (inCell c x) * (2 / hc * dn p d c (loc c x))

theorem n_zero (h : d ≤ k) : spline.n p d c k = 0 := sum_eq_zero fun l m => mul_eq_zero_of_left (prod_eq_zero (i := l) (by grind) (by simp)) _
theorem spl : Spl (mu p d) (be p d) d (spline.n p d) := by
  refine ⟨fun _ _ => n_zero, fun x => ?_⟩
  --> x : Pt  ⊢ (↑(mu p d) fun x_1 => sg x_1.l x) = sF (be p d) d (n p d) x
  trans be p d * sg 0 x + (∑ c ∈ range 32, ind (inCell c x)) * sF (be p d) d (spline.n p d) x; swap
  --> ⊢ be p d * sg 0 x + (∑ c ∈ range 32, ind (inCell c x)) * sF (be p d) d (n p d) x = sF (be p d) d (n p d) x
  · obtain h | h := (Pt.l.nn x).eq_or_lt' <;> simp [sum_inCell, sF, sg_le, h]; /-> h : 0 < x.l  ⊢ be p d * (ind (x.l ≤ 0) * exp (x.l / 2)) + ind (x.l ≤ L0) * (ind (x.l ≤ L0) * sEv (d + 1) (sJc (be p d) 1 (n p d)) tqL x.l) = ind (x.l ≤ L0) * sEv (d + 1) (sJc (be p d) 1 (n p d)) tqL x.l -/ simp +contextual [h.not_ge, ind_eq]
  --> ⊢ (↑(mu p d) fun x_1 => sg x_1.l x) = be p d * sg 0 x + (∑ c ∈ range 32, ind (inCell c x)) * sF (be p d) d (n p d) x
  simp only [mu, SM.add_apply, SM.sum_apply, SM.smul_apply, SM.dirac_apply, SM.dens_apply, atom, sub_mul, sum_sub_distrib]
  --> ⊢ (∑ x_1 ∈ range 33, (if x_1 = 0 then be p d else «at» p d (x_1 - 1) 1) * sg (pt (↑x_1 * hc)).l x - ∑ x_1 ∈ range 33, (if x_1 < 32 then «at» p d x_1 (-1) else 0) * sg (pt (↑x_1 * hc)).l x + ∑ i ∈ range 32, ↑dl fun x_1 => ind (inCell i x_1) * (2 / hc * dn p d i (loc i x_1)) * sg x_1.l x) = …
  rw [sum_range_succ' _ 32, sum_range_succ _ 32]; simp [add_comm _ (be p d * _), add_sub_assoc, add_assoc]; pw i
  --> i : ℕ;  hi : i < 32
  --> ⊢ ((«at» p d i 1 * sg (pt ((↑i + 1) * hc)).l x - if i < 32 then «at» p d i (-1) * sg (pt (↑i * hc)).l x else 0) + …) = ind (inCell i x) * sF (be p d) d (n p d) x
  have l := cell_le hi le_rfl
  --> l : (↑i + 1) * hc ≤ Lm
  have := hc.pos
  --> this : 0 < hc
  rw [if_pos hi, pt_l, pt_l (q := by linarith), dl_btw (fun y => -(«at» p d i (2 * (y / hc - i) - 1) * exp ((x.l - y) / 2)))
    (fun y => 2 / hc * dn p d i (2 * (y / hc - i) - 1) * exp ((x.l - y) / 2)) (max (i * hc) x.l) ((i + 1) * hc) (fun y => ?_) fun y => ?_]
  --> ⊢ «at» p d i 1 * sg ((↑i + 1) * hc) x - «at» p d i (-1) * sg (↑i * hc) x + ind (max (↑i * hc) x.l ≤ (↑i + 1) * hc) * (-(«at» p d i (2 * ((↑i + 1) * hc / hc - ↑i) - 1) * exp ((x.l - (↑i + 1) * hc) / 2)) - -(«at» p d i (2 * (max (↑i * hc) x.l / hc - ↑i) - 1) * exp ((x.l - max (↑i * hc) x.l) / 2))) = …
  · have e : inCell i x → _ = «at» p d i (loc i x) := fun h => (sF_cell (β := be p d) (d := d) (n := spline.n p d) hi h).1.trans (by unfold sJc; simp only [one_mul]; /-> h : inCell i x  ⊢ ∑ x_1 ∈ range (d + 1), sCell (d + 1) (fun a k => sPot (hc / 2) (be p d) (n p d) a k / 2 + n p d a k) sTp i x_1 * loc i x ^ x_1 = «at» p d i (loc i x) -/ rfl)
    --> e : inCell i x → sF (be p d) d (n p d) x = «at» p d i (loc i x)
    rw [sg_le (by nice), sg_le (by nice)]; simp only [inCell, loc, ind_eq] at e ⊢
    --> e : ↑i * hc < x.l ∧ x.l ≤ (↑i + 1) * hc → sF (be p d) d (n p d) x = «at» p d i (2 * (x.l / hc - ↑i) - 1)
    --> ⊢ «at» p d i 1 * ((if x.l ≤ (↑i + 1) * hc then 1 else 0) * exp ((x.l - (↑i + 1) * hc) / 2)) - «at» p d i (-1) * ((if x.l ≤ ↑i * hc then 1 else 0) * exp ((x.l - ↑i * hc) / 2)) + (if max (↑i * hc) x.l ≤ (↑i + 1) * hc then 1 else 0) * … = (if ↑i * hc < x.l ∧ x.l ≤ (↑i + 1) * hc then 1 else 0) * sF (be p d) d (n p d) x
    obtain h | h := le_or_gt x.l (i * hc)
    --> h : x.l ≤ ↑i * hc
    · norm_num [h, this.ne', this, h.not_gt, show x.l ≤ (i + 1) * hc by linarith]
    --> h : ↑i * hc < x.l
    by_cases k : x.l ≤ (i + 1) * hc <;> norm_num [h, k, h.le, h.not_ge, this.ne', e]
  --> y : Pt
  --> ⊢ y.l ≠ max (↑i * hc) x.l → y.l ≠ (↑i + 1) * hc → ind (inCell i y) * (2 / hc * dn p d i (loc i y)) * sg y.l x = ind (max (↑i * hc) x.l < y.l ∧ y.l < (↑i + 1) * hc) * (2 / hc * dn p d i (2 * (y.l / hc - ↑i) - 1) * exp ((x.l - y.l) / 2))
  · simp only [sg_le (Pt.l.nn y), inCell, ind_eq, loc]; generalize dn .. = a; /-> a : ℝ  ⊢ y.l ≠ max (↑i * hc) x.l → y.l ≠ (↑i + 1) * hc → (if ↑i * hc < y.l ∧ y.l ≤ (↑i + 1) * hc then 1 else 0) * (2 / hc * a) * ((if x.l ≤ y.l then 1 else 0) * exp ((x.l - y.l) / 2)) = (if max (↑i * hc) x.l < y.l ∧ y.l < (↑i + 1) * hc then 1 else 0) * (2 / hc * a * exp ((x.l - y.l) / 2)) -/ grind
  --> y : ℝ
  --> ⊢ HasDerivAt (fun y => -(«at» p d i (2 * (y / hc - ↑i) - 1) * exp ((x.l - y) / 2))) (2 / hc * dn p d i (2 * (y / hc - ↑i) - 1) * exp ((x.l - y) / 2)) y
  have this (F : ℝ → ℝ) (a) (h : HasDerivAt F a y) : HasDerivAt (fun y => «at» p d i (F y)) ((hc / 4 * «at» p d i (F y) - dn p d i (F y)) * a) y := by
    unfold «at»; der; simp only [dn, den, sub_mul _ _ (_ ^ _), sum_sub_distrib, mul_assoc (hc / 4), ← mul_sum, sub_sub_cancel]
    --> ⊢ ∑ i_1 ∈ range (d + 1), s p d i i_1 * (↑i_1 * F y ^ (i_1 - 1) * a) = (∑ x ∈ range (d + 1), ↑(x + 1) * s p d i (x + 1) * F y ^ x) * a
    rw [sum_range_succ', sum_range_succ, show s p d i (d + 1) = 0 by simp [s, sCell]]; simp; pw k; /-> k : ℕ;  hk : k < d  ⊢ s p d i (k + 1) * ((↑k + 1) * F y ^ k * a) = (↑k + 1) * s p d i (k + 1) * F y ^ k * a -/ ring
  der

theorem bnd : (mu p d).Bnd (tv p d) := fun f B _ _ h => by
  --> ⊢ |↑(mu p d) f| ≤ B * tv p d
  simp only [mu, SM.add_apply, SM.sum_apply, SM.smul_apply, SM.dirac_apply, SM.dens_apply, tv, mul_add B, mul_sum _ _ B]
  --> ⊢ |∑ i ∈ range 33, atom p d i * f (pt (↑i * hc)) + ∑ i ∈ range 32, ↑dl fun x => ind (inCell i x) * (2 / hc * dn p d i (loc i x)) * f x| ≤ ∑ i ∈ range 33, B * |atom p d i| + ∑ i ∈ range 32, B * √(2 * ∑ k ∈ range (d + 1), ∑ l ∈ range (d + 1), if (k + l) % 2 = 0 then den p d i k * den p d i l * (2 / ↑(k + l + 1)) else 0)
  grw [abs_add_le, abs_sum_le_sum_abs, abs_sum_le_sum_abs]; gcongr ∑ c ∈ _, ?_ + ∑ c ∈ _, ?_ with c _ c l; /-> c : ℕ;  a✝ : c ∈ range 33  ⊢ |atom p d c * f (pt (↑c * hc))| ≤ B * |atom p d c| -/ grw [abs_mul, h, mul_comm]
  --> c : ℕ;  l : c ∈ range 32
  --> ⊢ |↑dl fun x => ind (inCell c x) * (2 / hc * dn p d c (loc c x)) * f x| ≤ B * √(2 * ∑ k ∈ range (d + 1), ∑ l ∈ range (d + 1), if (k + l) % 2 = 0 then den p d c k * den p d c l * (2 / ↑(k + l + 1)) else 0)
  rw [← Real.sqrt_sq ‹0 ≤ B›, ← Real.sqrt_mul (by nice)]
  --> ⊢ … ≤ √(B ^ 2 * …)
  refine Real.abs_le_sqrt ((dl.cs (fun x => ind (inCell c x) * (2 / hc * B) ^ 2) (fun x => ind (inCell c x) * (dn p d c (loc c x) * dn p d c (loc c x))) _ fun x => ?_).trans ?_)
  --> x : Pt
  --> ⊢ (… * f x) ^ 2 ≤ ind (inCell c x) * (2 / hc * B) ^ 2 * (ind (inCell c x) * (dn p d c (loc c x) * dn p d c (loc c x)))
  · grw [mul_pow, ← sq_abs (f x), h]; /-> ⊢ (ind (inCell c x) * (2 / hc * dn p d c (loc c x))) ^ 2 * B ^ 2 ≤ … -/ fld
  --> ⊢ ((↑dl fun x => ind (inCell c x) * (2 / hc * B) ^ 2) * ↑dl fun x => ind (inCell c x) * (dn p d c (loc c x) * dn p d c (loc c x))) ≤ B ^ 2 * …
  unfold dn; rw [dl_poly (mem_range.1 l), dl_cell (G := fun _ => _) (mem_range.1 l), SM.e_const]; /-> ⊢ hc * (2 / hc * B) ^ 2 * (hc / 2 * …) ≤ B ^ 2 * (2 * ∑ k ∈ range (d + 1), ∑ l ∈ range (d + 1), if (k + l) % 2 = 0 then den p d c k * den p d c l * (2 / ↑(k + l + 1)) else 0) -/ fld

theorem pos (h : bad p d ≤ 0) : Pos (mu p d) := by
  have e := h.antisymm (by nice)
  --> e : bad p d = 0
  rw [bad, add_eq_zero_iff_of_nonneg (by nice) (by nice), sum_eq_zero_iff_of_nonneg (by simp), sum_eq_zero_iff_of_nonneg (by simp)] at e
  --> e : (∀ i ∈ range 33, max (-atom p d i) 0 = 0) ∧ ∀ i ∈ range 32, max (∑ l ∈ range d, |den p d i (l + 1)| - den p d i 0) 0 = 0
  refine ⟨fun f _ _ => add_nonneg (sum_nonneg fun c l => mul_nonneg (by simpa using e.1 c l) (by apply_assumption)) (sum_nonneg fun c l => SM.E.nn (μ := dl) fun x => ?_)⟩
  --> f : Pt → ℝ;  x✝¹ : Nice f;  x✝ : ∀ (x : Pt), 0 ≤ f x;  c : ℕ;  l : c ∈ range 32;  x : Pt
  --> ⊢ 0 ≤ (fun x => ind (inCell c x) * (2 / hc * dn p d c (loc c x))) x * f x
  by_cases h : inCell c x <;> simp [h]
  --> h : inCell c x  ⊢ 0 ≤ 2 / hc * dn p d c (loc c x) * f x
  suffices 0 ≤ dn p d c (loc c x) by nice
  have : |loc c x| ≤ 1 := abs_le.2 ⟨by lcf [loc] 2 / hc * h.1.le, by lcf [loc] 2 / hc * h.2⟩
  grw [dn, sum_range_succ', pow_zero, mul_one, ← sub_nonpos.1 (max_eq_right_iff.1 (e.2 c l))]; pw k
  --> k : ℕ;  hk : k < d  ⊢ 0 ≤ den p d c (k + 1) * loc c x ^ (k + 1) + |den p d c (k + 1)|
  grw [← neg_abs_le (_ * _), abs_mul, abs_pow, this]; /-> ⊢ 0 ≤ -(|den p d c (k + 1)| * 1 ^ (k + 1)) + |den p d c (k + 1)| -/ simp

theorem surv (h : bad p d ≤ 0) (b : 0 < be p d) : ∃ F : Sv, F.Z = Z p d ∧ F.H ≤ tv p d / be p d ∧ ∀ N, rp N F s0 = ((be p d ^ N)⁻¹ : ℂ) • tpw N (mu p d) s0 := by
  have := pos h; have S := @spl d p
  --> this : Pos (mu p d);  S : Spl (mu p d) (be p d) d (n p d)
  have : Prob ((mu p d).dens fun x => (√x.v)⁻¹ / be p d) := { toPos := SM.pos_dens .., one := by simp [← sg_pt_one, S.2, sF, b.ne'] }
  obtain ⟨F, e⟩ : ∃ F : Sv, ∀ f, Nice f → F (fun x => √x.v * f x) = mu p d f / be p d := ⟨@PM.of _ _ _ this, fun f _ => by rw [PM.of_apply _, SM.dens_apply]; pw x; /-> f : Pt → ℝ;  x✝ : Nice f;  x : Pt  ⊢ (√x.v)⁻¹ / be p d * (√x.v * f x) = f x / be p d -/ field⟩
  refine ⟨F, ?_, ?_, fun N => ?_⟩
  --> ⊢ PM.Z F = Z p d
  · rw [PM.Z, F.sm.congr fun x => (Real.mul_self_sqrt (by nice)).symm, e _ (by nice), Z]; congr 1
    --> ⊢ (↑(mu p d) fun x => √x.v) = exp (L0 / 2) * (be p d + hc / 2 * ∑ a ∈ range 32, ∑ k ∈ range d, n p d a k * sTp (64 - 2 * a) (k + 1))
    trans exp (Lm / 2) * mu p d fun y => exp (-(|y.l - Lm| / 2))
    --> ⊢ (↑(mu p d) fun x => √x.v) = exp (Lm / 2) * ↑(mu p d) fun y => exp (-(|y.l - Lm| / 2))
    · pw x; rw [x.sqrt_v, ← Real.exp_add, abs_of_nonpos (by simp [Pt.l.le])]; /-> x : Pt  ⊢ exp (x.l / 2) = exp (Lm / 2 + -(-(x.l - Lm) / 2)) -/ ring_nf
    --> ⊢ (exp (Lm / 2) * ↑(mu p d) fun y => exp (-(|y.l - Lm| / 2))) = …
    rw [← mF_top, ← S.pot.2 _ L0.pos.le le_rfl, S.eq, S.eq]; pw x; rw [sg_le L0.pos.le, sg_le Lm.pos.le]
    --> x : Pt
    --> ⊢ exp (Lm / 2) * (sF (be p d) d (n p d) x * (ind (x.l ≤ Lm) * exp ((x.l - Lm) / 2))) = exp (L0 / 2) * (sF (be p d) d (n p d) x * (ind (x.l ≤ L0) * exp ((x.l - L0) / 2)))
    obtain h | h := le_or_gt x.l L0; simp [h, h.trans L0.le, sub_div, Real.exp_sub]; field; /-> h : L0 < x.l -/ simp [sF, h.not_ge, L0.pos.trans h]
  --> ⊢ PM.H F ≤ tv p d / be p d
  · grw [← one_mul (tv p d), ← bnd (fun _ => 1) 1 (by nice) (by nice) (by simp), ← le_abs_self, ← e _ (by nice)]; /-> ⊢ PM.H F ≤ ↑↑F fun x => √x.v * 1 -/ simp [PM.H]
  --> N : ℕ
  simp (disch := nice) [rp_s0, (tpw_ok _).2.1, e, tp, div_eq_inv_mul, prod_mul_distrib, vec_cmul]
end spline

end

section -- Pair
/-! The program for second moments computes `jSol`. -/
open Nat (pair)
variable {a b c g h i j k r n x : ℕ} {f f' : ℕ → ℝ}

theorem cache.get_eq {f} : cache.get b n f = f := by
  ext c g k i j; refine ite_eq_right_iff.2 fun ⟨h, _, u, v, w⟩ => (arr.get _ i j k ⟨u, v, w, rfl⟩).trans ?_
  --> c g k i j : ℕ
  --> x✝ : g < G b ∧ get.x b c g < 32 * G b ∧ i < ht b (get.x b c g) ∧ j < nb b n (get.x b c g) ∧ k < n
  --> h : g < G b;  left✝ : get.x b c g < 32 * G b;  u : i < ht b (get.x b c g)
  --> v : j < nb b n (get.x b c g);  w : k < n  ⊢ val b f (get.x b c g) i j k = f c g k i j
  rw [val, get.x, ← ix, ix_div h, ix_mod h]

theorem colRule.dot {y} (h : k < ruP r + 1) (a : f (ruP r) = y) (b : ∀ t < ruP r, f t = f' t) :
    ∑ t ∈ range (Q r), wi r (k * Q r + t) * f t = y + ∑ t ∈ range (ruP r), ruW r k t * f' t := by
  rw [Q, P, sum_range_succ_comm, ← ix]; congr 1; /-> ⊢ wi r (ix (ruP r + 1) k (ruP r)) * f (ruP r) = y -/ simp [wi, Q, P, ix_mod, a]
  --> ⊢ ∑ x ∈ range (ruP r), wi r (k * (ruP r + 1) + x) * f x = ∑ t ∈ range (ruP r), ruW r k t * f' t
  pw t; rw [← ix]; /-> t : ℕ;  ht : t < ruP r  ⊢ wi r (ix (ruP r + 1) k t) * f t = ruW r k t * f' t -/ simp_all [wi, Q, P, ix_mod, ix_div, ht.le, ruW]

namespace cores
theorem rk_eq (h : g < bN b) : rk b (ix (bN b) c g) = bS b (flp c) g := by rw [rk, G, ix_div h, ix_mod h, flp]
theorem up_eq (h : g < bN b) : up b (ix (bN b) (c + 1) g) = bS b (flp c) g := by simp [up, G, ix_up, rk_eq h]
theorem dn_eq (h : g < bN b) : dn b (ix (bN b) c g) = bDn b (flp c) g := by
  rw [dn, G, ix_mod h]; cases g; rfl; /-> h : n✝ + 1 < bN b  ⊢ (if 0 < n✝ + 1 then rk b (ix (bN b) c (n✝ + 1) - 1) else 0) = bDn b (flp c) (n✝ + 1) -/ simp [bDn, ix_dn, rk_eq (Nat.lt_of_succ_lt h)]
theorem dotT (l : c < 32) (h : i < bS b (flp (c + 1)) g) (e : x = ix (bN b) (c + 1) g) (H : ∀ t < bS b (flp c) g, f t = f' t) :
    ∑ t ∈ range (up b x), ttab b (tpos b x + i * up b x + t) * f t = opT b (flp (c + 1)) g i f' := by
  have o := bS_lt h
  --> o : g < bN b
  rw [e, up_eq o, opT, flp_succ l]; pw t; rw [ttab, arr.get x i 0 t] <;> simp [seg.At, tF, G, ix_div, ix_mod, rk_eq, up_eq, one, *, add_assoc]; simp [flp, qT, bT]; left; /-> t : ℕ;  ht : t < bS b (flp c) g  ⊢ dblT b (qN0 b) (31 - c) g i t = dblT b (bN0 b) (31 - c) g i t -/ rfl
theorem dotR (l : k < ruP r) (h : i < bS b (flp c) g) (e : x = ix (bN b) c g) (H : ∀ g', g = g' + 1 → ∀ t < bS b (flp c) g', g' < bN b → f t = f' t) :
    ∑ t ∈ range (dn b x), rtab b (ruP r) (colRule.ex r) (rpos b (ruP r) x + (i * ruP r + k) * dn b x + t) * f t = opR b (ruE r k) (flp c) g i f' := by
  have o := bS_lt h
  --> o : g < bN b
  subst e; rw [dn_eq o, opR]; pw t; have := lt_bDn.1 ht
  --> t : ℕ;  ht : t < bDn b (flp c) g;  this : 0 < g ∧ t < bS b (flp c) (g - 1)
  --> ⊢ rtab b (ruP r) (colRule.ex r) (rpos b (ruP r) (ix (bN b) c g) + (i * ruP r + k) * bDn b (flp c) g + t) * f t = (∑ l ∈ range (bD b), ruE r k l * bC b (flp c) g l i t) * f' t
  rw [H _ (by omega) t this.2 (by omega), rtab, arr.get (ix (bN b) c g) i k t (by simp [seg.At, rk_eq, dn_eq, nP, add_assoc, *]), rF, d]; congr 1; pw n
  --> n : ℕ;  hn : n < bD b
  --> ⊢ colRule.ex r (12 * k + n) * ctab b (rF.p b (ix (bN b) c g) i t + n) = ruE r k n * bC b (flp c) g n i t
  refine congrArg₂ _ ?_ ((arr.get (A := rk b) (B := dn b) (C := nD b) (ix (bN b) c g) i t n ⟨by rwa [rk_eq o], by rwa [dn_eq o], hn, add_assoc ..⟩).trans ?_)
  --> ⊢ colRule.ex r (12 * k + n) = ruE r k n
  · have : n < 12 := hn.trans_le (bD_le b).2
    rw [mul_comm, ← ix, colRule.ex, ix_div this, ix_mod this, ruE, if_pos l]; /-> ⊢ ruNum r (k * (colRule.P r + 12) + n) = ruNum r (k * (ruP r + 12) + n) -/ rfl
  --> ⊢ cF b (ix (bN b) c g) i t n = bC b (flp c) g n i t
  unfold cF fget ends; simp only [cache.get_eq, G, ix_div o, ix_mod o]; /-> ⊢ dblR b (bCo b fun c g k i j => bEnd b (qN0 b) c g k i j) (32 - c) g n i t = bC b (flp c) g n i t -/ rfl
end cores

theorem ev_cons {s : Fin (n + 1) → _} {y p} : ev s y p = ∑ a ∈ s 0, p 0 a * ev (s ·.succ) (y <| Matrix.vecCons a ·) fun i : Fin n => p i.succ := by
  simp only [ev, mul_sum, ← sum_product']
  --> ⊢ ∑ a ∈ Fintype.piFinset s, (∏ i, p i (a i)) * y a = ∑ x ∈ s 0 ×ˢ Fintype.piFinset fun x => s x.succ, p 0 x.1 * ((∏ x_1, p x_1.succ (x.2 x_1)) * y (Matrix.vecCons x.1 x.2))
  refine (sum_equiv (Fin.consEquiv fun _ => ℕ) ?_ ?_).symm <;> simp [Fin.forall_fin_succ, Fin.prod_univ_succ, mul_assoc, Matrix.vecCons, Fin.consEquiv]
theorem ev_nil {s y p} : ev s y p = y ![] := by simp [ev, Subsingleton.elim _ ![]]
theorem sum_dlt {s} (h : a ∈ s) : ∑ b ∈ s, dlt a b * f b = f a := by simp [dlt, h]

/-- The vectors of a claim. -/
def jVec (j q z : ℕ) (v : ℕ → ℕ → ℕ → ℝ) (s a : ℕ) := qFall (if s = 0 then jL j q else 0) a.unpair.1 * v (jV j q s + z) a.unpair.1 a.unpair.2
def jForm (m j q : ℕ) (y : (Fin m → ℕ) → ℝ) (v) := ∑ z ∈ range (min (jL j q) 1 + 1), ev (jAut m j · |>.st 0) y (jVec j q z v ·)

namespace pairJob.job
variable (J : ℕ)
def y (c k g i h j : ℕ) := jSol 2 J (flp c) k ![pair g i, pair h j]
def yR (c k g i h j : ℕ) := opR (jB J 1) (ruE (jR J) k) (flp c) h j (y J c k g i (h - 1))
def yM (c k g i h j : ℕ) := jW J (flp c) k 1 * yR J c k g i h j + jW J (flp c) k 0 * y J c k g i h j
def yS (c k g i h j : ℕ) := opR (jB J 0) (ruE (jR J) k) (flp c) g i (yM J c k (g - 1) · h j) + jW J (flp c) k 0 * yR J c k g i h j
def yT (c g i h j : ℕ) := opT (jB J 1) (flp c) h j (y J (c - 1) (jP J) g i h)
def yU (c g i h j : ℕ) := opT (jB J 0) (flp c) g i (yT J c g · h j)
variable {J} {I : ℕ}

theorem y_zero (u : i < bS a 32 g) (v : j < bS b 32 h) : y J 0 k g i h j = 1 := (sol_eq ..).trans (by simp [solStep, flp, jAut, bS_end u, bS_end v])
theorem y_succ (l : c < 32) (u : i < bS (jB J 0) (flp (c + 1)) g) (v : j < bS (jB J 1) (flp (c + 1)) h) :
    y J (c + 1) k g i h j = yU J (c + 1) g i h j + ∑ t ∈ range (jP J), ruW (jR J) k t * yS J (c + 1) t g i h j := by
  rw [y, jSol, sol_eq, ← jSol, solStep, if_pos flp_lt]; congr 1
  --> ⊢ toTop (jAut 2 J) (flp (c + 1)) (jSol 2 J (flp (c + 1) + 1) (jP J)) ![pair g i, pair h j] = yU J (c + 1) g i h j
  · simp [toTop, ev_cons, ev_nil, jAut, sum_T]; rw [flp_succ l]; /-> ⊢ (opT (jB J 0) (flp (c + 1)) g i fun t => opT (jB J 1) (flp (c + 1)) h j fun t_1 => jSol 2 J (flp c) (jP J) ![pair g t, pair h t_1]) = yU J (c + 1) g i h j -/ rfl
  --> ⊢ ∑ k_1 ∈ range (jP J), ruW (jR J) k k_1 * rhs (jAut 2 J) (flp (c + 1)) (wPow (jW J (flp (c + 1)) k_1)) (ruE (jR J) k_1) (jSol 2 J (flp (c + 1)) k_1) ![pair g i, pair h j] = …
  pw t; congr 1
  --> t : ℕ;  ht : t < jP J
  --> ⊢ rhs (jAut 2 J) (flp (c + 1)) (wPow (jW J (flp (c + 1)) t)) (ruE (jR J) t) (jSol 2 J (flp (c + 1)) t) ![pair g i, pair h j] = yS J (c + 1) t g i h j
  rw [rhs, show (univ : Finset (Finset (Fin 2))) = {∅, {0}, {1}, {0, 1}} by decide]
  --> ⊢ (∑ B ∈ {∅, {0}, {1}, {0, 1}}, wB (wPow (jW J (flp (c + 1)) t)) B * ev (fun x => (jAut 2 J x).st (flp (c + 1))) (jSol 2 J (flp (c + 1)) t) fun i_1 => (if i_1 ∈ B then (jAut 2 J i_1).core (flp (c + 1)) (ruE (jR J) t) else dlt) (![pair g i, pair h j] i_1)) = yS J (c + 1) t g i h j
  simp +decide [wB, wPow, ev_cons, ev_nil, jAut, sum_R, sum_dlt, u, v, yS, yM, yR]; unfold y
  rw [add_left_comm, add_comm]; congr 1; rw [opR, opR, opR]; pw x; /-> x : ℕ;  hx : x < bDn (jB J 0) (flp (c + 1)) g  ⊢ (long) -/ ring

theorem w1_eq (h : ¬0 < dr J) : jW J c k 0 = 0 := if_pos (by unfold dr at h; /-> h : ¬0 < jK J - 1  ⊢ 0 = 0 ∧ jK J < 2 -/ omega)
theorem y_diag (l : c < 33) (u : i < bS (jB J 0) (flp c) g) (v : j < bS (jB J 1) (flp c) h) (d : ¬0 < dr J) (n : g ≠ h) : y J c k g i h j = 0 := by
  have z {n} {p f : ℕ → ℝ} (h : ∀ t < n, f t = 0) : ∑ t ∈ range n, p t * f t = 0 := sum_eq_zero (by simp +contextual [h])
  induction e : c + g using Nat.strong_induction_on generalizing c k g i h j with | _ N ih =>
  --> N : ℕ
  --> ih : ∀ m < N, ∀ {c g h i j k : ℕ}, c < 33 → i < bS (jB J 0) (flp c) g → j < bS (jB J 1) (flp c) h → g ≠ h → c + g = m → y J c k g i h j = 0
  --> e : c + g = N
  obtain _ | c := c; /-> l : 0 < 33;  u : i < bS (jB J 0) (flp 0) g;  v : j < bS (jB J 1) (flp 0) h;  e : 0 + g = N  ⊢ y J 0 k g i h j = 0 -/ simp [bS_end u, bS_end v] at n
  --> l : c + 1 < 33;  u : i < bS (jB J 0) (flp (c + 1)) g;  v : j < bS (jB J 1) (flp (c + 1)) h
  --> e : c + 1 + g = N  ⊢ y J (c + 1) k g i h j = 0
  have l : c < 32 := by omega
  rw [y_succ l u v, z fun k _ => ?_, add_zero]
  --> ⊢ yU J (c + 1) g i h j = 0
  · exact z fun _ u => z fun _ v => ih _ (by omega) (by omega) (flp_succ l ▸ u) (flp_succ l ▸ v) n rfl
  --> x✝ : k < jP J  ⊢ yS J (c + 1) k g i h j = 0
  simp [yS, yM, w1_eq d]; refine z fun _ u => mul_eq_zero_of_right _ (z fun _ v => ?_)
  --> u : x✝¹ < bDn (jB J 0) (flp (c + 1)) g;  v : x✝ < bDn (jB J 1) (flp (c + 1)) h
  --> ⊢ y J (c + 1) k (g - 1) x✝¹ (h - 1) x✝ = 0
  rw [lt_bDn] at u v; /-> u : 0 < g ∧ x✝¹ < bS (jB J 0) (flp (c + 1)) (g - 1);  v : 0 < h ∧ x✝ < bS (jB J 1) (flp (c + 1)) (h - 1) -/ exact ih _ (by omega) (by omega) u.2 v.2 (by omega) rfl

theorem get_eq (e : jB I 0 = jB J 0 ∧ jR I = jR J) (u : i < bS (jB J 0) 0 g) (v : j < bS (jB J 1) 0 h) (d : 0 < dr J ∨ g = h) :
    job.get I J g i h j = y J 32 (jP J) g i h j := by
  let F (s c g h j i k : ℕ) := if s = 3 then y J c k g i h j else if c = 0 then 1 else if s = 0 then yT J c g i h j else if s = 1 then yM J c k (g - 1) i h j else
    if k < ruP (jR I) then yS J c k g i h j else yU J c g i h j
  have D {g h} (a : g < bN (jB I 0)) (b : h < bN (jB J 1)) (c) : letI x := ix (bN (jB J 1)) (ix (bN (jB I 0)) c g) h
      xa J x = ix (bN (jB I 0)) c g ∧ xb I J x = ix (bN (jB J 1)) c h ∧ xw I J x = flp c * jP J ∧ (x < S I J ↔ c = 0) := by
    simp [xa, xb, xw, S, aG, bG, cores.G, ix_div, ix_mod, ix_div₂, ix_lt₂, a, b, flp, P, colRule.P, jP, e.2]; /-> ⊢ c * bN (jB J 1) + h = ix (bN (jB J 1)) c h -/ rw [ix]
  have A {s c g h j i k e} (o : s < 4 ∧ g < bN (jB I 0) ∧ h < bN (jB J 1) ∧ (0 < dr J ∨ g = h)) : seg.At (yA I J) (yB I J) (yC I) (4 * ix (bN (jB J 1)) (ix (bN (jB I 0)) c g) h + s) j i k e ↔ _ :=
    and_congr_left' (b := j < bS (jB J 1) (flp c) h) (by simp [yA, Nat.mul_add_div, Nat.div_eq_of_lt o.1, D, o, aG, bG, cores.G, ix_mod, cores.rk_eq])
  rw [← e.1] at u; rw [jP, ← e.2]; have a := bS_lt u; have b := bS_lt v
  --> u : i < bS (jB I 0) 0 g;  a : g < bN (jB I 0);  b : h < bN (jB J 1)
  --> ⊢ get I J g i h j = y J 32 (ruP (jR I)) g i h j
  refine seg.At.win₃ F (s := 3) (c := 32) ((A (by omega)).2 ⟨v, ?_⟩) (by omega) fun Y s c g h j i k o v u w H => ?_
  · refine ⟨by simpa [yB, Nat.mul_add_div, D a b, cores.rk_eq a], by simp [yC, Q, colRule.Q, colRule.P], by unfold ix; simp only [yC, Nat.mul_add_mod_self_left]; /-> ⊢ pos I J (get.b I J g h) + ((j * nb I J (get.b I J g h) + i) * Q I + P I) = seg.pos (yA I J) (yB I J) (yC I) (4 * ((32 * bN (jB I 0) + g) * bN (jB J 1) + h) + 3) + (((j * yB I J (4 * ((32 * bN (jB I 0) + g) * bN (jB J 1) + h) + 3) + i) * if 3 % 4 = 0 then 1 else if 3 % 4 = 1 then P I else Q I) + ruP (jR I)) -/ rfl⟩
  --> u✝ : i✝ < bS (jB I 0) 0 g✝;  v✝ : j✝ < bS (jB J 1) 0 h✝;  d : 0 < dr J ∨ g✝ = h✝
  --> a : g✝ < bN (jB I 0);  b : h✝ < bN (jB J 1);  Y : ℕ → ℝ;  s c k : ℕ
  --> o : s < 4 ∧ c < 33 ∧ g < bN (jB I 0) ∧ h < bN (jB J 1)
  --> v : j < yA I J (4 * ix (bN (jB J 1)) (ix (bN (jB I 0)) c g) h + s)
  --> u : i < yB I J (4 * ix (bN (jB J 1)) (ix (bN (jB I 0)) c g) h + s)
  --> w : k < yC I (4 * ix (bN (jB J 1)) (ix (bN (jB I 0)) c g) h + s)
  --> H : ∀ (s' c' g' h' i j k e : ℕ), s' < 4 ∧ g' ≤ g ∧ h' ≤ h ∧ c' ≤ c ∧ (c' + g' + h' < c + g + h ∨ s' < s) → seg.At (yA I J) (yB I J) (yC I) (4 * ix (bN (jB J 1)) (ix (bN (jB I 0)) c' g') h' + s') i j k e → Y e = F s' c' g' h' i j k
  --> ⊢ step I J (fun y => Y y) (4 * ix (bN (jB J 1)) (ix (bN (jB I 0)) c g) h + s) j i k = F s c g h j i k
  clear * - o v u w H D A e; obtain ⟨_, l, a, b⟩ := o
  --> left✝ : s < 4;  l : c < 33;  a : g < bN (jB I 0);  b : h < bN (jB J 1)
  simp [yA, Nat.mul_add_div, Nat.div_eq_of_lt ‹s < 4›, D a b, aG, bG, cores.G, ix_mod, cores.rk_eq, a, b, apply_ite (j < ·)] at v; obtain ⟨d, v⟩ := v
  --> d : 0 < dr J ∨ g = h;  v : j < bS (jB J 1) (flp c) h
  obtain _ | c := c
  --> u : i < yB I J (4 * ix (bN (jB J 1)) (ix (bN (jB I 0)) 0 g) h + s)
  --> w : k < yC I (4 * ix (bN (jB J 1)) (ix (bN (jB I 0)) 0 g) h + s)
  --> H : ∀ (s' c' g' h' i j k e : ℕ), s' < 4 ∧ g' ≤ g ∧ h' ≤ h ∧ c' ≤ 0 ∧ (c' + g' + h' < 0 + g + h ∨ s' < s) → …
  --> l : 0 < 33;  v : j < bS (jB J 1) (flp 0) h
  --> ⊢ step I J (fun y => Y y) (4 * ix (bN (jB J 1)) (ix (bN (jB I 0)) 0 g) h + s) j i k = F s 0 g h j i k
  · interval_cases s <;> simp [step, step.x, Nat.mul_add_div, D a b, F]
    --> left✝ : 3 < 4;  u : i < yB I J (4 * ix (bN (jB J 1)) (ix (bN (jB I 0)) 0 g) h + 3)
    --> w : k < yC I (4 * ix (bN (jB J 1)) (ix (bN (jB I 0)) 0 g) h + 3)
    --> H : ∀ (s' c' g' h' i j k e : ℕ), s' < 4 ∧ g' ≤ g ∧ h' ≤ h ∧ c' ≤ 0 ∧ (c' + g' + h' < 0 + g + h ∨ s' < 3) → …
    --> ⊢ 1 = y J 0 k g i h j
    exact (y_zero (a := jB I 0) (by simpa [yB, Nat.mul_add_div, D a b, cores.rk_eq a] using! u) v).symm
  --> u : i < yB I J (4 * ix (bN (jB J 1)) (ix (bN (jB I 0)) (c + 1) g) h + s)
  --> w : k < yC I (4 * ix (bN (jB J 1)) (ix (bN (jB I 0)) (c + 1) g) h + s)
  --> H : ∀ (s' c' g' h' i j k e : ℕ), s' < 4 ∧ g' ≤ g ∧ h' ≤ h ∧ c' ≤ c + 1 ∧ (c' + g' + h' < c + 1 + g + h ∨ s' < s) → …
  --> l : c + 1 < 33;  v : j < bS (jB J 1) (flp (c + 1)) h
  --> ⊢ step I J (fun y => Y y) (4 * ix (bN (jB J 1)) (ix (bN (jB I 0)) (c + 1) g) h + s) j i k = F s (c + 1) g h j i k
  replace l : c < 32 := by omega
  replace H (s' c' g' h' j i k e) (o : _ ∧ _) (a) := H s' c' g' h' j i k e o.1 ((A o.2).2 a)
  simp only [yB, yC, Nat.mul_add_div four_pos, Nat.mul_add_mod_self_left] at H u w; clear A
  --> u : i < if s % 4 = 0 then aup I (xa J (… + s / 4)) else if s % 4 = 1 then adn I (xa J (ix (bN (jB J 1)) (ix (bN (jB I 0)) (c + 1) g) h + s / 4)) else ark I (xa J (ix (bN (jB J 1)) (ix (bN (jB I 0)) (c + 1) g) h + s / 4))
  --> w : k < if s % 4 = 0 then 1 else if s % 4 = 1 then P I else Q I
  have R {g' i k} (o : g' ≤ g ∧ (0 < dr J ∨ g' + 1 = h)) (u : i < bS (jB I 0) (flp (c + 1)) g') (w : k < ruP (jR I)) :
      mulB I J Y (ix (bN (jB J 1)) (ix (bN (jB I 0)) (c + 1) g') h) j i k = yR J (c + 1) k g' i h j := by
    have a := bS_lt u
    --> a : g' < bN (jB I 0)
    rw [yR, ← e.2]; refine cores.dotR w v (D a b _).2.1 ?_; rintro h rfl t v b'
    --> b : h + 1 < bN (jB J 1);  d : 0 < dr J ∨ g = h + 1;  v✝ : j < bS (jB J 1) (flp (c + 1)) (h + 1)
    --> u : i✝ < if s % 4 = 0 then aup I (xa J (ix (bN (jB J 1)) (ix (bN (jB I 0)) (c + 1) g) (h + 1) + s / 4)) else if s % 4 = 1 then adn I (xa J (ix (bN (jB J 1)) (ix (bN (jB I 0)) (c + 1) g) (h + 1) + s / 4)) else ark I (xa J (ix (bN (jB J 1)) (ix (bN (jB I 0)) (c + 1) g) (h + 1) + s / 4))
    --> o : g' ≤ g ∧ (0 < dr J ∨ g' + 1 = h + 1);  t : ℕ;  v : t < bS (jB J 1) (flp (c + 1)) h
    --> b' : h < bN (jB J 1)
    --> ⊢ Y (mulB.q I J (ix (bN (jB J 1)) (ix (bN (jB I 0)) (c + 1) g') (h + 1)) i k + t * mulB.s I J (ix (bN (jB J 1)) (ix (bN (jB I 0)) (c + 1) g') (h + 1))) = y J (c + 1) k g' i (h + 1 - 1) t
    refine H 3 (c + 1) g' h t i k _ (by omega) ⟨v, ?_⟩
    simp [mulB.q, mulB.s, nb, seg.nb, yB, Nat.mul_add_div, D a b, D a b', cores.rk_eq a, u]; simp only [ix_dn, Q, colRule.Q, colRule.P]; /-> ⊢ i < bS (jB I 0) (flp (c + 1)) g' ∧ k < ruP (jR I) + 1 ∧ pos I J (4 * (ix (bN (jB J 1)) (ix (bN (jB I 0)) (c + 1) g') h + 1) - 1) + (i * (ruP (jR I) + 1) + k) + t * (bS (jB I 0) (flp (c + 1)) g' * (ruP (jR I) + 1)) = seg.pos (yA I J) (yB I J) (yC I) (4 * ix (bN (jB J 1)) (ix (bN (jB I 0)) (c + 1) g') h + 3) + ((t * bS (jB I 0) (flp (c + 1)) g' + i) * (ruP (jR I) + 1) + k) -/ grind
  have E := D a b (c + 1)
  --> E : xa J (ix (bN (jB J 1)) (ix (bN (jB I 0)) (c + 1) g) h) = ix (bN (jB I 0)) (c + 1) g ∧ xb I J (ix (bN (jB J 1)) (ix (bN (jB I 0)) (c + 1) g) h) = ix (bN (jB J 1)) (c + 1) h ∧ xw I J (ix (bN (jB J 1)) (ix (bN (jB I 0)) (c + 1) g) h) = flp (c + 1) * jP J ∧ (ix (bN (jB J 1)) (ix (bN (jB I 0)) (c + 1) g) h < S I J ↔ c + 1 = 0)
  interval_cases s <;> simp [step, step.x, Nat.mul_add_div, E, F, cores.rk_eq a, cores.up_eq a, cores.dn_eq a, lt_bDn] at u w ⊢
  --> left✝ : 0 < 4;  u : i < bS (jB I 0) (flp c) g;  w : k = 0
  --> ⊢ topB I J (fun y => Y y) (ix (bN (jB J 1)) (ix (bN (jB I 0)) (c + 1) g) h) j i = yT J (c + 1) g i h j
  · refine cores.dotT l v E.2.1 fun t v => H 3 c g h t i _ _ (by omega) ⟨v, ?_⟩
    --> t : ℕ;  v : t < bS (jB J 1) (flp c) h  ⊢ (long)
    simp [topB.q, topB.s, D a b, cores.rk_eq a, cores.up_eq a, u]; simp only [ix_up₂, S, aG, bG, cores.G, Q, P, colRule.Q, colRule.P, jP, e.2]; /-> ⊢ ruP (jR J) < ruP (jR J) + 1 ∧ pos I J (4 * (ix (bN (jB J 1)) (ix (bN (jB I 0)) c g) h + bN (jB I 0) * bN (jB J 1) - bN (jB I 0) * bN (jB J 1)) + 3) + (i * (ruP (jR J) + 1) + ruP (jR J)) + t * (bS (jB I 0) (flp c) g * (ruP (jR J) + 1)) = seg.pos (yA I J) (yB I J) (yC I) (4 * ix (bN (jB J 1)) (ix (bN (jB I 0)) c g) h + 3) + ((t * bS (jB I 0) (flp c) g + i) * (ruP (jR J) + 1) + ruP (jR J)) -/ grind
  --> left✝ : 1 < 4;  u : 0 < g ∧ i < bS (jB I 0) (flp (c + 1)) (g - 1);  w : k < P I
  --> ⊢ mid I J (fun y => Y y) (… - bG J) j i k = yM J (c + 1) k (g - 1) i h j
  · obtain _ | g := g; omega
    --> a : g + 1 < bN (jB I 0);  d : 0 < dr J ∨ g + 1 = h
    --> R : ∀ {g' i k : ℕ}, g' ≤ g + 1 ∧ (0 < dr J ∨ g' + 1 = h) → …
    --> E : xa J (ix (bN (jB J 1)) (ix (bN (jB I 0)) (c + 1) (g + 1)) h) = ix (bN (jB I 0)) (c + 1) (g + 1) ∧ xb I J (ix (bN (jB J 1)) (ix (bN (jB I 0)) (c + 1) (g + 1)) h) = ix (bN (jB J 1)) (c + 1) h ∧ xw I J (ix (bN (jB J 1)) (ix (bN (jB I 0)) (c + 1) (g + 1)) h) = flp (c + 1) * jP J ∧ (ix (bN (jB J 1)) (ix (bN (jB I 0)) (c + 1) (g + 1)) h < S I J ↔ c + 1 = 0)
    --> u : 0 < g + 1 ∧ i < bS (jB I 0) (flp (c + 1)) (g + 1 - 1)
    --> ⊢ mid I J (fun y => Y y) (ix (bN (jB J 1)) (ix (bN (jB I 0)) (c + 1) (g + 1)) h - bG J) j i k = yM J (c + 1) k (g + 1 - 1) i h j
    have a := bS_lt u.2; rw [Nat.add_sub_cancel] at a u ⊢
    --> u : 0 < g + 1 ∧ i < bS (jB I 0) (flp (c + 1)) g;  a : g < bN (jB I 0)  ⊢ … = yM J (c + 1) k g i h j
    rw [ix_dn, ix_up, bG, cores.G, Nat.add_sub_cancel, mid, R (by omega) u.2 w, mid.z, (D a b _).2.2.1, yM]; congr 1
    --> ⊢ (if 0 < dr J then w1 J (flp (c + 1) * jP J + k) * Y (pos I J (4 * ix (bN (jB J 1)) (ix (bN (jB I 0)) (c + 1) g) h + 3) + ((j * nb I J (4 * ix (bN (jB J 1)) (ix (bN (jB I 0)) (c + 1) g) h + 3) + i) * Q I + k)) else 0) = jW J (flp (c + 1)) k 0 * y J (c + 1) k g i h j
    split; swap; /-> h✝ : ¬0 < dr J  ⊢ 0 = jW J (flp (c + 1)) k 0 * y J (c + 1) k g i h j -/ simp [w1_eq ‹_›]
    --> h✝ : 0 < dr J
    --> ⊢ w1 J (flp (c + 1) * jP J + k) * Y (pos I J (4 * ix (bN (jB J 1)) (ix (bN (jB I 0)) (c + 1) g) h + 3) + ((j * nb I J (4 * ix (bN (jB J 1)) (ix (bN (jB I 0)) (c + 1) g) h + 3) + i) * Q I + k)) = jW J (flp (c + 1)) k 0 * y J (c + 1) k g i h j
    congr 1; /-> ⊢ … = y J (c + 1) k g i h j -/ refine H 3 (c + 1) g h j i k _ (by omega) ⟨v, ?_, Nat.lt_succ_of_lt w, ?_⟩ <;> simp [nb, seg.nb, yB, Nat.mul_add_div, D a b, cores.rk_eq a, u]
  --> left✝ : 2 < 4;  u : i < bS (jB I 0) (flp (c + 1)) g;  w : k < Q I
  --> ⊢ (if k < P I then slope I J (fun y => Y y) (ix (bN (jB J 1)) (ix (bN (jB I 0)) (c + 1) g) h) j i k else topA I J (fun y => Y y) (ix (bN (jB J 1)) (ix (bN (jB I 0)) (c + 1) g) h) j i) = if k < ruP (jR I) then yS J (c + 1) k g i h j else yU J (c + 1) g i h j
  · refine ite_congr rfl (fun w => congrArg₂ (· + ·) ?_ ?_) fun _ => ?_
    --> w : k < ruP (jR I)
    --> ⊢ mulA I J (fun y => Y y) … j i k = opR (jB J 0) (ruE (jR J) k) (flp (c + 1)) g i fun x => yM J (c + 1) k (g - 1) x h j
    · rw [← e.1, ← e.2]; refine cores.dotR w u E.1 ?_; rintro g rfl t u -
      --> a : g + 1 < bN (jB I 0);  d : 0 < dr J ∨ g + 1 = h
      --> R : ∀ {g' i k : ℕ}, g' ≤ g + 1 ∧ (0 < dr J ∨ g' + 1 = h) → …
      --> E : xa J (ix (bN (jB J 1)) (ix (bN (jB I 0)) (c + 1) (g + 1)) h) = ix (bN (jB I 0)) (c + 1) (g + 1) ∧ xb I J (ix (bN (jB J 1)) (ix (bN (jB I 0)) (c + 1) (g + 1)) h) = ix (bN (jB J 1)) (c + 1) h ∧ xw I J (ix (bN (jB J 1)) (ix (bN (jB I 0)) (c + 1) (g + 1)) h) = flp (c + 1) * jP J ∧ (ix (bN (jB J 1)) (ix (bN (jB I 0)) (c + 1) (g + 1)) h < S I J ↔ c + 1 = 0)
      --> u✝ : i < bS (jB I 0) (flp (c + 1)) (g + 1);  t : ℕ;  u : t < bS (jB I 0) (flp (c + 1)) g
      --> ⊢ (fun y => Y y) (mulA.q I J (ix (bN (jB J 1)) (ix (bN (jB I 0)) (c + 1) (g + 1)) h) j k + t * P I) = yM J (c + 1) k (g + 1 - 1) t h j
      refine H 1 (c + 1) (g + 1) h j t k _ (by omega) ⟨v, ?_, w, ?_⟩ <;> simp [mulA.q, mulA.r, mulA.y, E, cores.dn_eq a, bDn, u]; /-> ⊢ pos I J (4 * ix (bN (jB J 1)) (ix (bN (jB I 0)) (c + 1) (g + 1)) h + 1) + (j * bS (jB I 0) (flp (c + 1)) g * P I + k) + t * P I = seg.pos (yA I J) (yB I J) (yC I) (4 * ix (bN (jB J 1)) (ix (bN (jB I 0)) (c + 1) (g + 1)) h + 1) + ((j * bS (jB I 0) (flp (c + 1)) g + t) * P I + k) -/ ring
    --> w : k < ruP (jR I)
    --> ⊢ (if 0 < dr J then w1 J (xw I J … + k) * mulB I J (fun y => Y y) … j i k else 0) = jW J (flp (c + 1)) k 0 * yR J (c + 1) k g i h j
    · split; rw [R (by omega) u w, E.2.2.1]; rfl; /-> h✝ : ¬0 < dr J  ⊢ 0 = jW J (flp (c + 1)) k 0 * yR J (c + 1) k g i h j -/ simp [w1_eq ‹_›]
    --> x✝ : ¬k < ruP (jR I)
    --> ⊢ topA I J (fun y => Y y) (ix (bN (jB J 1)) (ix (bN (jB I 0)) (c + 1) g) h) j i = yU J (c + 1) g i h j
    rw [yU, ← e.1]; refine cores.dotT l u E.1 fun t u => H 0 (c + 1) g h j t 0 _ (by omega) ⟨v, ?_⟩
    --> t : ℕ;  u : t < bS (jB I 0) (flp c) g  ⊢ (long)
    simp [topA.q, topA.r, E, cores.up_eq a, u, add_assoc]
  --> left✝ : 3 < 4;  u : i < bS (jB I 0) (flp (c + 1)) g;  w : k < Q I
  --> ⊢ integ I J (fun y => Y y) (ix (bN (jB J 1)) (ix (bN (jB I 0)) (c + 1) g) h) j i k = y J (c + 1) k g i h j
  replace H (t) (w : t < ruP (jR I) + 1) : Y (integ.q I J (ix (bN (jB J 1)) (ix (bN (jB I 0)) (c + 1) g) h) j i + t) = F 2 (c + 1) g h j i t := by
    refine H _ _ _ _ _ _ _ _ (by omega) ⟨v, ?_, w, ?_⟩ <;> simp [integ.q, nb, seg.nb, yB, Nat.mul_add_div, E, cores.rk_eq a, u, add_assoc]
  rw [y_succ l (e.1 ▸ u) v, jP, ← e.2]; refine colRule.dot w ?_ fun t o => ?_ <;> refine (H _ (by omega)).trans ?_
  --> ⊢ F 2 (c + 1) g h j i (ruP (jR I)) = yU J (c + 1) g i h j
  exacts [if_neg (lt_irrefl _), if_pos o]

theorem val_eq (e : jB I 0 = jB J 0 ∧ jR I = jR J) (k : jK J ≠ 0) (q) : val I J q = jForm 2 J q (jSol 2 J 0 (jP J)) vC := by
  rw [val, if_neg k, jForm]; pw z
  --> z : ℕ;  hz : z < min (jL J q) 1 + 1
  --> ⊢ (∑ g ∈ range (aG I), ∑ h ∈ range (bG J), if 0 < dr J ∨ g = h then qFall (jL J q) g * form I J (jV J q 0 + z) (jV J q 1 + z) g h else 0) = ev (fun x => (jAut 2 J x).st 0) (jSol 2 J 0 (jP J)) fun x => jVec J q z vC ↑x
  simp [ev_cons, ev_nil, jAut, sum_st, jVec, aG, bG, cores.G, form, form.r, e]; pw g h j i
  --> g : ℕ;  hg : g < bN (jB J 0);  h : ℕ;  hh : h < bN (jB J 1);  j : ℕ;  hj : j < bS (jB J 1) 0 h;  i : ℕ
  --> hi : i < bS (jB J 0) 0 g
  --> ⊢ (if 0 < dr J ∨ g = h then qFall (jL J q) g * (qVec (jV J q 1 + z) h j * (form.p (jV J q 0 + z) g i * get I J g i h j)) else 0) = qFall (jL J q) g * vC (jV J q 0 + z) g i * (qFall 0 h * vC (jV J q 1 + z) h j * jSol 2 J 0 (jP J) ![pair g i, pair h j])
  change _ = _ * (1 * _ * y J 32 _ g i h j); split
  --> h✝ : 0 < dr J ∨ g = h  ⊢ … = … * (1 * vC (jV J q 1 + z) h j * y J 32 (jP J) g i h j)
  · rw [get_eq e hi hj ‹_›, form.p, qVec, qVec, vC, vC]; /-> ⊢ qFall (jL J q) g * (vcf (jV J q 1 + z) h j * (vcf (jV J q 0 + z) g i * y J 32 (jP J) g i h j)) = qFall (jL J q) g * vcf (jV J q 0 + z) g i * (1 * vcf (jV J q 1 + z) h j * y J 32 (jP J) g i h j) -/ ring
  --> h✝ : ¬(0 < dr J ∨ g = h)
  --> ⊢ 0 = qFall (jL J q) g * vC (jV J q 0 + z) g i * (1 * vC (jV J q 1 + z) h j * y J 32 (jP J) g i h j)
  rw [y_diag (by omega) hi hj (by omega) (by omega)]; /-> ⊢ 0 = qFall (jL J q) g * vC (jV J q 0 + z) g i * (1 * vC (jV J q 1 + z) h j * 0) -/ simp
end pairJob.job

end

section -- Four
/-! The program for fourth moments computes `jSol`. -/
open Nat (pair)
variable {ι : Type} [Fintype ι] [DecidableEq ι] {a b c d g i k m n r s t J : ℕ} {f f' : List ℕ → ℝ}

/-- Symmetric beyond the first entries. -/
def SyFrom : ℕ → (List ℕ → ℝ) → Prop
  | 0, f => Sy f
  | s + 1, f => ∀ a, SyFrom s fun l => f (a :: l)

theorem mL_lt (h : m < mCnt k n) : ∀ a ∈ mL k m, a < n := by
  induction k generalizing m n with
  --> h : m < mCnt 0 n  ⊢ ∀ a ∈ mL 0 m, a < n
  | zero => nofun
  --> ih : ∀ {m n : ℕ}, m < mCnt k n → ∀ a ∈ mL k m, a < n;  h : m < mCnt (k + 1) n
  --> ⊢ ∀ a ∈ mL (k + 1) m, a < n
  | succ k ih => obtain ⟨d, a, r, c, rfl⟩ := mCases h; have := ih c; rw [mL_cons c]; clear ih; /-> d : ℕ;  a : d < n;  r : ℕ;  c : r < mCnt k (d + 1);  h : mCnt (k + 1) d + r < mCnt (k + 1) n;  this : ∀ a ∈ mL k r, a < d + 1  ⊢ ∀ a ∈ d :: mL k r, a < n -/ grind

theorem mIns_ok (h : m < mCnt k n) (l : b < n) (o : n ≤ 40) :
    mIns k m b < mCnt (k + 1) n ∧ (mL (k + 1) (mIns k m b)).Perm (b :: mL k m) ∧ (b < n - 1 → mIns k m b < mCnt (k + 1) (n - 1) + m) := by
  induction k using Nat.strong_induction_on generalizing m n with | _ k ih =>
  --> ih : ∀ m < k, ∀ {m_1 n : ℕ}, m_1 < mCnt m n → b < n → n ≤ 40 → mIns m m_1 b < mCnt (m + 1) n ∧ (mL (m + 1) (mIns m m_1 b)).Perm (b :: mL m m_1) ∧ (b < n - 1 → mIns m m_1 b < mCnt (m + 1) (n - 1) + m_1)
  rw [mIns.eq, if_neg (h.trans_le (mCnt_le o)).not_ge]; split_ifs with e
  --> e : k = 0 ∨ mDeg k m ≤ b
  --> ⊢ mCnt (k + 1) b + m < mCnt (k + 1) n ∧ (mL (k + 1) (mCnt (k + 1) b + m)).Perm (b :: mL k m) ∧ (b < n - 1 → mCnt (k + 1) b + m < mCnt (k + 1) (n - 1) + m)
  · have : m < mCnt k (b + 1) := by obtain rfl | e := e; simp at h; simp [h]; rw [mLt_iff h]; /-> e : mDeg k m ≤ b  ⊢ mDeg k m < b + 1 -/ omega
    exact ⟨mCons_lt this l, by rw [mL_cons this], fun h => (mCons_lt this h).trans_le (by simp)⟩
  --> e : ¬(k = 0 ∨ mDeg k m ≤ b)
  --> ⊢ mCnt (k + 1) (mDeg k m) + mIns (k - 1) (mTl k m) b < mCnt (k + 1) n ∧ (mL (k + 1) (mCnt (k + 1) (mDeg k m) + mIns (k - 1) (mTl k m) b)).Perm (b :: mL k m) ∧ (b < n - 1 → mCnt (k + 1) (mDeg k m) + mIns (k - 1) (mTl k m) b < mCnt (k + 1) (n - 1) + m)
  obtain ⟨k, rfl⟩ : ∃ j, k = j + 1 := ⟨k - 1, by omega⟩
  --> ⊢ mCnt (k + 1 + 1) (mDeg (k + 1) m) + mIns (k + 1 - 1) (mTl (k + 1) m) b < mCnt (k + 1 + 1) n ∧ (mL (k + 1 + 1) (mCnt (k + 1 + 1) (mDeg (k + 1) m) + mIns (k + 1 - 1) (mTl (k + 1) m) b)).Perm (b :: mL (k + 1) m) ∧ (b < n - 1 → mCnt (k + 1 + 1) (mDeg (k + 1) m) + mIns (k + 1 - 1) (mTl (k + 1) m) b < mCnt (k + 1 + 1) (n - 1) + m)
  obtain ⟨d, a, r, c, rfl⟩ := mCases h
  --> d : ℕ;  a : d < n;  r : ℕ;  c : r < mCnt k (d + 1);  h : mCnt (k + 1) d + r < mCnt (k + 1) n
  --> e : ¬(k + 1 = 0 ∨ mDeg (k + 1) (mCnt (k + 1) d + r) ≤ b)  ⊢ (long)
  rw [mTl_cons c, mL_cons c]; rw [mDeg_cons c] at e ⊢
  --> e : ¬(k + 1 = 0 ∨ d ≤ b)
  --> ⊢ mCnt (k + 1 + 1) d + mIns (k + 1 - 1) r b < mCnt (k + 1 + 1) n ∧ (mL (k + 1 + 1) (mCnt (k + 1 + 1) d + mIns (k + 1 - 1) r b)).Perm (b :: d :: mL k r) ∧ (b < n - 1 → mCnt (k + 1 + 1) d + mIns (k + 1 - 1) r b < mCnt (k + 1 + 1) (n - 1) + (mCnt (k + 1) d + r))
  have ⟨u, v, w⟩ := ih k (by simp) c (by omega) (by omega)
  --> u : mIns k r b < mCnt (k + 1) (d + 1);  v : (mL (k + 1) (mIns k r b)).Perm (b :: mL k r)
  --> w : b < d + 1 - 1 → mIns k r b < mCnt (k + 1) (d + 1 - 1) + r
  exact ⟨mCons_lt u a, mL_cons u ▸ (v.cons d).trans (.swap ..), fun _ => add_lt_add_of_le_of_lt (mCnt_le (by omega)) (w (by omega))⟩

theorem mDel_ok (h : m < mCnt (k + 1) n) (l : s ≤ k) (o : n ≤ 40) : (mL (k + 1) m).getD s 0 = mAt (k + 1) m s ∧ mAt (k + 1) m s < n ∧ mDel (k + 1) m s < mCnt k n ∧ ∀ b < mAt (k + 1) m s,
    mIns k (mDel (k + 1) m s) b < m ∧ ∀ f, SyFrom s f → f (mL (k + 1) (mIns k (mDel (k + 1) m s) b)) = f ((mL (k + 1) m).set s b) := by
  induction s generalizing k m n with (obtain ⟨d, a, r, c, rfl⟩ := mCases h; rw [mAt.eq, mDel.eq, mDeg_cons c, mTl_cons c, mL_cons c])
  | zero =>
    --> l : 0 ≤ k;  d : ℕ;  a : d < n;  r : ℕ;  c : r < mCnt k (d + 1)
    --> h : mCnt (k + 1) d + r < mCnt (k + 1) n  ⊢ (long)
    refine ⟨rfl, a, c.trans_le (mCnt_le a), fun b (l : b < d) => ?_⟩
    --> b : ℕ;  l : b < d
    --> ⊢ mIns k (if 0 = 0 then r else mCnt (k + 1 - 1) d + mDel (k + 1 - 1) r (0 - 1)) b < mCnt (k + 1) d + r ∧ ∀ (f : List ℕ → ℝ), SyFrom 0 f → f (mL (k + 1) (mIns k (if 0 = 0 then r else mCnt (k + 1 - 1) d + mDel (k + 1 - 1) r (0 - 1)) b)) = f ((d :: mL k r).set 0 b)
    have ⟨_, v, w⟩ := mIns_ok (b := b) c (by omega) (by omega)
    --> left✝ : mIns k r b < mCnt (k + 1) (d + 1);  v : (mL (k + 1) (mIns k r b)).Perm (b :: mL k r)
    --> w : b < d + 1 - 1 → mIns k r b < mCnt (k + 1) (d + 1 - 1) + r
    exact ⟨w l, fun f h => Sy.out h v⟩
  | succ s ih =>
    --> ih : ∀ {k m n : ℕ}, m < mCnt (k + 1) n → s ≤ k → n ≤ 40 → (mL (k + 1) m).getD s 0 = mAt (k + 1) m s ∧ mAt (k + 1) m s < n ∧ mDel (k + 1) m s < mCnt k n ∧ ∀ b < mAt (k + 1) m s, mIns k (mDel (k + 1) m s) b < m ∧ ∀ (f : List ℕ → ℝ), SyFrom s f → f (mL (k + 1) (mIns k (mDel (k + 1) m s) b)) = f ((mL (k + 1) m).set s b)
    --> l : s + 1 ≤ k;  d : ℕ;  a : d < n;  r : ℕ;  c : r < mCnt k (d + 1)
    --> h : mCnt (k + 1) d + r < mCnt (k + 1) n  ⊢ (long)
    obtain _ | k := k; /-> l : s + 1 ≤ 0;  c : r < mCnt 0 (d + 1);  h : mCnt (0 + 1) d + r < mCnt (0 + 1) n  ⊢ (long) -/ omega
    --> l : s + 1 ≤ k + 1;  c : r < mCnt (k + 1) (d + 1);  h : mCnt (k + 1 + 1) d + r < mCnt (k + 1 + 1) n
    --> ⊢ (long)
    have ⟨e, u, v, w⟩ := ih c (by omega) (by omega); clear ih
    --> e : (mL (k + 1) r).getD s 0 = mAt (k + 1) r s;  u : mAt (k + 1) r s < d + 1
    --> v : mDel (k + 1) r s < mCnt k (d + 1)
    --> w : ∀ b < mAt (k + 1) r s, mIns k (mDel (k + 1) r s) b < r ∧ ∀ (f : List ℕ → ℝ), SyFrom s f → f (mL (k + 1) (mIns k (mDel (k + 1) r s) b)) = f ((mL (k + 1) r).set s b)
    --> ⊢ (long)
    simp only [Nat.succ_ne_zero, if_false, Nat.add_sub_cancel]
    --> ⊢ (d :: mL (k + 1) r).getD (s + 1) 0 = mAt (k + 1) r s ∧ mAt (k + 1) r s < n ∧ mCnt (k + 1) d + mDel (k + 1) r s < mCnt (k + 1) n ∧ ∀ b < mAt (k + 1) r s, mIns (k + 1) (mCnt (k + 1) d + mDel (k + 1) r s) b < mCnt (k + 1 + 1) d + r ∧ ∀ (f : List ℕ → ℝ), SyFrom (s + 1) f → f (mL (k + 1 + 1) (mIns (k + 1) (mCnt (k + 1) d + mDel (k + 1) r s) b)) = f ((d :: mL (k + 1) r).set (s + 1) b)
    refine ⟨e, by omega, mCons_lt v a, fun b l => ?_⟩
    --> b : ℕ;  l : b < mAt (k + 1) r s
    have ⟨x, y⟩ := w b l
    --> x : mIns k (mDel (k + 1) r s) b < r
    --> y : ∀ (f : List ℕ → ℝ), SyFrom s f → f (mL (k + 1) (mIns k (mDel (k + 1) r s) b)) = f ((mL (k + 1) r).set s b)
    rw [mIns.eq, if_neg (mCons_lt v (by omega)).not_ge, mDeg_cons v, mTl_cons v, if_neg (by omega), Nat.add_sub_cancel, mL_cons (x.trans c)]
    --> ⊢ mCnt (k + 1 + 1) d + mIns k (mDel (k + 1) r s) b < mCnt (k + 1 + 1) d + r ∧ ∀ (f : List ℕ → ℝ), SyFrom (s + 1) f → f (d :: mL (k + 1) (mIns k (mDel (k + 1) r s) b)) = …
    exact ⟨by omega, fun f h => y _ (h d)⟩

theorem ev_perm (σ : ι ≃ ι) {s} {y z : (ι → ℕ) → ℝ} {p} (h : ∀ a, y (a ∘ σ) = z a) : ev (fun _ => s) y (p ∘ σ) = ev (fun _ => s) z p := by
  refine (sum_equiv (σ.symm.arrowCongr (.refl _)) (fun a => ?_) fun a _ => ?_).symm
  --> a : ι → ℕ
  --> ⊢ (a ∈ Fintype.piFinset fun x => s) ↔ (σ.symm.arrowCongr (Equiv.refl ℕ)) a ∈ Fintype.piFinset fun x => s
  · simp only [Fintype.mem_piFinset]; /-> ⊢ (∀ (a_1 : ι), a a_1 ∈ s) ↔ ∀ (a_1 : ι), (σ.symm.arrowCongr (Equiv.refl ℕ)) a a_1 ∈ s -/ exact σ.surjective.forall
  --> a : ι → ℕ;  x✝ : a ∈ Fintype.piFinset fun x => s
  --> ⊢ (∏ i, p i (a i)) * z a = (∏ i, (p ∘ ⇑σ) i ((σ.symm.arrowCongr (Equiv.refl ℕ)) a i)) * y ((σ.symm.arrowCongr (Equiv.refl ℕ)) a)
  rw [← h, ← σ.prod_comp]; /-> ⊢ (∏ i, p (σ i) (a (σ i))) * y (a ∘ ⇑σ) = … -/ rfl
theorem sol_perm (σ : ι ≃ ι) (A P I e w) : ∀ c j a, sol (fun _ => A) P I e w c j (a ∘ σ) = sol (fun _ => A) P I e w c j a := eq_sol _ fun c j a => by
  --> ⊢ sol (fun x => A) P I e w c j (a ∘ ⇑σ) = solStep (fun x => A) P I e w (fun c j a => sol (fun x => A) P I e w c j (a ∘ ⇑σ)) c j a
  rw [sol_eq]; refine if_congr .rfl (congrArg₂ _ (ev_perm σ (p := fun i => A.T c (a i)) fun _ => rfl) (sum_congr rfl fun k _ => congrArg _ ?_)) (σ.prod_comp fun i => ind (A.gr (a i) = 0))
  --> k : ℕ;  x✝ : k ∈ range P
  --> ⊢ rhs (fun x => A) c (w c k) (e k) (sol (fun x => A) P I e w c k) (a ∘ ⇑σ) = rhs (fun x => A) c (w c k) (e k) (… c k) a
  refine Fintype.sum_equiv σ.finsetCongr _ _ fun B => congrArg₂ _ (by simp [wB]) (.trans ?_ (ev_perm σ fun _ => rfl))
  --> B : Finset ι
  --> ⊢ (ev (fun x => ((fun x => A) x).st c) (sol (fun x => A) P I e w c k) fun i => (if i ∈ B then ((fun x => A) i).core c (e k) else dlt) ((a ∘ ⇑σ) i)) = ev (fun x => A.st c) (sol (fun x => A) P I e w c k) ((fun i => (if i ∈ σ.finsetCongr B then ((fun x => A) i).core c (e k) else dlt) (a i)) ∘ ⇑σ)
  exact ev_congr' fun i _ _ => by by_cases h : i ∈ B <;> simp [h]

theorem sum_four (f : Finset (Fin 4) → ℝ) : ∑ B, f B =
    ([∅, {0}, {1}, {2}, {3}, {0, 1}, {0, 2}, {0, 3}, {1, 2}, {1, 3}, {2, 3}, {0, 1, 2}, {0, 1, 3}, {0, 2, 3}, {1, 2, 3}, {0, 1, 2, 3}].map f).sum := by
  rw [← List.sum_toFinset _ (by decide)]; congr 1; /-> ⊢ univ = ….toFinset -/ decide

theorem bOff_le (h : g < k) : bOff b c g + bS b c g ≤ bOff b c k := by unfold bOff; rw [← sum_range_succ]; gcongr; /-> ⊢ g + 1 ≤ k -/ exact h
theorem sum_off (f : ℕ → ℝ) : ∑ y ∈ range (bOff b c k), f y = ∑ g ∈ range k, ∑ i ∈ range (bS b c g), f (bOff b c g + i) := by
  induction k; simp [bOff]; rw [bOff, sum_range_succ, sum_range_add, sum_range_succ]; /-> a✝ : ∑ y ∈ range (bOff b c n✝), f y = ∑ g ∈ range n✝, ∑ i ∈ range (bS b c g), f (bOff b c g + i)  ⊢ ∑ x ∈ range (∑ x ∈ range n✝, bS b c x), f x + ∑ x ∈ range (bS b c n✝), f (∑ x ∈ range n✝, bS b c x + x) = ∑ x ∈ range n✝, ∑ i ∈ range (bS b c x), f (bOff b c x + i) + ∑ i ∈ range (bS b c n✝), f (bOff b c n✝ + i) -/ congr 1
theorem lt_off (h : a < bOff b c k) : ∃ g, ∃ i < bS b c g, a = bOff b c g + i := by
  by_contra! e; have := sum_off (b := b) (c := c) (k := k) (dlt a)
  --> e : ∀ (g i : ℕ), i < bS b c g → a ≠ bOff b c g + i
  --> this : ∑ y ∈ range (bOff b c k), dlt a y = ∑ g ∈ range k, ∑ i ∈ range (bS b c g), dlt a (bOff b c g + i)
  --> ⊢ False
  rw [sum_eq_zero (s := range k) fun _ _ => sum_eq_zero (by simp +contextual [dlt, e])] at this; /-> this : ∑ y ∈ range (bOff b c k), dlt a y = 0 -/ simp [dlt, h] at this

namespace quadJob
variable (J)
def nS (c : ℕ) := off J c (G J)
def st (c y : ℕ) := pair (gr J (c * 40 + y)) (si J (c * 40 + y))
def T (y : ℕ) (f : ℕ → ℝ) := ∑ t ∈ range (tN J y), ttab J (tP J y + t) * f (tO J y + t)
def R (k y : ℕ) (f : ℕ → ℝ) := ∑ t ∈ range (rN J y), rtab J (rP J y + k * rN J y + t) * f (rO J y + t)
def Y (c k : ℕ) (l : List ℕ) := jSol 4 J (flp c) k fun i => st J c ((l : Multiset ℕ).sort.getD i 0)
def app (c k s : ℕ) (f : List ℕ → ℝ) (l : List ℕ) := R J k (c * 40 + l.getD s 0) fun t => f (l.set s t)
def Tl (c : ℕ) : List ℕ → List ℕ → ℝ
  | [] => Y J (c - 1) (jP J)
  | a :: u => fun v => T J (c * 40 + a) fun t => Tl c u (t :: v)
def U (c k : ℕ) : ℕ → List ℕ → ℝ
  | 0 => Y J c k
  | s + 1 => fun l => letI w := jW J (flp c) k; if s = 0 then w 1 * app J c k 0 (Y J c k) l + w 0 * Y J c k l else
    (w 1 - w 2 * w 0) * app J c k s (Y J c k) l + w 2 * app J c k s (U c k s) l + U c k s l
def slope (c k : ℕ) (l : List ℕ) := ∑ s ∈ range 4, (if s = 0 then jW J (flp c) k 0 else 1) * app J c k s (U J c k s) l
variable {J}

theorem _root_.Sy.Y : Sy (Y J c k) := ⟨fun h => by simp only [quadJob.Y, Multiset.coe_eq_coe.2 h]⟩
theorem Tl_sy (u) : Sy (Tl J c u) := by induction u <;> unfold Tl <;> nice
theorem U_sy (h : s < 4) (e : i = 0 ∨ i = s) : SyFrom s (U J c k i) := by
  obtain e | e := e <;> rw [e] <;> clear e <;> interval_cases s <;> simp only [SyFrom] <;> intros <;>
    exact ⟨fun h => by simp [U, app, Y, ← Multiset.cons_coe, -Multiset.coe_sort, Multiset.coe_eq_coe.2 h]⟩

theorem nS_pos : 0 < nS J c := Nat.zero_lt_of_lt (bOff_le (bN_le _).1)

variable (o : ∀ c, nS J c ≤ 40)
include o
theorem dec (h : i < bS (jB J 0) (flp c) g) : letI y := bOff (jB J 0) (flp c) g + i; y < nS J c ∧ (c * 40 + y) / 40 = c ∧ gr J (c * 40 + y) = g ∧ si J (c * 40 + y) = i := by
  have l := bS_lt h; have : _ ≤ nS J c := bOff_le (c := flp c) l
  --> l : g < bN (jB J 0);  this : bOff (jB J 0) (flp c) g + bS (jB J 0) (flp c) g ≤ nS J c
  obtain ⟨a, b⟩ : (c * 40 + (bOff (jB J 0) (flp c) g + i)) / 40 = c ∧ (c * 40 + (bOff (jB J 0) (flp c) g + i)) % 40 = bOff (jB J 0) (flp c) g + i := by have := o c; /-> this : nS J c ≤ 40 -/ omega
  refine ⟨by omega, a, (and_iff_left_of_imp fun e => by rw [si, e, a, b]; exact Nat.add_sub_cancel_left ..).2 ?_⟩
  --> ⊢ gr J (c * 40 + (bOff (jB J 0) (flp c) g + i)) = g
  rw [gr, a, b, ← card_filter]; convert card_range g; ext k
  --> k : ℕ  ⊢ k ∈ {i_1 ∈ range (G J - 1) | off J c (i_1 + 1) ≤ bOff (jB J 0) (flp c) g + i} ↔ k ∈ range g
  have := @bOff_le (jB J 0) (flp c) g (k + 1); have := @bOff_le (jB J 0) (flp c) (k + 1) g
  --> this✝ : g < k + 1 → bOff (jB J 0) (flp c) g + bS (jB J 0) (flp c) g ≤ bOff (jB J 0) (flp c) (k + 1)
  --> this : k + 1 < g → bOff (jB J 0) (flp c) (k + 1) + bS (jB J 0) (flp c) (k + 1) ≤ bOff (jB J 0) (flp c) g
  simp only [mem_filter, mem_range, off, ← flp.eq_1, G, cores.G]; clear a b o; /-> ⊢ k < bN (jB J 0) - 1 ∧ bOff (jB J 0) (flp c) (k + 1) ≤ bOff (jB J 0) (flp c) g + i ↔ k < g -/ grind

theorem sum_T (l : c < 32) (h : a < nS J (c + 1)) : (∀ t < tN J ((c + 1) * 40 + a), tO J ((c + 1) * 40 + a) + t < nS J c) ∧ ∀ f : ℕ → ℝ,
    ∑ b ∈ (aut (jB J 0)).st (flp (c + 1) + 1), (aut (jB J 0)).T (flp (c + 1)) (st J (c + 1) a) b * f b = T J ((c + 1) * 40 + a) fun t => f (st J c t) := by
  obtain ⟨g, i, u, rfl⟩ := lt_off (c := flp _) h
  --> g i : ℕ;  u : i < bS (jB J 0) (flp (c + 1)) g;  h : bOff (jB J 0) (flp (c + 1)) g + i < nS J (c + 1)
  --> ⊢ (∀ t < tN J ((c + 1) * 40 + (bOff (jB J 0) (flp (c + 1)) g + i)), tO J ((c + 1) * 40 + (bOff (jB J 0) (flp (c + 1)) g + i)) + t < nS J c) ∧ ∀ (f : ℕ → ℝ), ∑ b ∈ (aut (jB J 0)).st (flp (c + 1) + 1), (aut (jB J 0)).T (flp (c + 1)) (st J (c + 1) (bOff (jB J 0) (flp (c + 1)) g + i)) b * f b = T J ((c + 1) * 40 + (bOff (jB J 0) (flp (c + 1)) g + i)) fun t => f (st J c t)
  have ⟨_, a, b, d⟩ := dec o u
  --> a : ((c + 1) * 40 + (bOff (jB J 0) (flp (c + 1)) g + i)) / 40 = c + 1
  --> b : gr J ((c + 1) * 40 + (bOff (jB J 0) (flp (c + 1)) g + i)) = g
  --> d : si J ((c + 1) * 40 + (bOff (jB J 0) (flp (c + 1)) g + i)) = i
  rw [st]; simp only [T, tN, tO, tP, sx, a, b, d, _root_.sum_T, G, cores.G, ← ix.eq_1 (bN _)]
  --> ⊢ (∀ t < up J (ix (bN (jB J 0)) (c + 1) g), off J (c + 1 - 1) g + t < nS J c) ∧ ∀ (f : ℕ → ℝ), (opT (jB J 0) (flp (c + 1)) g i fun t => f (pair g t)) = ∑ x ∈ range (up J (ix (bN (jB J 0)) (c + 1) g)), ttab J (tpos J (ix (bN (jB J 0)) (c + 1) g) + i * up J (ix (bN (jB J 0)) (c + 1) g) + x) * f (st J c (off J (c + 1 - 1) g + x))
  exact ⟨fun t h => (dec o (h.trans_eq (cores.up_eq (bS_lt u)))).1, fun f => .symm (cores.dotT l u rfl fun t h => congr(f (pair $((dec o h).2.2.1) $((dec o h).2.2.2))))⟩

theorem sum_R (l : k < jP J) (h : a < nS J c) : (∀ t < rN J (c * 40 + a), rO J (c * 40 + a) + t < a) ∧ st J c a ∈ (aut (jB J 0)).st (flp c) ∧ ∀ f : ℕ → ℝ,
    ∑ b ∈ (aut (jB J 0)).st (flp c), (aut (jB J 0)).core (flp c) (ruE (jR J) k) (st J c a) b * f b = R J k (c * 40 + a) fun t => f (st J c t) := by
  obtain ⟨g, i, u, rfl⟩ := lt_off (c := flp _) h
  --> g i : ℕ;  u : i < bS (jB J 0) (flp c) g;  h : bOff (jB J 0) (flp c) g + i < nS J c
  --> ⊢ (∀ t < rN J (c * 40 + (bOff (jB J 0) (flp c) g + i)), rO J (c * 40 + (bOff (jB J 0) (flp c) g + i)) + t < bOff (jB J 0) (flp c) g + i) ∧ st J c (bOff (jB J 0) (flp c) g + i) ∈ (aut (jB J 0)).st (flp c) ∧ ∀ (f : ℕ → ℝ), ∑ b ∈ (aut (jB J 0)).st (flp c), (aut (jB J 0)).core (flp c) (ruE (jR J) k) (st J c (bOff (jB J 0) (flp c) g + i)) b * f b = R J k (c * 40 + (bOff (jB J 0) (flp c) g + i)) fun t => f (st J c t)
  have ⟨_, a, b, d⟩ := dec o u
  --> a : (c * 40 + (bOff (jB J 0) (flp c) g + i)) / 40 = c
  --> b : gr J (c * 40 + (bOff (jB J 0) (flp c) g + i)) = g
  --> d : si J (c * 40 + (bOff (jB J 0) (flp c) g + i)) = i
  rw [st]; simp only [R, rN, rO, rP, sx, a, b, d, _root_.sum_R, G, cores.G, ← ix.eq_1 (bN _), add_assoc (rpos ..), ← add_mul]; simp only [← add_assoc (rpos ..)]
  --> ⊢ (∀ t < dn J (ix (bN (jB J 0)) c g), off J c (g - 1) + t < bOff (jB J 0) (flp c) g + i) ∧ pair g i ∈ (aut (jB J 0)).st (flp c) ∧ ∀ (f : ℕ → ℝ), (opR (jB J 0) (ruE (jR J) k) (flp c) g i fun t => f (pair (g - 1) t)) = ∑ x ∈ range (dn J (ix (bN (jB J 0)) c g)), rtab J (rpos J (ix (bN (jB J 0)) c g) + (i * P J + k) * dn J (ix (bN (jB J 0)) c g) + x) * f (st J c (off J c (g - 1) + x))
  refine ⟨fun t h => ?_, mem_st.2 u, fun f => .symm (cores.dotR l u rfl ?_)⟩
  --> t : ℕ;  h : t < dn J (ix (bN (jB J 0)) c g)  ⊢ off J c (g - 1) + t < bOff (jB J 0) (flp c) g + i
  · have ⟨a, b⟩ := lt_bDn.1 (h.trans_eq (cores.dn_eq (bS_lt u)))
    --> a : 0 < g;  b : t < bS (jB J 0) (flp c) (g - 1)
    have := bOff_le (b := jB J 0) (c := flp c) (Nat.sub_one_lt a.ne'); rw [off, ← flp]; /-> this : bOff (jB J 0) (flp c) (g - 1) + bS (jB J 0) (flp c) (g - 1) ≤ bOff (jB J 0) (flp c) g  ⊢ bOff (jB J 0) (flp c) (g - 1) + t < bOff (jB J 0) (flp c) g + i -/ omega
  --> f : ℕ → ℝ
  --> ⊢ ∀ (g' : ℕ), g = g' + 1 → ∀ t < bS (jB J 0) (flp c) g', g' < bN (jB J 0) → f (st J c (off J c (g - 1) + t)) = f (pair (g - 1) t)
  rintro g rfl t h -; /-> u : i < bS (jB J 0) (flp c) (g + 1);  h✝ left✝ : bOff (jB J 0) (flp c) (g + 1) + i < nS J c;  a : (c * 40 + (bOff (jB J 0) (flp c) (g + 1) + i)) / 40 = c;  b : gr J (c * 40 + (bOff (jB J 0) (flp c) (g + 1) + i)) = g + 1;  d : si J (c * 40 + (bOff (jB J 0) (flp c) (g + 1) + i)) = i;  t : ℕ;  h : t < bS (jB J 0) (flp c) g  ⊢ f (st J c (off J c (g + 1 - 1) + t)) = f (pair (g + 1 - 1) t) -/ exact congr(f (pair $((dec o h).2.2.1) $((dec o h).2.2.2)))

variable (e : jB J 1 = jB J 0)
include e
omit o in
theorem Y_eq : jAut 4 J = (fun _ => aut (jB J 0)) ∧ ∀ c k a b x y, jSol 4 J (flp c) k ![st J c y, st J c x, st J c b, st J c a] = Y J c k [a, b, x, y] := by
  refine (and_iff_left_of_imp fun e c k a b x y => ?_).2 (funext fun s => by fin_cases s <;> simp [jAut, e])
  --> e : jAut 4 J = fun x => aut (jB J 0);  c k a b x y : ℕ
  let v := ![y, x, b, a]
  have : ([a, b, x, y] : Multiset ℕ).sort = .ofFn (v ∘ Tuple.sort v) := by
    rw [← Multiset.coe_reverse, ← Multiset.coe_eq_coe.2 (((Tuple.sort v).ofFn_comp_perm v).trans (.of_eq (by simp [v]) : List.Perm _ [a, b, x, y].reverse))]
    --> ⊢ ((↑(List.ofFn (v ∘ ⇑(Tuple.sort v)))).sort fun a b => a ≤ b) = List.ofFn (v ∘ ⇑(Tuple.sort v))
    exact List.mergeSort_eq_self _ (Tuple.monotone_sort v).sortedLE_ofFn.pairwise
  rw [Y, this, jSol, e, ← sol_perm (Tuple.sort v)]; congr; ext i
  --> i : Fin (Nat.succ 0).succ.succ.succ
  --> ⊢ (… ∘ ⇑(Tuple.sort v)) i = st J c ((List.ofFn (v ∘ ⇑(Tuple.sort v))).getD (↑i) 0)
  simp only [List.getD_eq_getElem?_getD, List.getElem?_ofFn, i.2, dif_pos, Option.getD_some, Function.comp]; generalize Tuple.sort v i = j; /-> j : Fin (Nat.succ 0).succ.succ.succ  ⊢ ![st J c y, st J c x, st J c b, st J c a] j = st J c (v j) -/ fin_cases j <;> rfl

theorem Y_succ (l : c < 32) (h : m < mCnt 4 (nS J (c + 1))) : Y J (c + 1) k (mL 4 m) = Tl J (c + 1) (mL 4 m) [] + ∑ t ∈ range (jP J), ruW (jR J) k t * slope J (c + 1) t (mL 4 m) := by
  replace h := mL_lt h
  --> h : ∀ a ∈ mL 4 m, a < nS J (c + 1)
  obtain ⟨a, b, x, y, E⟩ : ∃ a b x y, mL 4 m = [a, b, x, y] := ⟨_, _, _, _, rfl⟩
  simp [E] at h
  --> h : a < nS J (c + 1) ∧ b < nS J (c + 1) ∧ x < nS J (c + 1) ∧ y < nS J (c + 1)
  rw [E, ← (Y_eq e).2, jSol, sol_eq, ← jSol, solStep, if_pos flp_lt, (Y_eq e).1]; congr 1
  --> ⊢ toTop (fun x => aut (jB J 0)) (flp (c + 1)) (jSol 4 J (flp (c + 1) + 1) (jP J)) ![st J (c + 1) y, st J (c + 1) x, st J (c + 1) b, st J (c + 1) a] = Tl J (c + 1) [a, b, x, y] []
  · rw [toTop, ← ev_perm Fin.revPerm (y := jSol 4 J _ _) fun _ => by rw [jSol, (Y_eq e).1, sol_perm]]
    --> ⊢ ev (fun x => (aut (jB J 0)).st (flp (c + 1) + 1)) (jSol 4 J (flp (c + 1) + 1) (jP J)) ((fun i => (aut (jB J 0)).T (flp (c + 1)) (… i)) ∘ ⇑Fin.revPerm) = Tl J (c + 1) [a, b, x, y] []
    simp [ev_cons, ev_nil, h, fun a h => (sum_T (a := a) o l h).2]; /-> ⊢ (T J ((c + 1) * 40 + a) fun t => T J ((c + 1) * 40 + b) fun t_1 => T J ((c + 1) * 40 + x) fun t_2 => T J ((c + 1) * 40 + y) fun t_3 => jSol 4 J (flp (c + 1) + 1) (jP J) ![st J c t, st J c t_1, st J c t_2, st J c t_3]) = Tl J (c + 1) [a, b, x, y] [] -/ simp [flp_succ l, Y_eq e, Tl]
  --> ⊢ ∑ k_1 ∈ range (jP J), ruW (jR J) k k_1 * rhs (fun x => aut (jB J 0)) (flp (c + 1)) (wPow (jW J (flp (c + 1)) k_1)) (ruE (jR J) k_1) (jSol 4 J (flp (c + 1)) k_1) ![st J (c + 1) y, st J (c + 1) x, st J (c + 1) b, st J (c + 1) a] = ∑ t ∈ range (jP J), ruW (jR J) k t * slope J (c + 1) t [a, b, x, y]
  pw t; congr 1
  --> t : ℕ;  ht : t < jP J
  --> ⊢ rhs (fun x => aut (jB J 0)) (flp (c + 1)) (wPow (jW J (flp (c + 1)) t)) (ruE (jR J) t) (jSol 4 J (flp (c + 1)) t) … = slope J (c + 1) t [a, b, x, y]
  rw [rhs, sum_four]
  --> ⊢ (List.map (fun B => wB (wPow (jW J (flp (c + 1)) t)) B * ev (fun x => (aut (jB J 0)).st (flp (c + 1))) (jSol 4 J (flp (c + 1)) t) fun i => (if i ∈ B then (aut (jB J 0)).core (flp (c + 1)) (ruE (jR J) t) else dlt) (… i)) [∅, {0}, {1}, {2}, {3}, {0, 1}, {0, 2}, {0, 3}, {1, 2}, {1, 3}, {2, 3}, {0, 1, 2}, {0, 1, 3}, {0, 2, 3}, {1, 2, 3}, {0, 1, 2, 3}]).sum = slope J (c + 1) t [a, b, x, y]
  simp only [ev_cons, ev_nil, Matrix.cons_val_zero, Matrix.cons_val_succ]
  simp [wB, wPow, ev_cons, ev_nil, sum_dlt, h, fun a h => (sum_R (a := a) (c := c + 1) o ht h).2, Y_eq e]
  have L (y) : IsLin (R J t y) := by constructor <;> intros <;> unfold R <;> pw x <;> ring
  simp [slope, sum_range_succ, app, U, (L _).add, (L _).cmul]; ring

theorem f4_eq (h : m < mCnt 4 (nS J 32)) : val.f4 J m = Y J 32 (jP J) (mL 4 m) := by
  let F (b m i k) := letI c := b / 5; if b % 5 = 4 ∧ i = 1 then Y J c k (mL 4 m) else if b < 5 then 1 else if b % 5 < 4 then Tl J c (mL (b % 5 + 1) m) (mL (3 - b % 5) i) else
    if k = jP J then Tl J c (mL 4 m) [] else if i = 0 then slope J c k (mL 4 m) else U J c k (i - 1) (mL 4 m)
  have P : P J = jP J ∧ Q J = jP J + 1 := ⟨rfl, rfl⟩
  refine seg.At.win (b := 164) (j := 1) (k := jP J) ⟨h, by simp [yB, yC, W, P]; ring⟩ F (Nat.lt_succ_self _) fun y b m i k l u v w H => ?_
  --> h : m✝ < mCnt 4 (nS J 32);  y : ℕ → ℝ;  b i k : ℕ;  l : b < Nat.succ 164;  u : m < yA J b
  --> v : i < yB J b;  w : k < yC J b
  --> H : ∀ (b' i' j' k' e : ℕ), seg.At (yA J) (yB J) (yC J) b' i' j' k' e → b' < b ∨ b' = b ∧ (i' < m ∨ i' = m ∧ j' < i) → y e = F b' i' j' k'
  --> ⊢ step J (fun y_1 => y y_1) b m i k = F b m i k
  clear h; obtain ⟨c, s, x, rfl⟩ := exists_ix b (n := 5) (by simp)
  --> c s : ℕ;  x : s < 5;  l : ix 5 c s < Nat.succ 164;  u : m < yA J (ix 5 c s);  v : i < yB J (ix 5 c s)
  --> w : k < yC J (ix 5 c s)
  --> H : ∀ (b' i' j' k' e : ℕ), … → b' < ix 5 c s ∨ b' = ix 5 c s ∧ (i' < m ∨ i' = m ∧ j' < i) → y e = F b' i' j' k'
  --> ⊢ step J (fun y_1 => y y_1) (ix 5 c s) m i k = F (ix 5 c s) m i k
  simp only [yA, yB, yC, F, step, ix_div x, ix_mod x, ← nS.eq_1] at u v w ⊢
  --> u : m < mCnt (min (s + 1) 4) (nS J c);  v : i < if s = 4 then 5 else mCnt (3 - s) (nS J (c - 1))
  --> w : k < if s = 4 then Q J else 1  ⊢ (long)
  obtain _ | c := c
  --> l : ix 5 0 s < Nat.succ 164
  --> H : ∀ (b' i' j' k' e : ℕ), … → b' < ix 5 0 s ∨ b' = ix 5 0 s ∧ (i' < m ∨ i' = m ∧ j' < i) → y e = F b' i' j' k'
  --> u : m < mCnt (min (s + 1) 4) (nS J 0);  v : i < if s = 4 then 5 else mCnt (3 - s) (nS J (0 - 1))
  --> ⊢ (long)
  · simp only [ix, zero_mul, zero_add, x, if_true]; symm; rw [ite_eq_right_iff]; rintro ⟨rfl, -⟩
    --> x : 4 < 5;  w : k < if 4 = 4 then Q J else 1;  l : ix 5 0 4 < Nat.succ 164
    --> H : ∀ (b' i' j' k' e : ℕ), … → b' < ix 5 0 4 ∨ b' = ix 5 0 4 ∧ (i' < m ∨ i' = m ∧ j' < i) → y e = F b' i' j' k'
    --> u : m < mCnt (min (4 + 1) 4) (nS J 0);  v : i < if 4 = 4 then 5 else mCnt (3 - 4) (nS J (0 - 1))
    --> ⊢ Y J 0 k (mL 4 m) = 1
    refine (sol_eq ..).trans ((if_neg (by decide)).trans (prod_eq_one fun i _ => ind_pos ?_))
    --> H : ∀ (b' i' j' k' e : ℕ), … → b' < ix 5 0 4 ∨ b' = ix 5 0 4 ∧ (i' < m ∨ i' = m ∧ j' < i✝) → y e = F b' i' j' k'
    --> v : i✝ < if 4 = 4 then 5 else mCnt (3 - 4) (nS J (0 - 1));  i : Fin 4;  x✝ : i ∈ univ
    --> ⊢ (jAut 4 J i).gr ((fun i => st J 0 (((↑(mL 4 m)).sort fun a b => a ≤ b).getD (↑i) 0)) i) = 0
    obtain ⟨g, j, h, e⟩ := lt_off (c := 32) (mL_lt u ((mL 4 m : Multiset ℕ).sort.getD i 0) (by rw [List.getD_eq_getElem _ _ (by simp [mL])]; /-> ⊢ ((↑(mL 4 m)).sort fun a b => a ≤ b)[↑i] ∈ mL (min (4 + 1) 4) m -/ exact List.mem_mergeSort.1 (List.getElem_mem _)))
    --> g j : ℕ;  h : j < bS (jB J 0) 32 g
    --> e : ((↑(mL 4 m)).sort fun a b => a ≤ b).getD (↑i) 0 = bOff (jB J 0) 32 g + j
    dsimp only; rw [e, st]; /-> ⊢ (jAut 4 J i).gr (pair (gr J (0 * 40 + (bOff (jB J 0) 32 g + j))) (si J (0 * 40 + (bOff (jB J 0) 32 g + j)))) = 0 -/ simpa [jAut] using! (dec o (c := 0) h).2.2.1.trans (bS_end h).1
  --> l : ix 5 (c + 1) s < Nat.succ 164
  --> H : ∀ (b' i' j' k' e : ℕ), … → b' < ix 5 (c + 1) s ∨ b' = ix 5 (c + 1) s ∧ (i' < m ∨ i' = m ∧ j' < i) → y e = F b' i' j' k'
  --> u : m < mCnt (min (s + 1) 4) (nS J (c + 1))
  --> v : i < if s = 4 then 5 else mCnt (3 - s) (nS J (c + 1 - 1))  ⊢ (long)
  unfold ix at l H ⊢; replace l : c < 32 := by omega
  --> H : ∀ (b' i' j' k' e : ℕ), … → b' < (c + 1) * 5 + s ∨ b' = (c + 1) * 5 + s ∧ (i' < m ∨ i' = m ∧ j' < i) → y e = F b' i' j' k'
  --> ⊢ (long)
  have A (s' m i e) (a : s' < s) (b : m < mCnt (s' + 1) (nS J (c + 1))) (d : i < mCnt (3 - s') (nS J c)) (E : e = pos J ((c + 1) * 5 + s') + (m * yB J ((c + 1) * 5 + s') + i)) :
      y e = Tl J (c + 1) (mL (s' + 1) m) (mL (3 - s') i) := by
    obtain ⟨p, q, r, t⟩ : ((c + 1) * 5 + s') / 5 = c + 1 ∧ ((c + 1) * 5 + s') % 5 = s' ∧ s' < 4 ∧ ¬(c + 1) * 5 + s' < 5 := by omega
    rw [H ((c + 1) * 5 + s') m i 0 e _ (by omega)] <;> simp only [F, seg.At, yA, yB, yC, E, p, q, r, r.ne, t] <;> simp [r]; /-> ⊢ m < mCnt (s' + 1) (off J (c + 1) (G J)) ∧ i < mCnt (3 - s') (off J c (G J)) -/ exact ⟨b, d⟩
  have B (c' m' i' k e) (a : c' = c + 1 ∧ s = 4 ∧ k < jP J ∧ i' < 4 ∧ (m' < m ∨ m' = m ∧ i' + 1 < i) ∨ c' = c ∧ i' = 0 ∧ k = jP J) (b : m' < mCnt 4 (nS J c'))
      (E : e = pos J (c' * 5 + 4) + ((m' * 5 + (i' + 1)) * Q J + k)) : y e = U J c' k i' (mL 4 m') := by
    obtain ⟨p, q⟩ : (c' * 5 + 4) / 5 = c' ∧ (c' * 5 + 4) % 5 = 4 := by omega
    rw [H (c' * 5 + 4) m' (i' + 1) k e _ (by omega)] <;> simp only [F, seg.At, yA, yB, yC, E, p, q, if_true, and_true]
    --> ⊢ (if True ∧ i' + 1 = 1 then Y J c' k (mL 4 m') else if c' * 5 + 4 < 5 then 1 else if 4 < 4 then Tl J c' (mL (4 + 1) m') (mL (3 - 4) (i' + 1)) else if k = jP J then Tl J c' (mL 4 m') [] else if i' + 1 = 0 then slope J c' k (mL 4 m') else U J c' k (i' + 1 - 1) (mL 4 m')) = U J c' k i' (mL 4 m')
    · obtain _ | i' := i'; rfl
      --> a : c' = c + 1 ∧ s = 4 ∧ k < jP J ∧ i' + 1 < 4 ∧ (m' < m ∨ m' = m ∧ i' + 1 + 1 < i) ∨ c' = c ∧ i' + 1 = 0 ∧ k = jP J
      --> E : e = pos J (c' * 5 + 4) + ((m' * 5 + (i' + 1 + 1)) * Q J + k)
      --> ⊢ (if True ∧ i' + 1 + 1 = 1 then Y J c' k (mL 4 m') else if c' * 5 + 4 < 5 then 1 else if 4 < 4 then Tl J c' (mL (4 + 1) m') (mL (3 - 4) (i' + 1 + 1)) else if k = jP J then Tl J c' (mL 4 m') [] else if i' + 1 + 1 = 0 then slope J c' k (mL 4 m') else U J c' k (i' + 1 + 1 - 1) (mL 4 m')) = U J c' k (i' + 1) (mL 4 m')
      rw [if_neg, if_neg, if_neg, if_neg]; rfl; /-> ⊢ ¬k = jP J -/ all_goals omega
    --> ⊢ m' < mCnt (min (4 + 1) 4) (off J c' (G J)) ∧ i' + 1 < 5 ∧ k < Q J
    exact ⟨b, by omega⟩
  obtain ⟨p, q, n⟩ : ((c + 1) * 5 + s) / 5 = c + 1 ∧ ((c + 1) * 5 + s) % 5 = s ∧ ¬(c + 1) * 5 + s < 5 := by omega
  simp only [n, if_false]; obtain h | rfl := Nat.lt_succ_iff_lt_or_eq.1 x
  --> h : s < 4  ⊢ (long)
  · simp [h, h.ne] at u v ⊢; obtain ⟨d, a, r, b, rfl⟩ := mCases u
    --> v : i < mCnt (3 - s) (nS J c);  d : ℕ;  a : d < nS J (c + 1);  r : ℕ;  b : r < mCnt s (d + 1)
    --> H : ∀ (b' i' j' k' e : ℕ), … → b' < (c + 1) * 5 + s ∨ b' = (c + 1) * 5 + s ∧ (i' < mCnt (s + 1) d + r ∨ i' = mCnt (s + 1) d + r ∧ j' < i) → y e = F b' i' j' k'
    --> B : ∀ (c' m' i' k e : ℕ), c' = c + 1 ∧ s = 4 ∧ k < jP J ∧ i' < 4 ∧ (m' < mCnt (s + 1) d + r ∨ m' = mCnt (s + 1) d + r ∧ i' + 1 < i) ∨ c' = c ∧ i' = 0 ∧ k = jP J → …
    --> u : mCnt (s + 1) d + r < mCnt (s + 1) (nS J (c + 1))
    --> ⊢ top J (fun y_1 => y y_1) ((c + 1) * 5 + s) (mCnt (s + 1) d + r) i = Tl J (c + 1) (mL (s + 1) (mCnt (s + 1) d + r)) (mL (3 - s) i)
    simp only [top, top.p, top.q, top.o, top.y, top.z, top.s, p, q, mDeg_cons b, mTl_cons b, mL_cons b, Tl, T]; pw t
    --> t : ℕ;  ht : t < tN J ((c + 1) * 40 + d)
    --> ⊢ ttab J (tP J ((c + 1) * 40 + d) + t) * y ((pos J ((c + 1) * 5 + s - 1) + if s = 0 then Q J + quadJob.P J else r * nb J ((c + 1) * 5 + s - 1)) + mIns (3 - s) i (tO J ((c + 1) * 40 + d) + t) * if s = 0 then W J else 1) = ttab J (tP J ((c + 1) * 40 + d) + t) * Tl J (c + 1) (mL s r) ((tO J ((c + 1) * 40 + d) + t) :: mL (3 - s) i)
    have ⟨x, z, _⟩ := mIns_ok v ((sum_T o l a).1 t ht) (o c)
    --> x : mIns (3 - s) i (tO J ((c + 1) * 40 + d) + t) < mCnt (3 - s + 1) (nS J c)
    --> z : (mL (3 - s + 1) (mIns (3 - s) i (tO J ((c + 1) * 40 + d) + t))).Perm ((tO J ((c + 1) * 40 + d) + t) :: mL (3 - s) i)
    --> right✝ : tO J ((c + 1) * 40 + d) + t < nS J c - 1 → mIns (3 - s) i (tO J ((c + 1) * 40 + d) + t) < mCnt (3 - s + 1) (nS J c - 1) + i
    rw [← (Tl_sy _).out z]; congr 1; obtain _ | s := s
    --> x✝ : 0 < 5;  w : k < if 0 = 4 then Q J else 1;  A : ∀ (s' m i e : ℕ), s' < 0 → …
    --> p : ((c + 1) * 5 + 0) / 5 = c + 1;  q : ((c + 1) * 5 + 0) % 5 = 0;  n : ¬(c + 1) * 5 + 0 < 5
    --> h : 0 < 4;  v : i < mCnt (3 - 0) (nS J c);  b : r < mCnt 0 (d + 1)
    --> H : ∀ (b' i' j' k' e : ℕ), … → b' < (c + 1) * 5 + 0 ∨ b' = (c + 1) * 5 + 0 ∧ (i' < mCnt (0 + 1) d + r ∨ i' = mCnt (0 + 1) d + r ∧ j' < i) → y e = F b' i' j' k'
    --> B : ∀ (c' m' i' k e : ℕ), c' = c + 1 ∧ 0 = 4 ∧ k < jP J ∧ i' < 4 ∧ (m' < mCnt (0 + 1) d + r ∨ m' = mCnt (0 + 1) d + r ∧ i' + 1 < i) ∨ c' = c ∧ i' = 0 ∧ k = jP J → …
    --> u : mCnt (0 + 1) d + r < mCnt (0 + 1) (nS J (c + 1))
    --> x : mIns (3 - 0) i (tO J ((c + 1) * 40 + d) + t) < mCnt (3 - 0 + 1) (nS J c)
    --> z : (mL (3 - 0 + 1) (mIns (3 - 0) i (tO J ((c + 1) * 40 + d) + t))).Perm ((tO J ((c + 1) * 40 + d) + t) :: mL (3 - 0) i)
    --> right✝ : … → mIns (3 - 0) i (tO J ((c + 1) * 40 + d) + t) < mCnt (3 - 0 + 1) (nS J c - 1) + i
    --> ⊢ y ((pos J ((c + 1) * 5 + 0 - 1) + if 0 = 0 then Q J + quadJob.P J else r * nb J ((c + 1) * 5 + 0 - 1)) + mIns (3 - 0) i (tO J ((c + 1) * 40 + d) + t) * if 0 = 0 then W J else 1) = Tl J (c + 1) (mL 0 r) (mL (3 - 0 + 1) (mIns (3 - 0) i (tO J ((c + 1) * 40 + d) + t)))
    · exact B c _ 0 (jP J) _ (by omega) x (by rw [show (c + 1) * 5 + 0 - 1 = c * 5 + 4 by omega]; simp [W, P]; /-> ⊢ pos J (c * 5 + 4) + (jP J + 1 + jP J) + mIns 3 i (tO J ((c + 1) * 40 + d) + t) * (5 * (jP J + 1)) = pos J (c * 5 + 4) + ((mIns 3 i (tO J ((c + 1) * 40 + d) + t) * 5 + 1) * (jP J + 1) + jP J) -/ ring)
    --> x✝ : s + 1 < 5;  w : k < if s + 1 = 4 then Q J else 1;  A : ∀ (s' m i e : ℕ), s' < s + 1 → …
    --> p : ((c + 1) * 5 + (s + 1)) / 5 = c + 1;  q : ((c + 1) * 5 + (s + 1)) % 5 = s + 1
    --> n : ¬(c + 1) * 5 + (s + 1) < 5;  h : s + 1 < 4;  v : i < mCnt (3 - (s + 1)) (nS J c)
    --> b : r < mCnt (s + 1) (d + 1)
    --> H : ∀ (b' i' j' k' e : ℕ), … → b' < (c + 1) * 5 + (s + 1) ∨ b' = (c + 1) * 5 + (s + 1) ∧ (i' < mCnt (s + 1 + 1) d + r ∨ i' = mCnt (s + 1 + 1) d + r ∧ j' < i) → y e = F b' i' j' k'
    --> B : ∀ (c' m' i' k e : ℕ), c' = c + 1 ∧ s + 1 = 4 ∧ k < jP J ∧ i' < 4 ∧ (m' < mCnt (s + 1 + 1) d + r ∨ m' = mCnt (s + 1 + 1) d + r ∧ i' + 1 < i) ∨ c' = c ∧ i' = 0 ∧ k = jP J → …
    --> u : mCnt (s + 1 + 1) d + r < mCnt (s + 1 + 1) (nS J (c + 1))
    --> x : mIns (3 - (s + 1)) i (tO J ((c + 1) * 40 + d) + t) < mCnt (3 - (s + 1) + 1) (nS J c)
    --> z : (mL (3 - (s + 1) + 1) (mIns (3 - (s + 1)) i (tO J ((c + 1) * 40 + d) + t))).Perm ((tO J ((c + 1) * 40 + d) + t) :: mL (3 - (s + 1)) i)
    --> right✝ : … → mIns (3 - (s + 1)) i (tO J ((c + 1) * 40 + d) + t) < mCnt (3 - (s + 1) + 1) (nS J c - 1) + i
    --> ⊢ y ((pos J ((c + 1) * 5 + (s + 1) - 1) + if s + 1 = 0 then Q J + quadJob.P J else r * nb J ((c + 1) * 5 + (s + 1) - 1)) + mIns (3 - (s + 1)) i (tO J ((c + 1) * 40 + d) + t) * if s + 1 = 0 then W J else 1) = Tl J (c + 1) (mL (s + 1) r) (mL (3 - (s + 1) + 1) (mIns (3 - (s + 1)) i (tO J ((c + 1) * 40 + d) + t)))
    rw [show 3 - (s + 1) + 1 = 3 - s by omega] at x ⊢
    --> x : mIns (3 - (s + 1)) i (tO J ((c + 1) * 40 + d) + t) < mCnt (3 - s) (nS J c)
    --> ⊢ … = Tl J (c + 1) (mL (s + 1) r) (mL (3 - s) …)
    exact A s r _ _ (by simp) (b.trans_le (mCnt_le a)) x (by simp [nb, seg.nb, add_assoc])
  --> x : 4 < 5;  w : k < if 4 = 4 then Q J else 1
  --> H : ∀ (b' i' j' k' e : ℕ), … → b' < (c + 1) * 5 + 4 ∨ b' = (c + 1) * 5 + 4 ∧ (i' < m ∨ i' = m ∧ j' < i) → y e = F b' i' j' k'
  --> u : m < mCnt (min (4 + 1) 4) (nS J (c + 1))
  --> v : i < if 4 = 4 then 5 else mCnt (3 - 4) (nS J (c + 1 - 1));  A : ∀ (s' m i e : ℕ), s' < 4 → …
  --> B : ∀ (c' m' i' k e : ℕ), c' = c + 1 ∧ 4 = 4 ∧ … ∨ c' = c ∧ i' = 0 ∧ k = jP J → …
  --> p : ((c + 1) * 5 + 4) / 5 = c + 1;  q : ((c + 1) * 5 + 4) % 5 = 4;  n : ¬(c + 1) * 5 + 4 < 5
  --> ⊢ (long)
  simp only [if_true, true_and, lt_irrefl, if_false] at v w ⊢
  --> v : i < 5;  w : k < Q J  ⊢ (long)
  refine ite_congr rfl (fun _ => ?_) fun _ => ite_congr rfl (fun _ => A 3 m 0 _ (by simp) u (by simp [nS_pos]) (by simp [yB, mul_comm _ 5, Nat.mul_add_div, ← nS.eq_1, Nat.one_le_iff_ne_zero, nS_pos.ne'])) fun _ => ?_
  --> x✝ : i = 1  ⊢ integ J (fun y_1 => y y_1) (step.q J ((c + 1) * 5 + 4) m) k = Y J (c + 1) k (mL 4 m)
  · replace H (t) (w : t < jP J + 1) : y (step.q J ((c + 1) * 5 + 4) m + t) = F ((c + 1) * 5 + 4) m 0 t :=
      H _ _ _ _ _ (by simp only [seg.At, yA, yB, yC, p, q, if_true]; exact ⟨u, by simp, w, by rw [step.q, W]; ring⟩) (by omega)
    rw [Y_succ o e l u]; refine colRule.dot w ?_ fun t o => ?_ <;> refine (H _ (by unfold jP; omega)).trans ?_ <;> simp only [F, p, q, n]
    --> ⊢ (if True ∧ 0 = 1 then Y J (c + 1) (ruP (jR J)) (mL 4 m) else if False then 1 else if 4 < 4 then Tl J (c + 1) (mL (4 + 1) m) (mL (3 - 4) 0) else if ruP (jR J) = jP J then Tl J (c + 1) (mL 4 m) [] else if True then slope J (c + 1) (ruP (jR J)) (mL 4 m) else U J (c + 1) (ruP (jR J)) (0 - 1) (mL 4 m)) = Tl J (c + 1) (mL 4 m) []
    exacts [if_pos rfl, if_neg o.ne]
  --> x✝¹ : ¬i = 1;  x✝ : ¬k = jP J
  --> ⊢ (comb J (fun y_1 => y y_1) (c + 1) m i k + if i = 0 then 0 else co J (5 * ((32 - (c + 1)) * quadJob.P J + k) + min (i - 2) 1) * y (step.q J ((c + 1) * 5 + 4) m + ((i - 1) * Q J + k))) = if i = 0 then slope J (c + 1) k (mL 4 m) else U J (c + 1) k (i - 1) (mL 4 m)
  replace w : k < jP J := by omega
  have S (s i) (h : s < 4) (e : i = 0 ∨ i = s) : slot J y (c + 1) m k s i = app J (c + 1) k s (U J (c + 1) k i) (mL 4 m) := by
    have ⟨a, b, _, d⟩ := mDel_ok (k := 3) (s := s) u (by omega) (o _)
    --> a : (mL (3 + 1) m).getD s 0 = mAt (3 + 1) m s;  b : mAt (3 + 1) m s < nS J (c + 1)
    --> left✝ : mDel (3 + 1) m s < mCnt 3 (nS J (c + 1))
    --> d : ∀ b < mAt (3 + 1) m s, mIns 3 (mDel (3 + 1) m s) b < m ∧ ∀ (f : List ℕ → ℝ), SyFrom s f → f (mL (3 + 1) (mIns 3 (mDel (3 + 1) m s) b)) = f ((mL (3 + 1) m).set s b)
    have x : slot.x m s = 40 * mDel 4 m s + mAt 4 m s := by rw [slot.x, mCut, mul_comm 4, ← ix.eq_1 4, ix_div h, ix_mod h]
    have := o (c + 1); simp only [Nat.reduceAdd] at a b d
    --> a : (mL 4 m).getD s 0 = mAt 4 m s;  b : mAt 4 m s < nS J (c + 1)
    --> d : ∀ b < mAt 4 m s, mIns 3 (mDel 4 m s) b < m ∧ ∀ (f : List ℕ → ℝ), SyFrom s f → f (mL 4 (mIns 3 (mDel 4 m s) b)) = f ((mL 4 m).set s b)
    --> this : nS J (c + 1) ≤ 40
    simp only [slot, slot.p, slot.r, slot.o, slot.y, app, R, a, show slot.x m s / 40 = mDel 4 m s ∧ slot.x m s % 40 = mAt 4 m s by omega]; pw t
    --> t : ℕ;  ht : t < rN J ((c + 1) * 40 + mAt 4 m s)
    --> ⊢ rtab J (rP J ((c + 1) * 40 + mAt 4 m s) + k * rN J ((c + 1) * 40 + mAt 4 m s) + t) * y (slot.q J (c + 1) k i + mIn3 (mDel 4 m s * 40 + rO J ((c + 1) * 40 + mAt 4 m s) + t) * W J) = rtab J (rP J ((c + 1) * 40 + mAt 4 m s) + k * rN J ((c + 1) * 40 + mAt 4 m s) + t) * U J (c + 1) k i ((mL 4 m).set s (rO J ((c + 1) * 40 + mAt 4 m s) + t))
    have l := (sum_R o w b).1 t ht
    --> l : rO J ((c + 1) * 40 + mAt 4 m s) + t < mAt 4 m s
    rw [← (d _ l).2 _ (U_sy h e), add_assoc (_ * 40), mIn3, ← ix.eq_1 40 (mDel ..), ix_div (by omega), ix_mod (by omega)]; congr 1
    --> ⊢ y (slot.q J (c + 1) k i + mIns 3 (mDel 4 m s) … * W J) = U J (c + 1) k i (mL 4 (mIns 3 (mDel 4 m s) (rO J ((c + 1) * 40 + mAt 4 m s) + t)))
    have := (d _ l).1; /-> this : mIns 3 (mDel 4 m s) (rO J ((c + 1) * 40 + mAt 4 m s) + t) < m -/ exact B _ _ _ _ _ (by omega) (this.trans u) (by rw [slot.q, W, mul_comm 5]; /-> ⊢ pos J ((c + 1) * 5 + 4) + ((i + 1) * Q J + k) + … * (5 * Q J) = pos J ((c + 1) * 5 + 4) + ((mIns 3 (mDel 4 m s) … * 5 + (i + 1)) * Q J + k) -/ ring)
  have C (n) : co J (5 * ((32 - (c + 1)) * quadJob.P J + k) + n) = letI w := jwt J (flp (c + 1) * jP J + k + n / 5)
      if n % 5 = 3 then w 1 - w 2 * w 0 else if n % 5 = 1 then 1 else w (n % 5 / 2) := by simp only [co, Nat.mul_add_mod_self_left, Nat.mul_add_div (m := 5) (by simp)]; /-> ⊢ (if n % 5 = 3 then quadJob.w J ((32 - (c + 1)) * quadJob.P J + k + n / 5) 1 - quadJob.w J ((32 - (c + 1)) * quadJob.P J + k + n / 5) 2 * quadJob.w J ((32 - (c + 1)) * quadJob.P J + k + n / 5) 0 else if n % 5 = 1 then 1 else quadJob.w J ((32 - (c + 1)) * quadJob.P J + k + n / 5) (n % 5 / 2)) = … -/ rfl
  simp only [comb, comb.p, comb.f, add_assoc (5 * _), C]; obtain _ | _ | i := i
  --> H : ∀ (b' i' j' k' e : ℕ), … → b' < (c + 1) * 5 + 4 ∨ b' = (c + 1) * 5 + 4 ∧ (i' < m ∨ i' = m ∧ j' < 0) → y e = F b' i' j' k'
  --> B : ∀ (c' m' i' k e : ℕ), c' = c + 1 ∧ 4 = 4 ∧ k < jP J ∧ i' < 4 ∧ (m' < m ∨ m' = m ∧ i' + 1 < 0) ∨ c' = c ∧ i' = 0 ∧ k = jP J → …
  --> v : 0 < 5;  x✝ : ¬0 = 1  ⊢ (long)
  · simp [slope, sum_range_succ, S, jW]
  --> H : ∀ (b' i' j' k' e : ℕ), … → b' < (c + 1) * 5 + 4 ∨ b' = (c + 1) * 5 + 4 ∧ (i' < m ∨ i' = m ∧ j' < 0 + 1) → y e = F b' i' j' k'
  --> B : ∀ (c' m' i' k e : ℕ), c' = c + 1 ∧ 4 = 4 ∧ k < jP J ∧ i' < 4 ∧ (m' < m ∨ m' = m ∧ i' + 1 < 0 + 1) ∨ c' = c ∧ i' = 0 ∧ k = jP J → …
  --> v : 0 + 1 < 5;  x✝ : ¬0 + 1 = 1  ⊢ (long)
  · omega
  --> H : ∀ (b' i' j' k' e : ℕ), … → b' < (c + 1) * 5 + 4 ∨ b' = (c + 1) * 5 + 4 ∧ (i' < m ∨ i' = m ∧ j' < i + 1 + 1) → y e = F b' i' j' k'
  --> B : ∀ (c' m' i' k e : ℕ), c' = c + 1 ∧ 4 = 4 ∧ k < jP J ∧ i' < 4 ∧ (m' < m ∨ m' = m ∧ i' + 1 < i + 1 + 1) ∨ c' = c ∧ i' = 0 ∧ k = jP J → …
  --> v : i + 1 + 1 < 5;  x✝ : ¬i + 1 + 1 = 1  ⊢ (long)
  rw [B (c + 1) m i k _ (by omega) u (by simp [step.q, W]; /-> ⊢ pos J ((c + 1) * 5 + 4) + m * (5 * Q J) + ((i + 1) * Q J + k) = pos J ((c + 1) * 5 + 4) + ((m * 5 + (i + 1)) * Q J + k) -/ ring)]
  have : i < 3 := by omega
  interval_cases i <;> simp [sum_range_succ, S] <;> rfl

theorem val_eq {q} (h : jL J q = 0) : val J q = jForm 4 J q (jSol 4 J 0 (jP J)) vC := by
  have E {s f} (F : List ℕ → ℝ) (h : ∀ m < mCnt (s + 1) (nS J 32), f m = F (mL (s + 1) m)) (S : Sy F) :
      ∀ m < mCnt s (nS J 32), val.eat J q s m f = ∑ a ∈ range (nS J 32), val.p J q s a * F (a :: mL s m) := fun m l => by
    --> s : ℕ;  f : ℕ → ℝ;  F : List ℕ → ℝ;  h : ∀ m < mCnt (s + 1) (nS J 32), f m = F (mL (s + 1) m)
    --> S : Sy F;  m : ℕ;  l : m < mCnt s (nS J 32)
    --> ⊢ val.eat J q s m f = ∑ a ∈ range (nS J 32), val.p J q s a * F (a :: mL s m)
    refine sum_congr rfl fun a k => ?_
    --> a : ℕ;  k : a ∈ range (nS J 32)  ⊢ val.p J q s a * f (mIns s m a) = val.p J q s a * F (a :: mL s m)
    have ⟨a, b, _⟩ := mIns_ok l (mem_range.1 k) (o _); /-> k : a✝ ∈ range (nS J 32);  a : mIns s m a✝ < mCnt (s + 1) (nS J 32);  b : (mL (s + 1) (mIns s m a✝)).Perm (a✝ :: mL s m);  right✝ : a✝ < nS J 32 - 1 → mIns s m a✝ < mCnt (s + 1) (nS J 32 - 1) + m  ⊢ val.p J q s a✝ * f (mIns s m a✝) = val.p J q s a✝ * F (a✝ :: mL s m) -/ rw [h _ a, S.out b]
  let F (s) (f : List ℕ → ℝ) (l) := ∑ a ∈ range (nS J 32), val.p J q s a * f (a :: l)
  have S {s f} (h : Sy f) : Sy (F s f) := by nice
  refine (E _ (E _ (E _ (E _ (fun _ => f4_eq o e) .Y) (S .Y)) (S (S .Y))) (S (S (S .Y))) 0 (by simp [nS_pos])).trans ?_
  --> ⊢ ∑ a ∈ range (nS J 32), val.p J q 0 a * F 1 (F 2 (F 3 (Y J 32 (jP J)))) (a :: mL 0 0) = jForm 4 J q (jSol 4 J 0 (jP J)) vC
  have this (f : ℕ → ℝ) : ∑ a ∈ (aut (jB J 0)).st 0, f a = ∑ a ∈ range (nS J 32), f (st J 32 a) := by
    rw [sum_st, nS, off, sum_off, G, cores.G]; pw g i; /-> g : ℕ;  hg : g < bN (jB J 0);  i : ℕ;  hi : i < bS (jB J 0) 0 g  ⊢ f (pair g i) = f (st J 32 (bOff (jB J 0) (32 - 32) g + i)) -/ exact congr(f (pair $((dec o (c := 32) hi).2.2.1) $((dec o (c := 32) hi).2.2.2))).symm
  simp [jForm, h, (Y_eq e).1, ev_cons, ev_nil, this, jVec, qFall, F, mL, ← (Y_eq e).2]; simp [st]; rfl
end quadJob

end

section -- Claim
/-! The claimed moments are right. -/
open Nat (pair)
variable {D ι : Type} [MeasurableSpace D] {a b c g i j k m n q r : ℕ} {x : Pt} {v : ℕ → ℕ → ℝ}

class ColOK : Prop extends QuadN, RuleN, VecN, ClaimN, ColN where
  run : ∀ t < nTask, Fp fun Z r => if tkI t 3 = 2 then pairs Z r t else quads Z r t

/-- The kernel of a vector of states. -/
def vK (b : ℕ) (v : ℕ → ℕ → ℝ) (l : List Pt) := ∑ a ∈ (aut b).st 0, v a.unpair.1 a.unpair.2 * (aut b).ker 0 a l
theorem vK_eq {l} : vK b v l = ∑ i ∈ range (bS b 0 l.length), v l.length i * (aut b).ker 0 (pair l.length i) l := by
  rw [vK, sum_gr l.length _ fun k i h => by rw [Aut.ker_len _ _ _ _ (by simpa using h.symm), mul_zero]]; /-> ⊢ ∑ i ∈ range (bS b 0 l.length), v (Nat.unpair (pair l.length i)).1 (Nat.unpair (pair l.length i)).2 * (aut b).ker 0 (pair l.length i) l = … -/ simp
theorem ker_nil (h : c ≤ 32) : (aut b).ker c (pair 0 0) [] = 1 := by
  induction h using Nat.decreasingInduction with
  --> ⊢ (aut b).ker 32 (pair 0 0) [] = 1
  | self => simp [Aut.ker_end]
  --> h : c < 32;  ih : (aut b).ker (c + 1) (pair 0 0) [] = 1
  | of_succ c h ih => rw [Aut.ker_top _ h _ (by simp), sum_T]; /-> ⊢ (opT b c 0 0 fun t => (aut b).ker (c + 1) (pair 0 t) []) = 1 -/ simp [opT, ih]
theorem sum_cut {f : ℕ → ℝ} (h : m ≤ n) : ∑ k ∈ range n, (if k < m then f k else 0) = ∑ k ∈ range m, f k := by rw [← sum_filter]; congr; grind
theorem vK_one (l : c < 32) (h : inCell c x) : vK (gB1 b) v [x] = ∑ k ∈ range 12, (∑ a ∈ range (bS (gB1 b) 0 1), v 1 a * gP1 b c k a) * loc c x ^ k := by
  rw [vK_eq, List.length_singleton]; pw a
  --> a : ℕ;  ha : a < bS (gB1 b) 0 1
  --> ⊢ v 1 a * (aut (gB1 b)).ker 0 (pair 1 a) [x] = ∑ k ∈ range 12, v 1 a * gP1 b c k a * loc c x ^ k
  have this (n) (o : n ≤ c) : (aut (gB1 b)).ker 0 (pair 1 a) [x] = ∑ j ∈ range (bS (gB1 b) n 1), gQ1 b n a j * (aut (gB1 b)).ker n (pair 1 j) [x] := by
    induction n with
    --> o : 0 ≤ c
    --> ⊢ (aut (gB1 b)).ker 0 (pair 1 a) [x] = ∑ j ∈ range (bS (gB1 b) 0 1), gQ1 b 0 a j * (aut (gB1 b)).ker 0 (pair 1 j) [x]
    | zero => rw [← sum_dlt (mem_range.2 ha) (f := fun a => Aut.ker _ 0 (pair 1 a) [x])]; pw j; rw [gQ1.eq, if_neg (by omega)]; /-> j : ℕ;  hj : j < bS (gB1 b) 0 1  ⊢ dlt a j * (aut (gB1 b)).ker 0 (pair 1 j) [x] = (if 0 = 0 then ↑(if a = j then 1 else 0) else ∑ l ∈ range (bS (gB1 b) (0 - 1) 1), gQ1 b (0 - 1) a l * gT1 b (0 - 1) l j) * (aut (gB1 b)).ker 0 (pair 1 j) [x] -/ simp [dlt]
    | succ n ih =>
      --> ih : n ≤ c → (aut (gB1 b)).ker 0 (pair 1 a) [x] = ∑ j ∈ range (bS (gB1 b) n 1), gQ1 b n a j * (aut (gB1 b)).ker n (pair 1 j) [x]
      --> o : n + 1 ≤ c
      --> ⊢ (aut (gB1 b)).ker 0 (pair 1 a) [x] = ∑ j ∈ range (bS (gB1 b) (n + 1) 1), gQ1 b (n + 1) a j * (aut (gB1 b)).ker (n + 1) (pair 1 j) [x]
      simp only [ih (by omega), Aut.ker_top _ (show n < 32 by omega) _ (l := [x]) (by simp; grw [← h.1, ← o] <;> simp), sum_T, opT]
      --> ⊢ ∑ x_1 ∈ range (bS (gB1 b) n 1), gQ1 b n a x_1 * ∑ x_2 ∈ range (bS (gB1 b) (n + 1) 1), bT (gB1 b) n 1 x_1 x_2 * (aut (gB1 b)).ker (n + 1) (pair 1 x_2) [x] = …
      pw (j : range (bS _ (n + 1) 1)); rw [gQ1.eq, if_neg (by omega), if_neg (by omega), Nat.add_sub_cancel]; pw i; rw [gT1, if_pos ⟨hi, hj⟩]; /-> j : ℕ;  hj : j < bS (gB1 b) (n + 1) 1;  i : ℕ;  hi : i < bS (gB1 b) n 1  ⊢ gQ1 b n a i * (bT (gB1 b) n 1 i j * …) = gQ1 b n a i * bT (gB1 b) n 1 i j * (aut (gB1 b)).ker (n + 1) (pair 1 j) [x] -/ ring
  simp only [this c le_rfl, gP1]; pw j
  --> j : ℕ;  hj : j < bS (gB1 b) c 1
  --> ⊢ v 1 a * (gQ1 b c a j * (aut (gB1 b)).ker c (pair 1 j) [x]) = ∑ k ∈ range 12, v 1 a * (gQ1 b c a j * gR1 b c k j) * loc c x ^ k
  rw [Aut.ker_cons _ l _ h (by simp), sum_R]; simp [opR, bDn, ker_nil l.le, ← sum_cut (bD_le _).2, gR1, hj]; pw k; /-> k : ℕ;  hk : k < 12  ⊢ v 1 a * (gQ1 b c a j * if k < bD (gB1 b) then loc c x ^ k * bC (gB1 b) c 1 k j 0 else 0) = if k < bD (gB1 b) then v 1 a * (gQ1 b c a j * bC (gB1 b) c 1 k j 0) * loc c x ^ k else 0 -/ split <;> ring

theorem Ball.nn {B : Disc D} {c : ℝ} (h : autoParam (0 ≤ c) cfc_id._auto_1) : Ball B c fun _ => c := const.mono (abs_of_nonneg h).le
protected theorem Ball.ite {B : Disc D} {p : Prop} {d : Decidable p} {M N f g} (h : Ball B M f) (k : Ball B N g) : Ball B (if p then M else N) fun d => if p then f d else g d := by
  split <;> assumption
theorem Ball.hDiv {B : Disc D} {M f c} (h : Ball B M f) : Ball B (M / |c|) fun d => f d / c := by simpa using! h.hMul (const (c := c⁻¹))
theorem Ball.exp' {B : Disc D} {M f} (h : Ball B M f) : Ball B (exp M + 1e-9) fun d => exp (f d) := by simpa using h.exp 0

theorem ballG.ok (B : Disc D) (i c) : Ball B (ballG.q i c B.ρ) (fun d => √(tt i) * cEx c (B.X d)) ∧ Ball B (s i c B.ρ) (fun d => 1 - exp (-iG i c (B.X d))) ∧
    Ball B (E i c B.ρ) (fun d => exp (-iG i c (B.X d))) ∧ Ball B (th i c B.ρ) (fun d => -(1 / (√(tt i) * cEx c (B.X d)))) ∧ Ball B (ballG.g i c B.ρ) (iG i c <| B.X ·) := by
  have a := (Ball.nn (c := hc / 4)).hMul (.X (B := B))
  --> a : Ball B (hc / 4 * B.ρ) fun d => hc / 4 * B.X d
  have e (d) : cEx c (B.X d) = cEx c 0 * exp (hc / 4 * B.X d) := by rw [cEx, cEx, ← Real.exp_add]; /-> ⊢ exp ((↑c + (B.X d + 1) / 2) * hc / 2) = exp ((↑c + (0 + 1) / 2) * hc / 2 + hc / 4 * B.X d) -/ ring_nf
  have p : |cEx c 0| = cEx c 0 := abs_of_pos (by nice)
  obtain ⟨f, b, E⟩ : ∃ f : D → ℝ, Ball B (M i c B.ρ - 1) f ∧ ∀ d, exp (-iG i c (B.X d)) = z i c B.ρ * (1 + f d) := by
    refine ⟨_, ((((Ball.sum (s := range 11) fun k _ => (Ball.const (c := iPol 1 i c (k + 1))).hMul (.pow (k + 1))).hMul a.neg.exp').hAdd
      ((Ball.const (c := iPol 1 i c 0)).hMul a.neg.expm1)).hDiv (c := cEx c 0)).neg.expm1.mono (le_of_eq ?_), fun d => ?_⟩
    --> ⊢ exp (((∑ k ∈ range 11, |iPol 1 i c (k + 1)| * B.ρ ^ (k + 1)) * (exp (hc / 4 * B.ρ) + 1e-9) + |iPol 1 i c 0| * (exp (hc / 4 * B.ρ) - 1 + 1e-9)) / |cEx c 0|) - 1 + 1e-9 = M i c B.ρ - 1
    · simp only [p, sub_add_eq_add_sub]; /-> ⊢ exp ((… + |iPol 1 i c 0| * (exp (hc / 4 * B.ρ) + 1e-9 - 1)) / cEx c 0) + 1e-9 - 1 = M i c B.ρ - 1 -/ rfl
    --> d : D
    --> ⊢ exp (-iG i c (B.X d)) = z i c B.ρ * (1 + (exp (-(((∑ k ∈ range 11, iPol 1 i c (k + 1) * B.X d ^ (k + 1)) * exp (-(hc / 4 * B.X d)) + iPol 1 i c 0 * (exp (-(hc / 4 * B.X d)) - 1)) / cEx c 0)) - 1))
    rw [add_sub_cancel, z, ← Real.exp_add, iG, e, sum_range_succ']; congr 1; /-> ⊢ -((∑ k ∈ range 11, … + iPol 1 i c 0 * B.X d ^ 0) / (cEx c 0 * exp (hc / 4 * B.X d))) = -(ballG.p i c B.ρ / x i c B.ρ) + -(((∑ k ∈ range 11, iPol 1 i c (k + 1) * B.X d ^ (k + 1)) * exp (-(hc / 4 * B.X d)) + …) / cEx c 0) -/ fld [Real.exp_neg, ballG.p, ballG.x]
  simp only [E]; refine ⟨((Ball.nn (c := √(tt i) * cEx c 0)).hMul a.exp').congr le_rfl ?_, ((Ball.const (c := 1 - z i c B.ρ)).hSub (.hMul .nn b)).congr le_rfl ?_,
    .hMul .nn ((Ball.hAdd .nn b).mono (by simp)), (a.neg.exp'.hMul .nn).neg.congr le_rfl ?_,
    ((Ball.sum fun k _ => Ball.const.hMul (.pow k)).hMul (a.neg.exp'.hMul .nn)).congr le_rfl ?_⟩ <;> intro d <;> fld [iG, e, Real.exp_neg, ballG.x]

/-- The kernel `W` of a node, and the weights for the moments of kind `K`. -/
def iWk (i : ℕ) := vK 1 fun g a => iW i g a / iSc i g
def wOf (i K : ℕ) (q E : ℝ) := wPow (wForm K (iZe i (K - 4)) · q (1 - E) E (-(1 / q)))
def iWt (i K n : ℕ) (x : Pt) := wOf i K (√(tt i) * √x.v) (exp (-(iWk i [x] / √x.v))) n

theorem iG_loc (l : c < 32) (h : inCell c x) : cEx c (loc c x) = √x.v ∧ iG i c (loc c x) = iWk i [x] / √x.v := by
  have : cEx c (loc c x) = √x.v := by rw [cEx, loc, x.sqrt_v]; congr 1; /-> ⊢ (↑c + (2 * (x.l / hc - ↑c) - 1 + 1) / 2) * hc / 2 = x.l / 2 -/ field
  simp [iG, this, show iWk i [x] = _ from vK_one (b := 1) l h, iPol, gB1, iR, iSc]; pw k a; /-> k : ℕ;  hk : k < 12;  a : ℕ;  ha : a < bS 1 0 1  ⊢ iW i 1 a * gP1 1 c k a / √(tt i) * loc c x ^ k / √x.v = iW i 1 a / √(tt i) * gP1 1 c k a * loc c x ^ k / √x.v -/ ring

theorem ball_w [(rul (jR j)).OK] (c n) : Ball (rul (jR j)).big (jMu j c n / ruKa (jR j))
    (Sum.elim (fun u => hc * wOf (jX j) (jK j) (√(tt (jX j)) * cEx c (2 * u.1 - 1)) (exp (-iG (jX j) c (2 * u.1 - 1))) n) fun k => wPow (jW j c k.1) n) := by
  have ⟨a, b, d, e, _⟩ := ballG.ok (rul (jR j)).big (jX j) c
  --> a : Ball (rul (jR j)).big (ballG.q (jX j) c (rul (jR j)).big.ρ) fun d => √(tt (jX j)) * cEx c ((rul (jR j)).big.X d)
  --> b : Ball (rul (jR j)).big (ballG.s (jX j) c (rul (jR j)).big.ρ) fun d => 1 - exp (-iG (jX j) c ((rul (jR j)).big.X d))
  --> d : Ball (rul (jR j)).big (ballG.E (jX j) c (rul (jR j)).big.ρ) fun d => exp (-iG (jX j) c ((rul (jR j)).big.X d))
  --> e : Ball (rul (jR j)).big (ballG.th (jX j) c (rul (jR j)).big.ρ) fun d => -(1 / (√(tt (jX j)) * cEx c ((rul (jR j)).big.X d)))
  --> right✝ : Ball (rul (jR j)).big (ballG.g (jX j) c (rul (jR j)).big.ρ) fun x => iG (jX j) c ((rul (jR j)).big.X x)
  have : 1 ≤ ruRho (jR j) ∧ 0 < ruEps (jR j) ∧ _ := Rule.OK.par (r := rul (jR j))
  --> this : 1 ≤ ruRho (jR j) ∧ 0 < ruEps (jR j) ∧ (rul (jR j)).ε ≤ (rul (jR j)).η ∧ (rul (jR j)).η ≤ 1
  have W {M : ℕ → ℝ} {f : _ → ℕ → ℝ} (h : ∀ m, Ball (rul (jR j)).big (M m) (f · m)) : Ball (rul (jR j)).big (wPow M n) fun d => wPow (f d) n := .ite (h 0) (.ite (h 1) ((h 1).hMul (h 2).hPow))
  have z : Ball (rul (jR j)).big (iZe (jX j) (jK j - 4)) _ := .nn
  --> z : Ball (rul (jR j)).big (iZe (jX j) (jK j - 4)) fun x => iZe (jX j) (jK j - 4)
  rw [jMu, mul_div_cancel_left₀ _ (by nice)]
  --> ⊢ Ball (rul (jR j)).big (hc * wPow (fun m => wForm (jK j) (iZe (jX j) (jK j - 4)) m (jMu.q j c n) (jMu.s j c n) (jMu.E j c n) (jMu.th j c n)) n + (∑ k ∈ range (jP j), |wPow (jW j c k) n - wPow (jWr j c k) n|) / (ruEps (jR j) / 100)) …
  refine ((Ball.hMul .nn (W fun m => .ite (.ite .nn (.ite .nn (.ite ((a.hMul b).hMul (Ball.hAdd .nn (z.hMul d))) (a.hMul b)))) (.ite (.ite .nn (.ite .nn (.ite (z.hMul (d.hMul d)) d))) (.ite e .nn)))).hAdd
    (.of_le (f := Sum.elim (fun _ => 0) fun k => wPow (jW j c k.1) n - wPow (jWr j c k.1) n) ?_ (by nice) (.sumElim (by nice) .of_discrete))).congr le_rfl ?_ <;> rintro (u | k)
  --> u : ↑UI
  --> ⊢ |Sum.elim (fun x => 0) (fun k => wPow (jW j c ↑k) n - wPow (jWr j c ↑k) n) (Sum.inl u)| ≤ (rul (jR j)).big.η * (… / (ruEps (jR j) / 100))
  · simp; /-> ⊢ 0 ≤ ruEps (jR j) / 100 * … -/ nice
  --> k : Fin (rul (jR j)).P
  --> ⊢ |Sum.elim (fun x => 0) (fun k => wPow (jW j c ↑k) n - wPow (jWr j c ↑k) n) (Sum.inr k)| ≤ (rul (jR j)).big.η * (… / (ruEps (jR j) / 100))
  · rw [mul_div_cancel₀ _ (by nice), sum_range]; /-> ⊢ … ≤ ∑ i, |wPow (jW j c ↑i) n - wPow (jWr j c ↑i) n| -/ exact single_le_sum (f := fun k : Fin _ => |wPow (jW j c k.1) n - wPow (jWr j c k.1) n|) (by simp) (mem_univ k)
  --> u : ↑UI  ⊢ (long)
  · exact (add_zero _).symm
  --> k : Fin (rul (jR j)).P  ⊢ (long)
  refine eq_add_of_sub_eq' (congrArg _ ?_)
  have this (n) : jWr j c k n = letI E := exp (-iG (jX j) c (ruE (jR j) k 1))
      wForm (jK j) (iZe (jX j) (jK j - 4)) n (jWr.q j c k 0) (1 - E) E (-(1 / jWr.q j c k 0)) * if n < 2 then hc else 1 := by
    clear * -; rw [jWr, jWr.E]; split; rfl; congr 1; unfold wForm; /-> h✝ : ¬(2 < jK j ∧ n < 2)  ⊢ (long) -/ split_ifs <;> first | omega | rfl
  simp only [wPow, this, ← mul_ite _ hc, mul_comm _ hc, mul_assoc hc, Nat.reduceLT, lt_irrefl, if_true, if_false, mul_one]; rfl

theorem prod_round (s : Finset ι) (p q : ι → ℝ) {c : ℝ} (h : 1 ≤ c) : |s.prod p| + c * |s.prod p - s.prod q| ≤ ∏ i ∈ s, (|p i| + c * |p i - q i|) := by
  induction s using Finset.cons_induction with
  --> ⊢ |∅.prod p| + c * |∅.prod p - ∅.prod q| ≤ ∏ i ∈ ∅, (|p i| + c * |p i - q i|)
  | empty => simp
  | cons a s _ ih =>
    --> a : ι;  h✝ : a ∉ s;  ih : |s.prod p| + c * |s.prod p - s.prod q| ≤ ∏ i ∈ s, (|p i| + c * |p i - q i|)
    --> ⊢ |(cons a s h✝).prod p| + c * |(cons a s h✝).prod p - (cons a s h✝).prod q| ≤ ∏ i ∈ cons a s h✝, (|p i| + c * |p i - q i|)
    simp only [prod_cons]; grw [← ih]; generalize s.prod p = x, s.prod q = y
    --> x y : ℝ  ⊢ |p a * x| + c * |p a * x - q a * y| ≤ (|p a| + c * |p a - q a|) * (|x| + c * |x - y|)
    grw [show p a * x - q a * y = p a * (x - y) + (p a - q a) * (x - (x - y)) by ring, abs_add_le, abs_mul, abs_mul, abs_mul, abs_sub x (x - y)]
    --> ⊢ |p a| * |x| + c * (|p a| * |x - y| + |p a - q a| * (|x| + |x - y|)) ≤ …
    lc c * |p a - q a| * |x - y| * h

theorem fall_eq : fall n g = n.descFactorial g := by rw [fall, Nat.descFactorial_eq_prod_range, Nat.cast_prod]
theorem qFall_eq (h : n < 64) : qFall n g = if n = 0 then 1 else fall (n - 1) g := by
  rw [qFall, qBin_eq, fall_eq, ← Nat.descFactorial_eq_prod_range, Nat.descFactorial_eq_factorial_mul_choose]; /-> ⊢ (if n = 0 then 1 else if n < 9 then ↑(g.factorial * (n - 1).choose g) else ↑((n - 1).choose g) * qFac g) = if n = 0 then 1 else ↑(g.factorial * (n - 1).choose g) -/ simp [mul_comm]

def jOut (j q : ℕ) := if jM j = 2 then pairJob.job.val (gpI (jI j 11)) j q else quadJob.val j q
theorem jSol_ht' {a : Fin m → ℕ} (e : jM j = m) (h : ∀ s, a s ∈ (jAut m j s).st 0) : Ht (2 ^ (jHt j - m * 256)) (2 ^ ((2 * jH j + 60 + 15 * m) * (32 + m * 30))) (jSol m j 0 k a) := by
  have l : ∑ s, (a s).unpair.1 ≤ m * (jMax j bN - 1) := by
    refine (sum_le_card_nsmul _ _ (jMax j bN - 1) fun s _ => ?_).trans (by simp)
    --> s : Fin m;  x✝ : s ∈ univ  ⊢ (Nat.unpair (a s)).1 ≤ jMax j bN - 1
    have := bS_lt (mem_st.1 ((a s).pair_unpair ▸ h s)); have := le_jMax j s bN; /-> this✝ : (Nat.unpair (a s)).1 < bN (jB j (↑s % 2));  this : bN (jB j (↑s % 2)) ≤ jMax j bN -/ omega
  refine (jSol_ht (by grind [jM]) 0 k a).two ⟨?_, by grw [l]; gcongr; /-> ⊢ jMax j bN - 1 ≤ 30 -/ simp [jMax, bN_le]⟩
  --> ⊢ m * jMax j bU * (32 - 0) + ((jMax j fun b => bW b * bU b) + 4 * ruH (jR j) + jU j + 1) * ∑ s, (Nat.unpair (a s)).1 ≤ jHt j - m * 256
  grw [l, jHt, e, mul_add m, Nat.add_sub_cancel]; /-> ⊢ m * jMax j bU * (32 - 0) + … * (m * (jMax j bN - 1)) ≤ m * (32 * jMax j bU + (jMax j bN - 1) * ((jMax j fun b => bW b * bU b) + 4 * ruH (jR j) + jU j + 1)) -/ exact le_of_eq (by ring)

variable [H : ColOK]
theorem task_ok (l : j < nJob) (o : q < jQ j) (h : ∀ i < nJob, ∀ q < jQ i, (jK i = 0 ↔ jK j = 0) → Ht (2 ^ jHt i) (2 ^ if jK j = 0 then 12000 else 400) (jOut i q)) :
    |jOut j q - jVal j q| ≤ 64 * jTol j q := by
  obtain ⟨a, b, c, -, -, -, -, K⟩ := H.job j l; generalize jI j 12 = t, jI j 11 = p at *
  --> t p : ℕ;  a : t < nTask;  b : tkI t 0 ≤ p ∧ p < tkI t 0 + tkN t;  c : gpI p ≤ j ∧ j < gpI p + gpN p
  --> K : jK j = 0 ∧ tkI t 5 = 200 ∧ jH j ≤ 20 ∨ (0 < jK j ∧ jK j < 9) ∧ tkI t 5 = 600
  have J {p i} (u : p < tkN t) (v : i < gpN (tkI t 0 + p)) := let ⟨a, _, c⟩ := H.part t a p u i v; And.intro a (c ▸ (H.job _ a).2.2.2.2.2)
  --> J : ∀ {p i : ℕ}, p < tkN t → i < gpN (tkI t 0 + p) → gpI (tkI t 0 + p) + i < nJob ∧ tkI t 3 = jM (gpI (tkI t 0 + p) + i) ∧ jHt (gpI (tkI t 0 + p) + i) + 200 ≤ 30 * tkI t 5 ∧ (jK (gpI (tkI t 0 + p) + i) = 0 ∧ tkI t 5 = 200 ∧ jH (gpI (tkI t 0 + p) + i) ≤ 20 ∨ (0 < jK (gpI (tkI t 0 + p) + i) ∧ jK (gpI (tkI t 0 + p) + i) < 9) ∧ tkI t 5 = 600)
  have F : Fp fun Z _ => Z (∑ p ∈ range (tkN t), ∑ i ∈ range (gpN (tkI t 0 + p)), ∑ q ∈ range (jQ (gpI (tkI t 0 + p) + i)),
      qDev (gpI (tkI t 0 + p) + i) q (jOut (gpI (tkI t 0 + p) + i) q) - bigNum (tkI t 2) (tkI t 5)) := (H.run t a).mono fun Z _ h => by
    --> Z : ℝ → Prop;  x✝ : ℕ → ℕ → ℕ;  h : if tkI t 3 = 2 then pairs Z x✝ t else quads Z x✝ t
    --> ⊢ Z (∑ p ∈ range (tkN t), ∑ i ∈ range (gpN (tkI t 0 + p)), ∑ q ∈ range (jQ (gpI (tkI t 0 + p) + i)), qDev (gpI (tkI t 0 + p) + i) q (jOut (gpI (tkI t 0 + p) + i) q) - bigNum (tkI t 2) (tkI t 5))
    split_ifs at h with e <;> refine (congrArg (Z <| · - _) (sum_congr rfl fun p u => sum_congr rfl fun i v => sum_congr rfl fun q _ => ?_)).mp h <;>
      simp only [jOut, ← (J (mem_range.1 u) (mem_range.1 v)).2.1, e, H.part t a p (mem_range.1 u) i (mem_range.1 v)] <;> rfl
  --> F : Fp fun Z x => Z (∑ p ∈ range (tkN t), ∑ i ∈ range (gpN (tkI t 0 + p)), ∑ q ∈ range (jQ (gpI (tkI t 0 + p) + i)), qDev (gpI (tkI t 0 + p) + i) q (jOut (gpI (tkI t 0 + p) + i) q) - bigNum (tkI t 2) (tkI t 5))
  have S := sub_eq_zero.1 <| show _ - bigNum (tkI t 2) (tkI t 5) = 0 by
    obtain ⟨e, L, -⟩ | ⟨⟨e, -⟩, L⟩ := K
    --> e : jK j = 0;  L : tkI t 5 = 200;  right✝ : jH j ≤ 20  ⊢ ?m.464 ⋯ - bigNum (tkI t 2) (tkI t 5) = 0
    all_goals
      replace h (p i q) (u : p < tkN t) (v : i < gpN (tkI t 0 + p)) (w) := have := (J u v).2.2; (h _ (J u v).1 q w (by omega)).two (e := 30 * tkI t 5 - 200) ⟨by omega, le_rfl⟩
      first | rw [if_pos e, L] at h | rw [if_neg e.ne', L] at h
      have := Nb.of _ _ L.le; apply Ht.eq_zero F; (focus loop Ht Nb; all_goals assumption); decide +kernel
  --> S : ∑ p ∈ range (tkN t), ∑ i ∈ range (gpN (tkI t 0 + p)), ∑ q ∈ range (jQ (gpI (tkI t 0 + p) + i)), qDev (gpI (tkI t 0 + p) + i) q (jOut (gpI (tkI t 0 + p) + i) q) = bigNum (tkI t 2) (tkI t 5)
  have le {n i} {f : ℕ → ℝ} (h : ∑ i ∈ range n, f i ≤ 4096) (l : i < n) (p : autoParam (∀ i, 0 ≤ f i) cfc_id._auto_1) := (single_le_sum (fun i _ => p i) (mem_range.2 l)).trans h
  --> le : ∀ {n i : ℕ} {f : ℕ → ℝ}, ∑ i ∈ range n, f i ≤ 4096 → i < n → autoParam (∀ (i : ℕ), 0 ≤ f i) cfc_id._auto_1 → f i ≤ 4096
  obtain ⟨p, rfl⟩ := exists_add_of_le b.1; obtain ⟨i, rfl⟩ := exists_add_of_le c.1
  --> b : tkI t 0 ≤ tkI t 0 + p ∧ tkI t 0 + p < tkI t 0 + tkN t;  i : ℕ;  l : gpI (tkI t 0 + p) + i < nJob
  --> o : q < jQ (gpI (tkI t 0 + p) + i)
  --> h : ∀ i_1 < nJob, ∀ q < jQ i_1, (jK i_1 = 0 ↔ jK (gpI (tkI t 0 + p) + i) = 0) → Ht (2 ^ jHt i_1) (2 ^ if jK (gpI (tkI t 0 + p) + i) = 0 then 12000 else 400) (jOut i_1 q)
  --> K : jK (gpI (tkI t 0 + p) + i) = 0 ∧ tkI t 5 = 200 ∧ jH (gpI (tkI t 0 + p) + i) ≤ 20 ∨ (0 < jK (gpI (tkI t 0 + p) + i) ∧ jK (gpI (tkI t 0 + p) + i) < 9) ∧ tkI t 5 = 600
  --> c : gpI (tkI t 0 + p) ≤ gpI (tkI t 0 + p) + i ∧ gpI (tkI t 0 + p) + i < gpI (tkI t 0 + p) + gpN (tkI t 0 + p)
  --> ⊢ |jOut (gpI (tkI t 0 + p) + i) q - jVal (gpI (tkI t 0 + p) + i) q| ≤ 64 * jTol (gpI (tkI t 0 + p) + i) q
  have := le (le (le (S.trans_le (H.task t a)) (show p < _ by omega)) (show i < _ by omega)) o
  --> this : qDev (gpI (tkI t 0 + p) + i) q (jOut (gpI (tkI t 0 + p) + i) q) ≤ 4096
  generalize gpI _ + i = j at this
  --> this : qDev j q (jOut j q) ≤ 4096  ⊢ |jOut j q - jVal j q| ≤ 64 * jTol j q
  grw [← abs_le_of_sq_le_sq (b := 64) (this.trans (by norm_num)) (by simp), ← abs_of_pos (a := jTol j q) (by nice), ← abs_mul]
  --> ⊢ |jOut j q - jVal j q| ≤ |(jOut j q * 2 ^ (jE j q 2 % 512) * (1 / 2 ^ 128) - fxp (jE j q) 61 0) * jTol j q|
  exact le_of_eq (congrArg _ (by fld [jVal, jTol]))

theorem jOut_gram (l : j < nJob) (K : jK j = 0) : letI g := bGr (jB j 0) q; letI i := q - bO (jB j 0) g
    jOut j q = if i < bS (jB j 0) 0 g ∧ i < bS (jB j 1) 0 g then jSol 2 j 0 (jP j) ![pair g i, pair g i] else 0 := by
  have ⟨_, _, _, a, b, _⟩ := H.job j l
  --> left✝² : jI j 12 < nTask
  --> left✝¹ : tkI (jI j 12) 0 ≤ jI j 11 ∧ jI j 11 < tkI (jI j 12) 0 + tkN (jI j 12)
  --> left✝ : gpI (jI j 11) ≤ j ∧ j < gpI (jI j 11) + gpN (jI j 11);  a : jB j 0 = jB (gpI (jI j 11)) 0
  --> b : jR j = jR (gpI (jI j 11))
  --> right✝ : tkI (jI j 12) 3 = jM j ∧ jHt j + 200 ≤ 30 * tkI (jI j 12) 5 ∧ (jK j = 0 ∧ tkI (jI j 12) 5 = 200 ∧ jH j ≤ 20 ∨ (0 < jK j ∧ jK j < 9) ∧ tkI (jI j 12) 5 = 600)
  simp +contextual [jOut, jM, K, pairJob.job.val, pairJob.job.val.i, pairJob.job.val.g0, ← a, pairJob.job.get_eq ⟨a.symm, b.symm⟩]; /-> ⊢ (if … then pairJob.job.y j 32 (jP j) (bGr (jB j 0) q) (q - bO (jB j 0) (bGr (jB j 0) q)) (bGr (jB j 0) q) (q - bO (jB j 0) (bGr (jB j 0) q)) else 0) = if q - bO (jB j 0) (bGr (jB j 0) q) < bS (jB j 0) 0 (bGr (jB j 0) q) ∧ q - bO (jB j 0) (bGr (jB j 0) q) < bS (jB j 1) 0 (bGr (jB j 0) q) then … else 0 -/ rfl

theorem aut_word (l : b < nBlk) (r) {z} (p : 0 < z) : ∃ n, (aut b).Word (ruRho r) n (bM b r · / z) ∧ ∀ a ∈ (aut b).st 0, n 0 (dlt a) ≤ z ^ a.unpair.1 * bNu b a.unpair.1 a.unpair.2 := by
  have ⟨l, K, R, B, w, G⟩ := H.gram b l
  --> l : bJ b < nJob;  K : jK (bJ b) = 0;  R : jR (bJ b) = bD b;  B : ∀ s < 2, jB (bJ b) s = b
  --> w : ∀ c < 32, ∀ k < bD b, 0 < jW (bJ b) c k 1
  --> G : ∀ g < bN b, ∀ i < bS b 0 g, bO b g + i < jQ (bJ b) ∧ bGr b (bO b g + i) = g
  have ⟨P, I, E⟩ := H.fake (bD b) (Nat.lt_succ_of_le (bD_le b).2)
  --> P : ruP (bD b) = bD b;  I : ∀ j < bD b + 1, ∀ k < bD b, ruW (bD b) j k = 1
  --> E : ∀ j < bD b, ∀ k < bD b, ruE (bD b) j k = ↑(if j = k then 1 else 0)
  refine ⟨_, .scale ((aut b).word (ruRho r) (I := ruW (bD b)) (E := ruE (bD b)) (w := fun c k => wPow (jW (bJ b) c k)) _ (fun j l => I j (Nat.lt_succ_of_le l)) (by simpa [dlt] using! E)
    (by simp [wPow, jW, jwt, K]) fun c l => ⟨w c l, ?_⟩) (fun c _ z p => ?_) z, fun a m => ?_⟩
  --> c : ℕ;  l : c < 32
  --> ⊢ 0 < bM b r c ∧ ∑ k ∈ range (aut b).d, (1.01 * ruRho r ^ k) ^ 2 / wPow (jW (bJ b) c k) 2 ≤ bM b r c ^ 2
  · replace w := w c l
    --> w : ∀ k < bD b, 0 < jW (bJ b) c k 1
    have : 0 < ∑ k ∈ range (bD b), (1.01 * ruG r k) ^ 2 * bOi b c k := have := (bD_le b).1; sum_pos' (by nice) ⟨0, by simp; omega, by norm_num [ruG, bOi, w, show 0 < bD b by omega]⟩
    rw [bM, Real.sq_sqrt this.le]; /-> ⊢ 0 < √(∑ k ∈ range (bD b), (1.01 * ruG r k) ^ 2 * bOi b c k) ∧ … ≤ ∑ k ∈ range (bD b), (1.01 * ruG r k) ^ 2 * bOi b c k -/ exact ⟨by nice, sum_le_sum fun k l => by rw [bOi, if_pos (by exact mem_range.1 l), mul_one_div]; /-> k : ℕ;  l : k ∈ range (aut b).d  ⊢ (1.01 * ruRho r ^ k) ^ 2 / wPow (jW (bJ b) c k) 2 ≤ (1.01 * ruG r k) ^ 2 / jW (bJ b) c k 1 -/ rfl⟩
  --> p✝ : 0 < z✝;  c : ℕ;  x✝ : ℕ → ℝ
  --> ⊢ √(ev (fun x => (aut b).st c) (sol (fun x => aut b) (aut b).d (ruW (bD b)) (ruE (bD b)) (fun c k => wPow (jW (bJ b) c k)) c (aut b).d) fun x x_1 => z * x✝ x_1) = z * √(ev (fun x => (aut b).st c) (sol (fun x => aut b) (aut b).d (ruW (bD b)) (ruE (bD b)) (fun c k => wPow (jW (bJ b) c k)) c (aut b).d) fun x => x✝)
  · rw [← Real.sqrt_sq p.le, ← Real.sqrt_mul (by nice), Real.sqrt_sq p.le]; congr 1; unfold ev; pw a; simp; /-> a : Fin 2 → ℕ;  ha : a ∈ Fintype.piFinset fun x => (aut b).st c  ⊢ z * x✝ (a 0) * (z * x✝ (a 1)) * sol (fun x => aut b) (aut b).d (ruW (bD b)) (ruE (bD b)) (fun c k => wPow (jW (bJ b) c k)) c (aut b).d a = z ^ 2 * (x✝ (a 0) * x✝ (a 1) * sol (fun x => aut b) (aut b).d (ruW (bD b)) (ruE (bD b)) (fun c k => wPow (jW (bJ b) c k)) c (aut b).d a) -/ ring
  --> a : ℕ;  m : a ∈ (aut b).st 0
  --> ⊢ √(ev (fun x => (aut b).st 0) (sol (fun x => aut b) (aut b).d (ruW (bD b)) (ruE (bD b)) (fun c k => wPow (jW (bJ b) c k)) 0 (aut b).d) fun x a_1 => z ^ (aut b).gr a_1 * dlt a a_1) ≤ …
  obtain ⟨g, i, rfl⟩ := exists_pair a
  --> g i : ℕ;  m : pair g i ∈ (aut b).st 0
  --> ⊢ √(ev (fun x => (aut b).st 0) … fun x a => z ^ (aut b).gr a * dlt (pair g i) a) ≤ z ^ (Nat.unpair (pair g i)).1 * bNu b (Nat.unpair (pair g i)).1 (Nat.unpair (pair g i)).2
  have ⟨o, e⟩ := G g (bS_lt (mem_st.1 m)) i (mem_st.1 m)
  --> o : bO b g + i < jQ (bJ b);  e : bGr b (bO b g + i) = g
  have := task_ok l o fun j l q _ e => by
    --> j : ℕ;  l : j < nJob;  q : ℕ;  x✝ : q < jQ j;  e : jK j = 0 ↔ jK (bJ b) = 0
    --> ⊢ Ht (2 ^ jHt j) (2 ^ if jK (bJ b) = 0 then 12000 else 400) (jOut j q)
    have ⟨_, _, _, _, _, _, _, h⟩ := H.job j l
    --> left✝⁶ : jI j 12 < nTask
    --> left✝⁵ : tkI (jI j 12) 0 ≤ jI j 11 ∧ jI j 11 < tkI (jI j 12) 0 + tkN (jI j 12)
    --> left✝⁴ : gpI (jI j 11) ≤ j ∧ j < gpI (jI j 11) + gpN (jI j 11)
    --> left✝³ : jB j 0 = jB (gpI (jI j 11)) 0;  left✝² : jR j = jR (gpI (jI j 11))
    --> left✝¹ : tkI (jI j 12) 3 = jM j;  left✝ : jHt j + 200 ≤ 30 * tkI (jI j 12) 5
    --> h : jK j = 0 ∧ tkI (jI j 12) 5 = 200 ∧ jH j ≤ 20 ∨ (0 < jK j ∧ jK j < 9) ∧ tkI (jI j 12) 5 = 600
    rw [jOut_gram l (e.2 K), if_pos K]; split; /-> h✝ : q - bO (jB j 0) (bGr (jB j 0) q) < bS (jB j 0) 0 (bGr (jB j 0) q) ∧ q - bO (jB j 0) (bGr (jB j 0) q) < bS (jB j 1) 0 (bGr (jB j 0) q)  ⊢ Ht (2 ^ jHt j) (2 ^ 12000) (jSol 2 j 0 (jP j) ![pair (bGr (jB j 0) q) (q - bO (jB j 0) (bGr (jB j 0) q)), pair (bGr (jB j 0) q) (q - bO (jB j 0) (bGr (jB j 0) q))]) -/ exacts [(jSol_ht' (by simp [jM, e.2 K]) (by simpa [jAut])).two, .zero]
  --> this : |jOut (bJ b) (bO b g + i) - jVal (bJ b) (bO b g + i)| ≤ 64 * jTol (bJ b) (bO b g + i)
  simp [jOut_gram l K, B, e, mem_st.1 m] at this
  --> this : |jSol 2 (bJ b) 0 (jP (bJ b)) ![pair g i, pair g i] - jVal (bJ b) (bO b g + i)| ≤ 64 * jTol (bJ b) (bO b g + i)
  rw [Nat.unpair_pair, bNu, bNq, if_pos o, Real.sqrt_le_left (by nice), mul_pow, Real.sq_sqrt (by nice)]; grw [← this, ← le_abs_self, ← le_abs_self]
  --> ⊢ … ≤ (z ^ (g, i).1) ^ 2 * (jVal (bJ b) (bO b (g, i).1 + (g, i).2) + (jSol 2 (bJ b) 0 (jP (bJ b)) ![pair g i, pair g i] - jVal (bJ b) (bO b g + i)))
  simp [ev_cons, ev_nil, dlt, mem_st.1 m, jSol, jP, R, P, show jAut 2 (bJ b) = fun _ => aut b from funext fun s => by simp [jAut, B _ (Nat.mod_lt _ two_pos)]]; /-> ⊢ z ^ g * (z ^ g * sol (fun x => aut b) (aut b).d (ruW (bD b)) (ruE (bD b)) (fun c k => wPow (jW (bJ b) c k)) 0 (aut b).d ![pair g i, pair g i]) ≤ (z ^ g) ^ 2 * sol (fun x => aut b) (bD b) (ruW (bD b)) (ruE (bD b)) (fun c k => wPow (jW (bJ b) c k)) 0 (bD b) ![pair g i, pair g i] -/ fld [show (aut b).d = bD b from rfl]

theorem jSol_le (l : j < nJob) (K : jK j ≠ 0) (e : jM j = m) {a : Fin m → ℕ} (h : ∀ s, a s ∈ (jAut m j s).st 0) :
    letI N := jEps j * ∏ s : Fin m, jZp j (s % 2) (a s).unpair.1 * bNu (jB j (s % 2)) (a s).unpair.1 (a s).unpair.2
    ruEps (jR j) * |jSol m j 0 (jP j) a| ≤ N ∧ |mom (jAut m j) (iWt (jX j) (jK j)) 0 0 a - jSol m j 0 (jP j) a| ≤ N := by
  obtain ⟨R, B, S⟩ := (H.step j l).resolve_left K
  --> R : 13 ≤ jR j ∧ jR j < nRu;  B : ∀ s < 2, jB j s < nBlk;  S : ∀ c < 32, jSt j c 0 + jSt j c 1 ≤ 0.9
  have ⟨o, E⟩ := ru_ok R
  --> o : (rul (jR j)).OK
  --> E : ∀ k < 12, ∀ j_1 < ruP (jR j), |ruE (jR j) j_1 k - ruE (jR j) j_1 1 ^ k| ≤ ruEps (jR j) / 10000
  have p : 1 ≤ ruRho (jR j) ∧ 0 < ruEps (jR j) ∧ _ := o.par
  --> p : 1 ≤ ruRho (jR j) ∧ 0 < ruEps (jR j) ∧ (rul (jR j)).ε ≤ (rul (jR j)).η ∧ (rul (jR j)).η ≤ 1
  have this (c n) : 0 ≤ jMu j c n := by simpa [le_div_iff₀, show 0 < ruKa (jR j) by nice] using (ball_w (j := j) c n).nice.1
  have S' (c) (l : c < 32) : jSt j c 0 < 1 := by have : 0 ≤ jSt j c 1 := (by nice); linarith [S c l]
  choose n w ν using fun s : Fin m => aut_word (B (s % 2) (by omega)) (jR j) (Real.exp_pos (jZ j (s % 2)))
  --> n : Fin m → ℕ → (ℕ → ℝ) → ℝ
  --> w : ∀ (s : Fin m), (aut (jB j (↑s % 2))).Word (ruRho (jR j)) (n s) fun x => bM (jB j (↑s % 2)) (jR j) x / exp (jZ j (↑s % 2))
  --> ν : ∀ (s : Fin m), ∀ a ∈ (aut (jB j (↑s % 2))).st 0, n s 0 (dlt a) ≤ exp (jZ j (↑s % 2)) ^ (Nat.unpair a).1 * bNu (jB j (↑s % 2)) (Nat.unpair a).1 (Nat.unpair a).2
  have this (c) : 0 ≤ ∏ c ∈ Ico c 32, 1.03 / (1 - jSt j c 0) := prod_nonneg fun c l => have := S' c (mem_Ico.1 l).2; by nice
  have C := colloc (jAut m j) (iWt (jX j) (jK j)) (rul (jR j)) (ruE (jR j)) (fun c k => wPow (jW j c k)) _ (fun c => ∏ c ∈ Ico c 32, 1.03 / (1 - jSt j c 0)) w
    (fun s k l => E k (l.trans_le (bD_le _).2)) (V := fun c x n => hc * wOf (jX j) (jK j) (√(tt (jX j)) * cEx c x) (exp (-iG (jX j) c x)) n)
    (fun c l x h k => by simp only [iG_loc l h, (iG_loc (i := 0) l h).1, iWt]) (fun c _ n _ _ => ball_w c n) (fun c l => ⟨this c, ?_⟩) (by simp) (fun s => dlt (a s))
  · simp only [ev_dlt (Fintype.mem_piFinset.2 h), ← range_eq_Ico] at C
    --> C : |sol (jAut m j) (ruP (jR j)) (ruW (jR j)) (ruE (jR j)) (fun c k => wPow (jW j c k)) 0 (ruP (jR j)) a| ≤ (∏ x ∈ range 32, 1.03 / (1 - jSt j x 0)) * ∏ i, n i 0 (dlt (a i)) ∧ |mom (jAut m j) (iWt (jX j) (jK j)) 0 0 a - sol (jAut m j) (ruP (jR j)) (ruW (jR j)) (ruE (jR j)) (fun c k => wPow (jW j c k)) 0 (ruP (jR j)) a| ≤ ruEps (jR j) * ((∏ x ∈ range 32, 1.03 / (1 - jSt j x 0)) * ∏ i, n i 0 (dlt (a i)))
    have this (s) := (w s).nn
    --> this : ∀ (s : Fin m) (c : ℕ) (p : ℕ → ℝ), 0 ≤ n s c p
    grw [jSol, jP, C.1, C.2, prod_le_prod (by nice) fun s _ => ν s _ (h s), ← mul_assoc]; /-> ⊢ (ruEps (jR j) * ∏ x ∈ range 32, 1.03 / (1 - jSt j x 0)) * ∏ i, exp (jZ j (↑i % 2)) ^ (Nat.unpair (a i)).1 * bNu (jB j (↑i % 2)) (Nat.unpair (a i)).1 (Nat.unpair (a i)).2 ≤ … ∧ (ruEps (jR j) * ∏ x ∈ range 32, 1.03 / (1 - jSt j x 0)) * ∏ i, exp (jZ j (↑i % 2)) ^ (Nat.unpair (a i)).1 * bNu (jB j (↑i % 2)) (Nat.unpair (a i)).1 (Nat.unpair (a i)).2 ≤ … -/ exact ⟨le_rfl, le_rfl⟩
    --> ⊢ 0 ≤ ∏ x ∈ range 32, 1.03 / (1 - jSt j x 0)
    all_goals rw [range_eq_Ico]; nice
  --> c : ℕ;  l : c < 32
  --> ⊢ StepOK (fun B => (rul (jR j)).κ * wB (fun n => jMu j c n / ruKa (jR j)) B * ∏ i ∈ B, bM (jB j (↑i % 2)) (jR j) c / exp (jZ j (↑i % 2))) (∏ c ∈ Ico (c + 1) 32, 1.03 / (1 - jSt j c 0)) (∏ c ∈ Ico c 32, 1.03 / (1 - jSt j c 0))
  have e0 : jSt j c 0 = _ := (if_neg K).trans (if_pos rfl)
  --> e0 : jSt j c 0 = 5 * (jMu j c 1 * (↑(jM j) / 2 * (jSt.m j c 0 + jSt.n j c 0))) ^ 2
  refine ⟨_, jSt j c 1, fun u v => ?_, by rw [← e0, add_comm]; exact S c l, by rw [← e0, prod_eq_prod_Ico_succ_bot l]; have := S' c l; /-> this : jSt j c 0 < 1  ⊢ 1.03 * ∏ c ∈ Ico (c + 1) 32, 1.03 / (1 - jSt j c 0) ≤ (1.03 / (1 - jSt j c 0) * ∏ k ∈ Ico (c + 1) 32, 1.03 / (1 - jSt j k 0)) * (1 - jSt j c 0) -/ fld⟩
  --> u v : ℝ
  --> ⊢ (∑ B, … B * if #B = 1 then u else v) = jMu j c 1 * (↑(jM j) / 2 * (jSt.m j c 0 + jSt.n j c 0)) * u + jSt j c 1 * v
  subst e; clear * - p K; by_cases h : jK j = 8
  --> h : jK j = 8
  · rw [show jM j = 4 from if_pos h, sum_four]; simp [wB, jSt, h, jSt.m, jSt.n, show (rul (jR j)).κ = ruKa (jR j) from rfl]; field
  --> h : ¬jK j = 8
  rw [show jM j = 2 from if_neg h, show (univ : Finset (Finset (Fin 2))) = {∅, {0}, {1}, {0, 1}} by decide]; simp +decide [wB, jSt, h, K, jSt.m, jSt.n, show (rul (jR j)).κ = ruKa (jR j) from rfl]; field

theorem jForm_le (l : j < nJob) (K : jK j ≠ 0) (e : jM j = m) (o : q < jQ j) : ruEps (jR j) * |jForm m j q (jSol m j 0 (jP j)) vC| ≤ jErr j q - 64 * jTol j q ∧
    |jForm m j q (mom (jAut m j) (iWt (jX j) (jK j)) 0 0) vR - jForm m j q (jSol m j 0 (jP j)) vC| ≤ jErr j q - 64 * jTol j q := by
  obtain ⟨-, p, a, b⟩ : _ ∧ 0 < ruEps (jR j) ∧ ruEps (jR j) ≤ _ ∧ _ := (ru_ok ((H.step j l).resolve_left K).1).1.par
  --> p : 0 < ruEps (jR j);  a : ruEps (jR j) ≤ (rul (jR j)).η;  b : (rul (jR j)).η ≤ 1
  have ε := a.trans b
  --> ε : ruEps (jR j) ≤ 1
  have N (z) (u : z ∈ range (min (jL j q) 1 + 1)) (s : Fin m) : jNu j (jV j q s + z) (s % 2) (if s.1 = 0 then jL j q else 0) = ∑ a ∈ (jAut m j s).st 0,
      (|jVec j q z vC s a| + 2 / ruEps (jR j) * |jVec j q z vC s a - jVec j q z vR s a|) * (jZp j (s % 2) a.unpair.1 * bNu (jB j (s % 2)) a.unpair.1 a.unpair.2) := by
    have ⟨a, b⟩ := ((H.mag j l q o).resolve_left K).2 s (e ▸ s.2) z (mem_range.1 u)
    --> a : vB (jV j q ↑s + z) = jB j (↑s % 2);  b : (jV j q ↑s + z) % 32 < 22
    have : (if s.1 = 0 then jL j q else 0) < 64 := by unfold jL vL; /-> ⊢ (if ↑s = 0 then if jV j q 0 / 32 < 440 then 0 else (aN (jV j q 0 / 32 - 440) + 1) % 64 else 0) < 64 -/ split_ifs <;> omega
    simp only [jNu, vNu, a, b, jAut, sum_st, jVec, Nat.unpair_pair, ← mul_sub, abs_mul, qFall_eq this, if_true, one_ne_zero, if_false, sub_zero]
    pw g i; rw [abs_of_nonneg (a := ite ..) (by nice)]; /-> g : ℕ;  hg : g < bN (jB j (↑s % 2));  i : ℕ;  hi : i < bS (jB j (↑s % 2)) 0 g  ⊢ (long) -/ ring
  rw [jErr, add_sub_cancel_left, e]; unfold jForm; rw [← sum_sub_distrib]
  constructor <;> grw [abs_sum_le_sum_abs] <;> pw z <;> simp only [prod_range, N z (mem_range.2 hz), prod_univ_sum, ev, ← sum_sub_distrib] <;> grw [abs_sum_le_sum_abs] <;> pw a
  --> z : ℕ;  hz : z < min (jL j q) 1 + 1;  a : Fin m → ℕ
  --> ha : a ∈ Fintype.piFinset fun x => (jAut m j x).st 0
  --> ⊢ ruEps (jR j) * |(∏ x, jVec j q z vC (↑x) (a x)) * jSol m j 0 (jP j) a| ≤ jEps j * ∏ i, (|jVec j q z vC (↑i) (a i)| + 2 / ruEps (jR j) * |jVec j q z vC (↑i) (a i) - jVec j q z vR (↑i) (a i)|) * (jZp j (↑i % 2) (Nat.unpair (a i)).1 * bNu (jB j (↑i % 2)) (Nat.unpair (a i)).1 (Nat.unpair (a i)).2)
  all_goals
    have ⟨u, v⟩ := jSol_le l K e (Fintype.mem_piFinset.1 ha)
    rw [prod_mul_distrib, mul_left_comm (jEps j)]; generalize jEps j * _ = N at *; have := (abs_nonneg _).trans v
    grw [← prod_round _ _ _ (by grw [ε]; norm_num)]; generalize ∏ s, jVec j q z vC s.1 (a s) = P, ∏ s, jVec j q z vR s.1 (a s) = Q, jSol m j 0 (jP j) a = y, mom (jAut m j) _ 0 0 a = μ at *
  --> N : ℝ;  this : 0 ≤ N;  P Q y μ : ℝ;  u : ruEps (jR j) * |y| ≤ N;  v : |μ - y| ≤ N
  --> ⊢ ruEps (jR j) * |P * y| ≤ (|P| + 2 / ruEps (jR j) * |P - Q|) * N
  · rw [abs_mul]; /-> ⊢ ruEps (jR j) * (|P| * |y|) ≤ (|P| + 2 / ruEps (jR j) * |P - Q|) * N -/ lc |P| * u + 2 / ruEps (jR j) * |P - Q| * this
  --> N : ℝ;  this : 0 ≤ N;  P Q y μ : ℝ;  u : ruEps (jR j) * |y| ≤ N;  v : |μ - y| ≤ N
  --> ⊢ |Q * μ - P * y| ≤ (|P| + 2 / ruEps (jR j) * |P - Q|) * N
  grw [show Q * μ - P * y = P * (μ - y) - (P - Q) * (y + (μ - y)) by ring, abs_sub, abs_mul, abs_mul, abs_add_le, v]
  --> ⊢ |P| * N + |P - Q| * (|y| + N) ≤ (|P| + 2 / ruEps (jR j) * |P - Q|) * N
  linear_combination (norm := fld) |P - Q| / ruEps (jR j) * (u + N * ε)

theorem jOut_eq (l : j < nJob) (K : jK j ≠ 0) (o : q < jQ j) : jOut j q = jForm (jM j) j q (jSol _ j 0 (jP j)) vC := by
  have ⟨_, _, _, a, b, _⟩ := H.job j l
  --> left✝² : jI j 12 < nTask
  --> left✝¹ : tkI (jI j 12) 0 ≤ jI j 11 ∧ jI j 11 < tkI (jI j 12) 0 + tkN (jI j 12)
  --> left✝ : gpI (jI j 11) ≤ j ∧ j < gpI (jI j 11) + gpN (jI j 11);  a : jB j 0 = jB (gpI (jI j 11)) 0
  --> b : jR j = jR (gpI (jI j 11))
  --> right✝ : tkI (jI j 12) 3 = jM j ∧ jHt j + 200 ≤ 30 * tkI (jI j 12) 5 ∧ (jK j = 0 ∧ tkI (jI j 12) 5 = 200 ∧ jH j ≤ 20 ∨ (0 < jK j ∧ jK j < 9) ∧ tkI (jI j 12) 5 = 600)
  rw [jOut]; by_cases h : jK j = 8; swap; rw [show jM j = 2 from if_neg h]; /-> h : ¬jK j = 8  ⊢ (if 2 = 2 then pairJob.job.val (gpI (jI j 11)) j q else quadJob.val j q) = jForm 2 j q (jSol 2 j 0 (jP j)) vC -/ exact pairJob.job.val_eq ⟨a.symm, b.symm⟩ K q
  --> h : jK j = 8  ⊢ (if jM j = 2 then pairJob.job.val (gpI (jI j 11)) j q else quadJob.val j q) = …
  have ⟨a, b, c⟩ := (H.size j l).resolve_left h.not_lt
  --> a : jB j 1 = jB j 0;  b : ∀ q < jQ j, jL j q = 0;  c : ∀ c < 33, bOff (jB j 0) c (bN (jB j 0)) ≤ 40
  rw [show jM j = 4 from if_pos h]; /-> ⊢ (if 4 = 2 then pairJob.job.val (gpI (jI j 11)) j q else quadJob.val j q) = jForm 4 j q (jSol 4 j 0 (jP j)) vC -/ exact quadJob.val_eq (fun _ => c _ (by omega)) a (b q o)

theorem job_ok (l : j < nJob) (K : jK j ≠ 0) (o : q < jQ j) : |jForm (jM j) j q (mom (jAut _ j) (iWt (jX j) (jK j)) 0 0) vR - jVal j q| ≤ jErr j q := by
  grw [abs_sub_le _ (jOut j q), task_ok l o fun j l q o e => ?_, jOut_eq l K o, (jForm_le l K rfl o).2]; /-> ⊢ jErr j q - 64 * jTol j q + 64 * jTol j q ≤ jErr j q -/ simp
  --> l✝ : j✝ < nJob;  K : jK j✝ ≠ 0;  o✝ : q✝ < jQ j✝;  e : jK j = 0 ↔ jK j✝ = 0
  --> ⊢ Ht (2 ^ jHt j) (2 ^ if jK j✝ = 0 then 12000 else 400) (jOut j q)
  rw [if_neg K]; replace K := mt e.1 K; rw [jOut_eq l K o]; constructor
  --> K : ¬jK j = 0  ⊢ ∃ n, jForm (jM j) j q (jSol (jM j) j 0 (jP j)) vC * ↑(2 ^ jHt j) = ↑n
  · refine (Ht.sum .ofNat fun z _ _ => .finsum le_rfl fun a m => ((Ht.finprod (d := 2 ^ 256) (B := 2 ^ 500) fun s _ => ?_).hMul (jSol_ht' rfl (Fintype.mem_piFinset.1 m))).mono ⟨?_, le_rfl⟩).1
    --> z : ℕ;  x✝² : Nb (min (jL j q) 1 + 1 - 1) z;  x✝¹ : z < min (jL j q) 1 + 1;  a : Fin (jM j) → ℕ
    --> m : a ∈ Fintype.piFinset fun s => (jAut (jM j) j s).st 0;  s : Fin (jM j);  x✝ : s ∈ univ
    --> ⊢ Ht (2 ^ 256) (2 ^ 500) ((fun x => jVec j q z vC ↑x) s (a s))
    · have : (if s.1 = 0 then jL j q else 0) < 64 := by unfold jL vL; split_ifs <;> omega
      have g := (bS_lt (mem_st.1 ((a s).pair_unpair ▸ Fintype.mem_piFinset.1 m s))).le.trans (bN_le _).2
      --> g : (Nat.unpair (a s)).1 ≤ 31
      simp only [jVec, qFall_eq this, fall_eq]
      --> ⊢ Ht (2 ^ 256) (2 ^ 500) ((if (if ↑s = 0 then jL j q else 0) = 0 then 1 else ↑(((if ↑s = 0 then jL j q else 0) - 1).descFactorial (Nat.unpair (a s)).1)) * vC (jV j q ↑s + z) (Nat.unpair (a s)).1 (Nat.unpair (a s)).2)
      exact ((Ht.ofNat'.ite (.cast (m := 64 ^ 31) (by grw [Nb, Nat.descFactorial_le_pow, Nat.sub_le, this, g]; simp))).hMul (Ht.fxp.two (e := 256) (C := 123) (by unfold vU; omega))).mono (by decide +kernel)
    --> z : ℕ;  x✝¹ : Nb (min (jL j q) 1 + 1 - 1) z;  x✝ : z < min (jL j q) 1 + 1;  a : Fin (jM j) → ℕ
    --> m : a ∈ Fintype.piFinset fun s => (jAut (jM j) j s).st 0
    --> ⊢ (2 ^ 256) ^ #univ * 2 ^ (jHt j - jM j * 256) ∣ 2 ^ jHt j
    rw [← pow_mul, ← pow_add, card_fin, mul_comm, jHt, mul_add, Nat.add_sub_cancel, add_comm]
  --> K : ¬jK j = 0  ⊢ |jForm (jM j) j q (jSol (jM j) j 0 (jP j)) vC| ≤ ↑(2 ^ 400)
  have := (jForm_le l K rfl o).1.trans ((sub_le_self _ (by nice)).trans ((H.mag j l q o).resolve_left K).1)
  --> this : ruEps (jR j) * |jForm (jM j) j q (jSol (jM j) j 0 (jP j)) vC| ≤ ruEps (jR j) * 2 ^ 400
  rw [Nat.cast_pow]; /-> ⊢ |jForm (jM j) j q (jSol (jM j) j 0 (jP j)) vC| ≤ ↑2 ^ 400 -/ exact le_of_mul_le_mul_left this (ru_ok ((H.step j l).resolve_left K).1).1.par.2.1

/-- A number in an interval. -/
def Enc (z : ℂ) (x : ℝ) : Prop := |x - z.re| ≤ z.im

theorem has.enc {o K} (h : has o K a b) (m) (e : K ≠ 0 ∧ (if K = 8 then 4 else 2) = m ∧ clV K a b 0 < 32) : Enc (clm o K a b) (∑ z ∈ range (min (vL (32 * o)) 1 + 1),
    MoW (iWt o K) fun s : Fin m => vK (vB (32 * o + clV K a b s + z)) fun g i => qFall (if s.1 = 0 then vL (32 * o) else 0) g * vR (32 * o + clV K a b s + z) g i) := by
  obtain ⟨l, u, k, X, V⟩ := h; change |_ - jVal (j o K a b) (has.q o K a b)| ≤ jErr (j o K a b) (has.q o K a b)
  --> l : j o K a b < nJob;  u : q o K a b < jQ (j o K a b);  k : jK (j o K a b) = K
  --> X : K < 3 ∨ jX (j o K a b) = o
  --> V : ∀ s < jM (j o K a b), jV (j o K a b) (q o K a b) s = 32 * o + clV K a b s
  --> ⊢ |… - jVal (j o K a b) (q o K a b)| ≤ jErr (j o K a b) (q o K a b)
  generalize has.j o K a b = j, has.q o K a b = q at *; subst k; obtain ⟨K, rfl : jM j = m, e⟩ := e
  --> j q : ℕ;  l : j < nJob;  u : q < jQ j;  X : jK j < 3 ∨ jX j = o
  --> V : ∀ s < jM j, jV j q s = 32 * o + clV (jK j) a b s;  K : jK j ≠ 0;  e : clV (jK j) a b 0 < 32
  --> ⊢ |(∑ z ∈ range (min (vL (32 * o)) 1 + 1), MoW (iWt o (jK j)) fun s => vK (vB (32 * o + clV (jK j) a b ↑s + z)) fun g i => … * vR (32 * o + clV (jK j) a b ↑s + z) g i) - jVal j q| ≤ jErr j q
  have L : jL j q = vL (32 * o) := by rw [jL, V 0 (by grind [jM])]; /-> ⊢ vL (32 * o + clV (jK j) a b 0) = vL (32 * o) -/ simp [vL, Nat.mul_add_div, Nat.div_eq_of_lt e]
  have W : iWt (jX j) (jK j) = iWt o (jK j) := by obtain h | rfl := X; swap; rfl; ext; /-> h : jK j < 3;  x✝ : Pt  ⊢ iWt (jX j) (jK j) x✝¹ x✝ = iWt o (jK j) x✝¹ x✝ -/ interval_cases jK j <;> simp [iWt, wOf, wForm]
  convert job_ok l K u using 3; rw [jForm, ← L, W]; pw z
  --> z : ℕ;  hz : z < min (jL j q) 1 + 1
  --> ⊢ (MoW (iWt o (jK j)) fun s => vK … fun g i => qFall (if ↑s = 0 then jL j q else 0) g * …) = ev (fun x => (jAut (jM j) j x).st 0) (mom (jAut (jM j) j) (iWt o (jK j)) 0 0) fun x => jVec j q z vR ↑x
  refine .trans (congrArg _ (funext fun s => ?_)) (Mo_sum _ _ _ _ (jAut _ j · |>.ker 0))
  --> s : Fin (jM j)
  --> ⊢ (vK … …) = fun l => ∑ q_1 ∈ (jAut (jM j) j s).st 0, jVec j q z vR (↑s) q_1 * (jAut (jM j) j s).ker 0 q_1 l
  rw [← V s s.2, (((H.mag j l q u).resolve_left K).2 s s.2 z hz).1]; /-> ⊢ (vK (jB j (↑s % 2)) fun g i => … * vR (jV j q ↑s + z) g i) = … -/ rfl

end

section -- Pow
/-! Sums of powers of splines. -/
open ComplexConjugate
open Nat (factorial pair)
variable {M : Type} [AddCommMonoid M] {a b c d g h i k l m n p t u v N P Q : ℕ} {x : Pt}

/-- The kernel with the number `v`, and the vector with the role `r` in the mode `u`. -/
def vk (v : ℕ) := vK (vB v) (vR v)
def uV (N u r : ℕ) : V N := lv N (vk (mv u r)) + Complex.I • lv N (vk (mv u r + 1))
def side (τ : Op N) (a : ℕ) : V N := if a < 2 then τ s0 else J0 (τ (τ s0))
def tauP (N d g u : ℕ) : Op N := ∑ p ∈ range (sR g), sC g u p • tpw N (spline.mu (sV g + p) d)

theorem mv_div {r z} (h : r < 16 ∧ z < 2) : (mv u r + z) / 32 = 440 + u ∧ (mv u r + z) % 32 / 2 = r ∧ (mv u r + z) % 2 = z := by unfold mv; /-> ⊢ (32 * (440 + u) + 2 * r + z) / 32 = 440 + u ∧ (32 * (440 + u) + 2 * r + z) % 32 / 2 = r ∧ (32 * (440 + u) + 2 * r + z) % 2 = z -/ omega
theorem vB_mv {r z} (h : autoParam (r < 16 ∧ z < 2) Nat.dfold._auto_1) : vB (mv u r + z) = uB (aN u) r := by simp [vB, mv_div h]
theorem vR_mv {r z} (h : autoParam (r < 16 ∧ z < 2) Nat.dfold._auto_1) : vR (mv u r + z) g i = if z = 0 then (uR u r g i).re else (uR u r g i).im := by simp [vR, mv_div h]
theorem vR_data {r z} (h : 6 ≤ r ∧ r < 10 ∧ z < 2 ∧ g ≤ aN u) : vR (mv u r + z) g i = vD (mv u r + z) g i := by
  rw [vR_mv, show uR u r g i = uD u r g i by rw [uR, if_neg, if_neg, if_neg, if_neg, if_pos] <;> omega]; /-> ⊢ (if z = 0 then (uD u r g i).re else (uD u r g i).im) = vD (mv u r + z) g i -/ obtain rfl | rfl : z = 0 ∨ z = 1 := (by omega) <;> rfl

theorem inner_tp_lv {φ f} (_ : autoParam (Nice φ) cfc_id._auto_1) (h : autoParam (Tmp₁ f) cfc_id._auto_1) :
    ⟪tp fun _ => φ, lv N f⟫ = (∑ j ∈ range (N + 1), N.choose j * (φ 1 ^ (N - j) * ip j (chr φ) f) : ℝ) := by
  unfold ip; rw [lv, inner_vec (b := h.box N), ← iid_bl]; /-> ⊢ ↑(↑(bx N) fun x => (∏ i, (fun x => φ) i (x i)) * f (keep (fun x => 0 < x.l) (List.ofFn x))) = ↑(↑(iid bl N) fun l => chr φ l * f (keep (fun x => 0 < x.l) l)) -/ simp [iid, chr_ofFn]
theorem ip_vK {φ v} (_ : autoParam (Nice φ) cfc_id._auto_1) : ip k (chr φ) (vK b v) = factorial k * ∑ i ∈ range (bS b 0 k), v k i * ord k 0 fun x => (∏ j, φ (x j)) * (aut b).ker 0 (pair k i) (.ofFn x) := by
  rw [ip, ord_sy]; pw x; rw [vK_eq, List.length_ofFn, chr_ofFn]; pw i; /-> x : Fin k → Pt;  i : ℕ;  hi : i < bS b 0 k  ⊢ ↑k.factorial * ((∏ i, φ (x i)) * (v k i * …)) = ↑k.factorial * (v k i * ((∏ j, φ (x j)) * (aut b).ker 0 (pair k i) (List.ofFn x))) -/ ring

@[simp] theorem mCnt_id : mCnt 1 n = n := by induction n <;> simp_all [mCnt_succ]
theorem sum_mCnt (f : ℕ → ℕ → M) : ∑ P ∈ range (mCnt (k + 1) n), f (mDeg (k + 1) P) (mTl (k + 1) P) = ∑ d ∈ range n, ∑ r ∈ range (mCnt k (d + 1)), f d r := by
  induction n; /-> ⊢ ∑ P ∈ range (mCnt (k + 1) 0), f (mDeg (k + 1) P) (mTl (k + 1) P) = ∑ d ∈ range 0, ∑ r ∈ range (mCnt k (d + 1)), f d r -/ simp
  --> a✝ : ∑ P ∈ range (mCnt (k + 1) n✝), f (mDeg (k + 1) P) (mTl (k + 1) P) = ∑ d ∈ range n✝, ∑ r ∈ range (mCnt k (d + 1)), f d r
  --> ⊢ ∑ P ∈ range (mCnt (k + 1) (n✝ + 1)), f (mDeg (k + 1) P) (mTl (k + 1) P) = ∑ d ∈ range (n✝ + 1), ∑ r ∈ range (mCnt k (d + 1)), f d r
  rw [mCnt_succ, sum_range_add, sum_range_succ]; /-> ⊢ ∑ x ∈ range (mCnt (k + 1) n✝), f (mDeg (k + 1) x) (mTl (k + 1) x) + ∑ x ∈ range (mCnt k (n✝ + 1)), f (mDeg (k + 1) (mCnt (k + 1) n✝ + x)) (mTl (k + 1) (mCnt (k + 1) n✝ + x)) = ∑ x ∈ range n✝, ∑ r ∈ range (mCnt k (x + 1)), f x r + ∑ r ∈ range (mCnt k (n✝ + 1)), f n✝ r -/ congr! 3 with r m <;> simp [mDeg_cons, mTl_cons, mem_range.1 m]
theorem sum_tri (f : ℕ → ℕ → M) (h : ∀ p q, f p q = f q p) : ∑ p ∈ range n, ∑ q ∈ range n, f p q = ∑ p ∈ range n, ∑ q ∈ range (p + 1), (if q = p then 1 else 2) • f p q := by
  induction n with
  --> ⊢ ∑ p ∈ range 0, ∑ q ∈ range 0, f p q = ∑ p ∈ range 0, ∑ q ∈ range (p + 1), (if q = p then 1 else 2) • f p q
  | zero => simp
  --> ih : ∑ p ∈ range n, ∑ q ∈ range n, f p q = ∑ p ∈ range n, ∑ q ∈ range (p + 1), (if q = p then 1 else 2) • f p q
  --> ⊢ ∑ p ∈ range (n + 1), ∑ q ∈ range (n + 1), f p q = ∑ p ∈ range (n + 1), …
  | succ n ih => rw [eq_comm, sum_range_succ, ← ih]; simp +contextual [sum_range_succ, sum_add_distrib, fun x (h : x ∈ range n) => (mem_range.1 h).ne, two_nsmul, h _ n]; /-> ⊢ ∑ p ∈ range n, ∑ q ∈ range n, f p q + (∑ x ∈ range n, f n x + ∑ x ∈ range n, f n x + f n n) = ∑ p ∈ range n, ∑ q ∈ range n, f p q + ∑ x ∈ range n, f n x + (∑ x ∈ range n, f n x + f n n) -/ abel

theorem Nb.mCnt (h : Nb m n) (l : Nb d k) : Nb ((m + 1) ^ d) (mCnt k n) := by
  have this (k) : ∀ n ≤ m, _root_.mCnt k n ≤ (m + 1) ^ k := by
    induction k with
    --> l : Nb d k  ⊢ ∀ n ≤ m, _root_.mCnt 0 n ≤ (m + 1) ^ 0
    | zero => simp
    --> ih : ∀ n ≤ m, _root_.mCnt k n ≤ (m + 1) ^ k  ⊢ ∀ n ≤ m, _root_.mCnt (k + 1) n ≤ (m + 1) ^ (k + 1)
    | succ k ih => intro n h; have := @sum_mCnt _ _ k n fun _ _ => 1; simp at this; grw [this, sum_le_sum fun _ _ => ih _ (by grind)]; simp [pow_succ']; /-> h✝ : Nb m n✝;  h : n ≤ m;  this : _root_.mCnt (k + 1) n = ∑ x ∈ range n, _root_.mCnt k (x + 1)  ⊢ n ≤ m + 1 -/ omega
  exact (this k n h).trans (Nat.pow_le_pow_right (by simp) l)
protected theorem Nb.ite {p : Prop} {_ : Decidable p} : Nb a m → Nb b n → Nb (max a b) (if p then m else n) := by grind [Nb]
theorem Ht.qVec : Ht (2 ^ 256) (2 ^ 123) (qVec v k i) := Ht.fxp.two (by unfold vU; /-> ⊢ (vI v 3 + vSh v k + if v / 32 < 440 then min (2 * k) 30 else 0) % 256 ≤ 256 ∧ 2 * 61 + 1 - (vI v 3 + vSh v k + if v / 32 < 440 then min (2 * k) 30 else 0) % 256 ≤ 123 -/ omega)
theorem Ht.sCo : Ht (2 ^ 54) (2 ^ 8) (sCo p c l) := Ht.zz.shift le_rfl

namespace powJob
instance : NeZero (D d a) := ⟨by simp [D]⟩
theorem D_eq : D d a - 1 + 1 = D d a := Nat.sub_add_cancel NeZero.one_le
theorem hq_eq : hq = hc / 2 := by norm_num [hq, qL, hcA, hcB, hc]
namespace job
def φ (d a g P : ℕ) (x : Pt) := if a < 2 then sF (B a g P) (D d a - 1) (nn d a g P) x else rF (B a g P) (D d a - 1) (nn d a g P) L0 x
theorem φ.nice : Nice (φ d a g P) := by nice
variable (o : a < 4 ∧ (d ≤ 4 ∧ N ≤ 29 ∨ d ≤ 11 ∧ N ≤ 7))
include o

theorem D_le : D d a ≤ 2 * (d + 1) := by rw [D, mul_comm]; gcongr; /-> ⊢ a / 2 + 1 ≤ 2 -/ omega
theorem φ_one : φ d a g P 1 = bin d a g P := by
  have := D_le o
  --> this : D d a ≤ 2 * (d + 1)
  simp only [φ, sF, rF, Pt.one_l, lt_irrefl, if_false, mF_top, bin, hq_eq]; congr 3; pw e k; rw [qTp, qIFac_eq]; /-> e : ℕ;  he : e < 32;  k : ℕ;  hk : k < D d a - 1  ⊢ nn d a g P e k * sTp (64 - 2 * e) (k + 1) = nn d a g P e k * (↑(64 - 2 * e) ^ (k + 1) * (↑(k + 1).factorial)⁻¹) -/ rfl
theorem φ_cell (l : c < 32) (h : inCell c x) : φ d a g P x = ∑ l ∈ range (D d a), V d a g (P * X d a + (c * D d a + l)) * loc c x ^ l := by
  have := D_le o
  --> this : D d a ≤ 2 * (d + 1)
  simp only [φ, sF_cell l h, D_eq, fun l => show P * X d a + (c * D d a + l) = ix (D d a) (ix 32 P c) l by simp only [ix, X]; /-> ⊢ P * (32 * D d a) + (c * D d a + l) = (P * 32 + c) * D d a + l -/ ring]
  --> ⊢ (if a < 2 then ∑ x_1 ∈ range (D d a), sCell (D d a) (sJc (B a g P) 1 (nn d a g P)) sTp c x_1 * loc c x ^ x_1 else ∑ x_1 ∈ range (D d a), sCell (D d a) (sJc (B a g P) (-1) (nn d a g P)) sTp (31 - c) x_1 * (-loc c x) ^ x_1) = ∑ x_1 ∈ range (D d a), V d a g (ix (D d a) (ix 32 P c) x_1) * loc c x ^ x_1
  split <;> pw k <;> simp only [V, ix_div, ix_mod, *, if_true, if_false, cell, sCell] <;> pw (j : range (D d a - k)) (e : range (_ + 1)) <;> rw [qTp, qIFac_eq, qIFac_eq, job.JJ, qInv, sinv_eq, hq_eq]
  --> h✝ : a < 2;  k : ℕ;  hk : k < D d a;  j : ℕ;  hj : j < D d a - k;  e : ℕ;  he : e < c + 1
  --> ⊢ sJc (B a g P) 1 (nn d a g P) e (j + k) * sTp (2 * (c - e) + 1) j * sTp 1 k * loc c x ^ k = (sPot (hc / 2) (B a g P) (nn d a g P) e (j + k) * (↑2)⁻¹ + (-1) ^ (a / 2) * nn d a g P e (j + k)) * (↑(2 * (c - e) + 1) ^ j * (↑j.factorial)⁻¹) * (↑k.factorial)⁻¹ * loc c x ^ k
  · rw [show a / 2 = 0 by omega]; /-> ⊢ … = (… + (-1) ^ 0 * nn d a g P e (j + k)) * … * (↑k.factorial)⁻¹ * loc c x ^ k -/ fld [sTp, sJc, Nat.cast_one, one_pow]
  --> h✝ : ¬a < 2;  k : ℕ;  hk : k < D d a;  j : ℕ;  hj : j < D d a - k;  e : ℕ;  he : e < 31 - c + 1
  --> ⊢ sJc (B a g P) (-1) (nn d a g P) e (j + k) * sTp (2 * (31 - c - e) + 1) j * sTp 1 k * (-loc c x) ^ k = (-1) ^ k * ((sPot (hc / 2) (B a g P) (nn d a g P) e (j + k) * (↑2)⁻¹ + (-1) ^ (a / 2) * nn d a g P e (j + k)) * (↑(2 * (31 - c - e) + 1) ^ j * (↑j.factorial)⁻¹) * (↑k.factorial)⁻¹) * loc c x ^ k
  rw [show a / 2 = 1 by omega, neg_pow]; /-> ⊢ … * ((-1) ^ k * loc c x ^ k) = (-1) ^ k * ((… + (-1) ^ 1 * nn d a g P e (j + k)) * … * (↑k.factorial)⁻¹) * loc c x ^ k -/ fld [sTp, sJc, Nat.cast_one, one_pow]

theorem bl_φ : bl (fun x => φ d a g P x * φ d a g Q x) = bin d a g P * bin d a g Q + ∑ y ∈ range 4, term.part d a g P (y * (8 * D d a)) (Q * X d a + y * (8 * D d a)) := by
  have := D_le o
  --> this : D d a ≤ 2 * (d + 1)
  simp only [term.part, add_assoc]
  --> ⊢ … = bin d a g P * bin d a g Q + ∑ y ∈ range 4, ∑ x ∈ range (8 * D d a), term.du d a g P (y * (8 * D d a) + x) * V d a g (Q * X d a + (y * (8 * D d a) + x))
  rw [bl_apply, φ_one o, φ_one o, ← sum_ix fun x => term.du d a g P x * V d a g (Q * X d a + x), ← mul_assoc, sum_ix,
    dl_cells (fun c x => (∑ l ∈ _, V d a g (P * X d a + (c * D d a + l)) * x ^ l) * ∑ l ∈ _, V d a g (Q * X d a + (c * D d a + l)) * x ^ l) fun c l x h => by rw [φ_cell o l h, φ_cell o l h],
    ab_congr (g := fun _ => 0) fun x h => by simp [φ, sF, rF, h.not_ge, L0.pos.trans h, sEv_neg, h], SM.e_zero, add_zero]
  --> ⊢ (bin d a g P * bin d a g Q + ∑ c ∈ range 32, ↑dl fun x => ind (inCell c x) * ((∑ l ∈ range (D d a), V d a g (P * X d a + (c * D d a + l)) * loc c x ^ l) * ∑ l ∈ range (D d a), V d a g (Q * X d a + (c * D d a + l)) * loc c x ^ l)) = bin d a g P * bin d a g Q + ∑ i ∈ range (4 * 8), ∑ j ∈ range (D d a), term.du d a g P (i * D d a + j) * V d a g (Q * X d a + (i * D d a + j))
  congr 1; pw c; rw [dl_poly hc, sum_comm]; pw k; rw [term.du, ← ix.eq_1 _ c k, ix_div hk, ix_mod hk]; pw l
  --> c : ℕ;  hc : c < 32;  k : ℕ;  hk : k < D d a;  l : ℕ;  hl : l < D d a
  --> ⊢ (_root_.hc / 2 * if (l + k) % 2 = 0 then … * V d a g (Q * X d a + ix (D d a) c k) * (2 / ↑(l + k + 1)) else 0) = term.ph d a g P (c * D d a + l) * qMom (2 * (k + l)) * V d a g (Q * X d a + ix (D d a) c k)
  rw [term.ph, hq_eq, qMom, qInv, sinv_eq, add_comm l, show 2 * (k + l) % 4 = 2 * ((k + l) % 2) by omega]
  --> ⊢ (_root_.hc / 2 * if (k + l) % 2 = 0 then … * (2 / ↑(k + l + 1)) else 0) = _root_.hc / 2 * V d a g (P * X d a + (c * D d a + l)) * ((↑(2 * (k + l) / 2 + 1))⁻¹ * ↑(if 2 * (k + l) % 2 = 1 then 1 else 2 - 2 * ((k + l) % 2))) * …
  obtain h | h := (k + l).mod_two_eq_zero_or_one <;> simp [h]; /-> h : (k + l) % 2 = 0  ⊢ _root_.hc / 2 * (… * (2 / (↑k + ↑l + 1))) = … * ((↑k + ↑l + 1)⁻¹ * 2) * … -/ ring

theorem get_eq (l : k < N + 1) (h : i < rk N a k) : term.get N d a g P 0 k 0 i = ord k 0 fun x => (∏ j, φ d a g P (x j)) * (aut (bk N a 0)).ker 0 (pair k i) (.ofFn x) := by
  obtain ⟨_, _, H⟩ : ∃ e B, ∀ x, Ht e B (term.ph d a g P x) := by have := Nb.of 3 a; have := Nb.of 11 d; constructor; constructor; intro; /-> this✝ : Nb 3 a;  this : Nb 11 d  ⊢ Ht ?w✝ ?h.w (term.ph d a g P x✝) -/ focus loop Ht Nb
  refine (words.run.get_eq (fun _ _ => ⟨NeZero.pos _, one_pos, ?_, fun _ _ _ _ _ _ => H _⟩) ⟨one_pos, l⟩ (by simp) h).trans ?_
  --> x✝ : x✝¹ < 1  ⊢ 1 + N * (D d a + 11) < 1024
  · grw [D_le o]; /-> ⊢ 1 + N * (2 * (d + 1) + 11) < 1024 -/ obtain h | h := o.2 <;> grw [h.1, h.2] <;> simp
  --> ⊢ Polynomial.eval (-1) (wY (bk N a 0) (D d a) (fun x x_1 x_2 => term.ph d a g P (x_1 * D d a + x_2)) 32 k 0 i) = …
  simpa [flp] using wY_eq (b := bk N a 0) (dw := D d a) (ph := fun _ e l => term.ph d a g P (e * D d a + l)) (D := 1) (m := 0) (φ := fun _ => φ d a g P)
    (fun _ z c l x h _ => by rw [φ_cell o l h, Nat.lt_one_iff.1 z, add_zero]; pw k; rw [term.ph, hq_eq, mul_assoc]) (by nice) le_rfl (by simp) h 0

theorem side_eq (l : u < sM g) : side (tauP N d g u) a = ∑ P ∈ range (nP a g), Complex.mk (C a g (P * job.M g + u * 2)) (C a g (P * job.M g + (u * 2 + 1))) • tp fun _ => φ d a g P := by
  have e (p) : job.n d g p = spline.n (sV g + p) d := funext₂ fun _ _ => sum_congr rfl fun l h => by
    --> p l : ℕ;  h : l ∈ range d
    --> ⊢ (fun l m => qBin l m * qFac m) l x✝ * ((-1) ^ (l - x✝) * sCo (sV g + p) x✝¹ l - if x✝¹ = 0 then 0 else sCo (sV g + p) (x✝¹ - 1) l) = fall l x✝ * ((-1) ^ (l - x✝) * sCo (sV g + p) x✝¹ l - if x✝¹ = 0 then 0 else sCo (sV g + p) (x✝¹ - 1) l)
    beta_reduce; rw [qBin_eq (by grind), fall_eq, Nat.descFactorial_eq_factorial_mul_choose]; /-> ⊢ ↑(l.choose x✝) * qFac x✝ * … = ↑(x✝.factorial * l.choose x✝) * … -/ simp [mul_comm]
  have : u * 2 < job.M g ∧ u * 2 + 1 < job.M g := by rw [job.M]; /-> ⊢ u * 2 < 2 * sM g ∧ u * 2 + 1 < 2 * sM g -/ omega
  simp only [← ix.eq_1 (job.M g), C, ix_div, ix_mod, this]; unfold side φ nn B; by_cases h : a < 2 <;> simp only [h, if_true, if_false]
  --> h : a < 2
  --> ⊢ (tauP N d g u) s0 = ∑ x ∈ range (nP a g), { re := c g x (u * 2), im := c g x (u * 2 + 1) } • tp fun x_1 x_2 => sF (be g x) (D d a - 1) (fun e m => n d g x e m) x_2
  · have : a / 2 = 0 := by omega
    simp [tauP, nP, R, D, (tpw_ok _).2.1, spline.spl.2, *, sC, job.c, Nat.add_div]; /-> ⊢ (∑ x ∈ range (sR g), { re := sCf g u x 0, im := sCf g u x 1 } • tp fun x_1 x_2 => sF (spline.be (sV g + x) d) d (spline.n (sV g + x) d) x_2) = ∑ x ∈ range (sR g), { re := sCf g u x 0, im := sCf g u x 1 } • tp fun x_1 x_2 => sF (be g x) d (fun e m => spline.n (sV g + x) d e m) x_2 -/ rfl
  --> h : ¬a < 2
  --> ⊢ J0 ((tauP N d g u) ((tauP N d g u) s0)) = ∑ x ∈ range (nP a g), { re := cc g (fst a x) (snd a x) (u * 2 / 2) (u * 2 % 2), im := cc g (fst a x) (snd a x) ((u * 2 + 1) / 2) ((u * 2 + 1) % 2) } • tp fun x_1 x_2 => rF (be g (fst a x) * be g (snd a x)) (D d a - 1) (fun e m => conv d g (fst a x) (snd a x) e m) L0 x_2
  have : a / 2 = 1 := by omega
  have f (p q) : conv d g p q = sConv (be g p) (be g q) d (job.n d g p) (job.n d g q) := by ext; simp only [conv, J, qInv, sinv_eq, Nat.reduceLT, hq_eq, pow_one, pow_zero]; /-> ⊢ (be g p * n d g q x✝¹ x✝ + ∑ x ∈ range (d + 1), if x ≤ x✝ ∧ x✝ ≤ x + d then ∑ x_1 ∈ range (x✝¹ + 1), (sPot (hc / 2) (be g p) (n d g p) x_1 x * (↑2)⁻¹ + 1 * n d g p x_1 x) * (sPot (hc / 2) (be g q) (n d g q) (x✝¹ - x_1) (x✝ - x) * (↑2)⁻¹ + -1 * n d g q (x✝¹ - x_1) (x✝ - x)) else 0) = sConv (be g p) (be g q) d (n d g p) (n d g q) x✝¹ x✝ -/ rfl
  have T (p) := (@tpw_ok N _).1 _ (@spline.bnd d (sV g + p))
  --> T : ∀ (p : ℕ), TV (tpw N (spline.mu (sV g + p) d)) (spline.tv (sV g + p) d ^ N)
  trans ∑ p ∈ range (sR g), ∑ q ∈ range (sR g), conj (sC g u q * sC g u p) • J0 (tpw N (spline.mu (sV g + p) d) (tpw N (spline.mu (sV g + q) d) s0))
  --> ⊢ … = ∑ p ∈ range (sR g), ∑ q ∈ range (sR g), (starRingEnd ℂ) (sC g u q * sC g u p) • J0 ((tpw N (spline.mu (sV g + p) d)) ((tpw N (spline.mu (sV g + q) d)) s0))
  · rw [sum_comm]; /-> ⊢ … = ∑ y ∈ range (sR g), ∑ x ∈ range (sR g), (starRingEnd ℂ) (sC g u y * sC g u x) • J0 ((tpw N (spline.mu (sV g + x) d)) ((tpw N (spline.mu (sV g + y) d)) s0)) -/ simp [tauP, J0, smul_sum, smul_smul]
  --> ⊢ ∑ p ∈ range (sR g), ∑ q ∈ range (sR g), (starRingEnd ℂ) (sC g u q * sC g u p) • J0 ((tpw N (spline.mu (sV g + p) d)) ((tpw N (spline.mu (sV g + q) d)) s0)) = …
  rw [sum_tri _ fun p q => by rw [mul_comm, (T p).comm (T q)], nP, this]; conv_lhs => enter [2, p, 1, 1]; rw [← @mCnt_id (p + 1)]
  --> ⊢ ∑ p ∈ range (sR g), ∑ q ∈ range (mCnt 1 (p + 1)), (if q = p then 1 else 2) • … = ∑ x ∈ range (mCnt (1 + 1) (R g)), …
  rw [← sum_mCnt]; refine sum_congr rfl fun P _ => ?_
  --> P : ℕ;  x✝ : P ∈ range (mCnt (1 + 1) (R g))  ⊢ (long)
  rw [spline.spl.sq spline.spl, ← smul_assoc]; congr 1
  --> ⊢ (if mTl (1 + 1) P = mDeg (1 + 1) P then 1 else 2) • (starRingEnd ℂ) (sC g u (mTl (1 + 1) P) * sC g u (mDeg (1 + 1) P)) = { re := cc g (fst a P) (snd a P) (u * 2 / 2) (u * 2 % 2), im := cc g (fst a P) (snd a P) ((u * 2 + 1) / 2) ((u * 2 + 1) % 2) }
  · simp [cc, fst, snd, this, job.c, sC, Nat.add_div, Complex.ext_iff]; split <;> simp <;> constructor <;> ring
  --> ⊢ (tp fun x => rF (spline.be (sV g + mDeg (1 + 1) P) d * spline.be (sV g + mTl (1 + 1) P) d) (2 * d + 1) (sConv (spline.be (sV g + mDeg (1 + 1) P) d) (spline.be (sV g + mTl (1 + 1) P) d) d (spline.n (sV g + mDeg (1 + 1) P) d) (spline.n (sV g + mTl (1 + 1) P) d)) L0) = tp fun x x_1 => rF (be g (fst a P) * be g (snd a P)) (D d a - 1) (fun e m => conv d g (fst a P) (snd a P) e m) L0 x_1
  rw [show D d a - 1 = 2 * d + 1 by rw [D, this]; omega]; simp only [*, fst, snd]; /-> ⊢ … = tp fun x x_1 => rF (be g (mDeg (1 + 1) P) * be g (mTl (1 + 1) P)) (2 * d + 1) (fun e m => sConv (be g (mDeg (1 + 1) P)) (be g (mTl (1 + 1) P)) d (spline.n (sV g + mDeg (1 + 1) P) d) (spline.n (sV g + mTl (1 + 1) P) d) e m) L0 x_1 -/ rfl

theorem sum_term (H : ∀ u < sM g, sU g + u < nAct ∧ aN (sU g + u) = N) [K : VecN] : ∑ P ∈ range (nP a g), term N d a g P =
    ∑ u ∈ range (sM g), sWt g u a * ((if a % 2 = 0 then ‖side (tauP N d g u) a‖ ^ 2 else 0) - 2 * ⟪side (tauP N d g u) a, uV N (sU g + u) (6 + a)⟫.re) := by
  have S (f : ℕ → ℝ) : ∑ u ∈ range (job.M g), f u = ∑ u ∈ range (sM g), (f (u * 2) + f (u * 2 + 1)) := by simp [job.M, mul_comm 2, sum_ix, sum_range_succ]
  simp only [term, mul_sub, sum_sub_distrib]; congr 1
  --> ⊢ (∑ x ∈ range (nP a g), if a % 2 = 0 then ∑ Q ∈ range (x + 1), term.gram N d a g x Q else 0) = ∑ x ∈ range (sM g), sWt g x a * if a % 2 = 0 then ‖side (tauP N d g x) a‖ ^ 2 else 0
  · split; swap; /-> h✝ : ¬a % 2 = 0  ⊢ ∑ x ∈ range (nP a g), 0 = ∑ x ∈ range (sM g), sWt g x a * 0 -/ simp
    --> h✝ : a % 2 = 0
    --> ⊢ ∑ x ∈ range (nP a g), … = ∑ x ∈ range (sM g), sWt g x a * ‖side (tauP N d g x) a‖ ^ 2
    simp only [term.gram, ← bl_φ o, mul_assoc (Nat.cast _), ← nsmul_eq_mul, smul_mul_assoc]
    --> ⊢ ∑ x ∈ range (nP a g), ∑ Q ∈ range (x + 1), (if Q = x then 1 else 2) • ((∑ u ∈ range (M g), term.AC a g x u * C a g (Q * M g + u)) * (↑bl fun x_1 => φ d a g x x_1 * φ d a g Q x_1) ^ N) = …
    rw [← sum_tri _ fun P Q => by congr 1; pw u; apply mul_right_comm; simp only [mul_comm]]; simp only [S]; pw (u : range (sM g))
    --> u : ℕ;  hu : u < sM g
    --> ⊢ ∑ x ∈ range (nP a g), ∑ x_1 ∈ range (nP a g), (term.AC a g x (u * 2) * C a g (x_1 * M g + u * 2) + term.AC a g x (u * 2 + 1) * C a g (x_1 * M g + (u * 2 + 1))) * (↑bl fun x_2 => φ d a g x x_2 * φ d a g x_1 x_2) ^ N = sWt g u a * ‖side (tauP N d g u) a‖ ^ 2
    nsimp [V.norm_sq, side_eq o hu, sum_inner, inner_sum, inner_smul_left, inner_smul_right, inner_tp, mul_sum, Complex.re_sum]; rw [sum_comm (s := range _)]; pw P Q
    --> P : ℕ;  hP : P < nP a g;  Q : ℕ;  hQ : Q < nP a g
    --> ⊢ (term.AC a g Q (u * 2) * C a g (P * M g + u * 2) + term.AC a g Q (u * 2 + 1) * C a g (P * M g + (u * 2 + 1))) * (↑bl fun x => φ d a g Q x * φ d a g P x) ^ N = sWt g u a * ({ re := C a g (P * M g + u * 2), im := C a g (P * M g + (u * 2 + 1)) } * ((starRingEnd ℂ) { re := C a g (Q * M g + u * 2), im := C a g (Q * M g + (u * 2 + 1)) } * ↑(∏ i, ↑bl fun x => φ d a g Q x * φ d a g P x))).re
    simp [term.AC, A, Nat.add_div, -Complex.ofReal_pow]; /-> ⊢ (sWt g u a * C a g (Q * M g + u * 2) * C a g (P * M g + u * 2) + sWt g u a * C a g (Q * M g + (u * 2 + 1)) * C a g (P * M g + (u * 2 + 1))) * … = sWt g u a * (C a g (P * M g + u * 2) * (C a g (Q * M g + u * 2) * (↑bl fun x => φ d a g Q x * φ d a g P x) ^ N) + C a g (P * M g + (u * 2 + 1)) * (C a g (Q * M g + (u * 2 + 1)) * (↑bl fun x => φ d a g Q x * φ d a g P x) ^ N)) -/ ring
  --> ⊢ ∑ x ∈ range (nP a g), 2 * ∑ k ∈ range (N + 1), qBin N k * qFac k * bin d a g x ^ (N - k) * ∑ i ∈ range (rk N a k), term.ov N d a g x k i = ∑ x ∈ range (sM g), sWt g x a * (2 * ⟪side (tauP N d g x) a, uV N (sU g + x) (6 + a)⟫.re)
  trans ∑ P ∈ range (nP a g), ∑ u ∈ range (job.M g), 2 * term.AC a g P u * ⟪tp fun _ => φ d a g P, lv N (vk (mv (sU g + u / 2) (6 + a) + u % 2))⟫.re
  --> ⊢ … = ∑ P ∈ range (nP a g), ∑ u ∈ range (M g), 2 * term.AC a g P u * ⟪tp fun x => φ d a g P, lv N (vk (mv (sU g + u / 2) (6 + a) + u % 2))⟫.re
  · unfold term.ov; pw P (u : range (job.M g))
    --> P : ℕ;  hP : P < nP a g;  u : ℕ;  hu : u < M g
    --> ⊢ 2 * ∑ k ∈ range (N + 1), qBin N k * qFac k * bin d a g P ^ (N - k) * ∑ i ∈ range (rk N a k), term.AC a g P u * vtab N a g (term.ov.p N a g k i + u) * term.get N d a g P 0 k 0 i = …
    have ⟨l, e⟩ := H (u / 2) (Nat.div_lt_of_lt_mul hu)
    --> l : sU g + u / 2 < nAct;  e : aN (sU g + u / 2) = N
    have b : vB (mv (sU g + u / 2) (6 + a) + u % 2) = bk N a 0 := by rw [vB_mv, e, uB, if_neg (by omega), bk]; congr 1; /-> ⊢ (if 6 + a < 6 then (6 + a) / 2 - 1 else if 6 + a < 10 then 6 + a - 4 else 4) = 2 + a -/ split_ifs <;> omega
    have := K.same _ l (2 * a + u % 2) (by omega); rw [show mv _ 6 + _ = mv (sU g + u / 2) (6 + a) + u % 2 by unfold mv; omega, b] at this
    --> this : ∀ g_1 < min (aN (sU g + u / 2) + 1) 32, ∀ i < bS (bk N a 0) 0 g_1, vC (mv (sU g + u / 2) (6 + a) + u % 2) g_1 i = vD (mv (sU g + u / 2) (6 + a) + u % 2) g_1 i
    rw [inner_tp_lv, Complex.ofReal_re]; pw k; rw [vk, ip_vK, b, qBin_eq, qFac_eq, φ_one o, rk]; pw i
    --> k : ℕ;  hk : k < N + 1;  i : ℕ;  hi : i < bS (bk N a 0) 0 k
    --> ⊢ 2 * (↑(N.choose k) * ↑k.factorial * bin d a g P ^ (N - k) * (… * term.get N d a g P 0 k 0 i)) = 2 * term.AC a g P u * (↑(N.choose k) * (bin d a g P ^ (N - k) * (↑k.factorial * (vR (mv (sU g + u / 2) (6 + a) + u % 2) k i * ↑(ord k 0) fun x => (∏ j, φ d a g P (x j)) * (aut (bk N a 0)).ker 0 (pair k i) (List.ofFn x)))))
    rw [get_eq o hk hi, show vR _ k i = _ from .trans (vR_data (by omega)) (this k (by omega) i hi).symm, show vtab N a g _ = vC _ k i from arr.get k i 0 u ⟨hi, one_pos, hu, by simp [one, ← add_assoc]; rfl⟩]; /-> ⊢ 2 * (… * (term.AC a g P u * vC (mv (sU g + u / 2) (6 + a) + u % 2) k i * …)) = 2 * term.AC a g P u * (↑(N.choose k) * (bin d a g P ^ (N - k) * (↑k.factorial * (vC (mv (sU g + u / 2) (6 + a) + u % 2) k i * ↑(ord k 0) fun x => (∏ j, φ d a g P (x j)) * (aut (bk N a 0)).ker 0 (pair k i) (List.ofFn x))))) -/ ring
  --> ⊢ ∑ P ∈ range (nP a g), ∑ u ∈ range (M g), 2 * term.AC a g P u * ⟪tp fun x => φ d a g P, lv N (vk (mv (sU g + u / 2) (6 + a) + u % 2))⟫.re = …
  simp only [S]; pw (u : range (sM g))
  --> u : ℕ;  hu : u < sM g
  --> ⊢ ∑ x ∈ range (nP a g), (2 * term.AC a g x (u * 2) * ⟪tp fun x_1 => φ d a g x, lv N (vk (mv (sU g + u * 2 / 2) (6 + a) + u * 2 % 2))⟫.re + 2 * term.AC a g x (u * 2 + 1) * ⟪tp fun x_1 => φ d a g x, lv N (vk (mv (sU g + (u * 2 + 1) / 2) (6 + a) + (u * 2 + 1) % 2))⟫.re) = sWt g u a * (2 * ⟪side (tauP N d g u) a, uV N (sU g + u) (6 + a)⟫.re)
  nsimp [side_eq o hu, uV, sum_inner, inner_add_right, inner_smul_left, inner_smul_right, inner_tp_lv, mul_sum, Complex.add_re, Complex.re_sum]; pw P
  --> P : ℕ;  hP : P < nP a g  ⊢ (long)
  simp [term.AC, A, Nat.add_div, -Complex.ofReal_sum]; ring

theorem exact {p q} (F : Fp fun Z _ => Z (job N d a h (fun _ y => y * bigNum p 30 - bigNum q 300) g)) : job N d a h (fun _ y => y * bigNum p 30 - bigNum q 300) g = 0 := by
  have := Nb.of 3 a
  --> this : Nb 3 a
  have this {m l k} (h : Nb m l) : Ht 1 (factorial m) (qBin l k * qFac k) := by
    rw [qBin_eq', qFac_eq, ← Nat.cast_mul]; refine .cast (le_trans ?_ (Nat.factorial_le h)); split; swap; /-> F : Fp fun Z x => Z (job N d a h✝¹ (fun x y => y * bigNum p 30 - bigNum q 300) g);  h✝ : ¬(k < 67108864 ∧ l - k < 67108864)  ⊢ 0 * k.factorial ≤ l.factorial -/ simp
    --> F : Fp fun Z x => Z (job N d a h✝¹ (fun x y => y * bigNum p 30 - bigNum q 300) g)
    --> h✝ : k < 67108864 ∧ l - k < 67108864  ⊢ l.choose k * k.factorial ≤ l.factorial
    obtain h | h := le_or_gt k l; exact Nat.le_of_dvd l.factorial_pos ⟨_, (Nat.choose_mul_factorial_mul_factorial h).symm⟩; /-> F : Fp fun Z x => Z (job N d a h✝² (fun x y => y * bigNum p 30 - bigNum q 300) g);  h : l < k -/ simp [Nat.choose_eq_zero_of_lt h]
  obtain ⟨(_ : Nb _ d), (_ : Nb _ N)⟩ | ⟨(_ : Nb _ d), (_ : Nb _ N)⟩ := o.2
  --> left✝ : Nb 4 d;  right✝ : Nb 29 N
  all_goals apply Ht.eq_zero F; (focus loop Ht Nb); exact ⟨⟨NeZero.pos _, fun _ _ => one_pos, by decide +kernel⟩, ⟨one_pos, ‹_›⟩, by simp [one], ‹_›⟩; decide +kernel
end powJob.job

theorem sRun.eq [VecN] (F : ∀ t < nPow, Fp (pows · · t)) (r : sRun g a) (k : sOK g) (l : a < 4) : letI X (u) := side (tauP (sN g) (sD g) g u) a
    sY g a = ∑ u ∈ range (sM g), sWt g u a * ((if a % 2 = 0 then ‖X u‖ ^ 2 else 0) - 2 * ⟪X u, uV _ (sU g + u) (6 + a)⟫.re) := by
  have o : a < 4 ∧ (sD g ≤ 4 ∧ sN g ≤ 29 ∨ sD g ≤ 11 ∧ sN g ≤ 7) := by have := k.1; unfold sD sN at *; /-> this : sI g 2 % 12 ≤ 4 ∨ sI g 0 % 30 < 8  ⊢ a < 4 ∧ (sI g 2 % 12 ≤ 4 ∧ sI g 0 % 30 ≤ 29 ∨ sI g 2 % 12 ≤ 11 ∧ sI g 0 % 30 ≤ 7) -/ omega
  rw [← powJob.job.sum_term o k.2, ← sum_fiberwise_of_maps_to (g := (· % sH g)) fun _ _ => mem_range.2 (Nat.mod_lt _ (Nat.succ_pos _)), sY]; pw h
  --> h : ℕ;  hh : h < sH g
  --> ⊢ bigNum (sP g a h 1) 300 / bigNum (sP g a h 0) 30 = ∑ i ∈ range (powJob.job.nP a g) with i % sH g = h, powJob.job.term (sN g) (sD g) a g i
  obtain ⟨l, b, c, d, e, f, p⟩ := r h hh
  --> l : sTask g a h < nPow;  b : sK (sTask g a h) 0 ≤ g ∧ g < sK (sTask g a h) 0 + sK (sTask g a h) 1
  --> c : sK (sTask g a h) 2 = a;  d : sK (sTask g a h) 3 = h;  e : sN (sK (sTask g a h) 0) = sN g
  --> f : sD (sK (sTask g a h) 0) = sD g;  p : 0 < bigNum (sP g a h 0) 30
  rw [div_eq_iff p.ne', sum_filter]
  --> ⊢ bigNum (sP g a h 1) 300 = (∑ a_1 ∈ range (powJob.job.nP a g), if a_1 % sH g = h then powJob.job.term (sN g) (sD g) a g a_1 else 0) * bigNum (sP g a h 0) 30
  refine (sub_eq_zero.1 (powJob.job.exact o ((F _ l).mono fun Z _ H => ?_))).symm
  --> Z : ℝ → Prop;  x✝ : ℕ → ℕ → ℕ;  H : pows Z x✝ (sTask g a h)
  --> ⊢ Z (powJob.job (sN g) (sD g) a h (fun x y => y * bigNum (sP g a h 0) 30 - bigNum (sP g a h 1) 300) g)
  have := H _ (Nat.sub_lt_left_of_lt_add b.1 b.2)
  --> this : Z (pows.job (sTask g a h) (sK (sTask g a h) 0 + (g - sK (sTask g a h) 0)))
  simpa only [pows.job, powJob.job, pows.res, pows.a, pows.h, Nat.add_sub_cancel' b.1, c, d, e, f, Nat.mod_eq_of_lt o.1] using this

end

section -- Enc
/-! Intervals, and the meaning of the claims. -/
variable {ι : Type} {a b g i j k n r u N : ℕ} {z w : ℂ} {x y c : ℝ} {f f' : List Pt → ℝ} {l : List Pt} {v v' : ℕ → ℕ → ℝ}

namespace Enc
theorem real (x : ℝ) : Enc x x := by simp [Enc]
theorem one : Enc 1 1 := real 1
variable (h : Enc z x) (q : Enc w y)
include h
theorem le : x ≤ bhi z := by grind [Enc, bhi]
protected theorem abs : |x| ≤ bmag z := by grind [Enc, bmag]
theorem eq (e : x = y) : Enc z y := e ▸ h
theorem neg : Enc (bneg z) (-x) := by grind [Enc, bneg]
theorem cmul (c : ℝ) (p : autoParam (0 ≤ c) cfc_id._auto_1) : Enc (c * z) (c * x) := by simp [Enc, ← mul_sub, abs_of_nonneg p]; gcongr; /-> ⊢ |x - z.re| ≤ z.im -/ exact h
theorem div (c : ℝ) (p : autoParam (0 ≤ c) cfc_id._auto_1) : Enc (z / c) (x / c) := by simpa [div_eq_inv_mul] using h.cmul c⁻¹
protected theorem exp : Enc (bexp z) (exp x) := by
  obtain ⟨a, b⟩ := abs_le.1 h
  --> a : -z.im ≤ x - z.re;  b : x - z.re ≤ z.im
  refine abs_le.2 ⟨?_, ?_⟩ <;> simp only [bexp] <;> rw [← add_sub_cancel z.re x, Real.exp_add]
  --> ⊢ -(exp z.re * (exp z.im - 1)) ≤ exp z.re * exp (x - z.re) - exp z.re
  · grw [← a]; /-> ⊢ -(exp z.re * (exp z.im - 1)) ≤ exp z.re * exp (-z.im) - exp z.re -/ lc exp z.re * (z.im.add_one_le_exp + (-z.im).add_one_le_exp)
  --> ⊢ exp z.re * exp (x - z.re) - exp z.re ≤ exp z.re * (exp z.im - 1)
  grw [b]; /-> ⊢ exp z.re * exp z.im - exp z.re ≤ exp z.re * (exp z.im - 1) -/ fld
include q
theorem add : Enc (z + w) (x + y) := by simp only [Enc, Complex.add_re, Complex.add_im] at *; /-> h : |x - z.re| ≤ z.im;  q : |y - w.re| ≤ w.im  ⊢ |x + y - (z.re + w.re)| ≤ z.im + w.im -/ grind
theorem sub : Enc (z + bneg w) (x - y) := h.add q.neg
theorem mul : Enc (bmul z w) (x * y) := by
  have := h.abs; simp only [Enc, bmul] at *; grw [← this, ← h, ← q, ← abs_mul, ← abs_mul, ← abs_add_le]; ring_nf; /-> h : |x - z.re| ≤ z.im;  q : |y - w.re| ≤ w.im;  this : |x| ≤ bmag z  ⊢ |x * y - z.re * w.re| ≤ |x * y - z.re * w.re| -/ rfl
omit h q
theorem sum {z : ℕ → ℂ} {x : ℕ → ℝ} (h : ∀ i < n, Enc (z i) (x i)) : Enc (∑ i ∈ range n, z i) (∑ i ∈ range n, x i) := by
  grw [Enc, Complex.re_sum, Complex.im_sum, ← sum_sub_distrib, abs_sum_le_sum_abs]; pw i; /-> i : ℕ;  hi : i < n  ⊢ |x i - (z i).re| ≤ (z i).im -/ exact h i hi
end Enc

theorem vK_len (q : ℕ → ℝ) : vK b (fun g i => q g * v g i) = fun l => q l.length * vK b v l := by ext; simp only [vK_eq]; pw i; /-> x✝ : List Pt;  i : ℕ;  hi : i < bS b 0 x✝.length  ⊢ q x✝.length * v x✝.length i * (aut b).ker 0 (Nat.pair x✝.length i) x✝ = q x✝.length * (v x✝.length i * (aut b).ker 0 (Nat.pair x✝.length i) x✝) -/ ring
theorem vK_add : vK b (fun g i => v g i + v' g i) l = vK b v l + vK b v' l := by simp only [vK_eq]; pw i; /-> i : ℕ;  hi : i < bS b 0 l.length  ⊢ (v l.length i + v' l.length i) * (aut b).ker 0 (Nat.pair l.length i) l = v l.length i * (aut b).ker 0 (Nat.pair l.length i) l + v' l.length i * (aut b).ker 0 (Nat.pair l.length i) l -/ ring
theorem vK_nil : vK b v [] = v 0 0 := by simp [vK_eq, ker_nil]
theorem vK_long (h : 32 ≤ l.length) : vK b v l = 0 := by rw [vK_eq]; pw i; have := bS_lt hi; have := bN_le b; /-> i : ℕ;  hi : i < bS b 0 l.length;  this✝ : l.length < bN b;  this : 0 < bN b ∧ bN b ≤ 31  ⊢ v l.length i * (aut b).ker 0 (Nat.pair l.length i) l = 0 -/ omega
theorem vK.nice : Nice (vK b v) := by nice
protected theorem Sy.vK : Sy (vK b v) := by nice

def cV (N b : ℕ) (v : ℕ → ℕ → ℂ) : V N := lv N (vK b fun g i => (v g i).re) + Complex.I • lv N (vK b fun g i => (v g i).im)
theorem uV_eq (h : autoParam (r < 16) Nat.dfold._auto_1) : uV N u r = cV N (uB (aN u) r) (uR u r) := by
  have this (z) (h : z < 2) : vk (mv u r + z) = _ := congrArg₂ vK vB_mv (funext₂ fun _ _ => vR_mv)
  --> this : ∀ z < 2, vk (mv u r + z) = vK (uB (aN u) r) fun x x_1 => if z = 0 then (uR u r x x_1).re else (uR u r x x_1).im
  exact congr(lv N $(this 0 two_pos) + _ • lv N $(this 1 one_lt_two))
theorem lv_vK : lv N (vK b v) = ∑ g ∈ range (N + 1), ∑ i ∈ range (bS b 0 g), (v g i : ℂ) • lv N ((aut b).ker 0 (g.pair i)) := by
  simp only [lv, ← vec_cmul, ← vec_sum]; congr; ext x
  --> x : Box N
  --> ⊢ vK b v (keep (fun x => 0 < x.l) (List.ofFn x)) = ∑ i ∈ range (N + 1), ∑ i_1 ∈ range (bS b 0 i), v i i_1 * (aut b).ker 0 (Nat.pair i i_1) (keep (fun x => 0 < x.l) (List.ofFn x))
  rw [vK_eq, eq_comm, sum_eq_single_of_mem (List.length _)]; /-> ⊢ (keep (fun x => 0 < x.l) (List.ofFn x)).length ∈ range (N + 1) -/ exact mem_range_succ_iff.2 ((List.length_filter_le ..).trans (by simp))
  --> ⊢ ∀ b_1 ∈ range (N + 1), b_1 ≠ ….length → ∑ i ∈ range (bS b 0 b_1), v b_1 i * (aut b).ker 0 (Nat.pair b_1 i) … = 0
  intro g _ h; pw i; /-> g : ℕ;  a✝ : g ∈ range (N + 1);  h : g ≠ (keep (fun x => 0 < x.l) (List.ofFn x)).length;  i : ℕ;  hi : i < bS b 0 g  ⊢ v g i * (aut b).ker 0 (Nat.pair g i) (keep (fun x => 0 < x.l) (List.ofFn x)) = 0 -/ simp [Aut.ker_len, h.symm]
theorem cV_eq (v) : cV N b v = ∑ g ∈ range (N + 1), ∑ i ∈ range (bS b 0 g), v g i • lv N ((aut b).ker 0 (g.pair i)) := by
  simp only [cV, lv_vK, smul_sum, ← sum_add_distrib, smul_smul, ← add_smul, mul_comm Complex.I, Complex.re_add_im]
theorem cV_congr {v w} (h : ∀ g ≤ N, ∀ i < bS b 0 g, v g i = z * w g i) : cV N b v = z • cV N b w := by simp +contextual only [cV_eq, smul_sum, smul_smul, fun g i a b => h g (mem_range_succ_iff.1 a) i (mem_range.1 b)]

theorem MoW_scale [Fintype ι] [DecidableEq ι] {W} (W' c) (k : ι → List Pt → ℝ) (h : ∀ n x, n < Fintype.card ι → W (n + 1) x * c ^ (n + 1) = W' (n + 1) x) (_ : autoParam (∀ n, Nice (W n)) cfc_id._auto_1) (_ : autoParam (∀ n, Nice (W' n)) cfc_id._auto_1) :
    MoW W (fun i l => c ^ l.length * k i l) = MoW W' k := by
  nsimp [MoW, Mo, moSM, SM.map_apply, SM.dens_apply, exW_apply, prod_mul_distrib, ← mul_assoc]; pw l; congr 1
  --> l : List (Finset ι × Pt)
  --> ⊢ chr (fun p => wB (fun x => W x p.2) p.1) l * chr (fun p => ind (0 < p.2.l)) l * ∏ x, c ^ (partOf l x).length = chr (fun p => wB (fun x => W' x p.2) p.1) l * chr (fun p => ind (0 < p.2.l)) l
  simp only [← chr_const, partOf, chr_map, chr_keep, chr_prod, chr_mul]; congr; ext p; simp [wB, -card_eq_zero]; rcases e : #p.1 with _ | n; simp; simp [← h n _ (e.ge.trans (card_le_univ _))]; /-> p : Finset ι × Pt;  n : ℕ;  e : #p.1 = n + 1  ⊢ W (n + 1) p.2 * ind (0 < p.2.l) * c ^ (n + 1) = W (n + 1) p.2 * c ^ (n + 1) * ind (0 < p.2.l) -/ ring

theorem MoW_plain (c) (_ : autoParam (Nice f) cfc_id._auto_1) (_ : autoParam (Sy f) cfc_id._auto_1) (_ : autoParam (Nice f') cfc_id._auto_1) (_ : autoParam (Sy f') cfc_id._auto_1) :
    MoW (iWt i 1) (fun i l => c ^ l.length * ![f, f'] i l) = fock (c ^ 2) f f' := by
  rw [fock_Mo]; refine MoW_scale _ _ _ ?_; /-> ⊢ ∀ (n : ℕ) (x : Pt), n < Fintype.card (Fin (Nat.succ 0).succ) → iWt i 1 (n + 1) x * c ^ (n + 1) = dlt (n + 1) 2 * c ^ 2 -/ rintro (_ | _ | n) x <;> simp [iWt, wOf, wPow, wForm, dlt]

theorem uHas.enc [H : ColOK] (h : uHas u a b) (l : u < nAct) (o : autoParam (a < 16) Nat.dfold._auto_1) : Enc (uIp u a b) ⟪uV (aN u) u a, uV _ u b⟫.re := by
  have := H.blocks.2 u l
  --> this : aN u < 40
  refine (has.enc h 2 (by simp [clV]; omega)).eq ?_
  --> ⊢ (∑ z ∈ range (min (vL (32 * (440 + u))) 1 + 1), MoW (iWt (440 + u) 1) fun s => vK (vB (32 * (440 + u) + clV 1 (2 * a) (2 * b) ↑s + z)) fun g i => qFall (if ↑s = 0 then vL (32 * (440 + u)) else 0) g * vR (32 * (440 + u) + clV 1 (2 * a) (2 * b) ↑s + z) g i) = ⟪uV (aN u) u a, uV (aN u) u b⟫.re
  rw [show vL _ = aN u + 1 by simp [vL]; omega]; trans ∑ z ∈ range 2, ipN (aN u) (vk (mv u a + z)) (vk (mv u b + z)); swap
  --> ⊢ ∑ z ∈ range 2, ipN (aN u) (vk (mv u a + z)) (vk (mv u b + z)) = ⟪uV (aN u) u a, uV (aN u) u b⟫.re
  · simp (disch := nice) [sum_range_succ, uV, inner_add_left, inner_add_right, inner_smul_left, inner_smul_right, inner_lv]
  --> ⊢ (∑ z ∈ range (min (aN u + 1) 1 + 1), MoW (iWt (440 + u) 1) fun s => vK … fun g i => qFall (if ↑s = 0 then aN u + 1 else 0) g * …) = ∑ z ∈ range 2, ipN (aN u) (vk (mv u a + z)) (vk (mv u b + z))
  refine sum_congr (by simp) fun z _ => ?_
  --> z : ℕ;  x✝ : z ∈ range 2  ⊢ (MoW (iWt (440 + u) 1) …) = …
  refine .trans (congrArg _ ?_) ((MoW_plain 1 (f := vK _ fun g i => fall (aN u) g * vR (mv u a + z) g i) (f' := vk (mv u b + z)) (vK.nice (b := vB (mv u a + z)))).trans ?_)
  --> ⊢ (fun s => …) = fun i l => 1 ^ l.length * ![vK (vB (mv u a + z)) fun g i => fall (aN u) g * vR (mv u a + z) g i, vk (mv u b + z)] i l
  · ext s; /-> s : Fin 2;  x✝ : List Pt  ⊢ vK … (fun g i => …) x✝ = 1 ^ x✝.length * … s x✝ -/ fin_cases s <;> simp (disch := omega) [clV, qFall_eq] <;> rfl
  --> ⊢ fock (1 ^ 2) (vK (vB (mv u a + z)) fun g i => fall (aN u) g * vR (mv u a + z) g i) (vk (mv u b + z)) = …
  rw [fock_comm, fock_fin (aN u + 1) (by simp +contextual [vK_len, fall_eq]), ipN]; pw j
  --> j : ℕ;  hj : j < aN u + 1
  --> ⊢ (1 ^ 2) ^ j / ↑j.factorial * ip j (vk (mv u b + z)) … = ↑((aN u).choose j) * ip j (vk (mv u a + z)) (vk (mv u b + z))
  simp only [ip, vK_len, mul_left_comm (vk ..), iid_len, mul_comm (vk (mv u b + z) _)]; simp [vk, fall_eq, Nat.descFactorial_eq_factorial_mul_choose]; /-> ⊢ (↑j.factorial)⁻¹ * (↑j.factorial * ↑((aN u).choose j) * ↑(iid dl j) fun l => vK (vB (mv u a + z)) (vR (mv u a + z)) l * vK (vB (mv u b + z)) (vR (mv u b + z)) l) = ↑((aN u).choose j) * ↑(iid dl j) fun l => vK (vB (mv u a + z)) (vR (mv u a + z)) l * vK (vB (mv u b + z)) (vR (mv u b + z)) l -/ field

/-- The kernels of a node. -/
def ik (i r : ℕ) := vK (iB i r) fun g a => iR i r g a / iSc i g
theorem ik.nice : Nice (ik i r) := by nice
protected theorem Sy.ik : Sy (ik i r) := by nice
theorem iWk_eq : iWk i = ik i 11 := by simp [iWk, ik, iB, iR]
/-- Expectation at a node, plain and tilted. -/
abbrev iE (i : ℕ) := poi (tdx (tt i))
abbrev iI (i r : ℕ) := II (tt i) (ik i r)
abbrev iCh (i : ℕ) := cha (tt i) (sW (ik i 11))

theorem ik_vac : ik i 20 = fun l => ind (l.length = 0) := by ext (_ | _); simp [ik, vK_nil, iR, iSc]; /-> head✝ : Pt;  tail✝ : List Pt  ⊢ ik i 20 (head✝ :: tail✝) = ind ((head✝ :: tail✝).length = 0) -/ simp [ik, vK_eq, iR]
theorem MoW_tilt (k : Fin n → List Pt → ℝ) {K} (e : K = 3 ∨ K = 8) (_ : ∀ s, Nice (k s)) (_ : ∀ s, Sy (k s)) (o : autoParam (K = 3 → n = 2) List.nodup_range'._auto_1) :
    MoW (iWt i K) (fun s l => √(tt i) ^ l.length * k s l) = iE i fun ξ => iCh i ξ * ∏ s, II (tt i) (k s) ξ := by
  rw [poi_II k]; refine MoW_scale _ _ _ fun n x l => ?_
  --> k : Fin n✝ → List Pt → ℝ;  x✝¹ : ∀ (s : Fin n✝), Nice (k s);  x✝ : ∀ (s : Fin n✝), Sy (k s)
  --> o : K = 3 → n✝ = 2;  x : Pt;  l : n < Fintype.card (Fin n✝)
  --> ⊢ iWt i K (n + 1) x * √(tt i) ^ (n + 1) = wtS (tt i) (sW (ik i 11)) (n + 1) x
  conv_rhs => rw [← Real.sq_sqrt tt.pos.le]
  --> ⊢ iWt i K (n + 1) x * √(tt i) ^ (n + 1) = wtS (√(tt i) ^ 2) (sW (ik i 11)) (n + 1) x
  rcases n with _ | _ | n <;> rcases e with rfl | rfl <;> first | (simp [o] at l; done) | simp [iWt, wOf, wPow, wForm, wtS, wgt, dlt, sW, iWk_eq, neg_pow _⁻¹, neg_pow (_ * _), mul_pow]; field

namespace has
variable [ColOK] (hi : i < nT)
include hi
theorem node {K} (h : has i K a b) (m) (e : K ≠ 0 ∧ (if K = 8 then 4 else 2) = m ∧ a < 32 ∧ b < 32) :
    Enc (clm i K a b) (MoW (iWt i K) fun (s : Fin m) l => √(tt i) ^ l.length * ik i (clV K a b s) l) := by
  have this (s) : clV K a b s < 32 := by grind [clV]
  refine (h.enc m (by simp [e, this])).eq ?_
  --> ⊢ (∑ z ∈ range (min (vL (32 * i)) 1 + 1), MoW (iWt i K) fun s => vK (vB (32 * i + clV K a b ↑s + z)) fun g i_1 => qFall (if ↑s = 0 then vL (32 * i) else 0) g * vR (32 * i + clV K a b ↑s + z) g i_1) = MoW (iWt i K) …
  simp [vL, vB, vR, show i < 440 from hi, Nat.mul_add_div, Nat.div_eq_of_lt (this _), Nat.mod_eq_of_lt (this _), qFall, ik]
  --> ⊢ (MoW (iWt i K) fun s => vK (iB i (clV K a b ↑s)) fun g i_1 => iR i (clV K a b ↑s) g i_1) = MoW (iWt i K) fun s l => √(tt i) ^ l.length * vK (iB i (clV K a b ↑s)) (fun g a_1 => iR i (clV K a b ↑s) g a_1 / iSc i g) l
  congr; ext; simp only [vK_eq]; pw j; /-> x✝¹ : Fin m;  x✝ : List Pt;  j : ℕ;  hj : j < bS (iB i (clV K a b ↑x✝¹)) 0 x✝.length  ⊢ iR i (clV K a b ↑x✝¹) x✝.length j * (aut (iB i (clV K a b ↑x✝¹))).ker 0 (Nat.pair x✝.length j) x✝ = √(tt i) ^ x✝.length * (iR i (clV K a b ↑x✝¹) x✝.length j / iSc i x✝.length * (aut (iB i (clV K a b ↑x✝¹))).ker 0 (Nat.pair x✝.length j) x✝) -/ fld [iSc]

theorem two {K} (h : has i K a b) (e : autoParam (K ≠ 0 ∧ K ≠ 8 ∧ a < 32 ∧ b < 32) Nat.dfold._auto_1) : Enc (clm i K a b) (MoW (iWt i K) fun s l => √(tt i) ^ l.length * ![ik i a, ik i b] s l) :=
  (h.node hi 2 (by simp [e])).eq (by congr; ext s; /-> s : Fin 2;  x✝ : List Pt  ⊢ √(tt i) ^ x✝.length * ik i (clV K a b ↑s) x✝ = √(tt i) ^ x✝.length * ![ik i a, ik i b] s x✝ -/ fin_cases s <;> simp [clV, show K < 8 by grind [(ColOK.toClaimN.job _ h.1).2.2.2.2.2.2.2, h.2.2.1]])

theorem plain (h : has i 1 a b) (e : autoParam (a < 32 ∧ b < 32) Nat.dfold._auto_1) : Enc (clm i 1 a b) (fock (tt i) (ik i a) (ik i b)) :=
  (h.two hi).eq (by rw [MoW_plain _, Real.sq_sqrt tt.pos.le])

theorem drift (h : has i 2 a 21) (e : a < 8) : Enc (clm i 2 a 21) (iSc i a / a.factorial * ip a (ik i 10) (chr fun _ => 2⁻¹)) := (h.two hi).eq <| by
  --> ⊢ (MoW (iWt i 2) fun s l => √(tt i) ^ l.length * ![ik i a, ik i 21] s l) = iSc i a / ↑a.factorial * ip a (ik i 10) (chr fun x => 2⁻¹)
  rw [MoW_scale (fun n _ => dlt n 1 * (√(tt i) * 2⁻¹)) _ _ (by rintro (_ | n) x <;> simp [iWt, wOf, wPow, wForm, dlt, mul_comm])]
  --> ⊢ MoW (fun n x => dlt n 1 * (√(tt i) * 2⁻¹)) ![ik i a, ik i 21] = …
  refine ((Mo.form ..).ext (.poi dl (fun _ => 1) fun _ _ => exW dl (chr fun _ => √(tt i) * 2⁻¹)) (fun φ _ => ?_) _ (by simp [ik.nice]) (by simp [Sy.ik])).trans ?_
  --> φ : Fin (Nat.succ 0).succ → Pt → ℝ;  x✝ : ∀ (i : Fin (Nat.succ 0).succ), Nice (φ i)
  --> ⊢ (Mo (fun B x => wB (fun x_1 => … x_1 x) B) 0 fun i => chr (φ i)) = ↑(poi dl) fun ξ => 1 * ∏ i_1, ↑(exW dl (chr fun x => √(tt i) * 2⁻¹)) ((fun i => chr (φ i)) i_1)
  · nsimp [Mo_chr, ab_zero, sum_two, exW_chr]; /-> ⊢ exp (↑dl fun x => dlt 1 1 * (√(tt i) * 2⁻¹) * (φ 0 x + φ 1 x) + dlt 2 1 * (√(tt i) * 2⁻¹) * (φ 0 x * φ 1 x)) = ↑(poi dl) fun ξ => 1 * ∏ x, exp (↑dl fun x_1 => √(tt i) * 2⁻¹ * φ x x_1) -/ simp [dlt, mul_add, Real.exp_add]
  --> ⊢ (↑(poi dl) fun ξ => 1 * ∏ i_1, ↑(exW dl (chr fun x => √(tt i) * 2⁻¹)) (![ik i a, ik i 21] i_1)) = …
  have this (r) : exW dl (chr fun _ => √(tt i) * 2⁻¹) (ik i r) = fock √(tt i) (chr fun _ => 2⁻¹) (ik i r) := by rw [exW_apply _, fock]; /-> ⊢ (↑(ex dl) fun l => chr (fun x => √(tt i) * 2⁻¹) l * ik i r l) = ↑(ex dl) fun l => √(tt i) ^ l.length * (chr (fun x => 2⁻¹) l * ik i r l) -/ simp [mul_pow, mul_assoc]
  --> this : ∀ (r : ℕ), ↑(exW dl (chr fun x => √(tt i) * 2⁻¹)) (ik i r) = fock (√(tt i)) (chr fun x => 2⁻¹) (ik i r)
  have A : ik i a = fun l => dlt l.length a * ik i 10 l := by simp only [ik, ← vK_len (dlt · a)]; /-> ⊢ (vK (iB i a) fun g a_1 => iR i a g a_1 / iSc i g) = vK (iB i 10) fun g i_1 => dlt g a * (iR i 10 g i_1 / iSc i g) -/ simp [iB, iR, iZe, e.not_ge, show a < 11 by omega, dlt, ite_div]
  have B (l : List Pt) (h : 1 ≤ l.length) : ik i 21 l = 0 := by simp [ik, vK_eq, iR, h]
  simp [this]; rw [fock_fin 1 B, fock_fin (a + 1) (by grind [dlt])]
  --> ⊢ (∑ j ∈ range (a + 1), √(tt i) ^ j / ↑j.factorial * ip j (chr fun x => 2⁻¹) (ik i a)) * ∑ j ∈ range 1, √(tt i) ^ j / ↑j.factorial * ip j (chr fun x => 2⁻¹) (ik i 21) = …
  simp only [mul_comm (chr ..), A, ip, mul_assoc, fun n f => iid_len dl n (dlt · a) f]; /-> ⊢ ((∑ x ∈ range (a + 1), √(tt i) ^ x / ↑x.factorial * (dlt x a * ↑(iid dl x) fun l => ik i 10 l * chr (fun x => 2⁻¹) l)) * ∑ x ∈ range 1, √(tt i) ^ x / ↑x.factorial * ↑(iid dl x) fun l => ik i 21 l * chr (fun x => 2⁻¹) l) = iSc i a / ↑a.factorial * ↑(iid dl a) fun l => ik i 10 l * chr (fun x => 2⁻¹) l -/ simp [dlt, ik, vK_nil, iR, iSc]

theorem tilt (h : has i 3 a b) (e : autoParam (a < 32 ∧ b < 32) Nat.dfold._auto_1) : Enc (clm i 3 a b) (iE i fun ξ => iCh i ξ * (iI i a ξ * iI i b ξ)) :=
  (h.two hi).eq ((MoW_tilt _ (.inl rfl) (by simp [ik.nice]) (by simp [Sy.ik])).trans (by simp))

theorem four (h : has i 8 a b) (e : a + b ≤ 4) : Enc (clm i 8 a b) (iE i fun ξ => iCh i ξ * (iI i 15 ξ ^ a * iI i 16 ξ ^ b)) := (h.node hi 4 (by simp; omega)).eq <| by
  --> ⊢ (MoW (iWt i 8) fun s l => √(tt i) ^ l.length * ik i (clV 8 a b ↑s) l) = ↑(iE i) fun ξ => iCh i ξ * (iI i 15 ξ ^ a * iI i 16 ξ ^ b)
  rw [MoW_tilt _ (.inr rfl) (by nice) (by nice)]; pw ξ; congr 1; rw [← prod_range fun s => iI i (clV 8 a b s) ξ, ← Nat.add_sub_cancel' e, prod_range_add, prod_range_add]
  --> ξ : List Pt
  --> ⊢ ((∏ x ∈ range a, iI i (clV 8 a b x) ξ) * ∏ x ∈ range b, iI i (clV 8 a b (a + x)) ξ) * ∏ x ∈ range (4 - (a + b)), iI i (clV 8 a b (a + b + x)) ξ = iI i 15 ξ ^ a * iI i 16 ξ ^ b
  simp [prod_range, clV, add_assoc, iI, ik_vac, II_one, -List.length_eq_zero_iff]

theorem gram (h : has i (4 + k) a b) (e : autoParam (k < 4 ∧ a < 32 ∧ b < 32) Nat.dfold._auto_1) : Enc (clm i (4 + k) a b) (MoW (wtG (tt i) (iZe i k * tt i) (sW (ik i 11))) ![ik i a, ik i b]) := by
  refine (h.two hi).eq (MoW_scale _ _ _ fun n x (l : n < 2) => ?_)
  --> n : ℕ;  x : Pt;  l : n < 2
  --> ⊢ iWt i (4 + k) (n + 1) x * √(tt i) ^ (n + 1) = wtG (tt i) (iZe i k * tt i) (sW (ik i 11)) (n + 1) x
  conv_rhs => rw [← Real.sq_sqrt tt.pos.le]
  --> ⊢ … = wtG (√(tt i) ^ 2) (iZe i k * √(tt i) ^ 2) (sW (ik i 11)) (n + 1) x
  interval_cases n <;> simp (disch := omega) [iWt, wOf, wPow, wForm, wtG, sW, iWk_eq, if_pos, if_neg] <;> ring
end has

end

section -- Ray
/-! Integration by parts along the diagonal. -/
open MeasureTheory ComplexConjugate
open Nat (pair)
variable {X : Type} [MeasurableSpace X] {b c g i j n u N : ℕ} {a e r R : ℝ} {x σ : Pt} {F G f f' : Pt → ℝ} {K K' : List Pt → ℝ} {l : List Pt}

theorem ab_sub (l : a ≤ e) (f) : ab a f = ab e f + dl fun z => ind (a < z.l ∧ z.l ≤ e) * f z := by simp only [ab_apply, ind_eq]; pw z; /-> z : Pt  ⊢ (if a < z.l then 1 else 0) * f z = (if e < z.l then 1 else 0) * f z + (if a < z.l ∧ z.l ≤ e then 1 else 0) * f z -/ grind
theorem lt_pt (p : autoParam (0 ≤ a) cfc_id._auto_1) (q : autoParam (a ≤ L0) cfc_id._auto_1) : a < (pt r).l ↔ a < r := by have := hc_mem; rw [pt_l', Lm_eq]; /-> this : 0.385 ≤ hc ∧ hc ≤ 0.387  ⊢ a < max 0 (min 12.4 r) ↔ a < r -/ grind [L0]

/-- `F` is a primitive of `f` on an interval. -/
structure Prim (a e : ℝ) (F f : Pt → ℝ) : Prop where
  out : ∀ x y : Pt, a ≤ x.l → x.l ≤ y.l → y.l ≤ e → F x + ab x.l f = F y + ab y.l f
  nice : autoParam (Nice f) cfc_id._auto_1
  nice' : autoParam (Nice F) cfc_id._auto_1
namespace Prim
theorem congr (h : Prim a e F f) (k : ∀ x : Pt, a ≤ x.l → x.l ≤ e → G x = F x ∧ (a < x.l → f' x = f x)) (_ : autoParam (Nice G) cfc_id._auto_1) (_ : autoParam (Nice f') cfc_id._auto_1) : Prim a e G f' where
  out x y p l q := by
    --> ⊢ G x + ↑(ab x.l) f' = G y + ↑(ab y.l) f'
    have : dl (fun z => ind (x.l < z.l ∧ z.l ≤ y.l) * f' z) = dl fun z => ind (x.l < z.l ∧ z.l ≤ y.l) * f z := by pw z; have := k z; rw [ind_eq]; /-> z : Pt;  this : a ≤ z.l → z.l ≤ e → G z = F z ∧ (a < z.l → f' z = f z)  ⊢ (if x.l < z.l ∧ z.l ≤ y.l then 1 else 0) * f' z = (if x.l < z.l ∧ z.l ≤ y.l then 1 else 0) * f z -/ grind
    lc h.out x y p l q + ab_sub l f' - ab_sub l f + this + (k x p (l.trans q)).1 - (k y (p.trans l) q).1
theorem smooth (F G : ℝ → ℝ) (d : autoParam (∀ x, HasDerivAt F (G x) x) cfc_pow._auto_1) (c : autoParam (Continuous G) cfc_id._auto_1) : Prim a e (F ·.l) (G ·.l) :=
  have := continuous_iff_continuousAt.2 (d · |>.continuousAt); { out _ _ _ _ _ := by rw [ab_deriv d, ab_deriv d]; ring }
theorem add : Prim a e F f → Prim a e G f' → Prim a e (fun x => F x + G x) fun x => f x + f' x
  | ⟨h, _, _⟩, ⟨k, _, _⟩ => { out x y p l q := by rw [SM.e_add, SM.e_add]; lc h x y p l q + k x y p l q }
theorem cmul (r : ℝ) : Prim a e F f → Prim a e (r * F ·) (r * f ·)
  | ⟨h, _, _⟩ => { out x y p l q := by rw [SM.e_cmul, SM.e_cmul]; lc r * h x y p l q }
theorem const (r) : Prim a e (fun _ => r) fun _ => 0 := { out := by simp }
theorem sum {F f : ℕ → Pt → ℝ} (h : ∀ i < n, Prim a e (F i) (f i)) : Prim a e (∑ i ∈ range n, F i ·) (∑ i ∈ range n, f i ·) := by
  induction n with
  --> h : ∀ i < 0, Prim a e (F i) (f i)
  --> ⊢ Prim a e (fun x => ∑ i ∈ range 0, F i x) fun x => ∑ i ∈ range 0, f i x
  | zero => simp [const]
  --> ih : (∀ i < n, Prim a e (F i) (f i)) → Prim a e (fun x => ∑ i ∈ range n, F i x) fun x => ∑ i ∈ range n, f i x
  --> h : ∀ i < n + 1, Prim a e (F i) (f i)
  --> ⊢ Prim a e (fun x => ∑ i ∈ range (n + 1), F i x) fun x => ∑ i ∈ range (n + 1), f i x
  | succ n ih => simpa only [sum_range_succ] using (ih fun i l => h i (by omega)).add (h n (by omega))
theorem mul : Prim a e F f → Prim a e G f' → Prim a e (fun x => F x * G x) fun x => f x * G x + f' x * F x := by
  rintro ⟨h, _, _⟩ ⟨k, _, _⟩; refine { out x y p l q := ?_ }
  --> h : ∀ (x y : Pt), a ≤ x.l → x.l ≤ y.l → y.l ≤ e → F x + ↑(ab x.l) f = F y + ↑(ab y.l) f
  --> nice✝¹ : Nice f;  nice'✝¹ : Nice F
  --> k : ∀ (x y : Pt), a ≤ x.l → x.l ≤ y.l → y.l ≤ e → G x + ↑(ab x.l) f' = G y + ↑(ab y.l) f'
  --> nice✝ : Nice f';  nice'✝ : Nice G;  x y : Pt;  p : a ≤ x.l;  l : x.l ≤ y.l;  q : y.l ≤ e
  --> ⊢ (F x * G x + ↑(ab x.l) fun x => f x * G x + f' x * F x) = F y * G y + ↑(ab y.l) fun x => f x * G x + f' x * F x
  have this (c d) : Prim a y.l (fun x => (c - ab x.l f) * (d - ab x.l f')) fun x => f x * (d - ab x.l f') + f' x * (c - ab x.l f) :=
    { out x y _ _ _ := by nsimp [mul_sub, sub_mul, SM.e_add, SM.e_sub, SM.e_mulc, ab_mul]; ring }
  exact ((this (F y + ab y.l f) (G y + ab y.l f')).congr fun z p l => by simp [← h z y p l q, ← k z y p l q]).out (F := fun x => F x * G x) x y p l le_rfl
theorem split (r) (h : Prim a (min e r) F f) (k : r < e → Prim (max a r) e F f) : Prim a e F f := by
  refine ⟨fun x y p l q => ?_, h.2, h.3⟩
  --> x y : Pt;  p : a ≤ x.l;  l : x.l ≤ y.l;  q : y.l ≤ e  ⊢ F x + ↑(ab x.l) f = F y + ↑(ab y.l) f
  obtain o | o := le_or_gt y.l r; /-> o : y.l ≤ r -/ exact h.out x y p l (le_min q o)
  --> o : r < y.l
  replace k := (k (o.trans_le q)).out
  --> k : ∀ (x y : Pt), max a r ≤ x.l → x.l ≤ y.l → y.l ≤ e → F x + ↑(ab x.l) f = F y + ↑(ab y.l) f
  obtain u | u := le_total r x.l; /-> u : r ≤ x.l -/ exact k x y (max_le p u) l q
  --> u : x.l ≤ r
  have := pt_l ((Pt.l.nn x).trans u) (o.le.trans (Pt.l.le y))
  --> this : (pt r).l = r
  rw [h.out x (pt r) p, k _ y] <;> grind
protected theorem min (h : Prim a e F f) : Prim a (min e r) F f := { h with out x y p l q := h.out x y p l (le_min_iff.1 q).1 }
end Prim

/-- Lebesgue measure, for points that move with the time `σ`. -/
def line : SM ℝ := .ofM (volume.restrict (.Icc (-Lm) Lm))
theorem line_eq {φ : ℝ → ℝ} (e) (σ : Pt) (s : List ℝ) (h : ∀ x : Pt, 0 < x.l → x.l ∉ s → φ (e * x.l - σ.l) = f x) (z : ∀ r, r ≤ 0 ∨ Lm < r → r ∉ s → φ (e * r - σ.l) = 0)
    (o : autoParam (e = 1 ∨ e = -1 ∧ σ = 1) List.nodup_range'._auto_1) (_ : autoParam (Nice φ) cfc_id._auto_1) (_ : autoParam (Nice f) cfc_id._auto_1) : line φ = dl f := by
  have this (f : ℝ → ℝ) : ∫ r, f r = ∫ r, f (e * r - σ.l) := by obtain o | o := o <;> simp [o, integral_sub_right_eq_self, integral_neg_eq_self]
  rw [line, SM.ofM_apply, dl_eq, intervalIntegral.integral_of_le Lm.pos.le, ← integral_indicator (by simp), ← integral_indicator (by simp), this]
  --> ⊢ ∫ (r : ℝ), (Set.Icc (-Lm) Lm).indicator φ (e * r - σ.l) = ∫ (x : ℝ), (Set.Ioc 0 Lm).indicator (fun x => f (pt x)) x ∂volume
  refine integral_congr_ae ((s.finite_toSet.countable.ae_notMem _).mono fun r m => ?_)
  --> r : ℝ;  m : r ∉ {x | x ∈ s}
  --> ⊢ (fun r => (Set.Icc (-Lm) Lm).indicator φ (e * r - σ.l)) r = (Set.Ioc 0 Lm).indicator (fun x => f (pt x)) r
  have := h (pt r); have := z r; have := pt_l' r; have := Pt.l.nn σ; have := Pt.l.le σ; have := Pt.one_l; simp only [Set.indicator]; /-> this✝⁴ : 0 < (pt r).l → (pt r).l ∉ s → φ (e * (pt r).l - σ.l) = f (pt r);  this✝³ : r ≤ 0 ∨ Lm < r → r ∉ s → φ (e * r - σ.l) = 0;  this✝² : (pt r).l = max 0 (min Lm r);  this✝¹ : 0 ≤ σ.l;  this✝ : σ.l ≤ Lm;  this : Pt.l 1 = 0  ⊢ (if e * r - σ.l ∈ Set.Icc (-Lm) Lm then φ (e * r - σ.l) else 0) = if r ∈ Set.Ioc 0 Lm then f (pt r) else 0 -/ obtain rfl | ⟨rfl, _⟩ := o <;> grind

theorem Prim.birth {F f : ℝ → Pt → ℝ} (s : List ℝ) (h : ∀ ξ ∉ s, Prim (max a (-ξ)) L0 (F ξ) (f ξ)) (_ : autoParam (Nice₂ F) cfc_id._auto_1) (_ : autoParam (Nice₂ f) cfc_id._auto_1) :
    Prim a L0 (fun σ => line fun ξ => ind (-ξ < σ.l) * F ξ σ) fun σ => line (fun ξ => ind (-ξ < σ.l) * f ξ σ) + F (-σ.l) σ := by
  refine { out x y p l q := ?_ }; have := Pt.l.nn x; have := Pt.l.le y
  --> x y : Pt;  p : a ≤ x.l;  l : x.l ≤ y.l;  q : y.l ≤ L0;  this✝ : 0 ≤ x.l;  this : y.l ≤ Lm
  --> ⊢ ((↑line fun ξ => ind (-ξ < x.l) * F ξ x) + ↑(ab x.l) …) = (↑line fun ξ => ind (-ξ < y.l) * F ξ y) + ↑(ab y.l) fun σ => (↑line fun ξ => ind (-ξ < σ.l) * f ξ σ) + F (-σ.l) σ
  rw [ab_sub l, add_comm (ab y.l _), ← add_assoc, add_left_inj]; simp only [mul_add, dl.e_add]
  --> ⊢ … + ((↑dl fun x_1 => ind (x.l < x_1.l ∧ x_1.l ≤ y.l) * ↑line fun ξ => ind (-ξ < x_1.l) * f ξ x_1) + ↑dl fun x_1 => ind (x.l < x_1.l ∧ x_1.l ≤ y.l) * F (-x_1.l) x_1) = ↑line fun ξ => ind (-ξ < y.l) * F ξ y
  rw [← line_eq (φ := fun ξ => ind (x.l ≤ -ξ ∧ -ξ < y.l) * F ξ (pt (-ξ))) (f := fun z => ind (x.l < z.l ∧ z.l ≤ y.l) * F (-z.l) z) (-1) 1 [x.l, y.l] (by simp [ind_eq]; grind) (by simp [ind_eq]; /-> ⊢ ∀ (r : ℝ), r ≤ 0 ∨ Lm < r → ¬r = x.l → ¬r = y.l → x.l ≤ r → r < y.l → F (-r) (pt r) = 0 -/ grind)]
  --> ⊢ … + (… + ↑line fun ξ => ind (x.l ≤ -ξ ∧ -ξ < y.l) * F ξ (pt (-ξ))) = …
  simp only [← line.e_cmul]; rw [dl.swap line, ← SM.e_add, ← SM.e_add, line, SM.ofM_apply, SM.ofM_apply]
  --> ⊢ ∫ (x_1 : ℝ) in Set.Icc (-Lm) Lm, ind (-x_1 < x.l) * F x_1 x + ((↑dl fun x_2 => ind (x.l < x_2.l ∧ x_2.l ≤ y.l) * (ind (-x_1 < x_2.l) * f x_1 x_2)) + ind (x.l ≤ -x_1 ∧ -x_1 < y.l) * F x_1 (pt (-x_1))) ∂volume = ∫ (x : ℝ) in Set.Icc (-Lm) Lm, ind (-x < y.l) * F x y ∂volume
  refine integral_congr_ae ((s.finite_toSet.countable.ae_notMem _).mono fun ξ m => ?_); simp only [← mul_assoc, ← ind_and]
  --> ξ : ℝ;  m : ξ ∉ {x | x ∈ s}
  --> ⊢ ind (-ξ < x.l) * F ξ x + ((↑dl fun x_1 => ind ((x.l < x_1.l ∧ x_1.l ≤ y.l) ∧ -ξ < x_1.l) * f ξ x_1) + ind (x.l ≤ -ξ ∧ -ξ < y.l) * F ξ (pt (-ξ))) = ind (-ξ < y.l) * F ξ y
  obtain o | o := le_or_gt y.l (-ξ)
  --> o : y.l ≤ -ξ
  · simp [o.not_gt, (l.trans o).not_gt, fun z => show ¬((x.l < z ∧ z ≤ y.l) ∧ -ξ < z) by grind]
  --> o : -ξ < y.l
  have e := @pt_l (max x.l (-ξ)) (by grind) (by grind)
  --> e : (pt (max x.l (-ξ))).l = max x.l (-ξ)
  have := (h ξ m).out (pt (max x.l (-ξ))) y (by grind) (by grind) q
  --> this : F ξ (pt (max x.l (-ξ))) + ↑(ab (pt (max x.l (-ξ))).l) (f ξ) = F ξ y + ↑(ab y.l) (f ξ)
  simp only [e, ab_sub (max_le l o.le), max_lt_iff, and_right_comm (c := _ ≤ _)] at this
  --> this : F ξ (pt (max x.l (-ξ))) + (↑(ab y.l) (f ξ) + ↑dl fun z => ind ((x.l < z.l ∧ z.l ≤ y.l) ∧ -ξ < z.l) * f ξ z) = F ξ y + ↑(ab y.l) (f ξ)
  obtain u | u := le_or_gt x.l (-ξ); simp [u, u.not_gt, o] at this ⊢; lc this; simp [u, u.le, u.not_ge, o] at this ⊢; /-> u : -ξ < x.l;  this : F ξ x + … = F ξ y + ↑(ab y.l) (f ξ)  ⊢ (F ξ x + ↑dl fun x_1 => ind ((x.l < x_1.l ∧ x_1.l ≤ y.l) ∧ -ξ < x_1.l) * f ξ x_1) = F ξ y -/ lc this

theorem HAppend.hAppend.meas : Measurable fun p : List X × List X => p.1 ++ p.2 := by
  have this (n) : Measurable fun p : List X × (Fin n → X) => List.ofFn p.2 ++ p.1 := by
    simp only [List.ofFn_eq_map]; induction List.finRange n with
    --> ⊢ Measurable fun p => List.map p.2 [] ++ p.1
    | nil => exact measurable_fst
    --> head✝ : Fin n;  tail✝ : List (Fin n);  h : Measurable fun p => List.map p.2 tail✝ ++ p.1
    --> ⊢ Measurable fun p => List.map p.2 (head✝ :: tail✝) ++ p.1
    | cons _ _ h => exact List.cons.meas.comp (measurable_snd.eval.prodMk h)
  exact (meas_list (f := fun p : List X × List X => p.2 ++ p.1) this).comp measurable_swap
theorem Sy.last'' {p} (h : Sy K) : Sy fun l => K (keep p l) := ⟨fun p => h.out (p.filter _)⟩
theorem Sy.cast : Sy fun l : List Pt => (n - l.length : ℕ) := .last (q := fun k => (n - k : ℕ))
theorem Nat.cast.nice {f : X → ℕ} (_ : Measurable f) : Nice fun x => (n - f x : ℕ) := .of_nn n (by simp) fun _ => Nat.cast_le.2 (by simp)
def moved (l : List ℝ) (σ : Pt) := l.map fun ξ => pt (ξ + σ.l)
def Mv (y : Fin n → ℝ) (K : List Pt → ℝ) (l) (σ : Pt) := bx n fun x => (∏ i, sg (y i + σ.l) (x i)) * K (moved l σ ++ keep (0 < ·.l) (.ofFn x))
def Below (K : List Pt → ℝ) : Prop := ∀ l, ∀ x ∈ l, L0 < Pt.l x → K l = 0

theorem Mv_succ (y : Fin (n + 1) → ℝ) (l) (z : Below K) (s : autoParam (Sy K) cfc_id._auto_1) (_ : autoParam (Nice K) cfc_id._auto_1) : Mv y K l σ =
    sg (y 0 + σ.l) 1 * Mv (y ·.succ) K l σ + line fun ξ => ind (-ξ < σ.l) * (ind (ξ < y 0) * sg (y 0 - ξ) 1 * Mv (y ·.succ) K (ξ :: l) σ) := by
  rw [Mv, pro_succ _ _, bl_apply]; congr 1; unfold Mv; pw x; /-> x : Fin n → Pt  ⊢ (∏ i, sg (y i + σ.l) (Matrix.vecCons 1 x i)) * K (moved l σ ++ keep (fun x => 0 < x.l) (List.ofFn (Matrix.vecCons 1 x))) = sg (y 0 + σ.l) 1 * ((∏ i, sg ((fun x => y x.succ) i + σ.l) (x i)) * K (moved l σ ++ keep (fun x => 0 < x.l) (List.ofFn x))) -/ simp [Fin.prod_univ_succ, keep_cons, mul_assoc]
  --> ⊢ (↑dl fun a => ↑(pro fun i => bl) fun x => (∏ i, sg (y i + σ.l) (Matrix.vecCons a x i)) * K (moved l σ ++ keep (fun x => 0 < x.l) (List.ofFn (Matrix.vecCons a x)))) = …
  refine (line_eq 1 σ [y 0 + σ.l] (fun x p m => ?_) ?_).symm
  --> x : Pt;  p : 0 < x.l;  m : x.l ∉ [y 0 + σ.l]
  --> ⊢ ind (-(1 * x.l - σ.l) < σ.l) * (ind (1 * x.l - σ.l < y 0) * sg (y 0 - (1 * x.l - σ.l)) 1 * Mv (fun x => y x.succ) K ((1 * x.l - σ.l) :: l) σ) = ↑(pro fun i => bl) fun x_1 => (∏ i, sg (y i + σ.l) (Matrix.vecCons x x_1 i)) * K (moved l σ ++ keep (fun x => 0 < x.l) (List.ofFn (Matrix.vecCons x x_1)))
  · unfold Mv; pw v; simp [Fin.prod_univ_succ, keep_cons, p, moved, s.out List.perm_middle, ← mul_assoc]; left; left
    --> v : Box n  ⊢ ind (x.l - σ.l < y 0) * sg (y 0 - (x.l - σ.l)) 1 = sg (y 0 + σ.l) x
    rw [sg_one, sg, sub_sub_eq_add_sub]; congr 2; clear * - p m; /-> ⊢ (x.l - σ.l < y 0) = (x.l ≤ max (y 0 + σ.l) 0) -/ grind
  --> ⊢ ∀ (r : ℝ), r ≤ 0 ∨ Lm < r → r ∉ [y 0 + σ.l] → ind (-(1 * r - σ.l) < σ.l) * (ind (1 * r - σ.l < y 0) * sg (y 0 - (1 * r - σ.l)) 1 * Mv (fun x => y x.succ) K ((1 * r - σ.l) :: l) σ) = 0
  rintro r (h | h) -; /-> r : ℝ;  h : r ≤ 0 -/ simp [h.not_gt]
  --> r : ℝ;  h : Lm < r
  simp [Mv, moved, fun l => z (pt r :: l) _ (.head _) ((lt_pt L0.pos.le).2 (L0.le.trans_lt h))]

theorem Mv_prim (H : ∀ a l, l.Nodup → (∀ ξ ∈ l, -ξ ≤ a ∧ ξ ≤ R) → Prim a L0 (K <| moved l ·) (K' <| moved l ·)) (z : Below K) (z' : Below K') (y : Fin n → ℝ) (l a)
    (h : ∀ i, y i ≤ R ∧ (0 ≤ y i ∨ ∀ l, l.length < N → K (1 :: l) = K l)) (o : l.Nodup ∧ (∀ ξ ∈ l, -ξ ≤ a ∧ ξ ≤ R) ∧ 0 ≤ a ∧ n + l.length ≤ N)
    (_ : autoParam (Sy K) cfc_id._auto_1) (_ : autoParam (Sy K') cfc_id._auto_1) (_ : autoParam (Nice K) cfc_id._auto_1) (_ : autoParam (Nice K') cfc_id._auto_1) :
    Prim a L0 (Mv y K l) (Mv y (fun m => K' m + (n + l.length - m.length : ℕ) * (K (1 :: m) - K m / 2)) l) := by
  induction n generalizing l a with
  --> y : Fin 0 → ℝ
  --> h : ∀ (i : Fin 0), y i ≤ R ∧ (0 ≤ y i ∨ ∀ (l : List Pt), l.length < N → K (1 :: l) = K l)
  --> o : l.Nodup ∧ (∀ ξ ∈ l, -ξ ≤ a ∧ ξ ≤ R) ∧ 0 ≤ a ∧ 0 + l.length ≤ N
  --> ⊢ Prim a L0 (Mv y K l) (Mv y (fun m => K' m + ↑(0 + l.length - m.length) * (K (1 :: m) - K m / 2)) l)
  | zero => exact (H a l o.1 o.2.1).congr (by simp [Mv, pro_zero, moved])
  | succ n ih =>
    --> ih : ∀ (y : Fin n → ℝ) (l : List ℝ) (a : ℝ), (∀ (i : Fin n), y i ≤ R ∧ (0 ≤ y i ∨ ∀ (l : List Pt), l.length < N → K (1 :: l) = K l)) → l.Nodup ∧ (∀ ξ ∈ l, -ξ ≤ a ∧ ξ ≤ R) ∧ 0 ≤ a ∧ n + l.length ≤ N → Prim a L0 (Mv y K l) (Mv y (fun m => K' m + ↑(n + l.length - m.length) * (K (1 :: m) - K m / 2)) l)
    --> y : Fin (n + 1) → ℝ
    --> h : ∀ (i : Fin (n + 1)), y i ≤ R ∧ (0 ≤ y i ∨ ∀ (l : List Pt), l.length < N → K (1 :: l) = K l)
    --> o : l.Nodup ∧ (∀ ξ ∈ l, -ξ ≤ a ∧ ξ ≤ R) ∧ 0 ≤ a ∧ n + 1 + l.length ≤ N
    --> ⊢ Prim a L0 (Mv y K l) (Mv y (fun m => K' m + ↑(n + 1 + l.length - m.length) * (K (1 :: m) - K m / 2)) l)
    have A : Prim a L0 (fun σ => sg (y 0 + σ.l) 1) fun σ => (1 / 2 - ind (-σ.l < y 0)) * sg (y 0 + σ.l) 1 := by
      have this (a e s) := Prim.smooth (a := a) (e := e) (fun x => exp (s * (y 0 + x))) fun x => s * exp (s * (y 0 + x))
      --> this : ∀ (a e s : ℝ), Prim a e (fun x => exp (s * (y 0 + x.l))) fun x => s * exp (s * (y 0 + x.l))
      refine .split (-y 0) ((this _ _ (1 / 2)).congr fun x _ h => ?_) fun _ => (this _ _ (-1 / 2)).congr fun x h _ => ?_ <;> clear * - h <;> rw [sg_one, ind_eq]
      --> x : Pt;  h : x.l ≤ min L0 (-y 0)
      --> ⊢ exp (-(|y 0 + x.l| / 2)) = exp (1 / 2 * (y 0 + x.l)) ∧ (a < x.l → (1 / 2 - if -x.l < y 0 then 1 else 0) * exp (-(|y 0 + x.l| / 2)) = 1 / 2 * exp (1 / 2 * (y 0 + x.l)))
      all_goals (first | rw [abs_of_nonpos (by grind)] | rw [abs_of_nonneg (by grind)]); ring_nf; grind
    replace ih (l a) := ih (y ·.succ) l a (h ·.succ)
    --> ih : ∀ (l : List ℝ) (a : ℝ), … → Prim a L0 (Mv (fun x => y x.succ) K l) (Mv (fun x => y x.succ) … l)
    refine ((A.mul (ih l a (by grind))).add (.birth (F := fun ξ σ => ind (ξ < y 0) * sg (y 0 - ξ) 1 * Mv (y ·.succ) K (ξ :: l) σ)
      (f := fun ξ σ => ind (ξ < y 0) * sg (y 0 - ξ) 1 * Mv (y ·.succ) (fun m => K' m + (n + 1 + l.length - m.length : ℕ) * (K (1 :: m) - K m / 2)) (ξ :: l) σ) l fun ξ m => ?_)).congr
      fun σ _ _ => ⟨Mv_succ y l z, fun p => ?_⟩
    --> ξ : ℝ;  m : ξ ∉ l
    --> ⊢ Prim (max a (-ξ)) L0 (fun σ => ind (ξ < y 0) * sg (y 0 - ξ) 1 * Mv (fun x => y x.succ) K (ξ :: l) σ) fun σ => ind (ξ < y 0) * sg (y 0 - ξ) 1 * Mv (fun x => y x.succ) … (ξ :: l) σ
    · by_cases k : ξ < y 0; swap; /-> k : ¬ξ < y 0 -/ simp [k, Prim.const]
      --> k : ξ < y 0
      rw [add_right_comm]; /-> ⊢ Prim (max a (-ξ)) L0 … fun σ => ind (ξ < y 0) * sg (y 0 - ξ) 1 * Mv (fun x => y x.succ) (fun m => K' m + ↑(n + l.length + 1 - m.length) * (K (1 :: m) - K m / 2)) (ξ :: l) σ -/ exact (ih (ξ :: l) _ (by have := (h 0).1; clear * - this o m k; grind)).cmul _
    --> σ : Pt;  x✝¹ : a ≤ σ.l;  x✝ : σ.l ≤ L0;  p : a < σ.l  ⊢ (long)
    rw [Mv_succ y l fun l x m h => by simp [z l x m h, z' l x m h, z _ x (m.tail 1) h], add_comm (line _), ← add_assoc, add_left_inj, sub_neg_eq_add]
    --> ⊢ sg (y 0 + σ.l) 1 * Mv (fun x => y x.succ) … l σ = (1 / 2 - ind (-σ.l < y 0)) * sg (y 0 + σ.l) 1 * Mv (fun x => y x.succ) K l σ + Mv (fun x => y x.succ) (fun m => K' m + ↑(n + l.length - m.length) * (K (1 :: m) - K m / 2)) l σ * sg (y 0 + σ.l) 1 + ind (-σ.l < y 0) * sg (y 0 + σ.l) 1 * Mv (fun x => y x.succ) K (-σ.l :: l) σ
    unfold Mv; pw x
    --> x : Box n  ⊢ (long)
    have : (keep (0 < ·.l) (.ofFn x)).length ≤ n := (List.length_filter_le ..).trans (by simp)
    generalize keep _ _ = m at this; simp [moved, add_comm l.length, Nat.add_sub_add_right, this, Nat.le_succ_of_le this]
    --> m : List Pt;  this : m.length ≤ n  ⊢ (long)
    obtain h | h := (h 0).2; rw [ind_pos (by linarith [o.2.2.1])]; ring; rw [h _ (by simp; omega)]; /-> h : ∀ (l : List Pt), l.length < N → K (1 :: l) = K l  ⊢ (long) -/ ring

/-! The kernels of a continuous block, and their derivatives. -/
def k0 (b c g i : ℕ) := (aut b).ker c (pair g (i * 2))
def k1 (b c g i : ℕ) (l : List Pt) := ind (g ≠ 0) * (2 / hc) * (aut b).ker c (pair g (i * 2 + 1)) l
def rP (b c g i j : ℕ) (x : ℝ) := ∑ k ∈ range (bD b), x ^ k * bN2 b c g k i j
def rP' (b c g i j : ℕ) (x : ℝ) := ∑ k ∈ range (bD b), x ^ k * bC b c g k (i * 2 + 1) (j * 2)
def kh (b c g i : ℕ) (r : ℝ) (l : List Pt) := k0 b c (g + 1) i (pt r :: l) + ind (r = c * hc) * ∑ j ∈ range (bR b c g), rP b c (g + 1) i j (-1) * k0 b c g j l
def dK (b : ℕ) (v v' : ℕ → ℕ → ℝ) := vK b fun g i => if i % 2 = 0 then v g (i / 2) else 2 / hc * v' g (i / 2)
def vZ {M : Type} [AddCommMonoid M] [Module ℝ M] (b : ℕ) (v : ℕ → ℕ → M) (g i : ℕ) := ∑ j ∈ range (bR b 0 (g + 1)), bZ b (g + 1) j i • v (g + 1) j
def hatK (b v l) := dK b v 0 l + (1 - chr (ind <| 0 < ·.l) l) * dK b (vZ b v) 0 (keep (0 < ·.l) l)
def dbl (v v' : ℕ → ℕ → ℂ) (g i : ℕ) := if i % 2 = 0 then v g (i / 2) else (2 / hc : ℝ) * v' g (i / 2)
def rayD (N b : ℕ) (κ : ℂ) (v) := cV N b (dbl (fun g i => κ * v g i + (N - g : ℕ) * (vZ b v g i - v g i / 2)) v)

theorem ker_above {l} (m : x ∈ l) (h : L0 < x.l) (c a) : (aut b).ker c a l = 0 := by
  rw [Aut.ker_eq]; simp only [Aut.kerStep]; split; swap; /-> h✝ : ¬c < 32  ⊢ ind (l.length = 0) * ind ((aut b).gr a = 0) = 0 -/ simp [List.ne_nil_of_mem m]
  --> h✝ : c < 32
  --> ⊢ ∑ b_1 ∈ (aut b).st (c + 1), (aut b).T c a b_1 * (aut b).ker (c + 1) b_1 l + msum (fun x m => ind (inCell c x) * chr (fun y => ind (x.l < y.l)) m * ∑ b_1 ∈ (aut b).st c, (aut b).core c (fun x_1 => loc c x ^ x_1) a b_1 * (aut b).ker c b_1 m) l = 0
  rw [msum_zero fun y k p => ?_]; /-> ⊢ ∑ b_1 ∈ (aut b).st (c + 1), (aut b).T c a b_1 * (aut b).ker (c + 1) b_1 l + 0 = 0 -/ simp [fun a => ker_above m h (c + 1) a]
  --> y : Pt;  k : List Pt;  p : (y :: k).Perm l
  --> ⊢ ind (inCell c y) * chr (fun y_1 => ind (y.l < y_1.l)) k * ∑ b_1 ∈ (aut b).st c, (aut b).core c (fun x => loc c y ^ x) a b_1 * (aut b).ker c b_1 k = 0
  obtain rfl | m := List.mem_cons.1 (p.mem_iff.2 m); /-> p : (x :: k).Perm l  ⊢ ind (inCell c x) * chr (fun y => ind (x.l < y.l)) k * ∑ b_1 ∈ (aut b).st c, (aut b).core c (fun x_1 => loc c x ^ x_1) a b_1 * (aut b).ker c b_1 k = 0 -/ simp [mt (inCell.le ‹_› · |>.2) h.not_ge]
  --> m : x ∈ k
  have := p.length_eq; /-> this : (y :: k).length = l.length -/ simp [fun a => ker_above m h c a]
termination_by 32 - c + l.length
decreasing_by all_goals grind
theorem vK_out {v} (m : x ∈ l) (h : L0 < x.l ∨ x.l ≤ 0) : vK b v l = 0 := by
  rw [vK]; pw a; obtain h | h := h; simp [ker_above m h]; /-> a : ℕ;  ha : a ∈ (aut b).st 0;  h : x.l ≤ 0  ⊢ v (Nat.unpair a).1 (Nat.unpair a).2 * (aut b).ker 0 a l = 0 -/ simp [Aut.ker_low _ 0 _ m, h]
theorem keep_all {p : Pt → Prop} (h : ∀ x ∈ l, p x) : keep p l = l := by simpa [keep]
theorem hatK_one {v} : hatK b v (1 :: l) = dK b (vZ b v) 0 (keep (0 < ·.l) l) := by simp [hatK, dK, vK_out (.head _), keep_cons]
theorem hatK_eq {v} : hatK b v l = dK b (if ∀ x ∈ l, 0 < x.l then v else vZ b v) 0 (keep (0 < ·.l) l) := by
  rw [hatK, chr_ind, ind_eq]; split_ifs with h; /-> h : ∀ x ∈ l, 0 < x.l  ⊢ dK b v 0 l + (1 - 1) * dK b (vZ b v) 0 (keep (fun x => 0 < x.l) l) = dK b v 0 (keep (fun x => 0 < x.l) l) -/ simp [keep_all h]
  --> h : ¬∀ x ∈ l, 0 < x.l
  --> ⊢ dK b v 0 l + (1 - 0) * dK b (vZ b v) 0 (keep (fun x => 0 < x.l) l) = dK b (vZ b v) 0 (keep (fun x => 0 < x.l) l)
  simp at h; obtain ⟨x, m, h⟩ := h; /-> x : Pt;  m : x ∈ l;  h : x.l ≤ 0 -/ simp [dK, vK_out m (.inr h)]

def dlTo (a : ℝ) := dl.dens fun x => ind (x.l ≤ a)
instance : Pos (dlTo a) := SM.pos_dens ..
theorem dlTo_congr {f g : Pt → ℂ} (h : ∀ x : Pt, x.l ≤ a → f x = g x) : (dlTo a).C f = (dlTo a).C g := by
  unfold SM.C dlTo; simp only [SM.dens_apply]; /-> ⊢ { re := ↑dl fun x => ind (x.l ≤ a) * (f x).re, im := ↑dl fun x => ind (x.l ≤ a) * (f x).im } = { re := ↑dl fun x => ind (x.l ≤ a) * (g x).re, im := ↑dl fun x => ind (x.l ≤ a) * (g x).im } -/ congr 1 <;> pw x <;> by_cases k : x.l ≤ a <;> simp [h, k]
theorem dlTo_ab (_ : autoParam (Nice f) cfc_id._auto_1) : dlTo a f = ab 0 f - ab a f := by rw [ab_zero, dlTo, SM.dens_apply, ab_apply]; pw x; simp only [ind_eq]; /-> x : Pt  ⊢ (if x.l ≤ a then 1 else 0) * f x = f x - (if a < x.l then 1 else 0) * f x -/ grind
theorem dlTo_eq (_ : autoParam (0 ≤ a) cfc_id._auto_1) (_ : autoParam (a ≤ Lm) cfc_id._auto_1) (_ : autoParam (Nice f) cfc_id._auto_1) : dlTo a f = ∫ x in 0..a, f (pt x) := by
  rw [dlTo_ab, ab_eq, ab_eq, sub_eq_iff_eq_add, intervalIntegral.integral_add_adjacent_intervals] <;> exact Nice.ii
theorem dlTo_refl {f : Pt → ℂ} (_ : autoParam (CN f) cfc_id._auto_1) : (dlTo L0).C f = (dlTo L0).C fun x => f (pt (L0 - x.l)) := by
  unfold SM.C; congr 1 <;> rw [dlTo_eq, dlTo_eq] <;> refine .trans (by simp; rfl) ((intervalIntegral.integral_comp_sub_left _ L0).symm.trans (intervalIntegral.integral_congr fun x h => ?_)) <;>
    simp [L0.pos.le] at h <;> simp [pt_l h.1 (h.2.trans L0.le)]
theorem Prim.wave {F f : Pt → ℂ} (h : Prim 0 L0 (F · |>.re) (f · |>.re)) (k : Prim 0 L0 (F · |>.im) (f · |>.im)) (κ : ℂ) :
    (dlTo L0).C (fun x => cexp (κ * x.l) * (κ * F x + f x)) = cexp (κ * L0) * F (pt L0) - F 1 := by
  have S (z : ℂ) := @smooth 0 L0 (fun x => (z * (κ * x).exp).re) (fun x => (z * ((κ * x).exp * (κ * 1))).re) (fun x => ((((hasDerivAt_id _).const_mul κ).cexp).const_mul z).real_of_complex) (by fun_prop)
  --> S : ∀ (z : ℂ), Prim 0 L0 (fun x => (z * cexp (κ * ↑x.l)).re) fun x => (z * (cexp (κ * ↑x.l) * (κ * 1))).re
  have E {F f} (h : Prim 0 L0 F f) : dlTo L0 f = F (pt L0) - F 1 := by have := h.out 1 (pt L0); simp [pt_l L0.pos.le, L0.pos.le] at this; /-> this : F 1 + ↑(ab 0) f = F (pt L0) + ↑(ab L0) f -/ lc this + dlTo_ab (a := L0) h.2
  have this (z : ℂ) := E (((S z).mul h).add ((S (.I * z)).mul k))
  --> this : ∀ (z : ℂ), (↑(dlTo L0) fun x => (z * (cexp (κ * ↑x.l) * (κ * 1))).re * (F x).re + (f x).re * (z * cexp (κ * ↑x.l)).re + ((𝕚 * z * (cexp (κ * ↑x.l) * (κ * 1))).re * (F x).im + (f x).im * (𝕚 * z * cexp (κ * ↑x.l)).re)) = (z * cexp (κ * ↑(pt L0).l)).re * (F (pt L0)).re + (𝕚 * z * cexp (κ * ↑(pt L0).l)).re * (F (pt L0)).im - ((z * cexp (κ * ↑(Pt.l 1))).re * (F 1).re + (𝕚 * z * cexp (κ * ↑(Pt.l 1))).re * (F 1).im)
  refine Complex.ext (.trans ?_ ((this 1).trans ?_)) (.trans ?_ ((this (-.I)).trans ?_)) <;> (try refine SM.congr _ fun x => ?_) <;> simp [pt_l L0.pos.le, -mul_eq_mul_left_iff] <;> ring

section
variable (w : bW b = 2)
include w
theorem sum_dbl (f : ℕ → ℝ) : ∑ t ∈ range (bS b c g), f t = ∑ j ∈ range (bR b c g), (f (j * 2) + ind (g ≠ 0) * f (j * 2 + 1)) := by
  by_cases h : g = 0; simp [h, bR]; /-> h : ¬g = 0 -/ simp [bS, h, w, mul_comm 2, sum_ix, sum_range_succ]
theorem dK_eq {v v'} : dK b v v' l = ∑ i ∈ range (bR b 0 l.length), (v l.length i * k0 b 0 l.length i l + v' l.length i * k1 b 0 l.length i l) := by
  rw [dK, vK_eq, sum_dbl w]; pw i; simp [k0, k1, Nat.add_div]; /-> i : ℕ;  hi : i < bR b 0 l.length  ⊢ (ind ¬l = []) * (2 / hc * v' l.length i * (aut b).ker 0 (pair l.length (i * 2 + 1)) l) = v' l.length i * ((ind ¬l = []) * (2 / hc) * (aut b).ker 0 (pair l.length (i * 2 + 1)) l) -/ ring
theorem k_top (k : c < 32) (h : ∀ y ∈ l, (c + 1) * hc < y.l) : k0 b c g i l = ∑ j ∈ range (bR b (c + 1) g), bN0 b c g 0 i j * k0 b (c + 1) g j l ∧
    k1 b c g i l = ∑ j ∈ range (bR b (c + 1) g), bN0 b c g 0 i j * k1 b (c + 1) g j l := by
  simp [k0, k1, Aut.ker_top _ k _ h, sum_T, opT, sum_dbl w, bT, dblT, w, Nat.add_div]; pw j; cases g <;> simp; /-> j : ℕ;  hj : j < bR b (c + 1) (n✝ + 1)  ⊢ 2 / hc * (bN0 b c (n✝ + 1) 0 i j * (aut b).ker (c + 1) (pair (n✝ + 1) (j * 2 + 1)) l) = bN0 b c (n✝ + 1) 0 i j * (2 / hc * (aut b).ker (c + 1) (pair (n✝ + 1) (j * 2 + 1)) l) -/ ring
theorem k_cons (k : c < 32) (o : inCell c x) (h : ∀ y ∈ l, x.l < y.l) : k0 b c (g + 1) i (x :: l) = ∑ j ∈ range (bR b c g), rP b c (g + 1) i j (loc c x) * k0 b c g j l ∧
    k1 b c (g + 1) i (x :: l) = ∑ j ∈ range (bR b c g), (rP' b c (g + 1) i j (loc c x) * (2 / hc) * k0 b c g j l + k1 b c g j l * rP b c (g + 1) i j (loc c x)) := by
  simp [k0, k1, Aut.ker_cons _ k _ o h, sum_R, opR, bDn, sum_dbl w, bC, dblR, w, Nat.add_div, rP, rP']; pw j; /-> j : ℕ;  hj : j < bR b c g  ⊢ (long) -/ ring
theorem rP_der {F : ℝ → ℝ} (h : HasDerivAt F a r) : HasDerivAt (fun x => rP b c g i j (F x)) (rP' b c g i j (F r) * a) r := by
  unfold rP; der; rw [rP', bD, sum_range_succ', eq_comm, sum_range_succ]; simp [bC, dblR, w, Nat.add_div, bD]; pw k; rw [if_pos (by omega)]; /-> k : ℕ;  hk : k < bI b 1 % 11 + 1  ⊢ F r ^ k * ((↑k + 1) * bN2 b c g (k + 1) i j) * a = (↑k + 1) * F r ^ k * a * bN2 b c g (k + 1) i j -/ ring
theorem rP_end : rP b c g i j (-1) = bN1 b c g 0 i j ∧ rP b c g i j 1 = bN1 b c g 1 i j := by
  have this (x : ℝ) (h : x ^ 2 = 1) : rP b c g i j x - ((1 - x) * bN1 b c g 0 i j + (1 + x) * bN1 b c g 1 i j) / 2 = 0 := by
    simp [rP, bN2, bCo, w, bD, sum_range_succ']; ring_nf; pw k
    --> k : ℕ;  hk : k < bI b 1 % 11
    --> ⊢ (-(x * if (2 + k) % 2 = 1 then bN1 b c g (2 + k) i j else 0) + x ^ 2 * x ^ k * bN1 b c g (2 + k) i j - if (2 + k) % 2 = 0 then bN1 b c g (2 + k) i j else 0) = 0
    rw [pow_eq_pow_mod k h]; /-> ⊢ (… + x ^ 2 * x ^ (k % 2) * bN1 b c g (2 + k) i j - …) = 0 -/ obtain e | e := k.mod_two_eq_zero_or_one <;> simp [e, h]
  exact ⟨by lc this (-1) (by simp), by lc this 1 (by simp)⟩
theorem rP_match (h : c < 31 ∨ c = 31 ∧ b % 2 = 0) (f : ℕ → ℝ) : ∑ j ∈ range (bR b c g), rP b c (g + 1) i j 1 * ∑ t ∈ range (bR b (c + 1) g), bN0 b c g 0 j t * f t =
    ∑ j ∈ range (bR b (c + 1) (g + 1)), bN0 b c (g + 1) 0 i j * ∑ t ∈ range (bR b (c + 1) g), rP b (c + 1) (g + 1) j t (-1) * f t := by
  pw (t : range (bR b (c + 1) g)); obtain h | ⟨rfl, h⟩ := h; swap; /-> t : ℕ;  h : b % 2 = 0;  ht : t < bR b (31 + 1) g  ⊢ ∑ j ∈ range (bR b 31 g), rP b 31 (g + 1) i j 1 * (bN0 b 31 g 0 j t * f t) = ∑ j ∈ range (bR b (31 + 1) (g + 1)), bN0 b 31 (g + 1) 0 i j * (rP b (31 + 1) (g + 1) j t (-1) * f t) -/ simp [rP_end w, bN1, bEnd, w, h, show g = 0 by grind [bR], bR]
  --> t : ℕ;  ht : t < bR b (c + 1) g;  h : c < 31
  --> ⊢ ∑ j ∈ range (bR b c g), rP b c (g + 1) i j 1 * (bN0 b c g 0 j t * f t) = ∑ j ∈ range (bR b (c + 1) (g + 1)), bN0 b c (g + 1) 0 i j * (rP b (c + 1) (g + 1) j t (-1) * f t)
  simp [rP_end w, bN1, bEnd, w, h.ne]; pw j l; /-> j : ℕ;  hj : j < bR b c g;  l : ℕ;  hl : l < bR b (c + 1) (g + 1)  ⊢ bN0 b c (g + 1) 0 i l * bN0 b (c + 1) (g + 1) 1 l j * (bN0 b c g 0 j t * f t) = bN0 b c (g + 1) 0 i l * (bN0 b (c + 1) (g + 1) 1 l j * bN0 b c g 0 j t * f t) -/ ring

theorem kh_prim {ξ l} (A : ∀ c a, ∀ j < bR b c g, (∀ ξ ∈ l, c * hc < ξ + a) → Prim a L0 (k0 b c g j <| moved l ·) (k1 b c g j <| moved l ·)) (o : ∀ η ∈ l, ξ < η) (t : b % 2 = 0 ∨ ξ ≤ 0) :
    ∀ c a, ∀ i < bR b c (g + 1), c * hc ≤ ξ + a → Prim a L0 (fun σ => kh b c g i (ξ + σ.l) (moved l σ)) fun σ => k1 b c (g + 1) i (pt (ξ + σ.l) :: moved l σ) := by
  refine down32 (fun c h => by simp [bR, h]) fun c k ih a i _ p => ?_
  --> c : ℕ;  k : c < 32
  --> ih : ∀ (a : ℝ), ∀ i < bR b (c + 1) (g + 1), ↑(c + 1) * hc ≤ ξ + a → Prim a L0 (fun σ => kh b (c + 1) g i (ξ + σ.l) (moved l σ)) fun σ => k1 b (c + 1) (g + 1) i (pt (ξ + σ.l) :: moved l σ)
  --> a : ℝ;  i : ℕ;  x✝ : i < bR b c (g + 1);  p : ↑c * hc ≤ ξ + a
  have C : 0 ≤ c * hc ∧ c * hc < (c + 1) * hc ∧ (c + 1) * hc ≤ L0 ∧ L0 ≤ Lm := ⟨by nice, by simp [hc.pos], mul_le_mul_of_nonneg_right (mod_cast k) hc.pos.le, L0.le⟩
  have M {σ : Pt} (r) (h : r ≤ ξ + σ.l ∧ 0 ≤ r ∧ r ≤ L0) : ∀ y ∈ moved l σ, r < y.l := by simp [moved, lt_pt h.2.1 h.2.2]; /-> ⊢ ∀ a ∈ l, r < a + σ.l -/ exact fun η m => by linarith [o η m]
  have := @rP_der b
  --> this : ∀ {c g i j : ℕ} {a r : ℝ}, bW b = 2 → ∀ {F : ℝ → ℝ}, HasDerivAt F a r → HasDerivAt (fun x => rP b c g i j (F x)) (rP' b c g i j (F r) * a) r
  refine .split ((c + 1) * hc - ξ) ((Prim.sum fun j l => .mul (.smooth (fun x => rP b c (g + 1) i j (2 * ((ξ + x) / hc - c) - 1)) fun x => rP' b c (g + 1) i j (2 * ((ξ + x) / hc - c) - 1) * (2 / hc))
    (A c a j l fun η m => by linarith [o η m])).min.congr fun σ u v => ?_) fun z => (Prim.sum fun j l => (ih _ j l (by clear * -; grind)).cmul (bN0 b c (g + 1) 0 i j)).congr fun σ u v => ?_
  --> σ : Pt;  u : a ≤ σ.l;  v : σ.l ≤ min L0 ((↑c + 1) * hc - ξ)
  --> ⊢ kh b c g i (ξ + σ.l) (moved l σ) = ∑ i_1 ∈ range (bR b c g), rP b c (g + 1) i i_1 (2 * ((ξ + σ.l) / hc - ↑c) - 1) * k0 b c g i_1 (moved l σ) ∧ (a < σ.l → … = ∑ i_1 ∈ range (bR b c g), (rP' b c (g + 1) i i_1 (2 * ((ξ + σ.l) / hc - ↑c) - 1) * (2 / hc) * k0 b c g i_1 (moved l σ) + k1 b c g i_1 (moved l σ) * rP b c (g + 1) i i_1 (2 * ((ξ + σ.l) / hc - ↑c) - 1)))
  all_goals clear A ih this o; simp only [le_min_iff, max_le_iff] at u v
  --> v : σ.l ≤ L0 ∧ σ.l ≤ (↑c + 1) * hc - ξ
  · have P := @pt_l (ξ + σ.l) (by linarith) (by linarith)
    --> P : (pt (ξ + σ.l)).l = ξ + σ.l
    obtain e | e := (show c * hc ≤ ξ + σ.l by linarith).eq_or_lt'
    --> e : ξ + σ.l = ↑c * hc
    · refine ⟨?_, fun _ => by linarith⟩; rw [kh, k0, Aut.ker_low _ _ _ (.head _) (P.trans e).le]; /-> ⊢ 0 + ind (ξ + σ.l = ↑c * hc) * ∑ j ∈ range (bR b c g), rP b c (g + 1) i j (-1) * k0 b c g j (moved l σ) = … -/ simp [e, hc.pos.ne']
    --> e : ↑c * hc < ξ + σ.l
    simp [kh, k_cons w k (x := pt _) (by rw [inCell, P]; exact ⟨e, by linarith⟩) (@M σ _ (by rw [P]; exact ⟨le_rfl, by linarith, by linarith⟩)), e.ne', loc, P]
  --> z : (↑c + 1) * hc - ξ < L0;  v : σ.l ≤ L0;  u : a ≤ σ.l ∧ (↑c + 1) * hc - ξ ≤ σ.l
  --> ⊢ kh b c g i (ξ + σ.l) (moved l σ) = ∑ i_1 ∈ range (bR b (c + 1) (g + 1)), bN0 b c (g + 1) 0 i i_1 * kh b (c + 1) g i_1 (ξ + σ.l) (moved l σ) ∧ (max a ((↑c + 1) * hc - ξ) < σ.l → … = ∑ i_1 ∈ range (bR b (c + 1) (g + 1)), bN0 b c (g + 1) 0 i i_1 * k1 b (c + 1) (g + 1) i_1 (pt (ξ + σ.l) :: moved l σ))
  obtain e | e := (show (c + 1) * hc ≤ ξ + σ.l by linarith).eq_or_lt'
  --> e : ξ + σ.l = (↑c + 1) * hc
  · have P := @pt_l ((c + 1) * hc) (by nice) (by linarith)
    --> P : (pt ((↑c + 1) * hc)).l = (↑c + 1) * hc
    replace M := M _ ⟨e.ge, by nice, C.2.2.1⟩
    --> M : ∀ y ∈ moved l σ, (↑c + 1) * hc < y.l
    refine ⟨?_, fun _ => by grind⟩
    --> ⊢ kh b c g i (ξ + σ.l) (moved l σ) = ∑ i_1 ∈ range (bR b (c + 1) (g + 1)), bN0 b c (g + 1) 0 i i_1 * kh b (c + 1) g i_1 (ξ + σ.l) (moved l σ)
    norm_num [kh, e, k_cons w k (x := pt _) (by rw [inCell, P]; simp [C]) (P.symm ▸ M), loc, P, hc.pos.ne', k_top w k M, show ∀ g j l, k0 b (c + 1) g j (pt ((c + 1) * hc) :: l) = 0 from
      fun _ _ _ => Aut.ker_low _ _ _ (.head _) (by simp [P])]
    --> ⊢ ∑ x ∈ range (bR b c g), rP b c (g + 1) i x 1 * ∑ j ∈ range (bR b (c + 1) g), bN0 b c g 0 x j * k0 b (c + 1) g j (moved l σ) = ∑ x ∈ range (bR b (c + 1) (g + 1)), bN0 b c (g + 1) 0 i x * ∑ j ∈ range (bR b (c + 1) g), rP b (c + 1) (g + 1) x j (-1) * k0 b (c + 1) g j (moved l σ)
    exact rP_match w (by obtain rfl | _ := (Nat.le_of_lt_succ k).eq_or_lt; (clear * - z t; grind [L0]); omega) _
  --> e : (↑c + 1) * hc < ξ + σ.l
  simp [kh, e.ne', (C.2.1.trans e).ne', k_top w k (List.forall_mem_cons.2 ⟨(lt_pt (by nice) C.2.2.1).2 e, M _ ⟨e.le, by nice, C.2.2.1⟩⟩)]

theorem k0_prim {l : List ℝ} (o : l.Pairwise (· < ·)) (t : ∀ ξ ∈ l, b % 2 = 0 ∨ ξ ≤ 0) (c a j) (m : j < bR b c l.length) (p : ∀ ξ ∈ l, c * hc < ξ + a) :
    Prim a L0 (k0 b c l.length j <| moved l ·) (k1 b c l.length j <| moved l ·) := by
  induction o generalizing c a j with
  --> t : ∀ ξ ∈ [], b % 2 = 0 ∨ ξ ≤ 0;  m : j < bR b c [].length;  p : ∀ ξ ∈ [], ↑c * hc < ξ + a
  --> ⊢ Prim a L0 (fun x => k0 b c [].length j (moved [] x)) fun x => k1 b c [].length j (moved [] x)
  | nil => simp [moved, k1, Prim.const]
  --> o : ∀ a' ∈ l✝, a✝¹ < a';  a✝ : List.Pairwise (fun x1 x2 => x1 < x2) l✝
  --> ih : (∀ ξ ∈ l✝, b % 2 = 0 ∨ ξ ≤ 0) → ∀ (c : ℕ) (a : ℝ), ∀ j < bR b c l✝.length, (∀ ξ ∈ l✝, ↑c * hc < ξ + a) → Prim a L0 (fun x => k0 b c l✝.length j (moved l✝ x)) fun x => k1 b c l✝.length j (moved l✝ x)
  --> t : ∀ ξ ∈ a✝¹ :: l✝, b % 2 = 0 ∨ ξ ≤ 0;  m : j < bR b c (a✝¹ :: l✝).length
  --> p : ∀ ξ ∈ a✝¹ :: l✝, ↑c * hc < ξ + a
  --> ⊢ Prim a L0 (fun x => k0 b c (a✝¹ :: l✝).length j (moved (a✝¹ :: l✝) x)) fun x => k1 b c (a✝¹ :: l✝).length j (moved (a✝¹ :: l✝) x)
  | cons o _ ih => simp at t p; /-> t : (b % 2 = 0 ∨ a✝¹ ≤ 0) ∧ ∀ a ∈ l✝, b % 2 = 0 ∨ a ≤ 0;  p : ↑c * hc < a✝¹ + a ∧ ∀ a_1 ∈ l✝, ↑c * hc < a_1 + a -/ exact (kh_prim w (ih t.2) o t.1 c a j m p.1.le).congr fun σ u _ => ⟨by rw [kh, ind_neg (by intro; linarith)]; simp [moved], fun _ => rfl⟩

theorem hatK_prim (v) (t : b % 2 = 0 ∨ R = 0) (a l) (n : l.Nodup) (p : ∀ ξ ∈ l, -ξ ≤ a ∧ ξ ≤ R) : Prim a L0 (hatK b v <| moved l ·) (dK b 0 v <| moved l ·) := by
  obtain ⟨m, e, o⟩ : ∃ m, l.Perm m ∧ m.Pairwise (· < ·) := have := (l.perm_insertionSort (· ≤ ·)).symm; ⟨_, this, (l.sortedLE_insertionSort.sortedLT_of_nodup (this.nodup n)).pairwise⟩
  have this (K) (s : Sy K) (σ) : K (moved l σ) = K (moved m σ) := s.out (e.map _)
  simp only [this (hatK b v) (by nice), this (dK b 0 v) (by nice), e.mem_iff] at p ⊢; clear this e n
  --> p : ∀ ξ ∈ m, -ξ ≤ a ∧ ξ ≤ R
  --> ⊢ Prim a L0 (fun x => hatK b v (moved m x)) fun x => dK b 0 v (moved m x)
  obtain _ | @⟨ξ, l, h, o⟩ := o; /-> p : ∀ ξ ∈ [], -ξ ≤ a ∧ ξ ≤ R  ⊢ Prim a L0 (fun x => hatK b v (moved [] x)) fun x => dK b 0 v (moved [] x) -/ simp [moved, dK, vK_nil, Prim.const]
  --> ξ : ℝ;  h : ∀ a' ∈ l, ξ < a';  o : List.Pairwise (fun x1 x2 => x1 < x2) l
  --> p : ∀ ξ_1 ∈ ξ :: l, -ξ_1 ≤ a ∧ ξ_1 ≤ R
  --> ⊢ Prim a L0 (fun x => hatK b v (moved (ξ :: l) x)) fun x => dK b 0 v (moved (ξ :: l) x)
  refine (Prim.sum fun i m => (kh_prim w (k0_prim w o (by grind)) h (by grind) 0 a i m (by lc (p ξ (.head _)).1)).cmul (v (l.length + 1) i)).congr fun σ u _ => ⟨?_, by simp [dK_eq w, moved]⟩
  --> σ : Pt;  u : a ≤ σ.l;  x✝ : σ.l ≤ L0
  --> ⊢ hatK b v (moved (ξ :: l) σ) = ∑ i ∈ range (bR b 0 (l.length + 1)), v (l.length + 1) i * kh b 0 l.length i (ξ + σ.l) (moved l σ)
  replace p := (p ξ (.head _)).1
  --> p : -ξ ≤ a
  have M : ∀ y ∈ moved l σ, 0 < y.l := by simp [moved, lt_pt le_rfl]; intro η m; /-> η : ℝ;  m : η ∈ l  ⊢ 0 < η + σ.l -/ linarith [h η m]
  have L : (moved l σ).length = l.length := l.length_map _
  change hatK b v (pt _ :: moved l σ) = _; obtain e | e := (show 0 ≤ ξ + σ.l by linarith).eq_or_lt'
  --> e : ξ + σ.l = 0  ⊢ hatK b v (pt (ξ + σ.l) :: moved l σ) = …
  · simp [e, hatK_one, keep_all M, dK_eq w, kh, k0, Aut.ker_low _ 0 _ (.head _), rP_end w, bN1, bEnd, w, vZ, bZ, L]; pw i j; /-> i : ℕ;  hi : i < bR b 0 l.length;  j : ℕ;  hj : j < bR b 0 (l.length + 1)  ⊢ bN0 b 0 (l.length + 1) 1 j i * v (l.length + 1) j * (aut b).ker 0 (pair l.length (i * 2)) (moved l σ) = v (l.length + 1) j * (bN0 b 0 (l.length + 1) 1 j i * (aut b).ker 0 (pair l.length (i * 2)) (moved l σ)) -/ ring
  --> e : 0 < ξ + σ.l  ⊢ hatK b v (pt (ξ + σ.l) :: moved l σ) = …
  replace M : ∀ y ∈ pt _ :: _, 0 < y.l := List.forall_mem_cons.2 ⟨(lt_pt le_rfl).2 e, M⟩
  --> M : ∀ y ∈ pt (ξ + σ.l) :: moved l σ, 0 < y.l
  rw [hatK_eq, if_pos M, keep_all M]; /-> ⊢ dK b v 0 (pt (ξ + σ.l) :: moved l σ) = … -/ simp [dK_eq w, kh, e.ne', L]
end

theorem inner_cV (y : Fin N → ℝ) (v) : ⟪sv (y · + σ.l), cV N b v⟫ = ⟨Mv y (vK b fun g i => (v g i).re) [] σ, Mv y (vK b fun g i => (v g i).im) [] σ⟩ := by
  nsimp [cV, lv, inner_add_right, inner_smul_right, inner_vec, Complex.mk_eq_add_mul_I, mul_comm Complex.I]; /-> ⊢ ↑(↑(bx N) fun x => (∏ x_1, sg (y x_1 + σ.l) (x x_1)) * vK b (fun g i => (v g i).re) (keep (fun x => 0 < x.l) (List.ofFn x))) + ↑(↑(bx N) fun x => (∏ x_1, sg (y x_1 + σ.l) (x x_1)) * vK b (fun g i => (v g i).im) (keep (fun x => 0 < x.l) (List.ofFn x))) * 𝕚 = ↑(Mv y (vK b fun g i => (v g i).re) [] σ) + ↑(Mv y (vK b fun g i => (v g i).im) [] σ) * 𝕚 -/ rfl
theorem dlTo_exp (κ : ℂ) : (dlTo L0).C (fun x => cexp (κ * x.l)) * κ = cexp (κ * L0) - 1 := by simpa using Prim.wave (F := 1) (f := 0) (.const 1) (.const 0) κ

section
variable {v : ℕ → ℕ → ℂ} (y : Fin N → ℝ) (κ : ℂ) (w : bW b = 2) (h : b % 2 = 0 ∧ (∀ i, 0 ≤ y i) ∨ (∀ i, y i ≤ 0) ∧ ∀ g < N, ∀ i < bR b 0 g, vZ b v g i = v g i)
include w h
theorem ray_int : (dlTo L0).C (fun σ => cexp (κ * σ.l) * ⟪sv (y · + σ.l), rayD N b κ v⟫) = cexp (κ * L0) * ⟪sv (y · + L0), cV N b (dbl v 0)⟫ - ⟪sv y, cV N b (dbl v 0)⟫ := by
  obtain ⟨R, t, r⟩ : ∃ R, (b % 2 = 0 ∨ R = 0) ∧ ∀ i, y i ≤ R := h.elim (by simp [·.1, Finite.exists_le]) (⟨0, .inr rfl, ·.1⟩)
  let d := dbl (fun g i => (N - g : ℕ) * (vZ b v g i - v g i / 2)) v
  have P (L : ℂ → ℝ) (e : L = Complex.re ∨ L = Complex.im) : Prim 0 L0 (fun σ => L ⟪sv (y · + σ.l), cV N b (dbl v 0)⟫) fun σ => L ⟪sv (y · + σ.l), cV N b d⟫ := by
    convert Mv_prim (N := N) (hatK_prim w (fun g i => L (v g i)) t) (fun l x m h => ?_) (fun l x m h => vK_out m (.inl h)) y [] 0 (fun i => ⟨r i, h.imp (·.2 i) fun h l o => ?_⟩) (by simp) using 2
    --> x✝ : Pt  ⊢ L ⟪sv fun x => y x + x✝.l, cV N b (dbl v 0)⟫ = Mv y (hatK b fun g i => L (v g i)) [] x✝
    iterate 2 focus
      obtain rfl | rfl := e <;> simp only [inner_cV, Mv, moved, List.map_nil, List.nil_append] <;> pw x <;> congr 1
      all_goals
        have : ∀ y ∈ keep (0 < ·.l) (.ofFn x), 0 < y.l := by simp [keep]
        generalize keep _ _ = m at this; simp only [hatK_one, @hatK_eq b m, if_pos this, keep_all this, dK, vK_eq]; pw i; simp only [d, dbl]; split <;> simp [vZ] <;> ring
    --> l : List Pt;  x : Pt;  m : x ∈ l;  h : L0 < x.l  ⊢ hatK b (fun g i => L (v g i)) l = 0
    · rw [hatK_eq]; /-> ⊢ dK b (if ∀ x ∈ l, 0 < x.l then fun g i => L (v g i) else vZ b fun g i => L (v g i)) 0 (keep (fun x => 0 < x.l) l) = 0 -/ exact vK_out (by simp [keep, m, L0.pos.trans h]) (.inl h)
    --> i : Fin N;  h : (∀ (i : Fin N), y i ≤ 0) ∧ ∀ g < N, ∀ i < bR b 0 g, vZ b v g i = v g i;  l : List Pt
    --> o : l.length < N  ⊢ hatK b (fun g i => L (v g i)) (1 :: l) = hatK b (fun g i => L (v g i)) l
    rw [hatK_one, hatK_eq]; split; swap; /-> h✝ : ¬∀ x ∈ l, 0 < x.l  ⊢ dK b (vZ b fun g i => L (v g i)) 0 (keep (fun x => 0 < x.l) l) = dK b (vZ b fun g i => L (v g i)) 0 (keep (fun x => 0 < x.l) l) -/ rfl
    --> h✝ : ∀ x ∈ l, 0 < x.l
    --> ⊢ dK b (vZ b fun g i => L (v g i)) 0 (keep (fun x => 0 < x.l) l) = dK b (fun g i => L (v g i)) 0 (keep (fun x => 0 < x.l) l)
    simp only [keep_all ‹_›, dK_eq w]; pw i; rw [← h.2 _ o i hi]; /-> i : ℕ;  hi : i < bR b 0 l.length  ⊢ vZ b (fun g i => L (v g i)) l.length i * k0 b 0 l.length i l + 0 l.length i * k1 b 0 l.length i l = L (vZ b v l.length i) * k0 b 0 l.length i l + 0 l.length i * k1 b 0 l.length i l -/ obtain rfl | rfl := e <;> simp [vZ]
  convert (P _ (.inl rfl)).wave (P _ (.inr rfl)) κ using 1; swap; /-> ⊢ … = cexp (κ * ↑L0) * ⟪sv fun x => y x + (pt L0).l, cV N b (dbl v 0)⟫ - ⟪sv fun x => y x + Pt.l 1, cV N b (dbl v 0)⟫ -/ simp [pt_l L0.pos.le]
  --> ⊢ … = (dlTo L0).C fun x => cexp (κ * ↑x.l) * (κ * ⟪sv fun x_1 => y x_1 + x.l, cV N b (dbl v 0)⟫ + ⟪sv fun x_1 => y x_1 + x.l, cV N b d⟫)
  simp only [← inner_smul_right _ _ κ, ← inner_add_right, rayD, cV_eq, smul_sum, ← sum_add_distrib, smul_smul, ← add_smul]; congr! 7; simp only [d, dbl]; /-> x✝² : Pt;  a✝¹ : x✝¹ ∈ range (N + 1);  a✝ : x✝ ∈ range (bS b 0 x✝¹)  ⊢ (if x✝ % 2 = 0 then κ * v x✝¹ (x✝ / 2) + ↑(N - x✝¹) * (vZ b v x✝¹ (x✝ / 2) - v x✝¹ (x✝ / 2) / 2) else ↑(2 / hc) * v x✝¹ (x✝ / 2)) = (κ * if x✝ % 2 = 0 then v x✝¹ (x✝ / 2) else ↑(2 / hc) * 0 x✝¹ (x✝ / 2)) + if x✝ % 2 = 0 then ↑(N - x✝¹) * (vZ b v x✝¹ (x✝ / 2) - v x✝¹ (x✝ / 2) / 2) else ↑(2 / hc) * v x✝¹ (x✝ / 2) -/ split <;> simp

theorem ray_end (r : ℝ) (e : ∀ i a x, 0 ≤ a → a ≤ L0 → Pt.l x ≤ L0 → sg (y i + a) x = exp (r * a) * sg (y i) x) (z : κ.re + N * r ≠ 0) (a) (p : 0 ≤ a) (q : a ≤ L0) :
    ⟪sv (y · + a), rayD N b κ v⟫ = (κ + N * r) * ⟪sv (y · + a), cV N b (dbl v 0)⟫ := by
  have E (σ : Pt) (q : σ.l ≤ L0) (v) : ⟪sv (y · + σ.l), cV N b v⟫ = (exp (r * σ.l) ^ N : ℝ) * ⟪sv (y · + Pt.l 1), cV N b v⟫ := by
    rw [inner_cV, inner_cV, Complex.ofReal_mul']; unfold Mv; congr 1 <;> dsimp only <;> pw x
    --> x : Box N
    --> ⊢ (∏ i, sg (y i + σ.l) (x i)) * vK b (fun g i => (v g i).re) (moved [] σ ++ keep (fun x => 0 < x.l) (List.ofFn x)) = exp (r * σ.l) ^ N * ((∏ i, sg (y i + Pt.l 1) (x i)) * vK b (fun g i => (v g i).re) (moved [] 1 ++ keep (fun x => 0 < x.l) (List.ofFn x)))
    all_goals
      by_cases! k : ∀ i, (x i).l ≤ L0; simp [e _ _ _ (Pt.l.nn σ) q (k _), prod_mul_distrib, mul_assoc, moved]
      obtain ⟨i, k⟩ := k; simp only [moved, List.map_nil]; rw [vK_out (by simp [keep, L0.pos.trans k]) (.inl k)]; simp
  replace e (a) (p : 0 ≤ a) (q : a ≤ L0) := (pt_l p (q.trans L0.le) ▸ E (pt a)) q
  --> e : ∀ (a : ℝ), 0 ≤ a → a ≤ L0 → ∀ (v : ℕ → ℕ → ℂ), ⟪sv fun x => y x + a, cV N b v⟫ = ↑(exp (r * a) ^ N) * ⟪sv fun x => y x + Pt.l 1, cV N b v⟫
  have := ray_int y κ w h
  --> this : ((dlTo L0).C fun σ => cexp (κ * ↑σ.l) * ⟪sv fun x => y x + σ.l, rayD N b κ v⟫) = cexp (κ * ↑L0) * ⟪sv fun x => y x + L0, cV N b (dbl v 0)⟫ - ⟪sv y, cV N b (dbl v 0)⟫
  rw [dlTo_congr (g := fun x => cexp ((κ + N * r) * x.l) * ⟪sv y, rayD N b κ v⟫) fun x l => by simp [rayD, E x l, add_mul, Complex.exp_add, mul_assoc, Complex.exp_nat_mul], SM.c_mulc, e _ L0.pos.le le_rfl] at this
  --> this : ((dlTo L0).C fun x => cexp ((κ + ↑N * ↑r) * ↑x.l)) * ⟪sv y, rayD N b κ v⟫ = cexp (κ * ↑L0) * (↑(exp (r * L0) ^ N) * ⟪sv fun x => y x + Pt.l 1, cV N b (dbl v 0)⟫) - ⟪sv y, cV N b (dbl v 0)⟫
  rw [rayD, e a p q, e a p q, ← rayD, mul_left_comm]; congr 1; simp at this ⊢
  --> this : … = cexp (κ * ↑L0) * (cexp (↑r * ↑L0) ^ N * ⟪sv fun x => y x, cV N b (dbl v 0)⟫) - ⟪sv y, cV N b (dbl v 0)⟫
  --> ⊢ ⟪sv fun x => y x, rayD N b κ v⟫ = (κ + ↑N * ↑r) * ⟪sv fun x => y x, cV N b (dbl v 0)⟫
  refine mul_left_cancel₀ (a := cexp ((κ + N * r) * L0) - 1) (sub_ne_zero.2 (mt (congrArg norm) (by simpa [Complex.norm_exp, L0.pos.ne']))) ?_
  --> ⊢ (cexp ((κ + ↑N * ↑r) * ↑L0) - 1) * ⟪sv fun x => y x, rayD N b κ v⟫ = (cexp ((κ + ↑N * ↑r) * ↑L0) - 1) * ((κ + ↑N * ↑r) * ⟪sv fun x => y x, cV N b (dbl v 0)⟫)
  linear_combination (norm := fld [add_mul, Complex.exp_add, mul_assoc, Complex.exp_nat_mul]) (κ + N * r) * this - ⟪sv y, rayD N b κ v⟫ * dlTo_exp (κ + N * r)
end

/-- The trilinear form of the edges is `⟪J0 b, Th κ x⟫`. -/
def Th (κ : ℂ) : Op N := oint (dlTo L0) fun l => cexp (κ * l.l) • Sh fun _ => pt (L0 - l.l)
def Io (κ : ℂ) : Op N := Th κ + (κ + N / 2)⁻¹ • Sh fun _ => pt L0
theorem inner_Th {κ} (v x : V N) : ⟪v, Th κ x⟫ = (dlTo L0).C fun l => cexp (κ * l.l) * ⟪v, Sh (fun _ => pt (L0 - l.l)) x⟫ := by rw [Th, inner_oint _]; /-> ⊢ ((dlTo L0).C fun x_1 => ⟪v, (cexp (κ * ↑x_1.l) • Sh fun x => pt (L0 - x_1.l)) x⟫) = … -/ simp
theorem J_sp (y : Box N) (p : autoParam (0 ≤ a) cfc_id._auto_1) (q : autoParam (a ≤ Lm) cfc_id._auto_1) : JJ (back a (sp y)) = sv fun i => -(y i).l + a := by rw [back, Sh_sp, JJ_sv, pt_l]; /-> ⊢ (sv fun i => Lm - (Lm - a + (y i).l)) = sv fun i => -(y i).l + a -/ ring_nf
theorem J0_Sh (v x : V N) (p : 0 ≤ a) (q : a ≤ L0) : ⟪J0 v, Sh (fun _ => pt (L0 - a)) x⟫ = ⟪JJ (back a v), x⟫ := by
  rw [← Sh_symm]; congr 2; refine V.induct₁ (A := fun v => Sh _ (back L0 v)) (fun y => ?_) v
  --> y : Box N  ⊢ (Sh fun x => pt (L0 - a)) ((back L0) (sp y)) = (back a) (sp y)
  rw [back, back, Sh_sp, Sh_sp, Sh_sv _ _, pt_l (q := by linarith [L0.le]), pt_l, pt_l (by linarith [L0.le])]; /-> ⊢ (sv fun i => L0 - a + (Lm - L0 + (y i).l)) = sv fun i => Lm - a + (y i).l -/ ring_nf

theorem ray_left (w : bW b = 2) (e : b % 2 = 0) (v) (κ : ℂ) (z : κ.re + N / 2 ≠ 0) (x) : ⟪rayD N b (-conj κ) v, Io κ x⟫ = -cexp (κ * L0) * ⟪cV N b (dbl v 0), x⟫ := by
  revert x; refine V.induct (isClosed_eq (by fun_prop) (by fun_prop)) (fun y => ?_) (by simp +contextual [mul_add, mul_left_comm, add_comm])
  --> y : Box N
  --> ⊢ ⟪rayD N b (-(starRingEnd ℂ) κ) v, (Io κ) (sp y)⟫ = -cexp (κ * ↑L0) * ⟪cV N b (dbl v 0), sp y⟫
  have A := congr(conj $(ray_int (v := v) (y · |>.l) (-conj κ) w (.inl ⟨e, by nice⟩)))
  --> A : (starRingEnd ℂ) ((dlTo L0).C fun σ => cexp (-(starRingEnd ℂ) κ * ↑σ.l) * ⟪sv fun x => (y x).l + σ.l, rayD N b (-(starRingEnd ℂ) κ) v⟫) = (starRingEnd ℂ) (cexp (-(starRingEnd ℂ) κ * ↑L0) * ⟪sv fun x => (y x).l + L0, cV N b (dbl v 0)⟫ - ⟪sv fun x => (y x).l, cV N b (dbl v 0)⟫)
  have B := congr(conj $(ray_end (v := v) (fun i => (y i).l + L0) (-conj κ) w (.inl ⟨e, by nice⟩) (-1 / 2) (fun i a x p _ l => by
    have := Pt.l.nn (y i); rw [sg_le (by nice), sg_le (by nice), ind_pos (by linarith), ind_pos (by linarith), one_mul, one_mul, ← Real.exp_add]; ring_nf) (mt (by simp; intro h; lc -h) z) 0 le_rfl L0.pos.le))
  --> B : (starRingEnd ℂ) ⟪sv fun x => (y x).l + L0 + 0, rayD N b (-(starRingEnd ℂ) κ) v⟫ = (starRingEnd ℂ) ((-(starRingEnd ℂ) κ + ↑N * ↑(-1 / 2)) * ⟪sv fun x => (y x).l + L0 + 0, cV N b (dbl v 0)⟫)
  simp [SM.c_conj, ← Complex.exp_conj, map_ofNat] at A B
  --> A : ((dlTo L0).C fun x => cexp (-(κ * ↑x.l)) * ⟪rayD N b (-(starRingEnd ℂ) κ) v, sv fun x_1 => (y x_1).l + x.l⟫) = cexp (-(κ * ↑L0)) * ⟪cV N b (dbl v 0), sv fun x => (y x).l + L0⟫ - ⟪cV N b (dbl v 0), sv fun x => (y x).l⟫
  --> B : ⟪rayD N b (-(starRingEnd ℂ) κ) v, sv fun x => (y x).l + L0⟫ = (-κ + ↑N * (-1 / 2)) * ⟪cV N b (dbl v 0), sv fun x => (y x).l + L0⟫
  have : κ + N / 2 ≠ 0 := mt (by simpa using congrArg Complex.re ·) z
  rw [Io, ContinuousLinearMap.add_apply, inner_add_right, inner_Th, dlTo_refl, dlTo_congr (g := fun x => cexp (κ * L0) * (cexp (-(κ * x.l)) * ⟪rayD N b (-conj κ) v, sv fun i => (y i).l + x.l⟫)) fun x l => ?_]
  --> ⊢ ((dlTo L0).C fun x => cexp (κ * ↑L0) * (cexp (-(κ * ↑x.l)) * ⟪rayD N b (-(starRingEnd ℂ) κ) v, sv fun i => (y i).l + x.l⟫)) + ⟪rayD N b (-(starRingEnd ℂ) κ) v, ((κ + ↑N / 2)⁻¹ • Sh fun x => pt L0) (sp y)⟫ = …
  · simp [A, Sh_sp, inner_smul_right, pt_l L0.pos.le, add_comm L0, B]; /-> ⊢ cexp (κ * ↑L0) * (cexp (-(κ * ↑L0)) * ⟪cV N b (dbl v 0), sv fun x => (y x).l + L0⟫ - ⟪cV N b (dbl v 0), sv fun x => (y x).l⟫) + (κ + ↑N / 2)⁻¹ * ((-κ + ↑N * (-1 / 2)) * ⟪cV N b (dbl v 0), sv fun x => (y x).l + L0⟫) = -(cexp (κ * ↑L0) * ⟪cV N b (dbl v 0), sp y⟫) -/ linear_combination (norm := fld [Complex.exp_neg]) -⟪cV N b (dbl v 0), sv fun i => (y i).l + L0⟫ * inv_mul_cancel₀ this
  --> x : Pt;  l : x.l ≤ L0
  --> ⊢ cexp (κ * ↑(pt (L0 - x.l)).l) * ⟪rayD N b (-(starRingEnd ℂ) κ) v, (Sh fun x_1 => pt (L0 - (pt (L0 - x.l)).l)) (sp y)⟫ = cexp (κ * ↑L0) * (cexp (-(κ * ↑x.l)) * ⟪rayD N b (-(starRingEnd ℂ) κ) v, sv fun i => (y i).l + x.l⟫)
  rw [pt_l (q := by linarith [L0.le, Pt.l.nn x])]; simp [Sh_sp, add_comm x.l, mul_sub, Complex.exp_sub, Complex.exp_neg]; /-> ⊢ cexp (κ * ↑L0) / cexp (κ * ↑x.l) * … = cexp (κ * ↑L0) * ((cexp (κ * ↑x.l))⁻¹ * ⟪rayD N b (-(starRingEnd ℂ) κ) v, sv fun i => (y i).l + x.l⟫) -/ ring

theorem ray_right (w : bW b = 2) {v} (e : ∀ g < N, ∀ i < bR b 0 g, vZ b v g i = v g i) (κ : ℂ) (z : κ.re + N / 2 ≠ 0) (x) :
    ⟪J0 x, Io κ (rayD N b κ v)⟫ = cexp (κ * L0) * ⟪J0 x, cV N b (dbl v 0)⟫ := by
  revert x; refine V.induct (isClosed_eq (by fun_prop) (by fun_prop)) (fun y => ?_) (by simp +contextual [J0, mul_add, mul_assoc])
  --> y : Box N  ⊢ ⟪J0 (sp y), (Io κ) (rayD N b κ v)⟫ = cexp (κ * ↑L0) * ⟪J0 (sp y), cV N b (dbl v 0)⟫
  have B := ray_end (fun i => -(y i).l - L0) κ w (.inr ⟨fun i => by linarith [Pt.l.nn (y i), L0.pos], e⟩) 2⁻¹ (fun i a x p q _ => by
    --> i : Fin N;  a : ℝ;  x : Pt;  p : 0 ≤ a;  q : a ≤ L0;  x✝ : x.l ≤ L0
    --> ⊢ sg (-(y i).l - L0 + a) x = exp (2⁻¹ * a) * sg (-(y i).l - L0) x
    have := Pt.l.nn (y i); have := Pt.l.nn x; rw [sg, sg, mul_left_comm, ← Real.exp_add]; congr 2 <;> clear e <;> grind) z L0 L0.pos.le le_rfl
  --> B : ⟪sv fun x => -(y x).l - L0 + L0, rayD N b κ v⟫ = (κ + ↑N * ↑2⁻¹) * ⟪sv fun x => -(y x).l - L0 + L0, cV N b (dbl v 0)⟫
  have : κ + N / 2 ≠ 0 := mt (by simpa using congrArg Complex.re ·) z
  rw [Io, ContinuousLinearMap.add_apply, inner_add_right, inner_Th, dlTo_congr fun x l => by rw [J0_Sh _ _ (by nice) l, J_sp y], ray_int _ κ w (.inr ⟨by simp [Pt.l.nn], e⟩)]
  --> ⊢ cexp (κ * ↑L0) * ⟪sv fun x => -(y x).l + L0, cV N b (dbl v 0)⟫ - ⟪sv fun i => -(y i).l, cV N b (dbl v 0)⟫ + ⟪J0 (sp y), ((κ + ↑N / 2)⁻¹ • Sh fun x => pt L0) (rayD N b κ v)⟫ = …
  have := J0_Sh (sp y) (rayD N b κ v) le_rfl L0.pos.le
  --> this : ⟪J0 (sp y), (Sh fun x => pt (L0 - 0)) (rayD N b κ v)⟫ = ⟪JJ ((back 0) (sp y)), rayD N b κ v⟫
  simp [J_sp y le_rfl, J_sp y L0.pos.le, J0, inner_smul_right] at B this ⊢; rw [this, B, ← div_eq_mul_inv, inv_mul_cancel_left₀ ‹_›]; /-> B : ⟪sv fun x => -(y x).l, rayD N b κ v⟫ = (κ + ↑N * 2⁻¹) * ⟪sv fun x => -(y x).l, cV N b (dbl v 0)⟫;  this : ⟪sv fun i => -(y i).l + L0, (Sh fun x => pt L0) (rayD N b κ v)⟫ = ⟪sv fun i => -(y i).l, rayD N b κ v⟫  ⊢ … + ⟪sv fun x => -(y x).l, cV N b (dbl v 0)⟫ = cexp (κ * ↑L0) * ⟪sv fun x => -(y x).l + L0, cV N b (dbl v 0)⟫ -/ ring

theorem aKa_add : aKa u + aN u / 2 = aS u := by simp [aKa, mka, aS]
theorem ray [H : VecN] (l : u < nAct) (x : V (aN u)) : aK u * ⟪uV _ u 3, Io (aKa u) x⟫ = ⟪uV _ u 2, x⟫ ∧ aK u * ⟪J0 x, Io (aKa u) (uV _ u 5)⟫ = ⟪J0 x, uV _ u 4⟫ := by
  have w := H.blocks.1 _ (H.blocks.2 u l)
  --> w : bW (lB (aN u) 0) = 2 ∧ bW (lB (aN u) 1) = 2
  have k := norm_pos_iff.1 (H.act u l)
  --> k : aK u ≠ 0
  have z : (aKa u).re + aN u / 2 ≠ 0 := by simp [aKa, mka, al.pos.ne']
  have e (g) (l : g < aN u) (i) (m : i < bR (lB (aN u) 1) 0 g) : vZ (lB (aN u) 1) (uPsi u) g i = uPsi u g i := by
    simp only [vZ, uPsi, smul_sum]; rw [sum_comm]; refine sum_congr rfl fun a h => ?_
    --> a : ℕ;  h : a ∈ range (bR (lB (aN u) 1) 0 (aN u))
    --> ⊢ ∑ x ∈ range (bR (lB (aN u) 1) 0 (g + 1)), bZ (lB (aN u) 1) (g + 1) x i • (uD u 4 (aN u) (2 * a) * ↑(uQ (aN u) (aN u - (g + 1)) a x)) = uD u 4 (aN u) (2 * a) * ↑(uQ (aN u) (aN u - g) a i)
    rw [uQ.eq _ (aN u - g), Nat.sub_sub_self l.le, if_neg (by simp at h; omega), if_neg (by omega)]; push_cast [mul_sum]; refine sum_congr rfl fun j h => ?_
    --> j : ℕ;  h : j ∈ range (bR (lB (aN u) 1) 0 (g + 1))
    --> ⊢ bZ (lB (aN u) 1) (g + 1) j i • (uD u 4 (aN u) (2 * a) * ↑(uQ (aN u) (aN u - (g + 1)) a j)) = uD u 4 (aN u) (2 * a) * (↑(uQ (aN u) (aN u - g - 1) a j) * ↑(lZ (aN u) 1 (g + 1) j i))
    simp [lZ, m, mem_range.1 h, Nat.sub_sub]; /-> ⊢ ↑(bZ (lB (aN u) 1) (g + 1) j i) * … = uD u 4 (aN u) (2 * a) * (↑(uQ (aN u) (aN u - (g + 1)) a j) * ↑(bZ (lB (aN u) 1) (g + 1) j i)) -/ ring
  have E (r c v) (o : r < 16) (h) := (uV_eq o (N := aN u) (u := u)).trans (cV_congr (z := c) (w := v) h)
  --> E : ∀ (r : ℕ) (c : ℂ) (v : ℕ → ℕ → ℂ), r < 16 → (∀ g ≤ aN u, ∀ i < bS (uB (aN u) r) 0 g, uR u r g i = c * v g i) → uV (aN u) u r = c • cV (aN u) (uB (aN u) r) v
  rw [show uV _ u 3 = (-(conj (aC u))⁻¹) • rayD _ (lB (aN u) 0) (-conj (aKa u)) (uW u) from E 3 _ _ (by simp) ?_, E 2 1 (dbl (uW u) 0) (by simp),
    show uV _ u 5 = (aC u)⁻¹ • rayD _ (lB (aN u) 1) (aKa u) (uPsi u) from E 5 _ _ (by simp) ?_, E 4 1 (dbl (uPsi u) 0) (by simp)]
  --> ⊢ aK u * ⟪-((starRingEnd ℂ) (aC u))⁻¹ • rayD (aN u) (lB (aN u) 0) (-(starRingEnd ℂ) (aKa u)) (uW u), (Io (aKa u)) x⟫ = ⟪1 • cV (aN u) (uB (aN u) 2) (dbl (uW u) 0), x⟫ ∧ aK u * ⟪J0 x, (Io (aKa u)) ((aC u)⁻¹ • rayD (aN u) (lB (aN u) 1) (aKa u) (uPsi u))⟫ = ⟪J0 x, 1 • cV (aN u) (uB (aN u) 4) (dbl (uPsi u) 0)⟫
  · simp [inner_smul_left, ray_left w.1 (by unfold lB; omega) _ _ z, ray_right w.2 e _ z, uB, aC]; /-> ⊢ aK u * ((cexp (aKa u * ↑L0))⁻¹ * (aK u)⁻¹ * (cexp (aKa u * ↑L0) * ⟪cV (aN u) (lB (aN u) 0) (dbl (uW u) 0), x⟫)) = ⟪cV (aN u) (lB (aN u) 0) (dbl (uW u) 0), x⟫ ∧ aK u * ((cexp (aKa u * ↑L0))⁻¹ * (aK u)⁻¹ * (cexp (aKa u * ↑L0) * ⟪J0 x, cV (aN u) (lB (aN u) 1) (dbl (uPsi u) 0)⟫)) = ⟪J0 x, cV (aN u) (lB (aN u) 1) (dbl (uPsi u) 0)⟫ -/ constructor <;> field
  --> ⊢ ∀ g ≤ aN u, ∀ i < bS (uB (aN u) 4) 0 g, uR u 4 g i = 1 * dbl (uPsi u) 0 g i
  all_goals
    intro g l i m; clear E
    replace m : i / 2 < bR _ 0 g := Nat.div_lt_of_lt_mul (m.trans_le (show ∀ {b}, bS b 0 g ≤ 2 * bR b 0 g by clear * -; intro b; obtain h | h := bW_eq b <;> grind [bS, bR]))
    obtain rfl | o := l.eq_or_lt <;> simp [uB] at m <;> simp [uR, uR.even, uR.odd, uR.n, uR.b, dbl, l.not_gt, *] <;> split <;> try (ring; done)
  --> g : ℕ;  l : g ≤ aN u;  i : ℕ;  o : g < aN u;  m : i / 2 < bR (lB (aN u) 0) 0 g;  h✝ : i % 2 = 0
  --> ⊢ (((starRingEnd ℂ) (aKa u) + (↑(aN u) - ↑g) / 2) * uW u g (i / 2) - if aN u - g = 0 then 0 else (↑(aN u) - ↑g) * ∑ j ∈ range (bR (lB (aN u) 0) 0 (g + 1)), uW u (g + 1) j * ↑(lZ (aN u) 0 (g + 1) j (i / 2))) / (starRingEnd ℂ) (aC u) = -(((starRingEnd ℂ) (aC u))⁻¹ * (-((starRingEnd ℂ) (aKa u) * uW u g (i / 2)) + (↑(aN u) - ↑g) * (vZ (lB (aN u) 0) (uW u) g (i / 2) - uW u g (i / 2) / 2)))
  simp +contextual [vZ, lZ, m, fun a b => (@mem_range a b).1, -mem_range, Nat.sub_eq_zero_iff_le, o.not_ge, mul_comm]; /-> ⊢ (uW u g (i / 2) * … - (↑(aN u) - ↑g) * ∑ x ∈ range (bR (lB (aN u) 0) 0 (g + 1)), uW u (g + 1) x * ↑(bZ (lB (aN u) 0) (g + 1) x (i / 2))) / (starRingEnd ℂ) (aC u) = -(((starRingEnd ℂ) (aC u))⁻¹ * (-(uW u g (i / 2) * (starRingEnd ℂ) (aKa u)) + (↑(aN u) - ↑g) * (∑ x ∈ range (bR (lB (aN u) 0) 0 (g + 1)), uW u (g + 1) x * ↑(bZ (lB (aN u) 0) (g + 1) x (i / 2)) - uW u g (i / 2) / 2))) -/ ring

end

section -- Point
/-! The pointwise inequalities for a vertex. Polynomials are read by `loop PE`, and their signs are decided by Vincent's method. -/
namespace Point
variable {a b d e h : ℤ} {p q : List ℤ} {x y z U : ℝ} {n : ℕ} {P : Prop}
def pe (x : ℝ) : List ℤ → ℝ
  | [] => 0
  | a :: p => a + x * pe x p
def padd (p : List ℤ) : List ℤ → List ℤ := p.rec id fun a p r q => q.casesOn (a :: p) fun b q => a.add b :: r q
def psc (c : ℤ) (p : List ℤ) : List ℤ := p.rec [] fun a _ r => c.mul a :: r
def pmul (p q : List ℤ) : List ℤ := p.rec [] fun a _ r => padd (psc a q) (0 :: r)
def pshift (p : List ℤ) : List ℤ := p.rec [] fun a _ r => padd r (a :: r)
def pcomp (a h : ℤ) (p : List ℤ) : ℤ → List ℤ := p.rec (fun _ => []) fun c p r d => padd (psc a (r d)) (c * d ^ p.length :: psc h (r d))
@[simp] theorem pe_add : pe x (padd p q) = pe x p + pe x q := by induction p generalizing q <;> cases q <;> simp_all [padd, pe]; /-> head✝¹ head✝ : ℤ;  tail_ih✝ : ∀ {q : List ℤ}, pe x (List.rec (motive := fun x => List ℤ → List ℤ) id (fun a p r q => List.rec (a :: p) (fun head tail tail_ih => (a + head) :: r tail) q) tail✝¹ q) = pe x tail✝¹ + pe x q  ⊢ ↑head✝¹ + ↑head✝ + x * (pe x tail✝¹ + pe x tail✝) = ↑head✝¹ + x * pe x tail✝¹ + (↑head✝ + x * pe x tail✝) -/ ring
@[simp] theorem pe_sc : pe x (psc a p) = a * pe x p := by induction p <;> simp_all [psc, pe]; /-> tail_ih✝ : pe x (List.rec [] (fun a_1 x r => a * a_1 :: r) tail✝) = ↑a * pe x tail✝  ⊢ ↑a * ↑head✝ + x * (↑a * pe x tail✝) = ↑a * (↑head✝ + x * pe x tail✝) -/ ring
@[simp] theorem pe_mul : pe x (pmul p q) = pe x p * pe x q := by induction p <;> simp_all [pmul, pe]; /-> head✝ : ℤ;  tail_ih✝ : pe x (List.rec [] (fun a x r => padd (psc a q) (0 :: r)) tail✝) = pe x tail✝ * pe x q  ⊢ ↑head✝ * pe x q + x * (pe x tail✝ * pe x q) = (↑head✝ + x * pe x tail✝) * pe x q -/ ring
theorem pe_shift : pe x (pshift p) = pe (x + 1) p := by induction p <;> simp_all [pshift, pe]; /-> head✝ : ℤ;  tail_ih✝ : pe x (List.rec [] (fun a x r => padd r (a :: r)) tail✝) = pe (x + 1) tail✝  ⊢ pe (x + 1) tail✝ + (↑head✝ + x * pe (x + 1) tail✝) = ↑head✝ + (x + 1) * pe (x + 1) tail✝ -/ ring
theorem pe_comp : pe x (pcomp a h p 100) = 100 ^ p.length / 100 * pe ((a + h * x) / 100) p := by induction p <;> simp_all [pcomp, pe]; ring
theorem pe_rev (h : 0 < x) : pe x⁻¹ p.reverse = x / x ^ p.length * pe x p := by
  have this (x p) (a : ℤ) : pe x (p ++ [a]) = pe x p + x ^ p.length * a := by induction p <;> simp_all [pe]; /-> tail_ih✝ : pe x (tail✝ ++ [a]) = pe x tail✝ + x ^ tail✝.length * ↑a  ⊢ ↑head✝ + x * (pe x tail✝ + x ^ tail✝.length * ↑a) = ↑head✝ + x * pe x tail✝ + x ^ (tail✝.length + 1) * ↑a -/ ring
  induction p <;> simp_all [pe]; /-> head✝ : ℤ;  tail_ih✝ : pe x⁻¹ tail✝.reverse = x / x ^ tail✝.length * pe x tail✝  ⊢ x / x ^ tail✝.length * pe x tail✝ + (x ^ tail✝.length)⁻¹ * ↑head✝ = x / x ^ (tail✝.length + 1) * (↑head✝ + x * pe x tail✝) -/ field
def pok (n : ℕ) : List ℤ → Bool := n.rec (fun _ => false) fun _ r p => p.all (0 ≤ ·) || 0 ≤ p.headI && r (pshift p) && r (pshift p.reverse)
theorem of_rev (h : ∀ x, 0 ≤ x → 0 ≤ pe x (pshift p.reverse)) (l : 0 < x ∧ x ≤ 1) : 0 ≤ pe x p := by simpa [pe_shift, pe_rev, l, one_le_inv₀] using h (x⁻¹ - 1)
theorem pok_nn (h : pok n p) (x) (l : 0 ≤ x) : 0 ≤ pe x p := by
  induction n generalizing p x <;> simp [pok] at h
  --> a✝ : ∀ {p : List ℤ}, pok n✝ p = true → ∀ (x : ℝ), 0 ≤ x → 0 ≤ pe x p
  rename_i ih; obtain h | ⟨⟨a, b⟩, c⟩ := h
  --> ih : ∀ {p : List ℤ}, pok n✝ p = true → ∀ (x : ℝ), 0 ≤ x → 0 ≤ pe x p;  h : ∀ x ∈ p, 0 ≤ x
  · clear ih; induction p <;> simp_all [pe, add_nonneg, mul_nonneg]
  --> ih : ∀ {p : List ℤ}, pok n✝ p = true → ∀ (x : ℝ), 0 ≤ x → 0 ≤ pe x p
  --> c : Nat.rec (motive := fun x => List ℤ → Bool) (fun x => false) (fun x r p => (p.all fun x => decide (0 ≤ x)) || decide (0 ≤ p.headI) && r (pshift p) && r (pshift p.reverse)) n✝ (pshift p.reverse) = true
  --> a : 0 ≤ p.headI
  --> b : Nat.rec (motive := fun x => List ℤ → Bool) (fun x => false) (fun x r p => (p.all fun x => decide (0 ≤ x)) || decide (0 ≤ p.headI) && r (pshift p) && r (pshift p.reverse)) n✝ (pshift p) = true
  obtain rfl | l := l.eq_or_lt; /-> l : 0 ≤ 0  ⊢ 0 ≤ pe 0 p -/ cases p <;> simp_all [pe]
  --> l : 0 < x
  obtain o | o := le_total x 1; exact of_rev (ih c) ⟨l, o⟩; /-> o : 1 ≤ x -/ simpa [pe_shift, o] using ih b (x - 1)

def PE (x : ℝ) (d : ℤ) (p : List ℤ) (y : ℝ) : Prop := 0 < d ∧ pe x p = d * y
namespace PE
theorem last : PE x 1 [0, 1] x := by simp [PE, pe]
theorem ofNat : PE x 1 [] 0 := by simp [PE, pe]
theorem ofNat' : PE x 1 [1] 1 := by simp [PE, pe]
theorem ofNat'' [n.AtLeastTwo] : PE x 1 [n] (OfNat.ofNat n) := by simp [PE, pe]; /-> ⊢ ↑n = OfNat.ofNat n -/ rfl
theorem ofScientific {m} : PE x (10 ^ n) [(m : ℕ)] (OfScientific.ofScientific m true n) := by
  simp [PE, pe, NNRatCast.ofScientific_eq_ite, NNRat.divNat_eq_div]; /-> ⊢ ↑m = 10 ^ n * (↑m / 10 ^ n) -/ field
theorem hAdd (h : PE x d p y) (k : PE x e q z) : PE x (d * e) (padd (psc e p) (psc d q)) (y + z) := by simp_all [PE]; /-> h : 0 < d ∧ pe x p = ↑d * y;  k : 0 < e ∧ pe x q = ↑e * z  ⊢ ↑e * (↑d * y) + ↑d * (↑e * z) = ↑d * ↑e * (y + z) -/ ring
theorem hMul (h : PE x d p y) (k : PE x e q z) : PE x (d * e) (pmul p q) (y * z) := by simp_all [PE]; /-> h : 0 < d ∧ pe x p = ↑d * y;  k : 0 < e ∧ pe x q = ↑e * z  ⊢ ↑d * y * (↑e * z) = ↑d * ↑e * (y * z) -/ ring
theorem neg (h : PE x d p y) : PE x d (psc (-1) p) (-y) := by simp_all [PE]
theorem hSub (h : PE x d p y) (k : PE x e q z) : PE x (d * e) (padd (psc e p) (psc (-d) q)) (y - z) := by simp_all [PE]; /-> h : 0 < d ∧ pe x p = ↑d * y;  k : 0 < e ∧ pe x q = ↑e * z  ⊢ ↑e * (↑d * y) + -(↑d * (↑e * z)) = ↑d * ↑e * (y - z) -/ ring
theorem hDiv [n.AtLeastTwo] (h : PE x d p y) : PE x (d * OfNat.ofNat n) p (y / OfNat.ofNat n) := by simp_all [PE, mul_assoc, mul_div_cancel₀]
theorem hPow (h : PE x d p y) : PE x (d ^ n) (n.rec [1] fun _ => pmul p) (y ^ n) := by induction n; simpa using ofNat'; /-> a✝ : PE x (d ^ n✝) (Nat.rec [1] (fun x => pmul p) n✝) (y ^ n✝)  ⊢ PE x (d ^ (n✝ + 1)) (Nat.rec [1] (fun x => pmul p) (n✝ + 1)) (y ^ (n✝ + 1)) -/ simpa [pow_succ'] using h.hMul ‹_›
end PE

/-- An interval or a ray. -/
def On (m : Bool) (a h : ℤ) (x : ℝ) : Prop := ∃ t, (bif m then 0 < t ∧ t ≤ 1 else 0 ≤ t) ∧ x = (a + h * t) / 100
theorem On.le {m} (o : On m a h x) (k : PE x 1 [0, 1] x → PE x d p (z - y)) (c : pok 99 ((bif m then (pshift ·.reverse) else id) (pcomp a h p 100))) : y ≤ z := by
  obtain ⟨t, l, rfl⟩ := o
  --> t : ℝ;  l : bif m then 0 < t ∧ t ≤ 1 else 0 ≤ t
  --> k : PE ((↑a + ↑h * t) / 100) 1 [0, 1] ((↑a + ↑h * t) / 100) → PE ((↑a + ↑h * t) / 100) d p (z - y)
  have : 0 ≤ pe t (pcomp a h p 100) := by cases m; /-> c : pok 99 ((bif false then fun x => pshift x.reverse else id) (pcomp a h p 100)) = true;  l : bif false then 0 < t ∧ t ≤ 1 else 0 ≤ t -/ exacts [pok_nn c t l, of_rev (pok_nn c) l]
  simpa [pe_comp, (k .last).1, (k .last).2] using this
theorem below (a : ℤ) (h : On false a (-100) x → P) (k : a / 100 < x → P) : P := (lt_or_ge _ _).elim k fun l => h ⟨_, sub_nonneg.2 l, by push_cast; /-> ⊢ x = (↑a + -100 * (↑a / 100 - x)) / 100 -/ ring⟩
theorem above (h : On false a 100 x → P) (l : a / 100 < x) : P := h ⟨_, sub_nonneg.2 l.le, by push_cast; /-> ⊢ x = (↑a + 100 * (x - ↑a / 100)) / 100 -/ ring⟩
theorem upTo (b : ℤ) (h : On true a (b - a) x → P) (k : b / 100 < x → P) (l : a / 100 < x) : P := (lt_or_ge _ _).elim k fun o =>
  have : (0 : ℝ) < b - a := by linarith
  h ⟨(100 * x - a) / (b - a), ⟨div_pos (by linarith) this, (div_le_one this).2 (by linarith)⟩, by push_cast; /-> ⊢ x = (↑a + (↑b - ↑a) * ((100 * x - ↑a) / (↑b - ↑a))) / 100 -/ field⟩
set_option hygiene false in macro "poly" : tactic => `(tactic| focus (apply On.le o; (focus loop PE); decide +kernel))

def T3 (x : ℝ) := 1 + x + x ^ 2 / 2 + x ^ 3 / 6
def T5 (x : ℝ) := T3 x + x ^ 4 / 24 + x ^ 5 / 120
def T6 (x : ℝ) := T5 x + x ^ 6 / 100
theorem T5_le (x) : T5 x ≤ exp x := by
  have d (x) : HasDerivAt (fun x => T5 x / exp x) (-x * (x ^ 4 / 120 / exp x)) x := by unfold T5 T3; /-> ⊢ HasDerivAt (fun x => (1 + x + x ^ 2 / 2 + x ^ 3 / 6 + x ^ 4 / 24 + x ^ 5 / 120) / exp x) (-x * (x ^ 4 / 120 / exp x)) x -/ der
  suffices T5 x / exp x ≤ T5 0 / exp 0 by simpa [T5, T3, div_le_one, Real.exp_pos]
  obtain l | l := le_total x 0; /-> l : x ≤ 0 -/ exact mono_der l fun x _ h => ⟨d x, by have := neg_nonneg.2 h; /-> l : x✝¹ ≤ 0;  x✝ : x✝¹ ≤ x;  h : x ≤ 0;  this : 0 ≤ -x  ⊢ 0 ≤ -x * (x ^ 4 / 120 / exp x) -/ positivity⟩
  --> l : 0 ≤ x
  exact neg_le_neg_iff.1 (mono_der (f := fun x => -(T5 x / exp x)) l fun x _ _ => ⟨(d x).neg, by rw [neg_mul, neg_neg]; /-> l : 0 ≤ x✝²;  x✝ : x ≤ x✝²  ⊢ 0 ≤ x * (x ^ 4 / 120 / exp x) -/ positivity⟩)
theorem exp_le (l : x ≤ 6) (h : 1 ≤ y * T5 (-x / 4) ^ 4) : exp x ≤ y := by
  have : 0 ≤ T5 (-x / 4) := below 600 (fun o : On .. => by poly) fun h : _ < x => by norm_num at h; /-> h : 6 < x  ⊢ 0 ≤ T5 (-x / 4) -/ linarith
  have := (pos_of_mul_pos_left (one_pos.trans_le h) (by positivity)).le
  --> this : 0 ≤ y
  grw [T5_le, ← Real.exp_nat_mul] at h; /-> h : 1 ≤ y * exp (↑4 * (-x / 4)) -/ simpa [mul_div_cancel₀, Real.exp_neg, le_mul_inv_iff₀, Real.exp_pos] using h
theorem le_T6 (l : x ≤ 6) : exp x ≤ T6 x := by
  refine exp_le l (below (x := x) 0 (fun o => ?_) (upTo 600 (fun o => ?_) fun h => ?_)); poly; poly; norm_num at h; /-> h : 6 < x  ⊢ 1 ≤ T6 x * T5 (-x / 4) ^ 4 -/ linarith

theorem bell (x) : ∃ y, exp (x - x ^ 2 / 6) ≤ 1 + x + y ∧ 0 ≤ y ∧ y + y ^ 2 / 5 ≤ x ^ 2 / 3 := by
  have : letI T := T5 (-(x - x ^ 2 / 6)); letI y := 1 - (1 + x) * T; 0.2 ≤ T ∧ y * T + y ^ 2 / 5 ≤ (x * T) ^ 2 / 3 := by
    refine below (x := x) 0 ?_ (above ?_) <;> intro o <;> and_intros <;> poly
  have h := T5_le (-(x - x ^ 2 / 6)); generalize T5 _ = T at *; obtain ⟨_, k⟩ := this
  --> T : ℝ;  h : T ≤ exp (-(x - x ^ 2 / 6));  left✝ : 0.2 ≤ T
  --> k : (1 - (1 + x) * T) * T + (1 - (1 + x) * T) ^ 2 / 5 ≤ (x * T) ^ 2 / 3
  have : 0 < T := by linarith
  refine ⟨max 0 (T⁻¹ - 1 - x), by grw [← le_max_right]; lcf [Real.exp_neg] exp (x - x ^ 2 / 6) / T * h, by simp, ?_⟩
  --> ⊢ max 0 (T⁻¹ - 1 - x) + max 0 (T⁻¹ - 1 - x) ^ 2 / 5 ≤ x ^ 2 / 3
  rw [max_def]; split; lcf k / T ^ 2; /-> h✝ : ¬0 ≤ T⁻¹ - 1 - x  ⊢ 0 + 0 ^ 2 / 5 ≤ x ^ 2 / 3 -/ lc sq_nonneg x / 3
theorem cup (x) : ∃ y, exp (-x - y) ≤ 1 - x + x ^ 2 / 3 ∧ 0 ≤ y ∧ y + y ^ 2 / 6 ≤ x ^ 2 / 6 := by
  obtain ⟨p, h, rfl⟩ : ∃ p, 0 < p ∧ x = 3 * ((p - p⁻¹) / 2) := ⟨_, (x / 3).arsinh.exp_pos, by rw [← Real.exp_neg, ← Real.sinh_eq, Real.sinh_arsinh]; /-> ⊢ x = 3 * (x / 3) -/ ring⟩
  --> ⊢ ∃ y, exp (-(3 * ((p - p⁻¹) / 2)) - y) ≤ 1 - 3 * ((p - p⁻¹) / 2) + (3 * ((p - p⁻¹) / 2)) ^ 2 / 3 ∧ 0 ≤ y ∧ y + y ^ 2 / 6 ≤ (3 * ((p - p⁻¹) / 2)) ^ 2 / 6
  have : p ^ 2 ≤ (p ^ 2 + 1.5 * p * (1 - p ^ 2) + 0.75 * (1 - p ^ 2) ^ 2) * T5 (-(3 - 3 * p) / 4) ^ 4 := by refine upTo (a := 0) (x := p) 100 ?_ (above ?_) (by simpa) <;> intro o <;> poly
  refine ⟨1.5 * (1 - p) ^ 2 / p, .trans (Real.exp_le_exp.2 (by fld)) (@exp_le (3 - 3 * p) _ (by linarith) ?_), by positivity, by fld⟩
  --> ⊢ 1 ≤ (1 - 3 * ((p - p⁻¹) / 2) + (3 * ((p - p⁻¹) / 2)) ^ 2 / 3) * T5 (-(3 - 3 * p) / 4) ^ 4
  lcf this / p ^ 2

def mean (U V : ℝ) := 1 + U + U ^ 2 / 2 + U ^ 3 / 6 + U ^ 4 / 24 + U * V ^ 2 / 30 - U ^ 2 * V ^ 2 / 60
def pen (a A b U V : ℝ) := a * (V - U ^ 2 / 2 - U * V / 3) ^ 2 + A * V ^ 4 + b * (U ^ 2 * V ^ 2)
def Pays (a A b σ U x y z : ℝ) := ∀ V, x + y * (1 + U + V) + z * (1 + U + V) ^ 2 ≤ σ * mean U V + pen a A b U V
theorem Pays.of {a A b σ} (s) (h : letI q := σ * (U / 30 - U ^ 2 / 60) + b * U ^ 2 + a * (1 - U / 3) ^ 2 + 2 * A * s - z; 0.001 ≤ q ∧
    (a * (1 - U / 3) * U ^ 2 + y + 2 * z * (1 + U)) ^ 2 ≤ 4 * q * (σ * (T3 U + U ^ 4 / 24) + a * U ^ 4 / 4 - A * s ^ 2 - x - (y + z * (1 + U)) * (1 + U))) (p : autoParam (0 ≤ A) List.nodup_range'._auto_1) :
    Pays a A b σ U x y z := fun V => by
  --> ⊢ x + y * (1 + U + V) + z * (1 + U + V) ^ 2 ≤ σ * mean U V + pen a A b U V
  have this {q b c : ℝ} (h : 0.001 ≤ q ∧ b ^ 2 ≤ 4 * q * c) : b * V ≤ q * V ^ 2 + c := le_of_mul_le_mul_left (a := 4 * q) (by lc h.2 + sq_nonneg (2 * q * V - b)) (by lc 4 * h.1)
  replace h := this h; unfold mean pen T3 at *; /-> h : … * V ≤ … * V ^ 2 + (σ * (1 + U + U ^ 2 / 2 + U ^ 3 / 6 + U ^ 4 / 24) + a * U ^ 4 / 4 - A * s ^ 2 - x - (y + z * (1 + U)) * (1 + U))  ⊢ … ≤ σ * (1 + U + U ^ 2 / 2 + U ^ 3 / 6 + U ^ 4 / 24 + U * V ^ 2 / 30 - U ^ 2 * V ^ 2 / 60) + (a * (V - U ^ 2 / 2 - U * V / 3) ^ 2 + A * V ^ 4 + b * (U ^ 2 * V ^ 2)) -/ lc h + A * sq_nonneg (V ^ 2 - s)

def Plus (U : ℝ) := ∀ V γ, exp U * exp (γ - γ ^ 2 / 6) - (1 + U + V) * γ - 0.43 * γ ^ 2 ≤ mean U V + pen 30 200000 0.5 U V
theorem Plus.of (c r k d : ℝ) {E} (e : exp U ≤ E) (h : d ≤ r ∧ Pays 30 200000 0.5 1 U (E + k * (E - d) ^ 2 + c * E ^ 2) (-2 * c * E) c)
    (n : autoParam (0 < c ∧ 0 < k ∧ 1.25 / k ≤ r ∧ r + 0.75 / c ≤ 1.29) cfcₙ_sum._auto_3) : Plus U := fun V γ => by
  --> ⊢ exp U * exp (γ - γ ^ 2 / 6) - (1 + U + V) * γ - 0.43 * γ ^ 2 ≤ mean U V + pen 30 200000 0.5 U V
  obtain ⟨y, a, _, b⟩ := bell γ; obtain ⟨_, _, u, v⟩ := n
  --> y : ℝ;  a : exp (γ - γ ^ 2 / 6) ≤ 1 + γ + y;  left✝² : 0 ≤ y;  b : y + y ^ 2 / 5 ≤ γ ^ 2 / 3
  --> left✝¹ : 0 < c;  left✝ : 0 < k;  u : 1.25 / k ≤ r;  v : r + 0.75 / c ≤ 1.29
  have := U.exp_pos.le.trans e; have : 0 ≤ r := le_trans (by positivity) u
  grw [e, a]; /-> ⊢ E * (1 + γ + y) - (1 + U + V) * γ - 0.43 * γ ^ 2 ≤ mean U V + pen 30 200000 0.5 U V -/ lcf h.2 V + y * h.1 + r * b + y ^ 2 / 5 * u + γ ^ 2 / 3 * v + k * sq_nonneg (E - d - y / k / 2) + c * sq_nonneg (E - (1 + U + V) - γ / c / 2)
theorem Plus.crude (e : U ≤ 6) (h : Pays 30 200000 0.5 1 U (4.6 * T6 U) 0 0.6) : Plus U := fun V γ => by
  --> ⊢ exp U * exp (γ - γ ^ 2 / 6) - (1 + U + V) * γ - 0.43 * γ ^ 2 ≤ mean U V + pen 30 200000 0.5 U V
  have := U.exp_pos.le.trans (le_T6 e)
  --> this : 0 ≤ T6 U
  grw [le_T6 e, show γ - γ ^ 2 / 6 ≤ 1.5 by lc sq_nonneg (γ - 3) / 6, @exp_le 1.5 4.6 (by norm_num) (by norm_num [T5, T3])]
  --> ⊢ T6 U * 4.6 - (1 + U + V) * γ - 0.43 * γ ^ 2 ≤ mean U V + pen 30 200000 0.5 U V
  lc h V + 0.6 * sq_nonneg (1 + U + V + γ / 1.2) + sq_nonneg γ / 75
theorem plus (l : U ≤ 6) : Plus U := by
  refine below (x := U) (-80) (fun o => .of 3 1.04 2 1 (Real.exp_le_one_iff.2 ?_) ⟨?_, .of 7e-4 ?_⟩) <| upTo 0 (fun o => .of 22 1.255 1 (T6 U) (le_T6 l) ⟨?_, .of 0 ?_⟩) <|
    upTo 22 (fun o => .of 22 1.255 1 (T6 U) (le_T6 l) ⟨?_, .of 0 ?_⟩) <| upTo 37 (fun o => .of 12 1.227 1.02 1.227 (le_T6 l) ⟨?_, .of 1e-4 ?_⟩) <|
    upTo 110 (fun o => .of 8 1.196 1.05 1.196 (le_T6 l) ⟨?_, .of 2e-4 ?_⟩) <| upTo 180 (fun o => .of 3 1.04 1.21 1.04 (le_T6 l) ⟨?_, .of 7e-4 ?_⟩) <|
    upTo 600 (fun o => .crude l (.of 0.001 ?_)) fun h => by norm_num at h; /-> h : 6 < U -/ linarith
  --> o : On false (-80) (-100) U  ⊢ U ≤ 0
  all_goals and_intros <;> poly

def Minus (U : ℝ) := ∃ b E d, exp (-b) ≤ E ∧ d ≤ 1.2 ∧ Pays 17 100000 0.5 (-1) U (1.25 * d ^ 2) (b - U - 2 - 2.5 * d) (E + 1.25)
theorem minus (U) : Minus U := by
  refine below (x := U) (-82) (fun o => ⟨0, 1, 1.2, by simp, ?_, .of 7e-4 ?_⟩) <| upTo 0 (fun o => ⟨U, _, T3 U, le_T6 ?_, ?_, .of 0 ?_⟩) <| upTo 18 (fun o => ⟨U, _, T3 U, le_T6 ?_, ?_, .of 0 ?_⟩) <|
    upTo 28 (fun o => ⟨U, _, 1.2, le_T6 ?_, ?_, .of 1e-4 ?_⟩) <| upTo 300 (fun o => ⟨U, _, 1.2, le_T6 ?_, ?_, .of 2e-4 ?_⟩) <| above fun o => ⟨0, 1, 1.2, by simp, ?_, .of 1e-3 ?_⟩
  --> o : On false (-82) (-100) U  ⊢ 1.2 ≤ 1.2
  all_goals and_intros <;> poly

theorem lower (g w Y U V γ : ℝ) (l : g ≤ 0) : (exp g - exp (w + Y) * (1 + U + V)) * γ - (1 / 3 * exp g + 0.86 * exp (w + Y)) * γ ^ 2 / 2 ≤
    exp g * (g - 1 - (w + Y) - U) + exp (w + Y) * (mean U V + pen (30 + 0.1 / exp w) (200000 + 10 / exp w) 0.5 U V) + 7.5 * exp (-50 * Y - 60) := by
  rw [show pen _ _ _ U V = pen 30 200000 0.5 U V + pen 0.1 10 0 U V / exp w by fld [pen]]
  --> ⊢ … ≤ exp g * (g - 1 - (w + Y) - U) + exp (w + Y) * (mean U V + (pen 30 200000 0.5 U V + pen 0.1 10 0 U V / exp w)) + 7.5 * exp (-50 * Y - 60)
  have p : 0 ≤ exp Y * pen 0.1 10 0 U V := by unfold pen; /-> ⊢ 0 ≤ exp Y * (0.1 * (V - U ^ 2 / 2 - U * V / 3) ^ 2 + 10 * V ^ 4 + 0 * (U ^ 2 * V ^ 2)) -/ positivity
  have q := (-50 * Y - 60).exp_pos.le
  --> q : 0 ≤ exp (-50 * Y - 60)
  obtain u | u := le_or_gt U 6; /-> u : U ≤ 6 -/ lcf [Real.exp_add] exp_tangent g (w + Y + U + (γ - γ ^ 2 / 6)) + exp (w + Y) * plus u V γ + p + 7.5 * q
  --> u : 6 < U
  have ⟨a, b⟩ : Pays 30 200000 0.5 1 U 1 0 0.6 ∧ Pays 0.1 10 0 0 U ((U + 1.5) ^ 2 / 2) 0 0 := by
    refine above (a := 600) (x := U) (fun o => ⟨.of 0.001 ?_, .of (U ^ 2 / 100) ?_⟩) (by norm_num [u]) <;> and_intros <;> poly
  have c : exp g * (U + (γ - γ ^ 2 / 6)) ≤ U + 1.5 := by grw [show γ - γ ^ 2 / 6 ≤ 1.5 by lc sq_nonneg (γ - 3) / 6, l]; /-> ⊢ exp 0 * (U + 1.5) ≤ U + 1.5 -/ simp
  suffices U + 1.5 ≤ exp Y * pen 0.1 10 0 U V + 7.5 * exp (-50 * Y - 60) by
    --> this : U + 1.5 ≤ exp Y * pen 0.1 10 0 U V + 7.5 * exp (-50 * Y - 60)
    lcf [Real.exp_add] this + c + exp_tangent g (w + Y) + exp (w + Y) * (a V + 0.6 * sq_nonneg (1 + U + V + γ / 1.2) + sq_nonneg γ / 75)
  obtain h | h := le_total 2 (exp Y * (U + 1.5)); /-> h : 2 ≤ exp Y * (U + 1.5) -/ lc exp Y * b V + (U + 1.5) / 2 * h + 7.5 * q
  --> h : exp Y * (U + 1.5) ≤ 2
  have e : U + 1.5 ≤ 7.5 * exp (-Y - 1.2) := by lcf [Real.exp_sub, Real.exp_neg] (3.75 / exp Y * h + (U + 1.5) * @exp_le 1.2 3.75 (by norm_num) (by norm_num [T5, T3])) / exp 1.2
  have : 0 ≤ -Y - 1.2 := Real.one_le_exp_iff.1 (by lc (e + u.le) / 7.5)
  lc p + e + 7.5 * Real.exp_le_exp.2 (show -Y - 1.2 ≤ -50 * Y - 60 by lc 49 * this)

theorem upper (g w Y U V γ : ℝ) (l : -20 ≤ g) (k : w ≤ 0.1) : (exp g - exp (w + Y) * (1 + U + V)) * γ - (2 / 3 * exp g + 0.4 * exp (w + Y)) * γ ^ 2 / 2 ≤
    exp g + exp (w + Y) * (pen 17 100000 0.5 U V - mean U V - (1 + U + V) * (g - (w + Y) - U)) + 2 * exp (50 * Y - 60) := by
  obtain p | p := lt_or_ge 0 (1 + U + V)
  --> p : 0 < 1 + U + V
  · obtain ⟨b, E, d, e, u, v⟩ := minus U; obtain ⟨y, a, _, c⟩ := cup γ; replace v := v V
    --> b E d : ℝ;  e : exp (-b) ≤ E;  u : d ≤ 1.2;  y : ℝ;  a : exp (-γ - y) ≤ 1 - γ + γ ^ 2 / 3
    --> left✝ : 0 ≤ y;  c : y + y ^ 2 / 6 ≤ γ ^ 2 / 6
    --> v : 1.25 * d ^ 2 + (b - U - 2 - 2.5 * d) * (1 + U + V) + (E + 1.25) * (1 + U + V) ^ 2 ≤ -1 * mean U V + pen 17 100000 0.5 U V
    rw [← Real.exp_log p] at v ⊢; generalize log _ = z at *
    --> z : ℝ
    --> v : 1.25 * d ^ 2 + (b - U - 2 - 2.5 * d) * exp z + (E + 1.25) * exp z ^ 2 ≤ -1 * mean U V + pen 17 100000 0.5 U V
    --> ⊢ (exp g - exp (w + Y) * exp z) * γ - … ≤ exp g + exp (w + Y) * (pen 17 100000 0.5 U V - mean U V - exp z * (g - (w + Y) - U)) + 2 * exp (50 * Y - 60)
    lcf [Real.exp_add] exp_tangent (w + Y + z) (g + (-γ - y)) + exp g * a + 2 * (50 * Y - 60).exp_pos.le +
      exp (w + Y) * (v + exp z * (z + -b).add_one_le_exp + exp z ^ 2 * e + y * u + 1.2 * c + 1.25 * sq_nonneg (exp z - d - 0.4 * y))
  --> p : 1 + U + V ≤ 0
  have a : Pays 17 100000 0.5 (-1) U 0 (-21.3 - U) 1.3 := by refine below (x := U) 0 ?_ (above ?_) <;> refine fun o => .of 5e-4 ⟨?_, ?_⟩ <;> poly
  have b : exp (w + Y) * exp (24.5 * Y - 30) ^ 2 ≤ 2 * exp (50 * Y - 60) := by
    grw [← @exp_le 0.1 2 (by norm_num) (by norm_num [T5, T3]), k, sq]; simp only [← Real.exp_add]; ring_nf; /-> ⊢ exp (-599 / 10 + Y * 50) ≤ exp (-599 / 10 + Y * 50) -/ rfl
  have c : Y ≤ 1.2 + exp (24.5 * Y - 30) / 20 := by lc (24.5 * Y - 30).add_one_le_exp / 24.5 + 9 / 980 * (24.5 * Y - 30).exp_pos.le
  have := neg_nonneg.2 p; generalize exp (24.5 * Y - 30) = z at *
  --> this : 0 ≤ -(1 + U + V);  z : ℝ;  b : exp (w + Y) * z ^ 2 ≤ 2 * exp (50 * Y - 60)
  --> c : Y ≤ 1.2 + z / 20
  lc b + exp g * (sq_nonneg (γ - 1.5) / 3 + zero_le_one (α := ℝ) / 4) +
    exp (w + Y) * (a V + -(1 + U + V) * (l + k + c) + 1.25 * sq_nonneg (1 + U + V + 0.4 * γ) + sq_nonneg (1 + U + V + z / 2) / 20 + 79 / 80 * sq_nonneg z)
end Point

end

section -- Moments
/-! Enclosures of the quantities at one node. -/
open Point (mean pen)
variable {a b c i j k r : ℕ} {z : ℝ} {x : Pt} {f : Pt → ℝ} {ξ : List Pt} {K K' : List Pt → ℝ}

def OnCell (c : ℕ) (u : ℝ) (x : Pt) : Prop := x.l = lnX c u ∧ if c < 32 then inCell c x ∧ loc c x = u else L0 < x.l
def iG1 (i : ℕ) (x : Pt) := ik i 11 [x] / √x.v
def iY (i : ℕ) (ξ : List Pt) := tdx (tt i) (iG1 i) - (ξ.map (iG1 i)).sum
def iCW (i : ℕ) := cW (tt i) (ik i 11)
def iFt (i : ℕ) (ξ : List Pt) := iCW i * (iCh i ξ * iI i 18 ξ)
def iGam (i : ℕ) (l : List Pt) := iCW i * Gm (tt i) (sW (ik i 11)) (ik i 18) l
def iGF (i : ℕ) (l : List Pt) := iGam i l - ik i 10 l
def iRes (i : ℕ) (l : List Pt) := ik i 12 l - ik i 15 l
def iAv (i : ℕ) := iCW i * iE i fun ξ => iCh i ξ * mean (iI i 15 ξ) (iI i 16 ξ)
def iVv (i : ℕ) := 1 - iAv i - fock (tt i) (iGam i) (iRes i)
abbrev ip2 (j K) := ip j K K

theorem lnH_mem : 0 < lnH c ∧ lnH c ≤ 0.4 := by unfold lnH; /-> ⊢ (0 < if c < 32 then hc else 12.4 - L0) ∧ (if c < 32 then hc else 12.4 - L0) ≤ 0.4 -/ split <;> norm_num [L0, hc]
theorem lnH.pos : 0 < lnH c := lnH_mem.1
theorem dl_lnH {G : ℕ → ℝ → ℝ} (h : ∀ c u x, OnCell c u x → f x = G c u) (n : ∀ c < 33, Nice fun u : UI => G c (2 * u.1 - 1)) (_ : Nice f) :
    dl f = ∑ c ∈ range 33, lnH c * unif fun u => G c (2 * u.1 - 1) := by
  have C := hc_mem; have L := Lm_eq
  --> C : 0.385 ≤ hc ∧ hc ≤ 0.387;  L : Lm = 12.4
  convert (sum_range_sub' (fun c => ab (min (c * hc) Lm) f) 33).symm using 1
  --> ⊢ ↑dl f = ↑(ab (min (↑0 * hc) Lm)) f - ↑(ab (min (↑33 * hc) Lm)) f
  · rw [min_eq_left (by simp; nice), min_eq_right (by push_cast; linarith), ab_eq (a := Lm)]; /-> ⊢ ↑dl f = ↑(ab (↑0 * hc)) f - ∫ (x : ℝ) in Lm..Lm, f (pt x) -/ simp [ab_zero (f := f)]
  --> ⊢ (∑ c ∈ range 33, …) = ∑ i ∈ range 33, (↑(ab (min (↑i * hc) Lm)) f - ↑(ab (min (↑(i + 1) * hc) Lm)) f)
  pw c; rename c < 33 => l; have := @lnH.pos c; have : 0 ≤ c * _root_.hc := by nice
  --> c : ℕ;  l : c < 33
  --> ⊢ (lnH c * ↑unif fun u => G c (2 * ↑u - 1)) = ↑(ab (min (↑c * hc) Lm)) f - ↑(ab (min (↑(c + 1) * hc) Lm)) f
  have e : min (↑(c + 1) * _root_.hc) Lm = c * _root_.hc + lnH c := by
    obtain rfl | l := (Nat.le_of_lt_succ l).eq_or_lt; norm_num [lnH, L0, L, _root_.hc]; simp [lnH, l, cell_le l le_rfl]; /-> l : c < 32  ⊢ (↑c + 1) * hc = ↑c * hc + hc -/ ring
  have := e.ge.trans (min_le_right ..)
  --> this : ↑c * hc + lnH c ≤ Lm
  rw [e, min_eq_left (by linarith), ab_eq (q := by linarith), ab_eq, ← intervalIntegral.integral_add_adjacent_intervals (b := c * _root_.hc + lnH c) Nice.ii Nice.ii,
    add_sub_cancel_right, ← unif_affine _ _ _, Rule.unif_ends _ (n c l), eq_comm, Rule.unif_ends _, add_sub_cancel_left]
  --> ⊢ (lnH c * ↑unif fun u => ind (0 < ↑u ∧ ↑u < 1) * f (pt (↑c * hc + lnH c * ↑u))) = lnH c * ↑unif fun u => ind (0 < ↑u ∧ ↑u < 1) * G c (2 * ↑u - 1)
  pw u; by_cases o : 0 < u.1 ∧ u.1 < 1; swap; rw [ind_neg o]; /-> u : ↑UI;  o : ¬(0 < ↑u ∧ ↑u < 1)  ⊢ lnH c * (0 * f (pt (↑c * hc + lnH c * ↑u))) = lnH c * (0 * G c (2 * ↑u - 1)) -/ simp
  --> u : ↑UI;  o : 0 < ↑u ∧ ↑u < 1
  --> ⊢ lnH c * (ind (0 < ↑u ∧ ↑u < 1) * f (pt (↑c * hc + lnH c * ↑u))) = lnH c * (ind (0 < ↑u ∧ ↑u < 1) * G c (2 * ↑u - 1))
  have := mul_pos (@lnH.pos c) o.1; have := mul_lt_of_lt_one_right (@lnH.pos c) o.2
  --> this✝ : 0 < lnH c * ↑u;  this : lnH c * ↑u < lnH c
  congr 2; apply h; rw [OnCell, inCell, loc, pt_l (q := by linarith)]; refine ⟨by fld [lnX], ?_⟩
  --> ⊢ if c < 32 then (↑c * hc < ↑c * hc + lnH c * ↑u ∧ ↑c * hc + lnH c * ↑u ≤ (↑c + 1) * hc) ∧ 2 * ((↑c * hc + lnH c * ↑u) / hc - ↑c) - 1 = 2 * ↑u - 1 else L0 < ↑c * hc + lnH c * ↑u
  obtain rfl | l := (Nat.le_of_lt_succ l).eq_or_lt; simpa [L0]; simp [l, lnH, hc.pos, o, o.2.le, add_mul]; /-> l : c < 32  ⊢ (↑c * hc + hc * ↑u) / hc - ↑c = ↑u -/ field

theorem exp_le_pow (n : ℕ) (h : autoParam (z ≤ n) cfcₙ_sum._auto_3) : exp z ≤ 2.72 ^ n := by grw [h, ← Real.exp_one_pow, Real.exp_one_lt_d9]; gcongr; /-> ⊢ 2.7182818286 ≤ 2.72 -/ norm_num
theorem inCell.abs (h : inCell c x) : |loc c x| ≤ 1 := abs_le.2 ⟨by lcf [loc] 2 / hc * h.1.le, by lcf [loc] 2 / hc * h.2⟩
theorem cell_or (x : Pt) : (∃ c < 32, inCell c x) ∨ L0 < x.l ∨ x.l ≤ 0 := by
  by_contra! h; have := sum_inCell x; rw [sum_eq_zero (by simp +contextual [h])] at this; /-> h : (∀ c < 32, ¬inCell c x) ∧ x.l ≤ L0 ∧ 0 < x.l;  this : 0 = ind (0 < x.l ∧ x.l ≤ L0)  ⊢ False -/ simp [h] at this

theorem ik_len (q : ℕ → ℝ) (e : iB i a = iB i b ∧ ∀ g c, iR i a g c = q g * iR i b g c) : ik i a = fun l => q l.length * ik i b l := by simp only [ik, e, mul_div_assoc, vK_len]
theorem ik_sum (r) (h : autoParam (17 ≤ r ∧ r < 20) List.nodup_range'._auto_1) : ik i r = fun l => (r - 17 : ℕ) * ik i 20 l + ik i 15 l + ik i 16 l := by
  ext l; have ⟨_, _⟩ := h; /-> l : List Pt;  left✝ : 17 ≤ r;  right✝ : r < 20  ⊢ ik i r l = ↑(r - 17) * ik i 20 l + ik i 15 l + ik i 16 l -/ interval_cases r <;> simp only [ik, iB, vK_eq, Nat.reduceLT, if_true, if_false] <;> pw a <;> cases l.length <;> simp [iR] <;> ring
theorem ik_high : ik i 12 = fun l => ik i 11 l - lowK (ik i 11) l := by
  rw [ik_len (a := 12) (b := 11) (fun g => 1 - ind (g < 2)) ⟨rfl, by simp only [iR, ind_eq]; grind⟩]; /-> ⊢ (fun l => (1 - ind (l.length < 2)) * ik i 11 l) = fun l => ik i 11 l - lowK (ik i 11) l -/ simp [lowK, sub_mul]
theorem ik_nil : ik i 10 [] = iF0 i ∧ ik i 11 [] = iW i 0 0 := by simp [ik, vK_nil, iR, iSc, iF0]
theorem iI_vac : iI i 20 ξ = 1 := by rw [iI, ik_vac, II_one]
theorem iI_sum : iI i 18 ξ = 1 + iI i 15 ξ + iI i 16 ξ := by rw [← @iI_vac i ξ]; /-> ⊢ iI i 18 ξ = iI i 20 ξ + iI i 15 ξ + iI i 16 ξ -/ simp [iI, II, ik_sum 18]
theorem krn_G : Krn (tt i) (iFt i) (iGam i) := by simpa using! (rep_Gm (tt i) (sW (ik i 11)) (ik i 18)).lin (rep_cha _ fun _ => 0) (iCW i) 0
theorem iGam.tmp : Tmp₁ (iGam i) := krn_G.tmp'
theorem iGam.nice : Nice fun x : Box j => iGam i (.ofFn x) := iGam.tmp.temp.nice j
theorem fS.nice {ν} : Nice fun x : Box j => fS ν (tt i) (.ofFn x) := (rep_f ..).tmp'.temp.nice j
theorem iY_eq : iW i 0 0 + iY i ξ = II (tt i) (lowK (ik i 11)) ξ := by rw [II_low _, ik_nil.2, add_sub_assoc]; /-> ⊢ iW i 0 0 + iY i ξ = iW i 0 0 + ((↑(tdx (tt i)) fun x => ik i 11 [x] / √x.v) - (List.map (fun x => ik i 11 [x] / √x.v) ξ).sum) -/ rfl
theorem exp_iY : exp (z * iY i ξ - 60) = exp (z * tdx (tt i) (iG1 i) - 60) * chr (fun x => exp (-z * iG1 i x)) ξ := by
  induction ξ with
  --> ⊢ exp (z * iY i [] - 60) = exp (z * ↑(tdx (tt i)) (iG1 i) - 60) * chr (fun x => exp (-z * iG1 i x)) []
  | nil => simp [iY]
  --> x : Pt;  l : List Pt
  --> ih : exp (z * iY i l - 60) = exp (z * ↑(tdx (tt i)) (iG1 i) - 60) * chr (fun x => exp (-z * iG1 i x)) l
  --> ⊢ exp (z * iY i (x :: l) - 60) = … * chr (fun x => exp (-z * iG1 i x)) (x :: l)
  | cons x l ih => rw [chr_cons, mul_left_comm, ← ih, ← Real.exp_add]; simp [iY]; /-> ⊢ z * (↑(tdx (tt i)) (iG1 i) - (iG1 i x + (List.map (iG1 i) l).sum)) - 60 = -(z * iG1 i x) + (z * (↑(tdx (tt i)) (iG1 i) - (List.map (iG1 i) l).sum) - 60) -/ ring

theorem le_fock (n) (_ : autoParam (0 ≤ z) cfc_id._auto_1) (_ : autoParam (Tmp₁ K) cfc_id._auto_1) : ∑ j ∈ range n, z ^ j / j.factorial * ip2 j K ≤ fock z K K := sum_le_hasSum _ (by nice) (fock_hasSum z)
theorem fock_sub : fock z (fun l => K l - K' l) (fun l => K l - K' l) = fock z K K + fock z K' K' - 2 * fock z K K' := by unfold fock; pw l; /-> l : List Pt  ⊢ z ^ l.length * ((fun l => K l - K' l) l * (fun l => K l - K' l) l) = z ^ l.length * (K l * K l) + z ^ l.length * (K' l * K' l) - 2 * (z ^ l.length * (K l * K' l)) -/ ring

variable [ColOK] [H : VertN]
instance : (rul ruQ).OK := (ru_ok (by have := H.fine.1; unfold ruQ at *; omega)).1
abbrev lnB := (rul ruQ).big
theorem ln_quad {M} {G : ℕ → ℝ → ℝ} (h : ∀ c u x, OnCell c u x → f x = G c u) (b : ∀ c < 33, Ball lnB M fun d => G c (lnB.X d)) (n : autoParam (Nice f) cfc_id._auto_1) :
    |dl f - lnInt fun c k => G c (lnN k)| ≤ 0.372 * M * ruEps ruQ := by
  grw [dl_lnH h (fun c l => ((CN.ofReal (b c l).nice.2).last measurable_inl).re) n, lnInt, ← sum_sub_distrib, abs_sum_le_sum_abs,
    show (0.372 : ℝ) = 0.03 * ∑ c ∈ range 33, lnH c by rw [sum_range_succ, sum_range]; simp [lnH, L0]; /-> ⊢ 0.372 = 3e-2 * 12.4 -/ norm_num]
  --> ⊢ ∑ i ∈ range 33, |(lnH i * ↑unif fun u => G i (2 * ↑u - 1)) - ∑ k ∈ range lnP, lnW i k * G i (lnN k)| ≤ (3e-2 * ∑ c ∈ range 33, lnH c) * M * ruEps ruQ
  pw c; grw [show _ * M * _ = |lnH c| * (0.03 * ruEps ruQ * M) by fld [abs_of_pos lnH.pos], ← (b c hc).quad, ← abs_mul, Rule.df_apply, sum_range, mul_sub, mul_sum]
  --> c : ℕ;  hc : c < 33
  --> ⊢ |(lnH c * ↑unif fun u => G c (2 * ↑u - 1)) - ∑ i, lnW c ↑i * G c (lnN ↑i)| ≤ |(lnH c * ↑unif fun u => G c (lnB.X (Sum.inl u))) - ∑ i, lnH c * ((rul ruQ).I (rul ruQ).P ↑i * G c (lnB.X (Sum.inr i)))|
  simp only [lnW, mul_assoc]; /-> ⊢ |… - ∑ i, lnH c * (ruW ruQ lnP ↑i * G c (lnN ↑i))| ≤ |(lnH c * ↑unif fun u => G c (Sum.elim (fun x => 2 * ↑x - 1) (fun x => ruE ruQ (↑x) 1) (Sum.inl u))) - ∑ x, lnH c * (ruW ruQ (ruP ruQ) ↑x * G c (Sum.elim (fun x => 2 * ↑x - 1) (fun x => ruE ruQ (↑x) 1) (Sum.inr x)))| -/ rfl
theorem Ball.cell : Ball lnB 0.8 fun d => (lnB.X d + 1) / 2 * lnH c := ((Ball.X.hAdd .nn).hDiv.hMul .nn).mono (by grw [show lnB.ρ ≤ 3 from H.fine.2.2, lnH_mem.2]; /-> ⊢ (3 + 1) / |2| * 0.4 ≤ 0.8 -/ norm_num)

variable (hi : i < nT)
include hi
theorem iInt.enc (f : ℝ → ℝ) (h : ∀ g, Ball lnB 0.5 g → (Ball lnB 1 fun d => 1 - exp (-g d)) → Ball lnB 2 fun d => f (g d)) (_ : autoParam (Nice fun x => f (iG1 i x)) cfc_id._auto_1) :
    Enc (iInt i f) (tdx (tt i) fun x => f (iG1 i x)) := by
  rw [tdx_leb, leb_dl]
  --> ⊢ Enc (iInt i f) (tt i * ↑dl fun x => x.v * f (iG1 i x))
  refine Enc.cmul ((ln_quad (M := 1300000 * 2) (G := fun c u => exp (lnX c u) * f (if c < 32 then iG i c u else 0)) ?_ fun c l => .hMul ((Ball.cell.exp _).mono ?_) ?_).trans ?_) _
  --> ⊢ ∀ (c : ℕ) (u : ℝ) (x : Pt), OnCell c u x → x.v * f (iG1 i x) = exp (lnX c u) * f (if c < 32 then iG i c u else 0)
  · rintro c u x ⟨e, h⟩; rw [x.v_eq, e]; split_ifs at * with l; rw [← h.2, (iG_loc l h.1).2, iWk_eq, iG1]; /-> c : ℕ;  u : ℝ;  x : Pt;  e : x.l = lnX c u;  l : ¬c < 32;  h : L0 < x.l  ⊢ exp (lnX c u) * f (iG1 i x) = exp (lnX c u) * f 0 -/ simp [iG1, ik, vK_out (.head _) (.inl h)]
  --> c : ℕ;  l : c < 33  ⊢ exp (↑c * hc) * (exp 0.8 + 1e-9) ≤ 1300000
  · grw [exp_le_pow 13 (by grw [l, hc_mem.2]; norm_num), exp_le_pow 1]; /-> ⊢ 2.72 ^ 13 * (2.72 ^ 1 + 1e-9) ≤ 1300000 -/ norm_num
  --> c : ℕ;  l : c < 33  ⊢ Ball lnB 2 fun d => f (if c < 32 then iG i c (lnB.X d) else 0)
  · have : Ball lnB 0.5 fun d => if c < 32 then iG i c (lnB.X d) else 0 := by
      split; /-> h✝ : c < 32  ⊢ Ball lnB 0.5 fun d => iG i c (lnB.X d) -/ exacts [(ballG.ok lnB i c).2.2.2.2.mono ((H.small i hi).2 c ‹_›).1, Ball.const.mono (by norm_num)]
    exact h _ this (this.neg.expm1.neg.congr (by grw [Point.le_T6] <;> norm_num [Point.T6, Point.T5, Point.T3]) (by simp))
  --> ⊢ 0.372 * (1300000 * 2) * ruEps ruQ ≤ { re := lnInt fun c k => exp (lnX c (lnN k)) * f (iGn i c k), im := 1000000 * ruEps ruQ }.im
  exact mul_le_mul_of_nonneg_right (by norm_num) (Rule.OK.par (r := rul ruQ)).2.1.le
theorem iC.enc : Enc (iC i) (iCW i) := by rw [iCW, cW, ik_nil.2]; /-> ⊢ Enc (iC i) (exp (iW i 0 0 + ↑(tdx (tt i)) fun x => ik i 11 [x] / √x.v - sW (ik i 11) x)) -/ exact ((Enc.real _).add (iInt.enc hi (fun g => g - (1 - exp (-g))) fun _ a b => (a.hSub b).mono (by norm_num))).exp
theorem iS2.enc : Enc (iS2 i) (tdx (tt i) (sW (ik i 11) · ^ 2)) := iInt.enc hi (fun g => (1 - exp (-g)) ^ 2) fun _ _ b => b.hPow.mono (by norm_num)

theorem iG1_le (l : c < 32) (h : inCell c x) : |iG1 i x| ≤ iGm i c ∧ |exp (-iG1 i x)| ≤ 1.002 := by
  have ⟨_, _, a, _, b⟩ := ballG.ok ⟨1, 1, fun _ : Unit => loc c x, by simp [h.abs]⟩ i c
  --> left✝² : Ball { ρ := 1, η := 1, X := fun x_1 => loc c x, ok := ⋯ } (ballG.q i c { ρ := 1, η := 1, X := fun x_1 => loc c x, ok := ⋯ }.ρ) fun d => √(tt i) * cEx c ({ ρ := 1, η := 1, X := fun x_1 => loc c x, ok := ⋯ }.X d)
  --> left✝¹ : Ball { ρ := 1, η := 1, X := fun x_1 => loc c x, ok := ⋯ } (ballG.s i c { ρ := 1, η := 1, X := fun x_1 => loc c x, ok := ⋯ }.ρ) fun d => 1 - exp (-iG i c ({ ρ := 1, η := 1, X := fun x_1 => loc c x, ok := ⋯ }.X d))
  --> a : Ball { ρ := 1, η := 1, X := fun x_1 => loc c x, ok := ⋯ } (ballG.E i c { ρ := 1, η := 1, X := fun x_1 => loc c x, ok := ⋯ }.ρ) fun d => exp (-iG i c ({ ρ := 1, η := 1, X := fun x_1 => loc c x, ok := ⋯ }.X d))
  --> left✝ : Ball { ρ := 1, η := 1, X := fun x_1 => loc c x, ok := ⋯ } (ballG.th i c { ρ := 1, η := 1, X := fun x_1 => loc c x, ok := ⋯ }.ρ) fun d => -(1 / (√(tt i) * cEx c ({ ρ := 1, η := 1, X := fun x_1 => loc c x, ok := ⋯ }.X d)))
  --> b : Ball { ρ := 1, η := 1, X := fun x_1 => loc c x, ok := ⋯ } (ballG.g i c { ρ := 1, η := 1, X := fun x_1 => loc c x, ok := ⋯ }.ρ) fun x_1 => iG i c ({ ρ := 1, η := 1, X := fun x_2 => loc c x, ok := ⋯ }.X x_1)
  rw [iG1, ← iWk_eq, ← (iG_loc l h).2]; /-> ⊢ |iG i c (loc c x)| ≤ iGm i c ∧ |exp (-iG i c (loc c x))| ≤ 1.002 -/ exact ⟨b.le (), (a.le ()).trans ((H.small i hi).2 c l).2⟩
theorem sW_ge (x) : -0.002 ≤ sW (ik i 11) x := by
  obtain ⟨c, l, h⟩ | h := cell_or x; lcf [sW, iG1] le_of_abs_le (iG1_le hi l h).2; /-> h : L0 < x.l ∨ x.l ≤ 0 -/ norm_num [sW, ik, vK_out (.head _) h]
theorem iTail_le (e : |z| = 50) : iE i (fun ξ => exp (z * iY i ξ - 60)) ≤ iTail i := by
  simp only [exp_iY]; rw [poi_ec, iTail, Real.exp_le_exp, sub_add_eq_add_sub, tdx_leb, tdx_leb, leb_dl, leb_dl]; gcongr ?_ - _
  --> ⊢ (z * (tt i * ↑dl fun x => x.v * iG1 i x) + tt i * ↑dl fun x => x.v * (exp (-z * iG1 i x) - 1)) ≤ ∑ c ∈ range 32, tt i * exp (↑(c + 1) * hc) * hc * (exp (50 * iGm i c) - 1 - 50 * iGm i c)
  have T {a b : ℝ} (h : |a| ≤ b) : exp a - 1 - a ≤ exp b - 1 - b := by
    have := Real.self_le_sinh_iff.2 (abs_nonneg a); rw [Real.sinh_eq] at this
    --> this : |a| ≤ (exp |a| - exp (-|a|)) / 2
    trans exp |a| - 1 - |a|; obtain e | e := abs_choice a <;> simp [e] at this ⊢; linarith; /-> ⊢ exp |a| - 1 - |a| ≤ exp b - 1 - b -/ lc exp_tangent |a| b + mul_nonneg (sub_nonneg.2 h) (sub_nonneg.2 (Real.one_le_exp (abs_nonneg a)))
  have P (a : ℝ) : 0 ≤ exp a - 1 - a := by lc a.add_one_le_exp
  trans ∑ c ∈ range 32, dl fun x => ind (inCell c x) * (tt i * exp ((c + 1) * hc) * (exp (50 * iGm i c) - 1 - 50 * iGm i c)); swap
  --> ⊢ (∑ c ∈ range 32, ↑dl fun x => ind (inCell c x) * (tt i * exp ((↑c + 1) * hc) * …)) ≤ ∑ c ∈ range 32, tt i * exp (↑(c + 1) * hc) * hc * (exp (50 * iGm i c) - 1 - 50 * iGm i c)
  · pw c; rw [dl_cell (G := fun _ => _) hc, SM.e_const]; /-> c : ℕ;  hc : c < 32  ⊢ _root_.hc * (tt i * exp ((↑c + 1) * _root_.hc) * …) ≤ tt i * exp (↑(c + 1) * _root_.hc) * _root_.hc * … -/ fld [Nat.cast_succ]
  --> ⊢ … ≤ ∑ c ∈ range 32, ↑dl fun x => ind (inCell c x) * (tt i * exp ((↑c + 1) * hc) * …)
  pw x; obtain ⟨c, l, h⟩ | h := cell_or x; swap; simp [iG1, ik, vK_out (.head _) h]; /-> x : Pt;  h : L0 < x.l ∨ x.l ≤ 0  ⊢ 0 ≤ ∑ c ∈ range 32, ind (inCell c x) * (tt i * exp ((↑c + 1) * hc) * (exp (50 * iGm i c) - 1 - 50 * iGm i c)) -/ nice
  --> x : Pt;  c : ℕ;  l : c < 32;  h : inCell c x
  --> ⊢ z * (tt i * (x.v * iG1 i x)) + tt i * (x.v * (exp (-z * iG1 i x) - 1)) ≤ ∑ c ∈ range 32, …
  grw [← single_le_sum (by nice) (mem_range.2 l), ind_pos h, ← h.2, ← @T (-z * iG1 i x) _ (by simp [e, (iG1_le hi l h).1]), x.v_eq]; /-> ⊢ z * (tt i * (exp x.l * iG1 i x)) + tt i * (exp x.l * (exp (-z * iG1 i x) - 1)) ≤ 1 * (tt i * exp x.l * (exp (-z * iG1 i x) - 1 - -z * iG1 i x)) -/ fld

theorem iMo.enc (a b) (h : autoParam (a + b ≤ 4 ∧ 0 < a + b ∧ b ≠ 3) List.nodup_range'._auto_1) : Enc (iMo i a b) (iE i fun ξ => iCh i ξ * (iI i 15 ξ ^ a * iI i 16 ξ ^ b)) := by
  obtain ⟨-, -, -, -, -, B, A, C, D⟩ := H.moms i hi
  --> B : ∀ k < 3, has i 1 (13 + k / 2) (13 + (k + 1) / 2) ∧ has i 3 (15 + k / 2) (15 + (k + 1) / 2)
  --> A : ∀ k < 2, has i 3 (15 + k) 20;  C : ∀ k < 3, has i 8 (3 - k) k ∧ has i 8 (4 - k) k
  --> D : has i 8 0 4
  unfold iMo; split_ifs with e e
  --> e : a + b = 1
  --> ⊢ Enc (clm i 3 (15 + b) 20) (↑(iE i) fun ξ => iCh i ξ * (iI i 15 ξ ^ a * iI i 16 ξ ^ b))
  · exact ((A b (by omega)).tilt hi).eq (by obtain h | h := Nat.add_eq_one_iff.1 e <;> simp [h, iI_vac])
  --> e✝ : ¬a + b = 1;  e : a + b = 2
  --> ⊢ Enc (clm i 3 (15 + b / 2) (15 + (b + 1) / 2)) (↑(iE i) fun ξ => iCh i ξ * (iI i 15 ξ ^ a * iI i 16 ξ ^ b))
  · exact ((B b (by omega)).2.tilt hi).eq (by obtain h | h | h := Nat.add_eq_two_iff.1 e <;> simp [h, sq])
  --> e✝ : ¬a + b = 1;  e : ¬a + b = 2
  --> ⊢ Enc (clm i 8 a b) (↑(iE i) fun ξ => iCh i ξ * (iI i 15 ξ ^ a * iI i 16 ξ ^ b))
  refine has.four hi ?_ h.1
  --> ⊢ has i 8 a b
  obtain ⟨l, rfl | rfl⟩ | ⟨rfl, rfl⟩ : b < 3 ∧ (a = 3 - b ∨ a = 4 - b) ∨ a = 0 ∧ b = 4 := by omega
  --> ⊢ has i 8 (3 - b) b
  exacts [(C b l).1, (C b l).2, D]

theorem iG0.enc : Enc (iG0 i) (iGam i []) := ((iC.enc hi).mul (((Enc.real 1).add (iMo.enc hi 1 0)).add (iMo.enc hi 0 1))).eq <| by
  --> ⊢ iCW i * ((1 + ↑(iE i) fun ξ => iCh i ξ * (iI i 15 ξ ^ 1 * iI i 16 ξ ^ 0)) + ↑(iE i) fun ξ => iCh i ξ * (iI i 15 ξ ^ 0 * iI i 16 ξ ^ 1)) = iGam i []
  rw [← krn_G.mean, ← @poi_cha (tt i) (sW (ik i 11)) (by nice)]; pw ξ; /-> ξ : List Pt  ⊢ iCW i * (cha (tt i) (sW (ik i 11)) ξ + … + …) = iFt i ξ -/ fld [iFt, iI_sum]
theorem iA.enc : Enc (iA i) (iAv i) := (iC.enc hi).mul <| Enc.real 1 |>.add (iMo.enc hi 1 0) |>.add ((iMo.enc hi 2 0).div 2) |>.add ((iMo.enc hi 3 0).div 6)
    |>.add ((iMo.enc hi 4 0).div 24) |>.add ((iMo.enc hi 1 2).div 30) |>.sub ((iMo.enc hi 2 2).div 60) |>.eq <| by
  rw [← @poi_cha (tt i) (sW (ik i 11)) (by nice)]; pw ξ; /-> ξ : List Pt  ⊢ cha (tt i) (sW (ik i 11)) ξ + iCh i ξ * (iI i 15 ξ ^ 1 * iI i 16 ξ ^ 0) + iCh i ξ * (iI i 15 ξ ^ 2 * iI i 16 ξ ^ 0) / 2 + iCh i ξ * (iI i 15 ξ ^ 3 * iI i 16 ξ ^ 0) / 6 + iCh i ξ * (iI i 15 ξ ^ 4 * iI i 16 ξ ^ 0) / 24 + iCh i ξ * (iI i 15 ξ ^ 1 * iI i 16 ξ ^ 2) / 30 - iCh i ξ * (iI i 15 ξ ^ 2 * iI i 16 ξ ^ 2) / 60 = iCh i ξ * mean (iI i 15 ξ) (iI i 16 ξ) -/ fld [mean]
theorem pen_le {a A} (_ : autoParam (0 ≤ a) cfc_id._auto_1) (_ : autoParam (0 ≤ A) cfc_id._auto_1) :
    iE i (fun ξ => iCh i ξ * pen a A 0.5 (iI i 15 ξ) (iI i 16 ξ)) ≤ a * iE2 i + A * bhi (iMo i 0 4) + 0.5 * bhi (iMo i 2 2) := by
  grw [← (iMo.enc hi 0 4).le, ← (iMo.enc hi 2 2).le, iE2, ← iMo.enc hi 0 2 |>.add ((iMo.enc hi 4 0).div 4) |>.add ((iMo.enc hi 3 1).div 3) |>.add ((iMo.enc hi 2 2).div 9)
    |>.sub ((iMo.enc hi 2 1).add ((iMo.enc hi 1 2).div 1.5)) |>.le]
  apply le_of_eq; pw ξ; /-> ξ : List Pt  ⊢ … = a * (iCh i ξ * (iI i 15 ξ ^ 0 * iI i 16 ξ ^ 2) + iCh i ξ * (iI i 15 ξ ^ 4 * iI i 16 ξ ^ 0) / 4 + iCh i ξ * (iI i 15 ξ ^ 3 * iI i 16 ξ ^ 1) / 3 + iCh i ξ * (iI i 15 ξ ^ 2 * iI i 16 ξ ^ 2) / 9 - (iCh i ξ * (iI i 15 ξ ^ 2 * iI i 16 ξ ^ 1) + iCh i ξ * (iI i 15 ξ ^ 1 * iI i 16 ξ ^ 2) / 1.5)) + A * (iCh i ξ * (iI i 15 ξ ^ 0 * iI i 16 ξ ^ 4)) + 0.5 * (iCh i ξ * (iI i 15 ξ ^ 2 * iI i 16 ξ ^ 2)) -/ fld [pen]

theorem iGG.enc (k) (l : autoParam (k < 4) List.nodup_range'._auto_1) : Enc (iGG i k) (fock (iZe i k * tt i) (iGam i) (iGam i)) := by
  refine (((iC.enc hi).mul (iC.enc hi)).mul (((iS2.enc hi).cmul _).exp.mul ((Enc.real 1).add (((H.moms i hi).2.1 k l).gram hi)))).eq ?_
  --> ⊢ iCW i * iCW i * (exp (iZe i k * ↑(tdx (tt i)) fun x => sW (ik i 11) x ^ 2) * (1 + MoW (wtG (tt i) (iZe i k * tt i) (sW (ik i 11))) ![ik i 17, ik i 19])) = fock (iZe i k * tt i) (iGam i) (iGam i)
  have e : iZe i k * tdx (tt i) (sW (ik i 11) · ^ 2) = iZe i k * tt i * dl fun x => (√x.v * sW (ik i 11) x) ^ 2 := by rw [tdx_apply]; pw x; /-> x : Pt  ⊢ iZe i k * (tt i * √x.v ^ 2 * sW (ik i 11) x ^ 2) = iZe i k * tt i * (√x.v * sW (ik i 11) x) ^ 2 -/ ring
  have v : ik i 20 = chr fun _ => 0 := by ext (_ | _) <;> simp [ik_vac]
  --> v : ik i 20 = chr fun x => 0
  rw [e, mul_add, ← fock_Gm, ← SM.e_cmul]; simp only [sq]; rw [← fock_chr]; unfold fock; pw l
  --> l : List Pt
  --> ⊢ iCW i * iCW i * ((iZe i k * tt i) ^ l.length * (chr (fun x => √x.v * sW (ik i 11) x) l * chr (fun x => √x.v * sW (ik i 11) x) l) * 1 + (iZe i k * tt i) ^ l.length * (Gm (tt i) (sW (ik i 11)) (ik i 17) l * Gm (tt i) (sW (ik i 11)) (ik i 19) l)) = (iZe i k * tt i) ^ l.length * (iGam i l * iGam i l)
  nsimp [iGam, Gm, ik_sum 17, ik_sum 18, ik_sum 19, SM.e_add, SM.e_cmul, v, Gm_chr]; simp; ring

theorem iFD_le (l : k < 4) : ∑ j ∈ range nL, iFz i k j * ip2 j (iGF i) ≤ iFD i k := by
  unfold iFz iFD; split; swap; grw [← ((iG0.enc hi).sub (.real _)).abs]; /-> h✝ : ¬k < 3  ⊢ ∑ x ∈ range nL, ↑(if x = 0 then 1 else 0) * ip2 x (iGF i) ≤ |iGam i [] - iF0 i| ^ 2 -/ simp [nL, ip2, ip_zero, iGF, ik_nil, sq]
  --> h✝ : k < 3
  --> ⊢ ∑ x ∈ range nL, iZe i k ^ x * iFk i x * ip2 x (iGF i) ≤ bhi (iGG i k + clm i 1 (8 + k) 10 + bneg (↑2 * bmul (iC i) (clm i 3 (8 + k) 18)))
  have ⟨a, b⟩ := (H.moms i hi).1 k ‹_›
  --> a : has i 1 (8 + k) 10;  b : has i 3 (8 + k) 18
  have e := ik_len (i := i) (a := 8 + k) (b := 10) (iZe i k ^ ·) (by simp [iB, iR, show 8 + k < 11 by omega, show iZe i 2 = 1 from rfl])
  --> e : ik i (8 + k) = fun l => iZe i k ^ l.length * ik i 10 l
  grw [← (((iGG.enc hi k l).add (a.plain hi)).sub (((iC.enc hi).mul (b.tilt hi)).cmul 2)).le, show iCW i * iE i _ = fock (tt i) (iGam i) (ik i (8 + k)) by rw [← krn_G.eq]; pw ξ; /-> ξ : List Pt  ⊢ iCW i * (iCh i ξ * (iI i (8 + k) ξ * iI i 18 ξ)) = iFt i ξ * II (tt i) (ik i (8 + k)) ξ -/ fld [iFt]]
  --> ⊢ … ≤ fock (iZe i k * tt i) (iGam i) (iGam i) + fock (tt i) (ik i (8 + k)) (ik i 10) - 2 * fock (tt i) (iGam i) (ik i (8 + k))
  convert! le_fock (z := iZe i k * tt i) (K := iGF i) nL using 1; pw j; fld [iFk, mul_pow]; unfold fock; pw l; /-> l : List Pt  ⊢ (iZe i k * tt i) ^ l.length * (iGam i l * iGam i l) + tt i ^ l.length * (ik i (8 + k) l * ik i 10 l) - 2 * (tt i ^ l.length * (iGam i l * ik i (8 + k) l)) = (iZe i k * tt i) ^ l.length * (iGF i l * iGF i l) -/ fld [e, iGF, mul_pow]

theorem iV0.enc : Enc (iV0 i) (iVv i) := by
  refine ((Enc.real 1).sub ((iA.enc hi).add ((iC.enc hi).mul (((H.moms i hi).2.2.2.2.1.tilt hi).sub (((iMo.enc hi 1 0).add (iMo.enc hi 2 0)).add (iMo.enc hi 1 1)))))).eq ?_
  --> ⊢ 1 - (iAv i + iCW i * ((↑(iE i) fun ξ => iCh i ξ * (iI i 12 ξ * iI i 18 ξ)) - (((↑(iE i) fun ξ => iCh i ξ * (iI i 15 ξ ^ 1 * iI i 16 ξ ^ 0)) + ↑(iE i) fun ξ => iCh i ξ * (iI i 15 ξ ^ 2 * iI i 16 ξ ^ 0)) + ↑(iE i) fun ξ => iCh i ξ * (iI i 15 ξ ^ 1 * iI i 16 ξ ^ 1)))) = iVv i
  rw [iVv, sub_sub, ← krn_G.eq]; congr 2; pw ξ; rw [iFt, iI_sum]; unfold iRes; /-> ξ : List Pt  ⊢ iCW i * (iCh i ξ * (iI i 12 ξ * (1 + iI i 15 ξ + iI i 16 ξ)) - (… + … + …)) = iCW i * (iCh i ξ * (1 + iI i 15 ξ + iI i 16 ξ)) * II (tt i) (fun l => ik i 12 l - ik i 15 l) ξ -/ fld [iI, II, SM.e_sub]

theorem iRes_le (z) (_ : autoParam (0 < z) cfc_id._auto_1) (_ : autoParam (Tmp₁ K) cfc_id._auto_1) :
    fock (tt i) K (iRes i) ≤ ∑ j ∈ range nL, iFk i j * (if 1 < j ∧ j < 32 then 1 / (4 * z * wRe i j ^ 2) else 0) * ip2 j K + z * iRR i := by
  have B (k) (l : autoParam (k < 3) List.nodup_range'._auto_1) := ((H.moms i hi).2.2.2.2.2.1 k l).1.plain hi
  --> B : ∀ (k : ℕ), autoParam (k < 3) List.nodup_range'._auto_1 → Enc (clm i 1 (13 + k / 2) (13 + (k + 1) / 2)) (fock (tt i) (ik i (13 + k / 2)) (ik i (13 + (k + 1) / 2)))
  have e (l) : ik i 13 l - ik i 14 l = wRe i l.length * iRes i l := by
    rw [ik_len (a := 13) (b := 12) (wRe i) (by simp [iB, iR]), ik_len (a := 14) (b := 15) (wRe i) (by simp [iB, iR]), iRes, mul_sub]
  have o (l : List Pt) (h : l.length < 2 ∨ 32 ≤ l.length) : iRes i l = 0 := by obtain h | h := h; simp [iRes, ik, vK_eq, iR, iU, Nat.le_of_lt_succ h]; /-> h : 32 ≤ l.length -/ simp [iRes, ik, vK_long h]
  grw [iRR, ← (((B 0).add (B 2)).sub ((B 1).cmul 2)).le, ← fock_sub, ← le_fock nL, fock_fin nL fun l (_ : 80 ≤ _) => o l (by omega)]
  --> ⊢ ∑ j ∈ range nL, tt i ^ j / ↑j.factorial * ip j K (iRes i) ≤ … + z * ∑ j ∈ range nL, tt i ^ j / ↑j.factorial * ip2 j fun l => ik i (13 + 0 / 2) l - ik i (13 + 2 / 2) l
  have := (Tmp.temp ‹_›).nice; pw j; simp only [ip2, ip, iid, SM.map_apply]; pw x; have e := e (.ofFn x); have o := o (.ofFn x); rw [List.length_ofFn] at e o; rw [e]
  --> this : ∀ (n : ℕ), Nice fun v => K (List.ofFn v);  j : ℕ;  hj : j < nL;  x : Fin j → Pt
  --> e : ik i 13 (List.ofFn x) - ik i 14 (List.ofFn x) = wRe i j * iRes i (List.ofFn x)
  --> o : j < 2 ∨ 32 ≤ j → iRes i (List.ofFn x) = 0
  --> ⊢ tt i ^ j / ↑j.factorial * (K (List.ofFn x) * iRes i (List.ofFn x)) ≤ … * (K (List.ofFn x) * K (List.ofFn x)) + z * (tt i ^ j / ↑j.factorial * (wRe i j * iRes i (List.ofFn x) * (wRe i j * iRes i (List.ofFn x))))
  split_ifs with h; swap; /-> h : ¬(1 < j ∧ j < 32)  ⊢ … ≤ iFk i j * 0 * (K (List.ofFn x) * K (List.ofFn x)) + … -/ simp [o (by omega)]
  --> h : 1 < j ∧ j < 32
  --> ⊢ … ≤ iFk i j * (1 / (4 * z * wRe i j ^ 2)) * (K (List.ofFn x) * K (List.ofFn x)) + …
  have := (H.tilt i hi).2.2 j h.2; /-> this : 0 < wRe i j -/ lcf [iFk] iFk i j * z * sq_nonneg (wRe i j * iRes i (.ofFn x) - K (.ofFn x) / (2 * z * wRe i j))

theorem iH.enc (l : j < 8) : Enc (iH j i) (ip j (ik i 10) (chr fun _ => 2⁻¹)) := by
  obtain _ | j := j; /-> l : 0 < 8  ⊢ Enc (iH 0 i) (ip 0 (ik i 10) (chr fun x => 2⁻¹)) -/ exact (Enc.real _).eq (by simp [ip_zero, ik_nil])
  --> l : j + 1 < 8  ⊢ Enc (iH (j + 1) i) (ip (j + 1) (ik i 10) (chr fun x => 2⁻¹))
  exact ((((H.moms i hi).2.2.1 j (by omega)).drift hi l).div _).eq (by field)
omit hi
theorem Krns.G : Krns iFt iGam := ⟨@krn_G, fun i l => by grw [← H.three i l, ← (iGG.enc l 3).le]; /-> ⊢ fock (tz i) (iGam i) (iGam i) ≤ fock (iZe i 3 * tt i) (iGam i) (iGam i) -/ simp [iZe, tt.pos.ne']⟩

end

section -- Vert
/-! The regions, and the inequalities for the vertices. -/
open Point (mean pen)
variable {i j n r s N : ℕ} {Δ m t : ℝ} {ν : PM Sv} {μ : SM Sv} {K : ℕ → List Pt → ℝ}

class Mass (μ : SM Sv) : Prop extends Pos μ where
  eq : μ (fun _ => 1) = 20
def dvK (ν Δ i l) := fN ν i l - iGam i l - Δ * iXi i * ind (l.length = 0)
def dv (ν Δ i j) := ip2 j (dvK ν Δ i)
def dSq (r ν Δ j) := ∑ i ∈ range nT, rho r j i * dv ν Δ i j
def Reg (r : ℕ) (ν : PM Sv) (Δ m : ℝ) : Prop := (r < 3 ∧ |Δ| ≤ dMax ∧ 1 ≤ m) ∧ ∀ j < 8, dSq r ν Δ j ≤ m ^ 2
def comb (c : ℕ → ℝ) (K : ℕ → List Pt → ℝ) (l) := ∑ i ∈ range nT, c i * K i l
def vtP (μ : SM Sv) [Pos μ] (i) := iE i (fun ξ => 1 - exp (gP μ ξ) + exp (gP μ ξ) * gP μ ξ) - fock (tt i) (fN (Tv μ) i) (ik i 11) - iVv i
def vtM (μ i) := iVv i + fock (tt i) (iGam i) (ik i 11) - iE i fun ξ => 1 - exp (gP μ ξ) + iFt i ξ * gP μ ξ

theorem gP_mem [M : Mass μ] (ξ) : -20 ≤ gP μ ξ ∧ gP μ ξ ≤ 0 := by rw [← M.eq, gP]; /-> ⊢ ((-↑μ fun x => 1) ≤ ↑μ fun F => chr (fun x => 1 - PM.S F x) ξ - 1) ∧ (↑μ fun F => chr (fun x => 1 - PM.S F x) ξ - 1) ≤ 0 -/ constructor <;> pw F <;> simp <;> nice
theorem SM.E.nn' {μ : SM Pt} {f} (h : ∀ x, 0 ≤ f x) (_ : Tmp₁ f) : 0 ≤ poi μ f := by simpa using poi_le μ h
theorem dv.nn : 0 ≤ dv ν Δ i j := by nice
theorem comb_le (c w : ℕ → ℝ) (p : autoParam (∀ i, 0 < w i) cfc_id._auto_1) (_ : autoParam (∀ i, Tmp₁ (K i)) cfc_id._auto_1) :
    ip2 j (comb c K) ≤ (∑ i ∈ range nT, c i ^ 2 / w i) * ∑ i ∈ range nT, w i * ip2 j (K i) := by
  simp only [ip2, ip, ← SM.e_cmul, ← SM.e_sum _ _ fun l i => w i * (K i l * K i l), ← sq (comb ..)]
  --> ⊢ (↑(iid dl j) fun l => comb c K l ^ 2) ≤ ↑(iid dl j) fun x => (∑ i ∈ range nT, c i ^ 2 / w i) * ∑ i ∈ range nT, w i * (K i x * K i x)
  exact iid_le _ _ fun l => sum_sq_le_sum_mul_sum_of_sq_le_mul _ (by nice) (fun i _ => mul_nonneg (p i).le (mul_self_nonneg _)) fun i _ => by fld
theorem hS.nn : 0 ≤ hS ν j t := by nice
theorem Bν_le (h : 2 ≤ N) : Bν ν (N + 1) ≤ Bν ν N := by
  unfold Bν; pw F; grw [al, al, if_neg, if_neg, pow_succ]; nth_grw 2 [F.H_le]
  --> F : Sv
  --> ⊢ exp (-((↑(N + 1) / 2 + 0.25) * log (PM.Z F))) * (PM.H F ^ N * √(PM.Z F)) ≤ exp (-((↑N / 2 + 0.25) * log (PM.Z F))) * PM.H F ^ N
  rw [Real.sqrt_eq_rpow, Real.rpow_def_of_pos (by nice), mul_left_comm, ← Real.exp_add]; push_cast; ring_nf; rfl; omega; /-> F : Sv  ⊢ ¬N + 1 < 2 -/ omega

namespace Reg
theorem down [H : VertN] (R : Reg r ν Δ m) (n) (l : autoParam (n ≤ r) Nat.dfold._auto_1) : Reg n ν Δ m := by
  induction l with
  --> R : Reg n ν Δ m
  | refl => exact R
  | step _ ih =>
    --> a✝ : n.le m✝;  ih : Reg m✝ ν Δ m → Reg n ν Δ m;  R : Reg m✝.succ ν Δ m
    have := Nat.lt_of_succ_lt_succ R.1.1
    --> this : m✝ < 2
    refine ih ⟨⟨by omega, R.1.2⟩, fun j l => .trans ?_ (R.2 j l)⟩; unfold dSq; pw i; /-> j : ℕ;  l : j < 8;  i : ℕ;  hi : i < nT  ⊢ rho m✝ j i * dv ν Δ i j ≤ rho m✝.succ j i * dv ν Δ i j -/ grw [← H.nest _ this j l i hi, ← one_le_two, one_mul]
variable [ColOK] [H : VertN] (R : Reg r ν Δ m)
include R

theorem ell (l : j < 8) (c) : nrm j (comb c fun i l => fN ν i l - ik i 10 l) ≤ m * elR r j c := by
  have A : nrm j (comb c (dvK ν Δ)) ≤ √(_ * m ^ 2) := Real.sqrt_le_sqrt ((comb_le c _).trans (mul_le_mul_of_nonneg_left (R.2 j l) (by nice)))
  --> A : nrm j (comb c (dvK ν Δ)) ≤ √((∑ i ∈ range nT, c i ^ 2 / rho r j i) * m ^ 2)
  have B : nrm j (comb c iGF) ≤ √(_ * 0.2 ^ 2) := Real.sqrt_le_sqrt ((comb_le c (rho r j)).trans (mul_le_mul_of_nonneg_left (le_trans ?_ ((H.centre j l).trans (by norm_num))) (by nice)))
  --> B : nrm j (comb c iGF) ≤ √((∑ i ∈ range nT, c i ^ 2 / rho r j i) * 0.2 ^ 2)
  · have ⟨_, d, o⟩ := R.1
    --> left✝ : r < 3;  d : |Δ| ≤ dMax;  o : 1 ≤ m
    rw [Real.sqrt_mul' _ (by nice), Real.sqrt_sq (by nice)] at A B
    --> A : nrm j (comb c (dvK ν Δ)) ≤ √(∑ i ∈ range nT, c i ^ 2 / rho r j i) * m
    --> B : nrm j (comb c iGF) ≤ √(∑ i ∈ range nT, c i ^ 2 / rho r j i) * 0.2
    grw [nrm_le 1 (Δ * ∑ i ∈ range nT, c i * iXi i) (f := fun l => 1 * comb c (dvK ν Δ) l + 1 * comb c iGF l) (g := chr fun _ => 0) fun l => by unfold comb; pw i; /-> l : List Pt;  i : ℕ;  hi : i < nT  ⊢ c i * (fun i l => fN ν i l - ik i 10 l) i l = 1 * (1 * (c i * dvK ν Δ i l) + 1 * (c i * iGF i l)) + Δ * (c i * iXi i) * chr (fun x => 0) l -/ cases l <;> simp [dvK, iGF] <;> ring,
      nrm_le 1 1 fun _ => rfl, A, B, nrm, ip_chr, abs_mul, d, elR]
    --> ⊢ |1| * (|1| * (√(∑ i ∈ range nT, c i ^ 2 / rho r j i) * m) + |1| * (√(∑ i ∈ range nT, c i ^ 2 / rho r j i) * 0.2)) + dMax * |∑ i ∈ range nT, c i * iXi i| * √((↑dl fun x => 0 * 0) ^ j) ≤ m * (1.2 * √(∑ i ∈ range nT, c i ^ 2 / rho r j i) + if j = 0 then dMax * |∑ i ∈ range nT, c i * iXi i| else 0)
    cases j <;> simp; lc (0.2 * √(∑ i ∈ range nT, c i ^ 2 / rho r 0 i) + dMax * |∑ i ∈ range nT, c i * iXi i|) * o; generalize e : √_ = x; /-> l : n✝ + 1 < 8;  A : nrm (n✝ + 1) (comb c (dvK ν Δ)) ≤ √(∑ i ∈ range nT, c i ^ 2 / rho r (n✝ + 1) i) * m;  B : nrm (n✝ + 1) (comb c iGF) ≤ √(∑ i ∈ range nT, c i ^ 2 / rho r (n✝ + 1) i) * 0.2;  x : ℝ;  e : √(∑ i ∈ range nT, c i ^ 2 / rho r (n✝ + 1) i) = x  ⊢ x * m + x * 0.2 ≤ m * (1.2 * x) -/ lc mul_le_mul_of_nonneg_left o (e ▸ Real.sqrt_nonneg _) / 5
  --> ⊢ ∑ i ∈ range nT, rho r j i * ip2 j (iGF i) ≤ ∑ i ∈ range nT, rho 2 j i * if j = 0 then iFD i 3 else iFD i 2 / iFk i j
  pw i; gcongr
  --> i : ℕ;  hi : i < nT  ⊢ rho r j i ≤ rho 2 j i
  · have := R.1.1; have a := H.nest 0 two_pos j l i hi; have b := H.nest 1 one_lt_two j l i hi; have : 0 < rho 0 j i := (by nice); /-> a : 2 * rho 0 j i ≤ rho (0 + 1) j i;  b : 2 * rho 1 j i ≤ rho (1 + 1) j i -/ interval_cases r <;> linarith
  --> i : ℕ;  hi : i < nT  ⊢ ip2 j (iGF i) ≤ if j = 0 then iFD i 3 else iFD i 2 / iFk i j
  split; /-> h✝ : j = 0  ⊢ ip2 j (iGF i) ≤ iFD i 3 -/ simpa [iFz, nL, *] using iFD_le hi (k := 3)
  --> h✝ : ¬j = 0  ⊢ ip2 j (iGF i) ≤ iFD i 2 / iFk i j
  grw [← iFD_le hi (by simp), ← single_le_sum (by nice) (mem_range.2 (l.trans (by decide)))]; /-> ⊢ ip2 j (iGF i) ≤ iFz i 2 j * ip2 j (iGF i) / iFk i j -/ fld [show iFz i 2 j = iFk i j by simp [iFz, iZe]]

theorem mom (l : j < 8) (c : ℕ → ℝ) : Enc (∑ i ∈ range nT, bmul (c i) (iH j i) + ⟨0, m * (√(3.1 ^ j) * elR r j c)⟩) (∑ i ∈ range nT, c i * hS ν j (tt i)) := by
  refine ((Enc.sum fun i hi => (Enc.real _).mul (iH.enc hi l)).add (y := ip j (comb c fun i l => fN ν i l - ik i 10 l) (chr fun _ => 2⁻¹)) ?_).eq ?_
  --> ⊢ Enc … (ip j (comb c fun i l => fN ν i l - ik i 10 l) (chr fun x => 2⁻¹))
  · grw [Enc, sub_zero, ip_le, R.ell l, nrm, ip_chr, dl_deriv (F := (· / 4)) (G := fun _ => _)]; norm_num [Lm_eq]; /-> ⊢ m * elR r j c * √((31 / 10) ^ j) ≤ m * (√((31 / 10) ^ j) * elR r j c) -/ fld
  --> ⊢ ∑ i ∈ range nT, c i * ip j (ik i 10) (chr fun x => 2⁻¹) + ip j (comb c fun i l => fN ν i l - ik i 10 l) (chr fun x => 2⁻¹) = ∑ i ∈ range nT, c i * hS ν j (tt i)
  simp only [hS_eq, ip, comb]; pw l i; /-> l : ℕ;  hl : l < nT;  i : List Pt  ⊢ c l * (ik l 10 i * chr (fun x => 2⁻¹) i) + c l * (fN ν l i - ik l 10 i) * chr (fun x => 2⁻¹) i = c l * (fS (↑ν) (tt l) i * chr (fun x => 2⁻¹) i) -/ ring

theorem hU (l : j < 3) (n) (o : n ≤ nT) (h : tt (n - 1) ≤ t ∨ n = 0) (p : autoParam (0 ≤ t) cfc_id._auto_1) : hS ν j t ≤ m * iHU j n := by
  have m1 := R.1.2.2
  --> m1 : 1 ≤ m
  induction n with
  | zero =>
    --> o : 0 ≤ nT;  h : tt (0 - 1) ≤ t ∨ 0 = 0  ⊢ hS ν j t ≤ m * iHU j 0
    grw [hS_anti ν p, iHU.eq, if_pos rfl, ← m1, hS]; pw F; simp; gcongr
    --> F : Sv  ⊢ PM.H F - 1 ≤ exp 6.2
    grw [sub_le_self _ zero_le_one, F.H_le, PM.Z.le, Λ_eq, ← Real.exp_half]; /-> ⊢ exp (12.4 / 2) ≤ exp 6.2 -/ norm_num
  | succ n ih =>
    --> ih : n ≤ nT → tt (n - 1) ≤ t ∨ n = 0 → hS ν j t ≤ m * iHU j n;  o : n + 1 ≤ nT
    --> h : tt (n + 1 - 1) ≤ t ∨ n + 1 = 0  ⊢ hS ν j t ≤ m * iHU j (n + 1)
    simp at h; rw [iHU.eq, if_neg (by simp), mul_min_of_nonneg _ _ (by nice)]
    --> h : tt n ≤ t
    --> ⊢ hS ν j t ≤ min (m * iHU j (n + 1 - 1)) (m * (bmag (iH j (n + 1 - 1)) + √(3.1 ^ j) * (1.2 * √(1 / rho 0 j (n + 1 - 1)) + if j = 0 then dMax * |iXi (n + 1 - 1)| else 0)))
    refine le_min (ih (by omega) (.inl (h.trans' (by unfold tt tu; gcongr; simp)))) ?_
    --> ⊢ hS ν j t ≤ m * …
    have := ((R.down 0).mom (j := j) (by omega) (dlt n)).le
    --> this : ∑ i ∈ range nT, dlt n i * hS ν j (tt i) ≤ bhi (∑ i ∈ range nT, bmul (↑(dlt n i)) (iH j i) + { re := 0, im := m * (√(3.1 ^ j) * elR 0 j (dlt n)) })
    rw [elR] at this; repeat rw [sum_eq_single_of_mem n (mem_range.2 o) fun _ _ h => by simp [dlt, bmul, bmag, h.symm, Complex.ext_iff]] at this
    --> this : dlt n n * hS ν j (tt n) ≤ bhi (bmul (↑(dlt n n)) (iH j n) + { re := 0, im := m * (√(3.1 ^ j) * (1.2 * √(dlt n n ^ 2 / rho 0 j n) + if j = 0 then dMax * |dlt n n * iXi n| else 0)) })
    simp [dlt, bmul, bmag, bhi] at this
    --> this : hS ν j (tt n) ≤ (iH j n).re + ((iH j n).im + m * (√(3.1 ^ j) * (1.2 * (√(rho 0 j n))⁻¹ + if j = 0 then dMax * |iXi n| else 0)))
    grw [hS_anti ν h, this, le_abs_self (iH j n).re]; /-> ⊢ |(iH j n).re| + ((iH j n).im + m * (√(3.1 ^ j) * (1.2 * (√(rho 0 j n))⁻¹ + if j = 0 then dMax * |iXi n| else 0))) ≤ … -/ lcf [bmag, Nat.add_sub_cancel, one_div, Real.sqrt_inv] mul_le_mul_of_nonneg_right m1 ((abs_nonneg _).trans (iH.enc (j := j) o (by omega)).abs)

theorem damp (hs : s < 4) (hi : i < nT) (l : n < 2) : damp (tdx (tt i)) PM.S ν.sm (iP s i n) ≤ m * iDamp s i n := by
  have ⟨⟨a, b⟩, _⟩ := H.noise s hs i hi n l; have := R.1.2.2; have : 0 < iP s i n := by linarith
  --> a : 1e-2 ≤ iP s i n;  b : iP s i n ≤ 0.24
  --> right✝ : 0 ≤ mixD s n i ∧ mixD s 0 i + mixD s 1 i ≤ 1 ∧ 0 < iEta s i n ∧ iEta s i n ≤ 1
  have A (j t) (p : 0 ≤ t) (l : autoParam (j < 3) List.nodup_range'._auto_1) : hS ν j t ≤ m * hAt j t := by unfold hAt; split_ifs with h; /-> h : below t ≤ nT ∧ tt (below t - 1) < t  ⊢ hS ν j t ≤ m * iHU j (below t) -/ exacts [R.hU l _ h.1 (.inl h.2.le), R.hU l _ (by simp) (.inr rfl)]
  have B (j) (l : autoParam (j < 3) List.nodup_range'._auto_1) : hS ν j (tt i) ≤ m * iHU j (i + 1) := R.hU l _ hi (.inl le_rfl)
  rw [iDamp, mul_min_of_nonneg _ _ (by nice)]; refine le_min ((damp_le ν this tt.pos.le).trans (A 0 _ (by nice))) ((damp_le' ν this b tt.pos.le).trans ?_)
  --> ⊢ hS ν 0 (tt i) + tt i / iP s i n * (0.69 * (fun t => hS ν 2 t + 2 * hS ν 1 t) (tt i) + 0.31 / 16 * ∑ k ∈ range 16, (fun t => hS ν 2 t + 2 * hS ν 1 t) (tt i * (iP s i n + ↑k / 16) / (1 + iP s i n))) ≤ m * (iHU 0 (i + 1) + iDamp.t s i n / iDamp.p s i n * (0.69 * (iHU 2 (i + 1) + 2 * iHU 1 (i + 1)) + 0.31 / 16 * ∑ k ∈ range 16, iDamp.n s i n (iDamp.t s i n * (iDamp.p s i n + ↑k / 16) / (1 + iDamp.p s i n))))
  beta_reduce; grw [sum_le_sum fun k _ => add_le_add (A 2 _ (by nice)) (mul_le_mul_of_nonneg_left (A 1 _ (by nice)) two_pos.le), B 0, B 1, B 2]
  --> ⊢ m * iHU 0 (i + 1) + tt i / iP s i n * (0.69 * (m * iHU 2 (i + 1) + 2 * (m * iHU 1 (i + 1))) + 0.31 / 16 * ∑ i_1 ∈ range 16, (m * hAt 2 (tt i * (iP s i n + ↑i_1 / 16) / (1 + iP s i n)) + 2 * (m * hAt 1 (tt i * (iP s i n + ↑i_1 / 16) / (1 + iP s i n))))) ≤ …
  fld [iDamp.n, iDamp.p, iDamp.t, sum_add_distrib, ← mul_sum]

theorem gain (hs : s < 4) (hi : i < nT) : (∀ j, 0 ≤ iGain s i j ∧ iGain s i (j + 1) ≤ iGain s i 1) ∧ ∀ z E, 0 < z → z ≤ 1.00001 → Tmp₁ E →
    (∀ ξ γ, (fP ν.sm ξ - z * iFt i ξ) * γ - (pwS s * fP ν.sm ξ + pwC s * z * iCW i * iCh i ξ) * γ ^ 2 / 2 ≤ E ξ) →
    ∑ j ∈ range nL, iFk i j * iGain s i j * ip2 j (fun l => fN ν i l - z * iGam i l) ≤ m * iE i E := by
  have N := H.noise s hs i hi; have := R.1.2.2; have : 0 < bhi (iC i) := (iC.enc hi).le.trans_lt' (by nice)
  --> N : ∀ q < 2, (1e-2 ≤ iP s i q ∧ iP s i q ≤ 0.24) ∧ 0 ≤ mixD s q i ∧ mixD s 0 i + mixD s 1 i ≤ 1 ∧ 0 < iEta s i q ∧ iEta s i q ≤ 1
  have V (q) (l : autoParam (q < 2) List.nodup_range'._auto_1) : 0 < iV s i q ∧ 0 < iP s i q ∧ 0 ≤ mixD s q i :=
    have : 0 < iP s i q := by linarith [(N q l).1.1]
    have := nonneg_of_mul_nonneg_right ((R.damp hs hi l).trans' (by nice)) (by nice); ⟨by nice, ‹_›, (N q l).2.1⟩
  have ⟨_, _, _⟩ := V 0; have ⟨_, _, _⟩ := V 1
  --> left✝³ : 0 < iV s i 0;  left✝² : 0 < iP s i 0;  right✝¹ : 0 ≤ mixD s 0 i;  left✝¹ : 0 < iV s i 1
  --> left✝ : 0 < iP s i 1;  right✝ : 0 ≤ mixD s 1 i
  simp only [iGain, sum_range_succ _ 1, sum_range_one]; refine ⟨fun j => ⟨by nice, by gcongr <;> simp <;> nice⟩, fun z E _ u _ h => ?_⟩
  --> z : ℝ;  E : List Pt → ℝ;  x✝¹ : 0 < z;  u : z ≤ 1.00001;  x✝ : Tmp (fun l => l) E
  --> h : ∀ (ξ : List Pt) (γ : ℝ), (fP (↑ν) ξ - z * iFt i ξ) * γ - (pwS s * fP (↑ν) ξ + pwC s * z * iCW i * iCh i ξ) * γ ^ 2 / 2 ≤ E ξ
  --> ⊢ (∑ x ∈ range nL, iFk i x * (mixD s 0 i / ((1 + iP s i 0) ^ x * (2 * iV s i 0)) + mixD s 1 i / ((1 + iP s i 1) ^ x * (2 * iV s i 1))) * ip2 x fun l => fN ν i l - z * iGam i l) ≤ m * ↑(iE i) E
  have G (q) (l : autoParam (q < 2) List.nodup_range'._auto_1) : ∑ j ∈ range nL, (tt i / (1 + iP s i q)) ^ j / j.factorial / (2 * (m * iV s i q)) * ip2 j (fun l => 1 * fN ν i l - z * iGam i l) ≤ iE i E := by
    have ⟨_, p, _⟩ := V q l; have : 0 < iP s i q + -0.002 := by linarith [(N q l).1.1]
    --> left✝ : 0 < iV s i q;  p : 0 < iP s i q;  right✝ : 0 ≤ mixD s q i
    have U : UPos fun x => iP s i q + sW (ik i 11) x := ⟨by nice, _, this, fun x => by grw [← sW_ge hi]⟩
    refine ((hyp_f ν p tt.pos.le).lin (hyp_cha _ _ U tt.pos.le (by nice) (by simp [sW]; nice)) (pwS s) (pwC s * z * iCW i) _ ?_).gain ((rep_f ..).lin krn_G _ _) _ (by simpa only [one_mul])
    --> ⊢ pwS s * _root_.damp (tdx (tt i)) PM.S (↑ν) (iP s i q) + pwC s * z * iCW i * exp (↑(tdx (tt i)) fun x => sW (ik i 11) x ^ 2 / (iP s i q + sW (ik i 11) x)) ≤ m * iV s i q
    grw [R.damp hs hi l, le_mul_of_one_le_left ‹0 < z›.le R.1.2.2, u, (iC.enc hi).le, show tdx _ _ ≤ bhi (iS2 i) / (iP s i q + -0.002) by grw [← (iS2.enc hi).le]; pw x; grw [sW_ge hi x]]; /-> ⊢ pwS s * (m * iDamp s i q) + pwC s * (m * 1.00001) * bhi (iC i) * exp (bhi (iS2 i) / (iP s i q + -2e-3)) ≤ m * iV s i q -/ fld [iV, sub_eq_add_neg]
  have : 0 ≤ iE i E := SM.E.nn' (by simpa using (h · 0)) ‹_›
  refine le_trans (le_of_eq ?_) (mul_le_mul_of_nonneg_left ((add_le_add (mul_le_mul_of_nonneg_left (G 0) (V 0).2.2) (mul_le_mul_of_nonneg_left (G 1) (V 1).2.2)).trans ?_) (by nice))
  --> ⊢ … = m * ((mixD s 0 i * ∑ j ∈ range nL, (tt i / (1 + iP s i 0)) ^ j / ↑j.factorial / (2 * (m * iV s i 0)) * ip2 j fun l => 1 * fN ν i l - z * iGam i l) + mixD s 1 i * ∑ j ∈ range nL, (tt i / (1 + iP s i 1)) ^ j / ↑j.factorial / (2 * (m * iV s i 1)) * ip2 j fun l => 1 * fN ν i l - z * iGam i l)
  pw j; fld [iFk, one_mul, div_pow]; /-> ⊢ mixD s 0 i * ↑(iE i) E + mixD s 1 i * ↑(iE i) E ≤ ↑(iE i) E -/ lc iE i E * (N 0 two_pos).2.2.1

omit R
theorem enc (R : Reg r ν Δ 1) (c) (l : autoParam (j < 8) Nat.dfold._auto_1) : Enc (elH r j c) (∑ i ∈ range nT, c i * hS ν j (tt i)) := by simpa only [one_mul] using! R.mom l c
theorem tvAt (R : Reg r ν Δ 1) (l : N < 8) (p : 0 < t) (q : t ≤ (N / 2 + 1 : ℕ)) (g : 0 < gLow N t) : ν (fun F => exp (-(t * log F.Z)) * F.H ^ N) ≤ tvAt r N t := by
  grw [_root_.tvAt, le_div_iff₀ g, ← (Enc.sum fun j _ => (R.enc _).cmul _).le]; unfold hS; pw F
  --> F : Sv
  --> ⊢ … * gLow N t ≤ ∑ i ∈ range (N + 1), ↑(N.choose i) * ∑ i_1 ∈ range nT, tw i_1 * exp (t * tu i_1) * (exp (-(tt i_1 * (PM.Z F - 1))) * (PM.H F - 1) ^ i)
  have a := node_near (s := t) (Z := F.Z) p q (by omega) (by simp; nice) ⟨by nice, by linarith [PM.Z.le F, Λ.ge]⟩
  --> a : ‖cexp (↑t * ↑(log (PM.Z F))) * ∑ i ∈ range nT, ↑(tw i) * cexp (↑t * ↑(tu i)) * ↑(exp (-(tt i * (PM.Z F - 1)))) - Complex.Gamma ↑t‖ ≤ gNode (N / 2 + 1) (↑t).re (↑t).im
  replace a := (abs_le.1 ((Complex.abs_re_le_norm _).trans a)).1
  --> a : -gNode (N / 2 + 1) (↑t).re (↑t).im ≤ (… - Complex.Gamma ↑t).re
  have b := (Complex.re_le_norm _).trans (gam_near (s := t) p q (by simp))
  --> b : (gam ↑t - Complex.Gamma ↑t).re ≤ gErr (N / 2 + 1) (↑t).re
  rw [Complex.sub_re] at a b; norm_cast at a b
  --> b : (gam ↑t).re - (Complex.Gamma ↑t).re ≤ gErr (N / 2 + 1) t
  --> a : -gNode (N / 2 + 1) t 0 ≤ exp (t * log (PM.Z F)) * ∑ x ∈ range nT, tw x * exp (t * tu x) * exp (-(tt x * (PM.Z F - 1))) - (Complex.Gamma ↑t).re
  grw [show gLow N t ≤ exp (t * log F.Z) * ∑ i ∈ range nT, tw i * exp (t * tu i) * exp (-(tt i * (F.Z - 1))) by rw [gLow]; /-> ⊢ (gam ↑t).re - gErr (N / 2 + 1) t - gNode (N / 2 + 1) t 0 ≤ … -/ lc a + b]
  --> ⊢ … * (exp (t * log (PM.Z F)) * ∑ i ∈ range nT, tw i * exp (t * tu i) * exp (-(tt i * (PM.Z F - 1)))) ≤ …
  pw i; rw [← sub_add_cancel F.H 1, add_pow]; pw j; /-> i : ℕ;  hi : i < nT;  j : ℕ;  hj : j < N + 1  ⊢ exp (-(t * log (PM.Z F))) * ((PM.H F - 1) ^ j * 1 ^ (N - j) * ↑(N.choose j)) * (exp (t * log (PM.Z F)) * (tw i * exp (t * tu i) * exp (-(tt i * (PM.Z F - 1))))) ≤ ↑(N.choose j) * (tw i * exp (t * tu i) * (exp (-(tt i * (PM.Z F - 1))) * (PM.H F - 1 + 1 - 1) ^ j)) -/ fld [Real.exp_neg, add_sub_cancel_right, one_pow]
theorem tv (R : Reg r ν Δ 1) (N) : Bν ν N ≤ tvF r N := by
  have this (N) (l : N < 8) : Bν ν N ≤ tvOwn r N := R.tvAt l al.pos (al_mem N).2.2.2.1 (H.gamma N l)
  induction N <;> rw [tvF.eq]; /-> ⊢ Bν ν 0 ≤ if 0 < 3 then tvOwn r 0 else if 0 < 8 then min (tvOwn r 0) (tvF r (0 - 1)) else tvF r (0 - 1) -/ exact this 0 (by simp)
  --> a✝ : Bν ν n✝ ≤ tvF r n✝
  --> ⊢ Bν ν (n✝ + 1) ≤ if n✝ + 1 < 3 then tvOwn r (n✝ + 1) else if n✝ + 1 < 8 then min (tvOwn r (n✝ + 1)) (tvF r (n✝ + 1 - 1)) else tvF r (n✝ + 1 - 1)
  rename_i N ih; have := this (N + 1); have b := @Bν_le N ν; clear * - ih this b; /-> ih : Bν ν N ≤ tvF r N;  this : N + 1 < 8 → Bν ν (N + 1) ≤ tvOwn r (N + 1);  b : 2 ≤ N → Bν ν (N + 1) ≤ Bν ν N  ⊢ Bν ν (N + 1) ≤ if N + 1 < 3 then tvOwn r (N + 1) else if N + 1 < 8 then min (tvOwn r (N + 1)) (tvF r (N + 1 - 1)) else tvF r (N + 1 - 1) -/ grind
end Reg

variable [ColOK] [H : VertN] [Mass μ] {Δ' : ℝ} (R : Reg r (Tv μ) Δ' m) (hi : i < nT)
omit [ColOK] H in theorem iY_chi (ξ) : exp (iW i 0 0 + iY i ξ) = iCW i * iCh i ξ ∧ iI i 11 ξ = iW i 0 0 + iY i ξ + iI i 15 ξ + II (tt i) (iRes i) ξ := by
  rw [iY_eq]; /-> ⊢ exp (II (tt i) (lowK (ik i 11)) ξ) = iCW i * iCh i ξ ∧ iI i 11 ξ = II (tt i) (lowK (ik i 11)) ξ + iI i 15 ξ + II (tt i) (iRes i) ξ -/ exact ⟨exp_low ξ, by unfold iRes; /-> ⊢ iI i 11 ξ = II (tt i) (lowK (ik i 11)) ξ + iI i 15 ξ + II (tt i) (fun l => ik i 12 l - ik i 15 l) ξ -/ fld [iI, II, ik_high, SM.e_sub]⟩
omit [ColOK] H in protected theorem Tmp.exp : Tmp₁ (fun ξ => exp (t * iY i ξ - 60)) := by simp only [exp_iY]; /-> ⊢ Tmp (fun l => l) fun ξ => exp (t * ↑(tdx (tt i)) (iG1 i) - 60) * chr (fun x => exp (-t * iG1 i x)) ξ -/ nice
include hi
theorem iPen_le (s z c σ) (h : z ≤ 1.001 ∧ c ≤ 20 ∧ |σ| = 50) : z * iCW i * iE i (fun ξ => iCh i ξ * pen (pwA s i) (pwB s i) 0.5 (iI i 15 ξ) (iI i 16 ξ)) +
    c * iE i (fun ξ => exp (σ * iY i ξ - 60)) ≤ iPen s i := by
  have this (ξ) : 0 ≤ iCh i ξ := by simp [iCh, cha, sW]; /-> ⊢ 0 ≤ exp (↑(tdx (tt i)) (sW (ik i 11))) * chr (fun x => exp (-(ik i 11 [x] / √x.v))) ξ -/ nice
  have := (iC.enc hi).le.trans' (show 0 ≤ _ by nice)
  --> this : 0 ≤ bhi (iC i)
  grw [iPen, ← pen_le hi, ← (iC.enc hi).le, ← iTail_le hi h.2.2, h.1, h.2.1]
include R

theorem vtM_ge (o : s < 4 ∧ s % 2 = 1) : ∑ j ∈ range nL, iStf s i j * dv (Tv μ) 0 i j ≤ m * (3 * tw i * (vtM μ i + iPen s i)) := by
  have := (R.gain o.1 hi).2 1 (fun ξ => exp (gP μ ξ) + iCW i * iCh i ξ * (pen 17 100000 0.5 (iI i 15 ξ) (iI i 16 ξ) - mean (iI i 15 ξ) (iI i 16 ξ)) -
    iFt i ξ * (gP μ ξ - iI i 11 ξ + II (tt i) (iRes i) ξ) + 2 * exp (50 * iY i ξ - 60)) one_pos (by norm_num) (by nice) fun ξ γ => by
    --> ξ : List Pt;  γ : ℝ
    --> ⊢ (fP (↑(Tv μ)) ξ - 1 * iFt i ξ) * γ - (pwS s * fP (↑(Tv μ)) ξ + pwC s * 1 * iCW i * iCh i ξ) * γ ^ 2 / 2 ≤ exp (gP μ ξ) + iCW i * iCh i ξ * (pen 17 100000 0.5 (iI i 15 ξ) (iI i 16 ξ) - mean (iI i 15 ξ) (iI i 16 ξ)) - iFt i ξ * (gP μ ξ - iI i 11 ξ + II (tt i) (iRes i) ξ) + 2 * exp (50 * iY i ξ - 60)
    lcf [iY_chi, iFt, iI_sum, fP_Tv, pwS, pwC, o, one_ne_zero, if_false] Point.upper _ _ (iY i ξ) (iI i 15 ξ) (iI i 16 ξ) γ (@gP_mem μ _ ξ).1 (H.small i hi).1
  --> this : (∑ j ∈ range nL, iFk i j * iGain s i j * ip2 j fun l => fN (Tv μ) i l - 1 * iGam i l) ≤ m * ↑(iE i) fun ξ => exp (gP μ ξ) + iCW i * iCh i ξ * (pen 17 100000 0.5 (iI i 15 ξ) (iI i 16 ξ) - mean (iI i 15 ξ) (iI i 16 ξ)) - iFt i ξ * (gP μ ξ - iI i 11 ξ + II (tt i) (iRes i) ξ) + 2 * exp (50 * iY i ξ - 60)
  have _ := R.1.2.2
  --> x✝ : 1 ≤ m
  refine le_trans (le_of_eq ?_) ((mul_le_mul_of_nonneg_left this (a := 3 * tw i) (by nice)).trans ?_)
  --> ⊢ … = 3 * tw i * ∑ j ∈ range nL, iFk i j * iGain s i j * ip2 j fun l => fN (Tv μ) i l - 1 * iGam i l
  · pw j; unfold dv dvK; simp [iStf, o]; /-> j : ℕ;  hj : j < nL  ⊢ (3 * tw i * iFk i j * iGain s i j * ip2 j fun l => fN (Tv μ) i l - iGam i l) = 3 * tw i * (iFk i j * iGain s i j * ip2 j fun l => fN (Tv μ) i l - iGam i l) -/ ring
  --> ⊢ 3 * tw i * (m * ↑(iE i) fun ξ => exp (gP μ ξ) + iCW i * iCh i ξ * (pen 17 100000 0.5 (iI i 15 ξ) (iI i 16 ξ) - mean (iI i 15 ξ) (iI i 16 ξ)) - iFt i ξ * (gP μ ξ - iI i 11 ξ + II (tt i) (iRes i) ξ) + 2 * exp (50 * iY i ξ - 60)) ≤ …
  grw [← iPen_le hi s 1 2 50 (by norm_num), vtM, iVv, iAv, ← krn_G.eq, ← krn_G.eq]; apply le_of_eq; pw ξ; simp [pwA, pwB, o]; /-> ξ : List Pt  ⊢ 3 * tw i * (m * (… + 2 * exp (50 * iY i ξ - 60))) = m * (3 * tw i * (1 - iCW i * (iCh i ξ * mean (iI i 15 ξ) (iI i 16 ξ)) - iFt i ξ * II (tt i) (iRes i) ξ + iFt i ξ * II (tt i) (ik i 11) ξ - (1 - exp (gP μ ξ) + iFt i ξ * gP μ ξ) + (iCW i * (iCh i ξ * pen 17 100000 0.5 (iI i 15 ξ) (iI i 16 ξ)) + 2 * exp (50 * iY i ξ - 60)))) -/ ring

theorem vtP_ge (o : s = 2 ∧ m = 1 ∨ s = 0 ∧ Δ = 0) (d : |Δ| ≤ dMax) : ∑ j ∈ range nL, iStf s i j * dv (Tv μ) Δ i j ≤
    m * (3 * tw i * (vtP μ i + iPen s i + m * iLam s * iRR i - Δ * iZt i * (fN (Tv μ) i [] - iAv i) + (Δ * iZt i) ^ 2 * iQ2 i)) := by
  have e : s < 4 ∧ s % 2 = 0 := by omega
  have x : |Δ * iZt i| ≤ 4e-6 := by grw [abs_mul, d, (H.tilt i hi).1]; /-> ⊢ dMax * 20 ≤ 4e-6 -/ norm_num [dMax]
  obtain ⟨z, Z, a, b, c⟩ : ∃ z, exp z = 1 + Δ * iZt i ∧ exp z ≤ 1.00001 ∧ 7.5 * exp (-50 * z) ≤ 20 ∧ Δ * iZt i - 0.50001 * (Δ * iZt i) ^ 2 ≤ z := by
    generalize Δ * iZt i = y at x; clear * - x; have ⟨a, b⟩ := abs_le.1 x; have e := Real.exp_log (x := 1 + y) (by linarith)
    --> y : ℝ;  x : |y| ≤ 4e-6;  a : -4e-6 ≤ y;  b : y ≤ 4e-6;  e : exp (log (1 + y)) = 1 + y
    --> ⊢ ∃ z, exp z = 1 + y ∧ exp z ≤ 1.00001 ∧ 7.5 * exp (-50 * z) ≤ 20 ∧ y - 0.50001 * y ^ 2 ≤ z
    have := Real.abs_log_sub_add_sum_range_le (x := -y) (by rw [abs_neg]; linarith) 2
    --> this : |∑ i ∈ range 2, (-y) ^ (i + 1) / (↑i + 1) + log (1 - -y)| ≤ |(-y)| ^ (2 + 1) / (1 - |(-y)|)
    grw [abs_neg, pow_succ, sq_abs, x, x] at this; swap; linarith; replace := (abs_le.1 this).1; norm_num [sum_range_succ] at this
    --> this : -(y ^ 2 * (1 / 250000) / (249999 / 250000)) ≤ -y + y ^ 2 / 2 + log (1 + y)
    refine ⟨_, e, by linarith, ?_, by linarith [sq_nonneg y]⟩
    --> ⊢ 7.5 * exp (-50 * log (1 + y)) ≤ 20
    grw [show -50 * log (1 + y) ≤ 0.1 by nlinarith, Point.le_T6] <;> norm_num [Point.T6, Point.T5, Point.T3]
  have ⟨G, A⟩ := R.gain e.1 hi; have m1 := R.1.2.2; have : 0 < iLam s := by unfold iLam; split <;> simp
  --> G : ∀ (j : ℕ), 0 ≤ iGain s i j ∧ iGain s i (j + 1) ≤ iGain s i 1
  --> A : ∀ (z : ℝ) (E : List Pt → ℝ), 0 < z → z ≤ 1.00001 → Tmp (fun l => l) E → (∀ (ξ : List Pt) (γ : ℝ), (fP (↑(Tv μ)) ξ - z * iFt i ξ) * γ - (pwS s * fP (↑(Tv μ)) ξ + pwC s * z * iCW i * iCh i ξ) * γ ^ 2 / 2 ≤ E ξ) → (∑ j ∈ range nL, iFk i j * iGain s i j * ip2 j fun l => fN (Tv μ) i l - z * iGam i l) ≤ m * ↑(iE i) E
  --> m1 : 1 ≤ m
  replace A := A (exp z) (fun ξ => fP (Tv μ).sm ξ * (gP μ ξ - 1 - z - iI i 11 ξ + II (tt i) (iRes i) ξ) + exp z * iCW i * iCh i ξ * (mean (iI i 15 ξ) (iI i 16 ξ) +
    pen (pwA s i) (pwB s i) 0.5 (iI i 15 ξ) (iI i 16 ξ)) + 7.5 * exp (-50 * z) * exp (-50 * iY i ξ - 60)) z.exp_pos a (by nice) fun ξ γ => by
    --> ξ : List Pt;  γ : ℝ
    --> ⊢ (fP (↑(Tv μ)) ξ - exp z * iFt i ξ) * γ - (pwS s * fP (↑(Tv μ)) ξ + pwC s * exp z * iCW i * iCh i ξ) * γ ^ 2 / 2 ≤ fP (↑(Tv μ)) ξ * (gP μ ξ - 1 - z - iI i 11 ξ + II (tt i) (iRes i) ξ) + exp z * iCW i * iCh i ξ * (mean (iI i 15 ξ) (iI i 16 ξ) + pen (pwA s i) (pwB s i) 0.5 (iI i 15 ξ) (iI i 16 ξ)) + 7.5 * exp (-50 * z) * exp (-50 * iY i ξ - 60)
    lcf [← add_assoc _ _ z, Real.exp_add _ z, iY_chi, iFt, iI_sum, fP_Tv, pwS, pwC, pwA, pwB, e, if_true, show exp (-50 * (iY i ξ + z) - 60) = exp (-50 * z) * exp (-50 * iY i ξ - 60) by
      rw [← Real.exp_add]; ring_nf] Point.lower _ (iW i 0 0) (iY i ξ + z) (iI i 15 ξ) (iI i 16 ξ) γ (@gP_mem μ _ ξ).2
  --> A : (∑ j ∈ range nL, iFk i j * iGain s i j * ip2 j fun l => fN (Tv μ) i l - exp z * iGam i l) ≤ m * ↑(iE i) fun ξ => fP (↑(Tv μ)) ξ * (gP μ ξ - 1 - z - iI i 11 ξ + II (tt i) (iRes i) ξ) + exp z * iCW i * iCh i ξ * (mean (iI i 15 ξ) (iI i 16 ξ) + pen (pwA s i) (pwB s i) 0.5 (iI i 15 ξ) (iI i 16 ξ)) + 7.5 * exp (-50 * z) * exp (-50 * iY i ξ - 60)
  have B := iRes_le hi (K := dvK (Tv μ) 0 i) (m * iLam s)
  --> B : fock (tt i) (dvK (Tv μ) 0 i) (iRes i) ≤ ∑ j ∈ range nL, (iFk i j * if 1 < j ∧ j < 32 then 1 / (4 * (m * iLam s) * wRe i j ^ 2) else 0) * ip2 j (dvK (Tv μ) 0 i) + m * iLam s * iRR i
  have C := iPen_le hi s (exp z) _ (-50) ⟨by linarith, b, by simp⟩
  --> C : ((exp z * iCW i * ↑(iE i) fun ξ => iCh i ξ * pen (pwA s i) (pwB s i) 0.5 (iI i 15 ξ) (iI i 16 ξ)) + 7.5 * exp (-50 * z) * ↑(iE i) fun ξ => exp (-50 * iY i ξ - 60)) ≤ iPen s i
  have ⟨f0, f1⟩ := And.intro (@hS.nn 0 (tt i) (Tv μ)) (R.hU (t := tt i) three_pos _ hi (.inl le_rfl)); simp [hS_eq, ip_zero] at f0 f1
  --> f0 : 0 ≤ fS (↑(Tv μ)) (tt i) [];  f1 : fS (↑(Tv μ)) (tt i) [] ≤ m * iHU 0 (i + 1)
  have D := ((iGG.enc hi 2).sub ((iG0.enc hi).mul (iG0.enc hi))).le; grw [← le_fock nL] at D
  --> D : ∑ j ∈ range nL, (iZe i 2 * tt i) ^ j / ↑j.factorial * ip2 j (iGam i) - iGam i [] * iGam i [] ≤ bhi (iGG i 2 + bneg (bmul (iG0 i) (iG0 i)))
  have F := iFD_le hi (k := 3) (by simp); simp [iFz, nL, ip2, ip_zero, iGF, ik_nil] at F
  --> F : (iGam i [] - iF0 i) * (iGam i [] - iF0 i) ≤ iFD i 3
  have η (j) : 0 < iEta s i j := by simpa [iEta] using (H.noise s e.1 i hi (min j 1) (by omega)).2.2.2.1
  have g (j) := (G j).1
  --> g : ∀ (j : ℕ), 0 ≤ iGain s i j
  have Y (j) (a b : ℝ) : (1 - iEta s i j) * (a * a) ≤ (a - b) ^ 2 + b ^ 2 / iEta s i j := by have := η j; /-> this : 0 < iEta s i j -/ lcf sq_nonneg (iEta s i j * a - b) / iEta s i j + sq_nonneg b
  rw [show iE i _ = vtP μ i + fock (tt i) (dvK (Tv μ) 0 i) (iRes i) - z * fN (Tv μ) i [] + (exp z - 1) * iAv i + _ from ?_] at A; rotate_left
  --> ⊢ ℝ
  · exact exp z * iCW i * iE i (fun ξ => iCh i ξ * pen (pwA s i) (pwB s i) 0.5 (iI i 15 ξ) (iI i 16 ξ)) + 7.5 * exp (-50 * z) * iE i fun ξ => exp (-50 * iY i ξ - 60)
  · unfold dvK; simp only [zero_mul, sub_zero]; rw [vtP, iVv, iAv, fock_lin'.sub, fN, ← (rep_f ..).eq, ← (rep_f ..).eq, ← krn_G.eq, ← (rep_f ..).mean]; pw ξ; /-> ξ : List Pt  ⊢ (long) -/ fld [fP_Tv]
  --> A : … ≤ m * (vtP μ i + fock (tt i) (dvK (Tv μ) 0 i) (iRes i) - z * fN (Tv μ) i [] + (exp z - 1) * iAv i + ((exp z * iCW i * ↑(iE i) fun ξ => iCh i ξ * …) + 7.5 * exp (-50 * z) * ↑(iE i) fun ξ => exp (-50 * iY i ξ - 60)))
  grw [B, C, ← c, Z] at A
  --> A : (∑ j ∈ range nL, iFk i j * iGain s i j * ip2 j fun l => fN (Tv μ) i l - (1 + Δ * iZt i) * iGam i l) ≤ m * (vtP μ i + (∑ j ∈ range nL, (iFk i j * if 1 < j ∧ j < 32 then 1 / (4 * (m * iLam s) * wRe i j ^ 2) else 0) * ip2 j (dvK (Tv μ) 0 i) + m * iLam s * iRR i) - (Δ * iZt i - 0.50001 * (Δ * iZt i) ^ 2) * fN (Tv μ) i [] + (1 + Δ * iZt i - 1) * iAv i + iPen s i)
  suffices ∑ j ∈ range nL, iFk i j * iGain s i j * ((1 - iEta s i j) * dv (Tv μ) Δ i j) ≤ ∑ j ∈ range nL, iFk i j * iGain s i j * ip2 j (fun l => fN (Tv μ) i l - (1 + Δ * iZt i) * iGam i l) +
      (Δ * iZt i) ^ 2 * (iGain s i 0 / iEta s i 0 * iFD i 3 + iGain s i 1 / iEta s i 1 * bhi (iGG i 2 + bneg (bmul (iG0 i) (iG0 i)))) by
    --> this : ∑ j ∈ range nL, iFk i j * iGain s i j * ((1 - iEta s i j) * dv (Tv μ) Δ i j) ≤ (∑ j ∈ range nL, iFk i j * iGain s i j * ip2 j fun l => fN (Tv μ) i l - (1 + Δ * iZt i) * iGam i l) + (Δ * iZt i) ^ 2 * (iGain s i 0 / iEta s i 0 * iFD i 3 + iGain s i 1 / iEta s i 1 * bhi (iGG i 2 + bneg (bmul (iG0 i) (iG0 i))))
    have S : ∑ j ∈ range nL, iStf s i j * dv (Tv μ) Δ i j = 3 * tw i * (∑ j ∈ range nL, iFk i j * iGain s i j * ((1 - iEta s i j) * dv (Tv μ) Δ i j) -
        m * ∑ j ∈ range nL, iFk i j * (if 1 < j ∧ j < 32 then 1 / (4 * (m * iLam s) * wRe i j ^ 2) else 0) * ip2 j (dvK (Tv μ) 0 i)) := by
      pw j; rw [iStf, if_neg (by omega)]; split_ifs with h; swap; /-> j : ℕ;  hj : j < nL;  h : ¬(1 < j ∧ j < 32)  ⊢ 3 * tw i * iFk i j * ((1 - iEta s i j) * iGain s i j - 0) * dv (Tv μ) Δ i j = 3 * tw i * (… - m * (iFk i j * 0 * ip2 j (dvK (Tv μ) 0 i))) -/ ring
      --> j : ℕ;  hj : j < nL;  h : 1 < j ∧ j < 32
      --> ⊢ 3 * tw i * iFk i j * ((1 - iEta s i j) * iGain s i j - 1 / (4 * iLam s * wRe i j ^ 2)) * dv (Tv μ) Δ i j = 3 * tw i * (… - m * (iFk i j * (1 / (4 * (m * iLam s) * wRe i j ^ 2)) * ip2 j (dvK (Tv μ) 0 i)))
      have := (H.tilt i hi).2.2 j h.2; simp only [dv, ip2, ip, iid, SM.map_apply]; pw x; simp [dvK, Nat.ne_zero_of_lt h.1]; /-> this : 0 < wRe i j;  x : Fin j → Pt  ⊢ (long) -/ field
    obtain ⟨rfl, rfl⟩ | ⟨rfl, rfl⟩ := o; rw [iQ2]; lc S + 3 * tw i * (this + A + 0.50001 * (Δ * iZt i) ^ 2 * f1); lc S + 3 * tw i * (this + A)
  have := η 0; have := η 1; have := g 0; have := g 1
  --> this✝² : 0 < iEta s i 0;  this✝¹ : 0 < iEta s i 1;  this✝ : 0 ≤ iGain s i 0;  this : 0 ≤ iGain s i 1
  grw [← F, ← D]; simp only [nL, sum_range_succ' _ 79]; rw [show ip2 0 (iGam i) = _ from ip_zero, mul_add, add_comm _ (_ * (_ * (_ + _ - _))), add_add_add_comm]; gcongr ?_ + ?_
  --> ⊢ ∑ k ∈ range 79, iFk i (k + 1) * iGain s i (k + 1) * ((1 - iEta s i (k + 1)) * dv (Tv μ) Δ i (k + 1)) ≤ (∑ k ∈ range 79, iFk i (k + 1) * iGain s i (k + 1) * ip2 (k + 1) …) + (Δ * iZt i) ^ 2 * (iGain s i 1 / iEta s i 1 * (∑ k ∈ range 79, (iZe i 2 * tt i) ^ (k + 1) / ↑(k + 1).factorial * ip2 (k + 1) (iGam i) + (iZe i 2 * tt i) ^ 0 / ↑(Nat.factorial 0) * (iGam i [] * iGam i []) - iGam i [] * iGam i []))
  · simp only [pow_zero, Nat.factorial_zero, Nat.cast_one, div_one, one_mul, add_sub_cancel_right, dv, ip2, ip, iid, SM.map_apply]; pw j x
    --> j : ℕ;  hj : j < 79;  x : Fin (j + 1) → Pt  ⊢ (long)
    have := g (j + 1); grw [Y _ _ (Δ * iZt i * iGam i (.ofFn x)), ← (G j).2]; simp [dvK, iFk, iZe, iEta]; /-> this : 0 ≤ iGain s i (j + 1)  ⊢ (long) -/ fld
  --> ⊢ iFk i 0 * iGain s i 0 * ((1 - iEta s i 0) * dv (Tv μ) Δ i 0) ≤ (iFk i 0 * iGain s i 0 * ip2 0 …) + (Δ * iZt i) ^ 2 * (iGain s i 0 / iEta s i 0 * ((iGam i [] - iF0 i) * (iGam i [] - iF0 i)))
  simp only [dv, ip2, ip_zero]; grw [Y _ _ (Δ * iZt i * (iGam i [] - iF0 i))]; simp [dvK, iFk, iXi]; /-> ⊢ iGain s i 0 * ((fN (Tv μ) i [] - iGam i [] - Δ * (iZt i * iF0 i) - Δ * iZt i * (iGam i [] - iF0 i)) ^ 2 + (Δ * iZt i * (iGam i [] - iF0 i)) ^ 2 / iEta s i 0) ≤ iGain s i 0 * ((fN (Tv μ) i [] - (1 + Δ * iZt i) * iGam i []) * (fN (Tv μ) i [] - (1 + Δ * iZt i) * iGam i [])) + … -/ fld

end

section -- Prod
/-! The approximations `τ`, and the trial measure. -/
variable {a g n p u N : ℕ} {c : ℕ → ℝ}

def Tau (N u : ℕ) (B r ε v : ℝ) : Prop := ∃ τ : Op N, TV τ B ∧ ‖side τ 0 - uV N u 6‖ = r ∧ ‖side τ 2 - uV N u 8‖ = ε ∧ ⟪side τ 1, uV N u 7⟫.re + ⟪side τ 3, uV N u 9⟫.re = v
def GrOK (g : ℕ) : Prop := ∃ r ε v : ℕ → ℝ, (∀ u < grM g, Tau (aN (grU g + u)) (grU g + u) (grB g u) (r u) (ε u) (v u)) ∧
  ∑ u ∈ range (grM g), grA g u 0 * r u ^ 2 ≤ grR g ∧ ∑ u ∈ range (grM g), grA g u 2 * ε u ^ 2 ≤ grE g ∧ Enc (grV g) (∑ u ∈ range (grM g), v u)
class Done : Prop extends ColOK, ProdN where
  pows : ∀ t < nPow, Fp (pows · · t)
  dense : ∀ g < nGrp, isDen g → GrOK g

theorem V.sub_sq (x y : V N) : ‖x - y‖ ^ 2 = ‖x‖ ^ 2 - 2 * ⟪x, y⟫.re + ‖y‖ ^ 2 := norm_sub_sq (𝕜 := ℂ) x y
theorem uV_le [ColOK] [H : ProdN] (l : u < nAct) (a) (o : autoParam (a < 10) Nat.dfold._auto_1) : ‖uV (aN u) u a‖ ^ 2 ≤ uSq u a := (V.norm_sq _).trans_le (((H.claims u l).1 a o).enc l).le

theorem sum_slot {s : Finset ℕ} {o U M : ℕ → ℕ} (h : ∀ u ∈ s, o u < n ∧ U (o u) ≤ u ∧ u < U (o u) + M (o u)) (k : ∀ g < n, ∀ u < M g, U g + u ∈ s ∧ o (U g + u) = g) (f : ℕ → ℕ → ℝ) :
    ∑ u ∈ s, f (o u) (u - U (o u)) = ∑ g ∈ range n, ∑ u ∈ range (M g), f g u := by
  rw [sum_sigma']; /-> ⊢ ∑ u ∈ s, f (o u) (u - U (o u)) = ∑ x ∈ (range n).sigma fun g => range (M g), f x.fst x.snd -/ refine sum_nbij' (fun u => ⟨o u, u - U (o u)⟩) (fun p => U p.1 + p.2) ?_ ?_ ?_ ?_ ?_ <;> simp +contextual [h, k, Nat.sub_lt_iff_lt_add']

variable [H : Done]
theorem sRun.sq (r : sRun g a) (k : sOK g) (l : autoParam (a < 4 ∧ a % 2 = 0) Nat.dfold._auto_1) : ∑ u ∈ range (sM g), sWt g u a * ‖side (tauP (sN g) (sD g) g u) a - uV _ (sU g + u) (6 + a)‖ ^ 2 ≤ sSq g a := by
  rw [sSq, r.eq H.pows k l.1]; pw u; have := uV_le (k.2 u hu).1 (6 + a); rw [(k.2 u hu).2] at this; /-> u : ℕ;  hu : u < sM g;  this : ‖uV (sN g) (sU g + u) (6 + a)‖ ^ 2 ≤ uSq (sU g + u) (6 + a)  ⊢ … ≤ sWt g u a * ((if a % 2 = 0 then ‖(fun u => side (tauP (sN g) (sD g) g u) a) u‖ ^ 2 else 0) - 2 * ⟪(fun u => side (tauP (sN g) (sD g) g u) a) u, uV (sN g) (sU g + u) (6 + a)⟫.re) + sWt g u a * uSq (sU g + u) (6 + a) -/ grw [V.sub_sq, this, if_pos l.2, mul_add]

theorem tpw_tv : TV (tpw N (spline.mu p (sJ p 3))) (sTV p ^ N) := (tpw_ok _).1 _ spline.bnd
theorem gr_ok (g) (l : g < nGrp) : GrOK g := by
  by_cases h : isDen g; /-> h : isDen g -/ exact H.dense g l h
  --> h : ¬isDen g
  have ⟨k, r⟩ := (H.pow g l).resolve_left h
  --> k : sOK (grI g 0);  r : ∀ a < 4, sRun (grI g 0) a
  have d := H.deg.1 _ ((H.deg.2.2 g l).resolve_left h)
  --> d : ∀ p < sR (grI g 0), sJ (sV (grI g 0) + p) 3 = sD (grI g 0)
  simp only [GrOK, grM, grU, grB, grA, grR, grE, grV, h, if_false]; generalize grI g 0 = g at k r d
  --> l : g✝ < nGrp;  h : ¬isDen g✝;  k : sOK g;  r : ∀ a < 4, sRun g a
  --> d : ∀ p < sR g, sJ (sV g + p) 3 = sD g
  --> ⊢ ∃ r ε v, (∀ u < sM g, Tau (aN (sU g + u)) (sU g + u) (sB g u) (r u) (ε u) (v u)) ∧ ∑ x ∈ range (sM g), sWt g x 0 * r x ^ 2 ≤ sSq g 0 ∧ ∑ x ∈ range (sM g), sWt g x 2 * ε x ^ 2 ≤ sSq g 2 ∧ Enc (↑(-(sY g 1 + sY g 3) / 2)) (∑ x ∈ range (sM g), v x)
  have this (u) : Tau (sN g) (sU g + u) (sB g u) _ _ _ := ⟨tauP _ (sD g) g u, .sum fun p l => .smul (d p (mem_range.1 l) ▸ tpw_tv) _, rfl, rfl, rfl⟩
  --> this : ∀ (u : ℕ), Tau (sN g) (sU g + u) (sB g u) ‖side (tauP (sN g) (sD g) g u) 0 - uV (sN g) (sU g + u) 6‖ ‖side (tauP (sN g) (sD g) g u) 2 - uV (sN g) (sU g + u) 8‖ (⟪side (tauP (sN g) (sD g) g u) 1, uV (sN g) (sU g + u) 7⟫.re + ⟪side (tauP (sN g) (sD g) g u) 3, uV (sN g) (sU g + u) 9⟫.re)
  refine ⟨_, _, _, fun u l => (k.2 u l).2.symm.subst (motive := (Tau · _ _ _ _ _)) (this u), (r 0 (by simp)).sq k, (r 2 (by simp)).sq k, (Enc.real _).eq ?_⟩
  --> ⊢ -(sY g 1 + sY g 3) / 2 = ∑ x ∈ range (sM g), (⟪side (tauP (sN g) (sD g) g x) 1, uV (sN g) (sU g + x) 7⟫.re + ⟪side (tauP (sN g) (sD g) g x) 3, uV (sN g) (sU g + x) 9⟫.re)
  rw [(r 1 (by simp)).eq H.pows k (by simp), (r 3 (by simp)).eq H.pows k (by simp)]; pw u; simp [sWt]; /-> u : ℕ;  hu : u < sM g  ⊢ (2 * ⟪side (tauP (sN g) (sD g) g u) 3, uV (sN g) (sU g + u) 9⟫.re + 2 * ⟪side (tauP (sN g) (sD g) g u) 1, uV (sN g) (sU g + u) 7⟫.re) / 2 = ⟪side (tauP (sN g) (sD g) g u) 1, uV (sN g) (sU g + u) 7⟫.re + ⟪side (tauP (sN g) (sD g) g u) 3, uV (sN g) (sU g + u) 9⟫.re -/ ring

theorem exists_tau : ∃ r ε v : ℕ → ℝ, (∀ u < nAct, Tau (aN u) u (uTV u) (r u) (ε u) (v u) ∧ uA u 0 * r u ^ 2 ≤ grR (grOf u) ∧ uA u 2 * ε u ^ 2 ≤ grE (grOf u)) ∧
    Enc (∑ g ∈ range nGrp, grV g) (∑ u ∈ range nAct, v u) ∧ ∀ c : ℕ → ℕ → ℝ,
    ∑ u ∈ range nAct, (exp (c 0 (grOf u)) * uA u 0 * r u ^ 2 + exp (c 1 (grOf u)) * uA u 2 * ε u ^ 2) ≤ ∑ g ∈ range nGrp, (exp (c 0 g) * grR g + exp (c 1 g) * grE g) := by
  choose! r ε v T R E W using gr_ok
  --> r ε v : ℕ → ℕ → ℝ
  --> T : ∀ g < nGrp, ∀ u < grM g, Tau (aN (grU g + u)) (grU g + u) (grB g u) (r g u) (ε g u) (v g u)
  --> R : ∀ g < nGrp, ∑ u ∈ range (grM g), grA g u 0 * r g u ^ 2 ≤ grR g
  --> E : ∀ g < nGrp, ∑ u ∈ range (grM g), grA g u 2 * ε g u ^ 2 ≤ grE g
  --> W : ∀ g < nGrp, Enc (grV g) (∑ u ∈ range (grM g), v g u)
  have S := sum_slot (s := range nAct) (fun u h => H.cover.1 u (mem_range.1 h)) (by simpa using H.cover.2)
  --> S : ∀ (f : ℕ → ℕ → ℝ), ∑ u ∈ range nAct, f (grOf u) (u - grU (grOf u)) = ∑ g ∈ range nGrp, ∑ u ∈ range (grM g), f g u
  let o (r : ℕ → ℕ → ℝ) (u) := r (grOf u) (u - grU (grOf u))
  refine ⟨o r, o ε, o v, fun u l => ?_, (Enc.sum W).eq (S v).symm, fun c => (S fun g u => exp (c 0 g) * grA g u 0 * r g u ^ 2 + exp (c 1 g) * grA g u 2 * ε g u ^ 2).trans_le ?_⟩
  --> u : ℕ;  l : u < nAct
  --> ⊢ Tau (aN u) u (uTV u) (o r u) (o ε u) (o v u) ∧ uA u 0 * o r u ^ 2 ≤ grR (grOf u) ∧ uA u 2 * o ε u ^ 2 ≤ grE (grOf u)
  · have ⟨l, a, b⟩ := H.cover.1 u l
    --> l : grOf u < nGrp;  a : grU (grOf u) ≤ u;  b : u < grU (grOf u) + grM (grOf u)
    have b := Nat.sub_lt_left_of_lt_add a b
    --> b : u - grU (grOf u) < grM (grOf u)
    refine ⟨by simpa only [Nat.add_sub_cancel' a] using! T _ l _ b, .trans ?_ (R _ l), .trans ?_ (E _ l)⟩ <;> grw [← single_le_sum (by nice) (mem_range.2 b)] <;> rfl
  --> c : ℕ → ℕ → ℝ
  --> ⊢ ∑ g ∈ range nGrp, ∑ u ∈ range (grM g), (exp (c 0 g) * grA g u 0 * r g u ^ 2 + exp (c 1 g) * grA g u 2 * ε g u ^ 2) ≤ …
  pw g; grw [← R g hg, ← E g hg]; pw u; /-> g : ℕ;  hg : g < nGrp;  u : ℕ;  hu : u < grM g  ⊢ exp (c 0 g) * grA g u 0 * r g u ^ 2 + exp (c 1 g) * grA g u 2 * ε g u ^ 2 ≤ exp (c 0 g) * (grA g u 0 * r g u ^ 2) + exp (c 1 g) * (grA g u 2 * ε g u ^ 2) -/ fld

def trR (u : ℕ) := if inTr u then ‖tauP (aN u) (sD (aN u)) (aN u) (u - sU (aN u)) s0 - uV _ u 6‖ else 0
theorem trR_le (c : ℕ → ℝ) : ∑ u ∈ range nAct, exp (c (aN u)) * trA u * trR u ^ 2 ≤ ∑ N ∈ range 8, exp (c N) * sSq N 0 := by
  refine (Eq.trans ?_ (sum_slot (s := {u ∈ range nAct | inTr u}) (fun u h => (mem_filter.1 h).2) (fun g l u o => ?_)
    fun N u => exp (c N) * (sWt N u 0 * ‖tauP N (sD N) N u s0 - uV N (sU N + u) 6‖ ^ 2))).trans_le ?_
  --> ⊢ … = ∑ u ∈ range nAct with inTr u, exp (c (aN u)) * (sWt (aN u) (u - sU (aN u)) 0 * ‖(tauP (aN u) (sD (aN u)) (aN u) (u - sU (aN u))) s0 - uV (aN u) (sU (aN u) + (u - sU (aN u))) 6‖ ^ 2)
  · rw [sum_filter]; refine sum_congr rfl fun u _ => ?_; unfold trA trR; split_ifs with h; rw [Nat.add_sub_cancel' h.2.1, mul_assoc]; /-> u : ℕ;  x✝ : u ∈ range nAct;  h : ¬inTr u  ⊢ exp (c (aN u)) * 1 * 0 ^ 2 = 0 -/ simp
  --> g : ℕ;  l : g < 8;  u : ℕ;  o : u < sM g  ⊢ sU g + u ∈ {u ∈ range nAct | inTr u} ∧ aN (sU g + u) = g
  · have ⟨k, _, e, _⟩ := H.trial.2.2 g l; /-> k : sOK g;  left✝ : sRun g 0;  e : sN g = g;  right✝ : sM g = 0 ∨ sR g = sT ∧ sV g = 0 -/ simp [inTr, k.2 u o, *]
  --> ⊢ ∑ g ∈ range 8, ∑ u ∈ range (sM g), exp (c g) * (sWt g u 0 * ‖(tauP g (sD g) g u) s0 - uV g (sU g + u) 6‖ ^ 2) ≤ ∑ N ∈ range 8, exp (c N) * sSq N 0
  pw g; have ⟨k, r, e, _⟩ := H.trial.2.2 g hg; grw [← r.sq k, e, mul_sum]; /-> g : ℕ;  hg : g < 8;  k : sOK g;  r : sRun g 0;  e : sN g = g;  right✝ : sM g = 0 ∨ sR g = sT ∧ sV g = 0  ⊢ … ≤ ∑ i ∈ range (sM g), exp (c g) * (sWt g i 0 * ‖side (tauP g (sD g) g i) 0 - uV g (sU g + i) (6 + 0)‖ ^ 2) -/ rfl

theorem exists_trial : ∃ ν, (∀ N, Bν ν N ≤ trB N) ∧ ∀ u < nAct, ‖aM ν (aN u) (am u) s0 - uV _ u 6‖ ≤ trR u + trE u := by
  have ⟨T, S, G⟩ := H.trial
  --> T : 0 < sT;  S : ∀ p < sT, sJ p 3 = sD 0 ∧ 0 < sCo p 32 0 ∧ sBad p ≤ 0
  --> G : ∀ g < 8, sOK g ∧ sRun g 0 ∧ sN g = g ∧ (sM g = 0 ∨ sR g = sT ∧ sV g = 0)
  choose! F Z B R using fun p l => spline.surv (S p l).2.2 (S p l).2.1
  --> F : ℕ → Sv;  Z : ∀ p < sT, PM.Z (F p) = spline.Z p (sD 0)
  --> B : ∀ p < sT, PM.H (F p) ≤ spline.tv p (sD 0) / spline.be p (sD 0)
  --> R : ∀ p < sT, ∀ (N : ℕ), (rp N (F p)) s0 = (↑(spline.be p (sD 0)) ^ N)⁻¹ • (tpw N (spline.mu p (sD 0))) s0
  have : 0 < sTot := sum_pos (by nice) ⟨0, by simpa⟩
  obtain ⟨ν, e⟩ : ∃ ν : PM Sv, ∀ f, Nice f → ν f = ∑ p ∈ range sT, exp (sPi p) / sTot * f (F p) :=
    have : Prob (.sum (range sT) fun p => (exp (sPi p) / sTot) • .dirac (F p)) := { nn := (by simp; nice), one := by simp [← sum_div]; exact div_self this.ne' }
    ⟨_, @PM.of_apply _ _ _ this⟩
  have b (N) : Bν ν N ≤ trB N := by rw [Bν, e _ (by nice), trB]; pw p; grw [B p hp, Z p hp, sTV, (S p hp).1]; /-> p : ℕ;  hp : p < sT  ⊢ exp (sPi p) / sTot * (exp (-(al N * log (spline.Z p (sD 0)))) * (spline.tv p (sD 0) / spline.be p (sD 0)) ^ N) ≤ exp (sPi p) / sTot * (exp (-(al N * log (sZ p))) * (spline.tv p (sD 0) / sCo p 32 0) ^ N) -/ rfl
  refine ⟨ν, b, fun u l => ?_⟩; rw [trR, trE]; split; swap
  --> u : ℕ;  l : u < nAct;  h✝ : ¬inTr u
  --> ⊢ ‖(aM ν (aN u) (am u)) s0 - uV (aN u) u 6‖ ≤ 0 + (trB (aN u) + √(uSq u 6))
  · grw [norm_sub_le, (TV.aM ν).norm₀, b, Real.le_sqrt_of_sq_le (uV_le l 6), zero_add]
  --> u : ℕ;  l : u < nAct;  h✝ : inTr u
  --> ⊢ … ≤ ‖(tauP (aN u) (sD (aN u)) (aN u) (u - sU (aN u))) s0 - uV (aN u) u 6‖ + ∑ p ∈ range sT, ‖sC0 (aN u) (u - sU (aN u)) p - sC (aN u) (u - sU (aN u)) p‖ * sTV p ^ aN u
  have ⟨l, a, b⟩ := ‹inTr u›
  --> l : aN u < 8;  a : sU (aN u) ≤ u;  b : u < sU (aN u) + sM (aN u)
  obtain ⟨-, -, n, _ | ⟨r, v⟩⟩ := G _ l; /-> n : sN (aN u) = aN u;  h✝ : sM (aN u) = 0 -/ omega
  --> n : sN (aN u) = aN u;  r : sR (aN u) = sT;  v : sV (aN u) = 0
  have d := H.deg.1 _ (l.trans_le H.deg.2.1) 0 (by omega); rw [v, (S 0 T).1] at d
  --> d : sD 0 = sD (aN u)
  grw [norm_sub_le_norm_sub_add_norm_sub _ (tauP _ (sD (aN u)) (aN u) (u - sU (aN u)) s0), add_comm, ← (TV.sum fun p _ => (@tpw_tv p (aN u) _).smul _).norm₀]
  --> ⊢ … + ‖(aM ν (aN u) (am u)) s0 - (tauP (aN u) (sD (aN u)) (aN u) (u - sU (aN u))) s0‖ ≤ ‖(tauP (aN u) (sD (aN u)) (aN u) (u - sU (aN u))) s0 - uV (aN u) u 6‖ + ‖(∑ i ∈ range sT, (sC0 (aN u) (u - sU (aN u)) i - sC (aN u) (u - sU (aN u)) i) • tpw (aN u) (spline.mu i (sJ i 3))) s0‖
  refine le_of_eq congr(_ + ‖$(ext_inner_left ℂ fun x => ?_)‖)
  --> x : V (aN u)  ⊢ ⟪x, …⟫ = ⟪x, …⟫
  simp +contextual only [tauP, r, v, ← d, zero_add, sub_smul, sum_sub_distrib, ContinuousLinearMap.sub_apply, inner_sub_right, fun p l => (S p (mem_range.1 l)).1, sub_left_inj]
  --> ⊢ ⟪x, (aM ν (aN u) (am u)) s0⟫ = ⟪x, (∑ x ∈ range sT, sC0 (aN u) (u - sU (aN u)) x • tpw (aN u) (spline.mu x (sD 0))) s0⟫
  refine (inner_aM ν 1 x s0).trans (.trans (b := ∑ p ∈ range sT, (exp (sPi p) / sTot : ℝ) * (cexp (-(aS u * log (F p).Z)) * ⟪x, rp _ (F p) s0⟫)) ?_ ?_)
  --> ⊢ ((↑ν).C fun F => cexp (-(ms (aN u) (am u) * ↑(log (PM.Z F)))) * ⟪x, 1 ((rp (aN u) F) s0)⟫) = ∑ p ∈ range sT, ↑(exp (sPi p) / sTot) * (cexp (-(aS u * ↑(log (PM.Z (F p))))) * ⟪x, (rp (aN u) (F p)) s0⟫)
  · have := @ON.rp (aN u); /-> this : ON (rp (aN u)) -/ nsimp [SM.C, ContinuousLinearMap.one_apply, e, Complex.ext_iff, Complex.re_sum, Complex.im_sum, Complex.re_ofReal_mul, Complex.im_ofReal_mul, aS, and_self]
  --> ⊢ ∑ p ∈ range sT, ↑(exp (sPi p) / sTot) * (cexp (-(aS u * ↑(log (PM.Z (F p))))) * ⟪x, (rp (aN u) (F p)) s0⟫) = …
  rw [ContinuousLinearMap.sum_apply, inner_sum]; refine sum_congr rfl fun p l => ?_
  --> p : ℕ;  l : p ∈ range sT
  --> ⊢ … = ⟪x, (sC0 (aN u) (u - sU (aN u)) p • tpw (aN u) (spline.mu p (sD 0))) s0⟫
  simp [mem_range.1 l, S, Z, R, sC0, n, a, inner_smul_right, sZ, spline.be]; /-> ⊢ cexp ↑(sPi p) / ↑sTot * (cexp (-(aS u * ↑(log (spline.Z p (sD 0))))) * ((↑(sCo p 32 0) ^ aN u)⁻¹ * ⟪x, (tpw (aN u) (spline.mu p (sD 0))) s0⟫)) = cexp ↑(sPi p) / ↑sTot / ↑(sCo p 32 0) ^ aN u * cexp (-(aS u * ↑(log (spline.Z p (sD 0))))) * ⟪x, (tpw (aN u) (spline.mu p (sD 0))) s0⟫ -/ ring

end

section -- Cubic
/-! The trilinear form of a mode, and its linearisation. -/
open ComplexConjugate
variable {E : Type} [NormedAddCommGroup E] {k m n u N : ℕ} {r s ε Δ B B' C : ℝ} {c κ : ℂ} {x y z b : V N} {A a τ Θ : Op N} {K : ℕ → List Pt → ℝ} {ν : PM Sv}

macro "lin" " [" l:Lean.Parser.Tactic.simpLemma,* "]" : tactic => `(tactic| simp only [J0, map_add, map_sub, map_smulₛₗ, inner_add_left, inner_add_right, inner_sub_left, inner_sub_right, inner_smul_left,
  inner_smul_right, _root_.add_apply, _root_.sub_apply, _root_.smul_apply, one_apply_eq_self, RingHom.id_apply, Complex.conj_conj, map_ofNat, Complex.conj_ofReal, map_mul, smul_eq_mul, Complex.norm_ofNat, $l,*] <;> (try push_cast) <;> linear_combination)
open Lean Elab Tactic in
/-- Unfolds every definition in a namespace. -/
elab "expand " n:ident : tactic => liftMetaTactic1 fun g => do g.replaceTargetDefEq (← Meta.deltaExpand (← instantiateMVars (← g.getType)) n.getId.isPrefixOf)

namespace LE.le
alias nadd := norm_add_le_of_le
alias nsub := norm_sub_le_of_le
alias nmul := norm_mul_le_of_le
section
variable {x y z : E}
theorem neq (h : ‖x‖ ≤ r) (e : y = x) : ‖y‖ ≤ r := e ▸ h
theorem nto (h : ‖x‖ ≤ r) (e : y = x) (l : r = s) : ‖y‖ ≤ s := l ▸ h.neq e
theorem nby [NormedSpace ℂ E] (h : ‖x‖ ≤ r) (c : ℂ) : ‖c • x‖ ≤ ‖c‖ * r := by grw [norm_smul, h]
theorem ntri (h : ‖x - y‖ ≤ r) (k : ‖y - z‖ ≤ s) : ‖x - z‖ ≤ r + s := (h.nadd k).neq (by abel)
theorem nrev (h : ‖x - y‖ ≤ r) : ‖y - x‖ ≤ r := by rwa [norm_sub_rev]
theorem nnn (h : ‖x‖ ≤ r) : 0 ≤ r := h.trans' (norm_nonneg _)
end
theorem nre (h : ‖c‖ ≤ r) : |c.re| ≤ r := c.abs_re_le_norm.trans h
theorem ndot (h : ‖x‖ ≤ r) (k : ‖y‖ ≤ s) : ‖⟪x, y⟫‖ ≤ r * s := (V.cs ..).trans (mul_le_mul h k (norm_nonneg _) h.nnn)
theorem nop (h : ‖x‖ ≤ r) (t : TV A B) : ‖A x‖ ≤ B * r := (t.norm x).trans (mul_le_mul_of_nonneg_left h t.nn)
theorem nJ (h : ‖x‖ ≤ r) : ‖J0 x‖ ≤ r := by grw [norm_JJ, back, norm_Sh, h]
theorem nbin (h : ‖x‖ ≤ r) : ‖⟪s0, x⟫‖ ≤ r := by simpa using (norm_sp _).le.ndot h
end LE.le

@[simp] theorem Sh_one : Sh (fun _ => 1) x = x := V.induct₁ (B := fun x => x) (by simp [Sh_sp]) x
@[simp] theorem Sh_nil (y : Box 0) (x) : Sh y x = x := Subsingleton.elim (fun _ => 1) y ▸ Sh_one
theorem J_zero : ⟪JJ (back 0 b), x⟫ = ⟪s0, b⟫ * ⟪s0, x⟫ := by
  refine V.induct₂ (B := fun b x => ⟪JJ (back 0 b), x⟫) (C := (⟪s0, ·⟫ * ⟪s0, ·⟫)) (fun y z => ?_) b x (l := fun _ _ _ _ => by constructor <;> intro a b <;> lin [a, b])
  --> y z : Box N  ⊢ ⟪JJ ((back 0) (sp y)), sp z⟫ = ⟪s0, sp y⟫ * ⟪s0, sp z⟫
  rw [J_sp y le_rfl, inner_sv', inner_sv, inner_sv]; simp only [lapK, ← Real.exp_sum]; norm_cast; rw [← Real.exp_add]; congr 1; pw i
  --> i : Fin N;  hi : i ∈ univ
  --> ⊢ -(|(z i).l - (-(y i).l + 0)| / 2) = -(|Pt.l 1 - (y i).l| / 2) + -(|Pt.l 1 - (z i).l| / 2)
  have := Pt.l.nn (y i); have := Pt.l.nn (z i); /-> this✝ : 0 ≤ (y i).l;  this : 0 ≤ (z i).l -/ grind [Pt.one_l]
theorem s0_eq : s0 = lv N (chr fun _ => 0) := by rw [lv_chr]; refine congrArg tp (funext₂ fun _ x => ?_); split_ifs with h; simp [sg, h.not_ge]; /-> x✝ : Fin N;  x : Pt;  h : ¬0 < x.l  ⊢ sg ((fun i => ((fun x => 1) i).l) x✝) x = 1 -/ simp [Pt.eq_one h, sg]
theorem inner_s0 {K} (_ : autoParam (Tmp₁ K) cfc_id._auto_1) : ⟪s0, lv N K⟫ = K [] := by rw [s0_eq, inner_lv]; /-> ⊢ ↑(ipN N (chr fun x => 0) K) = ↑(K []) -/ simp [ipN, ip, iid_len _ _ (0 ^ ·), sum_range_succ']
theorem V.nil (x : V 0) : x = ⟪s0, x⟫ • s0 := V.ext fun y => by simp [Subsingleton.elim y fun _ => 1, inner_smul_left]
theorem J_nil (b x : V 0) : ⟪JJ (back r b), x⟫ = ⟪s0, b⟫ * ⟪s0, x⟫ := by simp [← J_zero, back]
theorem Th_nil (h : κ ≠ 0) : (Th κ : Op 0) = ((cexp (κ * L0) - 1) / κ) • 1 := by ext1; apply ext_inner_left ℂ; /-> x✝ : V 0  ⊢ ∀ (v : V 0), ⟪v, (Th κ) x✝⟫ = ⟪v, (((cexp (κ * ↑L0) - 1) / κ) • 1) x✝⟫ -/ simp [inner_Th, ← dlTo_exp, h, inner_smul_right]

namespace TV
theorem one : TV (1 : Op N) 1 := by convert TV.sh fun _ : Fin N => 1; ext1; /-> x✝ : V N  ⊢ 1 x✝ = (Sh fun x => 1) x✝ -/ simp
theorem move (h : TV A B) (k : TV Θ C) (b x) : ⟪JJ (back L0 (A b)), Θ x⟫ = ⟪JJ (back L0 b), Θ (A x)⟫ := by rw [back, ← h.comm_sh, h.symm, h.comm k]
theorem sq_sub (h : TV a B) (k : TV τ B') (l : ‖a s0 - τ s0‖ ≤ r) : ‖J0 (a (a s0)) - J0 (τ (τ s0))‖ ≤ (B + B') * r := (l.nop (h.add k)).nJ.neq (by simp [J0, h.comm k])
theorem sq (h : TV a B) : ‖J0 (a (a s0))‖ ≤ B * B := (h.norm₀.nop h).nJ
end TV

def uTh (N u : ℕ) : Op N := aK u • Th (aKa u)
def uTD (N u : ℕ) : Op N := uTh N u + -(L0 * aC u) • 1
def uWH (N u r : ℕ) : V N := uV N u r - conj (uKB u) • s0
def uY (N u : ℕ) : V N := uWH N u 1 - (L0 * conj (aC u)) • uV N u 8
abbrev uS (u K) := Sm (aN u) (am u) K
abbrev uOp (ν u) := aM ν (aN u) (am u)
abbrev uJ (ν u) := J0 (uOp ν u (uOp ν u s0))
abbrev uI (u a b) := ⟪uV (aN u) u a, uV _ u b⟫
def uTv (u) := 3 * uI u 2 0 + uI u 8 4 - (2 * uI u 2 6 + uI u 7 6 + uI u 8 9 + uI u 2 5 + uKB u * uBe u)
def Expl (kd u : ℕ) (δ : V N) (Q : ℝ) (L : ℂ) (km eY : ℝ) : Prop := ∀ t, ‖δ‖ ≤ t → ‖⟪uY N u, δ⟫ - L‖ ≤ eY * t ∧
  ∀ A, TV A (kdB kd 0 u) → (N < 2 → ‖A s0 - (kdS kd : ℂ) • uV N u 0‖ ≤ kdR kd u) → ⟪J0 δ, uTh N u (A δ)⟫.re ≤ Q + km * t ^ 2
def y₀ : Par := ⟨y0, by nice, by simpa [y0] using L0.le⟩

theorem aKa_pos : 0 < (aKa u).re := by simpa [aKa, mka] using (al_mem _).2.2.1
theorem norm_aE (e : κ.re = (aKa u).re) : ‖(cexp (κ * L0) - 1) / κ‖ ≤ (aE u + 1) / ‖κ‖ := by grw [norm_div, norm_sub_le]; /-> ⊢ (‖cexp (κ * ↑L0)‖ + ‖1‖) / ‖κ‖ ≤ (aE u + 1) / ‖κ‖ -/ simp [Complex.norm_exp, aE, e]
protected theorem TV.uTh : TV (uTh (aN u) u) (aT u) := by
  refine .smul ?_ _; have p := @aKa_pos u; split_ifs with h
  --> p : 0 < (aKa u).re;  h : aN u = 0  ⊢ TV (Th (aKa u)) ((aE u + 1) / ‖aS u‖)
  · rw [h, Th_nil (Complex.ne_zero_of_re_pos p)]; refine (TV.one.smul _).mono ?_; grw [norm_aE rfl, ← aKa_add]; /-> ⊢ (aE u + 1) / ‖aKa u‖ * 1 ≤ (aE u + 1) / ‖aKa u + ↑(aN u) / 2‖ -/ simp [h]
  --> p : 0 < (aKa u).re;  h : ¬aN u = 0  ⊢ TV (Th (aKa u)) ((aE u - 1) / (aKa u).re)
  refine (TV.oint _ fun x => (TV.sh _).smul _).mono ((le_div_iff₀ p).2 ?_)
  --> ⊢ (↑(dlTo L0) fun x => ‖cexp (aKa u * ↑x.l)‖ * 1) * (aKa u).re ≤ aE u - 1
  have := dlTo_exp (aKa u).re; norm_cast at this; rw [SM.c_real] at this; norm_cast at this; /-> this : (↑(dlTo L0) fun x => exp ((aKa u).re * x.l)) * (aKa u).re = exp ((aKa u).re * L0) - 1 -/ simp [Complex.norm_exp, aE, this]
theorem TV.uTD : TV (uTD (aN u) u) (aT u + L0 * ‖aC u‖) := (TV.uTh.add (TV.one.smul _)).mono (by simp [abs_of_pos L0.pos])

theorem sum_below (h : n ≤ m) (f : ℕ → ℝ) : ∑ i ∈ range n, f i = ∑ i ∈ range m, if i < n then f i else 0 := by rw [← sum_filter]; congr; ext; simp; omega
theorem aN_lt : aN u < nL := Nat.mod_lt _ (by simp)
theorem sum_modes [H : VecN] (f : ℕ → ℕ → ℕ → ℝ) : ∑ u ∈ range nAll, f (aN u) (am u) u = ∑ N ∈ range nL, ∑ m ∈ range (mM N), f N m (aX N m) := by
  rw [sum_sigma']; /-> ⊢ ∑ u ∈ range nAll, f (aN u) (am u) u = ∑ x ∈ (range nL).sigma fun N => range (mM N), f x.fst x.snd (aX x.fst x.snd) -/ refine sum_nbij' (fun u => ⟨aN u, am u⟩) (fun p => aX p.1 p.2) ?_ ?_ ?_ ?_ ?_ <;> simp +contextual [H.idx.2.1, H.idx.2.2, aN_lt]
theorem Par.lam_int (y : Par) {f} (_ : autoParam (Nice f) cfc_id._auto_1) : y.v * y.lam f = ∫ x in 0..y.v * 20, f (pt x) := by
  have := y.lam_eq fun x => f (pt (log x)); simp [Pt.v_eq] at this
  --> this : (↑y.lam fun l => f l) = ∫ (w : ℝ) in 0..20, f (pt (y.v * w))
  simp [this, intervalIntegral.integral_comp_mul_left (f <| pt ·), y.pos.ne']
theorem lev_modes [VecN] (la) (c : ℕ → ℝ) : ∑ N ∈ range nL, c N * LevQ ν la K N = ∑ u ∈ range nAll, c (aN u) * (aK u * (y0 * KL la (aKa u) (uS u K) (uOp ν u (uOp ν u s0)))).re := by
  simp only [LevQ, mul_sum]; rw [← sum_modes fun N m _ => c N * (mk1 N m * KL la (mka N m) (Sm N m K) (aM ν N m (aM ν N m s0))).re]
  --> ⊢ ∑ u ∈ range nAll, c (aN u) * (mk1 (aN u) (am u) * KL la (mka (aN u) (am u)) (Sm (aN u) (am u) K) ((aM ν (aN u) (am u)) ((aM ν (aN u) (am u)) s0))).re = …
  pw u; rw [← mul_assoc, aK, div_mul_cancel₀]; rfl; /-> u : ℕ;  hu : u < nAll  ⊢ ↑y0 ≠ 0 -/ exact mod_cast y₀.pos.ne'
theorem lev_lam [VecN] (c : ℕ → ℝ) : ∑ N ∈ range nL, c N * LevQ ν y₀.lam K N = ∑ u ∈ range nAll, c (aN u) * ⟪uJ ν u, uTh _ u (uS u K)⟫.re := by
  have this (f) (_ : Nice f) : dlTo L0 f = y0 * y₀.lam f := by rw [dlTo_eq]; convert! (y₀.lam_int ‹_›).symm; /-> ⊢ L0 = y₀.v * 20 -/ simp [y₀, y0]
  rw [lev_modes]; pw u; rw [uTh, _root_.smul_apply, inner_smul_right, inner_Th, dlTo_congr fun x h => by rw [J0_Sh _ _ (by nice) h]]
  --> u : ℕ;  hu : u < nAll
  --> ⊢ c (aN u) * (aK u * (↑y0 * KL y₀.lam (aKa u) (uS u K) ((uOp ν u) ((uOp ν u) s0)))).re = c (aN u) * (aK u * (dlTo L0).C fun x => cexp (aKa u * ↑x.l) * ⟪JJ ((back x.l) ((uOp ν u) ((uOp ν u) s0))), uS u K⟫).re
  congr 3; /-> ⊢ ↑y0 * KL y₀.lam (aKa u) (uS u K) ((uOp ν u) ((uOp ν u) s0)) = (dlTo L0).C fun x => cexp (aKa u * ↑x.l) * ⟪JJ ((back x.l) ((uOp ν u) ((uOp ν u) s0))), uS u K⟫ -/ nsimp [KL, back, Sh_symm, SM.C, this, Complex.ofReal_mul']

theorem Sm_sub {K'} : Sm N m (fun i l => K i l - K' i l) = Sm N m K - Sm N m K' := by simp only [Sm, lv, vec_sub, smul_sub, sum_sub_distrib]
theorem uS_F : uS u (ik · 10) = uV _ u 0 := by
  rw [uV_eq, cV_eq]; simp only [Sm, ik, lv_vK, smul_sum, smul_smul]; rw [sum_comm]; refine sum_congr rfl fun g l => (sum_comm (t := range (bS 0 0 g))).trans (sum_congr rfl fun a h => ?_)
  --> g : ℕ;  l : g ∈ range (aN u + 1);  a : ℕ;  h : a ∈ range (bS (uB (aN u) 0) 0 g)
  --> ⊢ ∑ x ∈ range nT, (mS (aN u) (am u) x * ↑(iR x 10 g a / iSc x g)) • lv (aN u) ((aut (iB x 10)).ker 0 (Nat.pair g a)) = uR u 0 g a • lv (aN u) ((aut (uB (aN u) 0)).ker 0 (Nat.pair g a))
  simp [uB] at l h; /-> l : g ≤ aN u;  h : a < bS 0 0 g -/ simp [iB, uB, uR, uF, iF, iR, iZe, aW, l, l.not_gt, h, sum_smul]
theorem uV_bin : ⟪s0, uV N u 0⟫ = uBe u := by rw [uV_eq]; nsimp [cV, inner_add_right, inner_smul_right, inner_s0, vK_nil]; /-> ⊢ ↑(uR u 0 0 0).re + 𝕚 * ↑(uR u 0 0 0).im = uBe u -/ simp [mul_comm 𝕚, uR, uBe]
theorem uV_ten : uV (aN u) u 10 = conj (aC u) • uV _ u 8 := by rw [uV_eq, uV_eq]; /-> ⊢ cV (aN u) (uB (aN u) 10) (uR u 10) = (starRingEnd ℂ) (aC u) • cV (aN u) (uB (aN u) 8) (uR u 8) -/ exact cV_congr (by simp [uR])
theorem uWH_eq : uWH (aN u) u 1 = cV _ 1 (uD u 1) := by
  have : (aut 1).ker 0 (Nat.pair 0 0) = chr fun _ => 0 := by ext (_ | _); simp [ker_nil]; /-> head✝ : Pt;  tail✝ : List Pt  ⊢ (aut 1).ker 0 (Nat.pair 0 0) (head✝ :: tail✝) = chr (fun x => 0) (head✝ :: tail✝) -/ simp [Aut.ker_len]
  --> this : (aut 1).ker 0 (Nat.pair 0 0) = chr fun x => 0
  rw [uWH, uV_eq, cV_eq, cV_eq]; simp +contextual [sum_range_succ', uR, uB, this, ← s0_eq, add_smul, ← add_assoc, uKB, uBe]
  --> ⊢ (∑ x ∈ range (aN u), if aN u ≤ x then 0 else ∑ x_1 ∈ range (bS 1 0 (x + 1)), uD u 1 (x + 1) x_1 • lv (aN u) ((aut 1).ker 0 (Nat.pair (x + 1) x_1))) = ∑ k ∈ range (aN u), ∑ i ∈ range (bS 1 0 (k + 1)), uD u 1 (k + 1) i • lv (aN u) ((aut 1).ker 0 (Nat.pair (k + 1) i))
  exact sum_congr rfl fun _ h => by simp [(mem_range.1 h).not_ge]

theorem duality (_ : autoParam (∀ i, Tmp₁ (K i)) cfc_id._auto_1) : ∑ i ∈ range nT, tw i * fock (tt i) (K i) (ik i 11) = ∑ u ∈ range nAct, ⟪uWH _ u 1, uS u K⟫.re := by
  have A (g v K) : ip g (vK 1 v) K = ∑ a ∈ range (bS 1 0 g), v g a * ip g ((aut 1).ker 0 (g.pair a)) K := by simp only [ip, iid, SM.map_apply, vK_eq, List.length_ofFn]; pw x a; /-> x : Fin g → Pt;  a : ℕ;  ha : a < bS 1 0 g  ⊢ v g a * (aut 1).ker 0 (Nat.pair g a) (List.ofFn x) * K (List.ofFn x) = v g a * ((aut 1).ker 0 (Nat.pair g a) (List.ofFn x) * K (List.ofFn x)) -/ ring
  nsimp [Sm, inner_sum, Complex.re_sum, uWH_eq, cV, inner_smul_right, inner_add_left, inner_smul_left, inner_lv]; pw i
  --> i : ℕ;  hi : i < nT
  --> ⊢ tw i * fock (tt i) (K i) (ik i 11) = ∑ x ∈ range nAct, (mS (aN x) (am x) i * (↑(ipN (aN x) (vK 1 fun g i => (uD x 1 g i).re) (K i)) + (starRingEnd ℂ) 𝕚 * ↑(ipN (aN x) (vK 1 fun g i => (uD x 1 g i).im) (K i)))).re
  rw [fock_fin nL fun l (_ : 80 ≤ _) => by exact vK_long (by omega)]; simp [ipN, sum_below (n := aN _ + 1) aN_lt, ip_comm (f := K i), ← iWk_eq, iWk, A, iW]
  pw g (u : range nAct); split; swap; /-> g : ℕ;  hg : g < nL;  u : ℕ;  hu : u < nAct;  h✝ : ¬g ≤ aN u  ⊢ tw i * (tt i ^ g / ↑g.factorial * ∑ x ∈ range (bS 1 0 g), (if x < bS 1 0 g then 0 / (tw i * iSc i g) else 0) / iSc i g * ip g ((aut 1).ker 0 (Nat.pair g x)) (K i)) = (mS (aN u) (am u) i).re * 0 + (mS (aN u) (am u) i).im * 0 -/ simp
  --> g : ℕ;  hg : g < nL;  u : ℕ;  hu : u < nAct;  h✝ : g ≤ aN u  ⊢ (long)
  pw a; simp [aWt, aW, uH, ha, fall_eq, Nat.descFactorial_eq_factorial_mul_choose, iSc]; nth_rw 1 [← Real.mul_self_sqrt tt.pos.le]; /-> a : ℕ;  ha : a < bS 1 0 g  ⊢ (long) -/ field

section
variable [H : Done] (l : u < nAct)
include l
theorem uV_norm (a) (h : autoParam (a < 10) List.nodup_range'._auto_1) : ‖uV (aN u) u a‖ ≤ √(uSq u a) := Real.le_sqrt_of_sq_le (uV_le l a)
theorem uWH_norm (a) (h : autoParam (a < 10) List.nodup_range'._auto_1) : ‖uWH (aN u) u a‖ ≤ √(uSq u a) + ‖uKB u‖ := (uV_norm l a h).nsub (by simp [norm_smul])
theorem uIp.enc (a b) (h : autoParam ((a, b) ∈ [(0, 6), (0, 5), (3, 8), (4, 9), (2, 7), (1, 2), (0, 2), (2, 6), (6, 7), (4, 8), (8, 9), (2, 5), (0, 10)]) Action.mkIso._auto_1) : Enc (uIp u a b) (uI u a b).re ∧ Enc (uIp u a b) (uI u b a).re := by
  rw [uI.eq_1 u b, ← inner_conj_symm, Complex.conj_re, and_self]
  --> ⊢ Enc (uIp u a b) (uI u a b).re
  exact uHas.enc ((List.forall_iff_forall_mem (p := fun p : ℕ × ℕ => uHas u p.1 p.2)).1 (by exact (H.claims u l).2) _ h) l (by simp at h; /-> h : a = 0 ∧ b = 6 ∨ a = 0 ∧ b = 5 ∨ a = 3 ∧ b = 8 ∨ a = 4 ∧ b = 9 ∨ a = 2 ∧ b = 7 ∨ a = 1 ∧ b = 2 ∨ a = 0 ∧ b = 2 ∨ a = 2 ∧ b = 6 ∨ a = 6 ∧ b = 7 ∨ a = 4 ∧ b = 8 ∨ a = 8 ∧ b = 9 ∨ a = 2 ∧ b = 5 ∨ a = 0 ∧ b = 10  ⊢ a < 16 -/ omega)
theorem uDist.le {a b} (c : ℝ) (h : Enc (uIp u a b) (uI u a b).re) (o : autoParam (a < 10 ∧ b < 10) List.nodup_range'._auto_1) : ‖uV (aN u) u a - (c : ℂ) • uV _ u b‖ ≤ uDist u a b c := Real.le_sqrt_of_sq_le <| by
  --> ⊢ ‖uV (aN u) u a - ↑c • uV (aN u) u b‖ ^ 2 ≤ uSq u a + c ^ 2 * uSq u b + bhi (bmul (↑(-2 * c)) (uIp u a b))
  grw [V.sub_sq, ← uV_le l a, ← uV_le l b, ← ((Enc.real _).mul h).le, inner_smul_right, norm_smul]; simp [mul_pow]; /-> ⊢ ‖uV (aN u) u a‖ ^ 2 - 2 * (c * ⟪uV (aN u) u a, uV (aN u) u b⟫.re) + c ^ 2 * ‖uV (aN u) u b‖ ^ 2 + 2 * c * (uI u a b).re ≤ ‖uV (aN u) u a‖ ^ 2 + c ^ 2 * ‖uV (aN u) u b‖ ^ 2 -/ linarith
theorem uDist.one {a b} (h : Enc (uIp u a b) (uI u a b).re) (o : autoParam (a < 10 ∧ b < 10) List.nodup_range'._auto_1) : ‖uV (aN u) u a - uV _ u b‖ ≤ uDist u a b 1 := by simpa using uDist.le l 1 h o
theorem uT0.enc : Enc (uT0 u) (uTv u).re := (((uIp.enc l 0 2).2.cmul 3).add (uIp.enc l 4 8).2 |>.sub <|
  (uIp.enc l 2 6).1.cmul 2 |>.add (uIp.enc l 6 7).2 |>.add (uIp.enc l 8 9).1 |>.add (uIp.enc l 2 5).1 |>.add (.real _)).eq (by simp [uTv])

theorem linearise {τ : Op (aN u)} (t : TV τ (uTV u)) (hr : ‖τ s0 - uV _ u 6‖ ≤ r) (he : ‖J0 (τ (τ s0)) - uV _ u 8‖ ≤ ε) : ‖τ s0 - uV _ u 0‖ ≤ r + uN u 1 ∧
    (∀ {z s}, ‖z‖ ≤ s → ‖⟪J0 (τ (τ s0)), uTh _ u z⟫ - ⟪uWH _ u 2, z⟫‖ ≤ uE1 u r ε 1 * s ∧ ‖⟪J0 (τ (τ s0)), uTh _ u z⟫ - ⟪uWH _ u 1, z⟫‖ ≤ (uE1 u r ε 1 + uN u 6) * s) ∧
    ‖⟪J0 (τ (τ s0)), uTh _ u ((3 : ℂ) • uV _ u 0 - (2 : ℂ) • τ s0) - uV _ u 9⟫ - ⟪uV _ u 7, τ s0⟫ - uTv u‖ ≤
      (aT u + uKs u) * (2 * (r + uN u 1) + uN u 2) * (ε + uN u 3) + uKs u * (2 * uTV u + ‖uBe u‖) * (r + uN u 1) ^ 2 + uN u 4 * ε + 2 * uN u 5 * r := by
  have R := hr.ntri (uDist.one l (uIp.enc l 0 6).1).nrev; have E := he.ntri (uDist.one l (uIp.enc l 3 8).1).nrev
  --> R : ‖τ s0 - uV (aN u) u 0‖ ≤ r + uDist u 0 6 1
  --> E : ‖J0 (τ (τ s0)) - uV (aN u) u 3‖ ≤ ε + uDist u 3 8 1
  have I : TV (aK u • Io (aKa u) : Op (aN u)) (aT u + uKs u) := by rw [Io, smul_add, smul_smul, aKa_add]; /-> ⊢ TV (aK u • Th (aKa u) + (aK u * (aS u)⁻¹) • Sh fun x => pt L0) (aT u + uKs u) -/ exact TV.uTh.add (((TV.sh _).smul _).mono (by simp [uKs, div_eq_mul_inv]))
  have e (z) : ⟪JJ (back L0 (τ (τ s0))), uTh _ u z⟫ = aK u * ⟪J0 (τ (τ s0)), Io (aKa u) z⟫ - aK u / aS u * (⟪s0, τ s0⟫ * ⟪s0, τ s0⟫ * ⟪s0, z⟫) + (⟪uV _ u 2, z⟫ - aK u * ⟪uV _ u 3, Io (aKa u) z⟫) := by
    have := J0_Sh (τ (τ s0)) z le_rfl L0.pos.le; rw [sub_zero, J_zero] at this
    --> this : ⟪J0 (τ (τ s0)), (Sh fun x => pt L0) z⟫ = ⟪s0, τ (τ s0)⟫ * ⟪s0, z⟫
    rw [(ray l z).1, ← J_zero, back.eq_1 0, ← t.comm_sh, t.symm, ← back, J_zero, inner_self_eq_one_of_norm_eq_one (norm_sp _)]; /-> ⊢ … = … - aK u / aS u * (1 * ⟪s0, τ (τ s0)⟫ * ⟪s0, z⟫) + (⟪uV (aN u) u 2, z⟫ - ⟪uV (aN u) u 2, z⟫) -/ lin [Io, uTh, this, aKa_add]
  --> e : ∀ (z : V (aN u)), ⟪JJ ((back L0) (τ (τ s0))), (uTh (aN u) u) z⟫ = aK u * ⟪J0 (τ (τ s0)), (Io (aKa u)) z⟫ - aK u / aS u * (⟪s0, τ s0⟫ * ⟪s0, τ s0⟫ * ⟪s0, z⟫) + (⟪uV (aN u) u 2, z⟫ - aK u * ⟪uV (aN u) u 3, (Io (aKa u)) z⟫)
  have β := t.norm₀.nbin
  --> β : ‖⟪s0, τ s0⟫‖ ≤ uTV u
  refine ⟨R, fun h => ?_, ?_⟩
  --> z✝ : V (aN u);  h : ‖z✝‖ ≤ s✝
  --> ⊢ ‖⟪J0 (τ (τ s0)), (uTh (aN u) u) z✝⟫ - ⟪uWH (aN u) u 2, z✝⟫‖ ≤ uE1 u r ε 1 * s✝ ∧ ‖⟪J0 (τ (τ s0)), (uTh (aN u) u) z✝⟫ - ⟪uWH (aN u) u 1, z✝⟫‖ ≤ (uE1 u r ε 1 + uN u 6) * s✝
  · suffices _ from ⟨this, (LE.le.nsub this ((uDist.one l (uIp.enc l 1 2).1).ndot h)).nto (by lin [uWH]) (add_mul ..).symm⟩
    --> ⊢ ‖⟪J0 (τ (τ s0)), (uTh (aN u) u) z✝⟫ - ⟪uWH (aN u) u 2, z✝⟫‖ ≤ uE1 u r ε 1 * s✝
    exact (E.ndot (h.nop I) |>.nsub <| β.nadd (le_refl ‖uBe u‖) |>.nmul R.nbin |>.nmul h.nbin |>.nby (aK u / aS u)).nto (by lin [e, uWH, uKB, uV_bin]) (by simp [uE1, uN, uKs]; /-> ⊢ (ε + uDist u 3 8 1) * ((aT u + ‖aK u‖ / ‖aS u‖) * s✝) + ‖aK u‖ / ‖aS u‖ * ((uTV u + ‖uBe u‖) * (r + uDist u 0 6 1) * s✝) = ((aT u + ‖aK u‖ / ‖aS u‖) * (ε + uDist u 3 8 1) + ‖aK u‖ / ‖aS u‖ * (uTV u + ‖uBe u‖) * (r + uDist u 0 6 1)) * s✝ -/ ring)
  --> ⊢ ‖⟪J0 (τ (τ s0)), (uTh (aN u) u) (3 • uV (aN u) u 0 - 2 • τ s0) - uV (aN u) u 9⟫ - ⟪uV (aN u) u 7, τ s0⟫ - uTv u‖ ≤ (aT u + uKs u) * (2 * (r + uN u 1) + uN u 2) * (ε + uN u 3) + uKs u * (2 * uTV u + ‖uBe u‖) * (r + uN u 1) ^ 2 + uN u 4 * ε + 2 * uN u 5 * r
  refine (E.ndot ((uDist.one l (uIp.enc l 0 5).1).nsub (R.nby 2) |>.nop I) |>.nadd (β.nby 2 |>.nadd (le_refl ‖uBe u‖) |>.nmul (R.nbin.nmul R.nbin) |>.nby (aK u / aS u))
    |>.nadd (he.ndot (uDist.one l (uIp.enc l 4 9).1)) |>.nsub ((uDist.le l (-0.5) (uIp.enc l 2 7).1).ndot hr |>.nby 2)).nto ?_ (by simp [uN, uKs]; ring)
  --> ⊢ … = ⟪J0 (τ (τ s0)) - uV (aN u) u 3, (aK u • Io (aKa u)) (uV (aN u) u 0 - uV (aN u) u 5 - 2 • (τ s0 - uV (aN u) u 0))⟫ + (aK u / aS u) • ((2 • ⟪s0, τ s0⟫ + uBe u) * (⟪s0, τ s0 - uV (aN u) u 0⟫ * ⟪s0, τ s0 - uV (aN u) u 0⟫)) + ⟪J0 (τ (τ s0)) - uV (aN u) u 8, uV (aN u) u 4 - uV (aN u) u 9⟫ - 2 • ⟪uV (aN u) u 2 - ↑(-0.5) • uV (aN u) u 7, τ s0 - uV (aN u) u 6⟫
  lin [e, uTv, uI, uKB, uV_bin, ← (ray l (τ (τ s0))).2, ← (ray l (uV _ u 5)).1]
end

theorem uA.pos : 0 < uA u k := by nice
theorem le_uRm (h : uA u k * r ^ 2 ≤ s) : r ≤ √(s / uA u k) := Real.le_sqrt_of_sq_le ((le_div_iff₀' uA.pos).2 h)

class AllOK : Prop extends Done, VertN, EdgeN
variable [H : AllOK]
theorem act_lt (l : u < nAct) : u < nAll := l.trans_le H.idx.1
namespace Reg
variable (R : Reg n ν Δ 1)
include R
theorem op (u) : TV (uOp ν u) (tvF n (aN u)) := (TV.aM ν).mono (R.tv _)
theorem near (l : u < nAll) : ‖uS u (fN ν) - uOp ν u s0‖ ≤ aG u * tvF n (aN u) := by
  have := Sm_near ν aN_lt (H.idx.2.1 u l).1
  --> this : ‖Sm (aN u) (am u) (fN ν) - (aM ν (aN u) (am u)) s0‖ ≤ meG (aN u) (am u) * Bν ν (aN u)
  exact this.trans (mul_le_mul_of_nonneg_left (R.tv _) (mS_near aN_lt (H.idx.2.1 u l).1 1).nnn)
theorem size (l : u < nAll) : ‖uS u (fN ν)‖ ≤ tvF n (aN u) * (1 + aG u) := ((R.near l).nadd (R.op u).norm₀).nto (by abel) (by ring)
theorem prior (l : u < nAct) (o : aN u < 3) : ‖uS u (fN ν) - uV _ u 0‖ ≤ uX n u ∧ ‖uOp ν u s0 - uV _ u 0‖ ≤ uX n u := by
  have a := R.near (act_lt l); rw [uX, if_pos o, add_comm]
  --> a : ‖uS u (fN ν) - (uOp ν u) s0‖ ≤ aG u * tvF n (aN u)
  --> ⊢ ‖uS u (fN ν) - uV (aN u) u 0‖ ≤ aG u * tvF n (aN u) + √(∑ j ∈ range (aN u + 1), ↑((aN u).choose j) * ((elR n j fun i => (aW u i).re) ^ 2 + (elR n j fun i => (aW u i).im) ^ 2)) ∧ ‖(uOp ν u) s0 - uV (aN u) u 0‖ ≤ aG u * tvF n (aN u) + √(∑ j ∈ range (aN u + 1), ↑((aN u).choose j) * ((elR n j fun i => (aW u i).re) ^ 2 + (elR n j fun i => (aW u i).im) ^ 2))
  suffices _ from ⟨le_add_of_nonneg_of_le a.nnn this, a.nrev.ntri this⟩
  --> ⊢ ‖uS u (fN ν) - uV (aN u) u 0‖ ≤ …
  apply Real.le_sqrt_of_sq_le; rw [← uS_F, ← Sm_sub]; let D (c) := comb c fun i l => fN ν i l - ik i 10 l
  --> ⊢ ‖Sm (aN u) (am u) fun i l => fN ν i l - ik i 10 l‖ ^ 2 ≤ ∑ j ∈ range (aN u + 1), …
  trans ‖lv (aN u) (D (aW u · |>.re))‖ ^ 2 + ‖lv (aN u) (D (aW u · |>.im))‖ ^ 2
  --> ⊢ … ≤ ‖lv (aN u) (D fun x => (aW u x).re)‖ ^ 2 + ‖lv (aN u) (D fun x => (aW u x).im)‖ ^ 2
  · have this (i) : Nice fun x : Box (aN u) => fN ν i (keep (0 < ·.l) (.ofFn x)) := Tmp.box _ (by nice)
    unfold Sm lv; rw [norm_sum_vec _ _ _, norm_vec, norm_vec]; apply le_of_eq; pw x; rw [Complex.sq_norm]; /-> x : Box (aN u)  ⊢ Complex.normSq (∑ i ∈ range nT, mS (aN u) (am u) i * ↑((fun i l => fN ν i l - ik i 10 l) i (keep (fun x => 0 < x.l) (List.ofFn x)))) = D (fun x => (aW u x).re) (keep (fun x => 0 < x.l) (List.ofFn x)) ^ 2 + D (fun x => (aW u x).im) (keep (fun x => 0 < x.l) (List.ofFn x)) ^ 2 -/ simp [Complex.normSq, D, comb, sq, aW]
  --> ⊢ ‖lv (aN u) (D fun x => (aW u x).re)‖ ^ 2 + ‖lv (aN u) (D fun x => (aW u x).im)‖ ^ 2 ≤ …
  rw [norm_lv, norm_lv, ipN, ipN]; pw j; grw [← nrm_sq, ← nrm_sq, R.ell (by omega), R.ell (by omega)]; /-> j : ℕ;  hj : j < aN u + 1  ⊢ ↑((aN u).choose j) * (1 * elR n j fun x => (aW u x).re) ^ 2 + ↑((aN u).choose j) * (1 * elR n j fun x => (aW u x).im) ^ 2 ≤ … -/ fld

theorem probes (h : u < nAll) (o : aN u < 3) (e : n = 1) : Enc (probe.lev u) ⟪uJ ν u, uTh _ u (uS u (fN ν))⟫.re ∧ Enc (probe.one u) (aC u * ⟪uJ ν u, uS u (fN ν)⟫).re ∧
    Enc (probe.nil u) (probe.c u * (⟪s0, uOp ν u s0⟫ * ⟪s0, uOp ν u s0⟫ * ⟪s0, uS u (fN ν)⟫)).re := by
  subst e; have a := R.op u; have x := R.size h; have β := a.norm₀.nbin; rw [probe.lev, probe.one, probe.nil, probe.D, probe.Bx, probe.Bf]; split_ifs with l; swap
  --> R : Reg 1 ν Δ 1;  a : TV (uOp ν u) (tvF 1 (aN u));  x : ‖uS u (fN ν)‖ ≤ tvF 1 (aN u) * (1 + aG u)
  --> β : ‖⟪s0, (uOp ν u) s0⟫‖ ≤ tvF 1 (aN u);  l : ¬u < nAct
  --> ⊢ Enc { re := 0, im := aT u * tvF 1 (aN u) ^ 2 * (tvF 1 (aN u) * (1 + aG u)) } … ∧ Enc { re := 0, im := ‖aC u‖ * tvF 1 (aN u) ^ 2 * (tvF 1 (aN u) * (1 + aG u)) } (aC u * ⟪uJ ν u, uS u (fN ν)⟫).re ∧ Enc { re := 0, im := ‖probe.c u‖ * tvF 1 (aN u) ^ 2 * (tvF 1 (aN u) * (1 + aG u)) } …
  · exact ⟨((a.sq.ndot (x.nop .uTh)).nto rfl (by ring)).nre.trans_eq' (by simp), (((a.sq.ndot x).nby (aC u)).nto rfl (by ring)).nre.trans_eq' (by simp),
      ((((β.nmul β).nmul x.nbin).nby (probe.c u)).nto rfl (by ring)).nre.trans_eq' (by simp)⟩
  --> R : Reg 1 ν Δ 1;  a : TV (uOp ν u) (tvF 1 (aN u));  x : ‖uS u (fN ν)‖ ≤ tvF 1 (aN u) * (1 + aG u)
  --> β : ‖⟪s0, (uOp ν u) s0⟫‖ ≤ tvF 1 (aN u);  l : u < nAct  ⊢ (long)
  obtain ⟨_, _, _, T, -⟩ := exists_tau; obtain ⟨⟨τ, t, r, e, -⟩, r', e'⟩ := T u l
  --> w✝² w✝¹ w✝ : ℕ → ℝ
  --> T : ∀ u < nAct, Tau (aN u) u (uTV u) (w✝² u) (w✝¹ u) (w✝ u) ∧ uA u 0 * w✝² u ^ 2 ≤ grR (grOf u) ∧ uA u 2 * w✝¹ u ^ 2 ≤ grE (grOf u)
  --> τ : Op (aN u);  t : TV τ (uTV u);  r : ‖side τ 0 - uV (aN u) u 6‖ = w✝² u
  --> e : ‖side τ 2 - uV (aN u) u 8‖ = w✝¹ u;  r' : uA u 0 * w✝² u ^ 2 ≤ grR (grOf u)
  --> e' : uA u 2 * w✝¹ u ^ 2 ≤ grE (grOf u)  ⊢ (long)
  have e : ‖J0 (τ (τ s0)) - _‖ ≤ uEm u := e.trans_le (le_uRm e')
  --> e : ‖J0 (τ (τ s0)) - uV (aN u) u 8‖ ≤ uEm u  ⊢ (long)
  obtain ⟨r, L, -⟩ := linearise (r := uRm u) l t (r.trans_le (le_uRm r')) e
  --> r : ‖τ s0 - uV (aN u) u 0‖ ≤ uRm u + uN u 1
  --> L : ∀ {z : V (aN u)} {s : ℝ}, ‖z‖ ≤ s → ‖⟪J0 (τ (τ s0)), (uTh (aN u) u) z⟫ - ⟪uWH (aN u) u 2, z⟫‖ ≤ uE1 u (uRm u) (uEm u) 1 * s ∧ ‖⟪J0 (τ (τ s0)), (uTh (aN u) u) z⟫ - ⟪uWH (aN u) u 1, z⟫‖ ≤ (uE1 u (uRm u) (uEm u) 1 + uN u 6) * s
  --> ⊢ (long)
  have ⟨p, q⟩ := R.prior l o; have D := a.sq_sub t (q.ntri r.nrev)
  --> p : ‖uS u (fN ν) - uV (aN u) u 0‖ ≤ uX 1 u;  q : ‖(uOp ν u) s0 - uV (aN u) u 0‖ ≤ uX 1 u
  --> D : ‖J0 ((uOp ν u) ((uOp ν u) s0)) - J0 (τ (τ s0))‖ ≤ (tvF 1 (aN u) + uTV u) * (uX 1 u + (uRm u + uN u 1))
  --> ⊢ (long)
  have this {c : ℂ} {r} (h : ‖c‖ ≤ r) (m s) (e : r = s) : Enc ⟨m, s⟩ (m + c.re) := by simpa [Enc, e] using h.nre
  refine ⟨((uIp.enc l 0 2).2.add (this (D.ndot (x.nop .uTh) |>.nadd (L x).1 |>.nadd ((uWH_norm l 2).ndot p)) _ _ (by ring))).eq ?_,
    ((uIp.enc l 0 10).2.add (this ((D.ntri e).ndot x |>.nadd ((uV_norm l 8).ndot p) |>.nby (aC u)) _ _ rfl)).eq ?_, ?_⟩
  --> ⊢ (uI u 2 0).re + (-(uKB u * uBe u).re + (⟪J0 ((uOp ν u) ((uOp ν u) s0)) - J0 (τ (τ s0)), (uTh (aN u) u) (uS u (fN ν))⟫ + (⟪J0 (τ (τ s0)), (uTh (aN u) u) (uS u (fN ν))⟫ - ⟪uWH (aN u) u 2, uS u (fN ν)⟫) + ⟪uWH (aN u) u 2, uS u (fN ν) - uV (aN u) u 0⟫).re) = …
  · simp only [← Complex.neg_re, ← Complex.add_re]; congr 1; /-> ⊢ uI u 2 0 + (-(uKB u * uBe u) + …) = … -/ lin [uWH, uI, uJ, uV_bin]
  --> ⊢ (uI u 10 0).re + (0 + (aC u • (⟪J0 ((uOp ν u) ((uOp ν u) s0)) - uV (aN u) u 8, uS u (fN ν)⟫ + ⟪uV (aN u) u 8, uS u (fN ν) - uV (aN u) u 0⟫)).re) = (aC u * ⟪uJ ν u, uS u (fN ν)⟫).re
  · rw [zero_add, ← Complex.add_re]; congr 1; /-> ⊢ uI u 10 0 + aC u • … = aC u * ⟪uJ ν u, uS u (fN ν)⟫ -/ lin [uV_ten, uI, uJ]
  --> ⊢ Enc { re := (probe.c u * (uBe u * uBe u * uBe u)).re, im := ‖probe.c u‖ * (tvF 1 (aN u) * (1 + aG u) + ‖uBe u‖) ^ 2 * uX 1 u } …
  have β : _ ≤ tvF 1 (aN u) * (1 + aG u) := β.trans (by lc (R.near h).nnn); have f := le_refl ‖uBe u‖
  --> β : ‖⟪s0, (uOp ν u) s0⟫‖ ≤ tvF 1 (aN u) * (1 + aG u);  f : ‖uBe u‖ ≤ ‖uBe u‖
  refine (this ((β.nmul β).nmul p.nbin |>.nadd (((β.nadd f).nadd (norm_zero.trans_le β.nnn)).nmul (f.nmul q.nbin)) |>.nby (probe.c u)) _ _ (by ring)).eq ?_
  --> ⊢ … + (probe.c u • (… * ⟪s0, uS u (fN ν) - uV (aN u) u 0⟫ + (⟪s0, (uOp ν u) s0⟫ + uBe u + 0) * (uBe u * ⟪s0, (uOp ν u) s0 - uV (aN u) u 0⟫))).re = (probe.c u * (⟪s0, (uOp ν u) s0⟫ * ⟪s0, (uOp ν u) s0⟫ * ⟪s0, uS u (fN ν)⟫)).re
  rw [← Complex.add_re]; congr 1; /-> ⊢ probe.c u * (uBe u * uBe u * uBe u) + probe.c u • … = probe.c u * … -/ lin [uV_bin]
end Reg

end

section -- Fourier
/-! Waves diagonalise the trilinear form at level 1. -/
open ComplexConjugate
variable {X ι : Type} [MeasurableSpace X] {u : ℕ} {r ω B C : ℝ} {β β' c : ℂ} {f g : Pt → ℂ}

def lapW (n : ℤ) : ℝ := n * (Real.pi / 37.2)
def lapB (n : ℤ) : ℝ := (1 - (-1) ^ n * exp (-18.6)) / (74.4 * (1 / 4 + lapW n ^ 2))
theorem lapB_mem (n : ℤ) : |(-1) ^ n * exp (-18.6)| ≤ 1 := by norm_num
theorem lapB.nn {n} : 0 ≤ lapB n := by have := le_of_abs_le (lapB_mem n); /-> this : (-1) ^ n * exp (-18.6) ≤ 1 -/ nice
theorem lap_fourier (h : |r| ≤ 37.2) : HasSum (fun n => lapB n * cexp (lapW n * r * 𝕚)) (exp (-(|r| / 2))) := by
  have : Fact (0 < (74.4 : ℝ)) := ⟨by nice⟩
  let f : C(AddCircle (74.4 : ℝ), ℂ) := ⟨fun x => exp (-(‖x‖ / 2)), by fun_prop⟩
  have F (x : ℝ) (h : |x| ≤ 37.2) : f x = exp (-(|x| / 2)) := by rw [← (AddCircle.norm_coe_eq_abs_iff 74.4 (by nice)).2 (h.trans (by norm_num))]; /-> ⊢ f ↑x = ↑(exp (-(‖↑x‖ / 2))) -/ rfl
  have W (n) (x : ℝ) : fourier (T := 74.4) n x = cexp (lapW n * x * 𝕚) := by rw [fourier_coe_apply]; congr 1; /-> ⊢ 2 * ↑Real.pi * 𝕚 * ↑n * ↑x / ↑74.4 = ↑(lapW n) * ↑x * 𝕚 -/ lin [lapW]
  have e (n) : fourierCoeff f n = lapB n := by
    have I (σ : ℤ) (o : σ = 1 ∨ σ = -1) : (-(lapW n * 𝕚) - σ / 2) * ∫ x in 0..σ * 37.2, fourier (T := 74.4) (-n) x • f x = (-1) ^ n * exp (-18.6) - 1 := by
      have z : -(lapW n * 𝕚) - σ / 2 ≠ 0 := by simp [Complex.ext_iff]; /-> ⊢ σ = 0 → ¬lapW n = 0 -/ omega
      rw [intervalIntegral.integral_congr fun x h => ?_, integral_exp_mul_complex z, mul_div_cancel₀ _ z, show (-1 : ℂ) = cexp (-σ * (Real.pi * 𝕚)) by rcases o with rfl | rfl <;> simp, ← Complex.exp_int_mul]
      --> ⊢ cexp ((-(↑(lapW n) * 𝕚) - ↑σ / 2) * ↑(↑σ * 37.2)) - cexp ((-(↑(lapW n) * 𝕚) - ↑σ / 2) * ↑0) = cexp (↑n * (-↑σ * (↑Real.pi * 𝕚))) * ↑(exp (-18.6)) - 1
      · simp [← Complex.exp_add]; congr 1; /-> ⊢ (-(↑(lapW n) * 𝕚) - ↑σ / 2) * (↑σ * 37.2) = -(↑n * (↑σ * (↑Real.pi * 𝕚))) + -18.6 -/ rcases o with rfl | rfl <;> lin [lapW]
      --> x : ℝ;  h : x ∈ Set.uIcc 0 (↑σ * 37.2)
      --> ⊢ (fourier (-n)) ↑x • f ↑x = cexp ((-(↑(lapW n) * 𝕚) - ↑σ / 2) * ↑x)
      have : |x| ≤ 37.2 ∧ |x| = σ * x := by clear * - o h; rw [Set.mem_uIcc] at h; /-> h : 0 ≤ x ∧ x ≤ ↑σ * 37.2 ∨ ↑σ * 37.2 ≤ x ∧ x ≤ 0 -/ rcases o with rfl | rfl <;> push_cast at * <;> grind
      rw [W, F x this.1, this.2];  simp [← Complex.exp_add]; congr 1; /-> ⊢ ↑(lapW (-n)) * ↑x * 𝕚 + -(↑σ * ↑x / 2) = (-(↑(lapW n) * 𝕚) - ↑σ / 2) * ↑x -/ lin [lapW]
    rw [fourierCoeff_eq_intervalIntegral f n (-37.2), ← intervalIntegral.integral_interval_sub_left (a := 0) (Continuous.intervalIntegrable (by fun_prop) ..) (Continuous.intervalIntegrable (by fun_prop) ..),
      lapB, Complex.ofReal_div, eq_div_iff (Complex.ofReal_ne_zero.2 (by nice)), show -37.2 + 74.4 = (37.2 : ℝ) by norm_num, Complex.real_smul]
    --> ⊢ ↑(1 / 74.4) * ((∫ (x : ℝ) in 0..37.2, (fourier (-n)) ↑x • f ↑x) - ∫ (x : ℝ) in 0..-37.2, (fourier (-n)) ↑x • f ↑x) * ↑(74.4 * (1 / 4 + lapW n ^ 2)) = ↑(1 - (-1) ^ n * exp (-18.6))
    have a := I 1 (by simp); have b := I (-1) (by simp); push_cast [one_mul, neg_one_mul] at a b ⊢
    --> a : (-(↑(lapW n) * 𝕚) - 1 / 2) * ∫ (x : ℝ) in 0..37.2, (fourier (-n)) ↑x • f ↑x = (-1) ^ n * cexp (-18.6) - 1
    --> b : (-(↑(lapW n) * 𝕚) - -1 / 2) * ∫ (x : ℝ) in 0..-37.2, (fourier (-n)) ↑x • f ↑x = (-1) ^ n * cexp (-18.6) - 1
    --> ⊢ 1 / 74.4 * … * (74.4 * (1 / 4 + ↑(lapW n) ^ 2)) = 1 - (-1) ^ n * cexp (-18.6)
    linear_combination (norm := (ring_nf; simp only [Complex.I_sq]; ring)) (lapW n * 𝕚 - 1 / 2) * a - (lapW n * 𝕚 + 1 / 2) * b
  rw [← F r h]; simp only [← e, ← W]; refine has_pointwise_sum_fourier_series_of_summable (.of_norm_bounded_eventually ((Real.summable_one_div_int_pow.2 one_lt_two).mul_left 9.3) ?_) _
  --> ⊢ ∀ᶠ (i : ℤ) in cofinite, ‖fourierCoeff (⇑f) i‖ ≤ 9.3 * (1 / ↑i ^ 2)
  filter_upwards [eventually_cofinite_ne 0] with n _; have : 0 < (n : ℝ) ^ 2 := by positivity
  --> n : ℤ;  a✝ : n ≠ 0  ⊢ ‖fourierCoeff (⇑f) n‖ ≤ 9.3 * (1 / ↑n ^ 2)
  grw [e, Complex.norm_of_nonneg lapB.nn, lapB, ← (abs_le.1 (lapB_mem n)).1, lapW, mul_pow, ← Real.two_le_pi, ← show (0 : ℝ) ≤ 1 / 4 by nice]; /-> ⊢ (1 - -1) / (74.4 * (0 + ↑n ^ 2 * (2 / 37.2) ^ 2)) ≤ 9.3 * (1 / ↑n ^ 2) -/ fld [zero_add]

theorem SM.c_hasSum [Countable ι] (μ : SM X) {f : ι → X → ℂ} {g : X → ℂ} {u : ι → ℝ} (h : ∀ x, HasSum (f · x) (g x)) (s : Summable u) (b : ∀ i x, ‖f i x‖ ≤ u i) (n : ∀ i, CN (f i)) :
    HasSum (fun i => μ.C (f i)) (μ.C g) := (Complex.hasSum_iff ..).2 ⟨μ.hasSum' (Complex.hasSum_re <| h ·) s (b · · |>.nre) (n · |>.re.meas),
  μ.hasSum' (Complex.hasSum_im <| h ·) s (b · · |>.trans' (Complex.abs_im_le_norm _)) (n · |>.im.meas)⟩
theorem SM.c_congr (μ : SM X) {f g : X → ℂ} (h : ∀ x, f x = g x) : μ.C f = μ.C g := congrArg _ (funext h)

def v1 (β : ℂ) (f : Pt → ℂ) : V 1 := (tp fun _ x => if 0 < x.l then (f x).re else β.re) + 𝕚 • tp fun _ x => if 0 < x.l then (f x).im else β.im
theorem inner_v1 (_ : autoParam (CN f) cfc_id._auto_1) (_ : autoParam (CN g) cfc_id._auto_1) : ⟪v1 β f, v1 β' g⟫ = conj β * β' + dl.C fun x => conj (f x) * g x := by
  have this (f g a b) (_ : Nice f) (_ : Nice g) : bl (fun x => (if 0 < x.l then f x else a) * if 0 < x.l then g x else b) = a * b + dl fun x => f x * g x := by
    rw [bl_apply]; congr 1; simp; /-> ⊢ (↑dl fun x => (if 0 < x.l then f x else a) * if 0 < x.l then g x else b) = ↑dl fun x => f x * g x -/ exact dl_congr 0 fun x h => by simp [(Pt.l.nn x).lt_of_ne' h]
  nsimp [v1, inner_add_left, inner_add_right, inner_smul_left, inner_smul_right, inner_tp, this]; /-> ⊢ ↑(∏ x, (β.re * β'.re + ↑dl fun x => (f x).re * (g x).re)) + (starRingEnd ℂ) 𝕚 * ↑(∏ x, (β.im * β'.re + ↑dl fun x => (f x).im * (g x).re)) + 𝕚 * (↑(∏ x, (β.re * β'.im + ↑dl fun x => (f x).re * (g x).im)) + (starRingEnd ℂ) 𝕚 * ↑(∏ x, (β.im * β'.im + ↑dl fun x => (f x).im * (g x).im))) = … -/ apply Complex.ext <;> simp [SM.C] <;> ring
@[simp] theorem vec_zero {N} : vec (fun _ : Box N => 0) = 0 := by simpa using vec_sub (f := 0) (g := 0)
theorem sp_v1 (y : Box 1) : sp y = v1 (sg (y 0).l 1) (sg (y 0).l ·) := by
  simp [v1, tp, sp, sv]; congr; ext; split_ifs with h; rfl; /-> h : ¬0 < (x✝ 0).l  ⊢ sg (y 0).l (x✝ 0) = sg (y 0).l 1 -/ rw [Pt.eq_one h]
theorem v1_lin (_ : autoParam (CN f) cfc_id._auto_1) (_ : autoParam (CN g) cfc_id._auto_1) : v1 β f + c • v1 β' g = v1 (β + c * β') fun x => f x + c * g x := V.ext fun y => by
  --> ⊢ ⟪v1 β f + c • v1 β' g, sp y⟫ = ⟪v1 (β + c * β') fun x => f x + c * g x, sp y⟫
  nsimp [sp_v1, inner_add_left, inner_smul_left, inner_v1]; /-> ⊢ ((starRingEnd ℂ) β * ↑(sg (y 0).l 1) + dl.C fun x => (starRingEnd ℂ) (f x) * ↑(sg (y 0).l x)) + (starRingEnd ℂ) c * ((starRingEnd ℂ) β' * ↑(sg (y 0).l 1) + dl.C fun x => (starRingEnd ℂ) (g x) * ↑(sg (y 0).l x)) = (starRingEnd ℂ) (β + c * β') * ↑(sg (y 0).l 1) + dl.C fun x => (starRingEnd ℂ) (f x + c * g x) * ↑(sg (y 0).l x) -/ lin [add_mul, mul_assoc, SM.c_add, SM.c_cmul]

def wv (ω : ℝ) := v1 1 fun x => ⟨1 / 2, ω⟩ * cexp (ω * x.l * 𝕚)
theorem wv_sp (y) : ⟪wv ω, sp y⟫ = cexp (-(ω * (y 0).l * 𝕚)) := by
  have this (κ : ℂ) (L : ℂ →L[ℝ] ℝ) := dl_le_deriv (a := (y 0).l) (fun x => L.hasFDerivAt.comp_hasDerivAt x (((hasDerivAt_id' (x : ℂ)).const_mul κ).cexp.comp_ofReal)) (by fun_prop)
  --> this : ∀ (κ : ℂ) (L : ℂ →L[ℝ] ℝ), (↑dl fun x => ind (x.l ≤ (y 0).l) * L (cexp (κ * ↑x.l) * (κ * 1))) = (⇑L ∘ fun y => cexp (κ * ↑y)) (y 0).l - (⇑L ∘ fun y => cexp (κ * ↑y)) 0
  have this (κ : ℂ) : dl.C (fun x => ind (x.l ≤ (y 0).l) * (cexp (κ * x.l) * (κ * 1))) = cexp (κ * (y 0).l) - cexp (κ * 0) := by
    simp only [SM.C, Complex.ofReal_mul']; /-> ⊢ { re := ↑dl fun x => ind (x.l ≤ (y 0).l) * (cexp (κ * ↑x.l) * (κ * 1)).re, im := ↑dl fun x => ind (x.l ≤ (y 0).l) * (cexp (κ * ↑x.l) * (κ * 1)).im } = cexp (κ * ↑(y 0).l) - cexp (κ * 0) -/ exact Complex.ext (this κ Complex.reCLM) (this κ Complex.imCLM)
  rw [← inner_conj_symm, sp_v1, wv, inner_v1, SM.c_congr _ fun x => ?_, dl.c_cmul _ (sg (y 0).l 1), this (1 / 2 + ω * 𝕚)] <;>
    simp [sg_eq, abs_of_nonneg, Pt.l.nn, Pt.sqrt_v, ← Complex.exp_conj, map_ofNat, add_mul, Complex.exp_add, Complex.exp_neg, Complex.mk_eq_add_mul_I, mul_comm (ω : ℂ), mul_assoc] <;> field_simp <;> simp
theorem norm_wv : ‖wv ω‖ = √(1 + 12.4 * (1 / 4 + ω ^ 2)) := by
  rw [← Real.sqrt_sq (norm_nonneg _), V.norm_sq, wv, inner_v1]; simp only [Complex.conj_mul', ← Complex.ofReal_pow, SM.c_real]
  --> ⊢ √(↑(‖1‖ ^ 2) + ↑(↑dl fun x => ‖{ re := 1 / 2, im := ω } * cexp (↑ω * ↑x.l * 𝕚)‖ ^ 2)).re = √(1 + 12.4 * (1 / 4 + ω ^ 2))
  simp [Complex.norm_exp, Complex.sq_norm, -SM.e_add]; rw [dl_deriv (F := (· * (1 / 4 + ω ^ 2))) (G := fun _ => _), Lm_eq]; /-> ⊢ √(1 + (12.4 * (1 / 4 + ω ^ 2) - 0 * (1 / 4 + ω ^ 2))) = √(1 + 12.4 * (4⁻¹ + ω ^ 2)) -/ simp

theorem fourier_le (J : Finset ℤ) (h : ∀ n ∉ J, ‖exK u (lapW n)‖ ≤ C) {A} (t : TV A B) (x : V 1) :
    ‖⟪J0 x, uTh 1 u (A x)⟫ - ∑ n ∈ J, lapB n * exK u (lapW n) * ⟪wv (lapW n), x⟫ ^ 2 * ⟪wv (lapW n), A s0⟫‖ ≤ B * (C * (‖x‖ ^ 2 - ∑ n ∈ J, lapB n * ‖⟪wv (lapW n), x⟫‖ ^ 2)) := by
  suffices ∀ z, ‖⟪J0 x, uTh 1 u (Sh z x)⟫ - ∑ n ∈ J, lapB n * exK u (lapW n) * ⟪wv (lapW n), x⟫ ^ 2 * ⟪wv (lapW n), sp z⟫‖ ≤ _ from
    (t.out ((uTh 1 u).adjoint (J0 x)) x (∑ n ∈ J, conj (lapB n * exK u (lapW n) * ⟪wv (lapW n), x⟫ ^ 2) • wv (lapW n)) s0 _ fun z => (this z).neq
      (by lin [sum_inner, ContinuousLinearMap.adjoint_inner_left, Sh_s0])).neq (by lin [sum_inner, ContinuousLinearMap.adjoint_inner_left])
  --> ⊢ ∀ (z : Box 1), ‖⟪J0 x, (uTh 1 u) ((Sh z) x)⟫ - ∑ n ∈ J, … * ⟪wv (lapW n), sp z⟫‖ ≤ C * …
  refine fun z => V.dense.induction_on x (isClosed_le (by fun_prop) (by fun_prop)) fun c => ?_; set x := Finsupp.linearCombination ℂ sp c
  --> z : Box 1;  c : Box 1 →₀ ℂ
  have L (p : Pt) : 0 ≤ p.l ∧ p.l ≤ 12.4 := ⟨by nice, Lm_eq ▸ Pt.l.le p⟩
  have P : HasSum (fun n => lapB n * (conj ⟪wv (lapW n), x⟫ * ⟪wv (lapW n), x⟫)) ⟪x, x⟫ ∧
      ∀ l : Pt, HasSum (fun n => cexp (lapW n * l.l * 𝕚) * (lapB n * ⟪wv (lapW n), sp z⟫ * (⟪wv (lapW n), x⟫ * ⟪wv (lapW n), x⟫))) ⟪JJ (back l.l x), Sh z x⟫ := by
    simp only [x, Finsupp.linearCombination_apply, Finsupp.sum, map_sum, inner_sum, sum_inner, mul_sum, sum_mul, map_smulₛₗ, inner_smul_left, inner_smul_right]
    refine ⟨?_, fun l => ?_⟩ <;> refine hasSum_sum fun a _ => hasSum_sum fun b _ => ?_
    --> a : Box 1;  x✝¹ : a ∈ c.support;  b : Box 1;  x✝ : b ∈ c.support
    --> ⊢ HasSum (fun n => ↑(lapB n) * ((starRingEnd ℂ) (c b * ⟪wv (lapW n), sp b⟫) * (c a * ⟪wv (lapW n), sp a⟫))) (c a * ((starRingEnd ℂ) (c b) * ⟪sp b, sp a⟫))
    · convert! (@lap_fourier ((b 0).l - (a 0).l) (by clear * - L; grind)).mul_left (c a * conj (c b)) using 1 <;> (try funext) <;>
        simp [wv_sp, inner_sv, lapK, ← Complex.exp_conj, sub_eq_add_neg, mul_add, add_mul, Complex.exp_add] <;> ring
    --> l : Pt;  a : Box 1;  x✝¹ : a ∈ c.support;  b : Box 1;  x✝ : b ∈ c.support
    --> ⊢ HasSum (fun n => cexp (↑(lapW n) * ↑l.l * 𝕚) * (↑(lapB n) * ⟪wv (lapW n), sp z⟫ * (c b * ⟪wv (lapW n), sp b⟫ * (c a * ⟪wv (lapW n), sp a⟫)))) ((RingHom.id ℂ) (c a) * ((starRingEnd ℂ) ((starRingEnd ℂ) ((RingHom.id ℂ) (c b))) * ⟪JJ ((back l.l) (sp b)), (Sh z) (sp a)⟫))
    convert! (@lap_fourier (l.l - (b 0).l - (a 0).l - (z 0).l) (by clear * - L; grind)).mul_left (c a * c b) using 1
    --> ⊢ … = fun i => c a * c b * (↑(lapB i) * cexp (↑(lapW i) * ↑(l.l - (b 0).l - (a 0).l - (z 0).l) * 𝕚))
    · ext; simp [wv_sp, sub_eq_add_neg, mul_add, add_mul, Complex.exp_add]; /-> x✝ : ℤ  ⊢ cexp (↑(lapW x✝) * ↑l.l * 𝕚) * (↑(lapB x✝) * cexp (-(↑(lapW x✝) * ↑(z 0).l * 𝕚)) * (c b * cexp (-(↑(lapW x✝) * ↑(b 0).l * 𝕚)) * (c a * cexp (-(↑(lapW x✝) * ↑(a 0).l * 𝕚))))) = c a * c b * (↑(lapB x✝) * (cexp (↑(lapW x✝) * ↑l.l * 𝕚) * cexp (-(↑(lapW x✝) * ↑(b 0).l * 𝕚)) * cexp (-(↑(lapW x✝) * ↑(a 0).l * 𝕚)) * cexp (-(↑(lapW x✝) * ↑(z 0).l * 𝕚)))) -/ ring
    --> ⊢ (RingHom.id ℂ) (c a) * … = c a * c b * ↑(exp (-(|l.l - (b 0).l - (a 0).l - (z 0).l| / 2)))
    rw [J_sp _, Sh_sp, sv_clamp fun i => (z i).l + _, inner_smul_right, inner_sv', ← Complex.ofReal_mul, ← mul_assoc]; congr 2; /-> ⊢ (starRingEnd ℂ) ((starRingEnd ℂ) ((RingHom.id ℂ) (c b))) = c b -/ simp
    --> ⊢ ((lapK (fun i => (pt ((z i).l + (a i).l)).l) fun i => (z i).l + (a i).l) * lapK (fun i => (pt ((z i).l + (a i).l)).l) fun i => -(b i).l + l.l) = exp …
    simp [lapK, ← Real.exp_add, pt_l', Lm_eq]; clear * - L; /-> ⊢ -(|max 0 (min 12.4 ((z 0).l + (a 0).l)) - ((z 0).l + (a 0).l)| / 2) + -(|max 0 (min 12.4 ((z 0).l + (a 0).l)) - (-(b 0).l + l.l)| / 2) = -… -/ grind
  have Q := ((dlTo L0).c_hasSum (fun l => (P.2 l).mul_left (cexp (aKa u * l.l))) ((P.2 1).summable.norm.mul_left (exp ((aKa u).re * Lm)))
    (fun n l => by simp [Complex.norm_exp]; have := @aKa_pos u; grw [Pt.l.le]) (by nice)).mul_left (aK u)
  --> Q : HasSum (fun i => aK u * (dlTo L0).C fun l => cexp (aKa u * ↑l.l) * (cexp (↑(lapW i) * ↑l.l * 𝕚) * (↑(lapB i) * ⟪wv (lapW i), sp z⟫ * (⟪wv (lapW i), x⟫ * ⟪wv (lapW i), x⟫)))) (aK u * (dlTo L0).C fun l => cexp (aKa u * ↑l.l) * ⟪JJ ((back l.l) x), (Sh z) x⟫)
  refine ((J.hasSum_iff_compl.1 ?_).norm_le_of_bounded ((J.hasSum_iff_compl.1 ?_).mul_left C) fun n => ?_)
  --> ⊢ HasSum (fun n => …) ⟪J0 x, (uTh 1 u) ((Sh z) x)⟫
  · convert! Q using 1
    --> ⊢ … = fun i => aK u * (dlTo L0).C fun l => cexp (aKa u * ↑l.l) * (cexp (↑(lapW i) * ↑l.l * 𝕚) * (↑(lapB i) * ⟪wv (lapW i), sp z⟫ * (⟪wv (lapW i), x⟫ * ⟪wv (lapW i), x⟫)))
    · ext n; rw [exK, Complex.ofReal_one, ← dlTo_exp, mul_div_cancel_right₀ _ (Complex.ne_zero_of_re_pos (by simpa using aKa_pos))]; simp only [← SM.c_mulc, ← SM.c_cmul]; refine SM.c_congr _ fun l => ?_
      --> n : ℤ;  l : Pt
      --> ⊢ ↑(lapB n) * (aK u * cexp ((aKa u + { re := 0, im := lapW n }) * ↑l.l)) * ⟪wv (lapW n), x⟫ ^ 2 * ⟪wv (lapW n), sp z⟫ = aK u * (cexp (aKa u * ↑l.l) * (cexp (↑(lapW n) * ↑l.l * 𝕚) * (↑(lapB n) * ⟪wv (lapW n), sp z⟫ * (⟪wv (lapW n), x⟫ * ⟪wv (lapW n), x⟫))))
      simp [Complex.mk_eq_add_mul_I, add_mul, Complex.exp_add]; /-> ⊢ ↑(lapB n) * (aK u * (cexp (aKa u * ↑l.l) * cexp (↑(lapW n) * 𝕚 * ↑l.l))) * ⟪wv (lapW n), x⟫ ^ 2 * ⟪wv (lapW n), sp z⟫ = … -/ ring_nf
    --> ⊢ ⟪J0 x, (uTh 1 u) ((Sh z) x)⟫ = aK u * (dlTo L0).C fun l => cexp (aKa u * ↑l.l) * ⟪JJ ((back l.l) x), (Sh z) x⟫
    rw [uTh, _root_.smul_apply, inner_smul_right, inner_Th, dlTo_congr fun x h => by rw [J0_Sh _ _ (by nice) h]]
  --> ⊢ HasSum (fun n => lapB n * ‖⟪wv (lapW n), x⟫‖ ^ 2) (‖x‖ ^ 2)
  · simpa [V.norm_sq, Complex.conj_mul', ← Complex.ofReal_pow, -inner_self_eq_norm_sq_to_K, -inner_conj_symm] using Complex.hasSum_re P.1
  --> n : { x // x ∉ J }
  --> ⊢ ‖↑(lapB ↑n) * exK u (lapW ↑n) * ⟪wv (lapW ↑n), x⟫ ^ 2 * ⟪wv (lapW ↑n), sp z⟫‖ ≤ C * (lapB ↑n * ‖⟪wv (lapW ↑n), x⟫‖ ^ 2)
  simp only [norm_mul, norm_pow]; grw [h n n.2, wv_sp]; simp [Complex.norm_exp, abs_of_nonneg lapB.nn]; /-> ⊢ lapB ↑n * C * ‖⟪wv (lapW ↑n), x⟫‖ ^ 2 ≤ C * (lapB ↑n * ‖⟪wv (lapW ↑n), x⟫‖ ^ 2) -/ fld

end

section -- Wave
/-! The explicit modes. -/
open ComplexConjugate
variable {b j m n q u N kd : ℕ} {M M' ω : ℝ} {β β' : ℂ} {G G' : ℕ → ℝ → ℂ} {x x' : V 1} {K : List Pt → ℝ}

theorem mem_ne (h : j ∈ range n) : j ≠ n ∧ ¬n - 1 < j := by simp at h; /-> h : j < n -/ omega
@[simp] theorem sum_self_lt (f : ℕ → ℝ) : (∑ i ∈ range n, if i < n then f i else 0) = ∑ i ∈ range n, f i := (sum_below le_rfl f).symm
@[simp] theorem nPs_pos : 0 < nPs := Nat.succ_pos _
theorem psd_border {c} {b d : ℕ → ℝ} {M : ℕ → ℕ → ℝ} (h : Numerics.psd (n + 1) fun i j => if i = n then if j = n then c else b j else if j = n then 0 else (if i = j then d i else 0) - M i j)
    (z : ℕ → ℝ) (Δ : ℝ) : ∑ i ∈ range n, ∑ j ∈ range n, z i * z j * M i j ≤ ∑ i ∈ range n, (d i * z i ^ 2 + Δ * b i * z i) + c * Δ ^ 2 := by
  refine sub_nonneg.1 ((h fun i => if i = n then Δ else z i).trans_eq ?_)
  --> ⊢ (∑ i ∈ range (n + 1), ∑ j ∈ range (n + 1), (if i = n then Δ else z i) * (fun i j => if i = n then if j = n then c else b j else if j = n then 0 else (if i = j then d i else 0) - M i j) i j * if j = n then Δ else z j) = … - ∑ i ∈ range n, ∑ j ∈ range n, z i * z j * M i j
  simp +contextual [sum_range_succ, mem_ne, mul_sub, sub_mul, sum_add_distrib, -mem_range, self_mem_range_succ, mul_right_comm (z _) (M ..), mul_comm (d _)]; /-> ⊢ ∑ x ∈ range n, z x * d x * z x - ∑ x ∈ range n, ∑ x_1 ∈ range n, z x * z x_1 * M x x_1 + ∑ x ∈ range n, Δ * b x * z x + Δ * c * Δ = ∑ x ∈ range n, z x ^ 2 * d x + ∑ x ∈ range n, Δ * b x * z x + c * Δ ^ 2 - … -/ ring_nf

theorem lv_one : lv 1 K = tp fun _ x => if 0 < x.l then K [x] else K [] := by simp [lv, tp, keep_cons, apply_ite K]
theorem cV_bin {v} : ⟪s0, cV N b v⟫ = v 0 0 := by nsimp [cV, inner_add_right, inner_smul_right, inner_s0, vK_nil]; /-> ⊢ ↑(v 0 0).re + 𝕚 * ↑(v 0 0).im = v 0 0 -/ simp [mul_comm 𝕚]
theorem uY_eq (e : aN u = N) : uY N u = cV N 1 (uD u 1) - (L0 * conj (aC u)) • cV N (lB N 4) (uD u 8) ∧ uV N u 0 = cV N 0 (uF u) := by
  subst e; rw [uY, uWH_eq, uV_eq, uV_eq]; /-> ⊢ cV (aN u) 1 (uD u 1) - (↑L0 * (starRingEnd ℂ) (aC u)) • cV (aN u) (uB (aN u) 8) (uR u 8) = cV (aN u) 1 (uD u 1) - (↑L0 * (starRingEnd ℂ) (aC u)) • cV (aN u) (lB (aN u) 4) (uD u 8) ∧ cV (aN u) (uB (aN u) 0) (uR u 0) = cV (aN u) 0 (uF u) -/ simp +contextual [cV_eq, uR, uB, fun g h => ((mem_range_succ_iff (a := g) (b := aN u)).1 h).not_gt, -mem_range]
def wvψ (q : ℕ) := v1 (dlt q 0) fun x => (∑ k ∈ range nDi, psD q (k + 1) * (psF k 1 + psF k 0 * x.l).cos + if x.l ≤ L0 then 0 else psD q 0 : ℝ)
def fnZ (b n : ℕ) (z : ℕ → ℂ) := ∑ q ∈ range nPs, fnU b n q * z q
def exQv (kd N m : ℕ) (z : ℕ → ℂ) : ℂ := if N = 0 then z 0 * (kdS kd * exK (aX 0 m) 0 * uBe (aX 0 m) * z 0 + ‖exK (aX 0 m) 0‖ * kdR kd (aX 0 m) * conj (z 0)) else
  ∑ j ∈ range nWv, fnZ 0 j z * (exA kd m j * fnZ 0 j z + exB kd m j * conj (fnZ 0 j z))
def exLv (N m : ℕ) (z : ℕ → ℂ) := if N = 0 then exL0 m * z 0 else fnZ 1 m z

variable [H : AllOK]
def Smp (M : ℝ) (x : V 1) (β : ℂ) (G : ℕ → ℝ → ℂ) : Prop := ∃ f, CN f ∧ x = v1 β f ∧ (∀ {c u p}, OnCell c u p → f p = G c u) ∧
  ∀ c, (Ball lnB M fun d => (G c (lnB.X d)).re) ∧ Ball lnB M fun d => (G c (lnB.X d)).im
namespace Smp
theorem mono (l : M ≤ M') : Smp M x β G → Smp M' x β G | ⟨f, n, e, h, b⟩ => ⟨f, n, e, h, fun c => (b c).imp (·.mono l) (·.mono l)⟩
theorem sub (z : ℂ) (h : Smp M x β G) (k : Smp M' x' β' G') : Smp (M + 2 * ‖z‖ * M') (x - z • x') (β - z * β') fun c u => G c u - z * G' c u := by
  obtain ⟨f, _, rfl, h, a⟩ := h; obtain ⟨g, _, rfl, k, b⟩ := k; simp only [sub_eq_add_neg, ← neg_mul, ← neg_smul]; rw [← norm_neg]
  --> f : Pt → ℂ;  left✝¹ : CN f;  h : ∀ {c : ℕ} {u : ℝ} {p : Pt}, OnCell c u p → f p = G c u
  --> a : ∀ (c : ℕ), (Ball lnB M fun d => (G c (lnB.X d)).re) ∧ Ball lnB M fun d => (G c (lnB.X d)).im
  --> g : Pt → ℂ;  left✝ : CN g;  k : ∀ {c : ℕ} {u : ℝ} {p : Pt}, OnCell c u p → g p = G' c u
  --> b : ∀ (c : ℕ), (Ball lnB M' fun d => (G' c (lnB.X d)).re) ∧ Ball lnB M' fun d => (G' c (lnB.X d)).im
  --> ⊢ Smp (M + 2 * ‖-z‖ * M') (v1 β f + -z • v1 β' g) (β + -z * β') fun c u => G c u + -z * G' c u
  refine ⟨_, by nice, v1_lin, fun o => by rw [h o, k o], fun c => ?_⟩; have ⟨_, _⟩ := a c; have ⟨_, n⟩ := b c; have := n.nice.1
  --> c : ℕ;  left✝¹ : Ball lnB M fun d => (G c (lnB.X d)).re
  --> right✝ : Ball lnB M fun d => (G c (lnB.X d)).im;  left✝ : Ball lnB M' fun d => (G' c (lnB.X d)).re
  --> n : Ball lnB M' fun d => (G' c (lnB.X d)).im;  this : 0 ≤ M'
  --> ⊢ (Ball lnB (M + 2 * ‖-z‖ * M') fun d => ((fun c u => G c u + -z * G' c u) c (lnB.X d)).re) ∧ Ball lnB (M + 2 * ‖-z‖ * M') fun d => ((fun c u => G c u + -z * G' c u) c (lnB.X d)).im
  simp only [Complex.add_re, Complex.add_im, Complex.mul_re, Complex.mul_im]
  refine ⟨((a c).1.hAdd ((Ball.const.hMul (b c).1).hSub (Ball.const.hMul n))).mono ?_, ((a c).2.hAdd ((Ball.const.hMul n).hAdd (Ball.const.hMul (b c).1))).mono ?_⟩ <;>
    grw [Complex.abs_re_le_norm, Complex.abs_im_le_norm] <;> fld
theorem dot (h : Smp M x β G) (k : Smp M' x' β' G') : ‖⟪x, x'⟫ - (conj β * β' + ∑ c ∈ range 33, ∑ k ∈ range lnP, lnW c k * (conj (G c (lnN k)) * G' c (lnN k)))‖ ≤ 1.488e-30 * (M * M') := by
  obtain ⟨f, _, rfl, h, a⟩ := h; obtain ⟨g, _, rfl, k, b⟩ := k; have := (a 0).1.nice.1; have := (b 0).1.nice.1
  --> f : Pt → ℂ;  left✝¹ : CN f;  h : ∀ {c : ℕ} {u : ℝ} {p : Pt}, OnCell c u p → f p = G c u
  --> a : ∀ (c : ℕ), (Ball lnB M fun d => (G c (lnB.X d)).re) ∧ Ball lnB M fun d => (G c (lnB.X d)).im
  --> g : Pt → ℂ;  left✝ : CN g;  k : ∀ {c : ℕ} {u : ℝ} {p : Pt}, OnCell c u p → g p = G' c u
  --> b : ∀ (c : ℕ), (Ball lnB M' fun d => (G' c (lnB.X d)).re) ∧ Ball lnB M' fun d => (G' c (lnB.X d)).im
  --> this✝ : 0 ≤ M;  this : 0 ≤ M'  ⊢ ‖⟪v1 β f, v1 β' g⟫ - …‖ ≤ 1488e-33 * (M * M')
  have p := ln_quad (G := fun c u => (conj (G c u) * G' c u).re) (f := fun x => (conj (f x) * g x).re) (fun _ _ _ o => by rw [h o, k o]) fun c _ => ((a c).1.hMul (b c).1).hSub ((a c).2.neg.hMul (b c).2)
  --> p : |(↑dl fun x => ((starRingEnd ℂ) (f x) * g x).re) - lnInt fun c k => ((starRingEnd ℂ) (G c (lnN k)) * G' c (lnN k)).re| ≤ 0.372 * (M * M' + M * M') * ruEps ruQ
  have q := ln_quad (G := fun c u => (conj (G c u) * G' c u).im) (f := fun x => (conj (f x) * g x).im) (fun _ _ _ o => by rw [h o, k o]) fun c _ => ((a c).1.hMul (b c).2).hAdd ((a c).2.neg.hMul (b c).1)
  --> q : |(↑dl fun x => ((starRingEnd ℂ) (f x) * g x).im) - lnInt fun c k => ((starRingEnd ℂ) (G c (lnN k)) * G' c (lnN k)).im| ≤ 0.372 * (M * M' + M * M') * ruEps ruQ
  grw [H.fine.2.1] at p q; grw [inner_v1, add_sub_add_left_eq_sub, Complex.norm_le_abs_re_add_abs_im]
  --> p : … ≤ 0.372 * (M * M' + M * M') * 1e-30;  q : … ≤ 0.372 * (M * M' + M * M') * 1e-30
  --> ⊢ |((dl.C fun x => (starRingEnd ℂ) (f x) * g x) - …).re| + |((dl.C fun x => (starRingEnd ℂ) (f x) * g x) - ∑ c ∈ range 33, ∑ k ∈ range lnP, ↑(lnW c k) * ((starRingEnd ℂ) (G c (lnN k)) * G' c (lnN k))).im| ≤ 1488e-33 * (M * M')
  lcf [Complex.sub_re, Complex.sub_im, Complex.re_sum, Complex.im_sum, Complex.ofReal_mul', SM.C, lnInt] p + q

theorem trig (h : |ω| ≤ 6) (φ c) : Ball lnB 150 fun d => (φ + ω * lnX c (lnB.X d)).cos :=
  ((Ball.const (c := ω).hMul (.cell (c := c))).cos (φ + ω * c * hc)).congr (by grw [h, exp_le_pow 5]; norm_num) fun _ => by rw [lnX]; /-> ⊢ Real.cos (φ + ω * (↑c * hc + (lnB.X x✝ + 1) / 2 * lnH c)) = Real.cos (φ + ω * ↑c * hc + ω * ((lnB.X x✝ + 1) / 2 * lnH c)) -/ ring_nf
theorem psi (l : q < nPs) : Smp 1500000 (wvψ q) (dlt q 0) (psiF q · ·) := by
  refine ⟨_, by nice, rfl, fun ⟨e, o⟩ => ?_, fun c => ⟨.mono (.hAdd (.sum fun k h => Ball.const.hMul (trig (H.crude.1 k (mem_range.1 h)) ..)) .const) ?_, (Ball.const (c := 0)).mono (by simp)⟩⟩
  --> u✝ : ℝ;  p✝ : Pt;  x✝ : OnCell c✝ u✝ p✝;  e : p✝.l = lnX c✝ u✝
  --> o : if c✝ < 32 then inCell c✝ p✝ ∧ loc c✝ p✝ = u✝ else L0 < p✝.l
  --> ⊢ ↑(∑ k ∈ range nDi, psD q (k + 1) * Real.cos (psF k 1 + psF k 0 * p✝.l) + if p✝.l ≤ L0 then 0 else psD q 0) = (fun x1 x2 => ↑(psiF q x1 x2)) c✝ u✝
  · simp only [psiF, ← e]; congr 3; split_ifs at o with h; simp [h, o.1.le]; /-> h : ¬c✝ < 32;  o : L0 < p✝.l  ⊢ (p✝.l ≤ L0) = (c✝ < 32) -/ simp [h, o]
  --> c : ℕ  ⊢ ∑ k ∈ range nDi, |psD q (k + 1)| * 150 + |if c < 32 then 0 else psD q 0| ≤ 1500000
  have := H.crude.2.2.1 q l; rw [sum_range_succ'] at this; rw [← sum_mul]; clear * - this; /-> this : ∑ k ∈ range nDi, |psD q (k + 1)| + |psD q 0| ≤ 10000  ⊢ (∑ i ∈ range nDi, |psD q (i + 1)|) * 150 + |if c < 32 then 0 else psD q 0| ≤ 1500000 -/ grind
theorem wave (l : j < nWv) : Smp 1000 (wv (wvO j)) 1 (fnF 0 j) := by
  refine ⟨_, by nice, rfl, fun o => by simp [fnF, o.1, Complex.mk_eq_add_mul_I], fun c => ?_⟩
  --> c : ℕ
  --> ⊢ (Ball lnB 1000 fun d => (fnF 0 j c (lnB.X d)).re) ∧ Ball lnB 1000 fun d => (fnF 0 j c (lnB.X d)).im
  have h := H.crude.2.1 j l; have a := trig h 0 c; have b := (trig h (Real.pi / 2) c).neg
  --> h : |wvO ↑j| ≤ 6;  a : Ball lnB 150 fun d => Real.cos (0 + wvO ↑j * lnX c (lnB.X d))
  --> b : Ball lnB 150 fun d => -Real.cos (Real.pi / 2 + wvO ↑j * lnX c (lnB.X d))
  simp [Real.cos_add] at a b; simp [fnF, Complex.exp_re, Complex.exp_im]
  --> a : Ball lnB 150 fun d => Real.cos (wvO ↑j * lnX c (Sum.elim (fun x => 2 * ↑x - 1) (fun x => ruE ruQ (↑x) 1) d))
  --> b : Ball lnB 150 fun d => Real.sin (wvO ↑j * lnX c (Sum.elim (fun x => 2 * ↑x - 1) (fun x => ruE ruQ (↑x) 1) d))
  --> ⊢ (long)
  refine ⟨((Ball.const.hMul a).hSub (Ball.const.hMul b)).mono ?_, ((Ball.const.hMul b).hAdd (Ball.const.hMul a)).mono ?_⟩ <;> grw [h] <;> norm_num
theorem poly (l : m < nEx 1) (b) (o : autoParam (b < 3) List.nodup_range'._auto_1) : Smp 1 (cV 1 (gB1 b) (exV b m)) (exV b m 0 0) (exF b m) := by
  refine ⟨fun x => ⟨vK (gB1 b) (exV b m · · |>.re) [x], vK (gB1 b) (exV b m · · |>.im) [x]⟩, by constructor <;> dsimp only <;> nice, by simp only [cV, lv_one, vK_nil, v1], fun ⟨_, o⟩ => ?_, fun c => ?_⟩
  --> u✝ : ℝ;  p✝ : Pt;  x✝ : OnCell c✝ u✝ p✝;  left✝ : p✝.l = lnX c✝ u✝
  --> o : if c✝ < 32 then inCell c✝ p✝ ∧ loc c✝ p✝ = u✝ else L0 < p✝.l
  --> ⊢ (fun x => { re := vK (gB1 b) (fun x1 x2 => (exV b m x1 x2).re) [x], im := vK (gB1 b) (fun x1 x2 => (exV b m x1 x2).im) [x] }) p✝ = exF b m c✝ u✝
  · unfold exF; split_ifs at o ⊢ with h <;> apply Complex.ext; /-> h : c✝ < 32;  o : inCell c✝ p✝ ∧ loc c✝ p✝ = u✝  ⊢ (… p✝).re = (∑ k ∈ range 12, exP b m c✝ k * ↑(u✝ ^ k)).re -/ iterate 2 simp [vK_one h o.1, o.2, exP, -Complex.ofReal_pow]
    --> h : ¬c✝ < 32;  o : L0 < p✝.l  ⊢ (… p✝).re = (↑0).re
    all_goals simp [vK_out (.head _) (.inl o)]
  --> c : ℕ
  --> ⊢ (Ball lnB 1 fun d => (exF b m c (lnB.X d)).re) ∧ Ball lnB 1 fun d => (exF b m c (lnB.X d)).im
  have this (L : ℂ → ℝ) (h : ∀ z, |L z| ≤ ‖z‖) (p : c < 32) : Ball lnB 1 fun d => ∑ k ∈ range 12, L (exP b m c k) * lnB.X d ^ k :=
    .mono (.sum fun k _ => Ball.const.hMul (.pow k)) (by grw [← (H.crude.2.2.2.2 m l).2 b o c p]; have := lnB.ok.1; pw k; /-> L : ℂ → ℝ;  h : ∀ (z : ℂ), |L z| ≤ ‖z‖;  p : c < 32;  this : 1 ≤ lnB.ρ;  k : ℕ;  hk : k < 12  ⊢ |L (exP b m c k)| * lnB.ρ ^ k ≤ ‖exP b m c k‖ * 3 ^ k -/ grw [h, show lnB.ρ ≤ 3 from H.fine.2.2])
  by_cases h : c < 32 <;> simp [exF, h, -Complex.ofReal_pow]; /-> h : c < 32  ⊢ (Ball lnB 1 fun d => ∑ x ∈ range 12, (exP b m c x).re * Sum.elim (fun x => 2 * ↑x - 1) (fun x => ruE ruQ (↑x) 1) d ^ x) ∧ Ball lnB 1 fun d => ∑ x ∈ range 12, (exP b m c x).im * Sum.elim (fun x => 2 * ↑x - 1) (fun x => ruE ruQ (↑x) 1) d ^ x -/ exacts [⟨this _ Complex.abs_re_le_norm h, this _ Complex.abs_im_le_norm h⟩, Ball.const.mono (by simp)]

theorem approx (h : Smp 1000 x (fnB b n) (fnF b n)) (o : b < 2) (l : n < nFn b) (t : ‖x'‖ ≤ M) : ‖⟪x, x'⟫ - fnZ b n (⟪wvψ ·, x'⟫)‖ ≤ fnE b n * M := by
  have this (k) (l : k ≤ nPs) (z : ℕ → ℂ) : Smp (1000 + 3000000 * ∑ q ∈ range k, ‖z q‖) (x - ∑ q ∈ range k, z q • wvψ q) (fnB b n - ∑ q ∈ range k, z q * dlt q 0) fun c u => fnF b n c u - ∑ q ∈ range k, z q * psiF q c u := by
    induction k with
    --> l : 0 ≤ nPs
    --> ⊢ Smp (1000 + 3000000 * ∑ q ∈ range 0, ‖z q‖) (x - ∑ q ∈ range 0, z q • wvψ q) (fnB b n - ∑ q ∈ range 0, z q * ↑(dlt q 0)) fun c u => fnF b n c u - ∑ q ∈ range 0, z q * ↑(psiF q c u)
    | zero => simpa
    --> ih : k ≤ nPs → Smp (1000 + 3000000 * ∑ q ∈ range k, ‖z q‖) (x - ∑ q ∈ range k, z q • wvψ q) (fnB b n - ∑ q ∈ range k, z q * ↑(dlt q 0)) fun c u => fnF b n c u - ∑ q ∈ range k, z q * ↑(psiF q c u)
    --> l : k + 1 ≤ nPs
    --> ⊢ Smp (1000 + 3000000 * ∑ q ∈ range (k + 1), ‖z q‖) (x - ∑ q ∈ range (k + 1), z q • wvψ q) (fnB b n - ∑ q ∈ range (k + 1), z q * ↑(dlt q 0)) fun c u => fnF b n c u - ∑ q ∈ range (k + 1), z q * ↑(psiF q c u)
    | succ k ih => simp only [sum_range_succ, ← sub_sub]; /-> ⊢ Smp (1000 + 3000000 * (∑ q ∈ range k, ‖z q‖ + ‖z k‖)) (x - ∑ q ∈ range k, z q • wvψ q - z k • wvψ k) (fnB b n - ∑ q ∈ range k, z q * ↑(dlt q 0) - z k * ↑(dlt k 0)) fun c u => fnF b n c u - ∑ q ∈ range k, z q * ↑(psiF q c u) - z k * ↑(psiF k c u) -/ exact ((ih (by omega)).sub _ (psi l)).mono (by fld)
  replace := (this _ le_rfl fun q => conj (fnU b n q)).mono (M' := 400000000) (by simp; /-> ⊢ 1000 + 3000000 * ∑ x ∈ range nPs, ‖fnU b n x‖ ≤ 400000000 -/ lc 3000000 * H.crude.2.2.2.1 b o n l)
  --> this : Smp 400000000 (x - ∑ q ∈ range nPs, (starRingEnd ℂ) (fnU b n q) • wvψ q) (fnB b n - ∑ q ∈ range nPs, (starRingEnd ℂ) (fnU b n q) * ↑(dlt q 0)) fun c u => fnF b n c u - ∑ q ∈ range nPs, (starRingEnd ℂ) (fnU b n q) * ↑(psiF q c u)
  refine (LE.le.ndot (Real.le_sqrt_of_sq_le ((V.norm_sq _).trans_le ((sub_le_iff_le_add'.1 (le_of_abs_le (this.dot this).nre)).trans (add_le_add ?_ (by norm_num))))) t).neq (by lin [sum_inner, fnZ])
  simp only [Complex.conj_mul', fnN, l, if_true]; norm_cast; /-> ⊢ ‖fnB b n - ∑ q ∈ range nPs, (starRingEnd ℂ) (fnU b n q) * ↑(dlt q 0)‖ ^ 2 + ∑ i ∈ range 33, ∑ i_1 ∈ range lnP, lnW i i_1 * ‖fnF b n i (lnN i_1) - ∑ q ∈ range nPs, (starRingEnd ℂ) (fnU b n q) * ↑(psiF q i (lnN i_1))‖ ^ 2 ≤ lnInt fun c k => ‖fnF b n c (lnN k) - ∑ q ∈ range nPs, (starRingEnd ℂ) (fnU b n q) * ↑(psiN q c k)‖ ^ 2 -/ simp [lnInt, dlt, apply_ite Complex.ofReal, psiN, show fnU b n 0 = conj (fnB b n) from rfl]
end Smp

theorem exists_coord (K) (_ : Tmp₁ K) : ∃ y : ℕ → ℝ, y 0 = K [] ∧ (∀ q, ⟪wvψ q, lv 1 K⟫ = y q) ∧ 0.99999 * ∑ q ∈ range nPs, y q ^ 2 ≤ ‖lv 1 K‖ ^ 2 := by
  have : Nice (K [·]) := by simpa using ((CN.ofReal ((Tmp.temp ‹_›).nice 1)).last (u := fun x _ => x) (by nice)).re
  have ⟨y, a, e⟩ : ∃ y : ℕ → ℝ, y 0 = K [] ∧ ∀ q, ⟪wvψ q, lv 1 K⟫ = y q := by
    refine ⟨_, ?_, fun q => by rw [show lv 1 K = v1 (K []) (K [·]) by simp [lv_one, v1, tp], wvψ, inner_v1]; simp only [Complex.conj_ofReal, ← Complex.ofReal_mul, SM.c_real, ← Complex.ofReal_add]; /-> q : ℕ  ⊢ ↑(dlt q 0 * K [] + ↑dl fun x => (∑ k ∈ range nDi, psD q (k + 1) * Real.cos (psF k 1 + psF k 0 * x.l) + if x.l ≤ L0 then 0 else psD q 0) * K [x]) = ↑(?m.165 q) -/ rfl⟩
    --> ⊢ (dlt 0 0 * K [] + ↑dl fun x => (∑ k ∈ range nDi, psD 0 (k + 1) * Real.cos (psF k 1 + psF k 0 * x.l) + if x.l ≤ L0 then 0 else psD 0 0) * K [x]) = K []
    simp [sum_range, H.ortho.2.1, dlt]
  refine ⟨y, a, e, ?_⟩
  --> ⊢ 0.99999 * ∑ q ∈ range nPs, y q ^ 2 ≤ ‖lv 1 K‖ ^ 2
  have B : ‖∑ q ∈ range nPs, (y q : ℂ) • wvψ q‖ ^ 2 ≤ ∑ p ∈ range nPs, ∑ q ∈ range nPs, (dlt q p * (y p * y q) + 1e-7 * (y p ^ 2 + y q ^ 2)) := by
    simp only [V.norm_sq, inner_sum, sum_inner, Complex.re_sum]; pw p q
    --> p : ℕ;  hp : p < nPs;  q : ℕ;  hq : q < nPs
    --> ⊢ ⟪↑(y q) • wvψ q, ↑(y p) • wvψ p⟫.re ≤ dlt q p * (y p * y q) + 1e-7 * (y p ^ 2 + y q ^ 2)
    have a := ((Smp.psi hq).dot (.psi hp)).nre; have b := H.ortho.2.2 q hq p hp; simp only [Complex.conj_ofReal] at a; norm_cast at a
    --> b : |psiG q p - ↑(if q = p then 1 else 0)| ≤ 1e-8
    --> a : |(⟪wvψ q, wvψ p⟫ - ↑(dlt q 0 * dlt p 0 + ∑ i ∈ range 33, ∑ i_1 ∈ range lnP, lnW i i_1 * (psiF q i (lnN i_1) * psiF p i (lnN i_1)))).re| ≤ 1488e-33 * ↑(1500000 * 1500000)
    rw [Complex.sub_re, Complex.ofReal_re, show dlt q 0 * dlt p 0 = (if q + p = 0 then 1 else 0 : ℕ) by cases p <;> simp [dlt]] at a
    --> a : |⟪wvψ q, wvψ p⟫.re - (↑(if q + p = 0 then 1 else 0) + …)| ≤ 1488e-33 * ↑(1500000 * 1500000)
    have := abs_le.1 (LE.le.ntri (E := ℝ) a b); simp [inner_smul_left, inner_smul_right, dlt, -Complex.coe_smul, -ite_mul] at this ⊢
    --> this : -1e-8 ≤ (⟪wvψ q, wvψ p⟫.re - if q = p then 1 else 0) + 1488e-33 * 2250000000000 ∧ ⟪wvψ q, wvψ p⟫.re ≤ 1488e-33 * 2250000000000 + 1e-8 + if q = p then 1 else 0
    --> ⊢ y p * (y q * ⟪wvψ q, wvψ p⟫.re) ≤ (if q = p then 1 else 0) * (y p * y q) + 1e-7 * (y p ^ 2 + y q ^ 2)
    lc (y p + y q) ^ 2 / 4 * this.2 + (y p - y q) ^ 2 / 4 * this.1 + (1e-7 - (1.488e-30 * 1500000 ^ 2 + 1e-8) / 2) * (sq_nonneg (y p) + sq_nonneg (y q))
  have A := (V.sub_sq (∑ q ∈ range nPs, (y q : ℂ) • wvψ q) (lv 1 K)).le.trans' (sq_nonneg _)
  --> A : 0 ≤ ‖∑ q ∈ range nPs, ↑(y q) • wvψ q‖ ^ 2 - 2 * ⟪∑ q ∈ range nPs, ↑(y q) • wvψ q, lv 1 K⟫.re + ‖lv 1 K‖ ^ 2
  grw [B] at A; simp [sum_inner, inner_smul_left, e, dlt, sum_add_distrib, ← mul_sum, ← sq, -Complex.coe_smul, ← Complex.ofReal_pow] at A
  --> A : 0 ≤ ∑ x ∈ range nPs, y x ^ 2 + 1e-7 * (↑nPs * ∑ x ∈ range nPs, y x ^ 2 + ↑nPs * ∑ x ∈ range nPs, y x ^ 2) - 2 * ∑ x ∈ range nPs, y x ^ 2 + ‖lv 1 K‖ ^ 2
  grw [show (nPs : ℝ) ≤ 50 from mod_cast H.ortho.1] at A; /-> A : 0 ≤ ∑ x ∈ range nPs, y x ^ 2 + 1e-7 * (50 * ∑ x ∈ range nPs, y x ^ 2 + 50 * ∑ x ∈ range nPs, y x ^ 2) - 2 * ∑ x ∈ range nPs, y x ^ 2 + ‖lv 1 K‖ ^ 2 -/ lc A

theorem expl_one (l : m < nEx 1) : Expl kd (aX 1 m) x (exQv kd 1 m (⟪wvψ ·, x⟫)).re (exLv 1 m (⟪wvψ ·, x⟫)) (exM kd m) (fnE 1 m) := fun t h => by
  --> ⊢ ‖⟪uY 1 (aX 1 m), x⟫ - exLv 1 m fun x_1 => ⟪wvψ x_1, x⟫‖ ≤ fnE 1 m * t ∧ ∀ (A : Op 1), TV A (kdB kd 0 (aX 1 m)) → (1 < 2 → ‖A s0 - ↑(kdS kd) • uV 1 (aX 1 m) 0‖ ≤ kdR kd (aX 1 m)) → ⟪J0 x, (uTh 1 (aX 1 m)) (A x)⟫.re ≤ (exQv kd 1 m fun x_1 => ⟪wvψ x_1, x⟫).re + exM kd m * t ^ 2
  have ⟨_, e, e'⟩ := H.idx.2.2 1 (by decide) m (H.expl.1 1 one_lt_two m l).1; have g := H.expl.2 m l; have _ := h.nnn; simp only [uY_eq e]
  --> left✝ : aX 1 m < nAll;  e : aN (aX 1 m) = 1;  e' : am (aX 1 m) = m;  g : 0 < wvGap m;  x✝ : 0 ≤ t
  --> ⊢ ‖⟪cV 1 1 (uD (aX 1 m) 1) - (↑L0 * (starRingEnd ℂ) (aC (aX 1 m))) • cV 1 (lB 1 4) (uD (aX 1 m) 8), x⟫ - exLv 1 m fun x_1 => ⟪wvψ x_1, x⟫‖ ≤ fnE 1 m * t ∧ ∀ (A : Op 1), TV A (kdB kd 0 (aX 1 m)) → (1 < 2 → ‖A s0 - ↑(kdS kd) • cV 1 0 (uF (aX 1 m))‖ ≤ kdR kd (aX 1 m)) → …
  refine ⟨Smp.approx (b := 1) (((Smp.poly l 1).sub _ (.poly l 2)).mono ?_) one_lt_two l h, fun A T R => ?_⟩
  --> ⊢ 1 + 2 * ‖↑L0 * (starRingEnd ℂ) (aC (aX 1 m))‖ * 1 ≤ 1000
  · grw [norm_mul, Complex.norm_conj, (H.crude.2.2.2.2 m l).1]; /-> ⊢ 1 + 2 * (‖↑L0‖ * 10) * 1 ≤ 1000 -/ norm_num [L0, hc]
  --> A : Op 1;  T : TV A (kdB kd 0 (aX 1 m))
  --> R : 1 < 2 → ‖A s0 - ↑(kdS kd) • cV 1 0 (uF (aX 1 m))‖ ≤ kdR kd (aX 1 m)
  have w (j : ℕ) : lapW (j - exI 6) = wvO j := by simp [lapW, wvO]
  have b (j : ℕ) : lapB (j - exI 6) = wvB j := by simp [lapB, wvB, w, zpow_sub₀, pow_add, div_eq_mul_inv, ← inv_pow]
  have B (j) : 0 ≤ wvB j := b j ▸ lapB.nn; have _ := T.nn
  --> x✝ : 0 ≤ kdB kd 0 (aX 1 m)
  have F := le_of_abs_le (fourier_le (u := aX 1 m) (C := ‖aK (aX 1 m)‖ * ((aE (aX 1 m) + 1) / wvGap m)) ((range nWv).image fun j : ℕ => j - exI 6) (fun n o => ?_) T x).nre; swap
  --> n : ℤ;  o : n ∉ image (fun j => ↑j - ↑(exI 6)) (range nWv)
  --> ⊢ ‖exK (aX 1 m) (lapW n)‖ ≤ ‖aK (aX 1 m)‖ * ((aE (aX 1 m) + 1) / wvGap m)
  · grw [exK, norm_mul, Complex.ofReal_one, norm_aE (u := aX 1 m) (by simp)]; gcongr; refine le_trans ?_ (Complex.abs_im_le_norm _); simp [aKa, mka, e, e', le_abs, lapW]
    --> ⊢ wvGap m ≤ (ms 1 m).im + ↑n * (Real.pi / 37.2) ∨ wvGap m + (ms 1 m).im ≤ -(↑n * (Real.pi / 37.2))
    obtain o | o : (n : ℝ) ≤ (-1 - exI 6 : ℤ) ∨ (nWv - exI 6 : ℤ) ≤ (n : ℝ) := by simp at o; have := o (n + exI 6).toNat; simp only [Int.cast_le]; /-> o : ∀ x < nWv, ¬↑x - ↑(exI 6) = n;  this : (n + ↑(exI 6)).toNat < nWv → ¬↑(n + ↑(exI 6)).toNat - ↑(exI 6) = n  ⊢ n ≤ -1 - ↑(exI 6) ∨ ↑nWv - ↑(exI 6) ≤ n -/ omega
    · right; grw [o, wvGap, min_le_left]; /-> ⊢ -(wvO (-1) + (ms 1 m).im) + (ms 1 m).im ≤ -(↑(-1 - ↑(exI 6)) * (Real.pi / 37.2)) -/ simp [wvO, add_comm]
    left; grw [← o, wvGap, min_le_right]; /-> ⊢ wvO ↑nWv + (ms 1 m).im ≤ (ms 1 m).im + ↑(↑nWv - ↑(exI 6)) * (Real.pi / 37.2) -/ simp [wvO, add_comm]
  --> F : (⟪J0 x, (uTh 1 (aX 1 m)) (A x)⟫ - ∑ n ∈ image (fun j => ↑j - ↑(exI 6)) (range nWv), ↑(lapB n) * exK (aX 1 m) (lapW n) * ⟪wv (lapW n), x⟫ ^ 2 * ⟪wv (lapW n), A s0⟫).re ≤ kdB kd 0 (aX 1 m) * (‖aK (aX 1 m)‖ * ((aE (aX 1 m) + 1) / wvGap m) * (‖x‖ ^ 2 - ∑ n ∈ image (fun j => ↑j - ↑(exI 6)) (range nWv), lapB n * ‖⟪wv (lapW n), x⟫‖ ^ 2))
  rw [sum_image (by simp [Set.InjOn]), sum_image (by simp [Set.InjOn])] at F; simp only [w, b, Complex.sub_re, Complex.re_sum, sub_le_iff_le_add] at F
  --> F : ⟪J0 x, (uTh 1 (aX 1 m)) (A x)⟫.re ≤ kdB kd 0 (aX 1 m) * (… * (‖x‖ ^ 2 - ∑ x_1 ∈ range nWv, wvB x_1 * ‖⟪wv (wvO ↑x_1), x⟫‖ ^ 2)) + ∑ i ∈ range nWv, (↑(wvB i) * exK (aX 1 m) (wvO ↑i) * ⟪wv (wvO ↑i), x⟫ ^ 2 * ⟪wv (wvO ↑i), A s0⟫).re
  grw [F, h, exQv, if_neg one_ne_zero, Complex.re_sum, exM, ← mul_assoc, mul_comm (kdB ..), ← exT, mul_sub, add_mul, add_left_comm, sub_add_eq_add_sub, add_sub_assoc]; gcongr _ + ?_; pw j
  --> j : ℕ;  hj : j < nWv
  --> ⊢ (↑(wvB j) * exK (aX 1 m) (wvO ↑j) * ⟪wv (wvO ↑j), x⟫ ^ 2 * ⟪wv (wvO ↑j), A s0⟫).re - exT kd m * (wvB j * ‖⟪wv (wvO ↑j), x⟫‖ ^ 2) ≤ ((fnZ 0 j fun x_1 => ⟪wvψ x_1, x⟫) * ((exA kd m j * fnZ 0 j fun x_1 => ⟪wvψ x_1, x⟫) + ↑(exB kd m j) * (starRingEnd ℂ) (fnZ 0 j fun x_1 => ⟪wvψ x_1, x⟫))).re + (‖exA kd m j‖ + |exB kd m j|) * (fnE 0 j * (2 * wvN j + fnE 0 j)) * t ^ 2
  have a := (Smp.wave hj).approx (b := 0) two_pos hj h; have n : ‖wv (wvO j)‖ ≤ wvN j := norm_wv.le; have s := n.ndot h; have s' := s.nsub a
  --> a : ‖⟪wv (wvO ↑j), x⟫ - fnZ 0 j fun x_1 => ⟪wvψ x_1, x⟫‖ ≤ fnE 0 j * t
  --> s : ‖⟪wv (wvO ↑j), x⟫‖ ≤ wvN j * t
  --> s' : ‖⟪wv (wvO ↑j), x⟫ - (⟪wv (wvO ↑j), x⟫ - fnZ 0 j fun x_1 => ⟪wvψ x_1, x⟫)‖ ≤ wvN j * t + fnE 0 j * t
  have c : ‖_ - exHat m j‖ ≤ 1e-12 / 3 := (((Smp.wave hj).dot (.poly l 0)).neq (by congr 1; simp [exHat, fnN, nFn, hj, l, fnB]; rfl)).trans (by norm_num)
  --> c : ‖⟪wv (wvO ↑j), cV 1 (gB1 0) (exV 0 m)⟫ - exHat m j‖ ≤ 1e-12 / 3
  have this {a b z : ℂ} {r s t : ℝ} (c : ℝ) (h : ‖z‖ ≤ r) (l : r = s + t + c) (e : a - b + c = z) : a.re - s ≤ b.re + t := by
    lcf [Complex.add_re, Complex.sub_re, Complex.ofReal_re] le_of_abs_le (h.nto e l).nre
  refine this (exB kd m j * ‖⟪wv (wvO j), x⟫‖ ^ 2) (n.ndot (R one_lt_two) |>.nadd (c.nby (kdS kd)) |>.nmul (le_refl ‖⟪wv (wvO j), x⟫ ^ 2‖) |>.nby (wvB j * exK (aX 1 m) (wvO j)) |>.nadd ((a.nmul (s.nadd s')).nby (exA kd m j))
    |>.nadd (a.nmul ((Complex.norm_conj _).trans_le s) |>.nadd (s'.nmul ((Complex.norm_conj _).trans_le a)) |>.nby (exB kd m j))) ?_ ?_
  --> ⊢ ‖↑(wvB j) * exK (aX 1 m) (wvO ↑j)‖ * ((wvN j * kdR kd (aX 1 m) + ‖↑(kdS kd)‖ * (1e-12 / 3)) * ‖⟪wv (wvO ↑j), x⟫ ^ 2‖) + ‖exA kd m j‖ * (fnE 0 j * t * (wvN j * t + (wvN j * t + fnE 0 j * t))) + ‖↑(exB kd m j)‖ * (fnE 0 j * t * (wvN j * t) + (wvN j * t + fnE 0 j * t) * (fnE 0 j * t)) = … + … + exB kd m j * ‖⟪wv (wvO ↑j), x⟫‖ ^ 2
  · fld [exB, norm_mul (α := ℂ), norm_pow, Complex.norm_real, Real.norm_eq_abs, abs_of_nonneg (B j), show |kdS kd| = 3 by unfold kdS; /-> ⊢ |if kd = 0 then -3 else 3| = 3 -/ split <;> simp]
  lin [exA, show cV 1 (gB1 0) (exV 0 m) = cV 1 0 (uF (aX 1 m)) from rfl, Complex.ofReal_mul, Complex.ofReal_pow, ← Complex.mul_conj']

theorem expl_zero (l : m < nEx 0) {x : V 0} {z : ℕ → ℂ} (o : ⟪s0, x⟫ = z 0) : Expl kd (aX 0 m) x (exQv kd 0 m z).re (exLv 0 m z) 0 0 := fun t _ => by
  --> ⊢ ‖⟪uY 0 (aX 0 m), x⟫ - exLv 0 m z‖ ≤ 0 * t ∧ ∀ (A : Op 0), TV A (kdB kd 0 (aX 0 m)) → (0 < 2 → ‖A s0 - ↑(kdS kd) • uV 0 (aX 0 m) 0‖ ≤ kdR kd (aX 0 m)) → ⟪J0 x, (uTh 0 (aX 0 m)) (A x)⟫.re ≤ (exQv kd 0 m z).re + 0 * t ^ 2
  have ⟨_, e, _⟩ := H.idx.2.2 0 (by decide) m (H.expl.1 0 two_pos m l).1; rw [V.nil x, o]
  --> left✝ : aX 0 m < nAll;  e : aN (aX 0 m) = 0;  right✝ : am (aX 0 m) = m
  --> ⊢ ‖⟪uY 0 (aX 0 m), z 0 • s0⟫ - exLv 0 m z‖ ≤ 0 * t ∧ ∀ (A : Op 0), TV A (kdB kd 0 (aX 0 m)) → … → ⟪J0 (z 0 • s0), (uTh 0 (aX 0 m)) (A (z 0 • s0))⟫.re ≤ (exQv kd 0 m z).re + 0 * t ^ 2
  refine ⟨by rw [inner_smul_right, ← inner_conj_symm, (uY_eq e).1, inner_sub_right, inner_smul_right]; simp [cV_bin, exLv, exL0, mul_comm], fun A _ R => ?_⟩
  --> A : Op 0;  x✝ : TV A (kdB kd 0 (aX 0 m))
  --> R : 0 < 2 → ‖A s0 - ↑(kdS kd) • uV 0 (aX 0 m) 0‖ ≤ kdR kd (aX 0 m)
  have := le_of_abs_le (((R two_pos).nbin.nby (exK (aX 0 m) 0 * z 0 ^ 2)).neq (y := ⟪J0 (z 0 • s0), uTh 0 (aX 0 m) (A (z 0 • s0))⟫ - exQv kd 0 m z + (‖exK (aX 0 m) 0‖ * ‖z 0‖ ^ 2 * kdR kd (aX 0 m) : ℝ)) ?_).nre
  --> this : (⟪J0 (z 0 • s0), (uTh 0 (aX 0 m)) (A (z 0 • s0))⟫ - exQv kd 0 m z + ↑(‖exK (aX 0 m) 0‖ * ‖z 0‖ ^ 2 * kdR kd (aX 0 m))).re ≤ ‖exK (aX 0 m) 0 * z 0 ^ 2‖ * kdR kd (aX 0 m)
  · rw [Complex.add_re, Complex.sub_re, Complex.ofReal_re, norm_mul, norm_pow] at this; /-> this : ….re - (exQv kd 0 m z).re + ‖exK (aX 0 m) 0‖ * ‖z 0‖ ^ 2 * kdR kd (aX 0 m) ≤ ‖exK (aX 0 m) 0‖ * ‖z 0‖ ^ 2 * kdR kd (aX 0 m) -/ lc this
  --> ⊢ … - exQv kd 0 m z + ↑(‖exK (aX 0 m) 0‖ * ‖z 0‖ ^ 2 * kdR kd (aX 0 m)) = (exK (aX 0 m) 0 * z 0 ^ 2) • ⟪s0, A s0 - ↑(kdS kd) • uV 0 (aX 0 m) 0⟫
  simp [J_nil, uTh, Th_nil (Complex.ne_zero_of_re_pos aKa_pos), inner_smul_right, inner_smul_left, inner_sub_right, uV_bin, exQv, exK, Complex.mk_eq_add_mul_I, ← Complex.mul_conj', -Complex.coe_smul]; ring

theorem exists_expl (o : kd < 3) (K : ℕ → List Pt → ℝ) {Δ : ℝ} (d : kd = 1 ∨ Δ = 0) (n : autoParam (∀ a, Tmp₁ (K a)) cfc_id._auto_1) : ∃ (Q : ℕ → ℕ → ℝ) (L : ℕ → ℕ → ℂ),
    (∀ N, ∀ m < nEx N, Expl kd (aX N m) (∑ a ∈ range nCo, exY kd N m a • lv N (K a)) (Q N m) (L N m) (if N = 1 then exM kd m else 0) (if N = 1 then fnE 1 m else 0)) ∧
    ∑ N ∈ range 2, ∑ m ∈ range (nEx N), Q N m ≤ ∑ N ∈ range 2, (∑ m ∈ range (nEx N), 3 * Δ * (L N m).re + ∑ a ∈ range nCo, exL (2 * kd + N) a * ‖lv N (K a)‖ ^ 2) + Δ * ∑ a ∈ range nCo, exH a * K a [] + exH nCo * Δ ^ 2 := by
  choose y y0 e b using fun a => exists_coord _ (n a)
  --> y : ℕ → ℕ → ℝ;  y0 : ∀ (a : ℕ), y a 0 = K a [];  e : ∀ (a q : ℕ), ⟪wvψ q, lv 1 (K a)⟫ = ↑(y a q)
  --> b : ∀ (a : ℕ), 0.99999 * ∑ q ∈ range nPs, y a q ^ 2 ≤ ‖lv 1 (K a)‖ ^ 2
  have S {f : ℕ → ℝ} (g : ℕ → ℕ → ℝ) (h : ∀ x, f x = g (x / nPs) (x % nPs)) := (sum_congr rfl fun x _ => h x).trans (sum_divmod nCo nPs g)
  --> S : ∀ {f : ℕ → ℝ} (g : ℕ → ℕ → ℝ), (∀ (x : ℕ), f x = g (x / nPs) (x % nPs)) → (range (nCo * nPs)).sum f = ∑ i ∈ range nCo, ∑ j ∈ range nPs, g i j
  let z (N m q) := ∑ a ∈ range nCo, exY kd N m a * y a q
  refine ⟨fun N m => (exQv kd N m (z N m)).re, fun N m => exLv N m (z N m), ?_, ((psd_border (H.big kd o).2 (fun x => y (x / nPs) (x % nPs)) Δ).trans_eq' ?_).trans (add_le_add_left ?_ _)⟩
  --> ⊢ ∀ (N m : ℕ), m < nEx N → Expl kd (aX N m) … ((fun N m => (exQv kd N m (z N m)).re) N m) ((fun N m => exLv N m (z N m)) N m) (if N = 1 then exM kd m else 0) (if N = 1 then fnE 1 m else 0)
  · rintro (_ | _ | _) m l
    --> m : ℕ;  l : m < nEx 0
    --> ⊢ Expl kd (aX 0 m) (∑ a ∈ range nCo, exY kd 0 m a • lv 0 (K a)) (… 0 m) ((fun N m => exLv N m (z N m)) 0 m) (if 0 = 1 then exM kd m else 0) (if 0 = 1 then fnE 1 m else 0)
    · exact expl_zero l (by nsimp [inner_sum, inner_smul_right, inner_s0, z, y0])
    --> m : ℕ;  l : m < nEx (0 + 1)
    --> ⊢ Expl kd (aX (0 + 1) m) (∑ a ∈ range nCo, exY kd (0 + 1) m a • lv (0 + 1) (K a)) (… (0 + 1) m) ((fun N m => exLv N m (z N m)) (0 + 1) m) (if 0 + 1 = 1 then exM kd m else 0) (if 0 + 1 = 1 then fnE 1 m else 0)
    · convert! expl_one l using 1 <;> simp [inner_sum, inner_smul_right, e, z]
    --> m : ℕ;  l : m < nEx (n✝ + 1 + 1)
    --> ⊢ Expl kd (aX (n✝ + 1 + 1) m) (∑ a ∈ range nCo, exY kd (n✝ + 1 + 1) m a • lv (n✝ + 1 + 1) (K a)) (… (n✝ + 1 + 1) m) ((fun N m => exLv N m (z N m)) (n✝ + 1 + 1) m) (if n✝ + 1 + 1 = 1 then exM kd m else 0) (if n✝ + 1 + 1 = 1 then fnE 1 m else 0)
    simp [nEx] at l
  --> ⊢ ∑ i ∈ range (nCo * nPs), ∑ j ∈ range (nCo * nPs), y (i / nPs) (i % nPs) * y (j / nPs) (j % nPs) * exQ kd (i / nPs) (i % nPs) (j / nPs) (j % nPs) = ∑ N ∈ range 2, ∑ m ∈ range (nEx N), (fun N m => (exQv kd N m (z N m)).re) N m
  · refine (S _ fun x => by generalize x / nPs = a, x % nPs = p; rw [sum_divmod _ _ fun b q => y a p * y b q * exQ kd a p b q]).trans ?_
    --> ⊢ ∑ i ∈ range nCo, ∑ j ∈ range nPs, ∑ i_1 ∈ range nCo, ∑ j_1 ∈ range nPs, y i j * y i_1 j_1 * exQ kd i j i_1 j_1 = …
    simp [exQ, exQv, sum_range_succ, mul_add, sum_add_distrib, ite_and, -Complex.mul_re, -Complex.add_re]; rw [add_comm]
    simp only [show ∀ j m, fnZ 0 j (z 1 m) = _ from fun _ _ => sum_congr rfl fun _ _ => mul_sum ..]
    congr 1 <;> simp only [z, exZ, exPP, exQQ, exYY, map_sum, sum_mul] <;> simp only [mul_sum, ← sum_add_distrib, Complex.re_sum]
    pw a b m; rotate_left; pw a p b q m j
    --> a : ℕ;  ha : a < nCo;  p : ℕ;  hp : p < nPs;  b : ℕ;  hb : b < nCo;  q : ℕ;  hq : q < nPs;  m : ℕ
    --> hm : m < nEx 1;  j : ℕ;  hj : j < nWv  ⊢ (long)
    all_goals rw [← Complex.re_ofReal_mul]; congr 1; lin [reduceIte, one_ne_zero]
  --> ⊢ ∑ i ∈ range (nCo * nPs), ((0.99999 * exL (2 * kd + 1) (i / nPs) + if i % nPs = 0 then exL (2 * kd) (i / nPs) else 0) * y (i / nPs) (i % nPs) ^ 2 + (Δ * if kd = 1 then 3 * exLin kd (i / nPs) (i % nPs) + if i % nPs = 0 then exH (i / nPs) else 0 else 0) * y (i / nPs) (i % nPs)) ≤ ∑ N ∈ range 2, (∑ m ∈ range (nEx N), 3 * Δ * ((fun N m => exLv N m (z N m)) N m).re + …) + Δ * ∑ a ∈ range nCo, exH a * K a []
  refine (S _ fun x => by generalize x / nPs = a, x % nPs = p; rfl).trans_le ?_
  --> ⊢ ∑ i ∈ range nCo, ∑ j ∈ range nPs, ((0.99999 * exL (2 * kd + 1) i + if j = 0 then exL (2 * kd) i else 0) * y i j ^ 2 + (Δ * if kd = 1 then 3 * exLin kd i j + if j = 0 then exH i else 0 else 0) * y i j) ≤ …
  have this (x : ℝ) : Δ * (if kd = 1 then x else 0) = Δ * x := by rcases d with d | d <;> simp [d]
  simp only [this, sum_range_succ _ 1, sum_range_one, exLv, fnZ, z, reduceIte, one_ne_zero, mul_sum, Complex.re_sum]; pw a; have := (H.big kd o).1 1 one_lt_two a ha
  --> a : ℕ;  ha : a < nCo;  this : 0 ≤ exL (2 * kd + 1) a  ⊢ (long)
  grw [← b a, norm_lv]; simp [ipN, ip_zero, exLin, add_mul, mul_add, sum_add_distrib, y0, sum_comm (s := range (nEx 1)), mul_sum, sum_mul, ← mul_assoc, Complex.re_mul_ofReal, -Complex.mul_re]
  simp only [mul_comm (exL ..)]; ring_nf; rfl

end

section -- Error
/-! The error of one mode. -/
open modeErr
variable {cs k u : ℕ} {c w Q Δ : ℝ} {ν ν₀ : PM Sv} {v : ℕ → ℝ} {L M : (ℕ → ℝ) → ℝ}

def Lin7 (L : (ℕ → ℝ) → ℝ) : Prop := ∀ v, L v = ∑ n ∈ range 7, v n * L fun i => (if i = n then 1 else 0 : ℕ)
namespace Lin7
theorem const : Lin7 fun _ => 0 := by simp [Lin7]
theorem hAdd (a : Lin7 L) (b : Lin7 M) : Lin7 fun v => L v + M v := fun v => by simp only [a v, b v]; pw n; /-> n : ℕ;  hn : n < 7  ⊢ ((v n * L fun i => ↑(if i = n then 1 else 0)) + v n * M fun i => ↑(if i = n then 1 else 0)) = v n * ((L fun i => ↑(if i = n then 1 else 0)) + M fun i => ↑(if i = n then 1 else 0)) -/ ring
theorem hMul (a : Lin7 L) : Lin7 fun v => c * L v := fun v => by simp only [a v]; pw n; /-> n : ℕ;  hn : n < 7  ⊢ c * (v n * L fun i => ↑(if i = n then 1 else 0)) = v n * (c * L fun i => ↑(if i = n then 1 else 0)) -/ ring
theorem hMul' (a : Lin7 L) : Lin7 fun v => L v * c := by simpa only [mul_comm _ c] using a.hMul
protected theorem ite {p} [Decidable p] (a : Lin7 L) (b : Lin7 M) : Lin7 fun v => if p then L v else M v := by by_cases p <;> simp [*]
theorem last (h : k < 7) : Lin7 (· k) := by simp [Lin7, h]
end Lin7

theorem form_le [H : EdgeN] (o : cs < 5) (l : u < nAct) (v) : form cs u v v ≤ ∑ n ∈ range 7, csTh cs u n * v n ^ 2 := by
  have this (w) : Lin7 (form cs u · w) ∧ Lin7 (form cs u w ·) := by expand modeErr; constructor; loop Lin7; /-> ⊢ Lin7 fun v => v 4 -/ all_goals exact .last (by decide)
  refine sub_nonneg.1 ((H.modes cs o u l v).trans_eq ?_); simp only [(this v).1 v, (this _).2 v]; pw n
  --> n : ℕ;  hn : n < 7
  --> ⊢ ∑ x ∈ range 7, v n * ((if n = x then csTh cs u n else 0) - csErr cs u n x) * v x = csTh cs u n * v n ^ 2 - v n * ∑ x ∈ range 7, v x * form cs u (fun i => ↑(if i = n then 1 else 0)) fun i => ↑(if i = x then 1 else 0)
  simp [mul_sub, sub_mul, hn]; congr 1; ring; pw m; simp [csErr, csErr.form]; /-> m : ℕ;  hm : m < 7  ⊢ (v n * form cs u (fun i => if i = n then 1 else 0) fun i => if i = m then 1 else 0) * v m = v n * (v m * form cs u (fun i => if i = n then 1 else 0) fun i => if i = m then 1 else 0) -/ ring

def Trial (ν : PM Sv) : Prop := (∀ N, Bν ν N ≤ trB N) ∧ ∀ u < nAct, ‖uOp ν u s0 - uV _ u 6‖ ≤ trR u + trE u
def Case (cs : ℕ) (ν ν₀ : PM Sv) (Δ : ℝ) : Prop := Reg (cs / 3) ν Δ 1 ∧ (cs = 0 ∧ Δ = 0 ∧ Trial ν₀ ∨ csK cs = 1 ∧ (cs = 3 ∨ Δ = 0) ∨ csK cs = 2 ∧ Δ = 0 ∧ ν = ν₀)
def kdσ (kd : ℕ) : ℝ := if kd = 1 then 1 else -1
def uEd (kd : ℕ) (ν ν₀ : PM Sv) (Δ : ℝ) (u : ℕ) : ℂ := kdσ kd * ⟪uJ ν u, uTh _ u (uS u (fN ν))⟫ + 3 * kdX kd * ⟪uJ ν₀ u, uTh _ u (uS u (fN ν) - uS u iGam)⟫ - Δ * ⟪uJ ν u, uTD _ u (uS u (fN ν))⟫
def uLin (kd : ℕ) (ν : PM Sv) (Δ : ℝ) (u : ℕ) : ℂ := kdσ kd * (3 * ⟪uWH _ u 1, uS u (fN ν) - uV _ u 0⟫ + uTv u) + 3 * kdX kd * ⟪uWH _ u 1, uS u (fN ν) - uS u iGam⟫ - Δ * ⟪uY (aN u) u, uV _ u 0⟫
theorem Trial.op (h : Trial ν) (u) : TV (uOp ν u) (trB (aN u)) := (TV.aM ν).mono (h.1 _)

variable [AllOK] (C : Case cs ν ν₀ Δ)
include C
theorem Case.active {δ L} (l : u < nAct) (T : Tau (aN u) u (uTV u) (v 3) (v 4) w) (X : Expl (csK cs) u δ Q L (km cs u) (eY cs u)) (h0 : ‖uS u (fN ν) - uS u iGam‖ ≤ v 0)
    (h1 : ‖uS u iGam - uV _ u 0‖ ≤ v 1) (h2 : if isEx u then ‖uS u (fN ν) - uS u iGam - δ‖ ≤ v 2 else δ = 0) (h3 : v 3 ≤ uRm u) (h5 : v 5 = if cs = 0 then trR u else |Δ|) (h6 : v 6 = 1) :
    (uEd (csK cs) ν ν₀ Δ u - uLin (csK cs) ν Δ u).re ≤ kdσ (csK cs) * w + form cs u v v + (Q - 3 * Δ * L.re) := by
  obtain ⟨τ, t, hr, he, rfl⟩ := T; have ⟨r, p1, p2⟩ := linearise l t hr.le he.le
  --> τ : Op (aN u);  t : TV τ (uTV u);  hr : ‖side τ 0 - uV (aN u) u 6‖ = v 3
  --> he : ‖side τ 2 - uV (aN u) u 8‖ = v 4;  r : ‖τ s0 - uV (aN u) u 0‖ ≤ v 3 + uN u 1
  --> p1 : ∀ {z : V (aN u)} {s : ℝ}, ‖z‖ ≤ s → ‖⟪J0 (τ (τ s0)), (uTh (aN u) u) z⟫ - ⟪uWH (aN u) u 2, z⟫‖ ≤ uE1 u (v 3) (v 4) 1 * s ∧ ‖⟪J0 (τ (τ s0)), (uTh (aN u) u) z⟫ - ⟪uWH (aN u) u 1, z⟫‖ ≤ (uE1 u (v 3) (v 4) 1 + uN u 6) * s
  --> p2 : ‖⟪J0 (τ (τ s0)), (uTh (aN u) u) (3 • uV (aN u) u 0 - 2 • τ s0) - uV (aN u) u 9⟫ - ⟪uV (aN u) u 7, τ s0⟫ - uTv u‖ ≤ (aT u + uKs u) * (2 * (v 3 + uN u 1) + uN u 2) * (v 4 + uN u 3) + uKs u * (2 * uTV u + ‖uBe u‖) * (v 3 + uN u 1) ^ 2 + uN u 4 * v 4 + 2 * uN u 5 * v 3
  --> ⊢ … ≤ kdσ (csK cs) * (⟪side τ 1, uV (aN u) u 7⟫.re + ⟪side τ 3, uV (aN u) u 9⟫.re) + form cs u v v + (Q - 3 * Δ * L.re)
  have ta := C.1.op u; have hx := C.1.near (act_lt l); have hD := hx.nrev.ntri ((h0.ntri h1).ntri r.nrev)
  --> ta : TV (uOp ν u) (tvF (cs / 3) (aN u))
  --> hx : ‖uS u (fN ν) - (uOp ν u) s0‖ ≤ aG u * tvF (cs / 3) (aN u)
  --> hD : ‖(uOp ν u) s0 - τ s0‖ ≤ aG u * tvF (cs / 3) (aN u) + (v 0 + v 1 + (v 3 + uN u 1))
  have ⟨h2, ht⟩ : ‖uS u (fN ν) - uS u iGam - δ‖ ≤ modeErr.ex cs u * v 2 + (1 - modeErr.ex cs u) * v 0 ∧ ‖δ‖ ≤ lin.t cs u v := by
    split_ifs at h2 with h <;> simp [modeErr.ex, lin.t, h, h2, h0]; /-> h : isEx u;  h2 : ‖uS u (fN ν) - uS u iGam - δ‖ ≤ v 2  ⊢ ‖δ‖ ≤ v 0 + v 2 -/ exact (h0.nsub h2).neq (by abel)
  have ha := (h2.nadd h1).nsub hx
  --> ha : ‖uS u (fN ν) - uS u iGam - δ + (uS u iGam - uV (aN u) u 0) - (uS u (fN ν) - (uOp ν u) s0)‖ ≤ modeErr.ex cs u * v 2 + (1 - modeErr.ex cs u) * v 0 + v 1 + aG u * tvF (cs / 3) (aN u)
  let c : Op _ := (kdS (csK cs) / 3 : ℂ) • ((kdA (csK cs) : ℂ) • uOp ν u + ((3 - kdA (csK cs) : ℕ) : ℂ) • τ)
  have s : |kdS (csK cs)| = 3 := by unfold kdS; /-> ⊢ |if csK cs = 0 then -3 else 3| = 3 -/ split <;> simp
  have tc {r} (R : Reg r ν Δ 1) : TV c (kdB (csK cs) r u) := ((((R.op u).smul _).add (t.smul _)).smul _).mono (by simp [s, kdB])
  have ⟨p6, X⟩ := X _ ht
  --> p6 : ‖⟪uY (aN u) u, δ⟫ - L‖ ≤ eY cs u * lin.t cs u v
  --> X : ∀ (A : Op (aN u)), TV A (kdB (csK cs) 0 u) → (aN u < 2 → ‖A s0 - ↑(kdS (csK cs)) • uV (aN u) u 0‖ ≤ kdR (csK cs) u) → ⟪J0 δ, (uTh (aN u) u) (A δ)⟫.re ≤ Q + km cs u * lin.t cs u v ^ 2
  replace X := X c (tc (C.1.down 0)) fun o => ((C.1.down 0).prior l (by omega) |>.2.nby (kdA (csK cs)) |>.nadd ((r.trans (add_le_add_left h3 _)).nby (3 - kdA (csK cs) : ℕ)) |>.nby (kdS (csK cs) / 3)).nto
    (by simp [c]; unfold kdA; split <;> module) (by simp [s, kdR])
  --> X : ⟪J0 δ, (uTh (aN u) u) (c δ)⟫.re ≤ Q + km cs u * lin.t cs u v ^ 2
  suffices ‖uEd (csK cs) ν ν₀ Δ u - uLin (csK cs) ν Δ u - kdσ (csK cs) * (⟪uV _ u 7, τ s0⟫ + ⟪J0 (τ (τ s0)), uV _ u 9⟫) - ⟪J0 δ, uTh _ u (c δ)⟫ + 3 * Δ * L‖ ≤ form cs u v v - km cs u * lin.t cs u v ^ 2 by
    --> this : ‖uEd (csK cs) ν ν₀ Δ u - uLin (csK cs) ν Δ u - ↑(kdσ (csK cs)) * (⟪uV (aN u) u 7, τ s0⟫ + ⟪J0 (τ (τ s0)), uV (aN u) u 9⟫) - ⟪J0 δ, (uTh (aN u) u) (c δ)⟫ + 3 * ↑Δ * L‖ ≤ form cs u v v - km cs u * lin.t cs u v ^ 2
    replace := le_of_abs_le this.nre; rw [← inner_conj_symm, Complex.conj_re]; simp [side] at this ⊢; /-> this : (uEd (csK cs) ν ν₀ Δ u).re - (uLin (csK cs) ν Δ u).re - kdσ (csK cs) * (⟪uV (aN u) u 7, τ s0⟫.re + ⟪J0 (τ (τ s0)), uV (aN u) u 9⟫.re) - ⟪J0 δ, (uTh (aN u) u) (c δ)⟫.re + 3 * Δ * L.re ≤ …  ⊢ (uEd (csK cs) ν ν₀ Δ u).re ≤ kdσ (csK cs) * (⟪uV (aN u) u 7, τ s0⟫.re + ⟪J0 (τ (τ s0)), uV (aN u) u 9⟫.re) + form cs u v v + (Q - 3 * Δ * L.re) + (uLin (csK cs) ν Δ u).re -/ lc this + X
  --> ⊢ ‖uEd (csK cs) ν ν₀ Δ u - uLin (csK cs) ν Δ u - ↑(kdσ (csK cs)) * (⟪uV (aN u) u 7, τ s0⟫ + ⟪J0 (τ (τ s0)), uV (aN u) u 9⟫) - ⟪J0 δ, (uTh (aN u) u) (c δ)⟫ + 3 * ↑Δ * L‖ ≤ form cs u v v - km cs u * lin.t cs u v ^ 2
  have p3 := p2.nsub ((ta.sq.ndot (hx.nop .uTh)).nby 2)
  have p5 := ((ha.nsub r).nJ.ndot ((hD.nop (tc C.1)).nop .uTh)).nadd (ht.nJ.ndot (((ha.nsub r).nop (tc C.1)).nop .uTh))
  have q0 := p3.nadd (((p1 (h0.ntri h1)).2.nadd ((ta.sq_sub t hD).ndot (hx.nop .uTh))).nby 3)
  obtain ⟨rfl, rfl, h⟩ | ⟨e, -⟩ | ⟨e, rfl, rfl⟩ := C.2
  --> X✝ : Expl (csK 0) u δ Q L (km 0 u) (eY 0 u);  ta : TV (uOp ν u) (tvF (0 / 3) (aN u))
  --> hx : ‖uS u (fN ν) - (uOp ν u) s0‖ ≤ aG u * tvF (0 / 3) (aN u)
  --> hD : ‖(uOp ν u) s0 - τ s0‖ ≤ aG u * tvF (0 / 3) (aN u) + (v 0 + v 1 + (v 3 + uN u 1))
  --> h2 : ‖uS u (fN ν) - uS u iGam - δ‖ ≤ modeErr.ex 0 u * v 2 + (1 - modeErr.ex 0 u) * v 0
  --> ht : ‖δ‖ ≤ lin.t 0 u v
  --> ha : … ≤ modeErr.ex 0 u * v 2 + (1 - modeErr.ex 0 u) * v 0 + v 1 + aG u * tvF (0 / 3) (aN u)
  --> s : |kdS (csK 0)| = 3;  p6 : ‖⟪uY (aN u) u, δ⟫ - L‖ ≤ eY 0 u * lin.t 0 u v
  --> X : ⟪J0 δ, (uTh (aN u) u) (c δ)⟫.re ≤ Q + km 0 u * lin.t 0 u v ^ 2;  h : Trial ν₀;  C : Case 0 ν ν₀ 0
  --> h5 : v 5 = if 0 = 0 then trR u else |0|;  tc : ∀ {r : ℕ}, Reg r ν 0 1 → TV c (kdB (csK 0) r u)
  --> ⊢ ‖uEd (csK 0) ν ν₀ 0 u - uLin (csK 0) ν 0 u - ↑(kdσ (csK 0)) * … - ⟪J0 δ, (uTh (aN u) u) (c δ)⟫ + 3 * ↑0 * L‖ ≤ form 0 u v v - km 0 u * lin.t 0 u v ^ 2
  · have e : csK 0 = 0 := rfl
    refine (p5.nsub q0 |>.nadd <| (h.op u).sq_sub t ((h.2 u l).ntri hr.le.nrev) |>.ndot (h0.nop .uTh) |>.nadd (p1 h0).2 |>.nby 12).nto ?_ ?_
    · lin [uEd, uLin, uJ, c, e, kdσ, kdX, kdS, kdA, Nat.reduceEqDiff, reduceIte, ta.move .uTh, t.move .uTh, t.comm ta]
    have : (if inTr u then trR u else 0) = trR u := by simp +contextual [trR]
    expand modeErr; lin [e, h5, h6, this, Nat.reduceEqDiff, reduceIte]
  --> e : csK cs = 1
  · have z := (ta.norm₀.nby 3).nsub (t.norm₀.nby 2)
    --> z : ‖3 • (uOp ν u) s0 - 2 • τ s0‖ ≤ ‖3‖ * tvF (cs / 3) (aN u) + ‖2‖ * uTV u
    refine (p5.nadd q0 |>.nsub ((Complex.norm_real Δ).trans_le C.1.1.2.1 |>.nmul <| hD.nJ.ndot <| hD.nop (ta.add (t.smul 2)) |>.nop .uTD) |>.nsub <|
      ta.sq.ndot (hx.nop .uTD) |>.nadd (p1 z).2 |>.nsub ((he.le.ndot z).nby (L0 * aC u)) |>.nadd (p6.nby 3) |>.nadd
      (LE.le.ndot (x := uY _ u) ((uWH_norm l 1).nsub ((uV_norm l 8).nby _)) ((ha.nby 3).nsub (r.nby 2))) |>.nby Δ).nto ?_ ?_
    · have this {A : Op (aN u)} {B} (h : TV A B) := h.move .one; simp only [one_apply_eq_self] at this
      --> this : ∀ {A : Op (aN u)} {B : ℝ}, TV A B → ∀ (b x : V (aN u)), ⟪JJ ((back L0) (A b)), x⟫ = ⟪JJ ((back L0) b), A x⟫
      --> ⊢ (long)
      lin [uEd, uLin, uJ, uTD, uY, side, Nat.reduceLT, c, e, kdσ, kdX, kdS, kdA, Nat.reduceEqDiff, reduceIte, this ta, this t, ta.comm .uTh, t.comm .uTh, t.comm ta]
    expand modeErr; lin [e, h5, h6, show cs ≠ 0 by grind [csK], Nat.reduceEqDiff, reduceIte, norm_mul, Complex.norm_real, Real.norm_eq_abs, abs_of_pos L0.pos, Complex.norm_conj]
  --> e : csK cs = 2;  h5 : v 5 = if cs = 0 then trR u else |0|
  --> tc : ∀ {r : ℕ}, Reg r ν 0 1 → TV c (kdB (csK cs) r u);  C : Case cs ν ν 0
  --> ⊢ ‖uEd (csK cs) ν ν 0 u - uLin (csK cs) ν 0 u - … - ⟪J0 δ, (uTh (aN u) u) (c δ)⟫ + 3 * ↑0 * L‖ ≤ …
  refine (p5.nsub <| p3.nadd <| (p1 h1).2.nadd ((ta.sq_sub t hD).ndot ((h1.ntri r.nrev).nop .uTh)) |>.nby 3).nto ?_ ?_
  · lin [uEd, uLin, uJ, c, e, kdσ, kdX, kdS, kdA, Nat.reduceEqDiff, reduceIte, ta.move .uTh, t.move .uTh, t.comm ta]
  expand modeErr; lin [e, h6, Nat.reduceEqDiff, reduceIte]

omit C in theorem csTh.pos (l : u < nAll) (o : cs < 5) : 0 < csTh cs u 0 := by
  have m := (VecN.idx.2.1 u l).1; have := norm_pos_iff.2 (mG_ne aN_lt m)
  --> m : am u < mM (aN u);  this : 0 < ‖mG (aN u) (am u)‖
  simp only [csTh, pfTh, pfC, csMu, (EdgeN.prof cs o _ aN_lt 0 two_pos).2, m, two_pos, if_true, zero_ne_one, and_false, if_false]; /-> ⊢ 0 < (if aN u < 2 ∧ True then 1 else exp (csM cs (aN u) 0)) * (exp (pfLog (csP cs (aN u) 0) (am u)) * ‖mG (aN u) (am u)‖ ^ 2) -/ nice
theorem Case.lt : cs < 5 := by have := C.2; /-> this : cs = 0 ∧ Δ = 0 ∧ Trial ν₀ ∨ csK cs = 1 ∧ (cs = 3 ∨ Δ = 0) ∨ csK cs = 2 ∧ Δ = 0 ∧ ν = ν₀ -/ grind [csK]
theorem Case.drop (l : u < nAll) : (uEd (csK cs) ν ν₀ Δ u).re ≤ csTh cs u 0 * ‖uS u (fN ν) - uS u iGam‖ ^ 2 + dropped cs u +
    |Δ| * ((aT u + L0 * ‖aC u‖) * tvF 1 (aN u) ^ 2 * (tvF 1 (aN u) * (1 + aG u))) := by
  have a := (C.1.op u).sq; have x := C.1.size l; have := csTh.pos l C.lt
  --> a : ‖J0 ((uOp ν u) ((uOp ν u) s0))‖ ≤ tvF (cs / 3) (aN u) * tvF (cs / 3) (aN u)
  --> x : ‖uS u (fN ν)‖ ≤ tvF (cs / 3) (aN u) * (1 + aG u);  this : 0 < csTh cs u 0
  have b : ‖(kdX (csK cs) : ℂ) • uJ ν₀ u‖ ≤ dropped.B cs u ^ 2 := by
    obtain ⟨rfl, -, h⟩ | ⟨e, -⟩ | ⟨e, -, rfl⟩ := C.2 <;> grw [norm_smul, dropped.B]
    --> C : Case 0 ν ν₀ Δ;  a : ‖J0 ((uOp ν u) ((uOp ν u) s0))‖ ≤ tvF (0 / 3) (aN u) * tvF (0 / 3) (aN u)
    --> x : ‖uS u (fN ν)‖ ≤ tvF (0 / 3) (aN u) * (1 + aG u);  this : 0 < csTh 0 u 0;  h : Trial ν₀
    --> ⊢ ‖↑(kdX (csK 0))‖ * ‖uJ ν₀ u‖ ≤ (if csK 0 = 2 then dropped.Bf 0 u else if 0 = 0 then 2 * trB (aN u) else 0) ^ 2
    · grw [(h.op u).sq]; simp [csK, kdX]; /-> ⊢ 4 * (trB (aN u) * trB (aN u)) ≤ (2 * trB (aN u)) ^ 2 -/ linarith
    --> e : csK cs = 1
    --> ⊢ ‖↑(kdX (csK cs))‖ * ‖uJ ν₀ u‖ ≤ (if csK cs = 2 then dropped.Bf cs u else if cs = 0 then 2 * trB (aN u) else 0) ^ 2
    · simp [e, kdX, show cs ≠ 0 by grind [csK]]
    --> e : csK cs = 2;  C : Case cs ν ν Δ
    --> ⊢ ‖↑(kdX (csK cs))‖ * ‖uJ ν u‖ ≤ (if csK cs = 2 then dropped.Bf cs u else if cs = 0 then 2 * trB (aN u) else 0) ^ 2
    simpa [e, kdX, sq, dropped.Bf] using a
  have s : |kdσ (csK cs)| = 1 := by unfold kdσ; /-> ⊢ |if csK cs = 1 then 1 else -1| = 1 -/ split <;> simp
  grw [le_of_abs_le (((a.ndot (x.nop .uTh)).nby (kdσ (csK cs)) |>.nadd ((b.ndot ((le_refl ‖uS u (fN ν) - uS u iGam‖).nop .uTh)).nby 3) |>.nsub ((a.ndot (x.nop .uTD)).nby Δ)).neq
    (y := uEd (csK cs) ν ν₀ Δ u) (by lin [uEd])).nre]
  --> ⊢ ‖↑(kdσ (csK cs))‖ * (tvF (cs / 3) (aN u) * tvF (cs / 3) (aN u) * (aT u * (tvF (cs / 3) (aN u) * (1 + aG u)))) + ‖3‖ * (dropped.B cs u ^ 2 * (aT u * ‖uS u (fN ν) - uS u iGam‖)) + ‖↑Δ‖ * (tvF (cs / 3) (aN u) * tvF (cs / 3) (aN u) * ((aT u + L0 * ‖aC u‖) * (tvF (cs / 3) (aN u) * (1 + aG u)))) ≤ …
  obtain e | e : cs / 3 = 1 ∨ Δ = 0 := by have := C.2; clear * - this; grind
  all_goals lcf [dropped, dropped.Bf, Complex.norm_real, Real.norm_eq_abs, s, e, abs_zero, Complex.norm_ofNat] csTh cs u 0 * sq_nonneg (‖uS u (fN ν) - uS u iGam‖ - 3 * aT u * dropped.B cs u ^ 2 / (2 * csTh cs u 0))

end

section -- Bessel
/-! The sum of the errors of all modes. -/
open ComplexConjugate
variable {cs i j m n p u N : ℕ} {Δ : ℝ} {ν ν₀ : PM Sv} {K : ℕ → List Pt → ℝ}

def exD (kd N m : ℕ) (K : ℕ → List Pt → ℝ) : V N := ∑ a ∈ range nCo, exY kd N m a • lv N (comb (exC kd a) K)
def pfEx (p N : ℕ) (K) := if p < 6 then ∑ a ∈ range nCo, exL p a * ‖lv N (comb (exC (p / 2) a) K)‖ ^ 2 else 0
def csRhs (cs : ℕ) (K : ℕ → List Pt → ℝ) (Δ : ℝ) := ∑ i ∈ range nT, (∑ j ∈ range nL, csDem cs 0 i j * ip2 j (K i) + Δ * iH0 i * K i []) + edD cs * Δ ^ 2
theorem csTh.nn : 0 ≤ csTh cs u 2 := Real.exp_nonneg _
theorem csTh.nn' (h : n < 2) : 0 ≤ csTh cs u n := by rw [csTh, if_pos h]; /-> ⊢ 0 ≤ csMu cs (aN u) n * pfTh (csP cs (aN u) n) (am u) -/ nice
theorem uS_dv : uS u (dvK ν 0) = uS u (fN ν) - uS u iGam := by unfold dvK; /-> ⊢ (uS u fun i l => fN ν i l - iGam i l - 0 * iXi i * ind (l.length = 0)) = uS u (fN ν) - uS u iGam -/ simp [Sm_sub]

variable [H : AllOK]
theorem pfEx.nn : 0 ≤ pfEx p N K := by
  unfold pfEx; split; swap; rfl; pw a; have := (H.big (p / 2) (by omega)).1 (p % 2) (by omega) a ha; rw [Nat.div_add_mod] at this; /-> h✝ : p < 6;  a : ℕ;  ha : a < nCo;  this : 0 ≤ exL p a  ⊢ 0 ≤ exL p a * ‖lv N (comb (exC (p / 2) a) K)‖ ^ 2 -/ nice
theorem toeplitz (l : pfN p < nL) (z : ℕ → ℝ) : ∑ m ∈ range (mM (pfN p)), pfTh p m * ‖∑ i ∈ range nT, mS (pfN p) m i * z i‖ ^ 2 =
    ∑ i ∈ range nT, ∑ j ∈ range nT, z i * z j * (pfB (pfN p) i * pfB (pfN p) j * pfToe p (i - j + (j - i))) := by
  unfold pfToe; pw m; rw [pfTh, mul_assoc, ← mul_pow, ← norm_mul, Complex.sq_norm, mul_sum]
  --> m : ℕ;  hm : m < mM (pfN p)
  --> ⊢ pfC p m * Complex.normSq (∑ i ∈ range nT, mG (pfN p) m * (mS (pfN p) m i * ↑(z i))) = ∑ i ∈ range nT, ∑ j ∈ range nT, z i * z j * (pfB (pfN p) i * pfB (pfN p) j * (pfC p m * Real.cos ((aS (aX (pfN p) m)).im * (↑(i - j + (j - i)) * ht))))
  simp only [mS, ← mul_assoc, mul_div_cancel₀ _ (mG_ne l hm), Complex.normSq_apply, Complex.re_sum, Complex.im_sum, aS, H.idx.2.2 _ l m hm]; pw i j
  --> i : ℕ;  hi : i < nT;  j : ℕ;  hj : j < nT
  --> ⊢ pfC p m * ((↑(tw i) * cexp (ms (pfN p) m * ↑(tu i)) * ↑(z i)).re * (↑(tw j) * cexp (ms (pfN p) m * ↑(tu j)) * ↑(z j)).re + (↑(tw i) * cexp (ms (pfN p) m * ↑(tu i)) * ↑(z i)).im * (↑(tw j) * cexp (ms (pfN p) m * ↑(tu j)) * ↑(z j)).im) = z i * z j * pfB (pfN p) i * pfB (pfN p) j * pfC p m * Real.cos ((ms (pfN p) m).im * ↑(i - j + (j - i)) * ht)
  have this (w : ℝ) : (w * (i - j + (j - i) : ℕ) * ht).cos = (w * tu i - w * tu j).cos := by obtain h | h := le_total i j <;> simp [h, tu]; rw [← Real.cos_neg]; /-> h : i ≤ j  ⊢ Real.cos (-(w * (↑j - ↑i) * ht)) = Real.cos (w * (↑i * ht - 75) - w * (↑j * ht - 75)) -/ all_goals ring_nf
  rw [this]; simp [pfB, Complex.exp_re, Complex.exp_im, Real.cos_sub]; ring

section
variable (t : ∀ i, Tmp₁ (K i))
include t
theorem bessel (l : p < nPf) (e : pfN p = N) (o : N < nL) (d : p = 2 ∨ Δ = 0) : ∑ m ∈ range (mM N), pfTh p m * ‖Sm N m K‖ ^ 2 + pfEx p N K ≤
    ∑ i ∈ range nT, pfw p i * ‖lv N (K i)‖ ^ 2 + Δ * (comb pfH K [] + exH (nCo + 1) * Δ) := by
  have this (i) := (t i).box N
  --> this : ∀ (i : ℕ), Nice fun x => K i (keep (fun x => 0 < x.l) (List.ofFn x))
  rw [show Δ * _ = bx N fun x => Δ * (comb pfH K (keep (0 < ·.l) (.ofFn x)) + exH (nCo + 1) * Δ) by
    obtain rfl | rfl := d; cases (e.symm : N = 0); exact (iid_zero bl (f := fun _ => Δ * (comb pfH K [] + exH (nCo + 1) * Δ))).symm; /-> ⊢ 0 * (comb pfH K [] + exH (nCo + 1) * 0) = ↑(bx N) fun x => 0 * (… + exH (nCo + 1) * 0) -/ simp]
  --> ⊢ … ≤ … + ↑(bx N) fun x => Δ * (comb pfH K (keep (fun x => 0 < x.l) (List.ofFn x)) + exH (nCo + 1) * Δ)
  nsimp [pfEx, Sm, lv, norm_sum_vec, norm_vec]; pw x; generalize keep (X := Pt) _ _ = ξ; subst e; rw [toeplitz o]
  --> ξ : List Pt;  o : pfN p < nL;  x : Box (pfN p)
  --> ⊢ (∑ i ∈ range nT, ∑ j ∈ range nT, K i ξ * K j ξ * (pfB (pfN p) i * pfB (pfN p) j * pfToe p (i - j + (j - i))) + if p < 6 then ∑ x ∈ range nCo, exL p x * comb (exC (p / 2) x) K ξ ^ 2 else 0) ≤ ∑ x ∈ range nT, pfw p x * K x ξ ^ 2 + Δ * (comb pfH K ξ + exH (nCo + 1) * Δ)
  refine ((psd_border (by simpa only [pfMat, sub_sub] using H.bessel.2 p l) (K · ξ) Δ).trans_eq' ?_).trans_eq ?_ <;> simp only [comb, sq]
  --> ⊢ ∑ i ∈ range nT, ∑ j ∈ range nT, K i ξ * K j ξ * (pfB (pfN p) i * pfB (pfN p) j * pfToe p (i - j + (j - i)) + if p < 6 then ∑ a ∈ range nCo, exL p a * (exC (p / 2) a i * exC (p / 2) a j) else 0) = … + if p < 6 then ∑ x ∈ range nCo, exL p x * ((∑ i ∈ range nT, exC (p / 2) x i * K i ξ) * ∑ i ∈ range nT, exC (p / 2) x i * K i ξ) else 0
  · pw i j; rw [mul_add]; congr 1; pw a; /-> i : ℕ;  hi : i < nT;  j : ℕ;  hj : j < nT;  a : ℕ;  ha : a < nCo  ⊢ (K i ξ * K j ξ * if p < 6 then … else 0) = if p < 6 then exL p a * (exC (p / 2) a i * K i ξ * (exC (p / 2) a j * K j ξ)) else 0 -/ split <;> ring
  --> ⊢ ∑ x ∈ range nT, (pfw p x * (K x ξ * K x ξ) + (Δ * if p = 2 then pfH x else 0) * K x ξ) + exH (nCo + 1) * (Δ * Δ) = ∑ x ∈ range nT, pfw p x * (K x ξ * K x ξ) + Δ * (∑ i ∈ range nT, pfH i * K i ξ + exH (nCo + 1) * Δ)
  rw [mul_add, ← add_assoc]; congr 1; pw i; (rcases d with d | d <;> simp only [d, if_true] <;> ring); /-> ⊢ exH (nCo + 1) * (Δ * Δ) = Δ * (exH (nCo + 1) * Δ) -/ ring

omit H in theorem sum_dem : ∑ j ∈ range nL, csDem cs n i j * ip2 j (K i) = ∑ N ∈ range nL, csW cs n i N * ‖lv N (K i)‖ ^ 2 := by
  unfold csDem; rw [eq_comm]; pw N/1; rw [norm_lv, ipN, sum_below hN]; pw j; split; fld [binom]; /-> N : ℕ;  hN : N < nL;  j : ℕ;  hj : j < nL;  h✝ : ¬j < N.succ  ⊢ csW cs n i N * 0 = binom N j * csW cs n i N * ip2 j (K i) -/ simp [binom, Nat.choose_eq_zero_of_lt (not_lt.1 ‹_›)]

theorem bessel_dist (o : cs < 5) : ∑ u ∈ range nAll, csTh cs u 1 * ‖uS u K‖ ^ 2 ≤ ∑ i ∈ range nT, ∑ j ∈ range nL, csDem cs 1 i j * ip2 j (K i) := by
  rw [sum_modes fun N m u => csTh cs u 1 * ‖Sm N m K‖ ^ 2]; simp only [sum_dem t]; pw N; have ⟨a, b⟩ := H.prof cs o N hN 1 one_lt_two
  --> N : ℕ;  hN : N < nL;  a : csP cs N 1 < nPf;  b : pfN (csP cs N 1) = N
  --> ⊢ ∑ m ∈ range (mM N), csTh cs (aX N m) 1 * ‖Sm N m K‖ ^ 2 ≤ ∑ x ∈ range nT, csW cs 1 x N * ‖lv N (K x)‖ ^ 2
  have := (bessel t a b hN (.inr rfl)).trans' (le_add_of_nonneg_right pfEx.nn)
  --> this : ∑ m ∈ range (mM N), pfTh (csP cs N 1) m * ‖Sm N m K‖ ^ 2 ≤ ∑ i ∈ range nT, pfw (csP cs N 1) i * ‖lv N (K i)‖ ^ 2 + 0 * (comb pfH K [] + exH (nCo + 1) * 0)
  convert! mul_le_mul_of_nonneg_left this (a := csMu cs N 1) (by nice) using 1; pw m; simp [csTh, H.idx.2.2 N hN m hm, mul_assoc]; /-> ⊢ … = csMu cs N 1 * (∑ i ∈ range nT, pfw (csP cs N 1) i * ‖lv N (K i)‖ ^ 2 + 0 * (comb pfH K [] + exH (nCo + 1) * 0)) -/ simp [csW, mul_sum, mul_assoc]

theorem bessel_dev (o : cs < 5) (d : csK cs = 1 ∨ Δ = 0) : ∑ u ∈ range nAll, csTh cs u 0 * ‖uS u K‖ ^ 2 + ∑ N ∈ range 2, (∑ m ∈ range (nEx N), csTh cs (aX N m) 2 * ‖Sm N m K - exD (csK cs) N m K‖ ^ 2 +
    pfEx (csP cs N 0) N K) ≤ ∑ i ∈ range nT, ∑ j ∈ range nL, csDem cs 0 i j * ip2 j (K i) + Δ * (comb pfH K [] + exH (nCo + 1) * Δ) := by
  rw [sum_modes fun N m u => csTh cs u 0 * ‖Sm N m K‖ ^ 2, sum_below (show 2 ≤ nL by decide), show Δ * _ = ∑ N ∈ range nL, dlt N 0 * Δ * (comb pfH K [] + exH (nCo + 1) * (dlt N 0 * Δ)) by simp [dlt, nL]]
  --> ⊢ (∑ N ∈ range nL, ∑ m ∈ range (mM N), csTh cs (aX N m) 0 * ‖Sm N m K‖ ^ 2 + ∑ i ∈ range nL, if i < 2 then ∑ m ∈ range (nEx i), csTh cs (aX i m) 2 * ‖Sm i m K - exD (csK cs) i m K‖ ^ 2 + pfEx (csP cs i 0) i K else 0) ≤ … + ∑ N ∈ range nL, dlt N 0 * Δ * (comb pfH K [] + exH (nCo + 1) * (dlt N 0 * Δ))
  simp only [sum_dem t]; pw N; have ⟨a, b⟩ := H.prof cs o N hN 0 two_pos
  --> N : ℕ;  hN : N < nL;  a : csP cs N 0 < nPf;  b : pfN (csP cs N 0) = N
  --> ⊢ (… + if N < 2 then ∑ m ∈ range (nEx N), csTh cs (aX N m) 2 * ‖Sm N m K - exD (csK cs) N m K‖ ^ 2 + pfEx (csP cs N 0) N K else 0) ≤ ∑ x ∈ range nT, csW cs 0 x N * ‖lv N (K x)‖ ^ 2 + …
  have B := mul_le_mul_of_nonneg_left (bessel (Δ := dlt N 0 * Δ) t a b hN (by clear * - d; grind [csP, dlt])) (a := csMu cs N 0) (by nice)
  --> B : csMu cs N 0 * (∑ m ∈ range (mM N), pfTh (csP cs N 0) m * ‖Sm N m K‖ ^ 2 + pfEx (csP cs N 0) N K) ≤ csMu cs N 0 * (∑ i ∈ range nT, pfw (csP cs N 0) i * ‖lv N (K i)‖ ^ 2 + dlt N 0 * Δ * (comb pfH K [] + exH (nCo + 1) * (dlt N 0 * Δ)))
  rw [sum_congr rfl fun m h => by simp only [csTh, H.idx.2.2 N hN m (mem_range.1 h)]; exact mul_assoc .., ← mul_sum]; simp only [csW, mul_assoc _ (pfw ..), ← mul_sum, if_true]
  --> ⊢ (csMu cs N 0 * ∑ i ∈ range (mM N), pfTh (csP cs N 0) i * ‖Sm N i K‖ ^ 2 + …) ≤ (csMu cs N 0 + csEta cs N) * ∑ i ∈ range nT, pfw (csP cs N 0) i * ‖lv N (K i)‖ ^ 2 + …
  split_ifs with h
  --> h : N < 2  ⊢ … + (… + pfEx (csP cs N 0) N K) ≤ …
  · have : ∑ m ∈ range (nEx N), csTh cs (aX N m) 2 * ‖Sm N m K - exD (csK cs) N m K‖ ^ 2 ≤ csEta cs N * ∑ i ∈ range nT, pfw (csP cs N 0) i * ‖lv N (K i)‖ ^ 2 := by
      unfold csEta; pw m; rw [mul_assoc]; gcongr _ * ?_
      --> m : ℕ;  hm : m < nEx N
      --> ⊢ ‖Sm N m K - exD (csK cs) N m K‖ ^ 2 ≤ (∑ i ∈ range nT, ‖aW (aX N m) i - ∑ a ∈ range nCo, exY (csK cs) N m a * ↑(exC (csK cs) a i)‖ ^ 2 / pfw (csP cs N 0) i) * …
      simp only [Sm, exD, lv, comb, vec_sum, vec_cmul, smul_sum, sum_comm (s := range nCo), smul_smul, ← sum_smul, ← sum_sub_distrib, ← sub_smul, aW, H.idx.2.2 N hN m (H.expl.1 N h m hm).1]
      --> ⊢ ‖∑ x ∈ range nT, (mS N m x - ∑ i ∈ range nCo, exY (csK cs) N m i * ↑(exC (csK cs) i x)) • vec fun x_1 => K x (keep (fun x => 0 < x.l) (List.ofFn x_1))‖ ^ 2 ≤ (∑ x ∈ range nT, ‖mS N m x - ∑ a ∈ range nCo, exY (csK cs) N m a * ↑(exC (csK cs) a x)‖ ^ 2 / pfw (csP cs N 0) x) * ∑ i ∈ range nT, pfw (csP cs N 0) i * ‖vec fun x => K i (keep (fun x => 0 < x.l) (List.ofFn x))‖ ^ 2
      grw [norm_sum_le]; /-> ⊢ (∑ i ∈ range nT, ‖(mS N m i - ∑ i_1 ∈ range nCo, exY (csK cs) N m i_1 * ↑(exC (csK cs) i_1 i)) • …‖) ^ 2 ≤ (∑ x ∈ range nT, ‖mS N m x - ∑ a ∈ range nCo, exY (csK cs) N m a * ↑(exC (csK cs) a x)‖ ^ 2 / pfw (csP cs N 0) x) * ∑ i ∈ range nT, pfw (csP cs N 0) i * ‖vec fun x => K i (keep (fun x => 0 < x.l) (List.ofFn x))‖ ^ 2 -/ exact sum_sq_le_sum_mul_sum_of_sq_le_mul _ (by nice) (by nice) fun i _ => by fld [norm_smul]
    lcf [csMu, h, and_self, if_true] B + this
  --> h : ¬N < 2
  --> ⊢ csMu cs N 0 * ∑ i ∈ range (mM N), pfTh (csP cs N 0) i * ‖Sm N i K‖ ^ 2 + 0 ≤ (csMu cs N 0 + csEta cs N) * ∑ i ∈ range nT, pfw (csP cs N 0) i * ‖lv N (K i)‖ ^ 2 + dlt N 0 * Δ * (comb pfH K [] + exH (nCo + 1) * (dlt N 0 * Δ))
  grw [← show 0 ≤ csEta cs N by nice]; grw [← pfEx.nn] at B; /-> B : csMu cs N 0 * (… + 0) ≤ …  ⊢ … ≤ (csMu cs N 0 + 0) * … + … -/ lcf [dlt, show N ≠ 0 by omega, if_false] B

theorem bessel_expl (o : cs < 5) (d : csK cs = 1 ∨ Δ = 0) : ∃ ρ X : ℕ → ℝ, (∀ u < nAll, (∃ δ Q L, Expl (csK cs) u δ Q L (modeErr.km cs u) (modeErr.eY cs u) ∧ X u = Q - 3 * Δ * L.re ∧
    if isEx u then ‖uS u K - δ‖ ≤ ρ u else δ = 0) ∧ (¬u < nAct → ρ u = 0 ∧ X u = 0)) ∧
    ∑ u ∈ range nAll, (csTh cs u 0 * ‖uS u K‖ ^ 2 + (csTh cs u 2 * ρ u ^ 2 + X u)) + (∑ u ∈ range nAct, csTh cs u 5) * Δ ^ 2 ≤ csRhs cs K Δ := by
  have k : csK cs < 3 := by unfold csK; /-> ⊢ (if cs < 3 then cs else cs - 2) < 3 -/ split <;> omega
  have ⟨Q, L, X, A⟩ := exists_expl k (fun a => comb (exC (csK cs) a) K) d
  --> Q : ℕ → ℕ → ℝ;  L : ℕ → ℕ → ℂ
  --> X : ∀ (N m : ℕ), m < nEx N → Expl (csK cs) (aX N m) (∑ a ∈ range nCo, exY (csK cs) N m a • lv N (comb (exC (csK cs) a) K)) (Q N m) (L N m) (if N = 1 then exM (csK cs) m else 0) (if N = 1 then fnE 1 m else 0)
  --> A : ∑ N ∈ range 2, ∑ m ∈ range (nEx N), Q N m ≤ ∑ N ∈ range 2, (∑ m ∈ range (nEx N), 3 * Δ * (L N m).re + ∑ a ∈ range nCo, exL (2 * csK cs + N) a * ‖lv N (comb (exC (csK cs) a) K)‖ ^ 2) + Δ * ∑ a ∈ range nCo, exH a * comb (exC (csK cs) a) K [] + exH nCo * Δ ^ 2
  have E (N m) (h : m < nEx N) := H.expl.1 N (by clear * - h; grind [nEx]) m h
  --> E : ∀ (N m : ℕ), m < nEx N → m < mM N ∧ aX N m < nAct
  refine ⟨fun u => if isEx u then ‖uS u K - exD (csK cs) _ (am u) K‖ else 0, fun u => if isEx u then Q (aN u) (am u) - 3 * Δ * (L (aN u) (am u)).re else 0, fun u l => ?_, ?_⟩
  --> u : ℕ;  l : u < nAll  ⊢ (long)
  · by_cases h : isEx u <;> simp only [modeErr.km, modeErr.eY, h, if_true, if_false, true_and, false_and]
    --> h : isEx u
    --> ⊢ (∃ δ Q_1 L_1, Expl (csK cs) u δ Q_1 L_1 (if aN u = 1 then exM (modeErr.kd cs u) (am u) else 0) (if aN u = 1 then fnE 1 (am u) else 0) ∧ Q (aN u) (am u) - 3 * Δ * (L (aN u) (am u)).re = Q_1 - 3 * Δ * L_1.re ∧ ‖uS u K - δ‖ ≤ ‖uS u K - exD (csK cs) (aN u) (am u) K‖) ∧ (¬u < nAct → ‖uS u K - exD (csK cs) (aN u) (am u) K‖ = 0 ∧ Q (aN u) (am u) - 3 * Δ * (L (aN u) (am u)).re = 0)
    · have a := X _ _ h; have b := E _ _ h; rw [(H.idx.2.1 u l).2] at a b; /-> a : Expl (csK cs) u (∑ a ∈ range nCo, exY (csK cs) (aN u) (am u) a • lv (aN u) (comb (exC (csK cs) a) K)) (Q (aN u) (am u)) (L (aN u) (am u)) (if aN u = 1 then exM (csK cs) (am u) else 0) (if aN u = 1 then fnE 1 (am u) else 0);  b : am u < mM (aN u) ∧ u < nAct -/ exact ⟨⟨_, _, _, a, rfl, le_rfl⟩, absurd b.2⟩
    --> h : ¬isEx u
    --> ⊢ (∃ δ Q L, Expl (csK cs) u δ Q L 0 0 ∧ 0 = Q - 3 * Δ * L.re ∧ δ = 0) ∧ (¬u < nAct → True)
    exact ⟨⟨0, 0, 0, by simp [Expl]⟩, by simp⟩
  --> ⊢ ∑ u ∈ range nAll, (csTh cs u 0 * ‖uS u K‖ ^ 2 + (csTh cs u 2 * (fun u => if isEx u then ‖uS u K - exD (csK cs) (aN u) (am u) K‖ else 0) u ^ 2 + (fun u => if isEx u then Q (aN u) (am u) - 3 * Δ * (L (aN u) (am u)).re else 0) u)) + … ≤ csRhs cs K Δ
  rw [sum_add_distrib, sum_modes fun N m u => csTh cs u 2 * (if m < nEx N then ‖Sm N m K - exD (csK cs) N m K‖ else 0) ^ 2 + if m < nEx N then Q N m - 3 * Δ * (L N m).re else 0]
  --> ⊢ ∑ x ∈ range nAll, csTh cs x 0 * ‖uS x K‖ ^ 2 + ∑ N ∈ range nL, ∑ m ∈ range (mM N), (csTh cs (aX N m) 2 * (if m < nEx N then ‖Sm N m K - exD (csK cs) N m K‖ else 0) ^ 2 + if m < nEx N then Q N m - 3 * Δ * (L N m).re else 0) + … ≤ csRhs cs K Δ
  have B := bessel_dev t o d
  --> B : ∑ u ∈ range nAll, csTh cs u 0 * ‖uS u K‖ ^ 2 + ∑ N ∈ range 2, (∑ m ∈ range (nEx N), csTh cs (aX N m) 2 * ‖Sm N m K - exD (csK cs) N m K‖ ^ 2 + pfEx (csP cs N 0) N K) ≤ ∑ i ∈ range nT, ∑ j ∈ range nL, csDem cs 0 i j * ip2 j (K i) + Δ * (comb pfH K [] + exH (nCo + 1) * Δ)
  have C : comb pfH K [] + ∑ a ∈ range nCo, exH a * comb (exC 1 a) K [] = comb iH0 K [] := by unfold comb pfH; pw i; rw [sub_mul, sub_add, sub_eq_self]; pw a; /-> i : ℕ;  hi : i < nT;  a : ℕ;  ha : a < nCo  ⊢ exH a * exC 1 a i * K i [] - exH a * (exC 1 a i * K i []) = 0 -/ ring
  rw [show ∑ N ∈ range nL, _ = ∑ N ∈ range 2, ∑ m ∈ range (nEx N), (csTh cs (aX N m) 2 * ‖Sm N m K - exD (csK cs) N m K‖ ^ 2 + (Q N m - 3 * Δ * (L N m).re)) by
    rw [sum_below (show 2 ≤ nL by decide)]; pw N; split_ifs with h; rw [sum_below (le_of_forall_lt (E N · · |>.1))]; pw m; (split <;> simp); /-> N : ℕ;  hN : N < nL;  h : ¬N < 2  ⊢ ∑ m ∈ range (mM N), (csTh cs (aX N m) 2 * (if m < nEx N then ‖Sm N m K - exD (csK cs) N m K‖ else 0) ^ 2 + if m < nEx N then Q N m - 3 * Δ * (L N m).re else 0) = 0 -/ simp [nEx, h]]
  --> ⊢ … + ∑ N ∈ range 2, ∑ m ∈ range (nEx N), (csTh cs (aX N m) 2 * ‖Sm N m K - exD (csK cs) N m K‖ ^ 2 + (Q N m - 3 * Δ * (L N m).re)) + … ≤ csRhs cs K Δ
  have this (N) (h : N < 2) : csP cs N 0 = 2 * csK cs + N ∧ 2 * csK cs + N < 6 ∧ (2 * csK cs + N) / 2 = csK cs := by simp [csP, h]; /-> ⊢ 2 * csK cs + N < 6 ∧ (2 * csK cs + N) / 2 = csK cs -/ omega
  simp only [sum_range_succ _ 1, sum_range_one, pfEx, this 0 two_pos, this 1 one_lt_two, if_true] at A B ⊢
  --> A : ∑ m ∈ range (nEx 0), Q 0 m + ∑ m ∈ range (nEx 1), Q 1 m ≤ ∑ m ∈ range (nEx 0), 3 * Δ * (L 0 m).re + ∑ a ∈ range nCo, exL (2 * csK cs + 0) a * ‖lv 0 (comb (exC (csK cs) a) K)‖ ^ 2 + (∑ m ∈ range (nEx 1), 3 * Δ * (L 1 m).re + ∑ a ∈ range nCo, exL (2 * csK cs + 1) a * ‖lv 1 (comb (exC (csK cs) a) K)‖ ^ 2) + … + exH nCo * Δ ^ 2
  --> B : … + (∑ m ∈ range (nEx 0), csTh cs (aX 0 m) 2 * ‖Sm 0 m K - exD (csK cs) 0 m K‖ ^ 2 + ∑ x ∈ range nCo, exL (2 * csK cs + 0) x * ‖lv 0 (comb (exC (csK cs) x) K)‖ ^ 2 + (∑ m ∈ range (nEx 1), csTh cs (aX 1 m) 2 * ‖Sm 1 m K - exD (csK cs) 1 m K‖ ^ 2 + ∑ x ∈ range nCo, exL (2 * csK cs + 1) x * ‖lv 1 (comb (exC (csK cs) x) K)‖ ^ 2)) ≤ …
  --> ⊢ … + (∑ m ∈ range (nEx 0), (csTh cs (aX 0 m) 2 * ‖Sm 0 m K - exD (csK cs) 0 m K‖ ^ 2 + (Q 0 m - 3 * Δ * (L 0 m).re)) + ∑ m ∈ range (nEx 1), (csTh cs (aX 1 m) 2 * ‖Sm 1 m K - exD (csK cs) 1 m K‖ ^ 2 + (Q 1 m - 3 * Δ * (L 1 m).re))) + … ≤ csRhs cs K Δ
  rcases d with d | d <;> lcf [csRhs, edD, sum_add_distrib, sum_sub_distrib, mul_assoc Δ, ← mul_sum, comb.eq_1 iH0, d, zero_mul, sum_const_zero] A + B + Δ * C
end

theorem Case.edges (C : Case cs ν ν₀ Δ) : ∃ w, Enc (∑ g ∈ range nGrp, grV g) w ∧
    ∑ u ∈ range nAll, (uEd (csK cs) ν ν₀ Δ u).re - ∑ u ∈ range nAct, (uLin (csK cs) ν Δ u).re ≤ kdσ (csK cs) * w + csRhs cs (dvK ν 0) Δ + edC cs + |Δ| * edL := by
  have ⟨r, ε, w, T, e, U⟩ := exists_tau; refine ⟨_, e, ?_⟩
  --> r ε w : ℕ → ℝ
  --> T : ∀ u < nAct, Tau (aN u) u (uTV u) (r u) (ε u) (w u) ∧ uA u 0 * r u ^ 2 ≤ grR (grOf u) ∧ uA u 2 * ε u ^ 2 ≤ grE (grOf u)
  --> e : Enc (∑ g ∈ range nGrp, grV g) (∑ u ∈ range nAct, w u)
  --> U : ∀ (c : ℕ → ℕ → ℝ), ∑ u ∈ range nAct, (exp (c 0 (grOf u)) * uA u 0 * r u ^ 2 + exp (c 1 (grOf u)) * uA u 2 * ε u ^ 2) ≤ ∑ g ∈ range nGrp, (exp (c 0 g) * grR g + exp (c 1 g) * grE g)
  --> ⊢ … ≤ kdσ (csK cs) * ∑ u ∈ range nAct, w u + csRhs cs (dvK ν 0) Δ + edC cs + |Δ| * edL
  have d : csK cs = 1 ∨ Δ = 0 := by have := C.2; clear * - this; tauto
  have ⟨ρ, X, h, B⟩ := bessel_expl (K := dvK ν 0) (by nice) C.lt d
  --> ρ X : ℕ → ℝ
  --> h : ∀ u < nAll, (∃ δ Q L, Expl (csK cs) u δ Q L (modeErr.km cs u) (modeErr.eY cs u) ∧ X u = Q - 3 * Δ * L.re ∧ if isEx u then ‖uS u (dvK ν 0) - δ‖ ≤ ρ u else δ = 0) ∧ (¬u < nAct → ρ u = 0 ∧ X u = 0)
  --> B : ∑ u ∈ range nAll, (csTh cs u 0 * ‖uS u (dvK ν 0)‖ ^ 2 + (csTh cs u 2 * ρ u ^ 2 + X u)) + (∑ u ∈ range nAct, csTh cs u 5) * Δ ^ 2 ≤ csRhs cs (dvK ν 0) Δ
  have A : _ ≤ ∑ i ∈ range nT, ∑ k ∈ range 4, exp (csL cs k i) * iFD i k := (bessel_dist (K := iGF) (by nice) C.lt).trans <| by
    --> ⊢ ∑ i ∈ range nT, ∑ j ∈ range nL, csDem cs 1 i j * ip2 j (iGF i) ≤ ∑ i ∈ range nT, ∑ k ∈ range 4, exp (csL cs k i) * iFD i k
    pw i; grw [← sum_le_sum fun k h => mul_le_mul_of_nonneg_left (iFD_le hi (mem_range.1 h)) (Real.exp_nonneg _)]; pw j; grw [H.dist cs C.lt i hi j hj]; pw k; /-> i : ℕ;  hi : i < nT;  j : ℕ;  hj : j < nL;  k : ℕ;  hk : k < 4  ⊢ exp (csL cs k i) * iFz i k j * ip2 j (iGF i) ≤ exp (csL cs k i) * (iFz i k j * ip2 j (iGF i)) -/ fld
  --> A : ∑ u ∈ range nAll, csTh cs u 1 * ‖uS u iGF‖ ^ 2 ≤ ∑ i ∈ range nT, ∑ k ∈ range 4, exp (csL cs k i) * iFD i k
  have this {a b : ℝ} (h : a ≤ b) : (if cs = 0 then a else 0) ≤ if cs = 0 then b else 0 := by split; exact h; /-> h✝ : ¬cs = 0  ⊢ 0 ≤ 0 -/ rfl
  grw [edC, edL, ← A, ← B, ← U (csG cs), ← this (trR_le trMul)]; simp only [sum_below H.idx.1]; pw u; rw [uS_dv]
  --> u : ℕ;  hu : u < nAll  ⊢ (long)
  have ⟨⟨δ, Q, L, x, e, h⟩, z⟩ := h u hu
  --> δ : V (aN u);  Q : ℝ;  L : ℂ;  x : Expl (csK cs) u δ Q L (modeErr.km cs u) (modeErr.eY cs u)
  --> e : X u = Q - 3 * Δ * L.re;  h : if isEx u then ‖uS u (dvK ν 0) - δ‖ ≤ ρ u else δ = 0
  --> z : ¬u < nAct → ρ u = 0 ∧ X u = 0  ⊢ (long)
  by_cases l : u < nAct <;> simp only [l, if_true, if_false]; swap
  --> l : ¬u < nAct
  --> ⊢ (uEd (csK cs) ν ν₀ Δ u).re - 0 ≤ kdσ (csK cs) * 0 + (csTh cs u 0 * ‖uS u (fN ν) - uS u iGam‖ ^ 2 + (csTh cs u 2 * ρ u ^ 2 + X u) + 0 * Δ ^ 2) + (dropped cs u + 0 + csTh cs u 1 * ‖uS u iGF‖ ^ 2 + if cs = 0 then 0 else 0) + |Δ| * ((aT u + L0 * ‖aC u‖) * tvF 1 (aN u) ^ 2 * (tvF 1 (aN u) * (1 + aG u)))
  · grw [C.drop hu, ← csTh.nn' one_lt_two]; /-> ⊢ … + dropped cs u + … - 0 ≤ kdσ (csK cs) * 0 + (csTh cs u 0 * ‖uS u (fN ν) - uS u iGam‖ ^ 2 + (csTh cs u 2 * ρ u ^ 2 + X u) + 0 * Δ ^ 2) + (dropped cs u + 0 + 0 * ‖uS u iGF‖ ^ 2 + if cs = 0 then 0 else 0) + |Δ| * ((aT u + L0 * ‖aC u‖) * tvF 1 (aN u) ^ 2 * (tvF 1 (aN u) * (1 + aG u))) -/ simp [z l]
  --> l : u < nAct
  --> ⊢ (uEd (csK cs) ν ν₀ Δ u).re - (uLin (csK cs) ν Δ u).re ≤ kdσ (csK cs) * w u + (csTh cs u 0 * ‖uS u (fN ν) - uS u iGam‖ ^ 2 + (csTh cs u 2 * ρ u ^ 2 + X u) + csTh cs u 5 * Δ ^ 2) + (csTh cs u 6 + (exp (csG cs 0 (grOf u)) * uA u 0 * r u ^ 2 + exp (csG cs 1 (grOf u)) * uA u 2 * ε u ^ 2) + csTh cs u 1 * ‖uS u iGF‖ ^ 2 + if cs = 0 then exp (trMul (aN u)) * trA u * trR u ^ 2 else 0) + |Δ| * 0
  have ⟨T, R, _⟩ := T u l
  --> T : Tau (aN u) u (uTV u) (r u) (ε u) (w u);  R : uA u 0 * r u ^ 2 ≤ grR (grOf u)
  --> right✝ : uA u 2 * ε u ^ 2 ≤ grE (grOf u)
  have := C.active (v := ([‖uS u (fN ν) - uS u iGam‖, ‖uS u iGF‖, ρ u, r u, ε u, if cs = 0 then trR u else |Δ|].getD · 1)) l T x le_rfl (by rw [← uS_F, ← Sm_sub]; rfl) (uS_dv ▸ h) (le_uRm R) rfl rfl
  --> this : (uEd (csK cs) ν ν₀ Δ u - uLin (csK cs) ν Δ u).re ≤ (kdσ (csK cs) * w u + modeErr.form cs u (fun x => [‖uS u (fN ν) - uS u iGam‖, ‖uS u iGF‖, ρ u, r u, ε u, if cs = 0 then trR u else |Δ|].getD x 1) fun x => [‖uS u (fN ν) - uS u iGam‖, ‖uS u iGF‖, ρ u, r u, ε u, if cs = 0 then trR u else |Δ|].getD x 1) + (Q - 3 * Δ * L.re)
  grw [← Complex.sub_re, this, form_le C.lt l, e]; simp [sum_range_succ, show csTh cs u 3 = _ * uA u 0 from rfl, show csTh cs u 4 = _ * uA u 2 from rfl]
  split; subst cs; simp [d.resolve_left (by decide), show csTh 0 u 5 = _ * _ from rfl]; all_goals linarith

end

section -- Case
/-! The five inequalities for the free energy, and the trial measure. -/
variable {cs i j r : ℕ} {Δ m x : ℝ} {ν ν₀ : PM Sv} {μ : SM Sv} {w : ℕ → ℕ → ℝ}

def stiff (w : ℕ → ℕ → ℝ) (ν Δ) := ∑ i ∈ range nT, ∑ j ∈ range nL, w i j * dv ν Δ i j
def vtPs (μ : SM Sv) [Pos μ] := ∑ i ∈ range nT, 3 * tw i * vtP μ i
def vtMs (μ) := ∑ i ∈ range nT, 3 * tw i * vtM μ i
def Lam (y : Par) (ν : PM Sv) := 20 * edgeFE ν.sm (pt (y.v * 20)) - y.lam (edgeFE ν.sm)

theorem traps.le (h : traps r x w) (l : stiff w ν Δ ≤ x * m) (p : ∀ i < nT, ∀ j < nL, 0 ≤ w i j) (j) (o : j < 8) : dSq r ν Δ j ≤ 0.999 * m := by
  grw [← mul_le_mul_iff_right₀ h.1, mul_left_comm, ← l, dSq, stiff]; pw i
  --> i : ℕ;  hi : i < nT  ⊢ x * (rho r j i * dv ν Δ i j) ≤ 0.999 * ∑ j ∈ range nL, w i j * dv ν Δ i j
  grw [← mul_assoc, h.2 j o i hi, ← single_le_sum (fun j h => mul_nonneg (p i hi j (mem_range.1 h)) dv.nn) (mem_range.2 (o.trans (by decide))), mul_assoc]

variable [H : AllOK] [Mass μ]
theorem edge_modes : |y₀.lam (edgeFE ν.sm) + ∑ u ∈ range nAll, ⟪uJ ν u, uTh _ u (uS u (fN ν))⟫.re| ≤ 20 * qEdge ∧ |Lam y₀ ν - ∑ u ∈ range nAll, ⟪uJ ν u, uTD _ u (uS u (fN ν))⟫.re| ≤ 1e-13 := by
  have a := edge_near ν y₀.lam; have b := edge_near ν (.dirac (pt L0)); have c := @lev_lam (fN ν) ν _ 1; have d := @lev_modes (fN ν) ν _ (.dirac (pt L0)) 1
  --> a : |↑y₀.lam (edgeFE ↑ν) + ∑ N ∈ range nL, LevQ ν y₀.lam (fN ν) N| ≤ (↑y₀.lam fun x => 1) * qEdge
  --> b : |↑(SM.dirac (pt L0)) (edgeFE ↑ν) + ∑ N ∈ range nL, LevQ ν (SM.dirac (pt L0)) (fN ν) N| ≤ (↑(SM.dirac (pt L0)) fun x => 1) * qEdge
  --> c : ∑ N ∈ range nL, 1 N * LevQ ν y₀.lam (fN ν) N = ∑ u ∈ range nAll, 1 (aN u) * ⟪uJ ν u, (uTh (aN u) u) (uS u (fN ν))⟫.re
  --> d : ∑ N ∈ range nL, 1 N * LevQ ν (SM.dirac (pt L0)) (fN ν) N = ∑ u ∈ range nAll, 1 (aN u) * (aK u * (↑y0 * KL (SM.dirac (pt L0)) (aKa u) (uS u (fN ν)) ((uOp ν u) ((uOp ν u) s0)))).re
  simp only [Pi.one_apply, one_mul, Par.lam_const, mul_one, SM.dirac_apply] at a b c d; rw [c] at a; rw [d] at b
  --> a : |↑y₀.lam (edgeFE ↑ν) + ∑ x ∈ range nAll, ⟪uJ ν x, (uTh (aN x) x) (uS x (fN ν))⟫.re| ≤ 20 * qEdge
  --> b : |edgeFE (↑ν) (pt L0) + ∑ x ∈ range nAll, (aK x * (↑y0 * KL (SM.dirac (pt L0)) (aKa x) (uS x (fN ν)) ((uOp ν x) ((uOp ν x) s0)))).re| ≤ qEdge
  --> c : ∑ x ∈ range nL, LevQ ν y₀.lam (fN ν) x = ∑ x ∈ range nAll, ⟪uJ ν x, (uTh (aN x) x) (uS x (fN ν))⟫.re
  --> d : ∑ x ∈ range nL, LevQ ν (SM.dirac (pt L0)) (fN ν) x = ∑ x ∈ range nAll, (aK x * (↑y0 * KL (SM.dirac (pt L0)) (aKa x) (uS x (fN ν)) ((uOp ν x) ((uOp ν x) s0)))).re
  refine ⟨a, (((le_refl ‖(20 : ℝ)‖).nmul b).nsub a).neq ?_ |>.trans (by grw [qEdge, H.well.2.2.1, H.log 0 two_pos]; /-> ⊢ ‖20‖ * (1e-16 + 12.4 * 1e-17) + 20 * (1e-16 + 12.4 * 1e-17) ≤ 1e-13 -/ norm_num)⟩
  --> ⊢ … = 20 * (edgeFE (↑ν) (pt L0) + ∑ x ∈ range nAll, (aK x * (↑y0 * KL (SM.dirac (pt L0)) (aKa x) (uS x (fN ν)) ((uOp ν x) ((uOp ν x) s0)))).re) - (↑y₀.lam (edgeFE ↑ν) + ∑ x ∈ range nAll, ⟪uJ ν x, (uTh (aN x) x) (uS x (fN ν))⟫.re)
  rw [Lam, show y₀.v * 20 = L0 by simp [y₀, y0], mul_add, add_sub_add_comm, sub_eq_add_neg]; congr 1; pw u
  --> u : ℕ;  hu : u < nAll
  --> ⊢ -… = 20 * (aK u * (↑y0 * KL (SM.dirac (pt L0)) (aKa u) (uS u (fN ν)) ((uOp ν u) ((uOp ν u) s0)))).re - ⟪uJ ν u, (uTh (aN u) u) (uS u (fN ν))⟫.re
  rw [← Complex.neg_re, ← Complex.re_ofReal_mul, ← Complex.sub_re]; congr 1; /-> ⊢ -… = ↑20 * … - … -/ lin [uTD, KL, SM.C, SM.dirac_apply, Complex.eta, pt_l L0.pos.le, aC, y0]

theorem vtPs_eq : vtPs μ = 3 * (vertQ μ - ∑ u ∈ range nAct, ⟪uWH _ u 1, uS u (fN (Tv μ))⟫.re - ∑ i ∈ range nT, tw i * iVv i) := by rw [← duality, vtPs, vertQ, nodeE]; pw i; /-> i : ℕ;  hi : i < nT  ⊢ 3 * tw i * vtP μ i = 3 * ((tw i * ↑(poi (tdx (tt i))) fun ξ => 1 - exp (gP μ ξ) + exp (gP μ ξ) * gP μ ξ) - tw i * fock (tt i) (fN (Tv μ) i) (ik i 11) - tw i * iVv i) -/ fld [vtP]
theorem vt_cross (e : μ ≡ Te y₀ ν₀.sm ν₀.sm) : |vtPs μ + vtMs μ - 3 * (∑ u ∈ range nAll, ⟪uJ ν₀ u, uTh _ u (uS u (fN (Tv μ)) - uS u iGam)⟫.re -
    ∑ u ∈ range nAct, ⟪uWH _ u 1, uS u (fN (Tv μ)) - uS u iGam⟫.re)| ≤ 120 * qErr := by
  have g (ξ) : gP (TeL ν₀ y₀.lam) ξ = gP μ ξ := e.symm.eq
  have c (K) := @lev_lam K ν₀ _ 1; simp only [Pi.one_apply, one_mul] at c
  --> c : ∀ (K : ℕ → List Pt → ℝ), ∑ x ∈ range nL, LevQ ν₀ y₀.lam K x = ∑ x ∈ range nAll, ⟪uJ ν₀ x, (uTh (aN x) x) (uS x K)⟫.re
  refine ((le_refl ‖(3 : ℝ)‖).nmul (LE.le.nsub (E := ℝ) ((Krns.f (Tv μ)).total ν₀ y₀.lam) (Krns.G.total ν₀ y₀.lam))).nto ?_ (by simp; /-> ⊢ 3 * (20 * qErr + 20 * qErr) = 120 * qErr -/ ring)
  --> ⊢ … = 3 * ((nodeE fun i ξ => fP (↑(Tv μ)) ξ * gP (TeL ν₀ y₀.lam) ξ) - ∑ N ∈ range nL, LevQ ν₀ y₀.lam (fN (Tv μ)) N - ((nodeE fun i ξ => iFt i ξ * gP (TeL ν₀ y₀.lam) ξ) - ∑ N ∈ range nL, LevQ ν₀ y₀.lam iGam N))
  nsimp [map_sub, inner_sub_right, Complex.sub_re, sum_sub_distrib, ← duality, c, g, fP_Tv]; rw [sub_sub_sub_comm (nodeE _), mul_sub, mul_sub _ (nodeE _ - _), sub_sub_eq_add_sub]
  congr 1; unfold vtPs vtMs nodeE; pw i; /-> i : ℕ;  hi : i < nT  ⊢ 3 * tw i * vtP μ i + 3 * tw i * vtM μ i + 3 * (tw i * fock (tt i) (fN (Tv μ) i) (ik i 11) - tw i * fock (tt i) (iGam i) (ik i 11)) = 3 * (tw i * ↑(poi (tdx (tt i))) ((fun i ξ => exp (gP μ ξ) * gP μ ξ) i) - tw i * ↑(poi (tdx (tt i))) ((fun i ξ => iFt i ξ * gP μ ξ) i)) -/ fld [vtP, vtM, SM.e_add]

theorem stiff_nn (o : cs < 5) : ∀ i < nT, ∀ j < nL, 0 ≤ csSl cs i j := fun i h => (H.slack cs o i h).2
theorem Case.verts (C : Case cs (Tv μ) ν₀ Δ) : stiff (csSl cs) (Tv μ) Δ + (csRhs cs (dvK (Tv μ) 0) Δ - edD cs * Δ ^ 2) + vtD * Δ ^ 2 + Δ * ∑ i ∈ range nT, 3 * tw i * iZt i * (iGam i [] - iAv i) ≤
    kdσ (csK cs) * vtPs μ + kdX (csK cs) * (vtPs μ + vtMs μ) + csMix cs vtC := by
  simp only [csRhs, add_sub_cancel_right, stiff, vtD, vtPs, vtMs, csMix, vtC]; pw i
  --> i : ℕ;  hi : i < nT  ⊢ (long)
  have S : ∑ j ∈ range nL, csSl cs i j * dv (Tv μ) Δ i j + ∑ j ∈ range nL, csDem cs 0 i j * ip2 j (dvK (Tv μ) 0 i) ≤
      csMix cs (∑ j ∈ range nL, iStf · i j * dv (Tv μ) Δ i j) + ∑ j ∈ range nL, dlt j 0 * (iSp i * (Δ * iXi i * (2 * dvK (Tv μ) 0 i [] - Δ * iXi i))) := by
    unfold csMix; pw j; rw [← mul_assoc 3, ← mul_assoc 4, ← add_mul, ← ite_mul, csSl, sub_mul, sub_add, sub_eq_add_neg]; apply add_le_add_right; split_ifs with h
    --> j : ℕ;  hj : j < nL;  h : j = 0 ∧ csK cs = 1  ⊢ -(iSp i * dv (Tv μ) Δ i j - …) ≤ …
    · grw [h.1, (H.slack cs C.lt i hi).1.neg_resolve_left h.2]; simp [dv, ip2, ip_zero, dvK, dlt]; /-> ⊢ iSp i * ((fN (Tv μ) i [] - iGam i []) * (fN (Tv μ) i [] - iGam i [])) ≤ iSp i * (Δ * iXi i * (2 * (fN (Tv μ) i [] - iGam i []) - Δ * iXi i)) + iSp i * ((fN (Tv μ) i [] - iGam i [] - Δ * iXi i) * (fN (Tv μ) i [] - iGam i [] - Δ * iXi i)) -/ linarith
    --> j : ℕ;  hj : j < nL;  h : ¬(j = 0 ∧ csK cs = 1)  ⊢ -(csDem cs 0 i j * dv (Tv μ) Δ i j - …) ≤ …
    obtain e | e : j ≠ 0 ∨ Δ = 0 := by have := C.2; clear * - this h; /-> this : cs = 0 ∧ Δ = 0 ∧ Trial ν₀ ∨ csK cs = 1 ∧ (cs = 3 ∨ Δ = 0) ∨ csK cs = 2 ∧ Δ = 0 ∧ Tv μ = ν₀ -/ tauto
    all_goals simp [dv, ip2, ip, iid, dvK, dlt, e]
  simp only [dlt, boole_mul, sum_ite_eq', mem_range, show 0 < nL by decide, if_true] at S
  --> S : … ≤ … + iSp i * …  ⊢ (long)
  have P (s Δ o d) := vtP_ge (s := s) (Δ := Δ) C.1 hi o d; have P0 := P 0 0 (by simp) (by norm_num [dMax]); have M (s o) := vtM_ge (s := s) C.1 hi o
  --> P : ∀ (s : ℕ) (Δ : ℝ), s = 2 ∧ 1 = 1 ∨ s = 0 ∧ Δ = 0 → |Δ| ≤ dMax → ∑ j ∈ range nL, iStf s i j * dv (Tv μ) Δ i j ≤ 1 * (3 * tw i * (vtP μ i + iPen s i + 1 * iLam s * iRR i - Δ * iZt i * (fN (Tv μ) i [] - iAv i) + (Δ * iZt i) ^ 2 * iQ2 i))
  --> P0 : ∑ j ∈ range nL, iStf 0 i j * dv (Tv μ) 0 i j ≤ 1 * (3 * tw i * (vtP μ i + iPen 0 i + 1 * iLam 0 * iRR i - 0 * iZt i * (fN (Tv μ) i [] - iAv i) + (0 * iZt i) ^ 2 * iQ2 i))
  --> M : ∀ (s : ℕ), s < 4 ∧ s % 2 = 1 → ∑ j ∈ range nL, iStf s i j * dv (Tv μ) 0 i j ≤ 1 * (3 * tw i * (vtM μ i + iPen s i))
  --> ⊢ (long)
  obtain rfl | ⟨rfl, rfl | rfl | rfl | rfl⟩ : cs = 3 ∨ Δ = 0 ∧ (cs = 0 ∨ cs = 1 ∨ cs = 2 ∨ cs = 4) := by have := C.2; clear * - this; grind [csK]
  map_tacs [have := P 2 Δ (by simp) C.1.1.2.1; have := add_le_add (nsmul_le_nsmul_right P0 3) (nsmul_le_nsmul_right (M 1 (by simp)) 4); have := P0; have := M 1 (by simp); have := M 3 (by simp)]
  --> this : ∑ j ∈ range nL, iStf 2 i j * dv (Tv μ) Δ i j ≤ 1 * (3 * tw i * (vtP μ i + iPen 2 i + 1 * iLam 2 * iRR i - Δ * iZt i * (fN (Tv μ) i [] - iAv i) + (Δ * iZt i) ^ 2 * iQ2 i))
  --> ⊢ (long)
  all_goals linear_combination (norm := (apply le_of_eq; simp [csMix, csK, kdσ, kdX, iH0, dvK.eq_1]; ring)) S + this

theorem Case.main (C : Case cs (Tv μ) ν₀ Δ) (e : csK cs = 1 ∨ μ ≡ Te y₀ ν₀.sm ν₀.sm) :
    stiff (csSl cs) (Tv μ) Δ + (vtD - edD cs - 0.0005) * Δ ^ 2 ≤ kdσ (csK cs) * (Phi y₀ μ - phiC.re) + Δ * (Lam y₀ (Tv μ) - phiC.re) + gapC cs := by
  have ⟨w, W, A⟩ := C.edges
  --> w : ℝ;  W : Enc (∑ g ∈ range nGrp, grV g) w
  --> A : ∑ u ∈ range nAll, (uEd (csK cs) (Tv μ) ν₀ Δ u).re - ∑ u ∈ range nAct, (uLin (csK cs) (Tv μ) Δ u).re ≤ kdσ (csK cs) * w + csRhs cs (dvK (Tv μ) 0) Δ + edC cs + |Δ| * edL
  have F : Enc totFW (∑ u ∈ range nAct, ⟪uWH (aN u) u 1, uV _ u 0⟫.re) := (Enc.sum fun i h => ((H.moms i h).2.2.2.1.plain h).cmul _).eq (by rw [duality]; /-> ⊢ ∑ u ∈ range nAct, ⟪uWH (aN u) u 1, uS u fun i => ik i 10⟫.re = ∑ u ∈ range nAct, ⟪uWH (aN u) u 1, uV (aN u) u 0⟫.re -/ simp only [uS_F])
  --> F : Enc totFW (∑ u ∈ range nAct, ⟪uWH (aN u) u 1, uV (aN u) u 0⟫.re)
  have P : Enc phiC _ := (((Enc.sum fun i h => (iV0.enc h).cmul _).add F).cmul 3).sub ((Enc.sum fun _ => uT0.enc).add W)
  --> P : Enc phiC (3 * (∑ i ∈ range nT, tw i * iVv i + ∑ u ∈ range nAct, ⟪uWH (aN u) u 1, uV (aN u) u 0⟫.re) - (∑ i ∈ range nAct, (uTv i).re + w))
  have L : Enc (lamC + vtL) _ := (F.sub ((Enc.sum fun _ h => (uIp.enc h 0 10).2).cmul _)).add (.sum fun i h => (Enc.real _).mul ((iG0.enc h).sub (iA.enc h)))
  --> L : Enc (lamC + vtL) (∑ u ∈ range nAct, ⟪uWH (aN u) u 1, uV (aN u) u 0⟫.re - L0 * ∑ i ∈ range nAct, (uI i 10 0).re + ∑ i ∈ range nT, 3 * tw i * iZt i * (iGam i [] - iAv i))
  have ⟨a, b⟩ := @edge_modes (Tv μ) _
  --> a : |↑y₀.lam (edgeFE ↑(Tv μ)) + ∑ u ∈ range nAll, ⟪uJ (Tv μ) u, (uTh (aN u) u) (uS u (fN (Tv μ)))⟫.re| ≤ 20 * qEdge
  --> b : |Lam y₀ (Tv μ) - ∑ u ∈ range nAll, ⟪uJ (Tv μ) u, (uTD (aN u) u) (uS u (fN (Tv μ)))⟫.re| ≤ 1e-13
  have S {x r} (h : |x| ≤ r) : -r ≤ kdσ (csK cs) * x := by have := abs_le.1 h; unfold kdσ; /-> this : -r ≤ x ∧ x ≤ r  ⊢ -r ≤ (if csK cs = 1 then 1 else -1) * x -/ split <;> linarith
  have X {x r} (h : μ.Eqv (Te y₀ ν₀.sm ν₀.sm) → |x| ≤ r) : kdX (csK cs) * x ≤ kdX (csK cs) * r := by rcases e with e | e; simp [e, kdX]; /-> e : μ ≡ Te y₀ ↑ν₀ ↑ν₀ -/ grw [le_of_abs_le (h e)]
  have D {x y r} (h : |x| ≤ r) (k : |y| ≤ 1e-13) : |Δ| * edL ≤ Δ * (x + y) + 0.0005 * Δ ^ 2 + if cs = 3 then 500 * (r + edL + 1e-13) ^ 2 else 0 := by
    split_ifs with e; grw [← neg_abs_le (Δ * _), abs_mul, abs_add_le, h, k, ← sq_abs]; /-> e : cs = 3  ⊢ |Δ| * edL ≤ -(|Δ| * (r + 1e-13)) + 5e-4 * |Δ| ^ 2 + 500 * (r + edL + 1e-13) ^ 2 -/ lc 500 * sq_nonneg (r + edL + 1e-13 - |Δ| / 1000)
    --> e : ¬cs = 3  ⊢ |Δ| * edL ≤ Δ * (x + y) + 5e-4 * Δ ^ 2 + 0
    simp [show Δ = 0 by have := C.2; clear * - this e; tauto]
  have Y (u) : ⟪uY (aN u) u, uV _ u 0⟫ = ⟪uWH (aN u) u 1, uV _ u 0⟫ - L0 * uI u 10 0 := by lin [uY, uI, uV_ten]
  --> Y : ∀ (u : ℕ), ⟪uY (aN u) u, uV (aN u) u 0⟫ = ⟪uWH (aN u) u 1, uV (aN u) u 0⟫ - ↑L0 * uI u 10 0
  lcf [gapC, Phi, qEdge, uEd, uLin, Y, Complex.add_re, Complex.sub_re, mul_assoc (3 : ℂ), show (3 : ℂ) = (3 : ℝ) from rfl, ← Complex.ofReal_mul, Complex.re_ofReal_mul, sum_add_distrib, sum_sub_distrib, ← mul_sum, inner_sub_right, vtPs_eq]
    A + C.verts + S P + S a + 3 * S (vert_near μ) + X vt_cross + D (L.sub (.real phiC.re)).abs b

theorem Trial.cross (T : Trial ν₀) (z : ∀ u, V (aN u)) (m) (_ : 0 < m) : 3 * (∑ u ∈ range nAll, ⟪uJ ν₀ u, uTh _ u (z u)⟫.re - ∑ u ∈ range nAct, ⟪uWH _ u 1, z u⟫.re) ≤
    (∑ u ∈ range nAll, csTh 0 u 0 * ‖z u‖ ^ 2) / m + m * trC := by
  grw [trC, ← trR_le]; simp only [sum_below H.idx.1]; pw u; have := csTh.pos (cs := 0) hu (by simp)
  --> u : ℕ;  hu : u < nAll;  this : 0 < csTh 0 u 0
  --> ⊢ 3 * (⟪uJ ν₀ u, (uTh (aN u) u) (z u)⟫.re - if u < nAct then ⟪uWH (aN u) u 1, z u⟫.re else 0) ≤ csTh 0 u 0 * ‖z u‖ ^ 2 / m + m * ((3 * if u < nAct then trK u * (trE u + uRm u) + uE1 u (uRm u) (uEm u) 1 + uN u 6 else aT u * trB (aN u) ^ 2) ^ 2 / (2 * csTh 0 u 0) + if u < nAct then exp (trMul (aN u)) * trA u * trR u ^ 2 else 0)
  have Y {x : ℂ} (a b) (h : ‖x‖ ≤ (a + b) * ‖z u‖) : 3 * x.re ≤ csTh 0 u 0 * ‖z u‖ ^ 2 / m + m * ((3 * a) ^ 2 / (2 * csTh 0 u 0) + (3 * b) ^ 2 / (2 * csTh 0 u 0)) := by
    lcf 3 * le_of_abs_le h.nre + (sq_nonneg (csTh 0 u 0 * ‖z u‖ / m - 3 * a) + sq_nonneg (csTh 0 u 0 * ‖z u‖ / m - 3 * b)) * m / (2 * csTh 0 u 0)
  have d := le_refl ‖z u‖; split_ifs with l; swap
  --> d : ‖z u‖ ≤ ‖z u‖;  l : ¬u < nAct
  --> ⊢ 3 * (⟪uJ ν₀ u, (uTh (aN u) u) (z u)⟫.re - 0) ≤ csTh 0 u 0 * ‖z u‖ ^ 2 / m + m * ((3 * (aT u * trB (aN u) ^ 2)) ^ 2 / (2 * csTh 0 u 0) + 0)
  · simpa using Y (aT u * trB (aN u) ^ 2) 0 (((T.op u).sq.ndot (d.nop .uTh)).nto rfl (by ring))
  --> d : ‖z u‖ ≤ ‖z u‖;  l : u < nAct
  --> ⊢ 3 * (⟪uJ ν₀ u, (uTh (aN u) u) (z u)⟫.re - ⟪uWH (aN u) u 1, z u⟫.re) ≤ csTh 0 u 0 * ‖z u‖ ^ 2 / m + m * ((3 * (… + uN u 6)) ^ 2 / (2 * csTh 0 u 0) + …)
  obtain ⟨_, _, _, t, -⟩ := exists_tau; obtain ⟨⟨τ, t, r, e, -⟩, r', e'⟩ := t u l; have r : ‖τ s0 - _‖ ≤ uRm u := r.trans_le (le_uRm r')
  --> w✝² w✝¹ w✝ : ℕ → ℝ
  --> t✝ : ∀ u < nAct, Tau (aN u) u (uTV u) (w✝² u) (w✝¹ u) (w✝ u) ∧ uA u 0 * w✝² u ^ 2 ≤ grR (grOf u) ∧ uA u 2 * w✝¹ u ^ 2 ≤ grE (grOf u)
  --> τ : Op (aN u);  t : TV τ (uTV u);  r✝ : ‖side τ 0 - uV (aN u) u 6‖ = w✝² u
  --> e : ‖side τ 2 - uV (aN u) u 8‖ = w✝¹ u;  r' : uA u 0 * w✝² u ^ 2 ≤ grR (grOf u)
  --> e' : uA u 2 * w✝¹ u ^ 2 ≤ grE (grOf u);  r : ‖τ s0 - uV (aN u) u 6‖ ≤ uRm u
  refine (Y (x := _ - _) (trK u * (trE u + uRm u) + uE1 u (uRm u) (uEm u) 1 + uN u 6) (trK u * trR u) <| (T.op u).sq_sub t ((T.2 u l).ntri r.nrev) |>.ndot (d.nop .uTh)
    |>.nadd ((linearise (ε := uEm u) l t r (e.trans_le (le_uRm e'))).2.1 d).2 |>.nto (by lin [uJ]) (by lin [trK])).trans ?_
  --> ⊢ csTh 0 u 0 * ‖z u‖ ^ 2 / m + m * (… + (3 * (trK u * trR u)) ^ 2 / (2 * csTh 0 u 0)) ≤ csTh 0 u 0 * ‖z u‖ ^ 2 / m + m * ((3 * (trK u * (trE u + uRm u) + uE1 u (uRm u) (uEm u) 1 + uN u 6)) ^ 2 / (2 * csTh 0 u 0) + …)
  gcongr; obtain h | h := H.boot.1 u l; simp [trR, h]; grw [← mul_assoc, mul_pow, h, show csTh 0 u 5 = _ * _ from rfl]; /-> h : (3 * trK u) ^ 2 ≤ 2 * csTh 0 u 0 * csTh 0 u 5  ⊢ 2 * csTh 0 u 0 * (exp (trMul (aN u)) * trA u) * trR u ^ 2 / (2 * csTh 0 u 0) ≤ … -/ fld

theorem Trial.reg (T : Trial ν₀) (e : μ ≡ Te y₀ ν₀.sm ν₀.sm) : Reg 0 (Tv μ) 0 1 := by
  have ⟨j, l, J⟩ := exists_max_image (range 8) (dSq 0 (Tv μ) 0) (by simp); simp at l J
  --> j : ℕ;  l : j < 8;  J : ∀ x' < 8, dSq 0 (Tv μ) 0 x' ≤ dSq 0 (Tv μ) 0 j
  have z : |0| ≤ dMax := by norm_num [dMax]
  refine ⟨⟨by simp, z, le_rfl⟩, fun k h => (J k h).trans (not_lt.1 fun h => ?_)⟩
  --> k : ℕ;  h✝ : k < 8;  h : 1 ^ 2 < dSq 0 (Tv μ) 0 j  ⊢ False
  obtain ⟨m, o, M⟩ : ∃ m, 1 ≤ m ∧ m ^ 2 = dSq 0 (Tv μ) 0 j := ⟨_, Real.le_sqrt_of_sq_le h.le, Real.sq_sqrt (by nice)⟩
  have R : Reg 0 (Tv μ) 0 m := ⟨⟨by simp, z, o⟩, M ▸ J⟩
  have A : stiff (iStf 0) (Tv μ) 0 + stiff (iStf 1) (Tv μ) 0 ≤ m * (vtPs μ + vtMs μ + m * (vtC 0 + vtC 1)) := by
    unfold stiff vtPs vtMs vtC; pw i
    --> i : ℕ;  hi : i < nT
    --> ⊢ ∑ j ∈ range nL, iStf 0 i j * dv (Tv μ) 0 i j + ∑ j ∈ range nL, iStf 1 i j * dv (Tv μ) 0 i j ≤ m * (3 * tw i * vtP μ i + 3 * tw i * vtM μ i + m * (3 * tw i * (iPen 0 i + if 0 % 2 = 1 then 0 else iLam 0 * iRR i) + 3 * tw i * (iPen 1 i + if 1 % 2 = 1 then 0 else iLam 1 * iRR i)))
    have P (s) : iPen s i ≤ m * iPen s i := le_mul_of_one_le_left (by simpa using iPen_le hi s 0 0 50 (by norm_num)) o
    grw [vtP_ge R hi (by simp) z, vtM_ge R hi (by simp), P 0, P 1]; simp; /-> ⊢ m * (3 * tw i * (vtP μ i + m * iPen 0 i + m * iLam 0 * iRR i)) + m * (3 * tw i * (vtM μ i + m * iPen 1 i)) ≤ m * (… + m * (3 * tw i * (iPen 0 i + iLam 0 * iRR i) + 3 * tw i * iPen 1 i)) -/ linarith
  have B := (bessel_dev (cs := 0) (K := dvK (Tv μ) 0) (by nice) (by simp) (.inr rfl)).trans' (le_add_of_nonneg_right (by nice))
  --> B : ∑ u ∈ range nAll, csTh 0 u 0 * ‖uS u (dvK (Tv μ) 0)‖ ^ 2 ≤ ∑ i ∈ range nT, ∑ j ∈ range nL, csDem 0 0 i j * ip2 j (dvK (Tv μ) 0 i) + 0 * (comb pfH (dvK (Tv μ) 0) [] + exH (nCo + 1) * 0)
  have C : stiff (csDem 0 0) (Tv μ) 0 ≤ 3 * stiff (iStf 0) (Tv μ) 0 + 6 * stiff (iStf 1) (Tv μ) 0 := by
    unfold stiff; pw i j; have := ((R.gain (s := 1) (by simp) hi).1 j).1; have : 0 ≤ iStf 1 i j := mul_nonneg (by nice) this
    --> l : j✝ < 8;  J : ∀ x' < 8, dSq 0 (Tv μ) 0 x' ≤ dSq 0 (Tv μ) 0 j✝;  h : 1 ^ 2 < dSq 0 (Tv μ) 0 j✝
    --> M : m ^ 2 = dSq 0 (Tv μ) 0 j✝;  i : ℕ;  hi : i < nT;  hj : j < nL
    --> ⊢ csDem 0 0 i j * dv (Tv μ) 0 i j ≤ 3 * (iStf 0 i j * dv (Tv μ) 0 i j) + 6 * (iStf 1 i j * dv (Tv μ) 0 i j)
    lcf [csSl, csMix, if_true, show csK 0 ≠ 1 by decide, and_false, if_false] mul_nonneg (stiff_nn (cs := 0) (by simp) i hi j hj) (@dv.nn i j 0 (Tv μ)) + 2 * mul_nonneg this (@dv.nn i j 0 (Tv μ))
  have := H.boot.2.le (ν := Tv μ) (Δ := 0) (m := m ^ 2) ?_ (fun i a j b => (stiff_nn (cs := 1) (by simp) i a j b).trans (sub_le_self _ (by have := (H.tilt i a).2.1; nice))) j l; /-> this : dSq 0 (Tv μ) 0 j ≤ 0.999 * m ^ 2 -/ linarith
  --> ⊢ stiff (iStf 0) (Tv μ) 0 ≤ (12 * trC + 2 * (vtC 0 + vtC 1) + 1e-13) * m ^ 2
  lcf [stiff, dv, uS_dv] 2 * A + 2 * m * (le_of_abs_le (vt_cross e) + 120 * H.well.2.2.1 + 5e-14 * o + 3.8e-14 * (zero_le_one' ℝ) + T.cross (fun u => uS u (fN (Tv μ)) - uS u iGam) (6 * m) (by nice)) + (B + C) / 3

end

section -- Crit
/-! Critical points of the free energy. -/
open MeasureTheory
variable {T : Type} [TopologicalSpace T] {y : Par} {ν : PM Sv} {P : PM Sv} {a b c : SM Sv} {t v q : ℝ} {l l' : Pt} {r j : ℕ}

theorem SM.Eqv.of_fP (p : 0 < t) (h : poi (tdx t) (fP (a - b) · ^ 2) ≤ 0) : a ≡ b := by
  refine .of_family (fun f => ∃ g : Polynomial ℝ, f = fun F : Sv => exp (-(t * (F (g.eval ·.v) - g.eval 1)))) (by rintro _ ⟨_, rfl⟩; nice) ⟨0, by simp⟩
    (by rintro _ _ ⟨f, rfl⟩ ⟨g, rfl⟩; use f + g; ext; simp [← Real.exp_add]; ring) (fun F G h => PM.ext_poly fun g => by simpa [p.ne'] using h _ ⟨g, rfl⟩) ?_
  --> ⊢ ∀ (f : Sv → ℝ), (∃ g, f = fun F => exp (-(t * ((↑↑F fun x => Polynomial.eval x.v g) - Polynomial.eval 1 g)))) → ↑a f = ↑b f
  rintro _ ⟨g, rfl⟩; simp only [← PM.poly_eq]; generalize g.derivative = g
  --> g✝ g : Polynomial ℝ
  --> ⊢ (↑a fun F => exp (-(t * ↑leb fun x => PM.S F x * Polynomial.eval x.v g))) = ↑b fun F => exp (-(t * ↑leb fun x => PM.S F x * Polynomial.eval x.v g))
  let k (ξ) := exp (-tdx t (g.eval ·.v - 1)) * chr (g.eval <| Pt.v ·) ξ
  have : poi (tdx t) (fun ξ => (a - b) fun F => k ξ * chr (1 - F.S ·) ξ) ^ 2 ≤ poi (tdx t) (k · ^ 2) * 0 := sq_le_of_quad fun s => by
    --> s : ℝ
    --> ⊢ (2 * s * ↑(poi (tdx t)) fun ξ => ↑(a - b) fun F => k ξ * chr (fun x => 1 - PM.S F x) ξ) ≤ (s ^ 2 * ↑(poi (tdx t)) fun x => k x ^ 2) + 0
    grw [← h, ← SM.e_cmul, ← SM.e_cmul, ← SM.e_add]; /-> ⊢ (↑(poi (tdx t)) fun x => 2 * s * ↑(a - b) fun F => k x * chr (fun x => 1 - PM.S F x) x) ≤ ↑(poi (tdx t)) fun x => s ^ 2 * k x ^ 2 + fP (a - b) x ^ 2 -/ exact poi_le _ fun ξ => by lcf [SM.e_cmul, fP] sq_nonneg (s * k ξ - fP (a - b) ξ)
  rw [mul_zero, sq_nonpos_iff, poi_swap _ _] at this; refine sub_eq_zero.1 (.trans (SM.congr (a - b) fun F => ?_) this)
  --> this : (↑(a - b) fun w => ↑(poi (tdx t)) fun ξ => k ξ * chr (fun x => 1 - PM.S w x) ξ) = 0;  F : Sv
  --> ⊢ … = ↑(poi (tdx t)) fun ξ => k ξ * chr (fun x => 1 - PM.S F x) ξ
  nsimp [k, mul_assoc, chr_mul, poi_ec, tdx_leb]; congr 1; pw x; /-> x : Pt  ⊢ -(t * (PM.S F x * Polynomial.eval x.v g)) = -(t * (Polynomial.eval x.v g - 1)) + t * (Polynomial.eval x.v g * (1 - PM.S F x) - 1) -/ ring

theorem HasInt.ex {f} (h : HasInt f v) (p : 0 ≤ v) : ∃ t, 0 < t ∧ 0 ≤ f t := by
  by_contra! k; have := setIntegral_pos_iff_support_of_nonneg_ae (ae_pos fun t p => neg_nonneg.2 (k t p).le) h.int.neg
  --> k : ∀ (t : ℝ), 0 < t → f t < 0
  --> this : 0 < ∫ (x : ℝ) in Set.Ioi 0, -f x ↔ 0 < volume ((Function.support fun t => -f t) ∩ Set.Ioi 0)
  --> ⊢ False
  simp [Set.inter_eq_right.2 (show .Ioi 0 ⊆ f.support from (k · · |>.ne)), integral_neg, h.eq, p.not_gt] at this

theorem eqv_of_slope {a b : SM Sv} [A : Mass a] [B : Mass b] (h : 0 ≤ Tv b fun F => (a - b) fun G => (a - b) fun H => log (F * G * H).Z) : a ≡ b := by
  have z (c) : (a - b) (fun _ => c) = 0 := by rw [SM.e_const']; /-> ⊢ (c * ↑(a - b) fun x => 1) = 0 -/ simp [A.eq, B.eq]
  --> z : ∀ (c : ℝ), (↑(a - b) fun x => c) = 0
  have ⟨t, p, h⟩ := (((Tv b).sm.prod ((a - b).prod (a - b))).hasInt_log fun p => (p.1 * p.2.1 * p.2.2).Z).ex h
  --> t : ℝ;  p : 0 < t
  --> h : 0 ≤ ↑((↑(Tv b)).prod ((a - b).prod (a - b))) fun x => (exp (-t) - exp (-(t * PM.Z (x.1 * x.2.1 * x.2.2)))) / t
  have e (F : Sv) : exp (-(t * F.Z)) = exp (-t) * poi (tdx t) fun ξ => chr (1 - F.S ·) ξ := by nsimp [poi_chr, tdx_leb]; simp [PM.leb_S, ← Real.exp_add]; /-> ⊢ -(t * PM.Z F) = -t + t * (1 - PM.Z F) -/ ring
  refine .of_fP p (nonpos_of_mul_nonpos_right ?_ (Real.exp_pos (-20))); generalize a - b = D at z h ⊢
  --> D : SM Sv;  z : ∀ (c : ℝ), (↑D fun x => c) = 0
  --> h : 0 ≤ ↑((↑(Tv b)).prod (D.prod D)) fun x => (exp (-t) - exp (-(t * PM.Z (x.1 * x.2.1 * x.2.2)))) / t
  --> ⊢ (exp (-20) * ↑(poi (tdx t)) fun x => fP D x ^ 2) ≤ 0
  simp only [SM.e_div, SM.e_sub, e, SM.e_cmul] at h; rw [← poi_swap _ _, le_div_iff₀ p] at h; simp [z, PM.S_mul, ← chr_mul] at h
  --> h : (exp (-t) * ↑(poi (tdx t)) fun l => ((↑↑(Tv b) fun x => chr (fun x_1 => 1 - PM.S x x_1) l) * ↑D fun x => chr (fun x_1 => 1 - PM.S x x_1) l) * ↑D fun x => chr (fun x_1 => 1 - PM.S x x_1) l) ≤ 0
  grw [← nonpos_of_mul_nonpos_right h (by nice), ← SM.e_cmul]; refine poi_le _ fun ξ => ?_
  --> ξ : List Pt
  --> ⊢ exp (-20) * fP D ξ ^ 2 ≤ ((↑↑(Tv b) fun x => chr (fun x_1 => 1 - PM.S x x_1) ξ) * ↑D fun x => chr (fun x_1 => 1 - PM.S x x_1) ξ) * ↑D fun x => chr (fun x_1 => 1 - PM.S x x_1) ξ
  grw [(@gP_mem b _ ξ).1, ← fP_Tv]; /-> ⊢ fP (↑(Tv b)) ξ * fP D ξ ^ 2 ≤ … -/ fld [fP]

def PM.big (P : PM Sv) := (20 : ℝ) • P.sm
instance : Mass P.big := { toPos := SM.pos_smul _ _, eq := by simp [PM.big] }
instance : Mass (Te y ν.sm ν.sm) := ⟨by simp [Te_apply]⟩
theorem exists_big (a) [A : Mass a] : ∃ P : PM Sv, P.big ≡ a :=
  have : Prob ((20⁻¹ : ℝ) • a) := { toPos := SM.pos_smul _ _, one := by simp [A.eq] }
  ⟨.of ((20⁻¹ : ℝ) • a), ⟨fun f n => by simp [PM.big, PM.of_apply _ n]⟩⟩

theorem Par.lam_pt (y : Par) (f) : y.lam f = 20 * unif fun u => f (pt (y.v * (20 * u))) := by unfold Par.lam pt; /-> ⊢ ↑(20 • unif.map (fun u => y.lift (20 * ↑u)) ⋯) f = 20 * ↑unif fun u => f (Pt.of (exp (y.v * (20 * ↑u)))) -/ rfl
theorem Phi.cont {y : T → Par} {P : T → PM Sv} (_ : Continuous fun t => (y t).v) (_ : Continuous P) : Continuous fun t => Phi (y t) (P t).big := by
  have : Continuous fun t => Tv (P t).big := Tv.cont (by simp [PM.big]; /-> ⊢ ∀ (f : Sv → ℝ), Continuous f → Continuous[inst✝, _] fun t => 20 * ↑↑(P t) f -/ nice)
  simp only [Phi, Par.lam_pt, vertFE, show ∀ (P : PM Sv) f, P.big f = 20 * P f from fun _ _ => rfl]; /-> ⊢ Continuous[inst✝, _] fun t => (3 * ↑↑(Tv (P t).big) fun F => log (PM.Z F) - 20 * ↑↑(P t) fun G => log (PM.Z (F * G)) - log (PM.Z F)) + 20 * ↑unif fun u => edgeFE (↑(Tv (P t).big)) (pt ((y t).v * (20 * ↑u))) -/ nice

def eTri (y : Par) (a b c : SM Sv) := y.lam fun l => a fun F => b fun G => c fun H => log (KK l F G H / (F.Z * G.Z * H.Z))
theorem eTri_eq : eTri y a b c = eTri y b a c ∧ eTri y a b c = eTri y a c b ∧ eTri y a b c = a fun F => Te y b c fun G => log (F * G).Z - log F.Z := by
  simp only [eTri, Te_apply]; refine ⟨?_, ?_, ?_⟩ <;> pw l F G H
  --> l : Pt;  F G H : Sv
  --> ⊢ log (KK l F G H / (PM.Z F * PM.Z G * PM.Z H)) = log (KK l G F H / (PM.Z G * PM.Z F * PM.Z H))
  rw [KK_comm]; ring_nf; rw [KK_comm']; ring_nf; nsimp [Z_mul_edge, Real.log_div, Real.log_mul]; /-> l : Pt;  F G H : Sv  ⊢ log (KK l F G H) - (log (PM.Z F) + log (PM.Z G) + log (PM.Z H)) = log (KK l F G H) - (log (PM.Z G) + log (PM.Z H)) - log (PM.Z F) -/ ring

theorem crit (h : IsLocalMin (fun P : PM Sv => Phi y P.big) P) : P.big ≡ Te y (Tv P.big).sm (Tv P.big).sm := by
  set ν := Tv P.big with e; have ⟨Q, q⟩ := exists_big (Te y ν.sm ν.sm); refine (eqv_of_slope ?_).symm.trans q
  --> Q : PM Sv;  q : Q.big ≡ Te y ↑ν ↑ν
  --> ⊢ 0 ≤ ↑↑(Tv P.big) fun F => ↑(Q.big - P.big) fun G => ↑(Q.big - P.big) fun H => log (PM.Z (F * G * H))
  obtain ⟨R, c, E⟩ : ∃ R : UI → PM Sv, Continuous R ∧ ∀ p f, Nice f → (R p).big f = P.big f + p * (Q.big - P.big) f :=
    have this (p : UI) := SM.prob_mix p P.sm Q.sm
    ⟨fun p => .of (.mix p P.sm Q.sm), PM.of.cont (by simp; nice), fun p f n => by simp [PM.big, PM.of_apply _ n]; /-> this : ∀ (p : ↑UI), Prob (SM.mix ↑p ↑P ↑Q);  p : ↑UI;  f : Sv → ℝ;  n : Nice f  ⊢ 20 * ((1 - ↑p) * ↑↑P f + ↑p * ↑↑Q f) = 20 * ↑↑P f + ↑p * (20 * ↑↑Q f - 20 * ↑↑P f) -/ ring⟩
  have z (c) : (Q.big - P.big) (fun _ => c) = 0 := by simp [PM.big]
  --> z : ∀ (c : ℝ), (↑(Q.big - P.big) fun x => c) = 0
  have R0 : R 0 = P := PM.ext (by simpa [PM.big] using E 0)
  have : Continuous fun p => Tv (R p).big := Tv.cont (by simp [PM.big]; /-> ⊢ ∀ (f : Sv → ℝ), Continuous f → Continuous fun t => 20 * ↑↑(R t) f -/ nice)
  set D := Q.big - P.big
  --> ⊢ 0 ≤ ↑↑(Tv P.big) fun F => ↑D fun G => ↑D fun H => log (PM.Z (F * G * H))
  have ⟨d, hd⟩ : ∃ d : UI → SM Sv, ∀ p f, d p f = unif fun u => Tv (R (p * u)).big fun F => D fun G => f (F * G) :=
    ⟨fun p => ((unif.bind fun u => (Tv (R (p * u)).big).sm).prod D).map fun p => p.1 * p.2, fun _ _ => rfl⟩
  have A (p) : (Tv (R p).big).sm ≡ ν.sm + p.1 • d p := .of_fP one_pos <| by
    --> p : ↑UI  ⊢ (↑(poi (tdx 1)) fun x => fP (↑(Tv (R p).big) - (↑ν + ↑p • d p)) x ^ 2) ≤ 0
    suffices ∀ ξ, fP (Tv (R p).big).sm ξ = fP ν.sm ξ + p * fP (d p) ξ by simp only [fP] at this; /-> this : ∀ (ξ : List Pt), (↑↑(Tv (R p).big) fun F => chr (fun x => 1 - PM.S F x) ξ) = (↑↑ν fun F => chr (fun x => 1 - PM.S F x) ξ) + ↑p * ↑(d p) fun F => chr (fun x => 1 - PM.S F x) ξ -/ simp [fP, this]
    intro ξ; have g (p) : Tv (R p).big (fun F => chr (1 - F.S ·) ξ) = exp (gP P.big ξ + p * fP D ξ) := by rw [← fP, fP_Tv, gP, E _ _ (by nice), D.e_sub, z, sub_zero]; /-> ξ : List Pt  ⊢ exp ((↑P.big fun F => chr (fun x => 1 - PM.S F x) ξ - 1) + ↑p * ↑D …) = exp (gP P.big ξ + ↑p * fP D ξ) -/ rfl
    --> ξ : List Pt
    rw [fP, g, fP_Tv, fP.eq_1 (d p), hd]; simp only [PM.S_mul, ← chr_mul, SM.e_cmul, SM.e_mulc, g]
    --> ⊢ exp (gP P.big ξ + ↑p * fP D ξ) = exp (gP P.big ξ) + ↑p * ((↑unif fun x => exp (gP P.big ξ + ↑(p * x) * fP D ξ)) * ↑D fun x => chr (fun x_1 => 1 - PM.S x x_1) ξ)
    linear_combination (norm := lin [integral_exp, fP, Set.Icc.coe_mul, add_sub_cancel_left, mul_right_comm p.1 (D _)]) -unif_affine exp (gP P.big ξ) (gP P.big ξ + p * fP D ξ)
  let S (p) := 3 * (d p (fun F => log F.Z - 20 * R p fun G => log (F * G).Z - log F.Z) - ν fun F => D fun G => log (F * G).Z - log F.Z) +
    eTri y (d p) (Tv (R p).big).sm (Tv (R p).big).sm + eTri y ν.sm (d p) (Tv (R p).big).sm + eTri y ν.sm ν.sm (d p)
  have B (p) : Phi y (R p).big = Phi y P.big + p * S p := by
    unfold Phi vertFE edgeFE; nsimp [S, eTri, show ∀ f, 20 * R p f = (R p).big f from fun _ => rfl, ↓(A p).out, ↓E, ← e, SM.add_apply, SM.smul_apply]; fld [SM.e_add, SM.e_sub, SM.e_cmul]
  have : (𝓝[>] (0 : UI)).NeBot := nhdsGT_neBot_of_exists_gt ⟨1, by simp⟩
  have : 0 ≤ S 0 := ge_of_tendsto (x := 𝓝[>] 0) (Continuous.continuousWithinAt (by simp only [S, eTri, hd]; nice)) <| eventually_nhdsWithin_iff.2 <|
    ((c.tendsto' _ _ R0).eventually h).mono fun p h l => nonneg_of_mul_nonneg_right (a := p.1) (by simpa [B] using h) l
  simp only [S, R0, ← e] at this; rw [(@eTri_eq y ν.sm ν.sm _).2.1, (@eTri_eq y ν.sm _ _).1, eTri_eq.2.2] at this
  --> this : 0 ≤ ((3 * ((↑(d 0) fun F => log (PM.Z F) - 20 * ↑↑P fun G => log (PM.Z (F * G)) - log (PM.Z F)) - ↑↑ν fun F => ↑D fun G => log (PM.Z (F * G)) - log (PM.Z F)) + ↑(d 0) fun F => ↑(Te y ↑ν ↑ν) fun G => log (PM.Z (F * G)) - log (PM.Z F)) + ↑(d 0) fun F => ↑(Te y ↑ν ↑ν) fun G => log (PM.Z (F * G)) - log (PM.Z F)) + ↑(d 0) fun F => ↑(Te y ↑ν ↑ν) fun G => log (PM.Z (F * G)) - log (PM.Z F)
  nsimp [← q.out] at this; simp [hd, R0, ← e, D, show ∀ (P : PM Sv) f, P.big f = 20 * P f from fun _ _ => rfl] at this ⊢; /-> ⊢ (20 * ↑↑ν fun x => ↑↑Q fun x_1 => ↑↑P fun H => log (PM.Z (x * x_1 * H))) ≤ ((20 * ↑↑ν fun x => ↑↑Q fun x_1 => ↑↑Q fun H => log (PM.Z (x * x_1 * H))) - 20 * ↑↑ν fun x => ↑↑P fun x_1 => ↑↑Q fun H => log (PM.Z (x * x_1 * H))) + 20 * ↑↑ν fun x => ↑↑P fun x_1 => ↑↑P fun H => log (PM.Z (x * x_1 * H)) -/ lc this / 60

theorem edge_tangent (l l' : Pt) (F G H : Sv) : (l'.l - l.l) * (l.v / KK l F G H * F fun a => G fun b => H fun c => ind (a.v * b.v * c.v < l.v)) ≤
    log (KK l' F G H / (F.Z * G.Z * H.Z)) - log (KK l F G H / (F.Z * G.Z * H.Z)) := by
  nsimp [Real.log_div]; rw [sub_sub_sub_cancel_right, le_sub_iff_add_le, Real.le_log_iff_exp_le (by nice), Real.exp_add, Real.exp_log (by nice)]; set p := (l'.l - l.l) * _
  --> ⊢ exp p * KK l F G H ≤ KK l' F G H
  trans exp p * ((1 - p) * KK l F G H + (l'.l - l.l) * l.v * F fun a => G fun b => H fun c => ind (a.v * b.v * c.v < l.v)); /-> ⊢ exp p * KK l F G H ≤ exp p * ((1 - p) * KK l F G H + (l'.l - l.l) * l.v * ↑↑F fun a => ↑↑G fun b => ↑↑H fun c => ind (a.v * b.v * c.v < l.v)) -/ fld [p]
  --> ⊢ exp p * ((1 - p) * KK l F G H + (l'.l - l.l) * l.v * ↑↑F fun a => ↑↑G fun b => ↑↑H fun c => ind (a.v * b.v * c.v < l.v)) ≤ KK l' F G H
  clear_value p; unfold KK; pw a b c; obtain h | h := lt_or_ge (a.v * b.v * c.v) l.v
  --> a b c : Pt;  h : a.v * b.v * c.v < l.v
  --> ⊢ exp p * ((1 - p) * max (a.v * b.v * c.v) l.v + (l'.l - l.l) * l.v * ind (a.v * b.v * c.v < l.v)) ≤ max (a.v * b.v * c.v) l'.v
  · grw [max_eq_right h.le, ind_pos h, ← le_max_right]; /-> ⊢ exp p * ((1 - p) * l.v + (l'.l - l.l) * l.v * 1) ≤ l'.v -/ lcf [Real.exp_sub, ← Pt.v_eq] l.v * exp_tangent p (l'.l - l.l)
  --> a b c : Pt;  h : l.v ≤ a.v * b.v * c.v
  --> ⊢ exp p * ((1 - p) * max (a.v * b.v * c.v) l.v + (l'.l - l.l) * l.v * ind (a.v * b.v * c.v < l.v)) ≤ max (a.v * b.v * c.v) l'.v
  grw [max_eq_left h, ind_neg h.not_gt, ← le_max_left]; /-> ⊢ exp p * ((1 - p) * (a.v * b.v * c.v) + (l'.l - l.l) * l.v * 0) ≤ a.v * b.v * c.v -/ lcf [Real.exp_zero] a.v * b.v * c.v * exp_tangent p 0

theorem edge_slope (l₀ : Pt) (h : l₀.l - 1e-5 ≤ l.l ∧ l.l ≤ l₀.l ∧ l.l ≤ l'.l ∧ 1 ≤ l₀.l) :
    (l'.l - l.l) * (100000 * (EN ν 0 (pt (l₀.l - 1e-5)) - EN ν 0 l₀) - EN ν 1 l₀ - 1e-5) ≤ edgeFE ν.sm l' - edgeFE ν.sm l := by
  unfold EN edgeFE; pw G H F; grw [← edge_tangent]; gcongr
  --> G H F : Sv  ⊢ (long)
  have e : (pt (l₀.l - 1e-5)).v = l₀.v * exp (-1e-5) := by have := Pt.l.le l₀; rw [Pt.v_eq, pt_l (by linarith) (by linarith), l₀.v_eq, ← Real.exp_add]; /-> this : l₀.l ≤ Lm  ⊢ exp (l₀.l - 1e-5) = exp (l₀.l + -1e-5) -/ rfl
  have a : l.v ≤ l₀.v := by simp [Pt.v_eq, h]
  have b : l₀.v * (1 - 1e-5) ≤ l.v := by grw [Pt.v_eq, l.v_eq, ← h.1]; /-> ⊢ exp l₀.l * (1 - 1e-5) ≤ exp (l₀.l - 1e-5) -/ lc exp_tangent l₀.l (l₀.l - 1e-5)
  trans (l.v - MM l G H F) / (F.Z * G.Z * H.Z + l₀.v)
  · grw [← b, show MM l G H F ≤ MM l₀ F G H by unfold MM; pw x y z; grw [a, mul_rotate z.v]]; simp only [if_true, one_ne_zero, if_false, e]
    --> ⊢ 100000 * (log (PM.Z F) - log (PM.Z F + l₀.v * exp (-1e-5) / PM.Z G / PM.Z H) - (log (PM.Z F) - log (PM.Z F + l₀.v / PM.Z G / PM.Z H))) - (MM l₀ F G H / (PM.Z F * PM.Z G * PM.Z H + l₀.v)) ^ 1 / ↑1 - 1e-5 ≤ (l₀.v * (1 - 1e-5) - MM l₀ F G H) / (PM.Z F * PM.Z G * PM.Z H + l₀.v)
    set p := l₀.v / (F.Z * G.Z * H.Z + l₀.v)
    have : exp (-1e-5 * p) * (F.Z + l₀.v / G.Z / H.Z) ≤ F.Z + l₀.v * exp (-1e-5) / G.Z / H.Z := by
      lcf [p, Real.exp_zero] F.Z * exp_tangent (-1e-5 * p) 0 + l₀.v / G.Z / H.Z * exp_tangent (-1e-5 * p) (-1e-5)
    grw [← this]; nsimp [Real.log_mul, Real.log_exp]; /-> ⊢ 100000 * (log (PM.Z F) - (-1e-5 * p + …) - (log (PM.Z F) - log (PM.Z F + l₀.v / PM.Z G / PM.Z H))) - … - 1e-5 ≤ … -/ linear_combination (norm := (ring_nf; fld [p])) (by nice : 0 ≤ F.Z * G.Z * H.Z * p / l₀.v) * 1e-5
  --> ⊢ (l.v - MM l G H F) / (PM.Z F * PM.Z G * PM.Z H + l₀.v) ≤ l.v / KK l G H F * ↑↑G fun a => ↑↑H fun b => ↑↑F fun c => ind (a.v * b.v * c.v < l.v)
  have : 0 ≤ l.v - MM l G H F := by unfold MM; pw a b c; /-> a b c : Pt  ⊢ 0 ≤ l.v - min (a.v * b.v * c.v) l.v -/ simp
  grw [← a, div_mul_eq_mul_div, show l.v - MM l G H F ≤ l.v * G fun a => H fun b => F fun c => ind (a.v * b.v * c.v < l.v) by
    unfold MM; pw a b c; obtain h | h := lt_or_ge (a.v * b.v * c.v) l.v; simp [h, h.le]; nice; /-> a b c : Pt;  h : l.v ≤ a.v * b.v * c.v  ⊢ l.v - min (a.v * b.v * c.v) l.v ≤ l.v * ind (a.v * b.v * c.v < l.v) -/ simp [h, h.not_gt]]
  --> ⊢ (l.v * …) / (PM.Z F * PM.Z G * PM.Z H + l.v) ≤ (l.v * ↑↑G fun a => ↑↑H fun b => ↑↑F fun c => ind (a.v * b.v * c.v < l.v)) / KK l G H F
  gcongr; /-> ⊢ KK l G H F ≤ PM.Z F * PM.Z G * PM.Z H + l.v -/ lc -sub_MM l G H F + (by nice : 0 ≤ MM l G H F)

def Par.of (t : ℝ) : Par := ⟨min 0.62 (max 0.6 t), by nice, by grw [min_le_left, Lm_eq]; /-> ⊢ 0.62 * 20 ≤ 12.4 -/ norm_num⟩
theorem Par.of_v (h : 0.6 < t ∧ t < 0.62) : (Par.of t).v = t := by simp [Par.of, h.1.le, h.2.le]
theorem edgeFE.cont : Continuous (edgeFE a) := by nice
theorem Phi_int [Pos a] : Phi y a = 3 * vertFE a + (∫ x in 0..y.v * 20, edgeFE (Tv a).sm (pt x)) / y.v := by rw [← y.lam_int]; /-> ⊢ Phi y a = 3 * vertFE a + y.v * ↑y.lam (edgeFE ↑(Tv a)) / y.v -/ fld [Phi]

theorem crit_par [Pos a] {ε} (o : 0.6 < t ∧ t < 0.62) (h : IsLocalMin (fun t => Phi (.of t) a / (Par.of t).v - ε * t) t) : Wt (.of t) (Tv a).sm - Phi (.of t) a = ε * t ^ 2 := by
  have e := Par.of_v o; have : 0 < t := (by linarith); have c : Continuous fun x => edgeFE (Tv a).sm (pt x) := by nice
  --> e : (Par.of t).v = t
  have d : HasDerivAt (fun t => (Par.of t).v) 1 t := (hasDerivAt_id t).congr_of_eventuallyEq (eventually_of_mem (Ioo_mem_nhds o.1 o.2) fun _ => Par.of_v)
  have ⟨D, k⟩ : ∃ D, HasDerivAt (fun t => Phi (.of t) a) D t := by
    simp only [Phi_int]; /-> ⊢ ∃ D, HasDerivAt (fun t => 3 * vertFE a + (∫ (x : ℝ) in 0..(Par.of t).v * 20, edgeFE (↑(Tv a)) (pt x)) / (Par.of t).v) D t -/ exact ⟨_, (((c.integral_hasStrictDerivAt ..).hasDerivAt.comp t (d.mul_const 20)).div d (by nice)).const_add _⟩
  have B : IsLocalMin (fun s => Phi (.of s) a * t - (Par.of s).v * Wt (.of t) (Tv a).sm) t := .of_forall fun s => by
    --> s : ℝ
    --> ⊢ (fun s => Phi (Par.of s) a * t - (Par.of s).v * Wt (Par.of t) ↑(Tv a)) t ≤ (fun s => Phi (Par.of s) a * t - (Par.of s).v * Wt (Par.of t) ↑(Tv a)) s
    simp only [Phi, Wt, Par.lam_pt, edgeFE]; pw u F G H
    --> u : ↑UI;  F G H : Sv  ⊢ (long)
    have this (y : Par) : (pt (y.v * (20 * u))).l = y.v * (20 * u) := pt_l (by nice) (by grw [u.2.2, ← y.le, mul_one])
    lcf [↓Pt.v_eq, Real.log_exp, ↓this, e] 20 * t * edge_tangent (pt ((Par.of t).v * (20 * u))) (pt ((Par.of s).v * (20 * u))) F G H
  lcf [e] t ^ 2 * h.hasDerivAt_eq_zero ((k.div d (by nice)).sub ((hasDerivAt_id t).const_mul ε)) - B.hasDerivAt_eq_zero ((k.mul_const _).sub (d.mul_const _))

theorem Phi_ge [Pos a] (y y' : Par) (o : 1 ≤ y.v * 20 ∧ |y'.v - y.v| ≤ 5e-7)
    (h : q ≤ 100000 * (EN (Tv a) 0 (pt (y.v * 20 - 1e-5)) - EN (Tv a) 0 (pt (y.v * 20))) - EN (Tv a) 1 (pt (y.v * 20)) - 1e-5) :
    (y'.v - y.v) * (20 * edgeFE (Tv a).sm (pt (y.v * 20)) - y.lam (edgeFE (Tv a).sm)) + 200 * q * (y'.v - y.v) ^ 2 ≤ y'.v * (Phi y' a - Phi y a) := by
  have A := unif_affine (edgeFE (Tv a).sm <| pt ·) (y.v * 20) (y'.v * 20); rw [← intervalIntegral.integral_interval_sub_left (a := 0) Nice.ii Nice.ii, ← y.lam_int, ← y'.lam_int] at A
  --> A : ((y'.v * 20 - y.v * 20) * ↑unif fun u => edgeFE (↑(Tv a)) (pt (y.v * 20 + (y'.v * 20 - y.v * 20) * ↑u))) = y'.v * ↑y'.lam (edgeFE ↑(Tv a)) - y.v * ↑y.lam (edgeFE ↑(Tv a))
  suffices (y'.v - y.v) * (edgeFE (Tv a).sm (pt (y.v * 20)) + 20 * q * (y'.v - y.v) * unif (·.1)) ≤ (y'.v - y.v) * unif fun u => edgeFE (Tv a).sm (pt (y.v * 20 + (y'.v * 20 - y.v * 20) * u)) by
    --> this : (y'.v - y.v) * (edgeFE (↑(Tv a)) (pt (y.v * 20)) + 20 * q * (y'.v - y.v) * ↑unif fun x => ↑x) ≤ (y'.v - y.v) * ↑unif fun u => edgeFE (↑(Tv a)) (pt (y.v * 20 + (y'.v * 20 - y.v * 20) * ↑u))
    lcf [Phi, unif_eq fun x => x, integral_id] 20 * this + A
  pw u; have ⟨_, _⟩ := u.2; have := y.le; have := y'.le; have ⟨_, _⟩ := abs_le.1 o.2; set x := y.v * 20 + _ with e
  --> u : ↑UI;  left✝¹ : 0 ≤ ↑u;  right✝¹ : ↑u ≤ 1;  this✝ : y.v * 20 ≤ Lm;  this : y'.v * 20 ≤ Lm
  --> left✝ : -5e-7 ≤ y'.v - y.v;  right✝ : y'.v - y.v ≤ 5e-7
  --> ⊢ (y'.v - y.v) * (edgeFE (↑(Tv a)) (pt (y.v * 20)) + 20 * q * (y'.v - y.v) * ↑u) ≤ (y'.v - y.v) * edgeFE (↑(Tv a)) (pt x)
  have X : x ≤ Lm ∧ y.v * 20 - 1e-5 ≤ x := by constructor <;> nlinarith
  have L : (pt x).l = x ∧ (pt (y.v * 20)).l = y.v * 20 := ⟨pt_l (by linarith), pt_l⟩
  have A := @edge_slope (Tv a) (pt x) (pt (y.v * 20)) (pt (y.v * 20)); have B := @edge_slope (Tv a) (pt (y.v * 20)) (pt x) (pt (y.v * 20)); rw [L.1, L.2] at A B
  --> A : y.v * 20 - 1e-5 ≤ x ∧ x ≤ y.v * 20 ∧ x ≤ y.v * 20 ∧ 1 ≤ y.v * 20 → (y.v * 20 - x) * (100000 * (EN (Tv a) 0 (pt (y.v * 20 - 1e-5)) - EN (Tv a) 0 (pt (y.v * 20))) - EN (Tv a) 1 (pt (y.v * 20)) - 1e-5) ≤ edgeFE (↑(Tv a)) (pt (y.v * 20)) - edgeFE (↑(Tv a)) (pt x)
  --> B : y.v * 20 - 1e-5 ≤ y.v * 20 ∧ y.v * 20 ≤ y.v * 20 ∧ y.v * 20 ≤ x ∧ 1 ≤ y.v * 20 → (x - y.v * 20) * (100000 * (EN (Tv a) 0 (pt (y.v * 20 - 1e-5)) - EN (Tv a) 0 (pt (y.v * 20))) - EN (Tv a) 1 (pt (y.v * 20)) - 1e-5) ≤ edgeFE (↑(Tv a)) (pt x) - edgeFE (↑(Tv a)) (pt (y.v * 20))
  obtain l | l := le_total y'.v y.v
  --> l : y'.v ≤ y.v
  · have k : x ≤ y.v * 20 := by nlinarith
    lc mul_le_mul_of_nonneg_left (A ⟨X.2, k, k, o.1⟩ |>.trans' (mul_le_mul_of_nonneg_left h (sub_nonneg.2 k))) (sub_nonneg.2 l)
  --> l : y.v ≤ y'.v
  have k : y.v * 20 ≤ x := by nlinarith
  lc mul_le_mul_of_nonneg_left (B ⟨by norm_num, le_rfl, k, o.1⟩ |>.trans' (mul_le_mul_of_nonneg_left h (sub_nonneg.2 k))) (sub_nonneg.2 l)

theorem dSq.cont {ν : T → PM Sv} {Δ : T → ℝ} (_ : Continuous ν) (_ : Continuous Δ) : Continuous fun t => dSq r (ν t) (Δ t) j := by
  suffices ∀ i, Continuous fun t => nrm j (dvK (ν t) (Δ t) i) by nsimp [dSq, dv, ip2, ← nrm_sq]; /-> this : ∀ (i : ℕ), Continuous[inst✝, _] fun t => nrm j (dvK (ν t) (Δ t) i)  ⊢ Continuous[inst✝, _] fun t => ∑ x ∈ range nT, rho r j x * nrm j (dvK (ν t) (Δ t) x) ^ 2 -/ nice
  refine fun i => continuous_iff_continuousAt.2 fun s => tendsto_iff_norm_sub_tendsto_zero.2 ?_
  --> i : ℕ;  s : T
  --> ⊢ Tendsto (fun e => ‖nrm j (dvK (ν e) (Δ e) i) - (fun t => nrm j (dvK (ν t) (Δ t) i)) s‖) (𝓝 s) (𝓝 0)
  have e (a b : PM Sv) : ip j (fN a i) (fN b i) = a fun F => exp (-(tt i * (F.Z - 1))) * b fun G => exp (-(tt i * (G.Z - 1))) * (G (fun x => F fun y => min x.v y.v) - 1) ^ j := by
    rw [ip_fS _]; pw F; rw [ip_comm, ip_fS _]; pw G; rw [ip_chr, ← mm, ← mm_eq, leb_dl]; congrm _ * (_ * dl (fun x => ?_) ^ j); /-> F G : Sv;  x : Pt  ⊢ √x.v * PM.S G x * (√x.v * PM.S F x) = x.v * (PM.S G x * PM.S F x) -/ rw [mul_mul_mul_comm, Real.mul_self_sqrt (by nice)]
  have A (s t) : nrm j (dvK (ν t) (Δ t) i) - nrm j (dvK (ν s) (Δ s) i) ≤ √(ip2 j (fN (ν t) i) - ip j (fN (ν s) i) (fN (ν t) i) - (ip j (fN (ν t) i) (fN (ν s) i) - ip2 j (fN (ν s) i))) + |(Δ s - Δ t) * iXi i| * nrm j (ind <| ·.length = 0) := by
    grw [nrm_le 1 ((Δ s - Δ t) * iXi i) (f := fun l => 1 * dvK (ν s) (Δ s) i l + 1 * (fN (ν t) i l - fN (ν s) i l)) (g := (ind <| ·.length = 0)) fun l => by fld [dvK], nrm_le 1 1 fun _ => rfl]
    --> ⊢ (|1| * (|1| * nrm j (dvK (ν s) (Δ s) i) + |1| * nrm j fun l => fN (ν t) i l - fN (ν s) i l) + …) - nrm j (dvK (ν s) (Δ s) i) ≤ √(ip2 j (fN (ν t) i) - ip j (fN (ν s) i) (fN (ν t) i) - (ip j (fN (ν t) i) (fN (ν s) i) - ip2 j (fN (ν s) i))) + |(Δ s - Δ t) * iXi i| * nrm j fun x => ind (x.length = 0)
    fld [nrm, ip_lin.sub, ip_lin'.sub, abs_one]
  exact squeeze_zero (by nice) (fun t => abs_sub_le_iff.2 ⟨(A ..).trans le_sup_left, (A ..).trans le_sup_right⟩) (Continuous.tendsto' (by simp only [e]; nice) _ _ (by simp))

end

section -- Exist
/-! The fixed points. -/
variable {cs r j : ℕ} {t Δ ε : ℝ} {ν P : PM Sv} {y : Par} {μ : SM Sv}

theorem TV.bin {N} {A : Op N} (h : TV A t) (x) : ⟪s0, A x⟫ = ⟪s0, A s0⟫ * ⟪s0, x⟫ := by
  have := @J_zero N (A x) s0; rw [← h.symm, back, h.comm_sh, ← back, J_zero] at this; /-> this : ⟪s0, A s0⟫ * ⟪s0, x⟫ = ⟪s0, s0⟫ * ⟪s0, A x⟫ -/ simpa using this.symm
theorem y0_mem : 0.617 ≤ y0 ∧ y0 ≤ 0.618 := by norm_num [y0, L0, hc]
theorem Reg.of (h : ∀ j < 8, dSq r ν Δ j ≤ 0.999 * 1) (l : autoParam (r < 3 ∧ |Δ| ≤ dMax) TopCat.Presheaf.restrictOpen._auto_1) : Reg r ν Δ 1 := ⟨⟨l.1, l.2, le_rfl⟩, (h · · |>.trans (by norm_num))⟩

theorem Reg.min {T : Type} [TopologicalSpace T] (ν : T → PM Sv) (Δ f : T → ℝ) {K} (c : IsCompact K) (k : ∀ t, |Δ t| ≤ dMax → t ∈ K) (s) (R : Reg r (ν s) (Δ s) 1)
    (h : ∀ t, Reg r (ν t) (Δ t) 1 → f t ≤ f s → |Δ t| < dMax ∧ ∀ j < 8, dSq r (ν t) (Δ t) j ≤ 0.999 * 1) (n : Continuous ν) (d : Continuous Δ) (F : Continuous f) :
    ∃ t, Reg r (ν t) (Δ t) 1 ∧ f t ≤ f s ∧ IsLocalMin f t := by
  have : IsClosed {t | Reg r (ν t) (Δ t) 1} := by
    simp only [Reg, R.1.1, le_rfl, true_and, and_true]; refine (isClosed_le d.abs continuous_const).and ?_
    --> ⊢ IsClosed[inst✝] {x | ∀ j < 8, dSq r (ν x) (Δ x) j ≤ 1 ^ 2}
    simp only [Set.setOf_forall]; /-> ⊢ IsClosed[inst✝] (⋂ i, ⋂ (_ : i < 8), {x | dSq r (ν x) (Δ x) i ≤ 1 ^ 2}) -/ exact isClosed_iInter fun _ => isClosed_iInter fun _ => isClosed_le (dSq.cont n d) continuous_const
  have ⟨t, a, b⟩ := (c.of_isClosed_subset this fun t R => k t R.1.2.1).exists_isMinOn ⟨s, R⟩ F.continuousOn
  --> t : T;  a : t ∈ {t | Reg r (ν t) (Δ t) 1};  b : IsMinOn f {t | Reg r (ν t) (Δ t) 1} t
  have ⟨p, q⟩ := h t a (b R); refine ⟨t, a, b R, b.isLocalMin ?_⟩
  --> p : |Δ t| < dMax;  q : ∀ j < 8, dSq r (ν t) (Δ t) j ≤ 0.999 * 1  ⊢ {t | Reg r (ν t) (Δ t) 1} ∈ 𝓝 t
  filter_upwards [(d.abs.tendsto t).eventually_le_const p, (Set.finite_lt_nat 8).eventually_all.2 fun j l => ((dSq.cont n d).tendsto t).eventually_le_const (u := 1 ^ 2) ((q j l).trans_lt (by norm_num))]
    with _ a b using ⟨⟨R.1.1, a, le_rfl⟩, b⟩
theorem Tv.cont' {T : Type} [TopologicalSpace T] {P : T → PM Sv} (_ : Continuous P) : Continuous fun t => Tv (P t).big := Tv.cont (by simp [PM.big]; nice)

variable [H : AllOK]
theorem Reg.slope (R : Reg 1 ν Δ 1) : qSlope ≤ 100000 * (EN ν 0 (pt (L0 - 1e-5)) - EN ν 0 (pt L0)) - EN ν 1 (pt L0) - 1e-5 := by
  have A (N l) (h : N < 3) := abs_le.1 (lev_near ν (.dirac (pt l)) h)
  --> A : ∀ (N : ℕ) (l : ℝ), N < 3 → -((↑(SM.dirac (pt l)) fun x => 1) * 1e-15) ≤ ↑(SM.dirac (pt l)) (EN ν N) - LevQ ν (SM.dirac (pt l)) (fN ν) N ∧ ↑(SM.dirac (pt l)) (EN ν N) - LevQ ν (SM.dirac (pt l)) (fN ν) N ≤ (↑(SM.dirac (pt l)) fun x => 1) * 1e-15
  have B (N l) := @lev_modes (fN ν) ν _ (.dirac (pt l)) (dlt N)
  --> B : ∀ (N : ℕ) (l : ℝ), ∑ N_1 ∈ range nL, dlt N N_1 * LevQ ν (SM.dirac (pt l)) (fN ν) N_1 = ∑ u ∈ range nAll, dlt N (aN u) * (aK u * (↑y0 * KL (SM.dirac (pt l)) (aKa u) (uS u (fN ν)) ((uOp ν u) ((uOp ν u) s0)))).re
  have : qSlope + 0.000011 ≤ _ := le_trans ?_ congr(100000 * ($(B 0 (L0 - 1e-5)) - $(B 0 L0)) - $(B 1 L0)).ge
  --> this : qSlope + 11e-6 ≤ 100000 * (∑ N ∈ range nL, dlt 0 N * LevQ ν (SM.dirac (pt (L0 - 1e-5))) (fN ν) N - ∑ N ∈ range nL, dlt 0 N * LevQ ν (SM.dirac (pt L0)) (fN ν) N) - ∑ N ∈ range nL, dlt 1 N * LevQ ν (SM.dirac (pt L0)) (fN ν) N
  · simp [dlt, nL] at this; /-> this : qSlope + 11e-6 ≤ 100000 * (LevQ ν (SM.dirac (pt (L0 - 1e-5))) (fN ν) 0 - LevQ ν (SM.dirac (pt L0)) (fN ν) 0) - LevQ ν (SM.dirac (pt L0)) (fN ν) 1 -/ lcf [SM.dirac_apply] this + 100000 * ((A 0 (L0 - 1e-5) three_pos).1 + (A 0 L0 three_pos).2) + (A 1 L0 (by simp)).2 + 9.99799999e-7 * zero_le_one' ℝ
  --> ⊢ qSlope + 11e-6 ≤ 100000 * (∑ u ∈ range nAll, dlt 0 (aN u) * (aK u * (↑y0 * KL (SM.dirac (pt (L0 - 1e-5))) (aKa u) (uS u (fN ν)) ((uOp ν u) ((uOp ν u) s0)))).re - ∑ u ∈ range nAll, dlt 0 (aN u) * (aK u * (↑y0 * KL (SM.dirac (pt L0)) (aKa u) (uS u (fN ν)) ((uOp ν u) ((uOp ν u) s0)))).re) - ∑ u ∈ range nAll, dlt 1 (aN u) * (aK u * (↑y0 * KL (SM.dirac (pt L0)) (aKa u) (uS u (fN ν)) ((uOp ν u) ((uOp ν u) s0)))).re
  rw [qSlope, sub_add_cancel]; pw u; have P := R.probes hu
  --> u : ℕ;  hu : u < nAll
  --> P : aN u < 3 → 1 = 1 → Enc (probe.lev u) ⟪uJ ν u, (uTh (aN u) u) (uS u (fN ν))⟫.re ∧ Enc (probe.one u) (aC u * ⟪uJ ν u, uS u (fN ν)⟫).re ∧ Enc (probe.nil u) (probe.c u * (⟪s0, (uOp ν u) s0⟫ * ⟪s0, (uOp ν u) s0⟫ * ⟪s0, uS u (fN ν)⟫)).re
  --> ⊢ -(y0 * if aN u = 0 then bhi (probe.nil u) else if aN u = 1 then bhi (probe.one u) else 0) ≤ 100000 * (… - …) - …
  simp only [KL, SM.C, SM.dirac_apply, Complex.eta, pt_l L0.pos.le, @pt_l (L0 - 1e-5) (by norm_num [L0, hc]) (by norm_num [L0, hc, Lm_eq]), dlt, eq_comm (b := aN u), mul_left_comm (aK u) y0, Complex.re_ofReal_mul]
  split_ifs with a b b; /-> a : aN u = 0;  b : aN u = 1  ⊢ -(y0 * bhi (probe.nil u)) ≤ 100000 * (1 * (y0 * (aK u * (cexp (aKa u * ↑(L0 - 1e-5)) * ⟪JJ ((back (L0 - 1e-5)) ((uOp ν u) ((uOp ν u) s0))), uS u (fN ν)⟫)).re) - 1 * (y0 * (aK u * (cexp (aKa u * ↑L0) * ⟪JJ ((back L0) ((uOp ν u) ((uOp ν u) s0))), uS u (fN ν)⟫)).re)) - 1 * (y0 * (aK u * (cexp (aKa u * ↑L0) * ⟪JJ ((back L0) ((uOp ν u) ((uOp ν u) s0))), uS u (fN ν)⟫)).re) -/ omega
  --> a : aN u = 0;  b : ¬aN u = 1
  --> ⊢ -(y0 * bhi (probe.nil u)) ≤ 100000 * (1 * (y0 * (aK u * (cexp (aKa u * ↑(L0 - 1e-5)) * ⟪JJ ((back (L0 - 1e-5)) ((uOp ν u) ((uOp ν u) s0))), uS u (fN ν)⟫)).re) - 1 * (y0 * (aK u * (cexp (aKa u * ↑L0) * ⟪JJ ((back L0) ((uOp ν u) ((uOp ν u) s0))), uS u (fN ν)⟫)).re)) - 0 * (y0 * (aK u * (cexp (aKa u * ↑L0) * ⟪JJ ((back L0) ((uOp ν u) ((uOp ν u) s0))), uS u (fN ν)⟫)).re)
  · have J {N} (e : N = 0) (r) (b x : V N) : ⟪JJ (back r b), x⟫ = ⟪JJ (back 0 b), x⟫ := by subst e; /-> b x : V 0 -/ simp only [J_nil]
    grw [← (P (by omega) rfl).2.2.le]; trans -(y0 * (100000 * (aK u * (cexp (aKa u * L0) - cexp (aKa u * L0 + -(aKa u / 100000))) * ⟪JJ (back 0 (uOp ν u (uOp ν u s0))), uS u (fN ν)⟫)).re)
    --> ⊢ -(y0 * (probe.c u * (⟪s0, (uOp ν u) s0⟫ * ⟪s0, (uOp ν u) s0⟫ * ⟪s0, uS u (fN ν)⟫)).re) ≤ -(y0 * (100000 * (aK u * (cexp (aKa u * ↑L0) - cexp (aKa u * ↑L0 + -(aKa u / 100000))) * ⟪JJ ((back 0) ((uOp ν u) ((uOp ν u) s0))), uS u (fN ν)⟫)).re)
    · rw [J_zero, (R.op u).bin (uOp ν u s0)]; apply le_of_eq; congr 3; /-> ⊢ probe.c u * … = 100000 * (… * (⟪s0, (uOp ν u) s0⟫ * ⟪s0, (uOp ν u) s0⟫ * ⟪s0, uS u (fN ν)⟫)) -/ lin [probe.c, aC, Complex.exp_add]
    --> ⊢ -(y0 * (100000 * (aK u * (cexp (aKa u * ↑L0) - cexp (aKa u * ↑L0 + -(aKa u / 100000))) * ⟪JJ ((back 0) ((uOp ν u) ((uOp ν u) s0))), uS u (fN ν)⟫)).re) ≤ …
    rw [J a L0, J a (L0 - _), show aKa u * (L0 - 1e-5 : ℝ) = aKa u * L0 + -(aKa u / 100000) by push_cast; ring]; simp; linarith
  --> a : ¬aN u = 0;  b : aN u = 1
  --> ⊢ -(y0 * bhi (probe.one u)) ≤ 100000 * (0 * (y0 * (aK u * (cexp (aKa u * ↑(L0 - 1e-5)) * ⟪JJ ((back (L0 - 1e-5)) ((uOp ν u) ((uOp ν u) s0))), uS u (fN ν)⟫)).re) - 0 * (y0 * (aK u * (cexp (aKa u * ↑L0) * ⟪JJ ((back L0) ((uOp ν u) ((uOp ν u) s0))), uS u (fN ν)⟫)).re)) - 1 * (y0 * (aK u * (cexp (aKa u * ↑L0) * ⟪JJ ((back L0) ((uOp ν u) ((uOp ν u) s0))), uS u (fN ν)⟫)).re)
  · grw [← (P (by omega) rfl).2.1.le, aC, mul_assoc]; /-> ⊢ -(y0 * (aK u * (cexp (aKa u * ↑L0) * ⟪uJ ν u, uS u (fN ν)⟫)).re) ≤ … -/ fld
  --> a : ¬aN u = 0;  b : ¬aN u = 1
  --> ⊢ -(y0 * 0) ≤ 100000 * (0 * (y0 * (aK u * (cexp (aKa u * ↑(L0 - 1e-5)) * ⟪JJ ((back (L0 - 1e-5)) ((uOp ν u) ((uOp ν u) s0))), uS u (fN ν)⟫)).re) - 0 * (y0 * (aK u * (cexp (aKa u * ↑L0) * ⟪JJ ((back L0) ((uOp ν u) ((uOp ν u) s0))), uS u (fN ν)⟫)).re)) - 0 * (y0 * (aK u * (cexp (aKa u * ↑L0) * ⟪JJ ((back L0) ((uOp ν u) ((uOp ν u) s0))), uS u (fN ν)⟫)).re)
  simp

theorem Reg.mean (R : Reg 1 ν Δ 1) (h : |y.v - y0| ≤ 2e-7) : y.lam (fun l => ν fun H => ν fun F => ν fun G => MM l F G H / KK l F G H) ≤ momOne + 2e-5 := by
  have M (l F G H) : MM l F G H ≤ KK l F G H := by lc 2 * MM_le l F G H + sub_MM l F G H
  set f := fun l : Pt => ν fun H => _
  --> ⊢ ↑y.lam f ≤ momOne + 2e-5
  have F (l) : |f l| ≤ 1 := abs.le (by nice) (by simp only [f]; pw H F G; /-> l : Pt;  H F G : Sv  ⊢ MM l F G H / KK l F G H ≤ 1 -/ exact div_le_one_of_le₀ (M ..) (by nice))
  have a : y₀.lam f ≤ y₀.lam (EN ν 1) + 4 * y₀.lam (EN ν 2) := by
    simp only [f]; unfold EN; pw l H/2 F G; rw [show MM l H F G = MM l F G H by unfold MM; pw a b c; rw [mul_rotate], mul_rotate H.Z, ← sub_add_cancel (_ + l.v) (MM l F G H), sub_MM]
    --> l : Pt;  H F G : Sv
    --> ⊢ MM l F G H / KK l F G H ≤ (if 1 = 0 then log (PM.Z H) - log (PM.Z H + l.v / PM.Z F / PM.Z G) else (MM l F G H / (KK l F G H + MM l F G H)) ^ 1 / ↑1) + 4 * if 2 = 0 then log (PM.Z H) - log (PM.Z H + l.v / PM.Z F / PM.Z G) else (MM l F G H / (KK l F G H + MM l F G H)) ^ 2 / ↑2
    lcf [reduceIte, Nat.reduceEqDiff, Nat.cast_one, Nat.cast_ofNat] mul_le_mul_of_nonneg_left (M l F G H) (a := (MM l F G H / (KK l F G H + MM l F G H)) ^ 2 / KK l F G H) (by nice)
  have b : _ ≤ momOne - 1e-12 := (@lev_lam (fN ν) ν _ fun N => if N < 3 then (N ^ 2 : ℕ) else 0).trans_le (by rw [momOne, add_sub_cancel_right]; pw u; split; grw [(R.probes hu ‹_› rfl).1.le]; /-> u : ℕ;  hu : u < nAll;  h✝ : ¬aN u < 3  ⊢ 0 * ⟪uJ ν u, (uTh (aN u) u) (uS u (fN ν))⟫.re ≤ 0 -/ simp)
  --> b : ∑ N ∈ range nL, (if N < 3 then ↑(N ^ 2) else 0) * LevQ ν y₀.lam (fN ν) N ≤ momOne - 1e-12
  simp [← sum_below (show 3 ≤ nL by decide), sum_range_succ] at b
  --> b : LevQ ν y₀.lam (fN ν) 1 + 2 ^ 2 * LevQ ν y₀.lam (fN ν) 2 ≤ momOne - 1e-12
  have c (N) (h : N < 3) := le_of_abs_le (lev_near ν y₀.lam h); simp only [Par.lam_const] at c
  --> c : ∀ N < 3, ↑y₀.lam (EN ν N) - LevQ ν y₀.lam (fN ν) N ≤ 20 * 1 * 1e-15
  have A := unif_affine (f <| pt ·) (y₀.v * 20) (y.v * 20); rw [← intervalIntegral.integral_interval_sub_left (a := 0) Nice.ii Nice.ii, ← y.lam_int, ← y₀.lam_int] at A
  --> A : ((y.v * 20 - y₀.v * 20) * ↑unif fun u => f (pt (y₀.v * 20 + (y.v * 20 - y₀.v * 20) * ↑u))) = y.v * ↑y.lam f - y₀.v * ↑y₀.lam f
  have : |y.v * (y.lam f - y₀.lam f)| ≤ _ := (LE.le.nmul (α := ℝ) h (((le_refl ‖20‖).nmul (unif.abs_le_const fun u => F (pt (y₀.v * 20 + (y.v * 20 - y₀.v * 20) * u)))).nsub (y₀.lam.abs_le F))).neq (by lcf [show y₀.v = y0 from rfl] -A)
  --> this : |y.v * (↑y.lam f - ↑y₀.lam f)| ≤ 2e-7 * (‖20‖ * 1 + ↑y₀.lam fun x => 1)
  replace := le_of_abs_le this; simp at this; have d := c 1 (by simp); have e := c 2 (by simp); clear * - a b d e this h; /-> this : y.v * (↑y.lam f - ↑y₀.lam f) ≤ 2e-7 * (20 + 20);  d : ↑y₀.lam (EN ν 1) - LevQ ν y₀.lam (fN ν) 1 ≤ 20 * 1 * 1e-15;  e : ↑y₀.lam (EN ν 2) - LevQ ν y₀.lam (fN ν) 2 ≤ 20 * 1 * 1e-15 -/ nlinarith [abs_le.1 h, y0_mem]

theorem lower_case [Mass μ] (r) (R : Reg r (Tv μ) Δ 1) (o : autoParam (r = 1 ∨ r = 0 ∧ Δ = 0) List.nodup_range'._auto_1) :
    stiff (csSl (2 * r + 1)) (Tv μ) Δ + (vtD - edD (2 * r + 1) - 0.0005) * Δ ^ 2 ≤ Phi y₀ μ - phiC.re + Δ * (Lam y₀ (Tv μ) - phiC.re) + gapC (2 * r + 1) := by
  have e : csK (2 * r + 1) = 1 ∧ (2 * r + 1) / 3 = r ∧ (2 * r + 1 = 3 ∨ Δ = 0) := by clear R; grind [csK]
  simpa [e, kdσ] using Case.main (ν₀ := Tv μ) ⟨by rwa [e.2.1], .inr (.inl ⟨e.1, e.2.2⟩)⟩ (.inl e.1)
theorem stiff.nn (h : cs < 5) : 0 ≤ stiff (csSl cs) ν Δ := by unfold stiff; pw i j; /-> i : ℕ;  hi : i < nT;  j : ℕ;  hj : j < nL  ⊢ 0 ≤ csSl cs i j * dv ν Δ i j -/ exact mul_nonneg (stiff_nn h i hi j hj) dv.nn
theorem Case.upper [Mass μ] (C : Case cs (Tv μ) ν 0) (e : μ ≡ Te y₀ ν.sm ν.sm) (o : autoParam (csK cs ≠ 1) Action.mkIso._auto_1) : Phi y₀ μ ≤ phiC.re + gapC cs := by
  lcf [kdσ, o, if_false] C.main (.inr e) + @stiff.nn cs 0 (Tv μ) _ C.lt

theorem stage_zero : ∃ P : PM Sv, Reg 1 (Tv P.big) 0 1 ∧ Phi y₀ P.big ≤ phiC.re + gapC 4 := by
  have ⟨ν, (T : Trial ν)⟩ := exists_trial; have ⟨Q, e⟩ := exists_big (Te y₀ ν.sm ν.sm)
  --> ν : PM Sv;  T : Trial ν;  Q : PM Sv;  e : Q.big ≡ Te y₀ ↑ν ↑ν
  have A (r) (l : r < 2) {P : PM Sv} (R : Reg 0 (Tv P.big) 0 1) (h : Phi y₀ P.big ≤ phiC.re + gapC (2 * r)) : ∀ j < 8, dSq r (Tv P.big) 0 j ≤ 0.999 * 1 := by
    have := H.trap r (by omega); rw [Nat.div_eq_of_lt l] at this; /-> this : traps r ((gapC (2 * r) + gapC (1 + 0 * 2)) * 1.0001) (csSl (1 + 0 * 2)) -/ exact this.le (by linarith [lower_case 0 R, this.1]) (stiff_nn (by simp))
  have ⟨P, R, _, h⟩ := Reg.min (T := PM Sv) (Tv ·.big) (fun _ => 0) (Phi y₀ ·.big) isCompact_univ (by simp) Q (T.reg e)
    (fun P R h => ⟨by norm_num [dMax], A 0 two_pos R (h.trans (Case.upper ⟨T.reg e, .inl ⟨rfl, rfl, T⟩⟩ e))⟩) (by nice) (by nice) (Phi.cont (by nice) (by nice))
  --> P : PM Sv;  R : Reg 0 (Tv P.big) 0 1;  left✝ : Phi y₀ P.big ≤ Phi y₀ Q.big
  --> h : IsLocalMin (fun x => Phi y₀ x.big) P
  have R := Reg.of (A 1 one_lt_two R (Case.upper ⟨R, by simp [csK]⟩ (crit h)))
  --> R : Reg 1 (Tv P.big) 0 1
  exact ⟨P, R, Case.upper ⟨R, by simp [csK]⟩ (crit h)⟩

theorem le_value : 20 - piC - gapC 4 / y0 ≤ value := by
  have ⟨P, _, h⟩ := stage_zero; /-> P : PM Sv;  left✝ : Reg 1 (Tv P.big) 0 1;  h : Phi y₀ P.big ≤ phiC.re + gapC 4 -/ lcf [piC, show y₀.v = y0 from rfl] ((le_Phi y₀ P.big).trans h) / y0

theorem stage_one (p : 0 < ε) (l : ε ≤ gapC 3 + gapC 4) : ∃ y ν Δ, Reg 2 ν Δ 1 ∧ |y.v - y0| ≤ 2e-7 ∧ TT y ν = ν ∧
    Wt y ν.sm - Phi y (Te y ν.sm ν.sm) = ε * y.v ^ 2 ∧ y.v * piC - gapC 3 ≤ Phi y (Te y ν.sm ν.sm) := by
  have ⟨Q, R, q⟩ := stage_zero; have ⟨y1, y2⟩ := y0_mem; have ⟨⟨_, π⟩, s, _, g3, g4, W⟩ := H.well
  --> Q : PM Sv;  R : Reg 1 (Tv Q.big) 0 1;  q : Phi y₀ Q.big ≤ phiC.re + gapC 4;  y1 : 0.617 ≤ y0
  --> y2 : y0 ≤ 0.618;  left✝¹ : 17 ≤ piC;  π : piC ≤ 18;  s : 0.3 ≤ qSlope;  left✝ : qErr ≤ 1e-16
  --> g3 : 0 ≤ gapC 3;  g4 : 0 ≤ gapC 4;  W : (gapC 3 + gapC 4) * 1.0001 < curve * dMax ^ 2
  let Δ (t) := 1 - y0 / (Par.of t).v
  have D {t} (h : |Δ t| ≤ dMax) : |t - y0| ≤ 2e-7 ∧ 0.6 < t ∧ t < 0.62 := by
    have : |(Par.of t).v - y0| ≤ 2e-7 * 1 := (LE.le.nmul (α := ℝ) h (abs.le (Par.of t).pos.le ((min_le_left ..).trans (by norm_num)))).neq (by fld [Δ])
    clear * - this y1 y2; grind [Par.of]
  have e : Par.of y0 = y₀ := by rw [Par.of, y₀]; congr; /-> ⊢ min 0.62 (max 0.6 y0) = y0 -/ exact Par.of_v ⟨by linarith, by linarith⟩
  have A {t} {P : PM Sv} (R : Reg 1 (Tv P.big) (Δ t) 1) : stiff (csSl 3) (Tv P.big) (Δ t) + curve * Δ t ^ 2 ≤ Phi (.of t) P.big - t * piC + gapC 3 := by
    have ⟨d, o⟩ := D R.1.2.1; have v := Par.of_v o; have : 0 < t := (by linarith); have L : y₀.v * 20 = L0 := by simp [y₀, y0]
    --> d : |t - y0| ≤ 2e-7;  o : 0.6 < t ∧ t < 0.62;  v : (Par.of t).v = t
    have a := Phi_ge (a := P.big) y₀ (.of t) ⟨by change 1 ≤ y0 * 20; linarith, by rw [v]; exact d.trans (by norm_num)⟩ (L ▸ R.slope)
    --> a : ((Par.of t).v - y₀.v) * (20 * edgeFE (↑(Tv P.big)) (pt (y₀.v * 20)) - ↑y₀.lam (edgeFE ↑(Tv P.big))) + 200 * qSlope * ((Par.of t).v - y₀.v) ^ 2 ≤ (Par.of t).v * (Phi (Par.of t) P.big - Phi y₀ P.big)
    lcf [curve, Lam, Δ, v, show y₀.v = y0 from rfl, piC, dMax] lower_case 1 R + a / t + Δ t ^ 2 * mul_le_mul_of_nonneg_left (abs_le.1 d).1 (a := 200 * qSlope - piC) (by linarith)
  have c : 0 < curve := pos_of_mul_pos_left (W.trans_le' (by nice)) (by nice)
  have S (ν Δ) : 0 ≤ stiff (csSl 3) ν Δ ∧ 0 ≤ curve * Δ ^ 2 := ⟨stiff.nn (by simp), by nice⟩
  let f (p : ℝ × PM Sv) := Phi (.of p.1) p.2.big / (Par.of p.1).v - ε * p.1
  have B {t} {P : PM Sv} (R : Reg 1 (Tv P.big) (Δ t) 1) (h : f (t, P) ≤ f (y0, Q)) : |Δ t| < dMax ∧ ∀ j < 8, dSq 2 (Tv P.big) (Δ t) j ≤ 0.999 * 1 := by
    have ⟨d, o⟩ := D R.1.2.1; have _ : 0 < t := (by linarith); simp only [f, e, Par.of_v o] at h
    --> d : |t - y0| ≤ 2e-7;  o : 0.6 < t ∧ t < 0.62
    --> h : Phi (Par.of t) P.big / t - ε * t ≤ Phi y₀ Q.big / y₀.v - ε * y0
    have : Phi (.of t) P.big - t * piC ≤ 1.00001 * gapC 4 + 0.62 * ((gapC 3 + gapC 4) * 2e-7) := by
      grw [← l, ← o.2, ← le_of_abs_le d, ← show t / y0 ≤ 1.00001 from (div_le_iff₀ (by nice)).2 (by linarith [le_of_abs_le d])]; /-> ⊢ Phi (Par.of t) P.big - t * piC ≤ t / y0 * gapC 4 + t * (ε * (t - y0)) -/ lcf [piC, show y₀.v = y0 from rfl] t * (h + q / y0)
    have a := A R; have ⟨_, _⟩ := S (Tv P.big) (Δ t)
    --> a : stiff (csSl 3) (Tv P.big) (Δ t) + curve * Δ t ^ 2 ≤ Phi (Par.of t) P.big - t * piC + gapC 3
    --> left✝ : 0 ≤ stiff (csSl 3) (Tv P.big) (Δ t);  right✝ : 0 ≤ curve * Δ t ^ 2
    exact ⟨abs_lt_of_sq_lt_sq (lt_of_mul_lt_mul_left (by linarith) c.le) (by nice), (H.trap 2 (by simp)).le (by norm_num only; linarith) (stiff_nn (by simp))⟩
  have ⟨(t, P), R, h, m⟩ := Reg.min (r := 1) (T := ℝ × PM Sv) (Tv ·.2.big) (Δ ·.1) f ((isCompact_closedBall y0 2e-7).prod isCompact_univ) (fun p h => ⟨(@D p.1 h).1, trivial⟩) (y0, Q) (by convert R; /-> ⊢ Δ (y0, Q).1 = 0 -/ fld [Δ, e, y₀])
    (fun (t, P) R h => (@B t P R h).imp_right fun h j l => (h j l).trans' (by unfold dSq; pw i; grw [← H.nest 1 one_lt_two j l i hi, ← one_le_two, one_mul])) (by nice) (by nice) (by nice)
  --> t : ℝ;  P : PM Sv;  R : Reg 1 (Tv (t, P).2.big) (Δ (t, P).1) 1;  h : f (t, P) ≤ f (y0, Q)
  --> m : IsLocalMin f (t, P)
  have ⟨d, o⟩ := D R.1.2.1; have v := Par.of_v o
  --> d : |(t, P).1 - y0| ≤ 2e-7;  o : 0.6 < (t, P).1 ∧ (t, P).1 < 0.62;  v : (Par.of (t, P).1).v = (t, P).1
  have k := @crit (.of t) P (Filter.Eventually.mono (m.comp_continuous (g := (t, ·)) (by fun_prop)) fun _ h => (div_le_div_iff_of_pos_right (Par.of t).pos).1 ((sub_le_sub_iff_right _).1 h))
  --> k : P.big ≡ Te (Par.of t) ↑(Tv P.big) ↑(Tv P.big)
  have e : Phi (.of t) (Te (.of t) (Tv P.big).sm (Tv P.big).sm) = Phi (.of t) P.big := by nsimp [Phi, vertFE, ← Tv_congr k, ← k.out]
  refine ⟨.of t, _, _, .of (B R h).2 ⟨by simp, R.1.2.1⟩, ?_⟩; rw [e, v]
  --> ⊢ |(t, P).1 - y0| ≤ 2e-7 ∧ TT (Par.of t) (Tv (t, P).2.big) = Tv (t, P).2.big ∧ Wt (Par.of t) ↑(Tv (t, P).2.big) - Phi (Par.of t) P.big = ε * (t, P).1 ^ 2 ∧ (t, P).1 * piC - gapC 3 ≤ Phi (Par.of t) P.big
  exact ⟨d, (Tv_congr k).symm, crit_par o (m.comp_continuous (g := (·, P)) (by fun_prop)), by linarith [A R, S (Tv P.big) (Δ t)]⟩

end

section -- Simplex
/-! Integrals over increasing sequences, and orthogonal polynomials. -/
open Nat (factorial)
namespace Dn
variable {W α : Type} [MeasurableSpace W] {a b d i j k m n : ℕ} {x y : Pt} {f g : Pt → ℝ} {X : ℕ → Pt} {F G : (ℕ → Pt) → ℝ}

def dep (x : Pt) := 1 - x.l / L0
@[simp] theorem dep_one : dep 1 = 1 := by simp [dep]
def up (x : Pt) : SM Pt := (ab x.l).dens fun y => ind (y.l < L0) / L0
instance : Pos (up x) := SM.pos_dens ..
theorem up_apply : up x f = ab x.l fun y => ind (y.l < L0) / L0 * f y := rfl
theorem up.nice {x : W → Pt} {k : W → Pt → ℝ} (_ : Measurable x) (_ : Nice₂ k) : Nice fun w => up (x w) (k w) := by simp only [up_apply]; /-> ⊢ Nice fun w => ↑(ab (x w).l) fun y => ind (y.l < L0) / L0 * k w y -/ nice
attribute [irreducible] up
theorem up_congr (h : ∀ y : Pt, x.l < y.l → y.l < L0 → f y = g y) : up x f = up x g := by
  simp only [up_apply]; /-> ⊢ (↑(ab x.l) fun y => ind (y.l < L0) / L0 * f y) = ↑(ab x.l) fun y => ind (y.l < L0) / L0 * g y -/ exact ab_congr fun y l => by by_cases y.l < L0 <;> simp [*]
theorem up_pow (l : x.l ≤ L0) : up x (dep · ^ n) = dep x ^ (n + 1) / (n + 1) := by
  rw [up_apply, ab_apply, dl_btw (fun x => -(1 - x / L0) ^ (n + 1) / (n + 1)) (fun x => (1 - x / L0) ^ n / L0) x.l L0 fun _ _ _ => by fld [ind_and, dep]]
  --> ⊢ ind (x.l ≤ L0) * (-(1 - L0 / L0) ^ (n + 1) / (↑n + 1) - -(1 - x.l / L0) ^ (n + 1) / (↑n + 1)) = dep x ^ (n + 1) / (↑n + 1)
  simp [l, L0.pos.ne', dep, neg_div]

def cons (x : α) (X : ℕ → α) (j : ℕ) := if j = 0 then x else X (j - 1)
@[simp] theorem cons_eq {x : α} {X} : cons x X 0 = x ∧ ∀ j, cons x X (j + 1) = X j := ⟨rfl, fun _ => rfl⟩
def spxK (k : ℕ) : {κ : Pt → SM (ℕ → Pt) // Kern κ} :=
  k.rec ⟨fun _ => .dirac fun _ => 1, by nice⟩ fun _ ⟨κ, _⟩ => ⟨fun x => (up x).bind fun y => (κ y).map (cons y), by nice⟩
def spx (k) := (spxK k).1
theorem spx_zero : spx 0 x F = F fun _ => 1 := rfl
theorem spx_succ : spx (k + 1) x F = up x fun y => spx k y fun X => F (cons y X) := rfl
theorem spx.nice {x : W → Pt} {f : W → _ → ℝ} (a : Measurable x) (b : Nice₂ f) : Nice fun w => spx k (x w) (f w) := (spxK k).2 W x f a b
attribute [irreducible] spx
instance : Pos (spx k x) := by induction k generalizing x <;> constructor <;> simp only [spx_zero, spx_succ] <;> nice

def Srt (k : ℕ) (x : Pt) (X : ℕ → Pt) : Prop := ∀ j, (j < k → (cons x X j).l < (X j).l) ∧ (X j).l < L0 ∧ (k ≤ j → X j = 1)
theorem spx_congr (h : ∀ X, Srt k x X → F X = G X) : spx k x F = spx k x G := by
  induction k generalizing x F G with
  --> h : ∀ (X : ℕ → Pt), Srt 0 x X → F X = G X  ⊢ ↑(spx 0 x) F = ↑(spx 0 x) G
  | zero => simpa only [spx_zero] using h _ (by simp [Srt, L0.pos])
  --> ih : ∀ {x : Pt} {F G : (ℕ → Pt) → ℝ}, (∀ (X : ℕ → Pt), Srt k x X → F X = G X) → ↑(spx k x) F = ↑(spx k x) G
  --> h : ∀ (X : ℕ → Pt), Srt (k + 1) x X → F X = G X  ⊢ ↑(spx (k + 1) x) F = ↑(spx (k + 1) x) G
  | succ k ih => simp only [spx_succ]; /-> ⊢ (↑(up x) fun y => ↑(spx k y) fun X => F (cons y X)) = ↑(up x) fun y => ↑(spx k y) fun X => G (cons y X) -/ exact up_congr fun y a b => ih fun X s => h _ fun j => by cases j; simp [a, b]; /-> y : Pt;  a : x.l < y.l;  b : y.l < L0;  X : ℕ → Pt;  s : Srt k y X  ⊢ (n✝ + 1 < k + 1 → (cons x (cons y X) (n✝ + 1)).l < (cons y X (n✝ + 1)).l) ∧ (cons y X (n✝ + 1)).l < L0 ∧ (k + 1 ≤ n✝ + 1 → cons y X (n✝ + 1) = 1) -/ simpa using s _
theorem spx_ord (F : Box k → ℝ) (n : autoParam (Nice F) cfc_id._auto_1) : spx k x (fun X => F (X ·)) = ord k x.l fun v => (∏ j, ind ((v j).l < L0) / L0) * F v := by
  induction k generalizing x with
  --> F : Box 0 → ℝ
  --> ⊢ (↑(spx 0 x) fun X => F fun x => X ↑x) = ↑(ord 0 x.l) fun v => (∏ j, ind ((v j).l < L0) / L0) * F v
  | zero => simp [spx_zero, ord_zero, Matrix.empty_eq]
  | succ k ih =>
    --> ih : ∀ {x : Pt} (F : Box k → ℝ), Nice F → (↑(spx k x) fun X => F fun x => X ↑x) = ↑(ord k x.l) fun v => (∏ j, ind ((v j).l < L0) / L0) * F v
    --> F : Box (k + 1) → ℝ
    --> ⊢ (↑(spx (k + 1) x) fun X => F fun x => X ↑x) = ↑(ord (k + 1) x.l) fun v => (∏ j, ind ((v j).l < L0) / L0) * F v
    rw [spx_succ, ord_succ, up_apply]; pw y
    --> y : Pt
    --> ⊢ (ind (y.l < L0) / L0 * ↑(spx k y) fun X => F fun x => cons y X ↑x) = ↑(ord k y.l) fun v => (∏ j, ind ((Matrix.vecCons y v j).l < L0) / L0) * F (Matrix.vecCons y v)
    simp only [Fin.prod_univ_succ, Matrix.cons_val_zero, Matrix.cons_val_succ, mul_assoc, SM.e_cmul]; rw [← ih _ (by nice)]; congr! 4; ext i : 1; /-> x✝ : ℕ → Pt;  i : Fin (k + 1)  ⊢ cons y x✝ ↑i = Matrix.vecCons y (fun x => x✝ ↑x) i -/ cases i using Fin.cases <;> rfl
theorem spx_chr (_ : autoParam (Nice f) cfc_id._auto_1) : spx k x (fun X => ∏ j ∈ range k, f (X j)) = up x f ^ k / factorial k := by
  induction k generalizing x <;> simp [spx_zero, spx_succ, prod_range_succ', *]
  --> a✝ : ∀ {x : Pt}, (↑(spx n✝ x) fun X => ∏ j ∈ range n✝, f (X j)) = ↑(up x) f ^ n✝ / ↑n✝.factorial
  --> ⊢ (↑(up x) fun y => ↑(up y) f ^ n✝ / ↑n✝.factorial * f y) = ↑(up x) f ^ (n✝ + 1) / ↑(n✝ + 1).factorial
  simp only [up_apply]; rw [← ab_pow _]; pw y; /-> y : Pt  ⊢ ind (y.l < L0) / L0 * ((↑(ab y.l) fun y => ind (y.l < L0) / L0 * f y) ^ n✝ / ↑n✝.factorial * f y) = ind (y.l < L0) / L0 * f y * ((↑(ab y.l) fun y => ind (y.l < L0) / L0 * f y) ^ n✝ / ↑n✝.factorial) -/ ring

def jac (a b : ℕ) (x s : ℝ) := ∑ n ∈ range (a + 1), a.choose n * (a + n + b).choose a * x ^ n * (-s) ^ (a - n)

theorem melzak (h : a < k) : ∑ n ∈ range k, (a.choose n * (a + n + b).choose a * (-1) ^ (a + n) / (n + b + j + 1) : ℝ) = (∏ i ∈ range a, (j - i : ℝ)) * factorial (b + j) / factorial (a + b + j + 1) := by
  induction a generalizing k b with
  --> h : 0 < k
  --> ⊢ ∑ n ∈ range k, ↑(Nat.choose 0 n) * ↑((0 + n + b).choose 0) * (-1) ^ (0 + n) / (↑n + ↑b + ↑j + 1) = (∏ i ∈ range 0, (↑j - ↑i)) * ↑(b + j).factorial / ↑(0 + b + j + 1).factorial
  | zero => cases k; omega; simp [sum_range_succ', factorial]; /-> h : 0 < n✝ + 1  ⊢ (↑b + ↑j + 1)⁻¹ = ↑(b + j).factorial / ((↑b + ↑j + 1) * ↑(b + j).factorial) -/ field
  | succ a ih =>
    --> ih : ∀ {b k : ℕ}, a < k → ∑ n ∈ range k, ↑(a.choose n) * ↑((a + n + b).choose a) * (-1) ^ (a + n) / (↑n + ↑b + ↑j + 1) = (∏ i ∈ range a, (↑j - ↑i)) * ↑(b + j).factorial / ↑(a + b + j + 1).factorial
    --> h : a + 1 < k
    --> ⊢ ∑ n ∈ range k, ↑((a + 1).choose n) * ↑((a + 1 + n + b).choose (a + 1)) * (-1) ^ (a + 1 + n) / (↑n + ↑b + ↑j + 1) = (∏ i ∈ range (a + 1), (↑j - ↑i)) * ↑(b + j).factorial / ↑(a + 1 + b + j + 1).factorial
    obtain _ | k := k; /-> h : a + 1 < 0  ⊢ ∑ n ∈ range 0, … = … -/ omega
    --> h : a + 1 < k + 1  ⊢ ∑ n ∈ range (k + 1), … = …
    have e (n) : ((a + 1 + n + b).choose (a + 1) : ℝ) = (a + n + b + 1) * (a + n + b).choose a / (a + 1) := eq_div_of_mul_eq (by nice) (by norm_cast; rw [Nat.add_one_mul_choose_eq]; /-> n : ℕ  ⊢ (a + 1 + n + b).choose (a + 1) * (a + 1) = (a + n + b + 1).choose (a + 1) * (a + 1) -/ ring_nf)
    convert congr((2 * a + b + 2) / (a + 1) * $(@ih (b + 1) k (by omega)) + -(a + b + 1) / (a + 1) * $(@ih b (k + 1) (by omega))) using 1
    --> ⊢ … = (2 * ↑a + ↑b + 2) / (↑a + 1) * ∑ n ∈ range k, ↑(a.choose n) * ↑((a + n + (b + 1)).choose a) * (-1) ^ (a + n) / (↑n + ↑(b + 1) + ↑j + 1) + -(↑a + ↑b + 1) / (↑a + 1) * ∑ n ∈ range (k + 1), ↑(a.choose n) * ↑((a + n + b).choose a) * (-1) ^ (a + n) / (↑n + ↑b + ↑j + 1)
    · simp only [sum_range_succ', e]; rw [mul_add, ← add_assoc]; congr 1; swap; simp; /-> ⊢ (↑a + ↑b + 1) * ↑((a + b).choose a) / (↑a + 1) * (-1) ^ (a + 1) / (↑b + ↑j + 1) = (-1 + (-↑b + -↑a)) / (↑a + 1) * (↑((a + b).choose a) * (-1) ^ a / (↑b + ↑j + 1)) -/ ring
      --> ⊢ ∑ k ∈ range k, ↑((a + 1).choose (k + 1)) * ((↑a + ↑(k + 1) + ↑b + 1) * ↑((a + (k + 1) + b).choose a) / (↑a + 1)) * (-1) ^ (a + 1 + (k + 1)) / (↑(k + 1) + ↑b + ↑j + 1) = … + -(↑a + ↑b + 1) / (↑a + 1) * ∑ k ∈ range k, ↑(a.choose (k + 1)) * ↑((a + (k + 1) + b).choose a) * (-1) ^ (a + (k + 1)) / (↑(k + 1) + ↑b + ↑j + 1)
      pw n; have := a.add_one_mul_choose_eq n; rw [Nat.choose_succ_succ'] at this ⊢; rify at this ⊢; rw [show a + n + (b + 1) = a + (n + 1) + b by ring]
      --> n : ℕ;  hn : n < k
      --> this : (↑a + 1) * ↑(a.choose n) = (↑(a.choose n) + ↑(a.choose (n + 1))) * (↑n + 1)
      --> ⊢ (↑(a.choose n) + ↑(a.choose (n + 1))) * ((↑a + (↑n + 1) + ↑b + 1) * ↑((a + (n + 1) + b).choose a) / (↑a + 1)) * (-1) ^ (a + 1 + (n + 1)) / (↑n + 1 + ↑b + ↑j + 1) = (2 * ↑a + ↑b + 2) / (↑a + 1) * (↑(a.choose n) * ↑((a + (n + 1) + b).choose a) * (-1) ^ (a + n) / (↑n + (↑b + 1) + ↑j + 1)) + -(↑a + ↑b + 1) / (↑a + 1) * (↑(a.choose (n + 1)) * ↑((a + (n + 1) + b).choose a) * (-1) ^ (a + (n + 1)) / (↑n + 1 + ↑b + ↑j + 1))
      lc (a + (n + 1) + b).choose a * (-1) ^ (a + n + 1) / (n + 1 + b + j + 1) / (a + 1) * this
    --> ⊢ … = (2 * ↑a + ↑b + 2) / (↑a + 1) * ((∏ i ∈ range a, (↑j - ↑i)) * ↑(b + 1 + j).factorial / ↑(a + (b + 1) + j + 1).factorial) + -(↑a + ↑b + 1) / (↑a + 1) * ((∏ i ∈ range a, (↑j - ↑i)) * ↑(b + j).factorial / ↑(a + b + j + 1).factorial)
    rw [show a + (b + 1) = a + b + 1 by rfl, add_right_comm a 1, add_right_comm _ 1 j, add_right_comm _ 1 j]; simp [factorial, prod_range_succ]; /-> ⊢ (∏ i ∈ range a, (↑j - ↑i)) * (↑j - ↑a) * ↑(b + j).factorial / ((↑a + ↑b + ↑j + 1 + 1) * ((↑a + ↑b + ↑j + 1) * ↑(a + b + j).factorial)) = (2 * ↑a + ↑b + 2) / (↑a + 1) * ((∏ i ∈ range a, (↑j - ↑i)) * ((↑b + ↑j + 1) * ↑(b + j).factorial) / ((↑a + ↑b + ↑j + 1 + 1) * ((↑a + ↑b + ↑j + 1) * ↑(a + b + j).factorial))) + (-1 + (-↑b + -↑a)) / (↑a + 1) * (… / ((↑a + ↑b + ↑j + 1) * ↑(a + b + j).factorial)) -/ field

theorem jac_orth (l : x.l ≤ L0) : up x (fun y => dep y ^ b * jac a b (dep y) (dep x) * jac n b (dep y) (dep x)) = ind (a = n) * dep x ^ (2 * a + b + 1) / (2 * a + b + 1) := by
  wlog o : n ≤ a; have := @this n b a x l (by omega); /-> this✝ : ∀ {a b n : ℕ} {x : Pt}, x.l ≤ L0 → n ≤ a → (↑(up x) fun y => dep y ^ b * jac a b (dep y) (dep x) * jac n b (dep y) (dep x)) = ind (a = n) * dep x ^ (2 * a + b + 1) / (2 * ↑a + ↑b + 1);  o : ¬n ≤ a;  this : (↑(up x) fun y => dep y ^ b * jac n b (dep y) (dep x) * jac a b (dep y) (dep x)) = ind (n = a) * dep x ^ (2 * n + b + 1) / (2 * ↑n + ↑b + 1) -/ simpa [mul_right_comm, show a ≠ n by omega, show n ≠ a by omega] using this
  --> o : n ≤ a
  trans ∑ j ∈ range (n + 1), n.choose j * (n + j + b).choose n * (-dep x) ^ (n - j) * dep x ^ (a + b + j + 1) * ((∏ i ∈ range a, (j - i : ℝ)) * factorial (b + j) / factorial (a + b + j + 1))
  --> ⊢ … = ∑ j ∈ range (n + 1), ↑(n.choose j) * ↑((n + j + b).choose n) * (-dep x) ^ (n - j) * dep x ^ (a + b + j + 1) * ((∏ i ∈ range a, (↑j - ↑i)) * ↑(b + j).factorial / ↑(a + b + j + 1).factorial)
  · simp only [← melzak a.lt_add_one, jac]; pw (j : range (n + 1)) i; obtain ⟨a, rfl⟩ := Nat.exists_eq_add_of_le (Nat.le_of_lt_succ hi)
    --> j : ℕ;  hj : j < n + 1;  i : ℕ;  o : n ≤ i + a;  hi : i < i + a + 1
    --> ⊢ (↑(up x) fun y => dep y ^ b * (↑((i + a).choose i) * ↑((i + a + i + b).choose (i + a)) * dep y ^ i * (-dep x) ^ (i + a - i)) * (… * dep y ^ j * (-dep x) ^ (n - j))) = ↑(n.choose j) * ↑((n + j + b).choose n) * (-dep x) ^ (n - j) * dep x ^ (i + a + b + j + 1) * (↑((i + a).choose i) * ↑((i + a + i + b).choose (i + a)) * (-1) ^ (i + a + i) / (↑i + ↑b + ↑j + 1))
    have := @up_pow (i + b + j) x l
    --> this : (↑(up x) fun x => dep x ^ (i + b + j)) = dep x ^ (i + b + j + 1) / (↑(i + b + j) + 1)
    convert congr((i + a).choose i * (i + a + i + b).choose (i + a) * (-dep x) ^ a * n.choose j * (n + j + b).choose n * (-dep x) ^ (n - j) * $this) using 1
    --> ⊢ … = … * (-dep x) ^ a * ↑(n.choose j) * ↑((n + j + b).choose n) * (-dep x) ^ (n - j) * ↑(up x) fun x => dep x ^ (i + b + j)
    · pw y; rw [Nat.add_sub_cancel_left]; /-> y : Pt  ⊢ dep y ^ b * (… * (-dep x) ^ a) * … = … * dep y ^ (i + b + j) -/ ring
    --> ⊢ … = ↑((i + a).choose i) * ↑((i + a + i + b).choose (i + a)) * (-dep x) ^ a * ↑(n.choose j) * ↑((n + j + b).choose n) * (-dep x) ^ (n - j) * (dep x ^ (i + b + j + 1) / (↑(i + b + j) + 1))
    push_cast; rw [add_right_comm i a i, pow_add (-1), Even.neg_one_pow ⟨i, rfl⟩]; /-> ⊢ … * (↑((i + a).choose i) * ↑((i + i + a + b).choose (i + a)) * (1 * (-1) ^ a) / (↑i + ↑b + ↑j + 1)) = ↑((i + a).choose i) * ↑((i + i + a + b).choose (i + a)) * (-dep x) ^ a * ↑(n.choose j) * ↑((n + j + b).choose n) * (-dep x) ^ (n - j) * (dep x ^ (i + b + j + 1) / (↑i + ↑b + ↑j + 1)) -/ ring
  --> ⊢ ∑ j ∈ range (n + 1), ↑(n.choose j) * ↑((n + j + b).choose n) * (-dep x) ^ (n - j) * dep x ^ (a + b + j + 1) * ((∏ i ∈ range a, (↑j - ↑i)) * ↑(b + j).factorial / ↑(a + b + j + 1).factorial) = …
  have z {j} (h : j < a) : ∏ i ∈ range a, (j - i : ℝ) = 0 := prod_eq_zero (mem_range.2 h) (sub_self _)
  rw [sum_range_succ, sum_eq_zero fun j h => by simp [z ((mem_range.1 h).trans_le o)]]
  --> ⊢ 0 + ↑(n.choose n) * ↑((n + n + b).choose n) * (-dep x) ^ (n - n) * dep x ^ (a + b + n + 1) * ((∏ i ∈ range a, (↑n - ↑i)) * ↑(b + n).factorial / ↑(a + b + n + 1).factorial) = …
  obtain o | rfl := o.lt_or_eq; /-> o : n < a -/ simp [z o, o.ne']
  --> o : n ≤ n;  z : ∀ {j : ℕ}, j < n → ∏ i ∈ range n, (↑j - ↑i) = 0
  --> ⊢ 0 + … * dep x ^ (n + b + n + 1) * ((∏ i ∈ range n, (↑n - ↑i)) * ↑(b + n).factorial / ↑(n + b + n + 1).factorial) = ind (n = n) * dep x ^ (2 * n + b + 1) / (2 * ↑n + ↑b + 1)
  rw [prod_range_natCast_sub, ← Nat.descFactorial_eq_prod_range, Nat.descFactorial_self, add_assoc n n, Nat.cast_add_choose, Nat.factorial_succ, add_comm b, add_comm (n + b)]; simp; /-> ⊢ ↑(n + (n + b)).factorial / (↑n.factorial * ↑(n + b).factorial) * dep x ^ (n + (n + b) + 1) * (↑n.factorial * ↑(n + b).factorial / ((↑n + (↑n + ↑b) + 1) * ↑(n + (n + b)).factorial)) = dep x ^ (2 * n + b + 1) / (2 * ↑n + ↑b + 1) -/ field

@[simp] theorem mSum_zero : mSum k m 0 = mDeg k m := mSm.eq ..
@[simp] theorem mSum_succ : mSum k m (i + 1) = mSum (k - 1) (mTl k m) i := mSm.eq ..
def dub (k m : ℕ) (X : ℕ → ℝ) := ∏ i ∈ range k, ↑(2 * mSum k m i + (k - i)) * jac (mEx k m i) (2 * mSum k m (i + 1) + (k - (i + 1))) (X (i + 1)) (X i)
theorem dub.nice {X : W → ℕ → ℝ} (_ : ∀ i, Nice (X · i)) : Nice fun w => dub k m (X w) := by nice

theorem dub_orth (l : x.l ≤ L0) (h : m < mCnt k d) (o : n < mCnt k d) : spx k x (fun X => dub k m (dep <| cons x X ·) * dub k n (dep <| cons x X ·)) =
    ind (m = n) * ↑(∏ i ∈ range k, (2 * mSum k m i + (k - i))) * dep x ^ (2 * mDeg k m + k) := by
  induction k generalizing x m n with
  --> h : m < mCnt 0 d;  o : n < mCnt 0 d
  --> ⊢ (↑(spx 0 x) fun X => (dub 0 m fun x_1 => dep (cons x X x_1)) * dub 0 n fun x_1 => dep (cons x X x_1)) = ind (m = n) * ↑(∏ i ∈ range 0, (2 * mSum 0 m i + (0 - i))) * dep x ^ (2 * mDeg 0 m + 0)
  | zero => simp_all [spx_zero, dub, mDeg]
  | succ k ih =>
    --> ih : ∀ {m n : ℕ} {x : Pt}, x.l ≤ L0 → m < mCnt k d → n < mCnt k d → (↑(spx k x) fun X => (dub k m fun x_1 => dep (cons x X x_1)) * dub k n fun x_1 => dep (cons x X x_1)) = ind (m = n) * ↑(∏ i ∈ range k, (2 * mSum k m i + (k - i))) * dep x ^ (2 * mDeg k m + k)
    --> h : m < mCnt (k + 1) d;  o : n < mCnt (k + 1) d
    --> ⊢ (↑(spx (k + 1) x) fun X => (dub (k + 1) m fun x_1 => dep (cons x X x_1)) * dub (k + 1) n fun x_1 => dep (cons x X x_1)) = ind (m = n) * ↑(∏ i ∈ range (k + 1), (2 * mSum (k + 1) m i + (k + 1 - i))) * dep x ^ (2 * mDeg (k + 1) m + (k + 1))
    obtain ⟨a, u, m, p, rfl⟩ := mCases h; obtain ⟨b, v, n, q, rfl⟩ := mCases o
    --> a : ℕ;  u : a < d;  p : m < mCnt k (a + 1);  h : mCnt (k + 1) a + m < mCnt (k + 1) d;  b : ℕ
    --> v : b < d;  q : n < mCnt k (b + 1);  o : mCnt (k + 1) b + n < mCnt (k + 1) d
    --> ⊢ (↑(spx (k + 1) x) fun X => (dub (k + 1) (mCnt (k + 1) a + m) fun x_1 => dep (cons x X x_1)) * dub (k + 1) (mCnt (k + 1) b + n) fun x_1 => dep (cons x X x_1)) = ind (mCnt (k + 1) a + m = mCnt (k + 1) b + n) * ↑(∏ i ∈ range (k + 1), (2 * mSum (k + 1) (mCnt (k + 1) a + m) i + (k + 1 - i))) * dep x ^ (2 * mDeg (k + 1) (mCnt (k + 1) a + m) + (k + 1))
    have e {a m} (p : m < mCnt k (a + 1)) (X) : dub (k + 1) (mCnt (k + 1) a + m) X = dub k m (X <| · + 1) * (↑(2 * a + (k + 1)) * jac (a - mDeg k m) (2 * mDeg k m + k) (X 1) (X 0)) := by
      simp [dub, prod_range_succ', mEx, mTl_cons p, mDeg_cons p]
    simp only [spx_succ, e p, e q, cons_eq]
    --> ⊢ (↑(up x) fun y => ↑(spx k y) fun X => (dub k m fun x => dep (cons y X x)) * (↑(2 * a + (k + 1)) * jac (a - mDeg k m) (2 * mDeg k m + k) (dep y) (dep x)) * ((dub k n fun x => dep (cons y X x)) * (↑(2 * b + (k + 1)) * jac (b - mDeg k n) (2 * mDeg k n + k) (dep y) (dep x)))) = …
    rw [up_congr fun y _ l => by rw [SM.congr _ fun _ => mul_mul_mul_comm .., SM.e_mulc, ih l.le (p.trans_le (mCnt_le u)) (q.trans_le (mCnt_le v))]]
    --> ⊢ (↑(up x) fun y => ind (m = n) * ↑(∏ i ∈ range k, (2 * mSum k m i + (k - i))) * dep y ^ (2 * mDeg k m + k) * (↑(2 * a + (k + 1)) * … * …)) = …
    obtain z | rfl := ne_or_eq m n
    --> z : m ≠ n
    · rw [ind_neg z, ind_neg fun e => z (by rw [← mTl_cons p, e, mTl_cons q])]; /-> ⊢ (↑(up x) fun y => 0 * … * dep y ^ (2 * mDeg k m + k) * …) = 0 * … * … -/ simp
    --> q : m < mCnt k (b + 1);  o : mCnt (k + 1) b + m < mCnt (k + 1) d
    --> ⊢ (↑(up x) fun y => ind (m = m) * … * dep y ^ (2 * mDeg k m + k) * (… * (↑(2 * b + (k + 1)) * jac (b - mDeg k m) (2 * mDeg k m + k) (dep y) (dep x)))) = ind (mCnt (k + 1) a + m = mCnt (k + 1) b + m) * … * …
    have := @jac_orth (a - mDeg k m) (2 * mDeg k m + k) (b - mDeg k m) x l
    --> this : (↑(up x) fun y => dep y ^ (2 * mDeg k m + k) * jac (a - mDeg k m) (2 * mDeg k m + k) (dep y) (dep x) * jac (b - mDeg k m) (2 * mDeg k m + k) (dep y) (dep x)) = ind (a - mDeg k m = b - mDeg k m) * dep x ^ (2 * (a - mDeg k m) + (2 * mDeg k m + k) + 1) / (2 * ↑(a - mDeg k m) + ↑(2 * mDeg k m + k) + 1)
    convert congr((∏ i ∈ range k, (2 * mSum k m i + (k - i)) : ℕ) * (2 * a + k + 1) * (2 * b + k + 1) * $this) using 1; pw y; simp; /-> y : Pt  ⊢ (∏ x ∈ range k, (2 * ↑(mSum k m x) + ↑(k - x))) * dep y ^ (2 * mDeg k m + k) * ((2 * ↑a + (↑k + 1)) * … * ((2 * ↑b + (↑k + 1)) * …)) = (∏ x ∈ range k, (2 * ↑(mSum k m x) + ↑(k - x))) * (2 * ↑a + ↑k + 1) * (2 * ↑b + ↑k + 1) * (dep y ^ (2 * mDeg k m + k) * jac (a - mDeg k m) (2 * mDeg k m + k) (dep y) (dep x) * jac (b - mDeg k m) (2 * mDeg k m + k) (dep y) (dep x)) -/ ring
    --> ⊢ … = ↑(∏ i ∈ range k, (2 * mSum k m i + (k - i))) * (2 * ↑a + ↑k + 1) * (2 * ↑b + ↑k + 1) * (ind (a - mDeg k m = b - mDeg k m) * dep x ^ (2 * (a - mDeg k m) + (2 * mDeg k m + k) + 1) / (2 * ↑(a - mDeg k m) + ↑(2 * mDeg k m + k) + 1))
    simp [prod_range_succ', mTl_cons p, mDeg_cons p, mCnt_mono.injective.eq_iff]
    --> ⊢ ind (a = b) * ((∏ x ∈ range k, (2 * ↑(mSum k m x) + ↑(k - x))) * (2 * ↑a + (↑k + 1))) * dep x ^ (2 * a + (k + 1)) = (∏ x ∈ range k, (2 * ↑(mSum k m x) + ↑(k - x))) * (2 * ↑a + ↑k + 1) * (2 * ↑b + ↑k + 1) * (… / (2 * ↑(a - mDeg k m) + (2 * ↑(mDeg k m) + ↑k) + 1))
    obtain ⟨a, rfl⟩ := Nat.exists_eq_add_of_le (Nat.le_of_lt_succ ((mLt_iff p).1 p)); obtain ⟨b, rfl⟩ := Nat.exists_eq_add_of_le (Nat.le_of_lt_succ ((mLt_iff q).1 q))
    --> u : mDeg k m + a < d;  p : m < mCnt k (mDeg k m + a + 1)
    --> h : mCnt (k + 1) (mDeg k m + a) + m < mCnt (k + 1) d;  v : mDeg k m + b < d
    --> q : m < mCnt k (mDeg k m + b + 1);  o : mCnt (k + 1) (mDeg k m + b) + m < mCnt (k + 1) d
    --> this : (↑(up x) fun y => dep y ^ (2 * mDeg k m + k) * jac (mDeg k m + a - mDeg k m) (2 * mDeg k m + k) (dep y) (dep x) * jac (mDeg k m + b - mDeg k m) (2 * mDeg k m + k) (dep y) (dep x)) = ind (mDeg k m + a - mDeg k m = mDeg k m + b - mDeg k m) * dep x ^ (2 * (mDeg k m + a - mDeg k m) + (2 * mDeg k m + k) + 1) / (2 * ↑(mDeg k m + a - mDeg k m) + ↑(2 * mDeg k m + k) + 1)
    --> ⊢ ind (mDeg k m + a = mDeg k m + b) * (… * (2 * ↑(mDeg k m + a) + (↑k + 1))) * dep x ^ (2 * (mDeg k m + a) + (k + 1)) = … * (2 * ↑(mDeg k m + a) + ↑k + 1) * (2 * ↑(mDeg k m + b) + ↑k + 1) * (ind (mDeg k m + a - mDeg k m = mDeg k m + b - mDeg k m) * dep x ^ (2 * (mDeg k m + a - mDeg k m) + (2 * mDeg k m + k) + 1) / (2 * ↑(mDeg k m + a - mDeg k m) + (2 * ↑(mDeg k m) + ↑k) + 1))
    by_cases e : a = b <;> simp [e]; /-> e : a = b  ⊢ … * (2 * (↑(mDeg k m) + ↑b) + (↑k + 1)) * dep x ^ (2 * (mDeg k m + b) + (k + 1)) = … * (2 * (↑(mDeg k m) + ↑b) + ↑k + 1) * (2 * (↑(mDeg k m) + ↑b) + ↑k + 1) * (dep x ^ (2 * b + (2 * mDeg k m + k) + 1) / (2 * ↑b + (2 * ↑(mDeg k m) + ↑k) + 1)) -/ field
end Dn

end

section -- Laplace
/-! Characters determine convolutions. -/
open MeasureTheory
open Nat (factorial)
variable {W : Type} [MeasurableSpace W] {j k n N : ℕ} {a c y z : ℝ} {x : Pt}

theorem SM.of_pow (μ : SM W) (u : W → ℝ) (g : ℝ → ℝ) (h : ∀ n : ℕ, μ (u · ^ (n + 1)) = 0) (m : autoParam (Nice u) cfc_id._auto_1) (_ : autoParam (Nice g) cfc_id._auto_1) : μ (fun x => ind (0 < u x) * g (u x)) = 0 := by
  obtain ⟨C, p, b⟩ := m.bound
  --> C : ℝ;  p : C > 0;  b : ∀ (x : W), |u x| ≤ C
  have : Cpt (Set.Icc (-C) C) := {}
  have c : Continuous fun x : Set.Icc (-C) C => x.1 := by fun_prop
  refine Eq.trans ((Eqv.of_family (X := Set.Icc (-C) C) (μ := μ.map (fun x => ⟨u x, _root_.abs_le.1 (b x)⟩) m.1.subtype_mk) (ν := μ (fun _ => 1) • .dirac ⟨0, by simpa using p.le⟩) (∃ n : ℕ, · = (·.1 ^ n))
    (by rintro _ ⟨_, rfl⟩; nice) ⟨0, rfl⟩ ?_ (fun x y k => Subtype.ext (by simpa using k _ ⟨1, rfl⟩)) (by rintro _ ⟨_ | n, rfl⟩ <;> simp [h])).1 (fun x => ind (0 < x.1) * g x) (by nice)) (by simp)
  --> ⊢ ∀ (f g : ↑(Set.Icc (-C) C) → ℝ), (∃ n, f = fun x => ↑x ^ n) → (∃ n, g = fun x => ↑x ^ n) → ∃ n, (fun x => f x * g x) = fun x => ↑x ^ n
  rintro _ _ ⟨n, rfl⟩ ⟨m, rfl⟩; /-> n m : ℕ  ⊢ ∃ n_1, (fun x => (fun x => ↑x ^ n) x * (fun x => ↑x ^ m) x) = fun x => ↑x ^ n_1 -/ exact ⟨n + m, by simp [pow_add]⟩

theorem SM.of_slots (f : ℕ → W → ℝ) (g : Fin N → W → ℝ) (ρ : SM (Fin N → W)) (h : ∀ μ : SM W, (∀ n, μ (f n) = 0) → ∀ i, μ (g i) = 0) (e : ∀ n : _ → ℕ, ρ (fun x => ∏ i, f (n i) (x i)) = 0)
    (_ : autoParam (∀ n, Nice (f n)) cfc_id._auto_1) (_ : autoParam (∀ i, Nice (g i)) cfc_id._auto_1) : ρ (fun x => ∏ i, g i (x i)) = 0 := by
  suffices ∀ (s : Finset _) (n : _ → ℕ), ρ (fun x => ∏ i, if i ∈ s then g i (x i) else f (n i) (x i)) = 0 by simpa using this univ 0
  --> ⊢ ∀ (s : Finset (Fin N)) (n : Fin N → ℕ), (↑ρ fun x => ∏ i, if i ∈ s then g i (x i) else f (n i) (x i)) = 0
  refine Finset.induction (by simpa) fun i s m ih n => .trans (ρ.congr fun x => ?_) (h ((ρ.dens fun x => ∏ j ∈ univ.erase i, if j ∈ s then g j (x j) else f (n j) (x j)).map (· i))
    (fun k => .trans (ρ.congr fun x => ?_) (ih (Function.update n i k))) i) <;> rw [← prod_erase_mul _ _ (mem_univ i)] <;> exact congr($(prod_congr rfl (by simp +contextual)) * $(by simp [m]))

namespace Dn
theorem exists_gam (n : ℕ) (c) : ∃ μ : SM ℝ, Pos μ ∧ (0 < c → ∀ f : ℝ → ℝ, Nice (f <| exp ·) → μ (f <| exp ·) = ∫ t in .Ioi 0, t ^ n * exp (-(t * c)) * f t) := by
  by_cases p : 0 < c; swap; /-> p : ¬0 < c -/ exact ⟨.dirac 0, by nice, by simp [p]⟩
  --> p : 0 < c
  refine ⟨(@SM.ofM _ _ _ (isFiniteMeasure_withDensity_ofReal (hasInt_gamma n c).1.2)).map log, by nice, fun _ f m => (@SM.ofM_apply _ _ _ _ (_) (NiceTac.nice.nice m Real.measurable_log)).trans ?_⟩
  --> f : ℝ → ℝ;  m : Nice fun x => f (exp x)
  --> ⊢ (∫ (x : ℝ), f (exp (log x)) ∂(volume.restrict (Set.Ioi 0)).withDensity fun x => ENNReal.ofReal (x ^ n * exp (-(x * c)))) = …
  rw [integral_withDensity_eq_integral_toReal_smul (by fun_prop) (by simp)]
  --> ⊢ ∫ (x : ℝ) in Set.Ioi 0, (ENNReal.ofReal (x ^ n * exp (-(x * c)))).toReal • f (exp (log x)) ∂volume = …
  exact integral_congr_ae (ae_pos fun t p => by nsimp [Real.exp_log, ENNReal.toReal_ofReal, smul_eq_mul])
@[irreducible] def gam (n c) := (exists_gam n c).choose
theorem gam_eq (f : ℝ → ℝ) (p : 0 < c) (m : autoParam (Nice (f <| exp ·)) cfc_id._auto_1) : gam n c (f <| exp ·) = ∫ t in .Ioi 0, t ^ n * exp (-(t * c)) * f t := by rw [gam, (exists_gam n c).choose_spec.2 p f m]
theorem gam_exp (a) (p : 0 < c) (_ : autoParam (0 ≤ a) cfc_id._auto_1) : gam n c (fun t => exp (-(exp t * a))) = factorial n / (c + a) ^ (n + 1) := by
  simp only [gam_eq (fun t => exp (-(t * a))) p, ← (hasInt_gamma n (c + a)).2, mul_add, neg_add, Real.exp_add, mul_assoc]
theorem gam_up (f : ℝ → ℝ) (p : 0 < c) (m : autoParam (Nice f) cfc_id._auto_1) :
    gam n c (fun t => ind (exp t < dep x) * f (exp t)) = up x fun y => (dep x - dep y) ^ n * exp (-((dep x - dep y) * c)) * f (dep x - dep y) := by
  have this (f : ℝ → ℝ) : ∫ t in x.l..Lm, f t = ∫ t in 0..(Lm - x.l) / L0, L0 * f (L0 * t + x.l) := by simp [L0.pos.ne', mul_div_cancel₀]
  rw [gam_eq (fun t => ind (t < _) * f t) p, up_apply, ab_eq, this, intervalIntegral.integral_of_le (by nice), ← integral_indicator (by simp), ← integral_indicator (by simp)]; congr 1; ext t
  --> t : ℝ
  --> ⊢ (Set.Ioi 0).indicator (fun t => t ^ n * exp (-(t * c)) * (ind (t < dep x) * f t)) t = (Set.Ioc 0 ((Lm - x.l) / L0)).indicator (fun x_1 => L0 * (ind ((pt (L0 * x_1 + x.l)).l < L0) / L0 * ((dep x - dep (pt (L0 * x_1 + x.l))) ^ n * exp (-((dep x - dep (pt (L0 * x_1 + x.l))) * c)) * f (dep x - dep (pt (L0 * x_1 + x.l)))))) t
  simp only [Set.indicator_apply, Set.mem_Ioi, Set.mem_Ioc, le_div_iff₀' L0.pos, ite_and, show t < dep x ↔ L0 * t + x.l < L0 by simp [dep, field, lt_sub_iff_add_lt, mul_comm]]; have := L0.le
  --> this : L0 ≤ Lm
  --> ⊢ (if 0 < t then t ^ n * exp (-(t * c)) * (ind (L0 * t + x.l < L0) * f t) else 0) = if 0 < t then if L0 * t ≤ Lm - x.l then L0 * (ind ((pt (L0 * t + x.l)).l < L0) / L0 * ((dep x - dep (pt (L0 * t + x.l))) ^ n * exp (-((dep x - dep (pt (L0 * t + x.l))) * c)) * f (dep x - dep (pt (L0 * t + x.l))))) else 0 else 0
  split_ifs with a b; rw [dep, dep, pt_l (by nice) (le_sub_iff_add_le.1 b), show 1 - x.l / L0 - _ = t by field]; field; rw [ind_neg (by linarith)]; simp; /-> a : ¬0 < t  ⊢ 0 = 0 -/ rfl

def gams : ℕ → (ℕ → ℕ) → (ℕ → ℝ) → SM (ℕ → ℝ)
  | 0, _, _ => .dirac 0
  | k + 1, e, c => (gam (e 0) (c 0)).bind fun t => (gams k (e <| · + 1) (c <| · + 1)).map (cons t)
def gap (x : Pt) (X : ℕ → Pt) (j) := dep (cons x X j) - dep (X j)
theorem gams_exp {e c} (a : ℕ → ℝ) (p : ∀ j < k, 0 < c j) (q : autoParam (∀ j, 0 ≤ a j) cfc_id._auto_1) :
    gams k e c (fun t => ∏ j ∈ range k, exp (-(exp (t j) * a j))) = ∏ j ∈ range k, factorial (e j) / (c j + a j) ^ (e j + 1) := by
  induction k generalizing e c a with
  --> p : ∀ j < 0, 0 < c j
  --> ⊢ (↑(gams 0 e c) fun t => ∏ j ∈ range 0, exp (-(exp (t j) * a j))) = ∏ j ∈ range 0, …
  | zero => simp [gams]
  --> ih : ∀ {e : ℕ → ℕ} {c : ℕ → ℝ} (a : ℕ → ℝ), (∀ j < k, 0 < c j) → (∀ (j : ℕ), 0 ≤ a j) → (↑(gams k e c) fun t => ∏ j ∈ range k, exp (-(exp (t j) * a j))) = ∏ j ∈ range k, ↑(e j).factorial / (c j + a j) ^ (e j + 1)
  --> p : ∀ j < k + 1, 0 < c j
  --> ⊢ (↑(gams (k + 1) e c) fun t => ∏ j ∈ range (k + 1), exp (-(exp (t j) * a j))) = ∏ j ∈ range (k + 1), …
  | succ k ih => simp [gams, prod_range_succ', @ih _ (c <| · + 1) (a <| · + 1) (fun j _ => p _ (by omega)) fun _ => q _, gam_exp (a 0) (p 0 (by omega)), -prod_div_distrib]
theorem gams_up {e c} (R : ℕ → ℕ → ℝ) (F : (ℕ → ℝ) → ℝ) (p : ∀ j < k, 0 < c j) (l : x.l < L0) (m : autoParam (Nice F) cfc_id._auto_1) :
    gams k e c (fun t => ind (∑ j ∈ range k, exp (t j) < dep x) * F (∑ j ∈ range k, exp (t j) * R j ·)) =
    spx k x fun X => (∏ j ∈ range k, gap x X j ^ e j * exp (-(gap x X j * c j))) * F (∑ j ∈ range k, gap x X j * R j ·) := by
  induction k generalizing e c x R F with
  --> p : ∀ j < 0, 0 < c j
  --> ⊢ (↑(gams 0 e c) fun t => ind (∑ j ∈ range 0, exp (t j) < dep x) * F fun x => ∑ j ∈ range 0, exp (t j) * R j x) = ↑(spx 0 x) fun X => (∏ j ∈ range 0, …) * F fun x_1 => ∑ j ∈ range 0, gap x X j * R j x_1
  | zero => simp [gams, spx_zero, dep, div_lt_one L0.pos, l]
  | succ k ih =>
    --> ih : ∀ {x : Pt} {e : ℕ → ℕ} {c : ℕ → ℝ} (R : ℕ → ℕ → ℝ) (F : (ℕ → ℝ) → ℝ), (∀ j < k, 0 < c j) → x.l < L0 → Nice F → (↑(gams k e c) fun t => ind (∑ j ∈ range k, exp (t j) < dep x) * F fun x => ∑ j ∈ range k, exp (t j) * R j x) = ↑(spx k x) fun X => (∏ j ∈ range k, gap x X j ^ e j * exp (-(gap x X j * c j))) * F fun x_1 => ∑ j ∈ range k, gap x X j * R j x_1
    --> p : ∀ j < k + 1, 0 < c j
    --> ⊢ (↑(gams (k + 1) e c) fun t => ind (∑ j ∈ range (k + 1), exp (t j) < dep x) * F fun x => ∑ j ∈ range (k + 1), exp (t j) * R j x) = ↑(spx (k + 1) x) fun X => (∏ j ∈ range (k + 1), …) * F fun x_1 => ∑ j ∈ range (k + 1), gap x X j * R j x_1
    refine .trans (SM.congr (gam ..) fun s => ?_) ((gam_up (x := x) (fun s => gams k (e <| · + 1) (c <| · + 1) fun t =>
      ind (∑ j ∈ range k, exp (t j) < dep x - s) * F fun i => ∑ j ∈ range k, exp (t j) * R (j + 1) i + s * R 0 i) (p 0 (by omega))).trans ?_)
    --> s : ℝ
    --> ⊢ (↑((fun t => (gams k (fun x => e (x + 1)) fun x => c (x + 1)).map (cons t) ⋯) s) …) = ind (exp s < dep x) * ↑(gams k (fun x => e (x + 1)) fun x => c (x + 1)) fun t => ind (∑ j ∈ range k, exp (t j) < dep x - exp s) * F fun i => ∑ j ∈ range k, exp (t j) * R (j + 1) i + exp s * R 0 i
    · simp [sum_range_succ', lt_sub_iff_add_lt]; pw t; /-> t : ℕ → ℝ  ⊢ (ind (∑ x ∈ range k, exp (t x) + exp s < dep x) * F fun x => ∑ x_1 ∈ range k, exp (t x_1) * R (x_1 + 1) x + exp s * R 0 x) = ind (exp s < dep x) * (ind (∑ j ∈ range k, exp (t j) + exp s < dep x) * …) -/ rw [← mul_assoc, ← ind_and, and_iff_right_of_imp (lt_of_le_of_lt (by nice))]
    --> ⊢ (↑(up x) fun y => (dep x - dep y) ^ e 0 * exp (-((dep x - dep y) * c 0)) * ↑(gams k (fun x => e (x + 1)) fun x => c (x + 1)) fun t => ind (∑ j ∈ range k, exp (t j) < dep x - (dep x - dep y)) * F fun i => ∑ j ∈ range k, exp (t j) * R (j + 1) i + (dep x - dep y) * R 0 i) = …
    rw [spx_succ]; refine up_congr fun y _ l => ?_
    --> y : Pt;  x✝ : x.l < y.l;  l : y.l < L0
    --> ⊢ (… * …) = ↑(spx k y) fun X => (∏ j ∈ range (k + 1), gap x (cons y X) j ^ e j * exp (-(gap x (cons y X) j * c j))) * F fun x_1 => ∑ j ∈ range (k + 1), gap x (cons y X) j * R j x_1
    rw [sub_sub_cancel, ih (R <| · + 1) (fun v => F fun i => v i + (dep x - dep y) * R 0 i) (fun j _ => p _ (by omega)) l (by nice)]; pw X; simp [sum_range_succ', prod_range_succ', gap]; /-> X : ℕ → Pt  ⊢ (long) -/ ring

/-- The coordinate `x` of the vector of a potential with the derivatives `M`. -/
def dif (M : ℕ → ℝ → ℝ) (x : ℝ) (j a) := if 0 < x then M (j + 1) (a + x) else M j a
def ch (n j : ℕ) (a : ℝ) := (-n) ^ j * exp (-(|a| * n))
def tj (n j : ℕ) (a : ℝ) := if n = 0 then 0 ^ j else (-1) ^ j * (n + 2).descFactorial j * (pt (L0 - a)).l ^ (n + 2 - j)
def kap (M) (p : ℝ × ℝ) := dif (dif M p.1) p.2 0 0

theorem pt_neg (h : a ≤ 0) : pt a = 1 := Pt.ext_l (by simp [pt_l', h])
theorem tj_top (l : j < 2) (h : L0 ≤ a) : tj n (j + 1) a = 0 ∧ tj n j a = tj n j L0 := by cases n <;> interval_cases j <;> simp [tj, pt_neg, h]
theorem tj_int (l : j < 2) (p : 0 ≤ a) (q : 0 ≤ y) : dl (fun x => ind (x.l ≤ y) * tj n (j + 1) (a + x.l)) = tj n j (a + y) - tj n j a := by
  obtain _ | n := n; /-> ⊢ (↑dl fun x => ind (x.l ≤ y) * tj 0 (j + 1) (a + x.l)) = tj 0 j (a + y) - tj 0 j a -/ simp [tj]
  --> ⊢ (↑dl fun x => ind (x.l ≤ y) * tj (n + 1) (j + 1) (a + x.l)) = tj (n + 1) j (a + y) - tj (n + 1) j a
  have := L0.le; have z {a} := @tj_top j (n + 1) a l
  --> this : L0 ≤ Lm;  z : ∀ {a : ℝ}, L0 ≤ a → tj (n + 1) (j + 1) a = 0 ∧ tj (n + 1) j a = tj (n + 1) j L0
  let T (j : ℕ) (a) := (-1) ^ j * (n + 3).descFactorial j * (L0 - a) ^ (n + 3 - j)
  have e (j a) (_ : 0 ≤ a) (_ : a ≤ L0) : tj (n + 1) j a = T j a := by rw [tj, pt_l]; /-> ⊢ (if n + 1 = 0 then 0 ^ j else (-1) ^ j * ↑((n + 1 + 2).descFactorial j) * (L0 - a) ^ (n + 1 + 2 - j)) = T j a -/ rfl
  rw [dl_btw (T j <| a + ·) (T (j + 1) <| a + ·) 0 (min y (L0 - a)) (fun x => ?_) fun x => by unfold T; der; simp [Nat.descFactorial, Nat.sub_sub]; ring] <;> clear_value T <;> simp only [ind_eq]
  --> ⊢ (if 0 ≤ min y (L0 - a) then 1 else 0) * (T j (a + min y (L0 - a)) - T j (a + 0)) = …
  · grind
  --> x : Pt
  --> ⊢ x.l ≠ 0 → x.l ≠ min y (L0 - a) → (if x.l ≤ y then 1 else 0) * tj (n + 1) (j + 1) (a + x.l) = (if 0 < x.l ∧ x.l < min y (L0 - a) then 1 else 0) * T (j + 1) (a + x.l)
  have := Pt.l.nn x; /-> this : 0 ≤ x.l -/ grind

theorem kap_tj (μ : SM (ℝ × ℝ)) (h : ∀ n, μ (kap (ch n)) = 0) (n) : μ (kap (tj n)) = 0 := by
  obtain ⟨c, a, b, e⟩ : ∃ c, ∃ a b : SM ℝ, ∀ M, μ (kap M) = c * M 0 0 + a (M 1 |·|) + b (M 2 |·|) := by
    let w (P : Prop → Prop → Prop) (p : ℝ × ℝ) := ind (P (0 < p.1) (0 < p.2))
    refine ⟨μ (1 - w Or ·), (μ.dens fun p => w Or p - w And p).map fun p => max p.1 p.2, (μ.dens (w And)).map fun p => p.1 + p.2, fun M => ?_⟩
    --> M : ℕ → ℝ → ℝ
    --> ⊢ ↑μ (kap M) = ((↑μ fun x => 1 - w Or x) * M 0 0 + ↑((μ.dens (fun p => w Or p - w And p) ⋯).map (fun p => max p.1 p.2) ⋯) fun x => M 1 |x|) + ↑((μ.dens (w And) ⋯).map (fun p => p.1 + p.2) ⋯) fun x => M 2 |x|
    simp only [SM.map_apply, SM.dens_apply]; pw p; simp only [w, kap, dif, ind_eq]; /-> p : ℝ × ℝ  ⊢ (if 0 < p.2 then if 0 < p.1 then M (0 + 1 + 1) (0 + p.2 + p.1) else M (0 + 1) (0 + p.2) else if 0 < p.1 then M (0 + 1) (0 + p.1) else M 0 0) = (1 - if 0 < p.1 ∨ 0 < p.2 then 1 else 0) * M 0 0 + ((if 0 < p.1 ∨ 0 < p.2 then 1 else 0) - if 0 < p.1 ∧ 0 < p.2 then 1 else 0) * M 1 |max p.1 p.2| + (if 0 < p.1 ∧ 0 < p.2 then 1 else 0) * M 2 |p.1 + p.2| -/ grind
  have z : c = 0 := by simpa [e, ch] using h 0
  let G (s) := exp (pt s).l * tj n 2 s
  have g {s} (p : 0 ≤ s) : G s = exp s * tj n 2 s := by obtain h | h := le_total L0 s; simp [G, tj_top one_lt_two h]; /-> h : s ≤ L0 -/ simp [G, pt_l p (h.trans L0.le)]
  have := ((b.dens (exp <| -|·|)) - L0 • (a.dens (exp <| -|·|)).bind fun s => (gam 0 L0).map (|s| + exp · * L0)).of_pow (exp <| -|·|) (G <| -log ·) fun n => ?_
  --> this : (↑(b.dens (fun x => exp (-|x|)) ⋯ - L0 • (a.dens (fun x => exp (-|x|)) ⋯).bind (fun s => (gam 0 L0).map (fun x => |s| + exp x * L0) ⋯) ⋯) fun x => ind (0 < exp (-|x|)) * G (-log (exp (-|x|)))) = 0
  all_goals nsimp [SM.sub_apply, SM.smul_apply, SM.dens_apply, SM.bind_apply, SM.map_apply, Real.exp_pos, ind_true, one_mul, Real.log_exp, neg_neg, abs_of_nonneg] at *
  --> this : ((↑b fun x => exp (-|x|) * G |x|) - L0 * ↑a fun x => exp (-|x|) * ↑(gam 0 L0) fun x_1 => G (|x| + exp x_1 * L0)) = 0
  · refine .trans ?_ this; rw [e, z, sub_eq_neg_add, zero_mul, zero_add]; congr 1 <;> pw s; swap; /-> s : ℝ  ⊢ tj n 2 |s| = exp (-|s|) * G |s| -/ simp [g, Real.exp_neg]
    --> s : ℝ  ⊢ tj n 1 |s| = -(L0 * (exp (-|s|) * ↑(gam 0 L0) fun x => G (|s| + exp x * L0)))
    rw [SM.congr _ (g := fun t => ind (exp t < dep 1) * G (|s| + exp t * L0)) fun t => ?_, gam_up (fun t => G (|s| + t * L0)) L0.pos, up_apply, Pt.one_l, ab_zero,
      dl_congr L0 (g := fun x => exp |s| / L0 * (ind (x.l ≤ L0) * tj n 2 (|s| + x.l))) fun x e => ?_, SM.e_cmul, tj_int one_lt_two (by nice) L0.pos.le, show tj n 1 (_ + L0) = 0 from (tj_top two_pos (by simp)).1]
    --> ⊢ tj n 1 |s| = -(L0 * (exp (-|s|) * (exp |s| / L0 * (0 - tj n 1 |s|))))
    · fld [Real.exp_neg]
    --> x : Pt;  e : x.l ≠ L0
    --> ⊢ ind (x.l < L0) / L0 * ((dep 1 - dep x) ^ 0 * exp (-((dep 1 - dep x) * L0)) * G (|s| + (dep 1 - dep x) * L0)) = exp |s| / L0 * (ind (x.l ≤ L0) * tj n 2 (|s| + x.l))
    · simp [dep, L0.pos.ne', e.le_iff_lt]; rw [g (by nice)]; /-> ⊢ ind (x.l < L0) / L0 * (exp (-x.l) * (exp (|s| + x.l) * tj n 2 (|s| + x.l))) = exp |s| / L0 * (ind (x.l < L0) * tj n 2 (|s| + x.l)) -/ fld [Real.exp_neg, Real.exp_add]
    --> t : ℝ  ⊢ G (|s| + exp t * L0) = ind (exp t < dep 1) * G (|s| + exp t * L0)
    obtain h | h := lt_or_ge t 0; simp [h]; /-> h : 0 ≤ t -/ simp [G, tj_top one_lt_two (show L0 ≤ |s| + exp t * L0 by grw [← h]; /-> ⊢ L0 ≤ |s| + exp 0 * L0 -/ simp)]
  --> g : ∀ {s : ℝ}, 0 ≤ s → G s = exp s * tj n✝ 2 s
  --> ⊢ ((↑b fun x => exp (-|x|) * exp (-|x|) ^ (n + 1)) - L0 * ↑a fun x => exp (-|x|) * ↑(gam 0 L0) fun x_1 => exp (-(|x| + exp x_1 * L0)) ^ (n + 1)) = 0
  convert congr($(h (n + 2)) / (n + 2) ^ 2) using 1; swap; /-> ⊢ 0 = 0 / (↑n + 2) ^ 2 -/ simp
  --> ⊢ … = ↑μ (kap (ch (n + 2))) / (↑n + 2) ^ 2
  rw [e, z, sub_eq_neg_add, zero_mul, zero_add, add_div]; simp only [← Real.exp_nat_mul, show ∀ s t : ℝ, ↑(n + 1) * -(s + t * L0) = ↑(n + 1) * -s + -(t * ((n + 1) * L0)) by intros; push_cast; ring, Real.exp_add, SM.e_cmul]
  --> ⊢ (-(L0 * ↑a fun x => exp (-|x|) * (exp (↑(n + 1) * -|x|) * ↑(gam 0 L0) fun x => exp (-(exp x * ((↑n + 1) * L0))))) + ↑b fun x => exp (-|x|) * exp (↑(n + 1) * -|x|)) = (↑a fun x => ch (n + 2) 1 |x|) / (↑n + 2) ^ 2 + (↑b fun x => ch (n + 2) 2 |x|) / (↑n + 2) ^ 2
  rw [gam_exp _ L0.pos]; /-> ⊢ (-(L0 * ↑a fun x => exp (-|x|) * (exp (↑(n + 1) * -|x|) * (↑(factorial 0) / (L0 + (↑n + 1) * L0) ^ (0 + 1)))) + …) = … -/ congr 1 <;> pw s <;> rw [ch, abs_abs, show -(|s| * ↑(n + 2)) = -|s| + ↑(n + 1) * -|s| by push_cast; ring, Real.exp_add] <;> push_cast [factorial] <;> field

def kk (n) (x y : Pt) := kap (tj n) (x.l, y.l) / √x.v / √y.v
theorem kk_one (μ : SM Pt) (h : ∀ n, μ (kk n · 1) = 0) (f) (_ : autoParam (Nice f) cfc_id._auto_1) : μ (fun x => ind (x.l < L0) * f x) = 0 := by
  have := (μ.dens fun x => ind (0 < x.l) / √x.v).of_pow (fun x => (pt (L0 - x.l)).l ^ 2) (fun u => √(pt (L0 - √u)).v * f (pt (L0 - √u))) fun n => ?_
  --> this : (↑(μ.dens (fun x => ind (0 < x.l) / √x.v) ⋯) fun x => ind (0 < (pt (L0 - x.l)).l ^ 2) * (√(pt (L0 - √((pt (L0 - x.l)).l ^ 2))).v * f (pt (L0 - √((pt (L0 - x.l)).l ^ 2))))) = 0
  · rw [SM.dens_apply] at this; convert congr($this + f 1 * $(h 0)) using 1; swap; /-> this : (↑μ fun x => ind (0 < x.l) / √x.v * (ind (0 < (pt (L0 - x.l)).l ^ 2) * …)) = 0  ⊢ 0 = 0 + f 1 * 0 -/ simp
    --> this : (↑μ fun x => ind (0 < x.l) / √x.v * (ind (0 < (pt (L0 - x.l)).l ^ 2) * …)) = 0
    --> ⊢ (↑μ fun x => ind (x.l < L0) * f x) = (↑μ fun x => ind (0 < x.l) / √x.v * (ind (0 < (pt (L0 - x.l)).l ^ 2) * (√(pt (L0 - √((pt (L0 - x.l)).l ^ 2))).v * f (pt (L0 - √((pt (L0 - x.l)).l ^ 2)))))) + f 1 * ↑μ fun x => kk 0 x 1
    pw x; have := L0.le; by_cases p : 0 < x.l; swap; /-> x : Pt;  this : L0 ≤ Lm;  p : ¬0 < x.l  ⊢ ind (x.l < L0) * f x = … + f 1 * kk 0 x 1 -/ simp [Pt.eq_one p, kk, kap, dif, tj, L0.pos]
    --> x : Pt;  this : L0 ≤ Lm;  p : 0 < x.l  ⊢ ind (x.l < L0) * f x = … + f 1 * kk 0 x 1
    obtain l | l := le_or_gt L0 x.l; /-> l : L0 ≤ x.l -/ simp [kk, kap, dif, tj, p, l, pt_neg, l.not_gt]
    --> l : x.l < L0
    rw [pt_l, Real.sqrt_sq (by nice)]; simp [kk, kap, dif, tj, p, l]; /-> ⊢ f x = (√x.v)⁻¹ * (√x.v * f x) -/ field
  --> n : ℕ  ⊢ (↑(μ.dens (fun x => ind (0 < x.l) / √x.v) ⋯) fun x => ((pt (L0 - x.l)).l ^ 2) ^ (n + 1)) = 0
  convert congr((tj (2 * n + 1) 0 0 * $(h 0) - $(h (2 * n + 1))) / (2 * n + 3)) using 1; swap; /-> ⊢ 0 = (tj (2 * n + 1) 0 0 * 0 - 0) / (2 * ↑n + 3) -/ simp
  --> ⊢ … = ((tj (2 * n + 1) 0 0 * ↑μ fun x => kk 0 x 1) - ↑μ fun x => kk (2 * n + 1) x 1) / (2 * ↑n + 3)
  rw [SM.dens_apply]; pw x; /-> x : Pt  ⊢ ind (0 < x.l) / √x.v * ((pt (L0 - x.l)).l ^ 2) ^ (n + 1) = (tj (2 * n + 1) 0 0 * kk 0 x 1 - kk (2 * n + 1) x 1) / (2 * ↑n + 3) -/ by_cases p : 0 < x.l <;> simp [kk, kap, dif, tj, p] <;> field
theorem bl_dif (j) (p : 0 ≤ a) (q : 0 ≤ y) (l : autoParam (j < 2) List.nodup_range'._auto_1) : bl (fun x => sg y x * (dif (tj n) x.l j a / √x.v)) = exp (-(y / 2)) * tj n j (a + y) := by
  rw [bl_apply, dl_congr 0 (g := fun x => exp (-(y / 2)) * (ind (x.l ≤ y) * tj n (j + 1) (a + x.l))) fun x h => by simp [sg_eq, dif, (Pt.l.nn x).lt_of_ne' h, q, abs_of_nonneg]; /-> x : Pt;  h : x.l ≠ 0  ⊢ exp (-(y / 2)) * (ind (x.l ≤ y) * √x.v) * (tj n (j + 1) (a + x.l) / √x.v) = exp (-(y / 2)) * (ind (x.l ≤ y) * tj n (j + 1) (a + x.l)) -/ field]
  --> ⊢ (sg y 1 * (dif (tj n) (Pt.l 1) j a / √(Pt.v 1)) + ↑dl fun x => exp (-(y / 2)) * (ind (x.l ≤ y) * tj n (j + 1) (a + x.l))) = exp (-(y / 2)) * tj n j (a + y)
  simp [tj_int l p q, dif, sg_one, abs_of_nonneg q]; /-> ⊢ exp (-(y / 2)) * tj n j a + exp (-(y / 2)) * (tj n j (a + y) - tj n j a) = exp (-(y / 2)) * tj n j (a + y) -/ ring
theorem bl_kk (y z : Pt) : bl (fun x => sg (y.l + z.l) x * kk n x 1) = bl fun w => sg z.l w * bl fun x => sg y.l x * kk n x w := by
  have this {y} (q : 0 ≤ y) (w) : bl (fun x => sg y x * kk n x w) = exp (-(y / 2)) * (dif (tj n) w.l 0 y / √w.v) := by
    simp only [kk, kap, dif.eq_1 _ w.l, ← mul_div_assoc _ _ √w.v, SM.e_div]; /-> ⊢ (↑bl fun x => sg y x * ((if 0 < w.l then dif (tj n) x.l (0 + 1) (0 + w.l) else dif (tj n) x.l 0 0) / √x.v)) / √w.v = (exp (-(y / 2)) * if 0 < w.l then tj n (0 + 1) (y + w.l) else tj n 0 y) / √w.v -/ split <;> rw [bl_dif _ (by nice) q] <;> simp [add_comm]
  nsimp [this, mul_left_comm _ (exp _), SM.e_cmul]; rw [bl_dif 0 (by nice) (by nice)]; simp [dif, add_div, Real.exp_add]; /-> ⊢ exp (-(z.l / 2)) * exp (-(y.l / 2)) * tj n 0 (y.l + z.l) = exp (-(y.l / 2)) * (exp (-(z.l / 2)) * tj n 0 (y.l + z.l)) -/ ring

theorem shift_kk {A : Op N} (t : TV A c) (n : Fin N → ℕ) (g) (_ : autoParam (Nice g) cfc_id._auto_1) :
    ⟪tp fun i => (kk (n i) · 1), A (vec g)⟫ = ⟪vec fun x => bx N fun w => g w * ∏ i, kk (n i) (x i) (w i), A s0⟫ := by
  have e := @bl_kk; have : ∀ n, Nice₂ (kk n) := (by nice); generalize kk = κ at *
  --> κ : ℕ → Pt → Pt → ℝ
  --> e : ∀ {n : ℕ} (y z : Pt), (↑bl fun x => sg (y.l + z.l) x * κ n x 1) = ↑bl fun w => sg z.l w * ↑bl fun x => sg y.l x * κ n x w
  --> this : ∀ (n : ℕ), Nice fun p => κ n p.1 p.2
  --> ⊢ ⟪tp fun i x => κ (n i) x 1, A (vec g)⟫ = ⟪vec fun x => ↑(bx N) fun w => g w * ∏ i, κ (n i) (x i) (w i), A s0⟫
  refine eq_of_norm_sub_le_zero ((t.1 _ _ _ _ 0 fun y => ?_).trans (by simp))
  --> y : Box N  ⊢ ‖⟪tp fun i x => κ (n i) x 1, (Sh y) (vec g)⟫ - ⟪…, (Sh y) s0⟫‖ ≤ 0
  have : (Sh y).adjoint (tp fun i => (κ (n i) · 1)) = tp fun i w => bl fun x => sg (y i).l x * κ (n i) x w := V.ext fun z => by
    --> z : Box N
    --> ⊢ ⟪(ContinuousLinearMap.adjoint (Sh y)) (tp fun i x => κ (n i) x 1), sp z⟫ = ⟪tp fun i w => ↑bl fun x => sg (y i).l x * κ (n i) x w, sp z⟫
    rw [ContinuousLinearMap.adjoint_inner_left, Sh_sp, inner_tp, inner_tp]; /-> ⊢ ↑(∏ i, ↑bl fun x => κ (n i) x 1 * sg ((fun i => (y i).l + (z i).l) i) x) = ↑(∏ i, ↑bl fun x => (↑bl fun x_1 => sg (y i).l x_1 * κ (n i) x_1 x) * sg ((fun i => (z i).l) i) x) -/ simp only [mul_comm _ (sg ..), e]
  rw [norm_le_zero_iff, sub_eq_zero, ← ContinuousLinearMap.adjoint_inner_left, this, Sh_s0, inner_vec, inner_vec]; congr 1; pw w/1
  --> w : Box N
  --> ⊢ (∏ i, (fun i w => ↑bl fun x => sg (y i).l x * κ (n i) x w) i (w i)) * g w = ↑(bx N) fun x => (g w * ∏ i, κ (n i) (x i) (w i)) * ∏ i, (fun i => sg ((fun i => (y i).l) i)) i (x i)
  rw [← pro_prod ..]; pw x; rw [prod_mul_distrib]; /-> x : Fin N → Pt  ⊢ ((∏ x_1, sg (y x_1).l (x x_1)) * ∏ x_1, κ (n x_1) (x x_1) (w x_1)) * g w = … -/ ring

def box (x : Box N) := ∏ i, ind ((x i).l < L0)
variable (μ a b : SM (Fin N → ℝ)) {f g : Box N → ℝ}
def chi (n : Fin N → ℕ) := μ fun y => ∏ i, dif (ch (n i)) (y i) 0 0
def res := (μ.map fun y i => pt (y i)).dens fun x => ∏ i, ind ((x i).l < L0) * √(x i).v
def cnv := a.bind fun x => b.map fun y i => (x i, y i)
theorem cnv_ch (n : Fin N → ℕ) : cnv a b (fun p => ∏ i, kap (ch (n i)) (p i)) = chi a n * chi b n := by
  simp only [cnv, chi, SM.bind_apply, SM.map_apply]; pw x y; rw [← prod_mul_distrib]; congr! with i
  --> x y : Fin N → ℝ;  i : Fin N;  a✝ : i ∈ univ
  --> ⊢ kap (ch (n i)) (x i, y i) = dif (ch (n i)) (x i) 0 0 * dif (ch (n i)) (y i) 0 0
  unfold kap dif ch; split_ifs <;> simp [abs_of_pos, add_pos, *, add_mul, Real.exp_add]; /-> h✝¹ : 0 < (x i, y i).2;  h✝ : 0 < (x i, y i).1  ⊢ ↑(n i) ^ 2 * (exp (-(x i * ↑(n i))) * exp (-(y i * ↑(n i)))) = ↑(n i) * exp (-(x i * ↑(n i))) * (↑(n i) * exp (-(y i * ↑(n i)))) -/ ring
theorem kap_eq : kap (tj n) (y, z) = ind ((pt y).l < L0) * √(pt y).v * (ind ((pt z).l < L0) * √(pt z).v * kk n (pt y) (pt z)) := by
  have a (a) (h) := (@tj_top 0 n a two_pos h).1; have b (a) (h) := (@tj_top 1 n a one_lt_two h).1; have := L0.le; have := L0.pos
  --> a : ∀ (a : ℝ), L0 ≤ a → tj n (0 + 1) a = 0;  b : ∀ (a : ℝ), L0 ≤ a → tj n (1 + 1) a = 0
  --> this✝ : L0 ≤ Lm;  this : 0 < L0
  unfold kk; field_simp; simp only [kap, dif, pt_l', ind_eq]; grind (splits := 20)
theorem cnv_tj (n : Fin N → ℕ) : cnv a b (fun p => ∏ i, kap (tj (n i)) (p i)) = res a fun x => res b fun w => ∏ i, kk (n i) (x i) (w i) := by
  simp [cnv, res, kap_eq, prod_mul_distrib]

theorem res_eq (ρ : SM (Fin N → ℝ × ℝ)) (ν : SM (Box N)) (h : ∀ n, ρ (fun p => ∏ i, kap (ch (n i)) (p i)) = chi μ n ∧ ρ (fun p => ∏ i, kap (tj (n i)) (p i)) = ν fun x => ∏ i, kk (n i) (x i) 1) :
    res μ ≡ ν.dens box := by
  have this (n : Fin N → ℕ) : (ν - res μ) (fun x => ∏ i, kk (n i) (x i) 1) = 0 := by
    simpa [h, cnv_tj, res, L0.pos] using (ρ - cnv μ (.dirac 0)).of_slots (kap <| ch ·) (kap <| tj <| n ·) (fun μ h _ => kap_tj μ h _) (by simp [h, cnv_ch, chi.eq_1 (.dirac _), dif, ch])
  refine ⟨(SM.eqClass ..).of_pi fun f _ => ?_⟩
  --> f : Fin N → Pt → ℝ;  x✝ : ∀ (i : Fin N), Nice (f i)
  --> ⊢ (↑(res μ) fun x => ∏ i, f i (x i)) = ↑(ν.dens box ⋯) fun x => ∏ i, f i (x i)
  have := SM.of_slots (kk · · 1) (fun i x => ind (x.l < L0) * f i x) _ (fun μ h _ => kk_one μ h _) this
  --> this : (↑(ν - res μ) fun x => ∏ i, ind ((x i).l < L0) * f i (x i)) = 0
  simp only [prod_mul_distrib] at this; refine .trans (μ.congr fun y => ?_) (sub_eq_zero.1 this).symm
  --> this : (↑(ν - res μ) fun x => (∏ x_1, ind ((x x_1).l < L0)) * ∏ x_1, f x_1 (x x_1)) = 0
  --> y : Fin N → ℝ
  --> ⊢ (fun x => (fun x => ∏ i, ind ((x i).l < L0) * √(x i).v) x * (fun x => ∏ i, f i (x i)) x) ((fun y i => pt (y i)) y) = (fun x => (fun x => ∏ i, ind ((x i).l < L0) * √(x i).v) x * (fun x => (∏ x_1, ind ((x x_1).l < L0)) * ∏ x_1, f x_1 (x x_1)) x) ((fun y i => pt (y i)) y)
  simp only [← prod_mul_distrib, ind_eq]; congr! 1; /-> x✝ : Fin N;  a✝ : x✝ ∈ univ  ⊢ (if (pt (y x✝)).l < L0 then 1 else 0) * √(pt (y x✝)).v * f x✝ (pt (y x✝)) = (if (pt (y x✝)).l < L0 then 1 else 0) * √(pt (y x✝)).v * ((if (pt (y x✝)).l < L0 then 1 else 0) * f x✝ (pt (y x✝))) -/ split <;> simp

theorem res_congr (h : ∀ n, chi a n = chi b n) : res a ≡ res b :=
  have this (b) (h : ∀ n, chi a n = chi b n) := res_eq b (cnv a (.dirac 0)) (res a) (by simp [cnv_ch, cnv_tj, h, chi.eq_1 (.dirac _), res.eq_1 (.dirac _), dif, ch, L0.pos])
  (this a fun _ => rfl).trans (this b h).symm
theorem res_sum {s} {μ : ℕ → SM _} : (∀ f, res (.sum s μ) f = ∑ i ∈ s, @res N (μ i) f) ∧ ∀ n, chi (.sum s μ) n = ∑ i ∈ s, chi (μ i) n := ⟨fun _ => rfl, fun _ => rfl⟩
theorem res_smul : (∀ f, res (c • μ) f = c * res μ f) ∧ ∀ n, chi (c • μ) n = c * chi μ n := ⟨fun _ => rfl, fun _ => rfl⟩

def cv (f g : Box N → ℝ) := vec f + Complex.I • vec g
theorem res_sq {A : Op N} (t : TV A c) (e : A s0 = cv f g) (p : Nice f) (q : Nice g) (u : res a ≡ (bx N).dens f) (v : res b ≡ (bx N).dens g) (z : ℂ)
    (h : ∀ n, chi μ n = (z * Complex.mk (chi a n) (chi b n) ^ 2).re) (F) (_ : Nice F) : res μ F = (z * ⟪vec fun x => box x * F x, A (A s0)⟫).re := by
  have E (F) : (z • A (A s0)).sm F = (z * ⟪vec F, A (A s0)⟫).re := (inner_re_symm (𝕜 := ℂ) ..).trans (by rw [inner_smul_right]; /-> x✝ : Nice F✝;  F : Box N → ℝ  ⊢ RCLike.re (z * ⟪vec F, A (A s0)⟫) = (z * ⟪vec F, A (A s0)⟫).re -/ rfl)
  refine (res_eq μ (z.re • (cnv a a - cnv b b) - z.im • (cnv a b + cnv b a)) (z • A (A s0)).sm fun n => ⟨by simp [cnv_ch, h, sq], ?_⟩).eq.trans (E _)
  --> n : Fin N → ℕ
  --> ⊢ (↑(z.re • (cnv a a - cnv b b) - z.im • (cnv a b + cnv b a)) fun p => ∏ i, kap (tj (n i)) (p i)) = ↑(z • A (A s0)).sm fun x => ∏ i, kk (n i) (x i) 1
  have : ∀ n, Nice₂ (kk n) := by nice
  rw [E, e, cv, map_add, map_smul, inner_add_right, inner_smul_right, shift_kk t n f, shift_kk t n g]
  --> ⊢ … = (z * (⟪vec fun x => ↑(bx N) fun w => f w * ∏ i, kk (n i) (x i) (w i), A s0⟫ + 𝕚 * ⟪vec fun x => ↑(bx N) fun w => g w * ∏ i, kk (n i) (x i) (w i), A s0⟫)).re
  nsimp [e, cv, inner_add_right, inner_smul_right, inner_vec, SM.sub_apply, SM.add_apply, SM.smul_apply, cnv_tj, u.1, v.1, SM.dens_apply]; simp [sub_eq_add_neg, add_comm, mul_comm]
end Dn

end

section -- Cone
/-! Symmetric functions that are polynomials on cones. -/
open Nat (factorial)
open Equiv (Perm)
namespace Dn
variable {a d i j k l m o z N : ℕ} {x t : ℕ → ℝ} {X : ℕ → Pt} {f : Box N → ℝ} {L : ℕ → ℕ → ℕ → ℕ} {g : ℕ → ℕ → ℕ → ℝ}

instance : MeasurableSpace (Perm (Fin N)) := ⊤
def prm (N) : SM (Perm (Fin N)) := (factorial N : ℝ)⁻¹ • .sum univ .dirac
theorem prm_apply (f) : prm N f = (factorial N : ℝ)⁻¹ * ∑ σ, f σ := rfl
attribute [irreducible] prm
instance : Prob (prm N) := { nn := (by simp only [prm_apply]; nice), one := by simp [prm_apply, Fintype.card_perm, N.factorial_ne_zero] }
def sy (f : Box N → ℝ) (x : Box N) := prm N fun σ => f (x <| σ ·)
def Symm (f : Box N → ℝ) : Prop := ∀ (x : Box N) (σ : Perm _), f (x <| σ ·) = f x
theorem Symm.box : Symm (@box N) := fun x σ => Equiv.prod_comp σ fun i => ind ((x i).l < L0)
theorem Symm.sy (s : Symm f) (g x) : sy (fun x => f x * g x) x = f x * sy g x := by simp [Dn.sy, s x]
theorem bx_sy (_ : autoParam (Nice f) cfc_id._auto_1) : bx N (sy f) = bx N f := by
  unfold sy; rw [SM.swap ..]; refine .trans (SM.congr _ fun σ => pro_unique _ ((bx N).map fun x i => x (σ i)) f fun f _ => ?_) (SM.e_const ..)
  --> x✝¹ : Nice f✝;  σ : Perm (Fin N);  f : Fin N → Pt → ℝ;  x✝ : ∀ (i : Fin N), Nice (f i)
  --> ⊢ (↑((bx N).map (fun x i => x (σ i)) ⋯) fun x => ∏ i, f i (x i)) = ∏ i, ↑bl (f i)
  rw [← σ.symm.prod_comp, ← pro_prod ..]; /-> ⊢ … = ↑(pro fun i => bl) fun x => ∏ i, f ((Equiv.symm σ) i) (x i) -/ exact (bx N).congr fun x => Fintype.prod_equiv σ _ _ (by simp)
theorem sy_polar (μ ν : SM (Box N)) (φ ψ : Fin N → Pt → ℝ) (h : ∀ ε : _ → ℝ, μ (fun x => ∏ j, ∑ i, ε i * φ i (x j)) = ν fun x => ∏ j, ∑ i, ε i * ψ i (x j)) :
    μ (sy (fun x => ∏ i, φ i (x i)) ·) = ν (sy (fun x => ∏ i, ψ i (x i)) ·) := by
  simp only [sy, prm_apply, fun (φ : Fin N → Pt → ℝ) (x : Box N) => polar fun i j => φ i (x j), SM.e_cmul, SM.e_sum, h]

theorem qL_eq : qL = L0 / 2 := by norm_num [qL, hcA, hcB, L0, hc]
theorem cFall_eq : cFall N k = factorial k * N.choose k := by rw [cFall, ← Nat.descFactorial_eq_prod_range, Nat.descFactorial_eq_factorial_mul_choose]
theorem w_eq : dOut.w N k = cFall N k * L0 ^ k := by rw [dOut.w, qL_eq]; /-> ⊢ ↑(cFall N k) * (2 * (L0 / 2)) ^ k = ↑(cFall N k) * L0 ^ k -/ ring
theorem cFall_zero (h : N < k) : cFall N k = 0 := by simp [cFall_eq, Nat.choose_eq_zero_of_lt h]
theorem w_congr {F G} (h : k ≤ N → ∀ X, Srt k 1 X → F X = G X) : dOut.w N k * spx k 1 F = dOut.w N k * spx k 1 G := by
  obtain l | l := le_or_gt k N; rw [spx_congr (h l)]; /-> l : N < k -/ simp [w_eq, cFall_zero l]
theorem Srt.prod (s : Srt k 1 X) (l : k ≤ N) (φ : Pt → ℝ) : ∏ i : Fin N, φ (X i) = (∏ i ∈ range k, φ (X i)) * φ 1 ^ (N - k) := by
  obtain ⟨n, rfl⟩ := Nat.exists_eq_add_of_le l; /-> n : ℕ;  l : k ≤ k + n  ⊢ ∏ i, φ (X ↑i) = (∏ i ∈ range k, φ (X i)) * φ 1 ^ (k + n - k) -/ simp [← prod_range (φ <| X ·), prod_range_add, (s _).2.2]
theorem Srt.lt (s : Srt k 1 X) (l : j < k) : 0 < (X j).l ∧ ∀ i ≤ j, (X i).l ≤ (X j).l := by induction j <;> have := (s _).1 l <;> simp at this <;> grind

theorem bx_spx (l : N < 5) (n : autoParam (Nice f) cfc_id._auto_1) : bx N (fun x => box x * f x) = ∑ k ∈ range 5, dOut.w N k * spx k 1 fun X => sy f (X ·) := by
  let S (μ : SM (Box N)) := μ.bind fun x => (prm N).map fun σ i => x (σ i)
  let ν : SM (Box N) := .sum (range 5) fun k => dOut.w N k • (spx k 1).map fun X (i : Fin N) => X i
  rw [← bx_sy, funext (Symm.box.sy f)]
  --> ⊢ (↑(bx N) fun x => box x * sy f x) = ∑ k ∈ range 5, dOut.w N k * ↑(spx k 1) fun X => sy f fun x => X ↑x
  refine ((SM.eqClass (S ((bx N).dens box)) (S ν)).of_pi (fun φ _ => sy_polar ((bx N).dens box) ν φ φ fun ε => ?_) f n).trans (SM.sum_apply ..)
  --> φ : Fin N → Pt → ℝ;  x✝ : ∀ (i : Fin N), Nice (φ i);  ε : Fin N → ℝ
  --> ⊢ (↑((bx N).dens box ⋯) fun x => ∏ j, ∑ i, ε i * φ i (x j)) = ↑ν fun x => ∏ j, ∑ i, ε i * φ i (x j)
  suffices ∀ φ, Nice φ → bx N (fun x => box x * ∏ i, φ (x i)) = ν fun x => ∏ i, φ (x i) from this (∑ i, ε i * φ i ·) (by nice)
  intro φ _; simp only [box, ← prod_mul_distrib, ν, SM.sum_apply, SM.smul_apply, SM.map_apply]
  --> x✝ : ∀ (i : Fin N), Nice (φ✝ i);  φ : Pt → ℝ;  a✝ : Nice φ
  --> ⊢ (↑(bx N) fun x => ∏ x_1, ind ((x x_1).l < L0) * φ (x x_1)) = ∑ i ∈ range 5, dOut.w N i * ↑(spx i 1) fun x => ∏ x_1, φ (x ↑x_1)
  rw [pro_prod _ fun _ x => ind (x.l < L0) * φ x, show bl _ = L0 * up 1 φ + φ 1 by rw [up_apply, Pt.one_l, ab_zero, bl_apply, add_comm]; simp [L0.pos]; pw x; /-> x : Pt  ⊢ ind (x.l < L0) * φ x = L0 * (ind (x.l < L0) / L0 * φ x) -/ field,
    Fin.prod_const, add_pow, sum_subset (range_mono l) (by simp +contextual [Nat.choose_eq_zero_of_lt])]
  --> ⊢ ∑ x ∈ range 5, (L0 * ↑(up 1) φ) ^ x * φ 1 ^ (N - x) * ↑(N.choose x) = …
  pw k; rw [w_congr fun l _ s => s.prod l φ, SM.e_mulc, spx_chr, w_eq, cFall_eq]; push_cast; /-> k : ℕ;  hk : k < 5  ⊢ (L0 * ↑(up 1) φ) ^ k * φ 1 ^ (N - k) * ↑(N.choose k) = ↑k.factorial * ↑(N.choose k) * L0 ^ k * (↑(up 1) φ ^ k / ↑k.factorial * φ 1 ^ (N - k)) -/ field

def Fam (p : ℕ → (ℕ → Pt) → ℝ) (f : Box N → ℝ) : Prop := Nice f ∧ Symm f ∧ (∀ x, box x * f x = f x) ∧ ∀ k ≤ N, ∀ X, Srt k 1 X → f (X ·) = p k X
theorem exists_fam (N p) (_ : autoParam (∀ k, Nice (p k)) cfc_id._auto_1) : ∃ f, @Fam N p f := by
  let M (x : Box N) := ∀ i j : Fin N, i.1 ≤ j → (x j).l⁻¹ ≤ (x i).l⁻¹
  let E (x : Box N) (j : ℕ) := ∏ i : Fin N, if i = j then x i else 1
  let F (x) := ∑ k ∈ range (N + 1), ind (∀ i, 0 < (E x i).l → i < k) * ind (∀ i < k, 0 < (E x i).l) * p k (E x)
  let S (F : Box N → ℝ) (x : Box N) := ∑ σ : Perm _, ind (M (x <| σ ·)) * F (x <| σ ·)
  have s (F) : Symm (S F) := fun x σ => Fintype.sum_equiv (.mulLeft σ) _ _ fun _ => rfl
  refine ⟨fun x => box x * (S F x / max (S (fun _ => 1) x) 1), by nice, fun x σ => by simp only [s _ x, Symm.box x], fun x => ?_, fun k l X s => ?_⟩
  --> x : Box N
  --> ⊢ box x * (fun x => box x * (S F x / max (S (fun x => 1) x) 1)) x = (fun x => box x * (S F x / max (S (fun x => 1) x) 1)) x
  · simp [box, ← ind_forall, ← mul_assoc, ← ind_and]
  --> k : ℕ;  l : k ≤ N;  X : ℕ → Pt;  s : Srt k 1 X
  --> ⊢ ((fun x => box x * (S F x / max (S (fun x => 1) x) 1)) fun x => X ↑x) = p k X
  have a (i) : 0 < (X i).l ↔ i < k := ⟨by contrapose!; simp +contextual [s i], (s.lt · |>.1)⟩
  have m : M (X ·) := fun i j o => by obtain h | h := le_or_gt k j; simp [s j, h, Pt.l.nn]; /-> i j : Fin N;  o : ↑i ≤ ↑j;  h : ↑j < k  ⊢ ((fun x => X ↑x) j).l⁻¹ ≤ ((fun x => X ↑x) i).l⁻¹ -/ exact inv_anti₀ ((a _).2 (by omega)) ((s.lt h).2 _ o)
  have e : S F (X ·) = S (fun _ => 1) (X ·) * F (X ·) := by
    simp only [S]; pw σ; by_cases h : M (X <| σ ·) <;> simp only [h, ind_false, ind_true, one_mul, zero_mul]
    --> σ : Perm (Fin N);  hσ : σ ∈ univ;  h : M fun x => X ↑(σ x)  ⊢ (F fun x => X ↑(σ x)) = F fun x => X ↑x
    exact congrArg F (funext fun i => Pt.ext_l (inv_injective (congrFun (Tuple.unique_antitone (f := fun i : Fin N => (X i).l⁻¹) (τ := 1) h m) i)))
  --> e : (S F fun x => X ↑x) = (S (fun x => 1) fun x => X ↑x) * F fun x => X ↑x
  have : 1 ≤ S (fun _ => 1) (X ·) := .trans (by simp [m]) (single_le_sum (by nice) (mem_univ 1))
  --> this : 1 ≤ S (fun x => 1) fun x => X ↑x
  simp only [e, max_eq_left this, box, (s _).2.1, ind_true, prod_const_one, one_mul, mul_div_cancel_left₀ _ (one_pos.trans_le this).ne']
  --> ⊢ (F fun x => X ↑x) = p k X
  simp only [F, show E (X ·) = X from funext fun j => (prod_range fun i => if i = j then X i else 1).symm.trans (by simpa using fun h => ((s j).2.2 (l.trans h)).symm), a,
    forall_lt_iff_le, ← ind_and, ← le_antisymm_iff]; /-> ⊢ ∑ x ∈ range (N + 1), ind (k = x) * p x X = p k X -/ simp [ind_eq, l]

def Q (L : ℕ → ℕ → ℕ → ℕ) (g : ℕ → ℕ → ℕ → ℝ) (o f k) (x : ℕ → ℝ) := ∑ m ∈ range (L o f k), g o f m * ∏ i ∈ range k, x i ^ mEx k m i
def P (L : ℕ → ℕ → ℕ → ℕ) (g : ℕ → ℕ → ℕ → ℝ) (o k X) := ∑ m ∈ range (L o 3 k), g o 3 m * dub k m (dep <| cons 1 X ·)
theorem P.nice : Nice (P L g o k) := by nice
@[irreducible] def fn (N L g a) := (exists_fam N fun k => P L g (5 * a + k) k).choose
theorem fn_ok : Fam (fun k => P L g (5 * a + k) k) (fn N L g a) := by rw [fn]; /-> ⊢ Fam (fun k => P L g (5 * a + k) k) ⋯.choose -/ apply Exists.choose_spec
theorem fn.nice : Nice (fn N L g a) := fn_ok.1
theorem fn_int (l : N < 5) (_ : autoParam (Nice f) cfc_id._auto_1) : bx N (fun x => fn N L g a x * f x) = ∑ k ∈ range 5, dOut.w N k * spx k 1 fun X => P L g (5 * a + k) k X * sy f (X ·) := by
  have ⟨_, s, b, e⟩ := @fn_ok a N L g
  --> left✝ : Nice (fn N L g a);  s : Symm (fn N L g a)
  --> b : ∀ (x : Box N), box x * fn N L g a x = fn N L g a x
  --> e : ∀ k ≤ N, ∀ (X : ℕ → Pt), Srt k 1 X → (fn N L g a fun x => X ↑x) = (fun k => P L g (5 * a + k) k) k X
  rw [SM.congr _ fun x => by rw [← b, mul_assoc], bx_spx l]; pw k; /-> k : ℕ;  hk : k < 5  ⊢ (dOut.w N k * ↑(spx k 1) fun X => sy (fun x => fn N L g a x * f x) fun x => X ↑x) = … -/ exact w_congr fun l X o => by rw [s.sy, e k l X o]

def ray (l j i) := if i < cK l then L0 * (cM l j i / cTop l j) else 0
def cpt (l X i) := pt (∑ j ∈ range (cK l), gap 1 X j * ray l j i)
def Cn (N l m : ℕ) : SM (Fin N → ℝ) := (qVol l * dOut.w N (cK l)) •
  (gams (cK l) (mEx (cK l) m) (∑ i : Fin N, ray l · i / 2)).bind fun t => (prm N).map fun σ (i : Fin N) => ∑ j ∈ range (cK l), exp (t j) * ray l j (σ i)
def Wt (N) (x : ℕ → ℝ) := wts.any N (fun _ => x) (fun _ f => (∑ i ∈ range N, cF N f i * x i)⁻¹) 0

theorem cK_lt : cK l < 5 := by grind [cK]
theorem cK_eq (h : l < 5) : cK l = l := if_pos h
theorem prod4_eq (h : k < 5) : prod4 k x = ∏ i ∈ range k, x i := by interval_cases k <;> simp [prod4, prod_range_succ]
theorem Wt_eq (h : k < 5) : letI y := fun _ : ℕ => x; Wt N x (5 * a + k) m = if a < 3 then wts.mon y 0 a k m else if a < 4 then wts.dub y 0 k m else if a < 6 then wts.face N y 0 (a - 4) k m
    else wts.lap N y (fun _ f => (∑ i ∈ range N, cF N f i * x i)⁻¹) 0 (a - 6) m := by
  have this (n) : ix 5 a k < n * 5 ↔ a < n := ix_lt h
  simp only [Wt, wts.any, mul_comm 5, ← ix.eq_1, ix_div h, ix_mod h, this 3, this 4, this 6]
theorem sum_gap : ∑ j ∈ range k, gap 1 X j = (cons 1 X k).l / L0 := (sum_range_sub' (dep <| cons 1 X ·) k).trans (by simp [dep])
theorem Srt.gap (s : Srt k 1 X) (l : j < k) : 0 < gap 1 X j := by simpa [Dn.gap, dep, field] using (s j).1 l

variable [H : DenseN]
theorem ray_top (h : l < 24) (o : j < cK l) : ray l j (cK l - 1) = L0 := by simp [ray, o.pos, ← cTop.eq_1, (H.cone l h j o).1.1.ne']
theorem Srt.cpt_l (s : Srt (cK l) 1 X) (h : l < 24) (i) : (cpt l X i).l = ∑ j ∈ range (cK l), Dn.gap 1 X j * ray l j i ∧ (cpt l X i).l < L0 := by
  have p (j) (o : j < _) := s.gap o
  --> p : ∀ j < cK l, 0 < Dn.gap 1 X j
  have : ∑ j ∈ range (cK l), Dn.gap 1 X j * ray l j i < L0 := by
    refine lt_of_le_of_lt (b := (∑ j ∈ range (cK l), Dn.gap 1 X j) * L0) ?_ (by rw [sum_gap]; /-> ⊢ (cons 1 X (cK l)).l / L0 * L0 < L0 -/ cases cK l <;> simp [L0.pos, L0.pos.ne', (s _).2.1])
    --> ⊢ ∑ j ∈ range (cK l), Dn.gap 1 X j * ray l j i ≤ (∑ j ∈ range (cK l), Dn.gap 1 X j) * L0
    pw j; have := p j hj; unfold ray; split; grw [((H.cone l h j hj).2.2 i ‹_›).1.2, div_self_le_one, mul_one]; /-> j : ℕ;  hj : j < cK l;  this : 0 < Dn.gap 1 X j;  h✝ : ¬i < cK l  ⊢ Dn.gap 1 X j * 0 ≤ Dn.gap 1 X j * L0 -/ grw [L0.pos]
  rw [cpt, pt_l (q := this.le.trans L0.le)]; /-> ⊢ … = ∑ j ∈ range (cK l), Dn.gap 1 X j * ray l j i ∧ ∑ j ∈ range (cK l), Dn.gap 1 X j * ray l j i < L0 -/ exact ⟨rfl, this⟩
theorem Srt.cpt (s : Srt (cK l) 1 X) (h : l < 24) : Srt (cK l) 1 (cpt l X) := fun i => by
  --> ⊢ (i < cK l → (cons 1 (Dn.cpt l X) i).l < (Dn.cpt l X i).l) ∧ (Dn.cpt l X i).l < L0 ∧ (cK l ≤ i → Dn.cpt l X i = 1)
  refine ⟨fun o => ?_, (s.cpt_l h i).2, fun o => by simp [Dn.cpt, ray, o.not_gt]⟩
  --> o : i < cK l  ⊢ (cons 1 (Dn.cpt l X) i).l < (Dn.cpt l X i).l
  obtain ⟨j, m, p⟩ := sum_pos_iff.1 (H.cone l h i o).2.1
  --> j : ℕ;  m : j ∈ range (cK l);  p : 0 < cM l j i - if i = 0 then 0 else cM l j (i - 1)
  have a (j m) := And.intro (s.gap (mem_range.1 m)) (H.cone l h j (mem_range.1 m))
  --> a : ∀ j ∈ range (cK l), 0 < Dn.gap 1 X j ∧ (0 < cTop l j ∧ cTop l j ≤ 4) ∧ 0 < ∑ i ∈ range (cK l), (cM l i j - if j = 0 then 0 else cM l i (j - 1)) ∧ ∀ i < cK l, (cM l j (i - 1) ≤ cM l j i ∧ cM l j i ≤ cTop l j) ∧ (4 < l ∨ cM l j i = if j ≤ i then 1 else 0)
  simp only [(s.cpt_l h _).1, ray, if_pos o]
  --> ⊢ (cons 1 (Dn.cpt l X) i).l < ∑ x ∈ range (cK l), Dn.gap 1 X x * (L0 * (↑(cM l x i) / ↑(cTop l x)))
  refine lt_of_eq_of_lt ?_ (sum_lt_sum (f := fun j => Dn.gap 1 X j * (L0 * ((if i = 0 then 0 else cM l j (i - 1) : ℕ) / cTop l j))) (fun j m => ?_) ⟨j, m, ?_⟩)
  --> ⊢ (cons 1 (Dn.cpt l X) i).l = ∑ i_1 ∈ range (cK l), Dn.gap 1 X i_1 * (L0 * (↑(if i = 0 then 0 else cM l i_1 (i - 1)) / ↑(cTop l i_1)))
  · cases i; simp; /-> o : n✝ + 1 < cK l;  p : 0 < cM l j (n✝ + 1) - if n✝ + 1 = 0 then 0 else cM l j (n✝ + 1 - 1)  ⊢ (cons 1 (Dn.cpt l X) (n✝ + 1)).l = ∑ i ∈ range (cK l), Dn.gap 1 X i * (L0 * (↑(if n✝ + 1 = 0 then 0 else cM l i (n✝ + 1 - 1)) / ↑(cTop l i))) -/ simp [(s.cpt_l h _).1, ray, Nat.lt_of_succ_lt o]
  --> m✝ : j✝ ∈ range (cK l);  p : 0 < cM l j✝ i - if i = 0 then 0 else cM l j✝ (i - 1)
  --> ⊢ Dn.gap 1 X j * (L0 * (↑(if i = 0 then 0 else cM l j (i - 1)) / ↑(cTop l j))) ≤ Dn.gap 1 X j * (L0 * (↑(cM l j i) / ↑(cTop l j)))
  all_goals have ⟨_, ⟨_, _⟩, _, b⟩ := a j m; have := (b i o).1; gcongr; clear * - this p; grind
theorem cM_std (h : l < 5) (o : j < l) : cTop l j = 1 ∧ ∀ i < l, cM l j i = if j ≤ i then 1 else 0 := by have := H.cone l (by omega) j; /-> this : j < cK l → (0 < cTop l j ∧ cTop l j ≤ 4) ∧ 0 < ∑ i ∈ range (cK l), (cM l i j - if j = 0 then 0 else cM l i (j - 1)) ∧ ∀ i < cK l, (cM l j (i - 1) ≤ cM l j i ∧ cM l j i ≤ cTop l j) ∧ (4 < l ∨ cM l j i = if j ≤ i then 1 else 0) -/ grind [cK, cTop]
theorem Srt.std (s : Srt l 1 X) (h : l < 5) : Dn.cpt l X = X := funext fun i => by
  --> ⊢ Dn.cpt l X i = X i
  obtain o | o := le_or_gt l i; /-> o : l ≤ i -/ simp [Dn.cpt, ray, cK_eq h, o.not_gt, s i, o]
  --> o : i < l
  rw [Dn.cpt, cK_eq h, ← sum_subset_zero_on_sdiff (f := (Dn.gap 1 X · * L0)) (range_mono o), ← sum_mul, sum_gap] <;> simp +contextual [L0.pos.ne', ray, cK_eq h, cM_std h, o, o.trans_le']

theorem rate_pos (h : l < 24) (o : cK l ≤ N) (j) (m : j < cK l) : 0 < ∑ i : Fin N, ray l j i / 2 := sum_pos' (by nice) ⟨⟨cK l - 1, by omega⟩, by simp [ray_top h m, L0.pos]⟩
theorem res_Cn (h : l < 24) (_ : Nice f) : res (Cn N l m) f =
    qVol l * (dOut.w N (cK l) * spx (cK l) 1 fun X => (∏ j ∈ range (cK l), gap 1 X j ^ mEx (cK l) m j) * sy f (cpt l X ·)) := by
  obtain o | o := lt_or_ge N (cK l); /-> o : N < cK l -/ simp [res, Cn, w_eq, cFall_zero o]
  --> o : cK l ≤ N
  refine (mul_assoc ..).trans congr(_ * (_ * $((SM.congr (gams ..) fun t => ?_).trans ((gams_up (x := 1) (ray l)
    (fun y => (∏ i : Fin N, ind ((pt (y i)).l < L0) * √(pt (y i)).v) * sy f (pt <| y ·)) (rate_pos h o) (by simp [L0.pos])).trans (spx_congr fun X s => ?_)))))
  --> t : ℕ → ℝ  ⊢ (long)
  · rw [SM.map_apply, sy]; pw σ; beta_reduce; rw [← mul_assoc, ← σ.symm.prod_comp]; simp only [σ.apply_symm_apply, dep_one]
    --> σ : Perm (Fin N)  ⊢ (long)
    obtain p | p := lt_or_ge (∑ j ∈ range (cK l), exp (t j)) 1; /-> p : ∑ j ∈ range (cK l), exp (t j) < 1  ⊢ (long) -/ simp [p]
    --> p : 1 ≤ ∑ j ∈ range (cK l), exp (t j)  ⊢ (long)
    have : cK l ≠ 0 := fun e => by norm_num [e] at p
    rw [prod_eq_zero (mem_univ ⟨cK l - 1, by omega⟩)] <;> simp +contextual [fun j m => @ray_top j _ _ h (mem_range.1 m), ← sum_mul, pt_l', ind_eq, L0.le, L0.pos, p]
  --> X : ℕ → Pt;  s : Srt (cK l) 1 X
  --> ⊢ (∏ j ∈ range (cK l), gap 1 X j ^ mEx (cK l) m j * exp (-(gap 1 X j * ∑ i, ray l j ↑i / 2))) * ((∏ i, ind ((pt ((fun x => ∑ j ∈ range (cK l), gap 1 X j * ray l j x) ↑i)).l < L0) * √(pt ((fun x => ∑ j ∈ range (cK l), gap 1 X j * ray l j x) ↑i)).v) * sy f fun x => pt ((fun x => ∑ j ∈ range (cK l), gap 1 X j * ray l j x) ↑x)) = …
  simp only [← cpt.eq_1, (s.cpt_l h _).2]; simp only [Pt.sqrt_v, (s.cpt_l h _).1, ind_true, one_mul, prod_mul_distrib, ← Real.exp_sum, sum_neg_distrib, sum_div, mul_sum]
  --> ⊢ (∏ x ∈ range (cK l), gap 1 X x ^ mEx (cK l) m x) * exp (-∑ x ∈ range (cK l), ∑ i, gap 1 X x * (ray l x ↑i / 2)) * (exp (∑ x, ∑ i ∈ range (cK l), gap 1 X i * ray l i ↑x / 2) * sy f fun x => cpt l X ↑x) = (∏ x ∈ range (cK l), gap 1 X x ^ mEx (cK l) m x) * sy f fun x => cpt l X ↑x
  rw [sum_comm]; /-> ⊢ … * exp (-∑ y, ∑ x ∈ range (cK l), gap 1 X x * (ray l x ↑y / 2)) * … = … -/ fld [Real.exp_neg, mul_div_assoc]

theorem exists_perm (o : 1 < N ∧ N < 5) : ∃ σ : Fin (cFall N N) ≃ Perm (Fin N), ∀ (c : Fin _) (i : Fin N), cP N c i = σ c i := by
  have a (c : Fin _) := (H.perm N o.2 c c.2).resolve_left (by omega)
  --> a : ∀ (c : Fin (cFall N N)), (∀ i < N, cP N (↑c) i < N ∧ ∀ j < i, cP N (↑c) i ≠ cP N (↑c) j) ∧ (∀ b < ↑c, 0 < ∑ i ∈ range N, (cP N (↑c) i - cP N b i)) ∧ ∀ l < 24, ∀ j < cK l, cX N (↑c) l j < nForm N ∧ ∀ i < N, N < cK l ∨ cF N (cX N (↑c) l j) (cP N (↑c) i) = if i < cK l then cM l j i else 0
  refine ⟨.ofBijective (fun c => .ofBijective (fun i => ⟨_, ((a c).1 i i.2).1⟩) (Finite.injective_iff_bijective.1 (.of_lt_imp_ne fun i j l e => ((a c).1 j j.2).2 i l congr($e.symm))))
    ((Fintype.bijective_iff_injective_and_card _).2 ⟨.of_lt_imp_ne fun b c l e => ((a c).2.1 b l).ne' ?_, by simp [cFall_eq, Fintype.card_perm]⟩), fun _ _ => rfl⟩
  --> b c : Fin (cFall N N);  l : b < c
  --> e : Equiv.ofBijective (fun i => ⟨cP N ↑b ↑i, ⋯⟩) ⋯ = Equiv.ofBijective (fun i => ⟨cP N ↑c ↑i, ⋯⟩) ⋯
  --> ⊢ ∑ i ∈ range N, (cP N (↑c) i - cP N (↑b) i) = 0
  exact sum_eq_zero fun i m => Nat.sub_eq_zero_of_le congr(($e ⟨i, mem_range.1 m⟩).1).ge

theorem chi_Cn (o : 1 < N ∧ N < 5) {n} (e : ∀ i : Fin N, x i = L0 * (1 / 2 + (n i : ℕ))) (h : l < 24) : chi (Cn N l m) n = qVol l * Wt N x (5 * (6 + l) + cK l) m / factorial N := by
  rw [Wt_eq cK_lt, if_neg (by omega), if_neg (by omega), if_neg (by omega), Nat.add_sub_cancel_left, wts.lap, wts.lap.k]
  --> ⊢ chi (Cn N l m) n = qVol l * (↑(cFall N (cK l)) * ∑ c ∈ range (cFall N N), wts.lam N (fun x_1 => x) 0 c (cK l) * prod4 (cK l) fun j => wts.ivp (fun x_1 f => (∑ i ∈ range N, ↑(cF N f i) * x i)⁻¹) 0 (cX N c l j) (cTop l j) (mEx (cK l) m j)) / ↑N.factorial
  obtain p | p := lt_or_ge N (cK l); /-> p : N < cK l -/ simp [chi, Cn, w_eq, cFall_zero p]
  --> p : cK l ≤ N
  obtain ⟨σ, s⟩ := exists_perm o
  --> σ : Fin (cFall N N) ≃ Perm (Fin N);  s : ∀ (c : Fin (cFall N N)) (i : Fin N), cP N ↑c ↑i = ↑((σ c) i)
  simp only [chi, Cn, SM.smul_apply, SM.bind_apply, SM.map_apply, prm_apply, SM.e_cmul, SM.e_sum]; rw [← (σ.trans (.inv _)).sum_comp, sum_range]; pw c
  --> c : Fin (cFall N N);  hc : c ∈ univ
  --> ⊢ qVol l * dOut.w N (cK l) * ((↑N.factorial)⁻¹ * ↑(gams (cK l) (mEx (cK l) m) fun x => ∑ i, ray l x ↑i / 2) fun x => ∏ x_1, dif (ch (n x_1)) (∑ j ∈ range (cK l), exp (x j) * ray l j ↑(((σ.trans (Equiv.inv (Perm (Fin N)))) c) x_1)) 0 0) = qVol l * (↑(cFall N (cK l)) * (wts.lam N (fun x_1 => x) 0 (↑c) (cK l) * prod4 (cK l) fun j => wts.ivp … 0 (cX N (↑c) l j) (cTop l j) (mEx (cK l) m j))) / ↑N.factorial
  have F (j m) (i : Fin N) := ((((H.perm N o.2 c c.2).resolve_left (by omega)).2.2 l h j m).2 i i.2).resolve_left p.not_gt
  --> F : ∀ j < cK l, ∀ (i : Fin N), cF N (cX N (↑c) l j) (cP N ↑c ↑i) = if ↑i < cK l then cM l j ↑i else 0
  rw [SM.congr _ (g := fun t => wts.lam N (fun _ => x) 0 c (cK l) / L0 ^ cK l * ∏ j ∈ range (cK l), exp (-(exp (t j) * ∑ i : Fin N, ray l j i * n (σ c i)))) fun t => ?_, SM.e_cmul,
    gams_exp _ (rate_pos h p), prod_congr rfl (g := fun j => wts.ivp (fun _ f => (∑ i ∈ range N, cF N f i * x i)⁻¹) 0 (cX N c l j) (cTop l j) (mEx (cK l) m j)) fun j m => ?_]
  --> ⊢ qVol l * dOut.w N (cK l) * ((↑N.factorial)⁻¹ * (… / L0 ^ cK l * ∏ j ∈ range (cK l), …)) = qVol l * (↑(cFall N (cK l)) * (wts.lam N (fun x_1 => x) 0 (↑c) (cK l) * prod4 (cK l) fun j => wts.ivp (fun x_1 f => (∑ i ∈ range N, ↑(cF N f i) * x i)⁻¹) 0 (cX N (↑c) l j) (cTop l j) (mEx (cK l) m j))) / ↑N.factorial
  · fld [prod4_eq cK_lt, w_eq]
  --> j : ℕ;  m : j ∈ range (cK l)
  --> ⊢ ↑(mEx (cK l) m✝ j).factorial / (∑ i, ray l j ↑i / 2 + ∑ i, ray l j ↑i * ↑(n ((σ c) i))) ^ (mEx (cK l) m✝ j + 1) = wts.ivp … 0 (cX N (↑c) l j) (cTop l j) (mEx (cK l) m✝ j)
  · rw [wts.ivp, qFac_eq, ← div_eq_mul_inv, ← inv_div _ (cTop l j : ℝ), inv_pow, ← div_eq_mul_inv, sum_range]; congr 2; symm; rw [← Equiv.sum_comp (σ c)]; pw i
    --> i : Fin N;  hi : i ∈ univ
    --> ⊢ ↑(cF N (cX N (↑c) l j) ↑((σ c) i)) * x ↑((σ c) i) / ↑(cTop l j) = ray l j ↑i / 2 + ray l j ↑i * ↑(n ((σ c) i))
    rw [e, ← s, F j (mem_range.1 m), ray]; /-> ⊢ ↑(if ↑i < cK l then cM l j ↑i else 0) * (L0 * (1 / 2 + ↑(n ((σ c) i)))) / ↑(cTop l j) = (if ↑i < cK l then L0 * (↑(cM l j ↑i) / ↑(cTop l j)) else 0) / 2 + (if ↑i < cK l then L0 * (↑(cM l j ↑i) / ↑(cTop l j)) else 0) * ↑(n ((σ c) i)) -/ split <;> push_cast <;> ring
  --> t : ℕ → ℝ
  --> ⊢ ∏ x, dif (ch (n x)) (∑ j ∈ range (cK l), exp (t j) * ray l j ↑(… x)) 0 0 = … / L0 ^ cK l * ∏ j ∈ range (cK l), exp (-(exp (t j) * ∑ i, ray l j ↑i * ↑(n ((σ c) i))))
  trans ∏ i : Fin N, (if i < cK l then (qL - x (cP N c i)) / L0 else 1) * ∏ j ∈ range (cK l), exp (-(exp (t j) * ray l j i * n (σ c i)))
  --> ⊢ … = ∏ i, (if ↑i < cK l then (qL - x (cP N ↑c ↑i)) / L0 else 1) * ∏ j ∈ range (cK l), exp (-(exp (t j) * ray l j ↑i * ↑(n ((σ c) i))))
  · rw [← Equiv.prod_comp (σ c)]; refine prod_congr rfl fun i _ => ?_; by_cases u : i < cK l; swap; /-> i : Fin N;  x✝ : i ∈ univ;  u : ¬↑i < cK l  ⊢ dif (ch (n ((σ c) i))) (∑ j ∈ range (cK l), exp (t j) * ray l j ↑(… ((σ c) i))) 0 0 = … -/ simp [ray, dif, ch, u]
    --> i : Fin N;  x✝ : i ∈ univ;  u : ↑i < cK l
    --> ⊢ dif (ch (n ((σ c) i))) (∑ j ∈ range (cK l), exp (t j) * ray l j ↑(… ((σ c) i))) 0 0 = …
    obtain ⟨j, m, p⟩ := sum_pos_iff.1 (H.cone l h i u).2.1; have := p.trans_le (Nat.sub_le ..); have := (H.cone l h j (mem_range.1 m)).1
    --> j : ℕ;  m : j ∈ range (cK l);  p : 0 < cM l j ↑i - if ↑i = 0 then 0 else cM l j (↑i - 1)
    --> this✝ : 0 < cM l j ↑i;  this : 0 < cTop l j ∧ cTop l j ≤ 4
    have : 0 < ∑ j ∈ range (cK l), exp (t j) * ray l j i := sum_pos' (by nice) ⟨j, m, by rw [ray, if_pos u]; /-> ⊢ 0 < exp (t j) * (L0 * (↑(cM l j ↑i) / ↑(cTop l j))) -/ nice⟩
    simp [dif, ch, u, this, abs_of_pos, s, e, qL_eq, ← Real.exp_sum, sum_mul]; /-> ⊢ -(↑(n ((σ c) i)) * exp (-∑ i_1 ∈ range (cK l), exp (t i_1) * ray l i_1 ↑i * ↑(n ((σ c) i)))) = (L0 / 2 - L0 * (2⁻¹ + ↑(n ((σ c) i)))) / L0 * exp (-∑ x ∈ range (cK l), exp (t x) * ray l x ↑i * ↑(n ((σ c) i))) -/ field
  --> ⊢ ∏ i, (if ↑i < cK l then (qL - x (cP N ↑c ↑i)) / L0 else 1) * ∏ j ∈ range (cK l), exp (-(exp (t j) * ray l j ↑i * ↑(n ((σ c) i)))) = …
  rw [prod_mul_distrib, ← prod_range fun i => if i < cK l then (qL - x (cP N c i)) / L0 else 1, ← prod_filter, show filter _ _ = range (cK l) by ext; simp; omega, Finset.prod_comm]
  --> ⊢ (∏ a ∈ range (cK l), (qL - x (cP N (↑c) a)) / L0) * ∏ y ∈ range (cK l), ∏ x, exp (-(exp (t y) * ray l y ↑x * ↑(n ((σ c) x)))) = …
  simp [wts.lam, prod4_eq cK_lt, ← Real.exp_sum, mul_sum, mul_assoc]
omit H in theorem mTl_lt (h : m < mCnt k d) : mTl k m < mCnt (k - 1) d := by cases k; exact (Nat.sub_le ..).trans_lt h; obtain ⟨a, u, m, p, rfl⟩ := mCases h; /-> a : ℕ;  u : a < d;  p : m < mCnt n✝ (a + 1);  h : mCnt (n✝ + 1) a + m < mCnt (n✝ + 1) d  ⊢ mTl (n✝ + 1) (mCnt (n✝ + 1) a + m) < mCnt (n✝ + 1 - 1) d -/ exact (mTl_cons p).trans_lt (p.trans_le (mCnt_le u))
omit H in theorem mSum_lt (h : m < mCnt k d) : mSum k m i < d := by
  induction i generalizing k m with
  --> ⊢ mSum k m 0 < d
  | zero => simpa [← mLt_iff h]
  --> ih : ∀ {k m : ℕ}, m < mCnt k d → mSum k m i < d  ⊢ mSum k m (i + 1) < d
  | succ i ih => exact mSum_succ ▸ ih (mTl_lt h)

/-- What the test shows about the results of the machine. -/
def Ids (N : ℕ) (L : ℕ → ℕ → ℕ → ℕ) (g : ℕ → ℕ → ℕ → ℝ) : Prop := (1 < N ∧ N < 5) ∧ (∀ x : ℕ → ℝ, (∀ i < N, 0 < x i) → ids (· = 0) N L g x (Wt N x) (wts.mon (fun _ => x) 0)) ∧ ∀ o f k, ∀ m < L o f k, k ≤ N ∧ m < mCnt k (dCap N o)

theorem dCap_le (h : 1 < N ∧ N < 5) : dCap N o ≤ dI N 2 ∧ dI N 2 ≤ 80 := by have := ((H.form N h.2).resolve_left (by omega)).2.1; /-> this : 0 < dI N 0 ∧ dI N 0 ≤ dI N 1 ∧ dI N 1 ≤ dI N 2 ∧ dI N 2 ≤ 80 -/ grind [dCap]
omit H in theorem up_eq {r} : wts.up (fun _ i => dep (X i)) r j = dep (cons 1 X j) := by cases j <;> simp [wts.up]
def lf (N) (F : ℕ → (ℕ → Pt) → ℝ) := ∑ l ∈ range 19, qVol (l + 5) * (dOut.w N (cK (l + 5)) * spx (cK (l + 5)) 1 (F l))
omit H in theorem exists_rate (n : Fin N → ℕ) : ∃ x : ℕ → ℝ, (∀ i < N, 0 < x i) ∧ ∀ i : Fin N, x i = L0 * (1 / 2 + n i) := ⟨fun i => L0 * (1 / 2 + (Fin.val.extend n 0 i : ℕ)), by nice, by simp [Fin.val_injective]⟩
theorem qVol_eq (h : l < 5) : qVol l = 1 := (prod4_eq cK_lt).trans (prod_eq_one (by simp +contextual [cK_eq h, cM_std h, qInv, sinv]))
def Ob (N) (L : ℕ → ℕ → ℕ → ℕ) (g : ℕ → ℕ → ℕ → ℝ) (l o) := SM.sum (range (L o 2 (cK l))) fun m => g o 2 m • Cn N l m
theorem res_Ob (h : l < 24) (n : Nice f) : res (Ob N L g l o) f = qVol l * (dOut.w N (cK l) * spx (cK l) 1 fun X => Q L g o 2 (cK l) (gap 1 X) * sy f (cpt l X ·)) := by
  simp only [Ob, res_sum, res_smul, res_Cn h n, Q]; pw m X; /-> m : ℕ;  hm : m < L o 2 (cK l);  X : ℕ → Pt  ⊢ g o 2 m * (qVol l * (dOut.w N (cK l) * ((∏ j ∈ range (cK l), gap 1 X j ^ mEx (cK l) m j) * sy f fun x => cpt l X ↑x))) = qVol l * (dOut.w N (cK l) * ((g o 2 m * ∏ i ∈ range (cK l), gap 1 X i ^ mEx (cK l) m i) * sy f fun x => cpt l X ↑x)) -/ ring
theorem chi_Ob (p : 1 < N ∧ N < 5) {n} (e : ∀ i : Fin N, x i = L0 * (1 / 2 + (n i : ℕ))) (h : l < 24) : chi (Ob N L g l o) n = qVol l * ids.ap L g (Wt N x) o 2 (cK l) (6 + l) / factorial N := by
  simp only [Ob, res_sum, res_smul, chi_Cn p e h, ids.ap]; pw m; /-> m : ℕ;  hm : m < L o 2 (cK l)  ⊢ g o 2 m * (qVol l * Wt N x (5 * (6 + l) + cK l) m / ↑N.factorial) = qVol l * (g o 2 m * Wt N x (5 * (6 + l) + cK l) m) / ↑N.factorial -/ ring

namespace Ids
variable (I : Ids N L g)
include I
theorem P_eq (e : ∀ i < 4, x i = dep (X i)) (l : k < 5) : ids.P L g (Wt N x) o k = P L g o k X := by
  unfold ids.P ids.ap P; pw m; rw [Wt_eq l, if_neg (by simp), if_pos (by simp), wts.dub, prod4_eq l, dub]; congr! 3 with i m
  --> hm : m✝ < L o 3 k;  i : ℕ;  m : i ∈ range k
  --> ⊢ wts.jac (fun x_1 => x) 0 i (mEx k m✝ i) (2 * mSum k m✝ (i + 1) + (k - (i + 1))) = jac (mEx k m✝ i) (2 * mSum k m✝ (i + 1) + (k - (i + 1))) (dep (cons 1 X (i + 1))) (dep (cons 1 X i))
  have a (i) := @mSum_lt _ i _ _ (I.2.2 _ _ _ _ hm).2; have := a i; have := a (i + 1); have := @dCap_le o _ _ I.1; rw [mem_range] at m
  --> m : i < k;  a : ∀ (i : ℕ), mSum k m✝ i < dCap N o;  this✝¹ : mSum k m✝ i < dCap N o
  --> this✝ : mSum k m✝ (i + 1) < dCap N o;  this : dCap N o ≤ dI N 2 ∧ dI N 2 ≤ 80
  unfold wts.jac jac mEx; pw n; rw [qBin_eq, qBin_eq, wts.up, e _ (by omega)]; beta_reduce; rw [e i (by omega)]; /-> n : ℕ;  hn : n < mSum k m✝ i - mSum k m✝ (i + 1) + 1  ⊢ (long) -/ cases i <;> simp
theorem on' (s : Srt k 1 X) (e : ∀ i < 4, x i = dep (X i)) : ids (· = 0) N L g x (Wt N x) (wts.mon (fun _ => x) 0) :=
  I.2.1 _ fun i l => by simp [e i (l.trans_le (Nat.le_of_lt_succ I.1.2)), dep, div_lt_one L0.pos, (s _).2.1]
theorem on (s : Srt k 1 X) : ids (· = 0) N L g (dep <| X ·) (Wt N (dep <| X ·)) (wts.mon (fun _ i => dep (X i)) 0) := I.on' s fun _ _ => rfl
theorem Q_eq {f} (l : k < 5) (h : f < 3) (e : ids.ap L g (Wt N (dep <| X ·)) o f k f - ids.P L g (Wt N (dep <| X ·)) o k = 0) :
    Q L g o f k (fun i => if f = 0 then dep (X i) else if f = 1 then 1 - dep (X (k - 1 - i)) else gap 1 X i) = P L g o k X := by
  rw [← I.P_eq (fun _ _ => rfl) l, ← sub_eq_zero.1 e]; simp only [ids.ap, Wt_eq l, wts.mon, prod4_eq l, if_pos h, wts.pw, wts.pnt, up_eq]; /-> ⊢ … = ∑ x ∈ range (L o f k), g o f x * ∏ i ∈ range k, (if f = 0 then dep (X i) else if f = 1 then 1 - dep (X (k - 1 - i)) else if f = 2 then dep (cons 1 X i) - dep (X i) else 1 - ∑ x ∈ range k, ↑(cM (f + 2) x i) * qInv (cTop (f + 2) x) * (dep (cons 1 X x) - dep (X x))) ^ mEx k x i -/ interval_cases f <;> rfl
theorem form (s : Srt k 1 X) (f) (h : autoParam (a < 10 ∧ k < 5 ∧ f < 3) Nat.dfold._auto_1) :
    Q L g (5 * a + k) f k (fun i => if f = 0 then dep (X i) else if f = 1 then 1 - dep (X (k - 1 - i)) else gap 1 X i) = P L g (5 * a + k) k X := I.Q_eq h.2.1 h.2.2 ((I.on s).1 a h.1 k h.2.1 f h.2.2)
theorem leaf (s : Srt (cK (l + 5)) 1 X) (h : z < 2) (o : l < 19) (p : cK (l + 5) ≤ N) : sy (fn N L g (6 + z)) (cpt (l + 5) X ·) = P L g (90 + 20 * z + l) (cK (l + 5)) X := by
  have u : l + 5 < 24 := by omega
  rw [sy, funext (fn_ok.2.1 (cpt _ X ·)), SM.e_const, fn_ok.2.2.2 _ p _ (s.cpt u), ← I.P_eq (X := X) (fun _ _ => rfl) cK_lt, ← sub_eq_zero.1 ((I.on s).2.1 z h l o).2]
  --> ⊢ (fun k => P L g (5 * (6 + z) + k) k) (cK (l + 5)) (cpt (l + 5) X) = ∑ m ∈ range (L (30 + 5 * z + cK (l + 5)) 0 (cK (l + 5))), g (30 + 5 * z + cK (l + 5)) 0 m * wts.mon (fun x i => dep (X i)) 0 (l + 3) (cK (l + 5)) m
  refine (I.form (s.cpt u) 0 ⟨by omega, cK_lt, by simp⟩).symm.trans ?_
  --> ⊢ (Q L g (5 * (6 + z) + cK (l + 5)) 0 (cK (l + 5)) fun i => if 0 = 0 then dep (cpt (l + 5) X i) else if 0 = 1 then 1 - dep (cpt (l + 5) X (cK (l + 5) - 1 - i)) else gap 1 (cpt (l + 5) X) i) = …
  simp only [Q, mul_add, wts.mon, prod4_eq cK_lt, wts.pw]; congr! 4 with m _ i m; simp [wts.pnt, up_eq, ← gap.eq_1]; rw [dep, (s.cpt_l u i).1, sub_right_inj]
  --> a✝ : m✝ ∈ range (L (30 + 5 * z + cK (l + 5)) 0 (cK (l + 5)));  i : ℕ;  m : i ∈ range (cK (l + 5))
  --> ⊢ (∑ j ∈ range (cK (l + 5)), gap 1 X j * ray (l + 5) j i) / L0 = ∑ x ∈ range (cK (l + 5)), ↑(cM (l + 3 + 2) x i) * qInv (cTop (l + 3 + 2) x) * gap 1 X x
  pw j; have := (H.cone _ u j hj).1; rw [ray, if_pos (mem_range.1 m), add_assoc, qInv, sinv_eq (this.2.trans_lt (by simp))]; /-> j : ℕ;  hj : j < cK (l + 5);  this : 0 < cTop (l + 5) j ∧ cTop (l + 5) j ≤ 4  ⊢ gap 1 X j * (L0 * (↑(cM (l + 5) j i) / ↑(cTop (l + 5) j))) / L0 = ↑(cM (l + (3 + 2)) j i) * (↑(cTop (l + 5) j))⁻¹ * gap 1 X j -/ field

theorem tile (n : autoParam (Nice f) cfc_id._auto_1) : lf N (fun l X => sy f (cpt (l + 5) X ·)) = bx N fun x => box x * f x := by
  have e (k i) : mEx k 0 i = 0 := by simp [mEx, Nat.lt_one_iff.1 (mSum_lt one_pos)]
  convert (res_congr (.sum (range 19) fun l => Cn N (l + 5) 0) (.sum (range 5) (Cn N · 0)) fun p => ?_).eq n using 1 <;> simp only [res_sum, lf, bx_spx I.1.2 n]
  --> ⊢ ∑ x ∈ range 19, qVol (x + 5) * (dOut.w N (cK (x + 5)) * ↑(spx (cK (x + 5)) 1) fun X => sy f fun x_1 => cpt (x + 5) X ↑x_1) = ∑ i ∈ range 19, ↑(res (Cn N (i + 5) 0)) f
  · pw l; /-> l : ℕ;  hl : l < 19  ⊢ qVol (l + 5) * (dOut.w N (cK (l + 5)) * ↑(spx (cK (l + 5)) 1) fun X => sy f fun x => cpt (l + 5) X ↑x) = ↑(res (Cn N (l + 5) 0)) f -/ simp [res_Cn (show l + 5 < 24 by omega) n, e]
  --> ⊢ (∑ k ∈ range 5, dOut.w N k * ↑(spx k 1) fun X => sy f fun x => X ↑x) = ∑ i ∈ range 5, ↑(res (Cn N i 0)) f
  · pw l; rw [res_Cn (by omega) n, qVol_eq hl, cK_eq hl, one_mul]; /-> l : ℕ;  hl : l < 5  ⊢ (dOut.w N l * ↑(spx l 1) fun X => sy f fun x => X ↑x) = dOut.w N l * ↑(spx l 1) fun X => (∏ j ∈ range l, gap 1 X j ^ mEx l 0 j) * sy f fun x => cpt l X ↑x -/ exact w_congr fun _ X s => by simp [e, s.std hl]
  --> p : Fin N → ℕ  ⊢ ∑ i ∈ range 19, chi (Cn N (i + 5) 0) p = ∑ i ∈ range 5, chi (Cn N i 0) p
  obtain ⟨x, p, e⟩ := exists_rate p
  --> x : ℕ → ℝ;  p : ∀ i < N, 0 < x i;  e : ∀ (i : Fin N), x ↑i = L0 * (1 / 2 + ↑(p✝ i))
  --> ⊢ ∑ i ∈ range 19, chi (Cn N (i + 5) 0) p✝ = ∑ i ∈ range 5, chi (Cn N i 0) p✝
  convert congr($(sub_eq_zero.1 (I.2.1 x p).2.2.2.2.1) / factorial N) using 1 <;> pw l <;> rw [chi_Cn I.1 e (by omega)]; ring_nf; /-> l : ℕ;  hl : l < 5  ⊢ qVol l * Wt N x (5 * (6 + l) + cK l) 0 / ↑N.factorial = Wt N x (5 * (6 + l) + l) 0 / ↑N.factorial -/ simp [qVol_eq hl, cK_eq hl]

theorem square {A : Op N} {c} (t : TV A c) (e : A s0 = cv (fn N L g 0) (fn N L g 1)) (h : z < 2) (n : Nice f) : (Complex.I ^ z * ⟪vec fun x => box x * f x, A (A s0)⟫).re =
    bx N (fun x => fn N L g (2 + z) x * f x) + lf N fun l X => P L g (50 + 20 * z + l) (cK (l + 5)) X * sy f (cpt (l + 5) X ·) := by
  let F (a) := SM.sum (range 5) fun k => Ob N L g k (5 * a + k)
  have r (a) (l : a < 10) : res (F a) ≡ (bx N).dens (fn N L g a) := ⟨fun f n => by
    --> n✝ : Nice f✝;  a : ℕ;  l : a < 10;  f : (Fin N → Pt) → ℝ
    --> ⊢ ↑(res (F a)) f = ↑((bx N).dens (fn N L g a) ⋯) f
    simp only [F, res_sum, SM.dens_apply, fn_int I.1.2 n]; pw k; rw [res_Ob (by omega) n, qVol_eq hk, cK_eq hk, one_mul]; /-> k : ℕ;  hk : k < 5  ⊢ (dOut.w N k * ↑(spx k 1) fun X => Q L g (5 * a + k) 2 k (gap 1 X) * sy f fun x => cpt k X ↑x) = dOut.w N k * ↑(spx k 1) fun X => P L g (5 * a + k) k X * sy f fun x => X ↑x -/ exact w_congr fun _ X s => by rw [s.std hk, ← I.form s 2]; /-> x✝ : k ≤ N;  X : ℕ → Pt;  s : Srt k 1 X  ⊢ (Q L g (5 * a + k) 2 k (gap 1 X) * sy f fun x => X ↑x) = (Q L g (5 * a + k) 2 k fun i => if 2 = 0 then dep (X i) else if 2 = 1 then 1 - dep (X (k - 1 - i)) else gap 1 X i) * sy f fun x => X ↑x -/ rfl⟩
  rw [← res_sq (F (2 + z) + .sum (range 19) fun l => Ob N L g (l + 5) (50 + 20 * z + l)) _ _ t e fn.nice fn.nice (r 0 (by simp)) (r 1 (by simp)) _ (fun n => ?_) f n]
  --> ⊢ ↑(res (F (2 + z) + SM.sum (range 19) fun l => Ob N L g (l + 5) (50 + 20 * z + l))) f = …
  · refine congrArg₂ (· + ·) ((r _ (by omega)).1 f n) ((res_sum.1 f).trans ?_); rw [lf]; pw l; rw [res_Ob (by omega) n]
    --> l : ℕ;  hl : l < 19
    --> ⊢ qVol (l + 5) * (dOut.w N (cK (l + 5)) * ↑(spx (cK (l + 5)) 1) fun X => Q L g (50 + 20 * z + l) 2 (cK (l + 5)) (gap 1 X) * sy f fun x => cpt (l + 5) X ↑x) = qVol (l + 5) * (dOut.w N (cK (l + 5)) * ↑(spx (cK (l + 5)) 1) fun X => …)
    exact congrArg _ (w_congr fun _ X s => by rw [← I.Q_eq cK_lt (by simp) ((I.on s).2.1 z h l hl).1]; /-> x✝ : cK (l + 5) ≤ N;  X : ℕ → Pt;  s : Srt (cK (l + 5)) 1 X  ⊢ (… * sy f fun x => cpt (l + 5) X ↑x) = (Q L g (50 + 20 * z + l) 2 (cK (l + 5)) fun i => if 2 = 0 then dep (X i) else if 2 = 1 then 1 - dep (X (cK (l + 5) - 1 - i)) else gap 1 X i) * sy f fun x => cpt (l + 5) X ↑x -/ rfl)
  --> n : Fin N → ℕ
  --> ⊢ chi (F (2 + z) + SM.sum (range 19) fun l => Ob N L g (l + 5) (50 + 20 * z + l)) n = (𝕚 ^ z * { re := chi (F 0) n, im := chi (F 1) n } ^ 2).re
  obtain ⟨x, p, e⟩ := exists_rate n
  --> x : ℕ → ℝ;  p : ∀ i < N, 0 < x i;  e : ∀ (i : Fin N), x ↑i = L0 * (1 / 2 + ↑(n i))
  have c (a) : chi (F a) n = ids.chi L g (Wt N x) a / factorial N := by rw [res_sum.2, ids.chi]; pw k; /-> k : ℕ;  hk : k < 5  ⊢ chi (Ob N L g k (5 * a + k)) n = ids.ap L g (Wt N x) (5 * a + k) 2 k (6 + k) / ↑N.factorial -/ rw [chi_Ob I.1 e (by omega), qVol_eq hk, cK_eq hk, one_mul]
  trans ids.sq L g (Wt N x) z / factorial N
  --> ⊢ … = ids.sq L g (Wt N x) z / ↑N.factorial
  · refine (congrArg₂ (· + ·) (c _) ((res_sum.2 n).trans ?_)).trans (add_div ..).symm; pw l; rw [chi_Ob I.1 e (by omega)]; congr 3; /-> l : ℕ;  hl : l < 19  ⊢ 6 + (l + 5) = 11 + l -/ omega
  --> ⊢ ids.sq L g (Wt N x) z / ↑N.factorial = (𝕚 ^ z * { re := chi (F 0) n, im := chi (F 1) n } ^ 2).re
  obtain ⟨-, -, a, b, -⟩ := I.2.1 x p; rw [qIFac_eq (I.1.2.trans (by simp))] at a b
  --> a : ids.sq L g (Wt N x) 0 - (ids.chi L g (Wt N x) 0 * ids.chi L g (Wt N x) 0 - ids.chi L g (Wt N x) 1 * ids.chi L g (Wt N x) 1) * (↑N.factorial)⁻¹ = 0
  --> b : ids.sq L g (Wt N x) 1 + 2 * ids.chi L g (Wt N x) 0 * ids.chi L g (Wt N x) 1 * (↑N.factorial)⁻¹ = 0
  interval_cases z <;> simp [c, sq]; lc a / factorial N; /-> h : 1 < 2  ⊢ ids.sq L g (Wt N x) 1 / ↑N.factorial = -(ids.chi L g (Wt N x) 1 / ↑N.factorial * (ids.chi L g (Wt N x) 0 / ↑N.factorial)) + -(ids.chi L g (Wt N x) 0 / ↑N.factorial * (ids.chi L g (Wt N x) 1 / ↑N.factorial)) -/ lc b / factorial N
end Ids
end Dn

end

section -- Face
/-! Integration by parts turns a polynomial vector into a measure on the faces of the simplex. -/
namespace Dn
variable {a j k m n w z N : ℕ} {r : ℝ} {x : Pt} {y : ℕ → ℝ} {X : ℕ → Pt} {F G u v ψ φ φ' : Pt → ℝ} {L : ℕ → ℕ → ℕ → ℕ} {g : ℕ → ℕ → ℕ → ℝ}

@[simp] theorem top_l : (pt L0).l = L0 := pt_l
def rf (x : Pt) := pt (L0 - x.l)
theorem rf_l (h : x.l < L0) : (rf x).l = L0 - x.l := pt_l
theorem up_one : up 1 F = dl fun x => ind (0 < x.l ∧ x.l < L0) / L0 * F x := by rw [up_apply, ab_apply]; pw x; /-> x : Pt  ⊢ ind (Pt.l 1 < x.l) * (ind (x.l < L0) / L0 * F x) = ind (0 < x.l ∧ x.l < L0) / L0 * F x -/ fld [ind_and, Pt.one_l]
theorem up_ae (r) (h : ∀ x : Pt, 0 < x.l → x.l < L0 → x.l ≠ r → F (rf x) = G x) (_ : autoParam (Nice F) cfc_id._auto_1) (_ : autoParam (Nice G) cfc_id._auto_1) : up 1 F = up 1 G := by
  have e (F) (_ : Nice F) : up 1 F = dlTo L0 F / L0 := by rw [up_apply, Pt.one_l, ab_zero, ← SM.e_div]; /-> ⊢ (↑dl fun y => ind (y.l < L0) / L0 * F y) = ↑(dlTo L0) fun x => F x / L0 -/ exact dl_congr L0 fun x h => by fld [h.le_iff_lt]
  rw [e F ‹_›, show dlTo L0 F = dlTo L0 (F <| rf ·) from congr($(@dlTo_refl (F ·) (by nice)).re), ← e _ (by nice), up_one, up_one]
  --> ⊢ (↑dl fun x => ind (0 < x.l ∧ x.l < L0) / L0 * F (rf x)) = ↑dl fun x => ind (0 < x.l ∧ x.l < L0) / L0 * G x
  exact dl_congr r fun x => by have := h x; clear * - this; rw [ind_eq]; /-> x : Pt;  this : 0 < x.l → x.l < L0 → x.l ≠ r → F (rf x) = G x  ⊢ x.l ≠ r → (if 0 < x.l ∧ x.l < L0 then 1 else 0) / L0 * F (rf x) = (if 0 < x.l ∧ x.l < L0 then 1 else 0) / L0 * G x -/ grind

theorem spx_refl (φ ψ : ℕ → Pt → ℝ) (h : ∀ j < k, ∀ F, Nice F → up 1 (fun x => φ (k - 1 - j) x * F x) = up 1 fun x => ψ j x * F (rf x)) (a : autoParam (∀ j, Nice (φ j)) cfc_id._auto_1) (b : autoParam (∀ j, Nice (ψ j)) cfc_id._auto_1) :
    spx k 1 (fun X => ∏ j ∈ range k, φ j (X j)) = spx k 1 fun X => ∏ j ∈ range k, ψ j (X j) := by
  let W (φ : ℕ → Pt → ℝ) (v : Box k) := ∏ j, ind (0 < (v j).l ∧ (v j).l < L0) / L0 * φ j (v j)
  let S (v : Box k) := ind (∀ i j : Fin k, i.1 < j → (v i).l < (v j).l)
  have e (φ : ℕ → _) (_ : ∀ j, Nice (φ j)) : spx k 1 (fun X => ∏ j ∈ range k, φ j (X j)) = pro (fun _ => dl) fun v => W φ v * S v := by
    simp only [prod_range]; rw [spx_ord fun v => ∏ j : Fin k, φ j (v j), ord, SM.dens_apply]; pw v
    --> v : Fin k → Pt
    --> ⊢ ind (∀ (i j : Fin (k + 1)), ↑i < ↑j → Matrix.vecCons (Pt.l 1) (fun x => (v x).l) i < Matrix.vecCons (Pt.l 1) (fun x => (v x).l) j) * ((∏ j, ind ((v j).l < L0) / L0) * ∏ j, φ (↑j) (v j)) = W φ v * S v
    simp [W, S, Fin.forall_fin_succ, ind_and, prod_mul_distrib, ← ind_forall, forall_and]; /-> ⊢ ind (∀ (i : Fin k), 0 < (v i).l) * ind (∀ (i i_1 : Fin k), i < i_1 → (v i).l < (v i_1).l) * (ind (∀ (i : Fin k), (v i).l < L0) / L0 ^ k * ∏ j, φ (↑j) (v j)) = (ind (∀ (i : Fin k), 0 < (v i).l) * ind (∀ (i : Fin k), (v i).l < L0) / L0 ^ k * ∏ j, φ (↑j) (v j)) * ind (∀ (i j : Fin k), i < j → (v i).l < (v j).l) -/ ring
  --> e : ∀ (φ : ℕ → Pt → ℝ), (∀ (j : ℕ), Nice (φ j)) → (↑(spx k 1) fun X => ∏ j ∈ range k, φ j (X j)) = ↑(pro fun x => dl) fun v => W φ v * S v
  rw [e φ a, e ψ b]
  --> ⊢ (↑(pro fun x => dl) fun v => W φ v * S v) = ↑(pro fun x => dl) fun v => W ψ v * S v
  refine ((SM.eqClass ((pro fun _ => dl).dens (W φ)) (((pro fun _ => dl).dens (W ψ)).map fun v j => rf (v j.rev))).of_pi (fun F _ => ?_) S (by nice)).trans ((pro _).congr fun v => ?_)
  --> F : Fin k → Pt → ℝ;  x✝ : ∀ (i : Fin k), Nice (F i)
  --> ⊢ (↑((pro fun x => dl).dens (W φ) ⋯) fun x => ∏ i, F i (x i)) = ↑(((pro fun x => dl).dens (W ψ) ⋯).map (fun v j => rf (v j.rev)) ⋯) fun x => ∏ i, F i (x i)
  · have this (v : Box k) : ∏ j, F j (rf (v j.rev)) = ∏ j, F j.rev (rf (v j)) := Fintype.prod_equiv Fin.revPerm _ _ (by simp)
    simp only [SM.map_apply, SM.dens_apply, this]; simp only [W, ← prod_mul_distrib, mul_assoc]
    --> ⊢ (↑(pro fun x => dl) fun x => ∏ x_1, ind (0 < (x x_1).l ∧ (x x_1).l < L0) / L0 * (φ (↑x_1) (x x_1) * F x_1 (x x_1))) = ↑(pro fun x => dl) fun x => ∏ x_1, ind (0 < (x x_1).l ∧ (x x_1).l < L0) / L0 * (ψ (↑x_1) (x x_1) * F x_1.rev (rf (x x_1)))
    rw [pro_prod _ fun j x => ind (0 < x.l ∧ x.l < L0) / L0 * (φ (Fin.val j) x * F j x), pro_prod _ fun j x => ind (0 < x.l ∧ x.l < L0) / L0 * (ψ (Fin.val j) x * F j.rev (rf x)), ← Equiv.prod_comp Fin.revPerm]
    --> ⊢ (∏ i, ↑dl fun x => ind (0 < x.l ∧ x.l < L0) / L0 * (φ (↑(Fin.revPerm i)) x * F (Fin.revPerm i) x)) = ∏ i, ↑dl fun x => ind (0 < x.l ∧ x.l < L0) / L0 * (ψ (↑i) x * F i.rev (rf x))
    refine prod_congr rfl fun j _ => ?_; rw [← up_one, ← up_one, ← h j j.2 _ (by nice), Nat.sub_right_comm]; /-> j : Fin k;  x✝ : j ∈ univ  ⊢ (↑(up 1) fun x => φ (↑(Fin.revPerm j)) x * F (Fin.revPerm j) x) = ↑(up 1) fun x => φ (k - ↑j - 1) x * F j.rev x -/ rfl
  --> v : Fin k → Pt  ⊢ W ψ v * (fun x => S ((fun v j => rf (v j.rev)) x)) v = W ψ v * S v
  by_cases! o : ∃ j, ¬(0 < (v j).l ∧ (v j).l < L0); obtain ⟨j, o⟩ := o; rw [show W ψ v = 0 from prod_eq_zero (mem_univ j) (by rw [ind_neg o]; simp)]; /-> j : Fin k;  o : ¬(0 < (v j).l ∧ (v j).l < L0)  ⊢ 0 * (fun x => S ((fun v j => rf (v j.rev)) x)) v = 0 * S v -/ simp
  --> o : ∀ (j : Fin k), 0 < (v j).l ∧ (v j).l < L0
  simp only [S, rf_l (o _).2, sub_lt_sub_iff_left]; congr 2; ext; /-> ⊢ (∀ (i j : Fin k), ↑i < ↑j → (v j.rev).l < (v i.rev).l) ↔ ∀ (i j : Fin k), ↑i < ↑j → (v i).l < (v j).l -/ constructor <;> exact fun h i j l => by simpa using h j.rev i.rev (Fin.rev_lt_rev.2 l)

def Pr (F u : Pt → ℝ) : Prop := Nice F ∧ Nice u ∧ ∀ x : Pt, x.l ≤ L0 → F x = F (pt L0) + up x u
theorem Pr.mul : Pr F u → Pr G v → Pr (fun x => F x * G x) fun x => u x * G x + v x * F x := by
  refine fun ⟨_, _, h⟩ ⟨_, _, k⟩ => ⟨by nice, by nice, fun x l => ?_⟩
  --> x✝¹ : Pr F u;  x✝ : Pr G v;  left✝³ : Nice F;  left✝² : Nice u
  --> h : ∀ (x : Pt), x.l ≤ L0 → F x = F (pt L0) + ↑(up x) u;  left✝¹ : Nice G;  left✝ : Nice v
  --> k : ∀ (x : Pt), x.l ≤ L0 → G x = G (pt L0) + ↑(up x) v;  x : Pt;  l : x.l ≤ L0
  --> ⊢ (fun x => F x * G x) x = (fun x => F x * G x) (pt L0) + ↑(up x) fun x => u x * G x + v x * F x
  have : up x u * up x v = up x (fun y => u y * up y v) + up x fun y => v y * up y u := by simp only [up_apply]; rw [ab_mul]; /-> ⊢ ((↑(ab x.l) fun x => ind (x.l < L0) / L0 * u x * ↑(ab x.l) fun y => ind (y.l < L0) / L0 * v y) + ↑(ab x.l) fun x => ind (x.l < L0) / L0 * v x * ↑(ab x.l) fun y => ind (y.l < L0) / L0 * u y) = (↑(ab x.l) fun y => ind (y.l < L0) / L0 * (u y * ↑(ab y.l) fun y => ind (y.l < L0) / L0 * v y)) + ↑(ab x.l) fun y => ind (y.l < L0) / L0 * (v y * ↑(ab y.l) fun y => ind (y.l < L0) / L0 * u y) -/ simp only [mul_assoc]
  beta_reduce; rw [h x l, k x l, up_congr (f := fun _ => _ + _) fun x _ l => by rw [h x l.le, k x l.le]]; simp [mul_add]; /-> ⊢ (F (pt L0) + ↑(up x) u) * G (pt L0) + (F (pt L0) + ↑(up x) u) * ↑(up x) v = F (pt L0) * G (pt L0) + ((↑(up x) u * G (pt L0) + ↑(up x) fun x => u x * ↑(up x) v) + (↑(up x) v * F (pt L0) + ↑(up x) fun x => v x * ↑(up x) u)) -/ lc this
theorem Pr.pow (h : Pr F u) (n : ℕ) : Pr (F · ^ n) fun x => n * F x ^ (n - 1) * u x := by
  induction n with
  --> ⊢ Pr (fun x => F x ^ 0) fun x => ↑0 * F x ^ (0 - 1) * u x
  | zero => simp [Pr, NiceTac.const.nice]
  --> ih : Pr (fun x => F x ^ n) fun x => ↑n * F x ^ (n - 1) * u x
  --> ⊢ Pr (fun x => F x ^ (n + 1)) fun x => ↑(n + 1) * F x ^ (n + 1 - 1) * u x
  | succ n ih => convert ih.mul h using 2; ring; cases n <;> simp; /-> x✝ : Pt;  ih : Pr (fun x => F x ^ (n✝ + 1)) fun x => ↑(n✝ + 1) * F x ^ (n✝ + 1 - 1) * u x  ⊢ (↑n✝ + 1 + 1) * F x✝ ^ (n✝ + 1) * u x✝ = (↑n✝ + 1) * F x✝ ^ n✝ * u x✝ * F x✝ + u x✝ * F x✝ ^ (n✝ + 1) -/ ring
theorem Pr.dep : Pr dep fun _ => 1 := ⟨by nice, by nice, fun x l => by simpa [Dn.dep, L0.pos.ne'] using (@up_pow 0 x l).symm⟩

def fm (z : ℕ) (y : ℕ → ℝ) : ℕ → (ℕ → ℕ) → ℕ → ℕ → ℕ → ℝ
  | 0, _, j, a, w => wts.face.f4 (fun _ => y) 0 j a w
  | k + 1, e, j, a, w => wts.face.go (fun _ => y) 0 z (fm z y k (e <| · + 1)) j (a + e 0) (w + 1)
theorem fm_zero {e} (h : ∀ n ≤ k, y (10 + (j + n)) = 0) : fm z y k e j a w = 0 := by
  induction k generalizing e j a w with
  --> h : ∀ n ≤ 0, y (10 + (j + n)) = 0  ⊢ fm z y 0 e j a w = 0
  | zero => simp_all [fm, wts.face.f4]
  --> ih : ∀ {a j w : ℕ} {e : ℕ → ℕ}, (∀ n ≤ k, y (10 + (j + n)) = 0) → fm z y k e j a w = 0
  --> h : ∀ n ≤ k + 1, y (10 + (j + n)) = 0  ⊢ fm z y (k + 1) e j a w = 0
  | succ k ih => rw [fm, wts.face.go, ih, ih, ih]; simp; /-> ⊢ ∀ n ≤ k, y (10 + (j + n)) = 0 -/ all_goals intro n _; have := h n; have := h (n + 1); clear ih h; grind

theorem fm_int (p : Pr ψ v) (z k) (e : ℕ → ℕ) : ∃ F u, Pr F u ∧ (∀ x, spx k x (fun X => ∏ j ∈ range k, dep (X j) ^ e j * (qL * ψ (X j) - (-1) ^ z * v (X j))) = F x) ∧
    ∀ j x (E : ℕ → (ℕ → Pt) → ℕ → ℝ), (∀ n, j + n < 5 → ∀ i X, E i X 9 = ψ (pt L0) ∧ wts.up (fun _ => E i X) 0 (j + n) = dep (cons x X n) ∧ E i X (4 + (j + n)) = ψ (cons x X n) ∧
      E i X (10 + (j + n)) = ind (n = i)) → x.l ≤ L0 → ∀ a w J, j + k < 5 ∧ w + k < 5 ∧ k < J →
    ∑ i ∈ range J, spx i x (fun X => fm z (E i X) k e j a w) = 0 ^ a * ψ (pt L0) ^ w * F (pt L0) + up x fun y => dep y ^ a * ψ y ^ w * u y := by
  induction k generalizing e with
  | zero =>
    --> ⊢ ∃ F u, Pr F u ∧ (∀ (x : Pt), (↑(spx 0 x) fun X => ∏ j ∈ range 0, …) = F x) ∧ ∀ (j : ℕ) (x : Pt) (E : ℕ → (ℕ → Pt) → ℕ → ℝ), … → x.l ≤ L0 → ∀ (a w J : ℕ), j + 0 < 5 ∧ w + 0 < 5 ∧ 0 < J → (∑ i ∈ range J, ↑(spx i x) fun X => fm z (E i X) 0 e j a w) = …
    refine ⟨_, _, p.pow 0, by simp [spx_zero], fun j x E h _ a w J o => ?_⟩; obtain _ | J := J; omega
    --> j : ℕ;  x : Pt;  E : ℕ → (ℕ → Pt) → ℕ → ℝ
    --> h : ∀ (n : ℕ), j + n < 5 → ∀ (i : ℕ) (X : ℕ → Pt), E i X 9 = ψ (pt L0) ∧ wts.up (fun x => E i X) 0 (j + n) = dep (cons x X n) ∧ E i X (4 + (j + n)) = ψ (cons x X n) ∧ E i X (10 + (j + n)) = ind (n = i)
    --> x✝ : x.l ≤ L0;  a w J : ℕ;  o : j + 0 < 5 ∧ w + 0 < 5 ∧ 0 < J + 1
    --> ⊢ (∑ i ∈ range (J + 1), …) = 0 ^ a * ψ (pt L0) ^ w * ψ (pt L0) ^ 0 + ↑(up x) fun y => dep y ^ a * ψ y ^ w * (↑0 * ψ y ^ (0 - 1) * v y)
    have := h 0 o.1; simp only [add_zero] at this; /-> this : ∀ (i : ℕ) (X : ℕ → Pt), E i X 9 = ψ (pt L0) ∧ wts.up (fun x => E i X) 0 j = dep (cons x X 0) ∧ E i X (4 + j) = ψ (cons x X 0) ∧ E i X (10 + j) = ind (0 = i) -/ simp [fm, wts.face.f4, wts.ys, this, sum_range_succ', spx_zero, zero_pow_eq]
  | succ k ih =>
  --> ⊢ ∃ F u, Pr F u ∧ (∀ (x : Pt), (↑(spx (k + 1) x) fun X => ∏ j ∈ range (k + 1), …) = F x) ∧ ∀ (j : ℕ) (x : Pt) (E : ℕ → (ℕ → Pt) → ℕ → ℝ), … → x.l ≤ L0 → ∀ (a w J : ℕ), j + (k + 1) < 5 ∧ w + (k + 1) < 5 ∧ k + 1 < J → (∑ i ∈ range J, ↑(spx i x) fun X => fm z (E i X) (k + 1) e j a w) = …
  obtain ⟨F, u, q, s, ih⟩ := ih (e <| · + 1); have ⟨_, _, _⟩ := p; have ⟨_, _, f⟩ := q
  --> F u : Pt → ℝ;  q : Pr F u
  --> s : ∀ (x : Pt), (↑(spx k x) fun X => ∏ j ∈ range k, dep (X j) ^ e (j + 1) * (qL * ψ (X j) - (-1) ^ z * v (X j))) = F x
  --> left✝³ : Nice ψ;  left✝² : Nice v;  right✝ : ∀ (x : Pt), x.l ≤ L0 → ψ x = ψ (pt L0) + ↑(up x) v
  --> left✝¹ : Nice F;  left✝ : Nice u;  f : ∀ (x : Pt), x.l ≤ L0 → F x = F (pt L0) + ↑(up x) u
  have t (F) : up (pt L0) F = 0 := (up_congr (by simp +contextual [← not_le, le_of_not_ge])).trans (SM.e_zero _)
  refine ⟨(up · _), fun y => dep y ^ e 0 * (qL * ψ y - (-1) ^ z * v y) * F y, ⟨?_, by nice, fun x _ => by beta_reduce; rw [t, zero_add]⟩, fun x => ?_, fun j x E h l a w J o => ?_⟩
  --> ⊢ Nice fun x => ↑(up x) fun y => dep y ^ e 0 * (qL * ψ y - (-1) ^ z * v y) * F y
  · nice
  --> x : Pt  ⊢ … = (fun x => ↑(up x) fun y => dep y ^ e 0 * (qL * ψ y - (-1) ^ z * v y) * F y) x
  · simp [spx_succ, prod_range_succ', s]; /-> ⊢ (↑(up x) fun y => F y * (dep y ^ e 0 * (qL * ψ y - (-1) ^ z * v y))) = … -/ simp only [mul_comm]
  --> j : ℕ;  x : Pt;  E : ℕ → (ℕ → Pt) → ℕ → ℝ
  --> h : ∀ (n : ℕ), j + n < 5 → ∀ (i : ℕ) (X : ℕ → Pt), E i X 9 = ψ (pt L0) ∧ wts.up (fun x => E i X) 0 (j + n) = dep (cons x X n) ∧ E i X (4 + (j + n)) = ψ (cons x X n) ∧ E i X (10 + (j + n)) = ind (n = i)
  --> l : x.l ≤ L0;  a w J : ℕ;  o : j + (k + 1) < 5 ∧ w + (k + 1) < 5 ∧ k + 1 < J
  --> ⊢ … = 0 ^ a * ψ (pt L0) ^ w * (fun x => ↑(up x) fun y => dep y ^ e 0 * (qL * ψ y - (-1) ^ z * v y) * F y) (pt L0) + ↑(up x) fun y => dep y ^ a * ψ y ^ w * (fun y => dep y ^ e 0 * (qL * ψ y - (-1) ^ z * v y) * F y) y
  obtain _ | J := J; /-> o : j + (k + 1) < 5 ∧ w + (k + 1) < 5 ∧ k + 1 < 0  ⊢ (∑ i ∈ range 0, …) = … -/ omega
  --> o : j + (k + 1) < 5 ∧ w + (k + 1) < 5 ∧ k + 1 < J + 1  ⊢ (∑ i ∈ range (J + 1), …) = …
  have a0 := h 0 (by omega); rw [add_zero] at a0
  --> a0 : ∀ (i : ℕ) (X : ℕ → Pt), E i X 9 = ψ (pt L0) ∧ wts.up (fun x => E i X) 0 j = dep (cons x X 0) ∧ E i X (4 + j) = ψ (cons x X 0) ∧ E i X (10 + j) = ind (0 = i)
  have : ∀ G : Pt → ℝ, ∑ i ∈ range (J + 1), spx i x (fun X => G (X 0) * fm z (E i X) k (e <| · + 1) (j + 1) 0 0) = up x fun y => G y * F y := fun G => by
    --> G : Pt → ℝ
    --> ⊢ (∑ i ∈ range (J + 1), ↑(spx i x) fun X => G (X 0) * fm z (E i X) k (fun x => e (x + 1)) (j + 1) 0 0) = ↑(up x) fun y => G y * F y
    replace h (n) := (by omega : j + (n + 1) = j + 1 + n) ▸ h (n + 1)
    --> h : ∀ (n : ℕ), j + 1 + n < 5 → ∀ (i : ℕ) (X : ℕ → Pt), E i X 9 = ψ (pt L0) ∧ wts.up (fun x => E i X) 0 (j + 1 + n) = dep (cons x X (n + 1)) ∧ E i X (4 + (j + 1 + n)) = ψ (cons x X (n + 1)) ∧ E i X (10 + (j + 1 + n)) = ind (n + 1 = i)
    rw [sum_range_succ', spx_zero, fm_zero fun n _ => by simp [h n (by omega)], mul_zero, add_zero]; simp only [spx_succ, ← SM.e_sum (up x), cons_eq, SM.e_cmul, ← mul_sum]
    --> ⊢ (↑(up x) fun x => G x * ∑ i ∈ range J, ↑(spx i x) fun x_1 => fm z (E (i + 1) (cons x x_1)) k (fun x => e (x + 1)) (j + 1) 0 0) = ↑(up x) fun y => G y * F y
    refine up_congr fun y _ l => ?_; rw [ih _ y (fun i X => E (i + 1) (cons y X)) (fun n o i X => by simp [h n o]) l.le _ _ _ (by omega), f y l.le]; /-> y : Pt;  x✝ : x.l < y.l;  l : y.l < L0  ⊢ G y * (0 ^ 0 * ψ (pt L0) ^ 0 * F (pt L0) + ↑(up y) fun y => dep y ^ 0 * ψ y ^ 0 * u y) = G y * (F (pt L0) + ↑(up y) u) -/ simp
  have A := ih j x E h l (a + e 0) (w + 1) (J + 1) (by omega); have B := ih j x E h l 0 0 (J + 1) (by omega); simp [← f x l] at B
  --> A : (∑ i ∈ range (J + 1), ↑(spx i x) fun X => fm z (E i X) k (fun x => e (x + 1)) j (a + e 0) (w + 1)) = 0 ^ (a + e 0) * ψ (pt L0) ^ (w + 1) * F (pt L0) + ↑(up x) fun y => dep y ^ (a + e 0) * ψ y ^ (w + 1) * u y
  --> B : (∑ i ∈ range (J + 1), ↑(spx i x) fun X => fm z (E i X) k (fun x => e (x + 1)) j 0 0) = F x
  simp only [fm, wts.face.go, wts.xs, wts.ys, a0, h 1 (by omega), cons_eq, SM.e_add, SM.e_sub, SM.e_cmul, sum_add_distrib, sum_sub_distrib, ← mul_sum, A, B, t]
  rw [this fun y => (qL * dep y ^ _ + _ * dep y ^ _) * ψ y ^ _]; have := (((Pr.dep.pow (a + e 0)).mul (p.pow (w + 1))).mul q).2.2 x l; beta_reduce at this
  --> this : dep x ^ (a + e 0) * ψ x ^ (w + 1) * F x = dep (pt L0) ^ (a + e 0) * ψ (pt L0) ^ (w + 1) * F (pt L0) + ↑(up x) fun x => (↑(a + e 0) * dep x ^ (a + e 0 - 1) * 1 * ψ x ^ (w + 1) + ↑(w + 1) * ψ x ^ (w + 1 - 1) * v x * dep x ^ (a + e 0)) * F x + u x * (dep x ^ (a + e 0) * ψ x ^ (w + 1))
  --> ⊢ (↑(up x) fun y => (qL * dep y ^ (a + e 0) + wts.face.go.c z (w + 1) * ↑(a + e 0) * dep y ^ (a + e 0 - 1)) * ψ y ^ (w + 1) * F y) + wts.face.go.c z (w + 1) * ((0 ^ (a + e 0) * ψ (pt L0) ^ (w + 1) * F (pt L0) + ↑(up x) fun y => dep y ^ (a + e 0) * ψ y ^ (w + 1) * u y) - dep x ^ (a + e 0) * ψ x ^ (w + 1) * F x) = 0 ^ a * ψ (pt L0) ^ w * 0 + ↑(up x) fun y => dep y ^ a * ψ y ^ w * (… * F y)
  rw [this, show dep (pt L0) = 0 by simp [dep, L0.pos.ne'], add_sub_add_left_eq_sub, mul_zero, zero_add, wts.face.go.c, qInv, sinv_eq]; pw y; push_cast; /-> y : Pt  ⊢ (qL * dep y ^ (a + e 0) + (-1) ^ z * (↑w + 1)⁻¹ * (↑a + ↑(e 0)) * dep y ^ (a + e 0 - 1)) * ψ y ^ (w + 1) * F y + (-1) ^ z * (↑w + 1)⁻¹ * (… - (((↑a + ↑(e 0)) * dep y ^ (a + e 0 - 1) * 1 * ψ y ^ (w + 1) + (↑w + 1) * ψ y ^ w * v y * dep y ^ (a + e 0)) * F y + u y * (dep y ^ (a + e 0) * ψ y ^ (w + 1)))) = … -/ field

def fp (X : ℕ → Pt) (n) := if n < 5 then cons 1 X n else pt L0
def sem (ψ : Pt → ℝ) (F : (ℕ → ℝ) → ℝ) := ∑ i ∈ range 5, spx i 1 fun X => F fun n => if n < 4 then dep (X n) else if n < 10 then ψ (fp X (n - 4)) else ind (n = 10 + i)
theorem sem_face (p : Pr ψ v) (h : z < 2) (l : k < 5) : sem ψ (Wt N · (5 * (4 + z) + k) m) =
    cFall N k * ψ (if z = 0 then 1 else pt L0) ^ (N - k) * spx k 1 fun X => ∏ j ∈ range k, dep (X j) ^ mEx k m j * (qL * ψ (X j) - (-1) ^ z * v (X j)) := by
  obtain ⟨F, u, q, s, e⟩ := fm_int p z k (mEx k m)
  --> F u : Pt → ℝ;  q : Pr F u
  --> s : ∀ (x : Pt), (↑(spx k x) fun X => ∏ j ∈ range k, dep (X j) ^ mEx k m j * (qL * ψ (X j) - (-1) ^ z * v (X j))) = F x
  rw [s, show F 1 = sem ψ (fm z · k (mEx k m) 0 0 0) from .trans (by simp [q.2.2 1 (by simp [L0.pos.le])]) (e 0 1 _ (fun n o i X => ?_) (by simp [L0.pos.le]) 0 0 5 (by omega)).symm]
  --> ⊢ … = … * sem ψ fun x => fm z x k (mEx k m) 0 0 0
  · unfold sem; pw i X; beta_reduce; rw [Wt_eq l, if_neg (by omega), if_neg (by omega), if_pos (by omega), Nat.add_sub_cancel_left, wts.face]; congr 1
    --> i : ℕ;  hi : i < 5;  X : ℕ → Pt
    --> ⊢ ↑(cFall N k) * wts.ys (fun x n => if n < 4 then dep (X n) else if n < 10 then ψ (fp X (n - 4)) else ind (n = 10 + i)) 0 (5 * z) (N - k) = …
    interval_cases z <;> rfl; interval_cases k; rfl; /-> i : ℕ;  hi : i < 5;  X : ℕ → Pt;  l : 1 < 5;  s : ∀ (x : Pt), (↑(spx 1 x) fun X => ∏ j ∈ range 1, dep (X j) ^ mEx 1 m j * (qL * ψ (X j) - (-1) ^ z * v (X j))) = F x  ⊢ (long) -/ all_goals rw [fm, zero_add]; rfl
  --> n : ℕ;  o : 0 + n < 5;  i : ℕ;  X : ℕ → Pt  ⊢ (long)
  rw [zero_add] at o; /-> o : n < 5  ⊢ (long) -/ interval_cases n <;> simp [wts.up, fp] <;> congr 1 <;> simp <;> omega

/-- `ψ` is the potential of `φ`, and of the reflection of `φ'`. -/
def Tri (ψ φ φ' : Pt → ℝ) : Prop := Pr ψ (fun x => qL * ψ x - L0 * φ x) ∧ ψ 1 = φ 1 ∧ ψ (pt L0) = φ' 1 ∧ ∀ F, Nice F → up 1 (fun x => φ' x * F x) = up 1 fun x => (ψ x - φ x) * F (rf x)
theorem tri (ε w : Fin N → ℝ) : Tri (fun x => ∑ i, ε i * exp (-(|w i - x.l| / 2))) (∑ i, ε i * sg (w i) ·) (∑ i, ε i * sg (L0 - w i) ·) := by
  refine ⟨⟨by nice, by nice, fun x l => ?_⟩, by simp [sg], by simp [sg, abs_sub_comm], fun F _ => ?_⟩ <;> beta_reduce <;> pw (i : (univ : Finset (Fin N))) <;> generalize w i = r, ε i = e; swap
  --> F : Pt → ℝ;  x✝ : Nice F;  i : Fin N;  hi : i ∈ univ;  r e : ℝ
  --> ⊢ (↑(up 1) fun x => e * sg (L0 - r) x * F x) = ↑(up 1) fun x => (e * exp (-(|r - x.l| / 2)) - e * sg r x) * F (rf x)
  · refine up_ae r fun x a b c => ?_; simp only [rf.eq_1 (rf x), sg, rf_l b, sub_sub_cancel, pt_of_l, sub_sub_sub_cancel_left, abs_sub_comm, ind_eq]; clear * - a b c; /-> x : Pt;  a : 0 < x.l;  b : x.l < L0;  c : x.l ≠ r  ⊢ e * ((if L0 - x.l ≤ max (L0 - r) 0 then 1 else 0) * exp (-(|r - x.l| / 2))) * F (rf x) = (e * exp (-(|r - x.l| / 2)) - e * ((if x.l ≤ max r 0 then 1 else 0) * exp (-(|r - x.l| / 2)))) * F (rf x) -/ grind
  --> x : Pt;  l : x.l ≤ L0;  i : Fin N;  hi : i ∈ univ;  r e : ℝ
  --> ⊢ e * exp (-(|r - x.l| / 2)) = e * exp (-(|r - (pt L0).l| / 2)) + ↑(up x) fun x => qL * (e * exp (-(|r - x.l| / 2))) - L0 * (e * sg r x)
  have p := Pt.l.nn x; have := L0.le
  --> p : 0 ≤ x.l;  this : L0 ≤ Lm
  rw [up_apply, ab_apply, dl.congr fun y => (add_sub_cancel (ind (y.l ≤ r) * (ind (x.l < y.l ∧ y.l < L0) * -(e * sg r y / 2))) _).symm, SM.e_add, qL_eq,
    dl_btw (fun y => -e * exp (-((r - y) / 2))) (fun y => -e / 2 * exp (-((r - y) / 2))) x.l (min r L0) fun y => by simp only [sg, ind_eq]; /-> y : Pt  ⊢ y.l ≠ x.l → y.l ≠ min r L0 → (if y.l ≤ r then 1 else 0) * ((if x.l < y.l ∧ y.l < L0 then 1 else 0) * -(e * ((if y.l ≤ max r 0 then 1 else 0) * exp (-(|r - y.l| / 2))) / 2)) = (if x.l < y.l ∧ y.l < min r L0 then 1 else 0) * (-e / 2 * exp (-((r - y.l) / 2))) -/ grind,
    dl_btw (fun y => -e * exp (-((y - r) / 2))) (fun y => e / 2 * exp (-((y - r) / 2))) (max x.l r) L0 fun y => by field_simp; simp only [sg, ind_eq]; /-> y : Pt  ⊢ y.l ≠ max x.l r → y.l ≠ L0 → e * (((if x.l < y.l then 1 else 0) * if y.l < L0 then 1 else 0) * (exp (-(|r - y.l| / 2)) - 2 * ((if y.l ≤ max r 0 then 1 else 0) * exp (-(|r - y.l| / 2)))) - -(((if y.l ≤ max r 0 then 1 else 0) * exp (-(|r - y.l| / 2)) * if y.l ≤ r then 1 else 0) * if x.l < y.l ∧ y.l < L0 then 1 else 0)) = (e * if max x.l r < y.l ∧ y.l < L0 then 1 else 0) * exp (-((y.l - r) / 2)) -/ grind]
  --> ⊢ e * exp (-(|r - x.l| / 2)) = e * exp (-(|r - (pt L0).l| / 2)) + (ind (x.l ≤ min r L0) * (-e * exp (-((r - min r L0) / 2)) - -e * exp (-((r - x.l) / 2))) + ind (max x.l r ≤ L0) * (-e * exp (-((L0 - r) / 2)) - -e * exp (-((max x.l r - r) / 2))))
  cases le_or_gt x.l r <;> cases le_or_gt r L0 <;> simp [abs_of_nonneg, abs_of_nonpos, le_of_lt, not_le_of_gt, *] <;> linarith

def faces (N L g z) := SM.sum (range 31) fun f => ((spx (cY N f 4 % 5) 1).dens (P L g (130 + 32 * z + f) (cY N f 4 % 5))).map fun X (i : Fin N) => fp X (cY N f i % 6)

namespace Ids
variable [DenseN] (I : Ids N L g)
include I
theorem fc_eq (t : Tri ψ φ φ') (_ : Nice φ) (_ : Nice φ') (z) (h : autoParam (z < 2 ∧ a < 10) Nat.dfold._auto_1) :
    bx N (fun x => fn N L g a x * ∏ i, if z = 0 then φ (x i) else φ' (x i)) = sem ψ fun y => ids.fc N L g (Wt N y) a z := by
  trans ∑ k ∈ range (N + 1), ∑ m ∈ range (L (5 * a + k) z k), g (5 * a + k) z m * sem ψ (Wt N · (5 * (4 + z) + k) m); swap
  --> ⊢ (∑ k ∈ range (N + 1), ∑ m ∈ range (L (5 * a + k) z k), g (5 * a + k) z m * sem ψ fun x => Wt N x (5 * (4 + z) + k) m) = …
  · simp only [sem, ids.fc, ids.ap]; pw k m i X; /-> k : ℕ;  hk : k < N + 1;  m : ℕ;  hm : m < L (5 * a + k) z k;  i : ℕ;  hi : i < 5;  X : ℕ → Pt  ⊢ g (5 * a + k) z m * Wt N (fun n => if n < 4 then dep (X n) else if n < 10 then ψ (fp X (n - 4)) else ind (n = 10 + i)) (5 * (4 + z) + k) m = g (5 * a + k) z m * Wt N (fun n => if n < 4 then dep (X n) else if n < 10 then ψ (fp X (n - 4)) else ind (n = 10 + i)) (5 * (4 + z) + k) m -/ rfl
  --> ⊢ … = ∑ k ∈ range (N + 1), ∑ m ∈ range (L (5 * a + k) z k), g (5 * a + k) z m * sem ψ fun x => Wt N x (5 * (4 + z) + k) m
  have o := I.1.2; have := t.1.1
  --> o : N < 5;  this : Nice ψ
  rw [fn_int o, ← sum_subset (range_mono o) (by simp +contextual [w_eq, cFall_zero])]; pw k
  --> k : ℕ;  hk : k < N.succ
  --> ⊢ (dOut.w N k * ↑(spx k 1) fun X => P L g (5 * a + k) k X * sy (fun x => …) fun x => X ↑x) = …
  rw [spx_congr fun X s => by rw [← I.form s z, sy, funext fun σ => Equiv.prod_comp σ fun i : Fin N => if z = 0 then φ (X i) else φ' (X i), SM.e_const, s.prod (by omega) fun x => if z = 0 then φ x else φ' x, Q], w_eq]
  --> ⊢ (↑(cFall N k) * L0 ^ k * ↑(spx k 1) fun X => (∑ m ∈ range (L (5 * a + k) z k), g (5 * a + k) z m * ∏ i ∈ range k, (if z = 0 then dep (X i) else if z = 1 then 1 - dep (X (k - 1 - i)) else gap 1 X i) ^ mEx k m i) * ((∏ i ∈ range k, if z = 0 then φ (X i) else φ' (X i)) * (if z = 0 then φ 1 else φ' 1) ^ (N - k))) = …
  pw (m : range (L _ z k)); rw [sem_face t.1 h.1 (by omega), qL_eq]; obtain rfl | rfl : z = 0 ∨ z = 1 := by omega
  --> m : ℕ  ⊢ (long)
  · simp only [t.2.1, if_true]; pw X; simp [prod_mul_distrib]; /-> X : ℕ → Pt  ⊢ ↑(cFall N k) * L0 ^ k * ((g (5 * a + k) 0 m * ∏ x ∈ range k, dep (X x) ^ mEx k m x) * ((∏ x ∈ range k, φ (X x)) * φ 1 ^ (N - k))) = g (5 * a + k) 0 m * (↑(cFall N k) * φ 1 ^ (N - k) * ((∏ x ∈ range k, dep (X x) ^ mEx k m x) * (L0 ^ k * ∏ x ∈ range k, φ (X x)))) -/ ring
  --> m : ℕ  ⊢ (long)
  rw [← spx_refl (fun j x => (1 - dep x) ^ mEx k m (k - 1 - j) * (L0 * φ' x)) (fun j x => dep x ^ mEx k m j * (L0 / 2 * ψ x - (-1) ^ 1 * (L0 / 2 * ψ x - L0 * φ x))) fun j l F _ => ?_]
  · pw X; rw [prod_mul_distrib, ← prod_range_reflect, prod_congr rfl fun j m => by rw [Nat.sub_sub_self (Nat.le_sub_one_of_lt (mem_range.1 m))]]; simp [t.2.2.1, prod_mul_distrib]; /-> X : ℕ → Pt  ⊢ ↑(cFall N k) * L0 ^ k * ((g (5 * a + k) 1 m * ∏ x ∈ range k, (1 - dep (X x)) ^ mEx k m (k - 1 - x)) * ((∏ x ∈ range k, φ' (X x)) * φ' 1 ^ (N - k))) = g (5 * a + k) 1 m * (↑(cFall N k) * φ' 1 ^ (N - k) * ((∏ x ∈ range k, (1 - dep (X x)) ^ mEx k m (k - 1 - x)) * (L0 ^ k * ∏ x ∈ range k, φ' (X x)))) -/ ring
  --> j : ℕ;  l : j < k;  F : Pt → ℝ;  x✝ : Nice F
  --> ⊢ (↑(up 1) fun x => (1 - dep x) ^ mEx k m (k - 1 - (k - 1 - j)) * (L0 * φ' x) * F x) = ↑(up 1) fun x => dep x ^ mEx k m j * (L0 / 2 * ψ x - (-1) ^ 1 * (L0 / 2 * ψ x - L0 * φ x)) * F (rf x)
  refine .trans (by pw x; ring) ((t.2.2.2 (fun x => (1 - dep x) ^ mEx k m (k - 1 - (k - 1 - j)) * L0 * F x) (by nice)).trans (up_congr fun x _ o => ?_))
  --> x : Pt;  x✝ : Pt.l 1 < x.l;  o : x.l < L0
  --> ⊢ (ψ x - φ x) * ((1 - dep (rf x)) ^ mEx k m (k - 1 - (k - 1 - j)) * L0 * F (rf x)) = …
  rw [Nat.sub_sub_self (Nat.le_sub_one_of_lt l), show 1 - dep (rf x) = dep x by fld [dep, rf_l o]]; /-> ⊢ (ψ x - φ x) * (dep x ^ mEx k m j * L0 * F (rf x)) = … -/ ring

omit I in theorem _root_.Dn.fn_sy {f} (_ : autoParam (Nice f) cfc_id._auto_1) : bx N (fun x => fn N L g a x * f x) = (bx N).dens (fn N L g a) fn.nice (sy f ·) := (bx_sy).symm.trans (SM.congr _ (fn_ok.2.1.sy f))
theorem refl (h : z < 2) (o : a < 2) : J0 (vec (fn N L g (2 + 4 * a + z))) = vec (fn N L g (4 + 4 * a + z)) ∧ J0 (vec (fn N L g (4 + 4 * a + z))) = vec (fn N L g (2 + 4 * a + z)) := by
  have this (w) : ⟪vec (fn N L g (2 + 4 * a + z)), sv w⟫ = ⟪vec (fn N L g (4 + 4 * a + z)), sv (L0 - w ·)⟫ := by
    rw [inner_vec, inner_vec, fn_sy, fn_sy]; refine congrArg _ (sy_polar _ _ _ _ fun ε => ?_)
    --> ε : Fin N → ℝ
    --> ⊢ (↑((bx N).dens (fn N L g (2 + 4 * a + z)) ⋯) fun x => ∏ j, ∑ i, ε i * sg (w i) (x j)) = ↑((bx N).dens (fn N L g (4 + 4 * a + z)) ⋯) fun x => ∏ j, ∑ i, ε i * sg ((fun x => L0 - w x) i) (x j)
    refine (I.fc_eq (tri ε w) (by nice) (by nice) 0).trans (.trans ?_ (I.fc_eq (tri ε w) (by nice) (by nice) 1).symm)
    --> ⊢ (sem (fun x => ∑ i, ε i * exp (-(|w i - x.l| / 2))) fun y => ids.fc N L g (Wt N y) (2 + 4 * a + z) 0) = sem (fun x => ∑ i, ε i * exp (-(|w i - x.l| / 2))) fun y => ids.fc N L g (Wt N y) (4 + 4 * a + z) 1
    exact sum_congr rfl fun i _ => spx_congr fun X s => sub_eq_zero.1 ((I.on' s fun _ => (if_pos ·)).2.2.2.2.2.1 z h a o)
  constructor <;> refine V.ext fun w => ?_ <;> rw [J0, back, Sh_symm, JJ_comm, ← back, J_sp, ← inner_conj_symm]; rw [this]; swap; rw [this]
  --> w : Box N
  --> ⊢ (starRingEnd ℂ) ⟪vec (fn N L g (4 + 4 * a + z)), sv fun i => -(w i).l + L0⟫ = ⟪vec (fn N L g (4 + 4 * a + z)), sv fun x => L0 - (w x).l⟫
  all_goals rw [inner_vec, inner_vec, Complex.conj_ofReal]; simp only [neg_add_eq_sub, sub_sub_cancel]

theorem face (h : z < 2) (w : Fin N → ℝ) : bx N (fun x => fn N L g z x * ∏ i, sg (w i) (x i)) = faces N L g z (sy (fun x => ∏ i, exp (-(|w i - (x i).l| / 2))) ·) := by
  rw [fn_sy]; refine sy_polar _ _ _ (fun i x => exp (-(|w i - x.l| / 2))) fun ε => (I.fc_eq (tri ε w) (by nice) (by nice) 0).trans ?_
  --> ε : Fin N → ℝ
  --> ⊢ (sem (fun x => ∑ i, ε i * exp (-(|w i - x.l| / 2))) fun y => ids.fc N L g (Wt N y) z 0) = ↑(faces N L g z) fun x => ∏ j, ∑ i, ε i * exp (-(|w i - (x j).l| / 2))
  rw [sem, sum_congr rfl fun i _ => spx_congr fun X s => sub_eq_zero.1 ((I.on' s fun _ => (if_pos ·)).2.2.2.2.2.2 z h), faces, SM.sum_apply]; pw (f : range 31)
  --> f : ℕ;  hf : f < 31  ⊢ (long)
  have l : cY N f 4 % 5 < 5 := by omega
  have a (n) : ¬10 + n < 4 ∧ 4 + n % 6 < 10 := by omega
  rw [sum_eq_single_of_mem _ (mem_range.2 l) fun i _ e => by simp [a, e.symm]]
  refine (spx ..).congr fun X => ?_; rw [I.P_eq (fun _ => (if_pos ·)) l, prod4_eq I.1.2, prod_range, mul_comm]; simp [a]

theorem tau (W : ℕ → ℝ) (p : ∀ f < 31, 0 < W f) : ∃ A : Op N, A s0 = cv (fn N L g 0) (fn N L g 1) ∧
    TV A (∑ f ∈ range 31, spx (cY N f 4 % 5) 1 fun X => (W f * ∑ z ∈ range 2, P L g (130 + 32 * z + f) (cY N f 4 % 5) X ^ 2 + (W f)⁻¹) / 2) := by
  let c (z f) := P L g (130 + 32 * z + f) (cY N f 4 % 5)
  refine ⟨∑ f ∈ range 31, oint ((spx (cY N f 4 % 5) 1).prod (prm N)) fun p => (c 0 f p.1 + .I * c 1 f p.1 : ℂ) • Sh fun i => fp p.1 (cY N f (p.2 i) % 6), V.ext fun w => ?_,
    .sum fun f m => (TV.oint _ fun _ => (TV.sh _).smul _).mono ?_⟩
  --> w : Box N
  --> ⊢ ⟪(∑ f ∈ range 31, oint ((spx (cY N f 4 % 5) 1).prod (prm N)) fun p => (↑(c 0 f p.1) + 𝕚 * ↑(c 1 f p.1)) • Sh fun i => fp p.1 (cY N f ↑(p.2 i) % 6)) s0, sp w⟫ = ⟪cv (fn N L g 0) (fn N L g 1), sp w⟫
  · rw [cv, inner_add_left, inner_smul_left, inner_vec, inner_vec, I.face two_pos, I.face one_lt_two, ← inner_conj_symm]
    --> ⊢ (starRingEnd ℂ) ⟪sp w, …⟫ = ↑(↑(faces N L g 0) fun x => sy (fun x => ∏ i, exp (-(|(w i).l - (x i).l| / 2))) x) + (starRingEnd ℂ) 𝕚 * ↑(↑(faces N L g 1) fun x => sy (fun x => ∏ i, exp (-(|(w i).l - (x i).l| / 2))) x)
    nsimp [_root_.sum_apply, inner_sum, inner_oint, _root_.smul_apply, inner_smul_right, Sh_s0, inner_sv]; simp [SM.C, faces, sy, Complex.ext_iff]; exact ⟨rfl, rfl⟩
  --> f : ℕ;  m : f ∈ range 31
  --> ⊢ (↑((spx (cY N f 4 % 5) 1).prod (prm N)) fun x => ‖↑(c 0 f x.1) + 𝕚 * ↑(c 1 f x.1)‖ * 1) ≤ …
  simp only [SM.prod_apply, SM.e_const, mul_one]; have := p f (mem_range.1 m); pw X
  --> this : 0 < W f;  X : ℕ → Pt  ⊢ ‖↑(c 0 f X) + 𝕚 * ↑(c 1 f X)‖ ≤ …
  rw [show ∑ z ∈ range 2, c z f X ^ 2 = ‖(c 0 f X + .I * c 1 f X : ℂ)‖ ^ 2 by rw [Complex.sq_norm]; /-> ⊢ ∑ z ∈ range 2, c z f X ^ 2 = Complex.normSq (↑(c 0 f X) + 𝕚 * ↑(c 1 f X)) -/ simp [sum_range_succ, Complex.normSq, sq]]
  --> ⊢ ‖↑(c 0 f X) + 𝕚 * ↑(c 1 f X)‖ ≤ (W f * ‖↑(c 0 f X) + 𝕚 * ↑(c 1 f X)‖ ^ 2 + (W f)⁻¹) / 2
  lcf sq_nonneg (W f * ‖(c 0 f X + .I * c 1 f X : ℂ)‖ - 1) / W f / 2
end Ids
end Dn

end

section -- Dense
/-! The norms and inner products of the dense approximations. -/
namespace Dn
variable {a k n o p u z N : ℕ} {X : ℕ → Pt} {L : ℕ → ℕ → ℕ → ℕ} {g : ℕ → ℕ → ℕ → ℝ} {F : ℕ → Box N → ℝ}

theorem Symm.eq {f : Box N → ℝ} (s : Symm f) (x) : Dn.sy f x = f x := by simp [Dn.sy, s x]
theorem inner_cv {f g f' g' : Box N → ℝ} (_ : autoParam (Nice f) cfc_id._auto_1) (_ : autoParam (Nice g) cfc_id._auto_1) (_ : autoParam (Nice f') cfc_id._auto_1) (_ : autoParam (Nice g') cfc_id._auto_1) :
    ⟪cv f g, cv f' g'⟫.re = bx N (fun x => f x * f' x) + bx N fun x => g x * g' x := by nsimp [cv, inner_add_left, inner_add_right, inner_smul_left, inner_smul_right, inner_vec]; /-> ⊢ (↑(↑(bx N) fun x => f x * f' x) + (starRingEnd ℂ) 𝕚 * ↑(↑(bx N) fun x => g x * f' x) + 𝕚 * (↑(↑(bx N) fun x => f x * g' x) + (starRingEnd ℂ) 𝕚 * ↑(↑(bx N) fun x => g x * g' x))).re = … -/ simp
theorem J0_comm (u v : V N) : ⟪J0 u, v⟫ = ⟪J0 v, u⟫ := by rw [J0, back, Sh_symm, JJ_comm]; /-> ⊢ ⟪JJ ((Sh fun x => pt (Lm - L0)) v), u⟫ = ⟪J0 v, u⟫ -/ rfl
theorem letter_ht (n c k) (_ : Nb 80 n) : Ht (2 ^ 486) (2 ^ 560) (dLev.letter n c k) := by hgt

def Rep (x : V N) (F : ℕ → Box N → ℝ) : Prop := (∀ z, Nice (F z)) ∧ J0 x = vec (fun y => box y * F 0 y) - Complex.I • vec fun y => box y * F 1 y
theorem exists_rep (c : Box N →₀ ℂ) : ∃ F, Rep (c.linearCombination ℂ sp) F := by
  refine ⟨fun z x => ∑ y ∈ c.support, (if z = 0 then (c y).re else (c y).im) * ∏ i, sg (-(y i).l + L0) (x i), by nice, ?_⟩
  --> ⊢ J0 … = (vec fun y => box y * (fun z x => ∑ y ∈ c.support, (if z = 0 then (c y).re else (c y).im) * ∏ i, sg (-(y i).l + L0) (x i)) 0 y) - 𝕚 • vec fun y => box y * (fun z x => ∑ y ∈ c.support, (if z = 0 then (c y).re else (c y).im) * ∏ i, sg (-(y i).l + L0) (x i)) 1 y
  simp only [c.linearCombination_apply, Finsupp.sum, J0, map_sum, map_smulₛₗ, mul_sum, vec_sum, smul_sum, ← sum_sub_distrib, mul_left_comm (box _), vec_cmul]; refine sum_congr rfl fun y _ => ?_
  --> y : Box N;  x✝ : y ∈ c.support
  --> ⊢ (starRingEnd ℂ) ((RingHom.id ℂ) (c y)) • JJ ((back L0) (sp y)) = (↑(if True then (c y).re else (c y).im) • vec fun x => box x * ∏ i, sg (-(y i).l + L0) (x i)) - 𝕚 • ↑(if 1 = 0 then (c y).re else (c y).im) • vec fun x => box x * ∏ i, sg (-(y i).l + L0) (x i)
  rw [J_sp y L0.pos.le L0.le, sv, tp_congr (ψ := fun i x => ind (x.l < L0) * sg (-(y i).l + L0) x) fun i g _ => ?_, smul_smul, ← sub_smul]; simp only [prod_mul_distrib, tp]; congr 1; /-> ⊢ (starRingEnd ℂ) ((RingHom.id ℂ) (c y)) = ↑(if True then (c y).re else (c y).im) - 𝕚 * ↑(if 1 = 0 then (c y).re else (c y).im) -/ simp [Complex.ext_iff]
  --> i : Fin N;  g : Pt → ℝ;  x✝ : Nice g
  --> ⊢ (↑bl fun x => sg (-(y i).l + L0) x * g x) = ↑bl fun x => ind (x.l < L0) * sg (-(y i).l + L0) x * g x
  rw [bl_apply, bl_apply]; congr 1; simp [L0.pos]; /-> ⊢ (↑dl fun x => sg (-(y i).l + L0) x * g x) = ↑dl fun x => ind (x.l < L0) * sg (-(y i).l + L0) x * g x -/ exact dl_congr L0 fun x h => by have := Pt.l.nn (y i); have := L0.pos; simp only [sg, ind_eq]; /-> x : Pt;  h : x.l ≠ L0;  this✝ : 0 ≤ (y i).l;  this : 0 < L0  ⊢ (if x.l ≤ max (-(y i).l + L0) 0 then 1 else 0) * exp (-(|-(y i).l + L0 - x.l| / 2)) * g x = (if x.l < L0 then 1 else 0) * ((if x.l ≤ max (-(y i).l + L0) 0 then 1 else 0) * exp (-(|-(y i).l + L0 - x.l| / 2))) * g x -/ grind

variable [H : DenseN]
theorem D_le (h : 1 < N ∧ N < 5) (l : a < 4) : 0 < dLev.D N a ∧ dLev.D N a ≤ 80 := by have := ((H.form N h.2).resolve_left (by omega)).2.1; interval_cases a <;> simp [dLev.D] <;> omega
theorem get_eq {m i} (h : 1 < N ∧ N < 5) (l : a < 4 ∧ k < N + 1) (u : m < mCnt k (dLev.D N a)) (v : i < bS (dLev.bk N a) 0 k) :
    dLev.get N a k m i = spx k 1 fun X => (∏ j ∈ range k, dep (X j) ^ mEx k m j) * (aut (dLev.bk N a)).ker 0 (k.pair i) (.ofFn fun j : Fin k => X j) := by
  have e (j) : mE k m j = mEx k m j := by clear * -; induction k generalizing m; exact j.elim0; /-> a✝ : ∀ {m : ℕ} (j : Fin n✝), mE n✝ m j = mEx n✝ m ↑j;  j : Fin (n✝ + 1)  ⊢ mE (n✝ + 1) m j = mEx (n✝ + 1) m ↑j -/ cases j using Fin.cases <;> simp [mE, mEx, mHd, *]
  simp only [prod_range]; rw [dLev.get, words.run.get_eq (fun a l => have := D_le h l; ⟨one_pos, this.1, by omega, fun n _ c _ k _ => letter_ht n c k (.of _ _)⟩) l u v,
    spx_ord fun v => (∏ j : Fin k, dep (v j) ^ mEx k m j) * (aut _).ker 0 _ (.ofFn v)]
  --> ⊢ Polynomial.eval (-1) (wY (dLev.bk N a) 1 dLev.letter 32 k m i) = ↑(ord k (Pt.l 1)) fun v => (∏ j, ind ((v j).l < L0) / L0) * ((∏ j, dep (v j) ^ mEx k m ↑j) * (aut (dLev.bk N a)).ker 0 (Nat.pair k i) (List.ofFn v))
  simpa [flp, e, prod_mul_distrib, mul_assoc] using wY_eq (dw := 1) (ph := dLev.letter) (φ := fun n x => ind (x.l < L0) / L0 * dep x ^ n) (fun n o c p x _ q => by
    --> n : ℕ;  o : n < dLev.D N a;  c : ℕ;  p : c < 32;  x : Pt;  x✝ : inCell c x;  q : x.l < 32 * hc
    --> ⊢ ∑ k ∈ range (1 + n), dLev.letter n c k * loc c x ^ k = hc / 2 * (ind (x.l < L0) / L0 * dep x ^ n)
    rw [show dep x = (-loc c x + (63 - 2 * c : ℕ)) / 2 ^ 6 by rw [Nat.cast_sub (by omega)]; push_cast; fld [dep, loc, L0], div_pow, add_pow, add_comm 1, ind_pos (show _ < L0 from q)]; pw k
    --> l : a < 4 ∧ k✝ < N + 1;  u : m < mCnt k✝ (dLev.D N a);  v : i < bS (dLev.bk N a) 0 k✝
    --> e : ∀ (j : Fin k✝), mE k✝ m j = mEx k✝ m ↑j;  hk : k < n + 1
    --> ⊢ dLev.letter n c k * loc c x ^ k = hc / 2 * (1 / L0 * ((-loc c x) ^ k * ↑(63 - 2 * c) ^ (n - k) * ↑(n.choose k) / (2 ^ 6) ^ n))
    have := D_le h l.1; rw [dLev.letter, qBin_eq, neg_pow (loc ..), ← pow_mul]; fld [L0]) (by nice) le_rfl u v 0

namespace Ids
variable (I : Ids N L g)
include I
theorem ip_eq : dOut.ip L g o p k = spx k 1 fun X => P L g o k X * P L g p k X := by
  have a {o m} (h) := (I.2.2 o 3 k m h).2.trans_le (mCnt_le (dCap_le I.1).1)
  --> a : ∀ {o m : ℕ}, m < L o 3 k → m < mCnt k (dI N 2)
  trans ∑ m ∈ range (L o 3 k), ∑ n ∈ range (L p 3 k), if m = n then (∏ i ∈ range k, (2 * mSum k m i + (k - i)) : ℕ) * g o 3 m * g p 3 n else 0
  --> ⊢ dOut.ip L g o p k = ∑ m ∈ range (L o 3 k), ∑ n ∈ range (L p 3 k), if m = n then ↑(∏ i ∈ range k, (2 * mSum k m i + (k - i))) * g o 3 m * g p 3 n else 0
  · simp only [sum_ite_eq, sum_ite_mem, range_inter_range]; /-> ⊢ dOut.ip L g o p k = ∑ x ∈ range (min (L o 3 k) (L p 3 k)), ↑(∏ i ∈ range k, (2 * mSum k x i + (k - i))) * g o 3 x * g p 3 x -/ rfl
  --> ⊢ (∑ m ∈ range (L o 3 k), ∑ n ∈ range (L p 3 k), if m = n then ↑(∏ i ∈ range k, (2 * mSum k m i + (k - i))) * g o 3 m * g p 3 n else 0) = …
  unfold P; pw m n; convert congr(g o 3 m * g p 3 n * $(dub_orth (x := 1) (by simp [L0.pos.le]) (a hm) (a hn))).symm using 1; split <;> simp [*]; ring; pw X; /-> m : ℕ;  hm : m < L o 3 k;  n : ℕ;  hn : n < L p 3 k;  X : ℕ → Pt  ⊢ (g o 3 m * dub k m fun x => dep (cons 1 X x)) * (g p 3 n * dub k n fun x => dep (cons 1 X x)) = g o 3 m * g p 3 n * ((dub k m fun x => dep (cons 1 X x)) * dub k n fun x => dep (cons 1 X x)) -/ ring
theorem nr_eq : dOut.nr N L g a = bx N fun x => fn N L g a x * fn N L g a x := by
  rw [fn_int I.1.2, dOut.nr]; pw k; rw [I.ip_eq]; /-> k : ℕ;  hk : k < 5  ⊢ (dOut.w N k * ↑(spx k 1) fun X => P L g (5 * a + k) k X * P L g (5 * a + k) k X) = dOut.w N k * ↑(spx k 1) fun X => P L g (5 * a + k) k X * sy (fn N L g a) fun x => X ↑x -/ exact w_congr fun l X s => by rw [fn_ok.2.1.eq, fn_ok.2.2.2 k l X s]
theorem lf_eq : dOut.lf N L g o p = lf N fun l X => P L g (o + l) (cK (l + 5)) X * P L g (p + l) (cK (l + 5)) X := by rw [dOut.lf, lf]; pw l; rw [I.ip_eq]; /-> l : ℕ;  hl : l < 19  ⊢ (dOut.w N (cK (l + 5)) * qVol (l + 5) * ↑(spx (cK (l + 5)) 1) fun X => …) = qVol (l + 5) * (dOut.w N (cK (l + 5)) * ↑(spx (cK (l + 5)) 1) fun X => P L g (o + l) (cK (l + 5)) X * P L g (p + l) (cK (l + 5)) X) -/ ring

theorem ov_eq [K : VecN] (e : pM n 0 < nAct ∧ aN (pM n 0) = N) (f a) (l : f < 10 ∧ a < 4 ∧ (a < 2 ↔ f < 2)) :
    dOut.ov N n L g (dLev.get N) f a = bx N fun x => fn N L g f x * vk (mv (pM n 0) (6 + a) + f % 2) (keep (0 < ·.l) (.ofFn x)) := by
  have b : vB (mv (pM n 0) (6 + a) + f % 2) = dLev.bk N a := by rw [vB_mv, e.2, uB, if_neg (by omega), dLev.bk]; congr 1; split_ifs <;> omega
  have c := K.same _ e.1 (2 * a + f % 2) (by omega); rw [show mv _ 6 + _ = mv (pM n 0) (6 + a) + f % 2 by unfold mv; omega, b] at c
  --> c : ∀ g < min (aN (pM n 0) + 1) 32, ∀ i < bS (dLev.bk N a) 0 g, vC (mv (pM n 0) (6 + a) + f % 2) g i = vD (mv (pM n 0) (6 + a) + f % 2) g i
  have o := I.1.2
  --> o : N < 5
  rw [fn_int o (Tmp.box _ (by nice)), ← sum_subset (range_mono o) (by simp +contextual [w_eq, cFall_zero]), dOut.ov]; pw k; congr 1
  --> k : ℕ;  hk : k < N + 1
  --> ⊢ dOut.ovk N n L g (dLev.get N) f a k = ↑(spx k 1) fun X => P L g (5 * f + k) k X * sy (fun x => …) fun x => X ↑x
  have S (v) : Symm fun x : Box N => vk v (keep (0 < ·.l) (.ofFn x)) := fun x σ => Sy.vK.last''.out (σ.ofFn_comp_perm x)
  have E {X} (s : Srt k 1 X) : keep (0 < ·.l) (.ofFn fun i : Fin N => X i) = .ofFn fun i : Fin k => X i := by
    obtain ⟨j, rfl⟩ := Nat.exists_eq_add_of_le (Nat.le_of_lt_succ hk); rw [List.ofFn_add]; /-> j : ℕ;  I : Ids (k + j) L g;  e : pM n 0 < nAct ∧ aN (pM n 0) = k + j;  b : vB (mv (pM n 0) (6 + a) + f % 2) = dLev.bk (k + j) a;  c : ∀ g < min (aN (pM n 0) + 1) 32, ∀ i < bS (dLev.bk (k + j) a) 0 g, …;  o : k + j < 5;  hk : k < k + j + 1  ⊢ keep (fun x => 0 < x.l) ((List.ofFn fun i => X ↑(Fin.castLE ⋯ i)) ++ List.ofFn fun i => X ↑(Fin.natAdd k i)) = List.ofFn fun i => X ↑i -/ simp [keep, (s _).2.2, s.lt]
  rw [spx_congr fun X s => by rw [(S _).eq, E s, ← I.form s 0, Q, vk, vK_eq, List.length_ofFn, b], dOut.ovk, dOut.ovk.r, ← dLev.bk]; pw m i
  --> m : ℕ;  hm : m < L (5 * f + k) 0 k;  i : ℕ;  hi : i < bS (dLev.bk N a) 0 k
  --> ⊢ g (5 * f + k) 0 m * (dOut.ovk.p n f a k i * dLev.get N a k m i) = ↑(spx k 1) fun X => (g (5 * f + k) 0 m * ∏ i ∈ range k, (if 0 = 0 then dep (X i) else if 0 = 1 then 1 - dep (X (k - 1 - i)) else gap 1 X i) ^ mEx k m i) * (vR (mv (pM n 0) (6 + a) + f % 2) k i * (aut (dLev.bk N a)).ker 0 (Nat.pair k i) (List.ofFn fun i => X ↑i))
  rw [get_eq I.1 ⟨l.2.1, hk⟩ ((I.2.2 _ _ _ _ hm).2.trans_eq congr(mCnt k (dI N $(by split_ifs <;> omega)))) hi, show vR _ k i = _ from .trans (vR_data (by omega)) (c k (by omega) i hi).symm]
  --> ⊢ g (5 * f + k) 0 m * (dOut.ovk.p n f a k i * ↑(spx k 1) fun X => (∏ j ∈ range k, dep (X j) ^ mEx k m j) * (aut (dLev.bk N a)).ker 0 (Nat.pair k i) (List.ofFn fun j => X ↑j)) = ↑(spx k 1) fun X => … * (vC (mv (pM n 0) (6 + a) + f % 2) k i * …)
  pw X; /-> X : ℕ → Pt  ⊢ g (5 * f + k) 0 m * (dOut.ovk.p n f a k i * (… * …)) = … -/ exact (mul_assoc ..).symm.trans (mul_mul_mul_comm ..)

variable {A : Op N} {c : ℝ} (t : TV A c) (e : A s0 = cv (fn N L g 0) (fn N L g 1))
include t e
theorem defect {x} (r : Rep x F) : ⟪J0 (A (A s0)) - cv (fn N L g 4) (fn N L g 5), x⟫.re = ∑ z ∈ range 2, lf N fun l X => P L g (50 + 20 * z + l) (cK (l + 5)) X * sy (F z) (cpt (l + 5) X ·) := by
  have this (a z) : ⟪vec fun y => box y * F z y, vec (fn N L g a)⟫ = bx N fun y => fn N L g a y * F z y := by
    have := r.1; rw [inner_vec]; congr 1; pw y; /-> this : ∀ (z : ℕ), Nice (F z);  y : Box N  ⊢ box y * F z y * fn N L g a y = fn N L g a y * F z y -/ rw [mul_right_comm, fn_ok.2.2.1]
  rw [← sum_congr rfl fun z h => sub_eq_of_eq_add' (I.square t e (mem_range.1 h) (r.1 z)), cv]; erw [← (I.refl two_pos two_pos).1, ← (I.refl one_lt_two two_pos).1]
  --> ⊢ ⟪J0 (A (A s0)) - (J0 (vec (fn N L g (2 + 4 * 0 + 0))) + 𝕚 • J0 (vec (fn N L g (2 + 4 * 0 + 1)))), x⟫.re = ∑ z ∈ range 2, ((𝕚 ^ z * ⟪vec fun x => box x * F z x, A (A s0)⟫).re - ↑(bx N) fun x => fn N L g (2 + z) x * F z x)
  simp only [inner_sub_left, inner_add_left, inner_smul_left, ← J0_comm x, r.2, this]; simp [sum_range_succ]; /-> ⊢ ⟪vec fun y => box y * F 0 y, A (A s0)⟫.re + -⟪vec fun y => box y * F 1 y, A (A s0)⟫.im = ⟪vec fun y => box y * F 0 y, A (A s0)⟫.re - ⟪vec fun y => box y * F 1 y, A (A s0)⟫.im -/ ring
theorem defect_le : ‖J0 (A (A s0)) - cv (fn N L g 4) (fn N L g 5)‖ ^ 2 ≤ dOut.Y N n L g (dLev.get N) 3 := by
  have d {x F} (r : Rep x F) := I.defect t e r; generalize J0 _ - _ = E at *
  --> E : V N
  --> d : ∀ {x : V N} {F : ℕ → Box N → ℝ}, Rep x F → ⟪E, x⟫.re = ∑ z ∈ range 2, lf N fun l X => P L g (50 + 20 * z + l) (cK (l + 5)) X * sy (F z) fun x => cpt (l + 5) X ↑x
  --> ⊢ ‖E‖ ^ 2 ≤ dOut.Y N n L g (dLev.get N) 3
  suffices ∀ x, 2 * ⟪E, x⟫.re ≤ dOut.Y N n L g (dLev.get N) 3 + ‖x‖ ^ 2 by linarith [this E, E.norm_sq]
  refine (V.dense.induction_on · (isClosed_le (by fun_prop) (by fun_prop)) fun c => ?_); obtain ⟨F, r⟩ := exists_rep c; have := r.1
  --> t : TV A c✝;  c : Box N →₀ ℂ;  F : ℕ → Box N → ℝ;  r : Rep ((Finsupp.linearCombination ℂ sp) c) F
  --> this : ∀ (z : ℕ), Nice (F z)
  --> ⊢ 2 * ⟪E, (Finsupp.linearCombination ℂ sp) c⟫.re ≤ dOut.Y N n L g (dLev.get N) 3 + ‖(Finsupp.linearCombination ℂ sp) c‖ ^ 2
  grw [d r, ← norm_Sh fun _ => pt (Lm - L0), ← norm_JJ, ← back, ← J0, show ‖J0 _‖ ^ 2 = ∑ z ∈ range 2, bx N fun y => box y * F z y ^ 2 from ?_, dOut.Y]
  · pw z; rw [← I.tile]; simp only [Nat.reduceEqDiff, if_true, if_false, I.lf_eq, lf, sy]; pw l
    --> z : ℕ;  hz : z < 2;  l : ℕ;  hl : l < 19  ⊢ (long)
    have : 0 ≤ qVol (l + 5) := by nice
    have : 0 ≤ dOut.w N (cK (l + 5)) := by nice
    rw [← mul_add, ← mul_add, mul_left_comm 2, mul_left_comm 2]; gcongr; pw X σ; /-> X : ℕ → Pt;  σ : Equiv.Perm (Fin N)  ⊢ 2 * (P L g (50 + 20 * z + l) (cK (l + 5)) X * F z fun x => cpt (l + 5) X ↑(σ x)) ≤ P L g (50 + 20 * z + l) (cK (l + 5)) X * P L g (50 + 20 * z + l) (cK (l + 5)) X + (F z fun x => cpt (l + 5) X ↑(σ x)) ^ 2 -/ grw [← sq, ← two_mul_le_add_sq, mul_assoc]
  --> ⊢ ‖J0 ((Finsupp.linearCombination ℂ sp) c)‖ ^ 2 = ∑ z ∈ range 2, ↑(bx N) fun y => box y * F z y ^ 2
  nsimp [V.norm_sq, r.2, inner_sub_left, inner_sub_right, inner_smul_left, inner_smul_right, inner_vec]; simp [sum_range_succ, box, ← ind_forall]; pw y; rw [ind_eq]; /-> y : Box N  ⊢ (if ∀ (i : Fin N), (y i).l < L0 then 1 else 0) * F 0 y * ((if ∀ (i : Fin N), (y i).l < L0 then 1 else 0) * F 0 y) + (if ∀ (i : Fin N), (y i).l < L0 then 1 else 0) * F 1 y * ((if ∀ (i : Fin N), (y i).l < L0 then 1 else 0) * F 1 y) = (if ∀ (i : Fin N), (y i).l < L0 then 1 else 0) * F 0 y ^ 2 + (if ∀ (i : Fin N), (y i).l < L0 then 1 else 0) * F 1 y ^ 2 -/ split <;> ring

omit t e in theorem ok [ColOK] [ProdN] (h : pM n 0 < nAct ∧ aN (pM n 0) = N) (p : ∀ f < 31, 0 < dnW n f) : letI Y := dOut.Y N n L g (dLev.get N); letI S := uSq (pM n 0)
    ∃ r ε v, Tau N (pM n 0) ((Y 5 + ∑ f ∈ range 31, 1 / (cY N f 4 % 5).factorial / dnW n f) / 2) r ε v ∧ r ^ 2 ≤ Y 0 + S 6 ∧ ε ^ 2 ≤ (√(Y 1 + S 8) + √(Y 3)) ^ 2 ∧ Enc ⟨Y 4, √(Y 3) * √(Y 2 + S 9)⟩ v := by
  obtain ⟨A, e, t⟩ := I.tau _ p
  --> A : Op N;  e : A s0 = cv (fn N L g 0) (fn N L g 1)
  --> t : TV A (∑ f ∈ range 31, ↑(spx (cY N f 4 % 5) 1) fun X => (dnW n f * ∑ z ∈ range 2, P L g (130 + 32 * z + f) (cY N f 4 % 5) X ^ 2 + (dnW n f)⁻¹) / 2)
  let Z (f) := cv (fn N L g f) (fn N L g (f + 1))
  have O (f a) (l : autoParam (f % 2 = 0 ∧ f < 10 ∧ a < 4 ∧ (a < 2 ↔ f < 2)) Nat.dfold._auto_1) : ⟪Z f, uV N (pM n 0) (6 + a)⟫.re = ∑ z ∈ range 2, dOut.ov N n L g (dLev.get N) (f + z) a := by
    rw [sum_range_succ, sum_range_one, add_zero, I.ov_eq h _ _ l.2, I.ov_eq h _ _ (by omega), ← Nat.mod_add_mod, l.1]; /-> ⊢ ⟪Z f, uV N (pM n 0) (6 + a)⟫.re = (↑(bx N) fun x => fn N L g f x * vk (mv (pM n 0) (6 + a) + 0) (keep (fun x => 0 < x.l) (List.ofFn x))) + ↑(bx N) fun x => fn N L g (f + 1) x * vk (mv (pM n 0) (6 + a) + (0 + 1) % 2) (keep (fun x => 0 < x.l) (List.ofFn x)) -/ exact inner_cv fn.nice fn.nice (Tmp.box _ (by nice)) (Tmp.box _ (by nice))
  have S (f a) (l : autoParam (f % 2 = 0 ∧ f < 10 ∧ a < 4 ∧ (a < 2 ↔ f < 2)) Nat.dfold._auto_1) :
      ‖Z f - uV N (pM n 0) (6 + a)‖ ^ 2 ≤ ∑ z ∈ range 2, (dOut.nr N L g (f + z) - 2 * dOut.ov N n L g (dLev.get N) (f + z) a) + uSq (pM n 0) (6 + a) := by
    grw [V.sub_sq, O f a l, ← uV_le h.1 (6 + a), h.2, V.norm_sq, inner_cv]; simp [sum_range_succ, I.nr_eq]; /-> ⊢ ((↑(bx N) fun x => fn N L g f x * fn N L g f x) + ↑(bx N) fun x => fn N L g (f + 1) x * fn N L g (f + 1) x) ≤ ((↑(bx N) fun x => fn N L g f x * fn N L g f x) + ↑(bx N) fun x => fn N L g (f + 1) x * fn N L g (f + 1) x) - (2 * dOut.ov N n L g (dLev.get N) f a + 2 * dOut.ov N n L g (dLev.get N) (f + 1) a) + 2 * (dOut.ov N n L g (dLev.get N) f a + dOut.ov N n L g (dLev.get N) (f + 1) a) -/ linarith
  have E := Real.le_sqrt_of_sq_le (I.defect_le (n := n) t e)
  --> E : ‖J0 (A (A s0)) - cv (fn N L g 4) (fn N L g 5)‖ ≤ √(dOut.Y N n L g (dLev.get N) 3)
  refine ⟨_, _, _, ⟨A, t.mono (le_of_eq ?_), rfl, rfl, rfl⟩, by simpa [side, e, dOut.Y] using S 0 0,
    pow_le_pow_left₀ (by nice) ((norm_sub_le_norm_sub_add_norm_sub _ (Z 4) _).trans ((add_le_add E (Real.le_sqrt_of_sq_le (S 4 2))).trans_eq (add_comm ..))) 2, ?_⟩
  --> ⊢ (∑ f ∈ range 31, ↑(spx (cY N f 4 % 5) 1) fun X => (dnW n f * ∑ z ∈ range 2, P L g (130 + 32 * z + f) (cY N f 4 % 5) X ^ 2 + (dnW n f)⁻¹) / 2) = … / 2
  · simp only [dOut.Y, Nat.reduceEqDiff, if_false, I.ip_eq, ← dnW.eq_1]; pw f
    --> f : ℕ;  hf : f < 31
    --> ⊢ (↑(spx (cY N f 4 % 5) 1) …) = ((∑ x ∈ range 2, dnW n f * ↑(spx (cY N f 4 % 5) 1) fun X => P L g (130 + 32 * x + f) (cY N f 4 % 5) X * P L g (130 + 32 * x + f) (cY N f 4 % 5) X) + …) / 2
    have := spx_chr (k := cY N f 4 % 5) (x := 1) (f := (dep · ^ 0)); rw [up_pow (by simp [L0.pos.le])] at this; simp only [pow_zero, prod_const_one, dep_one, one_pow, Nat.cast_zero, zero_add, div_one] at this
    --> this : (↑(spx (cY N f 4 % 5) 1) fun X => 1) = 1 / ↑(cY N f 4 % 5).factorial
    rw [← this]; pw X; simp only [mul_sum, sq]; /-> X : ℕ → Pt  ⊢ (∑ i ∈ range 2, dnW n f * (P L g (130 + 32 * i + f) (cY N f 4 % 5) X * P L g (130 + 32 * i + f) (cY N f 4 % 5) X) + (dnW n f)⁻¹) / 2 = (∑ x ∈ range 2, dnW n f * (… * …) + 1 / dnW n f) / 2 -/ ring
  --> ⊢ Enc … (⟪side A 1, uV N (pM n 0) 7⟫.re + ⟪side A 3, uV N (pM n 0) 9⟫.re)
  refine le_trans ?_ ((V.cs ..).trans (mul_le_mul E (Real.le_sqrt_of_sq_le (S 8 3)) (by nice) (by nice))); grw [← Complex.abs_re_le_norm, abs_sub_comm]; apply le_of_eq; congr 1
  --> ⊢ ….re - … = ⟪J0 (A (A s0)) - cv (fn N L g 4) (fn N L g 5), Z 8 - uV N (pM n 0) (6 + 3)⟫.re
  have := I.defect (x := Z 8) (F := (fn N L g <| 6 + ·)) t e ⟨by nice, by simp only [fn_ok.2.2.1]; erw [← (I.refl two_pos one_lt_two).2, ← (I.refl one_lt_two one_lt_two).2]; /-> ⊢ J0 (Z 8) = J0 (vec (fn N L g (4 + 4 * 1 + 0))) - 𝕚 • J0 (vec (fn N L g (4 + 4 * 1 + 1))) -/ simp [Z, cv, J0, sub_eq_add_neg]⟩
  --> this : ⟪J0 (A (A s0)) - cv (fn N L g 4) (fn N L g 5), Z 8⟫.re = ∑ z ∈ range 2, lf N fun l X => P L g (50 + 20 * z + l) (cK (l + 5)) X * sy (fn N L g (6 + z)) fun x => cpt (l + 5) X ↑x
  rw [sum_congr rfl (g := fun z => dOut.lf N L g (50 + 20 * z) (90 + 20 * z)) fun z h => by rw [I.lf_eq, lf, lf]; pw l; rw [w_congr fun o X s => by rw [I.leaf s (mem_range.1 h) hl o]]] at this
  --> this : … = ∑ z ∈ range 2, dOut.lf N L g (50 + 20 * z) (90 + 20 * z)
  have a := O 0 1; have b := O 4 3
  --> a : ⟪Z 0, uV N (pM n 0) (6 + 1)⟫.re = ∑ z ∈ range 2, dOut.ov N n L g (dLev.get N) (0 + z) 1
  --> b : ⟪Z 4, uV N (pM n 0) (6 + 3)⟫.re = ∑ z ∈ range 2, dOut.ov N n L g (dLev.get N) (4 + z) 3
  simp [side, e, dOut.Y, Z, inner_sub_left, inner_sub_right, sum_add_distrib] at this a b ⊢; /-> b : ⟪cv (fn N L g 4) (fn N L g 5), uV N (pM n 0) 9⟫.re = ∑ z ∈ range 2, dOut.ov N n L g (dLev.get N) (4 + z) 3;  this : ⟪J0 (A (cv (fn N L g 0) (fn N L g 1))), cv (fn N L g 8) (fn N L g 9)⟫.re - ⟪cv (fn N L g 4) (fn N L g 5), cv (fn N L g 8) (fn N L g 9)⟫.re = …;  a : ⟪cv (fn N L g 0) (fn N L g 1), uV N (pM n 0) 7⟫.re = ∑ x ∈ range 2, dOut.ov N n L g (dLev.get N) x 1  ⊢ (long) -/ linarith
end Ids
end Dn

end

section -- Verify
/-! The heights of the identities, which show that they hold exactly. -/
namespace Dn
variable {a b c c' d e h h' i j k l m n n' o q u v B C N : ℕ} {x y : ℝ} {f f' : (ℕ → ℝ) → ℝ} {F : (ℕ → ℝ) → ℕ → ℝ} {s : Finset ℕ} {t t' : ℕ → ℕ} {L : ℕ → ℕ → ℕ → ℕ} {g : ℕ → ℕ → ℕ → ℝ}

def Ply (N n B : ℕ) (f : (ℕ → ℝ) → ℝ) : Prop := ∃ P : MvPolynomial (Fin 15) ℤ, P.totalDegree ≤ n ∧ (∀ (R : MvPolynomial _ ℤ) M, (∀ s, (R.coeff s).natAbs ≤ M) → ∀ s, ((P * R).coeff s).natAbs ≤ B * M) ∧
  ∀ x, (∀ i < N, 0 < x i) → f x = P.aeval fun i : Fin 15 => x i
namespace Ply
open MvPolynomial hiding C
theorem mono : Ply N n B f → n ≤ n' ∧ B ≤ C → (∀ x, (∀ i < N, 0 < x i) → f' x = f x) → Ply N n' C f'
  | ⟨P, a, b, c⟩, l, e => ⟨P, by omega, fun R M h s => by grw [b R M h, l.2], fun x h => (e x h).trans (c x h)⟩
theorem add : Ply N n B f → Ply N n C f' → Ply N n (B + C) fun x => f x + f' x
  | ⟨P, a, b, c⟩, ⟨Q, d, e, f⟩ => ⟨P + Q, by grw [totalDegree_add]; omega, fun R M h s => by grw [add_mul, coeff_add, Int.natAbs_add_le, b R M h, e R M h, add_mul], fun x h => by simp [c x h, f x h]⟩
theorem mul : Ply N n B f → Ply N n' C f' → Ply N (n + n') (B * C) fun x => f x * f' x
  | ⟨P, a, b, c⟩, ⟨Q, d, e, f⟩ => ⟨P * Q, by grw [totalDegree_mul, a, d], fun R M h => by simpa only [mul_assoc] using b _ _ (e R M h), fun x h => by simp [c x h, f x h]⟩
theorem int (z : ℤ) : Ply N n z.natAbs fun _ => z := ⟨.C z, by simp [-eq_intCast], fun R M h s => by grw [coeff_C_mul, Int.natAbs_mul, h], by simp⟩
theorem var (h : i < 15) : Ply N 1 1 (· i) := ⟨X ⟨i, h⟩, by simp, fun R M h s => by rw [coeff_X_mul']; split <;> simp [h], by simp⟩
theorem sum (h : ∀ i ∈ s, Ply N n (t i) (F · i)) : Ply N n (∑ i ∈ s, t i) (∑ i ∈ s, F · i) := by induction s using Finset.cons_induction; simpa using int 0; /-> h✝ : a✝¹ ∉ s✝;  a✝ : (∀ i ∈ s✝, Ply N n (t i) fun x => F x i) → Ply N n (∑ i ∈ s✝, t i) fun x => ∑ i ∈ s✝, F x i;  h : ∀ i ∈ Finset.cons a✝¹ s✝ h✝, Ply N n (t i) fun x => F x i  ⊢ Ply N n (∑ i ∈ Finset.cons a✝¹ s✝ h✝, t i) fun x => ∑ i ∈ Finset.cons a✝¹ s✝ h✝, F x i -/ simp_all [add]
theorem prod (h : ∀ i ∈ s, Ply N n B (F · i)) : Ply N (#s * n) (B ^ #s) (∏ i ∈ s, F · i) := by
  induction s using Finset.cons_induction; simpa using int 1; /-> h✝ : a✝¹ ∉ s✝;  a✝ : (∀ i ∈ s✝, Ply N n B fun x => F x i) → Ply N (#s✝ * n) (B ^ #s✝) fun x => ∏ i ∈ s✝, F x i;  h : ∀ i ∈ Finset.cons a✝¹ s✝ h✝, Ply N n B fun x => F x i  ⊢ Ply N (#(Finset.cons a✝¹ s✝ h✝) * n) (B ^ #(Finset.cons a✝¹ s✝ h✝)) fun x => ∏ i ∈ Finset.cons a✝¹ s✝ h✝, F x i -/ simp_all [mul, add_mul, add_comm _ n, pow_succ']
end Ply

def form (N f) (x : ℕ → ℝ) := ∑ i ∈ range N, cF N f i * x i
def Pol (N c h n d B : ℕ) (f : (ℕ → ℝ) → ℝ) : Prop := Ply N (c * h * nForm N + n) ((10 ^ nForm N) ^ (c * h) * (B * d)) fun x => (∏ f ∈ range (nForm N), form N f x) ^ (c * h) * (f x * d)
def SZ (N : ℕ) (P : (ℝ → Prop) → (ℕ → ℝ) → Prop) : Prop := Fp (fun Z r => (∀ a i, 0 < r a i ∧ r a i ≤ 6000000) → ∀ a < 4, P Z fun i => r a i) → ∀ x, (∀ i < N, 0 < x i) → P (· = 0) x
theorem SZ.and {P Q} (h : SZ N P) (k : SZ N Q) : SZ N fun Z x => P Z x ∧ Q Z x := fun f x p => ⟨h (f.mono fun _ _ h b a l => (h b a l).1) x p, k (f.mono fun _ _ h b a l => (h b a l).2) x p⟩
theorem SZ.all {P : _ → _ → ℕ → Prop} (h : ∀ i < n, Nb (n - 1) i → SZ N (P · · i)) : SZ N fun Z x => ∀ i < n, P Z x i := fun f x p i o => h i o (.of _ _) (f.mono fun _ _ h b a l => h b a l i o) x p

def hD (t : ℕ → ℕ) := 2 ^ t 1 * 3 ^ t 2 * (hcA * hcB) ^ t 3 * Nat.factorial 160 ^ t 4
abbrev Hh (t : ℕ → ℕ) (x : ℝ) : Prop := Ht (hD t) (2 ^ t 0) x
theorem Hh.of (l : ∀ i < 5, t i ≤ t' i) (a : Ht d B x) (e : d = hD t ∧ B ≤ 2 ^ t 0) : Hh t' x :=
  a.mono ⟨by rw [e.1, hD, hD]; gcongr <;> exact l _ (by simp), e.2.trans (Nat.pow_le_pow_right two_pos (l 0 (by simp)))⟩
theorem kTerm_ht : Hh t' (kTerm t t') := by
  unfold kTerm; split; swap; /-> h✝ : ¬(t 1 + 3 * t 2 + t 6 + t 8 + 7 * t 10 + 5 ≤ t' 0 ∧ 30 * t 2 + t 3 ≤ t' 1 ∧ t 4 ≤ t' 2 ∧ t 5 ≤ t' 3 ∧ min (t 13) 1 ≤ t' 4 ∧ t 10 ≤ 128 ∧ (t 11 + t 12 ≤ t 13 ∧ t 13 ≤ 160) ∧ t 14 ≤ 32)  ⊢ Hh t' 0 -/ exact .zero
  --> h✝ : t 1 + 3 * t 2 + t 6 + t 8 + 7 * t 10 + 5 ≤ t' 0 ∧ 30 * t 2 + t 3 ≤ t' 1 ∧ t 4 ≤ t' 2 ∧ t 5 ≤ t' 3 ∧ min (t 13) 1 ≤ t' 4 ∧ t 10 ≤ 128 ∧ (t 11 + t 12 ≤ t 13 ∧ t 13 ≤ 160) ∧ t 14 ≤ 32
  --> ⊢ Hh t' (((-1) ^ t 0 * 2 ^ t 1 * qL ^ t 2 * (1 / 2 ^ t 3) * qInv 3 ^ t 4 * qIL ^ t 5 * qBin (t 6) (t 7) * qBin (t 8) (t 9) * qFac (t 10) * if t 13 = 0 then 1 else qFac (t 11) * qFac (t 12) * qIFac (t 13)) * ↑(t 14))
  rename_i h; have this (i) := @Nb.ofNat (t i)
  --> h : t 1 + 3 * t 2 + t 6 + t 8 + 7 * t 10 + 5 ≤ t' 0 ∧ 30 * t 2 + t 3 ≤ t' 1 ∧ t 4 ≤ t' 2 ∧ t 5 ≤ t' 3 ∧ min (t 13) 1 ≤ t' 4 ∧ t 10 ≤ 128 ∧ (t 11 + t 12 ≤ t 13 ∧ t 13 ≤ 160) ∧ t 14 ≤ 32
  --> this : ∀ (i : ℕ), Nb (t i) (t i)
  have : Ht 3 1 (qInv 3) := by rw [qInv, sinv_eq]; /-> ⊢ Ht 3 1 (↑3)⁻¹ -/ exact .inv
  have : Ht (hcA * hcB) 1 qIL := ⟨⟨2 ^ 30, by norm_num [qIL, sinv, hcA, hcB]⟩, by norm_num [qIL, sinv, hcA, hcB]⟩
  have : Ht 1 (128 ^ t 10) (qFac (t 10)) := qFac_eq ▸ .cast ((Nat.factorial_le_pow _).trans (Nat.pow_le_pow_left (by omega) _))
  have : Ht (Nat.factorial 160 ^ t' 4) 1 (if t 13 = 0 then 1 else qFac (t 11) * qFac (t 12) * qIFac (t 13)) := by
    split; /-> h✝ : t 13 = 0  ⊢ Ht (Nat.factorial 160 ^ t' 4) 1 1 -/ exact Ht.ofNat'.mono (by simp)
    --> h✝ : ¬t 13 = 0  ⊢ Ht (Nat.factorial 160 ^ t' 4) 1 (qFac (t 11) * qFac (t 12) * qIFac (t 13))
    refine ⟨((((Ht.qFac .ofNat).hMul (.qFac .ofNat)).hMul (.qIFac (.of 160 _))).mono ⟨dvd_pow (one_mul _).dvd (by omega), le_rfl⟩).1, ?_⟩
    --> ⊢ |qFac (t 11) * qFac (t 12) * qIFac (t 13)| ≤ ↑1
    rw [qIFac_eq, qFac_eq, qFac_eq, abs_of_pos (by nice), Nat.cast_one]; refine mul_inv_le_one_of_le₀ ?_ (by nice); norm_cast
    --> ⊢ (t 11).factorial * (t 12).factorial ≤ (t 13).factorial
    exact (Nat.le_of_dvd (Nat.factorial_pos _) (Nat.factorial_mul_factorial_dvd_factorial_add ..)).trans (Nat.factorial_le (by omega))
  apply Ht.mono; (focus loop Ht Nb); simp only [one_mul, mul_one, one_pow, ← pow_mul, ← pow_add, hD, max_self]; constructor; /-> ⊢ 2 ^ (30 * t 2 + t 3) * 3 ^ t 4 * (hcA * hcB) ^ t 5 * Nat.factorial 160 ^ t' 4 ∣ 2 ^ t' 1 * 3 ^ t' 2 * (hcA * hcB) ^ t' 3 * Nat.factorial 160 ^ t' 4 -/ gcongr <;> omega
  --> ⊢ max 2 1 ^ t 1 * max 7 1 ^ t 2 * 2 ^ t 6 * 2 ^ t 8 * 128 ^ t 10 * t 14 ≤ 2 ^ t' 0
  grw [← h.1]; simp only [pow_add, pow_mul]; gcongr; /-> ⊢ max 2 1 ≤ 2 -/ all_goals omega

section
open prog
theorem line_ht {Y Z} (p : ∀ i ≤ ep c (8 * q + 4), Ht d B (Y (ep c (8 * q) + i))) (r : ∀ i ≤ ep c (8 * q + 4 + j), Ht e C (Z (ep c (8 * q + j) + i))) (a b n) :
    Ht (d * e) (256 * (B * C)) (line c Y Z q j a b n) := .sum (.of _ _) fun i _ l => by rw [line.p, line.r, add_assoc, add_assoc]; /-> ⊢ Ht (d * e) (B * C) (Y (ep c (8 * q) + (a + i)) * Z (ep c (8 * q + j) + (b + i))) -/ exact (p _ (by omega)).hMul (r _ (by omega))
theorem ktab_ht (s i) (h : i ≤ ksz c s) : Hh (pK c s) (ktab c (kpos c s + i)) := by rw [ktab, arr.tab, arr.ent, seg.ent, seg.ent.b, seg.own_eq h]; split; /-> h✝ : seg.ent.m (kD c 0) (kD c 1) (kD c 2) (kpos c s + i) < seg.sz (kD c 0) (kD c 1) (kD c 2) s  ⊢ (long) -/ exacts [kTerm_ht, .zero]
theorem T_ht [H : MachN] (l : c < nCl) (o : v < pI c 0) (p : i ≤ sz c v) : Hh (pV c v) (mach.T c u (pos c v + i)) := by
  generalize E : pos c v + i = e; induction e using Nat.strong_induction_on generalizing v i with | _ e ih =>
  --> e : ℕ
  --> ih : ∀ m < e, ∀ {i v : ℕ}, v < pI c 0 → i ≤ sz c v → pos c v + i = m → Hh (pV c v) (mach.T c u m)
  --> E : pos c v + i = e  ⊢ Hh (pV c v) (mach.T c u e)
  rw [mach.T, recTab_eq, ← mach.T]
  --> ⊢ Hh (pV c v) (mach.entry c u (fun i => upto (mach.T c u) e i) e)
  replace ih {v} (o : v < pI c 0) (i) (p : i ≤ sz c v) : Hh (pV c v) (upto (mach.T c u) e (pos c v + i)) := by unfold upto; split_ifs with h; /-> h : pos c v + i < e  ⊢ Hh (pV c v) (mach.T c u (pos c v + i)) -/ exacts [ih _ h o p rfl, .zero]
  generalize upto (mach.T c u) e = Y at ih ⊢; rw [← E, mach.entry, mach.entry.v, own, seg.own_eq p]; split; swap; /-> Y : ℕ → ℝ;  ih : ∀ {v : ℕ}, v < pI c 0 → ∀ i ≤ sz c v, Hh (pV c v) (Y (pos c v + i));  h✝ : ¬mach.entry.m c (pos c v + i) < sz c v  ⊢ Hh (pV c v) 0 -/ exact .zero
  --> Y : ℕ → ℝ;  ih : ∀ {v : ℕ}, v < pI c 0 → ∀ i ≤ sz c v, Hh (pV c v) (Y (pos c v + i))
  --> h✝ : mach.entry.m c (pos c v + i) < sz c v
  --> ⊢ Hh (pV c v) (step c (fun i => Y i) u v (mach.entry.m c (pos c v + i)))
  generalize mach.entry.m _ _ = m
  --> m : ℕ  ⊢ Hh (pV c v) (step c (fun i => Y i) u v m)
  have K {q} (m : q < max (pV c v 7 % 32) 1) (i p) := (H.ht c l v o i p).2 q m
  have this (q j) (h : j < 8) : (8 * q + j) / 8 = q ∧ (8 * q + j) % 8 = j ∧ (8 * q + j) % 4 = j % 4 := by omega
  have P (q) : ep c (8 * q) = pos c (pE c q 0) ∧ ep c (8 * q + 1) = pos c (pE c q 1) ∧ ep c (8 * q + 2) = kpos c (pE c q 2) ∧ ep c (8 * q + 3) = kpos c (pE c q 3) ∧
    ep c (8 * q + 4) = sz c (pE c q 0) ∧ ep c (8 * q + 5) = sz c (pE c q 1) ∧ ep c (8 * q + 6) = ksz c (pE c q 2) ∧ ep c (8 * q + 7) = ksz c (pE c q 3) := by simp [ep, ep.v, this, show 8 * q % 4 = 0 by omega]
  simp only [progOK.n, progOK.o, progOK.h, show pV c v 5 = step.o c v ∧ pV c v 7 = step.n c v by simp [step.o, step.n, nd, this]] at K
  have R {q Z e C} (j r m) := @line_ht c _ e j (step.o c v + q) _ C Y Z (by simpa only [P] using! ih (max_lt_iff.1 (@K q m 0 (by simp)).1).1) r
  --> R : ∀ {q : ℕ} {Z : ℕ → ℝ} {e C : ℕ} (j : ℕ), (∀ i ≤ ep c (8 * (step.o c v + q) + 4 + j), Ht e C (Z (ep c (8 * (step.o c v + q) + j) + i))) → q < max (step.n c v % 32) 1 → ∀ (a b n : ℕ), Ht (hD (pV c (pE c (step.o c v + q) 0)) * e) (256 * (2 ^ pV c (pE c (step.o c v + q) 0) 0 * C)) (prog.line c Y Z (step.o c v + q) j a b n)
  by_cases h : step.n c v < 32
  --> h : step.n c v < 32
  · rw [show step c Y u v m = ∑ q ∈ range (step.n c v), step.edge c Y v m (step.o c v + q) by unfold step; /-> ⊢ (if step.n c v = 1 then step.edge c Y v m (step.o c v) else if step.n c v < 32 then ∑ q ∈ range (step.n c v), 1 * step.edge c Y v m (step.o c v + q) else step.other c Y u v m (step.n c v)) = … -/ split <;> simp [*]]
    --> ⊢ Hh (pV c v) (∑ q ∈ range (step.n c v), step.edge c Y v m (step.o c v + q))
    have B := (H.ht c l v o 0 (by simp)).1
    --> B : (if 0 < 2 then 140 else 0) ≤ pV c v 0
    refine (Ht.sum (B := 2 ^ (pV c v 0 - 5)) (.of (2 ^ 5) _) fun q _ p => ?_).mono ⟨dvd_rfl, (pow_mul_pow_sub _ (le_trans (by simp) B)).le⟩
    --> q : ℕ;  x✝ : Nb (2 ^ 5 - 1) q;  p : q < step.n c v
    --> ⊢ Ht (hD (pV c v)) (2 ^ (pV c v 0 - 5)) (step.edge c Y v m (step.o c v + q))
    have := R 2 (Z := ktab c) (by simpa only [P] using! ktab_ht (c := c) (pE c (step.o c v + q) 2)) (q := q) (by omega)
    --> this : ∀ (a b n : ℕ), Ht (hD (pV c (pE c (step.o c v + q) 0)) * hD (pK c (pE c (step.o c v + q) 2))) (256 * (2 ^ pV c (pE c (step.o c v + q) 0) 0 * 2 ^ pK c (pE c (step.o c v + q) 2) 0)) (prog.line c Y (ktab c) (step.o c v + q) 2 a b n)
    rw [step.edge]; simp only [P]
    --> ⊢ Ht (hD (pV c v)) (2 ^ (pV c v 0 - 5)) (ktab c (kpos c (pE c (step.o c v + q) 3) + min (step.edge.k c v m (step.o c v + q) / 16777216) (ksz c (pE c (step.o c v + q) 3))) * linear c Y (step.o c v + q) (step.aff c v m (16 * (step.o c v + q))) (step.edge.k c v m (step.o c v + q) % 16777216))
    refine .mono (Hh.of (t' := fun i => pV c v i - 5 * (1 - i)) (t := fun i => pV c (pE c (step.o c v + q) 0) i + pK c (pE c (step.o c v + q) 2) i + pK c (pE c (step.o c v + q) 3) i + 8 * (1 - i))
      (fun i l => by have := (@K q (by omega) i l).2; simp [h] at this; omega) ((ktab_ht _ _ (min_le_right ..)).hMul (this ..)) ⟨by simp only [hD]; ring, le_of_eq (by ring)⟩) (by simp [hD])
  --> h : ¬step.n c v < 32
  rw [step, if_neg (by omega), if_neg h, step.other]; split_ifs with e; swap
  --> E : pos c v + i = e✝;  e : ¬step.n c v = 32  ⊢ Hh (pV c v) (load c (step.o c v) m u)
  · exact .of (H.ht c l v o · · |>.1) (d := 2 ^ 140) (by hgt) ⟨by simp [hD], le_rfl⟩
  --> E : pos c v + i = e✝;  e : step.n c v = 32
  --> ⊢ Hh (pV c v) (product c (fun i => Y i) (step.o c v) (step.aff c v m (16 * step.o c v)) (step.aff c v m (16 * step.o c v + 5)))
  replace K := @K 0 (by omega)
  have := R 1 (q := 0) (Z := Y) (by simpa only [P] using! ih (max_lt_iff.1 (K 0 (by simp)).1).2) (by omega)
  --> this : ∀ (a b n : ℕ), Ht (hD (pV c (pE c (step.o c v + 0) 0)) * hD (pV c (pE c (step.o c v + 0) 1))) (256 * (2 ^ pV c (pE c (step.o c v + 0) 0) 0 * 2 ^ pV c (pE c (step.o c v + 0) 1) 0)) (prog.line c Y Y (step.o c v + 0) 1 a b n)
  apply Hh.of (K · · |>.2); (focus loop Ht Nb); simp [e, hD, pow_add]; constructor; ring; ring_nf; gcongr; /-> ⊢ 8489664000 ≤ 1099511627776 -/ simp
end

variable [H : DenseN] [G : Fact (1 < N ∧ N < 5)]
theorem form_ok (f) : 0 < ∑ i ∈ range N, cF N f i ∧ ∑ i ∈ range N, cF N f i ≤ 10 := by
  simpa only [cF, Nat.mod_mod] using ((H.form N G.1.2).resolve_left (Nat.not_lt.2 G.1.1)).1 _ (f.mod_lt (by grind [nForm]))
theorem form_pos {x} (z : ∀ i < N, 0 < x i) (f) : 0 < form N f x := by obtain ⟨i, m, _⟩ := sum_pos_iff.1 (@form_ok N _ _ f).1; simp only [← mem_range] at z; /-> i : ℕ;  m : i ∈ range N;  right✝ : 0 < cF N f i;  z : ∀ i ∈ range N, 0 < x i -/ exact sum_pos' (by nice) ⟨i, m, by nice⟩
theorem Ply.forms : Ply N #s (10 ^ #s) (∏ f ∈ s, form N f ·) := mul_one #s ▸ by
  --> ⊢ Ply N (#s * 1) (10 ^ (#s * 1)) fun x => ∏ f ∈ s, form N f x
  simpa using prod (s := s) fun f _ => (sum (s := range N) fun i m => (@int 0 N (cF N f i)).mul (@var i N (by have := G.1; grind))).mono (C := 10) (f' := form N f) ⟨le_rfl, by simp [form_ok]⟩ (by simp [form])
theorem _root_.Nb.cFall : Nb 24 (cFall N k) := by have := G.1.2; obtain h | h := lt_or_ge N k; simp [Nb, cFall_zero h]; rw [cFall_eq, Nb]; clear G; revert k; revert N; /-> ⊢ ∀ {N : ℕ}, N < 5 → ∀ {k : ℕ}, k ≤ N → k.factorial * N.choose k ≤ 24 -/ decide
theorem _root_.Nb.cTop (h : l < 24 ∧ j < cK l) : Nb 4 (cTop l j) := (H.cone l h.1 j h.2).1.2
theorem _root_.Ht.qVol (h : l < 24) : Ht (24 ^ 4) 1 (qVol l) := by
  rw [_root_.qVol, prod4_eq cK_lt]; /-> ⊢ Ht (24 ^ 4) 1 (∏ i ∈ range (cK l), qInv (cTop l i)) -/ exact (Ht.finprod fun _ m => .sinv (.cTop ⟨h, mem_range.1 m⟩)).mono ⟨pow_dvd_pow _ (by simp [Nat.le_of_lt_succ cK_lt]), by simp⟩
theorem _root_.Nb.cM (h : (l < 24 ∧ j < cK l) ∧ i < cK l) : Nb 4 (cM l j i) := ((H.cone l h.1.1 j h.1.2).2.2 i h.2).1.2.trans (Nb.cTop h.1)

namespace Pol
theorem mono' (p : Pol N c h n d B f) (a : c * h ≤ c' * h') (l : n ≤ n' ∧ d ∣ e ∧ B ≤ C) : Pol N c' h' n' e C f := by
  obtain ⟨j, a⟩ := Nat.exists_eq_add_of_le a; obtain ⟨l, ⟨e, rfl⟩, o⟩ := l; rw [Pol, a]
  --> j : ℕ;  a : c' * h' = c * h + j;  l : n ≤ n';  o : B ≤ C
  --> ⊢ Ply N ((c * h + j) * nForm N + n') ((10 ^ nForm N) ^ (c * h + j) * (C * (d * e))) fun x => (∏ f ∈ range (nForm N), form N f x) ^ (c * h + j) * (f x * ↑(d * e))
  refine (((Ply.prod (s := range j) fun _ _ => .forms (s := range (nForm N))).mul p).mul (@Ply.int 0 N e)).mono ⟨?_, ?_⟩ fun x _ => ?_ <;> simp
  --> ⊢ j * nForm N + (c * h * nForm N + n) ≤ (c * h + j) * nForm N + n'
  linarith; grw [o]; apply le_of_eq; ring; /-> x : ℕ → ℝ;  x✝ : ∀ i < N, 0 < x i  ⊢ … * (f x * (↑d * ↑e)) = (∏ f ∈ range (nForm N), form N f x) ^ j * ((∏ f ∈ range (nForm N), form N f x) ^ (c * h) * (f x * ↑d)) * ↑e -/ ring
theorem mono (p : Pol N c h n d B f) (l : h ≤ h' ∧ n ≤ n' ∧ d ∣ e ∧ B ≤ C) : Pol N c h' n' e C f := p.mono' (Nat.mul_le_mul_left _ l.1) l.2
theorem const : Ht d B y → Pol N c 0 0 d B fun _ => y
  | ⟨⟨n, a⟩, b⟩ => (Ply.int n).mono ⟨le_rfl, by rify; grw [← a, abs_mul, b]; simp⟩ (by simp [a])
theorem var {i m} (h : Nb m i) : Pol N c 0 1 (min (15 - m) 1) 1 (· i) := by
  obtain l | l := lt_or_ge m 15; rw [min_eq_right (by omega)]; simpa [Pol] using Ply.var (h.trans_lt l); /-> l : 15 ≤ m -/ simpa [Pol, l] using Ply.int 0
theorem join (p : Pol N c h n d B f) (q : Pol N c h' n' e C f') : Pol N c (max h h') (max n n') (d.lcm e) B f ∧ Pol N c (max h h') (max n n') (d.lcm e) C f' :=
  ⟨p.mono (by simp [Nat.dvd_lcm_left]), q.mono (by simp [Nat.dvd_lcm_right])⟩
theorem hAdd (p : Pol N c h n d B f) (q : Pol N c h' n' e C f') : Pol N c (max h h') (max n n') (d.lcm e) (B + C) fun x => f x + f' x :=
  ((p.join q).1.add (p.join q).2).mono ⟨le_rfl, le_of_eq (by ring)⟩ fun _ _ => by ring
theorem hMul (p : Pol N c h n d B f) (q : Pol N c h' n' e C f') : Pol N c (h + h') (n + n') (d * e) (B * C) fun x => f x * f' x :=
  (p.mul q).mono ⟨le_of_eq (by ring), le_of_eq (by ring)⟩ fun _ _ => by push_cast; /-> ⊢ (∏ f ∈ range (nForm N), form N f x✝¹) ^ (c * (h + h')) * (f x✝¹ * f' x✝¹ * (↑d * ↑e)) = (∏ f ∈ range (nForm N), form N f x✝¹) ^ (c * h) * (f x✝¹ * ↑d) * ((∏ f ∈ range (nForm N), form N f x✝¹) ^ (c * h') * (f' x✝¹ * ↑e)) -/ ring
theorem neg (p : Pol N c h n d B f) : Pol N c h n d B (-f ·) := by simpa using p.hMul (const Ht.ofNat'.neg)
theorem hSub (p : Pol N c h n d B f) (q : Pol N c h' n' e C f') : Pol N c (max h h') (max n n') (d.lcm e) (B + C) fun x => f x - f' x := p.hAdd q.neg
protected theorem ite {P : Prop} {_ : Decidable P} (p : P → Pol N c h n d B f) (q : ¬P → Pol N c h' n' e C f') : Pol N c (max h h') (max n n') (d.lcm e) (max B C) fun x => if P then f x else f' x := by
  split_ifs with a; /-> a : P  ⊢ Pol N c (max h h') (max n n') (d.lcm e) (max B C) fun x => f x -/ exacts [(p a).mono (by simp [Nat.dvd_lcm_left]), (q a).mono (by simp [Nat.dvd_lcm_right])]
theorem pow (p : Pol N c h n d B f) (k) : Pol N c (h * k) (n * k) (d ^ k) (B ^ k) (f · ^ k) := by induction k; simpa using const .ofNat'; simp only [pow_succ]; /-> a✝ : Pol N c (h * n✝) (n * n✝) (d ^ n✝) (B ^ n✝) fun x => f x ^ n✝  ⊢ Pol N c (h * (n✝ + 1)) (n * (n✝ + 1)) (d ^ n✝ * d) (B ^ n✝ * B) fun x => f x ^ n✝ * f x -/ exact .hMul ‹_› p
theorem hPow (p : Pol N c h n d B f) (l : Nb m k) : Pol N c (h * m) (n * m) (d ^ m) (max B 1 ^ m) (f · ^ k) :=
  (p.pow k).mono ⟨Nat.mul_le_mul_left _ l, Nat.mul_le_mul_left _ l, pow_dvd_pow _ l, pow_le_pow (by simp) (by simp) l⟩
theorem sum (l : Nb m k) (p : ∀ i, Nb (m - 1) i → i < k → Pol N c h n d B (F · i)) : Pol N c h n d (m * B) fun x => (range k).sum (F x) :=
  (Ply.sum (s := range k) fun i o => p i (by grind [Nb]) (mem_range.1 o)).mono ⟨le_rfl, by grw [← show k ≤ m from l]; simp; apply le_of_eq; ring⟩ fun _ _ => by pw i; /-> i : ℕ;  hi : i < k  ⊢ (∏ f ∈ range (nForm N), form N f x✝¹) ^ (c * h) * (F x✝¹ i * ↑d) = (∏ f ∈ range (nForm N), form N f x✝¹) ^ (c * h) * ((fun x => F x i) x✝¹ * ↑d) -/ rfl

theorem sz (p : Pol N (dPow N) h n d B f) (l : h ≤ 2 ∧ n ≤ 1600 ∧ d ≠ 0 ∧ 10 ^ 4400 * (B * d) ≤ 2 ^ 38000) : SZ N fun Z x => Z (f x) := fun F x z => by
  --> ⊢ (fun Z x => Z (f x)) (fun x => x = 0) x
  obtain ⟨P, a, b, e⟩ := p
  --> P : MvPolynomial (Fin 15) ℤ;  a : P.totalDegree ≤ dPow N * h * nForm N + n
  --> b : ∀ (R : MvPolynomial (Fin 15) ℤ) (M : ℕ), (∀ (s : Fin 15 →₀ ℕ), (MvPolynomial.coeff s R).natAbs ≤ M) → ∀ (s : Fin 15 →₀ ℕ), (MvPolynomial.coeff s (P * R)).natAbs ≤ (10 ^ nForm N) ^ (dPow N * h) * (B * d) * M
  --> e : ∀ (x : ℕ → ℝ), (∀ i < N, 0 < x i) → (fun x => (∏ f ∈ range (nForm N), form N f x) ^ (dPow N * h) * (f x * ↑d)) x = (MvPolynomial.aeval fun i => x ↑i) P
  --> ⊢ f x = 0
  have : dPow N * h * nForm N ≤ 4400 := by grw [l.1]; /-> ⊢ dPow N * 2 * nForm N ≤ 4400 -/ linarith [((H.form N G.1.2).resolve_left (Nat.not_lt.2 G.1.1)).2.2]
  have t := And.intro (le_refl 38000) (a.trans (Nat.add_le_add this l.2.1)); replace l := l.2.2
  --> t : 38000 ≤ 38000 ∧ P.totalDegree ≤ 4400 + 1600;  l : d ≠ 0 ∧ 10 ^ 4400 * (B * d) ≤ 2 ^ 38000
  suffices P = 0 by simpa [this, prod_eq_zero_iff, (form_pos z _).ne', l.1] using e x z
  refine Fp.poly P (F.mono fun Z r k p a l => ⟨_, (∏ f ∈ range (nForm N), ∑ i ∈ range N, cF N f i * r a i) ^ (dPow N * h) * d, k p a l, ?_⟩) (fun s => ?_) t
  --> Z : ℝ → Prop;  r : ℕ → ℕ → ℕ
  --> k : (∀ (a i : ℕ), 0 < r a i ∧ r a i ≤ 6000000) → ∀ a < 4, (fun Z x => Z (f x)) Z fun i => ↑(r a i)
  --> p : ∀ (a i : ℕ), 0 < r a i ∧ r a i ≤ 6000000;  a : ℕ;  l : a < 4
  --> ⊢ (f fun i => ↑(r a i)) * ↑(↑(∏ f ∈ range (nForm N), ∑ i ∈ range N, cF N f i * r a i) ^ (dPow N * h) * ↑d) = ↑((MvPolynomial.eval fun i => ↑(r a ↑i)) P)
  · refine .trans (by push_cast [form]; ring) ((e (r a ·) (by simp [p])).trans (P.eval₂_comp (algebraMap ℤ ℝ) fun i : Fin 15 => r a i).symm)
  --> s : Fin 15 →₀ ℕ  ⊢ |MvPolynomial.coeff s P| ≤ 2 ^ 38000
  have z := b 1 1 (fun _ => by rw [MvPolynomial.coeff_one]; split <;> simp) s
  --> z : (MvPolynomial.coeff s (P * 1)).natAbs ≤ (10 ^ nForm N) ^ (dPow N * h) * (B * d) * 1
  rw [mul_one, mul_one, ← pow_mul'] at z; have := z.trans ((Nat.mul_le_mul_right _ (Nat.pow_le_pow_right (by simp) this)).trans l.2); generalize 38000 = k at this; zify at this; /-> z : (MvPolynomial.coeff s P).natAbs ≤ 10 ^ (dPow N * h * nForm N) * (B * d);  k : ℕ;  this : |MvPolynomial.coeff s P| ≤ 2 ^ k  ⊢ |MvPolynomial.coeff s P| ≤ 2 ^ k -/ exact this

theorem low (l : k < 5 ∧ a < 6) (h : ∀ i, Nb 80 (mSum k m i)) : Pol N c 0 1500 (24 ^ 320) (2 ^ 2500) (Wt N · (5 * a + k) m) := by
  have := @var c N; have := Nb.of 4 N (Nat.le_of_lt_succ G.1.2)
  --> this✝ : ∀ [H : DenseN] [G : Fact (1 < N ∧ N < 5)] {i m : ℕ}, Nb m i → Pol N c 0 1 (min (15 - m) 1) 1 fun x => x i
  --> this : Nb 4 N
  have := Nb.of 4 k; have := Nb.of 1 (a - 4)
  --> this✝ : Nb 4 k;  this : Nb 1 (a - 4)
  simp only [Wt_eq l.1, if_pos l.2]; apply mono; (focus loop Pol Ht Nb; all_goals omega); decide +kernel
theorem lap (p : m < mCnt k d) (l : (6 ≤ a ∧ a < 30) ∧ d ≤ 80 ∧ d + 3 ≤ c * h) (e : k = cK (a - 6)) : Pol N c h 4 (2 ^ 120) (2 ^ 2300) (Wt N · (5 * a + k) m) := by
  simp (disch := omega) only [Wt_eq (e.trans_lt cK_lt), if_neg]
  --> ⊢ Pol N c h 4 (2 ^ 120) (2 ^ 2300) fun x => wts.lap N (fun x_1 => x) (fun x_1 f => (∑ i ∈ range N, ↑(cF N f i) * x i)⁻¹) 0 (a - 6) m
  have o : a - 6 < 24 := by omega
  generalize a - 6 = a at *
  --> l : (6 ≤ a✝ ∧ a✝ < 30) ∧ d ≤ 80 ∧ d + 3 ≤ c * h;  e : k = cK a;  o : a < 24
  --> ⊢ Pol N c h 4 (2 ^ 120) (2 ^ 2300) fun x => wts.lap N (fun x_1 => x) … 0 a m
  have this (i) : Nb 80 (mSum k m i) := (mSum_lt p).le.trans l.2.1
  have S : ∑ j ∈ range 4, mEx k m j < d := by
    have a (i) : mSum k m (i + 1) ≤ mSum k m i := by
      clear * - p; induction i generalizing k m; /-> ⊢ mSum k m (0 + 1) ≤ mSum k m 0 -/ exact Nat.le_of_lt_succ (mSum_lt ((mLt_iff p).2 (by simp)))
      --> a✝ : ∀ {k m : ℕ}, m < mCnt k d → mSum k m (n✝ + 1) ≤ mSum k m n✝
      --> ⊢ mSum k m (n✝ + 1 + 1) ≤ mSum k m (n✝ + 1)
      rw [mSum_succ, @mSum_succ _ k]; apply_assumption; /-> ⊢ mTl k m < mCnt (k - 1) d -/ exact mTl_lt p
    have := @mSum_lt _ 0 _ _ p; have := And.intro (a 0) (And.intro (a 1) (a 2)); simp only [sum_range_succ, sum_range_zero, mEx, Nat.reduceAdd] at this ⊢; /-> this✝ : mSum k m 0 < d;  this : mSum k m 1 ≤ mSum k m 0 ∧ mSum k m 2 ≤ mSum k m 1 ∧ mSum k m 3 ≤ mSum k m 2  ⊢ 0 + (mSum k m 0 - mSum k m 1) + (mSum k m 1 - mSum k m 2) + (mSum k m 2 - mSum k m 3) + (mSum k m 3 - mSum k m 4) < d -/ omega
  have P {c} (h) := (H.perm N G.1.2 c h).resolve_left (Nat.not_lt.2 G.1.1)
  --> P : ∀ {c : ℕ}, c < cFall N N → (∀ i < N, cP N c i < N ∧ ∀ j < i, cP N c i ≠ cP N c j) ∧ (∀ b < c, 0 < ∑ i ∈ range N, (cP N c i - cP N b i)) ∧ ∀ l < 24, ∀ j < cK l, cX N c l j < nForm N ∧ ∀ i < N, N < cK l ∨ cF N (cX N c l j) (cP N c i) = if i < cK l then cM l j i else 0
  have this {c j t} (_ : Nb 4 t) (h : c < cFall N N) (p : j < cK a) : Pol N 1 (mEx k m j + 1) 0 1 (2 ^ 560) fun x => wts.ivp (fun _ f => (∑ i ∈ range N, cF N f i * x i)⁻¹) 0 (cX N c a j) t (mEx k m j) := by
    have m := mem_range.2 ((P h).2.2 a o j p).1
    --> p✝ : m✝ < mCnt k d;  this : ∀ (i : ℕ), Nb 80 (mSum k m✝ i);  S : ∑ j ∈ range 4, mEx k m✝ j < d
    --> m : cX N c a j ∈ range (nForm N)
    --> ⊢ Pol N 1 (mEx k m✝ j + 1) 0 1 (2 ^ 560) fun x => wts.ivp … 0 (cX N c a j) t (mEx k m✝ j)
    have : Pol N 1 1 0 1 1 fun x => (form N (cX N c a j) x)⁻¹ := (Ply.forms (s := (range (nForm N)).erase (cX N c a j))).mono (by simp [m, Nat.pow_le_pow_right]) fun x z => by simp [← prod_erase_mul _ _ m, (form_pos z _).ne']
    have n : Nb 81 (mEx k _ j + 1) := Nat.succ_le_succ (Nb.hSub (by apply_assumption))
    --> n : Nb 81 (mEx k m✝ j + 1)
    exact ((const (.qFac (Nat.le_of_succ_le_succ n))).hMul (((const (.cast ‹Nb 4 t›)).hMul this).pow _)).mono ⟨by simp, by simp, by simp, by grw [show _ ≤ 81 from n] <;> decide +kernel⟩
  --> this : ∀ {c j t : ℕ}, Nb 4 t → c < cFall N N → j < cK a → Pol N 1 (mEx k m j + 1) 0 1 (2 ^ 560) fun x => wts.ivp (fun x_1 f => (∑ i ∈ range N, ↑(cF N f i) * x i)⁻¹) 0 (cX N c a j) t (mEx k m j)
  subst e; have := @var 1 N
  --> p : m < mCnt (cK a) d;  this✝¹ : ∀ (i : ℕ), Nb 80 (mSum (cK a) m i)
  --> S : ∑ j ∈ range 4, mEx (cK a) m j < d
  --> this✝ : ∀ {c j t : ℕ}, Nb 4 t → c < cFall N N → j < cK a → Pol N 1 (mEx (cK a) m j + 1) 0 1 (2 ^ 560) fun x => wts.ivp (fun x_1 f => (∑ i ∈ range N, ↑(cF N f i) * x i)⁻¹) 0 (cX N c a j) t (mEx (cK a) m j)
  --> this : ∀ [H : DenseN] [G : Fact (1 < N ∧ N < 5)] {i m : ℕ}, Nb m i → Pol N 1 0 1 (min (15 - m) 1) 1 fun x => x i
  simp only [wts.lap, wts.lap.k]; obtain z | z := lt_or_ge N (cK a); simp only [cFall_zero z, Nat.cast_zero, zero_mul]; /-> z : N < cK a  ⊢ Pol N c h 4 (2 ^ 120) (2 ^ 2300) fun x => 0 -/ exact (const .ofNat).mono (by simp)
  --> z : cK a ≤ N
  --> ⊢ Pol N c h 4 (2 ^ 120) (2 ^ 2300) fun x => ↑(cFall N (cK a)) * ∑ c ∈ range (cFall N N), wts.lam N (fun x_1 => x) 0 c (cK a) * prod4 (cK a) fun j => wts.ivp … 0 (cX N c a j) (cTop a j) (mEx (cK a) m j)
  have this {c i} (h : c < cFall N N) (o : i < cK a) : Nb 5 (cP N c i) := (((P h).1 i (by omega)).1.trans G.1.2).le
  apply mono' (c := 1); (focus loop Pol Ht Nb; all_goals omega); simp [sum_range_succ] at S ⊢; omega; decide +kernel
end Pol

omit H G in theorem memo_eq {f r} : memo.get t f r = f r := by
  ext b m; unfold memo.get; split; swap; /-> b m : ℕ;  h✝ : ¬m < memo.sz t b  ⊢ f r b m = f r b m -/ rfl
  --> b m : ℕ;  h✝ : m < memo.sz t b  ⊢ memo.tab t f r (memo.pos t b + m) = f r b m
  rw [memo.tab, memo.ent, seg.At.ent (b := b) (i := m) (j := 0) (k := 0)]; /-> ⊢ seg.At t memo.one memo.one b m 0 0 (memo.pos t b + m) -/ simp_all [seg.At, memo.one, seg.sz, seg.nb, seg.nc]
theorem wget_eq {r} (e : dense.N j = N) (h : ∀ a i, 0 < r a i ∧ r a i ≤ 6000000) : dense.wget r j a = Wt N (r a ·) := by
  rw [dense.wget, wts.wget, memo_eq, e, show dense.iv r j = fun a f => (form N f (r a ·))⁻¹ from ?_]; /-> ⊢ wts.any N (dense.x r) (fun a f => (form N f fun x => ↑(r a x))⁻¹) a = Wt N fun x => ↑(r a x) -/ rfl
  --> ⊢ dense.iv r j = fun a f => (form N f fun x => ↑(r a x))⁻¹
  ext a f; simp only [dense.iv, dense.pt, e]; rw [sinv_eq (by grw [sum_le_sum fun i _ => Nat.mul_le_mul_left _ (h a i).2, ← sum_mul, (form_ok f).2]; simp)]; push_cast; /-> f : ℕ  ⊢ (∑ x ∈ range N, ↑(cF N f x) * ↑(r a x))⁻¹ = (form N f fun x => ↑(r a x))⁻¹ -/ rfl

variable (hL : ∀ o f k, ∀ m < L o f k, k ≤ N ∧ m < mCnt k (dCap N o)) (hg : ∀ o f m, Hh (dHt · / if o < 10 ∧ f = 2 then 2 else 1) (g o f m))
include hL hg
theorem sizes : (∀ o f k, Nb (81 ^ 4) (L o f k)) ∧ (∀ o f m, Ht (hD dHt) (2 ^ dHt 0) (g o f m)) ∧ Nb 4 N ∧ ∀ {o f k m}, m < L o f k → ∀ i, Nb 80 (mSum k m i) := by
  have a (o) := (@dCap_le o _ _ G.1).elim le_trans; have b := Nat.le_of_lt_succ G.1.2
  --> a : ∀ (o : ℕ), dCap N o ≤ 80;  b : N ≤ 4
  exact ⟨fun o f k => forall_lt_iff_le.1 fun m h => (hL o f k m h).2.trans_le (Nb.mCnt (a o) ((hL o f k m h).1.trans b)),
    fun o f m => Hh.of (fun _ _ => Nat.div_le_self ..) (hg o f m) ⟨rfl, le_rfl⟩, b, fun h _ => (mSum_lt (hL _ _ _ _ h).2).le.trans (a _)⟩
theorem ids_sz : SZ N fun Z x => ids Z N L g x (Wt N x) (wts.mon (fun _ => x) 0) := by
  have ⟨A, B, _, S⟩ := sizes hL hg; have := G.1; have := @Pol.var (dPow N) N; have D (o) := @dCap_le o _ _ G.1; have this (l) : Nb 4 (cK l) := Nat.le_of_lt_succ cK_lt
  --> A : ∀ (o f k : ℕ), Nb (81 ^ 4) (L o f k);  B : ∀ (o f m : ℕ), Ht (hD dHt) (2 ^ dHt 0) (g o f m)
  --> left✝ : Nb 4 N;  S : ∀ {o f k m : ℕ}, m < L o f k → ∀ (i : ℕ), Nb 80 (mSum k m i)
  --> D : ∀ (o : ℕ), dCap N o ≤ dI N 2 ∧ dI N 2 ≤ 80
  have ap {o f k a h n d e B C} (p : ∀ m, Ht d B (g o f m)) (q : ∀ m < L o f k, Pol N (dPow N) h n e C (Wt N · (5 * a + k) m)) :
    Pol N (dPow N) (0 + h) (0 + n) (d * e) (81 ^ 4 * (B * C)) fun x => ids.ap L g (Wt N x) o f k a := Pol.sum (A ..) fun m _ l => (Pol.const (p m)).hMul (q m l)
  have this (o f k a l) := @ap o f k a _ _ _ _ _ _ (B o f) fun m h => .low l (S h)
  --> this : ∀ (o f k a : ℕ), k < 5 ∧ a < 6 → Pol N (dPow N) (0 + 0) (0 + 1500) (hD dHt * 24 ^ 320) (81 ^ 4 * (2 ^ dHt 0 * 2 ^ 2500)) fun x => ids.ap L g (Wt N x) o f k a
  have U (o f k a) (l : 6 ≤ a ∧ a < 30) (e) := @ap o f k a 2 _ _ _ _ _ (B o f) fun m h => .lap (hL _ _ _ _ h).2 (by have := D o; rw [dPow]; omega) e
  --> U : ∀ (o f k a : ℕ), 6 ≤ a ∧ a < 30 → k = cK (a - 6) → Pol N (dPow N) (0 + 2) (0 + 4) (hD dHt * 2 ^ 120) (81 ^ 4 * (2 ^ dHt 0 * 2 ^ 2300)) fun x => ids.ap L g (Wt N x) o f k a
  have V (k a) (l : 6 ≤ a ∧ a < 30) := @Pol.lap a (dPow N) 1 2 k 0 N _ _ one_pos (by rw [dPow]; /-> k a : ℕ;  l : 6 ≤ a ∧ a < 30  ⊢ (6 ≤ a ∧ a < 30) ∧ 1 ≤ 80 ∧ 1 + 3 ≤ max (dI N 0 + 3) (dI N 2 / 2 + 2) * 2 -/ omega)
  --> V : ∀ (k a : ℕ), 6 ≤ a ∧ a < 30 → k = cK (a - 6) → Pol N (dPow N) 2 4 (2 ^ 120) (2 ^ 2300) fun x => Wt N x (5 * a + k) 0
  have X (z) (h : z < 2) : Pol N _ _ _ _ _ fun x => ids.chi L g (Wt N x) z := Pol.sum .ofNat fun k _ l => ap (h := 1) (d := hD (dHt · / 2)) (B := 2 ^ (dHt 0 / 2))
    (fun m => by have := hg (5 * z + k) 2 m; rwa [if_pos (by omega)] at this) fun m h => .lap (hL _ _ _ _ h).2 (by have := D (5 * z + k); rw [dCap, if_pos (by omega)] at *; rw [dPow]; omega) (by simp [cK_eq l])
  --> X : ∀ z < 2, Pol N (dPow N) (0 + 1) (0 + 4) ((hD fun x => dHt x / 2) * 2 ^ 120) (5 * (81 ^ 4 * (2 ^ (dHt 0 / 2) * 2 ^ 2300))) fun x => ids.chi L g (Wt N x) z
  have W := And.intro U (And.intro V (And.intro (X 0 two_pos) (X 1 one_lt_two))); clear U V X ap
  repeat' first | apply SZ.and | refine .all fun _ _ _ => ?_
  rotate_left 3; iterate 3 (obtain ⟨_, _, _, _⟩ := W; rotate_left)
  --> x✝⁴ : x✝⁵ < 2;  x✝³ : Nb (2 - 1) x✝⁵;  x✝¹ : x✝² < 2;  x✝ : Nb (2 - 1) x✝²
  --> ⊢ SZ N fun x1 x2 => x1 (ids.fc N L g (Wt N x2) (2 + 4 * x✝² + x✝⁵) 0 - ids.fc N L g (Wt N x2) (4 + 4 * x✝² + x✝⁵) 1)
  all_goals apply Pol.sz; (focus loop Pol Ht Nb; all_goals (try simp only [add_assoc, Nat.reduceAdd, cK_lt, Nat.add_sub_cancel_left, true_and]) <;> first | assumption | omega | (apply congrArg cK; omega) | rwa [cK_eq]); decide +kernel

theorem Y_eq {p} (F : Fp fun Z _ => Z (dOut.Y N n L g (dLev.get N) i * bigNum p 40 - bigNum q 100)) : dOut.Y N n L g (dLev.get N) i * bigNum p 40 - bigNum q 100 = 0 := by
  have ⟨A, _, _, S⟩ := sizes hL hg
  --> A : ∀ (o f k : ℕ), Nb (81 ^ 4) (L o f k);  left✝¹ : ∀ (o f m : ℕ), Ht (hD dHt) (2 ^ dHt 0) (g o f m)
  --> left✝ : Nb 4 N;  S : ∀ {o f k m : ℕ}, m < L o f k → ∀ (i : ℕ), Nb 80 (mSum k m i)
  have this {f a k m i} (l : f < 10 ∧ a < 4 ∧ (a < 2 ↔ f < 2) ∧ k < N + 1 ∧ m < L (5 * f + k) 0 k ∧ i < dOut.ovk.r N a k) : Ht _ _ (dLev.get N a k m i) := Ht.get ‹Nb 4 N› .ofNat (fun a l => (D_le G.1 l).2)
    (fun n c k h _ => letter_ht n c k h) ⟨⟨one_pos, fun a l => (D_le G.1 l).1, by simp⟩, by omega, (hL _ _ _ _ l.2.2.2.2.1).2.trans_eq congr(mCnt k (dI N $(by have := G.1; split_ifs <;> omega))), l.2.2.2.2.2⟩
  --> this : ∀ {f a k m i : ℕ}, f < 10 ∧ a < 4 ∧ (a < 2 ↔ f < 2) ∧ k < N + 1 ∧ m < L (5 * f + k) 0 k ∧ i < dOut.ovk.r N a k → Ht ((80 + 4 * (1 + 11)).factorial * (2 ^ (47 * 32) * (2 ^ 95 * 2 ^ 486) ^ 4)) (1024 * (2 ^ (22 * 32) * (2 ^ 78 * 2 ^ 560 + 1) ^ 4)) (dLev.get N a k m i)
  have this (f a) (l : f < 10 ∧ a < 4 ∧ (a < 2 ↔ f < 2)) : Ht (hD dHt * Nat.factorial 160 * 2 ^ 4210) (2 ^ 15000) (dOut.ov N n L g (dLev.get N) f a) := by
    have := @this f; apply Ht.mono; (focus loop Ht Nb; omega); /-> this : ∀ {a k m i : ℕ}, …  ⊢ 1 * (1 * 2 ^ 30) ^ (4 + 1 - 1) * (hD dHt * (2 ^ 256 * ((80 + 4 * (1 + 11)).factorial * (2 ^ (47 * 32) * (2 ^ 95 * 2 ^ 486) ^ 4)))) ∣ hD dHt * Nat.factorial 160 * 2 ^ 4210 ∧ (4 + 1) * (24 * max (2 * 7) 1 ^ (4 + 1 - 1) * (81 ^ 4 * (2 ^ dHt 0 * (512 * (2 ^ 123 * (1024 * (2 ^ (22 * 32) * (2 ^ 78 * 2 ^ 560 + 1) ^ 4))))))) ≤ 2 ^ 15000 -/ decide +kernel
  have this {o p k m} (h : m < min (L o 3 k) (L p 3 k)) : Nb (164 ^ 4) (∏ i ∈ range k, (2 * mSum k m i + (k - i))) := by
    have h := (lt_min_iff.1 h).1; have := (hL _ _ _ _ h).1.trans ‹Nb 4 N›
    --> h : m < L o 3 k;  this : k ≤ 4
    exact (prod_le_pow_card _ _ 164 fun i _ => by have : _ ≤ _ := S h i; omega).trans (Nat.pow_le_pow_right (by simp) (by simpa))
  apply Ht.eq_zero F; (focus loop Ht Nb; all_goals first | assumption | omega); decide +kernel

omit hL hg G in theorem gr_ok [ColOK] [K : ProdN] [MachN] (F : ∀ t < nDen, Fp (dense · · t)) (g) (l : g < nGrp) (h : isDen g) : GrOK g := by
  obtain ⟨a, e, n, b, c, u, p, w⟩ := (K.den g l).resolve_left (not_not.2 h)
  --> a : grI g 0 < nDen;  e : dJ (grI g 0) 0 = aN (grU g);  n : 1 < aN (grU g) ∧ aN (grU g) < 5
  --> b : grI g 2 < dJ (grI g 0) 2;  c : dJ (grI g 0) 1 + grI g 2 < nCl
  --> u : grI g 3 < pI (dJ (grI g 0) 1 + grI g 2) 5;  p : 0 < bigNum (pM (dnX g) 5) 40
  --> w : ∀ f < 31, 0 < dnW (dnX g) f
  have o := (K.cover.2 g l 0 (by simp [grM, if_pos h])).1
  --> o : grU g + 0 < nAct
  simp only [GrOK, grM, grU, grB, grA, grR, grE, grV, if_pos h, sum_range_one, one_mul, Nat.lt_one_iff, forall_eq, add_zero] at e n o ⊢
  --> e : dJ (grI g 0) 0 = aN (pM (dnX g) 0);  n : 1 < aN (pM (dnX g) 0) ∧ aN (pM (dnX g) 0) < 5
  --> o : pM (dnX g) 0 < nAct
  --> ⊢ ∃ r ε v, Tau (aN (pM (dnX g) 0)) (pM (dnX g) 0) ((dnY (dnX g) 5 + ∑ x ∈ range 31, 1 / ↑(cY (aN (pM (dnX g) 0)) x 4 % 5).factorial / dnW (dnX g) x) / 2) (r 0) (ε 0) (v 0) ∧ r 0 ^ 2 ≤ dnY (dnX g) 0 + uSq (pM (dnX g) 0) 6 ∧ ε 0 ^ 2 ≤ (√(dnY (dnX g) 1 + uSq (pM (dnX g) 0) 8) + √(dnY (dnX g) 3)) ^ 2 ∧ Enc { re := dnY (dnX g) 4, im := √(dnY (dnX g) 3) * √(dnY (dnX g) 2 + uSq (pM (dnX g) 0) 9) } (v 0)
  replace F := (F _ a).mono fun _ _ h => h _ b _ u
  --> F : Fp fun x x_1 => dense.cls.mode x x_1 (grI g 0) (dJ (grI g 0) 1 + grI g 2) (grI g 3)
  simp only [dense.cls.mode, dense.cls.mode.oY, dense.cls.mode.n, ← dnX.eq_1, dense.cls.len, dense.vget, dense.N, e] at F
  generalize dJ _ 1 + _ = cl at F c; generalize dnX g = x at *; generalize E : aN _ = N at *; have := Fact.mk n
  --> cl : ℕ;  c : cl < nCl;  x : ℕ;  p : 0 < bigNum (pM x 5) 40;  w : ∀ f < 31, 0 < dnW x f
  --> o : pM x 0 < nAct;  N : ℕ;  E : aN (pM x 0) = N;  e : dJ (grI g 0) 0 = N;  n : 1 < N ∧ N < 5
  --> F : Fp fun x_1 x_2 => (∀ r < 4, ids x_1 N (dCls.len N cl) (dense.cls.mode.get cl (grI g 3)) (dense.x x_2 r) (dense.wget x_2 (grI g 0) r) (dense.mon x_2 r)) ∧ ∀ i < 6, x_1 (dOut.Y N x (dCls.len N cl) (dense.cls.mode.get cl (grI g 3)) (dLev.get N) i * bigNum (pM x 5) 40 - bigNum (pM x (6 + i)) 100)
  --> this : Fact (1 < N ∧ N < 5)
  --> ⊢ ∃ r ε v, Tau N (pM x 0) ((dnY x 5 + ∑ x_1 ∈ range 31, 1 / ↑(cY N x_1 4 % 5).factorial / dnW x x_1) / 2) (r 0) (ε 0) (v 0) ∧ r 0 ^ 2 ≤ dnY x 0 + uSq (pM x 0) 6 ∧ ε 0 ^ 2 ≤ (√(dnY x 1 + uSq (pM x 0) 8) + √(dnY x 3)) ^ 2 ∧ Enc { re := dnY x 4, im := √(dnY x 3) * √(dnY x 2 + uSq (pM x 0) 9) } (v 0)
  have A (o f k m) (h : m < dCls.len N cl o f k) : k ≤ N ∧ m < mCnt k (dCap N o) := by unfold dCls.len at h; /-> h : m < if k ≤ N then min (dCls.psz cl (dCls.node cl (4 * o + f))) (mCnt k (dCap N o)) else 0 -/ split at h <;> omega
  have B (o f m) : Hh (dHt · / if o < 10 ∧ f = 2 then 2 else 1) (dense.cls.mode.get cl (grI g 3) o f m) :=
    Hh.of (fun i l => ((H.cap cl c).2 ((4 * o + f) % 792) (by omega) i l).trans (Nat.div_le_div_left (by split_ifs <;> omega) (by split <;> simp))) (T_ht c (Nat.mod_lt _ (H.cap cl c).1) (min_le_right ..)) ⟨rfl, le_rfl⟩
  have Y (i l) : dnY x i = _ := div_eq_of_eq_mul p.ne' (sub_eq_zero.1 (Y_eq A B (F.mono fun _ _ h => h.2 i l))).symm
  --> Y : ∀ i < 6, dnY x i = dOut.Y N x (dCls.len N cl) (dense.cls.mode.get cl (grI g 3)) (dLev.get N) i
  obtain ⟨r, ε, v, t⟩ := Ids.ok ⟨n, ids_sz A B (F.mono fun _ _ h k a l => by have := h.1 a l; rwa [wget_eq e k] at this), A⟩ ⟨o, E⟩ w
  --> r ε v : ℝ
  simp only [Y, Nat.reduceLT]; exact ⟨fun _ => r, fun _ => ε, fun _ => v, t⟩
end Dn

open Numerics in theorem allOK (a : QuadN) (b : RuleN) (c : VecN) (d : ClaimN) (e : ColN) (_ : MachN) (_ : DenseN) (f : ProdN) (g : VertN) (i : EdgeN) (h : TestN.Facts) : AllOK := by
  have F {P : _ → _ → Prop} (k : ∀ p q d, Prm p → Prm q → (∀ j, runAll p q d (j % 64) = 0) → P (Zr p q) (rpt d)) : Fp P :=
    h.1.trans_le (law_mono fun d h => ⟨h.1, k _ _ _ (rdense_prm h.1).1 (rdense_prm h.1).2 fun _ => h.2 _ (by omega)⟩)
  simp only [runAll, Nat.add_eq_zero_iff, sum_eq_zero_iff, mem_range, ite_eq_right_iff, ← nDen.raw, ← nPow.raw, ← nTask.raw, ← tkI.raw] at F
  --> F : ∀ {P : (ℝ → Prop) → (ℕ → ℕ → ℕ) → Prop}, (∀ (p q : ℕ) (d : Chance.Draw), Prm p → Prm q → (∀ (j : ℕ), ((∀ i < nDen, batch 0 i % 64 = j % 64 → dense_ p q d i = 0) ∧ ∀ i < nPow, batch 1 i % 64 = j % 64 → pows_ p q d i = 0) ∧ ∀ i < nTask, batch 2 i % 64 = j % 64 → (if tkI i 3 = 2 then pairs_ p q d i else quads_ p q d i) = 0) → P (Zr p q) (rpt d)) → Fp P
  have : ColOK := ⟨fun t l => F fun p q d a b h => by have := (h _).2 t l rfl; split_ifs at this ⊢; /-> t : ℕ;  l : t < nTask;  p q : ℕ;  d : Chance.Draw;  a : Prm p;  b : Prm q;  h : ∀ (j : ℕ), ((∀ i < nDen, batch 0 i % 64 = j % 64 → dense_ p q d i = 0) ∧ ∀ i < nPow, batch 1 i % 64 = j % 64 → pows_ p q d i = 0) ∧ ∀ i < nTask, batch 2 i % 64 = j % 64 → (if tkI i 3 = 2 then pairs_ p q d i else quads_ p q d i) = 0;  h✝ : tkI t 3 = 2;  this : pairs_ p q d t = 0  ⊢ pairs (Zr p q) (rpt d) t -/ exacts [pairs.sim p q t d a b this, quads.sim p q t d a b this]⟩
  have : Done := ⟨fun t l => F fun p q d a b h => pows.sim p q t d a b ((h _).1.2 t l rfl), Dn.gr_ok fun t l => F fun p q d a b h => dense.sim p q t d a b ((h _).1.1 t l rfl)⟩
  constructor

end

section -- All
theorem Facts.allOK (h : Facts) : AllOK := _root_.allOK (.ok (QuadN.facts h)) (.ok (RuleN.facts h)) (.ok (VecN.facts h)) (.ok (ClaimN.facts h)) (.ok (ColN.facts h)) (.ok (MachN.facts h))
  (.ok (DenseN.facts h)) (.ok (ProdN.facts h)) (.ok (VertN.facts h)) (.ok (EdgeN.facts h)) (TestN.facts h)

end

section -- MainLower
theorem main_lower [AllOK] (h : LowerN) : Lower 2.91326604859967091382710 := le_trans (by norm_num) (h.bound.trans le_value)
theorem main : Facts → Lower (2.91326604859967091382710) := fun h => have := h.allOK; main_lower (.ok (LowerN.facts h))

end
```

## Numerical facts for the upper bound

The proof assumes some finite numerical facts, as the proposition `Facts`, with their definitions in the namespace `Numerics`. They were checked in ball arithmetic by a generated program, which isn't shown.

Some assertions are random. `Passes d` says that those hold for a draw `d` of independent uniform numbers, whose law is `Chance.law`. Of them, `Facts` says only that they hold with probability above 10⁻⁹.

## Proof for the upper bound

What is the same as in the lower bound's proof, or nearly so, is left out.

```lean
-- Left out here: 52 repetitive declarations (_aux_Proof___elabRules_tacticRun_text__1, _aux_Proof___macroRules_cfcTac_1, _aux_Proof___macroRules_cfcContTac_1, …, Facts).
theorem PriorN.facts (h : _root_.Facts) : PriorN.Facts := ⟨h.2.2.2.2.2.2.2.2.2.2.2.2.2.2.2.2.2.2.2.2.2.2.2.2.2.2.2.2.2.2.2.2.2.2.2.2.2.2.2.2.2.2.2.2.2.2.2.2.2.2.2.2.2.2.2.2.2.2.2.2.2.2.2.2.2.2.1, h.2.2.2.2.2.2.2.2.2.2.2.2.2.2.2.2.2.2.2.2.2.2.2.2.2.2.2.2.2.2.2.2.2.2.2.2.2.2.2.2.2.2.2.2.2.2.2.2.2.2.2.2.2.2.2.2.2.2.2.2.2.2.2.2.2.2.2.1, h.2.2.2.2.2.2.2.2.2.2.2.2.2.2.2.2.2.2.2.2.2.2.2.2.2.2.2.2.2.2.2.2.2.2.2.2.2.2.2.2.2.2.2.2.2.2.2.2.2.2.2.2.2.2.2.2.2.2.2.2.2.2.2.2.2.2.2.2.1, h.2.2.2.2.2.2.2.2.2.2.2.2.2.2.2.2.2.2.2.2.2.2.2.2.2.2.2.2.2.2.2.2.2.2.2.2.2.2.2.2.2.2.2.2.2.2.2.2.2.2.2.2.2.2.2.2.2.2.2.2.2.2.2.2.2.2.2.2.2.1, h.2.2.2.2.2.2.2.2.2.2.2.2.2.2.2.2.2.2.2.2.2.2.2.2.2.2.2.2.2.2.2.2.2.2.2.2.2.2.2.2.2.2.2.2.2.2.2.2.2.2.2.2.2.2.2.2.2.2.2.2.2.2.2.2.2.2.2.2.2.2.1, h.2.2.2.2.2.2.2.2.2.2.2.2.2.2.2.2.2.2.2.2.2.2.2.2.2.2.2.2.2.2.2.2.2.2.2.2.2.2.2.2.2.2.2.2.2.2.2.2.2.2.2.2.2.2.2.2.2.2.2.2.2.2.2.2.2.2.2.2.2.2.2.1, h.2.2.2.2.2.2.2.2.2.2.2.2.2.2.2.2.2.2.2.2.2.2.2.2.2.2.2.2.2.2.2.2.2.2.2.2.2.2.2.2.2.2.2.2.2.2.2.2.2.2.2.2.2.2.2.2.2.2.2.2.2.2.2.2.2.2.2.2.2.2.2.2.1, trivial⟩
def UpperN.Facts : Prop :=
  (((((20 : ℝ)) - Numerics.«piC_») + ((Numerics.«gapC_» (3 : ℕ)) / ((0.6175 : ℝ)))) ≤ (((((29132660485996 : ℝ)) * (((10 : ℝ)) ^ (10 : ℕ))) + ((7252993675 : ℝ))) / (((10 : ℝ)) ^ (23 : ℕ)))) ∧
  True
theorem UpperN.facts (h : _root_.Facts) : UpperN.Facts := ⟨h.2.2.2.2.2.2.2.2.2.2.2.2.2.2.2.2.2.2.2.2.2.2.2.2.2.2.2.2.2.2.2.2.2.2.2.2.2.2.2.2.2.2.2.2.2.2.2.2.2.2.2.2.2.2.2.2.2.2.2.2.2.2.2.2.2.2.2.2.2.2.2.2.2.1, trivial⟩
def TestN.Facts : Prop :=
  ((1 : ℝ) / 10 ^ 9 < Chance.law.real {draw | (((Numerics.«rdense» «draw») = (0 : ℕ)) ∧ (∀ «j» : ℕ, «j» < (64 : ℕ) → ((Numerics.«runAll» (Numerics.«rprime» «draw» (0 : ℕ)) (Numerics.«rprime» «draw» (1 : ℕ)) «draw» «j») = (0 : ℕ))))}) ∧
  True
theorem TestN.facts (h : _root_.Facts) : TestN.Facts := …  -- left out, as it's much like another proof

-- Left out here: 2957 repetitive declarations (Nice, UPos, Cpt, …, raw).
noncomputable section
open Filter hiding map mem_map map_map
open Topology Finset
open Real (exp log)
section
noncomputable def nGd : ℕ := (snI (1 : ℕ))
theorem nGd.raw : (nGd) = Numerics.nGd_ := by bridge [nGd, Numerics.nGd_, snI.raw]
noncomputable def nSn : ℕ := (nGd + (2 : ℕ))
theorem nSn.raw : (nSn) = Numerics.nSn_ := by bridge [nSn, Numerics.nSn_, nGd.raw]
noncomputable def nTm : ℕ := ((3 : ℕ) + (snI (0 : ℕ)))
theorem nTm.raw : (nTm) = Numerics.nTm_ := by bridge [nTm, Numerics.nTm_, snI.raw]
noncomputable def snN (b : ℕ) : ℕ := (if (b < (3 : ℕ)) then nSn else ((81 : ℕ) + Numerics.nC))
theorem snN.raw (b : ℕ) : ((snN b)) = (Numerics.snN_ b) := by bridge [snN, Numerics.snN_, nSn.raw]
noncomputable def snS (a : ℕ) : ℝ := (if (a < (80 : ℕ)) then (Numerics.tq a) else (Numerics.tc (a - (80 : ℕ))))
theorem snS.raw (a : ℕ) : ((snS a)) = (Numerics.snS_ a) := by bridge [snS, Numerics.snS_, ]
noncomputable def snAt (b : ℕ) (a : ℕ) : ℝ := (if (b < (3 : ℕ)) then (gdT a) else (min (snS a) (12 : ℝ)))
theorem snAt.raw (b : ℕ) (a : ℕ) : ((snAt b a)) = (Numerics.snAt_ b a) := by bridge [snAt, Numerics.snAt_, gdT.raw, snS.raw]
noncomputable def snEta (a : ℕ) : ℝ := ((0.001 : ℝ) * ((abs (gdT a)) + (0.000005 : ℝ)))
theorem snEta.raw (a : ℕ) : ((snEta a)) = (Numerics.snEta_ a) := by bridge [snEta, Numerics.snEta_, gdT.raw]
noncomputable def snX (k : ℕ) : ℕ := ((snI k) % nT)
theorem snX.raw (k : ℕ) : ((snX k)) = (Numerics.snX_ k) := by bridge [snX, Numerics.snX_, snI.raw, nT.raw]
noncomputable def snT (b : ℕ) (a : ℕ) (k : ℕ) : ℝ := (if (k < (3 : ℕ)) then ((snAt b a) + (((Nat.cast k : ℝ) - (1 : ℝ)) * (snEta a))) else (tt (snX k)))
theorem snT.raw (b : ℕ) (a : ℕ) (k : ℕ) : ((snT b a k)) = (Numerics.snT_ b a k) := by bridge [snT, Numerics.snT_, snAt.raw, snEta.raw, snX.raw, tt.raw]
noncomputable def snC (b : ℕ) (a : ℕ) (k : ℕ) : ℝ := (if ((3 : ℕ) ≤ k) then (snCD b a k) else (if (b = (2 : ℕ)) then (((if (k = (1 : ℕ)) then (2 : ℝ) else (-(1 : ℝ))) * (Real.exp (((1 : ℝ) - (Nat.cast k : ℝ)) * (snEta a)))) / ((snEta a) ^ (2 : ℕ))) else (if (k ≠ (1 : ℕ)) then (0 : ℝ) else (if (b = (1 : ℕ)) then (1 : ℝ) else (-(1 : ℝ))))))
theorem snC.raw (b : ℕ) (a : ℕ) (k : ℕ) : ((snC b a k)) = (Numerics.snC_ b a k) := by bridge [snC, Numerics.snC_, nSn.raw, nTm.raw, snCD.raw, snEta.raw]
noncomputable def snD (b : ℕ) (a : ℕ) (i : ℕ) : ℝ := (if ((320 : ℕ) ≤ i) then (∑ k ∈ Finset.range (snI (0 : ℕ)), (if ((snX ((3 : ℕ) + k)) = i) then (snCD b a ((3 : ℕ) + k)) else (0 : ℝ))) else (0 : ℝ))
theorem snD.raw (b : ℕ) (a : ℕ) (i : ℕ) : ((snD b a i)) = (Numerics.snD_ b a i) := by bridge [snD, Numerics.snD_, nSn.raw, nT.raw, snI.raw, snX.raw, snCD.raw]
noncomputable def snZ (c : ℕ) : ℝ := ((0.15 : ℝ) * ((Real.exp ((0.4 : ℝ) * (Nat.cast c : ℝ))) - (1 : ℝ)))
theorem snZ.raw (c : ℕ) : ((snZ c)) = (Numerics.snZ_ c) := by bridge [snZ, Numerics.snZ_, ]
noncomputable def snR (c : ℕ) : ℝ := (((snZ (c + (1 : ℕ))) - (snZ c)) / (2 : ℝ))
theorem snR.raw (c : ℕ) : ((snR c)) = (Numerics.snR_ c) := by bridge [snR, Numerics.snR_, snZ.raw]
noncomputable def snV (t : ℝ) (c : ℕ) (n : ℕ) : ℝ := (((Real.exp (-(t * ((snZ c) + (snR c))))) * (((t * (snR c)) ^ n) / (Nat.cast (Nat.factorial n) : ℝ))) * (if (n = (22 : ℕ)) then (Real.exp (abs (t * (snR c)))) else (1 : ℝ)))
theorem snV.raw (t : ℝ) (c : ℕ) (n : ℕ) : ((snV t c n)) = (Numerics.snV_ t c n) := by bridge [snV, Numerics.snV_, snZ.raw, snR.raw]
noncomputable def snE (c : ℕ) (n : ℕ) (k : ℕ) : ℝ := (snV (tt (snX k)) c n)
theorem snE.raw (c : ℕ) (n : ℕ) (k : ℕ) : ((snE c n k)) = (Numerics.snE_ c n k) := by bridge [snE, Numerics.snE_, nTm.raw, snX.raw, tt.raw, snV.raw]
noncomputable def snA (b : ℕ) (a : ℕ) (c : ℕ) (n : ℕ) (k : ℕ) : ℝ := (if ((snC b a k) = (0 : ℝ)) then (0 : ℝ) else ((snC b a k) * (if (k < (3 : ℕ)) then (snV (snT b a k) c n) else (snE c n k))))
theorem snA.raw (b : ℕ) (a : ℕ) (c : ℕ) (n : ℕ) (k : ℕ) : ((snA b a c n k)) = (Numerics.snA_ b a c n k) := by bridge [snA, Numerics.snA_, snC.raw, snT.raw, snV.raw, snE.raw]
noncomputable def snU (b : ℕ) (j : ℕ) (a : ℕ) : ℝ := (if ((b = (2 : ℕ)) ∨ (j = (0 : ℕ))) then (bhi (elH (2 : ℕ) j (snD b a))) else (0 : ℝ))
theorem snU.raw (b : ℕ) (j : ℕ) (a : ℕ) : ((snU b j a)) = (Numerics.snU_ b j a) := by bridge [snU, Numerics.snU_, nSn.raw, nT.raw, snD.raw, iH.raw, bmul.raw, rho.raw, dMax.raw, iXi.raw, elR, elH, bhi.raw]
noncomputable def dmW (f : ℕ) (i : ℕ) : ℝ := (if (f < (3 : ℕ)) then ((Numerics.dm f i) * ((Numerics.zl i) ^ (2 : ℕ))) else (Numerics.dm f i))
theorem dmW.raw (f : ℕ) (i : ℕ) : ((dmW f i)) = (Numerics.dmW_ f i) := by bridge [dmW, Numerics.dmW_, ]
noncomputable def dmU (f : ℕ) (a : ℕ) : ℝ := (if (f < (3 : ℕ)) then (snU (2 : ℕ) f a) else (snU (0 : ℕ) (0 : ℕ) a))
theorem dmU.raw (f : ℕ) (a : ℕ) : ((dmU f a)) = (Numerics.dmU_ f a) := by bridge [dmU, Numerics.dmU_, snU.raw]
noncomputable def dmL (f : ℕ) (n : ℕ) (t : ℝ) : ℝ := (∑ i ∈ Finset.range (25 : ℕ), (((dmW f i) * (((Numerics.zl i) - (1 : ℝ)) ^ n)) * (Real.exp (-(t * ((Numerics.zl i) - (1 : ℝ)))))))
theorem dmL.raw (f : ℕ) (n : ℕ) (t : ℝ) : ((dmL f n t)) = (Numerics.dmL_ f n t) := by bridge [dmL, Numerics.dmL_, dmW.raw]
noncomputable def gdM (a : ℕ) : ℝ := (((gdT (a + (1 : ℕ))) + (gdT (a + (2 : ℕ)))) / (2 : ℝ))
theorem gdM.raw (a : ℕ) : ((gdM a)) = (Numerics.gdM_ a) := by bridge [gdM, Numerics.gdM_, gdT.raw]
noncomputable def dmZ (f : ℕ) (a : ℕ) : ℝ := ((dmL f (1 : ℕ) (gdM a)) / (dmL f (0 : ℕ) (gdM a)))
theorem dmZ.raw (f : ℕ) (a : ℕ) : ((dmZ f a)) = (Numerics.dmZ_ f a) := by bridge [dmZ, Numerics.dmZ_, nGd.raw, gdM.raw, dmL.raw]
noncomputable def dmLow (a : ℕ) (t : ℝ) (l : ℝ) : ℝ := (((((gdT a) - t) * ((snU (1 : ℕ) (0 : ℕ) (a + (1 : ℕ))) * (Real.exp ((gdT (a + (1 : ℕ))) * l)))) - ((t - (gdT (a + (1 : ℕ)))) * ((snU (0 : ℕ) (0 : ℕ) a) * (Real.exp ((gdT a) * l))))) / ((gdT (a + (1 : ℕ))) - (gdT a)))
theorem dmLow.raw (a : ℕ) (t : ℝ) (l : ℝ) : ((dmLow a t l)) = (Numerics.dmLow_ a t l) := by bridge [dmLow, Numerics.dmLow_, gdT.raw, snU.raw]
noncomputable abbrev dmOK (a : ℕ) (t : ℝ) (l : ℝ) : Prop := (((dmL (4 : ℕ) (0 : ℕ) t) * (Real.exp (t * l))) ≤ (dmLow a t l))
noncomputable def gdI (t : ℝ) : ℕ := (Numerics.gdI_ t)
theorem gdI.raw (t : ℝ) : ((gdI t)) = (Numerics.gdI_ t) := (rfl)
attribute [irreducible] gdI
noncomputable def dmLo (a : ℕ) (t : ℝ) : ℝ := (if ((a ≤ nGd) ∧ ((gdT (a + (1 : ℕ))) ≤ t)) then (max (dmLow a t (0 : ℝ)) (0 : ℝ)) else (0 : ℝ))
theorem dmLo.raw (a : ℕ) (t : ℝ) : ((dmLo a t)) = (Numerics.dmLo_ a t) := by bridge [dmLo, Numerics.dmLo_, nGd.raw, gdT.raw, dmLow.raw]
noncomputable def tsP (a : ℕ) (c : ℕ) (n : ℕ) : ℝ := (∑ k ∈ Finset.range (snI (0 : ℕ)), ((snCD (3 : ℕ) a ((3 : ℕ) + k)) * (iPol (0 : ℕ) (snX ((3 : ℕ) + k)) c n)))
theorem tsP.raw (a : ℕ) (c : ℕ) (n : ℕ) : ((tsP a c n)) = (Numerics.tsP_ a c n) := by bridge [tsP, Numerics.tsP_, snI.raw, snCD.raw, snX.raw, iPol.raw]
noncomputable def tsG (e : ℕ) (a : ℕ) (x : ℝ) : ℝ := ((Real.exp (x / (2 : ℝ))) * ((Nat.cast e : ℝ) + (((1 : ℝ) - (Nat.cast ((2 : ℕ) * e) : ℝ)) * (Real.exp (-((snS a) * ((Real.exp x) - (1 : ℝ))))))))
theorem tsG.raw (e : ℕ) (a : ℕ) (x : ℝ) : ((tsG e a x)) = (Numerics.tsG_ e a x) := by bridge [tsG, Numerics.tsG_, snS.raw]
noncomputable def tsF (e : ℕ) (a : ℕ) (c : ℕ) (x : ℝ) : ℝ := (if (e < (2 : ℕ)) then (tsG e a (lnX c x)) else (if (c < (32 : ℕ)) then (∑ n ∈ Finset.range (12 : ℕ), ((tsP a c n) * (x ^ n))) else (0 : ℝ)))
theorem tsF.raw (e : ℕ) (a : ℕ) (c : ℕ) (x : ℝ) : ((tsF e a c x)) = (Numerics.tsF_ e a c x) := by bridge [tsF, Numerics.tsF_, lnX.raw, tsG.raw, tsP.raw]
noncomputable def tsV (e : ℕ) (a : ℕ) (c : ℕ) (k : ℕ) : ℝ := (tsF e a c (lnN k))
theorem tsV.raw (e : ℕ) (a : ℕ) (c : ℕ) (k : ℕ) : ((tsV e a c k)) = (Numerics.tsV_ e a c k) := by bridge [tsV, Numerics.tsV_, lnP.raw, lnN.raw, tsF.raw]
noncomputable def tsM (e : ℕ) (a : ℕ) : ℝ := ((10000 : ℝ) * (if (e < (2 : ℕ)) then (Real.exp (snS a)) else (1 : ℝ)))
theorem tsM.raw (e : ℕ) (a : ℕ) : ((tsM e a)) = (Numerics.tsM_ e a) := by bridge [tsM, Numerics.tsM_, snS.raw]
noncomputable def tsDot (e : ℕ) (a : ℕ) (f : ℕ) (b : ℕ) : ℂ := (Complex.mk (lnInt (fun (c : ℕ) (k : ℕ) => ((tsV e a c k) * (tsV f b c k)))) (((0.372 : ℝ) * ((tsM e a) * (tsM f b))) * (ruEps ruQ)))
theorem tsDot.raw (e : ℕ) (a : ℕ) (f : ℕ) (b : ℕ) : ((tsDot e a f b)).re = (Numerics.tsDot_r e a f b) ∧ ((tsDot e a f b)).im = (Numerics.tsDot_i e a f b) := by bridge [tsDot, Numerics.tsDot_r, Numerics.tsDot_i, tsV.raw, lnP.raw, lnW.raw, lnInt, tsM.raw, ruQ.raw, ruEps.raw]
noncomputable def tsN (e : ℕ) (a : ℕ) : ℝ := (Real.sqrt (bhi (tsDot e a e a)))
theorem tsN.raw (e : ℕ) (a : ℕ) : ((tsN e a)) = (Numerics.tsN_ e a) := by bridge [tsN, Numerics.tsN_, tsDot.raw, bhi.raw]
noncomputable def tsR (a : ℕ) : ℝ := (elR (2 : ℕ) (1 : ℕ) (snD (3 : ℕ) a))
theorem tsR.raw (a : ℕ) : ((tsR a)) = (Numerics.tsR_ a) := by bridge [tsR, Numerics.tsR_, nT.raw, snD.raw, rho.raw, dMax.raw, iXi.raw, elR]
noncomputable def tsE (a : ℕ) (e : ℕ) (b : ℕ) : ℂ := ((Complex.ofReal (snS b)) * ((tsDot (2 : ℕ) a e b) + (Complex.mk (0 : ℝ) ((tsR a) * (tsN e b)))))
theorem tsE.raw (a : ℕ) (e : ℕ) (b : ℕ) : ((tsE a e b)).re = (Numerics.tsE_r a e b) ∧ ((tsE a e b)).im = (Numerics.tsE_i a e b) := by bridge [tsE, Numerics.tsE_r, Numerics.tsE_i, snS.raw, tsDot.raw, tsR.raw, tsN.raw]
noncomputable def prLev (i : ℕ) : ℝ := (((tsN (2 : ℕ) ((80 : ℕ) + i)) + (tsR ((80 : ℕ) + i))) ^ (2 : ℕ))
theorem prLev.raw (i : ℕ) : ((prLev i)) = (Numerics.prLev_ i) := by bridge [prLev, Numerics.prLev_, tsN.raw, tsR.raw]
noncomputable def prFull (p : ℕ) (q : ℕ) : ℝ := (min (1 : ℝ) (bhi (tsE p (0 : ℕ) q)))
theorem prFull.raw (p : ℕ) (q : ℕ) : ((prFull p q)) = (Numerics.prFull_ p q) := by bridge [prFull, Numerics.prFull_, tsE.raw, bhi.raw]
noncomputable def prBox (i : ℕ) (j : ℕ) : ℝ := (((Real.exp (-(Numerics.tc i))) * (Real.exp (-(Numerics.tc j)))) * (min (bhi (tsE ((80 : ℕ) + i) (1 : ℕ) ((80 : ℕ) + j))) (((snU (3 : ℕ) (0 : ℕ) ((80 : ℕ) + i)) + (bhi (bneg (tsE ((80 : ℕ) + i) (0 : ℕ) ((80 : ℕ) + j))))) - (dmLo (gdI ((Numerics.tc i) + (Numerics.tc j))) ((Numerics.tc i) + (Numerics.tc j))))))
theorem prBox.raw (i : ℕ) (j : ℕ) : ((prBox i j)) = (Numerics.prBox_ i j) := by bridge [prBox, Numerics.prBox_, tsE.raw, bhi.raw, snU.raw, bneg.raw, gdI.raw, dmLo.raw]
class PriorN : Prop where
 par : (((Numerics.yU - (0.00001 : ℝ)) ≤ (y0 - (0.0000002 : ℝ))) ∧ ((y0 + (0.0000002 : ℝ)) ≤ Numerics.yU) ∧ ((momOne + (0.00002 : ℝ)) ≤ Numerics.momM) ∧ ((0 : ℝ) < (gLow (6 : ℕ) (3 : ℝ))) ∧ ((tvAt (2 : ℕ) (6 : ℕ) (3 : ℝ)) ≤ Numerics.momH))
 grid : (((Real.exp (12.4 : ℝ)) ≤ (snZ (36 : ℕ))) ∧ (∀ k : ℕ, k < (snI (0 : ℕ)) → ((320 : ℕ) ≤ (snX ((3 : ℕ) + k)))) ∧ ((gdT (1 : ℕ)) = (0 : ℝ)) ∧ (∀ a : ℕ, a < (nGd + (1 : ℕ)) → ((gdT a) < (gdT (a + (1 : ℕ))))))
 stencil : (∀ c : ℕ, c < (36 : ℕ) → (∀ b : ℕ, b < (4 : ℕ) → (∀ a : ℕ, a < (snN b) → (((∑ n ∈ Finset.range (22 : ℕ), (abs (∑ k ∈ Finset.range nTm, (snA b a c n k)))) + (∑ k ∈ Finset.range nTm, (abs (snA b a c (22 : ℕ) k)))) ≤ ((2 : ℝ) * (∑ k ∈ Finset.range nTm, (snA b a c (0 : ℕ) k)))))))
 up : (∀ f : ℕ, f < (4 : ℕ) → (((dmU f (nGd + (1 : ℕ))) ≤ (dmW f (0 : ℕ))) ∧ (∀ a : ℕ, a < nGd → (((0 : ℝ) < (dmL f (0 : ℕ) (gdM a))) ∧ (∀ e : ℕ, e < (2 : ℕ) → (((dmU f ((a + (1 : ℕ)) + e)) * (Real.exp ((gdT ((a + (1 : ℕ)) + e)) * (dmZ f a)))) ≤ ((dmL f (0 : ℕ) (gdM a)) * (Real.exp ((gdM a) * (dmZ f a))))))))))
 low : (((Numerics.dm (4 : ℕ) (0 : ℕ)) = (0 : ℝ)) ∧ (∀ a : ℕ, a < nGd → (∀ e : ℕ, e < (2 : ℕ) → (dmOK a (gdT ((a + (1 : ℕ)) + e)) (dmZ (3 : ℕ) a)))) ∧ (dmOK nGd (gdT (nGd + (1 : ℕ))) ((Numerics.zl (1 : ℕ)) - (1 : ℝ))) ∧ ((dmLow nGd (gdT (nGd + (1 : ℕ))) ((Numerics.zl (1 : ℕ)) - (1 : ℝ))) ≤ (dmLow nGd ((gdT (nGd + (1 : ℕ))) + (1 : ℝ)) ((Numerics.zl (1 : ℕ)) - (1 : ℝ)))))
 tests : (∀ a : ℕ, a < ((81 : ℕ) + Numerics.nC) → (∀ c : ℕ, c < (32 : ℕ) → ((∑ n ∈ Finset.range (12 : ℕ), ((abs (tsP a c n)) * ((3 : ℝ) ^ n))) ≤ (10000 : ℝ))))
 one : ((∀ i : ℕ, i < Numerics.nC → ((prLev i) ≤ (Real.exp (Numerics.levD i)))) ∧ (∀ p : ℕ, p < (80 : ℕ) → (∀ q : ℕ, q < (80 : ℕ) → ((prFull p q) ≤ (Numerics.fullD p q)))) ∧ (∀ i : ℕ, i < (Numerics.nC + (1 : ℕ)) → (∀ j : ℕ, j < (Numerics.nC + (1 : ℕ)) → ((prBox i j) ≤ (((Numerics.tc j) ^ (2 : ℕ)) * (Real.exp (Numerics.boxD i j)))))))
theorem PriorN.ok (h : PriorN.Facts) : PriorN where
 par := by refine Eq.mpr ?_ h.1; /-> ⊢ (Numerics.yU - 1e-5 ≤ y0 - 2e-7 ∧ y0 + 2e-7 ≤ Numerics.yU ∧ momOne + 2e-5 ≤ Numerics.momM ∧ 0 < gLow 6 3 ∧ tvAt 2 6 3 ≤ Numerics.momH) = (Numerics.yU - 1e-5 ≤ Numerics.y0_ - 2e-7 ∧ Numerics.y0_ + 2e-7 ≤ Numerics.yU ∧ Numerics.momOne_ + 2e-5 ≤ Numerics.momM ∧ 0 < Numerics.gLow_ 6 3 ∧ Numerics.tvAt_ 2 6 3 ≤ Numerics.momH) -/ bridge [y0.raw, momOne.raw, gLow.raw, tvAt.raw]
 grid := by refine Eq.mpr ?_ h.2.1; /-> ⊢ (exp 12.4 ≤ snZ 36 ∧ (∀ k < snI 0, 320 ≤ snX (3 + k)) ∧ gdT 1 = 0 ∧ ∀ a < nGd + 1, gdT a < gdT (a + 1)) = (exp 12.4 ≤ Numerics.snZ_ 36 ∧ (∀ k_30PriorN < Numerics.snI_ 0, 320 ≤ Numerics.snX_ (3 + k_30PriorN)) ∧ Numerics.gdT_ 1 = 0 ∧ ∀ a_31PriorN < Numerics.nGd_ + 1, Numerics.gdT_ a_31PriorN < Numerics.gdT_ (a_31PriorN + 1)) -/ bridge [snZ.raw, snI.raw, snX.raw, gdT.raw, nGd.raw]
 stencil := by refine Eq.mpr ?_ h.2.2.1; bridge [snN.raw, nTm.raw, snA.raw]
 up := by refine Eq.mpr ?_ h.2.2.2.1; bridge [nGd.raw, dmU.raw, dmW.raw, gdM.raw, dmL.raw, gdT.raw, dmZ.raw]
 low := by refine Eq.mpr ?_ h.2.2.2.2.1; bridge [nGd.raw, gdT.raw, dmZ.raw, dmL.raw, dmLow.raw, Numerics.A0_69PriorN, Numerics.A0_70PriorN, dmOK, Numerics.A0_73PriorN, Numerics.A0_74PriorN]
 tests := by refine Eq.mpr ?_ h.2.2.2.2.2.1; /-> ⊢ (∀ a < 81 + Numerics.nC, ∀ c < 32, ∑ n ∈ range 12, |tsP a c n| * 3 ^ n ≤ 10000) = ∀ a_119PriorN < 81 + Numerics.nC, ∀ c_120PriorN < 32, ∑ n_121PriorN ∈ range 12, |Numerics.tsP_ a_119PriorN c_120PriorN n_121PriorN| * 3 ^ n_121PriorN ≤ 10000 -/ bridge [tsP.raw]
 one := by refine Eq.mpr ?_ h.2.2.2.2.2.2.1; bridge [prLev.raw, prFull.raw, prBox.raw]
end

section -- UpperN
class UpperN : Prop where
 bound : ((((20 : ℝ) - piC) + ((gapC (3 : ℕ)) / (0.6175 : ℝ))) ≤ ((((29132660485996 : ℝ) * ((10 : ℝ) ^ (10 : ℕ))) + (7252993675 : ℝ)) / ((10 : ℝ) ^ (23 : ℕ))))
theorem UpperN.ok (h : UpperN.Facts) : UpperN where
 bound := by refine Eq.mpr ?_ h.1; /-> ⊢ (20 - piC + gapC 3 / 0.6175 ≤ (29132660485996 * 10 ^ 10 + 7252993675) / 10 ^ 23) = (20 - Numerics.piC_ + Numerics.gapC_ 3 / 0.6175 ≤ (29132660485996 * 10 ^ 10 + 7252993675) / 10 ^ 23) -/ bridge [piC.raw, gapC.raw]

-- Left out here: 1289 repetitive declarations (meas_rec, keep, keep_nil, …, stage_one).
open Numerics (zl dm tc tq nC)
variable {a b c e f i j n : ℕ} {s t u l z Δ : ℝ} {ν : PM Sv} {F : Sv} {y : Par}

theorem exp_taylor (x : ℝ) (n) : |exp x - ∑ m ∈ range n, x ^ m / m.factorial| ≤ |x| ^ n / n.factorial * exp |x| :=
  ((hasSum_nat_add_iff' n).2 (hasSum_exp x)).norm_le_of_bounded ((hasSum_exp |x|).mul_left _) fun m => by
    simp; grw [← Nat.le_of_dvd (by positivity) (m.factorial_mul_factorial_dvd_factorial_add n)]; fld [Nat.cast_mul]
theorem snV_le (p : snZ c ≤ z) (q : z < snZ (c + 1)) : ∃ u : ℝ, |u| ≤ 1 ∧ ∀ t, |exp (-(t * z)) - ∑ n ∈ range 22, snV t c n * u ^ n| ≤ |snV t c 22| := by
  have := p.trans_lt q; obtain ⟨u, rfl⟩ : ∃ u, z = snZ c + snR c - snR c * u := ⟨(snZ c + snR c - z) / snR c, by have : 0 < snR c := (by nice); /-> ⊢ z = snZ c + snR c - snR c * ((snZ c + snR c - z) / snR c) -/ field⟩
  --> this : snZ c < snZ (c + 1)
  --> ⊢ ∃ u_1, |u_1| ≤ 1 ∧ ∀ (t : ℝ), |exp (-(t * (snZ c + snR c - snR c * u))) - ∑ n ∈ range 22, snV t c n * u_1 ^ n| ≤ |snV t c 22|
  have l : |u| ≤ 1 := by unfold snR at *; /-> p : snZ c ≤ snZ c + (snZ (c + 1) - snZ c) / 2 - (snZ (c + 1) - snZ c) / 2 * u;  q : snZ c + (snZ (c + 1) - snZ c) / 2 - (snZ (c + 1) - snZ c) / 2 * u < snZ (c + 1) -/ exact abs_le.2 ⟨by nlinarith, by nlinarith⟩
  refine ⟨u, l, fun t => ((le_refl ‖exp (-(t * (snZ c + snR c)))‖).nmul (exp_taylor (t * snR c * u) 22) |>.neq ?_).trans ?_⟩
  --> t : ℝ
  --> ⊢ … - ∑ n ∈ range 22, snV t c n * u ^ n = exp (-(t * (snZ c + snR c))) * (exp (t * snR c * u) - ∑ m ∈ range 22, (t * snR c * u) ^ m / ↑m.factorial)
  · rw [mul_sub (exp _), ← Real.exp_add]; congr 1; ring_nf; pw n; /-> n : ℕ;  hn : n < 22  ⊢ snV t c n * u ^ n = exp (-(t * (snZ c + snR c))) * ((t * snR c * u) ^ n / ↑n.factorial) -/ fld [snV, hn.ne, if_false, mul_pow]
  --> t : ℝ
  --> ⊢ ‖exp (-(t * (snZ c + snR c)))‖ * (|t * snR c * u| ^ 22 / ↑(Nat.factorial 22) * exp |t * snR c * u|) ≤ |snV t c 22|
  grw [abs_mul _ u, l, l]; /-> ⊢ ‖exp (-(t * (snZ c + snR c)))‖ * ((|t * snR c| * 1) ^ 22 / ↑(Nat.factorial 22) * exp (|t * snR c| * 1)) ≤ |snV t c 22| -/ simp [snV, abs_div, mul_assoc]
theorem Ball.mid [ColOK] [H : VertN] (p : 0 ≤ s) : Ball lnB (2 * exp s) fun d => exp (-(s * (exp (lnX c (lnB.X d)) - 1))) := by
  have A := (Ball.X (B := lnB)).hMul (.nn (c := lnH c / 2)) |>.expm1.mono (N := 1) (by grw [show lnB.ρ ≤ 3 from H.fine.2.2, lnH_mem.2, Point.le_T6] <;> norm_num [Point.T6, Point.T5, Point.T3])
  --> A : Ball lnB 1 fun d => exp (lnB.X d * (lnH c / 2)) - 1
  refine (((Ball.nn (c := s * exp (lnX c 0))).hMul A).neg.exp (s - s * exp (lnX c 0))).congr ?_ fun d => ?_
  --> ⊢ exp (s - s * exp (lnX c 0)) * (exp (s * exp (lnX c 0) * 1) + 1e-9) ≤ 2 * exp s
  · grw [show (1e-9 : ℝ) ≤ 1 by norm_num, mul_add, ← Real.exp_add]; simp [two_mul]; /-> ⊢ 0 ≤ s * exp (lnX c 0) -/ nice
  --> d : (rul ruQ).Dom
  --> ⊢ … = exp (s - s * exp (lnX c 0) + -(s * exp (lnX c 0) * (exp (lnB.X d * (lnH c / 2)) - 1)))
  rw [show lnX c (lnB.X d) = lnX c 0 + lnB.X d * (lnH c / 2) by fld [lnX], Real.exp_add]; congr 1; /-> ⊢ -(s * (exp (lnX c 0) * exp (lnB.X d * (lnH c / 2)) - 1)) = s - s * exp (lnX c 0) + … -/ ring

def dec (t : ℝ) (F : Sv) := exp (-(t * (F.Z - 1)))
def sten (b a : ℕ) (F : Sv) := ∑ i ∈ range nT, snD b a i * dec (tt i) F
theorem dec_chord (μ : SM Sv) [Pos μ] (w : Sv → ℝ) (l) (p : s ≤ t) (q : t ≤ u) (_ : autoParam (∀ F, 0 ≤ w F) cfc_id._auto_1) (_ : autoParam (Nice w) cfc_id._auto_1) :
    (u - s) * (μ (fun F => w F * dec t F) * exp (t * l)) ≤ (u - t) * (μ (fun F => w F * dec s F) * exp (s * l)) + (t - s) * (μ (fun F => w F * dec u F) * exp (u * l)) := by
  pw F; have A (s) := exp_tangent (-(t * (F.Z - 1)) + t * l) (-(s * (F.Z - 1)) + s * l); simp only [Real.exp_add] at A
  --> F : Sv
  --> A : ∀ (s : ℝ), exp (-(t * (PM.Z F - 1))) * exp (t * l) * (1 + (-(s * (PM.Z F - 1)) + s * l) - (-(t * (PM.Z F - 1)) + t * l)) ≤ exp (-(s * (PM.Z F - 1))) * exp (s * l)
  --> ⊢ (u - s) * (w F * dec t F * exp (t * l)) ≤ (u - t) * (w F * dec s F * exp (s * l)) + (t - s) * (w F * dec u F * exp (u * l))
  lcf [dec] mul_le_mul_of_nonneg_left (A s) (a := (u - t) * w F) (by nice) + mul_le_mul_of_nonneg_left (A u) (a := (t - s) * w F) (by nice)
theorem LapLe.of {w m} (h : ∀ t, 0 ≤ t → ν (fun F => w F * dec t F) ≤ ∑ i ∈ range 25, m i * exp (-(t * (zl i - 1)))) : LapLe ν w m := fun t p => by
  --> ⊢ (↑↑ν fun F => w F * exp (-(t * PM.Z F))) ≤ ∑ i ∈ range 25, m i * exp (-(t * zl i))
  convert! mul_le_mul_of_nonneg_right (h t p) (-t).exp_pos.le using 1 <;> pw F <;> simp only [dec, mul_assoc, ← Real.exp_add] <;> ring_nf
def tsX (e a : ℕ) : List Pt → ℝ := if e < 2 then chr (tsG e a ·.l) else comb (snD 3 a) (ik · 10)
protected theorem Tmp.tsX : Tmp₁ (tsX e a) := by unfold tsX; /-> ⊢ Tmp (fun l => l) (if e < 2 then chr fun x => tsG e a x.l else comb (snD 3 a) fun x => ik x 10) -/ split <;> nice
theorem tsX.nice : Nice (tsX e a [·]) := by have := (@Tmp.tsX a e).temp.nice 1; /-> this : Nice fun v => tsX e a (List.ofFn v) -/ exact NiceTac.nice.nice this (g := fun x _ => x) (by nice)
theorem ip_one {f g} (_ : autoParam (Tmp₁ f) cfc_id._auto_1) (_ : autoParam (Tmp₁ g) cfc_id._auto_1) : ip 1 f g = dl fun x => f [x] * g [x] := iid_one _
theorem comb_one (x) : comb (snD b a) (fN ν) [x] = √x.v * ν fun F => sten b a F * F.S x := by simp only [comb, fN, fS, sten]; pw F i; simp [dec]; /-> F : ℕ;  hF : F < nT;  i : Sv  ⊢ snD b a F * (exp (-(tt F * (PM.Z i - 1))) * (√x.v * PM.S i x)) = √x.v * (snD b a F * exp (-(tt F * (PM.Z i - 1))) * PM.S i x) -/ ring

variable [H : PriorN]
theorem sum_snD (g : ℕ → ℝ) : ∑ i ∈ range nT, snD b a i * g i = ∑ k ∈ range (snI 0), snCD b a (3 + k) * g (snX (3 + k)) := by
  simp only [snD]; pw (k : range (snI 0)); rw [sum_eq_single_of_mem (snX (3 + k)) (mem_range.2 (Nat.mod_lt _ (by decide))) fun _ _ h => by simp [h.symm]]; /-> k : ℕ;  hk : k < snI 0  ⊢ (if 320 ≤ snX (3 + k) then if snX (3 + k) = snX (3 + k) then snCD b a (3 + k) else 0 else 0) * g (snX (3 + k)) = snCD b a (3 + k) * g (snX (3 + k)) -/ simp [H.grid.2.1 k hk]
theorem le_sten (b) (l : a < snN b) (o : autoParam (b < 4) Nat.dfold._auto_1) : (if b = 2 then F.Z ^ 2 else if b = 1 then -1 else 1) * dec (snAt b a) F ≤ sten b a F := by
  have ⟨c, m, p, q⟩ := exists_cell snZ (x := F.Z - 1) (n := 36) (by simp [snZ]; nice) (by linarith [H.grid.1, PM.Z.le F, Λ_eq])
  --> c : ℕ;  m : c < 36;  p : snZ c ≤ PM.Z F - 1;  q : PM.Z F - 1 < snZ (c + 1)
  have ⟨u, v, w⟩ := snV_le p q
  --> u : ℝ;  v : |u| ≤ 1
  --> w : ∀ (t : ℝ), |exp (-(t * (PM.Z F - 1))) - ∑ n ∈ range 22, snV t c n * u ^ n| ≤ |snV t c 22|
  have e (n k) : snA b a c n k = snC b a k * snV (snT b a k) c n := by unfold snA snT snE; /-> ⊢ (if snC b a k = 0 then 0 else snC b a k * if k < 3 then snV (if k < 3 then snAt b a + (↑k - 1) * snEta a else tt (snX k)) c n else snV (tt (snX k)) c n) = snC b a k * snV (if k < 3 then snAt b a + (↑k - 1) * snEta a else tt (snX k)) c n -/ split_ifs <;> simp [*]
  have A := (abs_le.1 (norm_sum_le_of_le (range nTm) fun k _ => (le_refl ‖snC b a k‖).nmul (w (snT b a k)))).1
  --> A : -∑ b_1 ∈ range nTm, ‖snC b a b_1‖ * |snV (snT b a b_1) c 22| ≤ ∑ b_1 ∈ range nTm, snC b a b_1 * (exp (-(snT b a b_1 * (PM.Z F - 1))) - ∑ n ∈ range 22, snV (snT b a b_1) c n * u ^ n)
  have B := (abs_le.1 (norm_sum_le_of_le (range 21) fun n _ => (le_refl ‖∑ k ∈ range nTm, snA b a c (n + 1) k‖).nmul (show ‖u ^ (n + 1)‖ ≤ 1 by simp; nice))).1
  --> B : -∑ b_1 ∈ range 21, ‖∑ k ∈ range nTm, snA b a c (b_1 + 1) k‖ * 1 ≤ ∑ b_1 ∈ range 21, (∑ k ∈ range nTm, snA b a c (b_1 + 1) k) * u ^ (b_1 + 1)
  have : 0 ≤ ∑ k ∈ range nTm, snC b a k * dec (snT b a k) F := by
    have C := H.stencil c m b o a l
    --> C : ∑ n ∈ range 22, |∑ k ∈ range nTm, snA b a c n k| + ∑ k ∈ range nTm, |snA b a c 22 k| ≤ 2 * ∑ k ∈ range nTm, snA b a c 0 k
    simp only [mul_sub (snC ..), sum_sub_distrib, mul_sum, ← mul_assoc, ← e, Real.norm_eq_abs, ← abs_mul, mul_one] at A B
    --> A : -∑ x ∈ range nTm, |snA b a c 22 x| ≤ ∑ x ∈ range nTm, snC b a x * exp (-(snT b a x * (PM.Z F - 1))) - ∑ x ∈ range nTm, ∑ x_1 ∈ range 22, snA b a c x_1 x * u ^ x_1
    --> B : -∑ x ∈ range 21, |∑ k ∈ range nTm, snA b a c (x + 1) k| ≤ …
    rw [sum_comm] at A; rw [sum_range_succ' _ 21] at A C; simp only [← sum_mul] at A; unfold dec; /-> C : ∑ k ∈ range 21, |∑ k_1 ∈ range nTm, snA b a c (k + 1) k_1| + |∑ k ∈ range nTm, snA b a c 0 k| + ∑ k ∈ range nTm, |snA b a c 22 k| ≤ 2 * ∑ k ∈ range nTm, snA b a c 0 k;  A : -∑ x ∈ range nTm, |snA b a c 22 x| ≤ … - (∑ x ∈ range 21, (∑ i ∈ range nTm, snA b a c (x + 1) i) * u ^ (x + 1) + (∑ i ∈ range nTm, snA b a c 0 i) * u ^ 0)  ⊢ 0 ≤ ∑ k ∈ range nTm, snC b a k * exp (-(snT b a k * (PM.Z F - 1))) -/ lc A + B + C + le_abs_self (∑ k ∈ range nTm, snA b a c 0 k)
  rw [nTm, sum_range_add] at this; rw [sten, sum_snD]; obtain rfl | h := eq_or_ne b 2; swap
  --> this : 0 ≤ ∑ x ∈ range 3, snC b a x * dec (snT b a x) F + ∑ x ∈ range (snI 0), snC b a (3 + x) * dec (snT b a (3 + x)) F
  --> h : b ≠ 2  ⊢ … ≤ ∑ k ∈ range (snI 0), snCD b a (3 + k) * dec (tt (snX (3 + k))) F
  · simp [sum_range_succ, snC, snT, h] at this ⊢; /-> this : 0 ≤ (if b = 1 then dec (snAt b a) F else -dec (snAt b a) F) + ∑ x ∈ range (snI 0), snCD b a (3 + x) * dec (tt (snX (3 + x))) F  ⊢ (if b = 1 then -dec (snAt b a) F else dec (snAt b a) F) ≤ … -/ split_ifs at * <;> linarith
  --> l : a < snN 2;  o : 2 < 4;  e : ∀ (n k : ℕ), snA 2 a c n k = snC 2 a k * snV (snT 2 a k) c n
  --> A : -∑ b ∈ range nTm, ‖snC 2 a b‖ * |snV (snT 2 a b) c 22| ≤ ∑ b ∈ range nTm, snC 2 a b * (exp (-(snT 2 a b * (PM.Z F - 1))) - ∑ n ∈ range 22, snV (snT 2 a b) c n * u ^ n)
  --> B : -∑ b ∈ range 21, ‖∑ k ∈ range nTm, snA 2 a c (b + 1) k‖ * 1 ≤ ∑ b ∈ range 21, (∑ k ∈ range nTm, snA 2 a c (b + 1) k) * u ^ (b + 1)
  --> this : 0 ≤ ∑ x ∈ range 3, snC 2 a x * dec (snT 2 a x) F + ∑ x ∈ range (snI 0), snC 2 a (3 + x) * dec (snT 2 a (3 + x)) F
  --> ⊢ (if 2 = 2 then PM.Z F ^ 2 else if 2 = 1 then -1 else 1) * dec (snAt 2 a) F ≤ ∑ k ∈ range (snI 0), snCD 2 a (3 + k) * dec (tt (snX (3 + k))) F
  have C := sum_le_hasSum (range 2) (by simp only [pow_mul]; nice) (snEta a * F.Z).hasSum_cosh
  --> C : ∑ i ∈ range 2, (snEta a * PM.Z F) ^ (2 * i) / ↑(2 * i).factorial ≤ Real.cosh (snEta a * PM.Z F)
  have D (s t) : dec (t + s) F = dec t F * exp s / exp (s * F.Z) := by simp only [dec, ← Real.exp_add, ← Real.exp_sub]; /-> ⊢ exp (-((t + s) * (PM.Z F - 1))) = exp (-(t * (PM.Z F - 1)) + s - s * PM.Z F) -/ ring_nf
  have _ : 0 < snEta a := by nice
  norm_num [sum_range_succ, snC, snT, D, Real.cosh_eq, Real.exp_neg] at this C ⊢; lcf this + mul_le_mul_of_nonneg_left C (a := 2 * dec (snAt 2 a) F / snEta a ^ 2) (by nice)
theorem gd_cell (p : 0 ≤ t) : gdT (nGd + 1) ≤ t ∨ ∃ a < nGd, gdT (a + 1) ≤ t ∧ t < gdT (a + 2) := (le_or_gt ..).imp_right (exists_cell (gdT <| · + 1) (H.grid.2.2.1.trans_le p))
theorem dec_le (l : a < 81 + nC) : dec (snS a) F ≤ sten 3 a F := by grw [← le_sten 3 l]; simp [dec, snAt]; gcongr; /-> ⊢ min (snS a) 12 ≤ snS a -/ simp

variable [K : AllOK]
theorem tsDot.enc (e f) (p : a < 81 + nC) (q : b < 81 + nC) : Enc (tsDot e a f b) (ip 1 (tsX e a) (tsX f b)) := by
  have A (e a) {c u x} (h : OnCell c u x) : tsX e a [x] = tsF e a c u := by
    have ⟨o, h⟩ := h; unfold tsX tsF; split; /-> o : x.l = lnX c u;  h : if c < 32 then inCell c x ∧ loc c x = u else L0 < x.l;  h✝ : e < 2  ⊢ chr (fun x => tsG e a x.l) [x] = tsG e a (lnX c u) -/ simp [o]
    --> o : x.l = lnX c u;  h : if c < 32 then inCell c x ∧ loc c x = u else L0 < x.l;  h✝ : ¬e < 2
    --> ⊢ comb (snD 3 a) (fun x => ik x 10) [x] = if c < 32 then ∑ n ∈ range 12, tsP a c n * u ^ n else 0
    split_ifs at * with l; swap; /-> l : ¬c < 32;  h : L0 < x.l  ⊢ comb (snD 3 a) (fun x => ik x 10) [x] = 0 -/ simp [comb, ik, vK_out (.head _) (.inl h)]
    --> l : c < 32;  h : inCell c x ∧ loc c x = u
    --> ⊢ comb (snD 3 a) (fun x => ik x 10) [x] = ∑ n ∈ range 12, tsP a c n * u ^ n
    simp only [comb, sum_snD, tsP, ← h.2]; pw k; rw [show ik _ 10 [x] = _ from vK_one (b := 0) l h.1]; simp [iPol, gB1, iSc]; pw n r; /-> k : ℕ;  hk : k < snI 0;  n : ℕ;  hn : n < 12;  r : ℕ;  hr : r < bS 0 0 1  ⊢ snCD 3 a (3 + k) * (iR (snX (3 + k)) 10 1 r / √(tt (snX (3 + k))) * gP1 0 c n r * loc c x ^ n) = snCD 3 a (3 + k) * (iR (snX (3 + k)) 10 1 r * gP1 0 c n r / √(tt (snX (3 + k)))) * loc c x ^ n -/ ring
  have B (e) {a c} (p : a < 81 + nC) (l : c < 33) : Ball lnB (tsM e a) fun d => tsF e a c (lnB.X d) := by
    unfold tsM tsF; split_ifs with o m; rotate_left
    --> o : ¬e < 2;  m : c < 32  ⊢ Ball lnB (10000 * 1) fun d => ∑ n ∈ range 12, tsP a c n * lnB.X d ^ n
    · exact (Ball.sum fun n _ => Ball.const.hMul (.pow n)).mono (by grw [show lnB.ρ ≤ 3 from K.fine.2.2, H.tests a p c m, mul_one]; /-> p✝ : a✝¹ < 81 + nC;  n : ℕ;  a✝ : n ∈ range 12  ⊢ 0 ≤ lnB.ρ -/ exact zero_le_one.trans lnB.ok.1)
    --> o : ¬e < 2;  m : ¬c < 32  ⊢ Ball lnB (10000 * 1) fun d => 0
    · exact Ball.const.mono (by simp)
    --> o : e < 2  ⊢ Ball lnB (10000 * exp (snS a)) fun d => tsG e a (lnX c (lnB.X d))
    refine (((Ball.cell (c := c)).hDiv (c := 2) |>.exp (c * hc / 2)).hMul (Ball.const.hAdd (Ball.const.hMul (.mid (c := c) (s := snS a) (by nice))))).congr ?_ fun d => by rw [tsG, ← add_div]; /-> d : (rul ruQ).Dom  ⊢ exp (lnX c (lnB.X d) / 2) * (↑e + (1 - ↑(2 * e)) * exp (-(snS a * (exp (lnX c (lnB.X d)) - 1)))) = exp ((↑c * hc + (lnB.X d + 1) / 2 * lnH c) / 2) * (?m.370 + ?m.381 * exp (-(snS a * (exp (lnX c (lnB.X d)) - 1)))) -/ rfl
    --> ⊢ exp (↑c * hc / 2) * (exp (0.8 / |2|) + 1e-9) * (|↑e| + |1 - ↑(2 * e)| * (2 * exp (snS a))) ≤ 10000 * exp (snS a)
    grw [exp_le_pow 7 (by grw [l, hc_mem.2]; norm_num), exp_le_pow 1]; have : 1 ≤ exp (snS a) := (by nice); /-> ⊢ 2.72 ^ 7 * (2.72 ^ 1 + 1e-9) * (|↑e| + |1 - ↑(2 * e)| * (2 * exp (snS a))) ≤ 10000 * exp (snS a) -/ interval_cases e <;> norm_num <;> linarith
  rw [ip_one]; /-> ⊢ Enc (tsDot e a f b) (↑dl fun x => tsX e a [x] * tsX f b [x]) -/ exact ln_quad (G := fun c u => tsF e a c u * tsF f b c u) (fun _ _ _ h => by rw [A _ _ h, A _ _ h]) (fun c l => (B e p l).hMul (B f q l))
theorem nrm_tsX (e) (p : a < 81 + nC) : nrm 1 (tsX e a) ≤ tsN e a := Real.sqrt_le_sqrt (tsDot.enc e e p p).le

namespace Reg
variable (R : Reg 2 ν Δ 1)
include R
theorem le_snU (b j) (o : autoParam (j < 8 ∧ (b = 2 ∨ j = 0)) Nat.dfold._auto_1) : ν (fun F => sten b a F * (F.H - 1) ^ j) ≤ snU b j a := by
  grw [snU, if_pos o.2, ← (R.enc _).le]; unfold sten hS; pw F i; /-> F : Sv;  i : ℕ;  hi : i < nT  ⊢ snD b a i * dec (tt i) F * (PM.H F - 1) ^ j ≤ snD b a i * (exp (-(tt i * (PM.Z F - 1))) * (PM.H F - 1) ^ j) -/ fld [dec]
theorem lap_le (l : f < 4) : LapLe ν (fun F => if f < 3 then (F.H - 1) ^ f * F.Z ^ 2 else 1) (dmW f) := .of fun t p => by
  --> ⊢ (↑↑ν fun F => (if f < 3 then (PM.H F - 1) ^ f * PM.Z F ^ 2 else 1) * dec t F) ≤ ∑ i ∈ range 25, dmW f i * exp (-(t * (zl i - 1)))
  set w := fun F : Sv => if f < 3 then (F.H - 1) ^ f * F.Z ^ 2 else 1
  have A (a) (l : autoParam (a < nGd + 2) Nat.dfold._auto_1) : ν (fun F => w F * dec (gdT a) F) ≤ dmU f a := by
    unfold dmU w; split; grw [← R.le_snU 2 f]; pw F; grw [← le_sten 2 l]; simp [snAt]; /-> h✝ : f < 3;  F : Sv  ⊢ (PM.H F - 1) ^ f * PM.Z F ^ 2 * dec (gdT a) F ≤ PM.Z F ^ 2 * dec (gdT a) F * (PM.H F - 1) ^ f -/ fld
    --> h✝ : ¬f < 3  ⊢ (↑↑ν fun F => 1 * dec (gdT a) F) ≤ snU 0 0 a
    grw [← R.le_snU 0 0]; pw F; /-> F : Sv  ⊢ 1 * dec (gdT a) F ≤ sten 0 a F * (PM.H F - 1) ^ 0 -/ simpa [snAt] using le_sten 0 l
  have ⟨T, h⟩ := H.up f l; suffices ν (fun F => w F * dec t F) ≤ dmL f 0 t by simpa only [dmL, pow_zero, mul_one]
  --> T : dmU f (nGd + 1) ≤ dmW f 0
  --> h : ∀ a < nGd, 0 < dmL f 0 (gdM a) ∧ ∀ e < 2, dmU f (a + 1 + e) * exp (gdT (a + 1 + e) * dmZ f a) ≤ dmL f 0 (gdM a) * exp (gdM a * dmZ f a)
  obtain p | ⟨a, o, p, q⟩ := gd_cell p
  --> p : gdT (nGd + 1) ≤ t
  · grw [dmL, ← single_le_sum (a := 0) (by nice) (by simp), ← T, ← A _]; simp [zl]; unfold dec; pw F; /-> F : Sv  ⊢ w F * exp (-(t * (PM.Z F - 1))) ≤ w F * exp (-(gdT (nGd + 1) * (PM.Z F - 1))) -/ gcongr
  --> a : ℕ;  o : a < nGd;  p : gdT (a + 1) ≤ t;  q : t < gdT (a + 2)
  have ⟨_, h⟩ := h a o; have C := dec_chord ν.sm w (dmZ f a) p q.le
  --> left✝ : 0 < dmL f 0 (gdM a)
  --> h : ∀ e < 2, dmU f (a + 1 + e) * exp (gdT (a + 1 + e) * dmZ f a) ≤ dmL f 0 (gdM a) * exp (gdM a * dmZ f a)
  --> C : (gdT (a + 2) - gdT (a + 1)) * ((↑↑ν fun F => w F * dec t F) * exp (t * dmZ f a)) ≤ (gdT (a + 2) - t) * ((↑↑ν fun F => w F * dec (gdT (a + 1)) F) * exp (gdT (a + 1) * dmZ f a)) + (t - gdT (a + 1)) * ((↑↑ν fun F => w F * dec (gdT (a + 2)) F) * exp (gdT (a + 2) * dmZ f a))
  grw [A (a + 1), A (a + 2), h 0 two_pos, h 1 one_lt_two, ← add_mul, sub_add_sub_cancel, mul_le_mul_iff_right₀ (by linarith)] at C
  --> C : (↑↑ν fun F => w F * dec t F) * exp (t * dmZ f a) ≤ dmL f 0 (gdM a) * exp (gdM a * dmZ f a)
  refine le_of_mul_le_mul_right (C.trans ?_) (by nice)
  --> ⊢ dmL f 0 (gdM a) * exp (gdM a * dmZ f a) ≤ dmL f 0 t * exp (t * dmZ f a)
  trans (dmL f 0 (gdM a) * (1 + (t - gdM a) * dmZ f a) - (t - gdM a) * dmL f 1 (gdM a)) * exp (gdM a * dmZ f a); /-> ⊢ … ≤ (dmL f 0 (gdM a) * (1 + (t - gdM a) * dmZ f a) - (t - gdM a) * dmL f 1 (gdM a)) * exp (gdM a * dmZ f a) -/ fld [dmZ]
  --> ⊢ (dmL f 0 (gdM a) * (1 + (t - gdM a) * dmZ f a) - (t - gdM a) * dmL f 1 (gdM a)) * exp (gdM a * dmZ f a) ≤ dmL f 0 t * exp (t * dmZ f a)
  unfold dmL; pw i; /-> i : ℕ;  hi : i < 25  ⊢ (dmW f i * (zl i - 1) ^ 0 * exp (-(gdM a * (zl i - 1))) * (1 + (t - gdM a) * dmZ f a) - (t - gdM a) * (dmW f i * (zl i - 1) ^ 1 * exp (-(gdM a * (zl i - 1))))) * exp (gdM a * dmZ f a) ≤ dmW f i * (zl i - 1) ^ 0 * exp (-(t * (zl i - 1))) * exp (t * dmZ f a) -/ lcf [Real.exp_add] mul_le_mul_of_nonneg_left (a := dmW f i) (exp_tangent (-(gdM a * (zl i - 1)) + gdM a * dmZ f a) (-(t * (zl i - 1)) + t * dmZ f a)) (by nice)
theorem dmLow_le (o : a ≤ nGd) (p : gdT (a + 1) ≤ t) : dmLow a t l ≤ ν (dec t) * exp (t * l) := by
  have A (b a) (l : autoParam (a < nGd + 2 ∧ b < 2) Nat.dfold._auto_1) : (if b = 1 then -1 else 1) * ν (dec (gdT a)) ≤ snU b 0 a := by
    have : b < 3 := (by omega); grw [← R.le_snU b 0]; pw F; grw [← le_sten b (by simpa [snN, this] using! l.1)]; /-> F : Sv  ⊢ (if b = 1 then -1 else 1) * dec (gdT a) F ≤ (if b = 2 then PM.Z F ^ 2 else if b = 1 then -1 else 1) * dec (snAt b a) F * (PM.H F - 1) ^ 0 -/ simp [snAt, this, l.2.ne]
  have q := H.grid.2.2.2 a (by omega); have C := dec_chord ν.sm (fun _ => 1) l q.le p; have := q.le.trans p
  --> q : gdT a < gdT (a + 1)
  --> C : (t - gdT a) * ((↑↑ν fun F => 1 * dec (gdT (a + 1)) F) * exp (gdT (a + 1) * l)) ≤ (t - gdT (a + 1)) * ((↑↑ν fun F => 1 * dec (gdT a) F) * exp (gdT a * l)) + (gdT (a + 1) - gdT a) * ((↑↑ν fun F => 1 * dec t F) * exp (t * l))
  --> this : gdT a ≤ t
  grw [dmLow, div_le_iff₀ (by nice), ← neg_sub t, neg_mul, ← A 0 a, ← A 1 (a + 1)]; simp at C ⊢; /-> C : (t - gdT a) * ((↑↑ν fun F => dec (gdT (a + 1)) F) * exp (gdT (a + 1) * l)) ≤ (t - gdT (a + 1)) * ((↑↑ν fun F => dec (gdT a) F) * exp (gdT a * l)) + (gdT (a + 1) - gdT a) * ((↑↑ν fun F => dec t F) * exp (t * l))  ⊢ (t - gdT a) * (↑↑ν (dec (gdT (a + 1))) * exp (gdT (a + 1) * l)) ≤ ↑↑ν (dec t) * exp (t * l) * (gdT (a + 1) - gdT a) + (t - gdT (a + 1)) * (↑↑ν (dec (gdT a)) * exp (gdT a * l)) -/ lc C
theorem le_lap : LapLe ν (fun _ => -1) (-dm 4 ·) := .of fun t p => by
  --> ⊢ (↑↑ν fun F => -1 * dec t F) ≤ ∑ i ∈ range 25, -dm 4 i * exp (-(t * (zl i - 1)))
  have ⟨z, h, T, S⟩ := H.low
  --> z : dm 4 0 = 0;  h : ∀ a < nGd, ∀ e < 2, dmOK a (gdT (a + 1 + e)) (dmZ 3 a)
  --> T : dmOK nGd (gdT (nGd + 1)) (zl 1 - 1)
  --> S : dmLow nGd (gdT (nGd + 1)) (zl 1 - 1) ≤ dmLow nGd (gdT (nGd + 1) + 1) (zl 1 - 1)
  suffices ∃ l, dmL 4 0 t * exp (t * l) ≤ ν (dec t) * exp (t * l) by simpa [dmL, dmW, Real.exp_pos]
  obtain p | ⟨a, o, p, q⟩ := gd_cell p
  --> p : gdT (nGd + 1) ≤ t
  · use zl 1 - 1; grw [← R.dmLow_le le_rfl p]; refine le_trans ?_ (T.trans (by unfold dmLow at S ⊢; lc mul_le_mul_of_nonneg_left S (sub_nonneg.2 p)))
    --> ⊢ dmL 4 0 t * exp (t * (zl 1 - 1)) ≤ dmL 4 0 (gdT (nGd + 1)) * exp (gdT (nGd + 1) * (zl 1 - 1))
    unfold dmL; pw i; obtain _ | i := i; /-> hi : 0 < 25  ⊢ dmW 4 0 * (zl 0 - 1) ^ 0 * exp (-(t * (zl 0 - 1))) * exp (t * (zl 1 - 1)) ≤ dmW 4 0 * (zl 0 - 1) ^ 0 * exp (-(gdT (nGd + 1) * (zl 0 - 1))) * exp (gdT (nGd + 1) * (zl 1 - 1)) -/ simp [dmW, z]
    --> i : ℕ;  hi : i + 1 < 25
    --> ⊢ dmW 4 (i + 1) * (zl (i + 1) - 1) ^ 0 * exp (-(t * (zl (i + 1) - 1))) * exp (t * (zl 1 - 1)) ≤ dmW 4 (i + 1) * (zl (i + 1) - 1) ^ 0 * exp (-(gdT (nGd + 1) * (zl (i + 1) - 1))) * exp (gdT (nGd + 1) * (zl 1 - 1))
    simp only [mul_assoc, ← Real.exp_add]; gcongr _ * (_ * exp ?_); /-> ⊢ -(t * (zl (i + 1) - 1)) + t * (zl 1 - 1) ≤ -(gdT (nGd + 1) * (zl (i + 1) - 1)) + gdT (nGd + 1) * (zl 1 - 1) -/ lc mul_le_mul_of_nonneg_left (show zl 1 ≤ zl (i + 1) by unfold zl; gcongr; simp) (sub_nonneg.2 p)
  --> a : ℕ;  o : a < nGd;  p : gdT (a + 1) ≤ t;  q : t < gdT (a + 2)
  have C := dec_chord (lat₁ 4) (fun _ => 1) (dmZ 3 a) p q.le
  --> C : (gdT (a + 2) - gdT (a + 1)) * ((↑(lat₁ 4) fun F => 1 * dec t F) * exp (t * dmZ 3 a)) ≤ (gdT (a + 2) - t) * ((↑(lat₁ 4) fun F => 1 * dec (gdT (a + 1)) F) * exp (gdT (a + 1) * dmZ 3 a)) + (t - gdT (a + 1)) * ((↑(lat₁ 4) fun F => 1 * dec (gdT (a + 2)) F) * exp (gdT (a + 2) * dmZ 3 a))
  have e (t) : lat₁ 4 (fun F => 1 * dec t F) = dmL 4 0 t := by lat_simp [dec]; /-> ⊢ ∑ x ∈ range 25, dm 4 x * (1 * exp (-(t * (zl x - 1)))) = dmL 4 0 t -/ simp [dmL, dmW]
  use dmZ 3 a; grw [← R.dmLow_le o.le p, ← mul_le_mul_iff_right₀ (sub_pos.2 (p.trans_lt q)), ← e, C, e, e, show _ ≤ _ from h a o 0 two_pos, show _ ≤ _ from h a o 1 one_lt_two]
  --> ⊢ (gdT (a + 2) - t) * dmLow a (gdT (a + 1 + 0)) (dmZ 3 a) + (t - gdT (a + 1)) * dmLow a (gdT (a + 1 + 1)) (dmZ 3 a) ≤ (gdT (a + 2) - gdT (a + 1)) * dmLow a t (dmZ 3 a)
  apply le_of_eq; unfold dmLow; ring

theorem nrm_tsR : nrm 1 (fun l => comb (snD 3 a) (fN ν) l - tsX 2 a l) ≤ tsR a := by
  convert R.ell (j := 1) (by simp) (snD 3 a); simp [tsX, comb, mul_sub]; /-> ⊢ tsR a = 1 * elR 2 1 (snD 3 a) -/ simp [tsR]
theorem tsE (e) (p : a < 81 + nC) (q : b < 81 + nC) (o : autoParam (e < 2) List.nodup_range'._auto_1) :
    Enc (tsE a e b) (ν fun F => sten 3 a F * (e * snS b * (F.Z - 1) + (1 - 2 * e) * F fun x => 1 - exp (-(snS b * (x.v - 1))))) := by
  refine (((tsDot.enc 2 e p q).add (y := ip 1 (fun l => comb (snD 3 a) (fN ν) l - tsX 2 a l) (tsX e b)) ?_).cmul (snS b)).eq ?_
  --> ⊢ Enc { re := 0, im := tsR a * tsN e b } (ip 1 (fun l => comb (snD 3 a) (fN ν) l - tsX 2 a l) (tsX e b))
  · grw [Enc, sub_zero, ip_le, R.nrm_tsR, nrm_tsX e q]
  --> ⊢ snS b * (ip 1 (tsX 2 a) (tsX e b) + ip 1 (fun l => comb (snD 3 a) (fN ν) l - tsX 2 a l) (tsX e b)) = ↑↑ν …
  rw [ip_lin'.sub, add_sub_cancel, ip_one]; simp only [comb_one, tsX, o, if_true, chr_cons, chr_nil]; pw F
  --> F : Sv  ⊢ (snS b * ↑dl fun x => √x.v * (sten 3 a F * PM.S F x) * (tsG e b x.l * 1)) = …
  have := F.dl_S (f := fun u => e * snS b * (exp u - 1) + (1 - 2 * e) * (1 - exp (-(snS b * (exp u - 1))))) (g := fun u => snS b * exp (u / 2) * tsG e b u)
    fun u => by der; simp only [tsG]; /-> u : ℝ  ⊢ ↑e * snS b * (exp u * 1 - 0) + (1 - 2 * ↑e) * (0 - exp (-(snS b * (exp u - 1))) * -(snS b * (exp u * 1 - 0))) = snS b * exp (u / 2) * (exp (u / 2) * (↑e + (1 - ↑(2 * e)) * exp (-(snS b * (exp u - 1))))) -/ grind only [Real.exp_add (u / 2) (u / 2), add_halves u]
  --> this : (↑dl fun x => PM.S F x * (snS b * exp (x.l / 2) * tsG e b x.l)) = (↑↑F fun x => ↑e * snS b * (exp x.l - 1) + (1 - 2 * ↑e) * (1 - exp (-(snS b * (exp x.l - 1))))) - (↑e * snS b * (exp 0 - 1) + (1 - 2 * ↑e) * (1 - exp (-(snS b * (exp 0 - 1)))))
  simp [← Pt.v_eq, ← Pt.sqrt_v] at this; simp only [SM.e_sub, SM.e_const, ← this]; pw x; /-> this : (↑dl fun x => PM.S F x * (snS b * √x.v * tsG e b x.l)) = ↑e * snS b * (PM.Z F - 1) + (1 - 2 * ↑e) * (1 - ↑↑F fun x => exp (-(snS b * (x.v - 1))));  x : Pt  ⊢ snS b * (√x.v * (sten 3 a F * PM.S F x) * (tsG e b x.l * 1)) = sten 3 a F * (PM.S F x * (snS b * √x.v * tsG e b x.l)) -/ ring

theorem isNear (B : BFacts) (h : |y.v - y0| ≤ 2e-7) (fix : TT y ν = ν) : Near y ν := by
  have ⟨p, q, m, g, s⟩ := H.par; have ⟨lev, full, box⟩ := H.one; have S (i) : snS (80 + i) = tc i := by simp [snS]
  --> p : Numerics.yU - 1e-5 ≤ y0 - 2e-7;  q : y0 + 2e-7 ≤ Numerics.yU;  m : momOne + 2e-5 ≤ Numerics.momM
  --> g : 0 < gLow 6 3;  s : _root_.tvAt 2 6 3 ≤ Numerics.momH
  --> lev : ∀ i < nC, prLev i ≤ exp (Numerics.levD i)
  --> full : ∀ p < 80, ∀ q < 80, prFull p q ≤ Numerics.fullD p q
  --> box : ∀ i < nC + 1, ∀ j < nC + 1, prBox i j ≤ tc j ^ 2 * exp (Numerics.boxD i j)
  refine ⟨B, fix, by lc p + (abs_le.1 h).1, by lc q + (abs_le.1 h).2, fun f l => ?_, R.lap_le (f := 3) (by simp), R.le_lap, ?_, ((R.down 1).mean h).trans m, fun i l => ?_, fun i l j o => ?_, fun a l b o => ?_⟩
  --> f : ℕ;  l : f < 3  ⊢ LapLe ν (fun F => (PM.H F - 1) ^ f * PM.Z F ^ 2) fun i => dm f i * zl i ^ 2
  · convert R.lap_le (f := f) (by omega) <;> simp [dmW, l]
  --> ⊢ (↑↑ν fun F => (PM.H F / √(PM.Z F)) ^ 6) ≤ Numerics.momH
  · grw [← s, ← R.tvAt (by simp) three_pos (by norm_num) g]; pw F
    --> F : Sv  ⊢ (PM.H F / √(PM.Z F)) ^ 6 ≤ exp (-(3 * log (PM.Z F))) * PM.H F ^ 6
    rw [div_pow, pow_mul √_ 2 3, Real.sq_sqrt (by nice), Real.exp_neg, ← Nat.cast_ofNat (R := ℝ), Real.exp_nat_mul, Real.exp_log (by nice), div_eq_inv_mul]
  --> i : ℕ;  l : i < nC
  --> ⊢ (↑leb fun x => (↑↑ν fun F => exp (-(tc i * (PM.Z F - 1))) * PM.S F x) ^ 2) ≤ exp (Numerics.levD i)
  · have p : 80 + i < 81 + nC := by omega
    have := nrm_le 1 1 (j := 1) (k := comb (snD 3 (80 + i)) (fN ν)) (f := tsX 2 (80 + i)) (g := fun l => comb (snD 3 (80 + i)) (fN ν) l - tsX 2 (80 + i) l) (by simp)
    --> this : nrm 1 (comb (snD 3 (80 + i)) (fN ν)) ≤ |1| * nrm 1 (tsX 2 (80 + i)) + |1| * nrm 1 fun l => comb (snD 3 (80 + i)) (fN ν) l - tsX 2 (80 + i) l
    grw [R.nrm_tsR, nrm_tsX 2 p, abs_one, one_mul, one_mul] at this; grw [← lev i l, prLev, ← this, nrm_sq, ip_one, leb_dl]; simp only [comb_one]; pw x
    --> this : nrm 1 (comb (snD 3 (80 + i)) (fN ν)) ≤ tsN 2 (80 + i) + tsR (80 + i);  x : Pt
    --> ⊢ x.v * … ≤ (√x.v * ↑↑ν fun F => sten 3 (80 + i) F * PM.S F x) * (√x.v * ↑↑ν fun F => sten 3 (80 + i) F * PM.S F x)
    rw [← sq, mul_pow, Real.sq_sqrt (by nice), ← S]; gcongr; /-> F : Sv  ⊢ exp (-(snS (80 + i) * (PM.Z F - 1))) ≤ sten 3 (80 + i) F -/ exact dec_le p
  --> i : ℕ;  l : i ≤ nC;  j : ℕ;  o : j ≤ nC
  --> ⊢ (↑(↑ν.full - ↑ν.triv) fun p => exp (-(tc i * PM.Z p.1)) * exp (-(tc j * PM.Z p.2))) ≤ tc j ^ 2 * exp (Numerics.boxD i j)
  · have p : 80 + i < 81 + nC := (by omega); have q : 80 + j < 81 + nC := by omega
    have L (a t) : dmLo a t ≤ ν (dec t) := by unfold dmLo; split_ifs with h; /-> h : a ≤ nGd ∧ gdT (a + 1) ≤ t  ⊢ max (dmLow a t 0) 0 ≤ ↑↑ν (dec t) -/ exacts [max_le (by simpa using R.dmLow_le (l := 0) h.1 h.2) (by nice), by nice]
    have D (F) := S i ▸ @dec_le _ F _ p
    --> D : ∀ (F : Sv), dec (tc i) F ≤ sten 3 (80 + i) F
    grw [← box i (by omega) j (by omega), prBox, ← (R.tsE 1 p q).le, ← (R.tsE 0 p q).neg.le, L, ← R.le_snU 3 0, S]
    --> ⊢ … ≤ exp (-tc i) * exp (-tc j) * Min.min (↑↑ν fun F => sten 3 (80 + i) F * (↑1 * tc j * (PM.Z F - 1) + (1 - 2 * ↑1) * ↑↑F fun x => 1 - exp (-(tc j * (x.v - 1))))) (((↑↑ν fun F => sten 3 (80 + i) F * (PM.H F - 1) ^ 0) + -↑↑ν fun F => sten 3 (80 + i) F * (↑0 * tc j * (PM.Z F - 1) + (1 - 2 * ↑0) * ↑↑F fun x => 1 - exp (-(tc j * (x.v - 1))))) - ↑↑ν (dec (tc i + tc j)))
    trans exp (-tc i) * exp (-tc j) * ν fun F => dec (tc i) F * (F (fun x => exp (-(tc j * (x.v - 1)))) - dec (tc j) F)
    --> ⊢ … ≤ exp (-tc i) * exp (-tc j) * ↑↑ν fun F => dec (tc i) F * ((↑↑F fun x => exp (-(tc j * (x.v - 1)))) - dec (tc j) F)
    · nsimp [SM.sub_apply, PM.full_apply, PM.triv_apply, PM.Z_pure]; pw F x; /-> F : Sv;  x : Pt  ⊢ exp (-(tc i * PM.Z F)) * exp (-(tc j * x.v)) - exp (-(tc i * PM.Z F)) * exp (-(tc j * PM.Z F)) ≤ exp (-tc i) * exp (-tc j) * (dec (tc i) F * (exp (-(tc j * (x.v - 1))) - dec (tc j) F)) -/ fld [dec, mul_sub, mul_one, Real.exp_neg, Real.exp_sub]
    --> ⊢ (exp (-tc i) * exp (-tc j) * ↑↑ν fun F => dec (tc i) F * ((↑↑F fun x => exp (-(tc j * (x.v - 1)))) - dec (tc j) F)) ≤ …
    gcongr; apply le_min <;> pw F <;> simp only [SM.e_sub, SM.e_const]
    --> F : Sv
    --> ⊢ … ≤ sten 3 (80 + i) F * (↑1 * tc j * (PM.Z F - 1) + (1 - 2 * ↑1) * (1 - ↑↑F fun x => exp (-(tc j * (x.v - 1)))))
    · have A (x : ℝ) : 1 - x ≤ exp (-x) := Real.one_sub_le_exp_neg x
      have : 1 - tc j * (F.Z - 1) ≤ F fun x => exp (-(tc j * (x.v - 1))) := by unfold PM.Z; pw x; /-> x : Pt  ⊢ 1 - tc j * (x.v - 1) ≤ exp (-(tc j * (x.v - 1))) -/ apply A
      grw [← D]; gcongr; lcf [dec] A (tc j * (F.Z - 1)); push_cast; /-> ⊢ 0 ≤ 1 * tc j * (PM.Z F - 1) + (1 - 2 * 1) * (1 - ↑↑F fun x => exp (-(tc j * (x.v - 1)))) -/ lc this
    --> F : Sv
    --> ⊢ … ≤ … + -(sten 3 (80 + i) F * (↑0 * tc j * (PM.Z F - 1) + (1 - 2 * ↑0) * (1 - ↑↑F fun x => exp (-(tc j * (x.v - 1)))))) - dec (tc i + tc j) F
    lcf [dec, add_mul, neg_add, Real.exp_add] mul_le_mul_of_nonneg_left (D F) (a := F fun x => exp (-(tc j * (x.v - 1)))) (by nice)
  --> a : ℕ;  l : a < 80;  b : ℕ;  o : b < 80
  --> ⊢ (↑↑ν fun F => exp (-(Numerics.tq a * (PM.Z F - 1))) * ↑↑F fun x => 1 - exp (-(Numerics.tq b * (x.v - 1)))) ≤ Numerics.fullD a b
  have p : a < 81 + nC := by omega
  grw [← full a l b o, prFull, ← (R.tsE 0 p (by omega)).le]; apply le_min <;> pw F; nice; simp only [Nat.cast_zero, zero_mul, mul_zero, sub_zero]; grw [← dec_le p]; /-> F : Sv  ⊢ (… * …) ≤ dec (snS a) F * (0 + 1 * ↑↑F fun x => 1 - exp (-(snS b * (x.v - 1)))) -/ simp [dec, snS, l, o]
end Reg

theorem value_upper (B : BFacts) : value ≤ 20 - piC + gapC 3 / 0.6175 := by
  have ⟨_, _, _, g, _, _⟩ := K.well; have : 0 < gapC 3 + gapC 4 := by linarith [show 0 < (gapC 4 + gapC 3) * _ from (K.trap 2 (by simp)).1]
  --> left✝³ : 17 ≤ piC ∧ piC ≤ 18;  left✝² : 0.3 ≤ qSlope;  left✝¹ : qErr ≤ 1e-16;  g : 0 ≤ gapC 3
  --> left✝ : 0 ≤ gapC 4;  right✝ : (gapC 3 + gapC 4) * 1.0001 < curve * dMax ^ 2
  refine ge_of_tendsto (x := 𝓝[>] 0) (f := fun β => 20 - piC + (gapC 3 + β * (1 + 80 * Lm ^ 2)) / 0.6175) (tendsto_nhdsWithin_of_tendsto_nhds (Continuous.tendsto' (by fun_prop) _ _ (by simp))) ?_
  --> ⊢ ∀ᶠ (c : ℝ) in 𝓝[>] 0, value ≤ 20 - piC + (gapC 3 + c * (1 + 80 * Lm ^ 2)) / 0.6175
  filter_upwards [Ioc_mem_nhdsGT (show 0 < min 0.01 (gapC 3 + gapC 4) by nice)] with β ⟨p, l⟩; have ⟨l, m⟩ := le_min_iff.1 l
  --> β : ℝ;  p : 0 < β;  l✝ : β ≤ min 1e-2 (gapC 3 + gapC 4);  l : β ≤ 1e-2;  m : β ≤ gapC 3 + gapC 4
  --> ⊢ value ≤ 20 - piC + (gapC 3 + β * (1 + 80 * Lm ^ 2)) / 0.6175
  have ⟨y, ν, Δ, R, h, fix, e, q⟩ := stage_one (pow_pos p 2) (by nlinarith only [p, l, m]); have N := R.isNear B h fix
  --> y : Par;  ν : PM Sv;  Δ : ℝ;  R : Reg 2 ν Δ 1;  h : |y.v - y0| ≤ 2e-7;  fix : TT y ν = ν
  --> e : Wt y ↑ν - Phi y (Te y ↑ν ↑ν) = β ^ 2 * y.v ^ 2;  q : y.v * piC - gapC 3 ≤ Phi y (Te y ↑ν ↑ν)
  --> N : Near y ν
  have := Phi_le fix N.rigid N.stable p (by rw [Lm_eq]; linarith) (sub_pos.1 (e ▸ by nice)) (by grw [e, N.hi, yU_mem.2]; /-> ⊢ β ^ 2 * 0.62 ^ 2 ≤ β ^ 2 -/ linarith [sq_nonneg β])
  --> this : Phi y (Te y ↑ν ↑ν) - β * (1 + 80 * Lm ^ 2) ≤ y.v * (20 - value)
  grw [show 0.6175 ≤ y.v from N.lo.trans' (by norm_num [Numerics.yU])]; /-> ⊢ value ≤ 20 - piC + (gapC 3 + β * (1 + 80 * Lm ^ 2)) / y.v -/ lcf (this + q) / y.v

-- Left out here: 220 repetitive declarations (dep, dep_one, up, …, allOK).
end
section
theorem main_upper [AllOK] (_ : PriorN) (B : BFacts) (h : UpperN) : Upper 2.91326604859967252993675 := (value_upper B).trans (h.bound.trans (by norm_num))
theorem main : Facts → Upper (2.91326604859967252993675) := fun h => have := h.allOK
  main_upper (.ok (PriorN.facts h)) ⟨CellN.facts h, ModeN.facts h, CertN.facts h, JobN.facts h, LowN.facts h⟩ (.ok (UpperN.facts h))

end
```
